# Inverse localisation length of a disordered ladder: bounds proved in Lean

## Problem

A particle hops with amplitude 1 along the two legs and across the rungs of a ladder. Each site has an independent potential, uniform on [−2, 2]. Let M(n) be the product of the 4 by 4 transfer matrices of n rungs at energy 1/2. The number is the second largest Lyapunov exponent, which is the inverse of the localisation length: the limit of E[log ‖Λ²M(n)‖ − log ‖M(n)‖]/n, where Λ²M is the matrix of 2 by 2 minors of M and the logarithm is natural.

## Result

The exact value is between 0.147680686587272527661296152033232839 and 0.147680686587272527661296226246047581. The bounds differ by 5.0e-25 of the upper one. This result is probabilistic: some of the numerical facts use random numbers, and the proof shows that the chance of a false bound passing is at most 10⁻⁹.

## The claim in Lean 4

```lean
import Mathlib

namespace Problem

noncomputable section

/-- The transfer matrix of a rung whose sites have potentials `a` and `b`. -/
def transfer (a b : ℝ) : Matrix (Fin 4) (Fin 4) ℝ :=
  !![1 / 2 - a, -1, -1, 0;
     -1, 1 / 2 - b, 0, -1;
     1, 0, 0, 0;
     0, 1, 0, 0]

/-- The potentials are `4 * u - 2`, where `u` is uniform in the unit cube. -/
def product {n : ℕ} (u : Fin n × Fin 2 → ℝ) : Matrix (Fin 4) (Fin 4) ℝ :=
  (List.ofFn fun k => transfer (4 * u (k, 0) - 2) (4 * u (k, 1) - 2)).prod

def entryNorm (M : Matrix (Fin 4) (Fin 4) ℝ) : ℝ := Real.sqrt (∑ i, ∑ j, M i j ^ 2)

def minorNorm (M : Matrix (Fin 4) (Fin 4) ℝ) : ℝ :=
  Real.sqrt (∑ i, ∑ j, ∑ k, ∑ l, (M i k * M j l - M i l * M j k) ^ 2)

def meanLog (n : ℕ) : ℝ :=
  ∫ u in Set.Icc (0 : Fin n × Fin 2 → ℝ) 1,
    (Real.log (minorNorm (product u)) - Real.log (entryNorm (product u)))

end

end Problem

noncomputable def value : ℝ :=
  Filter.limsup (fun n : ℕ => Problem.meanLog n / (n : ℝ)) Filter.atTop

def Lower (b : ℝ) : Prop := b ≤ value

def Upper (b : ℝ) : Prop := value ≤ b
```

## Numerical facts

The proof assumes some finite numerical facts, as the proposition `Facts`, with their definitions in the namespace `Numerics`. They were checked in ball arithmetic by a generated program, which isn't shown.

Some assertions are random. `Passes d` says that those hold for a draw `d` of independent uniform numbers, whose law is `Chance.law`. Of them, `Facts` says only that they hold with probability above 10⁻⁹.

## Proof

These are the proof's source modules, each compiled separately. Generated modules, and some other modules and declarations, are left out, often including the final theorem. Some of these lemmas weren't needed in the end, and some belong to baselines or tests with numerical facts of their own. Only the facts behind the result above were checked. Comments that start with `-->` or `/->` are Lean's own output: what is new in the first goal and its hypotheses before the next tactic, apart from very long entries. In them, … is a subterm that hasn't changed since that goal or hypothesis was last shown.

```lean
section -- Base.Rung
/-! The law of the potentials, and why the logarithm of a seminorm is not much below its maximum on average. -/

noncomputable section
namespace Base
open MeasureTheory Set

/-- The law of one potential. -/
def pot : Measure ℝ := (4⁻¹ : ENNReal) • volume.restrict (Icc (-2) 2)

instance pot_prob : IsProbabilityMeasure pot :=
  ⟨by norm_num [pot, ENNReal.inv_mul_cancel]⟩

theorem ae_pot : ∀ᵐ a ∂pot, a ∈ Icc (-2 : ℝ) 2 :=
  Measure.ae_smul_measure (ae_restrict_mem measurableSet_Icc) _

theorem integral_pot {E : Type*} [NormedAddCommGroup E] [NormedSpace ℝ E] (f : ℝ → E) :
    ∫ a, f a ∂pot = (4⁻¹ : ℝ) • ∫ a in (-2)..2, f a := by
  rw [pot, integral_smul_measure, intervalIntegral.integral_of_le (by norm_num),
    integral_Icc_eq_integral_Ioc]
  --> ⊢ 4⁻¹.toReal • ∫ (t : ℝ) in Ioc (-2) 2, f t ∂volume = 4⁻¹ • ∫ (x : ℝ) in Ioc (-2) 2, f x ∂volume
  norm_num

theorem unit_to_pot :
    MeasurePreserving (fun u : ℝ => 4 * u - 2) (volume.restrict (Icc 0 1)) pot := by
  have h : MeasurePreserving (fun u : ℝ => 4 * u) volume ((4⁻¹ : ENNReal) • volume) :=
    ⟨by fun_prop, by
      --> ⊢ Measure.map (fun u => 4 * u) volume = 4⁻¹ • volume
      rw [Real.map_volume_mul_left (by norm_num), abs_of_pos (by norm_num),
        ENNReal.ofReal_inv_of_pos (by norm_num)]
      --> ⊢ (ENNReal.ofReal 4)⁻¹ • volume = 4⁻¹ • volume
      norm_num⟩
  have h2 := ((measurePreserving_sub_right _ 2).comp h).restrict_preimage
    (measurableSet_Icc (a := -2) (b := 2))
  --> h2 : MeasurePreserving ((fun x => x - 2) ∘ fun u => 4 * u) (volume.restrict (((fun x => x - 2) ∘ fun u => 4 * u) ⁻¹' Icc (-2) 2)) ((4⁻¹ • volume).restrict (Icc (-2) 2))
  have e : ((fun x : ℝ => x - 2) ∘ fun u => 4 * u) ⁻¹' Icc (-2) 2 = Icc 0 1 := by
    ext u; simp only [mem_preimage, Function.comp, mem_Icc]; /-> u : ℝ  ⊢ -2 ≤ 4 * u - 2 ∧ 4 * u - 2 ≤ 2 ↔ 0 ≤ u ∧ u ≤ 1 -/ grind
  rwa [e, Measure.restrict_smul] at h2

/-- The law of the two potentials of a rung. -/
def rung : Measure (ℝ × ℝ) := pot.prod pot

instance rung_prob : IsProbabilityMeasure rung := by unfold rung; /-> ⊢ IsProbabilityMeasure (pot.prod pot) -/ infer_instance

/-- The support of `rung`. -/
def box : Set (ℝ × ℝ) := Icc (-2) 2 ×ˢ Icc (-2) 2

theorem isCompact_box : IsCompact box := isCompact_Icc.prod isCompact_Icc

theorem ae_mem_prod {X Y : Type*} [MeasurableSpace X] [MeasurableSpace Y] {μ : Measure X}
    {ν : Measure Y} {s : Set X} {t : Set Y} (hs : ∀ᵐ x ∂μ, x ∈ s) (ht : ∀ᵐ y ∂ν, y ∈ t) :
    ∀ᵐ p ∂μ.prod ν, p ∈ s ×ˢ t :=
  (Measure.quasiMeasurePreserving_fst.ae hs).and (Measure.quasiMeasurePreserving_snd.ae ht)

theorem ae_rung : ∀ᵐ p ∂rung, p ∈ box := ae_mem_prod ae_pot ae_pot

theorem integrable_of_compact {X E : Type*} [MeasurableSpace X] [TopologicalSpace X] [T2Space X]
    [OpensMeasurableSpace X] [NormedAddCommGroup E] {μ : Measure X} [IsFiniteMeasure μ]
    {K : Set X} (hK : IsCompact K) (hμ : ∀ᵐ x ∂μ, x ∈ K) {f : X → E} (hf : ContinuousOn f K) :
    Integrable f μ := by
  have := hf.integrableOn_compact (μ := μ) hK
  --> this : IntegrableOn f K μ
  rwa [IntegrableOn, Measure.restrict_eq_self_of_ae_mem hμ] at this

theorem integral_rung {E : Type*} [NormedAddCommGroup E] [NormedSpace ℝ E] {f : ℝ × ℝ → E}
    (hf : Integrable f rung) :
    ∫ p, f p ∂rung = (16⁻¹ : ℝ) • ∫ a in (-2)..2, ∫ b in (-2)..2, f (a, b) := by
  rw [rung, integral_prod _ hf]
  --> ⊢ ∫ (x : ℝ), ∫ (y : ℝ), f (x, y) ∂pot ∂pot = 16⁻¹ • ∫ (a : ℝ) (b : ℝ) in -2..2, f (a, b)
  simp only [integral_pot, intervalIntegral.integral_smul, smul_smul]
  --> ⊢ (4⁻¹ * 4⁻¹) • ∫ (x : ℝ) (y : ℝ) in -2..2, f (x, y) = 16⁻¹ • ∫ (x : ℝ) (y : ℝ) in -2..2, f (x, y)
  norm_num

theorem integral_le_add {X : Type*} [MeasurableSpace X] {μ : Measure X} [IsProbabilityMeasure μ]
    {f g : X → ℝ} {c : ℝ} (hf : Integrable f μ) (hg : Integrable g μ)
    (h : ∀ᵐ x ∂μ, f x ≤ g x + c) : ∫ x, f x ∂μ ≤ ∫ x, g x ∂μ + c := by
  simpa [integral_add hg (integrable_const c)] using
    integral_mono_ae hf (hg.add (integrable_const c)) h

theorem integral_pot_log {c : ℝ} (hc : c ∈ Icc (-2 : ℝ) 2) :
    Integrable (fun a => Real.log (a - c)) pot ∧ -1 ≤ ∫ a, Real.log (a - c) ∂pot := by
  constructor
  --> ⊢ Integrable (fun a => Real.log (a - c)) pot
  · refine Integrable.smul_measure ?_ (by norm_num)
    --> ⊢ Integrable (fun a => Real.log (a - c)) (volume.restrict (Icc (-2) 2))
    refine (intervalIntegrable_iff_integrableOn_Icc_of_le (by norm_num)).1 ?_
    --> ⊢ IntervalIntegrable (fun a => Real.log (a - c)) volume (-2) 2
    simpa using (intervalIntegral.intervalIntegrable_log' (a := -2 - c) (b := 2 - c)).comp_sub_right c
  --> ⊢ -1 ≤ ∫ (a : ℝ), Real.log (a - c) ∂pot
  · rw [integral_pot, intervalIntegral.integral_comp_sub_right (fun x => Real.log x), integral_log,
      show -2 - c = -(2 + c) by ring, Real.log_neg_eq_log, smul_eq_mul]
    --> ⊢ -1 ≤ 4⁻¹ * ((2 - c) * Real.log (2 - c) - -(2 + c) * Real.log (2 + c) - (2 - c) + -(2 + c))
    linarith [Real.self_sub_one_le_mul_log (x := 2 - c) (by linarith [hc.2]),
      Real.self_sub_one_le_mul_log (x := 2 + c) (by linarith [hc.1])]

theorem log_le_integral_pot {E : Type*} [AddCommGroup E] [Module ℝ E] (N : Seminorm ℝ E)
    {f : ℝ → E} (hf : ∃ x y : E, ∀ a, f a = x + a • y) (hc : Continuous fun a => N (f a))
    (hp : ∀ a ∈ Icc (-2 : ℝ) 2, 0 < N (f a)) {b : ℝ} (hb : b ∈ Icc (-2 : ℝ) 2) :
    Real.log (N (f b)) ≤ ∫ a, Real.log (N (f a)) ∂pot + 4 := by
  obtain ⟨x, y, hf⟩ := hf
  --> x y : E;  hf : ∀ (a : ℝ), f a = x + a • y
  obtain ⟨c, hcI, hmin⟩ := isCompact_Icc.exists_isMinOn ⟨b, hb⟩ hc.continuousOn
  --> c : ℝ;  hcI : c ∈ Icc (-2) 2;  hmin : IsMinOn (fun a => N (f a)) (Icc (-2) 2) c
  obtain ⟨hi, hl⟩ := integral_pot_log hcI
  --> hi : Integrable (fun a => Real.log (a - c)) pot;  hl : -1 ≤ ∫ (a : ℝ), Real.log (a - c) ∂pot
  have hd (s t : ℝ) : N (f s - f t) = |s - t| * N y := by
    rw [hf, hf, add_sub_add_left_eq_sub, ← sub_smul, map_smul_eq_mul]; /-> ⊢ ‖s - t‖ * N y = |s - t| * N y -/ rfl
  have hne : ∀ᵐ a ∂pot, a ≠ c := Measure.ae_smul_measure (Measure.ae_ne _ c) _
  have := integral_le_add (c := Real.log 12 - Real.log (N (f b))) hi
    (integrable_of_compact isCompact_Icc ae_pot (hc.continuousOn.log fun a ha => (hp a ha).ne')) (by
      --> ⊢ ∀ᵐ (x : ℝ) ∂pot, Real.log (x - c) ≤ Real.log (N (f x)) + (Real.log 12 - Real.log (N (f b)))
      filter_upwards [ae_pot, hne] with a ha hac
      --> a : ℝ;  ha : a ∈ Icc (-2) 2;  hac : a ≠ c
      --> ⊢ Real.log (a - c) ≤ Real.log (N (f a)) + (Real.log 12 - Real.log (N (f b)))
      have h1 := map_sub_le_add N (f a) (f c)
      --> h1 : N (f a - f c) ≤ N (f a) + N (f c)
      have h2 := le_map_add_map_sub N (f b) (f a)
      --> h2 : N (f b) ≤ N (f a) + N (f b - f a)
      have h3 : N (f c) ≤ N (f a) := hmin ha
      have h4 : |b - a| ≤ 4 := by grind
      have h5 : |a - c| ≤ 4 := by grind
      have h6 : 0 < |a - c| := abs_sub_pos.2 hac
      have h7 := hp a ha
      --> h7 : 0 < N (f a)
      have h8 := hp b hb
      --> h8 : 0 < N (f b)
      rw [hd] at h1 h2
      --> h1 : |a - c| * N y ≤ N (f a) + N (f c);  h2 : N (f b) ≤ N (f a) + |b - a| * N y
      have h9 : N (f b) ≤ N (f a) + 4 * N y := by nlinarith [apply_nonneg N y]
      have : Real.log (|a - c| * N (f b)) ≤ Real.log (12 * N (f a)) :=
        Real.log_le_log (by positivity) (by nlinarith)
      rw [Real.log_mul h6.ne' h8.ne', Real.log_mul (by norm_num) h7.ne', Real.log_abs] at this
      --> this : Real.log (a - c) + Real.log (N (f b)) ≤ Real.log 12 + Real.log (N (f a))
      linarith)
  --> this : ∫ (x : ℝ), Real.log (x - c) ∂pot ≤ ∫ (x : ℝ), Real.log (N (f x)) ∂pot + (Real.log 12 - Real.log (N (f b)))
  have h12 : Real.log 12 ≤ Real.log (2 ^ 4) := by gcongr; /-> ⊢ 12 ≤ 2 ^ 4 -/ norm_num
  rw [Real.log_pow, Nat.cast_ofNat] at h12
  --> h12 : Real.log 12 ≤ 4 * Real.log 2
  linarith [Real.log_two_lt_d9]

/-- A function of the two potentials that is affine in each. -/
def Biaffine {E : Type*} [AddCommGroup E] [Module ℝ E] (f : ℝ × ℝ → E) : Prop :=
  ∃ w x y z : E, ∀ p, f p = w + p.1 • x + p.2 • y + (p.1 * p.2) • z

theorem log_le_integral_rung {E : Type*} [AddCommGroup E] [Module ℝ E] (N : Seminorm ℝ E)
    {f : ℝ × ℝ → E} (hf : Biaffine f) (hc : Continuous fun p => N (f p))
    (hp : ∀ p ∈ box, 0 < N (f p)) {q : ℝ × ℝ} (hq : q ∈ box) :
    Real.log (N (f q)) ≤ ∫ p, Real.log (N (f p)) ∂rung + 8 := by
  obtain ⟨w, x, y, z, hf⟩ := hf
  --> w x y z : E;  hf : ∀ (p : ℝ × ℝ), f p = w + p.1 • x + p.2 • y + (p.1 * p.2) • z
  have hi : Integrable (fun p => Real.log (N (f p))) (pot.prod pot) :=
    integrable_of_compact isCompact_box ae_rung (hc.continuousOn.log fun p h => (hp p h).ne')
  have hc1 : Continuous fun a => N (f (a, q.2)) := hc.comp (by fun_prop)
  have h1 := log_le_integral_pot N (f := fun a => f (a, q.2))
    ⟨w + q.2 • y, x + q.2 • z, fun a => by rw [hf]; module⟩ hc1 (fun a ha => hp _ ⟨ha, hq.2⟩) hq.1
  --> h1 : Real.log (N (f (q.1, q.2))) ≤ ∫ (a : ℝ), Real.log (N (f (a, q.2))) ∂pot + 4
  have h2 := integral_le_add (integrable_of_compact isCompact_Icc ae_pot
    (hc1.continuousOn.log fun a ha => (hp (a, q.2) ⟨ha, hq.2⟩).ne')) hi.integral_prod_left
    (ae_pot.mono fun a ha => log_le_integral_pot N (f := fun b => f (a, b))
      ⟨w + a • x, y + a • z, fun b => by rw [hf]; module⟩ (hc.comp (by fun_prop))
      (fun b hb => hp _ ⟨ha, hb⟩) hq.2)
  --> h2 : ∫ (x : ℝ), Real.log (N (f (x, q.2))) ∂pot ≤ ∫ (x : ℝ), ∫ (y : ℝ), Real.log (N (f (x, y))) ∂pot ∂pot + 4
  rw [rung, integral_prod _ hi]
  --> ⊢ Real.log (N (f q)) ≤ ∫ (x : ℝ), ∫ (y : ℝ), Real.log (N (f (x, y))) ∂pot ∂pot + 8
  linarith

end Base
end
end

section -- Base.Walk
/-! Products of independent matrices `A p`, for any `Good` family `A`.
The main result is `Good.growth`: `E log N(product) = n * lyap A + log (weight N) + O(1)`, uniformly in the seminorm `N`. -/

noncomputable section
namespace Base
open MeasureTheory Set Filter Topology Matrix
open scoped Pointwise

abbrev Mat (d : ℕ) := Matrix (Fin d) (Fin d) ℝ

variable {d : ℕ} {A : ℝ × ℝ → Mat d}

instance matMeasurable : MeasurableSpace (Mat d) :=
  inferInstanceAs (MeasurableSpace (Fin d → Fin d → ℝ))
instance matBorel : BorelSpace (Mat d) := inferInstanceAs (BorelSpace (Fin d → Fin d → ℝ))
instance matCountable : SecondCountableTopology (Mat d) :=
  inferInstanceAs (SecondCountableTopology (Fin d → Fin d → ℝ))

/-- The law of a product of `n` independent matrices `A p`. -/
def walk (A : ℝ × ℝ → Mat d) : ℕ → Measure (Mat d)
  | 0 => Measure.dirac 1
  | n + 1 => rung.map A ∗ₘ walk A n

instance walk_finite (n : ℕ) : IsFiniteMeasure (walk A n) := by
  induction n <;> unfold walk <;> infer_instance

/-- The support of `walk A n`. -/
def words (A : ℝ × ℝ → Mat d) (n : ℕ) : Set (Mat d) := (A '' box) ^ n

theorem mul_mem_words {n m : ℕ} {U V : Mat d} (hU : U ∈ words A n) (hV : V ∈ words A m) :
    U * V ∈ words A (n + m) := by
  rw [words, pow_add]; /-> ⊢ U * V ∈ (A '' box) ^ n * (A '' box) ^ m -/ exact mul_mem_mul hU hV

theorem step_mem_words {n : ℕ} {p : ℝ × ℝ} {V : Mat d} (hp : p ∈ box) (hV : V ∈ words A n) :
    A p * V ∈ words A (n + 1) := by
  rw [words, pow_succ']; /-> ⊢ A p * V ∈ A '' box * (A '' box) ^ n -/ exact mul_mem_mul ⟨p, hp, rfl⟩ hV

@[elab_as_elim] theorem words_induction {Q : ∀ n M, M ∈ words A n → Prop} (zero : Q 0 1 rfl)
    (step : ∀ n p M (hp : p ∈ box) hM, Q n M hM → Q (n + 1) (A p * M) (step_mem_words hp hM))
    (n : ℕ) (M : Mat d) (h : M ∈ words A n) : Q n M h := by
  induction n generalizing M with
  --> h : M ∈ words A 0  ⊢ Q 0 M h
  | zero => obtain rfl : M = 1 := h; /-> ⊢ Q 0 1 ⋯ -/ exact zero
  | succ n ih =>
    --> ih : ∀ (M : Mat d) (h : M ∈ words A n), Q n M h;  h : M ∈ words A (n + 1)  ⊢ Q (n + 1) M h
    obtain ⟨_, ⟨p, hp, rfl⟩, V, hV, rfl⟩ : M ∈ A '' box * words A n := by rwa [words, ← pow_succ']
    --> ⊢ Q (n + 1) ((fun x1 x2 => x1 * x2) (A p) V) h
    exact step n p V hp hV (ih V hV)

/-- The sum of the absolute values of the entries. -/
def l1 : Seminorm ℝ (Mat d) := ∑ i, ∑ j, (normSeminorm ℝ ℝ).comp (entryLinearMap ℝ ℝ i j)

theorem l1_apply (M : Mat d) : l1 M = ∑ i, ∑ j, |M i j| := by simp [l1]

theorem le_double_sum {f : Fin d → Fin d → ℝ} (h : ∀ i j, 0 ≤ f i j) (i j : Fin d) :
    f i j ≤ ∑ i, ∑ j, f i j :=
  (Finset.single_le_sum (fun j _ => h i j) (Finset.mem_univ j)).trans
    (Finset.single_le_sum (fun i _ => Finset.sum_nonneg fun j _ => h i j) (Finset.mem_univ i))

theorem abs_le_l1 (M : Mat d) (i j : Fin d) : |M i j| ≤ l1 M :=
  l1_apply M ▸ le_double_sum (fun i j => abs_nonneg (M i j)) i j

/-- The size of a seminorm. -/
def weight (N : Seminorm ℝ (Mat d)) : ℝ := ∑ i, ∑ j, N (single i j 1)

theorem le_weight (N : Seminorm ℝ (Mat d)) (M : Mat d) : N M ≤ weight N * l1 M := by
  have s := Finset.le_sum_of_subadditive (ι := Fin d) N (map_zero N).le (map_add_le_add N) .univ
  --> s : ∀ (g : Fin d → Mat d), N (∑ i, g i) ≤ ∑ i, N (g i)
  conv_lhs => rw [matrix_eq_sum_single M]
  --> ⊢ N (∑ i, ∑ j, single i j (M i j)) ≤ weight N * l1 M
  simp only [weight, Finset.sum_mul]
  --> ⊢ N (∑ i, ∑ j, single i j (M i j)) ≤ ∑ x, ∑ i, N (single x i 1) * l1 M
  refine (s _).trans (Finset.sum_le_sum fun i _ => (s _).trans (Finset.sum_le_sum fun j _ => ?_))
  --> i : Fin d;  x✝¹ : i ∈ Finset.univ;  j : Fin d;  x✝ : j ∈ Finset.univ
  --> ⊢ N (single i j (M i j)) ≤ N (single i j 1) * l1 M
  rw [show single i j (M i j) = M i j • single i j 1 by simp, map_smul_eq_mul, mul_comm]
  --> ⊢ N (single i j 1) * ‖M i j‖ ≤ N (single i j 1) * l1 M
  gcongr
  --> ⊢ ‖M i j‖ ≤ l1 M
  exact abs_le_l1 M i j

theorem weight_pos {N : Seminorm ℝ (Mat d)} {M : Mat d} (h : 0 < N M) : 0 < weight N :=
  pos_of_mul_pos_left (h.trans_le (le_weight N M)) (apply_nonneg _ _)

@[fun_prop] theorem continuous_seminorm (N : Seminorm ℝ (Mat d)) : Continuous N := by
  refine Seminorm.continuous_of_continuousAt_zero ?_
  --> ⊢ ContinuousAt (⇑N) 0
  have : Continuous fun M : Mat d => weight N * l1 M := by simp only [l1_apply]; /-> ⊢ Continuous fun M => weight N * ∑ i, ∑ j, |M i j| -/ fun_prop
  rw [ContinuousAt, map_zero]
  --> ⊢ Tendsto (⇑N) (𝓝 0) (𝓝 0)
  exact squeeze_zero (apply_nonneg N) (le_weight N) (by simpa using this.tendsto 0)

/-- The potentials of six rungs are enough to reach every direction. -/
structure Good (A : ℝ × ℝ → Mat d) : Prop where
  dim : d ≠ 0
  biaffine : Biaffine A
  det : ∀ p, (A p).det = 1
  span : ∀ i j, single i j 1 ∈ Submodule.span ℝ (words A 6)

/-- The quantitative form of `Good.span`. -/
def Spread (A : ℝ × ℝ → Mat d) (C : ℝ) : Prop :=
  ∀ N : Seminorm ℝ (Mat d), (∀ M ∈ words A 6, 0 < N M) →
    0 < weight N ∧ Real.log (weight N) ≤ ∫ M, Real.log (N M) ∂walk A 6 + C

def logNorm (A : ℝ × ℝ → Mat d) (n : ℕ) : ℝ := ∫ M, Real.log (l1 M) ∂walk A n

/-- The top Lyapunov exponent. -/
def lyap (A : ℝ × ℝ → Mat d) : ℝ := limUnder atTop fun n : ℕ => logNorm A n / n

theorem tendsto_div_of_bounded {u : ℕ → ℝ} {g C : ℝ} (h : ∀ᶠ n : ℕ in atTop, |u n - n * g| ≤ C) :
    Tendsto (fun n : ℕ => u n / n) atTop (𝓝 g) := by
  rw [← tendsto_sub_nhds_zero_iff]
  --> ⊢ Tendsto (fun x => u x / ↑x - g) atTop (𝓝 0)
  refine squeeze_zero_norm' ?_ (tendsto_const_div_atTop_nhds_zero_nat C)
  --> ⊢ ∀ᶠ (n : ℕ) in atTop, ‖u n / ↑n - g‖ ≤ C / ↑n
  filter_upwards [h, eventually_gt_atTop 0] with n hn h0
  --> n : ℕ;  hn : |u n - ↑n * g| ≤ C;  h0 : 0 < n
  rw [div_sub' (by positivity), Real.norm_eq_abs, abs_div, Nat.abs_cast]
  --> ⊢ |u n - ↑n * g| / ↑n ≤ C / ↑n
  gcongr

theorem le_of_forall_nat_mul_le {a b C : ℝ} (h : ∀ n : ℕ, n * a ≤ n * b + C) : a ≤ b := by
  by_contra! hc
  obtain ⟨n, hn⟩ := exists_lt_nsmul (sub_pos.2 hc) C
  rw [nsmul_eq_mul] at hn
  linarith [h n]

namespace Good
variable (h : Good A)
include h

theorem continuous : Continuous A := by
  obtain ⟨w, x, y, z, e⟩ := h.biaffine
  --> w x y z : Mat d;  e : ∀ (p : ℝ × ℝ), A p = w + p.1 • x + p.2 • y + (p.1 * p.2) • z
  rw [funext e]; /-> ⊢ Continuous fun x_1 => w + x_1.1 • x + x_1.2 • y + (x_1.1 * x_1.2) • z -/ fun_prop

theorem prob (n : ℕ) : IsProbabilityMeasure (walk A n) := by
  have := Measure.isProbabilityMeasure_map (μ := rung) h.continuous.aemeasurable
  --> this : IsProbabilityMeasure (Measure.map A rung)
  induction n <;> unfold walk <;> infer_instance

theorem compact (n : ℕ) : IsCompact (words A n) := by
  induction n with
  --> ⊢ IsCompact (words A 0)
  | zero => exact isCompact_singleton
  --> ih : IsCompact (words A n)  ⊢ IsCompact (words A (n + 1))
  | succ n ih => exact ih.mul (isCompact_box.image h.continuous)

theorem walk_succ (n : ℕ) : MeasurePreserving (fun z : (ℝ × ℝ) × Mat d => A z.1 * z.2)
    (rung.prod (walk A n)) (walk A (n + 1)) :=
  (measurable_mul.measurePreserving _).comp
    ((h.continuous.measurable.measurePreserving rung).prod (.id (walk A n)))

theorem ae (n : ℕ) : ∀ᵐ M ∂walk A n, M ∈ words A n := by
  induction n with
  --> ⊢ ∀ᵐ (M : Mat d) ∂walk A 0, M ∈ words A 0
  | zero => simp [walk, words]
  | succ n ih =>
    --> ih : ∀ᵐ (M : Mat d) ∂walk A n, M ∈ words A n  ⊢ ∀ᵐ (M : Mat d) ∂walk A (n + 1), M ∈ words A (n + 1)
    rw [← (h.walk_succ n).map_eq]
    --> ⊢ ∀ᵐ (M : Mat d) ∂Measure.map (fun z => A z.1 * z.2) (rung.prod (walk A n)), M ∈ words A (n + 1)
    exact (ae_map_iff (h.walk_succ n).aemeasurable (h.compact _).measurableSet).2
      ((ae_mem_prod ae_rung ih).mono fun z hz => step_mem_words hz.1 hz.2)

omit h in
theorem walk_add (n m : ℕ) : MeasurePreserving (fun z : Mat d × Mat d => z.1 * z.2)
    ((walk A n).prod (walk A m)) (walk A (n + m)) := by
  refine ⟨measurable_mul, show walk A n ∗ₘ walk A m = _ from ?_⟩
  --> ⊢ walk A n ∗ₘ walk A m = walk A (n + m)
  induction n with
  --> ⊢ walk A 0 ∗ₘ walk A m = walk A (0 + m)
  | zero => simp [walk]
  --> ih : walk A n ∗ₘ walk A m = walk A (n + m)  ⊢ walk A (n + 1) ∗ₘ walk A m = walk A (n + 1 + m)
  | succ n ih => rw [Nat.add_right_comm, walk, walk, Measure.mconv_assoc, ih]

omit h in
theorem fubini {X Y Z : Type*} [MeasurableSpace X] [MeasurableSpace Y] [MeasurableSpace Z]
    {μ : Measure X} {ν : Measure Y} {ρ : Measure Z} [SFinite μ] [SFinite ν] {g : X × Y → Z}
    (hg : MeasurePreserving g (μ.prod ν) ρ) {F : Z → ℝ} (hF : Integrable F ρ) :
    Integrable (fun y => ∫ x, F (g (x, y)) ∂μ) ν ∧ ∫ z, F z ∂ρ = ∫ y, ∫ x, F (g (x, y)) ∂μ ∂ν := by
  have hi := hg.integrable_comp_of_integrable hF
  --> hi : Integrable (F ∘ g) (μ.prod ν)
  refine ⟨hi.integral_prod_right, ?_⟩
  --> ⊢ ∫ (z : Z), F z ∂ρ = ∫ (y : Y), ∫ (x : X), F (g (x, y)) ∂μ ∂ν
  rw [← hg.map_eq, integral_map hg.aemeasurable (hg.map_eq ▸ hF.1)]
  --> ⊢ ∫ (x : X × Y), F (g x) ∂μ.prod ν = ∫ (y : Y), ∫ (x : X), F (g (x, y)) ∂μ ∂ν
  exact integral_prod_symm _ hi

theorem integrable_log {n : ℕ} (N : Seminorm ℝ (Mat d)) (hN : ∀ M ∈ words A n, 0 < N M) :
    Integrable (fun M => Real.log (N M)) (walk A n) :=
  integrable_of_compact (h.compact n) (h.ae n)
    ((continuous_seminorm N).continuousOn.log fun M hM => (hN M hM).ne')

theorem log_word_le {n : ℕ} {U : Mat d} (hU : U ∈ words A n) (N : Seminorm ℝ (Mat d))
    (hN : ∀ M ∈ words A n, 0 < N M) :
    Real.log (N U) ≤ ∫ M, Real.log (N M) ∂walk A n + 8 * n := by
  induction n, U, hU using words_induction generalizing N with
  --> hN : ∀ M ∈ words A 0, 0 < N M  ⊢ Real.log (N 1) ≤ ∫ (M : Mat d), Real.log (N M) ∂walk A 0 + 8 * ↑0
  | zero => simp [walk]
  | step n p V hp hV ih =>
    --> p : ℝ × ℝ;  V : Mat d;  hp : p ∈ box;  hV : V ∈ words A n
    --> ih : ∀ (N : Seminorm ℝ (Mat d)), (∀ M ∈ words A n, 0 < N M) → Real.log (N V) ≤ ∫ (M : Mat d), Real.log (N M) ∂walk A n + 8 * ↑n
    --> hN : ∀ M ∈ words A (n + 1), 0 < N M
    --> ⊢ Real.log (N (A p * V)) ≤ ∫ (M : Mat d), Real.log (N M) ∂walk A (n + 1) + 8 * ↑(n + 1)
    have := h.prob n
    --> this : IsProbabilityMeasure (walk A n)
    have hc := h.continuous
    --> hc : Continuous A
    have h0 (M) (hM : M ∈ words A n) := hN _ (step_mem_words hp hM)
    --> h0 : ∀ M ∈ words A n, 0 < N (A p * M)
    have h1 := ih (N.comp (LinearMap.mulLeft ℝ (A p))) h0
    --> h1 : Real.log ((N.comp (LinearMap.mulLeft ℝ (A p))) V) ≤ ∫ (M : Mat d), Real.log ((N.comp (LinearMap.mulLeft ℝ (A p))) M) ∂walk A n + 8 * ↑n
    obtain ⟨hi, e⟩ := fubini (h.walk_succ n) (h.integrable_log N hN)
    --> hi : Integrable (fun y => ∫ (x : ℝ × ℝ), Real.log (N (A (x, y).1 * (x, y).2)) ∂rung) (walk A n)
    --> e : ∫ (z : Matrix (Fin d) (Fin d) ℝ), Real.log (N z) ∂walk A (n + 1) = ∫ (y : Mat d), ∫ (x : ℝ × ℝ), Real.log (N (A (x, y).1 * (x, y).2)) ∂rung ∂walk A n
    have h2 := integral_le_add (h.integrable_log (N.comp (LinearMap.mulLeft ℝ (A p))) h0) hi
      ((h.ae n).mono fun M hM => log_le_integral_rung (N.comp (LinearMap.mulRight ℝ M)) h.biaffine
        ((continuous_seminorm _).comp hc) (fun q hq => hN _ (step_mem_words hq hM)) hp)
    --> h2 : ∫ (x : Mat d), Real.log ((N.comp (LinearMap.mulLeft ℝ (A p))) x) ∂walk A n ≤ ∫ (x : Mat d), ∫ (x_1 : ℝ × ℝ), Real.log (N (A (x_1, x).1 * (x_1, x).2)) ∂rung ∂walk A n + 8
    rw [e]
    --> ⊢ Real.log (N (A p * V)) ≤ ∫ (y : Mat d), ∫ (x : ℝ × ℝ), Real.log (N (A (x, y).1 * (x, y).2)) ∂rung ∂walk A n + 8 * ↑(n + 1)
    refine h1.trans ?_
    --> ⊢ ∫ (M : Mat d), Real.log ((N.comp (LinearMap.mulLeft ℝ (A p))) M) ∂walk A n + 8 * ↑n ≤ …
    push_cast
    --> ⊢ … ≤ ∫ (y : Mat d), ∫ (x : ℝ × ℝ), Real.log (N (A x * y)) ∂rung ∂walk A n + 8 * (↑n + 1)
    linarith

theorem spread : ∃ C, Spread A C := by
  have key (U) (hU : U ∈ Submodule.span ℝ (words A 6)) : ∃ C, ∀ N : Seminorm ℝ (Mat d),
      (∀ M ∈ words A 6, 0 < N M) → N U ≤ C * Real.exp (∫ M, Real.log (N M) ∂walk A 6) := by
    induction hU using Submodule.span_induction with
    --> hU : U ∈ words A 6
    | mem U hU => exact ⟨Real.exp (8 * (6 : ℕ)), fun N hN => by
        --> N : Seminorm ℝ (Mat d);  hN : ∀ M ∈ words A 6, 0 < N M
        --> ⊢ N U ≤ Real.exp (8 * ↑6) * Real.exp (∫ (M : Mat d), Real.log (N M) ∂walk A 6)
        rw [← Real.exp_add, add_comm]; /-> ⊢ N U ≤ Real.exp (∫ (M : Mat d), Real.log (N M) ∂walk A 6 + 8 * ↑6) -/ exact Real.le_exp_of_log_le (h.log_word_le hU N hN)⟩
    --> ⊢ ∃ C, ∀ (N : Seminorm ℝ (Mat d)), (∀ M ∈ words A 6, 0 < N M) → N 0 ≤ …
    | zero => exact ⟨0, by simp⟩
    | add U V _ _ hU hV =>
      --> V : Mat d;  hy✝ : V ∈ Submodule.span ℝ (words A 6)
      --> hU : ∃ C, ∀ (N : Seminorm ℝ (Mat d)), (∀ M ∈ words A 6, 0 < N M) → N U ≤ C * Real.exp (∫ (M : Mat d), Real.log (N M) ∂walk A 6)
      --> hV : ∃ C, ∀ (N : Seminorm ℝ (Mat d)), (∀ M ∈ words A 6, 0 < N M) → N V ≤ C * Real.exp (∫ (M : Mat d), Real.log (N M) ∂walk A 6)
      --> ⊢ ∃ C, ∀ (N : Seminorm ℝ (Mat d)), (∀ M ∈ words A 6, 0 < N M) → N (U + V) ≤ …
      obtain ⟨⟨C, hU⟩, D, hV⟩ := And.intro hU hV
      --> C : ℝ
      --> hU : ∀ (N : Seminorm ℝ (Mat d)), (∀ M ∈ words A 6, 0 < N M) → N U ≤ C * Real.exp (∫ (M : Mat d), Real.log (N M) ∂walk A 6)
      --> D : ℝ;  hV : ∀ (N : Seminorm ℝ (Mat d)), (∀ M ∈ words A 6, 0 < N M) → N V ≤ D * …
      exact ⟨C + D, fun N hN => by linarith [hU N hN, hV N hN, map_add_le_add N U V]⟩
    | smul a U _ hU =>
      --> a : ℝ
      --> hU : ∃ C, ∀ (N : Seminorm ℝ (Mat d)), (∀ M ∈ words A 6, 0 < N M) → N U ≤ C * Real.exp (∫ (M : Mat d), Real.log (N M) ∂walk A 6)
      --> ⊢ ∃ C, ∀ (N : Seminorm ℝ (Mat d)), (∀ M ∈ words A 6, 0 < N M) → N (a • U) ≤ …
      obtain ⟨C, hU⟩ := hU
      --> C : ℝ
      --> hU : ∀ (N : Seminorm ℝ (Mat d)), (∀ M ∈ words A 6, 0 < N M) → N U ≤ C * Real.exp (∫ (M : Mat d), Real.log (N M) ∂walk A 6)
      exact ⟨‖a‖ * C, fun N hN => by rw [map_smul_eq_mul, mul_assoc]; gcongr; /-> N : Seminorm ℝ (Mat d);  hN : ∀ M ∈ words A 6, 0 < N M  ⊢ N U ≤ C * Real.exp (∫ (M : Mat d), Real.log (N M) ∂walk A 6) -/ exact hU N hN⟩
  choose C hC using fun i j => key _ (h.span i j)
  --> C : Fin d → Fin d → ℝ
  --> hC : ∀ (i j : Fin d) (N : Seminorm ℝ (Mat d)), (∀ M ∈ words A 6, 0 < N M) → N (single i j 1) ≤ C i j * Real.exp (∫ (M : Mat d), Real.log (N M) ∂walk A 6)
  refine ⟨∑ i, ∑ j, C i j, fun N hN => ?_⟩
  --> N : Seminorm ℝ (Mat d);  hN : ∀ M ∈ words A 6, 0 < N M
  --> ⊢ 0 < weight N ∧ Real.log (weight N) ≤ ∫ (M : Mat d), Real.log (N M) ∂walk A 6 + ∑ i, ∑ j, C i j
  have := h.prob 6
  --> this : IsProbabilityMeasure (walk A 6)
  obtain ⟨M, hM⟩ := (h.ae 6).exists
  --> M : Mat d;  hM : M ∈ words A 6
  refine ⟨weight_pos (hN M hM), (Real.log_le_iff_le_exp (weight_pos (hN M hM))).2 ?_⟩
  --> ⊢ weight N ≤ Real.exp (∫ (M : Mat d), Real.log (N M) ∂walk A 6 + ∑ i, ∑ j, C i j)
  refine (Finset.sum_le_sum fun i _ => Finset.sum_le_sum fun j _ => hC i j N hN).trans ?_
  --> ⊢ ∑ i, ∑ i_1, C i i_1 * Real.exp (∫ (M : Mat d), Real.log (N M) ∂walk A 6) ≤ …
  simp only [← Finset.sum_mul]
  --> ⊢ (∑ i, ∑ i_1, C i i_1) * … ≤ …
  rw [Real.exp_add, mul_comm]
  --> ⊢ … * ∑ i, ∑ i_1, C i i_1 ≤ Real.exp (∫ (M : Mat d), Real.log (N M) ∂walk A 6) * Real.exp (∑ i, ∑ j, C i j)
  gcongr
  --> ⊢ ∑ i, ∑ i_1, C i i_1 ≤ Real.exp (∑ i, ∑ j, C i j)
  linarith [Real.add_one_le_exp (∑ i, ∑ j, C i j)]

theorem peel {C : ℝ} (hC : Spread A C) : ∀ (n m : ℕ) (B : Mat d →ₗ[ℝ] Mat d →ₗ[ℝ] Mat d) (N : Seminorm ℝ (Mat d)),
    MeasurePreserving (fun z : Mat d × Mat d => B z.1 z.2) ((walk A 6).prod (walk A n)) (walk A m) →
    (∀ U ∈ words A 6, ∀ M ∈ words A n, B U M ∈ words A m) → (∀ M ∈ words A m, 0 < N M) →
    ∃ N' : Seminorm ℝ (Mat d), (∀ M, N' M = ∑ i, ∑ j, N (B (single i j 1) M)) ∧
      (∀ M ∈ words A n, 0 < N' M) ∧
      ∫ M, Real.log (N' M) ∂walk A n ≤ ∫ M, Real.log (N M) ∂walk A m + C := by
  intro n m B N hB hw hN
  --> n m : ℕ;  B : Mat d →ₗ[ℝ] Mat d →ₗ[ℝ] Mat d;  N : Seminorm ℝ (Mat d)
  --> hB : MeasurePreserving (fun z => (B z.1) z.2) ((walk A 6).prod (walk A n)) (walk A m)
  --> hw : ∀ U ∈ words A 6, ∀ M ∈ words A n, (B U) M ∈ words A m;  hN : ∀ M ∈ words A m, 0 < N M
  have := h.prob n
  --> this : IsProbabilityMeasure (walk A n)
  obtain ⟨N', e⟩ : ∃ N' : Seminorm ℝ (Mat d), ∀ M, N' M = weight (N.comp (B.flip M)) :=
    ⟨∑ i, ∑ j, N.comp (B (single i j 1)), by simp [weight]⟩
  have h1 (M) (hM : M ∈ words A n) := hC (N.comp (B.flip M)) fun U hU => hN _ (hw U hU M hM)
  --> h1 : ∀ M ∈ words A n, 0 < weight (N.comp (B.flip M)) ∧ Real.log (weight (N.comp (B.flip M))) ≤ ∫ (M_1 : Mat d), Real.log ((N.comp (B.flip M)) M_1) ∂walk A 6 + C
  simp only [← e] at h1
  --> h1 : ∀ M ∈ words A n, 0 < N' M ∧ Real.log (N' M) ≤ …
  obtain ⟨hi, e2⟩ := fubini hB (h.integrable_log N hN)
  --> hi : Integrable (fun y => ∫ (x : Mat d), Real.log (N ((B (x, y).1) (x, y).2)) ∂walk A 6) (walk A n)
  --> e2 : ∫ (z : Mat d), Real.log (N z) ∂walk A m = ∫ (y : Mat d), ∫ (x : Mat d), Real.log (N ((B (x, y).1) (x, y).2)) ∂walk A 6 ∂walk A n
  exact ⟨N', e, fun M hM => (h1 M hM).1, e2 ▸ integral_le_add
    (h.integrable_log N' fun M hM => (h1 M hM).1) hi ((h.ae n).mono fun M hM => (h1 M hM).2)⟩

theorem det_word {n : ℕ} {M : Mat d} (hM : M ∈ words A n) : M.det = 1 := by
  induction n, M, hM using words_induction <;> simp [*, h.det]

theorem min_le_l1 (M : Mat d) (hM : M.det = 1) : min 1 (d.factorial : ℝ)⁻¹ ≤ l1 M := by
  rw [min_le_iff]
  --> ⊢ 1 ≤ l1 M ∨ (↑d.factorial)⁻¹ ≤ l1 M
  refine (le_total 1 (l1 M)).imp id fun h1 => ?_
  --> h1 : l1 M ≤ 1  ⊢ (↑d.factorial)⁻¹ ≤ l1 M
  have := det_le (abv := AbsoluteValue.abs) (abs_le_l1 M)
  --> this : AbsoluteValue.abs (Matrix.det M) ≤ (Fintype.card (Fin d)).factorial • l1 M ^ Fintype.card (Fin d)
  simp only [hM, map_one, Fintype.card_fin, nsmul_eq_mul] at this
  --> this : 1 ≤ ↑d.factorial * l1 M ^ d
  rw [inv_le_iff_one_le_mul₀' (by positivity)]
  --> ⊢ 1 ≤ ↑d.factorial * l1 M
  exact this.trans (by gcongr; /-> ⊢ l1 M ^ d ≤ l1 M -/ exact pow_le_of_le_one (apply_nonneg _ _) h1 h.dim)

theorem le_l1 : ∃ c > 0, ∀ M : Mat d, M.det = 1 → c ≤ l1 M :=
  ⟨min 1 (d.factorial : ℝ)⁻¹, by positivity, h.min_le_l1⟩

theorem l1_pos {n : ℕ} (M : Mat d) (hM : M ∈ words A n) : 0 < l1 M :=
  let ⟨_, hc, hl⟩ := h.le_l1
  hc.trans_le (hl M (h.det_word hM))

theorem upper {n : ℕ} (N : Seminorm ℝ (Mat d)) (hN : ∀ M ∈ words A n, 0 < N M) :
    ∫ M, Real.log (N M) ∂walk A n ≤ logNorm A n + Real.log (weight N) := by
  have := h.prob n
  --> this : IsProbabilityMeasure (walk A n)
  refine integral_le_add (h.integrable_log N hN) (h.integrable_log l1 h.l1_pos) ?_
  --> ⊢ ∀ᵐ (x : Mat d) ∂walk A n, Real.log (N x) ≤ Real.log (l1 x) + Real.log (weight N)
  filter_upwards [h.ae n] with M hM
  --> M : Mat d;  hM : M ∈ words A n  ⊢ Real.log (N M) ≤ Real.log (l1 M) + Real.log (weight N)
  rw [add_comm, ← Real.log_mul (weight_pos (hN M hM)).ne' (h.l1_pos M hM).ne']
  --> ⊢ Real.log (N M) ≤ Real.log (weight N * l1 M)
  exact Real.log_le_log (hN M hM) (le_weight N M)

theorem lower {C : ℝ} (hs : Spread A C) : ∀ (n : ℕ) (N : Seminorm ℝ (Mat d)), (∀ M ∈ words A (n + 12), 0 < N M) →
    logNorm A n + Real.log (weight N) ≤ ∫ M, Real.log (N M) ∂walk A (n + 12) + 2 * C := by
  have hC := h.peel hs
  intro n N
  --> n : ℕ;  N : Seminorm ℝ (Mat d)
  rw [show n + 12 = 6 + (n + 6) by omega]
  --> ⊢ (∀ M ∈ words A (6 + (n + 6)), 0 < N M) → logNorm A n + Real.log (weight N) ≤ ∫ (M : Mat d), Real.log (N M) ∂walk A (6 + (n + 6)) + 2 * C
  intro hN
  --> hN : ∀ M ∈ words A (6 + (n + 6)), 0 < N M
  have := h.prob n
  --> this : IsProbabilityMeasure (walk A n)
  obtain ⟨N1, e1, p1, l1'⟩ := hC _ _ (LinearMap.mul ℝ _) N (walk_add 6 (n + 6))
    (fun U hU M hM => mul_mem_words hU hM) hN
  --> N1 : Seminorm ℝ (Mat d)
  --> e1 : ∀ (M : Mat d), N1 M = ∑ i, ∑ j, N (((LinearMap.mul ℝ (Mat d)) (single i j 1)) M)
  --> p1 : ∀ M ∈ words A (n + 6), 0 < N1 M
  --> l1' : ∫ (M : Mat d), Real.log (N1 M) ∂walk A (n + 6) ≤ ∫ (M : Mat d), Real.log (N M) ∂walk A (6 + (n + 6)) + C
  obtain ⟨N2, e2, p2, l2⟩ := hC _ _ (LinearMap.mul ℝ _).flip N1
    ((walk_add n 6).comp Measure.measurePreserving_swap) (fun U hU M hM => mul_mem_words hM hU) p1
  --> N2 : Seminorm ℝ (Mat d)
  --> e2 : ∀ (M : Mat d), N2 M = ∑ i, ∑ j, N1 (((LinearMap.mul ℝ (Mat d)).flip (single i j 1)) M)
  --> p2 : ∀ M ∈ words A n, 0 < N2 M
  --> l2 : ∫ (M : Mat d), Real.log (N2 M) ∂walk A n ≤ ∫ (M : Mat d), Real.log (N1 M) ∂walk A (n + 6) + C
  have e (M : Mat d) : N2 M = l1 M * weight N := by
    have s (i j k l : Fin d) : N (single i j 1 * (M * single k l 1)) = |M j k| * N (single i l 1) := by
      rw [← mul_assoc, ← Real.norm_eq_abs, ← map_smul_eq_mul]; /-> ⊢ N (single i j 1 * M * single k l 1) = N (M j k • single i l 1) -/ simp
    simp only [e2, e1, LinearMap.flip_apply, LinearMap.mul_apply', s, ← Finset.sum_mul,
      ← Finset.mul_sum, l1_apply, weight]
    --> ⊢ (∑ i, ∑ i_1, |M i_1 i|) * ∑ i, ∑ i_1, N (single i_1 i 1) = (∑ i, ∑ j, |M i j|) * ∑ i, ∑ j, N (single i j 1)
    exact congrArg₂ _ Finset.sum_comm Finset.sum_comm
  have := integral_le_add (c := -Real.log (weight N)) (h.integrable_log l1 h.l1_pos)
    (h.integrable_log N2 p2) ((h.ae n).mono fun M hM => by
      --> M : Mat d;  hM : M ∈ words A n  ⊢ Real.log (l1 M) ≤ Real.log (N2 M) + -Real.log (weight N)
      have := mul_ne_zero_iff.1 (e M ▸ (p2 M hM).ne')
      --> this : l1 M ≠ 0 ∧ weight N ≠ 0
      rw [e, Real.log_mul this.1 this.2]; /-> ⊢ Real.log (l1 M) ≤ Real.log (l1 M) + Real.log (weight N) + -Real.log (weight N) -/ linarith)
  --> this : ∫ (x : Mat d), Real.log (l1 x) ∂walk A n ≤ ∫ (x : Mat d), Real.log (N2 x) ∂walk A n + -Real.log (weight N)
  unfold logNorm
  --> ⊢ ∫ (M : Mat d), Real.log (l1 M) ∂walk A n + Real.log (weight N) ≤ …
  linarith

omit h in
theorem weight_mulRight (V : Mat d) : weight (l1.comp (LinearMap.mulRight ℝ V)) = d * l1 V := by
  simp [weight, l1_apply, Matrix.mul_apply, single_apply, ite_and, apply_ite abs]

theorem almost_additive {C : ℝ} (hs : Spread A C) (n m : ℕ) :
    logNorm A (n + m) ≤ logNorm A m + (logNorm A n + Real.log d) ∧
    logNorm A m ≤ logNorm A (n + 12 + m) + (2 * C - logNorm A n) := by
  have hC := h.lower hs
  --> hC : ∀ (n : ℕ) (N : Seminorm ℝ (Mat d)), (∀ M ∈ words A (n + 12), 0 < N M) → logNorm A n + Real.log (weight N) ≤ ∫ (M : Mat d), Real.log (N M) ∂walk A (n + 12) + 2 * C
  have := h.prob m
  --> this : IsProbabilityMeasure (walk A m)
  have f (k : ℕ) := fubini (walk_add k m) (h.integrable_log l1 h.l1_pos)
  --> f : ∀ (k : ℕ), Integrable (fun y => ∫ (x : Mat d), Real.log (l1 ((x, y).1 * (x, y).2)) ∂walk A k) (walk A m) ∧ ∫ (z : Matrix (Fin d) (Fin d) ℝ), Real.log (l1 z) ∂walk A (k + m) = ∫ (y : Mat d), ∫ (x : Mat d), Real.log (l1 ((x, y).1 * (x, y).2)) ∂walk A k ∂walk A m
  have e (V) (hV : V ∈ words A m) : Real.log (weight (l1.comp (LinearMap.mulRight ℝ V)))
      = Real.log d + Real.log (l1 V) := by
    rw [weight_mulRight, Real.log_mul (by simpa using h.dim) (h.l1_pos V hV).ne']
  constructor
  --> ⊢ logNorm A (n + m) ≤ logNorm A m + (logNorm A n + Real.log ↑d)
  · refine (f n).2.trans_le (integral_le_add (f n).1 (h.integrable_log l1 h.l1_pos) ?_)
    --> ⊢ ∀ᵐ (x : Mat d) ∂walk A m, ∫ (x_1 : Mat d), Real.log (l1 ((x_1, x).1 * (x_1, x).2)) ∂walk A n ≤ Real.log (l1 x) + (logNorm A n + Real.log ↑d)
    filter_upwards [h.ae m] with V hV
    --> V : Mat d;  hV : V ∈ words A m
    --> ⊢ ∫ (x : Mat d), Real.log (l1 (x * V)) ∂walk A n ≤ Real.log (l1 V) + (logNorm A n + Real.log ↑d)
    exact (h.upper (l1.comp (LinearMap.mulRight ℝ V)) fun U hU =>
      h.l1_pos _ (mul_mem_words hU hV)).trans (by linarith [e V hV])
  --> ⊢ logNorm A m ≤ logNorm A (n + 12 + m) + (2 * C - logNorm A n)
  · rw [logNorm, logNorm, (f _).2]
    --> ⊢ ∫ (M : Mat d), Real.log (l1 M) ∂walk A m ≤ ∫ (y : Mat d), ∫ (x : Mat d), Real.log (l1 ((x, y).1 * (x, y).2)) ∂walk A (n + 12) ∂walk A m + (2 * C - logNorm A n)
    refine integral_le_add (h.integrable_log l1 h.l1_pos) (f _).1 ?_
    --> ⊢ ∀ᵐ (x : Mat d) ∂walk A m, Real.log (l1 x) ≤ ∫ (x_1 : Mat d), Real.log (l1 ((x_1, x).1 * (x_1, x).2)) ∂walk A (n + 12) + (2 * C - logNorm A n)
    filter_upwards [h.ae m] with V hV
    --> V : Mat d;  hV : V ∈ words A m
    --> ⊢ Real.log (l1 V) ≤ ∫ (x : Mat d), Real.log (l1 (x * V)) ∂walk A (n + 12) + (2 * C - logNorm A n)
    have := hC n (l1.comp (LinearMap.mulRight ℝ V)) fun U hU => h.l1_pos _ (mul_mem_words hU hV)
    --> this : logNorm A n + Real.log (weight (l1.comp (LinearMap.mulRight ℝ V))) ≤ ∫ (M : Mat d), Real.log ((l1.comp (LinearMap.mulRight ℝ V)) M) ∂walk A (n + 12) + 2 * C
    simp only [e V hV, Seminorm.comp_apply, LinearMap.mulRight_apply] at this
    --> this : logNorm A n + (Real.log ↑d + Real.log (l1 V)) ≤ ∫ (M : Mat d), Real.log (l1 (M * V)) ∂walk A (n + 12) + 2 * C
    linarith [Real.log_natCast_nonneg d]

theorem logNorm_bounds {D : ℝ} (hs : Spread A D) : ∀ n : ℕ,
    logNorm A n - 2 * D ≤ (n + 12) * lyap A ∧ n * lyap A ≤ logNorm A n + Real.log d := by
  have hC := h.almost_additive hs
  --> hC : ∀ (n m : ℕ), logNorm A (n + m) ≤ logNorm A m + (logNorm A n + Real.log ↑d) ∧ logNorm A m ≤ logNorm A (n + 12 + m) + (2 * D - logNorm A n)
  generalize 2 * D = C at *
  --> C : ℝ;  hC : ∀ (n m : ℕ), … ∧ logNorm A m ≤ logNorm A (n + 12 + m) + (C - logNorm A n)
  --> ⊢ ∀ (n : ℕ), logNorm A n - C ≤ (↑n + 12) * lyap A ∧ ↑n * lyap A ≤ logNorm A n + Real.log ↑d
  have up (n j : ℕ) : logNorm A (j * n) ≤ j * (logNorm A n + Real.log d) + logNorm A 0 := by
    induction j with
    --> ⊢ logNorm A (0 * n) ≤ ↑0 * (logNorm A n + Real.log ↑d) + logNorm A 0
    | zero => simp
    --> ih : logNorm A (j * n) ≤ ↑j * (logNorm A n + Real.log ↑d) + logNorm A 0
    --> ⊢ logNorm A ((j + 1) * n) ≤ ↑(j + 1) * (logNorm A n + Real.log ↑d) + logNorm A 0
    | succ j ih => rw [add_one_mul, add_comm]; push_cast; /-> ⊢ logNorm A (n + j * n) ≤ (↑j + 1) * (logNorm A n + Real.log ↑d) + logNorm A 0 -/ linarith [(hC n (j * n)).1]
  have lo (n j : ℕ) : j * (logNorm A n - C) + logNorm A 0 ≤ logNorm A (j * (n + 12)) := by
    induction j with
    --> ⊢ ↑0 * (logNorm A n - C) + logNorm A 0 ≤ logNorm A (0 * (n + 12))
    | zero => simp
    --> ih : ↑j * (logNorm A n - C) + logNorm A 0 ≤ logNorm A (j * (n + 12))
    --> ⊢ ↑(j + 1) * (logNorm A n - C) + logNorm A 0 ≤ logNorm A ((j + 1) * (n + 12))
    | succ j ih => rw [add_one_mul, add_comm (j * _)]; push_cast; /-> ⊢ (↑j + 1) * (logNorm A n - C) + logNorm A 0 ≤ logNorm A (n + 12 + j * (n + 12)) -/ linarith [(hC n (j * (n + 12))).2]
  have key (n m : ℕ) : (logNorm A n - C) / (n + 12) ≤ (logNorm A (m + 1) + Real.log d) / (m + 1) := by
    have h1 := up (m + 1) (n + 12)
    --> h1 : logNorm A ((n + 12) * (m + 1)) ≤ ↑(n + 12) * (logNorm A (m + 1) + Real.log ↑d) + logNorm A 0
    have h2 := lo n (m + 1)
    --> h2 : ↑(m + 1) * (logNorm A n - C) + logNorm A 0 ≤ logNorm A ((m + 1) * (n + 12))
    rw [div_le_div_iff₀ (by positivity) (by positivity)]
    --> ⊢ (logNorm A n - C) * (↑m + 1) ≤ (logNorm A (m + 1) + Real.log ↑d) * (↑n + 12)
    rw [mul_comm] at h1
    --> h1 : logNorm A ((m + 1) * (n + 12)) ≤ ↑(n + 12) * (logNorm A (m + 1) + Real.log ↑d) + logNorm A 0
    push_cast at h1 h2
    --> h1 : logNorm A ((m + 1) * (n + 12)) ≤ (↑n + 12) * (logNorm A (m + 1) + Real.log ↑d) + logNorm A 0
    --> h2 : (↑m + 1) * (logNorm A n - C) + logNorm A 0 ≤ logNorm A ((m + 1) * (n + 12))
    linarith
  obtain ⟨g, hg⟩ : ∃ g : ℝ, ∀ n : ℕ,
      logNorm A n - C ≤ (n + 12) * g ∧ n * g ≤ logNorm A n + Real.log d := by
    refine ⟨⨆ n, (logNorm A n - C) / (n + 12), fun n => ⟨?_, ?_⟩⟩
    --> n : ℕ  ⊢ logNorm A n - C ≤ (↑n + 12) * ⨆ n, (logNorm A n - C) / (↑n + 12)
    · have := le_ciSup ⟨_, forall_mem_range.2 (key · 0)⟩ n
      --> this : (logNorm A n - C) / (↑n + 12) ≤ ⨆ x, (logNorm A x - C) / (↑x + 12)
      rw [div_le_iff₀ (by positivity)] at this
      --> this : logNorm A n - C ≤ (⨆ x, (logNorm A x - C) / (↑x + 12)) * (↑n + 12)
      linarith
    --> n : ℕ  ⊢ ↑n * ⨆ n, (logNorm A n - C) / (↑n + 12) ≤ logNorm A n + Real.log ↑d
    · obtain _ | n := n
      --> ⊢ ↑0 * ⨆ n, (logNorm A n - C) / (↑n + 12) ≤ logNorm A 0 + Real.log ↑d
      · have := (hC 0 0).1
        --> this : logNorm A (0 + 0) ≤ logNorm A 0 + (logNorm A 0 + Real.log ↑d)
        push_cast at this ⊢; /-> this : logNorm A 0 ≤ logNorm A 0 + (logNorm A 0 + Real.log ↑d)  ⊢ 0 * ⨆ n, (logNorm A n - C) / (↑n + 12) ≤ logNorm A 0 + Real.log ↑d -/ linarith
      --> ⊢ ↑(n + 1) * ⨆ n, (logNorm A n - C) / (↑n + 12) ≤ logNorm A (n + 1) + Real.log ↑d
      have := ciSup_le (key · n)
      --> this : ⨆ x, (logNorm A x - C) / (↑x + 12) ≤ (logNorm A (n + 1) + Real.log ↑d) / (↑n + 1)
      rw [le_div_iff₀ (by positivity)] at this
      --> this : (⨆ x, (logNorm A x - C) / (↑x + 12)) * (↑n + 1) ≤ logNorm A (n + 1) + Real.log ↑d
      push_cast; /-> ⊢ (↑n + 1) * ⨆ n, (logNorm A n - C) / (↑n + 12) ≤ logNorm A (n + 1) + Real.log ↑d -/ linarith
  rwa [lyap, (tendsto_div_of_bounded (g := g) (C := max (C + 12 * g) (Real.log d))
    (.of_forall fun n => abs_sub_le_iff.2 ⟨le_max_of_le_left (by linarith [hg n]),
      le_max_of_le_right (by linarith [hg n])⟩)).limUnder_eq]

theorem logNorm_growth : ∃ C, ∀ n, |logNorm A n - n * lyap A| ≤ C := by
  obtain ⟨C, hs⟩ := h.spread
  --> C : ℝ;  hs : Spread A C
  refine ⟨max (2 * C + 12 * lyap A) (Real.log d), fun n => abs_sub_le_iff.2
    ⟨le_max_of_le_left ?_, le_max_of_le_right ?_⟩⟩ <;> linarith [h.logNorm_bounds hs n]

/-- Every seminorm of the product grows at the rate `lyap A`, with a bounded error. -/
theorem growth : ∃ C, ∀ n ≥ 12, ∀ N : Seminorm ℝ (Mat d), (∀ M ∈ words A n, 0 < N M) →
    |∫ M, Real.log (N M) ∂walk A n - Real.log (weight N) - n * lyap A| ≤ C := by
  obtain ⟨C, hs⟩ := h.spread
  --> C : ℝ;  hs : Spread A C
  have hC := h.logNorm_bounds hs
  --> hC : ∀ (n : ℕ), logNorm A n - 2 * C ≤ (↑n + 12) * lyap A ∧ ↑n * lyap A ≤ logNorm A n + Real.log ↑d
  refine ⟨max (2 * C + 12 * lyap A) (2 * C + Real.log d + 12 * lyap A), fun n hn N hN => abs_sub_le_iff.2
    ⟨le_max_of_le_left ?_, le_max_of_le_right ?_⟩⟩
  --> n : ℕ;  hn : n ≥ 12;  N : Seminorm ℝ (Mat d);  hN : ∀ M ∈ words A n, 0 < N M
  --> ⊢ ∫ (M : Mat d), Real.log (N M) ∂walk A n - Real.log (weight N) - ↑n * lyap A ≤ 2 * C + 12 * lyap A
  · linarith [h.upper N hN, hC n]
  --> n : ℕ;  hn : n ≥ 12;  N : Seminorm ℝ (Mat d);  hN : ∀ M ∈ words A n, 0 < N M
  --> ⊢ ↑n * lyap A - (… - Real.log (weight N)) ≤ 2 * C + Real.log ↑d + 12 * lyap A
  · obtain ⟨n, rfl⟩ := Nat.exists_eq_add_of_le' hn
    --> hn : n + 12 ≥ 12;  hN : ∀ M ∈ words A (n + 12), 0 < N M
    --> ⊢ ↑(n + 12) * lyap A - (∫ (M : Mat d), Real.log (N M) ∂walk A (n + 12) - Real.log (weight N)) ≤ 2 * C + Real.log ↑d + 12 * lyap A
    push_cast
    --> ⊢ (↑n + 12) * lyap A - … ≤ 2 * C + Real.log ↑d + 12 * lyap A
    linarith [h.lower hs n N hN, hC n]

theorem tendsto_seminorm (N : Seminorm ℝ (Mat d)) (hN : ∀ n, ∀ M ∈ words A n, 0 < N M) :
    Tendsto (fun n : ℕ => (∫ M, Real.log (N M) ∂walk A n) / n) atTop (𝓝 (lyap A)) := by
  obtain ⟨C, hC⟩ := h.growth
  --> C : ℝ
  --> hC : ∀ n ≥ 12, ∀ (N : Seminorm ℝ (Mat d)), (∀ M ∈ words A n, 0 < N M) → |∫ (M : Mat d), Real.log (N M) ∂walk A n - Real.log (weight N) - ↑n * lyap A| ≤ C
  refine tendsto_div_of_bounded (C := C + |Real.log (weight N)|) ?_
  --> ⊢ ∀ᶠ (n : ℕ) in atTop, |∫ (M : Mat d), Real.log (N M) ∂walk A n - ↑n * lyap A| ≤ C + |Real.log (weight N)|
  filter_upwards [eventually_ge_atTop 12] with n hn
  --> n : ℕ;  hn : 12 ≤ n
  have := hC n hn N (hN n)
  --> this : |∫ (M : Mat d), Real.log (N M) ∂walk A n - Real.log (weight N) - ↑n * lyap A| ≤ C
  grind

end Good
end Base
end
end

section -- Base.Model
/-! `lyap A` is the mean drift of any Markov chain that parametrises the projective action, in any coordinates,
real or complex. Build a `Model`, then use `sum_residual`, `lyap_le`, `le_lyap` or `lyap_mem`. -/

noncomputable section
namespace Base
open MeasureTheory Set Filter Topology Matrix

variable {d : ℕ} {A : ℝ × ℝ → Mat d} {𝕜 X : Type*} [RCLike 𝕜]

/-- The Markov operator of the chain `x ↦ f p x`. -/
def avg {E : Type*} [NormedAddCommGroup E] [NormedSpace ℝ E] (f : ℝ × ℝ → X → X) (F : X → E)
    (x : X) : E := ∫ p, F (f p x) ∂rung

/-- A real matrix times a real or complex vector. -/
def act (M : Mat d) (v : Fin d → 𝕜) : Fin d → 𝕜 := M.map (algebraMap ℝ 𝕜) *ᵥ v

@[simp] theorem act_real (M : Mat d) (v : Fin d → ℝ) : act M v = M *ᵥ v := rfl

theorem act_apply (M : Mat d) (v : Fin d → 𝕜) (i : Fin d) : act M v i = ∑ j, (M i j : 𝕜) * v j := rfl

theorem act_complex (M : Mat d) (v : Fin d → ℂ) (i : Fin d) :
    act M v i = ∑ j, (M i j : ℂ) * v j := rfl

@[simp] theorem act_one (v : Fin d → 𝕜) : act 1 v = v := by simp [act]

theorem act_mul (M N : Mat d) (v : Fin d → 𝕜) : act (M * N) v = act M (act N v) := by
  simp only [act, Matrix.map_mul, mulVec_mulVec]

theorem act_smul (M : Mat d) (c : 𝕜) (v : Fin d → 𝕜) : act M (c • v) = c • act M v :=
  mulVec_smul _ _ _

theorem act_ne_zero {M : Mat d} (hM : M.det = 1) {v : Fin d → 𝕜} (hv : v ≠ 0) : act M v ≠ 0 := by
  intro h
  --> h : act M v = 0  ⊢ False
  have := act_mul M.adjugate M v
  --> this : act (adjugate M * M) v = act (adjugate M) (act M v)
  rw [adjugate_mul, hM, one_smul, act_one, h] at this
  --> this : v = act (adjugate M) 0
  exact hv (by simpa [act] using this)

/-- The seminorm `M ↦ N (act M v)`. -/
def along (N : Seminorm 𝕜 (Fin d → 𝕜)) (v : Fin d → 𝕜) : Seminorm ℝ (Mat d) :=
  (N.restrictScalars ℝ).comp (σ₁₂ := RingHom.id ℝ)
    { toFun := (act · v)
      map_add' := fun U V => by ext; /-> x✝ : Fin d  ⊢ act (U + V) v x✝ = (act U v + act V v) x✝ -/ simp [act_apply, add_mul, Finset.sum_add_distrib]
      map_smul' := fun a U => by
        --> ⊢ act (a • U) v = (RingHom.id ℝ) a • act U v
        ext; simp [act_apply, RCLike.real_smul_eq_coe_mul, Finset.mul_sum, mul_assoc] }

theorem weight_along (N : Seminorm 𝕜 (Fin d → 𝕜)) : ∃ C ≥ 0, ∀ v, weight (along N v) ≤ C * ‖v‖ := by
  refine ⟨∑ i, ∑ _j : Fin d, N (Pi.single i 1), by positivity, fun v => ?_⟩
  --> v : Fin d → 𝕜  ⊢ weight (along N v) ≤ (∑ i, ∑ _j, N (Pi.single i 1)) * ‖v‖
  simp only [weight, Finset.sum_mul]
  --> ⊢ ∑ i, ∑ j, (along N v) (single i j 1) ≤ ∑ x, ∑ i, N (Pi.single x 1) * ‖v‖
  gcongr with i _ j
  --> i : Fin d;  a✝¹ : i ∈ Finset.univ;  j : Fin d;  a✝ : j ∈ Finset.univ
  --> ⊢ (along N v) (single i j 1) ≤ N (Pi.single i 1) * ‖v‖
  have : act (single i j 1) v = v j • Pi.single i 1 := by
    ext k; /-> k : Fin d  ⊢ act (single i j 1) v k = (v j • Pi.single i 1) k -/ by_cases h : i = k <;> simp [act_apply, single_apply, h, apply_ite (RCLike.ofReal (K := 𝕜))]
  show N (act _ v) ≤ _
  --> ⊢ N (act (single i j 1) v) ≤ N (Pi.single i 1) * ‖v‖
  rw [this, map_smul_eq_mul, mul_comm]
  --> ⊢ N (Pi.single i 1) * ‖v j‖ ≤ N (Pi.single i 1) * ‖v‖
  gcongr
  --> ⊢ ‖v j‖ ≤ ‖v‖
  exact norm_le_pi_norm v j

theorem log_sub_log_le {x y C : ℝ} (hx : 0 < x) (hy : 0 < y) (h : x ≤ C * y) :
    Real.log x - Real.log y ≤ C := by
  rw [← Real.log_div hx.ne' hy.ne']
  --> ⊢ Real.log (x / y) ≤ C
  exact (Real.log_le_self (by positivity)).trans ((div_le_iff₀ hy).2 h)

/-- A chain `x ↦ step p x` on `S` that moves the line through `vec x` as `A p` does.
`size` may be a norm, or the absolute value of a linear form that doesn't vanish on these lines. -/
structure Model (A : ℝ × ℝ → Mat d) (𝕜 X : Type*) [RCLike 𝕜] where
  good : Good A
  S : Set X
  step : ℝ × ℝ → X → X
  vec : X → Fin d → 𝕜
  size : Seminorm 𝕜 (Fin d → 𝕜)
  pos : ∀ x ∈ S, 0 < size (vec x)
  maps : ∀ p ∈ box, ∀ x ∈ S, step p x ∈ S
  line : ∀ p ∈ box, ∀ x ∈ S, ∃ j : 𝕜, act (A p) (vec x) = j • vec (step p x)

namespace Model
variable (m : Model A 𝕜 X) {x : X}

/-- The expected growth in one step. -/
def drift (x : X) : ℝ :=
  ∫ p, Real.log (m.size (act (A p) (m.vec x))) ∂rung - Real.log (m.size (m.vec x))

/-- The drift, corrected by a trial solution `f` of Poisson's equation. -/
def residual (f : X → ℝ) (x : X) : ℝ := m.drift x + (avg m.step f x - f x)

/-- The expected growth in `n` steps. -/
def gain (n : ℕ) (x : X) : ℝ :=
  ∫ M, Real.log (m.size (act M (m.vec x))) ∂walk A n - Real.log (m.size (m.vec x))

@[simp] theorem gain_zero : m.gain 0 x = 0 := by simp [gain, walk]

theorem scale {p : ℝ × ℝ} (hp : p ∈ box) (hx : x ∈ m.S) : ∃ c > 0, ∀ M : Mat d,
    m.size (act (M * A p) (m.vec x)) = c * m.size (act M (m.vec (m.step p x))) := by
  obtain ⟨j, e⟩ := m.line p hp x hx
  --> j : 𝕜;  e : act (A p) (m.vec x) = j • m.vec (m.step p x)
  have := act_ne_zero (m.good.det p) (v := m.vec x) fun h => by simpa [h] using m.pos x hx
  --> this : act (A p) (m.vec x) ≠ 0
  exact ⟨‖j‖, norm_pos_iff.2 (left_ne_zero_of_smul (e ▸ this)),
    fun M => by rw [act_mul, e, act_smul, map_smul_eq_mul]⟩

theorem word_pos (hx : x ∈ m.S) (n : ℕ) : ∀ M ∈ words A n, 0 < m.size (act M (m.vec x)) := by
  induction n generalizing x with
  --> ⊢ ∀ M ∈ words A 0, 0 < m.size (act M (m.vec x))
  | zero => rintro _ rfl; /-> ⊢ 0 < m.size (act 1 (m.vec x)) -/ simpa using m.pos x hx
  | succ n ih =>
    --> ih : ∀ {x : X}, x ∈ m.S → ∀ M ∈ words A n, 0 < m.size (act M (m.vec x))
    --> ⊢ ∀ M ∈ words A (n + 1), 0 < m.size (act M (m.vec x))
    rintro _ ⟨M, hM, _, ⟨p, hp, rfl⟩, rfl⟩
    --> M : Mat d;  hM : M ∈ npowRec n (A '' box);  p : ℝ × ℝ;  hp : p ∈ box
    --> ⊢ 0 < m.size (act ((fun x1 x2 => x1 * x2) M (A p)) (m.vec x))
    obtain ⟨c, hc, e⟩ := m.scale hp hx
    --> c : ℝ;  hc : c > 0
    --> e : ∀ (M : Mat d), m.size (act (M * A p) (m.vec x)) = c * m.size (act M (m.vec (m.step p x)))
    exact e M ▸ mul_pos hc (ih (m.maps p hp x hx) M hM)

theorem integrable_log (hx : x ∈ m.S) :
    Integrable (fun p => Real.log (m.size (act (A p) (m.vec x)))) rung :=
  integrable_of_compact isCompact_box ae_rung <|
    ((continuous_seminorm (along m.size (m.vec x))).comp m.good.continuous).continuousOn.log
      fun p hp => (m.word_pos hx 1 _ (by simpa using step_mem_words (A := A) (n := 0) hp rfl)).ne'

theorem gain_succ (hx : x ∈ m.S) (n : ℕ) : Integrable (fun p => m.gain n (m.step p x)) rung ∧
    m.gain (n + 1) x = m.drift x + avg m.step (m.gain n) x := by
  have h := m.good
  --> h : Good A
  have := h.prob n
  --> this : IsProbabilityMeasure (walk A n)
  have I {y} (hy : y ∈ m.S) (n : ℕ) : Integrable (fun M => Real.log (m.size (act M (m.vec y))))
      (walk A n) := h.integrable_log (along m.size (m.vec y)) (m.word_pos hy n)
  have h1 : MeasurePreserving A rung (walk A 1) := ⟨h.continuous.measurable, by simp [walk]⟩
  obtain ⟨hi, e⟩ := Good.fubini ((Good.walk_add n 1).comp ((MeasurePreserving.id _).prod h1)) (I hx _)
  --> hi : Integrable (fun y => ∫ (x_1 : Mat d), Real.log (m.size (act (((fun z => z.1 * z.2) ∘ Prod.map id A) (x_1, y)) (m.vec x))) ∂walk A n) rung
  --> e : ∫ (z : Matrix (Fin d) (Fin d) ℝ), Real.log (m.size (act z (m.vec x))) ∂walk A (n + 1) = ∫ (y : ℝ × ℝ), ∫ (x_1 : Mat d), Real.log (m.size (act (((fun z => z.1 * z.2) ∘ Prod.map id A) (x_1, y)) (m.vec x))) ∂walk A n ∂rung
  dsimp at hi e
  --> hi : Integrable (fun y => ∫ (x_1 : Mat d), Real.log (m.size (act (x_1 * A y) (m.vec x))) ∂walk A n) rung
  --> e : … = ∫ (y : ℝ × ℝ), ∫ (x_1 : Mat d), Real.log (m.size (act (x_1 * A y) (m.vec x))) ∂walk A n ∂rung
  have e2 : (fun p => m.gain n (m.step p x)) =ᵐ[rung] fun p =>
      ∫ M, Real.log (m.size (act (M * A p) (m.vec x))) ∂walk A n
        - Real.log (m.size (act (A p) (m.vec x))) := by
    filter_upwards [ae_rung] with p hp
    --> p : ℝ × ℝ;  hp : p ∈ box  ⊢ m.gain n (m.step p x) = …
    obtain ⟨c, hc, e⟩ := m.scale hp hx
    --> c : ℝ;  hc : c > 0
    --> e : ∀ (M : Mat d), m.size (act (M * A p) (m.vec x)) = c * m.size (act M (m.vec (m.step p x)))
    have hy := m.maps p hp x hx
    --> hy : m.step p x ∈ m.S
    have e1 := e 1
    --> e1 : m.size (act (1 * A p) (m.vec x)) = c * m.size (act 1 (m.vec (m.step p x)))
    rw [one_mul, act_one] at e1
    --> e1 : m.size (act (A p) (m.vec x)) = c * m.size (m.vec (m.step p x))
    simp only [e]
    --> ⊢ m.gain n (m.step p x) = ∫ (M : Mat d), Real.log (c * m.size (act M (m.vec (m.step p x)))) ∂walk A n - …
    rw [integral_congr_ae ((h.ae n).mono fun M hM => Real.log_mul hc.ne' (m.word_pos hy n M hM).ne'),
      integral_add (integrable_const _) (I hy n), e1, Real.log_mul hc.ne' (m.pos _ hy).ne']
    --> ⊢ m.gain n (m.step p x) = ∫ (a : Mat d), Real.log c ∂walk A n + ∫ (a : Mat d), Real.log (m.size (act a (m.vec (m.step p x)))) ∂walk A n - (Real.log c + Real.log (m.size (m.vec (m.step p x))))
    simp [gain]
  refine ⟨(hi.sub (m.integrable_log hx)).congr e2.symm, ?_⟩
  --> ⊢ m.gain (n + 1) x = m.drift x + avg m.step (m.gain n) x
  rw [avg, integral_congr_ae e2, integral_sub hi (m.integrable_log hx), gain, e, drift]
  --> ⊢ ∫ (y : ℝ × ℝ), ∫ (x_1 : Mat d), Real.log (m.size (act (x_1 * A y) (m.vec x))) ∂walk A n ∂rung - Real.log (m.size (m.vec x)) = ∫ (p : ℝ × ℝ), Real.log (m.size (act (A p) (m.vec x))) ∂rung - Real.log (m.size (m.vec x)) + (∫ (a : ℝ × ℝ), ∫ (x_1 : Mat d), Real.log (m.size (act (x_1 * A a) (m.vec x))) ∂walk A n ∂rung - ∫ (a : ℝ × ℝ), Real.log (m.size (act (A a) (m.vec x))) ∂rung)
  ring

theorem mul_lyap_le {f : X → ℝ} {B c s : ℝ} (hS : m.S.Nonempty) (hB : ∀ x ∈ m.S, |f x| ≤ B)
    (hf : ∀ x ∈ m.S, AEStronglyMeasurable (fun p => f (m.step p x)) rung)
    (hc : ∀ x ∈ m.S, s * m.residual f x ≤ c) : s * lyap A ≤ c := by
  have key (n : ℕ) : ∀ x ∈ m.S, s * m.gain n x ≤ s * f x + (n * c + |s| * B) := by
    induction n with
    | zero =>
      --> ⊢ ∀ x ∈ m.S, s * m.gain 0 x ≤ s * f x + (↑0 * c + |s| * B)
      intro x hx
      --> x : X;  hx : x ∈ m.S
      have : |s * f x| ≤ |s| * B := by rw [abs_mul]; gcongr; /-> ⊢ |f x| ≤ B -/ exact hB x hx
      simp; /-> ⊢ 0 ≤ s * f x + |s| * B -/ linarith [(abs_le.1 this).1]
    | succ n ih =>
      --> ih : ∀ x ∈ m.S, s * m.gain n x ≤ s * f x + (↑n * c + |s| * B)
      --> ⊢ ∀ x ∈ m.S, s * m.gain (n + 1) x ≤ s * f x + (↑(n + 1) * c + |s| * B)
      intro x hx
      --> x : X;  hx : x ∈ m.S
      obtain ⟨hi, e⟩ := m.gain_succ hx n
      --> hi : Integrable (fun p => m.gain n (m.step p x)) rung
      --> e : m.gain (n + 1) x = m.drift x + avg m.step (m.gain n) x
      have hj : Integrable _ _ := .of_bound (hf x hx) B (ae_rung.mono fun p hp => hB _ (m.maps p hp x hx))
      --> hj : Integrable (fun p => f (m.step p x)) rung
      have h1 := integral_le_add (hi.const_mul s) (hj.const_mul s)
        (ae_rung.mono fun p hp => ih _ (m.maps p hp x hx))
      --> h1 : ∫ (x_1 : ℝ × ℝ), s * m.gain n (m.step x_1 x) ∂rung ≤ ∫ (x_1 : ℝ × ℝ), s * f (m.step x_1 x) ∂rung + (↑n * c + |s| * B)
      have h2 := hc x hx
      --> h2 : s * m.residual f x ≤ c
      simp only [integral_const_mul, e, residual, avg, Nat.cast_succ] at h1 h2 ⊢
      --> h2 : s * (m.drift x + (∫ (p : ℝ × ℝ), f (m.step p x) ∂rung - f x)) ≤ c
      --> h1 : s * ∫ (a : ℝ × ℝ), m.gain n (m.step a x) ∂rung ≤ s * ∫ (a : ℝ × ℝ), f (m.step a x) ∂rung + (↑n * c + |s| * B)
      --> ⊢ s * (m.drift x + ∫ (p : ℝ × ℝ), m.gain n (m.step p x) ∂rung) ≤ s * f x + ((↑n + 1) * c + |s| * B)
      linarith
  obtain ⟨x, hx⟩ := hS
  --> x : X;  hx : x ∈ m.S
  have t := (m.good.tendsto_seminorm (along m.size (m.vec x)) (m.word_pos hx)).const_mul s
  --> t : Tendsto (fun x_1 => s * ((∫ (M : Mat d), Real.log ((along m.size (m.vec x)) M) ∂walk A x_1) / ↑x_1)) atTop (𝓝 (s * lyap A))
  refine le_of_tendsto_of_tendsto' t (tendsto_div_of_bounded (.of_forall fun n => by rw [add_sub_cancel_right])
    (u := fun n => s * Real.log (m.size (m.vec x)) + s * f x + |s| * B + n * c)) fun n => ?_
  --> n : ℕ
  --> ⊢ s * ((∫ (M : Mat d), Real.log ((along m.size (m.vec x)) M) ∂walk A n) / ↑n) ≤ (s * Real.log (m.size (m.vec x)) + s * f x + |s| * B + ↑n * c) / ↑n
  rw [← mul_div_assoc]
  --> ⊢ (s * ∫ (M : Mat d), … ∂walk A n) / ↑n ≤ …
  gcongr
  --> ⊢ s * … ≤ … + ↑n * c
  have := key n x hx
  --> this : s * m.gain n x ≤ s * f x + (↑n * c + |s| * B)
  rw [gain] at this
  --> this : s * (∫ (M : Mat d), Real.log (m.size (act M (m.vec x))) ∂walk A n - Real.log (m.size (m.vec x))) ≤ s * f x + (↑n * c + |s| * B)
  show s * ∫ M, Real.log (m.size (act M _)) ∂_ ≤ _
  --> ⊢ s * ∫ (M : Mat d), Real.log (m.size (act M (m.vec x))) ∂walk A n ≤ …
  linarith

/-- The one-sided bounds: `inf residual ≤ lyap A ≤ sup residual`. -/
theorem lyap_le {f : X → ℝ} {B c : ℝ} (hS : m.S.Nonempty) (hB : ∀ x ∈ m.S, |f x| ≤ B)
    (hf : ∀ x ∈ m.S, AEStronglyMeasurable (fun p => f (m.step p x)) rung)
    (hc : ∀ x ∈ m.S, m.residual f x ≤ c) : lyap A ≤ c := by
  simpa using m.mul_lyap_le (s := 1) (c := c) hS hB hf (by simpa)

theorem le_lyap {f : X → ℝ} {B c : ℝ} (hS : m.S.Nonempty) (hB : ∀ x ∈ m.S, |f x| ≤ B)
    (hf : ∀ x ∈ m.S, AEStronglyMeasurable (fun p => f (m.step p x)) rung)
    (hc : ∀ x ∈ m.S, c ≤ m.residual f x) : c ≤ lyap A := by
  simpa using m.mul_lyap_le (s := -1) (c := -c) hS hB hf (by simpa)

theorem gain_growth (K : ℝ) : ∃ C, ∀ n ≥ 12, ∀ x ∈ m.S, ‖m.vec x‖ ≤ K * m.size (m.vec x) →
    |m.gain n x - n * lyap A| ≤ C := by
  obtain ⟨C, hC⟩ := m.good.growth
  --> C : ℝ
  --> hC : ∀ n ≥ 12, ∀ (N : Seminorm ℝ (Mat d)), (∀ M ∈ words A n, 0 < N M) → |∫ (M : Mat d), Real.log (N M) ∂walk A n - Real.log (weight N) - ↑n * lyap A| ≤ C
  obtain ⟨D, hD0, hD⟩ := weight_along m.size
  --> D : ℝ;  hD0 : D ≥ 0;  hD : ∀ (v : Fin d → 𝕜), weight (along m.size v) ≤ D * ‖v‖
  refine ⟨C + max (D * K) (l1 (1 : Mat d)), fun n hn x hx hK => ?_⟩
  --> n : ℕ;  hn : n ≥ 12;  x : X;  hx : x ∈ m.S;  hK : ‖m.vec x‖ ≤ K * m.size (m.vec x)
  --> ⊢ |m.gain n x - ↑n * lyap A| ≤ C + max (D * K) (l1 1)
  have h0 : |∫ M, Real.log (m.size (act M _)) ∂_ - _ - _| ≤ C :=
    hC n hn (along m.size (m.vec x)) (m.word_pos hx n)
  --> h0 : |∫ (M : Mat d), Real.log (m.size (act M (m.vec x))) ∂walk A n - Real.log (weight (along m.size (m.vec x))) - ↑n * lyap A| ≤ C
  have hw := weight_pos (N := along m.size (m.vec x)) (m.word_pos hx 0 1 rfl)
  --> hw : 0 < weight (along m.size (m.vec x))
  have h1 : m.size (act 1 _) ≤ _ := le_weight (along m.size (m.vec x)) 1
  --> h1 : m.size (act 1 (m.vec x)) ≤ weight (along m.size (m.vec x)) * l1 1
  rw [act_one, mul_comm] at h1
  --> h1 : m.size (m.vec x) ≤ l1 1 * weight (along m.size (m.vec x))
  have h2 := log_sub_log_le (m.pos x hx) hw h1
  --> h2 : Real.log (m.size (m.vec x)) - Real.log (weight (along m.size (m.vec x))) ≤ l1 1
  have h3 := log_sub_log_le (C := D * K) hw (m.pos x hx) ((hD _).trans (by rw [mul_assoc]; /-> ⊢ D * ‖m.vec x‖ ≤ D * (K * m.size (m.vec x)) -/ gcongr))
  --> h3 : Real.log (weight (along m.size (m.vec x))) - Real.log (m.size (m.vec x)) ≤ D * K
  rw [gain]
  --> ⊢ |∫ (M : Mat d), Real.log (m.size (act M (m.vec x))) ∂walk A n - Real.log (m.size (m.vec x)) - ↑n * lyap A| ≤ C + max (D * K) (l1 1)
  rw [abs_le] at h0 ⊢
  --> h0 : -C ≤ … ∧ ∫ (M : Mat d), Real.log (m.size (act M (m.vec x))) ∂walk A n - Real.log (weight (along m.size (m.vec x))) - ↑n * lyap A ≤ C
  --> ⊢ -(C + max (D * K) (l1 1)) ≤ … ∧ ∫ (M : Mat d), Real.log (m.size (act M (m.vec x))) ∂walk A n - Real.log (m.size (m.vec x)) - ↑n * lyap A ≤ C + max (D * K) (l1 1)
  constructor <;> linarith [le_max_left (D * K) (l1 (1 : Mat d)), le_max_right (D * K) (l1 (1 : Mat d))]

variable [MeasurableSpace X] (hs : Measurable fun z : (ℝ × ℝ) × X => m.step z.1 z.2)
  {f : X → ℝ} {B : ℝ} (hf : Measurable f) (hB : ∀ x ∈ m.S, |f x| ≤ B)
include hs hf hB

theorem iterate_bounded (n : ℕ) :
    Measurable ((avg m.step)^[n] f) ∧ ∀ x ∈ m.S, |(avg m.step)^[n] f x| ≤ B := by
  induction n with
  --> ⊢ Measurable ((avg m.step)^[0] f) ∧ ∀ x ∈ m.S, |(avg m.step)^[0] f x| ≤ B
  | zero => exact ⟨hf, hB⟩
  | succ n ih =>
    --> ih : Measurable ((avg m.step)^[n] f) ∧ ∀ x ∈ m.S, |(avg m.step)^[n] f x| ≤ B
    --> ⊢ Measurable ((avg m.step)^[n + 1] f) ∧ ∀ x ∈ m.S, |(avg m.step)^[n + 1] f x| ≤ B
    rw [Function.iterate_succ_apply']
    --> ⊢ Measurable (avg m.step ((avg m.step)^[n] f)) ∧ ∀ x ∈ m.S, |avg m.step ((avg m.step)^[n] f) x| ≤ B
    refine ⟨(ih.1.comp hs).stronglyMeasurable.integral_prod_left'.measurable, fun x hx => ?_⟩
    --> x : X;  hx : x ∈ m.S
    exact (norm_integral_le_of_norm_le_const (C := B) (f := fun p => (avg m.step)^[n] f (m.step p x))
      (ae_rung.mono fun p hp => ih.2 _ (m.maps p hp x hx))).trans (by simp)

theorem iterate_residual (hx : x ∈ m.S) (n : ℕ) : (avg m.step)^[n] (m.residual f) x
    = (m.gain (n + 1) x + (avg m.step)^[n + 1] f x) - (m.gain n x + (avg m.step)^[n] f x) := by
  induction n generalizing x with
  --> ⊢ (avg m.step)^[0] (m.residual f) x = m.gain (0 + 1) x + (avg m.step)^[0 + 1] f x - (m.gain 0 x + (avg m.step)^[0] f x)
  | zero => simp [(m.gain_succ hx 0).2, residual, avg, add_sub_assoc]
  | succ n ih =>
    --> ih : ∀ {x : X}, x ∈ m.S → (avg m.step)^[n] (m.residual f) x = m.gain (n + 1) x + (avg m.step)^[n + 1] f x - (m.gain n x + (avg m.step)^[n] f x)
    --> ⊢ (avg m.step)^[n + 1] (m.residual f) x = m.gain (n + 1 + 1) x + (avg m.step)^[n + 1 + 1] f x - (m.gain (n + 1) x + (avg m.step)^[n + 1] f x)
    have I (n : ℕ) : Integrable (fun p => (avg m.step)^[n] f (m.step p x)) rung :=
      have h := m.iterate_bounded hs hf hB n
      .of_bound (h.1.comp (hs.comp measurable_prodMk_right)).aestronglyMeasurable B
        (ae_rung.mono fun p hp => h.2 _ (m.maps p hp x hx))
    have J := m.gain_succ hx
    --> J : ∀ (n : ℕ), Integrable (fun p => m.gain n (m.step p x)) rung ∧ m.gain (n + 1) x = m.drift x + avg m.step (m.gain n) x
    rw [Function.iterate_succ_apply', avg,
      integral_congr_ae (ae_rung.mono fun p hp => ih (m.maps p hp x hx)),
      integral_sub (by exact (J _).1.add (I _)) (by exact (J _).1.add (I _)),
      integral_add (J _).1 (I _), integral_add (J _).1 (I _), (J _).2, (J _).2]
    --> ⊢ ∫ (a : ℝ × ℝ), m.gain (n + 1) (m.step a x) ∂rung + ∫ (a : ℝ × ℝ), (avg m.step)^[n + 1] f (m.step a x) ∂rung - (∫ (a : ℝ × ℝ), m.gain n (m.step a x) ∂rung + ∫ (a : ℝ × ℝ), (avg m.step)^[n] f (m.step a x) ∂rung) = m.drift x + avg m.step (m.gain (n + 1)) x + (avg m.step)^[n + 1 + 1] f x - (m.drift x + avg m.step (m.gain n) x + (avg m.step)^[n + 1] f x)
    simp only [Function.iterate_succ_apply', avg]
    --> ⊢ … + ∫ (a : ℝ × ℝ), ∫ (p : ℝ × ℝ), (avg m.step)^[n] f (m.step p (m.step a x)) ∂rung ∂rung - … = m.drift x + ∫ (a : ℝ × ℝ), m.gain (n + 1) (m.step a x) ∂rung + ∫ (a : ℝ × ℝ), ∫ (p : ℝ × ℝ), (avg m.step)^[n] f (m.step p (m.step a x)) ∂rung ∂rung - (m.drift x + ∫ (a : ℝ × ℝ), m.gain n (m.step a x) ∂rung + ∫ (p : ℝ × ℝ), (avg m.step)^[n] f (m.step p x) ∂rung)
    ring

/-- `∑ k < n, Pᵏ residual = n * lyap A + O(1)`, uniformly in the starting point. -/
theorem sum_residual (K : ℝ) : ∃ C, ∀ n ≥ 12, ∀ x ∈ m.S, ‖m.vec x‖ ≤ K * m.size (m.vec x) →
    |∑ k ∈ Finset.range n, (avg m.step)^[k] (m.residual f) x - n * lyap A| ≤ C := by
  obtain ⟨C, hC⟩ := m.gain_growth K
  --> C : ℝ;  hC : ∀ n ≥ 12, ∀ x ∈ m.S, ‖m.vec x‖ ≤ K * m.size (m.vec x) → |m.gain n x - ↑n * lyap A| ≤ C
  refine ⟨C + B + B, fun n hn x hx hK => ?_⟩
  --> n : ℕ;  hn : n ≥ 12;  x : X;  hx : x ∈ m.S;  hK : ‖m.vec x‖ ≤ K * m.size (m.vec x)
  --> ⊢ |∑ k ∈ Finset.range n, (avg m.step)^[k] (m.residual f) x - ↑n * lyap A| ≤ C + B + B
  simp only [m.iterate_residual hs hf hB hx]
  --> ⊢ |∑ x_1 ∈ Finset.range n, (m.gain (x_1 + 1) x + (avg m.step)^[x_1 + 1] f x - (m.gain x_1 x + (avg m.step)^[x_1] f x)) - ↑n * lyap A| ≤ C + B + B
  rw [Finset.sum_range_sub fun n => m.gain n x + (avg m.step)^[n] f x, gain_zero,
    Function.iterate_zero_apply]
  --> ⊢ |m.gain n x + (avg m.step)^[n] f x - (0 + f x) - ↑n * lyap A| ≤ C + B + B
  have h1 := hC n hn x hx hK
  --> h1 : |m.gain n x - ↑n * lyap A| ≤ C
  have h2 := (m.iterate_bounded hs hf hB n).2 x hx
  --> h2 : |(avg m.step)^[n] f x| ≤ B
  have h3 := hB x hx
  --> h3 : |f x| ≤ B
  rw [abs_le] at *
  --> h1 : -C ≤ m.gain n x - ↑n * lyap A ∧ m.gain n x - ↑n * lyap A ≤ C
  --> h2 : -B ≤ (avg m.step)^[n] f x ∧ (avg m.step)^[n] f x ≤ B;  h3 : -B ≤ f x ∧ f x ≤ B
  --> ⊢ -(C + B + B) ≤ … ∧ m.gain n x + (avg m.step)^[n] f x - (0 + f x) - ↑n * lyap A ≤ C + B + B
  constructor <;> linarith

/-- The same, averaged over a signed density `ρ`. -/
theorem tendsto_sum_integral {μ : Measure X} {ρ : X → ℝ} {K : ℝ} (hρ : ∫ x, ρ x ∂μ = 1)
    (hμ : ∀ᵐ x ∂μ, x ∈ m.S ∧ ‖m.vec x‖ ≤ K * m.size (m.vec x))
    (hi : ∀ k, Integrable (fun x => ρ x * (avg m.step)^[k] (m.residual f) x) μ) :
    Tendsto (fun n : ℕ => (∑ k ∈ Finset.range n, ∫ x, ρ x * (avg m.step)^[k] (m.residual f) x ∂μ) / n)
      atTop (𝓝 (lyap A)) := by
  obtain ⟨C, hC⟩ := m.sum_residual hs hf hB K
  --> C : ℝ
  --> hC : ∀ n ≥ 12, ∀ x ∈ m.S, ‖m.vec x‖ ≤ K * m.size (m.vec x) → |∑ k ∈ Finset.range n, (avg m.step)^[k] (m.residual f) x - ↑n * lyap A| ≤ C
  have h := integrable_of_integral_eq_one hρ
  --> h : Integrable ρ μ
  refine tendsto_div_of_bounded (C := ∫ x, |ρ x| * C ∂μ) ?_
  --> ⊢ ∀ᶠ (n : ℕ) in atTop, |∑ k ∈ Finset.range n, … - ↑n * lyap A| ≤ ∫ (x : X), |ρ x| * C ∂μ
  filter_upwards [eventually_ge_atTop 12] with n hn
  --> n : ℕ;  hn : 12 ≤ n
  rw [← one_mul (n * lyap A), ← hρ, ← integral_mul_const, ← integral_finsetSum _ fun k _ => hi k,
    ← integral_sub (integrable_finsetSum _ fun k _ => hi k) (h.mul_const _), ← Real.norm_eq_abs]
  --> ⊢ ‖∫ (a : X), ∑ i ∈ Finset.range n, ρ a * (avg m.step)^[i] (m.residual f) a - ρ a * (↑n * lyap A) ∂μ‖ ≤ ∫ (x : X), |ρ x| * C ∂μ
  refine norm_integral_le_of_norm_le (h.abs.mul_const C) (hμ.mono fun x hx => ?_)
  --> x : X;  hx : x ∈ m.S ∧ ‖m.vec x‖ ≤ K * m.size (m.vec x)
  --> ⊢ ‖∑ i ∈ Finset.range n, ρ x * (avg m.step)^[i] (m.residual f) x - ρ x * (↑n * lyap A)‖ ≤ |ρ x| * C
  rw [← Finset.mul_sum, ← mul_sub, Real.norm_eq_abs, abs_mul]
  --> ⊢ |ρ x| * |∑ i ∈ Finset.range n, (avg m.step)^[i] (m.residual f) x - ↑n * lyap A| ≤ |ρ x| * C
  gcongr
  --> ⊢ |∑ i ∈ Finset.range n, (avg m.step)^[i] (m.residual f) x - ↑n * lyap A| ≤ C
  exact hC n hn x hx.1 hx.2

/-- For the two-sided bounds: it is enough to enclose `⟨ρ, Pᵏ residual⟩` for all large `k`. -/
theorem lyap_mem {μ : Measure X} {ρ : X → ℝ} {K a b : ℝ} (hρ : ∫ x, ρ x ∂μ = 1)
    (hμ : ∀ᵐ x ∂μ, x ∈ m.S ∧ ‖m.vec x‖ ≤ K * m.size (m.vec x))
    (hi : ∀ k, Integrable (fun x => ρ x * (avg m.step)^[k] (m.residual f) x) μ)
    (h : ∀ᶠ k in atTop, ∫ x, ρ x * (avg m.step)^[k] (m.residual f) x ∂μ ∈ Icc a b) :
    lyap A ∈ Icc a b := by
  have t := m.tendsto_sum_integral hs hf hB hρ hμ hi
  --> t : Tendsto (fun n => (∑ k ∈ Finset.range n, ∫ (x : X), ρ x * (avg m.step)^[k] (m.residual f) x ∂μ) / ↑n) atTop (𝓝 (lyap A))
  obtain ⟨u, hu⟩ : ∃ u : ℕ → ℝ, ∀ k, ∫ x, ρ x * (avg m.step)^[k] (m.residual f) x ∂μ = u k :=
    ⟨_, fun _ => rfl⟩
  simp only [hu, eventually_atTop] at t h
  --> t : Tendsto (fun n => (∑ x ∈ Finset.range n, u x) / ↑n) atTop (𝓝 (lyap A))
  --> h : ∃ a_1, ∀ (b_1 : ℕ), a_1 ≤ b_1 → u b_1 ∈ Icc a b
  obtain ⟨N, h⟩ := h
  --> N : ℕ;  h : ∀ (b_1 : ℕ), N ≤ b_1 → u b_1 ∈ Icc a b
  have t2 := t.add (tendsto_const_div_atTop_nhds_zero_nat (N * u N - ∑ k ∈ Finset.range N, u k))
  --> t2 : Tendsto (fun x => (∑ x ∈ Finset.range x, u x) / ↑x + (↑N * u N - ∑ k ∈ Finset.range N, u k) / ↑x) atTop (𝓝 (lyap A + 0))
  rw [add_zero] at t2
  --> t2 : Tendsto … atTop (𝓝 (lyap A))
  refine isClosed_Icc.mem_of_tendsto t2 ?_
  --> ⊢ ∀ᶠ (x : ℕ) in atTop, (∑ x ∈ Finset.range x, u x) / ↑x + (↑N * u N - ∑ k ∈ Finset.range N, u k) / ↑x ∈ Icc a b
  filter_upwards [eventually_ge_atTop N, eventually_gt_atTop 0] with n hn h0
  --> n : ℕ;  hn : N ≤ n;  h0 : 0 < n
  --> ⊢ (∑ x ∈ Finset.range n, u x) / ↑n + (↑N * u N - ∑ k ∈ Finset.range N, u k) / ↑n ∈ Icc a b
  rw [← add_div, mem_Icc, le_div_iff₀' (by positivity), div_le_iff₀' (by positivity)]
  --> ⊢ ↑n * a ≤ ∑ x ∈ Finset.range n, u x + … ∧ ∑ x ∈ Finset.range n, u x + (↑N * u N - ∑ k ∈ Finset.range N, u k) ≤ ↑n * b
  clear h0
  induction n, hn using Nat.le_induction with
  --> ⊢ ↑N * a ≤ ∑ x ∈ Finset.range N, u x + … ∧ ∑ x ∈ Finset.range N, u x + … ≤ ↑N * b
  | base => obtain ⟨h1, h2⟩ := h N le_rfl; rw [add_sub_cancel]; /-> h1 : a ≤ u N;  h2 : u N ≤ b  ⊢ ↑N * a ≤ ↑N * u N ∧ ↑N * u N ≤ ↑N * b -/ constructor <;> gcongr
  | succ n hn ih =>
    --> ih : ↑n * a ≤ ∑ x ∈ Finset.range n, u x + (↑N * u N - ∑ k ∈ Finset.range N, u k) ∧ ∑ x ∈ Finset.range n, u x + (↑N * u N - ∑ k ∈ Finset.range N, u k) ≤ ↑n * b
    --> ⊢ ↑(n + 1) * a ≤ ∑ x ∈ Finset.range (n + 1), u x + … ∧ ∑ x ∈ Finset.range (n + 1), u x + … ≤ ↑(n + 1) * b
    obtain ⟨h1, h2⟩ := h n hn
    --> h1 : a ≤ u n;  h2 : u n ≤ b
    rw [Finset.sum_range_succ]; push_cast; /-> ⊢ (↑n + 1) * a ≤ ∑ x ∈ Finset.range n, u x + u n + (↑N * u N - ∑ x ∈ Finset.range N, u x) ∧ ∑ x ∈ Finset.range n, u x + u n + (↑N * u N - ∑ x ∈ Finset.range N, u x) ≤ (↑n + 1) * b -/ constructor <;> linarith

end Model
end Base
end
end

section -- Base.Value
/-! `value = g12 - g1`, where `g1` and `g12` are the top exponents of `T` (on ℝ⁴) and of `W` (on ℝ⁵ ⊂ Λ²ℝ⁴). -/

noncomputable section
namespace Base
open MeasureTheory Set Filter Topology Matrix

def T (p : ℝ × ℝ) : Mat 4 := Problem.transfer p.1 p.2

/-- The action of `T p` on the Plücker coordinates `(det Z, Z₁₁, Z₁₂, Z₂₂, 1)` of a Lagrangian plane. -/
def W (p : ℝ × ℝ) : Mat 5 :=
  !![(1 / 2 - p.1) * (1 / 2 - p.2) - 1, -(1 / 2 - p.1), 2, -(1 / 2 - p.2), 1;
     1 / 2 - p.1, 0, 0, -1, 0;
     -1, 0, 1, 0, 0;
     1 / 2 - p.2, -1, 0, 0, 0;
     1, 0, 0, 0, 0]

def g1 : ℝ := lyap T

def g12 : ℝ := lyap W

theorem good_of_linear {d : ℕ} {A : ℝ × ℝ → Mat (d + 1)} (G : ℝ → ℝ → ℝ → ℝ → Mat (d + 1))
    (hA : ∀ p, A p = G 1 (1 / 2 - p.1) (1 / 2 - p.2) ((1 / 2 - p.1) * (1 / 2 - p.2)))
    (lin : ∀ s a b t, G s a b t = s • G 1 0 0 0 + a • G 0 1 0 0 + b • G 0 0 1 0 + t • G 0 0 0 1)
    (det : ∀ p, (A p).det = 1) {a₀ t₀ : ℝ} (h0 : G 0 a₀ 0 t₀ = single 0 0 1)
    (col : ∀ v, ∃ s a b t s', (G s a b t * G 1 0 0 2 + G s' a 0 0 * G 0 a₀ 0 t₀)ᵀ 0 = v)
    (row : ∀ v, ∃ s a b t s', (G 1 0 0 2 * G s a b t + G 0 a₀ 0 t₀ * G s' a 0 0) 0 = v) :
    Good A := by
  generalize G 1 0 0 0 = w, G 0 1 0 0 = x, G 0 0 1 0 = y, G 0 0 0 1 = z at lin
  --> w x y z : Mat (d + 1);  lin : ∀ (s a b t : ℝ), G s a b t = s • w + a • x + b • y + t • z
  refine ⟨by simp, ⟨A 0, A (1, 0) - A 0, A (0, 1) - A 0, z, fun p => ?_⟩, det, fun i j => ?_⟩
  --> p : ℝ × ℝ  ⊢ A p = A 0 + p.1 • (A (1, 0) - A 0) + p.2 • (A (0, 1) - A 0) + (p.1 * p.2) • z
  · simp only [hA, lin, Prod.fst_zero, Prod.snd_zero]; module
  --> i j : Fin (d + 1)  ⊢ single i j 1 ∈ Submodule.span ℝ (words A 6)
  rw [words, ← Submodule.span_pow]
  --> ⊢ single i j 1 ∈ Submodule.span ℝ (A '' box) ^ 6
  set S := Submodule.span ℝ (A '' box)
  --> ⊢ single i j 1 ∈ S ^ 6
  have m1 (s a b t) : G s a b t ∈ S := by
    rw [show G s a b t = (s - a - b + t) • A (1 / 2, 1 / 2) + (a - t) • A (-1 / 2, 1 / 2)
      + (b - t) • A (1 / 2, -1 / 2) + t • A (-1 / 2, -1 / 2) by simp only [hA, lin]; module]
    --> ⊢ (s - a - b + t) • A (1 / 2, 1 / 2) + (a - t) • A (-1 / 2, 1 / 2) + (b - t) • A (1 / 2, -1 / 2) + t • A (-1 / 2, -1 / 2) ∈ S
    refine add_mem (add_mem (add_mem ?_ ?_) ?_) ?_ <;>
      exact S.smul_mem _ (Submodule.subset_span ⟨_, by norm_num [box], rfl⟩)
  have m2 {U V} (hU : U ∈ S) (hV : V ∈ S) : U * V ∈ S ^ 2 := sq S ▸ Submodule.mul_mem_mul hU hV
  obtain ⟨U, hU, eU⟩ : ∃ U ∈ S ^ 2, ∀ k, U k 0 = (1 : Mat _) i k :=
    let ⟨s, a, b, t, s', e⟩ := col _
    ⟨_, add_mem (m2 (m1 _ _ _ _) (m1 _ _ _ _)) (m2 (m1 _ _ _ _) (m1 _ _ _ _)), congrFun e⟩
  --> U : Mat (d + 1);  hU : U ∈ S ^ 2;  eU : ∀ (k : Fin (d + 1)), U k 0 = 1 i k
  obtain ⟨V, hV, eV⟩ : ∃ V ∈ S ^ 2, ∀ k, V 0 k = (1 : Mat _) j k :=
    let ⟨s, a, b, t, s', e⟩ := row _
    ⟨_, add_mem (m2 (m1 _ _ _ _) (m1 _ _ _ _)) (m2 (m1 _ _ _ _) (m1 _ _ _ _)), congrFun e⟩
  --> V : Mat (d + 1);  hV : V ∈ S ^ 2;  eV : ∀ (k : Fin (d + 1)), V 0 k = 1 j k
  have hE := h0 ▸ m1 0 a₀ 0 t₀
  --> hE : single 0 0 1 ∈ S
  have := Submodule.mul_mem_mul (Submodule.mul_mem_mul hU (m2 hE hE)) hV
  --> this : U * (single 0 0 1 * single 0 0 1) * V ∈ S ^ 2 * S ^ 2 * S ^ 2
  rw [← pow_add, ← pow_add, single_mul_single_same] at this
  --> this : U * single 0 0 (1 * 1) * V ∈ S ^ (2 + 2 + 2)
  convert this using 1
  --> ⊢ single i j 1 = U * single 0 0 (1 * 1) * V
  ext k l
  --> k l : Fin (d + 1)  ⊢ single i j 1 k l = (U * single 0 0 (1 * 1) * V) k l
  simp [Matrix.mul_apply, single_apply, ite_and, eU, eV, Matrix.one_apply]

theorem good_T : Good T := by
  refine good_of_linear (fun s a b _ => !![a, -s, -s, 0; -s, b, 0, -s; s, 0, 0, 0; 0, s, 0, 0])
    (a₀ := 1) (t₀ := 0) (fun p => rfl) (fun s a b t => by simp) (fun p => ?_) ?_
    (fun v => ⟨-v 3, v 0, -v 1 - v 2, 0, v 2, ?_⟩) (fun v => ⟨v 3, v 0, v 2 - v 1, 0, -v 2, ?_⟩)
  --> p : ℝ × ℝ  ⊢ det (T p) = 1
  · simp [T, Problem.transfer, det_succ_row_zero, Fin.sum_univ_succ, Fin.succAbove]
  --> ⊢ !![1, -0, -0, 0; -0, 0, 0, -0; 0, 0, 0, 0; 0, 0, 0, 0] = single 0 0 1
  · simp [← Matrix.ext_iff, Fin.forall_fin_succ]
  --> v : Fin (3 + 1) → ℝ
  --> ⊢ (!![v 0, - -v 3, - -v 3, 0; - -v 3, -v 1 - v 2, 0, - -v 3; -v 3, 0, 0, 0; 0, -v 3, 0, 0] * !![0, -1, -1, 0; -1, 0, 0, -1; 1, 0, 0, 0; 0, 1, 0, 0] + !![v 0, -v 2, -v 2, 0; -v 2, 0, 0, -v 2; v 2, 0, 0, 0; 0, v 2, 0, 0] * !![1, -0, -0, 0; -0, 0, 0, -0; 0, 0, 0, 0; 0, 0, 0, 0])ᵀ 0 = v
  all_goals ext i; fin_cases i <;> simp

theorem good_W : Good W := by
  refine good_of_linear (fun s a b t => !![t - s, -a, 2 * s, -b, s; a, 0, 0, -s, 0; -s, 0, s, 0, 0;
    b, -s, 0, 0, 0; s, 0, 0, 0, 0]) (a₀ := 0) (t₀ := 1) (fun p => by simp [W])
    (fun s a b t => by simp; constructor <;> ring) (fun p => ?_) ?_
    (fun v => ⟨-v 2 - v 4, v 1 / 2, v 3, v 0 - v 2, v 2 + 2 * v 4, ?_⟩)
    (fun v => ⟨v 2 / 2 - v 4, -v 1 / 2, -v 3, v 0 + v 2 / 2, 2 * v 4 - v 2 / 2, ?_⟩)
  --> p : ℝ × ℝ  ⊢ det (W p) = 1
  · rw [det_succ_row _ 4, Fin.sum_univ_succ,
      Finset.sum_eq_zero fun j _ => by rw [show W p 4 j.succ = 0 by fin_cases j <;> rfl]; /-> j : Fin 4;  x✝ : j ∈ Finset.univ  ⊢ (-1) ^ (↑4 + ↑j.succ) * 0 * (submatrix (W p) (Fin.succAbove 4) j.succ.succAbove).det = 0 -/ ring]
    --> ⊢ (-1) ^ (↑4 + ↑0) * W p 4 0 * (submatrix (W p) (Fin.succAbove 4) (Fin.succAbove 0)).det + 0 = 1
    simp [W, det_succ_row_zero, Fin.sum_univ_succ, Fin.succAbove]
    --> ⊢ -((-1) ^ 4 * (-1) ^ 3) = 1
    norm_num
  --> ⊢ !![1 - 0, -0, 2 * 0, -0, 0; 0, 0, 0, -0, 0; -0, 0, 0, 0, 0; 0, -0, 0, 0, 0; 0, 0, 0, 0, 0] = single 0 0 1
  · simp [← Matrix.ext_iff, Fin.forall_fin_succ]
  --> v : Fin (4 + 1) → ℝ  ⊢ (long)
  all_goals simp [funext_iff, Fin.forall_fin_succ]; grind

/-- `Problem.product`, for any family. -/
def cubeProduct {d n : ℕ} (A : ℝ × ℝ → Mat d) (u : Fin n × Fin 2 → ℝ) : Mat d :=
  (List.ofFn fun k => A (4 * u (k, 0) - 2, 4 * u (k, 1) - 2)).prod

theorem Good.pi_to_walk {d : ℕ} {A : ℝ × ℝ → Mat d} (h : Good A) (n : ℕ) :
    MeasurePreserving (fun ω : Fin n → ℝ × ℝ => (List.ofFn fun k => A (ω k)).prod)
      (Measure.pi fun _ => rung) (walk A n) := by
  induction n with
  --> ⊢ MeasurePreserving (fun ω => (List.ofFn fun k => A (ω k)).prod) (Measure.pi fun x => rung) (walk A 0)
  | zero => exact ⟨by simp, by simp [walk]⟩
  | succ n ih =>
    --> ih : MeasurePreserving (fun ω => (List.ofFn fun k => A (ω k)).prod) (Measure.pi fun x => rung) (walk A n)
    --> ⊢ MeasurePreserving (fun ω => (List.ofFn fun k => A (ω k)).prod) (Measure.pi fun x => rung) (walk A (n + 1))
    simp only [List.ofFn_succ, List.prod_cons]
    --> ⊢ MeasurePreserving (fun ω => A (ω 0) * (List.ofFn fun i => A (ω i.succ)).prod) (Measure.pi fun x => rung) (walk A (n + 1))
    exact ((h.walk_succ n).comp ((MeasurePreserving.id _).prod ih)).comp
      (measurePreserving_piFinSuccAbove (fun _ => rung) 0)

theorem Good.cube_to_walk {d : ℕ} {A : ℝ × ℝ → Mat d} (h : Good A) (n : ℕ) :
    MeasurePreserving (cubeProduct (n := n) A) (volume.restrict (Icc 0 1)) (walk A n) := by
  have h1 := measurePreserving_pi _ _ fun _ : Fin n × Fin 2 => unit_to_pot
  --> h1 : MeasurePreserving (fun a i => 4 * a i - 2) (Measure.pi fun x => volume.restrict (Icc 0 1)) (Measure.pi fun x => pot)
  have h2 : MeasurePreserving _ _ _ := ⟨MeasurableEquiv.measurable _,
    Measure.infinitePi_map_curry fun (_ : Fin n) (_ : Fin 2) => pot⟩
  --> h2 : MeasurePreserving (⇑(MeasurableEquiv.curry (Fin n) (Fin 2) ℝ)) (Measure.infinitePi fun p => pot) (Measure.infinitePi fun i => Measure.infinitePi fun j => pot)
  simp only [Measure.infinitePi_eq_pi] at h2
  --> h2 : MeasurePreserving … (Measure.pi fun p => pot) (Measure.pi fun i => Measure.pi fun j => pot)
  have h3 := measurePreserving_pi _ _ fun _ : Fin n => measurePreserving_finTwoArrow pot
  --> h3 : MeasurePreserving (fun a i => MeasurableEquiv.finTwoArrow (a i)) (Measure.pi fun x => Measure.pi fun x => pot) (Measure.pi fun x => pot.prod pot)
  rw [← pi_univ_Icc, volume_pi, Measure.restrict_pi_pi]
  --> ⊢ MeasurePreserving (cubeProduct A) (Measure.pi fun i => volume.restrict (Icc (0 i) (1 i))) (walk A n)
  exact (((h.pi_to_walk n).comp h3).comp h2).comp h1

/-- Any `F` that is comparable to the squared norm of the product grows at twice the rate `lyap A`. -/
theorem Good.tendsto_cube {d : ℕ} {A : ℝ × ℝ → Mat d} (h : Good A) (F : Mat d → ℝ) (hF : Continuous F)
    (hb : ∀ M, ∑ i, ∑ j, M i j ^ 2 ≤ F M ∧ F M ≤ 8 * ∑ i, ∑ j, M i j ^ 2 + 4) :
    (∀ n, IntegrableOn (fun u => Real.log √(F (cubeProduct (n := n) A u))) (Icc 0 1)) ∧
    Tendsto (fun n : ℕ => (∫ u in Icc 0 1, Real.log √(F (cubeProduct (n := n) A u))) / n) atTop
      (𝓝 (lyap A)) := by
  obtain ⟨c, hc, hl⟩ := h.le_l1
  --> c : ℝ;  hc : c > 0;  hl : ∀ (M : Mat d), Matrix.det M = 1 → c ≤ l1 M
  obtain ⟨C, hC⟩ := h.logNorm_growth
  --> C : ℝ;  hC : ∀ (n : ℕ), |logNorm A n - ↑n * lyap A| ≤ C
  have lo (M : Mat d) : l1 M ≤ d * d * √(F M) := by
    rw [l1_apply]
    --> ⊢ ∑ i, ∑ j, |M i j| ≤ ↑d * ↑d * √(F M)
    refine (Finset.sum_le_sum fun i _ => Finset.sum_le_sum fun j _ => Real.abs_le_sqrt
      ((le_double_sum (fun i j => sq_nonneg (M i j)) i j).trans (hb M).1)).trans (by simp [mul_assoc])
  have up (M : Mat d) (hM : M.det = 1) : √(F M) ≤ √(8 * d * d + 4 / c ^ 2) * l1 M := by
    have h1 : ∑ i, ∑ j, M i j ^ 2 ≤ ∑ _i : Fin d, ∑ _j : Fin d, l1 M ^ 2 := by
      simp only [← sq_abs (M _ _)]; gcongr; /-> x✝ : Fin d;  a✝¹ : x✝ ∈ Finset.univ;  x : Fin d;  a✝ : x ∈ Finset.univ  ⊢ |M x✝ x| ≤ l1 M -/ exact abs_le_l1 ..
    have h2 : 4 / c ^ 2 * c ^ 2 ≤ 4 / c ^ 2 * l1 M ^ 2 := by gcongr; /-> ⊢ c ≤ l1 M -/ exact hl M hM
    simp [hc.ne'] at h1 h2
    --> h1 : ∑ i, ∑ j, M i j ^ 2 ≤ ↑d * (↑d * l1 M ^ 2);  h2 : 4 ≤ 4 / c ^ 2 * l1 M ^ 2
    rw [Real.sqrt_le_left (by positivity), mul_pow, Real.sq_sqrt (by positivity)]
    --> ⊢ F M ≤ (8 * ↑d * ↑d + 4 / c ^ 2) * l1 M ^ 2
    linarith [(hb M).2]
  have pos {n} (M) (hM : M ∈ words A n) : 0 < √(F M) :=
    pos_of_mul_pos_right ((h.l1_pos M hM).trans_le (lo M)) (by positivity)
  have I (n) := integrable_of_compact (h.compact n) (h.ae n)
    (hF.sqrt.continuousOn.log fun M hM => (pos M hM).ne')
  --> I : ∀ (n : ℕ), Integrable (fun x => Real.log √(F x)) (walk A n)
  refine ⟨fun n => (h.cube_to_walk n).integrable_comp_of_integrable (I n),
    tendsto_div_of_bounded (C := max (C + √(8 * d * d + 4 / c ^ 2)) (C + d * d)) (.of_forall fun n => ?_)⟩
  --> n : ℕ  ⊢ |… - ↑n * lyap A| ≤ max (C + √(8 * ↑d * ↑d + 4 / c ^ 2)) (C + ↑d * ↑d)
  have := h.prob n
  --> this : IsProbabilityMeasure (walk A n)
  rw [← integral_map (h.cube_to_walk n).aemeasurable hF.measurable.sqrt.log.aestronglyMeasurable,
    (h.cube_to_walk n).map_eq]
  --> ⊢ |∫ (y : Mat d), Real.log √(F y) ∂walk A n - ↑n * lyap A| ≤ max (C + √(8 * ↑d * ↑d + 4 / c ^ 2)) (C + ↑d * ↑d)
  have J := h.integrable_log (n := n) l1 h.l1_pos
  --> J : Integrable (fun M => Real.log (l1 M)) (walk A n)
  have h1 := integral_le_add (I n) J ((h.ae n).mono fun M hM =>
    sub_le_iff_le_add'.1 (log_sub_log_le (pos M hM) (h.l1_pos M hM) (up M (h.det_word hM))))
  --> h1 : ∫ (x : Mat d), Real.log √(F x) ∂walk A n ≤ ∫ (x : Mat d), Real.log (l1 x) ∂walk A n + √(8 * ↑d * ↑d + 4 / c ^ 2)
  have h2 := integral_le_add J (I n) ((h.ae n).mono fun M hM =>
    sub_le_iff_le_add'.1 (log_sub_log_le (h.l1_pos M hM) (pos M hM) (lo M)))
  --> h2 : ∫ (x : Mat d), Real.log (l1 x) ∂walk A n ≤ ∫ (x : Mat d), Real.log √(F x) ∂walk A n + ↑d * ↑d
  have h3 := abs_le.1 (hC n)
  --> h3 : -C ≤ logNorm A n - ↑n * lyap A ∧ logNorm A n - ↑n * lyap A ≤ C
  rw [logNorm] at h3
  --> h3 : -C ≤ ∫ (M : Mat d), Real.log (l1 M) ∂walk A n - ↑n * lyap A ∧ ∫ (M : Mat d), Real.log (l1 M) ∂walk A n - ↑n * lyap A ≤ C
  exact abs_sub_le_iff.2 ⟨le_max_of_le_left (by linarith), le_max_of_le_right (by linarith)⟩

def minors (M : Mat 4) : Mat 6 := of fun i j =>
  M (![0, 0, 0, 1, 1, 2] i) (![0, 0, 0, 1, 1, 2] j) * M (![1, 2, 3, 2, 3, 3] i) (![1, 2, 3, 2, 3, 3] j) -
  M (![0, 0, 0, 1, 1, 2] i) (![1, 2, 3, 2, 3, 3] j) * M (![1, 2, 3, 2, 3, 3] i) (![0, 0, 0, 1, 1, 2] j)

theorem minors_mul (M N : Mat 4) : minors (M * N) = minors M * minors N := by
  ext i j
  --> i j : Fin 6  ⊢ minors (M * N) i j = (minors M * minors N) i j
  simp only [minors, of_apply, Matrix.mul_apply, Fin.sum_univ_four, Fin.sum_univ_six, cons_val]
  ring

/-- `V` on ℝ⁵, and the identity on the symplectic form. -/
def extend (V : Mat 5) : Mat 6 := of fun i j =>
  ![1, -1, 1, -1, 1, 1] i * V (![0, 2, 1, 3, 2, 4] i) (![0, 2, 1, 3, 2, 4] j)
    * ![1, -1 / 2, 1, -1, 1 / 2, 1] j + ![0, 1, 0, 0, 1, 0] i * ![0, 1 / 2, 0, 0, 1 / 2, 0] j

theorem minors_prod {n : ℕ} (ω : Fin n → ℝ × ℝ) :
    minors (List.ofFn fun k => T (ω k)).prod = extend (List.ofFn fun k => W (ω k)).prod := by
  have six (P : Fin 6 → Prop) : (∀ i, P i) ↔ P 0 ∧ P 1 ∧ P 2 ∧ P 3 ∧ P 4 ∧ P 5 := by
    simp [Fin.forall_fin_succ]
  induction n with
  | zero =>
    --> ω : Fin 0 → ℝ × ℝ
    simp only [List.ofFn_zero, List.prod_nil, ← Matrix.ext_iff, six, minors, extend, of_apply, cons_val,
      Matrix.one_apply, Fin.reduceEq, if_true, if_false]
    norm_num
  | succ n ih =>
    --> ih : ∀ (ω : Fin n → ℝ × ℝ), minors (List.ofFn fun k => T (ω k)).prod = extend (List.ofFn fun k => W (ω k)).prod
    --> ω : Fin (n + 1) → ℝ × ℝ
    simp only [List.ofFn_succ, List.prod_cons, minors_mul, ih]
    --> ⊢ minors (T (ω 0)) * extend (List.ofFn fun k => W (ω k.succ)).prod = extend (W (ω 0) * (List.ofFn fun k => W (ω k.succ)).prod)
    generalize (List.prod _ : Mat 5) = V
    --> V : Mat 5  ⊢ minors (T (ω 0)) * extend V = extend (W (ω 0) * V)
    ext i j
    --> i j : Fin 6  ⊢ (minors (T (ω 0)) * extend V) i j = extend (W (ω 0) * V) i j
    revert i
    --> ⊢ ∀ (i : Fin 6), (minors (T (ω 0)) * extend V) i j = extend (W (ω 0) * V) i j
    simp only [six, Matrix.mul_apply, Fin.sum_univ_six, Fin.sum_univ_five, minors, extend, of_apply,
      cons_val, T, W, Problem.transfer]
    refine ⟨?_, ?_, ?_, ?_, ?_, ?_⟩ <;> ring

theorem minorNorm_eq (M : Mat 4) : Problem.minorNorm M = √(4 * ∑ i, ∑ j, minors M i j ^ 2) := by
  refine congrArg Real.sqrt ?_
  --> ⊢ ∑ i, ∑ j, ∑ k, ∑ l, (M i k * M j l - M i l * M j k) ^ 2 = 4 * ∑ i, ∑ j, minors M i j ^ 2
  simp only [minors, of_apply, Fin.sum_univ_four, Fin.sum_univ_six, cons_val]
  ring

theorem tendsto_meanLog : Tendsto (fun n : ℕ => Problem.meanLog n / n) atTop (𝓝 (g12 - g1)) := by
  obtain ⟨i1, t1⟩ := good_T.tendsto_cube (fun M => ∑ i, ∑ j, M i j ^ 2) (by fun_prop) fun M =>
    ⟨le_rfl, by linarith [show 0 ≤ ∑ i, ∑ j, M i j ^ 2 by positivity]⟩
  --> i1 : ∀ (n : ℕ), IntegrableOn (fun u => Real.log √(∑ i, ∑ j, cubeProduct T u i j ^ 2)) (Icc 0 1) volume
  --> t1 : Tendsto (fun n => (∫ (u : Fin n × Fin 2 → ℝ) in Icc 0 1, Real.log √(∑ i, ∑ j, cubeProduct T u i j ^ 2)) / ↑n) atTop (𝓝 (lyap T))
  obtain ⟨i2, t2⟩ := good_W.tendsto_cube (fun M => 4 * ∑ i, ∑ j, extend M i j ^ 2)
    (by simp only [extend, of_apply]; fun_prop) fun M => by
      --> M : Mat 5
      --> ⊢ ∑ i, ∑ j, M i j ^ 2 ≤ 4 * ∑ i, ∑ j, extend M i j ^ 2 ∧ 4 * ∑ i, ∑ j, extend M i j ^ 2 ≤ 8 * ∑ i, ∑ j, M i j ^ 2 + 4
      simp only [extend, of_apply, Fin.sum_univ_five, Fin.sum_univ_six, cons_val]
      constructor <;> (rw [← sub_nonneg]; ring_nf; positivity)
  --> i2 : ∀ (n : ℕ), IntegrableOn (fun u => Real.log √(4 * ∑ i, ∑ j, extend (cubeProduct W u) i j ^ 2)) (Icc 0 1) volume
  --> t2 : Tendsto (fun n => (∫ (u : Fin n × Fin 2 → ℝ) in Icc 0 1, Real.log √(4 * ∑ i, ∑ j, extend (cubeProduct W u) i j ^ 2)) / ↑n) atTop (𝓝 (lyap W))
  refine (t2.sub t1).congr fun n => ?_
  --> n : ℕ
  --> ⊢ (∫ (u : Fin n × Fin 2 → ℝ) in Icc 0 1, Real.log √(4 * ∑ i, ∑ j, extend (cubeProduct W u) i j ^ 2)) / ↑n - (∫ (u : Fin n × Fin 2 → ℝ) in Icc 0 1, Real.log √(∑ i, ∑ j, cubeProduct T u i j ^ 2)) / ↑n = Problem.meanLog n / ↑n
  rw [← sub_div, ← integral_sub (i2 n) (i1 n)]
  --> ⊢ (∫ (a : Fin n × Fin 2 → ℝ) in Icc 0 1, Real.log √(4 * ∑ i, ∑ j, extend (cubeProduct W a) i j ^ 2) - Real.log √(∑ i, ∑ j, cubeProduct T a i j ^ 2) ∂volume) / ↑n = Problem.meanLog n / ↑n
  simp only [Problem.meanLog, minorNorm_eq, cubeProduct, ← minors_prod]
  --> ⊢ (∫ (a : Fin n × Fin 2 → ℝ) in Icc 0 1, Real.log √(4 * ∑ x, ∑ x_1, minors (List.ofFn fun k => T (4 * a (k, 0) - 2, 4 * a (k, 1) - 2)).prod x x_1 ^ 2) - Real.log √(∑ i, ∑ j, (List.ofFn fun k => T (4 * a (k, 0) - 2, 4 * a (k, 1) - 2)).prod i j ^ 2) ∂volume) / ↑n = (∫ (u : Fin n × Fin 2 → ℝ) in Icc 0 1, Real.log √(4 * ∑ i, ∑ j, minors (Problem.product u) i j ^ 2) - Real.log (Problem.entryNorm (Problem.product u))) / ↑n
  rfl

theorem value_eq : value = g12 - g1 := tendsto_meanLog.limsup_eq

theorem upper_of {a b c : ℝ} (h1 : a ≤ g1) (h12 : g12 ≤ b) (h : b - a ≤ c) : Upper c := by
  rw [Upper, value_eq]; /-> ⊢ g12 - g1 ≤ c -/ linarith

theorem lower_of {a b c : ℝ} (h1 : g1 ≤ a) (h12 : b ≤ g12) (h : c ≤ b - a) : Lower c := by
  rw [Lower, value_eq]; /-> ⊢ c ≤ g12 - g1 -/ linarith

end Base
end
end

section -- Base.Charts
/-! Two ready-made models: vectors for `g1` (or `g12`), and the Siegel half space for `g12`. -/

noncomputable section
namespace Base
open MeasureTheory Matrix

/-- Nonzero vectors, with any norm. For `g1` take `h := good_T`. -/
def vectors {d : ℕ} {A : ℝ × ℝ → Mat d} (h : Good A) (N : Seminorm ℝ (Fin d → ℝ))
    (hN : ∀ v ≠ 0, 0 < N v) : Model A ℝ (Fin d → ℝ) where
  good := h
  S := {v | v ≠ 0}
  step p v := A p *ᵥ v
  vec v := v
  size := N
  pos := hN
  maps p _ _ hv := act_ne_zero (h.det p) hv
  line p _ v _ := ⟨1, by simp⟩

theorem Good.measurable_mulVec {d : ℕ} {A : ℝ × ℝ → Mat d} (h : Good A) :
    Measurable fun z : (ℝ × ℝ) × (Fin d → ℝ) => A z.1 *ᵥ z.2 :=
  (h.continuous.fst'.matrix_mulVec continuous_snd).measurable

/-- `Z ↦ A - Z⁻¹`, in the coordinates `(Z₁₁, Z₁₂, Z₂₂)`. -/
def siegelStep (p : ℝ × ℝ) (z : Fin 3 → ℂ) : Fin 3 → ℂ :=
  ![1 / 2 - p.1 - z 2 / (z 0 * z 2 - z 1 ^ 2), -1 + z 1 / (z 0 * z 2 - z 1 ^ 2),
    1 / 2 - p.2 - z 0 / (z 0 * z 2 - z 1 ^ 2)]

/-- `Im Z` is positive definite. -/
def halfSpace : Set (Fin 3 → ℂ) :=
  {z | ∀ s t : ℝ, s ≠ 0 ∨ t ≠ 0 → 0 < (z 0).im * s ^ 2 + 2 * (z 1).im * s * t + (z 2).im * t ^ 2}

theorem halfSpace_complex {z : Fin 3 → ℂ} (hz : z ∈ halfSpace) {u v : ℂ} (h : u ≠ 0 ∨ v ≠ 0) :
    0 < (star u * (z 0 * u + z 1 * v) + star v * (z 1 * u + z 2 * v)).im := by
  have nn (s t : ℝ) : 0 ≤ (z 0).im * s ^ 2 + 2 * (z 1).im * s * t + (z 2).im * t ^ 2 := by
    by_cases! h : s ≠ 0 ∨ t ≠ 0
    --> h : s ≠ 0 ∨ t ≠ 0
    · exact (hz s t h).le
    --> h : s = 0 ∧ t = 0
    · simp [h]
  obtain h | h : (u.re ≠ 0 ∨ v.re ≠ 0) ∨ (u.im ≠ 0 ∨ v.im ≠ 0) := by
    simp only [ne_eq, Complex.ext_iff, Complex.zero_re, Complex.zero_im] at h; /-> h : ¬(u.re = 0 ∧ u.im = 0) ∨ ¬(v.re = 0 ∧ v.im = 0) -/ tauto
  all_goals simp; linarith [hz _ _ h, nn u.re v.re, nn u.im v.im]

theorem halfSpace_det {z : Fin 3 → ℂ} (hz : z ∈ halfSpace) : z 0 * z 2 - z 1 ^ 2 ≠ 0 := by
  intro h
  --> h : z 0 * z 2 - z 1 ^ 2 = 0  ⊢ False
  refine (halfSpace_complex hz (u := -z 1) (v := z 0)
    (.inr fun e => by simpa [e] using hz 1 0)).ne' ((congrArg Complex.im ?_).trans Complex.zero_im)
  --> ⊢ star (-z 1) * (z 0 * -z 1 + z 1 * z 0) + star (z 0) * (z 1 * -z 1 + z 2 * z 0) = 0
  linear_combination star (z 0) * h

theorem siegelStep_mem (p : ℝ × ℝ) {z : Fin 3 → ℂ} (hz : z ∈ halfSpace) :
    siegelStep p z ∈ halfSpace := by
  intro s t h
  --> s t : ℝ;  h : s ≠ 0 ∨ t ≠ 0
  --> ⊢ 0 < (siegelStep p z 0).im * s ^ 2 + 2 * (siegelStep p z 1).im * s * t + (siegelStep p z 2).im * t ^ 2
  have e := mul_inv_cancel₀ (halfSpace_det hz)
  --> e : (z 0 * z 2 - z 1 ^ 2) * (z 0 * z 2 - z 1 ^ 2)⁻¹ = 1
  simp only [siegelStep, cons_val, div_eq_mul_inv]
  --> ⊢ 0 < (1 * 2⁻¹ - ↑p.1 - z 2 * (z 0 * z 2 - z 1 ^ 2)⁻¹).im * s ^ 2 + 2 * (-1 + z 1 * (z 0 * z 2 - z 1 ^ 2)⁻¹).im * s * t + (1 * 2⁻¹ - ↑p.2 - z 0 * (z 0 * z 2 - z 1 ^ 2)⁻¹).im * t ^ 2
  generalize (z 0 * z 2 - z 1 ^ 2)⁻¹ = c at *
  --> c : ℂ;  e : (z 0 * z 2 - z 1 ^ 2) * c = 1
  --> ⊢ 0 < (1 * 2⁻¹ - ↑p.1 - z 2 * c).im * s ^ 2 + 2 * (-1 + z 1 * c).im * s * t + (1 * 2⁻¹ - ↑p.2 - z 0 * c).im * t ^ 2
  have e1 : z 0 * ((z 2 * s - z 1 * t) * c) + z 1 * ((z 0 * t - z 1 * s) * c) = s := by grind
  have e2 : z 1 * ((z 2 * s - z 1 * t) * c) + z 2 * ((z 0 * t - z 1 * s) * c) = t := by grind
  have := halfSpace_complex hz (u := (z 2 * s - z 1 * t) * c) (v := (z 0 * t - z 1 * s) * c) (by
    --> ⊢ (z 2 * ↑s - z 1 * ↑t) * c ≠ 0 ∨ (z 0 * ↑t - z 1 * ↑s) * c ≠ 0
    contrapose! h
    --> h : (z 2 * ↑s - z 1 * ↑t) * c = 0 ∧ (z 0 * ↑t - z 1 * ↑s) * c = 0  ⊢ s = 0 ∧ t = 0
    simp only [h, mul_zero, add_zero] at e1 e2
    --> e1 : 0 = ↑s;  e2 : 0 = ↑t
    exact ⟨mod_cast e1.symm, mod_cast e2.symm⟩)
  --> this : 0 < (star ((z 2 * ↑s - z 1 * ↑t) * c) * (z 0 * ((z 2 * ↑s - z 1 * ↑t) * c) + z 1 * ((z 0 * ↑t - z 1 * ↑s) * c)) + star ((z 0 * ↑t - z 1 * ↑s) * c) * (z 1 * ((z 2 * ↑s - z 1 * ↑t) * c) + z 2 * ((z 0 * ↑t - z 1 * ↑s) * c))).im
  rw [e1, e2] at this
  --> this : 0 < (star ((z 2 * ↑s - z 1 * ↑t) * c) * ↑s + star ((z 0 * ↑t - z 1 * ↑s) * c) * ↑t).im
  simp at this ⊢
  --> this : 0 < (-(((z 2).re * s - (z 1).re * t) * c.im) + (-((z 2).im * s) + (z 1).im * t) * c.re) * s + (-(((z 0).re * t - (z 1).re * s) * c.im) + (-((z 0).im * t) + (z 1).im * s) * c.re) * t
  --> ⊢ 0 < (-((z 2).im * c.re) + -((z 2).re * c.im)) * s ^ 2 + 2 * ((z 1).re * c.im + (z 1).im * c.re) * s * t + (-((z 0).im * c.re) + -((z 0).re * c.im)) * t ^ 2
  linarith

def siegel : Model W ℂ (Fin 3 → ℂ) where
  good := good_W
  S := halfSpace
  step := siegelStep
  vec z := ![z 0 * z 2 - z 1 ^ 2, z 0, z 1, z 2, 1]
  size := (normSeminorm ℂ ℂ).comp (LinearMap.proj (φ := fun _ => ℂ) 4)
  pos := by simp
  maps p _ _ := siegelStep_mem p
  line p _ z hz := ⟨z 0 * z 2 - z 1 ^ 2, by
    --> ⊢ act (W p) ![z 0 * z 2 - z 1 ^ 2, z 0, z 1, z 2, 1] = (z 0 * z 2 - z 1 ^ 2) • ![siegelStep p z 0 * siegelStep p z 2 - siegelStep p z 1 ^ 2, siegelStep p z 0, siegelStep p z 1, siegelStep p z 2, 1]
    have := halfSpace_det hz
    --> this : z 0 * z 2 - z 1 ^ 2 ≠ 0
    ext i
    --> i : Fin 5  ⊢ act (W p) … i = ((z 0 * z 2 - z 1 ^ 2) • …) i
    fin_cases i <;> simp [act_complex, W, siegelStep, Fin.sum_univ_five] <;> field_simp <;> ring⟩

theorem siegel_nonempty : siegel.S.Nonempty :=
  ⟨![.I, 0, .I], by rintro s t (h | h) <;> simp <;> positivity⟩

theorem siegel_measurable : Measurable fun z : (ℝ × ℝ) × (Fin 3 → ℂ) => siegel.step z.1 z.2 :=
  measurable_pi_iff.2 fun i => by fin_cases i <;> simp [siegel, siegelStep] <;> fun_prop

theorem siegel_drift (z : Fin 3 → ℂ) : siegel.drift z = Real.log ‖z 0 * z 2 - z 1 ^ 2‖ := by
  simp [Model.drift, siegel, act_complex, W, Fin.sum_univ_five]

/-- `g12` is the long-run mean of `log |det Z|`, from any starting point. -/
theorem g12_siegel {z : Fin 3 → ℂ} (hz : z ∈ halfSpace) : ∃ C, ∀ n ≥ 12,
    |∑ k ∈ Finset.range n, (avg siegelStep)^[k] (fun z => Real.log ‖z 0 * z 2 - z 1 ^ 2‖) z
      - n * g12| ≤ C := by
  obtain ⟨C, hC⟩ := siegel.sum_residual siegel_measurable (f := 0) (B := 0) measurable_const (by simp)
    ‖siegel.vec z‖
  --> C : ℝ
  --> hC : ∀ n ≥ 12, ∀ x ∈ siegel.S, ‖siegel.vec x‖ ≤ ‖siegel.vec z‖ * siegel.size (siegel.vec x) → |∑ k ∈ Finset.range n, (avg siegel.step)^[k] (siegel.residual 0) x - ↑n * lyap W| ≤ C
  have e : siegel.residual 0 = fun z => Real.log ‖z 0 * z 2 - z 1 ^ 2‖ := by
    ext z; /-> hz : z✝ ∈ halfSpace;  hC : ∀ n ≥ 12, ∀ x ∈ siegel.S, ‖siegel.vec x‖ ≤ ‖siegel.vec z✝‖ * siegel.size (siegel.vec x) → …  ⊢ siegel.residual 0 z = Real.log ‖z 0 * z 2 - z 1 ^ 2‖ -/ simp [Model.residual, siegel_drift, avg]
  exact ⟨C, fun n hn => e ▸ hC n hn z hz (by simp [siegel])⟩

end Base
end
end

section -- Base.Fast
/-! `#spec Numerics.f [macros]` proves `Numerics.f.spec`, which describes `f` as it was before tools/fast.py rewrote it,
with each inner function or table as an existential variable with an equation. build.py calls it for every function. -/

namespace Fast
open Lean Meta

theorem mark {α : Type} {o e c : α} (h1 : e = o) (h2 : o = c) : (if (1 : ℕ) < 0 then o else e) = c :=
  h1.trans h2

theorem seq {a c : ℕ} (b : ℕ) (h : a = c) : Numerics.padSeq a b = c := h

theorem assoc {e : ℕ} (a b c : ℕ) (h : a + b + c = e) : a + Numerics.padSum b c = e :=
  (add_assoc a b c).symm.trans h

theorem branch {α : Type} {p q : Prop} (i : Decidable p) (j : Decidable q) {a b c d : α}
    (h : p = q) (h1 : a = c) (h2 : b = d) : @ite α p i a b = @ite α q j c d := if_congr h.to_iff h1 h2

theorem sum_step {α : Type} [AddCommMonoid α] (op : α → α → α) (hop : ∀ x y, op x y = x + y)
    (f : ℕ → α) (n m : ℕ) (t r : α) (h : Nat.beq n (Nat.succ m) = true) (ht : t = f m)
    (hr : r = (Finset.range m).sum f) : op t r = (Finset.range n).sum f := by
  rw [Nat.eq_of_beq_eq_true h, Finset.sum_range_succ_comm, hop, ht, hr]

theorem sum_one {α : Type} [AddCommMonoid α] (f : ℕ → α) (n : ℕ) (t : α) (h : Nat.beq n 1 = true)
    (ht : t = f 0) : t = (Finset.range n).sum f := by
  rw [Nat.eq_of_beq_eq_true h, Finset.sum_range_one, ht]

theorem cast_lit (x : ℝ) (n e : ℕ) (h : (n : ℝ) = x) (he : n = e) : x = (e : ℝ) := he ▸ h.symm

theorem bind {α β : Type} (v : α) (b : α → β) (l : β) (P Q : α → Prop) (hP : ∀ x, x = v → P x)
    (hQ : ∀ x, x = v → l = b x → Q x) (h : l = b v) : ∃ x, P x ∧ Q x :=
  ⟨v, hP v rfl, hQ v rfl h⟩

structure Context where
  macros : Array Name
  /-- A recursive inner table, its variable, and a proof that they are equal. -/
  tables : List (Expr × Expr × Expr) := []

abbrev M := ReaderT Context (StateRefT (Std.HashMap (Expr × Expr) Expr) MetaM)

def isPad (n : Name) : Bool := n.toString.startsWith "pad"

/-- The two branches of `if 1 < 0 then o else e`. -/
def marked (e : Expr) : Option (Expr × Expr) := do
  guard (e.isAppOfArity ``ite 5)
  let p := e.getArg! 1
  guard (p.isAppOfArity ``LT.lt 4 && p.appArg!.nat? == some 0 && p.appFn!.appArg!.nat? == some 1)
  return (e.getArg! 3, e.appArg!)

/-- The equation of a serial table, `∀ i, table kernel i = kernel i`. -/
def serial (e : Expr) : MetaM (Option Expr) := do
  let .app (.const (.str p s) _) k := e | return none
  let t := (← getConstInfo (.str p s)).type
  unless t.isForall && t.bindingName! == .mkSimple (s ++ "_pad") do return none
  return (← getUnfoldEqnFor? (.str p s) (nonRec := true)).map fun n => mkApp (mkConst n) k

def app (n : Name) (args : Array Expr) (levels : List Level := []) : Expr := mkAppN (mkConst n levels) args

def refl (e : Expr) : MetaM Expr := return app ``Eq.refl #[← inferType e, e] [1]

def trans (a b c h1 h2 : Expr) : MetaM Expr := return app ``Eq.trans #[← inferType c, a, b, c, h1, h2] [1]

/-- Substitutes the leading `let`s whose names satisfy `p`. -/
partial def zeta (p : Name → Bool) (e : Expr) (vs : Array Expr := #[]) : Expr :=
  match e with
  | .letE n _ v b _ => if p n then zeta p b (vs.push (v.instantiateRev vs)) else e.instantiateRev vs
  | .mdata _ e => zeta p e vs
  | _ => e.instantiateRev vs

/-- Proves `d = c`, in steps that the kernel checks without unfolding anything. `on` is true inside a mark. -/
partial def prove (on : Bool) (d c : Expr) : M Expr := do
  if d == c then return ← refl c
  if let some h := (← get)[(d, c)]? then return h
  let h ← step
  modify (·.insert (d, c) h)
  return h
where step : M Expr := do
  let (d', c') := ((zeta isPad d).headBeta, (zeta (fun _ => on) c).headBeta)
  if d' != d || c' != c then return ← prove on d' c'
  if let some (_, _, h) := (← read).tables.find? (·.1 == d) then return h
  if let some h ← serial d then return app ``funext #[Nat.mkType, .lam `i Nat.mkType Nat.mkType .default, d, c, h] [1, 1]
  if let some (o, e) := marked d then
    return app ``mark #[d.getArg! 0, o, e, c, ← prove true e o, ← prove false o c]
  if let some (a, b) := d.app2? ``Numerics.padSeq then return app ``seq #[a, c, b, ← prove on a c]
  let (ds, cs) := (d.getAppArgs, c.getAppArgs)
  if on then
    if let some f := (← read).macros.find? c.isAppOf then
      let v := (← getConstInfo f).value!
      let e ← cs.foldlM (fun h x => (mkCongrFun h x : MetaM Expr)) (← mkExpectedTypeHint (← refl v) (← mkEq v (mkConst f)))
      return ← trans d (mkAppN v cs) c (← prove on d (v.beta cs)) e
    if c.isAppOfArity ``Finset.sum 5 && cs[4]!.isLambda && cs[4]!.bindingName!.toString.startsWith "u" then
      let (f, n) := (cs[4]!, cs[3]!.appArg!)
      let .ok (.lit (.natVal (k + 1))) := Kernel.whnf (← getEnv) {} n | throwError "can't unroll {c}"
      let m := mkNatLit k
      if k == 0 then return app ``sum_one #[cs[1]!, cs[2]!, f, n, d, reflBoolTrue, ← prove on d (f.beta #[m])]
      let (op, t, r) := (d.appFn!.appFn!, ds[4]!, ds[5]!)
      let hop ← withLocalDeclD `x cs[1]! fun x => withLocalDeclD `y cs[1]! fun y => do
        mkLambdaFVars #[x, y] (← refl (mkApp2 op x y))
      return app ``sum_step #[cs[1]!, cs[2]!, op, hop, f, n, m, t, r, reflBoolTrue, ← prove on t (f.beta #[m]),
        ← prove on r (mkApp2 c.appFn!.appFn! (mkApp cs[3]!.appFn! m) f)]
    if let some k := d.nat? then
      if ds[0]! == Nat.mkType then return app ``Nat.eq_of_beq_eq_true #[d, c, reflBoolTrue]
      unless c.isAppOf ``Nat.cast do return ← refl c
      let h ← if k < 2 then mkAppOptM (if k == 0 then ``Nat.cast_zero else ``Nat.cast_one) #[ds[0]!, none]
        else mkAppOptM ``Nat.cast_ofNat #[ds[0]!, ds[1]!, none, none]
      return app ``cast_lit #[d, mkNatLit k, c.appArg!, h, ← prove on (mkNatLit k) c.appArg!]
    if d.isAppOfArity ``HAdd.hAdd 6 then
      if let some (x, y) := ds[5]!.app2? ``Numerics.padSum then
        return app ``assoc #[c, ds[4]!, x, y, ← prove on (mkApp2 d.appFn!.appFn! (mkApp d.appFn! x) y) c]
  if d.isAppOfArity ``ite 5 && c.isAppOfArity ``ite 5 then
    return app ``branch #[ds[0]!, ds[1]!, cs[1]!, ds[2]!, cs[2]!, ds[3]!, ds[4]!, cs[3]!, cs[4]!,
      ← prove on ds[1]! cs[1]!, ← prove on ds[3]! cs[3]!, ← prove on ds[4]! cs[4]!]
  let under (t b b' : Expr) : M Expr := withLocalDeclD `x t fun x => do
    return .lam `x t ((← prove on (b.instantiate1 x) (b'.instantiate1 x)).abstract #[x]) .default
  let lam (t b : Expr) := Expr.lam `x t b .default
  match d, c with
  | .letE _ t v b _, .letE _ _ v' b' _ =>
    return app ``have_congr' #[t, ← inferType c, v, v', lam t b, lam t b', ← prove on v v', ← under t b b'] [1, 1]
  | .lam _ t b _, .lam _ _ b' _ =>
    return app ``funext #[t, lam t (← inferType c).bindingBody!, d, c, ← under t b b'] [1, 1]
  | .forallE _ t b _, .forallE _ t' b' _ =>
    if t == Nat.mkType then return app ``forall_congr #[t, lam t b, lam t b', ← under t b b'] [1]
    return app ``implies_congr #[t, t', b, b', ← prove on t t', ← prove on b b'] [0, 0]
  | .app f a, .app g b =>
    let .forallE _ α β _ ← inferType g | unreachable!
    if f == g then return app ``congrArg #[α, β, a, b, g, ← prove on a b] [1, 1]
    return app ``congr #[α, β, f, g, a, b, ← prove on f g, ← prove on a b] [1, 1]
  | _, _ => throwError "can't match{indentExpr d}\nwith{indentExpr c}"

partial def tidy (e : Expr) : M Expr := do
  if let some (_, x, _) := (← read).tables.find? (·.1 == e) then return x
  if (← serial e).isSome then return e.appArg!
  if let some (o, _) := marked e then return ← tidy o
  match e with
  | .letE n t v b k => if isPad n then return (← tidy b).lowerLooseBVars 1 1 else return .letE n t (← tidy v) (← tidy b) k
  | .app f a => return .app (← tidy f) (← tidy a)
  | .lam n t b k => return .lam n t (← tidy b) k
  | .forallE n t b k => return .forallE n (← tidy t) (← tidy b) k
  | .mdata _ e => tidy e
  | _ => return e

def hasFunction : Expr → Bool
  | .letE n t _ b _ => t.isForall && !isPad n || hasFunction b
  | .mdata _ e => hasFunction e
  | _ => false

/-- From `h : l = r`, a statement about `l` and its proof. -/
partial def spec (l r h : Expr) : M (Expr × Expr) := do
  let r := zeta isPad r
  if let .lam n t b _ := r then
    return ← withLocalDeclD n t fun x => do
      let (p, hp) ← spec (mkApp l x) (b.instantiate1 x) (app ``congrFun' #[t, (← inferType l).bindingBody!, l, r, h, x] [1, 1])
      return (.forallE n t (p.abstract #[x]) .default, .lam n t (hp.abstract #[x]) .default)
  let (true, .letE n t v b _) := (hasFunction r, r) |
    let c ← tidy r
    return (← mkEq l c, ← trans l r c h (← prove false r c))
  let eq (t a b : Expr) := app ``Eq #[t, a, b] [1]
  let β ← inferType l
  withLocalDeclD (.mkSimple ((n.toString false).splitOn "_pad").head!) t fun x =>
  withLocalDeclD `hx (eq t x v) fun hx => withLocalDeclD `hl (eq β l (b.instantiate1 x)) fun hl => do
    let recursive := n.toString.endsWith "_padRec"
    let entry := (v.eta, x, app ``Eq.symm #[t, x, v, hx] [1])
    withReader (fun c => if recursive then { c with tables := entry :: c.tables } else c) do
    let (p, hp) ← if !recursive then spec x v hx else unfold x v.eta hx
    let (q, hq) ← spec l (b.instantiate1 x) hl
    return (app ``Exists #[t, ← mkLambdaFVars #[x] (mkAnd p q)] [1],
      app ``bind #[t, β, v, .lam n t b .default, l, ← mkLambdaFVars #[x] p, ← mkLambdaFVars #[x] q,
        ← mkLambdaFVars #[x, hx] hp, ← mkLambdaFVars #[x, hx, hl] hq, h])
where
  /-- The same when `r` is a recursive function. -/
  unfold (l r h : Expr) : M (Expr × Expr) := do
    let some n ← getUnfoldEqnFor? r.getAppFn.constName! (nonRec := true) | throwError "no equation for {r}"
    let e := mkAppN (mkConst n) r.getAppArgs
    forallTelescope (← inferType e) fun xs t => do
      let h ← xs.foldlM (fun h x => (mkCongrFun h x : MetaM Expr)) h
      let (l, r) := (mkAppN l xs, mkAppN r xs)
      let (p, hp) ← spec l t.appArg! (app ``Eq.trans #[t.getArg! 0, l, r, t.appArg!, h, mkAppN e xs] [1])
      return (← mkForallFVars xs p, ← mkLambdaFVars xs hp)

elab "#spec " f:ident " [" macros:ident,* "]" : command => Elab.Command.liftTermElabM do
  let (n, l) := (f.getId, mkConst f.getId)
  let go : M _ := do
    if ← isRecursiveDefinition n then spec.unfold l l (← refl l) else spec l (← getConstInfo n).value! (← refl l)
  let (type, value) ← (go.run { macros := macros.getElems.map (·.getId) }).run' {}
  addDecl (.thmDecl { name := n ++ `spec, levelParams := [], type, value := ShareCommon.shareCommon' value })

end Fast
end

section -- Base.Lift
/-! For a function with many inner definitions (mark it `# nospec`), where `#spec` and `obtain` take quadratic space.
`#lift run [inline macros] := fun e => Numerics.f (..e..)` makes a constant `g` with an equation `g.spec` from each inner function or table `g`,
and a constant `g.x` from each variable `x` of `g` that is followed by an inner function. Their parameters are `e` and those of the
enclosing functions. A parameter named `optional` is left out where it isn't used. `run.eq` says `Numerics.f (..e..) = run e`. -/

namespace Fast
open Lean Meta

/-- Given triples `(x, c, h : x = c)`, `e` with each `c` for its `x`, and a proof that it equals `e`. -/
def transfer (xs : Array (Expr × Expr × Expr)) (e : Expr) : MetaM (Expr × Expr) := do
  let used := collectFVars {} e
  let xs := xs.filter (used.fvarSet.contains ·.1.fvarId!)
  let b := e.abstract (xs.map (·.1))
  let f ← xs.foldrM (fun x b => return .lam `x (← inferType x.1) b .default) b
  let (_, _, h, _) := xs.foldl (init := (f, f, ← refl f, ← inferType f)) fun (f, g, k, t) (x, c, h) =>
    (f.app x, g.app c, app ``congr #[t.bindingDomain!, t.bindingBody!, f, g, x, c, k, h] [1, 1], t.bindingBody!)
  return (b.instantiateRev (xs.map (·.2.1)), h)

/-- A `# fast bare` function has no original, so its equation is its definition, with our constants for the tables. -/
def bare (c v h : Expr) : M (Expr × Expr) := do
  let state ← IO.mkRef (v, h)
  v.forEach fun x => do
    unless (← read).tables.any (·.1 == x) || (← serial x).isSome do return
    let ((r, h), y) := (← state.get, ← tidy x)
    let f ← withLocalDeclD `x (← inferType x) fun z => mkLambdaFVars #[z] (r.replace fun e => if e == x then some z else none)
    let s := f.bindingBody!.instantiate1 y
    state.set (s, ← trans c r s h (← mkCongrArg f (← prove false x y)))
  let (r, h) ← state.get
  return (← mkEq c r, h)

def define (name : Name) (ps : Array Expr) (v : Expr) (recursive : Bool) : M (Expr × Expr × Expr) := do
  let name := (← getCurrNamespace) ++ name
  let ps ← ps.filterM fun p => return (← p.fvarId!.getUserName) != `optional || v.containsFVar p.fvarId!
  let (value, t) := (← mkLambdaFVars ps v, ← inferType v)
  let type ← mkForallFVars ps t
  addDecl (.defnDecl { name, levelParams := [], type, value, hints := .regular 0, safety := .safe }) -- Compare arguments first, unfold last.
  modifyEnv (addNoncomputable · name)
  setIrreducibleAttribute name
  enableRealizationsForConst name
  let h := app ``id #[app ``Eq #[type, mkConst name, value] [1], app ``Eq.refl #[type, value] [1]] [0]
  let (c, h) := (app name ps, ← ps.foldlM (fun h x => (mkCongrFun h x : MetaM Expr)) h)
  let own := if recursive then [(v, c, app ``Eq.symm #[t, c, v, h] [1])] else []
  let (p, hp) ← withReader (fun r => { r with tables := own ++ r.tables }) do
    if recursive then spec.unfold c v h else if v.getLambdaBody.consumeMData matches .letE `padBare .. then bare c v h else spec c v h
  let value := ShareCommon.shareCommon' (← mkLambdaFVars ps hp)
  addDecl (.thmDecl { name := name ++ `spec, levelParams := [], type := ← mkForallFVars ps p, value })
  return (v, c, app ``Eq.symm #[t, c, v, h] [1])

/-- `d` with constants for its inner definitions, and a proof that it equals `d`. -/
partial def lift (parent : Name) (ps : Array Expr) (d : Expr) : M (Expr × Expr) := do
  if !hasFunction d.getLambdaBody then return (d, ← refl d)
  match d with
  | .mdata _ d => lift parent ps d
  | .lam n t b _ => withLocalDeclD n t fun x => do
    let (r, h) ← lift parent (ps.push x) (b.instantiate1 x)
    let (lam, β) := (fun b : Expr => Expr.lam n t (b.abstract #[x]) .default, ← inferType r)
    return (lam r, app ``funext #[t, lam β, d, lam r, lam h] [1, 1])
  | _ => chain d #[]
where
  /-- The proof has the same `let`s as `d`, so that the kernels expand them only once. -/
  chain (d : Expr) (xs : Array (Expr × Expr × Expr)) : M (Expr × Expr) := do
    let (true, .letE n t u b _) := (hasFunction d, d.consumeMData) |
      let (r, h) ← transfer xs d
      return (r, ← mkLetFVars (xs.map (·.1) ++ xs.map (·.2.2)) h (usedLetOnly := false))
    let (v, p) ← transfer xs u
    let step (c h : Expr) : M _ := withLetDecl n t u fun x => do
      withLetDecl `h (← mkEq x c) (← trans x v c p h) fun k => chain (b.instantiate1 x) (xs.push (x, c, k))
    if isPad n then return ← step v (← refl v)
    let name := (if t.isForall then .anonymous else parent).str ((n.toString false).splitOn "_pad").head!
    if n.toString.endsWith "_padRec" then
      let entry ← define name ps v.eta true
      return ← withReader (fun r => { r with tables := entry :: r.tables }) do step v (← refl v)
    let (r, h) ← lift name ps v
    let (_, c, k) ← define name ps r false
    step c (← trans v r c h k)

elab "#lift " f:ident " [" macros:ident,* "]" " := " t:term : command => Elab.Command.liftTermElabM do
  let t ← instantiateMVars (← Elab.Term.elabTermAndSynthesize t none)
  let macros := macros.getElems.map (`Numerics ++ ·.getId)
  lambdaTelescope t fun ps l => do
    let go : M _ := do
      let v := (← getConstInfo l.getAppFn.constName!).value!
      let d := v.getLambdaBody.instantiateRev l.getAppArgs
      let e ← l.getAppArgs.foldlM (fun h x => (mkCongrFun h x : MetaM Expr)) (← mkExpectedTypeHint (← refl v) (← mkEq l.getAppFn v))
      let (r, h) ← lift f.getId ps d
      let (_, c, k) ← define f.getId ps r false
      return (← mkForallFVars ps (← mkEq l c), ← mkLambdaFVars ps (← trans l d c e (← trans d r c h k)))
    let (type, value) ← (go.run { macros }).run' {}
    addDecl (.thmDecl { name := (← getCurrNamespace) ++ f.getId ++ `eq, levelParams := [], type, value := ShareCommon.shareCommon' value })

end Fast
end

section -- Base.WrapSpec
/-! What the functions of Base.Wrap compute. -/

noncomputable section
namespace Wrap
open Numerics
variable {a b d p r x : ℕ}

open Lean Elab Tactic in
/-- `exact`, but only the kernel compares the types. -/
scoped elab "kernel_exact " t:term : tactic => withMainContext do
  let h ← Meta.mkExpectedTypeHint (← elabTerm t none) (← getMainTarget)
  (← getMainGoal).assign h

scoped macro:max "pad%" f:term:max n:num a:term:max : term => pure (Lean.Syntax.mkApp f (.replicate n.getNat a))
scoped notation "𝕄" => 18446744073709551616
scoped notation "𝕃" => 4294967296

theorem min_eq : wMin a b = min a b := (min_def_lt ..).symm
theorem max_eq : wMax a b = max a b := (max_def_lt ..).symm
theorem at_eq (h : b ≤ d) : wAt (a + d) d b = a + b := by rw [wAt, max_eq]; /-> ⊢ max (a + d) d - (d - b) = a + b -/ omega
theorem neg_eq : wNeg a = (𝕄 - a) % 𝕄 := by rw [wNeg, wNeg0]; /-> ⊢ (if a = 0 then 0 else 18446744073709551615 - (a - 1)) = (18446744073709551616 - a) % 18446744073709551616 -/ split <;> omega
theorem add_eq (h : a < 𝕄) : wAdd a b = (a + min b 𝕄) % 𝕄 := by rw [wAdd, wAdd2, wAdd1, if_pos rfl, neg_eq, neg_eq]; /-> ⊢ (if a < (18446744073709551616 - b) % 18446744073709551616 then (18446744073709551616 - ((18446744073709551616 - b) % 18446744073709551616 - a)) % 18446744073709551616 else a - (18446744073709551616 - b) % 18446744073709551616) = … -/ split <;> omega
theorem add_small (h : a + b < 𝕄) : wAdd a b = a + b := by rw [add_eq] <;> omega
theorem add_wrap : wAdd (a % 𝕄) (b % 𝕄) = (a + b) % 𝕄 := by rw [add_eq] <;> omega
theorem sub_eq (h : a < 𝕄) : wSub a b = (a + (𝕄 - b)) % 𝕄 := by rw [wSub, neg_eq, ← add_wrap, Nat.mod_eq_of_lt h]
theorem mul_small (h : a < 𝕃) (k : b < 𝕃) : wMulU a b = a * b := by rw [wMulU, wMulU0, wLo, wLo, Nat.mod_eq_of_lt h, Nat.mod_eq_of_lt k]

theorem shl_eq (h : a < 𝕃) : wShl32 a = 𝕃 * a := by
  nth_rw 1 [show a = a % 𝕄 by omega]
  --> ⊢ wShl32 (a % 18446744073709551616) = 4294967296 * a
  run_tac for k in [:32] do Lean.Elab.Tactic.evalTactic (← `(tactic| rewrite [$(Lean.mkIdent (.str `Numerics s!"wShl{32 - k}")):term, add_wrap, ← two_mul]))
  --> ⊢ wShl0 (2 * (2 * (2 * (2 * (2 * (2 * (2 * (2 * (2 * (2 * (2 * (2 * (2 * (2 * (2 * (2 * (2 * (2 * (2 * (2 * (2 * (2 * (2 * (2 * (2 * (2 * (2 * (2 * (2 * (2 * (2 * (2 * a))))))))))))))))))))))))))))))) % 18446744073709551616) = 4294967296 * a
  rw [wShl0]
  --> ⊢ … % 18446744073709551616 = 4294967296 * a
  omega

abbrev widen (f : ℕ → ℕ) (x d : ℕ) : ℕ → ℕ :=
  Nat.rec (wUp (f (x / wAdd (0 % 2) 𝕃)) d) fun _ r => wUp (wAdd (wAdd (wDown r d) (wDown (wUp (f 0) d) d)) (wDown r d)) d

theorem widen_eq {f : ℕ → ℕ} (h : ∀ x, f x = wLo x * d % 𝕄) (x) : wAdd (wDown (widen f x d 32) d) (f x) = d * x % 𝕄 := by
  have u a : wDown (wUp (a % 𝕄) d) d = a % 𝕄 := by rw [wUp, wDown, add_eq, sub_eq] <;> omega
  have w n : widen f x d n = wUp (2 ^ n * wLo (x / 𝕃) * d % 𝕄) d := by
    induction n with dsimp only [widen] at *
    --> ⊢ Nat.rec (wUp (f (x / wAdd (0 % 2) 4294967296)) d) (fun x r => wUp (wAdd (wAdd (wDown r d) (wDown (wUp (f 0) d) d)) (wDown r d)) d) 0 = wUp (2 ^ 0 * wLo (x / 4294967296) * d % 18446744073709551616) d
    | zero => rw [Nat.rec_zero, h, add_small (by decide), pow_zero, one_mul]
    | succ n ih =>
      --> ih : Nat.rec (wUp (f (x / wAdd (0 % 2) 4294967296)) d) (fun x r => wUp (wAdd (wAdd (wDown r d) (wDown (wUp (f 0) d) d)) (wDown r d)) d) n = wUp (2 ^ n * wLo (x / 4294967296) * d % 18446744073709551616) d
      --> ⊢ wUp (wAdd (wAdd (wDown (Nat.rec (wUp (f (x / wAdd (0 % 2) 4294967296)) d) (fun x r => wUp (wAdd (wAdd (wDown r d) (wDown (wUp (f 0) d) d)) (wDown r d)) d) n) d) (wDown (wUp (f 0) d) d)) (wDown (Nat.rec (wUp (f (x / wAdd (0 % 2) 4294967296)) d) (fun x r => wUp (wAdd (wAdd (wDown r d) (wDown (wUp (f 0) d) d)) (wDown r d)) d) n) d)) d = wUp (2 ^ (n + 1) * wLo (x / 4294967296) * d % 18446744073709551616) d
      rw [ih, h, u, u, add_wrap, add_wrap, show wLo 0 = 0 from rfl]
      --> ⊢ wUp ((2 ^ n * wLo (x / 4294967296) * d + 0 * d + 2 ^ n * wLo (x / 4294967296) * d) % 18446744073709551616) d = …
      exact congrArg (fun a => wUp (a % _) d) (by ring)
  rw [w, u, h, add_wrap, ← add_mul, wLo, wLo, mul_comm d, ← Nat.mod_mul_mod x]
  --> ⊢ (2 ^ 32 * (x / 4294967296 % 4294967296) + x % 4294967296) * d % 18446744073709551616 = x % 18446744073709551616 * d % 18446744073709551616
  exact congrArg (· * d % _) (by omega)

theorem mul_eq : pad% (wMul a b) 26 d = a * b % 𝕄 := by
  have l x : wLo x < 𝕃 := x.mod_lt (by decide)
  have this x y : wMulU y (wLo x) = wLo y * wLo x % 𝕄 := by
    rw [wMulU, wMulU0, wLo.eq_1 (wLo x), Nat.mod_eq_of_lt (l x), Nat.mod_eq_of_lt (Nat.mul_lt_mul'' (l y) (l x))]
  have this x : pad% (wMulX x a) 26 a = wLo x * a % 𝕄 := by kernel_exact widen_eq (this x) a
  kernel_exact widen_eq this b

theorem red_eq (h : wProd p r = 1) (l : 0 < p ∧ x + 𝕃 * p < 𝕄) : wRed p r x < p ∧ 𝕄 * wRed p r x + x = x * r % 𝕄 * p := by
  rw [wProd, mul_eq] at h
  --> h : p * r % 18446744073709551616 = 1
  have e : x * r % 𝕄 * p % 𝕄 = x ∧ x * r % 𝕄 < 𝕄 := by rw [Nat.mod_mul_mod, mul_right_comm, mul_assoc, ← Nat.mul_mod_mod, h]; /-> ⊢ x * 1 % 18446744073709551616 = x ∧ x * r % 18446744073709551616 < 18446744073709551616 -/ omega
  rw [wRed, wRed0, mul_eq, wHi, wHi]
  --> ⊢ wAdd (wMulU (x * r % 18446744073709551616 / 4294967296) p) p / 4294967296 < p ∧ 18446744073709551616 * (wAdd (wMulU (x * r % 18446744073709551616 / 4294967296) p) p / 4294967296) + x = x * r % 18446744073709551616 * p
  generalize x * r % 𝕄 = m at e ⊢
  --> m : ℕ;  e : m * p % 18446744073709551616 = x ∧ m < 18446744073709551616
  --> ⊢ wAdd (wMulU (m / 4294967296) p) p / 4294967296 < p ∧ 18446744073709551616 * (wAdd (wMulU (m / 4294967296) p) p / 4294967296) + x = m * p
  have this a := Nat.mul_le_mul_right (n := a) (m := 4294967295) p
  --> this : ∀ a ≤ 4294967295, a * p ≤ 4294967295 * p
  have := And.intro (this (m / 𝕃) (by omega)) (this (m % 𝕃) (by omega))
  --> this : m / 4294967296 * p ≤ 4294967295 * p ∧ m % 4294967296 * p ≤ 4294967295 * p
  rw [show m * p = 𝕃 * (m / 𝕃 * p) + m % 𝕃 * p by rw [← mul_assoc, ← add_mul, Nat.div_add_mod]] at e ⊢
  --> e : (4294967296 * (m / 4294967296 * p) + m % 4294967296 * p) % 18446744073709551616 = x ∧ m < 18446744073709551616
  --> ⊢ … ∧ … = 4294967296 * (m / 4294967296 * p) + m % 4294967296 * p
  rw [mul_small, add_small] <;> omega

theorem trim_eq (h : x < 3 * p ∧ p < 𝕃) : wTrim p x = x % p := by
  obtain ⟨l, k⟩ : wTrim p x < p ∧ (x = wTrim p x ∨ x = wTrim p x + p ∨ x = wTrim p x + p + p) := by
    rw [wTrim, min_eq, min_eq, @sub_eq x, sub_eq] <;> omega
  generalize wTrim p x = y at l k
  --> y : ℕ;  l : y < p;  k : x = y ∨ x = y + p ∨ x = y + p + p  ⊢ y = x % p
  obtain rfl | rfl | rfl := k <;> simp only [Nat.add_mod_right, Nat.mod_eq_of_lt l]

end Wrap
end
end

section -- G12.Spec
/-! Definitions shared by the analysis (G12/Error.lean) and the computation of g12. See docs/g12.md. -/

noncomputable section
namespace G12
open MeasureTheory Complex

/-- A symmetric matrix `(S₁₁, S₁₂, S₂₂)`. `I • S` is a point of `Base.halfSpace`. -/
abbrev V := ℂ × ℂ × ℂ

def det (S : V) : ℂ := S.1 * S.2.2 - S.2.1 ^ 2
def detRe (S : V) : ℝ := S.1.re * S.2.2.re - S.2.1.re ^ 2
def Ω : Set V := {S | 0 < S.2.2.re ∧ 0 < detRe S}
def schur (S : V) : ℂ := S.1 - S.2.1 ^ 2 / S.2.2
def logdet (S : V) : ℂ := log (schur S) + log S.2.2
def szego (S : V) : ℂ := exp (-3 / 2 * logdet S)

/-- Invert (`k = 0`) or add the hopping and the energy (`k = 1`), then swap the legs. -/
def G (k : ℕ) (S : V) : V :=
  if k = 0 then (S.1 / det S, -S.2.1 / det S, S.2.2 / det S) else (S.2.2 - I / 2, S.2.1 + I, S.1 - I / 2)

/-- A piece of contour. `seg (-2 * I) (2 * I)` averages over the first potential. -/
def seg (a b : ℂ) (f : V → ℂ) (S : V) : ℂ :=
  (b - a) / (4 * I) * ∫ θ in (0 : ℝ)..1, f (S + (a + θ * (b - a), 0, 0))

def Holo (f : V → ℂ) : Prop := ∀ S ∈ Ω, DifferentiableAt ℂ f S

abbrev Fnl := (V → ℂ) → ℂ

/-- On holomorphic functions, `x` is a complex measure with compact support. -/
def Meas (x : Fnl) : Prop :=
  ∃ (μ : Measure (ℂ × V)) (K : Set (ℂ × V)), IsFiniteMeasure μ ∧ IsCompact K ∧ (∀ p ∈ K, p.2 ∈ Ω) ∧
    (∀ᵐ p ∂μ, p ∈ K) ∧ ∀ f, Holo f → x f = ∫ p, p.1 * f p.2 ∂μ

def cross (k : ℕ) (x y : Fnl) : ℂ :=
  x fun S => y fun T => logdet (S + G k T) - if k = 0 then logdet S else 0

def estimate (t : ℕ → Fnl) : ℂ :=
  2 * (t 0 fun S => t 1 fun T => seg (-2 * I) (2 * I) logdet (G 0 S + G 1 T))
    - cross 0 (t 0) (t 0) - cross 1 (t 1) (t 1)

def lift (B : V) : V := (B.1 + B.1.re, B.2.1 + B.2.1.re, B.2.2 + B.2.2.re)
def psi (B S : V) : ℂ := det (S + B) * det (S + lift B)
def gram (B : V) (x : Fnl) : ℂ := x fun S => psi B S * star (x fun T => psi B T * szego (T + star S))
def hardy (B : V) (x : Fnl) : ℝ := √((gram B x).re / (96 * √(detRe B) ^ 5))
def size (B : V) (x : Fnl) : ℝ := hardy B x + ‖x fun _ => 1‖ * hardy B fun f => f (1, 0, 1)

/-- `t k` approximates the stationary law before `G k`. Its residual is the sum of the groups `x i`, `i ∈ s k`. -/
structure Trial {ι : Type} (t : ℕ → Fnl) (s : ℕ → Finset ι) (x : ι → Fnl) (B : ι → V) : Prop where
  meas : ∀ k < 2, Meas (t k)
  mass : ∀ k < 2, t k (fun _ => 1) = 1
  group : ∀ k < 2, ∀ i ∈ s k, Meas (x i) ∧ B i ∈ Ω
  split : ∀ k < 2, ∀ f, Holo f →
    t (1 - k) (fun S => seg (-2 * I) (2 * I) f (G (1 - k) S)) - t k f = ∑ i ∈ s k, x i f

end G12
end
end

section -- G12.Jet
/-! Linear functionals that see only a finite jet at the origin. -/

noncomputable section
namespace G12.Sg
open Finset Filter Topology Complex Asymptotics
open scoped Nat

abbrev Lin (E : Type) := (E → ℂ) →ₗ[ℂ] ℂ

section
variable {E ι : Type} (x : Lin E) (f g : E → ℂ) (c : ℂ)
@[simp] theorem lin_zero : x (fun _ => 0) = 0 := x.map_zero
theorem lin_add : x (fun D => f D + g D) = x f + x g := x.map_add f g
theorem lin_sub : x (fun D => f D - g D) = x f - x g := x.map_sub f g
theorem lin_mul : x (fun D => c * f D) = c * x f := x.map_smul c f
theorem lin_mul' : x (fun D => f D * c) = x f * c := by simp only [mul_comm _ c, lin_mul]
theorem lin_sum (s : Finset ι) (f : ι → E → ℂ) : x (fun D => ∑ i ∈ s, f i D) = ∑ i ∈ s, x (f i) := by
  rw [← map_sum, sum_fn]
theorem lin_ext {x : Lin E} {f g} (h : ∀ D, f D = g D) : x f = x g := congrArg x (funext h)
end

/-- Moves everything inside the functional. -/
macro "inside" : tactic => `(tactic| simp only [← lin_add, ← lin_sub, ← lin_mul, ← lin_mul', ← lin_sum])

variable {E F : Type} [NormedAddCommGroup E] [NormedSpace ℂ E] [NormedAddCommGroup F] [NormedSpace ℂ F]
  {x : Lin E} {N M : ℕ} {f g : E → ℂ}

def Jet (x : Lin E) (N : ℕ) := ∀ f, AnalyticAt ℂ f 0 → ∀ M > N, f =O[𝓝 0] (‖·‖ ^ M) → x f = 0
def Nil (u : E → F) := AnalyticAt ℂ u 0 ∧ u 0 = 0
def Chain (A : ℕ → ℂ → ℂ) (a : ℂ) := ∀ᶠ z in 𝓝 a, ∀ n, HasDerivAt (A n) (A (n + 1) z) z
def dp (n : ℕ) (z : ℂ) : ℂ := z ^ n * (n ! : ℂ)⁻¹

theorem Chain.analytic {A a} (h : Chain A a) (n : ℕ) : AnalyticAt ℂ (A n) a :=
  analyticAt_iff_eventually_differentiableAt.2 (h.mono fun _ h => (h n).differentiableAt)

theorem Chain.iter {A a} (h : Chain A a) (m n : ℕ) : iteratedDeriv n (A m) a = A (m + n) a := by
  induction n generalizing a with
  --> ⊢ iteratedDeriv 0 (A m) a = A (m + 0) a
  | zero => simp
  | succ n ih =>
    --> ih : ∀ {a : ℂ}, Chain A a → iteratedDeriv n (A m) a = A (m + n) a
    --> ⊢ iteratedDeriv (n + 1) (A m) a = A (m + (n + 1)) a
    rw [iteratedDeriv_succ]
    --> ⊢ deriv (iteratedDeriv n (A m)) a = A (m + (n + 1)) a
    exact ((h.self_of_nhds _).congr_of_eventuallyEq (h.eventually_nhds.mono fun _ => ih)).deriv

namespace Jet
variable (h : Jet x N)
include h

theorem congr (e : f =ᶠ[𝓝 0] g) : x f = x g := by
  have := e.sub_eq.symm
  --> this : 0 =ᶠ[𝓝 0] f - g
  rw [← sub_eq_zero, ← map_sub]
  --> ⊢ x (f - g) = 0
  exact h _ (analyticAt_const.congr this) _ N.lt_add_one ((isBigO_zero _ _).congr' this .rfl)

theorem mul (hg : AnalyticAt ℂ g 0) : Jet (x ∘ₗ .mulLeft ℂ g) N := fun f a M l o =>
  h _ (hg.mul a) M l (((hg.continuousAt.isBigO_one ℝ).mul o).congr_right (by simp))

theorem kill {u : E → F} {f : F → ℂ} (hu : Nil u) (hf : AnalyticAt ℂ f 0) (l : N < M) (o : f =O[𝓝 0] (‖·‖ ^ M)) :
    x (fun D => f (u D)) = 0 :=
  h _ (hf.comp_of_eq hu.1 hu.2) M l ((o.comp_tendsto (hu.2 ▸ hu.1.continuousAt)).trans
    (by simpa [hu.2, Function.comp_def] using hu.1.differentiableAt.isBigO_sub.norm_norm.pow M))

theorem taylor {u : E → F} {f : F → ℂ} (hg : AnalyticAt ℂ g 0) (hu : AnalyticAt ℂ u 0) (hf : AnalyticAt ℂ f (u 0)) (l : N < M) :
    x (fun D => g D * f (u D)) =
      x fun D => g D * ∑ n ∈ range M, iteratedDeriv n (fun z : ℂ => f (u 0 + z • (u D - u 0))) 0 / n ! := by
  have a : AnalyticAt ℂ (fun y => f (u 0 + y)) 0 := hf.fun_comp_of_eq (by fun_prop) (by simp)
  have ⟨p, r, hp⟩ := a
  --> p : FormalMultilinearSeries ℂ F ℂ;  r : ENNReal
  --> hp : HasFPowerSeriesOnBall (fun y => f (u 0 + y)) p 0 r
  have e (n y) : iteratedDeriv n (fun z : ℂ => f (u 0 + z • y)) 0 / n ! = p n fun _ => y := by
    rw [← (ContinuousLinearMap.toSpanSingleton ℂ y).map_zero] at hp
    --> hp : HasFPowerSeriesOnBall (fun y => f (u 0 + y)) p ((ContinuousLinearMap.toSpanSingleton ℂ y) 0) r
    refine div_eq_of_eq_mul (by simp [n.factorial_ne_zero]) ((hp.compContinuousLinearMap.factorial_smul 1 n).symm.trans ?_)
    --> ⊢ (n ! • (p.compContinuousLinearMap (ContinuousLinearMap.toSpanSingleton ℂ y) n) fun x => 1) = ((p n) fun x => y) * ↑n !
    rw [FormalMultilinearSeries.compContinuousLinearMap_apply]
    --> ⊢ n ! • (p n) (⇑(ContinuousLinearMap.toSpanSingleton ℂ y) ∘ fun x => 1) = ((p n) fun x => y) * ↑n !
    simp [Function.comp_def, mul_comm]
  --> e : ∀ (n : ℕ) (y : F), iteratedDeriv n (fun z => f (u 0 + z • y)) 0 / ↑n ! = (p n) fun x => y
  have := (h.mul hg).kill (u := fun D => u D - u 0) (f := fun y => f (u 0 + y) - ∑ n ∈ range M, p n fun _ => y)
    ⟨by fun_prop, by simp⟩ (a.sub (analyticAt_fun_sum _ fun n _ => (p n).analyticAt.comp (.pi fun _ => analyticAt_id))) l
    ((hp.hasFPowerSeriesAt.isBigO_sub_partialSum_pow M).congr_left (by simp [FormalMultilinearSeries.partialSum]))
  --> this : ((x ∘ₗ LinearMap.mulLeft ℂ g) fun D => f (u 0 + (u D - u 0)) - ∑ n ∈ range M, (p n) fun x => u D - u 0) = 0
  simpa [e, Pi.mul_def, mul_sub, lin_sub, sub_eq_zero] using this

theorem taylor1 {A} (hg : AnalyticAt ℂ g 0) (hf : AnalyticAt ℂ f 0) (hA : Chain A (f 0)) (l : N < M) (m : ℕ) :
    x (fun D => g D * A m (f D)) = ∑ n ∈ range M, A (m + n) (f 0) * x fun D => g D * dp n (f D - f 0) := by
  rw [h.taylor hg hf (hA.analytic m) l]
  --> ⊢ (x fun D => g D * ∑ n ∈ range M, iteratedDeriv n (fun z => A m (f 0 + z • (f D - f 0))) 0 / ↑n !) = …
  inside
  --> ⊢ … = x fun D => ∑ i ∈ range M, A (m + i) (f 0) * (g D * dp i (f D - f 0))
  refine lin_ext fun D => (mul_sum ..).trans (sum_congr rfl fun n _ => ?_)
  --> D : E;  n : ℕ;  x✝ : n ∈ range M  ⊢ g D * (… / ↑n !) = A (m + n) (f 0) * (g D * dp n (f D - f 0))
  generalize f D - f 0 = y
  --> y : ℂ
  --> ⊢ g D * (iteratedDeriv n (fun z => A m (f 0 + z • y)) 0 / ↑n !) = A (m + n) (f 0) * (g D * dp n y)
  have : Chain (fun n z => A (m + n) (f 0 + z * y) * y ^ n) 0 := by
    filter_upwards [(Continuous.tendsto' (f := fun z => f 0 + z * y) (by fun_prop) 0 _ (by simp)).eventually hA] with z hz n
    --> x✝ : n✝ ∈ range M;  z : ℂ;  hz : ∀ (n : ℕ), HasDerivAt (A n) (A (n + 1) (f 0 + z * y)) (f 0 + z * y)
    --> ⊢ HasDerivAt (fun z => A (m + n) (f 0 + z * y) * y ^ n) (A (m + (n + 1)) (f 0 + z * y) * y ^ (n + 1)) z
    exact (((hz _).comp z ((hasDerivAt_mul_const y).const_add _)).mul_const _).congr_deriv (by rw [add_assoc]; /-> ⊢ A (m + (n + 1)) (f 0 + z * y) * y * y ^ n = A (m + (n + 1)) (f 0 + z * y) * y ^ (n + 1) -/ ring)
  have := this.iter 0 n
  --> this : iteratedDeriv n (fun z => A (m + 0) (f 0 + z * y) * y ^ 0) 0 = A (m + (0 + n)) (f 0 + 0 * y) * y ^ (0 + n)
  simp at this
  --> this : iteratedDeriv n (fun z => A m (f 0 + z * y)) 0 = A (m + n) (f 0) * y ^ n
  simp only [smul_eq_mul, this, dp]
  --> ⊢ g D * (A (m + n) (f 0) * y ^ n / ↑n !) = A (m + n) (f 0) * (g D * (y ^ n * (↑n !)⁻¹))
  ring

theorem exp (hg : AnalyticAt ℂ g 0) (hf : Nil f) (l : N < M) (ξ : ℂ) :
    x (fun D => g D * exp (f D * ξ)) = ∑ n ∈ range M, ξ ^ n * x fun D => g D * dp n (f D) := by
  simpa [hf.2] using h.taylor1 (A := fun n z => cexp (z * ξ) * ξ ^ n) hg hf.1
    (.of_forall fun z n => ((hasDerivAt_mul_const ξ).cexp.mul_const _).congr_deriv (by ring)) l 0

end Jet

def Cauchy (x : (E → ℂ) → ℂ) (N : ℕ) (A : ℝ) :=
  ∀ r ∈ Set.Ioc (0 : ℝ) 1, ∀ f C, (∀ D, ‖D‖ ≤ r → AnalyticAt ℂ f D ∧ ‖f D‖ ≤ C) → ‖x f‖ ≤ A / r ^ N * C

theorem Cauchy.jet {A} (h : Cauchy x N A) : Jet x N := by
  intro f a M l o
  --> f : E → ℂ;  a : AnalyticAt ℂ f 0;  M : ℕ;  l : M > N;  o : f =O[𝓝 0] fun x => ‖x‖ ^ M  ⊢ x f = 0
  obtain ⟨k, rfl⟩ := Nat.exists_eq_add_of_lt l
  --> k : ℕ;  l : N + k + 1 > N;  o : f =O[𝓝 0] fun x => ‖x‖ ^ (N + k + 1)
  obtain ⟨c, c0, o⟩ := o.exists_pos
  --> c : ℝ;  c0 : c > 0;  o : IsBigOWith c (𝓝 0) f fun x => ‖x‖ ^ (N + k + 1)
  rw [← norm_le_zero_iff]
  --> ⊢ ‖x f‖ ≤ 0
  refine ge_of_tendsto (x := 𝓝[>] 0) (f := fun r => A * c * r ^ (k + 1))
    ((Continuous.tendsto' (by fun_prop) 0 _ (by simp)).mono_left nhdsWithin_le_nhds) ?_
  --> ⊢ ∀ᶠ (c_1 : ℝ) in 𝓝[>] 0, ‖x f‖ ≤ A * c * c_1 ^ (k + 1)
  filter_upwards [Ioc_mem_nhdsGT one_pos, nhdsWithin_le_nhds (eventually_closedBall_subset (a.eventually_analyticAt.and o.bound))]
    with r hr s
  --> r : ℝ;  hr : r ∈ Set.Ioc 0 1
  --> s : Metric.closedBall 0 r ⊆ {x | AnalyticAt ℂ f x ∧ ‖f x‖ ≤ c * ‖‖x‖ ^ (N + k + 1)‖}
  --> ⊢ ‖x f‖ ≤ A * c * r ^ (k + 1)
  refine (h r hr f (c * r ^ (N + k + 1)) fun D hD => (s (by simpa)).imp_right fun e => ?_).trans_eq ?_
  --> D : E;  hD : ‖D‖ ≤ r;  e : ‖f D‖ ≤ c * ‖‖D‖ ^ (N + k + 1)‖  ⊢ ‖f D‖ ≤ c * r ^ (N + k + 1)
  · grw [e, norm_pow, norm_norm, hD]
  --> ⊢ A / r ^ N * (c * r ^ (N + k + 1)) = A * c * r ^ (k + 1)
  · have := hr.1
    --> this : 0 < r
    field

def Pos (f : E → ℂ) := ∀ D, ‖D‖ < 1 → AnalyticAt ℂ f D ∧ 0 < (f D).re

theorem Pos.le (h : Pos f) {D} (hD : ‖D‖ ≤ 7 / 8) : ‖f D‖ ≤ 15 * ‖f 0‖ := by
  have k (z : ℂ) (hz : z ∈ Metric.ball 0 (8 / 7)) := h (z • D) (by grw [norm_smul, hD]; /-> z : ℂ;  hz : z ∈ Metric.ball 0 (8 / 7)  ⊢ ‖z‖ * (7 / 8) < 1 -/ linarith [mem_ball_zero_iff.1 hz])
  --> k : ∀ z ∈ Metric.ball 0 (8 / 7), AnalyticAt ℂ f (z • D) ∧ 0 < (f (z • D)).re
  have := borelCaratheodory_zero (f := fun z => f 0 - f (z • D)) (z := 1) ((h 0 (by simp)).2.trans_le (re_le_norm _))
    (fun z hz => (((k z hz).1.differentiableAt.comp z (f := (· • D)) (by fun_prop)).const_sub _).differentiableWithinAt)
    (fun z hz => (sub_le_self _ (k z hz).2.le).trans (re_le_norm _)) (by norm_num) (by norm_num) (by simp)
  --> this : ‖f 0 - f (1 • D)‖ ≤ 2 * ‖f 0‖ * ‖1‖ / (8 / 7 - ‖1‖)
  norm_num at this
  --> this : ‖f 0 - f D‖ ≤ 2 * ‖f 0‖ / (1 / 7)
  linarith [norm_le_insert (f 0) (f D)]

theorem Pos.log (h : Pos f) {D} (hD : ‖D‖ ≤ 7 / 8) : |(log (f D) - log (f 0)).re| ≤ Real.log 15 := by
  have k {f : E → ℂ} (h : Pos f) : Real.log ‖f D‖ ≤ Real.log 15 + Real.log ‖f 0‖ := by
    have p D hD := (h D hD).2.trans_le (re_le_norm _)
    --> p : ∀ (D : E), ‖D‖ < 1 → 0 < ‖f D‖
    rw [← Real.log_mul (by simp) (p 0 (by simp)).ne']
    --> ⊢ Real.log ‖f D‖ ≤ Real.log (15 * ‖f 0‖)
    exact Real.log_le_log (p D (by linarith)) (h.le hD)
  have := k (f := fun D => (f D)⁻¹) fun D hD =>
    have n := ne_zero_of_re_pos (h D hD).2
    ⟨(h D hD).1.inv n, by simpa [h D hD]⟩
  --> this : Real.log ‖(f D)⁻¹‖ ≤ Real.log 15 + Real.log ‖(f 0)⁻¹‖
  simp only [norm_inv, Real.log_inv, sub_re, log_re, abs_le] at this ⊢
  --> this : -Real.log ‖f D‖ ≤ Real.log 15 + -Real.log ‖f 0‖
  --> ⊢ -Real.log 15 ≤ Real.log ‖f D‖ - Real.log ‖f 0‖ ∧ Real.log ‖f D‖ - Real.log ‖f 0‖ ≤ Real.log 15
  constructor <;> linarith [k h]

end G12.Sg
end
end

section -- G12.An.Domain
/-! Geometry of the half space. -/

noncomputable section
namespace G12.An
open Complex Filter Topology Set ComplexConjugate
variable {S T Z B : V} {l m : ℂ} {f : V → ℂ} {h h' : V → V}

def qf (S : V) (s t : ℝ) := S.1.re * s ^ 2 + 2 * S.2.1.re * s * t + S.2.2.re * t ^ 2
def Ωc : Set V := {S | ∀ s t, 0 ≤ qf S s t}
def gap (S : V) := detRe S / (S.1.re + S.2.2.re)
abbrev sc (z : ℂ) : V := (z, 0, z)

theorem qf_ge (S s t) : detRe S * (s ^ 2 + t ^ 2) ≤ qf S s t * (S.1.re + S.2.2.re) := by
  unfold qf detRe
  --> ⊢ (S.1.re * S.2.2.re - S.2.1.re ^ 2) * (s ^ 2 + t ^ 2) ≤ (S.1.re * s ^ 2 + 2 * S.2.1.re * s * t + S.2.2.re * t ^ 2) * (S.1.re + S.2.2.re)
  linarith [sq_nonneg (S.1.re * s + S.2.1.re * t), sq_nonneg (S.2.1.re * s + S.2.2.re * t)]

theorem fst_pos (h : S ∈ Ω) : 0 < S.1.re := pos_of_mul_pos_left ((sq_nonneg _).trans_lt (sub_pos.1 h.2)) h.1.le
theorem gap_pos (h : S ∈ Ω) : 0 < gap S := div_pos h.2 (add_pos (fst_pos h) h.1)
theorem gap_le (h : S ∈ Ω) (s t) : gap S * (s ^ 2 + t ^ 2) ≤ qf S s t := by
  rw [gap, div_mul_eq_mul_div, div_le_iff₀ (add_pos (fst_pos h) h.1)]
  --> ⊢ detRe S * (s ^ 2 + t ^ 2) ≤ qf S s t * (S.1.re + S.2.2.re)
  apply qf_ge

theorem mem_Ω : S ∈ Ω ↔ ∀ s t, s ≠ 0 ∨ t ≠ 0 → 0 < qf S s t := by
  refine ⟨fun h s t k => (mul_pos (gap_pos h) (by cases k <;> positivity)).trans_le (gap_le h s t), fun h => ?_⟩
  --> h : ∀ (s t : ℝ), s ≠ 0 ∨ t ≠ 0 → 0 < qf S s t  ⊢ S ∈ Ω
  have a : 0 < S.2.2.re := by simpa [qf] using h 0 1
  exact ⟨a, pos_of_mul_pos_right ((h _ (-S.2.1.re) (.inl a.ne')).trans_eq (by unfold qf detRe; ring)) a.le⟩

theorem cl (h : S ∈ Ω) : S ∈ Ωc := fun s t => (mul_nonneg (gap_pos h).le (by positivity)).trans (gap_le h s t)
theorem diag_mem {a b c : ℂ} (ha : 0 ≤ a.re := by simp) (hb : b.re = 0 := by simp) (hc : 0 ≤ c.re := by simp) : (a, b, c) ∈ Ωc :=
  fun s t => by simp [qf, hb]; /-> ⊢ 0 ≤ a.re * s ^ 2 + c.re * t ^ 2 -/ positivity
theorem qf_add (S T s t) : qf (S + T) s t = qf S s t + qf T s t := by simp [qf]; /-> ⊢ (S.1.re + T.1.re) * s ^ 2 + 2 * (S.2.1.re + T.2.1.re) * s * t + (S.2.2.re + T.2.2.re) * t ^ 2 = S.1.re * s ^ 2 + 2 * S.2.1.re * s * t + S.2.2.re * t ^ 2 + (T.1.re * s ^ 2 + 2 * T.2.1.re * s * t + T.2.2.re * t ^ 2) -/ ring
theorem add_cl (h : S ∈ Ω) (k : Z ∈ Ωc) : S + Z ∈ Ω :=
  mem_Ω.2 fun s t n => qf_add .. ▸ add_pos_of_pos_of_nonneg (mem_Ω.1 h s t n) (k s t)
theorem cl_add (k : Z ∈ Ωc) (h : S ∈ Ω) : Z + S ∈ Ω := add_comm S Z ▸ add_cl h k
theorem star_Ω (h : S ∈ Ω) : star S ∈ Ω := h

theorem _root_.G12.isOpen_Ω : IsOpen Ω :=
  .and (isOpen_lt continuous_const (by fun_prop)) (isOpen_lt continuous_const (by unfold detRe; /-> ⊢ Continuous fun S => S.1.re * S.2.2.re - S.2.1.re ^ 2 -/ fun_prop))

theorem _root_.G12.add_mem_Ω (h : S ∈ Ω) (h1 : 0 ≤ T.1.re) (h2 : 0 ≤ T.2.2.re) (h3 : 0 ≤ detRe T) : S + T ∈ Ω := by
  refine add_cl h fun s t => ?_
  --> s t : ℝ  ⊢ 0 ≤ qf T s t
  obtain e | e := h1.eq_or_lt'
  --> e : T.1.re = 0
  · simp_all [qf, detRe]; /-> h3 : T.2.1.re = 0  ⊢ 0 ≤ T.2.2.re * t ^ 2 -/ positivity
  --> e : 0 < T.1.re
  · exact nonneg_of_mul_nonneg_left (.trans (by positivity) (qf_ge T s t)) (by positivity)

def sv (S : V) (u : ℂ × ℂ) : ℂ × ℂ := (S.1 * u.1 + S.2.1 * u.2, S.2.1 * u.1 + S.2.2 * u.2)
def ip (u v : ℂ × ℂ) := (conj u.1 * v.1 + conj u.2 * v.2).re

theorem ip_sv (S u) : ip u (sv S u) = qf S u.1.re u.2.re + qf S u.1.im u.2.im := by simp [ip, sv, qf]; ring
theorem ip_self (u) : ip u u = ‖u.1‖ ^ 2 + ‖u.2‖ ^ 2 := by simp [ip, Complex.sq_norm, normSq]
theorem ip_pos {u} (h : u ≠ 0) : 0 < ip u u := by
  rw [ip_self]
  --> ⊢ 0 < ‖u.1‖ ^ 2 + ‖u.2‖ ^ 2
  obtain h | h : u.1 ≠ 0 ∨ u.2 ≠ 0 := not_and_or.1 (Prod.ext_iff.not.1 h) <;> positivity
theorem ip_cl (k : Z ∈ Ωc) (u) : 0 ≤ ip u (sv Z u) := ip_sv .. ▸ add_nonneg (k ..) (k ..)
theorem ip_ge (k : Z ∈ Ωc) (h : S ∈ Ω) (u) : gap S * ip u u ≤ ip u (sv (Z + S) u) := by
  grw [ip_sv, qf_add, qf_add, ← k _ _, ← k _ _, ← gap_le h, ← gap_le h]
  --> ⊢ gap S * ip u u ≤ 0 + gap S * (u.1.re ^ 2 + u.2.re ^ 2) + (0 + gap S * (u.1.im ^ 2 + u.2.im ^ 2))
  simp [ip]; /-> ⊢ gap S * (u.1.re * u.1.re + u.1.im * u.1.im + (u.2.re * u.2.re + u.2.im * u.2.im)) ≤ gap S * (u.1.re ^ 2 + u.2.re ^ 2) + gap S * (u.1.im ^ 2 + u.2.im ^ 2) -/ linarith
theorem ip_Ω (h : S ∈ Ω) {u} (n : u ≠ 0) : 0 < ip u (sv S u) :=
  (mul_pos (gap_pos h) (ip_pos n)).trans_le (by simpa using ip_ge (Z := 0) diag_mem h u)

def quo (P Q : V) : V := ((P.1 * Q.2.2 - P.2.1 * Q.2.1) / det Q,
  (P.2.1 * (Q.1 + Q.2.2) - (P.1 + P.2.2) * Q.2.1) / 2 / det Q, (P.2.2 * Q.1 - P.2.1 * Q.2.1) / det Q)

theorem quo_mem {P Q} (h : ∀ u ≠ 0, 0 < ip (sv Q u) (sv P u)) : det Q ≠ 0 ∧ quo P Q ∈ Ω := by
  have k (u) (e : sv Q u = 0) : u = 0 := by_contra fun n => by simpa [e, ip] using h u n
  have d : det Q ≠ 0 := fun e => by
    --> e : det Q = 0  ⊢ False
    have := k (Q.2.2, -Q.2.1)
    --> this : sv Q (Q.2.2, -Q.2.1) = 0 → (Q.2.2, -Q.2.1) = 0
    have := k (0, 1)
    --> this : sv Q (0, 1) = 0 → (0, 1) = 0
    clear h k
    simp_all [sv, det, Prod.ext_iff]; /-> e : Q.1 * Q.2.2 - Q.2.1 ^ 2 = 0;  this✝ : Q.1 * Q.2.2 + -(Q.2.1 * Q.2.1) = 0 → Q.2.1 * Q.2.2 + -(Q.2.2 * Q.2.1) = 0 → Q.2.2 = 0 ∧ Q.2.1 = 0;  this : Q.2.1 = 0 → ¬Q.2.2 = 0 -/ grind
  refine ⟨d, mem_Ω.2 fun s t n => ?_⟩
  --> s t : ℝ;  n : s ≠ 0 ∨ t ≠ 0  ⊢ 0 < qf (quo P Q) s t
  let u := ((Q.2.2 * s - Q.2.1 * t) / det Q, (Q.1 * t - Q.2.1 * s) / det Q)
  have e : sv Q u = (↑s, ↑t) := by ext <;> simp [sv, u, field] <;> unfold det <;> ring
  refine (h u fun z => by simp [z, sv] at e; norm_cast at e; grind).trans_eq ?_
  --> ⊢ ip (sv Q u) (sv P u) = qf (quo P Q) s t
  rw [e]
  --> ⊢ ip (↑s, ↑t) (sv P u) = qf (quo P Q) s t
  simp only [ip, sv, u, qf, quo, div_eq_mul_inv _ (det Q)]
  generalize (det Q)⁻¹ = c
  --> c : ℂ
  --> ⊢ ((starRingEnd ℂ) ↑s * (P.1 * ((Q.2.2 * ↑s - Q.2.1 * ↑t) * c) + P.2.1 * ((Q.1 * ↑t - Q.2.1 * ↑s) * c)) + (starRingEnd ℂ) ↑t * (P.2.1 * ((Q.2.2 * ↑s - Q.2.1 * ↑t) * c) + P.2.2 * ((Q.1 * ↑t - Q.2.1 * ↑s) * c))).re = ((P.1 * Q.2.2 - P.2.1 * Q.2.1) * c).re * s ^ 2 + 2 * ((P.2.1 * (Q.1 + Q.2.2) - (P.1 + P.2.2) * Q.2.1) / 2 * c).re * s * t + ((P.2.2 * Q.1 - P.2.1 * Q.2.1) * c).re * t ^ 2
  simp; ring

def inv (S : V) : V := (S.2.2 / det S, -S.2.1 / det S, S.1 / det S)

theorem inv_Ω (h : S ∈ Ω) : det S ≠ 0 ∧ inv S ∈ Ω := by
  convert quo_mem (P := sc 1) (Q := S) fun u n => (ip_Ω h n).trans_eq (by simp [ip, sv]; ring) using 2
  --> ⊢ inv S = quo (sc 1) S
  simp [inv, quo]; /-> ⊢ -S.2.1 / det S = -((1 + 1) * S.2.1) / 2 / det S -/ ring

theorem det_ne (h : S ∈ Ω) : det S ≠ 0 := (inv_Ω h).1

theorem _root_.G12.schur_pos (h : S ∈ Ω) : 0 < (schur S).re := by
  have a := fst_pos (inv_Ω h).2
  --> a : 0 < (inv S).1.re
  have := ne_zero_of_re_pos h.1
  --> this : S.2.2 ≠ 0
  rw [show schur S = (inv S).1⁻¹ by simp [inv, schur, det, field]]
  --> ⊢ 0 < (inv S).1⁻¹.re
  simpa [a] using ne_zero_of_re_pos a

theorem _root_.G12.G_mem (k : ℕ) (h : S ∈ Ω) : G k S ∈ Ω := by
  have s {S : V} (h : S ∈ Ω) : (S.2.2, S.2.1, S.1) ∈ Ω := ⟨fst_pos h, by simpa [detRe, mul_comm] using h.2⟩
  unfold G; split
  --> h✝ : k = 0  ⊢ (S.1 / det S, -S.2.1 / det S, S.2.2 / det S) ∈ Ω
  · exact s (inv_Ω h).2
  --> h✝ : ¬k = 0  ⊢ (S.2.2 - I / 2, S.2.1 + I, S.1 - I / 2) ∈ Ω
  · simpa [Ω, detRe] using s h

@[fun_prop] theorem det_smooth : ContDiff ℂ 1 det := by unfold det; /-> ⊢ ContDiff ℂ 1 fun S => S.1 * S.2.2 - S.2.1 ^ 2 -/ fun_prop
@[fun_prop] theorem det_diff : Differentiable ℂ det := det_smooth.differentiable one_ne_zero
@[fun_prop] theorem det_cont : Continuous det := det_smooth.continuous

def Self (h : V → V) := ∀ S ∈ Ω, h S ∈ Ω ∧ DifferentiableAt ℂ h S

theorem Self.comp (a : Self h) (b : Self h') : Self fun S => h (h' S) :=
  fun S k => (a _ (b S k).1).imp_right (·.comp S (b S k).2)
theorem Self.add (a : Self h) (k : Z ∈ Ωc) : Self fun S => h S + Z := fun S s => (a S s).imp (add_cl · k) (·.add_const Z)
theorem Self.cont (a : Self h) : ContinuousOn h Ω := fun S s => (a S s).2.continuousAt.continuousWithinAt
theorem self_id : Self fun S => S := fun _ h => ⟨h, differentiableAt_id⟩
theorem self_G (k) : Self (G k) := fun S h => ⟨G_mem k h, by
  --> ⊢ DifferentiableAt ℂ (G k) S
  have := det_ne h
  --> this : det S ≠ 0
  unfold G; /-> ⊢ DifferentiableAt ℂ (fun S => if k = 0 then (S.1 / det S, -S.2.1 / det S, S.2.2 / det S) else (S.2.2 - I / 2, S.2.1 + I, S.1 - I / 2)) S -/ split <;> simp only [div_eq_mul_inv] <;> fun_prop (disch := assumption)⟩
theorem _root_.G12.Holo.comp (a : Holo f) (b : Self h) : Holo fun S => f (h S) := fun S k => (a _ (b S k).1).comp S (b S k).2
theorem _root_.G12.Holo.cont (a : Holo f) : ContinuousOn f Ω := fun S s => (a S s).continuousAt.continuousWithinAt
theorem _root_.G12.Holo.congr {g} (a : Holo f) (e : ∀ S ∈ Ω, g S = f S) : Holo g :=
  fun S s => (a S s).congr_of_eventuallyEq (mem_of_superset (isOpen_Ω.mem_nhds s) e)
theorem _root_.G12.Holo.curve (hf : Holo f) {γ : ℂ → V} {z} (hγ : AnalyticAt ℂ γ z) (h : γ z ∈ Ω) :
    AnalyticAt ℂ (fun z => f (γ z)) z := by
  rw [analyticAt_iff_eventually_differentiableAt]
  --> ⊢ ∀ᶠ (z : ℂ) in 𝓝 z, DifferentiableAt ℂ (fun z => f (γ z)) z
  filter_upwards [hγ.eventually_analyticAt, hγ.continuousAt (isOpen_Ω.mem_nhds h)] with z a b
  --> hγ : AnalyticAt ℂ γ z✝;  h : γ z✝ ∈ Ω;  a : AnalyticAt ℂ γ z;  b : z ∈ γ ⁻¹' Ω
  exact (hf _ b).comp z a.differentiableAt

/-- Multiplication by `l` in the disc centred at the identity. -/
def den (l : ℂ) (S : V) := (1 - l) ^ 2 * det S + (1 - l ^ 2) * (S.1 + S.2.2) + (1 + l) ^ 2
def dil (l : ℂ) (S : V) : V := (den l S)⁻¹ • (sc ((1 - l ^ 2) * (det S + 1) + (1 - l) ^ 2 * (S.1 + S.2.2)) + (4 * l) • S)

theorem dil_Ω (hl : ‖l‖ ≤ 1) (k : S ∈ Ωc) (h : ‖l‖ < 1 ∨ S ∈ Ω) : den l S ≠ 0 ∧ dil l S ∈ Ω := by
  have e : det ((1 - l) • S + sc (1 + l)) = den l S := by simp [det, den]; /-> ⊢ ((1 - l) * S.1 + (1 + l)) * ((1 - l) * S.2.2 + (1 + l)) - ((1 - l) * S.2.1) ^ 2 = (1 - l) ^ 2 * (S.1 * S.2.2 - S.2.1 ^ 2) + (1 - l ^ 2) * (S.1 + S.2.2) + (1 + l) ^ 2 -/ ring
  rw [← e, show dil l S = quo ((1 + l) • S + sc (1 - l)) ((1 - l) • S + sc (1 + l)) by
    rw [quo, e]; ext <;> simp [dil, det] <;> ring]
  --> ⊢ det ((1 - l) • S + sc (1 + l)) ≠ 0 ∧ quo ((1 + l) • S + sc (1 - l)) ((1 - l) • S + sc (1 + l)) ∈ Ω
  refine quo_mem fun u n => ?_
  --> u : ℂ × ℂ;  n : u ≠ 0  ⊢ 0 < ip (sv ((1 - l) • S + sc (1 + l)) u) (sv ((1 + l) • S + sc (1 - l)) u)
  have e (a b : ℂ) : sv (a • S + sc b) u = a • sv S u + b • u := by ext <;> simp [sv] <;> ring
  have i (v) : ip ((1 - l) • v + (1 + l) • u) ((1 + l) • v + (1 - l) • u) =
      (1 - ‖l‖ ^ 2) * (ip v v + ip u u) + 2 * (1 + ‖l‖ ^ 2) * ip u v := by simp [ip, Complex.sq_norm, normSq]; ring
  rw [e, e, i, ip_self (sv S u)]
  --> ⊢ 0 < (1 - ‖l‖ ^ 2) * (‖(sv S u).1‖ ^ 2 + ‖(sv S u).2‖ ^ 2 + ip u u) + 2 * (1 + ‖l‖ ^ 2) * ip u (sv S u)
  have := ip_pos n
  --> this : 0 < ip u u
  have := ip_cl k u
  --> this : 0 ≤ ip u (sv S u)
  obtain h | h := h
  --> h : ‖l‖ < 1
  · have : 0 < 1 - ‖l‖ ^ 2 := by simpa
    positivity
  --> h : S ∈ Ω
  · have : 0 ≤ 1 - ‖l‖ ^ 2 := by simpa
    have := ip_Ω h n
    --> this : 0 < ip u (sv S u)
    positivity

theorem dil_smooth (hl : ‖l‖ ≤ 1) (k : S ∈ Ωc) (h : ‖l‖ < 1 ∨ S ∈ Ω) :
    dil l S ∈ Ω ∧ ContDiffAt ℂ 1 (fun p : ℂ × V => dil p.1 p.2) (l, S) :=
  have ⟨a, b⟩ := dil_Ω hl k h
  ⟨b, by unfold dil den; /-> ⊢ ContDiffAt ℂ 1 (fun p => ((1 - p.1) ^ 2 * det p.2 + (1 - p.1 ^ 2) * (p.2.1 + p.2.2.2) + (1 + p.1) ^ 2)⁻¹ • (sc ((1 - p.1 ^ 2) * (det p.2 + 1) + (1 - p.1) ^ 2 * (p.2.1 + p.2.2.2)) + (4 * p.1) • p.2)) (l, S) -/ fun_prop (disch := exact a)⟩

theorem dil_diff (hl : ‖l‖ ≤ 1) (k : S ∈ Ωc) (h : ‖l‖ < 1 ∨ S ∈ Ω) : dil l S ∈ Ω ∧ DifferentiableAt ℂ (dil l) S :=
  (dil_smooth hl k h).imp_right fun a => (a.differentiableAt one_ne_zero).comp S (f := fun S => (l, S)) (by fun_prop)

theorem dil_one (S) : dil 1 S = S := by norm_num [dil, den, smul_smul]
theorem dil_zero (k : S ∈ Ωc) : dil 0 S = sc 1 := by
  have := (dil_Ω (l := 0) (by simp) k (by simp)).1
  --> this : den 0 S ≠ 0
  simp_all [dil, den]; /-> this : ¬det S + (S.1 + S.2.2) + 1 = 0  ⊢ (det S + (S.1 + S.2.2) + 1)⁻¹ * (det S + 1 + (S.1 + S.2.2)) = 1 -/ grind

theorem dil_dil (h : den m S ≠ 0) : dil l (dil m S) = dil (l * m) S := by
  have a : det (dil m S) = den (-m) S / den m S := by
    rw [det]; simp [dil, field]; simp only [den, det]; /-> ⊢ ((1 - m ^ 2) * (S.1 * S.2.2 - S.2.1 ^ 2 + 1) + (1 - m) ^ 2 * (S.1 + S.2.2) + m * S.1 * 4) * ((1 - m ^ 2) * (S.1 * S.2.2 - S.2.1 ^ 2 + 1) + (1 - m) ^ 2 * (S.1 + S.2.2) + m * S.2.2 * 4) - m ^ 2 * 4 ^ 2 * S.2.1 ^ 2 = ((1 - m) ^ 2 * (S.1 * S.2.2 - S.2.1 ^ 2) + (1 - m ^ 2) * (S.1 + S.2.2) + (1 + m) ^ 2) * ((1 - -m) ^ 2 * (S.1 * S.2.2 - S.2.1 ^ 2) + (1 - (-m) ^ 2) * (S.1 + S.2.2) + (1 + -m) ^ 2) -/ ring
  have b : den l (dil m S) = 4 * den (l * m) S / den m S := by
    rw [den, a]; simp [dil, field]; simp only [den]; /-> ⊢ (1 - l) ^ 2 * ((1 - -m) ^ 2 * det S + (1 - (-m) ^ 2) * (S.1 + S.2.2) + (1 + -m) ^ 2) + (1 - l ^ 2) * ((1 - m ^ 2) * (det S + 1) + (1 - m) ^ 2 * (S.1 + S.2.2) + m * S.1 * 4 + ((1 - m ^ 2) * (det S + 1) + (1 - m) ^ 2 * (S.1 + S.2.2) + m * S.2.2 * 4)) + ((1 - m) ^ 2 * det S + (1 - m ^ 2) * (S.1 + S.2.2) + (1 + m) ^ 2) * (1 + l) ^ 2 = 4 * ((1 - l * m) ^ 2 * det S + (1 - (l * m) ^ 2) * (S.1 + S.2.2) + (1 + l * m) ^ 2) -/ ring
  rw [dil, a, b, inv_div, ← div_div, div_eq_inv_mul, mul_smul]
  --> ⊢ (den (l * m) S)⁻¹ • (den m S / 4) • (sc ((1 - l ^ 2) * (den (-m) S / den m S + 1) + (1 - l) ^ 2 * ((dil m S).1 + (dil m S).2.2)) + (4 * l) • dil m S) = dil (l * m) S
  congr 1
  --> ⊢ … = sc ((1 - (l * m) ^ 2) * (det S + 1) + (1 - l * m) ^ 2 * (S.1 + S.2.2)) + (4 * (l * m)) • S
  ext <;> simp [dil] <;> field_simp <;> simp only [den] <;> ring

theorem den_eq {z} (e : z * (1 - l) = 1 + l) : den l S = (1 - l) ^ 2 * det (S + sc z) := by simp [den, det]; /-> ⊢ (1 - l) ^ 2 * (S.1 * S.2.2 - S.2.1 ^ 2) + (1 - l ^ 2) * (S.1 + S.2.2) + (1 + l) ^ 2 = (1 - l) ^ 2 * ((S.1 + z) * (S.2.2 + z) - S.2.1 ^ 2) -/ grind

theorem dil_eq {z} (e : z * (1 - l) = 1 + l) (h : det (S + sc z) ≠ 0) : dil l S = (1 - z ^ 2) • inv (S + sc z) + sc z := by
  have : 1 - l ≠ 0 := by grind
  rw [dil, den_eq e, inv]
  --> ⊢ ((1 - l) ^ 2 * det (S + sc z))⁻¹ • (sc ((1 - l ^ 2) * (det S + 1) + (1 - l) ^ 2 * (S.1 + S.2.2)) + (4 * l) • S) = (1 - z ^ 2) • ((S + sc z).2.2 / det (S + sc z), -(S + sc z).2.1 / det (S + sc z), (S + sc z).1 / det (S + sc z)) + sc z
  ext <;> simp [field] <;> (try simp [det]) <;> grind

theorem exp_logdet (h : S ∈ Ω) : exp (logdet S) = det S := by
  have := ne_zero_of_re_pos h.1
  --> this : S.2.2 ≠ 0
  rw [logdet, exp_add, exp_log (ne_zero_of_re_pos (schur_pos h)), exp_log this, schur, det]
  --> ⊢ (S.1 - S.2.1 ^ 2 / S.2.2) * S.2.2 = S.1 * S.2.2 - S.2.1 ^ 2
  field

theorem re_logdet (h : S ∈ Ω) : (logdet S).re = Real.log ‖det S‖ := by simp [← exp_logdet h, norm_exp]

theorem im_logdet (h : S ∈ Ω) : |(logdet S).im| ≤ Real.pi := by
  grw [logdet, add_im, abs_add_le, log_im, log_im, abs_arg_le_pi_div_two_iff.2 h.1.le,
    abs_arg_le_pi_div_two_iff.2 (schur_pos h).le, add_halves]

theorem holo_logdet : Holo logdet := fun S h =>
  have := ne_zero_of_re_pos h.1
  .add (.clog (by simp only [schur, div_eq_mul_inv]; fun_prop (disch := assumption)) (f := fun S => schur S) (.inl (schur_pos h)))
    (.clog (by fun_prop) (.inl h.1))

theorem holo_szego : Holo szego := fun S h => ((holo_logdet S h).const_mul _).cexp

theorem smul_Ω {c : ℝ} (hc : 0 < c) (h : S ∈ Ω) : c • S ∈ Ω :=
  mem_Ω.2 fun s t n => (mul_pos hc (mem_Ω.1 h s t n)).trans_eq (by simp [qf]; /-> ⊢ c * (S.1.re * s ^ 2 + 2 * S.2.1.re * s * t + S.2.2.re * t ^ 2) = c * S.1.re * s ^ 2 + 2 * (c * S.2.1.re) * s * t + c * S.2.2.re * t ^ 2 -/ ring)

theorem convex_Ω : Convex ℝ Ω := convex_iff_forall_pos.2 fun _ s _ t _ _ a b _ => add_cl (smul_Ω a s) (cl (smul_Ω b t))

theorem logdet_comm (k) (s : S ∈ Ω) (t : T ∈ Ω) :
    logdet (S + G k T) = logdet (T + G k S) + (if k = 0 then 1 else 0) * (logdet S - logdet T) := by
  revert S
  --> ⊢ ∀ {S : V}, S ∈ Ω → logdet (S + G k T) = logdet (T + G k S) + (if k = 0 then 1 else 0) * (logdet S - logdet T)
  simp only [add_comm T]
  --> ⊢ ∀ {S : V}, S ∈ Ω → logdet (S + G k T) = logdet (G k S + T) + (if k = 0 then 1 else 0) * (logdet S - logdet T)
  have g := cl (G_mem k t)
  --> g : G k T ∈ Ωc
  refine isCoveringMap_exp.eqOn_of_comp_eqOn convex_Ω.isPreconnected (holo_logdet.comp (self_id.add g)).cont
    ((holo_logdet.comp ((self_G k).add (cl t))).cont.fun_add (continuousOn_const.fun_mul (holo_logdet.cont.fun_sub continuousOn_const)))
    (fun S s => ?_) t (by simp [add_comm])
  --> ⊢ ((fun z => ⟨cexp z, ⋯⟩) ∘ fun S => logdet (S + G k T)) S = ((fun z => ⟨cexp z, ⋯⟩) ∘ fun S => …) S
  have := det_ne s
  --> this : det S ≠ 0
  have := det_ne t
  --> this : det T ≠ 0
  split_ifs with e <;> simp [exp_add, exp_sub, exp_logdet, s, t, add_cl s g, add_cl (G_mem k s) (cl t)]
  --> e : k = 0  ⊢ det (S + G k T) = det (G k S + T) * (det S / det T)
  · rw [det, det]; simp [G, e, field]; simp only [det]; /-> ⊢ ((S.1 * (T.1 * T.2.2 - T.2.1 ^ 2) + T.1) * ((T.1 * T.2.2 - T.2.1 ^ 2) * S.2.2 + T.2.2) - ((T.1 * T.2.2 - T.2.1 ^ 2) * S.2.1 + -T.2.1) ^ 2) * (S.1 * S.2.2 - S.2.1 ^ 2) = (T.1 * T.2.2 - T.2.1 ^ 2) * ((S.1 + T.1 * (S.1 * S.2.2 - S.2.1 ^ 2)) * (S.2.2 + T.2.2 * (S.1 * S.2.2 - S.2.1 ^ 2)) - (-S.2.1 + T.2.1 * (S.1 * S.2.2 - S.2.1 ^ 2)) ^ 2) -/ ring
  --> e : ¬k = 0  ⊢ det (S + G k T) = det (G k S + T)
  · simp [G, e, det]; /-> ⊢ (S.1 + (T.2.2 - I / 2)) * (S.2.2 + (T.1 - I / 2)) - (S.2.1 + (T.2.1 + I)) ^ 2 = (S.2.2 - I / 2 + T.1) * (S.1 - I / 2 + T.2.2) - (S.2.1 + I + T.2.1) ^ 2 -/ ring

theorem det_ge (k : Z ∈ Ωc) (h : T ∈ Ω) : gap T ≤ ‖Z + T‖ ∧ gap T * ‖Z + T‖ ≤ ‖det (Z + T)‖ := by
  have i := ip_ge k h
  --> i : ∀ (u : ℂ × ℂ), gap T * ip u u ≤ ip u (sv (Z + T) u)
  have p := gap_pos h
  --> p : 0 < gap T
  generalize Z + T = S, gap T = e at *
  --> S : V;  e : ℝ;  i : ∀ (u : ℂ × ℂ), e * ip u u ≤ ip u (sv S u);  p : 0 < e
  --> ⊢ e ≤ ‖S‖ ∧ e * ‖S‖ ≤ ‖det S‖
  obtain ⟨a, b, c⟩ := S
  --> a b c : ℂ;  i : ∀ (u : ℂ × ℂ), e * ip u u ≤ ip u (sv (a, b, c) u)
  --> ⊢ e ≤ ‖(a, b, c)‖ ∧ e * ‖(a, b, c)‖ ≤ ‖det (a, b, c)‖
  have j {a b d : ℂ} (l : e ≤ a.re) (m : e * (‖a‖ ^ 2 + ‖b‖ ^ 2) ≤ (conj a * d).re) : e ≤ ‖a‖ ∧ e * ‖a‖ ≤ ‖d‖ ∧ e * ‖b‖ ≤ ‖d‖ := by
    grw [re_le_norm] at l m
    --> l : e ≤ ‖a‖;  m : e * (‖a‖ ^ 2 + ‖b‖ ^ 2) ≤ ‖(starRingEnd ℂ) a * d‖
    rw [norm_mul, norm_conj] at m
    --> m : e * (‖a‖ ^ 2 + ‖b‖ ^ 2) ≤ ‖a‖ * ‖d‖
    refine ⟨l, ?_, ?_⟩ <;> refine le_of_mul_le_mul_left (.trans ?_ m) (p.trans_le l) <;> rw [mul_left_comm] <;> gcongr <;>
      nlinarith [sq_nonneg (‖a‖ - ‖b‖)]
  have ⟨a1, a2, a3⟩ := j (a := a) (b := b) (d := det (a, b, c)) (by simpa [ip, sv] using i (1, 0))
    (by convert i (-b, a) using 1; simp [ip_self, add_comm]; apply congrArg re; simp [sv, det]; /-> ⊢ (starRingEnd ℂ) a * (a * c - b ^ 2) = -((starRingEnd ℂ) b * (-(a * b) + b * a)) + (starRingEnd ℂ) a * (-(b * b) + c * a) -/ ring)
  --> a1 : e ≤ ‖a‖;  a2 : e * ‖a‖ ≤ ‖det (a, b, c)‖;  a3 : e * ‖b‖ ≤ ‖det (a, b, c)‖
  have ⟨_, a4, _⟩ := j (a := c) (b := b) (d := det (a, b, c)) (by simpa [ip, sv] using i (0, 1))
    (by convert i (c, -b) using 1; simp [ip_self]; apply congrArg re; simp [sv, det]; /-> ⊢ (starRingEnd ℂ) c * (a * c - b ^ 2) = (starRingEnd ℂ) c * (a * c + -(b * b)) + -((starRingEnd ℂ) b * (b * c + -(c * b))) -/ ring)
  --> left✝ : e ≤ ‖c‖;  a4 : e * ‖c‖ ≤ ‖det (a, b, c)‖
  simp [a1, a2, a3, a4, mul_max_of_nonneg _ _ p.le]

def ratio (T B : V) := (1 + 2 * (‖B - T‖ / gap T)) ^ 2

theorem logdet_le (k : Z ∈ Ωc) (h : T ∈ Ω) (b : B ∈ Ω) : (logdet (Z + B)).re - (logdet (Z + T)).re ≤ ratio T B := by
  have ⟨a1, a2⟩ := det_ge k h
  --> a1 : gap T ≤ ‖Z + T‖;  a2 : gap T * ‖Z + T‖ ≤ ‖det (Z + T)‖
  have p := gap_pos h
  --> p : 0 < gap T
  have := det_ne (cl_add k h)
  --> this : det (Z + T) ≠ 0
  grw [re_logdet (cl_add k h), re_logdet (cl_add k b), ← Real.log_div (by simp [det_ne (cl_add k b)]) (by simpa),
    Real.log_le_self (by positivity), div_le_iff₀ (by simpa), ← add_add_sub_cancel Z B T, ratio]
  --> ⊢ ‖det (Z + T + (B - T))‖ ≤ (1 + 2 * (‖B - T‖ / gap T)) ^ 2 * ‖det (Z + T)‖
  generalize Z + T = S, B - T = W, gap T = e at *
  --> S W : V;  e : ℝ;  a1 : e ≤ ‖S‖;  a2 : e * ‖S‖ ≤ ‖det S‖;  p : 0 < e;  this : det S ≠ 0
  --> ⊢ ‖det (S + W)‖ ≤ (1 + 2 * (‖W‖ / e)) ^ 2 * ‖det S‖
  rw [show det (S + W) = det S + S.1 * W.2.2 + S.2.2 * W.1 + W.1 * W.2.2 - 2 * S.2.1 * W.2.1 - W.2.1 ^ 2 by simp [det]; /-> ⊢ (S.1 + W.1) * (S.2.2 + W.2.2) - (S.2.1 + W.2.1) ^ 2 = S.1 * S.2.2 - S.2.1 ^ 2 + S.1 * W.2.2 + S.2.2 * W.1 + W.1 * W.2.2 - 2 * S.2.1 * W.2.1 - W.2.1 ^ 2 -/ ring]
  --> ⊢ ‖det S + S.1 * W.2.2 + S.2.2 * W.1 + W.1 * W.2.2 - 2 * S.2.1 * W.2.1 - W.2.1 ^ 2‖ ≤ (1 + 2 * (‖W‖ / e)) ^ 2 * ‖det S‖
  grw [norm_sub_le, norm_sub_le, norm_add_le, norm_add₃_le]
  --> ⊢ ‖det S‖ + ‖S.1 * W.2.2‖ + ‖S.2.2 * W.1‖ + ‖W.1 * W.2.2‖ + ‖2 * S.2.1 * W.2.1‖ + ‖W.2.1 ^ 2‖ ≤ (1 + 2 * (‖W‖ / e)) ^ 2 * ‖det S‖
  simp only [norm_mul, norm_pow, norm_ofNat]
  --> ⊢ ‖det S‖ + ‖S.1‖ * ‖W.2.2‖ + ‖S.2.2‖ * ‖W.1‖ + ‖W.1‖ * ‖W.2.2‖ + 2 * ‖S.2.1‖ * ‖W.2.1‖ + ‖W.2.1‖ ^ 2 ≤ (1 + 2 * (‖W‖ / e)) ^ 2 * ‖det S‖
  grw [norm_fst_le S, norm_fst_le W, norm_fst_le S.2, norm_fst_le W.2, norm_snd_le S.2, norm_snd_le W.2, norm_snd_le S, norm_snd_le W]
  --> ⊢ ‖det S‖ + ‖S‖ * ‖W‖ + ‖S‖ * ‖W‖ + ‖W‖ * ‖W‖ + 2 * ‖S‖ * ‖W‖ + ‖W‖ ^ 2 ≤ (1 + 2 * (‖W‖ / e)) ^ 2 * ‖det S‖
  obtain ⟨w, w0, q⟩ : ∃ w ≥ 0, ‖W‖ = w * e := ⟨‖W‖ / e, by positivity, by field⟩
  rw [q, mul_div_cancel_right₀ _ p.ne']
  --> ⊢ ‖det S‖ + ‖S‖ * (w * e) + ‖S‖ * (w * e) + w * e * (w * e) + 2 * ‖S‖ * (w * e) + (w * e) ^ 2 ≤ (1 + 2 * w) ^ 2 * ‖det S‖
  linear_combination (4 * w + 2 * w ^ 2) * a2 + 2 * w ^ 2 * e * a1 + 2 * w ^ 2 * norm_nonneg (det S)

theorem logdet_sub {K : Set V} (hK : IsCompact K) (s : K ⊆ Ω) (b : B ∈ Ω) :
    ∃ C, ∀ T ∈ K, ∀ Z ∈ Ωc, ‖logdet (Z + T) - logdet (Z + B)‖ ≤ C := by
  have : ContinuousOn gap K := .div (by unfold detRe; fun_prop) (by fun_prop) fun T t => (add_pos (fst_pos (s t)) (s t).1).ne'
  have (T) (t : T ∈ K) := (gap_pos (s t)).ne'
  --> this : ∀ T ∈ K, gap T ≠ 0
  obtain ⟨C, c⟩ := hK.bddAbove_image (f := fun T => max (ratio B T) (ratio T B)) (by unfold ratio; /-> ⊢ ContinuousOn (fun T => max ((1 + 2 * (‖T - B‖ / gap B)) ^ 2) ((1 + 2 * (‖B - T‖ / gap T)) ^ 2)) K -/ fun_prop (disch := assumption))
  --> C : ℝ;  c : C ∈ upperBounds ((fun T => max (ratio B T) (ratio T B)) '' K)
  refine ⟨C + (.pi + .pi), fun T t Z z => (norm_le_abs_re_add_abs_im _).trans (add_le_add ?_ ?_)⟩
  --> T : V;  t : T ∈ K;  Z : V;  z : Z ∈ Ωc  ⊢ |(logdet (Z + T) - logdet (Z + B)).re| ≤ C
  · exact abs_sub_le_iff.2 ((max_le_iff.1 (c ⟨T, t, rfl⟩)).imp (logdet_le z b (s t)).trans (logdet_le z (s t) b).trans)
  --> T : V;  t : T ∈ K;  Z : V;  z : Z ∈ Ωc  ⊢ |(logdet (Z + T) - logdet (Z + B)).im| ≤ Real.pi + Real.pi
  · grw [sub_im, abs_sub, im_logdet (cl_add z b), im_logdet (cl_add z (s t))]

end G12.An
end
end

section -- G12.An.Poisson
/-! The Poisson formula on the Shilov boundary. -/

noncomputable section
namespace G12.An
open MeasureTheory Complex Filter Topology Set ComplexConjugate
open scoped Real
variable {S T Z B B' : V} {f g : V → ℂ} {E : Type} [NormedAddCommGroup E]

abbrev R3 := ℝ × ℝ × ℝ
def bd (X : R3) : V := (X.1 * I, X.2.1 * I, X.2.2 * I)
def pois (B : V) (X : R3) := (√(detRe B) / ‖det (bd X + B)‖) ^ 3 / π ^ 2
def Pm (B : V) : Measure R3 := volume.withDensity fun X => .ofReal (pois B X)

theorem bd_mem (X) : bd X ∈ Ωc := diag_mem
@[fun_prop] theorem bd_cont : Continuous bd := by unfold bd; /-> ⊢ Continuous fun X => (↑X.1 * I, ↑X.2.1 * I, ↑X.2.2 * I) -/ fun_prop
theorem pois_nonneg (B X) : 0 ≤ pois B X := by unfold pois; /-> ⊢ 0 ≤ (√(detRe B) / ‖det (bd X + B)‖) ^ 3 / π ^ 2 -/ positivity
theorem pois_meas (B) : Measurable (pois B) := by unfold pois; /-> ⊢ Measurable fun X => (√(detRe B) / ‖det (bd X + B)‖) ^ 3 / π ^ 2 -/ fun_prop

theorem integral_Pm (g : R3 → ℂ) : ∫ X, g X ∂Pm B = ∫ X, pois B X * g X := by
  rw [Pm, integral_withDensity_eq_integral_toReal_smul (pois_meas B).ennreal_ofReal] <;> simp [pois_nonneg]

theorem cauchy_pow (n : ℕ) (m A : ℝ) {r : ℝ} {f : ℝ → ℝ} (hr : 0 < r) (e : ∀ x, f (r * x + m) = A * (√(1 + x ^ 2))⁻¹ ^ (n + 2)) :
    ∫ x, f x = r * (A * ∫ θ in -(π / 2)..π / 2, θ.cos ^ n) := by
  rw [← inv_mul_eq_iff_eq_mul₀ hr.ne', ← integral_add_right_eq_self f m, ← abs_of_pos (inv_pos.2 hr), ← smul_eq_mul,
    ← Measure.integral_comp_mul_left, ← setIntegral_univ, ← Real.image_tan_Ioo, integral_image_eq_integral_abs_deriv_smul
    measurableSet_Ioo (fun _ h => (Real.hasDerivAt_tan_of_mem_Ioo h).hasDerivWithinAt) Real.injOn_tan,
    intervalIntegral.integral_of_le (neg_le_self (by positivity)), integral_Ioc_eq_integral_Ioo, ← integral_const_mul]
  --> ⊢ ∫ (x : ℝ) in Ioo (-(π / 2)) (π / 2), |1 / Real.cos x ^ 2| • f (r * Real.tan x + m) = ∫ (a : ℝ) in Ioo (-(π / 2)) (π / 2), A * Real.cos a ^ n ∂volume
  refine setIntegral_congr_fun measurableSet_Ioo fun x h => ?_
  --> x : ℝ;  h : x ∈ Ioo (-(π / 2)) (π / 2)
  --> ⊢ |1 / Real.cos x ^ 2| • f (r * Real.tan x + m) = A * Real.cos x ^ n
  have := Real.cos_pos_of_mem_Ioo h
  --> this : 0 < Real.cos x
  simp [e, Real.inv_sqrt_one_add_tan_sq this]
  --> ⊢ (Real.cos x ^ 2)⁻¹ * (A * Real.cos x ^ (n + 2)) = A * Real.cos x ^ n
  field

theorem tonelli {β : Type} [MeasureSpace β] [SFinite (volume : Measure β)] {f : ℝ × β → ℝ} (g : β → ℝ) (m : Measurable f)
    (p : ∀ x, 0 ≤ f x) (e : ∀ y, ∫ x, f (x, y) = g y) (i : ∫ y, g y = 1) (n : ∀ y, g y ≠ 0 := by intro; positivity) : ∫ x, f x = 1 := by
  refine (integral_prod_symm f ((integrable_prod_iff' m.aestronglyMeasurable).2
    ⟨.of_forall fun y => .of_integral_ne_zero ?_, .of_integral_ne_zero ?_⟩)).trans ?_ <;> simp [e, i, n, abs_of_nonneg (p _)]

theorem pois_mass : ∫ X, pois (sc 1) X = 1 := by
  refine tonelli (fun (b, c) => 2 / (1 + b ^ 2 / (1 + c ^ 2)) ^ 2 / √(1 + c ^ 2) ^ 3 / π ^ 2) (pois_meas _) (pois_nonneg _)
    (fun (b, c) => ?_) (tonelli (fun c => (1 + c ^ 2)⁻¹ / π) (by fun_prop) (fun _ => by positivity) (fun c => ?_)
    (by simp [integral_div]))
  --> x✝ : ℝ × ℝ;  b c : ℝ
  --> ⊢ ∫ (x : ℝ), pois (sc 1) (x, b, c) = match (b, c) with | (b, c) => 2 / (1 + b ^ 2 / (1 + c ^ 2)) ^ 2 / √(1 + c ^ 2) ^ 3 / π ^ 2
  · rw [cauchy_pow 1 (c * b ^ 2 / (1 + c ^ 2)) ((√((1 + b ^ 2 / (1 + c ^ 2)) ^ 2 * (1 + c ^ 2)))⁻¹ ^ 3 / π ^ 2)
      (r := 1 + b ^ 2 / (1 + c ^ 2)) (by positivity)]
    --> ⊢ (1 + b ^ 2 / (1 + c ^ 2)) * ((√((1 + b ^ 2 / (1 + c ^ 2)) ^ 2 * (1 + c ^ 2)))⁻¹ ^ 3 / π ^ 2 * ∫ (θ : ℝ) in -(π / 2)..π / 2, Real.cos θ ^ 1) = …
    · simp (disch := positivity) [field]; /-> ⊢ 1 + 1 = 2 -/ norm_num
    --> ⊢ ∀ (x : ℝ), pois (sc 1) ((1 + b ^ 2 / (1 + c ^ 2)) * x + c * b ^ 2 / (1 + c ^ 2), b, c) = (√((1 + b ^ 2 / (1 + c ^ 2)) ^ 2 * (1 + c ^ 2)))⁻¹ ^ 3 / π ^ 2 * (√(1 + x ^ 2))⁻¹ ^ (1 + 2)
    · intro x
      --> x : ℝ
      rw [pois, div_mul_eq_mul_div, ← mul_pow, ← mul_inv, ← Real.sqrt_mul (by positivity), norm_def]
      --> ⊢ (√(detRe (sc 1)) / √(normSq (det (bd … + sc 1)))) ^ 3 / π ^ 2 = (√((1 + b ^ 2 / (1 + c ^ 2)) ^ 2 * (1 + c ^ 2) * (1 + x ^ 2)))⁻¹ ^ 3 / π ^ 2
      generalize e : (1 + b ^ 2 / (1 + c ^ 2)) * x + _ = y
      --> y : ℝ;  e : (1 + b ^ 2 / (1 + c ^ 2)) * x + c * b ^ 2 / (1 + c ^ 2) = y
      --> ⊢ (√(detRe (sc 1)) / √(normSq (det (bd (y, b, c) + sc 1)))) ^ 3 / π ^ 2 = …
      simp [detRe, det, bd, normSq, sq]
      --> ⊢ √((1 - y * c + b * b) * (1 - y * c + b * b) + (c + y) * (c + y)) = √((1 + b * b / (1 + c * c)) * (1 + b * b / (1 + c * c)) * (1 + c * c) * (1 + x * x))
      subst e
      --> ⊢ √((1 - ((1 + b ^ 2 / (1 + c ^ 2)) * x + c * b ^ 2 / (1 + c ^ 2)) * c + b * b) * (1 - ((1 + b ^ 2 / (1 + c ^ 2)) * x + c * b ^ 2 / (1 + c ^ 2)) * c + b * b) + (c + ((1 + b ^ 2 / (1 + c ^ 2)) * x + c * b ^ 2 / (1 + c ^ 2))) * (c + ((1 + b ^ 2 / (1 + c ^ 2)) * x + c * b ^ 2 / (1 + c ^ 2)))) = …
      congr 1
      --> ⊢ … + … = … * (1 + x * x)
      field
  --> c : ℝ
  --> ⊢ (∫ (x : ℝ), match (x, c) with | (b, c) => 2 / (1 + b ^ 2 / (1 + c ^ 2)) ^ 2 / √(1 + c ^ 2) ^ 3 / π ^ 2) = (1 + c ^ 2)⁻¹ / π
  · have q : 0 < 1 + c ^ 2 := by positivity
    rw [cauchy_pow 2 0 (2 / √(1 + c ^ 2) ^ 3 / π ^ 2) (Real.sqrt_pos.2 q)]
    --> ⊢ √(1 + c ^ 2) * (2 / √(1 + c ^ 2) ^ 3 / π ^ 2 * ∫ (θ : ℝ) in -(π / 2)..π / 2, Real.cos θ ^ 2) = (1 + c ^ 2)⁻¹ / π
    · simp [field, q.le]
    --> ⊢ ∀ (x : ℝ), (match (√(1 + c ^ 2) * x + 0, c) with | (b, c) => …) = 2 / √(1 + c ^ 2) ^ 3 / π ^ 2 * (√(1 + x ^ 2))⁻¹ ^ (2 + 2)
    · simp (disch := positivity) [mul_pow, pow_mul _ 2 2, field]

instance : IsProbabilityMeasure (Pm (sc 1)) :=
  isProbabilityMeasure_iff_real.2 (by simpa [integral_complex_ofReal, pois_mass] using integral_Pm (B := sc 1) fun _ => 1)

def det3 (u v w : R3) := u.1 * (v.2.1 * w.2.2 - v.2.2 * w.2.1) - v.1 * (u.2.1 * w.2.2 - u.2.2 * w.2.1) + w.1 * (u.2.1 * v.2.2 - u.2.2 * v.2.1)

theorem cov (φ ψ : R3 → R3) {h : V → V} {s} (hs : MeasurableSet s) (a : ∀ᵐ X, X ∈ s)
    (b : ∀ X ∈ s, φ X ∈ s ∧ ψ X ∈ s ∧ ψ (φ X) = X ∧ φ (ψ X) = X) (e : ∀ X, h (bd X) = bd (φ X))
    (d : ∀ X ∈ s, ∃ L : R3 →L[ℝ] R3, HasFDerivAt φ L X ∧
      |det3 (L (1, 0, 0)) (L (0, 1, 0)) (L (0, 0, 1))| * pois B' (φ X) = pois B X) (g : V → ℂ) :
    ∫ X, g (h (bd X)) ∂Pm B = ∫ X, g (bd X) ∂Pm B' := by
  choose! L d j using d
  --> L : R3 → R3 →L[ℝ] R3;  d : ∀ X ∈ s, HasFDerivAt φ (L X) X
  --> j : ∀ X ∈ s, |det3 ((L X) (1, 0, 0)) ((L X) (0, 1, 0)) ((L X) (0, 0, 1))| * pois B' (φ X) = pois B X
  choose b1 b2 b3 b4 using b
  --> b1 : ∀ X ∈ s, φ X ∈ s;  b2 : ∀ X ∈ s, ψ X ∈ s;  b3 : ∀ X ∈ s, ψ (φ X) = X;  b4 : ∀ X ∈ s, φ (ψ X) = X
  have b := InvOn.bijOn ⟨b3, b4⟩ b1 b2
  --> b : BijOn φ s s
  have : (volume : Measure (ℝ × ℝ)).IsAddHaarMeasure := Measure.prod.instIsAddHaarMeasure ..
  have : (volume : Measure R3).IsAddHaarMeasure := Measure.prod.instIsAddHaarMeasure ..
  rw [integral_Pm, integral_Pm, ← Measure.restrict_eq_self_of_ae_mem a]
  --> ⊢ ∫ (X : R3) in s, ↑(pois B X) * g (h (bd X)) = ∫ (X : R3) in s, ↑(pois B' X) * g (bd X)
  nth_rw 2 [← b.image_eq]
  --> ⊢ ∫ (X : R3) in s, ↑(pois B X) * g (h (bd X)) = ∫ (X : R3) in φ '' s, ↑(pois B' X) * g (bd X)
  rw [integral_image_eq_integral_abs_det_fderiv_smul _ hs (fun X h => (d X h).hasFDerivWithinAt) b.injOn]
  --> ⊢ … = ∫ (x : R3) in s, |(L x).det| • (↑(pois B' (φ x)) * g (bd (φ x))) ∂volume
  refine setIntegral_congr_fun hs fun X h => ?_
  --> e : ∀ (X : R3), h✝ (bd X) = bd (φ X);  X : R3;  h : X ∈ s
  --> ⊢ ↑(pois B X) * g (h✝ (bd X)) = |(L X).det| • (↑(pois B' (φ X)) * g (bd (φ X)))
  let v : R3 ≃ₗ[ℝ] Fin 3 → ℝ := ⟨⟨⟨fun X => ![X.1, X.2.1, X.2.2], by simp⟩, by simp⟩, fun v => (v 0, v 1, v 2), fun _ => rfl, FinVec.etaExpand_eq⟩
  rw [← j X h, e, real_smul, ofReal_mul, mul_assoc]
  --> ⊢ ↑|det3 ((L X) (1, 0, 0)) ((L X) (0, 1, 0)) ((L X) (0, 0, 1))| * (↑(pois B' (φ X)) * g (bd (φ X))) = ↑|(L X).det| * (↑(pois B' (φ X)) * g (bd (φ X)))
  congr 3
  --> ⊢ det3 ((L X) (1, 0, 0)) ((L X) (0, 1, 0)) ((L X) (0, 0, 1)) = (L X).det
  rw [ContinuousLinearMap.det, ← LinearMap.det_toMatrix (.ofEquivFun v), Matrix.det_fin_three]
  simp [LinearMap.toMatrix_apply, show ∀ X, v X = ![X.1, X.2.1, X.2.2] from fun _ => rfl, show ∀ u, v.symm u = (u 0, u 1, u 2) from fun _ => rfl, det3]
  ring

def cong {K : Type} [Field K] (a b c : K) : K × K × K →ₗ[K] K × K × K :=
  ⟨⟨fun S => (a ^ 2 * S.1 + 2 * a * b * S.2.1 + b ^ 2 * S.2.2, a * c * S.2.1 + b * c * S.2.2, c ^ 2 * S.2.2),
    by intros; ext <;> dsimp <;> ring⟩, by intros; /-> x✝ : K × K × K  ⊢ { toFun := fun S => (a ^ 2 * S.1 + 2 * a * b * S.2.1 + b ^ 2 * S.2.2, a * c * S.2.1 + b * c * S.2.2, c ^ 2 * S.2.2), map_add' := ⋯ }.toFun (m✝ • x✝) = (RingHom.id K) m✝ • { toFun := fun S => (a ^ 2 * S.1 + 2 * a * b * S.2.1 + b ^ 2 * S.2.2, a * c * S.2.1 + b * c * S.2.2, c ^ 2 * S.2.2), map_add' := ⋯ }.toFun x✝ -/ ext <;> dsimp <;> ring⟩

theorem cov_aff {a c : ℝ} (b : ℝ) (Y) (ha : 0 < a) (hc : 0 < c) (e : cong (a : ℂ) b c B - bd Y = B') (g : V → ℂ) :
    ∫ X, g (cong (a : ℂ) b c (bd X) + bd Y) ∂Pm B = ∫ X, g (bd X) ∂Pm B' := by
  have k (X) : cong (a : ℂ) b c (bd X) + bd Y = bd (cong a b c X + Y) := by ext <;> simp [cong, bd] <;> ring
  refine cov (cong a b c · + Y) (fun X => cong a⁻¹ (-b / a / c) c⁻¹ (X - Y)) (h := (cong (a : ℂ) b c · + bd Y)) .univ (by simp)
    (fun X h => ⟨h, h, by constructor <;> ext <;> dsimp [cong] <;> field⟩) k
    (fun X _ => ⟨_, (cong a b c).toContinuousLinearMap.hasFDerivAt.add_const Y, ?_⟩) g
  --> X : R3;  x✝ : X ∈ univ
  --> ⊢ |det3 ((LinearMap.toContinuousLinearMap (cong a b c)) (1, 0, 0)) ((LinearMap.toContinuousLinearMap (cong a b c)) (0, 1, 0)) ((LinearMap.toContinuousLinearMap (cong a b c)) (0, 0, 1))| * pois B' ((cong a b c) X + Y) = pois B X
  have d (S) : det (cong (a : ℂ) b c S) = (a * c) ^ 2 * det S := by dsimp [det, cong]; /-> ⊢ (↑a ^ 2 * S.1 + 2 * ↑a * ↑b * S.2.1 + ↑b ^ 2 * S.2.2) * (↑c ^ 2 * S.2.2) - (↑a * ↑c * S.2.1 + ↑b * ↑c * S.2.2) ^ 2 = (↑a * ↑c) ^ 2 * (S.1 * S.2.2 - S.2.1 ^ 2) -/ ring
  rw [show det3 _ _ _ = (a * c) ^ 3 by simp [det3, cong]; ring, pois,
    show detRe B' = (a * c) ^ 2 * detRe B by simp [← e, detRe, cong, bd, sq]; ring, ← k, ← e, add_add_sub_cancel, ← map_add, d]
  --> ⊢ |(a * c) ^ 3| * ((√((a * c) ^ 2 * detRe B) / ‖(↑a * ↑c) ^ 2 * det (bd X + B)‖) ^ 3 / π ^ 2) = pois B X
  simp (disch := positivity) [pois, abs_of_pos, field]

def dt (X : R3) := X.1 * X.2.2 - X.2.1 ^ 2
theorem det_bd (X) : det (bd X) = -dt X := by simp [det, bd, dt]; /-> ⊢ ↑X.1 * I * (↑X.2.2 * I) - (↑X.2.1 * I) ^ 2 = ↑X.2.1 ^ 2 - ↑X.1 * ↑X.2.2 -/ grind [I_sq]

theorem ae_dt (t : ℝ) : ∀ᵐ X, dt (X + (t, 0, t)) ≠ 0 := by
  have m : MeasurableSet {X | dt (X + (t, 0, t)) ≠ 0} := (isOpen_ne_fun (by unfold dt; fun_prop) continuous_const).measurableSet
  refine (Measure.ae_prod_iff_ae_ae m).2 ((Measure.ae_ne _ (-t)).mono fun a h => ?_)
  --> a : ℝ;  h : a ≠ -t  ⊢ ∀ᵐ (y : ℝ × ℝ), dt ((a, y) + (t, 0, t)) ≠ 0
  refine (Measure.ae_prod_iff_ae_ae (measurable_prodMk_left m)).2 (.of_forall fun b => (Measure.ae_ne _ (b ^ 2 / (a + t) - t)).mono ?_)
  --> b : ℝ  ⊢ ∀ (x : ℝ), x ≠ b ^ 2 / (a + t) - t → (a, b, x) ∈ {X | dt (X + (t, 0, t)) ≠ 0}
  simp [dt]; /-> ⊢ ∀ (x : ℝ), ¬x = b ^ 2 / (a + t) - t → ¬(a + t) * (x + t) - b ^ 2 = 0 -/ grind

theorem cov_inv {z : ℂ} (hz : 0 < z.re) (g : V → ℂ) : ∫ X, g (inv (bd X)) ∂Pm (sc z) = ∫ X, g (bd X) ∂Pm (sc z⁻¹) := by
  let φ (X : R3) := (dt X)⁻¹ • (-X.2.2, X.2.1, -X.1)
  have k (X) : inv (bd X) = bd (φ X) := by rw [inv, det_bd]; /-> ⊢ ((bd X).2.2 / -↑(dt X), -(bd X).2.1 / -↑(dt X), (bd X).1 / -↑(dt X)) = bd (φ X) -/ ext <;> simp [bd, φ] <;> ring
  refine cov φ φ (s := {X | dt X ≠ 0}) (isOpen_ne_fun (by unfold dt; fun_prop) continuous_const).measurableSet
    (by simpa [dt] using ae_dt 0) (fun X (h : _ ≠ _) => ?_) k (fun X (h : _ ≠ _) => ?_) g
  --> X : R3;  h : dt X ≠ 0  ⊢ φ X ∈ {X | dt X ≠ 0} ∧ φ X ∈ {X | dt X ≠ 0} ∧ φ (φ X) = X ∧ φ (φ X) = X
  · have : dt (φ X) = (dt X)⁻¹ := by rw [dt]; simp [φ, field]; /-> ⊢ X.2.2 * X.1 - X.2.1 ^ 2 = dt X -/ grind [dt]
    suffices φ (φ X) = X by simp [*]
    change (dt (φ X))⁻¹ • _ = X
    --> ⊢ (dt (φ X))⁻¹ • (-(φ X).2.2, (φ X).2.1, -(φ X).1) = X
    rw [this]; /-> ⊢ (dt X)⁻¹⁻¹ • (-(φ X).2.2, (φ X).2.1, -(φ X).1) = X -/ simp [φ, h]
  --> X : R3;  h : dt X ≠ 0
  --> ⊢ ∃ L, HasFDerivAt φ L X ∧ |det3 (L (1, 0, 0)) (L (0, 1, 0)) (L (0, 0, 1))| * pois (sc z⁻¹) (φ X) = pois (sc z) X
  have i := hasFDerivAt_id (𝕜 := ℝ) X
  --> i : HasFDerivAt id (ContinuousLinearMap.id ℝ R3) X
  refine ⟨_, ((hasDerivAt_inv h).comp_hasFDerivAt X ((i.fst.mul i.snd.snd).sub (i.snd.fst.pow 2))).smul
    (i.snd.snd.neg.prodMk (i.snd.fst.prodMk i.fst.neg)), ?_⟩
  have n := ne_zero_of_re_pos hz
  --> n : z ≠ 0  ⊢ (long)
  have := ofReal_ne_zero.2 h
  --> this : ↑(dt X) ≠ 0  ⊢ (long)
  rw [show det3 _ _ _ = (dt X)⁻¹ ^ 3 by simp [det3]; field_simp; unfold dt; ring, pois, ← k,
    show det _ = det (bd X + sc z) / z ^ 2 / -dt X by rw [inv, det_bd]; simp [det, bd, field]; simp [dt]; /-> ⊢ (-(↑X.2.2 * I * z) + (↑X.1 * ↑X.2.2 - ↑X.2.1 ^ 2)) * (-(I * z * ↑X.1) + (↑X.1 * ↑X.2.2 - ↑X.2.1 ^ 2)) + z ^ 2 * ↑X.2.1 ^ 2 = -((↑X.1 * ↑X.2.2 - ↑X.2.1 ^ 2) * ((I * ↑X.1 + z) * (↑X.2.2 * I + z) + ↑X.2.1 ^ 2)) -/ grind [I_sq]]
  --> ⊢ |(dt X)⁻¹ ^ 3| * ((√(detRe (sc z⁻¹)) / ‖det (bd X + sc z) / z ^ 2 / -↑(dt X)‖) ^ 3 / π ^ 2) = pois (sc z) X
  simp (disch := positivity) [pois, detRe, ← Complex.sq_norm, field]

theorem cov_dil {l : ℂ} (hl : ‖l‖ = 1) (g : V → ℂ) :
    (∀ᵐ X ∂Pm (sc 1), den l (bd X) ≠ 0) ∧ ∫ X, g (dil l (bd X)) ∂Pm (sc 1) = ∫ X, g (bd X) ∂Pm (sc 1) := by
  obtain rfl | n := eq_or_ne 1 l
  --> hl : ‖1‖ = 1
  --> ⊢ (∀ᵐ (X : R3) ∂Pm (sc 1), den 1 (bd X) ≠ 0) ∧ ∫ (X : R3), g (dil 1 (bd X)) ∂Pm (sc 1) = ∫ (X : R3), g (bd X) ∂Pm (sc 1)
  · simp [dil_one, den]
  --> n : 1 ≠ l
  rw [← sub_ne_zero] at n
  --> n : 1 - l ≠ 0
  obtain ⟨t, e⟩ : ∃ t : ℝ, t * I * (1 - l) = 1 + l := ⟨((1 + l) / (1 - l)).im, (eq_div_iff n).1 (Complex.ext (by
    --> ⊢ (↑((1 + l) / (1 - l)).im * I).re = ((1 + l) / (1 - l)).re
    simp [norm_def, normSq] at hl
    --> hl : l.re * l.re + l.im * l.im = 1
    simp [div_re]; grind) (by simp))⟩
  have a : ∀ᵐ X ∂Pm (sc 1), det (bd X + sc (t * I)) ≠ 0 := (withDensity_absolutelyContinuous ..).ae_le <| (ae_dt t).mono fun X h => by
    --> X : ℝ × ℝ × ℝ;  h : dt (X + (t, 0, t)) ≠ 0  ⊢ det (bd X + sc (↑t * I)) ≠ 0
    simpa [bd, add_mul] using (det_bd _).trans_ne (neg_ne_zero.2 (ofReal_ne_zero.2 h))
  refine ⟨by simpa [den_eq e, n], ?_⟩
  --> ⊢ ∫ (X : R3), g (dil l (bd X)) ∂Pm (sc 1) = ∫ (X : R3), g (bd X) ∂Pm (sc 1)
  obtain ⟨s, s0, q⟩ : ∃ s : ℝ, 0 < s ∧ s ^ 2 = (1 - t * I) * (1 + t * I) :=
    ⟨√(1 + t ^ 2), by positivity, by rw [← ofReal_pow, Real.sq_sqrt (by positivity)]; push_cast; /-> ⊢ 1 + ↑t ^ 2 = (1 - ↑t * I) * (1 + ↑t * I) -/ grind [I_sq]⟩
  have z : 0 < (1 - t * I).re := by simp
  rw [← cov_aff (B := sc (1 - t * I)⁻¹) 0 (t, 0, t) s0 s0 (by simp [cong, bd, q, mul_right_comm (1 - t * I), ne_zero_of_re_pos z]) g,
    ← cov_inv z fun S => g (cong _ _ _ S + _), ← cov_aff (B := sc 1) 0 (t, 0, t) one_pos one_pos (by simp [cong, bd]) fun S => g (cong _ _ _ (inv S) + _)]
  --> ⊢ … = ∫ (X : R3), g ((cong ↑s ↑0 ↑s) (inv ((cong ↑1 ↑0 ↑1) (bd X) + bd (t, 0, t))) + bd (t, 0, t)) ∂Pm (sc 1)
  refine integral_congr_ae (a.mono fun X h => congrArg g ?_)
  --> X : R3;  h : det (bd X + sc (↑t * I)) ≠ 0
  --> ⊢ dil l (bd X) = (cong ↑s ↑0 ↑s) (inv ((cong ↑1 ↑0 ↑1) (bd X) + bd (t, 0, t))) + bd (t, 0, t)
  rw [dil_eq e h, show 1 - (t * I) ^ 2 = s ^ 2 by rw [q]; /-> ⊢ 1 - (↑t * I) ^ 2 = (1 - ↑t * I) * (1 + ↑t * I) -/ ring]
  --> ⊢ ↑s ^ 2 • inv (bd X + sc (↑t * I)) + sc (↑t * I) = …
  ext <;> simp [cong, bd, sq]

def Bd (f : V → ℂ) := ∃ C, ∀ Z ∈ Ωc, DifferentiableAt ℂ f Z ∧ ‖f Z‖ ≤ C

namespace Bd
theorem const (c) : Bd fun _ => c := ⟨‖c‖, by simp⟩
theorem add : Bd f → Bd g → Bd fun Z => f Z + g Z
  | ⟨_, a⟩, ⟨_, b⟩ => ⟨_, fun Z z => (b Z z).imp (a Z z).1.add (norm_add_le_of_le (a Z z).2)⟩
theorem mul : Bd f → Bd g → Bd fun Z => f Z * g Z
  | ⟨_, a⟩, ⟨_, b⟩ => ⟨_, fun Z z => (b Z z).imp (a Z z).1.mul (norm_mul_le_of_le (a Z z).2)⟩
theorem holo : Bd f → Holo f
  | ⟨_, a⟩, S, s => (a S (cl s)).1
theorem cont : Bd f → Continuous fun X => f (bd X)
  | ⟨_, a⟩ => continuous_iff_continuousAt.2 fun X => (a _ (bd_mem X)).1.continuousAt.comp bd_cont.continuousAt
theorem memLp {μ : Measure R3} [IsFiniteMeasure μ] (h : Bd f) (p) : MemLp (fun X => f (bd X)) p μ :=
  .of_bound h.cont.aestronglyMeasurable _ (.of_forall fun X => (h.choose_spec _ (bd_mem X)).2)

theorem mean (h : Bd f) : ∫ X, f (bd X) ∂Pm (sc 1) = f (sc 1) := by
  obtain ⟨C, h⟩ := h
  --> C : ℝ;  h : ∀ Z ∈ Ωc, DifferentiableAt ℂ f Z ∧ ‖f Z‖ ≤ C
  have d {l} (hl : ‖l‖ < 1) (X) := dil_smooth hl.le (bd_mem X) (.inl hl)
  --> d : ∀ {l : ℂ}, ‖l‖ < 1 → ∀ (X : R3), dil l (bd X) ∈ Ω ∧ ContDiffAt ℂ 1 (fun p => dil p.1 p.2) (l, bd X)
  have b {l} (hl : ‖l‖ < 1) (X) := h _ (cl (d hl X).1)
  --> b : ∀ {l : ℂ}, ‖l‖ < 1 → ∀ (X : R3), DifferentiableAt ℂ f (dil l (bd X)) ∧ ‖f (dil l (bd X))‖ ≤ C
  have d {l} (hl : ‖l‖ < 1) (X) := (b hl X).1.comp (l, bd X) ((d hl X).2.differentiableAt one_ne_zero)
  --> d : ∀ {l : ℂ}, ‖l‖ < 1 → ∀ (X : R3), DifferentiableAt ℂ (f ∘ fun p => dil p.1 p.2) (l, bd X)
  have n : ∀ᶠ r : ℝ in 𝓝[<] 1, ‖(r : ℂ)‖ < 1 := mem_of_superset (Ioo_mem_nhdsLT one_pos) fun r => by simp; /-> r : ℝ  ⊢ 0 < r → r < 1 → |r| < 1 -/ grind
  refine tendsto_nhds_unique (tendsto_integral_filter_of_dominated_convergence (F := fun (r : ℝ) X => f (dil r (bd X))) (fun _ => C)
    (n.mono fun r k => Continuous.aestronglyMeasurable ?_) (n.mono fun r k => .of_forall fun X => (b k X).2) (integrable_const _)
    (.of_forall fun X => (h _ (bd_mem X)).1.continuousAt.tendsto.comp (.mono_left ?_ nhdsWithin_le_nhds)))
    (tendsto_nhds_of_eventually_eq (n.mono fun r k => ?_))
  --> r : ℝ;  k : ‖↑r‖ < 1  ⊢ Continuous fun X => f (dil (↑r) (bd X))
  · exact continuous_iff_continuousAt.2 fun X => (d k X).continuousAt.comp (f := fun X => (_, bd X)) (by fun_prop)
  --> X : R3  ⊢ Tendsto (fun n => dil (↑n) (bd X)) (𝓝 1) (𝓝 (bd X))
  · nth_rw 2 [← dil_one (bd X)]
    --> ⊢ Tendsto (fun n => dil (↑n) (bd X)) (𝓝 1) (𝓝 (dil 1 (bd X)))
    exact show ContinuousAt (fun r : ℝ => dil r (bd X)) 1 by unfold dil den; /-> ⊢ ContinuousAt (fun r => ((1 - ↑r) ^ 2 * det (bd X) + (1 - ↑r ^ 2) * ((bd X).1 + (bd X).2.2) + (1 + ↑r) ^ 2)⁻¹ • (sc ((1 - ↑r ^ 2) * (det (bd X) + 1) + (1 - ↑r) ^ 2 * ((bd X).1 + (bd X).2.2)) + (4 * ↑r) • bd X)) 1 -/ fun_prop (disch := simp)
  --> r : ℝ;  k : ‖↑r‖ < 1  ⊢ ∫ (a : R3), f (dil (↑r) (bd a)) ∂Pm (sc 1) = f (sc 1)
  simp only [norm_real, Real.norm_eq_abs] at k
  --> k : |r| < 1
  have k' (θ) : ‖circleMap 0 r θ‖ < 1 := by simpa
  have e (X) : Real.circleAverage (fun l => f (dil l (bd X))) 0 r = f (sc 1) := by
    rw [DiffContOnCl.circleAverage, dil_zero (bd_mem X)]
    --> ⊢ DiffContOnCl ℂ (fun l => f (dil l (bd X))) (Metric.ball 0 |r|)
    exact DifferentiableOn.diffContOnCl_ball (fun l h => ((d ((mem_closedBall_zero_iff.1 h).trans_lt k) X).comp l
      (f := (·, bd X)) (by fun_prop)).differentiableWithinAt) le_rfl
  have e' (θ) : ∫ X, f (dil (circleMap 0 r θ) (bd X)) ∂Pm (sc 1) = ∫ X, f (dil r (bd X)) ∂Pm (sc 1) := by
    have ⟨a, b⟩ := cov_dil (norm_exp_ofReal_mul_I θ) fun S => f (dil r S)
    --> a : ∀ᵐ (X : R3) ∂Pm (sc 1), den (cexp (↑θ * I)) (bd X) ≠ 0
    --> b : ∫ (X : R3), f (dil (↑r) (dil (cexp (↑θ * I)) (bd X))) ∂Pm (sc 1) = ∫ (X : R3), f (dil (↑r) (bd X)) ∂Pm (sc 1)
    exact (integral_congr_ae (a.mono fun X h => by simp [dil_dil h, circleMap])).trans b
  have := integral_congr_ae (μ := Pm (sc 1)) (.of_forall e)
  --> this : ∫ (a : R3), Real.circleAverage (fun l => f (dil l (bd a))) 0 r ∂Pm (sc 1) = ∫ (a : R3), f (sc 1) ∂Pm (sc 1)
  simp only [Real.circleAverage, intervalIntegral.integral_of_le Real.two_pi_pos.le] at this
  --> this : ∫ (a : R3), (2 * π)⁻¹ • ∫ (θ : ℝ) in Ioc 0 (2 * π), f (dil (circleMap 0 r θ) (bd a)) ∂volume ∂Pm (sc 1) = ∫ (a : R3), f (sc 1) ∂Pm (sc 1)
  rw [integral_smul, integral_integral_swap] at this
  --> this : (2 * π)⁻¹ • ∫ (y : ℝ) in Ioc 0 (2 * π), ∫ (x : R3), f (dil (circleMap 0 r y) (bd x)) ∂Pm (sc 1) ∂volume = ∫ (a : R3), f (sc 1) ∂Pm (sc 1)
  · simpa [e', Real.pi_pos.le, field]
  --> this : (2 * π)⁻¹ • ∫ (a : R3), … ∂Pm (sc 1) = ∫ (a : R3), f (sc 1) ∂Pm (sc 1)
  --> ⊢ Integrable (Function.uncurry fun a θ => f (dil (circleMap 0 r θ) (bd a))) ((Pm (sc 1)).prod (volume.restrict (Ioc 0 (2 * π))))
  · exact .of_bound (Continuous.aestronglyMeasurable <| continuous_iff_continuousAt.2 fun p => (d (k' p.2) p.1).continuousAt.comp
      (f := fun p : R3 × ℝ => (circleMap 0 r p.2, bd p.1)) (by fun_prop)) C (.of_forall fun p => (b (k' _) _).2)

theorem poisson (h : Bd f) (b : B ∈ Ω) : ∫ X, f (bd X) ∂Pm B = f (star B) := by
  have ⟨p, q⟩ := b
  --> p : 0 < B.2.2.re;  q : 0 < detRe B
  obtain ⟨a, b, c, a0, c0, e⟩ : ∃ a b c, 0 < a ∧ 0 < c ∧ B.1.re = a ^ 2 + b ^ 2 ∧ B.2.1.re = b * c ∧ B.2.2.re = c ^ 2 :=
    ⟨√(detRe B) / √B.2.2.re, B.2.1.re / √B.2.2.re, √B.2.2.re, by positivity, by positivity, by
      --> ⊢ B.1.re = (√(detRe B) / √B.2.2.re) ^ 2 + (B.2.1.re / √B.2.2.re) ^ 2 ∧ B.2.1.re = B.2.1.re / √B.2.2.re * √B.2.2.re ∧ B.2.2.re = √B.2.2.re ^ 2
      simp [p.le, q.le, field]; /-> ⊢ B.1.re * B.2.2.re = detRe B + B.2.1.re ^ 2 -/ simp [detRe]⟩
  obtain ⟨C, h⟩ := h
  --> C : ℝ;  h : ∀ Z ∈ Ωc, DifferentiableAt ℂ f Z ∧ ‖f Z‖ ≤ C
  rw [← cov_aff (B := sc 1) b (-B.1.im, -B.2.1.im, -B.2.2.im) a0 c0, mean (f := fun S => f (cong _ _ _ S + _))]
  --> ⊢ f ((cong ↑a ↑b ↑c) (sc 1) + bd (-B.1.im, -B.2.1.im, -B.2.2.im)) = f (star B)
  · congr 1
    --> ⊢ (cong ↑a ↑b ↑c) (sc 1) + bd (-B.1.im, -B.2.1.im, -B.2.2.im) = star B
    simp [Prod.ext_iff, Complex.ext_iff, cong, bd, e, sq]
  --> ⊢ Bd fun S => f ((cong ↑a ↑b ↑c) S + bd (-B.1.im, -B.2.1.im, -B.2.2.im))
  · refine ⟨C, fun Z z => (h _ fun s t => (z (a * s) (b * s + c * t)).trans_eq ?_).imp_left
      (·.comp Z ((cong (a : ℂ) b c).toContinuousLinearMap.differentiableAt.add_const _))⟩
    --> Z : V;  z : Z ∈ Ωc;  s t : ℝ
    --> ⊢ qf Z (a * s) (b * s + c * t) = qf ((cong ↑a ↑b ↑c) Z + bd (-B.1.im, -B.2.1.im, -B.2.2.im)) s t
    simp [qf, cong, bd, sq]; /-> ⊢ Z.1.re * (a * s * (a * s)) + 2 * Z.2.1.re * (a * s) * (b * s + c * t) + Z.2.2.re * ((b * s + c * t) * (b * s + c * t)) = (a * a * Z.1.re + 2 * a * b * Z.2.1.re + b * b * Z.2.2.re) * (s * s) + 2 * (a * c * Z.2.1.re + b * c * Z.2.2.re) * s * t + c * c * Z.2.2.re * (t * t) -/ ring
  --> ⊢ (cong ↑a ↑b ↑c) (sc 1) - bd (-B.1.im, -B.2.1.im, -B.2.2.im) = B
  · simp [Prod.ext_iff, Complex.ext_iff, cong, bd, e, sq]

end Bd

theorem Pm_prob (b : B ∈ Ω) : IsProbabilityMeasure (Pm B) := isProbabilityMeasure_iff_real.2 (by simpa using (Bd.const 1).poisson b)

end G12.An
end
end

section -- G12.An.Meas
/-! Compactly supported measures, and contours. -/

noncomputable section
namespace G12
open MeasureTheory Complex Filter Topology Set Base An

variable {α β : Type} [MetricSpace α] [SecondCountableTopology α] [MeasurableSpace α] [BorelSpace α]
  [MetricSpace β] [SecondCountableTopology β] [MeasurableSpace β] [BorelSpace β] {μ : Measure α} {K : Set α}
  {E : Type} [NormedAddCommGroup E] [NormedSpace ℂ E] [FiniteDimensional ℂ E]
  {w : α → ℂ} {γ : α → V} {f g : V → ℂ} {x y : Fnl} {S T : V} {h : V → V} {a b : ℂ}

structure An.Cpt (μ : Measure α) (K : Set α) [SecondCountableTopology α] [BorelSpace α] : Prop where
  fin : IsFiniteMeasure μ
  cpt : IsCompact K
  ae : ∀ᵐ a ∂μ, a ∈ K

theorem Meas.get (hx : Meas x) : ∃ μ, ∃ K : Set (ℂ × V), Cpt μ K ∧ (∀ p ∈ K, p.2 ∈ Ω) ∧ ∀ f, Holo f → x f = ∫ p, p.1 * f p.2 ∂μ :=
  have ⟨μ, K, a, b, c, d, e⟩ := hx
  ⟨μ, K, ⟨a, b, d⟩, c, e⟩

theorem Meas.congr (hx : Meas x) (h : ∀ f, Holo f → y f = x f) : Meas y := by simpa +contextual only [Meas, h] using hx

namespace An.Cpt
variable (c : Cpt μ K)
include c

theorem integrable {E : Type} [NormedAddCommGroup E] {f : α → E} (hf : ContinuousOn f K) : Integrable f μ :=
  have := c.fin
  integrable_of_compact c.cpt c.ae hf

theorem congr {E : Type} [NormedAddCommGroup E] [NormedSpace ℝ E] {f g : α → E} (e : ∀ a ∈ K, f a = g a) :
    ∫ a, f a ∂μ = ∫ a, g a ∂μ := integral_congr_ae (c.ae.mono e)

theorem prod {ν : Measure β} {L} (d : Cpt ν L) : Cpt (μ.prod ν) (K ×ˢ L) :=
  have := c.fin
  have := d.fin
  ⟨inferInstance, c.cpt.prod d.cpt, ae_mem_prod c.ae d.ae⟩

theorem meas (hw : ContinuousOn w K) (hγ : ContinuousOn γ K) (m : ∀ a ∈ K, γ a ∈ Ω) : Meas fun f => ∫ a, w a * f (γ a) ∂μ := by
  have := c.fin
  --> this : IsFiniteMeasure μ
  have a := (c.integrable (hw.prodMk hγ)).aemeasurable
  --> a : AEMeasurable (fun x => (w x, γ x)) μ
  have k := c.cpt.image_of_continuousOn (hw.prodMk hγ)
  --> k : IsCompact ((fun x => (w x, γ x)) '' K)
  have d : Cpt _ _ := ⟨inferInstance, k, (ae_map_iff a k.measurableSet).2 (c.ae.mono fun _ => mem_image_of_mem _)⟩
  --> d : Cpt (Measure.map (fun x => (w x, γ x)) μ) ((fun x => (w x, γ x)) '' K)
  exact ⟨_, _, d.fin, k, forall_mem_image.2 m, d.ae, fun f hf =>
    (integral_map a (d.integrable (continuousOn_fst.mul (hf.cont.comp continuousOn_snd (forall_mem_image.2 m)))).1).symm⟩

theorem diff (hf : Holo f) (hw : ContinuousOn w K) (hγ : ContinuousOn γ K) (u : E × V → V) {z}
    (hu : ∀ a ∈ K, u (z, γ a) ∈ Ω ∧ ContDiffAt ℂ 1 u (z, γ a)) : DifferentiableAt ℂ (fun z => ∫ a, w a * f (u (z, γ a)) ∂μ) z := by
  borelize E
  --> this✝¹ : MeasurableSpace E;  this✝ : BorelSpace E
  have k := c.cpt.image_of_continuousOn hγ
  --> k : IsCompact (γ '' K)
  obtain ⟨r, r0, d⟩ := Metric.nhds_basis_closedBall.eventually_iff.1 <| k.eventually_forall_of_forall_eventually (x₀ := z)
    (P := fun z T => DifferentiableAt ℂ (f ∘ u) (z, T)) <| forall_mem_image.2 fun a h => by
      --> a : α;  h : a ∈ K  ⊢ ∀ᶠ (z : E × V) in 𝓝 (z, γ a), DifferentiableAt ℂ (f ∘ u) (z.1, z.2)
      filter_upwards [(hu a h).2.eventually (by simp), (hu a h).2.continuousAt (isOpen_Ω.mem_nhds (hu a h).1)] with z a b
      --> hu : ∀ a ∈ K, u (z✝, γ a) ∈ Ω ∧ ContDiffAt ℂ 1 u (z✝, γ a);  h : a✝ ∈ K;  z : E × V
      --> a : ContDiffAt ℂ 1 u z;  b : z ∈ u ⁻¹' Ω
      exact (hf _ b).comp z (a.differentiableAt one_ne_zero)
  --> r : ℝ;  r0 : 0 < r
  --> d : ∀ ⦃x : E⦄, x ∈ Metric.closedBall z r → ∀ y ∈ γ '' K, DifferentiableAt ℂ (f ∘ u) (x, y)
  have o : ContinuousOn (f ∘ u) (_ ×ˢ _) := fun p h => (d h.1 _ h.2).continuousAt.continuousWithinAt
  --> o : ContinuousOn (f ∘ u) (Metric.closedBall z r ×ˢ (γ '' K))
  have := FiniteDimensional.proper ℂ E
  --> this : ProperSpace E
  obtain ⟨C, b⟩ := ((isCompact_closedBall z r).prod k).exists_bound_of_continuousOn o
  --> C : ℝ;  b : ∀ x ∈ Metric.closedBall z r ×ˢ (γ '' K), ‖(f ∘ u) x‖ ≤ C
  have s := @Metric.ball_subset_closedBall _ _ z r
  --> s : Metric.ball z r ⊆ Metric.closedBall z r
  have z0 := Metric.mem_ball_self (x := z) r0
  --> z0 : z ∈ Metric.ball z r
  have i (y) (h : y ∈ Metric.ball z r) := c.integrable (hw.mul (o.comp (continuousOn_const.prodMk hγ) fun a m => ⟨s h, a, m, rfl⟩))
  --> i : ∀ y ∈ Metric.ball z r, Integrable (w * (f ∘ u) ∘ fun x => (y, γ x)) μ
  refine (hasFDerivAt_integral_of_dominated_loc_of_lip' (F' := fun a => w a • fderiv ℂ (f ∘ u) (z, γ a) ∘L .inl ..)
    (Metric.ball_mem_nhds z r0) (fun y h => (i y h).1) (i z z0) ((c.integrable hw).1.smul ?_)
    (c.ae.mono fun a m y h => ?_) ((c.integrable hw).norm.mul_const ((C + C) / r)) (c.ae.mono fun a m => ?_)).2.differentiableAt
  --> ⊢ AEStronglyMeasurable (fun a => fderiv ℂ (f ∘ u) (z, γ a) ∘SL ContinuousLinearMap.inl ℂ E V) μ
  · have := (c.integrable hγ).aemeasurable
    --> this : AEMeasurable γ μ
    exact (continuous_id.clm_comp continuous_const).comp_aestronglyMeasurable
      ((measurable_fderiv ℂ (f ∘ u)).comp_aemeasurable (f := fun a => (z, γ a)) (by fun_prop)).aestronglyMeasurable
  --> a : α;  m : a ∈ K;  y : E;  h : y ∈ Metric.ball z r
  --> ⊢ ‖(w * (f ∘ u) ∘ fun x => (y, γ x)) a - (w * (f ∘ u) ∘ fun x => (z, γ x)) a‖ ≤ ‖w a‖ * ((C + C) / r) * ‖y - z‖
  · replace m := mem_image_of_mem γ m
    --> m : γ a ∈ γ '' K
    have := dist_le_div_mul_dist_of_mapsTo_ball (f := fun y => f (u (y, γ a)))
      (fun y h => ((d (s h) _ m).comp y (f := (·, γ a)) (by fun_prop)).differentiableWithinAt)
      (fun y h => (dist_le_norm_add_norm ..).trans (add_le_add (b (y, _) ⟨s h, m⟩) (b (z, _) ⟨s z0, m⟩))) h
    --> this : dist (f (u (y, γ a))) (f (u (z, γ a))) ≤ (C + C) / r * dist y z
    simpa [← mul_sub, mul_assoc, dist_eq_norm] using mul_le_mul_of_nonneg_left this (norm_nonneg (w a))
  --> a : α;  m : a ∈ K
  --> ⊢ HasFDerivAt (fun x => (w * (f ∘ u) ∘ fun x_1 => (x, γ x_1)) a) (w a • fderiv ℂ (f ∘ u) (z, γ a) ∘SL ContinuousLinearMap.inl ℂ E V) z
  · exact ((d (s z0) _ ⟨a, m, rfl⟩).hasFDerivAt.comp z (hasFDerivAt_prodMk_left z _)).const_mul (w a)

theorem holo (hf : Holo f) (hw : ContinuousOn w K) (hγ : ContinuousOn γ K) (m : ∀ a ∈ K, γ a ∈ Ωc) :
    Holo fun S => ∫ a, w a * f (S + γ a) ∂μ :=
  fun S s => c.diff hf hw hγ (fun p => p.1 + p.2) fun a h => ⟨add_cl s (m a h), by fun_prop⟩

theorem conv (hx : Meas x) (hw : ContinuousOn w K) (hγ : ContinuousOn γ K) (m : ∀ a ∈ K, γ a ∈ Ωc) :
    Meas (fun f => x fun S => ∫ a, w a * f (S + γ a) ∂μ) ∧
      ∀ f, Holo f → x (fun S => ∫ a, w a * f (S + γ a) ∂μ) = ∫ a, w a * x (fun S => f (S + γ a)) ∂μ := by
  obtain ⟨ν, L, d, n, e⟩ := hx.get
  --> ν : Measure (ℂ × V);  L : Set (ℂ × V);  d : Cpt ν L;  n : ∀ p ∈ L, p.2 ∈ Ω
  --> e : ∀ (f : V → ℂ), Holo f → x f = ∫ (p : ℂ × V), p.1 * f p.2 ∂ν
  have := c.fin
  --> this : IsFiniteMeasure μ
  have := d.fin
  --> this : IsFiniteMeasure ν
  have a : ContinuousOn (fun p => p.1.1 * w p.2) (L ×ˢ K) := continuousOn_fst.fst.mul (hw.comp continuousOn_snd fun _ h => h.2)
  have b : ContinuousOn (fun p => p.1.2 + γ p.2) (L ×ˢ K) := continuousOn_fst.snd.add (hγ.comp continuousOn_snd fun _ h => h.2)
  have k (p) (h : p ∈ L ×ˢ K) := add_cl (n _ h.1) (m _ h.2)
  --> k : ∀ p ∈ L ×ˢ K, p.1.2 + γ p.2 ∈ Ω
  have i {f} (hf : Holo f) := (d.prod c).integrable (a.mul (hf.cont.comp b k))
  --> i : ∀ {f : V → ℂ}, Holo f → Integrable ((fun p => p.1.1 * w p.2) * f ∘ fun p => p.1.2 + γ p.2) (ν.prod μ)
  have e {f} (hf : Holo f) := e _ (c.holo hf hw hγ m)
  --> e : ∀ {f : V → ℂ}, Holo f → (x fun S => ∫ (a : α), w a * f (S + γ a) ∂μ) = ∫ (p : ℂ × V), p.1 * ∫ (a : α), w a * f (p.2 + γ a) ∂μ ∂ν
  simp only [← integral_const_mul, ← mul_assoc] at e
  --> e : ∀ {f : V → ℂ}, Holo f → … = ∫ (p : ℂ × V), ∫ (a : α), p.1 * w a * f (p.2 + γ a) ∂μ ∂ν
  refine ⟨((d.prod c).meas a b k).congr fun f hf => (e hf).trans (integral_prod _ (i hf)).symm, fun f hf => ?_⟩
  --> f : V → ℂ;  hf : Holo f
  rw [e hf, integral_integral_swap (i hf)]
  --> ⊢ ∫ (y : α), ∫ (x : ℂ × V), x.1 * w y * f (x.2 + γ y) ∂ν ∂μ = ∫ (a : α), w a * x fun S => f (S + γ a) ∂μ
  refine c.congr fun a h => ?_
  --> a : α;  h : a ∈ K  ⊢ ∫ (x : ℂ × V), x.1 * w a * f (x.2 + γ a) ∂ν = w a * x fun S => f (S + γ a)
  rw [‹∀ f, Holo f → x f = _› _ (hf.comp (self_id.add (m a h))), ← integral_const_mul]
  --> ⊢ ∫ (x : ℂ × V), x.1 * w a * f (x.2 + γ a) ∂ν = ∫ (a_1 : ℂ × V), w a * (a_1.1 * (fun S => f (S + γ a)) a_1.2) ∂ν
  exact d.congr fun _ _ => by ring

end An.Cpt

theorem An.cpt_pot : Cpt pot (Icc (-2) 2) := ⟨inferInstance, isCompact_Icc, ae_pot⟩
theorem An.cpt_rung : Cpt rung box := ⟨inferInstance, isCompact_box, ae_rung⟩
theorem An.cpt_Ioc (a b : ℝ) : Cpt (volume.restrict (Ioc a b)) (Icc a b) :=
  ⟨inferInstance, isCompact_Icc, (ae_restrict_mem measurableSet_Ioc).mono Ioc_subset_Icc_self⟩
theorem An.holo_const (c : ℂ) : Holo fun _ => c := fun _ _ => differentiableAt_const c
theorem Holo.add (a : Holo f) (b : Holo g) : Holo fun S => f S + g S := fun S s => (a S s).add (b S s)
theorem Holo.sub (a : Holo f) (b : Holo g) : Holo fun S => f S - g S := fun S s => (a S s).sub (b S s)
theorem Holo.mul (a : Holo f) (b : Holo g) : Holo fun S => f S * g S := fun S s => (a S s).mul (b S s)

theorem An.seg_def (a b f) : seg a b f = fun S => ∫ θ in Ioc (0 : ℝ) 1, (b - a) / (4 * I) * f (S + (a + θ * (b - a), 0, 0)) := by
  ext S
  --> S : V  ⊢ seg a b f S = ∫ (θ : ℝ) in Ioc 0 1, (b - a) / (4 * I) * f (S + (a + ↑θ * (b - a), 0, 0))
  rw [seg, integral_const_mul, intervalIntegral.integral_of_le zero_le_one]

theorem An.seg_re (ha : 0 ≤ a.re) (hb : 0 ≤ b.re) {θ : ℝ} (h : θ ∈ Icc 0 1) : 0 ≤ (a + θ * (b - a)).re := by
  simp; /-> ⊢ 0 ≤ a.re + θ * (b.re - a.re) -/ nlinarith [h.1, h.2]

theorem Holo.seg (hf : Holo f) (ha : 0 ≤ a.re) (hb : 0 ≤ b.re) : Holo (seg a b f) := by
  rw [seg_def]
  --> ⊢ Holo fun S => ∫ (θ : ℝ) in Ioc 0 1, (b - a) / (4 * I) * f (S + (a + ↑θ * (b - a), 0, 0))
  exact (cpt_Ioc 0 1).holo hf (by fun_prop) (by fun_prop) fun _ h => diag_mem (seg_re ha hb h)

namespace Meas

theorem curve {w : ℝ → ℂ} {γ : ℝ → V} (hw : Continuous w) (hγ : Continuous γ) (h : ∀ θ, γ θ ∈ Ω) :
    Meas fun f => ∫ θ in 0..2 * Real.pi, w θ * f (γ θ) :=
  ((cpt_Ioc ..).meas hw.continuousOn hγ.continuousOn fun _ _ => h _).congr fun _ _ => intervalIntegral.integral_of_le Real.two_pi_pos.le

theorem dirac (s : S ∈ Ω) : Meas fun f => f S := by
  simpa using cpt_pot.meas (w := fun _ => 1) continuousOn_const continuousOn_const fun _ _ => s

theorem add (hx : Meas x) (hy : Meas y) : Meas fun f => x f + y f := by
  obtain ⟨μ, K, c, m, e⟩ := hx.get
  --> μ : Measure (ℂ × V);  K : Set (ℂ × V);  c : Cpt μ K;  m : ∀ p ∈ K, p.2 ∈ Ω
  --> e : ∀ (f : V → ℂ), Holo f → x f = ∫ (p : ℂ × V), p.1 * f p.2 ∂μ
  obtain ⟨ν, L, d, n, e'⟩ := hy.get
  --> ν : Measure (ℂ × V);  L : Set (ℂ × V);  d : Cpt ν L;  n : ∀ p ∈ L, p.2 ∈ Ω
  --> e' : ∀ (f : V → ℂ), Holo f → y f = ∫ (p : ℂ × V), p.1 * f p.2 ∂ν
  have := c.fin
  --> this : IsFiniteMeasure μ
  have := d.fin
  --> this : IsFiniteMeasure ν
  refine ⟨μ + ν, K ∪ L, inferInstance, c.cpt.union d.cpt, fun p h => h.elim (m p) (n p),
    ae_add_measure_iff.2 ⟨c.ae.mono fun _ => .inl, d.ae.mono fun _ => .inr⟩, fun f hf => ?_⟩
  --> f : V → ℂ;  hf : Holo f  ⊢ (fun f => x f + y f) f = ∫ (p : ℂ × V), p.1 * f p.2 ∂(μ + ν)
  simp only [e f hf, e' f hf]
  --> ⊢ ∫ (p : ℂ × V), p.1 * f p.2 ∂μ + ∫ (p : ℂ × V), p.1 * f p.2 ∂ν = ∫ (p : ℂ × V), p.1 * f p.2 ∂(μ + ν)
  exact (integral_add_measure (c.integrable (continuousOn_fst.mul (hf.cont.comp continuousOn_snd m)))
    (d.integrable (continuousOn_fst.mul (hf.cont.comp continuousOn_snd n)))).symm

theorem sum {ι : Type} {s : Finset ι} {x : ι → Fnl} (h : ∀ i ∈ s, Meas (x i)) : Meas fun f => ∑ i ∈ s, x i f :=
  Finset.sum_fn s x ▸ Finset.sum_induction x Meas (fun _ _ => add) ⟨0, ∅, inferInstance, by simp⟩ h

variable (hx : Meas x)
include hx

theorem smul (c : ℂ) : Meas fun f => c * x f := by
  obtain ⟨μ, K, d, m, e⟩ := hx.get
  --> μ : Measure (ℂ × V);  K : Set (ℂ × V);  d : Cpt μ K;  m : ∀ p ∈ K, p.2 ∈ Ω
  --> e : ∀ (f : V → ℂ), Holo f → x f = ∫ (p : ℂ × V), p.1 * f p.2 ∂μ
  exact (d.meas (w := fun p => c * p.1) (by fun_prop) continuousOn_snd m).congr fun f hf => by
    --> f : V → ℂ;  hf : Holo f  ⊢ c * x f = ∫ (a : ℂ × V), c * a.1 * f a.2 ∂μ
    simp only [e f hf, mul_assoc, integral_const_mul]

theorem sub (hy : Meas y) : Meas fun f => x f - y f := (hx.add (hy.smul (-1))).congr fun _ _ => by ring

theorem comp (s : Self h) : Meas fun f => x fun S => f (h S) := by
  obtain ⟨μ, K, c, m, e⟩ := hx.get
  --> μ : Measure (ℂ × V);  K : Set (ℂ × V);  c : Cpt μ K;  m : ∀ p ∈ K, p.2 ∈ Ω
  --> e : ∀ (f : V → ℂ), Holo f → x f = ∫ (p : ℂ × V), p.1 * f p.2 ∂μ
  exact (c.meas continuousOn_fst (s.cont.comp continuousOn_snd m) fun a k => (s _ (m a k)).1).congr fun f hf => e _ (hf.comp s)

theorem seg (ha : 0 ≤ a.re) (hb : 0 ≤ b.re) : Meas fun f => x (seg a b f) := by
  simp only [seg_def]
  --> ⊢ Meas fun f => x fun S => ∫ (θ : ℝ) in Ioc 0 1, (b - a) / (4 * I) * f (S + (a + ↑θ * (b - a), 0, 0))
  exact ((cpt_Ioc 0 1).conv hx (by fun_prop) (by fun_prop) fun _ h => diag_mem (seg_re ha hb h)).1

theorem eqOn (hf : Holo f) (k : ∀ S ∈ Ω, g S = f S) : x g = x f := by
  obtain ⟨μ, K, c, m, e⟩ := hx.get
  --> μ : Measure (ℂ × V);  K : Set (ℂ × V);  c : Cpt μ K;  m : ∀ p ∈ K, p.2 ∈ Ω
  --> e : ∀ (f : V → ℂ), Holo f → x f = ∫ (p : ℂ × V), p.1 * f p.2 ∂μ
  rw [e f hf, e g (hf.congr k)]
  --> ⊢ ∫ (p : ℂ × V), p.1 * g p.2 ∂μ = ∫ (p : ℂ × V), p.1 * f p.2 ∂μ
  exact c.congr fun a h => by rw [k _ (m a h)]

theorem map_add (hf : Holo f) (hg : Holo g) : x (fun S => f S + g S) = x f + x g := by
  obtain ⟨μ, K, c, m, e⟩ := hx.get
  --> μ : Measure (ℂ × V);  K : Set (ℂ × V);  c : Cpt μ K;  m : ∀ p ∈ K, p.2 ∈ Ω
  --> e : ∀ (f : V → ℂ), Holo f → x f = ∫ (p : ℂ × V), p.1 * f p.2 ∂μ
  have i {f} (hf : Holo f) := c.integrable (continuousOn_fst.mul (hf.cont.comp continuousOn_snd m))
  --> i : ∀ {f : V → ℂ}, Holo f → Integrable (Prod.fst * f ∘ Prod.snd) μ
  simp only [e, hf, hg, hf.add, mul_add]
  --> ⊢ ∫ (p : ℂ × V), p.1 * f p.2 + p.1 * g p.2 ∂μ = ∫ (p : ℂ × V), p.1 * f p.2 ∂μ + ∫ (p : ℂ × V), p.1 * g p.2 ∂μ
  exact integral_add (i hf) (i hg)

theorem map_mul (hf : Holo f) (a : ℂ) : x (fun S => a * f S) = a * x f := by
  obtain ⟨μ, K, c, m, e⟩ := hx.get
  --> μ : Measure (ℂ × V);  K : Set (ℂ × V);  c : Cpt μ K;  m : ∀ p ∈ K, p.2 ∈ Ω
  --> e : ∀ (f : V → ℂ), Holo f → x f = ∫ (p : ℂ × V), p.1 * f p.2 ∂μ
  simp only [e, hf, (holo_const a).mul, mul_left_comm _ a, integral_const_mul]

theorem map_sub (hf : Holo f) (hg : Holo g) : x (fun S => f S - g S) = x f - x g := by
  simp [eq_sub_iff_add_eq, ← hx.map_add (hf.sub hg) hg]

theorem map_const (a : ℂ) : x (fun _ => a) = a * x fun _ => 1 := by simp [← hx.map_mul (holo_const 1)]

theorem bound : ∃ C, ∀ f R, Holo f → (∀ S ∈ Ω, ‖f S‖ ≤ R) → ‖x f‖ ≤ C * R := by
  obtain ⟨μ, K, c, m, e⟩ := hx.get
  --> μ : Measure (ℂ × V);  K : Set (ℂ × V);  c : Cpt μ K;  m : ∀ p ∈ K, p.2 ∈ Ω
  --> e : ∀ (f : V → ℂ), Holo f → x f = ∫ (p : ℂ × V), p.1 * f p.2 ∂μ
  refine ⟨∫ p, ‖p.1‖ ∂μ, fun f R hf b => ?_⟩
  --> f : V → ℂ;  R : ℝ;  hf : Holo f;  b : ∀ S ∈ Ω, ‖f S‖ ≤ R  ⊢ ‖x f‖ ≤ (∫ (p : ℂ × V), ‖p.1‖ ∂μ) * R
  rw [e f hf, ← integral_mul_const]
  --> ⊢ ‖∫ (p : ℂ × V), p.1 * f p.2 ∂μ‖ ≤ ∫ (a : ℂ × V), ‖a.1‖ * R ∂μ
  exact norm_integral_le_of_norm_le (c.integrable (by fun_prop)) (c.ae.mono fun p h => by grw [norm_mul, b _ (m p h)])

theorem diff (hf : Holo f) (u : E × V → V) {s : Set E} (hu : ∀ z ∈ s, ∀ T ∈ Ω, u (z, T) ∈ Ω ∧ ContDiffAt ℂ 1 u (z, T)) :
    DifferentiableOn ℂ (fun z => x fun T => f (u (z, T))) s := by
  obtain ⟨μ, K, c, m, e⟩ := hx.get
  --> μ : Measure (ℂ × V);  K : Set (ℂ × V);  c : Cpt μ K;  m : ∀ p ∈ K, p.2 ∈ Ω
  --> e : ∀ (f : V → ℂ), Holo f → x f = ∫ (p : ℂ × V), p.1 * f p.2 ∂μ
  exact .congr (fun z k => (c.diff hf continuousOn_fst continuousOn_snd u fun p h => hu z k _ (m p h)).differentiableWithinAt)
    fun z k => e _ (hf.comp fun T t => (hu z k T t).imp_right fun a =>
      (a.differentiableAt one_ne_zero).comp T (f := (z, ·)) (by fun_prop))

theorem holo (hf : Holo f) : Holo fun S => x fun T => f (S + T) := fun S s =>
  (hx.diff hf (fun p => p.1 + p.2) fun _ s _ t => ⟨add_cl s (cl t), by fun_prop⟩).differentiableAt (isOpen_Ω.mem_nhds s)

theorem comm (hy : Meas y) (hf : Holo f) : x (fun S => y fun T => f (S + T)) = y fun T => x fun S => f (T + S) := by
  obtain ⟨μ, K, c, m, e⟩ := hy.get
  --> μ : Measure (ℂ × V);  K : Set (ℂ × V);  c : Cpt μ K;  m : ∀ p ∈ K, p.2 ∈ Ω
  --> e : ∀ (f : V → ℂ), Holo f → y f = ∫ (p : ℂ × V), p.1 * f p.2 ∂μ
  have m p h := cl (m p h)
  --> m : ∀ p ∈ K, p.2 ∈ Ωc
  rw [e _ (hx.holo hf), hx.eqOn (c.holo hf continuousOn_fst continuousOn_snd m), (c.conv hx continuousOn_fst continuousOn_snd m).2 f hf]
  --> ⊢ ∫ (a : ℂ × V), a.1 * x fun S => f (S + a.2) ∂μ = ∫ (p : ℂ × V), p.1 * x fun T => f (p.2 + T) ∂μ
  · simp only [add_comm]
  --> ⊢ ∀ S ∈ Ω, (y fun T => f (S + T)) = ∫ (a : ℂ × V), a.1 * f (S + a.2) ∂μ
  · exact fun S s => by simp only [add_comm S, e _ (hf.comp (self_id.add (cl s)))]

end Meas

theorem cross_comm (k : ℕ) (hx : Meas x) (hy : Meas y) : cross k x y = cross k y x := by
  have L := holo_logdet
  --> L : Holo logdet
  have D := (holo_const (if k = 0 then 1 else 0)).mul L
  --> D : Holo fun S => (if k = 0 then 1 else 0) * logdet S
  have g := hy.comp (self_G k)
  --> g : Meas fun f => y fun S => f (G k S)
  have a := (hx.holo L).comp (self_G k)
  --> a : Holo fun S => x fun T => logdet (G k S + T)
  have b := (holo_const (y fun _ => 1)).mul D
  --> b : Holo fun S => (y fun x => 1) * ((if k = 0 then 1 else 0) * logdet S)
  simp only [cross, ← boole_mul _ (logdet _)]
  --> ⊢ (x fun S => y fun T => logdet (S + G k T) - (if k = 0 then 1 else 0) * logdet S) = y fun S => x fun T => logdet (S + G k T) - (if k = 0 then 1 else 0) * logdet S
  rw [hx.eqOn ((g.holo L).sub b), hx.map_sub (g.holo L) b, hx.comm g L, hx.map_mul D, mul_comm, ← hy.map_const,
    ← hy.map_sub a (holo_const _)]
  --> ⊢ (y fun S => (x fun T => logdet (G k S + T)) - x fun S => (if k = 0 then 1 else 0) * logdet S) = …
  · refine (hy.eqOn (a.sub (holo_const _)) fun T t => ?_).symm
    --> T : V;  t : T ∈ Ω
    --> ⊢ (x fun T_1 => logdet (T + G k T_1) - (if k = 0 then 1 else 0) * logdet T) = (x fun T_1 => logdet (G k T + T_1)) - …
    have a := L.comp (self_id.add (cl (G_mem k t)))
    --> a : Holo fun S => logdet (S + G k T)
    simp only [add_comm (G k T), ← hx.map_sub a D]
    --> ⊢ … = x fun S => logdet (S + G k T) - (if k = 0 then 1 else 0) * logdet S
    exact hx.eqOn (a.sub D) fun S s => by rw [logdet_comm k s t]; /-> S : V;  s : S ∈ Ω  ⊢ logdet (T + G k S) - (if k = 0 then 1 else 0) * logdet T = logdet (T + G k S) + (if k = 0 then 1 else 0) * (logdet S - logdet T) - (if k = 0 then 1 else 0) * logdet S -/ ring
  --> ⊢ ∀ S ∈ Ω, (y …) = (y fun S_1 => (fun T => logdet (S + T)) (G k S_1)) - (y fun x => 1) * ((if k = 0 then 1 else 0) * logdet S)
  · intro S s
    --> S : V;  s : S ∈ Ω
    simp only [add_comm S]
    --> ⊢ (y fun T => logdet (G k T + S) - (if k = 0 then 1 else 0) * logdet S) = (y fun S_1 => logdet (G k S_1 + S)) - …
    rw [hy.map_sub (L.comp ((self_G k).add (cl s))) (holo_const _), hy.map_const, mul_comm]

theorem An.exists_prim {g : ℂ → ℂ} (hg : ∀ z : ℂ, 0 ≤ z.re → DifferentiableAt ℂ g z) : ∃ Φ : ℂ → ℂ, ∀ (γ : ℂ → ℂ) (a b : ℝ), a ≤ b →
    Differentiable ℂ γ → (∀ θ ∈ Icc a b, 0 ≤ (γ θ).re) → ∫ θ in a..b, deriv γ θ * g (γ θ) = Φ (γ b) - Φ (γ a) := by
  have d : DifferentiableOn ℂ g {z | 0 ≤ z.re} := fun z h => (hg z h).differentiableWithinAt
  obtain ⟨Φ, p⟩ := (convex_halfSpace_re_ge 0).exists_forall_hasDerivWithinAt d
  --> Φ : ℂ → ℂ;  p : ∀ a ∈ {c | 0 ≤ c.re}, HasDerivWithinAt Φ (g a) {c | 0 ≤ c.re} a
  refine ⟨Φ, fun γ a b l c m => ?_⟩
  --> γ : ℂ → ℂ;  a b : ℝ;  l : a ≤ b;  c : Differentiable ℂ γ;  m : ∀ θ ∈ Icc a b, 0 ≤ (γ ↑θ).re
  have k (θ) (h : θ ∈ Icc a b) := (p _ (m θ h)).scomp θ (s := Icc a b) (t' := {z | 0 ≤ re z}) (c θ).hasDerivAt.comp_ofReal.hasDerivWithinAt m
  --> k : ∀ θ ∈ Icc a b, HasDerivWithinAt (Φ ∘ fun y => γ ↑y) (deriv γ ↑θ • g (γ ↑θ)) (Icc a b) θ
  have := c.continuous
  --> this : Continuous γ
  have := c.contDiff.continuous_deriv le_rfl
  --> this : Continuous (deriv γ)
  exact intervalIntegral.integral_eq_sub_of_hasDerivAt_of_le l (fun θ h => (k θ h).continuousWithinAt)
    (fun θ h => (k θ ⟨h.1.le, h.2.le⟩).hasDerivAt (Icc_mem_nhds h.1 h.2))
    (ContinuousOn.intervalIntegrable_of_Icc l (.mul (by fun_prop) (d.continuousOn.comp (by fun_prop) m)))

theorem seg_eq (hf : Holo f) (h : S ∈ Ω) (ha : 0 ≤ a.re) (hb : 0 ≤ b.re) : seg a b f S = seg 0 b f S - seg 0 a f S := by
  obtain ⟨Φ, p⟩ := exists_prim (g := fun z => f (S + (z, 0, 0))) fun z k => (hf _ (add_cl h (diag_mem k))).comp z (by fun_prop)
  --> Φ : ℂ → ℂ
  --> p : ∀ (γ : ℂ → ℂ) (a b : ℝ), a ≤ b → Differentiable ℂ γ → (∀ θ ∈ Icc a b, 0 ≤ (γ ↑θ).re) → ∫ (θ : ℝ) in a..b, deriv γ ↑θ * f (S + (γ ↑θ, 0, 0)) = Φ (γ ↑b) - Φ (γ ↑a)
  have e {a b : ℂ} (ha : 0 ≤ a.re) (hb : 0 ≤ b.re) : seg a b f S = (Φ b - Φ a) / (4 * I) := by
    simpa [seg, div_mul_eq_mul_div] using p (fun θ => a + θ * (b - a)) 0 1 zero_le_one (by fun_prop) fun _ => seg_re ha hb
  simp [e, ha, hb, ← sub_div]

end G12
end
end

section -- G12.An.Hardy
/-! The Gram sum bounds a functional on the Hardy space. -/

noncomputable section
namespace G12.An
open MeasureTheory Complex Filter Topology Set ComplexConjugate
variable {S T Z B : V} {f g : V → ℂ} {x : Fnl}

theorem szego_ne (S) : szego S ≠ 0 := exp_ne_zero _

theorem szego_star (s : S ∈ Ω) : conj (szego S) = szego (star S) := by
  have e {z : ℂ} (h : 0 < z.re) := log_conj z (slitPlane_arg_ne_pi (.inl h))
  --> e : ∀ {z : ℂ}, 0 < z.re → log ((starRingEnd ℂ) z) = (starRingEnd ℂ) (log z)
  simp only [szego, logdet, ← exp_conj, map_mul, map_add, ← e s.1, ← e (schur_pos s)]
  --> ⊢ cexp ((starRingEnd ℂ) (-3 / 2) * (log ((starRingEnd ℂ) (schur S)) + log ((starRingEnd ℂ) S.2.2))) = cexp (-3 / 2 * (log (schur (star S)) + log (star S).2.2))
  simp [schur, map_ofNat]

theorem norm_szego (s : S ∈ Ω) : ‖szego S‖ ^ 2 = (‖det S‖ ^ 3)⁻¹ := by
  rw [← norm_pow, ← norm_pow, ← norm_inv, ← exp_logdet s, szego, ← exp_nat_mul, ← exp_nat_mul, ← exp_neg]
  --> ⊢ ‖cexp (↑2 * (-3 / 2 * logdet S))‖ = ‖cexp (-(↑3 * logdet S))‖
  ring_nf

theorem szego_real (b : B ∈ Ω) : szego (star B + B) = (8 * √(detRe B) ^ 3 : ℝ)⁻¹ := by
  have ⟨p, q⟩ := b
  --> p : 0 < B.2.2.re;  q : 0 < detRe B
  have e {x : ℝ} (h : 0 < x) := (ofReal_log h.le).symm
  --> e : ∀ {x : ℝ}, 0 < x → log ↑x = ↑(Real.log x)
  rw [szego, logdet, show schur _ = ((2 * √(detRe B)) ^ 2 / (2 * B.2.2.re) : ℝ) by
    rw [mul_pow, Real.sq_sqrt q.le]; simp [schur, add_comm (conj _), add_conj, detRe]; /-> ⊢ 2 * ↑B.1.re - (2 * ↑B.2.1.re) ^ 2 / (2 * ↑B.2.2.re) = 2 ^ 2 * (↑B.1.re * ↑B.2.2.re - ↑B.2.1.re ^ 2) / (2 * ↑B.2.2.re) -/ field [ofReal_ne_zero.2 p.ne'],
    show (star B + B).2.2 = _ from (add_comm ..).trans (add_conj _), e, e, ← ofReal_add, Real.log_div, sub_add_cancel, Real.log_pow]
  --> ⊢ cexp (-3 / 2 * ↑(↑2 * Real.log (2 * √(detRe B)))) = ↑(8 * √(detRe B) ^ 3)⁻¹
  · rw [show ∀ x : ℝ, -3 / 2 * (((2 : ℕ) * x : ℝ) : ℂ) = -((3 : ℕ) * x) by simp [field], exp_neg, exp_nat_mul, ← ofReal_exp,
      Real.exp_log (by positivity)]
    --> ⊢ (↑(2 * √(detRe B)) ^ 3)⁻¹ = ↑(8 * √(detRe B) ^ 3)⁻¹
    push_cast; /-> ⊢ ((2 * ↑√(detRe B)) ^ 3)⁻¹ = (8 * ↑√(detRe B) ^ 3)⁻¹ -/ ring
  --> ⊢ (2 * √(detRe B)) ^ 2 ≠ 0
  all_goals positivity

theorem pois_eq (b : B ∈ Ω) (X) : (pois B X : ℂ) = szego (bd X + B) * conj (szego (bd X + B)) / szego (star B + B) / (8 * Real.pi ^ 2) := by
  rw [mul_conj, ← Complex.sq_norm, norm_szego (cl_add (bd_mem X) b), szego_real b, pois]
  --> ⊢ ↑((√(detRe B) / ‖det (bd X + B)‖) ^ 3 / Real.pi ^ 2) = ↑(‖det (bd X + B)‖ ^ 3)⁻¹ / ↑(8 * √(detRe B) ^ 3)⁻¹ / (8 * ↑Real.pi ^ 2)
  simp [field]

def rat (B T Z : V) := szego (Z + T) * (szego (Z + B))⁻¹

theorem rat_le {K : Set V} (hK : IsCompact K) (s : K ⊆ Ω) (b : B ∈ Ω) : ∃ C, ∀ T ∈ K, ∀ Z ∈ Ωc, ‖rat B T Z‖ ≤ C :=
  have ⟨C, h⟩ := logdet_sub hK s b
  ⟨(‖(-3 / 2 : ℂ)‖ * C).exp, fun T t Z z => by
    --> ⊢ ‖rat B T Z‖ ≤ Real.exp (‖-3 / 2‖ * C)
    grw [rat, ← div_eq_mul_inv, szego, szego, ← exp_sub, ← mul_sub, norm_exp_le_exp_norm, norm_mul, h T t Z z]⟩

theorem szego_diff (z : Z ∈ Ωc) (t : T ∈ Ω) : DifferentiableAt ℂ (fun Z => szego (Z + T)) Z :=
  (differentiableAt_comp_add_right T).2 (holo_szego _ (cl_add z t))

theorem bd_rat (b : B ∈ Ω) (t : T ∈ Ω) : Bd (rat B T) :=
  (rat_le isCompact_singleton (singleton_subset_iff.2 t) b).imp fun _ h Z z =>
    ⟨(szego_diff z t).mul ((szego_diff z b).inv (szego_ne _)), h T rfl Z z⟩

theorem Bd.reproduce (h : Bd g) (b : B ∈ Ω) (s : S ∈ Ω) :
    szego (S + B) * g S = szego (star B + B) * ∫ X, g (bd X) * conj (rat B (star S) (bd X)) ∂Pm B := by
  have := ((Bd.const (szego (star (star S) + star S))).mul (h.mul (bd_rat (star_Ω s) b))).poisson (star_Ω s)
  --> this : ∫ (X : R3), szego (star (star S) + star S) * (g (bd X) * rat (star S) B (bd X)) ∂Pm (star S) = szego (star (star S) + star S) * (g (star (star S)) * rat (star S) B (star (star S)))
  rw [← integral_const_mul]
  --> ⊢ szego (S + B) * g S = ∫ (a : R3), szego (star B + B) * (g (bd a) * (starRingEnd ℂ) (rat B (star S) (bd a))) ∂Pm B
  rw [integral_Pm] at this ⊢
  --> this : ∫ (X : R3), ↑(pois (star S) X) * (szego (star (star S) + star S) * (g (bd X) * rat (star S) B (bd X))) = …
  --> ⊢ szego (S + B) * g S = ∫ (X : R3), ↑(pois B X) * (szego (star B + B) * (g (bd X) * (starRingEnd ℂ) (rat B (star S) (bd X))))
  convert this.symm using 1
  --> ⊢ szego (S + B) * g S = szego (star (star S) + star S) * (g (star (star S)) * rat (star S) B (star (star S)))
  · simp only [rat, star_star]; /-> ⊢ szego (S + B) * g S = szego (S + star S) * (g S * (szego (S + B) * (szego (S + star S))⁻¹)) -/ field [szego_ne]
  --> ⊢ … = ∫ (X : R3), ↑(pois (star S) X) * (szego (star (star S) + star S) * (g (bd X) * rat (star S) B (bd X)))
  · congr 1 with X
    --> X : R3
    --> ⊢ ↑(pois B X) * (szego (star B + B) * (g (bd X) * (starRingEnd ℂ) (rat B (star S) (bd X)))) = ↑(pois (star S) X) * (szego (star (star S) + star S) * (g (bd X) * rat (star S) B (bd X)))
    simp only [pois_eq b, pois_eq (star_Ω s), rat, map_mul, map_inv₀]
    field [szego_ne, (map_ne_zero conj).2 (szego_ne (bd X + B))]

theorem riesz (hx : Meas x) (b : B ∈ Ω) : ∃ k, Bd k ∧ gram B x = x (fun S => psi B S * (szego (S + B) * k S)) ∧
    ∀ g, Bd g → x (fun S => psi B S * (szego (S + B) * g S)) = szego (star B + B) * ∫ X, g (bd X) * conj (k (bd X)) ∂Pm B := by
  obtain ⟨μ, K, c, m, e⟩ := hx.get
  --> μ : Measure (ℂ × V);  K : Set (ℂ × V);  c : Cpt μ K;  m : ∀ p ∈ K, p.2 ∈ Ω
  --> e : ∀ (f : V → ℂ), Holo f → x f = ∫ (p : ℂ × V), p.1 * f p.2 ∂μ
  have := c.fin
  --> this : IsFiniteMeasure μ
  have := Pm_prob b
  --> this : IsProbabilityMeasure (Pm B)
  have p : Differentiable ℂ (psi B) := by unfold psi; /-> ⊢ Differentiable ℂ fun S => det (S + B) * det (S + lift B) -/ fun_prop
  have w : Continuous fun p : ℂ × V => p.1 * psi B p.2 := continuous_fst.mul p.continuous.snd'
  have w' := continuous_conj.comp' w
  --> w' : Continuous fun x => (starRingEnd ℂ) (x.1 * psi B x.2)
  have n p h := star_Ω (m p h)
  --> n : ∀ p ∈ K, star p.2 ∈ Ω
  obtain ⟨C, r⟩ := rat_le (c.cpt.image continuous_snd.star) (image_subset_iff.2 n) b
  --> C : ℝ;  r : ∀ T ∈ (fun x => star x.2) '' K, ∀ Z ∈ Ωc, ‖rat B T Z‖ ≤ C
  rw [forall_mem_image] at r
  --> r : ∀ ⦃x : ℂ × V⦄, x ∈ K → ∀ Z ∈ Ωc, ‖rat B (star x.2) Z‖ ≤ C
  have H {g} (h : Bd g) : Holo fun S => psi B S * (szego (S + B) * g S) := fun S s => (p S).mul ((szego_diff (cl s) b).mul (h.holo S s))
  have k : Bd fun Z => ∫ p, conj (p.1 * psi B p.2) * rat B (star p.2) Z ∂μ := by
    refine ⟨_, fun Z z => ⟨?_, norm_integral_le_of_norm_le ((c.integrable w'.continuousOn).norm.mul_const C)
      (c.ae.mono fun p h => norm_mul_le_of_le le_rfl (r h Z z))⟩⟩
    --> Z : V;  z : Z ∈ Ωc
    --> ⊢ DifferentiableAt ℂ (fun Z => ∫ (p : ℂ × V), (starRingEnd ℂ) (p.1 * psi B p.2) * rat B (star p.2) Z ∂μ) Z
    simp only [rat, ← mul_assoc, integral_mul_const]
    --> ⊢ DifferentiableAt ℂ (fun Z => (∫ (a : ℂ × V), (starRingEnd ℂ) (a.1 * psi B a.2) * szego (Z + star a.2) ∂μ) * (szego (Z + B))⁻¹) Z
    exact (c.diff holo_szego w'.continuousOn continuousOn_snd.star (fun p => p.1 + p.2) fun p h =>
      ⟨cl_add z (n p h), contDiff_add.contDiffAt⟩).mul ((szego_diff z b).inv (szego_ne _))
  refine ⟨_, k, hx.eqOn (H k) fun S s => congrArg _ ?_, fun g h => ?_⟩
  --> S : V;  s : S ∈ Ω
  --> ⊢ star (x fun T => psi B T * szego (T + star S)) = szego (S + B) * ∫ (p : ℂ × V), (starRingEnd ℂ) (p.1 * psi B p.2) * rat B (star p.2) S ∂μ
  · rw [e _ fun T t => (p T).fun_mul (szego_diff (cl t) (star_Ω s)), star_def, ← integral_conj, ← integral_const_mul]
    --> ⊢ ∫ (x : ℂ × V), (starRingEnd ℂ) (x.1 * (psi B x.2 * szego (x.2 + star S))) ∂μ = ∫ (a : ℂ × V), szego (S + B) * ((starRingEnd ℂ) (a.1 * psi B a.2) * rat B (star a.2) S) ∂μ
    refine c.congr fun p h => ?_
    --> p : ℂ × V;  h : p ∈ K
    --> ⊢ (starRingEnd ℂ) (p.1 * (psi B p.2 * szego (p.2 + star S))) = szego (S + B) * ((starRingEnd ℂ) (p.1 * psi B p.2) * rat B (star p.2) S)
    rw [← mul_assoc, map_mul, szego_star (add_cl (m p h) (cl (star_Ω s))), star_add, star_star, add_comm, rat]
    --> ⊢ (starRingEnd ℂ) (p.1 * psi B p.2) * szego (S + star p.2) = szego (S + B) * ((starRingEnd ℂ) (p.1 * psi B p.2) * (szego (S + star p.2) * (szego (S + B))⁻¹))
    field [szego_ne]
  --> g : V → ℂ;  h : Bd g
  --> ⊢ … = szego (star B + B) * ∫ (X : R3), g (bd X) * (starRingEnd ℂ) (∫ (p : ℂ × V), (starRingEnd ℂ) (p.1 * psi B p.2) * rat B (star p.2) (bd X) ∂μ) ∂Pm B
  simp only [← integral_conj, ← integral_const_mul, map_mul conj (conj _), conj_conj]
  --> ⊢ … = ∫ (a : R3), ∫ (a_1 : ℂ × V), szego (star B + B) * (g (bd a) * (a_1.1 * psi B a_1.2 * (starRingEnd ℂ) (rat B (star a_1.2) (bd a)))) ∂μ ∂Pm B
  rw [e _ (H h), integral_integral_swap]
  --> ⊢ ∫ (p : ℂ × V), p.1 * (psi B p.2 * (szego (p.2 + B) * g p.2)) ∂μ = ∫ (y : ℂ × V), ∫ (x : R3), szego (star B + B) * (g (bd x) * (y.1 * psi B y.2 * (starRingEnd ℂ) (rat B (star y.2) (bd x)))) ∂Pm B ∂μ
  · refine c.congr fun p k => ?_
    --> p : ℂ × V;  k : p ∈ K
    --> ⊢ … = ∫ (x : R3), szego (star B + B) * (g (bd x) * (p.1 * psi B p.2 * (starRingEnd ℂ) (rat B (star p.2) (bd x)))) ∂Pm B
    simp only [h.reproduce b (m p k), ← integral_const_mul]
    --> ⊢ ∫ (a : R3), p.1 * (psi B p.2 * (szego (star B + B) * (g (bd a) * (starRingEnd ℂ) (rat B (star p.2) (bd a))))) ∂Pm B = …
    congr 1 with X
    --> X : R3
    --> ⊢ p.1 * (psi B p.2 * (szego (star B + B) * (g (bd X) * (starRingEnd ℂ) (rat B (star p.2) (bd X))))) = szego (star B + B) * (g (bd X) * (p.1 * psi B p.2 * (starRingEnd ℂ) (rat B (star p.2) (bd X))))
    ring
  --> ⊢ Integrable (Function.uncurry fun a a_1 => …) ((Pm B).prod μ)
  have : Measurable szego := by unfold szego logdet schur; /-> ⊢ Measurable fun S => cexp (-3 / 2 * (log (S.1 - S.2.1 ^ 2 / S.2.2) + log S.2.2)) -/ fun_prop
  have : Measurable (star : V → V) := continuous_star.measurable
  simp only [← mul_assoc (g _) (_ * psi _ _)]
  --> ⊢ Integrable (Function.uncurry fun a a_1 => szego (star B + B) * (g (bd a) * (a_1.1 * psi B a_1.2) * …)) ((Pm B).prod μ)
  refine ((((h.memLp 1).integrable le_rfl).mul_prod (c.integrable w.continuousOn)).mul_bdd (c := C)
    (Measurable.aestronglyMeasurable (by unfold rat; fun_prop)) ?_).const_mul _
  --> ⊢ ∀ᵐ (x : R3 × ℂ × V) ∂(Pm B).prod μ, ‖(starRingEnd ℂ) (rat B (star x.2.2) (bd x.1))‖ ≤ C
  exact (Measure.quasiMeasurePreserving_snd.ae c.ae).mono fun p h => (norm_conj _).trans_le (r h _ (bd_mem _))

theorem weight_le (b : B ∈ Ω) (X) : 12 * detRe B * ‖det (bd X + B)‖ ≤ ‖det (bd X + lift B)‖ ^ 2 := by
  have ⟨p, q⟩ := b
  --> p : 0 < B.2.2.re;  q : 0 < detRe B
  obtain ⟨m, y, h, e, e'⟩ : ∃ m y, 0 ≤ m ^ 2 - 4 * detRe B * y ∧ ‖det (bd X + B)‖ ^ 2 = (detRe B - y) ^ 2 + m ^ 2 ∧
      ‖det (bd X + lift B)‖ ^ 2 = (4 * detRe B - y) ^ 2 + 4 * m ^ 2 := by
    obtain ⟨Y, rfl⟩ := add_right_surjective (-B.1.im, -B.2.1.im, -B.2.2.im) X
    --> Y : ℝ × ℝ × ℝ
    --> ⊢ ∃ m y, 0 ≤ m ^ 2 - 4 * detRe B * y ∧ ‖det (bd ((fun x => x + (-B.1.im, -B.2.1.im, -B.2.2.im)) Y) + B)‖ ^ 2 = (detRe B - y) ^ 2 + m ^ 2 ∧ ‖det (bd ((fun x => x + (-B.1.im, -B.2.1.im, -B.2.2.im)) Y) + lift B)‖ ^ 2 = (4 * detRe B - y) ^ 2 + 4 * m ^ 2
    let m := B.1.re * Y.2.2 + B.2.2.re * Y.1 - 2 * B.2.1.re * Y.2.1
    refine ⟨m, dt Y, nonneg_of_mul_nonneg_right (le_of_le_of_eq (b := (B.2.2.re * m - 2 * detRe B * Y.2.2) ^ 2 +
      4 * detRe B * (B.2.2.re * Y.2.1 - B.2.1.re * Y.2.2) ^ 2) (by positivity) (by unfold detRe dt m; ring)) (pow_pos p 2), ?_⟩
    --> ⊢ … = (detRe B - dt Y) ^ 2 + m ^ 2 ∧ … = (4 * detRe B - dt Y) ^ 2 + 4 * m ^ 2
    simp only [Complex.sq_norm]
    --> ⊢ normSq (det (bd (Y + (-B.1.im, -B.2.1.im, -B.2.2.im)) + B)) = (detRe B - dt Y) ^ 2 + m ^ 2 ∧ normSq (det (bd (Y + (-B.1.im, -B.2.1.im, -B.2.2.im)) + lift B)) = …
    constructor <;> simp [normSq, det, bd, lift, detRe, dt, sq] <;> ring
  generalize detRe B = d, ‖det (bd X + B)‖ = n at *
  --> d n : ℝ;  q : 0 < d;  h : 0 ≤ m ^ 2 - 4 * d * y;  e : n ^ 2 = (d - y) ^ 2 + m ^ 2
  --> e' : ‖det (bd X + lift B)‖ ^ 2 = (4 * d - y) ^ 2 + 4 * m ^ 2
  --> ⊢ 12 * d * n ≤ ‖det (bd X + lift B)‖ ^ 2
  have : 2 * d * n ≤ 2 * d ^ 2 + m ^ 2 - 2 * d * y :=
    le_of_sq_le_sq (by linear_combination 4 * d ^ 2 * e + m ^ 2 * h) (by linarith [sq_nonneg d, sq_nonneg m])
  linarith [sq_nonneg (3 * d - n)]

theorem norm_weight (s : S + B ∈ Ω) : ‖(psi B S * szego (S + B))⁻¹‖ ^ 2 = ‖det (S + B)‖ / ‖det (S + lift B)‖ ^ 2 := by
  simp [mul_pow, norm_szego s, psi, field]

theorem lift_Ω (b : B ∈ Ω) : lift B ∈ Ω := add_cl b (cl (S := (B.1.re, B.2.1.re, B.2.2.re)) b)
theorem psi_ne (b : B ∈ Ω) (z : Z ∈ Ωc) : psi B Z ≠ 0 := mul_ne_zero (det_ne (cl_add z b)) (det_ne (cl_add z (lift_Ω b)))

theorem bd_weight (b : B ∈ Ω) : Bd fun Z => (psi B Z * szego (Z + B))⁻¹ := by
  have l := lift_Ω b
  --> l : lift B ∈ Ω
  refine ⟨√((ratio (lift B) B).exp / (gap (lift B) * gap (lift B))), fun Z z =>
    ⟨.fun_inv (.fun_mul (by unfold psi; fun_prop) (szego_diff z b)) (mul_ne_zero (psi_ne b z) (szego_ne _)), Real.le_sqrt_of_sq_le ?_⟩⟩
  --> Z : V;  z : Z ∈ Ωc
  --> ⊢ ‖(fun Z => (psi B Z * szego (Z + B))⁻¹) Z‖ ^ 2 ≤ Real.exp (ratio (lift B) B) / (gap (lift B) * gap (lift B))
  have := gap_pos l
  --> this : 0 < gap (lift B)
  rw [norm_weight (cl_add z b), sq, ← div_div]
  --> ⊢ ‖det (Z + B)‖ / ‖det (Z + lift B)‖ / ‖det (Z + lift B)‖ ≤ …
  gcongr
  --> ⊢ ‖det (Z + B)‖ / ‖det (Z + lift B)‖ ≤ Real.exp (ratio (lift B) B)
  · grw [← logdet_le z l b, Real.exp_sub, ← norm_exp, ← norm_exp, exp_logdet (cl_add z b), exp_logdet (cl_add z l)]
  --> ⊢ gap (lift B) * gap (lift B) ≤ ‖det (Z + lift B)‖
  · grw [← (det_ge z l).2, ← (det_ge z l).1]

theorem gram_eq (hx : Meas x) (b : B ∈ Ω) : ∃ k, Bd k ∧ (gram B x).re = (8 * √(detRe B) ^ 3)⁻¹ * ∫ X, ‖k (bd X)‖ ^ 2 ∂Pm B ∧
    ∀ f, Bd f → x f = (8 * √(detRe B) ^ 3 : ℝ)⁻¹ * ∫ X, (psi B (bd X) * szego (bd X + B))⁻¹ * f (bd X) * conj (k (bd X)) ∂Pm B := by
  obtain ⟨k, h, g, e⟩ := riesz hx b
  --> k : V → ℂ;  h : Bd k;  g : gram B x = x fun S => psi B S * (szego (S + B) * k S)
  --> e : ∀ (g : V → ℂ), Bd g → (x fun S => psi B S * (szego (S + B) * g S)) = szego (star B + B) * ∫ (X : R3), g (bd X) * (starRingEnd ℂ) (k (bd X)) ∂Pm B
  rw [szego_real b] at e
  --> e : ∀ (g : V → ℂ), Bd g → … = ↑(8 * √(detRe B) ^ 3)⁻¹ * …
  refine ⟨k, h, ?_, fun f h => .trans (hx.eqOn h.holo fun S s => ?_).symm (e _ ((bd_weight b).mul h))⟩
  --> ⊢ (gram B x).re = (8 * √(detRe B) ^ 3)⁻¹ * ∫ (X : R3), ‖k (bd X)‖ ^ 2 ∂Pm B
  · simp only [g, e k h, mul_conj, Complex.sq_norm, integral_complex_ofReal, re_ofReal_mul, ofReal_re]
  --> f : V → ℂ;  h : Bd f;  S : V;  s : S ∈ Ω
  --> ⊢ psi B S * (szego (S + B) * ((psi B S * szego (S + B))⁻¹ * f S)) = f S
  · field [szego_ne, psi_ne b (cl s)]

theorem _root_.G12.gram_nonneg (hx : Meas x) (hB : B ∈ Ω) : 0 ≤ (gram B x).re := by
  obtain ⟨k, -, e, -⟩ := gram_eq hx hB
  --> k : V → ℂ;  e : (gram B x).re = (8 * √(detRe B) ^ 3)⁻¹ * ∫ (X : R3), ‖k (bd X)‖ ^ 2 ∂Pm B
  rw [e]; /-> ⊢ 0 ≤ (8 * √(detRe B) ^ 3)⁻¹ * ∫ (X : R3), ‖k (bd X)‖ ^ 2 ∂Pm B -/ positivity

theorem hardy_le (hx : Meas x) (b : B ∈ Ω) (h : Bd f) : ‖x f‖ ≤ hardy B x * √(∫ X, ‖f (bd X)‖ ^ 2 ∂Pm B) := by
  obtain ⟨k, hk, g, e⟩ := gram_eq hx b
  --> k : V → ℂ;  hk : Bd k;  g : (gram B x).re = (8 * √(detRe B) ^ 3)⁻¹ * ∫ (X : R3), ‖k (bd X)‖ ^ 2 ∂Pm B
  --> e : ∀ (f : V → ℂ), Bd f → x f = ↑(8 * √(detRe B) ^ 3)⁻¹ * ∫ (X : R3), (psi B (bd X) * szego (bd X + B))⁻¹ * f (bd X) * (starRingEnd ℂ) (k (bd X)) ∂Pm B
  have := Pm_prob b
  --> this : IsProbabilityMeasure (Pm B)
  have q := b.2
  --> q : 0 < detRe B
  have c := integral_mul_norm_le_Lp_mul_Lq (μ := Pm B) .two_two (((bd_weight b).mul h).memLp _) (hk.memLp _)
  --> c : ∫ (a : R3), ‖(psi B (bd a) * szego (bd a + B))⁻¹ * f (bd a)‖ * ‖k (bd a)‖ ∂Pm B ≤ (∫ (a : R3), ‖(psi B (bd a) * szego (bd a + B))⁻¹ * f (bd a)‖ ^ 2 ∂Pm B) ^ (1 / 2) * (∫ (a : R3), ‖k (bd a)‖ ^ 2 ∂Pm B) ^ (1 / 2)
  simp only [Real.rpow_two, ← Real.sqrt_eq_rpow] at c
  --> c : … ≤ √… * √(∫ (a : R3), ‖k (bd a)‖ ^ 2 ∂Pm B)
  grw [e f h, norm_mul, norm_integral_le_integral_norm, Complex.norm_of_nonneg (by positivity)]
  --> ⊢ (8 * √(detRe B) ^ 3)⁻¹ * ∫ (a : R3), ‖(psi B (bd a) * szego (bd a + B))⁻¹ * f (bd a) * (starRingEnd ℂ) (k (bd a))‖ ∂Pm B ≤ …
  simp only [norm_mul _ (conj _), norm_conj]
  --> ⊢ (8 * √(detRe B) ^ 3)⁻¹ * ∫ (a : R3), ‖…‖ * ‖k (bd a)‖ ∂Pm B ≤ …
  grw [c, integral_mono_of_nonneg (.of_forall fun _ => sq_nonneg _) ((h.memLp 2).norm.integrable_sq.const_mul (1 / (12 * detRe B)))]
  --> ⊢ (8 * √(detRe B) ^ 3)⁻¹ * (√(∫ (a : R3), 1 / (12 * detRe B) * ‖f (bd a)‖ ^ 2 ∂Pm B) * √(∫ (a : R3), ‖k (bd a)‖ ^ 2 ∂Pm B)) ≤ …
  · rw [integral_const_mul, hardy, g]
    --> ⊢ (8 * √(detRe B) ^ 3)⁻¹ * (√(1 / (12 * detRe B) * ∫ (a : R3), ‖f (bd a)‖ ^ 2 ∂Pm B) * √(∫ (a : R3), ‖k (bd a)‖ ^ 2 ∂Pm B)) ≤ √(((8 * √(detRe B) ^ 3)⁻¹ * ∫ (X : R3), ‖k (bd X)‖ ^ 2 ∂Pm B) / (96 * √(detRe B) ^ 5)) * √(∫ (X : R3), ‖f (bd X)‖ ^ 2 ∂Pm B)
    refine le_of_sq_le_sq ?_ (by positivity)
    --> ⊢ ((8 * √(detRe B) ^ 3)⁻¹ * …) ^ 2 ≤ (… * √(∫ (X : R3), ‖f (bd X)‖ ^ 2 ∂Pm B)) ^ 2
    simp (disch := positivity) only [mul_pow, Real.sq_sqrt]
    --> ⊢ (8 * √(detRe B) ^ 3)⁻¹ ^ 2 * (… * ∫ (a : R3), ‖k (bd a)‖ ^ 2 ∂Pm B) ≤ … / (96 * √(detRe B) ^ 5) * ∫ (X : R3), ‖f (bd X)‖ ^ 2 ∂Pm B
    nth_rw 2 [← Real.sq_sqrt q.le]
    --> ⊢ (8 * √(detRe B) ^ 3)⁻¹ ^ 2 * ((1 / (12 * √(detRe B) ^ 2) * ∫ (a : R3), ‖f (bd a)‖ ^ 2 ∂Pm B) * ∫ (a : R3), ‖k (bd a)‖ ^ 2 ∂Pm B) ≤ …
    exact le_of_eq (by ring)
  --> ⊢ (fun x => ‖(psi B (bd x) * szego (bd x + B))⁻¹ * f (bd x)‖ ^ 2) ≤ᵐ[Pm B] fun x => 1 / (12 * detRe B) * ‖f (bd x)‖ ^ 2
  refine .of_forall fun X => ?_
  --> X : R3  ⊢ … X ≤ (fun x => 1 / (12 * detRe B) * ‖f (bd x)‖ ^ 2) X
  dsimp only
  --> ⊢ ‖(psi B (bd X) * szego (bd X + B))⁻¹ * f (bd X)‖ ^ 2 ≤ 1 / (12 * detRe B) * ‖f (bd X)‖ ^ 2
  rw [norm_mul, mul_pow, norm_weight (cl_add (bd_mem X) b)]
  --> ⊢ ‖det (bd X + B)‖ / ‖det (bd X + lift B)‖ ^ 2 * ‖f (bd X)‖ ^ 2 ≤ 1 / (12 * detRe B) * ‖f (bd X)‖ ^ 2
  gcongr ?_ * _
  --> ⊢ ‖det (bd X + B)‖ / ‖det (bd X + lift B)‖ ^ 2 ≤ 1 / (12 * detRe B)
  have := det_ne (cl_add (bd_mem X) b)
  --> this : det (bd X + B) ≠ 0
  grw [← weight_le b X]
  --> ⊢ ‖det (bd X + B)‖ / (12 * detRe B * ‖det (bd X + B)‖) ≤ 1 / (12 * detRe B)
  simp [field]

theorem Bd.var (h : Bd f) (b : B ∈ Ω) {R} (r : (∀ Z ∈ Ωc, ‖f Z‖ ≤ R) ∨ ∀ Z ∈ Ωc, √2 * |(f Z).im| ≤ R) :
    ∃ c, √(∫ X, ‖f (bd X) + c‖ ^ 2 ∂Pm B) ≤ R := by
  have := Pm_prob b
  --> this : IsProbabilityMeasure (Pm B)
  suffices ∃ c g, Bd g ∧ (g (star B)).re = R ^ 2 ∧ ∀ Z ∈ Ωc, ‖f Z + c‖ ^ 2 ≤ (g Z).re by
    --> this : ∃ c g, Bd g ∧ (g (star B)).re = R ^ 2 ∧ ∀ Z ∈ Ωc, ‖f Z + c‖ ^ 2 ≤ (g Z).re
    obtain ⟨c, g, k, e, l⟩ := this
    --> this : IsProbabilityMeasure (Pm B);  c : ℂ;  g : V → ℂ;  k : Bd g;  e : (g (star B)).re = R ^ 2
    --> l : ∀ Z ∈ Ωc, ‖f Z + c‖ ^ 2 ≤ (g Z).re
    have i := (k.memLp (μ := Pm B) 1).integrable le_rfl
    --> i : Integrable (fun X => g (bd X)) (Pm B)
    refine ⟨c, Real.sqrt_le_iff.2 ⟨by obtain r | r := r <;> exact .trans (by positivity) (r B (cl b)), ?_⟩⟩
    --> ⊢ ∫ (X : R3), ‖f (bd X) + c‖ ^ 2 ∂Pm B ≤ R ^ 2
    rw [← e, ← k.poisson b]
    --> ⊢ ∫ (X : R3), ‖f (bd X) + c‖ ^ 2 ∂Pm B ≤ (∫ (X : R3), g (bd X) ∂Pm B).re
    exact (integral_mono_of_nonneg (.of_forall fun _ => sq_nonneg _) i.re (.of_forall fun X => l _ (bd_mem X))).trans_eq (integral_re i)
  obtain r | r := r
  --> r : ∀ Z ∈ Ωc, ‖f Z‖ ≤ R
  · exact ⟨0, _, .const (R ^ 2 : ℝ), rfl, fun Z z => by grw [add_zero, r Z z]; /-> Z : V;  z : Z ∈ Ωc  ⊢ R ^ 2 ≤ (↑(R ^ 2)).re -/ rfl⟩
  --> r : ∀ Z ∈ Ωc, √2 * |(f Z).im| ≤ R
  have k := h.add (.const (-f (star B)))
  --> k : Bd fun Z => f Z + -f (star B)
  refine ⟨-f (star B), _, (Bd.const (R * R)).add (k.mul (k.add (.const (4 * I * (f (star B)).im)))), by simp [sq], fun Z z => ?_⟩
  --> Z : V;  z : Z ∈ Ωc
  --> ⊢ ‖f Z + -f (star B)‖ ^ 2 ≤ (↑R * ↑R + (f Z + -f (star B)) * (f Z + -f (star B) + 4 * I * ↑(f (star B)).im)).re
  have := pow_le_pow_left₀ (by positivity) (r Z z) 2
  --> this : (√2 * |(f Z).im|) ^ 2 ≤ R ^ 2
  simp [mul_pow, Complex.sq_norm, normSq] at this ⊢
  --> this : 2 * (f Z).im ^ 2 ≤ R ^ 2
  --> ⊢ ((f Z).re + -(f (star B)).re) * ((f Z).re + -(f (star B)).re) + ((f Z).im + -(f (star B)).im) * ((f Z).im + -(f (star B)).im) ≤ R * R + (((f Z).re + -(f (star B)).re) * ((f Z).re + -(f (star B)).re) - ((f Z).im + -(f (star B)).im) * ((f Z).im + -(f (star B)).im + 4 * (f (star B)).im))
  linarith [sq_nonneg (f (star B)).im]

theorem bd_dil (hf : Holo f) {R} (r : ∀ S ∈ Ω, |(f S).im| ≤ R) {l : ℂ} (hl : ‖l‖ < 1) : Bd fun Z => f (dil l Z) := by
  refine ⟨2 * (|R| + 1) * ‖l‖ / (1 - ‖l‖) + ‖f (sc 1)‖ * (1 + ‖l‖) / (1 - ‖l‖), fun Z z => ⟨?_, ?_⟩⟩
  --> Z : V;  z : Z ∈ Ωc  ⊢ DifferentiableAt ℂ (fun Z => f (dil l Z)) Z
  · exact (dil_diff hl.le z (.inl hl)).elim fun a => (hf _ a).comp Z
  --> Z : V;  z : Z ∈ Ωc
  --> ⊢ ‖(fun Z => f (dil l Z)) Z‖ ≤ 2 * (|R| + 1) * ‖l‖ / (1 - ‖l‖) + ‖f (sc 1)‖ * (1 + ‖l‖) / (1 - ‖l‖)
  have d {l} (hl : ‖l‖ < 1) := dil_smooth hl.le z (.inl hl)
  --> d : ∀ {l : ℂ}, ‖l‖ < 1 → dil l Z ∈ Ω ∧ ContDiffAt ℂ 1 (fun p => dil p.1 p.2) (l, Z)
  simp only [← mem_ball_zero_iff] at d hl
  --> d : ∀ {l : ℂ}, l ∈ Metric.ball 0 1 → dil l Z ∈ Ω ∧ ContDiffAt ℂ 1 (fun p => dil p.1 p.2) (l, Z)
  --> hl : l ∈ Metric.ball 0 1
  simpa [dil_zero z] using borelCaratheodory (f := fun l => I * f (dil l Z)) (M := |R| + 1) (by positivity)
    (fun l h => (((hf _ (d h).1).comp l (((d h).2.differentiableAt one_ne_zero).comp l (f := (·, Z))
      (by fun_prop))).const_mul I).differentiableWithinAt) (fun l h => by have := r _ (d h).1; simp; grind) one_pos hl

theorem size_le {ι : Type} {s : Finset ι} {x : ι → Fnl} {B : ι → V} (h : ∀ i ∈ s, Meas (x i) ∧ B i ∈ Ω)
    (m : ∑ i ∈ s, x i (fun _ => 1) = 0) (hf : Holo f) {R} (r : (∀ S ∈ Ω, ‖f S‖ ≤ R) ∨ ∀ S ∈ Ω, √2 * |(f S).im| ≤ R) :
    ‖∑ i ∈ s, x i f‖ ≤ (∑ i ∈ s, size (B i) (x i)) * R := by
  have c := ((Meas.sum fun i k => (h i k).1).diff hf (fun p => dil p.1 p.2) (s := Metric.closedBall 0 1) fun l h T t =>
    dil_smooth (mem_closedBall_zero_iff.1 h) (cl t) (.inr t)).continuousOn.norm
  --> c : ContinuousOn (fun x_1 => ‖∑ i ∈ s, x i fun T => f (dil (x_1, T).1 (x_1, T).2)‖) (Metric.closedBall 0 1)
  rw [← closure_ball _ one_ne_zero] at c
  --> c : ContinuousOn (fun x_1 => ‖∑ i ∈ s, x i fun T => f (dil (x_1, T).1 (x_1, T).2)‖) (closure (Metric.ball 0 1))
  refine le_of_eq_of_le (by simp only [dil_one]) (le_on_closure (x := 1) (fun l hl => ?_) c continuousOn_const (by simp [closure_ball]))
  --> l : ℂ;  hl : l ∈ Metric.ball 0 1
  --> ⊢ ‖∑ i ∈ s, x i fun T => f (dil (l, T).1 (l, T).2)‖ ≤ (∑ i ∈ s, size (B i) (x i)) * R
  rw [mem_ball_zero_iff] at hl
  --> hl : ‖l‖ < 1
  have b := bd_dil hf (fun S s => r.elim (fun r => (abs_im_le_norm _).trans (r S s))
    fun r => (le_mul_of_one_le_left (abs_nonneg _) (by simp)).trans (r S s)) hl
  --> b : Bd fun Z => f (dil l Z)
  have d Z z := (dil_Ω (S := Z) hl.le z (.inl hl)).2
  --> d : ∀ Z ∈ Ωc, dil l Z ∈ Ω
  rw [← sub_zero (Finset.sum ..), ← mul_zero (f (dil l (sc 1))), ← congrArg (f _ * ·) m, Finset.mul_sum, ← Finset.sum_sub_distrib, Finset.sum_mul]
  --> ⊢ ‖∑ x_1 ∈ s, ((x x_1 fun T => f (dil (l, T).1 (l, T).2)) - f (dil l (sc 1)) * x x_1 fun x => 1)‖ ≤ ∑ i ∈ s, size (B i) (x i) * R
  refine norm_sum_le_of_le _ fun i k => ?_
  --> i : ι;  k : i ∈ s
  --> ⊢ ‖(x i fun T => f (dil (l, T).1 (l, T).2)) - f (dil l (sc 1)) * x i fun x => 1‖ ≤ size (B i) (x i) * R
  have ⟨hx, o⟩ := h i k
  --> hx : Meas (x i);  o : B i ∈ Ω
  obtain ⟨c, v⟩ := b.var o (r.imp (fun r Z z => r _ (d Z z)) fun r Z z => r _ (d Z z))
  --> c : ℂ;  v : √(∫ (X : R3), ‖f (dil l (bd X)) + c‖ ^ 2 ∂Pm (B i)) ≤ R
  have H {x} (hx : Meas x) : _ ≤ hardy (B i) x * R :=
    (hardy_le hx o (b.add (.const c))).trans (mul_le_mul_of_nonneg_left v (Real.sqrt_nonneg _))
  --> H : ∀ {x : Fnl}, Meas x → ‖x fun Z => f (dil l Z) + c‖ ≤ hardy (B i) x * R
  grw [size, add_mul, mul_assoc, ← H hx, ← H (.dirac (by simp [Ω, detRe])), ← norm_mul, ← norm_sub_le,
    hx.map_add b.holo (holo_const c), hx.map_const c]
  --> ⊢ … ≤ ‖((x i fun Z => f (dil l Z)) + c * x i fun x => 1) - (x i fun x => 1) * (fun Z => f (dil l Z) + c) (1, 0, 1)‖
  exact (congrArg norm (by ring)).le

end G12.An
end
end

section -- G12.An.Mob
namespace G12.An
open Complex
variable {h h' : V → V} {Z : V}

/-- A Möbius self-map: one that has an adjoint. -/
def Mob (h : V → V) := Self h ∧ ∃ k, Self k ∧ ∃ a b : V → ℂ, ∀ S ∈ Ω, ∀ T ∈ Ω, det (h S + T) = a S * b T * det (S + k T)

theorem Mob.comp : Mob h → Mob h' → Mob fun S => h (h' S)
  | ⟨s, k, t, a, b, e⟩, ⟨s', k', t', a', b', e'⟩ => ⟨s.comp s', _, t'.comp t, fun S => a (h' S) * a' S, fun T => b T * b' (k T),
    fun S u T v => by rw [e _ (s' S u).1 T v, e' S u _ (t T v).1]; /-> ⊢ a (h' S) * b T * (a' S * b' (k T) * det (S + k' (k T))) = (fun S => a (h' S) * a' S) S * (fun T => b T * b' (k T)) T * det (S + k' (k T)) -/ ring⟩
theorem mob_id : Mob fun S => S := ⟨self_id, _, self_id, 1, 1, by simp⟩
theorem Mob.add (a : Mob h) (k : Z ∈ Ωc) : Mob fun S => h S + Z :=
  .comp ⟨self_id.add k, _, self_id.add k, 1, 1, by simp [add_assoc, add_comm Z]⟩ a
theorem mob_G (k) : Mob (G k) := ⟨self_G k, _, self_G k, fun S => exp (-(if k = 0 then 1 else 0) * logdet S),
  fun S => exp ((if k = 0 then 1 else 0) * logdet S), fun S s T t => by
    --> ⊢ det (G k S + T) = (fun S => cexp ((-if k = 0 then 1 else 0) * logdet S)) S * (fun S => cexp ((if k = 0 then 1 else 0) * logdet S)) T * det (S + G k T)
    simp only [add_comm _ T, ← exp_logdet (add_cl t (cl (G_mem k s))), ← exp_logdet (add_cl s (cl (G_mem k t))), ← exp_add, logdet_comm k s t]
    --> ⊢ cexp (logdet (T + G k S)) = cexp ((-if k = 0 then 1 else 0) * logdet S + (if k = 0 then 1 else 0) * logdet T + (logdet (T + G k S) + (if k = 0 then 1 else 0) * (logdet S - logdet T)))
    ring_nf⟩
theorem mob_smul {c : ℝ} (p : 0 < c) : Mob (c • ·) :=
  have s {c : ℝ} (p : 0 < c) : Self (c • ·) := fun S s => ⟨smul_Ω p s, by fun_prop⟩
  ⟨s p, _, s (inv_pos.2 p), 1, fun _ => c ^ 2, fun S _ T _ => by simp [det]; /-> ⊢ (↑c * S.1 + T.1) * (↑c * S.2.2 + T.2.2) - (↑c * S.2.1 + T.2.1) ^ 2 = ↑c ^ 2 * ((S.1 + (↑c)⁻¹ * T.1) * (S.2.2 + (↑c)⁻¹ * T.2.2) - (S.2.1 + (↑c)⁻¹ * T.2.1) ^ 2) -/ field [ofReal_ne_zero.2 p.ne']⟩
theorem mob_dil {l : ℂ} (p : ‖l‖ ≤ 1) : Mob (dil l) := by
  have s : Self (dil l) := fun T t => dil_diff p (cl t) (.inr t)
  have n {T} (t : T ∈ Ω) := (dil_Ω p (cl t) (.inr t)).1
  --> n : ∀ {T : V}, T ∈ Ω → den l T ≠ 0
  refine ⟨s, _, s, (den l)⁻¹, den l, fun S s T t => ?_⟩
  --> S : V;  s : S ∈ Ω;  T : V;  t : T ∈ Ω
  --> ⊢ det (dil l S + T) = (den l)⁻¹ S * den l T * det (S + dil l T)
  have e {S} (s : S ∈ Ω) (T : V) : den l S * det (dil l S + T) = den (-l) S + den l S * det T +
      ((1 - l ^ 2) * (det S + 1) + (1 - l) ^ 2 * (S.1 + S.2.2)) * (T.1 + T.2.2) + 4 * l * (S.1 * T.2.2 + S.2.2 * T.1 - 2 * S.2.1 * T.2.1) := by
    have := n s
    --> this : den l S ≠ 0
    rw [show den (-l) S = den l S * det (dil l S) by rw [det]; simp [dil, field]; simp only [den, det]; ring, det, det.eq_1 T, det.eq_1 (dil ..)]
    --> ⊢ den l S * ((dil l S + T).1 * (dil l S + T).2.2 - (dil l S + T).2.1 ^ 2) = den l S * ((dil l S).1 * (dil l S).2.2 - (dil l S).2.1 ^ 2) + den l S * (T.1 * T.2.2 - T.2.1 ^ 2) + … + …
    dsimp [dil]; field
  rw [Pi.inv_apply, mul_assoc, eq_inv_mul_iff_mul_eq₀ (n s), add_comm S, e s, e t, den, den, den, den]; ring

end G12.An
end

section -- G12.An.Mixing
/-! Two rungs contract: lift the contours, then use the Schwarz lemma. -/

noncomputable section
namespace G12.An
open MeasureTheory Complex Filter Topology Set Base
open scoped Real
variable {S T Z : V} {f g : V → ℂ} {x : Fnl} {h : V → V} {σ R : ℝ}

def Q (k : ℕ) (f : V → ℂ) (S : V) := seg (-2 * I) (2 * I) f (G k S)
def P (f : V → ℂ) := Q 0 (Q 1 f)
def turn (S : V) := G 1 (G 0 S)

theorem mob_turn : Mob turn := (mob_G 1).comp (mob_G 0)
theorem self_turn : Self turn := mob_turn.1
theorem turn_eq (S) : turn S = inv S + (-(I / 2), I, -(I / 2)) := by simp [turn, G, inv, sub_eq_add_neg]
theorem mob_inv : Mob inv := by simpa [turn_eq, add_assoc, Prod.mk_zero_zero] using mob_turn.add (Z := (I / 2, -I, I / 2)) diag_mem
theorem _root_.G12.Holo.Q (hf : Holo f) (k) : Holo (Q k f) := (hf.seg (by simp) (by simp)).comp (self_G k)
theorem _root_.G12.Holo.P (hf : Holo f) : Holo (P f) := (hf.Q 1).Q 0
theorem _root_.G12.Meas.Q (hx : Meas x) (k) : Meas fun f => x (Q k f) := (hx.comp (self_G k)).seg (by simp) (by simp)

theorem Q_eq (k f S) : Q k f S = ∫ a : ℝ, f (G k S + (a * I, 0, 0)) ∂pot := by
  have := intervalIntegral.integral_comp_mul_sub (a := 0) (b := 1) (fun a : ℝ => f (G k S + (a * I, 0, 0))) four_ne_zero 2
  --> this : ∫ (x : ℝ) in 0..1, f (G k S + (↑(4 * x - 2) * I, 0, 0)) = 4⁻¹ • ∫ (x : ℝ) in 4 * 0 - 2..4 * 1 - 2, f (G k S + (↑x * I, 0, 0))
  norm_num only at this
  --> this : … = (1 / 4) • ∫ (x : ℝ) in -2..2, f (G k S + (↑x * I, 0, 0))
  rw [integral_pot, inv_eq_one_div, ← this, Q, seg, show _ / (4 * I) = 1 by field, one_mul]
  --> ⊢ ∫ (θ : ℝ) in 0..1, f (G k S + (-2 * I + ↑θ * (2 * I - -2 * I), 0, 0)) = ∫ (x : ℝ) in 0..1, f (G k S + (↑(4 * x - 2) * I, 0, 0))
  push_cast; /-> ⊢ … = ∫ (x : ℝ) in 0..1, f (G k S + ((4 * ↑x - 2) * I, 0, 0)) -/ ring_nf

theorem Q_const (k c) : Q k (fun _ => c) = fun _ => c := by ext; /-> x✝ : V  ⊢ Q k (fun x => c) x✝ = c -/ simp [Q_eq]

theorem P_eq (hf : Holo f) (s : S ∈ Ω) : P f S = ∫ p, f (turn S + (p.1 * I, 0, p.2 * I)) ∂rung := by
  refine .trans ?_ (integral_prod_symm _ (cpt_rung.integrable (hf.cont.comp' (by fun_prop) fun _ _ => add_cl (self_turn S s).1 diag_mem))).symm
  --> ⊢ P f S = ∫ (y : ℝ), ∫ (x : ℝ), f (turn S + (↑(x, y).1 * I, 0, ↑(x, y).2 * I)) ∂pot ∂pot
  simp [P, Q_eq, turn, G.eq_1 1, add_sub_right_comm]

theorem shear {F : ℝ × ℝ → ℂ} (c : ContinuousOn F box) :
    ∫ p, F p ∂rung = (16⁻¹ : ℝ) • ∫ d, ∫ a in Icc (max (-2) (-2 - d)) (min 2 (2 - d)), F (a, a + d) := by
  have m := isCompact_box.measurableSet
  --> m : MeasurableSet box
  have p := measurePreserving_prod_add (volume : Measure ℝ) volume
  --> p : MeasurePreserving (fun z => (z.1, z.1 + z.2)) (volume.prod volume) (volume.prod volume)
  have e := (MeasurableEquiv.shearAddRight ℝ).measurableEmbedding
  --> e : MeasurableEmbedding ⇑(MeasurableEquiv.shearAddRight ℝ)
  rw [rung, pot, Measure.prod_smul_left, Measure.prod_smul_right, smul_smul, Measure.prod_restrict, integral_smul_measure, ← box,
    ← integral_indicator m, ← p.integral_comp e, integral_prod_symm]
  --> ⊢ (4⁻¹ * 4⁻¹).toReal • ∫ (y : ℝ) (x : ℝ), box.indicator F ((x, y).1, (x, y).1 + (x, y).2) = …
  · simp only [← integral_indicator measurableSet_Icc, indicator]
    --> ⊢ ((4⁻¹ * 4⁻¹).toReal • ∫ (y : ℝ) (x : ℝ), if (x, x + y) ∈ box then F (x, x + y) else 0) = 16⁻¹ • ∫ (d : ℝ) (x : ℝ), if x ∈ … then F (x, x + d) else 0
    congr! 6
    --> ⊢ (4⁻¹ * 4⁻¹).toReal = 16⁻¹
    · norm_num
    --> x✝¹ x✝ : ℝ  ⊢ (x✝, x✝ + x✝¹) ∈ box ↔ x✝ ∈ Icc (max (-2) (-2 - x✝¹)) (min 2 (2 - x✝¹))
    · grind [box]
  --> ⊢ Integrable (fun x => box.indicator F (x.1, x.1 + x.2)) (volume.prod volume)
  exact p.integrable_comp_of_integrable ((c.integrableOn_compact isCompact_box).integrable_indicator m)

def arc (a : ℝ) := √(1 - (a / 2) ^ 2)
def ht (p : ℝ × ℝ) := arc p.1 * arc p.2
def tilt (p : ℝ × ℝ) := p.1 / 2 * arc p.2 ^ 2 + p.2 / 2 * arc p.1 ^ 2
def off (σ : ℝ) (p : ℝ × ℝ) : V := (p.1 * I + (σ * ht p ^ 2 : ℝ), 0, p.2 * I + (σ * ht p ^ 2 : ℝ))

@[fun_prop] theorem arc_cont : Continuous arc := by unfold arc; /-> ⊢ Continuous fun a => √(1 - (a / 2) ^ 2) -/ fun_prop
@[fun_prop] theorem ht_cont : Continuous ht := by unfold ht; /-> ⊢ Continuous fun p => arc p.1 * arc p.2 -/ fun_prop
@[fun_prop] theorem tilt_cont : Continuous tilt := by unfold tilt; /-> ⊢ Continuous fun p => p.1 / 2 * arc p.2 ^ 2 + p.2 / 2 * arc p.1 ^ 2 -/ fun_prop
@[fun_prop] theorem off_cont : Continuous (off σ) := by unfold off; /-> ⊢ Continuous fun p => (↑p.1 * I + ↑(σ * ht p ^ 2), 0, ↑p.2 * I + ↑(σ * ht p ^ 2)) -/ fun_prop
theorem arc_sq {a : ℝ} (h : a ∈ Icc (-2) 2) : arc a ^ 2 = 1 - (a / 2) ^ 2 := Real.sq_sqrt (by nlinarith [h.1, h.2])
theorem ht_mem (p) : ht p ∈ Icc 0 1 := by refine unitInterval.mul_mem ?_ ?_ <;> simp [arc, sq_nonneg]
theorem off_mem (h : 0 ≤ σ) (p) : off σ p ∈ Ωc := by refine diag_mem ?_ rfl ?_ <;> simp [-ofReal_mul] <;> positivity

theorem P_lift (l : 0 ≤ σ) (hf : Holo f) (s : S ∈ Ω) : P f S = ∫ p, (1 + σ * tilt p * I) * f (turn S + off σ p) ∂rung := by
  have t := (self_turn S s).1
  --> t : turn S ∈ Ω
  rw [P_eq hf s, shear (hf.cont.comp' (by fun_prop) fun _ _ => add_cl t diag_mem),
    shear (.fun_mul (by fun_prop) (hf.cont.comp' (by fun_prop) fun _ _ => add_cl t (off_mem l _)))]
  --> ⊢ 16⁻¹ • ∫ (d : ℝ), ∫ (a : ℝ) in Icc (max (-2) (-2 - d)) (min 2 (2 - d)), f (turn S + (↑(a, a + d).1 * I, 0, ↑(a, a + d).2 * I)) = 16⁻¹ • ∫ (d : ℝ), ∫ (a : ℝ) in Icc (max (-2) (-2 - d)) (min 2 (2 - d)), (1 + ↑σ * ↑(tilt (a, a + d)) * I) * f (turn S + off σ (a, a + d))
  congr 2 with d
  --> d : ℝ
  --> ⊢ ∫ (a : ℝ) in Icc (max (-2) (-2 - d)) (min 2 (2 - d)), f (turn S + (↑(a, a + d).1 * I, 0, ↑(a, a + d).2 * I)) = ∫ (a : ℝ) in Icc (max (-2) (-2 - d)) (min 2 (2 - d)), (1 + ↑σ * ↑(tilt (a, a + d)) * I) * f (turn S + off σ (a, a + d))
  obtain ⟨Φ, p⟩ := exists_prim (g := fun z => -I * f (turn S + (z, 0, z + d * I))) fun z k =>
    ((hf _ (add_cl t (diag_mem k rfl (by simpa)))).fun_comp' z (by fun_prop)).const_mul _
  --> Φ : ℂ → ℂ
  --> p : ∀ (γ : ℂ → ℂ) (a b : ℝ), a ≤ b → Differentiable ℂ γ → (∀ θ ∈ Icc a b, 0 ≤ (γ ↑θ).re) → ∫ (θ : ℝ) in a..b, deriv γ ↑θ * (-I * f (turn S + (γ ↑θ, 0, γ ↑θ + ↑d * I))) = Φ (γ ↑b) - Φ (γ ↑a)
  generalize ha : max (-2) (-2 - d) = a, hb : min 2 (2 - d) = b
  --> a b : ℝ;  ha : max (-2) (-2 - d) = a;  hb : min 2 (2 - d) = b
  --> ⊢ ∫ (a : ℝ) in Icc a b, … = ∫ (a : ℝ) in Icc a b, …
  obtain o | o := lt_or_ge b a
  --> o : b < a
  · simp [o]
  --> o : a ≤ b
  suffices ∀ σ : ℝ, 0 ≤ σ → ∫ θ in Icc a b, (1 + σ * tilt (θ, θ + d) * I) * f (turn S + off σ (θ, θ + d)) = Φ (b * I) - Φ (a * I) by
    --> this : ∀ (σ : ℝ), 0 ≤ σ → ∫ (θ : ℝ) in Icc a b, (1 + ↑σ * ↑(tilt (θ, θ + d)) * I) * f (turn S + off σ (θ, θ + d)) = Φ (↑b * I) - Φ (↑a * I)
    rw [this σ l, ← this 0 le_rfl]; /-> ⊢ … = ∫ (θ : ℝ) in Icc a b, (1 + ↑0 * ↑(tilt (θ, θ + d)) * I) * f (turn S + off 0 (θ, θ + d)) -/ simp [off]
  intro σ l
  --> l✝ : 0 ≤ σ✝
  let γ (θ : ℂ) := θ * I + σ * ((1 - (θ / 2) ^ 2) * (1 - ((θ + d) / 2) ^ 2))
  have k {θ} (h : θ ∈ Icc a b) := And.intro (arc_sq (a := θ) (by grind)) (arc_sq (a := θ + d) (by grind))
  --> k : ∀ {θ : ℝ}, θ ∈ Icc a b → arc θ ^ 2 = 1 - (θ / 2) ^ 2 ∧ arc (θ + d) ^ 2 = 1 - ((θ + d) / 2) ^ 2
  have e {θ} (h : θ ∈ Icc a b) : γ θ = θ * I + (σ * ht (θ, θ + d) ^ 2 : ℝ) := by simp [γ, ht, mul_pow, k h]
  convert p γ a b o (by fun_prop) fun θ h => by simp [e h, -ofReal_mul]; positivity using 1
  --> ⊢ … = ∫ (θ : ℝ) in a..b, deriv γ ↑θ * (-I * f (turn S + (γ ↑θ, 0, γ ↑θ + ↑d * I)))
  · rw [intervalIntegral.integral_of_le o, integral_Icc_eq_integral_Ioc]
    --> ⊢ ∫ (t : ℝ) in Ioc a b, (1 + ↑σ * ↑(tilt (t, t + d)) * I) * f (turn S + off σ (t, t + d)) = ∫ (x : ℝ) in Ioc a b, deriv γ ↑x * (-I * f (turn S + (γ ↑x, 0, γ ↑x + ↑d * I))) ∂volume
    refine (cpt_Ioc a b).congr fun θ h => ?_
    --> θ : ℝ;  h : θ ∈ Icc a b
    --> ⊢ (1 + ↑σ * ↑(tilt (θ, θ + d)) * I) * f (turn S + off σ (θ, θ + d)) = deriv γ ↑θ * (-I * f (turn S + (γ ↑θ, 0, γ ↑θ + ↑d * I)))
    rw [← mul_assoc, e h]
    --> ⊢ … = deriv γ ↑θ * -I * f (turn S + (↑θ * I + ↑(σ * ht (θ, θ + d) ^ 2), 0, ↑θ * I + ↑(σ * ht (θ, θ + d) ^ 2) + ↑d * I))
    congr 1
    --> ⊢ 1 + ↑σ * ↑(tilt (θ, θ + d)) * I = deriv γ ↑θ * -I
    · simp (disch := fun_prop) [γ, tilt, k h]
      --> ⊢ 1 + ↑σ * (↑θ / 2 * (1 - ((↑θ + ↑d) / 2) ^ 2) + (↑θ + ↑d) / 2 * (1 - (↑θ / 2) ^ 2)) * I = -((I + ↑σ * (-(2 * (↑θ / 2) * 2⁻¹ * (1 - ((↑θ + ↑d) / 2) ^ 2)) + -((1 - (↑θ / 2) ^ 2) * (2 * ((↑θ + ↑d) / 2) * 2⁻¹)))) * I)
      linear_combination I_sq
    --> ⊢ f (turn S + off σ (θ, θ + d)) = …
    · simp [off, add_mul, add_right_comm]
  --> ⊢ Φ (↑b * I) - Φ (↑a * I) = Φ (γ ↑b) - Φ (γ ↑a)
  · have z {θ : ℝ} (h : (1 - (θ / 2) ^ 2) * (1 - ((θ + d) / 2) ^ 2) = 0) : γ θ = θ * I :=
      add_eq_left.2 (mul_eq_zero_of_right _ (mod_cast h))
    rw [z (by clear * - hb; grind), z (by clear * - ha; /-> ⊢ (1 - (a / 2) ^ 2) * (1 - ((a + d) / 2) ^ 2) = 0 -/ grind)]

theorem arc_moment (n : ℕ) : ∫ a, arc a ^ n ∂pot = (∫ θ in -(π / 2)..π / 2, θ.cos ^ (n + 1)) / 2 := by
  have := intervalIntegral.integral_comp_mul_deriv (a := -(π / 2)) (b := π / 2) (g := fun a => √(1 - a ^ 2) ^ n)
    (fun x _ => Real.hasDerivAt_sin x) (by fun_prop) (by fun_prop)
  --> this : ∫ (x : ℝ) in -(π / 2)..π / 2, ((fun a => √(1 - a ^ 2) ^ n) ∘ Real.sin) x * Real.cos x = ∫ (x : ℝ) in Real.sin (-(π / 2))..Real.sin (π / 2), √(1 - x ^ 2) ^ n
  rw [intervalIntegral.integral_congr (g := fun θ => θ.cos ^ (n + 1)) fun θ h => ?_] at this
  --> this : ∫ (x : ℝ) in -(π / 2)..π / 2, Real.cos x ^ (n + 1) = …
  · simp [integral_pot, arc, this, intervalIntegral.integral_comp_div fun a => √(1 - a ^ 2) ^ n]; /-> ⊢ 4⁻¹ * (2 * ∫ (x : ℝ) in -1..1, √(1 - x ^ 2) ^ n) = (∫ (x : ℝ) in -1..1, √(1 - x ^ 2) ^ n) / 2 -/ ring
  --> θ : ℝ;  h : θ ∈ uIcc (-(π / 2)) (π / 2)
  --> ⊢ ((fun a => √(1 - a ^ 2) ^ n) ∘ Real.sin) θ * Real.cos θ = (fun θ => Real.cos θ ^ (n + 1)) θ
  · rw [uIcc_of_le (neg_le_self (by positivity))] at h
    --> h : θ ∈ Icc (-(π / 2)) (π / 2)
    simp [← Real.cos_eq_sqrt_one_sub_sin_sq h.1 h.2, pow_succ _ n]

theorem arc_odd (n : ℕ) : ∫ a, a * arc a ^ n ∂pot = 0 := by
  have := intervalIntegral.integral_comp_neg (a := -2) (b := 2) fun a => a * arc a ^ n
  --> this : ∫ (x : ℝ) in -2..2, -x * arc (-x) ^ n = ∫ (x : ℝ) in -2..- -2, x * arc x ^ n
  simpa [integral_pot, arc, neg_div, neg_eq_self] using this

def len (p : ℝ × ℝ) := 85 / 84 + 3 / 7 * tilt p ^ 2
def mom (k : ℕ) := ∫ p, len p * ht p ^ k ∂rung
def cubic (k : ℕ) : ℝ := [1, -49 / 25, 9 / 5, -33 / 50].getD k 0

theorem mom_eq (k) : mom k = 85 / 84 * (∫ a, arc a ^ k ∂pot) ^ 2 +
    6 / 7 * (∫ a, arc a ^ k ∂pot - ∫ a, arc a ^ (k + 2) ∂pot) * ∫ a, arc a ^ (k + 4) ∂pot := by
  rw [mom, cpt_rung.congr (g := fun p => 85 / 84 * arc p.1 ^ k * arc p.2 ^ k + 3 / 7 * (arc p.1 ^ k - arc p.1 ^ (k + 2)) * arc p.2 ^ (k + 4)
    + 3 / 7 * arc p.1 ^ (k + 4) * (arc p.2 ^ k - arc p.2 ^ (k + 2)) + 3 / 14 * (p.1 * arc p.1 ^ (k + 2)) * (p.2 * arc p.2 ^ (k + 2)))]
  --> ⊢ ∫ (a : ℝ × ℝ), 85 / 84 * arc a.1 ^ k * arc a.2 ^ k + 3 / 7 * (arc a.1 ^ k - arc a.1 ^ (k + 2)) * arc a.2 ^ (k + 4) + 3 / 7 * arc a.1 ^ (k + 4) * (arc a.2 ^ k - arc a.2 ^ (k + 2)) + 3 / 14 * (a.1 * arc a.1 ^ (k + 2)) * (a.2 * arc a.2 ^ (k + 2)) ∂rung = …
  · refine (integral_prod _ (cpt_rung.integrable (by fun_prop))).trans ?_
    --> ⊢ ∫ (x : ℝ), ∫ (y : ℝ), 85 / 84 * arc (x, y).1 ^ k * arc (x, y).2 ^ k + 3 / 7 * (arc (x, y).1 ^ k - arc (x, y).1 ^ (k + 2)) * arc (x, y).2 ^ (k + 4) + 3 / 7 * arc (x, y).1 ^ (k + 4) * (arc (x, y).2 ^ k - arc (x, y).2 ^ (k + 2)) + 3 / 14 * ((x, y).1 * arc (x, y).1 ^ (k + 2)) * ((x, y).2 * arc (x, y).2 ^ (k + 2)) ∂pot ∂pot = …
    simp (disch := exact cpt_pot.integrable (Continuous.continuousOn (by fun_prop))) only [integral_add, integral_sub, integral_const_mul, integral_mul_const, arc_odd]
    --> ⊢ (85 / 84 * ∫ (a : ℝ), arc a ^ k ∂pot) * ∫ (a : ℝ), arc a ^ k ∂pot + 3 / 7 * … * ∫ (a : ℝ), arc a ^ (k + 4) ∂pot + (3 / 7 * ∫ (a : ℝ), arc a ^ (k + 4) ∂pot) * (∫ (a : ℝ), arc a ^ k ∂pot - ∫ (a : ℝ), arc a ^ (k + 2) ∂pot) + 3 / 14 * 0 * 0 = 85 / 84 * (∫ (a : ℝ), arc a ^ k ∂pot) ^ 2 + 6 / 7 * (∫ (a : ℝ), arc a ^ k ∂pot - ∫ (a : ℝ), arc a ^ (k + 2) ∂pot) * ∫ (a : ℝ), arc a ^ (k + 4) ∂pot
    ring
  --> ⊢ ∀ a ∈ box, len a * ht a ^ k = 85 / 84 * arc a.1 ^ k * arc a.2 ^ k + 3 / 7 * (arc a.1 ^ k - arc a.1 ^ (k + 2)) * arc a.2 ^ (k + 4) + 3 / 7 * arc a.1 ^ (k + 4) * (arc a.2 ^ k - arc a.2 ^ (k + 2)) + 3 / 14 * (a.1 * arc a.1 ^ (k + 2)) * (a.2 * arc a.2 ^ (k + 2))
  · intro p h
    --> p : ℝ × ℝ;  h : p ∈ box
    --> ⊢ len p * ht p ^ k = 85 / 84 * arc p.1 ^ k * arc p.2 ^ k + 3 / 7 * (arc p.1 ^ k - arc p.1 ^ (k + 2)) * arc p.2 ^ (k + 4) + 3 / 7 * arc p.1 ^ (k + 4) * (arc p.2 ^ k - arc p.2 ^ (k + 2)) + 3 / 14 * (p.1 * arc p.1 ^ (k + 2)) * (p.2 * arc p.2 ^ (k + 2))
    unfold len ht tilt
    --> ⊢ (85 / 84 + 3 / 7 * (p.1 / 2 * arc p.2 ^ 2 + p.2 / 2 * arc p.1 ^ 2) ^ 2) * (arc p.1 * arc p.2) ^ k = …
    linear_combination 3 / 7 * (arc p.1 * arc p.2) ^ k * (arc p.2 ^ 4 * arc_sq h.1 + arc p.1 ^ 4 * arc_sq h.2)

theorem rate : ∑ k ∈ Finset.range 4, cubic k * mom k ^ 2 ≤ 0.732 := by
  norm_num [Finset.sum_range_succ, cubic, mom_eq, ↓arc_moment, integral_cos_pow]
  --> ⊢ 26569 / 19600 + -(49 / 25 * (85 / 84 * (π / 2 / 2) ^ 2 + 6 / 7 * (π / 2 / 2 - 3 / 4 * (π / 2) / 2) * (5 / 6 * (3 / 4 * (π / 2)) / 2)) ^ 2) + 275659609 / 607753125 ≤ 183 / 250 + 33 / 50 * (85 / 84 * (3 / 4 * (π / 2) / 2) ^ 2 + 6 / 7 * (3 / 4 * (π / 2) / 2 - 5 / 6 * (3 / 4 * (π / 2)) / 2) * (7 / 8 * (5 / 6 * (3 / 4 * (π / 2))) / 2)) ^ 2
  nlinarith [show 9.869 < π ^ 2 by grw [← Real.pi_gt_d4]; norm_num, show π ^ 2 < 9.87 by grw [Real.pi_lt_d4]; /-> ⊢ 3.1416 ^ 2 ≤ 9.87 -/ norm_num]

structure Sm (x : Fnl) (g : V → ℂ) (R : ℝ) : Prop where
  meas : Meas x
  mass : x (fun _ => 1) = 0
  holo : Holo g
  le : ∀ {h}, Mob h → ‖x fun S => g (h S)‖ ≤ R

namespace Sm
variable (m : Sm x g R)
include m

theorem comp (s : Mob h) : Sm x (fun S => g (h S)) R := ⟨m.1, m.2, m.3.comp s.1, fun t => m.le (s.comp t)⟩
theorem nonneg : 0 ≤ R := (norm_nonneg _).trans (m.le mob_id)

theorem dil (s : Mob h) {l : ℂ} (hl : ‖l‖ < 1) : ‖x fun S => g (dil l (h S))‖ ≤ R * ‖l‖ := by
  have z : (x fun S => g (An.dil 0 (h S))) = 0 := by
    rw [m.1.eqOn (holo_const _) fun S k => congrArg g (dil_zero (cl (s.1 S k).1)), m.1.map_const, m.2, mul_zero]
  simpa [z] using dist_le_div_mul_dist_of_mapsTo_ball (R₂ := R) ((m.1.comp s.1).diff m.3 (fun p => An.dil p.1 p.2) fun l h T t =>
    dil_smooth (mem_ball_zero_iff.1 h).le (cl t) (.inr t))
    (fun l h => by simpa [z] using (m.comp (mob_dil (mem_ball_zero_iff.1 h).le)).le s) (mem_ball_zero_iff.2 hl)

theorem schwarz (s : Mob h) {p q : ℝ} (hp : p ∈ Icc 0 1) (hq : q ∈ Icc 0 1) :
    ‖x fun S => g (inv (h S + sc (p ^ 2)) + sc (q ^ 2))‖ ≤ ∑ k ∈ Finset.range 4, p ^ k * (cubic k * R) * q ^ k := by
  have ⟨u0, u1⟩ := unitInterval.mul_mem hp hq
  --> u0 : 0 ≤ p * q;  u1 : p * q ≤ 1
  rw [show ∑ _ ∈ _, _ = R * (1 + 2 * (p * q) ^ 2 - 2 * (p * q) * (49 / 50 + p * q / 10 + 33 / 100 * (p * q) ^ 2)) by
    simp [Finset.sum_range_succ, cubic]; /-> ⊢ R + p * (-49 / 25 * R) * q + p ^ 2 * (9 / 5 * R) * q ^ 2 + p ^ 3 * (-33 / 50 * R) * q ^ 3 = … -/ ring]
  --> ⊢ … ≤ R * (1 + 2 * (p * q) ^ 2 - 2 * (p * q) * (49 / 50 + p * q / 10 + 33 / 100 * (p * q) ^ 2))
  have o (p : ℝ) : sc (p ^ 2) ∈ Ωc := diag_mem (mod_cast sq_nonneg p) rfl (mod_cast sq_nonneg p)
  obtain e | e := u0.eq_or_lt'
  --> e : p * q = 0
  · simpa [e] using m.le ((mob_inv.comp (s.add (o p))).add (o q))
  --> e : 0 < p * q
  have p0 := pos_of_mul_pos_left e hq.1
  --> p0 : 0 < p
  have q0 := pos_of_mul_pos_right e hp.1
  --> q0 : 0 < q
  obtain ⟨y, y0, hy⟩ : ∃ y > 0, y ^ 2 = 1 + (p * q) ^ 2 := ⟨_, by positivity, Real.sq_sqrt (by positivity)⟩
  have c := @mob_smul
  --> c : ∀ {c : ℝ}, 0 < c → Mob fun x => c • x
  have n : ‖-((y - p * q : ℝ) : ℂ) ^ 2‖ = 1 + 2 * (p * q) ^ 2 - 2 * (p * q) * y := by simp [-ofReal_sub]; /-> ⊢ (y - p * q) ^ 2 = 1 + 2 * (p * q) ^ 2 - 2 * (p * q) * y -/ linarith
  refine le_of_eq_of_le (congrArg _ (m.1.eqOn (m.3.comp ((mob_inv.comp (s.add (o p))).add (o q)).1) fun S k => congrArg g ?_).symm)
    (((m.comp (@c (q * y / p) (by positivity))).dil ((@c (q / p / y) (by positivity)).comp s) (n.trans_lt ?_)).trans ?_)
  --> S : V;  k : S ∈ Ω
  --> ⊢ (q * y / p) • An.dil (-↑(y - p * q) ^ 2) ((q / p / y) • h S) = inv (h S + sc (↑p ^ 2)) + sc (↑q ^ 2)
  · have := ofReal_ne_zero.2 p0.ne'
    --> this : ↑p ≠ 0
    have := ofReal_ne_zero.2 q0.ne'
    --> this : ↑q ≠ 0
    have := ofReal_ne_zero.2 y0.ne'
    --> this : ↑y ≠ 0
    have hy : (y : ℂ) ^ 2 = 1 + (p * q) ^ 2 := mod_cast hy
    have k := (s.1.add (o p) S k).1
    --> k : (fun S => h S + sc (↑p ^ 2)) S ∈ Ω
    have e : (q / p / y) • h S + sc (p * q / y) = (q / p / y) • (h S + sc (p ^ 2)) := by simp [field]
    have d (c : ℝ) (T) : det (c • T) = c ^ 2 * det T := by simp [det]; /-> ⊢ ↑c * T.1 * (↑c * T.2.2) - (↑c * T.2.1) ^ 2 = ↑c ^ 2 * (T.1 * T.2.2 - T.2.1 ^ 2) -/ ring
    rw [dil_eq (z := p * q / y) (by push_cast; field_simp; /-> ⊢ ↑p * ↑q * (1 - -(↑y - ↑p * ↑q) ^ 2) = ↑y * (1 + -(↑y - ↑p * ↑q) ^ 2) -/ linear_combination (y - p * q) * hy)
      (e ▸ det_ne (smul_Ω (by positivity) k)), e, show 1 - (p * q / y : ℂ) ^ 2 = 1 / y ^ 2 by field_simp; linear_combination hy, inv, d]
    --> ⊢ (q * y / p) • ((1 / ↑y ^ 2) • (((q / p / y) • (h S + sc (↑p ^ 2))).2.2 / (↑(q / p / y) ^ 2 * det (h S + sc (↑p ^ 2))), -((q / p / y) • (h S + sc (↑p ^ 2))).2.1 / (↑(q / p / y) ^ 2 * det (h S + sc (↑p ^ 2))), ((q / p / y) • (h S + sc (↑p ^ 2))).1 / (↑(q / p / y) ^ 2 * det (h S + sc (↑p ^ 2)))) + sc (↑p * ↑q / ↑y)) = …
    generalize h S + _ = T
    --> T : V
    --> ⊢ (q * y / p) • ((1 / ↑y ^ 2) • (((q / p / y) • T).2.2 / (↑(q / p / y) ^ 2 * det T), -((q / p / y) • T).2.1 / (↑(q / p / y) ^ 2 * det T), ((q / p / y) • T).1 / (↑(q / p / y) ^ 2 * det T)) + sc (↑p * ↑q / ↑y)) = inv T + sc (↑q ^ 2)
    simp [inv, field]
  --> ⊢ 1 + 2 * (p * q) ^ 2 - 2 * (p * q) * y < 1
  · nlinarith [show p * q < y from lt_of_pow_lt_pow_left₀ 2 y0.le (by linarith)]
  --> ⊢ R * ‖-↑(y - p * q) ^ 2‖ ≤ …
  · rw [n]
    --> ⊢ R * (1 + 2 * (p * q) ^ 2 - 2 * (p * q) * y) ≤ …
    have := m.nonneg
    --> this : 0 ≤ R
    gcongr
    --> ⊢ 49 / 50 + p * q / 10 + 33 / 100 * (p * q) ^ 2 ≤ y
    generalize p * q = u at *
    --> u : ℝ;  u0 : 0 ≤ u;  u1 : u ≤ 1;  e : 0 < u;  hy : y ^ 2 = 1 + u ^ 2
    --> n : ‖-↑(y - u) ^ 2‖ = 1 + 2 * u ^ 2 - 2 * u * y  ⊢ 49 / 50 + u / 10 + 33 / 100 * u ^ 2 ≤ y
    have := mul_nonneg (sq_nonneg (3 * u - 1)) (sub_nonneg.2 u1)
    --> this : 0 ≤ (3 * u - 1) ^ 2 * (1 - u)
    exact le_of_sq_le_sq (by linarith [mul_nonneg u0 this, sq_nonneg (3 * u - 1)]) y0.le

theorem step (l : 0 ≤ σ) (s : Mob h) {w : ℝ × ℝ → ℝ} (c : Continuous w) (hw : ∀ p, ‖1 + σ * tilt p * I‖ ≤ w p) {n} {b : ℕ → ℝ}
    (hb : ∀ p, ‖x fun S => g (turn (h S) + off σ p)‖ ≤ ∑ k ∈ Finset.range n, b k * ht p ^ k) :
    ‖x fun S => P g (h S)‖ ≤ ∑ k ∈ Finset.range n, b k * ∫ p, w p * ht p ^ k ∂rung := by
  have w : ContinuousOn (fun p => 1 + σ * tilt p * I) box := by fun_prop
  --> ⊢ ‖x fun S => P g (h S)‖ ≤ ∑ k ∈ Finset.range n, b k * ∫ (p : ℝ × ℝ), w✝ p * ht p ^ k ∂rung
  simp only [← integral_const_mul]
  --> ⊢ ‖x fun S => P g (h S)‖ ≤ ∑ x ∈ Finset.range n, ∫ (a : ℝ × ℝ), b x * (w✝ a * ht a ^ x) ∂rung
  rw [← m.1.eqOn (m.3.P.comp s.1) fun S k => (P_lift l m.3 (s.1 S k).1).symm,
    (cpt_rung.conv (m.1.comp (mob_turn.comp s).1) w off_cont.continuousOn fun p _ => off_mem l p).2 g m.3,
    ← integral_finsetSum _ fun _ _ => cpt_rung.integrable (by fun_prop)]
  --> ⊢ ‖∫ (a : ℝ × ℝ), (1 + ↑σ * ↑(tilt a) * I) * x fun S => (fun S => g (S + off σ a)) (turn (h S)) ∂rung‖ ≤ ∫ (a : ℝ × ℝ), ∑ i ∈ Finset.range n, b i * (w✝ a * ht a ^ i) ∂rung
  exact norm_integral_le_of_norm_le (cpt_rung.integrable (by fun_prop)) (.of_forall fun p =>
    (norm_mul_le_of_le (hw p) (hb p)).trans_eq (by simp only [Finset.mul_sum, mul_left_comm]))

theorem one : Sm x (P g) R := ⟨m.1, m.2, m.3.P, fun s => by
  --> ⊢ ‖x fun S => P g (h✝ S)‖ ≤ R
  simpa using m.step (n := 1) (b := fun _ => R) le_rfl s continuous_one (by simp)
    fun p => by simpa using m.le ((mob_turn.comp s).add (off_mem le_rfl p))⟩

theorem two : Sm x (P (P g)) (0.732 * R) := by
  have c : Continuous len := by unfold len; /-> ⊢ Continuous fun p => 85 / 84 + 3 / 7 * tilt p ^ 2 -/ fun_prop
  have w (p) : ‖1 + (1 : ℝ) * tilt p * I‖ ≤ len p := le_of_sq_le_sq (by
    --> p : ℝ × ℝ  ⊢ ‖1 + ↑1 * ↑(tilt p) * I‖ ^ 2 ≤ len p ^ 2
    simp [Complex.sq_norm, normSq, len]; linarith [sq_nonneg (tilt p ^ 2 - 13 / 36)]) (by unfold len; /-> p : ℝ × ℝ  ⊢ 0 ≤ 85 / 84 + 3 / 7 * tilt p ^ 2 -/ positivity)
  refine ⟨m.1, m.2, m.3.P.P, fun s => (m.one.step (n := 4) (b := fun k => cubic k * R * mom k) zero_le_one s c w fun p => ?_).trans ?_⟩
  --> h✝ : V → V;  s : Mob h✝;  p : ℝ × ℝ
  --> ⊢ ‖x fun S => P g (turn (h✝ S) + off 1 p)‖ ≤ ∑ k ∈ Finset.range 4, cubic k * R * mom k * ht p ^ k
  · have t := mob_turn.comp s
    --> t : Mob fun S => turn (h✝ S)
    refine (m.step zero_le_one (t.add (off_mem zero_le_one p)) c w fun q => le_of_eq_of_le ?_
      ((m.comp (mob_id.add (Z := (q.1 * I - I / 2, I, q.2 * I - I / 2)) diag_mem)).schwarz (t.add (off_mem le_rfl p))
      (ht_mem p) (ht_mem q))).trans_eq (Finset.sum_congr rfl fun _ _ => by rw [mom]; /-> x✝¹ : ℕ;  x✝ : x✝¹ ∈ Finset.range 4  ⊢ ht p ^ x✝¹ * (cubic x✝¹ * R) * ∫ (p : ℝ × ℝ), len p * ht p ^ x✝¹ ∂rung = (cubic x✝¹ * R * ∫ (p : ℝ × ℝ), len p * ht p ^ x✝¹ ∂rung) * ht p ^ x✝¹ -/ ring)
    --> q : ℝ × ℝ
    --> ⊢ ‖x fun S => g (turn (turn (h✝ S) + off 1 p) + off 1 q)‖ = ‖x fun S => g (inv (turn (h✝ S) + off 0 p + sc (↑(ht p) ^ 2)) + sc (↑(ht q) ^ 2) + (↑q.1 * I - I / 2, I, ↑q.2 * I - I / 2))‖
    simp only [turn_eq (_ + _), add_assoc]
    --> ⊢ ‖x fun S => g (inv (turn (h✝ S) + off 1 p) + ((-(I / 2), I, -(I / 2)) + off 1 q))‖ = ‖x fun S => g (inv (turn (h✝ S) + (off 0 p + sc (↑(ht p) ^ 2))) + (sc (↑(ht q) ^ 2) + …))‖
    rw [show off 0 p + _ = off 1 p by simp [off]]
    --> ⊢ … = ‖x fun S => g (inv (turn (h✝ S) + off 1 p) + …)‖
    congr! 5
    --> x✝ : V
    --> ⊢ (-(I / 2), I, -(I / 2)) + off 1 q = sc (↑(ht q) ^ 2) + (↑q.1 * I - I / 2, I, ↑q.2 * I - I / 2)
    simp [off]
    --> ⊢ -(I / 2) + (↑q.1 * I + ↑(ht q) ^ 2) = ↑(ht q) ^ 2 + (↑q.1 * I - I / 2) ∧ -(I / 2) + (↑q.2 * I + ↑(ht q) ^ 2) = ↑(ht q) ^ 2 + (↑q.2 * I - I / 2)
    constructor <;> ring
  --> h✝ : V → V;  s : Mob h✝
  --> ⊢ ∑ k ∈ Finset.range 4, cubic k * R * mom k * ∫ (p : ℝ × ℝ), len p * ht p ^ k ∂rung ≤ 0.732 * R
  · grw [← mul_le_mul_of_nonneg_right rate m.nonneg, Finset.sum_mul]
    --> ⊢ … ≤ ∑ i ∈ Finset.range 4, cubic i * mom i ^ 2 * R
    exact (Finset.sum_congr rfl fun _ _ => by rw [← mom]; ring).le

theorem sum (n) : ∑ k ∈ Finset.range (2 * n), ‖x (P^[k] g)‖ ≤ 7.47 * R ∧ ‖x (P^[2 * n] g)‖ ≤ 0.732 ^ n * R := by
  induction n generalizing g R with
  --> ⊢ ∑ k ∈ Finset.range (2 * 0), ‖x (P^[k] g)‖ ≤ 7.47 * R ∧ ‖x (P^[2 * 0] g)‖ ≤ 0.732 ^ 0 * R
  | zero => exact ⟨by have := m.nonneg; simp; positivity, by simpa using m.le mob_id⟩
  | succ n ih =>
    --> ih : ∀ {g : V → ℂ} {R : ℝ}, Sm x g R → ∑ k ∈ Finset.range (2 * n), ‖x (P^[k] g)‖ ≤ 7.47 * R ∧ ‖x (P^[2 * n] g)‖ ≤ 0.732 ^ n * R
    --> ⊢ ∑ k ∈ Finset.range (2 * (n + 1)), ‖x (P^[k] g)‖ ≤ 7.47 * R ∧ ‖x (P^[2 * (n + 1)] g)‖ ≤ 0.732 ^ (n + 1) * R
    simp only [Nat.mul_succ, Finset.sum_range_succ', Function.iterate_succ_apply, Function.iterate_zero_apply, pow_succ]
    --> ⊢ ∑ k ∈ Finset.range (2 * n), ‖x (P^[k] (P (P g)))‖ + ‖x (P g)‖ + ‖x g‖ ≤ 7.47 * R ∧ ‖x (P^[2 * n] (P (P g)))‖ ≤ 0.732 ^ n * 0.732 * R
    constructor <;> linarith [ih m.two, m.le mob_id, m.one.le mob_id, m.nonneg]

end G12.An.Sm
end
end

section -- G12.An.Identity
/-! The error of the estimate is quadratic in the residuals. -/

noncomputable section
namespace G12.An
open MeasureTheory Complex Filter Topology Base
variable {S T : V} {f g : V → ℂ} {x y : Fnl} {t : ℕ → Fnl}

theorem one_Ω : sc 1 ∈ Ω := by simp [Ω, detRe]

def plucker (S : V) : Fin 5 → ℂ := ![-det S, I * S.1, I * S.2.1, I * S.2.2, 1]
def form : (Fin 5 → ℂ) →ₗ[ℂ] ℂ := ⟨⟨fun v => v 4 - v 0 - I * (v 1 + v 3), by intros; dsimp; ring⟩, by intros; dsimp; /-> m✝ : ℂ;  x✝ : Fin 5 → ℂ  ⊢ m✝ * x✝ 4 - m✝ * x✝ 0 - I * (m✝ * x✝ 1 + m✝ * x✝ 3) = m✝ * (x✝ 4 - x✝ 0 - I * (x✝ 1 + x✝ 3)) -/ ring⟩
theorem form_eq (S) : form (plucker S) = det (S + sc 1) := by simp [form, plucker, det]; /-> ⊢ 1 - (S.2.1 ^ 2 - S.1 * S.2.2) - I * (I * S.1 + I * S.2.2) = (S.1 + 1) * (S.2.2 + 1) - S.2.1 ^ 2 -/ grind [I_sq]

theorem plucker_step (s : S ∈ Ω) (p) : act (W p) (plucker S) = -det S • plucker (turn S + (p.1 * I, 0, p.2 * I)) := by
  have := mul_inv_cancel₀ (det_ne s)
  --> this : det S * (det S)⁻¹ = 1
  simp only [turn_eq, inv, div_eq_mul_inv _ (det S)]
  --> ⊢ act (W p) (plucker S) = -det S • plucker ((S.2.2 * (det S)⁻¹, -S.2.1 * (det S)⁻¹, S.1 * (det S)⁻¹) + (-(I / 2), I, -(I / 2)) + (↑p.1 * I, 0, ↑p.2 * I))
  generalize (det S)⁻¹ = c at *
  --> c : ℂ;  this : det S * c = 1
  --> ⊢ act (W p) (plucker S) = -det S • plucker ((S.2.2 * c, -S.2.1 * c, S.1 * c) + (-(I / 2), I, -(I / 2)) + (↑p.1 * I, 0, ↑p.2 * I))
  simp [funext_iff, Fin.forall_fin_succ, act_complex, W, plucker, Fin.sum_univ_five, det] at this ⊢
  --> this : (S.1 * S.2.2 - S.2.1 ^ 2) * c = 1  ⊢ (long)
  grind [I_sq]

def model : Model W ℂ V := ⟨good_W, Ω, fun p S => turn S + (p.1 * I, 0, p.2 * I), plucker, (normSeminorm ℂ ℂ).comp form,
  fun S s => by simpa [form_eq] using det_ne (add_cl s (cl one_Ω)), fun _ _ S s => add_cl (self_turn S s).1 diag_mem,
  fun p _ _ s => ⟨_, plucker_step s p⟩⟩

def L1 (S : V) := logdet (S + sc 1)
theorem holo_L1 : Holo L1 := holo_logdet.comp (self_id.add diag_mem)

theorem avg_eq (hf : Holo f) (s : S ∈ Ω) :
    Integrable (fun p => (f (model.step p S)).re) rung ∧ ∫ p, (f (model.step p S)).re ∂rung = (P f S).re :=
  have := cpt_rung.integrable (hf.cont.comp' (by dsimp [model]; fun_prop) fun p h => model.maps p h S s)
  ⟨this.re, P_eq hf s ▸ integral_re this⟩

theorem Q_add (hf : Holo f) (hg : Holo g) (k S) (s : S ∈ Ω) : Q k (fun S => f S + g S) S = Q k f S + Q k g S :=
  ((Meas.dirac s).Q k).map_add hf hg
theorem meas_P (s : S ∈ Ω) : Meas fun f => P f S := ((Meas.dirac s).Q 0).Q 1

theorem residual_eq (hf : Holo f) (s : S ∈ Ω) : model.residual (fun S => (f S - L1 S).re) S = (logdet S + P f S - f S).re := by
  have l {S} (s : S ∈ Ω) : Real.log (model.size (plucker S)) = (L1 S).re := by simp [model, form_eq, L1, re_logdet (add_cl s (cl one_Ω))]
  have e (p) (h : p ∈ box) : Real.log (model.size (act (W p) (plucker S))) = (logdet S).re + (L1 (model.step p S)).re := by
    have m := model.maps p h S s
    --> m : model.step p S ∈ model.S
    rw [plucker_step s, map_smul_eq_mul, norm_neg, re_logdet s, ← l m]
    --> ⊢ Real.log (‖det S‖ * model.size (plucker (turn S + (↑p.1 * I, 0, ↑p.2 * I)))) = Real.log ‖det S‖ + Real.log (model.size (plucker (model.step p S)))
    exact Real.log_mul (by simp [det_ne s]) (model.pos _ m).ne'
  rw [Model.residual, Model.drift, show model.vec = plucker from rfl, cpt_rung.congr e, avg, (avg_eq (hf.sub holo_L1) s).2,
    (meas_P s).map_sub hf holo_L1, integral_add (integrable_const _) (avg_eq holo_L1 s).1, (avg_eq holo_L1 s).2, l s]
  --> ⊢ ∫ (a : ℝ × ℝ), (logdet S).re ∂rung + (P L1 S).re - (L1 S).re + ((P f S - P L1 S).re - (f S - L1 S).re) = (logdet S + P f S - f S).re
  simp; /-> ⊢ (logdet S).re + (P L1 S).re - (L1 S).re + ((P f S).re - (P L1 S).re - ((f S).re - (L1 S).re)) = (logdet S).re + (P f S).re - (f S).re -/ ring

def Bdd (f : V → ℂ) := Holo f ∧ ∃ C, ∀ S ∈ Ω, ‖f S‖ ≤ C

theorem Bdd.add : Bdd f → Bdd g → Bdd fun S => f S + g S
  | ⟨a, _, b⟩, ⟨c, _, d⟩ => ⟨a.add c, _, fun S s => norm_add_le_of_le (b S s) (d S s)⟩
theorem Q_le {C} (h : ∀ S ∈ Ω, ‖f S‖ ≤ C) (k S) (s : S ∈ Ω) : ‖Q k f S‖ ≤ C :=
  Q_eq .. ▸ (norm_integral_le_of_norm_le_const (.of_forall fun _ => h _ (add_cl (G_mem k s) diag_mem))).trans_eq (by simp)
theorem Bdd.Q (k) : Bdd f → Bdd (Q k f)
  | ⟨a, _, b⟩ => ⟨a.Q k, _, Q_le b k⟩

/-- `g + c` is cohomologous to `logdet`. -/
def Cob (g : V → ℂ) (c : ℂ) := Bdd g ∧ ∃ f, Holo f ∧ Bdd (fun S => f S - L1 S) ∧ ∀ S ∈ Ω, logdet S + P f S - f S = g S + c

theorem Cob.iter {c} (h : Cob g c) : ∀ n, Cob (P^[n] g) c :=
  Function.Iterate.rec (Cob · c) h fun g ⟨a, f, b, d, e⟩ => ⟨(a.Q 1).Q 0, _, b.add a.1, by simpa only [add_sub_right_comm] using d.add a,
    fun S s => by linear_combination e S s + (meas_P s).map_add b a.1⟩

theorem Cob.le {c a R} (h : Cob g c) (r : ∀ S ∈ Ω, ‖g S - a‖ ≤ R) : |g12 - (a + c).re| ≤ R := by
  obtain ⟨-, f, hf, ⟨h, C, b⟩, e⟩ := h
  --> f : V → ℂ;  hf : Holo f;  e : ∀ S ∈ Ω, logdet S + P f S - f S = g S + c;  h : Holo fun S => f S - L1 S
  --> C : ℝ;  b : ∀ S ∈ Ω, ‖(fun S => f S - L1 S) S‖ ≤ C
  have b S s := (abs_re_le_norm _).trans (b S s)
  --> b : ∀ S ∈ Ω, |((fun S => f S - L1 S) S).re| ≤ C
  have r S s := abs_le.1 ((abs_re_le_norm _).trans (r S s))
  --> r : ∀ S ∈ Ω, -R ≤ (g S - a).re ∧ (g S - a).re ≤ R
  have m S s := (avg_eq (S := S) h s).1.1
  --> m : ∀ S ∈ Ω, AEStronglyMeasurable (fun p => (f (model.step p S) - L1 (model.step p S)).re) rung
  simp only [sub_re] at r
  --> r : ∀ S ∈ Ω, -R ≤ (g S).re - a.re ∧ (g S).re - a.re ≤ R
  refine abs_sub_le_iff.2 ⟨sub_le_iff_le_add.2 (model.lyap_le ⟨_, one_Ω⟩ b m ?_), sub_le_comm.1 (model.le_lyap ⟨_, one_Ω⟩ b m ?_)⟩
  --> ⊢ ∀ x ∈ model.S, model.residual (fun x => ((fun S => f S - L1 S) x).re) x ≤ R + (a + c).re
  all_goals intro S s; rw [residual_eq hf s, e S s, add_re, add_re]; linarith [r S s]

theorem Cob.tendsto {c} (h : Cob g c) (hx : Meas x) (m : x (fun _ => 1) = 1) :
    Tendsto (fun n => (x (P^[2 * n] g) + c).re) atTop (𝓝 g12) := by
  obtain ⟨hg, R, r⟩ := h.1
  --> hg : Holo g;  R : ℝ;  r : ∀ S ∈ Ω, ‖g S‖ ≤ R
  obtain ⟨C, b⟩ := hx.bound
  --> C : ℝ;  b : ∀ (f : V → ℂ) (R : ℝ), Holo f → (∀ S ∈ Ω, ‖f S‖ ≤ R) → ‖x f‖ ≤ C * R
  have k {S} (s : S ∈ Ω) : Sm (fun f => f S - x f) g (R + C * R) := ⟨(Meas.dirac s).sub hx, by simp [m], hg, fun h =>
    norm_sub_le_of_le (r _ (h.1 S s).1) (b _ R (hg.comp h.1) fun S s => r _ (h.1 S s).1)⟩
  refine tendsto_iff_dist_tendsto_zero.2 (squeeze_zero (fun _ => dist_nonneg)
    (fun n => (dist_comm ..).trans_le ((h.iter _).le fun S s => ((k s).sum n).2)) ?_)
  --> ⊢ Tendsto (fun n => 0.732 ^ n * (R + C * R)) atTop (𝓝 0)
  simpa using (tendsto_pow_atTop_nhds_zero_of_lt_one (by norm_num) (by norm_num : (0.732 : ℝ) < 1)).mul_const (R + C * R)

def U (k : ℕ) (x : Fnl) (S : V) := x fun T => logdet (S + G k T)
def dual (k : ℕ) (x : Fnl) (S : V) := x fun T => logdet (T + G k S)

theorem holo_U (hx : Meas x) (k) : Holo (U k x) := (hx.comp (self_G k)).holo holo_logdet
theorem holo_dual (hx : Meas x) (k) : Holo (dual k x) :=
  ((hx.holo holo_logdet).comp (self_G k)).congr fun _ _ => by simp only [dual, add_comm]
theorem holo_left (s : S ∈ Ω) (k) : Holo fun T => logdet (S + G k T) := by
  simpa only [add_comm] using holo_logdet.comp ((self_G k).add (cl s))
theorem holo_right (s : S ∈ Ω) (k) : Holo fun T => logdet (T + G k S) := holo_logdet.comp (self_id.add (cl (G_mem k s)))

theorem bdd_U (hx : Meas x) (n : x (fun _ => 1) = 1) : Bdd fun S => U 0 x S - L1 S := by
  obtain ⟨μ, K, c, m, e⟩ := (hx.comp (self_G 0)).get
  --> μ : Measure (ℂ × V);  K : Set (ℂ × V);  c : Cpt μ K;  m : ∀ p ∈ K, p.2 ∈ Ω
  --> e : ∀ (f : V → ℂ), Holo f → (x fun S => f (G 0 S)) = ∫ (p : ℂ × V), p.1 * f p.2 ∂μ
  obtain ⟨C, b⟩ := logdet_sub (c.cpt.image continuous_snd) (Set.image_subset_iff.2 m) one_Ω
  --> C : ℝ;  b : ∀ T ∈ Prod.snd '' K, ∀ Z ∈ Ωc, ‖logdet (Z + T) - logdet (Z + sc 1)‖ ≤ C
  refine ⟨(holo_U hx 0).sub holo_L1, ∫ p, ‖p.1‖ * C ∂μ, fun S s => le_of_eq_of_le (congrArg _ ?_) (norm_integral_le_of_norm_le
    (c.integrable (by fun_prop)) (c.ae.mono fun p h => norm_mul_le_of_le le_rfl (b _ ⟨p, h, rfl⟩ S (cl s))))⟩
  --> S : V;  s : S ∈ Ω
  --> ⊢ (fun S => U 0 x S - L1 S) S = ∫ (x : ℂ × V), x.1 * (logdet (S + x.2) - logdet (S + sc 1)) ∂μ
  rw [← e (fun T => logdet (S + T) - _) (.sub ?_ (holo_const _)), hx.map_sub (holo_left s 0) (holo_const _), hx.map_const, n, mul_one]
  --> ⊢ (fun S => U 0 x S - L1 S) S = (x fun T => logdet (S + G 0 T)) - logdet (S + sc 1)
  · rfl
  --> ⊢ Holo fun T => logdet (S + T)
  simpa only [add_comm] using holo_logdet.comp (self_id.add (cl s))

theorem dual_eq (hx : Meas x) (n : x (fun _ => 1) = 1) (k) (s : S ∈ Ω) :
    dual k x S = U k x S + (if k = 0 then 1 else 0) * (x logdet - logdet S) := by
  have h := holo_logdet.sub (holo_const (logdet S))
  --> h : Holo fun S_1 => logdet S_1 - logdet S
  have c := (holo_const (if k = 0 then 1 else 0)).mul h
  --> c : Holo fun S_1 => (if k = 0 then 1 else 0) * (logdet S_1 - logdet S)
  rw [dual, hx.eqOn ((holo_left s k).add c) fun T t => logdet_comm k t s, hx.map_add (holo_left s k) c, hx.map_mul h,
    hx.map_sub holo_logdet (holo_const _), hx.map_const, n, mul_one, U]

theorem U_comm (hx : Meas x) (hy : Meas y) (k) : x (U k y) = y (dual k x) :=
  (hx.comm (hy.comp (self_G k)) holo_logdet).trans (by unfold dual; /-> ⊢ (y fun S => (fun T => x fun S => logdet (T + S)) (G k S)) = y fun S => x fun T => logdet (T + G k S) -/ simp only [add_comm])

theorem Q_shift (k l S T) : Q k (fun S => logdet (S + G l T)) S = seg (-2 * I) (2 * I) logdet (G k S + G l T) := by
  simp only [Q, seg, add_right_comm]

theorem Q_U (hx : Meas x) (k l) (s : S ∈ Ω) : Q l (U k x) S = x fun T => seg (-2 * I) (2 * I) logdet (G l S + G k T) :=
  (U_comm ((Meas.dirac s).Q l) hx k).trans (congrArg x (funext fun _ => Q_shift ..))

theorem dual_Q (hx : Meas x) (k l) (s : S ∈ Ω) : dual l (fun f => x (Q k f)) S = Q l (U k x) S :=
  Q_U hx k l s ▸ congrArg x (funext fun _ => by rw [Q_shift, add_comm])

def res (t : ℕ → Fnl) (k : ℕ) : Fnl := fun f => t (1 - k) (Q (1 - k) f) - t k f
def rho (t : ℕ → Fnl) (S : V) := dual 0 (res t 0) S + Q 0 (dual 1 (res t 1)) S

variable (m : ∀ k < 2, Meas (t k)) (n : ∀ k < 2, t k (fun _ => 1) = 1)
include m

theorem meas_res (k) (h : k < 2) : Meas (res t k) := ((m _ (by omega)).Q _).sub (m k h)

include n

theorem tendsto_estimate (b : Bdd (rho t)) : Tendsto (fun n => (estimate t + (res t 1 (dual 1 (res t 1)) +
    ∑ k ∈ Finset.range (2 * n), (res t 0 (P^[k] (rho t)) + res t 1 (Q 1 (P^[k] (rho t)))))).re) atTop (𝓝 g12) := by
  have r k h := holo_dual (meas_res m k h) k
  --> r : ∀ k < 2, Holo (dual k (res t k))
  have u k h := holo_U (m k h) k
  --> u : ∀ k < 2, Holo (U k (t k))
  have e (k) (h : k < 2) (S) (s : S ∈ Ω) : dual k (res t k) S = _ :=
    congr($(dual_Q (m (1 - k) (by omega)) (1 - k) k s) - $(dual_eq (m k h) (n k h) k s))
  --> e : ∀ (k : ℕ) (h : k < 2) (S : V) (s : S ∈ Ω), dual k (res t k) S = Q k (U (1 - k) (t (1 - k))) S - (U k (t k) S + (if k = 0 then 1 else 0) * (t k logdet - logdet S))
  replace e := And.intro (e 0 two_pos) (e 1 one_lt_two)
  --> e : (∀ (S : V) (s : S ∈ Ω), dual 0 (res t 0) S = Q 0 (U (1 - 0) (t (1 - 0))) S - (U 0 (t 0) S + (if 0 = 0 then 1 else 0) * (t 0 logdet - logdet S))) ∧ ∀ (S : V) (s : S ∈ Ω), dual 1 (res t 1) S = Q 1 (U (1 - 1) (t (1 - 1))) S - (U 1 (t 1) S + (if 1 = 0 then 1 else 0) * (t 1 logdet - logdet S))
  simp only [Nat.forall_lt_succ_right, Nat.not_lt_zero, IsEmpty.forall_iff, implies_true, true_and, Nat.reduceSub, one_ne_zero,
    reduceIte, one_mul, zero_mul, add_zero] at m n r u e
  --> m : Meas (t 0) ∧ Meas (t 1);  n : (t 0 fun x => 1) = 1 ∧ (t 1 fun x => 1) = 1
  --> r : Holo (dual 0 (res t 0)) ∧ Holo (dual 1 (res t 1));  u : Holo (U 0 (t 0)) ∧ Holo (U 1 (t 1))
  --> e : (∀ (S : V) (s : S ∈ Ω), dual 0 (res t 0) S = Q 0 (U 1 (t 1)) S - (U 0 (t 0) S + (t 0 logdet - logdet S))) ∧ ∀ (S : V) (s : S ∈ Ω), dual 1 (res t 1) S = Q 1 (U 0 (t 0)) S - U 1 (t 1) S
  have L := holo_logdet
  --> L : Holo logdet
  have c := (holo_const (t 0 logdet)).sub L
  --> c : Holo fun S => t 0 logdet - logdet S
  refine (Cob.tendsto (c := t 0 logdet) ⟨b, _, u.1, bdd_U m.1 n.1, fun S s => ?_⟩ m.1 n.1).congr fun k => congrArg re ?_
  --> S : V;  s : S ∈ Ω  ⊢ logdet S + P (U 0 (t 0)) S - U 0 (t 0) S = rho t S + t 0 logdet
  · have q := (Meas.dirac s).Q 0
    --> q : Meas fun f => Q 0 f S
    rw [rho, e.1 S s, q.eqOn ((u.1.Q 1).sub u.2) e.2, q.map_sub (u.1.Q 1) u.2, P]
    --> ⊢ logdet S + Q 0 (Q 1 (U 0 (t 0))) S - U 0 (t 0) S = Q 0 (U 1 (t 1)) S - (U 0 (t 0) S + (t 0 logdet - logdet S)) + (Q 0 (Q 1 (U 0 (t 0))) S - Q 0 (U 1 (t 1)) S) + t 0 logdet
    ring
  --> k : ℕ
  --> ⊢ t 0 (P^[2 * k] (rho t)) + t 0 logdet = estimate t + (res t 1 (dual 1 (res t 1)) + ∑ k ∈ Finset.range (2 * k), …)
  induction 2 * k with
  | succ k ih =>
    --> ih : t 0 (P^[k] (rho t)) + t 0 logdet = estimate t + (res t 1 (dual 1 (res t 1)) + ∑ k ∈ Finset.range k, (res t 0 (P^[k] (rho t)) + res t 1 (Q 1 (P^[k] (rho t)))))
    --> ⊢ t 0 (P^[k + 1] (rho t)) + t 0 logdet = estimate t + (res t 1 (dual 1 (res t 1)) + ∑ k ∈ Finset.range (k + 1), …)
    rw [Finset.sum_range_succ, Function.iterate_succ_apply', P]
    --> ⊢ t 0 (Q 0 (Q 1 (P^[k] (rho t)))) + t 0 logdet = estimate t + (res t 1 (dual 1 (res t 1)) + (∑ x ∈ Finset.range k, (res t 0 (P^[x] (rho t)) + res t 1 (Q 1 (P^[x] (rho t)))) + …))
    dsimp only [res] at ih ⊢
    --> ih : t 0 (P^[k] (rho t)) + t 0 logdet = estimate t + (t (1 - 1) (Q (1 - 1) (dual 1 (res t 1))) - t 1 (dual 1 (res t 1)) + ∑ k ∈ Finset.range k, (t (1 - 0) (Q (1 - 0) (P^[k] (rho t))) - t 0 (P^[k] (rho t)) + (t (1 - 1) (Q (1 - 1) (Q 1 (P^[k] (rho t)))) - t 1 (Q 1 (P^[k] (rho t))))))
    --> ⊢ … = estimate t + (t (1 - 1) (Q (1 - 1) (dual 1 (res t 1))) - t 1 (dual 1 (res t 1)) + (∑ x ∈ Finset.range k, (t (1 - 0) (Q (1 - 0) (P^[x] (rho t))) - t 0 (P^[x] (rho t)) + (t (1 - 1) (Q (1 - 1) (Q 1 (P^[x] (rho t)))) - t 1 (Q 1 (P^[x] (rho t))))) + (t (1 - 0) (Q (1 - 0) (P^[k] (rho t))) - t 0 (P^[k] (rho t)) + (t (1 - 1) (Q (1 - 1) (Q 1 (P^[k] (rho t)))) - t 1 (Q 1 (P^[k] (rho t)))))))
    linear_combination ih
  | zero =>
    --> ⊢ t 0 (P^[0] (rho t)) + t 0 logdet = estimate t + (res t 1 (dual 1 (res t 1)) + ∑ k ∈ Finset.range 0, …)
    have a := m.1.eqOn ((u.2.Q 0).sub (u.1.add c)) e.1
    --> a : t 0 (dual 0 (res t 0)) = t 0 fun S => Q 0 (U 1 (t 1)) S - (U 0 (t 0) S + (t 0 logdet - logdet S))
    have b := m.2.eqOn ((u.1.Q 1).sub u.2) e.2
    --> b : t 1 (dual 1 (res t 1)) = t 1 fun S => Q 1 (U 0 (t 0)) S - U 1 (t 1) S
    have s := (U_comm (m.2.Q 1) m.1 0).trans (m.1.eqOn (u.2.Q 0) fun S => dual_Q m.2 1 0)
    --> s : t 1 (Q 1 (U 0 (t 0))) = t 0 (Q 0 (U 1 (t 1)))
    have z : cross 0 (t 0) (t 0) = _ := m.1.eqOn (u.1.sub L) fun S s => by
      --> S : V;  s : S ∈ Ω
      --> ⊢ (t 0 fun T => logdet (S + G 0 T) - if 0 = 0 then logdet S else 0) = U 0 (t 0) S - logdet S
      rw [m.1.map_sub (holo_left s 0) (holo_const _), m.1.map_const, n.1, mul_one]; /-> ⊢ ((t 0 fun T => logdet (S + G 0 T)) - if 0 = 0 then logdet S else 0) = U 0 (t 0) S - logdet S -/ rfl
    --> z : cross 0 (t 0) (t 0) = t 0 fun S => U 0 (t 0) S - logdet S
    rw [m.1.map_sub (u.2.Q 0) (u.1.add c), m.1.map_add u.1 c, m.1.map_sub (holo_const _) L, m.1.map_const, n.1] at a
    --> a : t 0 (dual 0 (res t 0)) = t 0 (Q 0 (U 1 (t 1))) - (t 0 (U 0 (t 0)) + (t 0 logdet * 1 - t 0 logdet))
    rw [m.2.map_sub (u.1.Q 1) u.2] at b
    --> b : t 1 (dual 1 (res t 1)) = t 1 (Q 1 (U 0 (t 0))) - t 1 (U 1 (t 1))
    rw [estimate, Function.iterate_zero_apply, m.1.eqOn (u.2.Q 0) fun S s => (Q_U m.2 1 0 s).symm, z, m.1.map_sub u.1 L, res, b, s,
      show t 0 (rho t) = _ from m.1.map_add r.1 (r.2.Q 0), a, show cross 1 (t 1) (t 1) = t 1 (U 1 (t 1)) by unfold U; /-> ⊢ cross 1 (t 1) (t 1) = t 1 fun S => t 1 fun T => logdet (S + G 1 T) -/ simp [cross]]
    --> ⊢ t 0 (Q 0 (U 1 (t 1))) - (t 0 (U 0 (t 0)) + (t 0 logdet * 1 - t 0 logdet)) + t 0 (Q 0 (dual 1 (res t 1))) + t 0 logdet = 2 * t 0 (Q 0 (U 1 (t 1))) - (t 0 (U 0 (t 0)) - t 0 logdet) - t 1 (U 1 (t 1)) + (t (1 - 1) (Q (1 - 1) (dual 1 (res t 1))) - (t 0 (Q 0 (U 1 (t 1))) - t 1 (U 1 (t 1))) + …)
    ring

end G12.An
end
end

section -- G12.An.Error
/-! The error theorem. The facts about `Meas` and `Holo` are in An/Domain and An/Meas. -/

noncomputable section
namespace G12
open Complex An
variable {ι : Type} {t : ℕ → Fnl} {s : ℕ → Finset ι} {x : ι → Fnl} {B : ι → V}

theorem Trial.small (h : Trial t s x B) (k) (l : k < 2) {f R} (hf : Holo f)
    (r : (∀ S ∈ Ω, ‖f S‖ ≤ R) ∨ ∀ S ∈ Ω, √2 * |(f S).im| ≤ R) : ‖res t k f‖ ≤ (∑ i ∈ s k, size (B i) (x i)) * R :=
  (congrArg _ (h.split k l f hf)).trans_le (size_le (h.group k l) ((h.split k l _ (holo_const 1)).symm.trans
    (show res t k _ = 0 by simp [res, Q_const, h.mass, l, show 1 - k < 2 by omega])) hf r)

theorem Trial.sharp (h : Trial t s x B) : |Base.g12 - (estimate t).re| ≤
    4.443 * ((∑ i ∈ s 1, size (B i) (x i)) ^ 2 + 7.47 * (∑ k ∈ Finset.range 2, ∑ i ∈ s k, size (B i) (x i)) ^ 2) := by
  have r k l := holo_dual (meas_res h.meas k l) k
  --> r : ∀ k < 2, Holo (dual k (res t k))
  have b (k l S) (s : S ∈ Ω) : ‖dual k (res t k) S‖ ≤ _ * (√2 * .pi) :=
    h.small k l (holo_right s k) (.inr fun T t => by grw [im_logdet (add_cl t (cl (G_mem k s)))])
  --> b : ∀ k < 2, ∀ S ∈ Ω, ‖dual k (res t k) S‖ ≤ (∑ i ∈ s k, size (B i) (x i)) * (√2 * Real.pi)
  have g : Holo (rho t) := (r 0 two_pos).add ((r 1 one_lt_two).Q 0)
  have c S s : ‖rho t S‖ ≤ _ := norm_add_le_of_le (b 0 two_pos S s) (Q_le (b 1 one_lt_two) 0 S s)
  --> c : ∀ S ∈ Ω, ‖rho t S‖ ≤ (∑ i ∈ s 0, size (B i) (x i)) * (√2 * Real.pi) + (∑ i ∈ s 1, size (B i) (x i)) * (√2 * Real.pi)
  have a {f R} (hf : Holo f) (r : ∀ S ∈ Ω, ‖f S‖ ≤ R) :=
    norm_add_le_of_le (h.small 0 two_pos hf (.inl r)) (h.small 1 one_lt_two (hf.Q 1) (.inl (Q_le r 1)))
  --> a : ∀ {f : V → ℂ} {R : ℝ}, Holo f → (∀ S ∈ Ω, ‖f S‖ ≤ R) → ‖res t 0 f + res t 1 (Q 1 f)‖ ≤ (∑ i ∈ s 0, size (B i) (x i)) * R + (∑ i ∈ s 1, size (B i) (x i)) * R
  have m : Sm (fun f => res t 0 f + res t 1 (Q 1 f)) (rho t) _ := ⟨(meas_res h.meas 0 two_pos).add ((meas_res h.meas 1 one_lt_two).Q 1),
    by simp [res, Q_const], g, fun h => a (g.comp h.1) fun S s => c _ (h.1 S s).1⟩
  --> m : Sm (fun f => res t 0 f + res t 1 (Q 1 f)) (rho t) ((∑ i ∈ s 0, size (B i) (x i)) * ((∑ i ∈ s 0, size (B i) (x i)) * (√2 * Real.pi) + (∑ i ∈ s 1, size (B i) (x i)) * (√2 * Real.pi)) + (∑ i ∈ s 1, size (B i) (x i)) * ((∑ i ∈ s 0, size (B i) (x i)) * (√2 * Real.pi) + (∑ i ∈ s 1, size (B i) (x i)) * (√2 * Real.pi)))
  refine le_of_tendsto' ((tendsto_estimate h.meas h.mass ⟨g, _, c⟩).sub_const _).abs fun n => ?_
  --> n : ℕ
  --> ⊢ |(estimate t + (res t 1 (dual 1 (res t 1)) + ∑ k ∈ Finset.range (2 * n), (res t 0 (P^[k] (rho t)) + res t 1 (Q 1 (P^[k] (rho t)))))).re - (estimate t).re| ≤ …
  grw [add_re, add_sub_cancel_left, abs_re_le_norm, norm_add_le, norm_sum_le, (m.sum n).1,
    h.small 1 one_lt_two (r 1 one_lt_two) (.inl (b 1 one_lt_two)),
    ← show √2 * .pi ≤ 4.443 by grw [Real.pi_lt_d4, Real.sqrt_le_iff (y := 1.41422).2] <;> norm_num]
  --> ⊢ (∑ i ∈ s 1, size (B i) (x i)) * ((∑ i ∈ s 1, size (B i) (x i)) * (√2 * Real.pi)) + 7.47 * ((∑ i ∈ s 0, size (B i) (x i)) * ((∑ i ∈ s 0, size (B i) (x i)) * (√2 * Real.pi) + (∑ i ∈ s 1, size (B i) (x i)) * (√2 * Real.pi)) + (∑ i ∈ s 1, size (B i) (x i)) * ((∑ i ∈ s 0, size (B i) (x i)) * (√2 * Real.pi) + (∑ i ∈ s 1, size (B i) (x i)) * (√2 * Real.pi))) ≤ √2 * Real.pi * …
  exact le_of_eq (by rw [Finset.sum_range_succ, Finset.sum_range_one]; /-> ⊢ … = √2 * Real.pi * ((∑ i ∈ s 1, size (B i) (x i)) ^ 2 + 7.47 * (∑ i ∈ s 0, size (B i) (x i) + ∑ i ∈ s 1, size (B i) (x i)) ^ 2) -/ ring)

theorem Trial.bound (h : Trial t s x B) :
    |Base.g12 - (estimate t).re| ≤ 42 * (∑ k ∈ Finset.range 2, ∑ i ∈ s k, size (B i) (x i)) ^ 2 := by
  have p k : 0 ≤ ∑ i ∈ s k, size (B i) (x i) := by unfold size hardy; /-> ⊢ 0 ≤ ∑ i ∈ s k, (√((gram (B i) (x i)).re / (96 * √(detRe (B i)) ^ 5)) + ‖x i fun x => 1‖ * √((gram (B i) fun f => f (1, 0, 1)).re / (96 * √(detRe (B i)) ^ 5))) -/ positivity
  grw [h.sharp, Finset.sum_range_succ, Finset.sum_range_one]
  --> ⊢ 4.443 * ((∑ i ∈ s 1, size (B i) (x i)) ^ 2 + 7.47 * (∑ i ∈ s 0, size (B i) (x i) + ∑ i ∈ s 1, size (B i) (x i)) ^ 2) ≤ 42 * (∑ i ∈ s 0, size (B i) (x i) + ∑ i ∈ s 1, size (B i) (x i)) ^ 2
  nlinarith [p 0, p 1]

end G12
end
end

section -- G12.Atom
/-! Any moments of degree at most `N` are those of a combination of derivatives along lines. -/

noncomputable section
namespace G12.Sg
open Finset Filter Topology Complex ComplexConjugate
open scoped Nat

def mon (a b c : ℕ) (D : V) : ℂ := D.1 ^ a * D.2.1 ^ b * D.2.2 ^ c

theorem Jet.mon {x : Lin V} {N a b c : ℕ} {u : V → V} (h : Jet x N) (hu : Nil u) (l : N < a + b + c) :
    x (fun D => mon a b c (u D)) = 0 := by
  refine h.kill hu (ContDiffAt.analyticAt (by unfold Sg.mon; fun_prop)) l (.of_norm_le fun D => ?_)
  --> D : V  ⊢ ‖Sg.mon a b c D‖ ≤ ‖D‖ ^ (a + b + c)
  simp only [Sg.mon, norm_mul, norm_pow, pow_add]
  --> ⊢ ‖D.1‖ ^ a * ‖D.2.1‖ ^ b * ‖D.2.2‖ ^ c ≤ ‖D‖ ^ a * ‖D‖ ^ b * ‖D‖ ^ c
  gcongr <;> simp [Prod.norm_def]

def IsCoef (n : ℕ) (c : (ℂ → ℂ) → ℂ) := ∀ f, AnalyticAt ℂ f 0 → c f = iteratedDeriv n f 0 / n !

inductive Lines (N : ℕ) : Fnl → ℝ → Prop
  | zero : Lines N (fun _ => 0) 0
  | line {n c w A} (U : V) : IsCoef n c → n ≤ N → ‖U‖ ≤ 1 → ‖w‖ ≤ A → Lines N (fun f => w * c fun z => f (z • U)) A
  | add {x y A B C} : Lines N x A → Lines N y B → A + B ≤ C → Lines N (fun f => x f + y f) C

namespace Lines
variable {N : ℕ} {x : Fnl} {A : ℝ}

theorem sum {x : ℕ → Lin V} (h : ∀ i, Lines N (x i) (A / 64)) : Lines N ⇑(∑ i ∈ range 64, x i) A := by
  suffices ∀ n : ℕ, Lines N ⇑(∑ i ∈ range n, x i) (A / 64 * n) by simpa using this 64
  intro n
  --> n : ℕ
  induction n with
  --> ⊢ Lines N (⇑(∑ i ∈ range 0, x i)) (A / 64 * ↑0)
  | zero => rw [Nat.cast_zero, mul_zero]; /-> ⊢ Lines N (⇑(∑ i ∈ range 0, x i)) 0 -/ exact zero
  --> ih : Lines N (⇑(∑ i ∈ range n, x i)) (A / 64 * ↑n)
  --> ⊢ Lines N (⇑(∑ i ∈ range (n + 1), x i)) (A / 64 * ↑(n + 1))
  | succ n ih => rw [sum_range_succ]; /-> ⊢ Lines N (⇑(∑ x_1 ∈ range n, x x_1 + x n)) (A / 64 * ↑(n + 1)) -/ exact ih.add (h n) (by simp [mul_add])

variable (h : Lines N x A)
include h

theorem cauchy : Cauchy x N A := by
  intro r ⟨r0, r1⟩ f C hf
  --> r : ℝ;  r0 : 0 < r;  r1 : r ≤ 1;  f : V → ℂ;  C : ℝ
  --> hf : ∀ (D : V), ‖D‖ ≤ r → AnalyticAt ℂ f D ∧ ‖f D‖ ≤ C  ⊢ ‖x f‖ ≤ A / r ^ N * C
  have C0 := (norm_nonneg _).trans (hf 0 (by simp [r0.le])).2
  --> C0 : 0 ≤ C
  induction h with
  --> ⊢ ‖(fun x => 0) f‖ ≤ 0 / r ^ N * C
  | zero => simp
  --> a✝¹ : Lines N x✝ A✝;  a✝ : Lines N y✝ B✝;  l : A✝ + B✝ ≤ C✝;  a : ‖x✝ f‖ ≤ A✝ / r ^ N * C
  --> b : ‖y✝ f‖ ≤ B✝ / r ^ N * C  ⊢ ‖(fun f => x✝ f + y✝ f) f‖ ≤ C✝ / r ^ N * C
  | add _ _ l a b => grw [norm_add_le, a, b, ← l, add_div, add_mul]
  | @line n c w A U hc hn hU hw =>
    --> n : ℕ;  c : (ℂ → ℂ) → ℂ;  w : ℂ;  U : V;  hc : IsCoef n c;  hn : n ≤ N;  hU : ‖U‖ ≤ 1;  hw : ‖w‖ ≤ A
    --> ⊢ ‖(fun f => w * c fun z => f (z • U)) f‖ ≤ A / r ^ N * C
    have k (z : ℂ) (hz : z ∈ Metric.closedBall 0 r) := hf (z • U) (by grw [norm_smul, hU]; /-> z : ℂ;  hz : z ∈ Metric.closedBall 0 r  ⊢ ‖z‖ * 1 ≤ r -/ simpa using hz)
    --> k : ∀ z ∈ Metric.closedBall 0 r, AnalyticAt ℂ f (z • U) ∧ ‖f (z • U)‖ ≤ C
    have a : AnalyticOnNhd ℂ (fun z : ℂ => f (z • U)) (Metric.closedBall 0 r) := fun z hz => (k z hz).1.comp (f := (· • U)) (by fun_prop)
    grw [norm_mul, hc _ (a 0 (by simp [r0.le])), norm_div, norm_iteratedDeriv_le_of_forall_mem_sphere_norm_le n r0
      (a.differentiableOn.diffContOnCl_ball le_rfl) fun z hz => (k z hz.le).2, ← hw, pow_le_pow_of_le_one r0.le r1 hn]
    --> ⊢ ‖w‖ * (↑n ! * C / r ^ n / ‖↑n !‖) ≤ ‖w‖ / r ^ n * C
    simp [field]

theorem param {F : V × V → ℂ} {D} (hF : AnalyticAt ℂ F (D, 0)) : AnalyticAt ℂ (fun D => x fun T => F (D, T)) D := by
  induction h with
  --> ⊢ AnalyticAt ℂ (fun D => (fun x => 0) fun T => F (D, T)) D
  | zero => exact analyticAt_const
  --> a✝¹ : Lines N x✝ A✝;  a✝ : Lines N y✝ B✝;  l : A✝ + B✝ ≤ C✝
  --> a : AnalyticAt ℂ (fun D => x✝ fun T => F (D, T)) D
  --> b : AnalyticAt ℂ (fun D => y✝ fun T => F (D, T)) D
  --> ⊢ AnalyticAt ℂ (fun D => (fun f => x✝ f + y✝ f) fun T => F (D, T)) D
  | add _ _ l a b => exact a.add b
  | @line n c w A U hc =>
    --> n : ℕ;  c : (ℂ → ℂ) → ℂ;  w : ℂ;  U : V;  hc : IsCoef n c;  a✝² : n ≤ N;  a✝¹ : ‖U‖ ≤ 1;  a✝ : ‖w‖ ≤ A
    --> ⊢ AnalyticAt ℂ (fun D => (fun f => w * c fun z => f (z • U)) fun T => F (D, T)) D
    have k (n) : AnalyticAt ℂ (fun p : V × ℂ => iteratedDeriv n (fun z : ℂ => F (p.1, z • U)) p.2) (D, 0) := by
      induction n with
      | zero =>
        --> hc : IsCoef n c;  a✝² : n ≤ N
        --> ⊢ AnalyticAt ℂ (fun p => iteratedDeriv 0 (fun z => F (p.1, z • U)) p.2) (D, 0)
        simp only [iteratedDeriv_zero]
        --> ⊢ AnalyticAt ℂ (fun p => F (p.1, p.2 • U)) (D, 0)
        exact hF.fun_comp_of_eq (ContDiffAt.analyticAt (by fun_prop)) (by simp)
      | succ n ih =>
        --> ih : AnalyticAt ℂ (fun p => iteratedDeriv n (fun z => F (p.1, z • U)) p.2) (D, 0)
        --> ⊢ AnalyticAt ℂ (fun p => iteratedDeriv (n + 1) (fun z => F (p.1, z • U)) p.2) (D, 0)
        refine (((ContinuousLinearMap.apply ℂ ℂ (0, 1)).analyticAt _).comp ih.fderiv).congr ?_
        --> ⊢ (⇑((ContinuousLinearMap.apply ℂ ℂ) (0, 1)) ∘ fderiv ℂ fun p => iteratedDeriv n (fun z => F (p.1, z • U)) p.2) =ᶠ[𝓝 (D, 0)] fun p => …
        filter_upwards [ih.eventually_analyticAt] with q hq
        --> q : V × ℂ;  hq : AnalyticAt ℂ (fun p => iteratedDeriv n (fun z => F (p.1, z • U)) p.2) q
        --> ⊢ … q = iteratedDeriv (n + 1) (fun z => F (q.1, z • U)) q.2
        rw [iteratedDeriv_succ]
        --> ⊢ … = deriv (iteratedDeriv n fun z => F (q.1, z • U)) q.2
        exact (hq.differentiableAt.hasFDerivAt.comp_hasDerivAt q.2 ((hasDerivAt_const q.2 q.1).prodMk (hasDerivAt_id q.2) :) :).deriv.symm
    refine ((analyticAt_const (v := w)).mul ((k n).curry_left.div_const (c := n !))).congr ?_
    --> ⊢ ((fun x => w) * fun x => iteratedDeriv n (fun z => F ((x, (D, 0).2).1, z • U)) (x, (D, 0).2).2 / ↑n !) =ᶠ[𝓝 (D, 0).1] fun D => …
    filter_upwards [(k 0).eventually_analyticAt.curry_nhds] with q hq
    --> q : V
    --> hq : ∀ᶠ (y' : ℂ) in 𝓝 0, AnalyticAt ℂ (fun p => iteratedDeriv 0 (fun z => F (p.1, z • U)) p.2) (q, y')
    --> ⊢ ((fun x => w) * fun x => iteratedDeriv n (fun z => F (x, z • U)) 0 / ↑n !) q = w * c fun z => F (q, z • U)
    simp [hc _ (by simpa using hq.self_of_nhds.curry_right)]

theorem bar : Lines N (fun f => conj (x fun D => conj (f (star D)))) A := by
  induction h with
  --> ⊢ Lines N (fun f => (starRingEnd ℂ) ((fun x => 0) fun D => (starRingEnd ℂ) (f (star D)))) 0
  | zero => simpa using zero
  --> a✝¹ : Lines N x✝ A✝;  a✝ : Lines N y✝ B✝;  l : A✝ + B✝ ≤ C✝
  --> a : Lines N (fun f => (starRingEnd ℂ) (x✝ fun D => (starRingEnd ℂ) (f (star D)))) A✝
  --> b : Lines N (fun f => (starRingEnd ℂ) (y✝ fun D => (starRingEnd ℂ) (f (star D)))) B✝
  --> ⊢ Lines N (fun f => (starRingEnd ℂ) ((fun f => x✝ f + y✝ f) fun D => (starRingEnd ℂ) (f (star D)))) C✝
  | add _ _ l a b => simpa using a.add b l
  | @line n c w A U hc hn hU hw =>
    --> n : ℕ;  c : (ℂ → ℂ) → ℂ;  w : ℂ;  U : V;  hc : IsCoef n c;  hn : n ≤ N;  hU : ‖U‖ ≤ 1;  hw : ‖w‖ ≤ A
    --> ⊢ Lines N (fun f => (starRingEnd ℂ) ((fun f => w * c fun z => f (z • U)) …)) A
    suffices IsCoef n fun f => conj (c (conj ∘ f ∘ conj)) by
      --> this : IsCoef n fun f => (starRingEnd ℂ) (c (⇑(starRingEnd ℂ) ∘ f ∘ ⇑(starRingEnd ℂ)))
      simpa [Function.comp_def] using line (w := conj w) (star U) this hn (by simpa [Prod.norm_def] using hU) (by simpa using hw)
    intro f hf
    --> f : ℂ → ℂ;  hf : AnalyticAt ℂ f 0
    --> ⊢ (fun f => (starRingEnd ℂ) (c (⇑(starRingEnd ℂ) ∘ f ∘ ⇑(starRingEnd ℂ)))) f = iteratedDeriv n f 0 / ↑n !
    have e (n) : iteratedDeriv n (conj ∘ f ∘ conj) = conj ∘ iteratedDeriv n f ∘ conj := by
      induction n <;> simp [iteratedDeriv_succ, *]
    suffices AnalyticAt ℂ (conj ∘ f ∘ conj) 0 by simp [hc _ this, e]
    rw [analyticAt_iff_eventually_differentiableAt] at hf ⊢
    --> hf : ∀ᶠ (z : ℂ) in 𝓝 0, DifferentiableAt ℂ f z
    --> ⊢ ∀ᶠ (z : ℂ) in 𝓝 0, DifferentiableAt ℂ (⇑(starRingEnd ℂ) ∘ f ∘ ⇑(starRingEnd ℂ)) z
    simpa using (continuous_conj.tendsto' 0 0 (by simp)).eventually hf

theorem meas {u : V → V} (hu : ∀ D, ‖D‖ < 1 → AnalyticAt ℂ u D ∧ u D ∈ Ω) : Meas fun f => x fun D => f (u D) := by
  induction h with
  --> ⊢ Meas fun f => (fun x => 0) fun D => f (u D)
  | zero => exact Meas.sum (s := range 0) (x := 0) (by simp)
  --> a✝¹ : Lines N x✝ A✝;  a✝ : Lines N y✝ B✝;  l : A✝ + B✝ ≤ C✝;  a : Meas fun f => x✝ fun D => f (u D)
  --> b : Meas fun f => y✝ fun D => f (u D)  ⊢ Meas fun f => (fun f => x✝ f + y✝ f) fun D => f (u D)
  | add _ _ l a b => exact a.add b
  | @line n c w A U hc hn hU hw =>
    --> n : ℕ;  c : (ℂ → ℂ) → ℂ;  w : ℂ;  U : V;  hc : IsCoef n c;  hn : n ≤ N;  hU : ‖U‖ ≤ 1;  hw : ‖w‖ ≤ A
    --> ⊢ Meas fun f => (fun f => w * c fun z => f (z • U)) fun D => f (u D)
    have k (z : ℂ) (hz : z ∈ Metric.closedBall 0 2⁻¹) := hu (z • U) (by grw [norm_smul, hU, mem_closedBall_zero_iff.1 hz]; /-> z : ℂ;  hz : z ∈ Metric.closedBall 0 2⁻¹  ⊢ 2⁻¹ * 1 < 1 -/ norm_num)
    --> k : ∀ z ∈ Metric.closedBall 0 2⁻¹, AnalyticAt ℂ u (z • U) ∧ u (z • U) ∈ Ω
    refine (((Meas.curve (w := fun θ => circleMap 0 2⁻¹ θ * I * (1 / circleMap 0 2⁻¹ θ ^ (n + 1)))
      (γ := fun θ => u (circleMap 0 2⁻¹ θ • U)) (by fun_prop (disch := simp)) (continuous_iff_continuousAt.2 fun θ =>
      (k _ (by simp)).1.continuousAt.comp (f := (circleMap 0 2⁻¹ · • U)) (by fun_prop)) fun θ => (k _ (by simp)).2).smul
      (2 * Real.pi * I)⁻¹).congr fun f hf => ?_).smul w
    --> f : V → ℂ;  hf : Holo f
    --> ⊢ (c fun z => (fun D => f (u D)) (z • U)) = (2 * ↑Real.pi * I)⁻¹ * ∫ (θ : ℝ) in 0..2 * Real.pi, circleMap 0 2⁻¹ θ * I * (1 / circleMap 0 2⁻¹ θ ^ (n + 1)) * f (u (circleMap 0 2⁻¹ θ • U))
    have a : AnalyticOnNhd ℂ (fun z : ℂ => f (u (z • U))) (Metric.closedBall 0 2⁻¹) := fun z hz =>
      hf.curve ((k z hz).1.comp (f := (· • U)) (by fun_prop)) (k z hz).2
    have := a.differentiableOn.circleIntegral_one_div_sub_center_pow_smul (by simp) n
    --> this : ∮ (z : ℂ) in C(0, 2⁻¹), (1 / (z - 0) ^ (n + 1)) • f (u (z • U)) = (2 * ↑Real.pi * I / ↑n !) • iteratedDeriv n (fun z => f (u (z • U))) 0
    simp only [circleIntegral, deriv_circleMap, smul_eq_mul, sub_zero, ← mul_assoc] at this
    --> this : ∫ (θ : ℝ) in 0..2 * Real.pi, circleMap 0 2⁻¹ θ * I * (1 / circleMap 0 2⁻¹ θ ^ (n + 1)) * f (u (circleMap 0 2⁻¹ θ • U)) = 2 * ↑Real.pi * I / ↑n ! * …
    rw [this, hc _ (a 0 (by simp))]
    --> ⊢ iteratedDeriv n (fun z => f (u (z • U))) 0 / ↑n ! = (2 * ↑Real.pi * I)⁻¹ * (2 * ↑Real.pi * I / ↑n ! * iteratedDeriv n (fun z => f (u (z • U))) 0)
    field

end Lines

theorem exists_coef (n : ℕ) : ∃ c : Lin ℂ, IsCoef n c := by
  let p : Submodule ℂ (ℂ → ℂ) := ⟨⟨⟨{f | AnalyticAt ℂ f 0}, AnalyticAt.add⟩, analyticAt_const⟩, fun _ _ h => h.const_smul⟩
  obtain ⟨c, h⟩ := LinearMap.exists_extend (p := p) ⟨⟨fun f => iteratedDeriv n f.1 0 / n !, fun f g => by
    --> f g : ↥p
    --> ⊢ iteratedDeriv n (↑(f + g)) 0 / ↑n ! = iteratedDeriv n (↑f) 0 / ↑n ! + iteratedDeriv n (↑g) 0 / ↑n !
    simp [iteratedDeriv_add f.2.contDiffAt g.2.contDiffAt, add_div]⟩, fun c f => by simp [mul_div]⟩
  --> c : (ℂ → ℂ) →ₗ[ℂ] ℂ
  --> h : c ∘ₗ p.subtype = { toFun := fun f => iteratedDeriv n (↑f) 0 / ↑n !, map_add' := ⋯, map_smul' := ⋯ }
  exact ⟨c, fun f hf => congr($h ⟨f, hf⟩)⟩

def HasMoments (N : ℕ) (m : ℕ → ℕ → ℕ → ℂ) (x : Lin V) := Lines N x (2 ^ 45) ∧ ∀ a b c, a + b + c ≤ N → x (mon a b c) = m a b c

theorem exists_atom {N : ℕ} (hN : N ≤ 60) {m : ℕ → ℕ → ℕ → ℂ} (hm : ∀ a b c, ‖m a b c‖ ≤ 2 ^ 27) : ∃ x, HasMoments N m x := by
  choose co hco using exists_coef
  --> co : ℕ → Lin ℂ;  hco : ∀ (n : ℕ), IsCoef n ⇑(co n)
  obtain ⟨ζ, hζ⟩ : ∃ ζ : ℂ, IsPrimitiveRoot ζ 64 := ⟨_, isPrimitiveRoot_exp _ (by simp)⟩
  have n1 := hζ.norm'_eq_one (by simp)
  --> n1 : ‖ζ‖ = 1
  refine ⟨∑ a ∈ range 64, ∑ b ∈ range 64, ∑ c ∈ range 64, ∑ j ∈ range 64, ∑ k ∈ range 64, if a + b + c ≤ N then
    (m a b c / 4096 / (ζ ^ b) ^ j / (ζ ^ c) ^ k) • co (a + b + c) ∘ₗ .funLeft ℂ ℂ fun z => z • (1, ζ ^ j, ζ ^ k) else 0,
    .sum fun a => .sum fun b => .sum fun c => .sum fun j => .sum fun k => ?_, fun p q r l => ?_⟩
  --> a b c j k : ℕ
  --> ⊢ Lines N (⇑(if a + b + c ≤ N then (m a b c / 4096 / (ζ ^ b) ^ j / (ζ ^ c) ^ k) • co (a + b + c) ∘ₗ LinearMap.funLeft ℂ ℂ fun z => z • (1, ζ ^ j, ζ ^ k) else 0)) (2 ^ 45 / 64 / 64 / 64 / 64 / 64)
  · split
    --> h✝ : a + b + c ≤ N  ⊢ Lines N (⇑(… • …)) (2 ^ 45 / 64 / 64 / 64 / 64 / 64)
    · exact .line (1, ζ ^ j, ζ ^ k) (hco _) ‹_› (by simp [n1]) (by simp [n1]; /-> ⊢ ‖m a b c‖ / 4096 ≤ 2 ^ 45 / 64 / 64 / 64 / 64 / 64 -/ linarith [hm a b c])
    --> h✝ : ¬a + b + c ≤ N  ⊢ Lines N (⇑0) (2 ^ 45 / 64 / 64 / 64 / 64 / 64)
    · rw [← add_zero (0 : Lin V)]
      --> ⊢ Lines N (⇑(0 + 0)) (2 ^ 45 / 64 / 64 / 64 / 64 / 64)
      exact Lines.zero.add .zero (by norm_num)
  --> p q r : ℕ;  l : p + q + r ≤ N
  --> ⊢ (∑ a ∈ range 64, ∑ b ∈ range 64, ∑ c ∈ range 64, ∑ j ∈ range 64, ∑ k ∈ range 64, if a + b + c ≤ N then (m a b c / 4096 / (ζ ^ b) ^ j / (ζ ^ c) ^ k) • co (a + b + c) ∘ₗ LinearMap.funLeft ℂ ℂ fun z => z • (1, ζ ^ j, ζ ^ k) else 0) (mon p q r) = m p q r
  have o {p q} (hp : p < 64) (hq : q ∈ range 64) : ∑ j ∈ range 64, (ζ ^ p / ζ ^ q) ^ j = if q = p then 64 else 0 := by
    split_ifs with e
    --> e : q = p  ⊢ ∑ j ∈ range 64, (ζ ^ p / ζ ^ q) ^ j = 64
    · simp [e, hζ.ne_zero]
    --> e : ¬q = p  ⊢ ∑ j ∈ range 64, (ζ ^ p / ζ ^ q) ^ j = 0
    · rw [geom_sum_eq (div_ne_one_of_ne fun k => e (hζ.pow_inj (mem_range.1 hq) hp k.symm))]
      --> ⊢ ((ζ ^ p / ζ ^ q) ^ 64 - 1) / (ζ ^ p / ζ ^ q - 1) = 0
      simp [div_pow, pow_right_comm ζ _ 64, hζ.pow_eq_one]
  have e (n U) : co n (.funLeft ℂ ℂ (fun z : ℂ => z • U) |> fun L : _ →ₗ[ℂ] _ => L (mon p q r)) = if n = p + q + r then mon p q r U else 0 := by
    rw [lin_ext (g := fun z => mon p q r U * z ^ (p + q + r)) fun z => by simp [mon]; ring, lin_mul, hco _ _ (by fun_prop),
      iteratedDeriv_fun_pow_zero]
    --> ⊢ mon p q r U * (↑(if n = p + q + r then (p + q + r)! else 0) / ↑n !) = if n = p + q + r then mon p q r U else 0
    split_ifs with e <;> simp [e, Nat.factorial_ne_zero]
  --> e : ∀ (n : ℕ) (U : V), (co n) ((fun L => L (mon p q r)) (LinearMap.funLeft ℂ ℂ fun z => z • U)) = if n = p + q + r then mon p q r U else 0
  trans ∑ a ∈ range 64, ∑ b ∈ range 64, ∑ c ∈ range 64, if a = p ∧ b = q ∧ c = r then m a b c else 0
  swap
  --> ⊢ (∑ a ∈ range 64, ∑ b ∈ range 64, ∑ c ∈ range 64, if a = p ∧ b = q ∧ c = r then m a b c else 0) = m p q r
  · simp [ite_and, show p < 64 ∧ q < 64 ∧ r < 64 by omega]
  --> ⊢ … = ∑ a ∈ range 64, ∑ b ∈ range 64, ∑ c ∈ range 64, if a = p ∧ b = q ∧ c = r then m a b c else 0
  simp only [LinearMap.sum_apply]
  --> ⊢ ∑ x ∈ range 64, ∑ x_1 ∈ range 64, ∑ x_2 ∈ range 64, ∑ x_3 ∈ range 64, ∑ d ∈ range 64, (if x + x_1 + x_2 ≤ N then (m x x_1 x_2 / 4096 / (ζ ^ x_1) ^ x_3 / (ζ ^ x_2) ^ d) • co (x + x_1 + x_2) ∘ₗ LinearMap.funLeft ℂ ℂ fun z => z • (1, ζ ^ x_3, ζ ^ d) else 0) (mon p q r) = …
  refine sum_congr rfl fun a _ => sum_congr rfl fun b hb => sum_congr rfl fun c hc => ?_
  --> a : ℕ;  x✝ : a ∈ range 64;  b : ℕ;  hb : b ∈ range 64;  c : ℕ;  hc : c ∈ range 64
  --> ⊢ ∑ x ∈ range 64, ∑ d ∈ range 64, (if a + b + c ≤ N then (m a b c / 4096 / (ζ ^ b) ^ x / (ζ ^ c) ^ d) • co (a + b + c) ∘ₗ LinearMap.funLeft ℂ ℂ fun z => z • (1, ζ ^ x, ζ ^ d) else 0) (mon p q r) = …
  trans (∑ j ∈ range 64, (ζ ^ q / ζ ^ b) ^ j) * (∑ k ∈ range 64, (ζ ^ r / ζ ^ c) ^ k) * if a + b + c = p + q + r then m a b c / 4096 else 0
  --> ⊢ … = ((∑ j ∈ range 64, (ζ ^ q / ζ ^ b) ^ j) * ∑ k ∈ range 64, (ζ ^ r / ζ ^ c) ^ k) * if a + b + c = p + q + r then m a b c / 4096 else 0
  · rw [sum_mul_sum]
    --> ⊢ … = (∑ i ∈ range 64, ∑ j ∈ range 64, (ζ ^ q / ζ ^ b) ^ i * (ζ ^ r / ζ ^ c) ^ j) * …
    simp only [sum_mul]
    --> ⊢ … = ∑ x ∈ range 64, ∑ i ∈ range 64, (ζ ^ q / ζ ^ b) ^ x * (ζ ^ r / ζ ^ c) ^ i * …
    refine sum_congr rfl fun j _ => sum_congr rfl fun k _ => ?_
    --> j : ℕ;  x✝¹ : j ∈ range 64;  k : ℕ;  x✝ : k ∈ range 64
    --> ⊢ (if a + b + c ≤ N then (m a b c / 4096 / (ζ ^ b) ^ j / (ζ ^ c) ^ k) • co (a + b + c) ∘ₗ LinearMap.funLeft ℂ ℂ fun z => z • (1, ζ ^ j, ζ ^ k) else 0) (mon p q r) = (ζ ^ q / ζ ^ b) ^ j * (ζ ^ r / ζ ^ c) ^ k * …
    split_ifs with _ h <;> simp only [LinearMap.smul_apply, LinearMap.comp_apply, e, LinearMap.zero_apply, mul_zero]
    --> _ : a + b + c ≤ N;  h : a + b + c = p + q + r
    --> ⊢ (… • if a + b + c = p + q + r then mon p q r (1, ζ ^ j, ζ ^ k) else 0) = … * (m a b c / 4096)
    · simp [h, mon]; /-> ⊢ m a b c / 4096 / (ζ ^ b) ^ j / (ζ ^ c) ^ k * ((ζ ^ j) ^ q * (ζ ^ k) ^ r) = … -/ ring
    --> _ : a + b + c ≤ N;  h : ¬a + b + c = p + q + r
    --> ⊢ (… • if a + b + c = p + q + r then mon p q r (1, ζ ^ j, ζ ^ k) else 0) = 0
    · simp [h]
    --> _ : ¬a + b + c ≤ N;  h✝ : a + b + c = p + q + r
    --> ⊢ 0 = (ζ ^ q / ζ ^ b) ^ j * (ζ ^ r / ζ ^ c) ^ k * (m a b c / 4096)
    · omega
  --> ⊢ (((∑ j ∈ range 64, (ζ ^ q / ζ ^ b) ^ j) * ∑ k ∈ range 64, (ζ ^ r / ζ ^ c) ^ k) * if a + b + c = p + q + r then m a b c / 4096 else 0) = …
  · rw [o (by omega) hb, o (by omega) hc]
    --> ⊢ (((if b = q then 64 else 0) * if c = r then 64 else 0) * …) = …
    clear * -
    grind

def bar (x : Lin V) : Lin V := ⟨⟨fun f => conj (x fun D => conj (f (star D))), by simp [lin_add]⟩, by simp [lin_mul]⟩

def nest (x y : Lin V) : Lin (V × V) := ⟨⟨fun F => x fun D => y fun T => F (D, T), by simp [lin_add]⟩, by simp [lin_mul]⟩

theorem nest_apply (x y : Lin V) (F) : nest x y F = x fun D => y fun T => F (D, T) := rfl

theorem HasMoments.bar {N m x} (h : HasMoments N m x) : HasMoments N (fun a b c => conj (m a b c)) (bar x) :=
  ⟨h.1.bar, fun a b c l => congrArg conj (.trans (lin_ext (by simp [mon])) (h.2 a b c l))⟩

theorem Lines.nest {N A} {x y : Lin V} (hx : Lines N x A) (hy : Lines N y A) : Cauchy (nest x y) (2 * N) (A * A) :=
  fun r hr F C h => (hx.cauchy r hr _ _ fun D hD => ⟨hy.param (h (D, 0) (by simpa)).1, hy.cauchy r hr _ C fun T hT =>
    (h (D, T) (max_le hD hT)).imp_left (·.curry_right)⟩).trans_eq (by ring)

end G12.Sg
end
end

section -- G12.Fold
/-! The pairing of two atoms through a kernel `A (schur W) * B W₂₂` is the constant term of a Hankel form. -/

noncomputable section
namespace G12.Sg
open Finset Filter Topology Complex Polynomial

def CT (F : ℂ → ℂ) (c : ℂ) := ∃ f : ℤ → ℂ, f 0 = c ∧ ∀ t ≠ 0, F t = ∑ a ∈ Icc (-256) 256, f a * t ^ a

namespace CT
variable {F G : ℂ → ℂ} {c d : ℂ}

theorem congr (h : CT F c) (e : ∀ t ≠ 0, G t = F t) (k : d = c) : CT G d := by simpa +contextual [CT, e, k] using h

theorem term (c : ℂ) {m n : ℕ} (h : m ≤ n + 256 ∧ n ≤ m + 256) : CT (fun t => c * t ^ m * t⁻¹ ^ n) (if m = n then c else 0) :=
  ⟨fun a => if m - n = a then c else 0, by simp [sub_eq_zero], fun t ht => by
    --> ⊢ (fun t => c * t ^ m * t⁻¹ ^ n) t = ∑ a ∈ Icc (-256) 256, (fun a => if ↑m - ↑n = a then c else 0) a * t ^ a
    simp only [ite_mul, zero_mul, sum_ite_eq, mem_Icc]
    --> ⊢ c * t ^ m * t⁻¹ ^ n = if -256 ≤ ↑m - ↑n ∧ ↑m - ↑n ≤ 256 then c * t ^ (↑m - ↑n) else 0
    rw [if_pos (by omega)]
    --> ⊢ c * t ^ m * t⁻¹ ^ n = c * t ^ (↑m - ↑n)
    simp [zpow_sub₀ ht, field]⟩

theorem add : CT F c → CT G d → CT (fun t => F t + G t) (c + d) :=
  fun ⟨f, a, b⟩ ⟨g, c, d⟩ => ⟨f + g, by simp +contextual [a, b, c, d, add_mul, sum_add_distrib]⟩

theorem smul (k : ℂ) : CT F c → CT (fun t => k * F t) (k * c) :=
  fun ⟨f, a, b⟩ => ⟨k • f, by simp +contextual [a, b, mul_sum, mul_assoc]⟩

theorem sum {F : ℕ → ℂ → ℂ} {c : ℕ → ℂ} {n} (h : ∀ i < n, CT (F i) (c i)) :
    CT (fun t => ∑ i ∈ range n, F i t) (∑ i ∈ range n, c i) := by
  induction n with
  --> h : ∀ i < 0, CT (F i) (c i)  ⊢ CT (fun t => ∑ i ∈ range 0, F i t) (∑ i ∈ range 0, c i)
  | zero => exact ⟨0, by simp⟩
  --> ih : (∀ i < n, CT (F i) (c i)) → CT (fun t => ∑ i ∈ range n, F i t) (∑ i ∈ range n, c i)
  --> h : ∀ i < n + 1, CT (F i) (c i)
  --> ⊢ CT (fun t => ∑ i ∈ range (n + 1), F i t) (∑ i ∈ range (n + 1), c i)
  | succ n ih => simpa only [sum_range_succ] using (ih fun i l => h i (by omega)).add (h n (by simp))

end CT

def fall (α : ℝ) : ℕ → ℕ → ℂ
  | 0, l => if l = 0 then 1 else 0
  | d + 1, l => (α - d) * fall α d l + l * fall α d 0

/-- The `d`-th derivative of `(v / a) ^ α * log (v / a) ^ l`, for `l < 2`. -/
def ker (α : ℝ) (a : ℂ) (l d : ℕ) (v : ℂ) : ℂ :=
  exp ((α - d) * (log v - log a)) * ((fall α d l + l * fall α d 0 * (log v - log a)) * a⁻¹ ^ d)

@[simp] theorem ker_self (α a l d) : ker α a l d a = fall α d l * a⁻¹ ^ d := by simp [ker]
theorem ker_zero (α a v) : ker α a 0 0 v = exp (α * (log v - log a)) := by simp [ker, fall]

theorem ker_chain (α l) {a v : ℂ} (ha : a ≠ 0) (hv : 0 < v.re) : Chain (ker α a l) v := by
  filter_upwards [isOpen_slitPlane.mem_nhds (.inl hv)] with z hz d
  --> z : ℂ;  hz : z ∈ slitPlane;  d : ℕ  ⊢ HasDerivAt (ker α a l d) (ker α a l (d + 1) z) z
  have h := (hasDerivAt_log hz).sub_const (log a)
  --> h : HasDerivAt (fun x => log x - log a) z⁻¹ z
  refine ((h.const_mul _).cexp.mul (((h.const_mul _).const_add _).mul_const _)).congr_deriv ?_
  --> ⊢ cexp ((↑α - ↑d) * (log z - log a)) * ((↑α - ↑d) * z⁻¹) * ((fall α d l + ↑l * fall α d 0 * (log z - log a)) * a⁻¹ ^ d) + cexp ((↑α - ↑d) * (log z - log a)) * (↑l * fall α d 0 * z⁻¹ * a⁻¹ ^ d) = ker α a l (d + 1) z
  rw [ker, Nat.cast_succ, ← sub_sub, sub_one_mul, exp_sub, exp_sub, exp_log ha, exp_log (slitPlane_ne_zero hz), fall, fall, pow_succ]
  --> ⊢ … = cexp ((↑α - ↑d) * (log z - log a)) / (z / a) * (((↑α - ↑d) * fall α d l + ↑l * fall α d 0 + ↑l * ((↑α - ↑d) * fall α d 0 + ↑0 * fall α d 0) * (log z - log a)) * (a⁻¹ ^ d * a⁻¹))
  field

theorem Chain.add {A B a} (h : Chain A a) (k : Chain B a) : Chain (fun n z => A n z + B n z) a :=
  (h.and k).mono fun _ h n => (h.1 n).add (h.2 n)

theorem Chain.smul {A a} (h : Chain A a) (c : ℂ) : Chain (fun n z => c * A n z) a := h.mono fun _ h n => (h n).const_mul c

theorem Chain.shift {A a c} (h : Chain A (a + c)) : Chain (fun n z => A n (z + c)) a :=
  ((tendsto_id.add_const c).eventually h).mono fun _ h n => (h n).comp_add_const

def lin (t : ℂ) (H : V) : ℂ := H.1 + 2 * H.2.1 * t + H.2.2 * t ^ 2
def quad (H : V) : ℂ[X] := C H.1 + C (2 * H.2.1) * X + C H.2.2 * X ^ 2

theorem quad_deg (H n) : (quad H ^ n).natDegree ≤ n * 2 := natDegree_pow_le_of_le _ (by unfold quad; /-> ⊢ (C H.1 + C (2 * H.2.1) * X + C H.2.2 * X ^ 2).natDegree ≤ 2 -/ compute_degree)

def heat (A B : ℕ → ℂ → ℂ) (a : ℕ) (q : ℂ[X]) (W : V) : ℂ :=
  ∑ j ∈ range (a + 1), A (a - j) (schur W) * B j W.2.2 * (hasseDeriv (2 * j) q).eval (-W.2.1 / W.2.2)

theorem schur_analytic {W : V} (h : W.2.2 ≠ 0) : AnalyticAt ℂ schur W := ContDiffAt.analyticAt (by unfold schur; /-> ⊢ ContDiffAt ℂ ⊤ (fun S => S.1 - S.2.1 ^ 2 / S.2.2) W -/ fun_prop (disch := exact h))

theorem heat_deriv {A s} {a : ℕ} {q : ℂ[X]} {W : ℂ → V} {H z} (hW : HasDerivAt W H z) (hs : s ≠ 0) (h2 : 0 < (W z).2.2.re)
    (hA : Chain A (schur (W z))) (hq : q.natDegree ≤ a * 2) :
    HasDerivAt (fun z => heat A (ker (-1 / 2) s 0) a q (W z)) (heat A (ker (-1 / 2) s 0) (a + 1) (q * quad H) (W z)) z := by
  have n := ne_zero_of_re_pos h2
  --> n : (W z).2.2 ≠ 0
  have hB := (ker_chain (-1 / 2) 0 hs h2).self_of_nhds
  --> hB : ∀ (n : ℕ), HasDerivAt (ker (-1 / 2) s 0 n) (ker (-1 / 2) s 0 (n + 1) (W z).2.2) (W z).2.2
  have eB (j : ℕ) : ker (-1 / 2) s 0 (j + 1) (W z).2.2 = (-1 / 2 - j) / (W z).2.2 * ker (-1 / 2) s 0 j (W z).2.2 := by
    rw [ker, ker, Nat.cast_succ, ← sub_sub, sub_one_mul, exp_sub, exp_sub, exp_log hs, exp_log n, fall, pow_succ]
    --> ⊢ cexp ((↑(-1 / 2) - ↑j) * (log (W z).2.2 - log s)) / ((W z).2.2 / s) * (((↑(-1 / 2) - ↑j) * fall (-1 / 2) j 0 + ↑0 * fall (-1 / 2) j 0 + ↑0 * ((↑(-1 / 2) - ↑j) * fall (-1 / 2) j 0 + ↑0 * fall (-1 / 2) j 0) * (log (W z).2.2 - log s)) * (s⁻¹ ^ j * s⁻¹)) = (-1 / 2 - ↑j) / (W z).2.2 * (cexp ((↑(-1 / 2) - ↑j) * (log (W z).2.2 - log s)) * ((fall (-1 / 2) j 0 + ↑0 * fall (-1 / 2) j 0 * (log (W z).2.2 - log s)) * s⁻¹ ^ j))
    simp [field]
  generalize ker (-1 / 2) s 0 = B at *
  --> B : ℕ → ℂ → ℂ;  hB : ∀ (n : ℕ), HasDerivAt (B n) (B (n + 1) (W z).2.2) (W z).2.2
  --> eB : ∀ (j : ℕ), B (j + 1) (W z).2.2 = (-1 / 2 - ↑j) / (W z).2.2 * B j (W z).2.2
  --> ⊢ HasDerivAt (fun z => heat A B a q (W z)) (heat A B (a + 1) (q * quad H) (W z)) z
  have d1 : HasDerivAt (fun z => (W z).1) H.1 z := hW.fst
  have d2 : HasDerivAt (fun z => (W z).2.1) H.2.1 z := hW.snd.fst
  have d3 : HasDerivAt (fun z => (W z).2.2) H.2.2 z := hW.snd.snd
  obtain ⟨τ, hτ⟩ : ∃ τ, -(W z).2.1 / (W z).2.2 = τ := ⟨_, rfl⟩
  have d4 : HasDerivAt (fun z => schur (W z)) (lin τ H) z :=
    (d1.sub ((d2.fun_pow 2).div d3 n)).congr_deriv (by rw [lin, ← hτ]; /-> ⊢ H.1 - (↑2 * (W z).2.1 ^ (2 - 1) * H.2.1 * (W z).2.2 - (W z).2.1 ^ 2 * H.2.2) / (W z).2.2 ^ 2 = H.1 + 2 * H.2.1 * (-(W z).2.1 / (W z).2.2) + H.2.2 * (-(W z).2.1 / (W z).2.2) ^ 2 -/ field)
  have d5 : HasDerivAt (fun z => -(W z).2.1 / (W z).2.2) (-(H.2.1 + H.2.2 * τ) / (W z).2.2) z :=
    (d2.fun_neg.div d3 n).congr_deriv (by rw [← hτ]; /-> ⊢ (-H.2.1 * (W z).2.2 - -(W z).2.1 * H.2.2) / (W z).2.2 ^ 2 = -(H.2.1 + H.2.2 * (-(W z).2.1 / (W z).2.2)) / (W z).2.2 -/ field)
  refine (HasDerivAt.fun_sum fun j _ => (((hA.self_of_nhds _).comp z d4).mul ((hB j).comp z d3)).mul
    ((Polynomial.hasDerivAt _ _).comp z d5)).congr_deriv ?_
  have e1 (n) : derivative (hasseDeriv n q) = (n + 1) • hasseDeriv (n + 1) q := by
    simpa [add_comm, add_mul] using congr($(hasseDeriv_comp (R := ℂ) 1 n) q)
  have e2 : taylor τ (quad H) = C (lin τ H) + C (2 * (H.2.1 + H.2.2 * τ)) * X + C H.2.2 * X * X := by
    simp [quad, lin]; simp only [map_ofNat]; /-> ⊢ C H.1 + 2 * C H.2.1 * (X + C τ) + C H.2.2 * (X + C τ) ^ 2 = C H.1 + 2 * C H.2.1 * C τ + C H.2.2 * C τ ^ 2 + 2 * (C H.2.1 + C H.2.2 * C τ) * X + C H.2.2 * X * X -/ ring
  have e3 := sum_range_succ' (fun j => A (a + 1 - j) (schur (W z)) * B j (W z).2.2 * (taylor τ q).coeff (2 * j) * lin τ H) (a + 1)
  --> e3 : ∑ k ∈ range (a + 1 + 1), A (a + 1 - k) (schur (W z)) * B k (W z).2.2 * ((taylor τ) q).coeff (2 * k) * lin τ H = ∑ k ∈ range (a + 1), A (a + 1 - (k + 1)) (schur (W z)) * B (k + 1) (W z).2.2 * ((taylor τ) q).coeff (2 * (k + 1)) * lin τ H + A (a + 1 - 0) (schur (W z)) * B 0 (W z).2.2 * ((taylor τ) q).coeff (2 * 0) * lin τ H
  --> ⊢ (long)
  rw [sum_range_succ, coeff_eq_zero_of_natDegree_lt (by simp; omega)] at e3
  --> e3 : ∑ x ∈ range (a + 1), A (a + 1 - x) (schur (W z)) * B x (W z).2.2 * ((taylor τ) q).coeff (2 * x) * lin τ H + A (a + 1 - (a + 1)) (schur (W z)) * B (a + 1) (W z).2.2 * 0 * lin τ H = …
  --> ⊢ (long)
  simp only [Function.comp_def, Pi.mul_apply, heat, hτ, e1, eval_smul, ← taylor_coeff, taylor_mul, e2, mul_add (taylor τ q),
    ← mul_assoc (taylor τ q), coeff_add]
  rw [sum_range_succ' _ (a + 1)]
  simp only [mul_zero, zero_mul, add_zero, coeff_mul_X_zero, coeff_mul_X, coeff_mul_C, Nat.mul_succ, ← mul_assoc] at e3 ⊢
  --> e3 : … = ∑ x ∈ range (a + 1), A (a + 1 - (x + 1)) (schur (W z)) * B (x + 1) (W z).2.2 * ((taylor τ) q).coeff (2 * x + 2) * lin τ H + … * ((taylor τ) q).coeff 0 * lin τ H
  --> ⊢ (long)
  rw [← sub_eq_of_eq_add' e3, ← sum_sub_distrib, ← sum_add_distrib]
  refine sum_congr rfl fun j hj => ?_
  --> j : ℕ;  hj : j ∈ range (a + 1)  ⊢ (long)
  rw [eB, Nat.add_sub_add_right, Nat.sub_add_comm (mem_range_succ_iff.1 hj), nsmul_eq_mul]
  push_cast
  ring

def Gs (A : ℕ → ℂ) (s τ : ℂ) (a : ℕ) (t : ℂ) : ℂ := ∑ j ∈ range (a + 1), A (a - j) *
  ((∑ n ∈ range (16 * (a / 8) + 16), n.choose (2 * j) * (τ * t⁻¹) ^ (n - 2 * j)) * (s * t⁻¹ * t⁻¹) ^ j * fall (-1 / 2) j 0)

theorem heat_ct (x : Lin V) (g : V → ℂ) (A : ℕ → ℂ → ℂ) (W : V) {a n : ℕ} (ha : n ≤ a ∧ a < 128) :
    CT (fun t => Gs (A · (schur W)) W.2.2⁻¹ (-W.2.1 / W.2.2) a t * x fun H => g H * lin t H ^ n)
      (x fun H => g H * heat A (ker (-1 / 2) W.2.2 0) a (quad H ^ n) W) := by
  have e H := as_sum_range' (quad H ^ n) (16 * (a / 8) + 16) ((quad_deg H n).trans_lt (by omega))
  --> e : ∀ (H : V), quad H ^ n = ∑ i ∈ range (16 * (a / 8) + 16), (monomial i) ((quad H ^ n).coeff i)
  refine (CT.sum (n := 16 * (a / 8) + 16) fun i hi => .sum (n := 16 * (a / 8) + 16) fun k hk => .term (m := k) (n := i)
    (heat A (ker (-1 / 2) W.2.2 0) a (monomial i 1) W * x fun H => g H * (quad H ^ n).coeff k) (by omega)).congr (fun t _ => ?_) ?_
  --> t : ℂ;  x✝ : t ≠ 0
  --> ⊢ (… * x fun H => g H * lin t H ^ n) = ∑ i ∈ range (16 * (a / 8) + 16), ∑ i_1 ∈ range (16 * (a / 8) + 16), (heat A (ker (-1 / 2) W.2.2 0) a ((monomial i) 1) W * x fun H => g H * (quad H ^ n).coeff i_1) * t ^ i_1 * t⁻¹ ^ i
  · have l H : lin t H ^ n = (quad H ^ n).eval t := by simp [lin, quad]
    simp only [l, congr(eval t $(e _)), eval_finsetSum, eval_monomial]
    --> ⊢ (… * x fun H => g H * ∑ x ∈ range (16 * (a / 8) + 16), (quad H ^ n).coeff x * t ^ x) = …
    trans (∑ i ∈ range (16 * (a / 8) + 16), heat A (ker (-1 / 2) W.2.2 0) a (monomial i 1) W * t⁻¹ ^ i) *
      ∑ k ∈ range (16 * (a / 8) + 16), (x fun H => g H * (quad H ^ n).coeff k) * t ^ k
    --> ⊢ … = (∑ i ∈ range (16 * (a / 8) + 16), … * t⁻¹ ^ i) * ∑ k ∈ range (16 * (a / 8) + 16), (x fun H => g H * (quad H ^ n).coeff k) * t ^ k
    · simp only [mul_sum _ _ (g _), lin_sum, ← mul_assoc, lin_mul']
      --> ⊢ … * ∑ x_1 ∈ range (16 * (a / 8) + 16), (x fun D => g D * (quad D ^ n).coeff x_1) * t ^ x_1 = …
      congr 1
      --> ⊢ … = ∑ i ∈ range (16 * (a / 8) + 16), …
      simp only [Gs, heat, sum_mul, mul_sum, hasseDeriv_monomial, eval_monomial, ker_self]
      --> ⊢ ∑ x ∈ range (a + 1), ∑ i ∈ range (16 * (a / 8) + 16), A (a - x) (schur W) * (↑(i.choose (2 * x)) * (-W.2.1 / W.2.2 * t⁻¹) ^ (i - 2 * x) * (W.2.2⁻¹ * t⁻¹ * t⁻¹) ^ x * fall (-1 / 2) x 0) = ∑ x ∈ range (16 * (a / 8) + 16), ∑ i ∈ range (a + 1), A (a - i) (schur W) * (fall (-1 / 2) i 0 * W.2.2⁻¹ ^ i) * (↑(x.choose (2 * i)) * 1 * (-W.2.1 / W.2.2) ^ (x - 2 * i)) * t⁻¹ ^ x
      refine sum_comm.trans (sum_congr rfl fun i _ => sum_congr rfl fun j _ => ?_)
      --> i : ℕ;  x✝¹ : i ∈ range (16 * (a / 8) + 16);  j : ℕ;  x✝ : j ∈ range (a + 1)
      --> ⊢ A (a - j) (schur W) * (↑(i.choose (2 * j)) * (-W.2.1 / W.2.2 * t⁻¹) ^ (i - 2 * j) * (W.2.2⁻¹ * t⁻¹ * t⁻¹) ^ j * fall (-1 / 2) j 0) = A (a - j) (schur W) * (fall (-1 / 2) j 0 * W.2.2⁻¹ ^ j) * (↑(i.choose (2 * j)) * 1 * (-W.2.1 / W.2.2) ^ (i - 2 * j)) * t⁻¹ ^ i
      obtain h | h := lt_or_ge i (2 * j)
      --> h : i < 2 * j
      · simp [Nat.choose_eq_zero_of_lt h]
      --> h : 2 * j ≤ i
      · rw [← pow_sub_mul_pow t⁻¹ h]
        --> ⊢ … = … * (t⁻¹ ^ (i - 2 * j) * t⁻¹ ^ (2 * j))
        generalize t⁻¹ = u
        --> u : ℂ
        --> ⊢ A (a - j) (schur W) * (↑(i.choose (2 * j)) * (-W.2.1 / W.2.2 * u) ^ (i - 2 * j) * (W.2.2⁻¹ * u * u) ^ j * fall (-1 / 2) j 0) = … * (u ^ (i - 2 * j) * u ^ (2 * j))
        ring
    --> ⊢ (∑ i ∈ range (16 * (a / 8) + 16), … * t⁻¹ ^ i) * ∑ k ∈ range (16 * (a / 8) + 16), (x fun H => g H * (quad H ^ n).coeff k) * t ^ k = ∑ i ∈ range (16 * (a / 8) + 16), ∑ i_1 ∈ range (16 * (a / 8) + 16), (heat A (ker (-1 / 2) W.2.2 0) a ((monomial i) 1) W * …) * t ^ i_1 * t⁻¹ ^ i
    · rw [sum_mul_sum]
      --> ⊢ ∑ i ∈ range (16 * (a / 8) + 16), ∑ j ∈ range (16 * (a / 8) + 16), … * ((x fun H => g H * (quad H ^ n).coeff j) * t ^ j) = …
      exact sum_congr rfl fun i _ => sum_congr rfl fun j _ => by ring
  --> ⊢ … = ∑ i ∈ range (16 * (a / 8) + 16), ∑ i_1 ∈ range (16 * (a / 8) + 16), if i_1 = i then heat A (ker (-1 / 2) W.2.2 0) a ((monomial i) 1) W * x fun H => g H * (quad H ^ n).coeff i_1 else 0
  · simp +contextual only [sum_ite_eq', if_true]
    --> ⊢ … = ∑ x_1 ∈ range (16 * (a / 8) + 16), heat A (ker (-1 / 2) W.2.2 0) a ((monomial x_1) 1) W * x fun H => g H * (quad H ^ n).coeff x_1
    inside
    --> ⊢ … = x fun D => ∑ i ∈ range (16 * (a / 8) + 16), heat A (ker (-1 / 2) W.2.2 0) a ((monomial i) 1) W * (g D * (quad D ^ n).coeff i)
    refine lin_ext fun H => ?_
    --> H : V  ⊢ … = ∑ i ∈ range (16 * (a / 8) + 16), … * (g H * (quad H ^ n).coeff i)
    nth_rw 1 [e H]
    --> ⊢ g H * heat A (ker (-1 / 2) W.2.2 0) a (∑ i ∈ range (16 * (a / 8) + 16), (monomial i) ((quad H ^ n).coeff i)) W = …
    simp only [heat, map_sum, eval_finsetSum, sum_mul, mul_sum, hasseDeriv_monomial, eval_monomial]
    --> ⊢ ∑ x ∈ range (a + 1), ∑ i ∈ range (16 * (a / 8) + 16), g H * (A (a - x) (schur W) * ker (-1 / 2) W.2.2 0 x W.2.2 * (↑(i.choose (2 * x)) * (quad H ^ n).coeff i * (-W.2.1 / W.2.2) ^ (i - 2 * x))) = ∑ x ∈ range (16 * (a / 8) + 16), ∑ i ∈ range (a + 1), A (a - i) (schur W) * ker (-1 / 2) W.2.2 0 i W.2.2 * (↑(x.choose (2 * i)) * 1 * (-W.2.1 / W.2.2) ^ (x - 2 * i)) * (g H * (quad H ^ n).coeff x)
    exact sum_comm.trans (sum_congr rfl fun i _ => sum_congr rfl fun j _ => by ring)

def symbol (A B C : ℕ → ℂ) (s τ t : ℂ) (a c : ℕ) : ℂ := Gs A s τ a t * B c + 0 ^ a * C c

theorem Jet.fold {x : Lin V} (h : Jet x 120) {A B C} {W : V} (hW : 0 < W.2.2.re) (hA : Chain A (schur W)) (hB : Chain B W.2.2)
    (hC : Chain C W.2.2) {m : ℕ} (hm : m < 8) :
    CT (fun t => ∑ c ∈ range 121, ∑ a ∈ range 121, symbol (A · (schur W)) (B · W.2.2) (C · W.2.2) W.2.2⁻¹ (-W.2.1 / W.2.2) t (m + a) c *
      x fun H => dp c H.2.2 * dp a (lin t H))
    (x fun H => A m (schur (W + H)) * ker (-1 / 2) W.2.2 0 0 (W + H).2.2 * B 0 (W + H).2.2 + 0 ^ m * C 0 (W + H).2.2) := by
  have n := ne_zero_of_re_pos hW
  --> n : W.2.2 ≠ 0
  have a2 (W) : AnalyticAt ℂ (fun H : V => H.2.2) W := analyticAt_snd.comp analyticAt_snd
  have aW : AnalyticAt ℂ (W + ·) 0 := by fun_prop
  have af := ((hA.analytic m).fun_comp (schur_analytic n)).fun_mul (((ker_chain (-1 / 2) 0 n hW).analytic 0).fun_comp_of_eq (a2 W) rfl)
  --> af : AnalyticAt ℂ (fun i => A m (schur i) * ker (-1 / 2) W.2.2 0 0 i.2.2) W
  nth_rw 2 [← add_zero W] at af
  --> af : AnalyticAt ℂ (fun i => A m (schur i) * ker (-1 / 2) W.2.2 0 0 i.2.2) (W + 0)
  have e (H a) : iteratedDeriv a (fun z : ℂ => A m (schur (W + z • H)) * ker (-1 / 2) W.2.2 0 0 (W + z • H).2.2) 0 =
      heat A (ker (-1 / 2) W.2.2 0) (m + a) (quad H ^ a) W := by
    suffices Chain (fun a z => heat A (ker (-1 / 2) W.2.2 0) (m + a) (quad H ^ a) (W + z • H)) 0 by
      --> this : Chain (fun a z => heat A (ker (-1 / 2) W.2.2 0) (m + a) (quad H ^ a) (W + z • H)) 0
      convert this.iter 0 a using 2 <;> simp [heat, sum_range_succ', hasseDeriv_apply_one]
    filter_upwards [(Continuous.tendsto' (f := fun z : ℂ => W + z • H) (by fun_prop) 0 W (by simp)).eventually
      (((schur_analytic n).continuousAt.eventually hA.eventually_nhds).and
      (continuousAt_const.eventually_lt (g := fun W : V => W.2.2.re) (by fun_prop) hW))] with z hz a
    --> z : ℂ
    --> hz : (∀ᶠ (x : ℂ) in 𝓝 (schur (W + z • H)), ∀ (n : ℕ), HasDerivAt (A n) (A (n + 1) x) x) ∧ 0 < (W + z • H).2.2.re
    --> ⊢ HasDerivAt (fun z => …) (heat A (ker (-1 / 2) W.2.2 0) (m + (a + 1)) (quad H ^ (a + 1)) (W + z • H)) z
    exact heat_deriv (by simpa using (hasDerivAt_id z).smul_const H) n hz.2 hz.1 ((quad_deg H a).trans (by omega))
  rw [lin_add, h.taylor1 (af.fun_comp aW) ((a2 _).fun_comp aW) (by simpa) (Nat.lt_add_one _),
    h.taylor1 analyticAt_const ((a2 _).fun_comp aW) (by simpa) (Nat.lt_add_one _)]
  --> ⊢ CT … ((∑ n ∈ range (120 + 1), B (0 + n) (W + 0).2.2 * x fun D => A m (schur (W + D)) * ker (-1 / 2) W.2.2 0 0 (W + D).2.2 * dp n ((W + D).2.2 - (W + 0).2.2)) + ∑ n ∈ range (120 + 1), C (0 + n) (W + 0).2.2 * x fun D => 0 ^ m * dp n ((W + D).2.2 - (W + 0).2.2))
  refine ((CT.sum (n := 121) fun c _ => .smul (B c W.2.2) <| .sum (n := 121) fun a _ =>
    heat_ct x (fun H => dp c H.2.2 * (a.factorial : ℂ)⁻¹) A W (a := m + a) (n := a) (by omega)).add
    (.term (∑ c ∈ range 121, C c W.2.2 * x fun H => 0 ^ m * dp c H.2.2) (m := 0) (n := 0) (by simp))).congr (fun t _ => ?_) ?_
  --> t : ℂ;  x✝ : t ≠ 0
  --> ⊢ (∑ c ∈ range 121, …) = (∑ i ∈ range 121, B i W.2.2 * ∑ i_1 ∈ range 121, Gs (fun x => A x (schur W)) W.2.2⁻¹ (-W.2.1 / W.2.2) (m + i_1) t * x fun H => dp i H.2.2 * (↑i_1.factorial)⁻¹ * lin t H ^ i_1) + (∑ c ∈ range 121, C c W.2.2 * x fun H => 0 ^ m * dp c H.2.2) * t ^ 0 * t⁻¹ ^ 0
  · simp only [symbol, add_mul, sum_add_distrib, pow_zero, mul_one, mul_sum]
    refine congrArg₂ _ (sum_congr rfl fun c _ => sum_congr rfl fun a _ => ?_) (sum_congr rfl fun c _ => ?_)
    --> c : ℕ;  x✝¹ : c ∈ range 121;  a : ℕ;  x✝ : a ∈ range 121
    --> ⊢ (Gs (fun x => A x (schur W)) W.2.2⁻¹ (-W.2.1 / W.2.2) (m + a) t * B c W.2.2 * …) = B c W.2.2 * (Gs (fun x => A x (schur W)) W.2.2⁻¹ (-W.2.1 / W.2.2) (m + a) t * x fun H => dp c H.2.2 * (↑a.factorial)⁻¹ * lin t H ^ a)
    · inside
      --> ⊢ (x fun D => … * (dp c D.2.2 * dp a (lin t D))) = x fun D => B c W.2.2 * (… * (dp c D.2.2 * (↑a.factorial)⁻¹ * lin t D ^ a))
      exact lin_ext fun H => by unfold dp; /-> H : V  ⊢ … * (H.2.2 ^ c * (↑c.factorial)⁻¹ * (lin t H ^ a * (↑a.factorial)⁻¹)) = B c W.2.2 * (… * (H.2.2 ^ c * (↑c.factorial)⁻¹ * (↑a.factorial)⁻¹ * lin t H ^ a)) -/ ring
    --> c : ℕ;  x✝ : c ∈ range 121
    --> ⊢ (∑ x_1 ∈ range 121, 0 ^ (m + x_1) * C c W.2.2 * x fun H => dp c H.2.2 * dp x_1 (lin t H)) = …
    · rw [sum_range_succ', lin_mul]
      --> ⊢ ((∑ k ∈ range 120, 0 ^ (m + (k + 1)) * C c W.2.2 * x fun H => dp c H.2.2 * dp (k + 1) (lin t H)) + 0 ^ (m + 0) * C c W.2.2 * x fun H => dp c H.2.2 * dp 0 (lin t H)) = C c W.2.2 * (0 ^ m * x fun H => dp c H.2.2)
      simp [dp, field]
  --> ⊢ … = (∑ i ∈ range 121, B i W.2.2 * ∑ i_1 ∈ range 121, x fun H => dp i H.2.2 * (↑i_1.factorial)⁻¹ * heat A (ker (-1 / 2) W.2.2 0) (m + i_1) (quad H ^ i_1) W) + if 0 = 0 then ∑ c ∈ range 121, C c W.2.2 * x fun H => 0 ^ m * dp c H.2.2 else 0
  · simp only [zero_add, add_zero, show ∀ H, (W + H).2.2 - W.2.2 = H.2.2 by simp, if_true, add_left_inj]
    --> ⊢ (∑ x_1 ∈ range (120 + 1), B x_1 W.2.2 * x fun D => … * dp x_1 D.2.2) = ∑ i ∈ range 121, …
    refine sum_congr rfl fun c _ => congrArg _ ?_
    --> c : ℕ;  x✝ : c ∈ range 121
    --> ⊢ (x fun D => … * dp c D.2.2) = ∑ i ∈ range 121, x fun H => dp c H.2.2 * (↑i.factorial)⁻¹ * heat A (ker (-1 / 2) W.2.2 0) (m + i) (quad H ^ i) W
    simp only [mul_comm _ (dp c _)]
    --> ⊢ (x fun D => dp c D.2.2 * (A m (schur (W + D)) * ker (-1 / 2) W.2.2 0 0 (W + D).2.2)) = …
    rw [h.taylor (by unfold dp; fun_prop) aW af (Nat.lt_add_one _), ← lin_sum]
    --> ⊢ (x fun D => dp c D.2.2 * ∑ n ∈ range (120 + 1), iteratedDeriv n (fun z => A m (schur (W + 0 + z • (W + D - (W + 0)))) * ker (-1 / 2) W.2.2 0 0 (W + 0 + z • (W + D - (W + 0))).2.2) 0 / ↑n.factorial) = x fun D => ∑ i ∈ range 121, dp c D.2.2 * (↑i.factorial)⁻¹ * heat A (ker (-1 / 2) W.2.2 0) (m + i) (quad D ^ i) W
    simp only [add_zero, add_sub_cancel_left, e, mul_sum, div_eq_inv_mul _ (Nat.cast _ : ℂ), mul_assoc]

section
variable {R : Type} [CommRing R] (e f : ℕ → ℕ → R)

def hank (K : ℕ → ℕ → R) : R :=
  ∑ i ∈ (range 64 ×ˢ range 64) ×ˢ range 64 ×ˢ range 64, e i.1.1 i.1.2 * f i.2.1 i.2.2 * K (i.1.1 + i.2.1) (i.1.2 + i.2.2)

def gen (ξ η : R) : R := ∑ a ∈ range 64, ξ ^ a * ∑ c ∈ range 64, η ^ c * e a c

theorem hank_pow (ξ η : R) : hank e f (fun a c => ξ ^ a * η ^ c) = gen e ξ η * gen f ξ η := by
  simp only [gen, mul_sum _ _ (ξ ^ _), ← sum_product', sum_mul_sum]
  --> ⊢ (hank e f fun a c => ξ ^ a * η ^ c) = ∑ x ∈ (range 64 ×ˢ range 64) ×ˢ range 64 ×ˢ range 64, ξ ^ x.1.1 * (η ^ x.1.2 * e x.1.1 x.1.2) * (ξ ^ x.2.1 * (η ^ x.2.2 * f x.2.1 x.2.2))
  exact sum_congr rfl fun _ _ => by ring

end

theorem exists_symbol (K : ℕ → ℕ → ℂ) : ∃ L : Lin (ℂ × ℂ), ∀ a c, K a c = L fun p => p.1 ^ a * p.2 ^ c := by
  have li := (linearIndependent_monoidHom (ℂ × ℂ) ℂ).comp (fun m : ℕ × ℕ => (powMonoidHom m.1).coprod (powMonoidHom m.2))
    fun m n e => Prod.ext (by simpa using congr(‖$e (2, 1)‖)) (by simpa using congr(‖$e (1, 2)‖))
  --> li : LinearIndependent ℂ ((fun f => ⇑f) ∘ fun m => (powMonoidHom m.1).coprod (powMonoidHom m.2))
  obtain ⟨L, h⟩ := LinearMap.exists_leftInverse_of_injective _ (LinearMap.ker_eq_bot.2 li)
  --> L : (ℂ × ℂ → ℂ) →ₗ[ℂ] ℕ × ℕ →₀ ℂ
  --> h : L ∘ₗ Finsupp.linearCombination ℂ ((fun f => ⇑f) ∘ fun m => (powMonoidHom m.1).coprod (powMonoidHom m.2)) = LinearMap.id
  refine ⟨Finsupp.linearCombination ℂ K.uncurry ∘ₗ L, fun a c => ?_⟩
  --> a c : ℕ  ⊢ K a c = (Finsupp.linearCombination ℂ (Function.uncurry K) ∘ₗ L) fun p => p.1 ^ a * p.2 ^ c
  have := congr(Finsupp.linearCombination ℂ K.uncurry ($h (.single (a, c) 1)))
  --> this : (Finsupp.linearCombination ℂ (Function.uncurry K)) ((L ∘ₗ Finsupp.linearCombination ℂ ((fun f => ⇑f) ∘ fun m => (powMonoidHom m.1).coprod (powMonoidHom m.2))) fun₀ | (a, c) => 1) = (Finsupp.linearCombination ℂ (Function.uncurry K)) (LinearMap.id fun₀ | (a, c) => 1)
  simp at this
  --> this : (Finsupp.linearCombination ℂ (Function.uncurry K)) (L ⇑((powMonoidHom a).coprod (powMonoidHom c))) = K a c
  exact this.symm

/-- An atom `x` in the chart `S`, with a multiplier for each derivative. -/
structure Item where
  (x : Lin V) (S : V → V) (m : ℕ → V → ℂ)

namespace Item
variable (X Y : Item)

structure Ok (N : ℕ) : Prop where
  le : N ≤ 60
  x : Lines N X.x (2 ^ 45)
  S : AnalyticAt ℂ X.S 0
  m : ∀ k, AnalyticAt ℂ (X.m k) 0

def H (D : V) : V := X.S D - X.S 0

def e (t : ℂ) (a c : ℕ) : ℂ :=
  ∑ k ∈ range 4, if k ≤ a then X.x fun D => X.m k D * dp (a - k) (lin t (X.H D)) * dp c (X.H D).2.2 else 0

def pair (Φ : ℕ → V → ℂ) : ℂ :=
  ∑ k ∈ range 4, ∑ l ∈ range 4, nest X.x Y.x fun D => X.m k D.1 * Y.m l D.2 * Φ (k + l) (X.S D.1 + Y.S D.2)

def both (k l : ℕ) : Lin V :=
  nest X.x Y.x ∘ₗ .mulLeft ℂ (fun D : V × V => X.m k D.1 * Y.m l D.2) ∘ₗ .funLeft ℂ ℂ fun D => X.H D.1 + Y.H D.2

theorem both_apply (k l f) : both X Y k l f = nest X.x Y.x fun D => X.m k D.1 * Y.m l D.2 * f (X.H D.1 + Y.H D.2) := rfl

end Item

theorem Nil.lin {u : V → V} (h : Nil u) (t) : Nil fun D => lin t (u D) :=
  ⟨.fun_comp (ContDiffAt.analyticAt (by unfold Sg.lin; fun_prop)) h.1, by simp [h.2, Sg.lin]⟩

theorem Nil.last {u : V → V} (h : Nil u) : Nil fun D => (u D).2.2 := ⟨analyticAt_snd.comp (analyticAt_snd.comp h.1), by simp [h.2]⟩

theorem Jet.exp2 {x : Lin V} {N M K} {g u v : V → ℂ} (h : Jet x N) (hg : AnalyticAt ℂ g 0) (hu : Nil u) (hv : Nil v)
    (hM : N < M) (hK : N < K) (ξ η : ℂ) : x (fun D => g D * cexp (v D * η) * cexp (u D * ξ)) =
      ∑ a ∈ range M, ξ ^ a * ∑ c ∈ range K, η ^ c * x fun D => g D * dp a (u D) * dp c (v D) := by
  have := hu.1
  --> this : AnalyticAt ℂ u 0
  have := hv.1
  --> this : AnalyticAt ℂ v 0
  rw [h.exp (by fun_prop) hu hM]
  --> ⊢ (∑ n ∈ range M, ξ ^ n * x fun D => g D * cexp (v D * η) * dp n (u D)) = …
  refine sum_congr rfl fun a _ => ?_
  --> a : ℕ;  x✝ : a ∈ range M  ⊢ (ξ ^ a * x fun D => g D * cexp (v D * η) * dp a (u D)) = …
  simp only [mul_right_comm _ (cexp _)]
  --> ⊢ (ξ ^ a * x fun D => g D * dp a (u D) * cexp (v D * η)) = …
  rw [h.exp (by unfold dp; fun_prop) hv hK]

namespace Item.Ok
variable {X Y : Item} {N : ℕ} (h : X.Ok N) (k : Y.Ok N)
include h

theorem nil : Nil X.H := ⟨h.S.sub analyticAt_const, sub_self _⟩

theorem gen (t ξ η) : gen (X.e t) ξ η =
    ∑ k ∈ range 4, ξ ^ k * X.x fun D => X.m k D * exp ((X.H D).2.2 * η) * exp (lin t (X.H D) * ξ) := by
  simp only [Sg.gen, e, mul_sum, sum_comm (t := range 4) (s := range 64)]
  --> ⊢ ∑ y ∈ range 4, ∑ x ∈ range 64, ∑ i ∈ range 64, ξ ^ x * (η ^ i * if y ≤ x then X.x fun D => X.m y D * dp (x - y) (lin t (X.H D)) * dp i (X.H D).2.2 else 0) = …
  refine sum_congr rfl fun k hk => ?_
  --> k : ℕ;  hk : k ∈ range 4
  --> ⊢ ∑ x ∈ range 64, ∑ i ∈ range 64, ξ ^ x * (η ^ i * if k ≤ x then X.x fun D => X.m k D * dp (x - k) (lin t (X.H D)) * dp i (X.H D).2.2 else 0) = …
  have := And.intro h.le (mem_range.1 hk)
  --> this : N ≤ 60 ∧ k < 4
  rw [h.x.cauchy.jet.exp2 (M := 64 - k) (K := 64) (h.m k) (h.nil.lin t) h.nil.last (by omega) (by omega)]
  --> ⊢ … = ξ ^ k * ∑ a ∈ range (64 - k), ξ ^ a * ∑ c ∈ range 64, η ^ c * X.x fun D => X.m k D * dp a (lin t (X.H D)) * dp c (X.H D).2.2
  nth_rw 1 [show 64 = k + (64 - k) by omega]
  --> ⊢ ∑ x ∈ range (k + (64 - k)), … = …
  rw [sum_range_add, sum_eq_zero fun a ha => by simp [(mem_range.1 ha).not_ge]]
  --> ⊢ 0 + ∑ x ∈ range (64 - k), ∑ i ∈ range 64, ξ ^ (k + x) * (η ^ i * if k ≤ k + x then X.x fun D => X.m k D * dp (k + x - k) (lin t (X.H D)) * dp i (X.H D).2.2 else 0) = …
  simp [mul_sum, pow_add, mul_assoc]

include k

theorem jet : Jet (nest X.x Y.x) 120 := fun f a M l => (h.x.nest k.x).jet f a M (by have := h.le; /-> this : N ≤ 60  ⊢ M > 2 * N -/ omega)

theorem both (i j) : Jet (both X Y i j) 120 := fun _ a _ l =>
  ((h.jet k).mul (((h.m i).comp_of_eq analyticAt_fst rfl).mul ((k.m j).comp_of_eq analyticAt_snd rfl))).kill
    ⟨(h.nil.1.comp_of_eq analyticAt_fst rfl).add (k.nil.1.comp_of_eq analyticAt_snd rfl), by simp [H]⟩ a l

theorem hank (t K) : hank (X.e t) (Y.e t) K = ∑ i ∈ range 4, ∑ j ∈ range 4, ∑ c ∈ range 121, ∑ a ∈ range 121,
    K (i + j + a) c * X.both Y i j fun H => dp c H.2.2 * dp a (lin t H) := by
  obtain ⟨L, e⟩ := exists_symbol K
  --> L : Lin (ℂ × ℂ);  e : ∀ (a c : ℕ), K a c = L fun p => p.1 ^ a * p.2 ^ c
  simp only [Sg.hank, e, ← lin_mul L, ← lin_mul' L, ← lin_sum L]
  --> ⊢ (L fun D => ∑ i ∈ (range 64 ×ˢ range 64) ×ˢ range 64 ×ˢ range 64, X.e t i.1.1 i.1.2 * Y.e t i.2.1 i.2.2 * (D.1 ^ (i.1.1 + i.2.1) * D.2 ^ (i.1.2 + i.2.2))) = L fun D => ∑ i ∈ range 4, ∑ i_1 ∈ range 4, ∑ i_2 ∈ range 121, ∑ i_3 ∈ range 121, D.1 ^ (i + i_1 + i_3) * D.2 ^ i_2 * (X.both Y i i_1) fun H => dp i_2 H.2.2 * dp i_3 (lin t H)
  refine lin_ext fun (ξ, η) => (hank_pow ..).trans ?_
  --> x✝ : ℂ × ℂ;  ξ η : ℂ
  --> ⊢ Sg.gen (X.e t) (ξ, η).1 (ξ, η).2 * Sg.gen (Y.e t) (ξ, η).1 (ξ, η).2 = ∑ i ∈ range 4, ∑ i_1 ∈ range 4, ∑ i_2 ∈ range 121, ∑ i_3 ∈ range 121, (ξ, η).1 ^ (i + i_1 + i_3) * (ξ, η).2 ^ i_2 * …
  rw [h.gen, k.gen, sum_mul_sum]
  --> ⊢ ∑ i ∈ range 4, ∑ j ∈ range 4, ((ξ, η).1 ^ i * X.x fun D => X.m i D * cexp ((X.H D).2.2 * (ξ, η).2) * cexp (lin t (X.H D) * (ξ, η).1)) * ((ξ, η).1 ^ j * Y.x fun D => Y.m j D * cexp ((Y.H D).2.2 * (ξ, η).2) * cexp (lin t (Y.H D) * (ξ, η).1)) = …
  refine sum_congr rfl fun i _ => sum_congr rfl fun j _ => ?_
  --> i : ℕ;  x✝¹ : i ∈ range 4;  j : ℕ;  x✝ : j ∈ range 4
  --> ⊢ … = ∑ i_1 ∈ range 121, ∑ i_2 ∈ range 121, (ξ, η).1 ^ (i + j + i_2) * (ξ, η).2 ^ i_1 * (X.both Y i j) fun H => dp i_1 H.2.2 * dp i_2 (lin t H)
  have n : Nil fun H : V => H := ⟨analyticAt_id, rfl⟩
  convert congr(ξ ^ (i + j) * $((h.both k i j).exp2 (analyticAt_const (v := 1)) n.last (n.lin t) (Nat.lt_add_one _) (Nat.lt_add_one _) η ξ)) using 1
  --> ⊢ … = ξ ^ (i + j) * (X.both Y i j) fun D => 1 * cexp (lin t D * ξ) * cexp (D.2.2 * η)
  · simp only [both_apply, nest_apply, ← lin_mul X.x, ← lin_mul' X.x]
    --> ⊢ (X.x fun D => ξ ^ i * (X.m i D * cexp ((X.H D).2.2 * η) * cexp (lin t (X.H D) * ξ)) * (ξ ^ j * Y.x fun D => Y.m j D * cexp ((Y.H D).2.2 * η) * cexp (lin t (Y.H D) * ξ))) = X.x fun D => ξ ^ (i + j) * Y.x fun T => X.m i D * Y.m j T * (1 * cexp (lin t (X.H D + Y.H T) * ξ) * cexp ((X.H D + Y.H T).2.2 * η))
    simp only [← lin_mul]
    --> ⊢ (X.x fun D => Y.x fun D_1 => … * (ξ ^ j * (Y.m j D_1 * cexp ((Y.H D_1).2.2 * η) * cexp (lin t (Y.H D_1) * ξ)))) = X.x fun D => Y.x fun D_1 => ξ ^ (i + j) * (X.m i D * Y.m j D_1 * (1 * cexp (lin t (X.H D + Y.H D_1) * ξ) * cexp ((X.H D + Y.H D_1).2.2 * η)))
    refine lin_ext fun D => lin_ext fun T => ?_
    --> D T : V
    --> ⊢ … * (ξ ^ j * (Y.m j T * cexp ((Y.H T).2.2 * η) * cexp (lin t (Y.H T) * ξ))) = ξ ^ (i + j) * (X.m i D * Y.m j T * (1 * cexp (lin t (X.H D + Y.H T) * ξ) * cexp ((X.H D + Y.H T).2.2 * η)))
    simp only [lin, Prod.fst_add, Prod.snd_add, add_mul, mul_add, exp_add]
    ring
  --> ⊢ (∑ i_1 ∈ range 121, …) = ξ ^ (i + j) * ∑ a ∈ range (120 + 1), η ^ a * ∑ c ∈ range (120 + 1), ξ ^ c * (X.both Y i j) fun D => 1 * dp a D.2.2 * dp c (lin t D)
  · simp only [mul_sum, one_mul]
    --> ⊢ (∑ x ∈ range 121, ∑ x_1 ∈ range 121, ξ ^ (i + j + x_1) * η ^ x * (X.both Y i j) fun H => dp x H.2.2 * dp x_1 (lin t H)) = ∑ x ∈ range (120 + 1), ∑ i_1 ∈ range (120 + 1), ξ ^ (i + j) * (η ^ x * (ξ ^ i_1 * (X.both Y i j) fun D => dp x D.2.2 * dp i_1 (lin t D)))
    exact sum_congr rfl fun _ _ => sum_congr rfl fun _ _ => by ring

theorem fold {A B C} {W : V} (e : W = X.S 0 + Y.S 0) (hW : 0 < W.2.2.re) (hA : Chain A (schur W)) (hB : Chain B W.2.2) (hC : Chain C W.2.2) :
    CT (fun t => Sg.hank (X.e t) (Y.e t) (symbol (A · (schur W)) (B · W.2.2) (C · W.2.2) W.2.2⁻¹ (-W.2.1 / W.2.2) t))
      (pair X Y fun m S => A m (schur S) * ker (-1 / 2) W.2.2 0 0 S.2.2 * B 0 S.2.2 + 0 ^ m * C 0 S.2.2) := by
  simp only [h.hank k]
  --> ⊢ CT (fun t => ∑ i ∈ range 4, ∑ j ∈ range 4, ∑ c ∈ range 121, ∑ a ∈ range 121, symbol (fun x => A x (schur W)) (fun x => B x W.2.2) (fun x => C x W.2.2) W.2.2⁻¹ (-W.2.1 / W.2.2) t (i + j + a) c * (X.both Y i j) fun H => dp c H.2.2 * dp a (lin t H)) …
  refine .sum fun i _ => .sum fun j _ => ((h.both k i j).fold hW hA hB hC (m := i + j) (by omega)).congr (fun _ _ => rfl) ?_
  --> i : ℕ;  x✝¹ : i < 4;  j : ℕ;  x✝ : j < 4
  --> ⊢ ((nest X.x Y.x) fun D => X.m i D.1 * Y.m j D.2 * (fun m S => …) (i + j) (X.S D.1 + Y.S D.2)) = (X.both Y i j) fun H => A (i + j) (schur (W + H)) * ker (-1 / 2) W.2.2 0 0 (W + H).2.2 * B 0 (W + H).2.2 + 0 ^ (i + j) * C 0 (W + H).2.2
  simp only [both_apply, show ∀ D T, W + (X.H D + Y.H T) = X.S D + Y.S T by intros; rw [e, H, H]; /-> ⊢ X.S 0 + Y.S 0 + (X.S D✝ - X.S 0 + (Y.S T✝ - Y.S 0)) = X.S D✝ + Y.S T✝ -/ abel]

end Item.Ok
end G12.Sg
end
end

section -- G12.Chart
/-! Frames `(P; Q)` and their charts `(P - conj P * D / 2) / (Q + conj Q * D / 2)`. -/

noncomputable section
namespace G12.Sg
open Finset Filter Topology Complex ComplexConjugate

theorem all2 {P : ℕ → Prop} : (∀ j < 2, P j) ↔ P 0 ∧ P 1 := by simp only [Nat.forall_lt_succ_right]; simp

variable (F F' : ℕ → ℕ → ℂ)

def minor (i k : ℕ) : ℂ := F i 0 * F k 1 - F i 1 * F k 0
def Pl (k : ℕ) : ℂ := minor F (if k % 3 = 1 then 0 else 2) (if k < 2 then 3 else k / 3)
def frac : V := (Pl F 1 / Pl F 0, Pl F 2 / Pl F 0, Pl F 3 / Pl F 0)
def co (k : ℕ) (D : V) : ℂ := if k = 0 then D.1 else if k = 1 then D.2.1 else D.2.2
def mov (D : V) (i j : ℕ) : ℂ := F i j + (if i < 2 then -1 else 1) * (conj (F i 0) * (co j D / 2) + conj (F i 1) * (co (j + 1) D / 2))
def chart (D : V) : V := frac (mov F D)
def herm (j l : ℕ) : ℂ := ∑ i ∈ range 4, F i j * conj (F ((i + 2) % 4) l)
def QQ (k : ℕ) : ℂ := F 2 0 * conj (F k 0) + F 2 1 * conj (F k 1)
def Is (S : V) := ∀ j < 2, F 0 j = S.1 * F 2 j + S.2.1 * F 3 j ∧ F 1 j = S.2.1 * F 2 j + S.2.2 * F 3 j

def PY (k : ℕ) : ℂ := Pl F k * Pl F' 0 + (if k = 0 then 0 else Pl F 0 * Pl F' k) +
  if k = 4 then Pl F 1 * Pl F' 3 + Pl F 3 * Pl F' 1 - 2 * (Pl F 2 * Pl F' 2) else 0

def geo (k h : ℕ) : ℂ :=
  let x := F 2 0 * F 2 0
  (if h = 0 then [-F 2 1, F 2 0 * conj (F 2 1), QQ F 2, x * conj (Pl F 0), -QQ F 3, x, -herm F 0 0]
    else [F 2 0, QQ F 2, 2 * x, 2 * (QQ F 2 * Pl F 0), QQ F 2, Pl F 0, 2 * x]).getD k 0

def par (k : ℕ) : ℂ := geo F k 0 / geo F k 1

structure Frame : Prop where
  lag : minor F 2 0 = minor F 1 3
  off : herm F 0 1 = 0
  diag : herm F 1 1 = herm F 0 0
  real : conj (QQ F 3) = QQ F 3

theorem Pl_zero : Pl F 0 = F 2 0 * F 3 1 - F 2 1 * F 3 0 := rfl

theorem herm_eq (j l) : herm F j l = F 0 j * conj (F 2 l) + F 1 j * conj (F 3 l) + F 2 j * conj (F 0 l) + F 3 j * conj (F 1 l) := by
  simp [herm, sum_range_succ]

@[simp] theorem mov_zero : mov F 0 = F := by ext; /-> x✝¹ x✝ : ℕ  ⊢ mov F 0 x✝¹ x✝ = F x✝¹ x✝ -/ simp [mov, co]

@[fun_prop] theorem co_analytic (k D) : AnalyticAt ℂ (co k) D := ContDiffAt.analyticAt (by unfold co; /-> ⊢ ContDiffAt ℂ ⊤ (fun D => if k = 0 then D.1 else if k = 1 then D.2.1 else D.2.2) D -/ split_ifs <;> fun_prop)

theorem Pl_analytic (k D) : AnalyticAt ℂ (fun D => Pl (mov F D) k) D := by unfold Pl minor mov; fun_prop

theorem chart_conj (D) : chart (fun i j => conj (F i j)) (star D) = star (chart F D) := by
  have e i j : mov (fun i j => conj (F i j)) (star D) i j = conj (mov F D i j) := by simp [mov, co, apply_ite conj, conj_ofNat]
  ext <;> simp [chart, frac, Pl, minor, e]

variable {F F'} {S T D : V}

theorem chart_analytic (h : Pl (mov F D) 0 ≠ 0) : AnalyticAt ℂ (chart F) D :=
  have a k := (Pl_analytic F k D).div (Pl_analytic F 0 D) h
  (a 1).prod ((a 2).prod (a 3))

theorem Pl_near (h : Pl F 0 ≠ 0) : ∀ᶠ D in 𝓝 0, Pl (mov F D) 0 ≠ 0 := (Pl_analytic F 0 0).continuousAt.eventually_ne (by simpa)

theorem Is.pl (h : Is F S) : Pl F 1 = S.1 * Pl F 0 ∧ Pl F 2 = S.2.1 * Pl F 0 ∧ Pl F 3 = S.2.2 * Pl F 0 ∧ Pl F 4 = det S * Pl F 0 := by
  simp [Pl, minor, h 0 two_pos, h 1 one_lt_two, det]
  and_intros <;> ring

theorem Is.frac (h : Is F S) (n : Pl F 0 ≠ 0) : frac F = S := by simp [Sg.frac, h.pl, n]

theorem Is.add (h : Is F S) (k : Is F' T) :
    PY F F' 2 = (S + T).2.1 * PY F F' 0 ∧ PY F F' 3 = (S + T).2.2 * PY F F' 0 ∧ PY F F' 4 = det (S + T) * PY F F' 0 := by
  simp [PY, h.pl, k.pl, det]
  and_intros <;> ring

theorem Frame.off' (h : Frame F) : herm F 1 0 = 0 := by
  have := congr(conj $h.off)
  --> this : (starRingEnd ℂ) (herm F 0 1) = (starRingEnd ℂ) 0
  simp [herm_eq] at this ⊢
  --> this : (starRingEnd ℂ) (F 0 0) * F 2 1 + (starRingEnd ℂ) (F 1 0) * F 3 1 + (starRingEnd ℂ) (F 2 0) * F 0 1 + (starRingEnd ℂ) (F 3 0) * F 1 1 = 0
  --> ⊢ F 0 1 * (starRingEnd ℂ) (F 2 0) + F 1 1 * (starRingEnd ℂ) (F 3 0) + F 2 1 * (starRingEnd ℂ) (F 0 0) + F 3 1 * (starRingEnd ℂ) (F 1 0) = 0
  linear_combination this

theorem Frame.is (h : Frame F) (n : Pl (mov F D) 0 ≠ 0) : Is (mov F D) (chart F D) := by
  have e : minor (mov F D) 2 0 = minor (mov F D) 1 3 := by
    have ⟨a, b, c, _⟩ := h
    --> a : minor F 2 0 = minor F 1 3;  b : herm F 0 1 = 0;  c : herm F 1 1 = herm F 0 0
    --> real✝ : (starRingEnd ℂ) (QQ F 3) = QQ F 3
    have d := h.off'
    --> d : herm F 1 0 = 0
    have e := congr(conj $a)
    --> e : (starRingEnd ℂ) (minor F 2 0) = (starRingEnd ℂ) (minor F 1 3)
    simp [minor, mov, co, herm_eq] at a b c d e ⊢
    --> a : F 2 0 * F 0 1 - F 2 1 * F 0 0 = F 1 0 * F 3 1 - F 1 1 * F 3 0
    --> b : F 0 0 * (starRingEnd ℂ) (F 2 1) + F 1 0 * (starRingEnd ℂ) (F 3 1) + F 2 0 * (starRingEnd ℂ) (F 0 1) + F 3 0 * (starRingEnd ℂ) (F 1 1) = 0
    --> c : F 0 1 * (starRingEnd ℂ) (F 2 1) + F 1 1 * (starRingEnd ℂ) (F 3 1) + F 2 1 * (starRingEnd ℂ) (F 0 1) + F 3 1 * (starRingEnd ℂ) (F 1 1) = F 0 0 * (starRingEnd ℂ) (F 2 0) + F 1 0 * (starRingEnd ℂ) (F 3 0) + F 2 0 * (starRingEnd ℂ) (F 0 0) + F 3 0 * (starRingEnd ℂ) (F 1 0)
    --> d : F 0 1 * (starRingEnd ℂ) (F 2 0) + F 1 1 * (starRingEnd ℂ) (F 3 0) + F 2 1 * (starRingEnd ℂ) (F 0 0) + F 3 1 * (starRingEnd ℂ) (F 1 0) = 0
    --> e : (starRingEnd ℂ) (F 2 0) * (starRingEnd ℂ) (F 0 1) - (starRingEnd ℂ) (F 2 1) * (starRingEnd ℂ) (F 0 0) = (starRingEnd ℂ) (F 1 0) * (starRingEnd ℂ) (F 3 1) - (starRingEnd ℂ) (F 1 1) * (starRingEnd ℂ) (F 3 0)
    --> ⊢ (long)
    linear_combination a - (D.1 * D.2.2 - D.2.1 ^ 2) / 4 * e - D.2.2 / 2 * b + D.1 / 2 * d + D.2.1 / 2 * c
  unfold chart
  --> ⊢ Is (mov F D) (frac (mov F D))
  generalize mov F D = F at n e
  --> h : Frame F✝;  n : Pl F 0 ≠ 0;  e : minor F 2 0 = minor F 1 3  ⊢ Is F (frac F)
  simp only [Is, all2, frac]
  --> ⊢ (F 0 0 = Pl F 1 / Pl F 0 * F 2 0 + Pl F 2 / Pl F 0 * F 3 0 ∧ F 1 0 = Pl F 2 / Pl F 0 * F 2 0 + Pl F 3 / Pl F 0 * F 3 0) ∧ F 0 1 = Pl F 1 / Pl F 0 * F 2 1 + Pl F 2 / Pl F 0 * F 3 1 ∧ F 1 1 = Pl F 2 / Pl F 0 * F 2 1 + Pl F 3 / Pl F 0 * F 3 1
  field_simp
  --> ⊢ (F 0 0 * Pl F 0 = Pl F 1 * F 2 0 + Pl F 2 * F 3 0 ∧ Pl F 0 * F 1 0 = F 2 0 * Pl F 2 + F 3 0 * Pl F 3) ∧ Pl F 0 * F 0 1 = Pl F 1 * F 2 1 + Pl F 2 * F 3 1 ∧ Pl F 0 * F 1 1 = Pl F 2 * F 2 1 + Pl F 3 * F 3 1
  simp [Pl, minor] at e ⊢
  --> e : F 2 0 * F 0 1 - F 2 1 * F 0 0 = F 1 0 * F 3 1 - F 1 1 * F 3 0  ⊢ (long)
  exact ⟨⟨by ring, by linear_combination -F 2 0 * e⟩, by ring, by linear_combination -F 2 1 * e⟩

theorem Frame.form (h : Frame F) (μ : 0 < (herm F 0 0).re) (hD : ‖D‖ < 1) {v w : ℂ} (n : v ≠ 0 ∨ w ≠ 0) :
    0 < (herm (fun i _ => mov F D i 0 * v + mov F D i 1 * w) 0 0).re := by
  obtain ⟨z, hz⟩ : ∃ z : ℕ → ℂ, ∀ j, z j = (co j D * v + co (j + 1) D * w) / 2 := ⟨_, fun _ => rfl⟩
  have e i : mov F D i 0 * v + mov F D i 1 * w = F i 0 * v + F i 1 * w + (if i < 2 then -1 else 1) * (conj (F i 0) * z 0 + conj (F i 1) * z 1) := by
    simp only [mov, hz]; ring
  have e : herm (fun i _ => mov F D i 0 * v + mov F D i 1 * w) 0 0 = herm F 0 0 * (normSq v + normSq w - normSq (z 0) - normSq (z 1) : ℝ) := by
    have ⟨a, b, c, _⟩ := h
    --> a : minor F 2 0 = minor F 1 3;  b : herm F 0 1 = 0;  c : herm F 1 1 = herm F 0 0
    --> real✝ : (starRingEnd ℂ) (QQ F 3) = QQ F 3
    have d := h.off'
    --> d : herm F 1 0 = 0
    have f := congr(conj $a)
    --> f : (starRingEnd ℂ) (minor F 2 0) = (starRingEnd ℂ) (minor F 1 3)
    simp [minor, e, herm_eq, ← mul_conj] at a b c d f ⊢
    --> a : F 2 0 * F 0 1 - F 2 1 * F 0 0 = F 1 0 * F 3 1 - F 1 1 * F 3 0
    --> b : F 0 0 * (starRingEnd ℂ) (F 2 1) + F 1 0 * (starRingEnd ℂ) (F 3 1) + F 2 0 * (starRingEnd ℂ) (F 0 1) + F 3 0 * (starRingEnd ℂ) (F 1 1) = 0
    --> c : F 0 1 * (starRingEnd ℂ) (F 2 1) + F 1 1 * (starRingEnd ℂ) (F 3 1) + F 2 1 * (starRingEnd ℂ) (F 0 1) + F 3 1 * (starRingEnd ℂ) (F 1 1) = F 0 0 * (starRingEnd ℂ) (F 2 0) + F 1 0 * (starRingEnd ℂ) (F 3 0) + F 2 0 * (starRingEnd ℂ) (F 0 0) + F 3 0 * (starRingEnd ℂ) (F 1 0)
    --> d : F 0 1 * (starRingEnd ℂ) (F 2 0) + F 1 1 * (starRingEnd ℂ) (F 3 0) + F 2 1 * (starRingEnd ℂ) (F 0 0) + F 3 1 * (starRingEnd ℂ) (F 1 0) = 0
    --> f : (starRingEnd ℂ) (F 2 0) * (starRingEnd ℂ) (F 0 1) - (starRingEnd ℂ) (F 2 1) * (starRingEnd ℂ) (F 0 0) = (starRingEnd ℂ) (F 1 0) * (starRingEnd ℂ) (F 3 1) - (starRingEnd ℂ) (F 1 1) * (starRingEnd ℂ) (F 3 0)
    --> ⊢ (long)
    linear_combination (v * conj w - z 1 * conj (z 0)) * b + (w * conj v - z 0 * conj (z 1)) * d + (w * conj w - z 1 * conj (z 1)) * c +
      (w * conj (z 0) - v * conj (z 1)) * a + (conj w * z 0 - conj v * z 1) * f
  --> e : herm (fun i x => mov F D i 0 * v + mov F D i 1 * w) 0 0 = herm F 0 0 * ↑(normSq v + normSq w - normSq (z 0) - normSq (z 1))
  have l j : ‖co j D‖ ≤ ‖D‖ := by unfold co; /-> ⊢ ‖if j = 0 then D.1 else if j = 1 then D.2.1 else D.2.2‖ ≤ ‖D‖ -/ split_ifs <;> simp [Prod.norm_def]
  have l j : ‖z j‖ ≤ ‖D‖ * (‖v‖ + ‖w‖) / 2 := by grw [hz, norm_div, norm_add_le, norm_mul, norm_mul, l, l]; /-> ⊢ (‖D‖ * ‖v‖ + ‖D‖ * ‖w‖) / ‖2‖ ≤ ‖D‖ * (‖v‖ + ‖w‖) / 2 -/ simp [mul_add]
  have p : 0 < ‖v‖ + ‖w‖ := by cases n <;> positivity
  have l j : ‖z j‖ ^ 2 < (1 * (‖v‖ + ‖w‖) / 2) ^ 2 := by grw [l]; /-> ⊢ (‖D‖ * (‖v‖ + ‖w‖) / 2) ^ 2 < (1 * (‖v‖ + ‖w‖) / 2) ^ 2 -/ gcongr
  simp only [e, re_mul_ofReal, normSq_eq_norm_sq]
  --> ⊢ 0 < (herm F 0 0).re * (‖v‖ ^ 2 + ‖w‖ ^ 2 - ‖z 0‖ ^ 2 - ‖z 1‖ ^ 2)
  exact mul_pos μ (by linarith [l 0, l 1, sq_nonneg (‖v‖ - ‖w‖)])

theorem Frame.mem (h : Frame F) (μ : 0 < (herm F 0 0).re) (hD : ‖D‖ < 1) : Pl (mov F D) 0 ≠ 0 ∧ chart F D ∈ Ω := by
  have p v w := h.form μ hD (v := v) (w := w)
  --> p : ∀ (v w : ℂ), v ≠ 0 ∨ w ≠ 0 → 0 < (herm (fun i x => mov F D i 0 * v + mov F D i 1 * w) 0 0).re
  have is := h.is (D := D)
  --> is : Pl (mov F D) 0 ≠ 0 → Is (mov F D) (chart F D)
  generalize mov F D = F, chart F D = S at p is ⊢
  --> h : Frame F✝;  μ : 0 < (herm F✝ 0 0).re;  S : V
  --> p : ∀ (v w : ℂ), v ≠ 0 ∨ w ≠ 0 → 0 < (herm (fun i x => F i 0 * v + F i 1 * w) 0 0).re
  --> is : Pl F 0 ≠ 0 → Is F S  ⊢ Pl F 0 ≠ 0 ∧ S ∈ Ω
  simp only [herm_eq] at p
  --> p : ∀ (v w : ℂ), v ≠ 0 ∨ w ≠ 0 → 0 < ((F 0 0 * v + F 0 1 * w) * (starRingEnd ℂ) (F 2 0 * v + F 2 1 * w) + (F 1 0 * v + F 1 1 * w) * (starRingEnd ℂ) (F 3 0 * v + F 3 1 * w) + (F 2 0 * v + F 2 1 * w) * (starRingEnd ℂ) (F 0 0 * v + F 0 1 * w) + (F 3 0 * v + F 3 1 * w) * (starRingEnd ℂ) (F 1 0 * v + F 1 1 * w)).re
  have n : Pl F 0 ≠ 0 := fun e => by
    --> e : Pl F 0 = 0  ⊢ False
    have k v w (a : F 2 0 * v + F 2 1 * w = 0) (b : F 3 0 * v + F 3 1 * w = 0) : v = 0 ∧ w = 0 := by simpa [a, b] using p v w
    rw [Pl_zero] at e
    --> e : F 2 0 * F 3 1 - F 2 1 * F 3 0 = 0
    have a := k (F 2 1) (-F 2 0) (by ring) (by linear_combination -e)
    --> a : F 2 1 = 0 ∧ -F 2 0 = 0
    have b := k (F 3 1) (-F 3 0) (by linear_combination e) (by ring)
    --> b : F 3 1 = 0 ∧ -F 3 0 = 0
    simpa [a.1, b.1] using k 0 1
  have k (x y : ℝ) (o : x ≠ 0 ∨ y ≠ 0) : 0 < S.1.re * x ^ 2 + 2 * S.2.1.re * x * y + S.2.2.re * y ^ 2 := by
    obtain ⟨v, w, a, b⟩ : ∃ v w, F 2 0 * v + F 2 1 * w = x ∧ F 3 0 * v + F 3 1 * w = y := by
      refine ⟨(F 3 1 * x - F 2 1 * y) / Pl F 0, (F 2 0 * y - F 3 0 * x) / Pl F 0, ?_, ?_⟩ <;> field_simp <;> rw [Pl_zero] <;> ring
    have c : F 0 0 * v + F 0 1 * w = S.1 * x + S.2.1 * y ∧ F 1 0 * v + F 1 1 * w = S.2.1 * x + S.2.2 * y := by
      simp only [← a, ← b, all2.1 (is n)]
      --> ⊢ (S.1 * F 2 0 + S.2.1 * F 3 0) * v + (S.1 * F 2 1 + S.2.1 * F 3 1) * w = S.1 * (F 2 0 * v + F 2 1 * w) + S.2.1 * (F 3 0 * v + F 3 1 * w) ∧ (S.2.1 * F 2 0 + S.2.2 * F 3 0) * v + (S.2.1 * F 2 1 + S.2.2 * F 3 1) * w = S.2.1 * (F 2 0 * v + F 2 1 * w) + S.2.2 * (F 3 0 * v + F 3 1 * w)
      and_intros <;> ring
    have := p v w (by contrapose! o; /-> o : v = 0 ∧ w = 0  ⊢ x = 0 ∧ y = 0 -/ simpa [o] using And.intro a.symm b.symm)
    --> this : 0 < ((F 0 0 * v + F 0 1 * w) * (starRingEnd ℂ) (F 2 0 * v + F 2 1 * w) + (F 1 0 * v + F 1 1 * w) * (starRingEnd ℂ) (F 3 0 * v + F 3 1 * w) + (F 2 0 * v + F 2 1 * w) * (starRingEnd ℂ) (F 0 0 * v + F 0 1 * w) + (F 3 0 * v + F 3 1 * w) * (starRingEnd ℂ) (F 1 0 * v + F 1 1 * w)).re
    simp [a, b, c] at this
    --> this : 0 < (S.1.re * x + S.2.1.re * y) * x + (S.2.1.re * x + S.2.2.re * y) * y + x * (S.1.re * x + S.2.1.re * y) + y * (S.2.1.re * x + S.2.2.re * y)
    linarith
  have a : 0 < S.2.2.re := by simpa using k 0 1
  exact ⟨n, a, pos_of_mul_pos_left (by unfold detRe; linarith [k _ (-S.2.1.re) (.inl a.ne')]) a.le⟩

def shU (t : ℂ) (u : V) : V := (lin t u, u.2.1 + t * u.2.2, u.2.2)
def shL (t : ℂ) (u : V) : V := (u.1, u.2.1 + t * u.1, u.2.2 + 2 * t * u.2.1 + t ^ 2 * u.1)
def scL (a : ℂ) (u : V) : V := (1 + a * u.1)⁻¹ • (u.1, u.2.1, u.2.2 + a * det u)
def scU (b : ℂ) (u : V) : V := (1 + b * u.2.2)⁻¹ • (u.1 + b * det u, u.2.1, u.2.2)
def Maps (u : V) (a b c d : ℂ) := u.1 * a + u.2.1 * b = c ∧ u.2.1 * a + u.2.2 * b = d

theorem Maps.scL {u a b c d l} (h : Maps u a b c d) (n : 1 + l * u.1 ≠ 0) : Maps (scL l u) (a + l * c) b c d := by
  simp only [Maps, Sg.scL, det, Prod.smul_mk, smul_eq_mul, mul_assoc, ← mul_add, inv_mul_eq_iff_eq_mul₀ n, ← h.1, ← h.2]
  --> ⊢ u.1 * (a + l * (u.1 * a + u.2.1 * b)) + u.2.1 * b = (1 + l * u.1) * (u.1 * a + u.2.1 * b) ∧ u.2.1 * (a + l * (u.1 * a + u.2.1 * b)) + (u.2.2 + l * (u.1 * u.2.2 - u.2.1 ^ 2)) * b = (1 + l * u.1) * (u.2.1 * a + u.2.2 * b)
  and_intros <;> ring

theorem Maps.scU {u a b c d l} (h : Maps u a b c d) (n : 1 + l * u.2.2 ≠ 0) : Maps (scU l u) a (b + l * d) c d := by
  simp only [Maps, Sg.scU, det, Prod.smul_mk, smul_eq_mul, mul_assoc, ← mul_add, inv_mul_eq_iff_eq_mul₀ n, ← h.1, ← h.2]
  --> ⊢ (u.1 + l * (u.1 * u.2.2 - u.2.1 ^ 2)) * a + u.2.1 * (b + l * (u.2.1 * a + u.2.2 * b)) = (1 + l * u.2.2) * (u.1 * a + u.2.1 * b) ∧ u.2.1 * a + u.2.2 * (b + l * (u.2.1 * a + u.2.2 * b)) = (1 + l * u.2.2) * (u.2.1 * a + u.2.2 * b)
  and_intros <;> ring

theorem Frame.column (h : Frame F) (n : ∀ k < 7, geo F k 1 ≠ 0) (D : V) {j} (hj : j < 2) {c d}
    (hc : c = F 2 0 * (conj (F 2 0) * co j D + conj (F 2 1) * co (j + 1) D) / QQ F 2) (hd : d = co (j + 1) D + par F 0 * co j D) :
    Maps (shU (par F 1) (shL (par F 0) D)) (mov F D 2 j / F 2 0 - par F 2 * c) (par F 5 * (par F 4 * mov F D 2 j + mov F D 3 j) / F 2 0 - par F 3 * d) c d ∧
    Maps (chart F 0) (mov F D 2 j) (mov F D 3 j) (mov F D 0 j - par F 6 * F 2 0 * (c + par F 4 * par F 5 * d)) (mov F D 1 j - par F 6 * F 2 0 * (par F 5 * d)) := by
  have n0 : F 2 0 ≠ 0 := n 0 (by simp)
  have n1 : QQ F 2 ≠ 0 := n 1 (by simp)
  have n2 : Pl F 0 ≠ 0 := n 5 (by simp)
  have r := h.real
  --> r : (starRingEnd ℂ) (QQ F 3) = QQ F 3
  simp [QQ] at r
  --> r : (starRingEnd ℂ) (F 2 0) * F 3 0 + (starRingEnd ℂ) (F 2 1) * F 3 1 = F 2 0 * (starRingEnd ℂ) (F 3 0) + F 2 1 * (starRingEnd ℂ) (F 3 1)
  constructor
  --> ⊢ Maps (shU (par F 1) (shL (par F 0) D)) (mov F D 2 j / F 2 0 - par F 2 * c) (par F 5 * (par F 4 * mov F D 2 j + mov F D 3 j) / F 2 0 - par F 3 * d) c d
  · convert_to Maps _ (F 2 j / F 2 0) (F 2 0 * (if j = 0 then -conj (F 2 1) else conj (F 2 0)) / QQ F 2) c d
    --> ⊢ mov F D 2 j / F 2 0 - par F 2 * c = F 2 j / F 2 0
    · simp [par, geo, mov, hc]; /-> ⊢ (F 2 j + ((starRingEnd ℂ) (F 2 0) * (co j D / 2) + (starRingEnd ℂ) (F 2 1) * (co (j + 1) D / 2))) / F 2 0 - QQ F 2 / (2 * (F 2 0 * F 2 0)) * (F 2 0 * ((starRingEnd ℂ) (F 2 0) * co j D + (starRingEnd ℂ) (F 2 1) * co (j + 1) D) / QQ F 2) = F 2 j / F 2 0 -/ field
    --> ⊢ … - par F 3 * d = (F 2 0 * if j = 0 then -(starRingEnd ℂ) (F 2 1) else (starRingEnd ℂ) (F 2 0)) / QQ F 2
    · simp [par, geo, mov, hd, -mul_ite]
      --> ⊢ F 2 0 * F 2 0 / Pl F 0 * (-QQ F 3 / QQ F 2 * (F 2 j + ((starRingEnd ℂ) (F 2 0) * (co j D / 2) + (starRingEnd ℂ) (F 2 1) * (co (j + 1) D / 2))) + (F 3 j + ((starRingEnd ℂ) (F 3 0) * (co j D / 2) + (starRingEnd ℂ) (F 3 1) * (co (j + 1) D / 2)))) / F 2 0 - F 2 0 * F 2 0 * (starRingEnd ℂ) (Pl F 0) / (2 * (QQ F 2 * Pl F 0)) * (co (j + 1) D + -F 2 1 / F 2 0 * co j D) = …
      field_simp
      --> ⊢ -(QQ F 3 * (F 2 j * 2 + ((starRingEnd ℂ) (F 2 0) * co j D + (starRingEnd ℂ) (F 2 1) * co (j + 1) D))) + QQ F 2 * (2 * F 3 j + (co j D * (starRingEnd ℂ) (F 3 0) + co (j + 1) D * (starRingEnd ℂ) (F 3 1))) - (starRingEnd ℂ) (Pl F 0) * (F 2 0 * co (j + 1) D + -(co j D * F 2 1)) = Pl F 0 * 2 * …
      simp only [QQ, Pl_zero, map_sub, map_mul]
      --> ⊢ -((F 2 0 * (starRingEnd ℂ) (F 3 0) + F 2 1 * (starRingEnd ℂ) (F 3 1)) * …) + (F 2 0 * (starRingEnd ℂ) (F 2 0) + F 2 1 * (starRingEnd ℂ) (F 2 1)) * … - ((starRingEnd ℂ) (F 2 0) * (starRingEnd ℂ) (F 3 1) - (starRingEnd ℂ) (F 2 1) * (starRingEnd ℂ) (F 3 0)) * … = (F 2 0 * F 3 1 - F 2 1 * F 3 0) * 2 * …
      linear_combination (norm := (interval_cases j <;> simp only [↓reduceIte, one_ne_zero] <;> ring1)) 2 * F 2 j * r
    --> ⊢ Maps (shU (par F 1) (shL (par F 0) D)) (F 2 j / F 2 0) ((F 2 0 * if j = 0 then -(starRingEnd ℂ) (F 2 1) else (starRingEnd ℂ) (F 2 0)) / QQ F 2) c d
    simp [Maps, shU, shL, lin, par, geo, hc, hd, -mul_ite]
    field_simp
    interval_cases j <;> simp [co, QQ] <;> and_intros <;> ring
  --> ⊢ Maps (chart F 0) (mov F D 2 j) (mov F D 3 j) (mov F D 0 j - par F 6 * F 2 0 * (c + par F 4 * par F 5 * d)) (mov F D 1 j - par F 6 * F 2 0 * (par F 5 * d))
  have e : c + par F 4 * par F 5 * d = F 2 0 * (F 3 1 * co j D - F 3 0 * co (j + 1) D) / Pl F 0 := by
    simp [par, geo, hc, hd]
    --> ⊢ F 2 0 * ((starRingEnd ℂ) (F 2 0) * co j D + (starRingEnd ℂ) (F 2 1) * co (j + 1) D) / QQ F 2 + -QQ F 3 / QQ F 2 * (F 2 0 * F 2 0 / Pl F 0) * (co (j + 1) D + -F 2 1 / F 2 0 * co j D) = …
    field_simp
    --> ⊢ … * Pl F 0 + -(QQ F 3 * (F 2 0 * co (j + 1) D + -(co j D * F 2 1))) = QQ F 2 * (co j D * F 3 1 - co (j + 1) D * F 3 0)
    simp only [QQ, Pl_zero]
    --> ⊢ … * (F 2 0 * F 3 1 - F 2 1 * F 3 0) + -((F 2 0 * (starRingEnd ℂ) (F 3 0) + F 2 1 * (starRingEnd ℂ) (F 3 1)) * …) = (F 2 0 * (starRingEnd ℂ) (F 2 0) + F 2 1 * (starRingEnd ℂ) (F 2 1)) * …
    linear_combination (F 2 0 * co (j + 1) D - F 2 1 * co j D) * r
  have is := all2.1 (h.is (D := 0) (by simpa))
  --> is : (mov F 0 0 0 = (chart F 0).1 * mov F 0 2 0 + (chart F 0).2.1 * mov F 0 3 0 ∧ mov F 0 1 0 = (chart F 0).2.1 * mov F 0 2 0 + (chart F 0).2.2 * mov F 0 3 0) ∧ mov F 0 0 1 = (chart F 0).1 * mov F 0 2 1 + (chart F 0).2.1 * mov F 0 3 1 ∧ mov F 0 1 1 = (chart F 0).2.1 * mov F 0 2 1 + (chart F 0).2.2 * mov F 0 3 1
  rw [mov_zero] at is
  --> is : (F 0 0 = (chart F 0).1 * F 2 0 + (chart F 0).2.1 * F 3 0 ∧ F 1 0 = (chart F 0).2.1 * F 2 0 + (chart F 0).2.2 * F 3 0) ∧ F 0 1 = (chart F 0).1 * F 2 1 + (chart F 0).2.1 * F 3 1 ∧ F 1 1 = (chart F 0).2.1 * F 2 1 + (chart F 0).2.2 * F 3 1
  generalize chart F 0 = S at is
  --> S : V
  --> is : (F 0 0 = S.1 * F 2 0 + S.2.1 * F 3 0 ∧ F 1 0 = S.2.1 * F 2 0 + S.2.2 * F 3 0) ∧ F 0 1 = S.1 * F 2 1 + S.2.1 * F 3 1 ∧ F 1 1 = S.2.1 * F 2 1 + S.2.2 * F 3 1
  --> ⊢ Maps S (mov F D 2 j) (mov F D 3 j) … …
  have k l : conj (F 0 l) = (F 3 1 * herm F 0 l - F 3 0 * herm F 1 l) / Pl F 0 - S.1 * conj (F 2 l) - S.2.1 * conj (F 3 l) ∧
      conj (F 1 l) = (F 2 0 * herm F 1 l - F 2 1 * herm F 0 l) / Pl F 0 - S.2.1 * conj (F 2 l) - S.2.2 * conj (F 3 l) := by
    simp only [eq_sub_iff_add_eq, eq_div_iff n2]
    --> ⊢ ((starRingEnd ℂ) (F 0 l) + S.2.1 * (starRingEnd ℂ) (F 3 l) + S.1 * (starRingEnd ℂ) (F 2 l)) * Pl F 0 + F 3 0 * herm F 1 l = F 3 1 * herm F 0 l ∧ ((starRingEnd ℂ) (F 1 l) + S.2.2 * (starRingEnd ℂ) (F 3 l) + S.2.1 * (starRingEnd ℂ) (F 2 l)) * Pl F 0 + F 2 1 * herm F 0 l = F 2 0 * herm F 1 l
    simp only [herm_eq]
    generalize conj (F 0 l) = a, conj (F 1 l) = b
    --> a b : ℂ  ⊢ (long)
    simp only [is, Pl_zero]
    and_intros <;> ring
  rw [e]
  --> ⊢ Maps S (mov F D 2 j) (mov F D 3 j) (mov F D 0 j - par F 6 * F 2 0 * (F 2 0 * (F 3 1 * co j D - F 3 0 * co (j + 1) D) / Pl F 0)) …
  simp [Maps, mov, k, h.off, h.off', h.diag, par, geo, hd]
  have := (all2 (P := fun j => F 0 j = S.1 * F 2 j + S.2.1 * F 3 j ∧ F 1 j = S.2.1 * F 2 j + S.2.2 * F 3 j)).2 is j hj
  --> this : F 0 j = S.1 * F 2 j + S.2.1 * F 3 j ∧ F 1 j = S.2.1 * F 2 j + S.2.2 * F 3 j  ⊢ (long)
  simp only [this]
  and_intros <;> field

def scale (s y : ℂ) (w : V) : V := (s * w.1, s * y * w.2.1, s * y ^ 2 * w.2.2)

theorem Frame.factor (h : Frame F) (n : ∀ k < 7, geo F k 1 ≠ 0) (t : ℂ) : ∀ᶠ D in 𝓝 0, shU t (chart F D - chart F 0) =
    scale (par F 6) (par F 5) (shU ((t + par F 4) * par F 5) (scU (par F 3) (scL (par F 2) (shU (par F 1) (shL (par F 0) D))))) := by
  have c : Tendsto (fun D => shU (par F 1) (shL (par F 0) D)) (𝓝 0) (𝓝 0) :=
    Continuous.tendsto' (by unfold shU shL lin; fun_prop) _ _ (by simp [shU, shL, lin])
  filter_upwards [Pl_near (n 5 (by simp)), c.eventually (ContinuousAt.eventually_ne (g := fun u : V => 1 + par F 2 * u.1) (y := 0) (by fun_prop) (by simp)),
    c.eventually (ContinuousAt.eventually_ne (g := fun u => 1 + par F 3 * (scL (par F 2) u).2.2) (y := 0)
      (by unfold scL det; fun_prop (disch := simp)) (by simp [scL, det]))] with D n1 n2 n3
  --> D : V;  n1 : Pl (mov F D) 0 ≠ 0;  n2 : 1 + par F 2 * (shU (par F 1) (shL (par F 0) D)).1 ≠ 0
  --> n3 : 1 + par F 3 * (scL (par F 2) (shU (par F 1) (shL (par F 0) D))).2.2 ≠ 0
  generalize hw : scU _ _ = w
  --> w : V;  hw : scU (par F 3) (scL (par F 2) (shU (par F 1) (shL (par F 0) D))) = w
  --> ⊢ shU t (chart F D - chart F 0) = scale (par F 6) (par F 5) (shU ((t + par F 4) * par F 5) w)
  rw [chart, Is.frac (S := chart F 0 + scale (par F 6) (par F 5) (shU (par F 4 * par F 5) w)) (fun j hj => ?_) n1]
  --> ⊢ shU t (chart F 0 + scale (par F 6) (par F 5) (shU (par F 4 * par F 5) w) - chart F 0) = …
  · simp only [add_sub_cancel_left, scale, shU, lin]
    ring_nf
  --> j : ℕ;  hj : j < 2
  --> ⊢ mov F D 0 j = (chart F 0 + scale (par F 6) (par F 5) (shU (par F 4 * par F 5) w)).1 * mov F D 2 j + (chart F 0 + scale (par F 6) (par F 5) (shU (par F 4 * par F 5) w)).2.1 * mov F D 3 j ∧ mov F D 1 j = (chart F 0 + scale (par F 6) (par F 5) (shU (par F 4 * par F 5) w)).2.1 * mov F D 2 j + (chart F 0 + scale (par F 6) (par F 5) (shU (par F 4 * par F 5) w)).2.2 * mov F D 3 j
  obtain ⟨a, b, c⟩ := h.column n D hj rfl rfl
  --> a : Maps (shU (par F 1) (shL (par F 0) D)) (mov F D 2 j / F 2 0 - par F 2 * (F 2 0 * ((starRingEnd ℂ) (F 2 0) * co j D + (starRingEnd ℂ) (F 2 1) * co (j + 1) D) / QQ F 2)) (par F 5 * (par F 4 * mov F D 2 j + mov F D 3 j) / F 2 0 - par F 3 * (co (j + 1) D + par F 0 * co j D)) (F 2 0 * ((starRingEnd ℂ) (F 2 0) * co j D + (starRingEnd ℂ) (F 2 1) * co (j + 1) D) / QQ F 2) (co (j + 1) D + par F 0 * co j D)
  --> b : (chart F 0).1 * mov F D 2 j + (chart F 0).2.1 * mov F D 3 j = mov F D 0 j - par F 6 * F 2 0 * (F 2 0 * ((starRingEnd ℂ) (F 2 0) * co j D + (starRingEnd ℂ) (F 2 1) * co (j + 1) D) / QQ F 2 + par F 4 * par F 5 * (co (j + 1) D + par F 0 * co j D))
  --> c : (chart F 0).2.1 * mov F D 2 j + (chart F 0).2.2 * mov F D 3 j = mov F D 1 j - par F 6 * F 2 0 * (par F 5 * (co (j + 1) D + par F 0 * co j D))
  have a := (a.scL n2).scU n3
  --> a : Maps (scU (par F 3) (scL (par F 2) (shU (par F 1) (shL (par F 0) D)))) (mov F D 2 j / F 2 0 - … + par F 2 * …) (par F 5 * (par F 4 * mov F D 2 j + mov F D 3 j) / F 2 0 - par F 3 * (co (j + 1) D + par F 0 * co j D) + par F 3 * (co (j + 1) D + par F 0 * co j D)) (F 2 0 * ((starRingEnd ℂ) (F 2 0) * co j D + (starRingEnd ℂ) (F 2 1) * co (j + 1) D) / QQ F 2) (co (j + 1) D + par F 0 * co j D)
  have n0 : F 2 0 ≠ 0 := n 0 (by simp)
  generalize _ / QQ F 2 = z at a b
  --> z : ℂ
  --> a : Maps … (mov F D 2 j / F 2 0 - par F 2 * z + par F 2 * z) … z (co (j + 1) D + par F 0 * co j D)
  --> b : … = mov F D 0 j - par F 6 * F 2 0 * (z + …)
  simp only [hw, sub_add_cancel, Maps, mul_div, ← add_div, div_eq_iff n0] at a
  --> a : w.1 * mov F D 2 j + w.2.1 * (par F 5 * …) = z * F 2 0 ∧ w.2.1 * mov F D 2 j + w.2.2 * (par F 5 * (par F 4 * mov F D 2 j + mov F D 3 j)) = (co (j + 1) D + par F 0 * co j D) * F 2 0
  simp only [scale, shU, lin, Prod.fst_add, Prod.snd_add]
  --> ⊢ mov F D 0 j = ((chart F 0).1 + par F 6 * (w.1 + 2 * w.2.1 * (par F 4 * par F 5) + w.2.2 * (par F 4 * par F 5) ^ 2)) * mov F D 2 j + ((chart F 0).2.1 + par F 6 * par F 5 * (w.2.1 + par F 4 * par F 5 * w.2.2)) * mov F D 3 j ∧ mov F D 1 j = ((chart F 0).2.1 + par F 6 * par F 5 * (w.2.1 + par F 4 * par F 5 * w.2.2)) * mov F D 2 j + ((chart F 0).2.2 + par F 6 * par F 5 ^ 2 * w.2.2) * mov F D 3 j
  exact ⟨by linear_combination -b - par F 6 * (a.1 + par F 4 * par F 5 * a.2), by linear_combination -c - par F 6 * par F 5 * a.2⟩

end G12.Sg
end
end

section -- Fp.Height
/-! Heights and constant terms of functions that are Laurent polynomials in `z` and polynomials in `u`, `v`. See docs/fp.md. -/

namespace Fp
open Finset Filter Topology

/-- Exponents of `z` in `[lo, hi]`, degrees in `u` and `v`, a common denominator, and `∑ ‖coefficient‖ ≤ 2 ^ size`. -/
structure Bnd where
  (lo hi : ℤ) (du dv den : ℕ) (size : ℤ)
  deriving Repr

namespace Bnd
def const (den : ℕ) (size : ℤ) : Bnd := ⟨0, 0, 0, 0, den, size⟩
def mul (a b : Bnd) : Bnd := ⟨a.lo + b.lo, a.hi + b.hi, a.du + b.du, a.dv + b.dv, a.den * b.den, a.size + b.size⟩
def sup (a b : Bnd) : Bnd :=
  ⟨min a.lo b.lo, max a.hi b.hi, max a.du b.du, max a.dv b.dv, a.den.lcm b.den, max a.size b.size⟩
def grow (a : Bnd) (k : ℕ) : Bnd := { a with size := a.size + k }
def add (a b : Bnd) : Bnd := (a.sup b).grow 1
def pow (a : Bnd) (n : ℕ) : Bnd := ⟨a.lo * n, a.hi * n, a.du * n, a.dv * n, a.den ^ n, a.size * n⟩
def upto (a : Bnd) (n : ℕ) : Bnd := (a.sup (const 1 0)).pow n
def swap (a : Bnd) : Bnd := { a with du := a.dv, dv := a.du }
def int (a : Bnd) : Bnd := { a with dv := 0, den := a.den * (a.dv + 1).factorial }
def le (a b : Bnd) : Prop := b.lo ≤ a.lo ∧ a.hi ≤ b.hi ∧ a.du ≤ b.du ∧ a.dv ≤ b.dv ∧ a.den ∣ b.den ∧ a.size ≤ b.size
instance (a b : Bnd) : Decidable (a.le b) := by unfold le; /-> ⊢ Decidable (b.lo ≤ a.lo ∧ a.hi ≤ b.hi ∧ a.du ≤ b.du ∧ a.dv ≤ b.dv ∧ a.den ∣ b.den ∧ a.size ≤ b.size) -/ infer_instance
theorem le_left (a b : Bnd) : a.le (a.sup b) := by simp [le, sup, Nat.dvd_lcm_left]
theorem le_right (a b : Bnd) : b.le (a.sup b) := by simp [le, sup, Nat.dvd_lcm_right]
end Bnd

noncomputable section
variable {𝕜 : Type} [RCLike 𝕜] {ι : Type*}

/-- The integers in `ℝ`, the Gaussian integers in `ℂ`. -/
def ints (𝕜 : Type) [RCLike 𝕜] : Subring 𝕜 := Subring.closure {RCLike.I}

inductive Rep (H : Bnd) : (𝕜 → 𝕜 → 𝕜 → 𝕜) → ℝ → Prop
  | zero : Rep H (fun _ _ _ => 0) 0
  | term (c : 𝕜) (a : ℤ) (b e : ℕ) : H.lo ≤ a ∧ a ≤ H.hi ∧ b ≤ H.du ∧ e ≤ H.dv → H.den * c ∈ ints 𝕜 →
    Rep H (fun z u v => c * z ^ a * u ^ b * v ^ e) ‖c‖
  | add {F G x y} : Rep H F x → Rep H G y → Rep H (fun z u v => F z u v + G z u v) (x + y)
  | weaken {F G x y} : Rep H F x → (∀ z ≠ 0, ∀ u v, G z u v = F z u v) → x ≤ y → Rep H G y

def Ht (H : Bnd) (F : 𝕜 → 𝕜 → 𝕜 → 𝕜) : Prop := Rep H F (2 ^ H.size)

section
variable {H K : Bnd} {F G : 𝕜 → 𝕜 → 𝕜 → 𝕜} {x y : ℝ}

theorem Rep.nonneg (h : Rep H F x) : 0 ≤ x := by
  induction h <;> first | positivity | linarith

theorem Rep.mono (h : Rep H F x) (l : H.le K) : Rep K F x := by
  obtain ⟨_, _, _, _, ⟨k, e⟩, _⟩ := l
  --> left✝³ : K.lo ≤ H.lo;  left✝² : H.hi ≤ K.hi;  left✝¹ : H.du ≤ K.du;  left✝ : H.dv ≤ K.dv
  --> right✝ : H.size ≤ K.size;  k : ℕ;  e : K.den = H.den * k
  induction h with
  --> ⊢ Rep K (fun x x_1 x_2 => 0) 0
  | zero => exact .zero
  | term c a b d h1 h2 =>
    --> c : 𝕜;  a : ℤ;  b d : ℕ;  h1 : H.lo ≤ a ∧ a ≤ H.hi ∧ b ≤ H.du ∧ d ≤ H.dv;  h2 : ↑H.den * c ∈ ints 𝕜
    --> ⊢ Rep K (fun z u v => c * z ^ a * u ^ b * v ^ d) ‖c‖
    refine .term c a b d (by omega) ?_
    --> ⊢ ↑K.den * c ∈ ints 𝕜
    rw [e, Nat.cast_mul, mul_right_comm]
    --> ⊢ ↑H.den * c * ↑k ∈ ints 𝕜
    exact mul_mem h2 (natCast_mem _ _)
  --> a✝¹ : Rep H F✝ x✝;  a✝ : Rep H G✝ y✝;  a : Rep K F✝ x✝;  b : Rep K G✝ y✝
  --> ⊢ Rep K (fun z u v => F✝ z u v + G✝ z u v) (x✝ + y✝)
  | add _ _ a b => exact a.add b
  --> a✝ : Rep H F✝ x✝;  a : ∀ (z : 𝕜), z ≠ 0 → ∀ (u v : 𝕜), G✝ z u v = F✝ z u v;  b : x✝ ≤ y✝
  --> c : Rep K F✝ x✝  ⊢ Rep K G✝ y✝
  | weaken _ a b c => exact c.weaken a b

theorem Rep.mul (h : Rep H F x) (k : Rep K G y) : Rep (H.mul K) (fun z u v => F z u v * G z u v) (x * y) := by
  induction h with
  --> ⊢ Rep (H.mul K) (fun z u v => (fun x x_1 x_2 => 0) z u v * G z u v) (0 * y)
  | zero => simpa using .zero
  | term c a b d h1 h2 =>
    --> c : 𝕜;  a : ℤ;  b d : ℕ;  h1 : H.lo ≤ a ∧ a ≤ H.hi ∧ b ≤ H.du ∧ d ≤ H.dv;  h2 : ↑H.den * c ∈ ints 𝕜
    --> ⊢ Rep (H.mul K) (fun z u v => (fun z u v => c * z ^ a * u ^ b * v ^ d) z u v * G z u v) (‖c‖ * y)
    induction k with
    --> ⊢ Rep (H.mul K) (fun z u v => … * (fun x x_1 x_2 => 0) z u v) (‖c‖ * 0)
    | zero => simpa using .zero
    | term c' a' b' d' k1 k2 =>
      --> c' : 𝕜;  a' : ℤ;  b' d' : ℕ;  k1 : K.lo ≤ a' ∧ a' ≤ K.hi ∧ b' ≤ K.du ∧ d' ≤ K.dv
      --> k2 : ↑K.den * c' ∈ ints 𝕜
      --> ⊢ Rep (H.mul K) (fun z u v => … * (fun z u v => c' * z ^ a' * u ^ b' * v ^ d') z u v) (‖c‖ * ‖c'‖)
      refine (Rep.term (c * c') (a + a') (b + b') (d + d') (by simp only [Bnd.mul]; omega) ?_).weaken
        (fun z hz u v => by rw [zpow_add₀ hz]; ring) (norm_mul_le ..)
      --> ⊢ ↑(H.mul K).den * (c * c') ∈ ints 𝕜
      simpa [Bnd.mul, mul_mul_mul_comm] using mul_mem h2 k2
    --> h1 : H.lo ≤ a✝² ∧ a✝² ≤ H.hi ∧ b✝ ≤ H.du ∧ d ≤ H.dv;  a✝¹ : Rep K F✝ x✝;  a✝ : Rep K G✝ y✝
    --> a : Rep (H.mul K) (fun z u v => (fun z u v => c * z ^ a✝² * u ^ b✝ * v ^ d) z u v * F✝ z u v) (‖c‖ * x✝)
    --> b : Rep (H.mul K) (fun z u v => (fun z u v => c * z ^ a✝² * u ^ b✝ * v ^ d) z u v * G✝ z u v) (‖c‖ * y✝)
    --> ⊢ Rep (H.mul K) (fun z u v => (fun z u v => c * z ^ a✝² * u ^ b✝ * v ^ d) z u v * (fun z u v => F✝ z u v + G✝ z u v) z u v) (‖c‖ * (x✝ + y✝))
    | add _ _ a b => simpa only [mul_add] using a.add b
    --> h1 : H.lo ≤ a✝¹ ∧ a✝¹ ≤ H.hi ∧ b✝ ≤ H.du ∧ d ≤ H.dv;  h2 : ↑H.den * c✝ ∈ ints 𝕜;  a✝ : Rep K F✝ x✝
    --> a : ∀ (z : 𝕜), z ≠ 0 → ∀ (u v : 𝕜), G✝ z u v = F✝ z u v;  b : x✝ ≤ y✝
    --> c : Rep (H.mul K) (fun z u v => (fun z u v => c✝ * z ^ a✝¹ * u ^ b✝ * v ^ d) z u v * F✝ z u v) (‖c✝‖ * x✝)
    --> ⊢ Rep (H.mul K) (fun z u v => (fun z u v => c✝ * z ^ a✝¹ * u ^ b✝ * v ^ d) z u v * G✝ z u v) (‖c✝‖ * y✝)
    | weaken _ a b c => exact c.weaken (by simp +contextual [a]) (by gcongr)
  --> a✝¹ : Rep H F✝ x✝;  a✝ : Rep H G✝ y✝;  a : Rep (H.mul K) (fun z u v => F✝ z u v * G z u v) (x✝ * y)
  --> b : Rep (H.mul K) (fun z u v => G✝ z u v * G z u v) (y✝ * y)
  --> ⊢ Rep (H.mul K) (fun z u v => (fun z u v => F✝ z u v + G✝ z u v) z u v * G z u v) ((x✝ + y✝) * y)
  | add _ _ a b => simpa only [add_mul] using a.add b
  --> a✝ : Rep H F✝ x✝;  a : ∀ (z : 𝕜), z ≠ 0 → ∀ (u v : 𝕜), G✝ z u v = F✝ z u v;  b : x✝ ≤ y✝
  --> c : Rep (H.mul K) (fun z u v => F✝ z u v * G z u v) (x✝ * y)
  --> ⊢ Rep (H.mul K) (fun z u v => G✝ z u v * G z u v) (y✝ * y)
  | weaken _ a b c => exact c.weaken (by simp +contextual [a]) (by gcongr; /-> ⊢ 0 ≤ y -/ exact k.nonneg)

theorem Rep.swap (h : Rep H F x) : Rep H.swap (fun z u v => F z v u) x := by
  induction h with
  --> ⊢ Rep H.swap (fun z u v => (fun x x_1 x_2 => 0) z v u) 0
  | zero => exact .zero
  | term c a b d h1 h2 =>
    --> c : 𝕜;  a : ℤ;  b d : ℕ;  h1 : H.lo ≤ a ∧ a ≤ H.hi ∧ b ≤ H.du ∧ d ≤ H.dv;  h2 : ↑H.den * c ∈ ints 𝕜
    --> ⊢ Rep H.swap (fun z u v => (fun z u v => c * z ^ a * u ^ b * v ^ d) z v u) ‖c‖
    exact (Rep.term (H := H.swap) c a d b (by simp only [Bnd.swap]; omega) h2).weaken (by intros; ring) le_rfl
  --> a✝¹ : Rep H F✝ x✝;  a✝ : Rep H G✝ y✝;  a : Rep H.swap (fun z u v => F✝ z v u) x✝
  --> b : Rep H.swap (fun z u v => G✝ z v u) y✝
  --> ⊢ Rep H.swap (fun z u v => (fun z u v => F✝ z u v + G✝ z u v) z v u) (x✝ + y✝)
  | add _ _ a b => exact a.add b
  --> a✝ : Rep H F✝ x✝;  a : ∀ (z : 𝕜), z ≠ 0 → ∀ (u v : 𝕜), G✝ z u v = F✝ z u v;  b : x✝ ≤ y✝
  --> c : Rep H.swap (fun z u v => F✝ z v u) x✝  ⊢ Rep H.swap (fun z u v => G✝ z v u) y✝
  | weaken _ a b c => exact c.weaken (by simp +contextual [a]) b

theorem Rep.continuous (h : Rep H F x) {z : 𝕜} (hz : z ≠ 0) (u : 𝕜) : Continuous (F z u) := by
  induction h with
  --> a✝ : Rep H F✝ x✝;  a : ∀ (z : 𝕜), z ≠ 0 → ∀ (u v : 𝕜), G✝ z u v = F✝ z u v;  b : x✝ ≤ y✝
  --> c : Continuous[PseudoMetricSpace.toUniformSpace.toTopologicalSpace, PseudoMetricSpace.toUniformSpace.toTopologicalSpace] (F✝ z u)
  --> ⊢ Continuous[PseudoMetricSpace.toUniformSpace.toTopologicalSpace, PseudoMetricSpace.toUniformSpace.toTopologicalSpace] (G✝ z u)
  | weaken _ a b c => rwa [funext (a z hz u)]
  | _ => fun_prop

theorem Rep.int {F : ℝ → ℝ → ℝ → ℝ} (h : Rep H F x) : Rep H.int (fun z u _ => ∫ v in 0..1, F z u v) x := by
  induction h with
  --> ⊢ Rep H.int (fun z u x => ∫ (v : ℝ) in 0..1, (fun x x_1 x_2 => 0) z u v) 0
  | zero => simpa using .zero
  | term c a b d h1 h2 =>
    --> c : ℝ;  a : ℤ;  b d : ℕ;  h1 : H.lo ≤ a ∧ a ≤ H.hi ∧ b ≤ H.du ∧ d ≤ H.dv;  h2 : ↑H.den * c ∈ ints ℝ
    --> ⊢ Rep H.int (fun z u x => ∫ (v : ℝ) in 0..1, (fun z u v => c * z ^ a * u ^ b * v ^ d) z u v) ‖c‖
    obtain ⟨k, e⟩ : d + 1 ∣ (H.dv + 1).factorial := Nat.dvd_factorial (by omega) (by omega)
    refine (Rep.term (c / (d + 1)) a b 0 (by simp only [Bnd.int]; omega) ?_).weaken (by intros; simp; ring) ?_
    --> ⊢ ↑H.int.den * (c / (↑d + 1)) ∈ ints ℝ
    · convert mul_mem h2 (natCast_mem _ k) using 1
      --> ⊢ ↑H.int.den * (c / (↑d + 1)) = ↑H.den * c * ↑k
      simp [Bnd.int, e, field]
    --> ⊢ ‖c / (↑d + 1)‖ ≤ ‖c‖
    · rw [norm_div]
      --> ⊢ ‖c‖ / ‖↑d + 1‖ ≤ ‖c‖
      exact div_le_self (norm_nonneg _) (le_abs.2 (.inl (by simp)))
  | add f g a b =>
    --> f : Rep H F✝ x✝;  g : Rep H G✝ y✝;  a : Rep H.int (fun z u x => ∫ (v : ℝ) in 0..1, F✝ z u v) x✝
    --> b : Rep H.int (fun z u x => ∫ (v : ℝ) in 0..1, G✝ z u v) y✝
    --> ⊢ Rep H.int (fun z u x => ∫ (v : ℝ) in 0..1, (fun z u v => F✝ z u v + G✝ z u v) z u v) (x✝ + y✝)
    exact (a.add b).weaken (fun z hz u _ => intervalIntegral.integral_add
      ((f.continuous hz u).intervalIntegrable ..) ((g.continuous hz u).intervalIntegrable ..)) le_rfl
  --> a✝ : Rep H F✝ x✝;  a : ∀ (z : ℝ), z ≠ 0 → ∀ (u v : ℝ), G✝ z u v = F✝ z u v;  b : x✝ ≤ y✝
  --> c : Rep H.int (fun z u x => ∫ (v : ℝ) in 0..1, F✝ z u v) x✝
  --> ⊢ Rep H.int (fun z u x => ∫ (v : ℝ) in 0..1, G✝ z u v) y✝
  | weaken _ a b c => exact c.weaken (by simp +contextual [a]) b

namespace Ht

theorem congr (h : Ht H F) (e : ∀ z ≠ 0, ∀ u v, G z u v = F z u v) : Ht H G := h.weaken e le_rfl

theorem mono (h : Ht H F) (l : H.le K := by decide +kernel) : Ht K F :=
  (Rep.mono h l).weaken (by simp) (zpow_le_zpow_right₀ one_le_two l.2.2.2.2.2)

theorem zero : Ht H fun _ _ _ => (0 : 𝕜) := Rep.zero.weaken (by simp) (by positivity)

theorem const {c : 𝕜} (n : ℕ) (s : ℤ) (h : n * c ∈ ints 𝕜) (l : ‖c‖ ≤ 2 ^ s) : Ht (.const n s) fun _ _ _ => c :=
  (Rep.term (H := .const n s) c 0 0 0 (by simp [Bnd.const]) h).weaken (by simp) l

theorem intCast {n : ℤ} (s : ℕ) (l : |n| ≤ 2 ^ s) : Ht (.const 1 s) fun _ _ _ => (n : 𝕜) :=
  const 1 s (mul_mem (natCast_mem ..) (intCast_mem ..)) (by rw [← RCLike.ofReal_intCast, RCLike.norm_ofReal]; /-> ⊢ |↑n| ≤ 2 ^ ↑s -/ exact_mod_cast l)

theorem natCast {n : ℕ} (s : ℕ) (l : n ≤ 2 ^ s) : Ht (.const 1 s) fun _ _ _ => (n : 𝕜) :=
  const 1 s (mul_mem (natCast_mem ..) (natCast_mem ..)) (by rw [RCLike.norm_natCast, zpow_natCast]; /-> ⊢ ↑n ≤ 2 ^ s -/ exact_mod_cast l)

theorem one : Ht (.const 1 0) fun _ _ _ => (1 : 𝕜) := const 1 0 (by simp) (by simp)

theorem ofNat (n : ℕ) [n.AtLeastTwo] : Ht (.const 1 (n.log2 + 1 : ℕ)) fun _ _ _ => (OfNat.ofNat n : 𝕜) :=
  natCast _ Nat.lt_log2_self.le

theorem I : Ht (.const 1 0) fun _ _ _ => Complex.I :=
  const 1 0 (mul_mem (natCast_mem ..) (Subring.subset_closure (Set.mem_singleton RCLike.I))) (by simp)

theorem invNat {n : ℕ} (m : ℕ) (h : n ≠ 0 → n ∣ m) : Ht (.const m 0) fun _ _ _ => (n : 𝕜)⁻¹ := by
  refine const m 0 ?_ (by simpa using Nat.cast_inv_le_one n)
  --> ⊢ ↑m * (↑n)⁻¹ ∈ ints 𝕜
  by_cases h0 : n = 0
  --> h0 : n = 0
  · simp [h0]
  --> h0 : ¬n = 0
  · rw [← div_eq_mul_inv, ← Nat.cast_div (h h0) (by simpa)]
    --> ⊢ ↑(m / n) ∈ ints 𝕜
    exact natCast_mem ..

theorem two_zpow {e : ℤ} (a : ℕ) (b : ℤ) (ha : -a ≤ e) (hb : e ≤ b) : Ht (.const (2 ^ a) b) fun _ _ _ => (2 : 𝕜) ^ e := by
  refine const _ _ ?_ (by simpa)
  --> ⊢ ↑(2 ^ a) * 2 ^ e ∈ ints 𝕜
  obtain ⟨k, rfl⟩ := Int.le.dest ha
  --> k : ℕ;  ha : -↑a ≤ -↑a + ↑k;  hb : -↑a + ↑k ≤ b  ⊢ ↑(2 ^ a) * 2 ^ (-↑a + ↑k) ∈ ints 𝕜
  simpa [zpow_add₀] using pow_mem (natCast_mem (ints 𝕜) 2) k

theorem zpow {e : ℤ} (a b : ℤ) (ha : a ≤ e) (hb : e ≤ b) : Ht ⟨a, b, 0, 0, 1, 0⟩ fun z _ _ : 𝕜 => z ^ e :=
  (Rep.term 1 e 0 0 (by simp [*]) (by simp)).weaken (by simp) (by simp)

theorem z : Ht ⟨1, 1, 0, 0, 1, 0⟩ fun z _ _ : 𝕜 => z := (zpow 1 1 le_rfl le_rfl).congr (by simp)
theorem invz : Ht ⟨-1, -1, 0, 0, 1, 0⟩ fun z _ _ : 𝕜 => z⁻¹ := (zpow (-1) (-1) le_rfl le_rfl).congr (by simp)
theorem u : Ht ⟨0, 0, 1, 0, 1, 0⟩ fun _ u _ : 𝕜 => u := (Rep.term 1 0 1 0 (by simp) (by simp)).weaken (by simp) (by simp)
theorem swap (h : Ht H F) : Ht H.swap fun z u v => F z v u := Rep.swap h
theorem v : Ht ⟨0, 0, 0, 1, 1, 0⟩ fun _ _ v : 𝕜 => v := u.swap

theorem mul (h : Ht H F) (k : Ht K G) : Ht (H.mul K) fun z u v => F z u v * G z u v :=
  (Rep.mul h k).weaken (by simp) (zpow_add₀ two_ne_zero ..).ge

theorem div (h : Ht H F) (k : Ht K fun z u v => (G z u v)⁻¹) : Ht (H.mul K) fun z u v => F z u v / G z u v :=
  (h.mul k).congr (by simp [div_eq_mul_inv])

theorem sum {s : Finset ι} {F : ι → 𝕜 → 𝕜 → 𝕜 → 𝕜} (k : ℕ) (l : #s ≤ 2 ^ k) (h : ∀ i ∈ s, Ht H (F i)) :
    Ht (H.grow k) fun z u v => ∑ i ∈ s, F i z u v := by
  have : Rep H (fun z u v => ∑ i ∈ s, F i z u v) (2 ^ H.size * #s) := by
    clear l
    induction s using Finset.cons_induction with
    --> h : ∀ i ∈ ∅, Ht H (F i)  ⊢ Rep H (fun z u v => ∑ i ∈ ∅, F i z u v) (2 ^ H.size * ↑(#∅))
    | empty => simpa using .zero
    --> a : ι;  ha : a ∉ s
    --> ih : (∀ i ∈ s, Ht H (F i)) → Rep H (fun z u v => ∑ i ∈ s, F i z u v) (2 ^ H.size * ↑(#s))
    --> h : ∀ i ∈ cons a s ha, Ht H (F i)
    --> ⊢ Rep H (fun z u v => ∑ i ∈ cons a s ha, F i z u v) (2 ^ H.size * ↑(#(cons a s ha)))
    | cons a s ha ih => simpa [mul_add, add_comm] using Rep.add (h a (by simp)) (ih fun i hi => h i (by simp [hi]))
  refine (this.mono (by simp [Bnd.le, Bnd.grow])).weaken (by simp) ?_
  --> ⊢ 2 ^ H.size * ↑(#s) ≤ 2 ^ (H.grow k).size
  rw [Bnd.grow, zpow_add₀ two_ne_zero]
  --> ⊢ 2 ^ H.size * ↑(#s) ≤ 2 ^ H.size * 2 ^ ↑k
  gcongr
  --> ⊢ ↑(#s) ≤ 2 ^ ↑k
  exact_mod_cast l

theorem sumRange {n : ℕ} {F : ℕ → 𝕜 → 𝕜 → 𝕜 → 𝕜} (k : ℕ) (l : n ≤ 2 ^ k) (h : ∀ i < n, Ht H (F i)) :
    Ht (H.grow k) fun z u v => ∑ i ∈ range n, F i z u v := sum k (by simpa) (by simpa)

theorem ite {p : Prop} [Decidable p] (h : p → Ht H F) (k : ¬p → Ht K G) :
    Ht (H.sup K) fun z u v => if p then F z u v else G z u v := by
  by_cases c : p
  --> c : p
  · simpa [c] using (h c).mono (H.le_left K)
  --> c : ¬p
  · simpa [c] using (k c).mono (H.le_right K)

theorem add (h : Ht H F) (k : Ht K G) : Ht (H.add K) fun z u v => F z u v + G z u v :=
  (sumRange (n := 2) 1 le_rfl fun i _ => ite (p := i = 0) (fun _ => h) fun _ => k).congr (by simp [sum_range_succ])

theorem neg (h : Ht H F) : Ht H fun z u v => -F z u v :=
  (((intCast (n := -1) 0 (by simp)).mul h).mono (by simp [Bnd.le, Bnd.mul, Bnd.const])).congr (by simp)

theorem sub (h : Ht H F) (k : Ht K G) : Ht (H.add K) fun z u v => F z u v - G z u v :=
  (h.add k.neg).congr (by simp [sub_eq_add_neg])

theorem prodEq {s : Finset ι} {F : ι → 𝕜 → 𝕜 → 𝕜 → 𝕜} (h : ∀ i ∈ s, Ht H (F i)) :
    Ht (H.pow #s) fun z u v => ∏ i ∈ s, F i z u v := by
  induction s using Finset.cons_induction with
  --> h : ∀ i ∈ ∅, Ht H (F i)  ⊢ Ht (H.pow #∅) fun z u v => ∏ i ∈ ∅, F i z u v
  | empty => simpa [Bnd.pow, Bnd.const] using one (𝕜 := 𝕜)
  | cons a s ha ih =>
    --> a : ι;  ha : a ∉ s;  ih : (∀ i ∈ s, Ht H (F i)) → Ht (H.pow #s) fun z u v => ∏ i ∈ s, F i z u v
    --> h : ∀ i ∈ cons a s ha, Ht H (F i)
    --> ⊢ Ht (H.pow #(cons a s ha)) fun z u v => ∏ i ∈ cons a s ha, F i z u v
    simpa [Bnd.pow, Bnd.mul, mul_add, pow_succ, mul_comm (F a _ _ _)] using
      (ih fun i hi => h i (by simp [hi])).mul (h a (by simp))

theorem prod {s : Finset ι} {F : ι → 𝕜 → 𝕜 → 𝕜 → 𝕜} (n : ℕ) (l : #s ≤ n) (h : ∀ i ∈ s, Ht H (F i)) :
    Ht (H.upto n) fun z u v => ∏ i ∈ s, F i z u v := by
  refine (prodEq fun i hi => (h i hi).mono (H.le_left (.const 1 0))).mono
    ⟨mul_le_mul_of_nonpos_left (by simpa) (min_le_right ..), ?_, ?_, ?_, pow_dvd_pow _ l, ?_⟩ <;>
  simp only [Bnd.upto, Bnd.pow, Bnd.sup, Bnd.const] <;> gcongr

/-- For a closed exponent. -/
theorem pow (h : Ht H F) (n : ℕ) : Ht (H.pow n) fun z u v => F z u v ^ n := by
  simpa using prodEq (s := range n) fun _ _ => h

theorem powLe (h : Ht H F) {k : ℕ} (n : ℕ) (l : k ≤ n) : Ht (H.upto n) fun z u v => F z u v ^ k := by
  simpa using prod (s := range k) n (by simpa) fun _ _ => h

theorem intV {a b : ℝ → ℝ → ℝ} {F : ℝ → ℝ → ℝ → ℝ} (k : Ht K fun z u _ => b z u - a z u)
    (h : Ht H fun z u v => F z u (a z u + (b z u - a z u) * v)) :
    Ht (K.mul H.int) fun z u _ => ∫ y in a z u..b z u, F z u y :=
  (k.mul (K := H.int) (Rep.int h)).congr (by simp)

theorem intU {a b : ℝ → ℝ} {F : ℝ → ℝ → ℝ} (k : Ht K fun z _ _ => b z - a z)
    (h : Ht H fun z u _ => F z (a z + (b z - a z) * u)) :
    Ht (K.mul H.swap.int) fun z _ _ => ∫ x in a z..b z, F z x :=
  intV (F := fun z _ => F z) k h.swap

end Ht
end

def ev {S : Type} [Field S] (z u : S) : (ℤ × ℕ →₀ S) →ₗ[S] S := Finsupp.linearCombination S fun m => z ^ m.1 * u ^ m.2

@[simp] theorem ev_single {S : Type} [Field S] (z u c : S) (m : ℤ × ℕ) : ev z u (.single m c) = c * z ^ m.1 * u ^ m.2 := by
  simp [ev, mul_assoc]

theorem ev_inj {f g : ℤ × ℕ →₀ 𝕜} (h : ∀ z ≠ 0, ∀ u, ev z u f = ev z u g) : f = g := by
  let χ (m : ℤ × ℕ) : 𝕜ˣ × 𝕜 →* 𝕜 := ⟨⟨fun p => (p.1 : 𝕜) ^ m.1 * p.2 ^ m.2, by simp⟩,
    fun p q => by simp [mul_zpow, mul_pow, mul_mul_mul_comm]⟩
  have li := (linearIndependent_monoidHom (𝕜ˣ × 𝕜) 𝕜).comp χ fun m n e => Prod.ext
    (by simpa [χ] using congr(‖$e (.mk0 2 two_ne_zero, 1)‖)) (by simpa [χ] using congr(‖$e (1, 2)‖))
  --> li : LinearIndependent 𝕜 ((fun f => ⇑f) ∘ χ)
  exact li (funext fun p => by simpa [ev, Finsupp.linearCombination_apply, Finsupp.sum, χ] using h p.1 p.1.ne_zero p.2)

theorem Rep.coeffs {H : Bnd} {F : 𝕜 → 𝕜 → 𝕜 → 𝕜} {x : ℝ} (h : Rep H F x) : ∃ f, (∀ z ≠ 0, ∀ u, F z u 1 = ev z u f) ∧
    ∀ m, (f m ≠ 0 → H.lo ≤ m.1 ∧ m.1 ≤ H.hi ∧ m.2 ≤ H.du) ∧ H.den * f m ∈ ints 𝕜 ∧ ‖f m‖ ≤ x := by
  induction h with
  --> ⊢ ∃ f, (∀ (z : 𝕜), z ≠ 0 → ∀ (u : 𝕜), (fun x x_1 x_2 => 0) z u 1 = (ev z u) f) ∧ ∀ (m : ℤ × ℕ), … ∧ ↑H.den * f m ∈ ints 𝕜 ∧ ‖f m‖ ≤ 0
  | zero => exact ⟨0, by simp⟩
  | term c a b e h1 h2 =>
    --> c : 𝕜;  a : ℤ;  b e : ℕ;  h1 : H.lo ≤ a ∧ a ≤ H.hi ∧ b ≤ H.du ∧ e ≤ H.dv;  h2 : ↑H.den * c ∈ ints 𝕜
    --> ⊢ ∃ f, (∀ (z : 𝕜), z ≠ 0 → ∀ (u : 𝕜), (fun z u v => c * z ^ a * u ^ b * v ^ e) z u 1 = (ev z u) f) ∧ ∀ (m : ℤ × ℕ), … ∧ ↑H.den * f m ∈ ints 𝕜 ∧ ‖f m‖ ≤ ‖c‖
    refine ⟨.single (a, b) c, by simp, fun m => ?_⟩
    --> m : ℤ × ℕ
    --> ⊢ ((fun₀ | (a, b) => c) m ≠ 0 → …) ∧ ↑H.den * (fun₀ | (a, b) => c) m ∈ ints 𝕜 ∧ ‖(fun₀ | (a, b) => c) m‖ ≤ ‖c‖
    obtain rfl | h := eq_or_ne (a, b) m <;> simp [*]
  | add _ _ a b =>
    --> a✝¹ : Rep H F✝ x✝;  a✝ : Rep H G✝ y✝
    --> a : ∃ f, (∀ (z : 𝕜), z ≠ 0 → ∀ (u : 𝕜), F✝ z u 1 = (ev z u) f) ∧ ∀ (m : ℤ × ℕ), (f m ≠ 0 → H.lo ≤ m.1 ∧ m.1 ≤ H.hi ∧ m.2 ≤ H.du) ∧ ↑H.den * f m ∈ ints 𝕜 ∧ ‖f m‖ ≤ x✝
    --> b : ∃ f, (∀ (z : 𝕜), z ≠ 0 → ∀ (u : 𝕜), G✝ z u 1 = (ev z u) f) ∧ ∀ (m : ℤ × ℕ), (f m ≠ 0 → H.lo ≤ m.1 ∧ m.1 ≤ H.hi ∧ m.2 ≤ H.du) ∧ ↑H.den * f m ∈ ints 𝕜 ∧ ‖f m‖ ≤ y✝
    --> ⊢ ∃ f, (∀ (z : 𝕜), z ≠ 0 → ∀ (u : 𝕜), (fun z u v => F✝ z u v + G✝ z u v) z u 1 = (ev z u) f) ∧ ∀ (m : ℤ × ℕ), … ∧ ↑H.den * f m ∈ ints 𝕜 ∧ ‖f m‖ ≤ x✝ + y✝
    obtain ⟨⟨f, f1, f2⟩, g, g1, g2⟩ := And.intro a b
    --> f : ℤ × ℕ →₀ 𝕜;  f1 : ∀ (z : 𝕜), z ≠ 0 → ∀ (u : 𝕜), F✝ z u 1 = (ev z u) f
    --> f2 : ∀ (m : ℤ × ℕ), (f m ≠ 0 → H.lo ≤ m.1 ∧ m.1 ≤ H.hi ∧ m.2 ≤ H.du) ∧ ↑H.den * f m ∈ ints 𝕜 ∧ ‖f m‖ ≤ x✝
    --> g : ℤ × ℕ →₀ 𝕜;  g1 : ∀ (z : 𝕜), z ≠ 0 → ∀ (u : 𝕜), G✝ z u 1 = (ev z u) g
    --> g2 : ∀ (m : ℤ × ℕ), (g m ≠ 0 → H.lo ≤ m.1 ∧ m.1 ≤ H.hi ∧ m.2 ≤ H.du) ∧ ↑H.den * g m ∈ ints 𝕜 ∧ ‖g m‖ ≤ y✝
    refine ⟨f + g, by simp +contextual [f1, g1], fun m => ⟨fun h => ?_, ?_, norm_add_le_of_le (f2 m).2.2 (g2 m).2.2⟩⟩
    --> m : ℤ × ℕ;  h : (f + g) m ≠ 0  ⊢ H.lo ≤ m.1 ∧ m.1 ≤ H.hi ∧ m.2 ≤ H.du
    · exact (eq_or_ne (f m) 0).elim (fun e => (g2 m).1 (by simpa [e] using h)) (f2 m).1
    --> m : ℤ × ℕ  ⊢ ↑H.den * (f + g) m ∈ ints 𝕜
    · simpa [mul_add] using add_mem (f2 m).2.1 (g2 m).2.1
  | weaken _ a b c =>
    --> a✝ : Rep H F✝ x✝;  a : ∀ (z : 𝕜), z ≠ 0 → ∀ (u v : 𝕜), G✝ z u v = F✝ z u v;  b : x✝ ≤ y✝
    --> c : ∃ f, (∀ (z : 𝕜), z ≠ 0 → ∀ (u : 𝕜), F✝ z u 1 = (ev z u) f) ∧ ∀ (m : ℤ × ℕ), (f m ≠ 0 → H.lo ≤ m.1 ∧ m.1 ≤ H.hi ∧ m.2 ≤ H.du) ∧ ↑H.den * f m ∈ ints 𝕜 ∧ ‖f m‖ ≤ x✝
    --> ⊢ ∃ f, (∀ (z : 𝕜), z ≠ 0 → ∀ (u : 𝕜), G✝ z u 1 = (ev z u) f) ∧ ∀ (m : ℤ × ℕ), … ∧ ↑H.den * f m ∈ ints 𝕜 ∧ ‖f m‖ ≤ y✝
    obtain ⟨f, f1, f2⟩ := c
    --> f : ℤ × ℕ →₀ 𝕜;  f1 : ∀ (z : 𝕜), z ≠ 0 → ∀ (u : 𝕜), F✝ z u 1 = (ev z u) f
    --> f2 : ∀ (m : ℤ × ℕ), (f m ≠ 0 → H.lo ≤ m.1 ∧ m.1 ≤ H.hi ∧ m.2 ≤ H.du) ∧ ↑H.den * f m ∈ ints 𝕜 ∧ ‖f m‖ ≤ x✝
    exact ⟨f, by simp +contextual [f1, a], fun m => ⟨(f2 m).1, (f2 m).2.1, (f2 m).2.2.trans b⟩⟩

/-- `F` is a polynomial in `z`, `1/z`, `u`, and its `z^0` coefficient, integrated over `0 ≤ u ≤ 1`, is within `ε` of `c`. -/
inductive Near : (𝕜 → 𝕜 → 𝕜) → 𝕜 → ℝ → Prop
  | term (c : 𝕜) (a : ℤ) (b : ℕ) : Near (fun z u => c * z ^ a * u ^ b) (if a = 0 then c / (b + 1) else 0) 0
  | add {F G c d x y} : Near F c x → Near G d y → Near (fun z u => F z u + G z u) (c + d) (x + y)
  | weaken {F G c d x y} : Near F c x → (∀ z ≠ 0, ∀ u, G z u = F z u) → ‖d - c‖ + x ≤ y → Near G d y

namespace Near
variable {F G : 𝕜 → 𝕜 → 𝕜} {c d : 𝕜} {x y : ℝ}

theorem congr (h : Near F c x) (e : ∀ z ≠ 0, ∀ u, G z u = F z u) (f : d = c) (l : x ≤ y) : Near G d y :=
  h.weaken e (by simpa [f])

theorem zero : Near (fun _ _ => 0) (0 : 𝕜) 0 := by simpa using term (0 : 𝕜) 0 0

theorem sum {s : Finset ι} {F : ι → 𝕜 → 𝕜 → 𝕜} {c : ι → 𝕜} (h : ∀ i ∈ s, Near (F i) (c i) x) :
    Near (fun z u => ∑ i ∈ s, F i z u) (∑ i ∈ s, c i) (#s * x) := by
  induction s using Finset.cons_induction with
  --> h : ∀ i ∈ ∅, Near (F i) (c i) x  ⊢ Near (fun z u => ∑ i ∈ ∅, F i z u) (∑ i ∈ ∅, c i) (↑(#∅) * x)
  | empty => simpa using zero
  | cons a s ha ih =>
    --> a : ι;  ha : a ∉ s
    --> ih : (∀ i ∈ s, Near (F i) (c i) x) → Near (fun z u => ∑ i ∈ s, F i z u) (∑ i ∈ s, c i) (↑(#s) * x)
    --> h : ∀ i ∈ cons a s ha, Near (F i) (c i) x
    --> ⊢ Near (fun z u => ∑ i ∈ cons a s ha, F i z u) (∑ i ∈ cons a s ha, c i) (↑(#(cons a s ha)) * x)
    exact ((h a (by simp)).add (ih fun i hi => h i (by simp [hi]))).congr (by simp) (by simp) (by simp; /-> ⊢ x + ↑(#s) * x ≤ (↑(#s) + 1) * x -/ linarith)

theorem sum0 {s : Finset ι} {F : ι → 𝕜 → 𝕜 → 𝕜} {c : ι → 𝕜} (h : ∀ i ∈ s, Near (F i) (c i) 0) :
    Near (fun z u => ∑ i ∈ s, F i z u) (∑ i ∈ s, c i) 0 := by simpa using sum h

theorem smul (h : Near F c x) (k : 𝕜) : Near (fun z u => k * F z u) (k * c) (‖k‖ * x) := by
  induction h with
  --> a : ℤ;  b : ℕ
  --> ⊢ Near (fun z u => k * (fun z u => c * z ^ a * u ^ b) z u) (k * if a = 0 then c / (↑b + 1) else 0) (‖k‖ * 0)
  | term c a b => simpa [mul_assoc, mul_div] using term (k * c) a b
  --> a✝¹ : Near F✝ c✝ x✝;  a✝ : Near G✝ d✝ y✝;  a : Near (fun z u => k * F✝ z u) (k * c✝) (‖k‖ * x✝)
  --> b : Near (fun z u => k * G✝ z u) (k * d✝) (‖k‖ * y✝)
  --> ⊢ Near (fun z u => k * (fun z u => F✝ z u + G✝ z u) z u) (k * (c✝ + d✝)) (‖k‖ * (x✝ + y✝))
  | add _ _ a b => simpa only [mul_add] using a.add b
  --> a✝ : Near F✝ c✝ x✝;  a : ∀ (z : 𝕜), z ≠ 0 → ∀ (u : 𝕜), G✝ z u = F✝ z u;  b : ‖d✝ - c✝‖ + x✝ ≤ y✝
  --> c : Near (fun z u => k * F✝ z u) (k * c✝) (‖k‖ * x✝)
  --> ⊢ Near (fun z u => k * G✝ z u) (k * d✝) (‖k‖ * y✝)
  | weaken _ a b c => exact c.weaken (by simp +contextual [a]) (by rw [← mul_sub, norm_mul, ← mul_add]; /-> ⊢ ‖k‖ * (‖d✝ - c✝‖ + x✝) ≤ ‖k‖ * y✝ -/ gcongr)

theorem sub (h : Near F c x) (k : Near G d y) : Near (fun z u => F z u - G z u) (c - d) (x + y) := by
  simpa [sub_eq_add_neg] using h.add (k.smul (-1))

theorem coeffs (h : Near F c x) : ∃ f, (∀ z ≠ 0, ∀ u, F z u = ev z u f) ∧
    ‖c - f.linearCombination 𝕜 fun m => if m.1 = 0 then (m.2 + 1 : 𝕜)⁻¹ else 0‖ ≤ x := by
  induction h with
  --> a : ℤ;  b : ℕ
  --> ⊢ ∃ f, (∀ (z : 𝕜), z ≠ 0 → ∀ (u : 𝕜), (fun z u => c * z ^ a * u ^ b) z u = (ev z u) f) ∧ ‖(if a = 0 then c / (↑b + 1) else 0) - …‖ ≤ 0
  | term c a b => exact ⟨.single (a, b) c, by simp [div_eq_mul_inv]⟩
  | add _ _ a b =>
    --> a✝¹ : Near F✝ c✝ x✝;  a✝ : Near G✝ d✝ y✝
    --> a : ∃ f, (∀ (z : 𝕜), z ≠ 0 → ∀ (u : 𝕜), F✝ z u = (ev z u) f) ∧ ‖c✝ - (Finsupp.linearCombination 𝕜 fun m => if m.1 = 0 then (↑m.2 + 1)⁻¹ else 0) f‖ ≤ x✝
    --> b : ∃ f, (∀ (z : 𝕜), z ≠ 0 → ∀ (u : 𝕜), G✝ z u = (ev z u) f) ∧ ‖d✝ - (Finsupp.linearCombination 𝕜 fun m => if m.1 = 0 then (↑m.2 + 1)⁻¹ else 0) f‖ ≤ y✝
    --> ⊢ ∃ f, (∀ (z : 𝕜), z ≠ 0 → ∀ (u : 𝕜), (fun z u => F✝ z u + G✝ z u) z u = (ev z u) f) ∧ ‖c✝ + d✝ - …‖ ≤ x✝ + y✝
    obtain ⟨⟨f, f1, f2⟩, g, g1, g2⟩ := And.intro a b
    --> f : ℤ × ℕ →₀ 𝕜;  f1 : ∀ (z : 𝕜), z ≠ 0 → ∀ (u : 𝕜), F✝ z u = (ev z u) f
    --> f2 : ‖c✝ - (Finsupp.linearCombination 𝕜 fun m => if m.1 = 0 then (↑m.2 + 1)⁻¹ else 0) f‖ ≤ x✝
    --> g : ℤ × ℕ →₀ 𝕜;  g1 : ∀ (z : 𝕜), z ≠ 0 → ∀ (u : 𝕜), G✝ z u = (ev z u) g
    --> g2 : ‖d✝ - (Finsupp.linearCombination 𝕜 fun m => if m.1 = 0 then (↑m.2 + 1)⁻¹ else 0) g‖ ≤ y✝
    exact ⟨f + g, by simp +contextual [f1, g1], by rw [map_add, add_sub_add_comm]; /-> ⊢ ‖c✝ - … + (d✝ - (Finsupp.linearCombination 𝕜 fun m => if m.1 = 0 then (↑m.2 + 1)⁻¹ else 0) g)‖ ≤ x✝ + y✝ -/ exact norm_add_le_of_le f2 g2⟩
  | weaken _ a b c =>
    --> a✝ : Near F✝ c✝ x✝;  a : ∀ (z : 𝕜), z ≠ 0 → ∀ (u : 𝕜), G✝ z u = F✝ z u;  b : ‖d✝ - c✝‖ + x✝ ≤ y✝
    --> c : ∃ f, (∀ (z : 𝕜), z ≠ 0 → ∀ (u : 𝕜), F✝ z u = (ev z u) f) ∧ ‖c✝ - (Finsupp.linearCombination 𝕜 fun m => if m.1 = 0 then (↑m.2 + 1)⁻¹ else 0) f‖ ≤ x✝
    --> ⊢ ∃ f, (∀ (z : 𝕜), z ≠ 0 → ∀ (u : 𝕜), G✝ z u = (ev z u) f) ∧ ‖d✝ - …‖ ≤ y✝
    obtain ⟨f, f1, f2⟩ := c
    --> c : 𝕜;  f : ℤ × ℕ →₀ 𝕜;  f1 : ∀ (z : 𝕜), z ≠ 0 → ∀ (u : 𝕜), F✝ z u = (ev z u) f
    --> f2 : ‖c✝ - (Finsupp.linearCombination 𝕜 fun m => if m.1 = 0 then (↑m.2 + 1)⁻¹ else 0) f‖ ≤ x✝
    exact ⟨f, by simp +contextual [f1, a], by grw [← b, ← f2]; /-> ⊢ … ≤ ‖d✝ - c✝‖ + ‖c✝ - (Finsupp.linearCombination 𝕜 fun m => if m.1 = 0 then (↑m.2 + 1)⁻¹ else 0) f‖ -/ exact norm_sub_le_norm_sub_add_norm_sub ..⟩

theorem unique (h : Near F c x) (k : Near G d y) (e : ∀ z ≠ 0, ∀ u, F z u = G z u) : ‖c - d‖ ≤ x + y := by
  obtain ⟨f, f1, f2⟩ := (h.sub k).coeffs
  --> f : ℤ × ℕ →₀ 𝕜;  f1 : ∀ (z : 𝕜), z ≠ 0 → ∀ (u : 𝕜), F z u - G z u = (ev z u) f
  --> f2 : ‖c - d - (Finsupp.linearCombination 𝕜 fun m => if m.1 = 0 then (↑m.2 + 1)⁻¹ else 0) f‖ ≤ x + y
  obtain rfl : f = 0 := ev_inj (by simp +contextual [← f1, e])
  simpa using f2

end Near

/-- An antiderivative of `z ^ m`. It is `0` at `0`. -/
def mom (m : ℤ) (v : ℝ) : ℝ := if m = -1 then Real.log v else v ^ (m + 1) / (m + 1)

theorem no_pole {s : Finset ℤ} {c : ℤ → ℝ} {b B : ℝ} (hb : 0 < b) (h : ∀ z ∈ Set.Ioo 0 b, |∑ m ∈ s, c m * z ^ m| ≤ B)
    {n : ℤ} (hn : n ∈ s) (hc : c n ≠ 0) : 0 ≤ n := by
  by_contra! h0
  --> h0 : n < 0  ⊢ False
  obtain ⟨k, hk, hm⟩ := exists_min_image {m ∈ s | c m ≠ 0} id ⟨n, by simp [*]⟩
  --> k : ℤ;  hk : k ∈ {m ∈ s | c m ≠ 0};  hm : ∀ x' ∈ {m ∈ s | c m ≠ 0}, id k ≤ id x'
  simp only [mem_filter, id, and_imp] at hk hm
  --> hk : k ∈ s ∧ c k ≠ 0;  hm : ∀ x' ∈ s, c x' ≠ 0 → k ≤ x'
  have t {j : ℤ} (hj : 0 ≤ j) : Tendsto (fun z : ℝ => z ^ j) (𝓝[>] 0) (𝓝 (0 ^ j)) :=
    (continuousAt_zpow₀ 0 j (.inr hj)).mono_left nhdsWithin_le_nhds
  have k0 := hm n hn hc
  --> k0 : k ≤ n
  have t1 : Tendsto (fun z : ℝ => ∑ m ∈ s, c m * z ^ (m - k)) (𝓝[>] 0) (𝓝 (∑ m ∈ s, c m * 0 ^ (m - k))) :=
    tendsto_finsetSum _ fun m h => by
      --> m : ℤ;  h : m ∈ s  ⊢ Tendsto (fun z => c m * z ^ (m - k)) (𝓝[>] 0) (𝓝 (c m * 0 ^ (m - k)))
      by_cases e : c m = 0
      --> e : c m = 0
      · simp [e]
      --> e : ¬c m = 0
      · exact (t (sub_nonneg.2 (hm m h e))).const_mul _
  have := le_of_tendsto_of_tendsto t1.abs ((t (j := -k) (by omega)).const_mul B) (by
    --> ⊢ (fun x => |∑ m ∈ s, c m * x ^ (m - k)|) ≤ᶠ[𝓝[>] 0] fun x => B * x ^ (-k)
    filter_upwards [Ioo_mem_nhdsGT hb] with z hz
    --> z : ℝ;  hz : z ∈ Set.Ioo 0 b  ⊢ |∑ m ∈ s, c m * z ^ (m - k)| ≤ B * z ^ (-k)
    have := hz.1
    --> this : 0 < z
    simp only [sub_eq_add_neg, zpow_add₀ this.ne', ← mul_assoc, ← sum_mul, abs_mul, abs_zpow, abs_of_pos this]
    --> ⊢ |∑ i ∈ s, c i * z ^ i| * z ^ (-k) ≤ B * z ^ (-k)
    grw [h z hz])
  --> this : |∑ m ∈ s, c m * 0 ^ (m - k)| ≤ B * 0 ^ (-k)
  simp [zero_zpow_eq, sub_eq_zero, hk, show k ≠ 0 by omega] at this

/-- Multiplying by the generating function of approximate moments turns an integral into a constant term. -/
theorem Ht.near {H : Bnd} {g : ℝ → ℝ → ℝ} (h : Ht H fun z u _ => g z u) {s : Finset ℤ} (hs : Icc H.lo H.hi ⊆ s)
    {ψ : ℤ → ℝ} {a b ε : ℝ} (hε : 0 ≤ ε) (hψ : ∀ m ∈ s, |ψ m - (mom m b - mom m a)| ≤ ε) (ha : 0 ≤ a) (hb : 0 < b)
    (h0 : a = 0 → ∃ B, ∀ z ∈ Set.Ioo a b, |∫ u in 0..1, g z u| ≤ B) :
    Near (fun z u => g z u * ∑ m ∈ s, ψ m * z ^ (-m)) (∫ z in a..b, ∫ u in 0..1, g z u) (2 ^ H.size * ε) := by
  have key {F : ℝ → ℝ → ℝ → ℝ} {x} (h : Rep H F x) : ∃ c : ℤ → ℝ, ∑ m ∈ s, |c m| ≤ x ∧
      (∀ z ≠ 0, ∫ u in 0..1, F z u 1 = ∑ m ∈ s, c m * z ^ m) ∧
      Near (fun z u => F z u 1 * ∑ m ∈ s, ψ m * z ^ (-m)) (∑ m ∈ s, c m * ψ m) 0 := by
    induction h with
    --> h : Ht H fun z u x => g z u
    --> ⊢ ∃ c, ∑ m ∈ s, |c m| ≤ 0 ∧ (∀ (z : ℝ), z ≠ 0 → ∫ (u : ℝ) in 0..1, (fun x x_1 x_2 => 0) z u 1 = ∑ m ∈ s, c m * z ^ m) ∧ Near (fun z u => (fun x x_1 x_2 => 0) z u 1 * ∑ m ∈ s, ψ m * z ^ (-m)) (∑ m ∈ s, c m * ψ m) 0
    | zero => exact ⟨0, by simp [Near.zero]⟩
    | term c n k e h1 _ =>
      --> h : Ht H fun z u x => g z u;  c : ℝ;  n : ℤ;  k e : ℕ;  h1 : H.lo ≤ n ∧ n ≤ H.hi ∧ k ≤ H.du ∧ e ≤ H.dv
      --> a✝ : ↑H.den * c ∈ ints ℝ
      --> ⊢ ∃ c_1, ∑ m ∈ s, |c_1 m| ≤ ‖c‖ ∧ (∀ (z : ℝ), z ≠ 0 → ∫ (u : ℝ) in 0..1, (fun z u v => c * z ^ n * u ^ k * v ^ e) z u 1 = ∑ m ∈ s, c_1 m * z ^ m) ∧ Near (fun z u => (fun z u v => c * z ^ n * u ^ k * v ^ e) z u 1 * ∑ m ∈ s, ψ m * z ^ (-m)) (∑ m ∈ s, c_1 m * ψ m) 0
      have hn : n ∈ s := hs (by simp [h1])
      refine ⟨fun m => if n = m then c / (k + 1) else 0, ?_, by intros; simp [hn]; /-> a✝ : z✝ ≠ 0  ⊢ c * z✝ ^ n * (↑k + 1)⁻¹ = c / (↑k + 1) * z✝ ^ n -/ ring,
        (Near.sum0 (s := s) fun m _ => .term (c * ψ m) (n + -m) k).congr (fun z hz u => ?_) ?_ le_rfl⟩
      --> ⊢ ∑ m ∈ s, |(fun m => if n = m then c / (↑k + 1) else 0) m| ≤ ‖c‖
      · simpa [apply_ite abs, hn, abs_div] using div_le_self (abs_nonneg c) (le_abs.2 (.inl (by simp)))
      --> z : ℝ;  hz : z ≠ 0;  u : ℝ  ⊢ … = ∑ i ∈ s, c * ψ i * z ^ (n + -i) * u ^ k
      · simp only [mul_sum, zpow_add₀ hz]
        --> ⊢ ∑ i ∈ s, c * z ^ n * u ^ k * 1 ^ e * (ψ i * z ^ (-i)) = ∑ x ∈ s, c * ψ x * (z ^ n * z ^ (-x)) * u ^ k
        exact sum_congr rfl fun _ _ => by ring
      --> ⊢ ∑ m ∈ s, (fun m => if n = m then c / (↑k + 1) else 0) m * ψ m = ∑ i ∈ s, if n + -i = 0 then c * ψ i / (↑k + 1) else 0
      · simp [add_neg_eq_zero, hn, div_mul_eq_mul_div]
    | add f g p q =>
      --> h : Ht H fun z u x => g✝ z u;  h0 : a = 0 → ∃ B, ∀ z ∈ Set.Ioo a b, |∫ (u : ℝ) in 0..1, g✝ z u| ≤ B
      --> f : Rep H F✝ x✝;  g : Rep H G✝ y✝
      --> p : ∃ c, ∑ m ∈ s, |c m| ≤ x✝ ∧ (∀ (z : ℝ), z ≠ 0 → ∫ (u : ℝ) in 0..1, F✝ z u 1 = ∑ m ∈ s, c m * z ^ m) ∧ Near (fun z u => F✝ z u 1 * ∑ m ∈ s, ψ m * z ^ (-m)) (∑ m ∈ s, c m * ψ m) 0
      --> q : ∃ c, ∑ m ∈ s, |c m| ≤ y✝ ∧ (∀ (z : ℝ), z ≠ 0 → ∫ (u : ℝ) in 0..1, G✝ z u 1 = ∑ m ∈ s, c m * z ^ m) ∧ Near (fun z u => G✝ z u 1 * ∑ m ∈ s, ψ m * z ^ (-m)) (∑ m ∈ s, c m * ψ m) 0
      --> ⊢ ∃ c, ∑ m ∈ s, |c m| ≤ x✝ + y✝ ∧ (∀ (z : ℝ), z ≠ 0 → ∫ (u : ℝ) in 0..1, (fun z u v => F✝ z u v + G✝ z u v) z u 1 = ∑ m ∈ s, c m * z ^ m) ∧ Near (fun z u => (fun z u v => F✝ z u v + G✝ z u v) z u 1 * ∑ m ∈ s, ψ m * z ^ (-m)) (∑ m ∈ s, c m * ψ m) 0
      obtain ⟨⟨c, c1, c2, c3⟩, d, d1, d2, d3⟩ := And.intro p q
      --> c : ℤ → ℝ;  c1 : ∑ m ∈ s, |c m| ≤ x✝
      --> c2 : ∀ (z : ℝ), z ≠ 0 → ∫ (u : ℝ) in 0..1, F✝ z u 1 = ∑ m ∈ s, c m * z ^ m
      --> c3 : Near (fun z u => F✝ z u 1 * ∑ m ∈ s, ψ m * z ^ (-m)) (∑ m ∈ s, c m * ψ m) 0;  d : ℤ → ℝ
      --> d1 : ∑ m ∈ s, |d m| ≤ y✝;  d2 : ∀ (z : ℝ), z ≠ 0 → ∫ (u : ℝ) in 0..1, G✝ z u 1 = ∑ m ∈ s, d m * z ^ m
      --> d3 : Near (fun z u => G✝ z u 1 * ∑ m ∈ s, ψ m * z ^ (-m)) (∑ m ∈ s, d m * ψ m) 0
      refine ⟨c + d, ?_, fun z hz => ?_, by simpa [add_mul, sum_add_distrib] using c3.add d3⟩
      --> ⊢ ∑ m ∈ s, |(c + d) m| ≤ x✝ + y✝
      · grw [← c1, ← d1, ← sum_add_distrib]
        --> ⊢ ∑ m ∈ s, |(c + d) m| ≤ ∑ x ∈ s, (|c x| + |d x|)
        exact sum_le_sum fun _ _ => abs_add_le ..
      --> z : ℝ;  hz : z ≠ 0
      --> ⊢ ∫ (u : ℝ) in 0..1, (fun z u v => F✝ z u v + G✝ z u v) z u 1 = ∑ m ∈ s, (c + d) m * z ^ m
      · rw [intervalIntegral.integral_add ((f.swap.continuous hz 1).intervalIntegrable ..)
          ((g.swap.continuous hz 1).intervalIntegrable ..)]
        --> ⊢ (∫ (x : ℝ) in 0..1, F✝ z x 1) + ∫ (x : ℝ) in 0..1, G✝ z x 1 = ∑ m ∈ s, (c + d) m * z ^ m
        simp [c2 z hz, d2 z hz, add_mul, sum_add_distrib]
    | weaken _ p q r =>
      --> h : Ht H fun z u x => g z u;  a✝ : Rep H F✝ x✝
      --> p : ∀ (z : ℝ), z ≠ 0 → ∀ (u v : ℝ), G✝ z u v = F✝ z u v;  q : x✝ ≤ y✝
      --> r : ∃ c, ∑ m ∈ s, |c m| ≤ x✝ ∧ (∀ (z : ℝ), z ≠ 0 → ∫ (u : ℝ) in 0..1, F✝ z u 1 = ∑ m ∈ s, c m * z ^ m) ∧ Near (fun z u => F✝ z u 1 * ∑ m ∈ s, ψ m * z ^ (-m)) (∑ m ∈ s, c m * ψ m) 0
      --> ⊢ ∃ c, ∑ m ∈ s, |c m| ≤ y✝ ∧ (∀ (z : ℝ), z ≠ 0 → ∫ (u : ℝ) in 0..1, G✝ z u 1 = ∑ m ∈ s, c m * z ^ m) ∧ Near (fun z u => G✝ z u 1 * ∑ m ∈ s, ψ m * z ^ (-m)) (∑ m ∈ s, c m * ψ m) 0
      obtain ⟨c, c1, c2, c3⟩ := r
      --> c : ℤ → ℝ;  c1 : ∑ m ∈ s, |c m| ≤ x✝
      --> c2 : ∀ (z : ℝ), z ≠ 0 → ∫ (u : ℝ) in 0..1, F✝ z u 1 = ∑ m ∈ s, c m * z ^ m
      --> c3 : Near (fun z u => F✝ z u 1 * ∑ m ∈ s, ψ m * z ^ (-m)) (∑ m ∈ s, c m * ψ m) 0
      exact ⟨c, c1.trans q, by simp +contextual [p, c2], c3.congr (by simp +contextual [p]) rfl le_rfl⟩
  obtain ⟨c, c1, c2, c3⟩ := key h
  --> c : ℤ → ℝ;  c1 : ∑ m ∈ s, |c m| ≤ 2 ^ H.size
  --> c2 : ∀ (z : ℝ), z ≠ 0 → ∫ (u : ℝ) in 0..1, g z u = ∑ m ∈ s, c m * z ^ m
  --> c3 : Near (fun z u => g z u * ∑ m ∈ s, ψ m * z ^ (-m)) (∑ m ∈ s, c m * ψ m) 0
  have I (m) (hm : m ∈ s) : IntervalIntegrable (fun z => c m * z ^ m) MeasureTheory.volume a b ∧
      ∫ z in a..b, c m * z ^ m = c m * (mom m b - mom m a) := by
    by_cases e : c m = 0
    --> e : c m = 0
    · simp [e]
    --> e : ¬c m = 0
    have o : 0 ≤ m ∨ 0 < a := ha.eq_or_lt.imp_left <| by
      --> ⊢ 0 = a → 0 ≤ m
      rintro rfl
      --> hψ : ∀ m ∈ s, |ψ m - (mom m b - mom m 0)| ≤ ε;  ha : 0 ≤ 0
      --> h0 : 0 = 0 → ∃ B, ∀ z ∈ Set.Ioo 0 b, |∫ (u : ℝ) in 0..1, g z u| ≤ B
      obtain ⟨B, hB⟩ := h0 rfl
      --> B : ℝ;  hB : ∀ z ∈ Set.Ioo 0 b, |∫ (u : ℝ) in 0..1, g z u| ≤ B
      exact no_pole hb (fun z hz => c2 z hz.1.ne' ▸ hB z hz) hm e
    have o' := o.imp_right fun h => Set.notMem_uIcc_of_lt h hb
    --> o' : 0 ≤ m ∨ 0 ∉ Set.uIcc a b
    refine ⟨(intervalIntegral.intervalIntegrable_zpow o').const_mul _, ?_⟩
    --> ⊢ ∫ (z : ℝ) in a..b, c m * z ^ m = c m * (mom m b - mom m a)
    rw [intervalIntegral.integral_const_mul]
    --> ⊢ c m * ∫ (x : ℝ) in a..b, x ^ m = c m * (mom m b - mom m a)
    congr 1
    --> ⊢ ∫ (x : ℝ) in a..b, x ^ m = mom m b - mom m a
    by_cases l : m = -1
    --> l : m = -1
    · have := o.resolve_left (by omega)
      --> this : 0 < a
      simp [l, mom, integral_inv_of_pos this hb, Real.log_div hb.ne' this.ne']
    --> l : ¬m = -1
    · simp [integral_zpow (o'.imp_right (⟨l, ·⟩)), mom, l, sub_div]
  refine c3.weaken (by simp) ?_
  --> ⊢ ‖(∫ (z : ℝ) in a..b, ∫ (u : ℝ) in 0..1, g z u) - ∑ m ∈ s, c m * ψ m‖ + 0 ≤ 2 ^ H.size * ε
  rw [intervalIntegral.integral_congr_ae ((MeasureTheory.volume.ae_ne 0).mono fun z hz _ => c2 z hz),
    intervalIntegral.integral_finsetSum fun m hm => (I m hm).1, ← sum_sub_distrib, add_zero]
  --> ⊢ ‖∑ x ∈ s, ((∫ (x_1 : ℝ) in a..b, c x * x_1 ^ x) - c x * ψ x)‖ ≤ 2 ^ H.size * ε
  grw [← c1, sum_mul]
  --> ⊢ ‖∑ x ∈ s, ((∫ (x_1 : ℝ) in a..b, c x * x_1 ^ x) - c x * ψ x)‖ ≤ ∑ i ∈ s, |c i| * ε
  refine norm_sum_le_of_le _ fun m hm => ?_
  --> m : ℤ;  hm : m ∈ s  ⊢ ‖(∫ (x : ℝ) in a..b, c m * x ^ m) - c m * ψ m‖ ≤ |c m| * ε
  grw [(I m hm).2, ← mul_sub, Real.norm_eq_abs, abs_mul, abs_sub_comm, hψ m hm]

end
end Fp
end

section -- G12.Height
/-! Sizes and denominators of Taylor coefficients. -/

noncomputable section
namespace G12.Sg
open Finset Filter Topology Complex ComplexConjugate Fp

variable {E : Type} [NormedAddCommGroup E] [NormedSpace ℂ E] {f g v : E → ℂ}

theorem fall_le {α : ℝ} (h : |α| ≤ 5) {d l : ℕ} (hd : d ≤ 6) (hl : l ≤ 1) : ‖fall α d l‖ ≤ 16 ^ d := by
  induction d generalizing l with
  --> hd : 0 ≤ 6  ⊢ ‖fall α 0 l‖ ≤ 16 ^ 0
  | zero => rw [fall]; /-> ⊢ ‖if l = 0 then 1 else 0‖ ≤ 16 ^ 0 -/ split <;> simp
  | succ d ih =>
    --> ih : ∀ {l : ℕ}, d ≤ 6 → l ≤ 1 → ‖fall α d l‖ ≤ 16 ^ d;  hd : d + 1 ≤ 6
    --> ⊢ ‖fall α (d + 1) l‖ ≤ 16 ^ (d + 1)
    have : d ≤ 5 := by omega
    grw [fall, norm_add_le, norm_mul, norm_mul, ih (by omega) hl, ih (by omega) (by omega), norm_sub_le, ← add_mul, pow_succ']
    --> ⊢ (‖↑α‖ + ‖↑d‖ + ‖↑l‖) * 16 ^ d ≤ 16 * 16 ^ d
    gcongr
    --> ⊢ ‖↑α‖ + ‖↑d‖ + ‖↑l‖ ≤ 16
    simp only [norm_real, norm_natCast, Real.norm_eq_abs]
    --> ⊢ |α| + ↑d + ↑l ≤ 16
    grw [h, this, hl]
    --> ⊢ 5 + ↑5 + ↑1 ≤ 16
    norm_num

theorem Pos.exp (h : Pos f) {D} (hD : ‖D‖ ≤ 7 / 8) {α : ℝ} {p : ℕ} (l : |α| ≤ p) :
    ‖exp (α * (Complex.log (f D) - Complex.log (f 0)))‖ ≤ 15 ^ p := by
  grw [norm_exp, re_ofReal_mul, le_abs_self (α * _), abs_mul, l, h.log hD, Real.exp_nat_mul, Real.exp_log (by simp)]

theorem Pos.ker (h : Pos f) {D} (hD : ‖D‖ ≤ 7 / 8) {α : ℝ} {p d l : ℕ} (hα : |α| ≤ p) (hp : p ≤ 5) (hd : d ≤ 6) (hl : l ≤ 1)
    (h0 : ‖(f 0)⁻¹‖ ≤ 2 ^ 30) : ‖ker α (f 0) l d (f D)‖ ≤ 15 ^ (p + d) * (23 * 16 ^ d * (2 ^ 30) ^ d) := by
  have a l := fall_le (l := l) (hα.trans (mod_cast hp)) hd
  --> a : ∀ l ≤ 1, ‖fall α d l‖ ≤ 16 ^ d
  grw [Sg.ker, ← ofReal_natCast, ← ofReal_sub, norm_mul, h.exp hD (p := p + d) ((abs_sub _ _).trans (by simpa)), norm_mul, norm_pow, h0]
  --> ⊢ 15 ^ (p + d) * (‖fall α d l + ↑l * fall α d 0 * (Complex.log (f D) - Complex.log (f 0))‖ * (2 ^ 30) ^ d) ≤ …
  gcongr
  --> ⊢ ‖fall α d l + ↑l * fall α d 0 * (Complex.log (f D) - Complex.log (f 0))‖ ≤ 23 * 16 ^ d
  grw [norm_add_le, norm_mul, norm_mul, a l hl, a 0 (by simp), norm_natCast, hl, norm_le_abs_re_add_abs_im, h.log hD, sub_im, log_im, log_im,
    abs_sub, abs_arg_le_pi, abs_arg_le_pi, Real.pi_le_four, Real.log_le_sub_one_of_pos (by simp)]
  --> ⊢ 16 ^ d + ↑1 * 16 ^ d * (15 - 1 + (4 + 4)) ≤ 23 * 16 ^ d
  exact le_of_eq (by ring)

def Dy (k : ℕ) (z : ℂ) := 2 ^ k * z ∈ ints ℂ

namespace Dy
variable {k l : ℕ} {z w : ℂ}
theorem of (h : z ∈ ints ℂ) (k : ℕ) : Dy k z := mul_mem (pow_mem (ofNat_mem _ 2) _) h
theorem mul (a : Dy k z) (b : Dy l w) : Dy (k + l) (z * w) := by rw [Dy, pow_add, mul_mul_mul_comm]; /-> ⊢ 2 ^ k * z * (2 ^ l * w) ∈ ints ℂ -/ exact mul_mem a b
theorem mono (a : Dy k z) (h : k ≤ l) : Dy l z := by simpa [h] using a.mul (of (one_mem _) (l - k))
theorem shift {n} (a : Dy k z) (l) (h : k + l ≤ n) (e : z = 2 ^ l * w) : Dy n w := mono (by rwa [Dy, pow_add, mul_assoc, ← e]) h
theorem add (a : Dy k z) (b : Dy k w) : Dy k (z + w) := by rw [Dy, mul_add]; /-> ⊢ 2 ^ k * z + 2 ^ k * w ∈ ints ℂ -/ exact add_mem a b
theorem pow (a : Dy k z) (n : ℕ) : Dy (k * n) (z ^ n) := by rw [Dy, pow_mul, ← mul_pow]; /-> ⊢ (2 ^ k * z) ^ n ∈ ints ℂ -/ exact pow_mem a n
theorem div (h : z ∈ ints ℂ) (k : ℕ) : Dy k (z / 2 ^ k) := by simpa [Dy, mul_div_cancel₀]
theorem sum {f : ℕ → ℂ} (h : ∀ i < l, Dy k (f i)) : Dy k (∑ i ∈ range l, f i) := by rw [Dy, mul_sum]; /-> ⊢ ∑ i ∈ range l, 2 ^ k * f i ∈ ints ℂ -/ exact sum_mem (by simpa)
end Dy

theorem I_mem : I ∈ ints ℂ := Subring.subset_closure rfl

theorem conj_mem {z : ℂ} (h : z ∈ ints ℂ) : conj z ∈ ints ℂ := 
  (Subring.closure_le.2 (by simp [I_mem]) : ints ℂ ≤ (ints ℂ).comap (starRingEnd ℂ)) h

theorem fall_mem {α : ℝ} (h : (2 * α : ℂ) ∈ ints ℂ) (d l : ℕ) : Dy d (fall α d l) := by
  induction d generalizing l with
  --> ⊢ Dy 0 (fall α 0 l)
  | zero => simp [Dy, fall, ite_mem]
  | succ d ih =>
    --> ih : ∀ (l : ℕ), Dy d (fall α d l)  ⊢ Dy (d + 1) (fall α (d + 1) l)
    rw [fall, mul_comm, mul_comm (l : ℂ)]
    --> ⊢ Dy (d + 1) (fall α d l * (↑α - ↑d) + fall α d 0 * ↑l)
    exact ((ih l).mul (by simpa [Dy, mul_sub] using sub_mem h (natCast_mem _ (2 * d)))).add ((ih 0).mul (.of (natCast_mem ..) _))

def Good (M : Submonoid (E → ℂ)) (z : Lin E) := Jet z 120 ∧ ∀ m ∈ M, AnalyticAt ℂ m 0 ∧ z m ∈ ints ℂ

/-- Up to order 120, `f` is an integer combination of the monomials `M`. -/
def Ser (M : Submonoid (E → ℂ)) (f : E → ℂ) := AnalyticAt ℂ f 0 ∧ ∀ z, Good M z → z f ∈ ints ℂ

variable {M : Submonoid (E → ℂ)} {c μ : ℂ}

namespace Ser

theorem mem (a : AnalyticAt ℂ f 0) (h : f ∈ M) : Ser M f := ⟨a, fun _ k => (k.2 f h).2⟩

theorem const (h : c ∈ ints ℂ) : Ser M fun _ => c :=
  ⟨analyticAt_const, fun z k => by simpa [← lin_mul] using mul_mem h (k.2 1 (one_mem _)).2⟩

theorem congr (h : Ser M f) (e : f =ᶠ[𝓝 0] g) : Ser M g := ⟨h.1.congr e, fun z k => k.1.congr e ▸ h.2 z k⟩
theorem ext (h : Ser M f) (e : ∀ D, f D = g D) : Ser M g := h.congr (.of_forall e)

theorem add (a : Ser M f) (b : Ser M g) : Ser M fun D => f D + g D :=
  ⟨a.1.add b.1, fun z k => lin_add z f g ▸ add_mem (a.2 z k) (b.2 z k)⟩

theorem mul (a : Ser M f) (b : Ser M g) : Ser M fun D => f D * g D :=
  ⟨a.1.mul b.1, fun z k => b.2 _ ⟨k.1.mul a.1, fun m h => ⟨(k.2 m h).1, by
    --> ⊢ (z ∘ₗ LinearMap.mulLeft ℂ f) m ∈ ints ℂ
    simpa [mul_comm] using a.2 _ ⟨k.1.mul (k.2 m h).1, fun n l => ⟨(k.2 n l).1, (k.2 _ (mul_mem h l)).2⟩⟩⟩⟩⟩

theorem neg (a : Ser M f) : Ser M fun D => -f D := ((const (neg_mem (one_mem _))).mul a).ext (by simp)
theorem sub (a : Ser M f) (b : Ser M g) : Ser M fun D => f D - g D := a.add b.neg

theorem pow (a : Ser M f) (n : ℕ) : Ser M fun D => f D ^ n := n.rec (const (one_mem _)) fun _ h => h.mul a

theorem sum {f : ℕ → E → ℂ} (a : ∀ i, Ser M (f i)) (n : ℕ) : Ser M fun D => ∑ i ∈ range n, f i D :=
  n.rec (const (zero_mem _)) fun n h => (h.add (a n)).ext (by simp [sum_range_succ])

theorem subst {A s} (m : ℕ) (s0 : s ≠ 0) (a : Ser M fun D => (f D - f 0) / s) (hA : Chain A (f 0))
    (h : ∀ n ≤ 120, c * A (m + n) (f 0) * dp n s ∈ ints ℂ) : Ser M fun D => c * A m (f D) := by
  have b : AnalyticAt ℂ f 0 := ((a.1.fun_mul (analyticAt_const (v := s))).fun_add (analyticAt_const (v := f 0))).congr (by simp [s0])
  refine ⟨analyticAt_const.mul ((hA.analytic m).comp b), fun z k => ?_⟩
  --> z : Lin E;  k : Good M z  ⊢ (z fun D => c * A m (f D)) ∈ ints ℂ
  rw [k.1.taylor1 analyticAt_const b hA (Nat.lt_add_one _)]
  --> ⊢ (∑ n ∈ range (120 + 1), A (m + n) (f 0) * z fun D => c * dp n (f D - f 0)) ∈ ints ℂ
  refine sum_mem fun n hn => ?_
  --> n : ℕ;  hn : n ∈ range (120 + 1)  ⊢ (A (m + n) (f 0) * z fun D => c * dp n (f D - f 0)) ∈ ints ℂ
  convert mul_mem (h n (mem_range_succ_iff.1 hn)) ((a.pow n).2 z k) using 1
  --> ⊢ … = c * A (m + n) (f 0) * dp n s * z fun D => ((f D - f 0) / s) ^ n
  inside
  --> ⊢ (z fun D => A (m + n) (f 0) * (c * dp n (f D - f 0))) = z fun D => c * A (m + n) (f 0) * dp n s * ((f D - f 0) / s) ^ n
  exact lin_ext fun D => by simp only [dp, div_pow]; /-> D : E  ⊢ A (m + n) (f 0) * (c * ((f D - f 0) ^ n * (↑n.factorial)⁻¹)) = c * A (m + n) (f 0) * (s ^ n * (↑n.factorial)⁻¹) * ((f D - f 0) ^ n / s ^ n) -/ field_simp

end Ser

def Lead (M : Submonoid (E → ℂ)) (μ : ℂ) (f : E → ℂ) := f 0 ∈ ints ℂ ∧ Ser M f ∧ Ser M fun D => (f D - f 0) / μ

irreducible_def big : ℕ := Nat.factorial 120

namespace Lead

theorem const (h : c ∈ ints ℂ) : Lead M μ fun _ => c := ⟨h, .const h, .const (by simp)⟩

theorem ite {p} [Decidable p] (a : Lead M μ f) (b : Lead M μ g) : Lead M μ fun D => if p then f D else g D := by split_ifs <;> assumption

theorem add (a : Lead M μ f) (b : Lead M μ g) : Lead M μ fun D => f D + g D :=
  ⟨add_mem a.1 b.1, a.2.1.add b.2.1, (a.2.2.add b.2.2).ext fun _ => by ring⟩

theorem sub (a : Lead M μ f) (b : Lead M μ g) : Lead M μ fun D => f D - g D :=
  ⟨sub_mem a.1 b.1, a.2.1.sub b.2.1, (a.2.2.sub b.2.2).ext fun _ => by ring⟩

theorem mul (a : Lead M μ f) (b : Lead M μ g) : Lead M μ fun D => f D * g D :=
  ⟨mul_mem a.1 b.1, a.2.1.mul b.2.1, ((a.2.2.mul b.2.1).add (b.2.2.mul (.const a.1))).ext fun _ => by ring⟩

theorem pl {u : E → V} (a : ∀ k, Lead M μ fun D => co k (u D) / 2) {F} (h : ∀ i j, F i j ∈ ints ℂ) (k) :
    Lead M μ fun D => Pl (mov F (u D)) k :=
  have b i j : Lead M μ fun D => mov F (u D) i j := (const (h _ _)).add ((const (by simp [ite_mem])).mul
    (((const (conj_mem (h _ _))).mul (a _)).add ((const (conj_mem (h _ _))).mul (a _))))
  ((b _ _).mul (b _ _)).sub ((b _ _).mul (b _ _))

theorem py {F G : E → ℕ → ℕ → ℂ} (a : ∀ k, Lead M μ fun D => Pl (F D) k) (b : ∀ k, Lead M μ fun D => Pl (G D) k) (k) :
    Lead M μ fun D => PY (F D) (G D) k :=
  have c {i j} := (a i).mul (b j)
  (c.add (.ite (const (zero_mem _)) c)).add (.ite ((c.add c).sub ((const (ofNat_mem _ 2)).mul c)) (const (zero_mem _)))

theorem inv (a : Lead M μ f) (n : μ ≠ 0) (h : c ∈ ints ℂ) (e : μ = f 0 * c) : Ser M fun D => f 0 * (f D)⁻¹ := by
  obtain ⟨n, _⟩ := mul_ne_zero_iff.1 (e ▸ n)
  --> n : f 0 ≠ 0;  right✝ : c ≠ 0
  refine (Ser.subst (A := fun n z => (-1) ^ n * n.factorial * z⁻¹ ^ (n + 1)) (c := f 0) 0 n
    ((a.2.2.mul (.const h)).ext (g := fun D => (f D - f 0) / f 0) fun _ => by rw [e]; field) ?_ fun k _ => ?_).ext (by simp)
  --> ⊢ Chain (fun n z => (-1) ^ n * ↑n.factorial * z⁻¹ ^ (n + 1)) (f 0)
  · exact (eventually_ne_nhds n).mono fun z hz k => (((hasDerivAt_inv hz).pow _).const_mul _).congr_deriv (by simp [Nat.factorial]; /-> z : ℂ;  hz : z ≠ 0;  k : ℕ  ⊢ -((-1) ^ k * ↑k.factorial * ((↑k + 1) * (z ^ k)⁻¹ * (z ^ 2)⁻¹)) = (-1) ^ (k + 1) * ((↑k + 1) * ↑k.factorial) * (z ^ (k + 1 + 1))⁻¹ -/ ring)
  --> k : ℕ;  x✝ : k ≤ 120
  --> ⊢ f 0 * ((-1) ^ (0 + k) * ↑(0 + k).factorial * (f 0)⁻¹ ^ (0 + k + 1)) * dp k (f 0) ∈ ints ℂ
  · convert pow_mem (neg_mem (one_mem (ints ℂ))) k using 1
    --> ⊢ f 0 * ((-1) ^ (0 + k) * ↑(0 + k).factorial * (f 0)⁻¹ ^ (0 + k + 1)) * dp k (f 0) = (-1) ^ k
    simp [dp, pow_succ, field, k.factorial_ne_zero]

theorem ker (a : Lead M μ f) (b : Lead M μ g) (n : μ ≠ 0) (h : c ∈ ints ℂ) (e : μ = 2 * (g 0 * f 0 * c)) (hv : ∀ᶠ D in 𝓝 0, v D = f D / g D)
    {α : ℝ} (hα : (2 * α : ℂ) ∈ ints ℂ) (p : 0 < (v 0).re) (l m : ℕ) : Ser M fun D => big * (2 * v 0) ^ m * ker α (v 0) l m (v D) := by
  obtain ⟨⟨g0, _⟩, _⟩ : (g 0 ≠ 0 ∧ f 0 ≠ 0) ∧ c ≠ 0 := by simpa [e] using n
  have v0 := ne_zero_of_re_pos p
  --> v0 : v 0 ≠ 0
  refine .subst (s := 2 * v 0) m (by simpa) (((((a.2.2.mul (.const b.1)).sub (b.2.2.mul (.const a.1))).mul (.const h)).mul
    (b.inv n (mul_mem (ofNat_mem _ 2) (mul_mem a.1 h)) (by rw [e]; ring))).congr ?_) (ker_chain _ _ v0 p) fun k hk => ?_
  --> ⊢ (fun D => ((f D - f 0) / μ * g 0 - (g D - g 0) / μ * f 0) * c * (g 0 * (g D)⁻¹)) =ᶠ[𝓝 0] fun D => (v D - v 0) / (2 * v 0)
  · filter_upwards [hv, b.2.1.1.continuousAt.eventually_ne g0] with D hD _
    --> D : E;  hD : v D = f D / g D;  a✝ : g D ≠ 0
    --> ⊢ ((f D - f 0) / μ * g 0 - (g D - g 0) / μ * f 0) * c * (g 0 * (g D)⁻¹) = (v D - v 0) / (2 * v 0)
    rw [hD, hv.self_of_nhds, e]
    --> ⊢ ((f D - f 0) / (2 * (g 0 * f 0 * c)) * g 0 - (g D - g 0) / (2 * (g 0 * f 0 * c)) * f 0) * c * (g 0 * (g D)⁻¹) = (f D / g D - f 0 / g 0) / (2 * (f 0 / g 0))
    field
  --> k : ℕ;  hk : k ≤ 120
  --> ⊢ ↑big * (2 * v 0) ^ m * Sg.ker α (v 0) l (m + k) (v 0) * dp k (2 * v 0) ∈ ints ℂ
  · obtain ⟨w, hw⟩ := Nat.factorial_dvd_factorial hk
    --> w : ℕ;  hw : Nat.factorial 120 = k.factorial * w
    convert mul_mem (fall_mem hα (m + k) l) (natCast_mem _ w) using 1
    --> ⊢ ↑big * (2 * v 0) ^ m * Sg.ker α (v 0) l (m + k) (v 0) * dp k (2 * v 0) = 2 ^ (m + k) * fall α (m + k) l * ↑w
    rw [big_def, hw, ker_self, dp, inv_pow, Nat.cast_mul]
    --> ⊢ ↑k.factorial * ↑w * (2 * v 0) ^ m * (fall α (m + k) l * (v 0 ^ (m + k))⁻¹) * ((2 * v 0) ^ k * (↑k.factorial)⁻¹) = 2 ^ (m + k) * fall α (m + k) l * ↑w
    have : (k.factorial : ℂ) ≠ 0 := mod_cast k.factorial_ne_zero
    field

end Lead

def monos (ν : ℂ) : Submonoid (V × V → ℂ) where
  carrier := {m | ∃ e f : ℕ × ℕ × ℕ, m = fun D => mon e.1 e.2.1 e.2.2 (ν⁻¹ • D.1) * mon f.1 f.2.1 f.2.2 (ν⁻¹ • D.2)}
  one_mem' := ⟨0, 0, by simp [mon, Pi.one_def]⟩
  mul_mem' := fun ⟨a, b, e⟩ ⟨c, d, f⟩ => ⟨a + c, b + d, by ext; simp only [e, f, Pi.mul_apply, mon, Prod.fst_add, Prod.snd_add]; /-> x✝ : V × V  ⊢ (long) -/ ring⟩

theorem lead_co (h : μ ∈ ints ℂ) (n : μ ≠ 0) (k) : (Lead (monos (2 * μ)) μ fun D => co k D.1 / 2) ∧ Lead (monos (2 * μ)) μ fun D => co k D.2 / 2 := by
  have a (u : V × V →L[ℂ] V) (m : (fun D => (2 * μ)⁻¹ * co k (u D)) ∈ monos (2 * μ)) : Lead (monos (2 * μ)) μ fun D => co k (u D) / 2 :=
    have s := Ser.mem (analyticAt_const.fun_mul ((co_analytic _ _).fun_comp (u.analyticAt _))) m
    have z : co k 0 = 0 := by simp [co]
    ⟨by simp [z], (s.mul (.const h)).ext fun _ => by field, s.ext fun _ => by simp [z, field]⟩
  obtain ⟨e, he⟩ : ∃ e : ℕ × ℕ × ℕ, ∀ (z : ℂ) D, mon e.1 e.2.1 e.2.2 (z • D) = z * co k D :=
    ⟨if k = 0 then (1, 0, 0) else if k = 1 then (0, 1, 0) else (0, 0, 1), by split_ifs <;> simp [mon, co, *]⟩
  exact ⟨a (.fst ..) ⟨e, 0, by simp only [he]; simp [mon]⟩, a (.snd ..) ⟨0, e, by simp only [he]; /-> ⊢ (fun D => (2 * μ)⁻¹ * co k ((ContinuousLinearMap.snd ℂ V V) D)) = fun D => mon 0.1 0.2.1 0.2.2 ((2 * μ)⁻¹ • D.1) * ((2 * μ)⁻¹ * co k D.2) -/ simp [mon]⟩⟩

theorem Ser.nest {N m m' x y f} (s : Ser (monos μ) f) (hN : N ≤ 60) (hx : HasMoments N m x) (hy : HasMoments N m' y)
    (hm : ∀ a b c, Dy 225 (m a b c)) (hm' : ∀ a b c, Dy 225 (m' a b c)) (h : μ ∈ ints ℂ) (n : μ ≠ 0) :
    Dy (225 * 2) (μ ^ (2 * N) * nest x y f) := by
  unfold Dy at *
  --> hm : ∀ (a b c : ℕ), 2 ^ 225 * m a b c ∈ ints ℂ;  hm' : ∀ (a b c : ℕ), 2 ^ 225 * m' a b c ∈ ints ℂ
  --> ⊢ 2 ^ (225 * 2) * (μ ^ (2 * N) * (Sg.nest x y) f) ∈ ints ℂ
  generalize 225 = k at hm hm' ⊢
  --> k : ℕ;  hm : ∀ (a b c : ℕ), 2 ^ k * m a b c ∈ ints ℂ;  hm' : ∀ (a b c : ℕ), 2 ^ k * m' a b c ∈ ints ℂ
  --> ⊢ 2 ^ (k * 2) * (μ ^ (2 * N) * (Sg.nest x y) f) ∈ ints ℂ
  have key {m x} (hx : HasMoments N m x) (hm : ∀ a b c, Dy k (m a b c)) (a b c) : 2 ^ k * μ ^ N * x (fun D => mon a b c (μ⁻¹ • D)) ∈ ints ℂ := by
    rw [lin_ext (g := fun D => mon a b c D * (μ ^ (a + b + c))⁻¹) fun D => by simp [mon]; ring, lin_mul']
    --> ⊢ 2 ^ k * μ ^ N * (x (mon a b c) * (μ ^ (a + b + c))⁻¹) ∈ ints ℂ
    obtain l | l := lt_or_ge N (a + b + c)
    --> l : N < a + b + c
    · simp [hx.1.cauchy.jet.mon (u := (·)) ⟨analyticAt_id, rfl⟩ l]
    --> l : a + b + c ≤ N
    · convert mul_mem (hm a b c) (pow_mem h (N - (a + b + c))) using 1
      --> ⊢ 2 ^ k * μ ^ N * (x (mon a b c) * (μ ^ (a + b + c))⁻¹) = 2 ^ k * m a b c * μ ^ (N - (a + b + c))
      rw [hx.2 a b c l, pow_sub₀ _ n l]
      --> ⊢ 2 ^ k * μ ^ N * (m a b c * (μ ^ (a + b + c))⁻¹) = 2 ^ k * m a b c * (μ ^ N * (μ ^ (a + b + c))⁻¹)
      ring
  convert s.2 ((2 ^ k * μ ^ N) ^ 2 • Sg.nest x y) ⟨fun f a M l o => by simp [(hx.1.nest hy.1).jet f a M (by omega) o], ?_⟩ using 1
  --> ⊢ 2 ^ (k * 2) * (μ ^ (2 * N) * (Sg.nest x y) f) = ((2 ^ k * μ ^ N) ^ 2 • Sg.nest x y) f
  · simp; /-> ⊢ 2 ^ (k * 2) * (μ ^ (2 * N) * (Sg.nest x y) f) = (2 ^ k * μ ^ N) ^ 2 * (Sg.nest x y) f -/ ring
  --> ⊢ ∀ m ∈ monos μ, AnalyticAt ℂ m 0 ∧ ((2 ^ k * μ ^ N) ^ 2 • Sg.nest x y) m ∈ ints ℂ
  rintro _ ⟨e, f, rfl⟩
  --> s : Ser (monos μ) f✝;  e f : ℕ × ℕ × ℕ
  --> ⊢ AnalyticAt ℂ (fun D => mon e.1 e.2.1 e.2.2 (μ⁻¹ • D.1) * mon f.1 f.2.1 f.2.2 (μ⁻¹ • D.2)) 0 ∧ (((2 ^ k * μ ^ N) ^ 2 • Sg.nest x y) fun D => mon e.1 e.2.1 e.2.2 (μ⁻¹ • D.1) * mon f.1 f.2.1 f.2.2 (μ⁻¹ • D.2)) ∈ ints ℂ
  refine ⟨ContDiffAt.analyticAt (by unfold mon; fun_prop), ?_⟩
  --> ⊢ (((2 ^ k * μ ^ N) ^ 2 • Sg.nest x y) fun D => mon e.1 e.2.1 e.2.2 (μ⁻¹ • D.1) * mon f.1 f.2.1 f.2.2 (μ⁻¹ • D.2)) ∈ ints ℂ
  simp only [LinearMap.smul_apply, nest_apply, lin_mul, lin_mul']
  --> ⊢ (2 ^ k * μ ^ N) ^ 2 • ((x fun D => mon e.1 e.2.1 e.2.2 (μ⁻¹ • D)) * y fun D => mon f.1 f.2.1 f.2.2 (μ⁻¹ • D)) ∈ ints ℂ
  rw [smul_eq_mul, sq, mul_mul_mul_comm _ _ (x _)]
  --> ⊢ (2 ^ k * μ ^ N * x …) * (2 ^ k * μ ^ N * …) ∈ ints ℂ
  exact mul_mem (key hx hm _ _ _) (key hy hm' _ _ _)

end G12.Sg
end
end

section -- G12.Defs
/-! The complex numbers, atoms and kernels that the program talks about. -/

noncomputable section
namespace G12.Sg
open Finset Filter Topology Complex ComplexConjugate Fp Numerics

theorem flat {M} [AddCommMonoid M] (m n) (f : ℕ → M) : ∑ i ∈ range (m * n), f i = ∑ k ∈ range n, ∑ u ∈ range m, f (m * k + u) := by
  induction n <;> simp [mul_add, sum_range_add, *]

def cx (f : ℕ → ℝ) : ℂ := ⟨f 0, f 1⟩
@[simp] theorem cx_re (f) : (cx f).re = f 0 := rfl
@[simp] theorem cx_im (f) : (cx f).im = f 1 := rfl
theorem cx_eq (f) : cx f = f 0 + f 1 * I := mk_eq_add_mul_I _ _
theorem cx_sum (n) (f : ℕ → ℕ → ℝ) : cx (fun r => ∑ i ∈ range n, f i r) = ∑ i ∈ range n, cx (f i) := by simp [Complex.ext_iff]

macro "parts" "[" l:Lean.Parser.Tactic.simpLemma,* "]" : tactic =>
  `(tactic| (apply Complex.ext <;> simp [sgMul, sgC, sgBar, $l,*] <;> try ring1))

def cj (c : ℕ) (z : ℂ) : ℂ := if c = 0 then z else conj z
def Fr (a i j : ℕ) : ℂ := cx (sgF a i j)
def mom (v c a b d : ℕ) : ℂ := cj c (cx (sgMoment v (4096 * a + 64 * b + d)))
def atom0 (v : ℕ) : Lin V := Classical.epsilon (HasMoments sgN (mom v 0))
def atom (v c : ℕ) : Lin V := if c = 0 then atom0 v else bar (atom0 v)
def Wv (b i c h : ℕ) : V := (cj c (cx (sgW b i (3 * h))), cj c (cx (sgW b i (3 * h + 1))), cj c (cx (sgW b i (3 * h + 2))))
def fac (i : ℕ) (U : V) : ℂ := if i = 0 then det U else if i = 1 then -U.2.2 else 1
def mult (w k : ℕ) (U U' : V) : ℂ := ∑ i ∈ range 3, ∑ j ∈ range 3, sgOmega w k i j * (fac i U * fac j U')

def member (b i c : ℕ) : Item := ⟨atom (sgPlace b i / 12) c, chart (Fr (2 * sgPlace b i + c)), fun k D =>
  mult (sgType b i) k (chart (Fr (2 * sgPlace b i + c)) D + Wv b i c 0) (chart (Fr (2 * sgPlace b i + c)) D + Wv b i c 1)⟩

def item (x : ℕ) : Item := member (sgBlk x) (sgIdx x) (sgCj x)
def Ux (x h : ℕ) (D : V) : V := chart (Fr (sgAtom x)) D + Wv (sgBlk x) (sgIdx x) (sgCj x) h

theorem item_S (x) : (item x).S = chart (Fr (sgAtom x)) := rfl
theorem item_m (x k) : (item x).m k = fun D => mult (sgType (sgBlk x) (sgIdx x)) k (Ux x 0 D) (Ux x 1 D) := rfl

theorem item_x (x) : (item x).x = atom (sgAtom x / 24) (sgAtom x % 2) := by
  have : sgCj x < 2 := Nat.mod_lt _ two_pos
  rw [sgAtom.spec]
  --> ⊢ (item x).x = atom ((2 * sgPlace (sgBlk x) (sgIdx x) + sgCj x) / 24) ((2 * sgPlace (sgBlk x) (sgIdx x) + sgCj x) % 2)
  apply congrArg₂ atom <;> omega

def Zc (y h : ℕ) : ℂ := cx (sgZ y h)
def ratio (y : ℕ) : ℂ := Zc y 0 / Zc y 1
def number (x : ℕ) : ℝ := sgInt x / 2 ^ sgEx (x / 4)
def deg (h : ℕ) : ℝ := h / 2 - 1

scoped notation:max "𝔟" n:max => sgBlk (sgL n)
scoped notation:max "𝔤" n:max => sgGram (sgBlk (sgL n))

section
variable (n c l : ℕ)

def eta : ℂ := cx (sgEta 𝔟 n (sgIdx (sgL n)) (sgIdx (sgR n)) c)
def alpha : ℝ := deg (sgDeg 𝔟 n (sgIdx (sgL n)) c)
def W (D : V × V) : V := (item (sgL n)).S D.1 + (item (sgR n)).S D.2
def slot (S : V) : ℂ := if c < 2 then schur S + eta n c else S.2.2
def v0 : ℂ := slot n c (W n 0)
def Yd (D : V × V) : ℂ := PY (mov (Fr (sgAtom (sgL n))) D.1) (mov (Fr (sgAtom (sgR n))) D.2) c

def val (D : V × V) : ℂ :=
  if c < 2 then if l = 0 then Yd n 3 D else Yd n 4 D + eta n c * Yd n 3 D else if l = 0 then if c = 2 then Yd n 0 D else -Yd n 2 D else Yd n 3 D

def Φ (m : ℕ) (S : V) : ℂ := ker (alpha n c) (v0 n c) l m (slot n c S) * if c < 2 then ker (-3 / 2 * 𝔤 n) (v0 n 2) 0 0 S.2.2 else 0 ^ m
def R : ℂ := (item (sgL n)).pair (item (sgR n)) (Φ n c l)
def Lambda : ℂ := Zc (sgAddr 2 n + c) 0 * Zc (sgAddr 2 n + c) 1 * Zc (sgAddr 2 n + 2) 0
def Den : ℂ := Zc (sgAddr 2 n + c) 0 ^ 16 * Lambda n c ^ (2 * sgN + 8 * 𝔤 n)
def rho : ℂ := cx (fun r => number (12 * n + 4 * c + 2 * l + r)) * Den n c
def Kr (d : ℕ) : ℂ := (rho n c 0 * fall (alpha n c) d 0 + rho n c 1 * fall (alpha n c) d 1) * ratio (sgAddr 2 n + c) ^ d

def unitF (t : ℂ) : ℂ := hank ((item (sgL n)).e t) ((item (sgR n)).e t) (symbol (fun d => Kr n 0 d + Kr n 1 d)
  (fun d => fall (deg (3 - 3 * 𝔤 n)) d 0 * ratio (sgAddr 2 n + 2) ^ d) (Kr n 2) (ratio (sgAddr 2 n + 2)) (ratio (sgAddr 2 n + 3)) t)

end

def total (f : ℕ → ℂ) : ℂ := ∑ n ∈ range sgUnits, (-1) ^ sgFlip 𝔟 n * f n

theorem F1_eq (s i j) : cx (sgF1 s i j) = cx (sgF0 (s / 4) i j) - if i < 2 then 4 * (s / (i + 1) % 2 : ℕ) * I * cx (sgF0 (s / 4) (i + 2) j) else 0 := by
  split_ifs with h <;> parts [sgF1, h]

theorem F2_eq (s i j) : cx (sgF2 s i j) = if sgKind (s / 4) = 0 then I * cx (sgF1 s (3 - i) j) else
    if i < 2 then 2 * cx (sgF1 s (1 - i) j) + I * (2 * cx (sgF1 s (2 + i) j) - cx (sgF1 s (3 - i) j)) else 2 * cx (sgF1 s (5 - i) j) := by
  unfold sgF2
  --> ⊢ (cx fun r => if sgKind (s / 4) = 0 then sgMul 0 1 (sgF1 s (3 - i) j 0) (sgF1 s (3 - i) j 1) r else if i < 2 then 2 * sgF1 s (1 - i) j r + sgMul 0 1 (2 * sgF1 s (2 + i) j 0 - sgF1 s (3 - i) j 0) (2 * sgF1 s (2 + i) j 1 - sgF1 s (3 - i) j 1) r else 2 * sgF1 s (5 - i) j r) = …
  split_ifs <;> parts []

theorem Fr_eq (a i j) : Fr a i j =
    cj (a % 2) (if a / 2 % 3 = 1 then cx (sgF2 (a / 2 / 3) i j) else if a / 2 % 3 = 2 ∧ i < 2 then 0 else cx (sgF1 (a / 2 / 3) i j)) := by
  unfold Fr sgF sgF3 cj
  --> ⊢ (cx fun r => sgBar (a % 2) (if a / 2 % 3 = 1 then sgF2 (a / 2 / 3) i j r else if a / 2 % 3 = 2 ∧ i < 2 then 0 else sgF1 (a / 2 / 3) i j r) r) = if a % 2 = 0 then if a / 2 % 3 = 1 then cx (sgF2 (a / 2 / 3) i j) else … else (starRingEnd ℂ) (if a / 2 % 3 = 1 then cx (sgF2 (a / 2 / 3) i j) else if a / 2 % 3 = 2 ∧ i < 2 then 0 else cx (sgF1 (a / 2 / 3) i j))
  generalize a % 2 = c
  --> c : ℕ  ⊢ (cx fun r => sgBar c … r) = if c = 0 then … else …
  cases c <;> split_ifs <;> first | contradiction | parts []

theorem Fr_mem (a i j) : Fr a i j ∈ ints ℂ := by
  have h0 v i j : cx (sgF0 v i j) ∈ ints ℂ := by simp [cx_eq, sgF0]; /-> ⊢ ↑(sgFrame v i j 0) - 32768 + (↑(sgFrame v i j 1) - 32768) * I ∈ ints ℂ -/ apply_rules [add_mem, mul_mem, sub_mem, I_mem, natCast_mem]
  have h1 s i j : cx (sgF1 s i j) ∈ ints ℂ := F1_eq s i j ▸ sub_mem (h0 _ _ _)
    (ite_mem.2 ⟨fun _ => mul_mem (mul_mem (mul_mem (ofNat_mem _ 4) (natCast_mem _ _)) I_mem) (h0 _ _ _), fun _ => zero_mem _⟩)
  have h3 s i j := mul_mem (ofNat_mem _ 2) (h1 s i j)
  --> h3 : ∀ (s i j : ℕ), OfNat.ofNat 2 * cx (sgF1 s i j) ∈ ints ℂ
  have h2 s : cx (sgF2 s i j) ∈ ints ℂ := by
    rw [F2_eq]
    --> ⊢ (if sgKind (s / 4) = 0 then I * cx (sgF1 s (3 - i) j) else if i < 2 then 2 * cx (sgF1 s (1 - i) j) + I * (2 * cx (sgF1 s (2 + i) j) - cx (sgF1 s (3 - i) j)) else 2 * cx (sgF1 s (5 - i) j)) ∈ ints ℂ
    split_ifs
    --> h✝ : sgKind (s / 4) = 0  ⊢ I * cx (sgF1 s (3 - i) j) ∈ ints ℂ
    exacts [mul_mem I_mem (h1 _ _ _), add_mem (h3 _ _ _) (mul_mem I_mem (sub_mem (h3 _ _ _) (h1 _ _ _))), h3 _ _ _]
  rw [Fr_eq, cj]
  --> ⊢ (if a % 2 = 0 then if a / 2 % 3 = 1 then cx (sgF2 (a / 2 / 3) i j) else if a / 2 % 3 = 2 ∧ i < 2 then 0 else cx (sgF1 (a / 2 / 3) i j) else (starRingEnd ℂ) (if a / 2 % 3 = 1 then cx (sgF2 (a / 2 / 3) i j) else if a / 2 % 3 = 2 ∧ i < 2 then 0 else cx (sgF1 (a / 2 / 3) i j))) ∈ ints ℂ
  split_ifs <;> simp [h1, h2, conj_mem]

theorem ofNat_mem' (n : ℕ) [n.AtLeastTwo] : (ofNat(n) : ℂ) ∈ ints ℂ := ofNat_mem _ n

macro "whole" : tactic => `(tactic| repeat' with_reducible first
  | exact I_mem | exact natCast_mem _ _ | exact ofNat_mem' _ | exact one_mem _ | exact zero_mem _
  | apply add_mem | apply sub_mem | apply mul_mem | apply neg_mem | apply pow_mem | refine sum_mem fun _ _ => ?_)

theorem Dy.cx {k} {f : ℕ → ℝ} (h : ∀ r < 2, Dy k (f r)) : Dy k (cx f) := cx_eq f ▸ (h 0 two_pos).add ((h 1 one_lt_two).mul (.of I_mem 0))

theorem Dy.cj {k z} (h : Dy k z) (c) : Dy k (cj c z) := by
  unfold Sg.cj
  --> ⊢ Dy k (if c = 0 then z else (starRingEnd ℂ) z)
  split
  --> h✝ : c = 0  ⊢ Dy k z
  exacts [h, by simpa [Dy, conj_ofNat] using conj_mem h]

theorem mom_dy (v c a b d) : Dy 225 (mom v c a b d) := by
  refine .cj (.cx fun r _ => ?_) _
  --> r : ℕ;  x✝ : r < 2  ⊢ Dy 225 ↑(sgMoment v (4096 * a + 64 * b + d) r)
  simp only [sgMoment.spec, sgTwo.spec]
  push_cast
  exact .div (by whole) _

theorem Dy.word {z} (h : z ∈ ints ℂ) : Dy 16 (z / 65536) := by convert Dy.div h 16; /-> ⊢ 65536 = 2 ^ 16 -/ norm_num

theorem Zc_dy (y h) : Dy 16 (Zc y h) := .cx fun r _ => by rw [sgZ.spec]; push_cast; /-> ⊢ Dy 16 ((↑(sgWord y h r) - 4611686018427387904) / 65536) -/ exact .word (by whole)

theorem number_dy (x) : Dy (sgEx (x / 4)) (number x) := by rw [number, sgInt.spec]; push_cast; /-> ⊢ Dy (sgEx (x / 4)) ((∑ x_1 ∈ range (sgLen (x / 4)), (↑(sgDig x x_1) - 1152921504606846976) * 1152921504606846976 ^ x_1) / 2 ^ sgEx (x / 4)) -/ exact .div (by whole) _

theorem eta_eq (n c) : eta n c = if 𝔟 n < sgNodes then cx (sgShift 𝔟 n (sgIdx (sgL n))) + cj 1 (cx (sgShift 𝔟 n (sgIdx (sgR n))))
    else (2 * (sgIdx (sgL n) % 3 : ℕ) - 4 * c) * I := by
  split_ifs with h <;> parts [eta, sgEta, h, cj]

theorem shift_eq (b i) : cx (sgShift b i) = if i < 2 * sgCnt b then (sgEnd b i 0 + (524288 - sgEnd b i 1) * I) / 65536 else 0 := by
  split_ifs with h <;> parts [sgShift, h]

theorem shift_re (b i) : 0 ≤ sgShift b i 0 := by simp only [sgShift, sgC, if_true]; /-> ⊢ 0 ≤ if i < 2 * sgCnt b then ↑(sgEnd b i 0) / 65536 else 0 -/ positivity

theorem eta_re (n c) : 0 ≤ (eta n c).re := by rw [eta_eq]; /-> ⊢ 0 ≤ (if 𝔟 n < sgNodes then cx (sgShift (𝔟 n) (sgIdx (sgL n))) + cj 1 (cx (sgShift (𝔟 n) (sgIdx (sgR n)))) else (2 * ↑(sgIdx (sgL n) % 3) - 4 * ↑c) * I).re -/ split <;> simp [cj, add_nonneg, shift_re]

theorem eta_dy (n c) : Dy 16 (eta n c) := by
  have h b i : Dy 16 (cx (sgShift b i)) := by rw [shift_eq]; split; /-> h✝ : i < 2 * sgCnt b  ⊢ Dy 16 ((↑(sgEnd b i 0) + (524288 - ↑(sgEnd b i 1)) * I) / 65536) -/ exacts [.word (by whole), .of (by whole) _]
  rw [eta_eq]
  --> ⊢ Dy 16 (if 𝔟 n < sgNodes then cx (sgShift (𝔟 n) (sgIdx (sgL n))) + cj 1 (cx (sgShift (𝔟 n) (sgIdx (sgR n)))) else (2 * ↑(sgIdx (sgL n) % 3) - 4 * ↑c) * I)
  split
  --> h✝ : 𝔟 n < sgNodes
  --> ⊢ Dy 16 (cx (sgShift (𝔟 n) (sgIdx (sgL n))) + cj 1 (cx (sgShift (𝔟 n) (sgIdx (sgR n)))))
  exacts [(h _ _).add ((h _ _).cj _), .of (by whole) _]

theorem mom_le (v a b c) : ‖mom v 0 a b c‖ ≤ 2 ^ 27 := by
  have h a b : |sgTwo a b| ≤ 2 ^ 123 := by
    have k (a : ℕ) : ((a % 4611686018427387904 : ℕ) : ℝ) + 1 ≤ 4611686018427387904 := mod_cast Nat.mod_lt _ (by simp)
    have l (a : ℕ) := (a % 4611686018427387904).cast_nonneg (α := ℝ)
    --> l : ∀ (a : ℕ), 0 ≤ ↑(a % 4611686018427387904)
    rw [sgTwo.spec, abs_le]
    --> ⊢ -2 ^ 123 ≤ (↑(a % 4611686018427387904) - 2305843009213693952) * 4611686018427387904 + ↑(b % 4611686018427387904) ∧ (↑(a % 4611686018427387904) - 2305843009213693952) * 4611686018427387904 + ↑(b % 4611686018427387904) ≤ 2 ^ 123
    constructor <;> linarith [k a, k b, l a, l b]
  have k x r : |sgMoment v x r| ≤ 2 ^ 26 := by
    grw [sgMoment.spec, abs_div, abs_sum_le_sum_abs, sum_le_card_nsmul _ _ (2 ^ 123 * 2 ^ 123) fun _ _ => by grw [abs_mul, h, h]]
    --> ⊢ #(range 32) • (2 ^ 123 * 2 ^ 123) / |2 ^ 225| ≤ 2 ^ 26
    norm_num
  grw [mom, cj, if_pos rfl, norm_le_abs_re_add_abs_im, cx_re, cx_im, k, k]
  --> ⊢ 2 ^ 26 + 2 ^ 26 ≤ 2 ^ 27
  norm_num

theorem chart_zero {a} (h : a / 2 % 3 = 2) : chart (Fr a) = 0 := by
  have e j : Fr a 0 j = 0 ∧ Fr a 1 j = 0 := by simp [Fr_eq, h, cj]
  ext1
  --> x✝ : V  ⊢ chart (Fr a) x✝ = 0 x✝
  simp [chart, frac, Pl, minor, mov, e]

theorem lin_pos {S} (h : S ∈ Ω) (t : ℝ) : 0 < (lin t S).re := by
  refine pos_of_mul_pos_left ((add_pos_of_pos_of_nonneg h.2 (sq_nonneg (S.2.1.re + t * S.2.2.re))).trans_eq ?_) h.1.le
  --> ⊢ detRe S + (S.2.1.re + t * S.2.2.re) ^ 2 = (lin (↑t) S).re * S.2.2.re
  simp [lin, detRe, sq]
  --> ⊢ S.1.re * S.2.2.re - S.2.1.re * S.2.1.re + (S.2.1.re + t * S.2.2.re) * (S.2.1.re + t * S.2.2.re) = (S.1.re + 2 * S.2.1.re * t + S.2.2.re * (t * t)) * S.2.2.re
  ring

theorem add_Ω {S T} (h : S ∈ Ω) (k : T ∈ Ω) : S + T ∈ Ω := add_mem_Ω h (by simpa [lin] using (lin_pos k 0).le) k.1.le k.2.le
theorem shift_Ω {S} {z : ℂ} (h : S ∈ Ω) (k : 0 ≤ z.re) : S + (z, 0, 0) ∈ Ω := add_mem_Ω h k le_rfl (by simp [detRe])

theorem slot_re (n c) {S} (h : S ∈ Ω) : 0 < (slot n c S).re := by
  unfold slot
  --> ⊢ 0 < (if c < 2 then schur S + eta n c else S.2.2).re
  split
  --> h✝ : c < 2  ⊢ 0 < (schur S + eta n c).re
  exacts [add_pos_of_pos_of_nonneg (schur_pos h) (eta_re n c), h.1]

theorem minor_cx (a i k) : cx (sgMinor a i k) = minor (Fr a) i k := by parts [sgMinor, sgFF, minor, Fr]
theorem Pl_cx (a k) : Pl (Fr a) k = cx (sgPl a k) := (minor_cx _ _ _).symm
theorem herm_cx (a j l) : herm (Fr a) j l = cx (sgHerm a j l) := by parts [herm, sgHerm, sgFF, Fr]
theorem QQ_cx (a k) : QQ (Fr a) k = cx (sgQQ a k) := by parts [QQ, sgQQ, sgFF, Fr]

theorem geo_cx (a h) {k} (l : k < 7) : geo (Fr a) k h = cx (sgGeo a k h) := by
  simp only [geo, Pl_cx, herm_cx, QQ_cx, show Fr a 2 0 * Fr a 2 0 = cx (sgFF a 2 0 2 0 1) by parts [sgFF, Fr],
    show Fr a 2 0 * conj (Fr a 2 1) = cx (sgFF a 2 0 2 1 (-1)) by parts [sgFF, Fr]]
  --> ⊢ (if h = 0 then [-Fr a 2 1, cx (sgFF a 2 0 2 1 (-1)), cx (sgQQ a 2), cx (sgFF a 2 0 2 0 1) * (starRingEnd ℂ) (cx (sgPl a 0)), -cx (sgQQ a 3), cx (sgFF a 2 0 2 0 1), -cx (sgHerm a 0 0)] else [Fr a 2 0, cx (sgQQ a 2), 2 * cx (sgFF a 2 0 2 0 1), 2 * (cx (sgQQ a 2) * cx (sgPl a 0)), cx (sgQQ a 2), cx (sgPl a 0), 2 * cx (sgFF a 2 0 2 0 1)]).getD k 0 = cx (sgGeo a k h)
  by_cases e : h = 0 <;> interval_cases k <;> parts [sgGeo, e, Fr]

theorem Yd_cx (n k) : Yd n k 0 = cx (sgY n k) := by
  unfold Yd PY sgY
  split_ifs <;> parts [Pl_cx, sgPP]

theorem norm_Zc (y h) : sgNorm y h = ‖Zc y h‖ ^ 2 := by rw [Complex.sq_norm]; /-> ⊢ sgNorm y h = normSq (Zc y h) -/ simp [sgNorm, Zc, normSq, sq]

theorem ratio_le {y} {C : ℝ} (p : 0 ≤ C) (h : sgNorm y 0 ≤ C ^ 2 * sgNorm y 1) : ‖ratio y‖ ≤ C := by
  rw [norm_Zc, norm_Zc, ← mul_pow] at h
  --> h : ‖Zc y 0‖ ^ 2 ≤ (C * ‖Zc y 1‖) ^ 2
  exact (norm_div _ _).trans_le (div_le_of_le_mul₀ (norm_nonneg _) p (le_of_sq_le_sq h (by positivity)))

@[fun_prop] theorem fac_analytic (i U) : AnalyticAt ℂ (fac i) U := ContDiffAt.analyticAt (by unfold fac det; /-> ⊢ ContDiffAt ℂ ⊤ (fun U => if i = 0 then U.1 * U.2.2 - U.2.1 ^ 2 else if i = 1 then -U.2.2 else 1) U -/ split_ifs <;> fun_prop)

variable (h : Facts) {a x n c : ℕ}
include h

theorem atom_has (v c) : HasMoments sgN (mom v c) (atom v c) := by
  have := Classical.epsilon_spec (exists_atom h.sg_sizes.1 (mom_le v))
  --> this : HasMoments sgN (mom v 0) (Classical.epsilon (HasMoments sgN (mom v 0)))
  cases c
  --> ⊢ HasMoments sgN (mom v 0) (atom v 0)
  exacts [this, this.bar]

theorem frame (l : a < 24 * sgNodes) : Frame (Fr a) := by
  have := all2.1 (h.sg_frames a l)
  --> this : (sgMinor a 2 0 0 = sgMinor a 1 3 0 ∧ sgHerm a 0 1 0 = 0 ∧ sgHerm a 1 1 0 = sgHerm a 0 0 0 ∧ sgQQ a 3 1 = 0 ∧ (a / 2 % 3 = 2 ∨ 0 < sgHerm a 0 0 0)) ∧ sgMinor a 2 0 1 = sgMinor a 1 3 1 ∧ sgHerm a 0 1 1 = 0 ∧ sgHerm a 1 1 1 = sgHerm a 0 0 1 ∧ sgQQ a 3 1 = 0 ∧ (a / 2 % 3 = 2 ∨ 0 < sgHerm a 0 0 0)
  constructor <;> parts [← minor_cx, herm_cx, QQ_cx, this]

theorem chart_mem (l : a < 24 * sgNodes) (n : a / 2 % 3 ≠ 2) {D} (hD : ‖D‖ < 1) : Pl (mov (Fr a) D) 0 ≠ 0 ∧ chart (Fr a) D ∈ Ω :=
  (frame h l).mem (by simpa [herm_cx, n] using (h.sg_frames a l 0 two_pos).2.2.2.2) hD

theorem chart_an (l : a < 24 * sgNodes) {D} (hD : ‖D‖ < 1) : AnalyticAt ℂ (chart (Fr a)) D ∧ ∀ S ∈ Ω, S + chart (Fr a) D ∈ Ω := by
  by_cases e : a / 2 % 3 = 2
  --> e : a / 2 % 3 = 2
  · simp [chart_zero e, Pi.zero_def, analyticAt_const]
  --> e : ¬a / 2 % 3 = 2
  · exact (chart_mem h l e hD).imp chart_analytic fun a _ b => add_Ω b a

theorem item_ok (l : x < sgItems) : (item x).Ok sgN :=
  have a := (chart_an h (h.sg_items x l).1 (D := 0) (by simp)).1
  ⟨h.sg_sizes.1, (atom_has h _ _).1, a, fun k => by simp only [item_m, mult, Ux]; /-> ⊢ AnalyticAt ℂ (fun D => ∑ i ∈ range 3, ∑ j ∈ range 3, ↑(sgOmega (sgType (sgBlk x) (sgIdx x)) k i j) * (fac i (chart (Fr (sgAtom x)) D + Wv (sgBlk x) (sgIdx x) (sgCj x) 0) * fac j (chart (Fr (sgAtom x)) D + Wv (sgBlk x) (sgIdx x) (sgCj x) 1))) 0 -/ fun_prop⟩

theorem bridge (w) (l : x < sgRows w) (k j) (b : w < 3 ∧ k < 8 - 2 ^ w ∧ j < 2) : Zc (sgAddr w x + k) j = cx (sgVal w x k j) ∧ Zc (sgAddr w x + k) 1 ≠ 0 :=
  have ⟨a, b⟩ := all2.1 (h.sg_bridge w b.1 x l k b.2.1 j b.2.2)
  ⟨by parts [Zc, a.1, b.1], by simpa [Zc, Complex.ext_iff, imp_iff_not_or] using a.2⟩

theorem bridge0 (l : x < sgItems) (k) (b : k < 7) : ratio (7 * sgBase x + k) = par (Fr (sgAtom x)) k ∧ geo (Fr (sgAtom x)) k 1 ≠ 0 := by
  have := all2.1 fun j c => bridge h 0 l k j (by omega)
  --> this : (Zc (sgAddr 0 x + k) 0 = cx (sgVal 0 x k 0) ∧ Zc (sgAddr 0 x + k) 1 ≠ 0) ∧ Zc (sgAddr 0 x + k) 1 = cx (sgVal 0 x k 1) ∧ Zc (sgAddr 0 x + k) 1 ≠ 0
  unfold sgVal sgAddr at this
  simp only [if_true, ← geo_cx _ _ b] at this
  --> this : (Zc (7 * sgBase x + k) 0 = geo (Fr (sgAtom x)) k 0 ∧ Zc (7 * sgBase x + k) 1 ≠ 0) ∧ Zc (7 * sgBase x + k) 1 = geo (Fr (sgAtom x)) k 1 ∧ Zc (7 * sgBase x + k) 1 ≠ 0
  simp [ratio, par, ← this.1.1, ← this.2.1, this.1.2]

theorem Pl_ne (l : x < sgItems) : Pl (Fr (sgAtom x)) 0 ≠ 0 := (bridge0 h l 5 (by simp)).2

theorem bridge1 (l : x < sgItems) {j} (b : j < 2) (k) (c : k < 3) :
    Zc (sgAddr 1 x + 3 * j + k) 1 = Pl (Fr (sgAtom x)) 0 ∧ ratio (sgAddr 1 x + 3 * j + k) = co k (Ux x j 0) := by
  simp only [ratio, add_assoc, all2.1 fun i _ => (bridge h 1 l (3 * j + k) i (by omega)).1]
  --> ⊢ cx (sgVal 1 x (3 * j + k) 1) = Pl (Fr (sgAtom x)) 0 ∧ cx (sgVal 1 x (3 * j + k) 0) / cx (sgVal 1 x (3 * j + k) 1) = co k (Ux x j 0)
  have e1 k : cx (sgVal 1 x k 1) = Pl (Fr (sgAtom x)) 0 := by parts [sgVal, Pl_cx]
  have e2 k : cx (sgVal 1 x k 0) = Pl (Fr (sgAtom x)) (k % 3 + 1) + Pl (Fr (sgAtom x)) 0 * cj (sgCj x) (cx (sgW (sgBlk x) (sgIdx x) k)) := by
    by_cases e : sgCj x = 0 <;> parts [sgVal, Pl_cx, cj, e]
  refine ⟨e1 _, ?_⟩
  --> ⊢ cx (sgVal 1 x (3 * j + k) 0) / cx (sgVal 1 x (3 * j + k) 1) = co k (Ux x j 0)
  rw [e1, e2, add_div, mul_div_cancel_left₀ _ (Pl_ne h l), Nat.mul_add_mod]
  --> ⊢ Pl (Fr (sgAtom x)) (k % 3 + 1) / Pl (Fr (sgAtom x)) 0 + cj (sgCj x) (cx (sgW (sgBlk x) (sgIdx x) (3 * j + k))) = co k (Ux x j 0)
  rw [Ux, chart, mov_zero]
  --> ⊢ … = co k (frac (Fr (sgAtom x)) + Wv (sgBlk x) (sgIdx x) (sgCj x) j)
  interval_cases k <;> rfl

variable (l : n < sgUnits)
include l

theorem bridge2 (j) (b : c < 4 ∧ j < 2) : Zc (sgAddr 2 n + c) j = val n c j 0 := by
  rw [(bridge h 2 l c j (by omega)).1, val]
  --> ⊢ cx (sgVal 2 n c j) = if c < 2 then if j = 0 then Yd n 3 0 else Yd n 4 0 + eta n c * Yd n 3 0 else if j = 0 then if c = 2 then Yd n 0 0 else -Yd n 2 0 else Yd n 3 0
  unfold sgVal
  simp only [Nat.reduceEqDiff, if_false, Yd_cx]
  split_ifs <;> parts [eta]

theorem W_mem {D} (hD : ‖D‖ < 1) : AnalyticAt ℂ (W n) D ∧ W n D ∈ Ω :=
  have ⟨a, b, _, _, _, c, _⟩ := h.sg_units n l
  have ⟨p, q⟩ := max_lt_iff.1 hD
  have b := chart_an h (h.sg_items _ b).1 q
  ⟨((chart_an h (h.sg_items _ a).1 p).1.comp analyticAt_fst).add (b.1.comp analyticAt_snd), b.2 _ (chart_mem h (h.sg_items _ a).1 c p).2⟩

theorem slot_pos (c) : Pos fun D => slot n c (W n D) := fun D hD => by
  --> ⊢ AnalyticAt ℂ (fun D => slot n c (W n D)) D ∧ 0 < ((fun D => slot n c (W n D)) D).re
  have ⟨a, b⟩ := W_mem h l hD
  --> a : AnalyticAt ℂ (W n) D;  b : W n D ∈ Ω
  refine ⟨.fun_comp ?_ a, slot_re n c b⟩
  --> ⊢ AnalyticAt ℂ (slot n c) (W n D)
  unfold slot
  --> ⊢ AnalyticAt ℂ (fun S => if c < 2 then schur S + eta n c else S.2.2) (W n D)
  split_ifs
  --> h✝ : c < 2  ⊢ AnalyticAt ℂ (fun S => schur S + eta n c) (W n D)
  exacts [(schur_analytic (ne_zero_of_re_pos b.1)).add analyticAt_const, co_analytic 2 _]

theorem v0_pos (c) : 0 < (v0 n c).re := (slot_pos h l c 0 (by simp)).2

theorem slot_eq : ∀ᶠ D in 𝓝 0, (∀ c < 3, slot n c (W n D) = val n c 1 D / val n c 0 D) ∧ -(W n D).2.1 / (W n D).2.2 = val n 3 0 D / val n 3 1 D := by
  have ⟨a, b, _⟩ := h.sg_units n l
  --> a : sgL n < sgItems;  b : sgR n < sgItems
  --> right✝ : sgBlk (sgR n) = 𝔟 n ∧ sgCj (sgL n) = 0 ∧ sgCj (sgR n) = sgGram 𝔟 n ∧ sgAtom (sgL n) / 2 % 3 ≠ 2 ∧ sgPos (𝔟 n) (sgIdx (sgL n)) (sgIdx (sgR n)) = n
  filter_upwards [(Pl_near (Pl_ne h a)).prod_nhds (Pl_near (Pl_ne h b)), Metric.ball_mem_nhds _ one_pos] with D ⟨p, q⟩ hD
  --> D : V × V;  p : Pl (mov (Fr (sgAtom (sgL n))) D.1) 0 ≠ 0
  --> q : Pl (mov (Fr (sgAtom (sgR n))) D.2) 0 ≠ 0;  hD : D ∈ Metric.ball 0 1
  have e : Yd n 2 D = (W n D).2.1 * Yd n 0 D ∧ Yd n 3 D = (W n D).2.2 * Yd n 0 D ∧ Yd n 4 D = det (W n D) * Yd n 0 D :=
    ((frame h (h.sg_items _ a).1).is p).add ((frame h (h.sg_items _ b).1).is q)
  have : Yd n 0 D ≠ 0 := by simp [Yd, PY, p, q]
  have := ne_zero_of_re_pos (W_mem h l (mem_ball_zero_iff.1 hD)).2.1
  --> this : (W n D).2.2 ≠ 0
  refine ⟨fun c _ => ?_, by simp [val, e, field]⟩
  --> c : ℕ;  x✝ : c < 3  ⊢ slot n c (W n D) = val n c 1 D / val n c 0 D
  obtain k | k : c < 2 ∨ c = 2 := by omega
  all_goals simp [slot, val, e, k, schur, det, field]

theorem ratio_v0 (b : c < 3) : ratio (sgAddr 2 n + c) = (v0 n c)⁻¹ := by
  rw [v0, (slot_eq h l).self_of_nhds.1 c b, ratio, bridge2 h l, bridge2 h l, inv_div] <;> omega

theorem v0_le (b : c < 3) : ‖(v0 n c)⁻¹‖ ≤ 2 ^ 30 := ratio_v0 h l b ▸ ratio_le (by simp) (by linarith [h.sg_far n l c b])

end G12.Sg
end
end

section -- G12.Unit
/-! The constant term of a unit, its size and its denominator. -/

noncomputable section
namespace G12.Sg
open Finset Filter Topology Complex ComplexConjugate Fp Numerics

theorem Item.pair_sum (X Y : Item) (n) (f : ℕ → ℕ → V → ℂ) :
    ∑ i ∈ range n, X.pair Y (f i) = X.pair Y fun m S => ∑ i ∈ range n, f i m S := by
  simp only [pair, mul_sum, lin_sum]
  --> ⊢ (∑ i ∈ range n, ∑ k ∈ range 4, ∑ l ∈ range 4, (nest X.x Y.x) fun D => X.m k D.1 * Y.m l D.2 * f i (k + l) (X.S D.1 + Y.S D.2)) = ∑ x ∈ range 4, ∑ x_1 ∈ range 4, ∑ i ∈ range n, (nest X.x Y.x) fun D => X.m x D.1 * Y.m x_1 D.2 * f i (x + x_1) (X.S D.1 + Y.S D.2)
  exact sum_comm_cycle.symm

theorem Item.pair_mul (X Y : Item) (c f) : c * X.pair Y f = X.pair Y fun m S => c * f m S := by
  simp only [pair, mul_sum, mul_left_comm _ c, lin_mul]

theorem fac_le {U : V → V} (h : ∀ D, ‖D‖ < 1 → AnalyticAt ℂ U D ∧ U D ∈ Ω) (k : ∀ k < 3, ‖co k (U 0)‖ ≤ 2 ^ 15) {D} (hD : ‖D‖ ≤ 7 / 8) (i) :
    ‖fac i (U D)‖ ≤ 2 ^ 45 := by
  have a (t : ℝ) (l : ‖t‖ ≤ 1) : ‖lin t (U D)‖ ≤ 2 ^ 21 := by
    grw [Pos.le (f := fun D => lin t (U D)) (fun D hD => (h D hD).imp (.fun_comp (ContDiffAt.analyticAt (by unfold lin; fun_prop))) (lin_pos · t)) hD,
      show lin t (U 0) = co 0 (U 0) + 2 * co 1 (U 0) * t + co 2 (U 0) * t ^ 2 from rfl, norm_add₃_le]
    --> ⊢ 15 * (‖co 0 (U 0)‖ + ‖2 * co 1 (U 0) * ↑t‖ + ‖co 2 (U 0) * ↑t ^ 2‖) ≤ 2 ^ 21
    simp only [norm_mul, norm_pow, norm_real]
    --> ⊢ 15 * (‖co 0 (U 0)‖ + ‖2‖ * ‖co 1 (U 0)‖ * ‖t‖ + ‖co 2 (U 0)‖ * ‖t‖ ^ 2) ≤ 2 ^ 21
    grw [k, k, k, l] <;> norm_num
  have b : ‖(U D).2.2‖ ≤ 15 * 2 ^ 15 :=
    (Pos.le (f := fun D => co 2 (U D)) (fun D hD => (h D hD).imp (co_analytic _ _).comp (·.1)) hD).trans (by grw [k]; /-> ⊢ 2 < 3 -/ simp)
  have c : ‖(U D).1‖ ≤ 2 ^ 21 := by simpa [lin] using a 0
  have d : ‖(U D).2.1‖ ≤ 2 ^ 22 := by
    grw [show (U D).2.1 = (lin (1 : ℝ) (U D) - (U D).1 - (U D).2.2) / 2 by simp [lin]; ring, norm_div, norm_sub_le, norm_sub_le, a, b, c] <;> norm_num
  unfold fac det
  --> ⊢ ‖if i = 0 then (U D).1 * (U D).2.2 - (U D).2.1 ^ 2 else if i = 1 then -(U D).2.2 else 1‖ ≤ 2 ^ 45
  split_ifs
  --> h✝ : i = 0  ⊢ ‖(U D).1 * (U D).2.2 - (U D).2.1 ^ 2‖ ≤ 2 ^ 45
  · grw [norm_sub_le, norm_mul, norm_pow, b, c, d]; /-> ⊢ 2 ^ 21 * (15 * 2 ^ 15) + (2 ^ 22) ^ 2 ≤ 2 ^ 45 -/ norm_num
  --> h✝¹ : ¬i = 0;  h✝ : i = 1  ⊢ ‖-(U D).2.2‖ ≤ 2 ^ 45
  · grw [norm_neg, b]; /-> ⊢ 15 * 2 ^ 15 ≤ 2 ^ 45 -/ norm_num
  --> h✝¹ : ¬i = 0;  h✝ : ¬i = 1  ⊢ ‖1‖ ≤ 2 ^ 45
  · norm_num

theorem mult_main {b} (h : ¬b < sgNodes) (i k U U') : mult (sgType b i) k U U' = 0 ^ k := by
  cases k <;> simp [mult, sgType, h, sgOmega, sum_range_succ, fac]

def Bv (v : ℕ) : V := (cx (sgB v 0), cx (sgB v 1), cx (sgB v 2))

theorem Wv_eq {b} (h : b < sgNodes) (i) : Wv b i 0 0 = (cx (sgShift b i), 0, 0) + Bv b ∧ Wv b i 0 1 = (cx (sgShift b i), 0, 0) + lift (Bv b) := by
  constructor <;> ext <;> parts [Wv, cj, sgW, h, Bv, lift]

theorem lift_Ω {B} (h : B ∈ Ω) : lift B ∈ Ω := add_Ω (T := (B.1.re, B.2.1.re, B.2.2.re)) h h

variable (h : Facts) {x n c : ℕ}
include h

theorem Bv_mem (l : x < sgNodes) : Bv x ∈ Ω := h.sg_inside x l

theorem mult_le (l : x < sgItems) {D} (hD : ‖D‖ ≤ 7 / 8) (k) : ‖(item x).m k D‖ ≤ sgGram (sgBlk x) ^ k * (2 ^ 100) ^ sgGram (sgBlk x) := by
  rw [item_m, sgGram]
  --> ⊢ ‖(fun D => mult (sgType (sgBlk x) (sgIdx x)) k (Ux x 0 D) (Ux x 1 D)) D‖ ≤ ↑(if sgBlk x < sgNodes then 1 else 0) ^ k * (2 ^ 100) ^ if sgBlk x < sgNodes then 1 else 0
  split_ifs with e
  swap
  --> e : ¬sgBlk x < sgNodes
  --> ⊢ ‖(fun D => mult (sgType (sgBlk x) (sgIdx x)) k (Ux x 0 D) (Ux x 1 D)) D‖ ≤ ↑0 ^ k * (2 ^ 100) ^ 0
  · simp [mult_main e]
  --> e : sgBlk x < sgNodes
  --> ⊢ ‖(fun D => mult (sgType (sgBlk x) (sgIdx x)) k (Ux x 0 D) (Ux x 1 D)) D‖ ≤ ↑1 ^ k * (2 ^ 100) ^ 1
  have a j (b : j < 2) := fac_le (U := Ux x j) (fun D hD => (chart_mem h (h.sg_items x l).1 ?_ hD).imp
    (fun a => (chart_analytic a).add analyticAt_const) fun a => add_Ω a ?_) (fun k c => (bridge1 h l b k c).2 ▸ ratio_le (by simp) ?_) hD
  --> a : ∀ j < 2, ∀ (i : ℕ), ‖fac i (Ux x j D)‖ ≤ 2 ^ 45
  · have b w i j : sgOmega w k i j ≤ 2 := by unfold sgOmega; /-> ⊢ (if w = 0 then if k = 0 ∧ i = 2 ∧ j = 2 then 1 else 0 else if w = 1 then if k = 3 ∧ i = 0 ∧ j = 0 then 1 else 0 else if i < 2 ∧ j < 2 ∧ i + j + k = 2 then 1 + i * j else 0) ≤ 2 -/ split_ifs with _ _ _ _ h <;> first | omega | nlinarith [h.1, h.2.1]
    refine (norm_sum_le_of_le _ fun i _ => norm_sum_le_of_le _ (n := fun _ => (2 : ℕ) * (2 ^ 45 * 2 ^ 45)) fun j _ => ?_).trans (by norm_num)
    --> i : ℕ;  x✝¹ : i ∈ range 3;  j : ℕ;  x✝ : j ∈ range 3
    --> ⊢ ‖↑(sgOmega (sgType (sgBlk x) (sgIdx x)) k i j) * (fac i (Ux x 0 D) * fac j (Ux x 1 D))‖ ≤ ↑2 * (2 ^ 45 * 2 ^ 45)
    grw [norm_mul, norm_mul, a 0 two_pos, a 1 one_lt_two, norm_natCast, b]
  --> hD✝ : ‖D✝‖ ≤ 7 / 8;  j : ℕ;  b : j < 2;  hD : ‖D‖ < 1  ⊢ sgAtom x / 2 % 3 ≠ 2
  · simp only [sgAtom, sgPlace, e, sgCj, if_true]
    --> ⊢ ((2 * if sgIdx x < 2 * sgCnt (sgBlk x) then 3 * sgSrc (sgBlk x) (sgIdx x / 2) + 1 else 3 * (4 * sgBlk x)) + sgItem x / 65536 % 2) / 2 % 3 ≠ 2
    split <;> omega
  --> hD✝ : ‖D✝‖ ≤ 7 / 8;  j : ℕ;  b : j < 2;  hD : ‖D‖ < 1;  a : chart (Fr (sgAtom x)) D ∈ Ω
  --> ⊢ Wv (sgBlk x) (sgIdx x) (sgCj x) j ∈ Ω
  · have : Wv (sgBlk x) (sgIdx x) 0 j ∈ Ω := by
      interval_cases j <;> simp only [Wv_eq e] <;> rw [add_comm] <;> apply_rules [shift_Ω, lift_Ω, Bv_mem h e, shift_re]
    cases sgCj x <;> exact this
  --> j : ℕ;  b : j < 2;  c : k < 3
  --> ⊢ sgNorm (sgAddr 1 x + 3 * j + k) 0 ≤ (2 ^ 15) ^ 2 * sgNorm (sgAddr 1 x + 3 * j + k) 1
  · have := h.sg_near x l (3 * j + k) (by omega)
    --> this : ↑(sgGram (sgBlk x)) * sgNorm (sgAddr 1 x + (3 * j + k)) 0 ≤ 1073741824 * sgNorm (sgAddr 1 x + (3 * j + k)) 1
    norm_num [sgGram, e, add_assoc] at this ⊢
    --> this : sgNorm (sgAddr 1 x + (3 * j + k)) 0 ≤ 1073741824 * sgNorm (sgAddr 1 x + (3 * j + k)) 1
    --> ⊢ sgNorm (sgAddr 1 x + (3 * j + k)) 0 ≤ 1073741824 * sgNorm (sgAddr 1 x + (3 * j + k)) 1
    exact this

theorem mult_ser (l : x < sgItems) {M} {u : V × V → V} {a b q r : ℂ} (u0 : u 0 = 0) (hu : ∀ k, Lead M (2 * (a * b * q)) fun D => Pl (mov (Fr (sgAtom x)) (u D)) k)
    (ha : a ∈ ints ℂ) (hb : b ∈ ints ℂ) (hq : q ∈ ints ℂ) (hr : r ∈ ints ℂ) (e : q = 2 ^ 16 * (Pl (Fr (sgAtom x)) 0 * r)) (n : 2 * (a * b * q) ≠ 0) {k} (hk : k ≤ 4) :
    Ser M fun D => (a * b * q) ^ (4 * sgGram (sgBlk x)) * (a / b) ^ k * (item x).m k (u D) := by
  rw [item_m, sgGram]
  --> ⊢ Ser M fun D => (a * b * q) ^ (4 * if sgBlk x < sgNodes then 1 else 0) * (a / b) ^ k * (fun D => mult (sgType (sgBlk x) (sgIdx x)) k (Ux x 0 D) (Ux x 1 D)) (u D)
  split_ifs with g
  swap
  --> g : ¬sgBlk x < sgNodes  ⊢ Ser M fun D => (a * b * q) ^ (4 * 0) * (a / b) ^ k * …
  · simp only [mult_main g]
    --> ⊢ Ser M fun D => (a * b * q) ^ (4 * 0) * (a / b) ^ k * 0 ^ k
    exact .const (by cases k <;> simp)
  --> g : sgBlk x < sgNodes  ⊢ Ser M fun D => (a * b * q) ^ (4 * 1) * (a / b) ^ k * …
  have t : 2 ^ 16 * r ∈ ints ℂ := Dy.of hr 16
  have s j (hj : j < 2) k (c : k < 3) : Ser M fun D => q * co k (Ux x j (u D)) := by
    refine (((((hu (k + 1)).2.1.mul ((hu 0).inv n (mul_mem (mul_mem (ofNat_mem' 2) (mul_mem ha hb)) t) (by rw [e, u0, mov_zero]; ring))).sub
      (.const (hu (k + 1)).1)).mul (.const t)).add (.const (mul_mem hr (Zc_dy (sgAddr 1 x + 3 * j + k) 0)))).ext fun D => ?_
    --> D : V × V
    --> ⊢ (Pl (mov (Fr (sgAtom x)) (u D)) (k + 1) * (Pl (mov (Fr (sgAtom x)) (u 0)) 0 * (Pl (mov (Fr (sgAtom x)) (u D)) 0)⁻¹) - (fun D => Pl (mov (Fr (sgAtom x)) (u D)) (k + 1)) 0) * (2 ^ 16 * r) + r * (2 ^ 16 * Zc (sgAddr 1 x + 3 * j + k) 0) = q * co k (Ux x j (u D))
    have f D : co k (Ux x j D) = Pl (mov (Fr (sgAtom x)) D) (k + 1) / Pl (mov (Fr (sgAtom x)) D) 0 + co k (Wv (sgBlk x) (sgIdx x) (sgCj x) j) := by
      interval_cases k <;> rfl
    have ⟨v, w⟩ := bridge1 h l hj k c
    --> v : Zc (sgAddr 1 x + 3 * j + k) 1 = Pl (Fr (sgAtom x)) 0
    --> w : ratio (sgAddr 1 x + 3 * j + k) = co k (Ux x j 0)
    have := Pl_ne h l
    --> this : Pl (Fr (sgAtom x)) 0 ≠ 0
    rw [ratio, v, div_eq_iff this] at w
    --> w : Zc (sgAddr 1 x + 3 * j + k) 0 = co k (Ux x j 0) * Pl (Fr (sgAtom x)) 0
    simp only [w, f, u0, mov_zero, e]
    --> ⊢ (… * (Pl (Fr (sgAtom x)) 0 * …) - Pl (Fr (sgAtom x)) (k + 1)) * (2 ^ 16 * r) + r * (2 ^ 16 * ((Pl (Fr (sgAtom x)) (k + 1) / Pl (Fr (sgAtom x)) 0 + co k (Wv (sgBlk x) (sgIdx x) (sgCj x) j)) * Pl (Fr (sgAtom x)) 0)) = 2 ^ 16 * (Pl (Fr (sgAtom x)) 0 * r) * (… / Pl (mov (Fr (sgAtom x)) (u D)) 0 + co k (Wv (sgBlk x) (sgIdx x) (sgCj x) j))
    field
  have s j (hj : j < 2) i : Ser M fun D => q ^ 2 * fac i (Ux x j (u D)) := by
    have s (k : Fin 3) := s j hj k k.2
    --> s : ∀ (k : Fin 3), Ser M fun D => q * co (↑k) (Ux x j (u D))
    unfold fac det
    --> ⊢ Ser M fun D => q ^ 2 * if i = 0 then (Ux x j (u D)).1 * (Ux x j (u D)).2.2 - (Ux x j (u D)).2.1 ^ 2 else if i = 1 then -(Ux x j (u D)).2.2 else 1
    split_ifs
    --> h✝ : i = 0  ⊢ Ser M fun D => q ^ 2 * ((Ux x j (u D)).1 * (Ux x j (u D)).2.2 - (Ux x j (u D)).2.1 ^ 2)
    exacts [(((s 0).mul (s 2)).sub ((s 1).pow 2)).ext fun _ => by simp [co]; /-> x✝ : V × V  ⊢ q * (Ux x j (u x✝)).1 * (q * (Ux x j (u x✝)).2.2) - (q * (Ux x j (u x✝)).2.1) ^ 2 = q ^ 2 * ((Ux x j (u x✝)).1 * (Ux x j (u x✝)).2.2 - (Ux x j (u x✝)).2.1 ^ 2) -/ ring,
      ((s 2).mul (.const hq)).neg.ext fun _ => by simp [co]; ring, .const (by simpa using pow_mem hq 2)]
  refine ((Ser.sum (fun i => .sum (fun j => (Ser.const (natCast_mem _ (sgOmega (sgType (sgBlk x) (sgIdx x)) k i j))).mul
    ((s 0 two_pos i).mul (s 1 one_lt_two j))) 3) 3).mul (.const (mul_mem (pow_mem ha (4 + k)) (pow_mem hb (4 - k))))).ext fun D => ?_
  --> D : V × V
  --> ⊢ (∑ i ∈ range 3, ∑ i_1 ∈ range 3, ↑(sgOmega (sgType (sgBlk x) (sgIdx x)) k i i_1) * (q ^ 2 * fac i (Ux x 0 (u D)) * (q ^ 2 * fac i_1 (Ux x 1 (u D))))) * (a ^ (4 + k) * b ^ (4 - k)) = …
  simp only [mult, sum_mul, mul_sum, pow_sub₀ b (by rintro rfl; simp at n) hk]
  --> ⊢ ∑ x_1 ∈ range 3, ∑ i ∈ range 3, ↑(sgOmega (sgType (sgBlk x) (sgIdx x)) k x_1 i) * (q ^ 2 * fac x_1 (Ux x 0 (u D)) * (q ^ 2 * fac i (Ux x 1 (u D)))) * (a ^ (4 + k) * (b ^ 4 * (b ^ k)⁻¹)) = ∑ x_1 ∈ range 3, ∑ i ∈ range 3, (a * b * q) ^ (4 * 1) * (a / b) ^ k * (↑(sgOmega (sgType (sgBlk x) (sgIdx x)) k x_1 i) * (fac x_1 (Ux x 0 (u D)) * fac i (Ux x 1 (u D))))
  exact sum_congr rfl fun _ _ => sum_congr rfl fun _ _ => by ring

variable (l : n < sgUnits)
include l

theorem unit_ct : CT (unitF n) (∑ c ∈ range 3, ∑ j ∈ range 2, rho n c j * R n c j) := by
  have ⟨a, b, _⟩ := h.sg_units n l
  --> a : sgL n < sgItems;  b : sgR n < sgItems
  --> right✝ : sgBlk (sgR n) = 𝔟 n ∧ sgCj (sgL n) = 0 ∧ sgCj (sgR n) = sgGram 𝔟 n ∧ sgAtom (sgL n) / 2 % 3 ≠ 2 ∧ sgPos (𝔟 n) (sgIdx (sgL n)) (sgIdx (sgR n)) = n
  have k α j c := ker_chain α j (ne_zero_of_re_pos (v0_pos h l c)) (v0_pos h l c)
  --> k : ∀ (α : ℝ) (j c : ℕ), Chain (ker α (v0 n c) j) (v0 n c)
  have s c := ((k (alpha n c) 0 c).smul (rho n c 0)).add ((k (alpha n c) 1 c).smul (rho n c 1))
  --> s : ∀ (c : ℕ), Chain (fun n_1 z => rho n c 0 * ker (alpha n c) (v0 n c) 0 n_1 z + rho n c 1 * ker (alpha n c) (v0 n c) 1 n_1 z) (v0 n c)
  have e : schur (W n 0) + eta n 0 = v0 n 0 ∧ schur (W n 0) + eta n 1 = v0 n 1 ∧ (W n 0).2.2 = v0 n 2 := ⟨rfl, rfl, rfl⟩
  refine ((item_ok h a).fold (item_ok h b) (W := W n 0) rfl (v0_pos h l 2) (.add (.shift (c := eta n 0) (s 0)) (.shift (c := eta n 1) (s 1)))
    (k (deg (3 - 3 * 𝔤 n)) 0 2) (s 2)).congr (fun t _ => ?_) ?_
  --> t : ℂ;  x✝ : t ≠ 0  ⊢ (long)
  · rw [(slot_eq h l).self_of_nhds.2, ← bridge2 h l 0 (by simp), ← bridge2 h l 1 (by simp), ← ratio]
    unfold unitF Kr
    simp only [e, ker_self, ratio_v0 h l, Nat.reduceLT, add_mul, mul_assoc]
  · simp only [R, Item.pair_mul, Item.pair_sum]
    refine congrArg _ (funext₂ fun m S => ?_)
    --> m : ℕ;  S : V  ⊢ (long)
    have : ker (-3 / 2 * 𝔤 n) (v0 n 2) 0 0 S.2.2 = ker (-1 / 2) (v0 n 2) 0 0 S.2.2 * ker (deg (3 - 3 * 𝔤 n)) (v0 n 2) 0 0 S.2.2 := by
      simp only [ker_zero, ← exp_add, ← add_mul, sgGram]
      --> ⊢ cexp (↑(-3 / 2 * ↑(if 𝔟 n < sgNodes then 1 else 0)) * (log S.2.2 - log (v0 n 2))) = cexp ((↑(-1 / 2) + ↑(deg (3 - 3 * if 𝔟 n < sgNodes then 1 else 0))) * (log S.2.2 - log (v0 n 2)))
      split <;> norm_num [deg]
    simp only [sum_range_succ, sum_range_zero, Φ, slot, this, e, Nat.reduceLT, ↓reduceIte]
    cases m <;> ring

theorem R_le (hc : c < 3) {j} (hj : j < 2) : ‖R n c j‖ ≤ 2 ^ 122 * 2 ^ (460 * 𝔤 n) := by
  have ⟨a, b, e, _⟩ := h.sg_units n l
  --> a : sgL n < sgItems;  b : sgR n < sgItems;  e : sgBlk (sgR n) = 𝔟 n
  --> right✝ : sgCj (sgL n) = 0 ∧ sgCj (sgR n) = sgGram 𝔟 n ∧ sgAtom (sgL n) / 2 % 3 ≠ 2 ∧ sgPos (𝔟 n) (sgIdx (sgL n)) (sgIdx (sgR n)) = n
  have g : 𝔤 n ≤ 1 ∧ |alpha n c| ≤ (4 * 𝔤 n + 1 : ℕ) ∧ |(-3 / 2 * 𝔤 n : ℝ)| ≤ (2 * 𝔤 n : ℕ) := by
    unfold alpha sgDeg sgGram deg
    --> ⊢ (if 𝔟 n < sgNodes then 1 else 0) ≤ 1 ∧ |↑(if c = 2 then 2 else if 𝔟 n < sgNodes then 11 else if sgIdx (sgL n) % 3 = 1 then 4 else 2) / 2 - 1| ≤ ↑((4 * if 𝔟 n < sgNodes then 1 else 0) + 1) ∧ |-3 / 2 * ↑(if 𝔟 n < sgNodes then 1 else 0)| ≤ ↑(2 * if 𝔟 n < sgNodes then 1 else 0)
    split_ifs <;> norm_num
  refine (norm_sum_le_of_le _ fun i hi => norm_sum_le_of_le _ fun k hk => (item_ok h a).x.nest (item_ok h b).x (7 / 8) (by norm_num) _
    (𝔤 n ^ i * (2 ^ 100) ^ 𝔤 n * (𝔤 n ^ k * (2 ^ 100) ^ 𝔤 n) * (15 ^ (4 * 𝔤 n + 1 + (i + k)) * (23 * 16 ^ (i + k) * (2 ^ 30) ^ (i + k)) * 15 ^ (2 * 𝔤 n)))
    fun D hD => ?_).trans ?_
  --> i : ℕ;  hi : i ∈ range 4;  k : ℕ;  hk : k ∈ range 4;  D : V × V;  hD : ‖D‖ ≤ 7 / 8  ⊢ (long)
  · have ⟨p, q⟩ := max_le_iff.1 hD
    --> p : ‖D.1‖ ≤ 7 / 8;  q : ‖D.2‖ ≤ 7 / 8  ⊢ (long)
    constructor
    --> ⊢ AnalyticAt ℂ (fun D => (item (sgL n)).m i D.1 * (item (sgR n)).m k D.2 * Φ n c j (i + k) ((item (sgL n)).S D.1 + (item (sgR n)).S D.2)) D
    · have k α c j m : AnalyticAt ℂ (fun D => ker α (v0 n c) j m (slot n c (W n D))) D :=
        have s := slot_pos h l c D (by linarith)
        ((ker_chain α j (ne_zero_of_re_pos (v0_pos h l c)) s.2).analytic m).fun_comp_of_eq s.1 rfl
      --> ⊢ AnalyticAt ℂ (fun D => (item (sgL n)).m i D.1 * (item (sgR n)).m k✝ D.2 * Φ n c j (i + k✝) …) D
      have m {x D} (l : x < sgItems) (p : ‖D‖ ≤ 7 / 8) k : AnalyticAt ℂ ((item x).m k) D := by
        have := (chart_an h (h.sg_items x l).1 (D := D) (by linarith)).1
        --> this : AnalyticAt ℂ (chart (Fr (sgAtom x))) D
        simp only [item_m, mult, Ux]
        --> ⊢ AnalyticAt ℂ (fun D => ∑ i ∈ range 3, ∑ j ∈ range 3, ↑(sgOmega (sgType (sgBlk x) (sgIdx x)) k i j) * (fac i (chart (Fr (sgAtom x)) D + Wv (sgBlk x) (sgIdx x) (sgCj x) 0) * fac j (chart (Fr (sgAtom x)) D + Wv (sgBlk x) (sgIdx x) (sgCj x) 1))) D
        fun_prop
      refine (((m a p _).comp analyticAt_fst).mul ((m b q _).comp analyticAt_snd)).mul ((k ..).mul ?_)
      --> ⊢ AnalyticAt ℂ (fun D => if c < 2 then ker (-3 / 2 * ↑(sgGram 𝔟 n)) (v0 n 2) 0 0 ….2.2 else 0 ^ (i + k✝)) D
      split_ifs
      --> h✝ : c < 2  ⊢ AnalyticAt ℂ (fun D => …) D
      exacts [k _ 2 .., analyticAt_const]
    --> ⊢ ‖(item (sgL n)).m i D.1 * (item (sgR n)).m k D.2 * Φ n c j (i + k) ((item (sgL n)).S D.1 + (item (sgR n)).S D.2)‖ ≤ ↑(sgGram 𝔟 n) ^ i * (2 ^ 100) ^ sgGram 𝔟 n * (↑(sgGram 𝔟 n) ^ k * (2 ^ 100) ^ sgGram 𝔟 n) * (15 ^ (4 * sgGram 𝔟 n + 1 + (i + k)) * (23 * 16 ^ (i + k) * (2 ^ 30) ^ (i + k)) * 15 ^ (2 * sgGram 𝔟 n))
    · rw [mem_range] at hi hk
      --> hi : i < 4;  hk : k < 4
      grw [norm_mul, norm_mul, mult_le h a p, mult_le h b q, e, Φ, norm_mul]
      --> ⊢ … * (‖ker (alpha n c) (v0 n c) j (i + k) (slot n c ((item (sgL n)).S D.1 + (item (sgR n)).S D.2))‖ * ‖if c < 2 then ker (-3 / 2 * ↑(sgGram 𝔟 n)) (v0 n 2) 0 0 ((item (sgL n)).S D.1 + (item (sgR n)).S D.2).2.2 else 0 ^ (i + k)‖) ≤ ↑(sgGram 𝔟 n) ^ i * (2 ^ 100) ^ sgGram 𝔟 n * (↑(sgGram 𝔟 n) ^ k * (2 ^ 100) ^ sgGram 𝔟 n) * …
      gcongr _ * (?_ * ?_)
      --> ⊢ ‖ker (alpha n c) (v0 n c) j (i + k) (slot n c ((item (sgL n)).S D.1 + (item (sgR n)).S D.2))‖ ≤ 15 ^ (4 * sgGram 𝔟 n + 1 + (i + k)) * (23 * 16 ^ (i + k) * (2 ^ 30) ^ (i + k))
      · exact (slot_pos h l c).ker hD g.2.1 (by omega) (by omega) (by omega) (v0_le h l hc)
      --> ⊢ … ≤ 15 ^ (2 * sgGram 𝔟 n)
      split
      --> h✝ : c < 2  ⊢ ‖…‖ ≤ 15 ^ (2 * sgGram 𝔟 n)
      · exact (ker_zero ..).symm ▸ (slot_pos h l 2).exp hD g.2.2
      --> h✝ : ¬c < 2  ⊢ ‖0 ^ (i + k)‖ ≤ 15 ^ (2 * sgGram 𝔟 n)
      · exact (norm_pow ..).trans_le ((pow_le_one₀ (by simp) (by simp)).trans (one_le_pow₀ (by simp)))
  --> ⊢ ∑ b ∈ range 4, ∑ b_1 ∈ range 4, 2 ^ 45 * 2 ^ 45 / (7 / 8) ^ (2 * sgN) * (↑(sgGram 𝔟 n) ^ b * (2 ^ 100) ^ sgGram 𝔟 n * (↑(sgGram 𝔟 n) ^ b_1 * (2 ^ 100) ^ sgGram 𝔟 n) * (15 ^ (4 * sgGram 𝔟 n + 1 + (b + b_1)) * (23 * 16 ^ (b + b_1) * (2 ^ 30) ^ (b + b_1)) * 15 ^ (2 * sgGram 𝔟 n))) ≤ 2 ^ 122 * 2 ^ (460 * sgGram 𝔟 n)
  · grw [← pow_le_pow_of_le_one (a := (7 / 8 : ℝ)) (by norm_num) (by norm_num) (Nat.mul_le_mul_left 2 h.sg_sizes.1), show 460 = 230 * 2 from rfl, pow_mul 2, pow_mul 2]
    --> ⊢ ∑ b ∈ range 4, ∑ b_1 ∈ range 4, 2 ^ 45 * 2 ^ 45 / (7 / 8) ^ (2 * 60) * … ≤ 2 ^ 122 * ((2 ^ 230) ^ 2) ^ sgGram 𝔟 n
    obtain e | e := Nat.le_one_iff_eq_zero_or_eq_one.1 g.1 <;> norm_num [e, sum_range_succ]

theorem R_dy (hc : c < 3) (j) : Dy 8000 (Den n c * R n c j * big ^ 2) := by
  have ⟨x, y, e, _⟩ := h.sg_units n l
  --> x : sgL n < sgItems;  y : sgR n < sgItems;  e : sgBlk (sgR n) = 𝔟 n
  --> right✝ : sgCj (sgL n) = 0 ∧ sgCj (sgR n) = sgGram 𝔟 n ∧ sgAtom (sgL n) / 2 % 3 ≠ 2 ∧ sgPos (𝔟 n) (sgIdx (sgL n)) (sgIdx (sgR n)) = n
  obtain ⟨z, hz⟩ : ∃ z : ℕ → ℕ → ℂ, ∀ c j, 2 ^ 16 * Zc (sgAddr 2 n + c) j = z c j := ⟨_, fun _ _ => rfl⟩
  have m c j : z c j ∈ ints ℂ := hz c j ▸ Zc_dy _ _
  have v {c} j (b : c < 4 ∧ j < 2) : 2 ^ 16 * val n c j 0 = z c j := by rw [← hz, bridge2 h l j b]
  have z0 {c} (b : c < 3) : z c 0 ≠ 0 ∧ z c 1 ≠ 0 := by
    simpa [← hz, ← ratio_v0 h l b, ratio] using inv_ne_zero (ne_zero_of_re_pos (v0_pos h l c))
  have μ0 : 2 * (z c 0 * z c 1 * z 2 0) ≠ 0 := by simp [z0, hc]
  have μ := mul_mem (ofNat_mem' 2) (mul_mem (mul_mem (m c 0) (m c 1)) (m 2 0))
  --> μ : OfNat.ofNat 2 * (z c 0 * z c 1 * z 2 0) ∈ ints ℂ
  have p := Lead.pl (fun k => (lead_co μ μ0 k).1) (Fr_mem (sgAtom (sgL n)))
  --> p : ∀ (k : ℕ), Lead (monos (2 * (OfNat.ofNat 2 * (z c 0 * z c 1 * z 2 0)))) (OfNat.ofNat 2 * (z c 0 * z c 1 * z 2 0)) fun D => Pl (mov (Fr (sgAtom (sgL n))) D.1) k
  have q := Lead.pl (fun k => (lead_co μ μ0 k).2) (Fr_mem (sgAtom (sgR n)))
  --> q : ∀ (k : ℕ), Lead (monos (2 * (OfNat.ofNat 2 * (z c 0 * z c 1 * z 2 0)))) (OfNat.ofNat 2 * (z c 0 * z c 1 * z 2 0)) fun D => Pl (mov (Fr (sgAtom (sgR n))) D.2) k
  generalize hM : monos _ = M at p q
  --> M : Submonoid (V × V → ℂ);  hM : monos (2 * (OfNat.ofNat 2 * (z c 0 * z c 1 * z 2 0))) = M
  --> p : ∀ (k : ℕ), Lead M (OfNat.ofNat 2 * (z c 0 * z c 1 * z 2 0)) fun D => Pl (mov (Fr (sgAtom (sgL n))) D.1) k
  --> q : ∀ (k : ℕ), Lead M (OfNat.ofNat 2 * (z c 0 * z c 1 * z 2 0)) fun D => Pl (mov (Fr (sgAtom (sgR n))) D.2) k
  have L d j : Lead M (2 * (z c 0 * z c 1 * z 2 0)) fun D => 2 ^ 16 * val n d j D := by
    have Y k := (Lead.const (pow_mem (ofNat_mem' 2) 16)).mul (Lead.py p q k)
    --> Y : ∀ (k : ℕ), Lead M (OfNat.ofNat 2 * (z c 0 * z c 1 * z 2 0)) fun D => OfNat.ofNat 2 ^ 16 * PY (mov (Fr (sgAtom (sgL n))) D.1) (mov (Fr (sgAtom (sgR n))) D.2) k
    simp only [val, mul_ite, mul_add, ← mul_assoc _ (eta n d), ← zero_sub (Yd ..), mul_sub, mul_zero]
    --> ⊢ Lead M (2 * (z c 0 * z c 1 * z 2 0)) fun D => if d < 2 then if j = 0 then 2 ^ 16 * Yd n 3 D else 2 ^ 16 * Yd n 4 D + 2 ^ 16 * eta n d * Yd n 3 D else if j = 0 then if d = 2 then 2 ^ 16 * Yd n 0 D else 0 - 2 ^ 16 * Yd n 2 D else 2 ^ 16 * Yd n 3 D
    exact .ite (.ite (Y 3) ((Y 4).add (.mul (.const (eta_dy n d)) (.py p q 3)))) (.ite (.ite (Y 0) (.sub (.const (zero_mem _)) (Y 2))) (Y 3))
  have s {c} (b : c < 3) : ∀ᶠ D in 𝓝 0, slot n c (W n D) = 2 ^ 16 * val n c 1 D / (2 ^ 16 * val n c 0 D) :=
    (slot_eq h l).mono fun D e => by rw [e.1 c b]; ring
  have e2 : z 2 0 = 2 ^ 16 * (Pl (Fr (sgAtom (sgL n))) 0 * Pl (Fr (sgAtom (sgR n))) 0) := by simp [← v, val, Yd, PY]
  simp only [R, Item.pair, mul_sum, sum_mul]
  --> ⊢ Dy 8000 (∑ x ∈ range 4, ∑ i ∈ range 4, (Den n c * (nest (item (sgL n)).x (item (sgR n)).x) fun D => (item (sgL n)).m x D.1 * (item (sgR n)).m i D.2 * Φ n c j (x + i) ((item (sgL n)).S D.1 + (item (sgR n)).S D.2)) * ↑big ^ 2)
  refine .sum fun i hi => .sum fun k hk => ?_
  --> i : ℕ;  hi : i < 4;  k : ℕ;  hk : k < 4
  --> ⊢ Dy 8000 ((Den n c * … fun D => (item (sgL n)).m i D.1 * (item (sgR n)).m k D.2 * Φ n c j (i + k) …) * ↑big ^ 2)
  have s1 := (L c 1).ker (L c 0) μ0 (m 2 0) (by rw [v, v] <;> omega) (s hc) (α := alpha n c) (by simp [alpha, deg, mul_sub, mul_div_cancel₀, sub_mem]) (v0_pos h l c) j (i + k)
  --> s1 : Ser M fun D => ↑big * (2 * slot n c (W n 0)) ^ (i + k) * ker (alpha n c) (slot n c (W n 0)) j (i + k) (slot n c (W n D))
  have s2 : Ser M fun D => big * if c < 2 then ker (-3 / 2 * 𝔤 n) (v0 n 2) 0 0 (W n D).2.2 else 0 ^ (i + k) := by
    split_ifs with b
    --> b : c < 2  ⊢ Ser M fun D => ↑big * ker (-3 / 2 * ↑(sgGram 𝔟 n)) (v0 n 2) 0 0 (W n D).2.2
    · exact ((L 2 1).ker (L 2 0) μ0 (m c 1) (by rw [← v 0 (by omega), ← v 0 (by omega)]; simp only [val, b]; norm_num1; simp only [↓reduceIte]; /-> ⊢ 2 * (65536 * Yd n 3 0 * z c 1 * (65536 * Yd n 0 0)) = 2 * (65536 * Yd n 0 0 * (65536 * Yd n 3 0) * z c 1) -/ ring)
        (s (by simp)) (α := -3 / 2 * 𝔤 n) (by simp [← mul_assoc, mul_div_cancel₀, mul_mem]) (v0_pos h l 2) 0 0).ext fun _ => by rw [pow_zero, mul_one]; /-> x✝ : V × V  ⊢ ↑big * ker (-3 / 2 * ↑(sgGram 𝔟 n)) (slot n 2 (W n 0)) 0 0 (slot n 2 (W n x✝)) = ↑big * ker (-3 / 2 * ↑(sgGram 𝔟 n)) (v0 n 2) 0 0 (W n x✝).2.2 -/ rfl
    --> b : ¬c < 2  ⊢ Ser M fun D => ↑big * 0 ^ (i + k)
    · exact .const (by whole)
  have s := ((mult_ser h x rfl p (m _ _) (m _ _) (m _ _) (q 0).1 (by simp [e2]) μ0 hi.le).mul
    (mult_ser h y rfl q (m _ _) (m _ _) (m _ _) (p 0).1 (by simp [e2, mul_comm]) μ0 hk.le)).mul (s1.mul s2)
  --> s : Ser M fun D => (z c 0 * z c 1 * z 2 0) ^ (4 * sgGram 𝔟 n) * (z c 0 / z c 1) ^ i * (item (sgL n)).m i D.1 * ((z c 0 * z c 1 * z 2 0) ^ (4 * sgGram (sgBlk (sgR n))) * (z c 0 / z c 1) ^ k * (item (sgR n)).m k D.2) * (↑big * (2 * slot n c (W n 0)) ^ (i + k) * ker (alpha n c) (slot n c (W n 0)) j (i + k) (slot n c (W n D)) * (↑big * if c < 2 then ker (-3 / 2 * ↑(sgGram 𝔟 n)) (v0 n 2) 0 0 (W n D).2.2 else 0 ^ (i + k)))
  subst hM
  --> p : ∀ (k : ℕ), Lead (monos (2 * …)) (OfNat.ofNat 2 * (z c 0 * z c 1 * z 2 0)) …
  --> q : ∀ (k : ℕ), Lead (monos (2 * …)) (OfNat.ofNat 2 * (z c 0 * z c 1 * z 2 0)) …
  --> L : ∀ (d j : ℕ), Lead (monos (2 * (OfNat.ofNat 2 * (z c 0 * z c 1 * z 2 0)))) (2 * (z c 0 * z c 1 * z 2 0)) fun D => 2 ^ 16 * val n d j D
  --> s1 : Ser (monos (2 * (OfNat.ofNat 2 * (z c 0 * z c 1 * z 2 0)))) …
  --> s2 : Ser (monos (2 * (OfNat.ofNat 2 * (z c 0 * z c 1 * z 2 0)))) …
  --> s : Ser (monos (2 * (OfNat.ofNat 2 * (z c 0 * z c 1 * z 2 0)))) …
  have N := h.sg_sizes.1
  --> N : sgN ≤ 60
  have s := ((Zc_dy (sgAddr 2 n + c) 0).pow 16).mul (s.nest (x := (item (sgL n)).x) (y := (item (sgR n)).x) N (atom_has h _ _) (atom_has h _ _)
    (mom_dy _ _) (mom_dy _ _) (mul_mem (ofNat_mem' 2) μ) (mul_ne_zero two_ne_zero μ0))
  --> s : Dy (16 * 16 + 225 * 2) (Zc (sgAddr 2 n + c) 0 ^ 16 * (… ^ (2 * sgN) * (nest (item (sgL n)).x (item (sgR n)).x) …))
  have g : 𝔤 n ≤ 1 := by unfold sgGram; /-> ⊢ (if 𝔟 n < sgNodes then 1 else 0) ≤ 1 -/ split <;> simp
  refine s.shift (100 * sgN + 48 * (8 * 𝔤 n) + (i + k)) (by omega) ?_
  inside
  refine lin_ext fun D => ?_
  --> D : V × V  ⊢ (long)
  have : (z c 0 / z c 1 * v0 n c) ^ (i + k) = 1 := by
    rw [← hz, ← hz, mul_div_mul_left _ _ (by simp), ← ratio, ratio_v0 h l hc, inv_mul_cancel₀ (ne_zero_of_re_pos (v0_pos h l c)), one_pow]
  rw [← mul_one (Den n c), ← this, e, show z c 0 * z c 1 * z 2 0 = 2 ^ 48 * Lambda n c by simp only [← hz, Lambda]; ring, Den, Φ, ← v0, ← W]
  generalize (2 : ℂ) = t, z c 0 / z c 1 = w
  --> t w : ℂ  ⊢ (long)
  ring

end G12.Sg
end
end

section -- G12.Scalar
/-! The rounded scalars, and the value of a unit. -/

noncomputable section
namespace G12.Sg
open Finset Filter Topology Complex ComplexConjugate Fp Numerics

@[simp] theorem cut_eq (g x) : sgCut g x = x := add_sub_cancel_right _ _
theorem cx_mk (f) : ⟨f 0, f 1⟩ = cx f := rfl
theorem mul_cx (a b c d) : cx (sgMul a b c d) = ⟨a, b⟩ * ⟨c, d⟩ := rfl
theorem div_cx (g a b c d) : cx (sgDiv g a b c d) = ⟨a, b⟩ / ⟨c, d⟩ := by parts [sgDiv, div_re, div_im]

theorem pow_cx (a b c d n) : cx (sgPow a b c d n) = ⟨a, b⟩ * ⟨c, d⟩ ^ n := by
  induction n using Nat.strong_induction_on generalizing a b c d with | _ n ih =>
  --> ih : ∀ m < n, ∀ (a b c d : ℝ), cx (sgPow a b c d m) = { re := a, im := b } * { re := c, im := d } ^ m
  rw [funext (sgPow.spec a b c d n)]
  --> ⊢ (cx fun x => if n = 0 then sgC a b x else if n % 2 = 1 then sgPow (sgMul a b c d 0) (sgMul a b c d 1) c d (n - 1) x else sgPow a b ((c + d) * (c - d)) (2 * c * d) (n / 2) x) = …
  split_ifs with h
  --> h : n = 0  ⊢ (cx fun x => sgC a b x) = { re := a, im := b } * { re := c, im := d } ^ n
  · parts [h]
  --> h : ¬n = 0;  h✝ : n % 2 = 1  ⊢ (cx fun x => …) = …
  · rw [ih _ (by omega), cx_mk, mul_cx, mul_assoc, mul_pow_sub_one h]
  --> h : ¬n = 0;  h✝ : ¬n % 2 = 1  ⊢ (cx fun x => …) = …
  · rw [ih _ (by omega), show Complex.mk _ (2 * c * d) = ⟨c, d⟩ ^ 2 from ?_, ← pow_mul, Nat.mul_div_cancel' (by omega)]
    --> ⊢ { re := (c + d) * (c - d), im := 2 * c * d } = { re := c, im := d } ^ 2
    parts [sq]

theorem sqrt_cx {z : ℂ} {f} (h : 0 < z.re) (e : cx f = z * z) : cx (sgSqrt (f 0) (f 1)) = z := by
  have : √((√(f 0 * f 0 + f 1 * f 1) + f 0) / 2) = z.re := by
    change √((‖cx f‖ + (cx f).re) / 2) = _
    --> ⊢ √((‖cx f‖ + (cx f).re) / 2) = z.re
    rw [e, norm_mul, norm_mul_self_eq_normSq, normSq_apply, mul_re, Real.sqrt_eq_iff_mul_self_eq_of_pos h]
    --> ⊢ z.re * z.re = (z.re * z.re + z.im * z.im + (z.re * z.re - z.im * z.im)) / 2
    ring
  simp only [cx, sgSqrt, cut_eq, this]
  --> ⊢ { re := if True then z.re else f 1 / (2 * z.re), im := if 1 = 0 then z.re else f 1 / (2 * z.re) } = z
  parts [show f 1 = _ from congr(im $e)]
  --> ⊢ (z.re * z.im + z.im * z.re) / (2 * z.re) = z.im
  field

theorem ser_le {y w s : ℝ} (h : |y| * 512 < 1) (e : |w| = |y * y|) (hs : HasSum (fun k : ℕ => y * (w ^ k / (2 * k + 1))) s) :
    |y * sgSer w 15 - s| ≤ 262144⁻¹ ^ 15 := by
  have k (n j : ℕ) (e : j + n = 15) : sgSer w n = ∑ k ∈ range n, w ^ k / (2 * (j + k) + 1) := by
    induction n generalizing j with
    --> e : j + 0 = 15  ⊢ sgSer w 0 = ∑ k ∈ range 0, w ^ k / (2 * (↑j + ↑k) + 1)
    | zero => simp [sgSer]
    | succ n ih =>
      --> ih : ∀ (j : ℕ), j + n = 15 → sgSer w n = ∑ k ∈ range n, w ^ k / (2 * (↑j + ↑k) + 1)
      --> e : j + (n + 1) = 15  ⊢ sgSer w (n + 1) = ∑ k ∈ range (n + 1), w ^ k / (2 * (↑j + ↑k) + 1)
      rw [sgSer, if_neg (by simp), Nat.add_sub_cancel, ih (j + 1) (by omega), Nat.sub_eq_of_eq_add e.symm, sum_range_succ' _ n, sgOdd.spec, sum_mul]
      --> ⊢ ∑ i ∈ range n, w ^ i / (2 * (↑(j + 1) + ↑i) + 1) * w + (1 / ↑(2 * j + 1) + sgHuge 0) - sgHuge 0 = ∑ k ∈ range n, w ^ (k + 1) / (2 * (↑j + ↑(k + 1)) + 1) + w ^ 0 / (2 * (↑j + ↑0) + 1)
      simp
      --> ⊢ ∑ x ∈ range n, w ^ x / (2 * (↑j + 1 + ↑x) + 1) * w + ((2 * ↑j + 1)⁻¹ + sgHuge 0) - sgHuge 0 = ∑ x ∈ range n, w ^ (x + 1) / (2 * (↑j + (↑x + 1)) + 1) + (2 * ↑j + 1)⁻¹
      ring_nf
  have h : |y| ≤ 1 / 512 := by linarith
  simp only [k 15 0 rfl, Nat.cast_zero, zero_add, mul_sum]
  --> ⊢ |∑ i ∈ range 15, y * (w ^ i / (2 * ↑i + 1)) - s| ≤ 262144⁻¹ ^ 15
  refine (norm_sub_le_of_geometric_bound_of_hasSum (C := 1 / 512) (r := 1 / 512 * (1 / 512)) (by norm_num) (fun n => ?_) hs 15).trans (by norm_num)
  --> n : ℕ  ⊢ ‖y * (w ^ n / (2 * ↑n + 1))‖ ≤ 1 / 512 * (1 / 512 * (1 / 512)) ^ n
  grw [Real.norm_eq_abs, abs_mul, abs_div, div_le_self (abs_nonneg _) (le_abs.2 (.inl (by simp))), abs_pow, e, abs_mul]
  --> ⊢ |y| * (|y| * |y|) ^ n ≤ 1 / 512 * (1 / 512 * (1 / 512)) ^ n
  gcongr

theorem ln_le {a b : ℝ} (ha : 0 < a) (hb : 0 < b) : |sgLn a b / 2 - Real.log (a / b) / 2| ≤ 262144⁻¹ ^ 15 := by
  unfold sgLn
  --> ⊢ |(have e := sgLg (a * 2 ^ 120) b 0 128; have x := b * 2 ^ e / 2 ^ 128; have k := sgQuot a x 0 256; have y := sgCut 0 ((a - x * ↑(k + 1)) / (a + x * ↑(k + 1))); if |y| * 512 < 1 then sgLnTab k + (↑e - 128) * sgLnTab 1 + 2 * (y * sgSer (y * y) 15) else Real.log (a / b)) / 2 - Real.log (a / b) / 2| ≤ 262144⁻¹ ^ 15
  extract_lets e x k y
  --> e : ℕ;  x : ℝ;  k : ℕ;  y : ℝ
  --> ⊢ |(if |y| * 512 < 1 then … else Real.log (a / b)) / 2 - Real.log (a / b) / 2| ≤ 262144⁻¹ ^ 15
  split_ifs with h
  swap
  --> h : ¬|y| * 512 < 1  ⊢ |Real.log (a / b) / 2 - Real.log (a / b) / 2| ≤ 262144⁻¹ ^ 15
  · simp
  --> h : |y| * 512 < 1
  --> ⊢ |(sgLnTab k + (↑e - 128) * sgLnTab 1 + 2 * (y * sgSer (y * y) 15)) / 2 - Real.log (a / b) / 2| ≤ 262144⁻¹ ^ 15
  refine le_of_eq_of_le (congrArg _ ?_) (ser_le h rfl (((Real.hasSum_log_sub_log_of_abs_lt_one (x := y) (by linarith)).div_const 2).congr_fun fun _ => by ring))
  --> ⊢ … = y * sgSer (y * y) 15 - (Real.log (1 + y) - Real.log (1 - y)) / 2
  have ⟨p, q⟩ := abs_lt.1 (show |y| < 1 by linarith)
  --> p : -1 < y;  q : y < 1
  have q := sub_pos.2 q
  --> q : 0 < 1 - y
  have : 1 + y = (1 - y) * (a / b) / (k + 1) / 2 ^ e * 2 ^ 128 := by simp only [y, x, cut_eq]; push_cast; /-> ⊢ 1 + (a - b * 2 ^ e / 2 ^ 128 * (↑k + 1)) / (a + b * 2 ^ e / 2 ^ 128 * (↑k + 1)) = (1 - (a - b * 2 ^ e / 2 ^ 128 * (↑k + 1)) / (a + b * 2 ^ e / 2 ^ 128 * (↑k + 1))) * (a / b) / (↑k + 1) / 2 ^ e * 2 ^ 128 -/ field
  rw [this]
  --> ⊢ … = y * sgSer (y * y) 15 - (Real.log ((1 - y) * (a / b) / (↑k + 1) / 2 ^ e * 2 ^ 128) - Real.log (1 - y)) / 2
  simp (disch := positivity) only [sgLnTab, cut_eq, Real.log_mul, Real.log_div, Real.log_pow]
  --> ⊢ (Real.log ↑(k + 1) + (↑e - 128) * Real.log ↑(1 + 1) + 2 * (y * sgSer (y * y) 15)) / 2 - (Real.log a - Real.log b) / 2 = y * sgSer (y * y) 15 - (Real.log (1 - y) + (Real.log a - Real.log b) - Real.log (↑k + 1) - ↑e * Real.log 2 + ↑128 * Real.log 2 - Real.log (1 - y)) / 2
  push_cast
  --> ⊢ (Real.log (↑k + 1) + (↑e - 128) * Real.log 2 + 2 * (y * sgSer (y * y) 15)) / 2 - (Real.log a - Real.log b) / 2 = y * sgSer (y * y) 15 - (… + 128 * Real.log 2 - Real.log (1 - y)) / 2
  ring

theorem atan_le {z : ℂ} (p : 0 < z.re) : |sgAtan z.re z.im - arg z| ≤ 262144⁻¹ ^ 15 := by
  have := abs_lt.1 (abs_arg_lt_pi_div_two_iff.2 (.inl p))
  --> this : -(Real.pi / 2) < z.arg ∧ z.arg < Real.pi / 2
  rw [← Real.arctan_tan this.1 this.2, tan_arg]
  --> ⊢ |sgAtan z.re z.im - Real.arctan (z.im / z.re)| ≤ 262144⁻¹ ^ 15
  unfold sgAtan
  --> ⊢ |(have k := sgAngle z.re z.im 0 512; have x := z.re * sgTan k 0 + z.im * sgTan k 1; have y := sgCut 0 ((z.im * sgTan k 0 - z.re * sgTan k 1) / x); if 0 < sgTan k 0 ∧ 0 < x ∧ |y| * 512 < 1 then sgAtanTab k + y * sgSer (-(y * y)) 15 else Real.arctan (z.im / z.re)) - Real.arctan (z.im / z.re)| ≤ 262144⁻¹ ^ 15
  extract_lets k x y
  --> k : ℕ;  x y : ℝ
  --> ⊢ |(if … then … else Real.arctan (z.im / z.re)) - Real.arctan (z.im / z.re)| ≤ 262144⁻¹ ^ 15
  split_ifs with h
  swap
  --> h : ¬(0 < sgTan k 0 ∧ 0 < x ∧ |y| * 512 < 1)
  --> ⊢ |Real.arctan (z.im / z.re) - Real.arctan (z.im / z.re)| ≤ 262144⁻¹ ^ 15
  · simp
  --> h : 0 < sgTan k 0 ∧ 0 < x ∧ |y| * 512 < 1
  --> ⊢ |sgAtanTab k + y * sgSer (-(y * y)) 15 - Real.arctan (z.im / z.re)| ≤ 262144⁻¹ ^ 15
  have ⟨a, b, h⟩ := h
  --> a : 0 < sgTan k 0;  b : 0 < x;  h : |y| * 512 < 1
  refine le_of_eq_of_le (congrArg _ ?_) (ser_le h (abs_neg _) ((Real.hasSum_arctan (show |y| < 1 by linarith)).congr_fun fun _ => by push_cast; /-> ⊢ y * ((-(y * y)) ^ x✝ / (2 * ↑x✝ + 1)) = (-1) ^ x✝ * y ^ (2 * x✝ + 1) / (2 * ↑x✝ + 1) -/ ring))
  --> ⊢ sgAtanTab k + y * sgSer (-(y * y)) 15 - Real.arctan (z.im / z.re) = y * sgSer (-(y * y)) 15 - Real.arctan y
  have := Real.arctan_add (x := z.im / z.re) (y := -(sgTan k 1 / sgTan k 0)) (by field_simp; /-> ⊢ -(z.im * sgTan k 1) < z.re * sgTan k 0 -/ linarith)
  --> this : Real.arctan (z.im / z.re) + Real.arctan (-(sgTan k 1 / sgTan k 0)) = Real.arctan ((z.im / z.re + -(sgTan k 1 / sgTan k 0)) / (1 - z.im / z.re * -(sgTan k 1 / sgTan k 0)))
  rw [show _ / (1 - _) = y by simp [y, x, field, sub_eq_add_neg], Real.arctan_neg] at this
  --> this : Real.arctan (z.im / z.re) + -Real.arctan (sgTan k 1 / sgTan k 0) = Real.arctan y
  rw [sgAtanTab, cut_eq]
  --> ⊢ Real.arctan (sgTan k 1 / sgTan k 0) + y * sgSer (-(y * y)) 15 - Real.arctan (z.im / z.re) = …
  linarith

/-- `Kz 6 = szego`, and `Kz (m + 1)` is the derivative of `Kz m` in the first entry. -/
def Kz (m : ℕ) (S : V) : ℂ := -64 / 945 * exp (-3 / 2 * log S.2.2) * ker (9 / 2) 1 0 m (schur S)

def Lg (h : ℕ) (v : ℂ) : ℂ := if h = 4 then v * (log v - 1) else log v

def value (b i j : ℕ) : ℂ :=
  if b < sgNodes then cx (sgWeight b i j 0) * (member b i 0).pair (member b j 1) fun m S => Kz m (S + (cx (sgShift b i) + conj (cx (sgShift b j)), 0, 0))
  else nest (atom0 (i / 12)) (atom0 (j / 12)) fun D => ∑ c ∈ range 3, cx (sgWeight b i j c) * Lg (sgDeg b i c)
    (if c < 2 then schur (chart (Fr (2 * i)) D.1 + chart (Fr (2 * j)) D.2) + (2 * (i % 3 : ℕ) - 4 * c) * I else (chart (Fr (2 * i)) D.1 + chart (Fr (2 * j)) D.2).2.2)

def theta (n c l : ℕ) : ℂ := cx (sgTheta n c l) - if ¬𝔟 n < sgNodes ∧ l = 0 then (cx (sgLog n c) - log (v0 n c)) * cx (sgTheta n c 1) else 0

theorem schur_shift (S : V) (z : ℂ) : schur (S + (z, 0, 0)) = schur S + z := by simp [schur]; /-> ⊢ S.1 + z - S.2.1 ^ 2 / S.2.2 = S.1 - S.2.1 ^ 2 / S.2.2 + z -/ ring

theorem theta_cx (n c l) : cx (sgTheta n c l) = cx (sgWeight 𝔟 n (sgIdx (sgL n)) (sgIdx (sgR n)) c) *
    (if 𝔟 n < sgNodes then if l = 0 then cx (sgRoot (sgAddr 2 n)) else 0 else if l = 0 then cx (sgLog n c) - (sgDeg 𝔟 n (sgIdx (sgL n)) c / 4 : ℕ) else 1) *
    if sgDeg 𝔟 n (sgIdx (sgL n)) c / 4 = 1 then (ratio (sgAddr 2 n + c))⁻¹ else 1 := by
  unfold sgTheta sgRootTab
  by_cases e : sgDeg 𝔟 n (sgIdx (sgL n)) c / 4 = 1 <;> simp only [e, ↓reduceIte, div_cx, cx_mk, mul_cx, ratio, Zc, inv_div, mul_div_assoc]
  --> e : sgDeg (𝔟 n) (sgIdx (sgL n)) c / 4 = 1  ⊢ (long)
  congr 2
  --> ⊢ { re := if 𝔟 n < sgNodes then if l = 0 then if 𝔟 n < sgNodes then sgRoot (sgAddr 2 n) 0 else 0 else 0 else if l = 0 then sgLog n c 0 - sgC (↑1) 0 0 else sgC 1 0 0, im := if 𝔟 n < sgNodes then if l = 0 then if 𝔟 n < sgNodes then sgRoot (sgAddr 2 n) 1 else 0 else 0 else if l = 0 then sgLog n c 1 - sgC (↑1) 0 1 else sgC 1 0 1 } = if 𝔟 n < sgNodes then … else if l = 0 then cx (sgLog n c) - ↑1 else 1
  all_goals split_ifs <;> parts []

theorem err_eq (n c) {l} (h : l < 2) : ‖rho n c l - cx (sgTheta n c l)‖ * 2 ^ (240 + 460 * 𝔤 n) + ‖cx (sgTheta n c l)‖ / 2 ^ (30 + 170 * 𝔤 n) ≤ sgErr n c l := by
  unfold sgErr
  --> ⊢ … ≤ have x0 := sgInt (12 * n + 4 * c + 2 * l + 0) / 2 ^ (60 * sgLen (3 * n + c)); have x1 := sgInt (12 * n + 4 * c + 2 * l + 1) / 2 ^ (60 * sgLen (3 * n + c)); have g := sgGram 𝔟 n; ∑ r ∈ range 2, (|sgMul x0 x1 (sgScaled n c 0) (sgScaled n c 1) r - sgTheta n c l r| * 2 ^ (240 + 460 * g) + |sgTheta n c l r| / 2 ^ (30 + 170 * g))
  extract_lets x y g
  --> x y : ℝ;  g : ℕ
  --> ⊢ … ≤ ∑ r ∈ range 2, (|sgMul x y (sgScaled n c 0) (sgScaled n c 1) r - sgTheta n c l r| * 2 ^ (240 + 460 * g) + …)
  have e : Den n c = cx (sgDen n c) := by unfold sgDen; simp only [pow_cx, cx_mk, mul_cx, show Complex.mk 1 0 = 1 from rfl, one_mul]; /-> ⊢ Den n c = cx (sgZ (sgAddr 2 n + c) 0) ^ 16 * (cx (sgZ (sgAddr 2 n + c) 0) * cx (sgZ (sgAddr 2 n + c) 1) * cx (sgZ (sgAddr 2 n + 2) 0)) ^ (2 * sgN + 8 * sgGram 𝔟 n) -/ rfl
  have : rho n c l = cx (sgMul x y (sgScaled n c 0) (sgScaled n c 1)) := by
    have i : (12 * n + 4 * c + 2 * l) / 4 = 3 * n + c ∧ (12 * n + 4 * c + 2 * l + 1) / 4 = 3 * n + c := by omega
    unfold sgScaled
    --> ⊢ rho n c l = cx (sgMul x y (if sgLen (3 * n + c) = 0 then 0 else sgCut (sgGram 𝔟 n) (sgDen n c 0 * (2 ^ (60 * sgLen (3 * n + c)) / 2 ^ sgEx (3 * n + c)))) (if sgLen (3 * n + c) = 0 then 0 else sgCut (sgGram 𝔟 n) (sgDen n c 1 * (2 ^ (60 * sgLen (3 * n + c)) / 2 ^ sgEx (3 * n + c)))))
    split_ifs with k
    --> k : sgLen (3 * n + c) = 0  ⊢ rho n c l = cx (sgMul x y 0 0)
    · parts [rho, number, sgInt, i, k]
    --> k : ¬sgLen (3 * n + c) = 0
    --> ⊢ rho n c l = cx (sgMul x y (sgCut (sgGram 𝔟 n) …) (sgCut (sgGram 𝔟 n) …))
    · parts [rho, number, i, e, x, y] <;> field
  grw [this, norm_le_abs_re_add_abs_im, norm_le_abs_re_add_abs_im]
  --> ⊢ (|(cx (sgMul x y (sgScaled n c 0) (sgScaled n c 1)) - cx (sgTheta n c l)).re| + |(cx (sgMul x y (sgScaled n c 0) (sgScaled n c 1)) - cx (sgTheta n c l)).im|) * 2 ^ (240 + 460 * sgGram 𝔟 n) + (|(cx (sgTheta n c l)).re| + |(cx (sgTheta n c l)).im|) / 2 ^ (30 + 170 * sgGram 𝔟 n) ≤ …
  simp only [sum_range_succ, sum_range_zero, sub_re, sub_im, cx_re, cx_im, g]
  generalize (2 : ℝ) = t
  --> t : ℝ  ⊢ (long)
  exact le_of_eq (by ring)

variable (h : Facts) {n c j : ℕ} (l : n < sgUnits)
include h l

theorem log_le (hc : c < 3) (b : ¬𝔟 n < sgNodes) : ‖cx (sgLog n c) - log (v0 n c)‖ ≤ 2 * 262144⁻¹ ^ 15 := by
  have p := v0_pos h l c
  --> p : 0 < (v0 n c).re
  rw [← inv_inv (v0 n c), ← ratio_v0 h l hc, ratio, inv_div] at p ⊢
  --> p : 0 < (Zc (sgAddr 2 n + c) 1 / Zc (sgAddr 2 n + c) 0).re
  --> ⊢ ‖cx (sgLog n c) - log (Zc (sgAddr 2 n + c) 1 / Zc (sgAddr 2 n + c) 0)‖ ≤ 2 * 262144⁻¹ ^ 15
  have ⟨x, y⟩ := div_ne_zero_iff.1 (ne_zero_of_re_pos p)
  --> x : Zc (sgAddr 2 n + c) 1 ≠ 0;  y : Zc (sgAddr 2 n + c) 0 ≠ 0
  grw [norm_le_abs_re_add_abs_im, two_mul]
  --> ⊢ |(cx (sgLog n c) - …).re| + |(cx (sgLog n c) - log (Zc (sgAddr 2 n + c) 1 / Zc (sgAddr 2 n + c) 0)).im| ≤ 262144⁻¹ ^ 15 + 262144⁻¹ ^ 15
  simp only [sub_re, sub_im, cx_re, cx_im, sgLog, b, ↓reduceIte, one_ne_zero, cut_eq, log_re, log_im, norm_Zc]
  --> ⊢ |sgLn (‖Zc (sgAddr 2 n + c) 1‖ ^ 2) (‖Zc (sgAddr 2 n + c) 0‖ ^ 2) / 2 - Real.log ‖Zc (sgAddr 2 n + c) 1 / Zc (sgAddr 2 n + c) 0‖| + |sgAtan (sgMul (sgZ (sgAddr 2 n + c) 1 0) (sgZ (sgAddr 2 n + c) 1 1) (sgZ (sgAddr 2 n + c) 0 0) (-sgZ (sgAddr 2 n + c) 0 1) 0) (sgMul (sgZ (sgAddr 2 n + c) 1 0) (sgZ (sgAddr 2 n + c) 1 1) (sgZ (sgAddr 2 n + c) 0 0) (-sgZ (sgAddr 2 n + c) 0 1) 1) - ….arg| ≤ 262144⁻¹ ^ 15 + 262144⁻¹ ^ 15
  generalize sgAddr 2 n + c = a at *
  --> a : ℕ;  p : 0 < (Zc a 1 / Zc a 0).re;  x : Zc a 1 ≠ 0;  y : Zc a 0 ≠ 0
  --> ⊢ |sgLn (‖Zc a 1‖ ^ 2) (‖Zc a 0‖ ^ 2) / 2 - Real.log ‖Zc a 1 / Zc a 0‖| + |sgAtan (sgMul (sgZ a 1 0) (sgZ a 1 1) (sgZ a 0 0) (-sgZ a 0 1) 0) (sgMul (sgZ a 1 0) (sgZ a 1 1) (sgZ a 0 0) (-sgZ a 0 1) 1) - (Zc a 1 / Zc a 0).arg| ≤ 262144⁻¹ ^ 15 + 262144⁻¹ ^ 15
  gcongr
  --> ⊢ |sgLn (‖Zc a 1‖ ^ 2) (‖Zc a 0‖ ^ 2) / 2 - Real.log ‖Zc a 1 / Zc a 0‖| ≤ 262144⁻¹ ^ 15
  · refine le_trans ?_ (ln_le (a := ‖Zc a 1‖ ^ 2) (b := ‖Zc a 0‖ ^ 2) (by positivity) (by positivity))
    --> ⊢ … ≤ |sgLn (‖Zc a 1‖ ^ 2) (‖Zc a 0‖ ^ 2) / 2 - Real.log (‖Zc a 1‖ ^ 2 / ‖Zc a 0‖ ^ 2) / 2|
    rw [← div_pow, Real.log_pow]
    --> ⊢ … ≤ |… - ↑2 * Real.log (‖Zc a 1‖ / ‖Zc a 0‖) / 2|
    simp
  --> ⊢ … ≤ 262144⁻¹ ^ 15
  · have q := normSq_pos.2 y
    --> q : 0 < normSq (Zc a 0)
    have := atan_le (z := Zc a 1 / Zc a 0 * normSq (Zc a 0)) (by simp [p, y])
    --> this : |sgAtan (Zc a 1 / Zc a 0 * ↑(normSq (Zc a 0))).re (Zc a 1 / Zc a 0 * ↑(normSq (Zc a 0))).im - (Zc a 1 / Zc a 0 * ↑(normSq (Zc a 0))).arg| ≤ 262144⁻¹ ^ 15
    rwa [arg_mul_real q, ← mul_conj, ← mul_assoc, div_mul_cancel₀ _ y] at this

theorem root_eq : cx (sgRoot (sgAddr 2 n)) = -64 / 945 * exp ((log (v0 n 0) + log (v0 n 2)) / 2 + (4 : ℕ) * log (v0 n 0) - (2 : ℕ) * log (v0 n 2)) := by
  have p c := ne_zero_of_re_pos (v0_pos h l c)
  --> p : ∀ (c : ℕ), v0 n c ≠ 0
  have e {c} (b : c < 3) : v0 n c = Zc (sgAddr 2 n + c) 1 / Zc (sgAddr 2 n + c) 0 := by rw [← inv_div, ← ratio, ratio_v0 h l b, inv_inv]
  have f : Zc (sgAddr 2 n + 2) 1 = Zc (sgAddr 2 n) 0 := (bridge2 h l 1 (by simp)).trans (bridge2 h l (c := 0) 0 (by simp)).symm
  have := (div_ne_zero_iff.1 (e three_pos ▸ p 0)).2
  --> this : Zc (sgAddr 2 n + 0) 0 ≠ 0
  rw [add_zero] at this
  --> this : Zc (sgAddr 2 n) 0 ≠ 0
  unfold sgRoot
  simp only [div_cx, cx_mk, pow_cx, exp_sub, exp_add, exp_nat_mul, exp_log (p _)]
  rw [sqrt_cx (z := exp ((log (v0 n 0) + log (v0 n 2)) / 2))]
  --> ⊢ cexp ((log (v0 n 0) + log (v0 n 2)) / 2) * cx (sgZ (sgAddr 2 n) 1) ^ 4 * cx (sgZ (sgAddr 2 n + 2) 0) ^ 2 / ({ re := -945 / 64, im := 0 } * cx (sgZ (sgAddr 2 n) 0) ^ 6) = -64 / 945 * (cexp ((log (v0 n 0) + log (v0 n 2)) / 2) * v0 n 0 ^ 4 / v0 n 2 ^ 2)
  · generalize cexp _ = z
    --> z : ℂ
    --> ⊢ z * cx (sgZ (sgAddr 2 n) 1) ^ 4 * cx (sgZ (sgAddr 2 n + 2) 0) ^ 2 / … = -64 / 945 * (z * v0 n 0 ^ 4 / v0 n 2 ^ 2)
    simp [e, f, ← Zc.eq_1, mk_eq_add_mul_I, field]
  --> ⊢ 0 < (cexp ((log (v0 n 0) + log (v0 n 2)) / 2)).re
  · have a c := abs_lt.1 (abs_arg_lt_pi_div_two_iff.2 (.inl (v0_pos h l c)))
    --> a : ∀ (c : ℕ), -(Real.pi / 2) < (v0 n c).arg ∧ (v0 n c).arg < Real.pi / 2
    simp only [exp_re, div_ofNat_im, add_im, log_im]
    --> ⊢ 0 < Real.exp ((log (v0 n 0) + log (v0 n 2)) / 2).re * Real.cos (((v0 n 0).arg + (v0 n 2).arg) / 2)
    exact mul_pos (Real.exp_pos _) (Real.cos_pos_of_mem_Ioo (by constructor <;> linarith [a 0, a 2]))
  --> ⊢ cx (sgDiv 1 (sgZ (sgAddr 2 n) 1 0) (sgZ (sgAddr 2 n) 1 1) (sgZ (sgAddr 2 n + 2) 0 0) (sgZ (sgAddr 2 n + 2) 0 1)) = cexp ((log (v0 n 0) + log (v0 n 2)) / 2) * cexp ((log (v0 n 0) + log (v0 n 2)) / 2)
  · rw [← exp_add, add_halves, exp_add, exp_log (p _), exp_log (p _)]
    --> ⊢ … = v0 n 0 * v0 n 2
    simp [div_cx, cx_mk, e, f, ← Zc.eq_1, field]

theorem value_eq : value 𝔟 n (sgIdx (sgL n)) (sgIdx (sgR n)) = ∑ c ∈ range 3, ∑ j ∈ range 2, theta n c j * R n c j := by
  have ⟨x, y, e1, e2, e3, _⟩ := h.sg_units n l
  --> x : sgL n < sgItems;  y : sgR n < sgItems;  e1 : sgBlk (sgR n) = 𝔟 n;  e2 : sgCj (sgL n) = 0
  --> e3 : sgCj (sgR n) = sgGram 𝔟 n
  --> right✝ : sgAtom (sgL n) / 2 % 3 ≠ 2 ∧ sgPos (𝔟 n) (sgIdx (sgL n)) (sgIdx (sgR n)) = n
  have p c := ne_zero_of_re_pos (v0_pos h l c)
  --> p : ∀ (c : ℕ), v0 n c ≠ 0
  simp only [R, Item.pair_mul, Item.pair_sum, value]
  split_ifs with b
  --> b : 𝔟 n < sgNodes
  --> ⊢ ((member (𝔟 n) (sgIdx (sgL n)) 0).pair (member (𝔟 n) (sgIdx (sgR n)) 1) fun m S => cx (sgWeight (𝔟 n) (sgIdx (sgL n)) (sgIdx (sgR n)) 0) * Kz m (S + (cx (sgShift (𝔟 n) (sgIdx (sgL n))) + (starRingEnd ℂ) (cx (sgShift (𝔟 n) (sgIdx (sgR n)))), 0, 0))) = (item (sgL n)).pair (item (sgR n)) fun m S => ∑ i ∈ range 3, ∑ i_1 ∈ range 2, theta n i i_1 * Φ n i i_1 m S
  · simp only [item, e1, e2, e3, sgGram, if_pos b]
    --> ⊢ … = (member (𝔟 n) (sgIdx (sgL n)) 0).pair (member (𝔟 n) (sgIdx (sgR n)) 1) …
    refine congrArg _ (funext₂ fun m S => ?_)
    --> m : ℕ;  S : V
    --> ⊢ cx (sgWeight (𝔟 n) (sgIdx (sgL n)) (sgIdx (sgR n)) 0) * Kz m (S + (cx (sgShift (𝔟 n) (sgIdx (sgL n))) + (starRingEnd ℂ) (cx (sgShift (𝔟 n) (sgIdx (sgR n)))), 0, 0)) = ∑ i ∈ range 3, ∑ i_1 ∈ range 2, theta n i i_1 * Φ n i i_1 m S
    rw [sum_eq_single 0 (fun c _ e => by simp [theta, theta_cx, b, show ∀ i j, cx (sgWeight 𝔟 n i j c) = 0 by intros; parts [sgWeight, b, e]]) (by simp)]
    --> ⊢ … = ∑ i ∈ range 2, theta n 0 i * Φ n 0 i m S
    have : v0 n 0 ^ m = exp (m * log (v0 n 0)) := by rw [exp_nat_mul, exp_log (p _)]
    simp [theta, theta_cx, b, sgDeg, root_eq h l, Φ, Kz, schur_shift, ker, fall, alpha, deg, sgGram, slot, eta_eq, cj, this, ← exp_neg, mul_assoc]
    left
    norm_num only [mul_left_comm (cexp _) (fall ..), mul_comm (cexp _) (fall ..), ← exp_add]
    ring_nf
  --> b : ¬𝔟 n < sgNodes  ⊢ (long)
  simp only [Item.pair, item_m, e1, mult_main b, ← W.eq_1, sum_range_succ' _ 3, pow_succ, mul_zero, zero_mul, lin_zero, sum_const_zero, zero_add, pow_zero, one_mul]
  have e x (e : sgBlk x = 𝔟 n) (k : sgCj x = 0) : atom0 (sgIdx x / 12) = (item x).x ∧ chart (Fr (2 * sgIdx x)) = (item x).S := by
    simp [item, member, sgPlace, e, k, b, atom]
  simp only [e _ rfl e2, e _ e1 (e3.trans (if_neg b)), ← W.eq_1]
  --> ⊢ ((nest (item (sgL n)).x (item (sgR n)).x) fun D => ∑ x ∈ range 3, cx (sgWeight (𝔟 n) (sgIdx (sgL n)) (sgIdx (sgR n)) x) * Lg (sgDeg (𝔟 n) (sgIdx (sgL n)) x) (if x < 2 then schur (W n D) + (2 * ↑(sgIdx (sgL n) % 3) - 4 * ↑x) * I else (W n D).2.2)) = (nest (item (sgL n)).x (item (sgR n)).x) fun D => ∑ x ∈ range 3, ∑ x_1 ∈ range 2, theta n x x_1 * Φ n x x_1 0 (W n D)
  refine ((item_ok h x).jet (item_ok h y)).congr ?_
  --> ⊢ (fun D => …) =ᶠ[𝓝 0] …
  filter_upwards [Metric.ball_mem_nhds _ one_pos] with D hD
  --> D : V × V;  hD : D ∈ Metric.ball 0 1
  --> ⊢ ∑ x ∈ range 3, cx (sgWeight (𝔟 n) (sgIdx (sgL n)) (sgIdx (sgR n)) x) * Lg (sgDeg (𝔟 n) (sgIdx (sgL n)) x) (if x < 2 then schur (W n D) + (2 * ↑(sgIdx (sgL n) % 3) - 4 * ↑x) * I else (W n D).2.2) = ∑ x ∈ range 3, ∑ x_1 ∈ range 2, theta n x x_1 * Φ n x x_1 0 (W n D)
  refine sum_congr rfl fun c hc => ?_
  --> c : ℕ;  hc : c ∈ range 3
  --> ⊢ cx (sgWeight (𝔟 n) (sgIdx (sgL n)) (sgIdx (sgR n)) c) * Lg (sgDeg (𝔟 n) (sgIdx (sgL n)) c) (if c < 2 then schur (W n D) + (2 * ↑(sgIdx (sgL n) % 3) - 4 * ↑c) * I else (W n D).2.2) = ∑ x ∈ range 2, theta n c x * Φ n c x 0 (W n D)
  have q := ne_zero_of_re_pos (slot_pos h l c D (mem_ball_zero_iff.1 hD)).2
  --> q : (fun D => slot n c (W n D)) D ≠ 0
  rw [← (eta_eq n c).trans (if_neg b), ← slot]
  --> ⊢ … * Lg (sgDeg (𝔟 n) (sgIdx (sgL n)) c) (slot n c (W n D)) = …
  obtain e | e : sgDeg 𝔟 n (sgIdx (sgL n)) c = 2 ∨ sgDeg 𝔟 n (sgIdx (sgL n)) c = 4 := by unfold sgDeg; /-> ⊢ (if c = 2 then 2 else if 𝔟 n < sgNodes then 11 else if sgIdx (sgL n) % 3 = 1 then 4 else 2) = 2 ∨ (if c = 2 then 2 else if 𝔟 n < sgNodes then 11 else if sgIdx (sgL n) % 3 = 1 then 4 else 2) = 4 -/ split_ifs <;> simp
  all_goals
    norm_num [sum_range_succ, theta, theta_cx, b, e, Φ, Lg, ker, fall, alpha, deg, sgGram, ratio_v0 h l (mem_range.1 hc), exp_sub, exp_log q, exp_log (p c)]
    field [p c]

theorem round_le (hc : c < 3) (hj : j < 2) :
    ‖rho n c j - cx (sgTheta n c j)‖ ≤ 1 / 2 ^ (240 + 460 * 𝔤 n) ∧ ‖cx (sgTheta n c j)‖ ≤ 2 ^ (30 + 170 * 𝔤 n) := by
  have := (err_eq n c hj).trans (h.sg_round n l c hc j hj).2
  --> this : ‖rho n c j - cx (sgTheta n c j)‖ * 2 ^ (240 + 460 * sgGram 𝔟 n) + ‖cx (sgTheta n c j)‖ / 2 ^ (30 + 170 * sgGram 𝔟 n) ≤ 1
  exact ⟨(le_div_iff₀ (by simp)).2 (le_of_add_le_of_nonneg_left this (by positivity)), (div_le_one (by simp)).1 (le_of_add_le_of_nonneg_right this (by positivity))⟩

theorem value_le : ‖∑ c ∈ range 3, ∑ j ∈ range 2, rho n c j * R n c j - value 𝔟 n (sgIdx (sgL n)) (sgIdx (sgR n))‖ ≤ 18 / 2 ^ 118 := by
  simp only [value_eq h l, ← sum_sub_distrib, ← sub_mul]
  --> ⊢ ‖∑ x ∈ range 3, ∑ x_1 ∈ range 2, (rho n x x_1 - theta n x x_1) * R n x x_1‖ ≤ 18 / 2 ^ 118
  refine (norm_sum_le_of_le _ fun c hc => norm_sum_le_of_le _ (n := fun _ => 3 / 2 ^ 118) fun j hj => ?_).trans (by norm_num)
  --> c : ℕ;  hc : c ∈ range 3;  j : ℕ;  hj : j ∈ range 2
  --> ⊢ ‖(rho n c j - theta n c j) * R n c j‖ ≤ 3 / 2 ^ 118
  rw [mem_range] at hc hj
  --> hc : c < 3;  hj : j < 2  ⊢ ‖(fun x => (rho n c x - theta n c x) * R n c x) j‖ ≤ 3 / 2 ^ 118
  grw [norm_mul, R_le h l hc hj, theta, ← sub_add, norm_add_le, (round_le h l hc hj).1]
  --> ⊢ (1 / 2 ^ (240 + 460 * sgGram 𝔟 n) + ‖if ¬𝔟 n < sgNodes ∧ j = 0 then (cx (sgLog n c) - log (v0 n c)) * cx (sgTheta n c 1) else 0‖) * (2 ^ 122 * 2 ^ (460 * sgGram 𝔟 n)) ≤ 3 / 2 ^ 118
  split_ifs with b
  --> b : ¬𝔟 n < sgNodes ∧ j = 0
  --> ⊢ (1 / 2 ^ (240 + 460 * sgGram 𝔟 n) + ‖…‖) * (2 ^ 122 * 2 ^ (460 * sgGram 𝔟 n)) ≤ 3 / 2 ^ 118
  · grw [norm_mul, log_le h l hc b.1, (round_le h l hc one_lt_two).2, sgGram, if_neg b.1]
    --> ⊢ (1 / 2 ^ (240 + 460 * 0) + 2 * 262144⁻¹ ^ 15 * 2 ^ (30 + 170 * 0)) * (2 ^ 122 * 2 ^ (460 * 0)) ≤ 3 / 2 ^ 118
    norm_num
  --> b : ¬(¬𝔟 n < sgNodes ∧ j = 0)
  --> ⊢ (1 / 2 ^ (240 + 460 * sgGram 𝔟 n) + ‖0‖) * (2 ^ 122 * 2 ^ (460 * sgGram 𝔟 n)) ≤ 3 / 2 ^ 118
  · generalize 460 * 𝔤 n = k
    --> k : ℕ  ⊢ (1 / 2 ^ (240 + k) + ‖0‖) * (2 ^ 122 * 2 ^ k) ≤ 3 / 2 ^ 118
    rw [norm_zero, add_zero, pow_add]
    --> ⊢ 1 / (2 ^ 240 * 2 ^ k) * (2 ^ 122 * 2 ^ k) ≤ 3 / 2 ^ 118
    field_simp
    --> ⊢ 1 ≤ 3
    norm_num

theorem unit_le : ‖∑ c ∈ range 3, ∑ j ∈ range 2, rho n c j * R n c j‖ ≤ (2 ^ 200) ^ 4 := by
  refine (norm_sum_le_of_le _ fun c hc => norm_sum_le_of_le _ (n := fun _ => (2 ^ 199) ^ 4) fun j hj => ?_).trans (by norm_num)
  --> c : ℕ;  hc : c ∈ range 3;  j : ℕ;  hj : j ∈ range 2  ⊢ ‖rho n c j * R n c j‖ ≤ (2 ^ 199) ^ 4
  rw [mem_range] at hc hj
  --> hc : c < 3;  hj : j < 2  ⊢ ‖(fun j => rho n c j * R n c j) j‖ ≤ (2 ^ 199) ^ 4
  grw [norm_mul, R_le h l hc hj, norm_le_norm_sub_add _ (cx (sgTheta n c j)), (round_le h l hc hj).1, (round_le h l hc hj).2, sgGram,
    pow_add, show 460 = 230 * 2 from rfl, pow_mul 2, pow_mul 2]
  --> ⊢ (1 / (2 ^ 240 * ((2 ^ 230) ^ 2) ^ if 𝔟 n < sgNodes then 1 else 0) + 2 ^ (30 + 170 * if 𝔟 n < sgNodes then 1 else 0)) * (2 ^ 122 * ((2 ^ 230) ^ 2) ^ if 𝔟 n < sgNodes then 1 else 0) ≤ (2 ^ 199) ^ 4
  split <;> norm_num

end G12.Sg
end
end

section -- G12.Place
/-! Atoms as functionals on `Ω`, and the estimate as a sum of values. -/

noncomputable section
namespace G12.Sg
open Finset Topology Complex ComplexConjugate Numerics

def pl (i : ℕ) : Lin V := atom0 (i / 12) ∘ₗ .funLeft ℂ ℂ (chart (Fr (2 * i)))
def off (s : ℕ) : V := (-4 * (s % 2 : ℕ) * I, 0, -4 * (s / 2 % 2 : ℕ) * I)
def node (v a : ℕ) : Lin V := ∑ c ∈ range 4, (sgSign (4 * v + c) : ℂ) • pl (3 * (4 * v + c) + a)
def trial (k : ℕ) : Fnl := fun f => ∑ v ∈ range sgNodes with sgKind v = k, node v 0 f
def bil (x y : Lin V) (K : V → ℂ) : ℂ := x fun S => y fun T => K (S + T)

theorem pl_apply (i f) : pl i f = atom0 (i / 12) fun D => f (chart (Fr (2 * i)) D) := rfl
theorem node_apply (v a f) : node v a f = ∑ c ∈ range 4, sgSign (4 * v + c) * pl (3 * (4 * v + c) + a) f := LinearMap.sum_apply ..

theorem seg_ftc {P : ℂ → ℂ} {f : V → ℂ} {S} {a b : ℂ} (ha : 0 ≤ a.re) (hb : 0 ≤ b.re)
    (h : ∀ z : ℂ, 0 ≤ z.re → ContinuousAt (fun z => f (S + (z, 0, 0))) z ∧ HasDerivAt P (f (S + (z, 0, 0))) z) :
    seg a b f S = I / 4 * (P a - P b) := by
  have k t (ht : t ∈ Set.Icc (0 : ℝ) 1) := h _ ((convex_halfSpace_re_ge 0).add_smul_sub_mem ha hb ht)
  --> k : ∀ t ∈ Set.Icc 0 1, ContinuousAt (fun z => f (S + (z, 0, 0))) (a + t • (b - a)) ∧ HasDerivAt P (f (S + (a + t • (b - a), 0, 0))) (a + t • (b - a))
  have := intervalIntegral.integral_unitInterval_deriv_eq_sub (f' := fun z => f (S + (z, 0, 0)))
    (fun t ht => ((k t ht).1.comp (f := (a + · • (b - a))) (by fun_prop)).continuousWithinAt) fun t ht => (k t ht).2
  --> this : (b - a) • ∫ (t : ℝ) in 0..1, f (S + (a + t • (b - a), 0, 0)) = P (a + (b - a)) - P a
  simp only [smul_eq_mul, real_smul, add_sub_cancel] at this
  --> this : (b - a) * ∫ (t : ℝ) in 0..1, f (S + (a + ↑t * (b - a), 0, 0)) = P b - P a
  rw [seg, div_mul_eq_mul_div, this, ← div_div, div_I]
  --> ⊢ -((P b - P a) / 4 * I) = I / 4 * (P a - P b)
  ring

theorem seg_logdet {S} (h : S ∈ Ω) : seg (-2 * I) (2 * I) logdet S = I / 4 * (Lg 4 (schur S + -2 * I) - Lg 4 (schur S + 2 * I)) + log S.2.2 := by
  rw [seg_ftc (P := fun z => Lg 4 (schur S + z) + z * log S.2.2) (by simp) (by simp) fun z hz => ?_]
  --> ⊢ I / 4 * (Lg 4 (schur S + -2 * I) + -2 * I * log S.2.2 - (Lg 4 (schur S + 2 * I) + 2 * I * log S.2.2)) = …
  · linear_combination -log S.2.2 * I_sq
  --> z : ℂ;  hz : 0 ≤ z.re
  --> ⊢ ContinuousAt (fun z => logdet (S + (z, 0, 0))) z ∧ HasDerivAt (fun z => Lg 4 (schur S + z) + z * log S.2.2) (logdet (S + (z, 0, 0))) z
  have p : 0 < (schur S + z).re := add_pos_of_pos_of_nonneg (schur_pos h) hz
  have d := (hasDerivAt_id' z).const_add (schur S)
  --> d : HasDerivAt (fun x => schur S + x) 1 z
  simp only [logdet, schur_shift, Prod.snd_add, add_zero]
  --> ⊢ ContinuousAt (fun z => log (schur S + z) + log S.2.2) z ∧ HasDerivAt … (log (schur S + z) + log S.2.2) z
  exact ⟨(d.clog (.inl p)).continuousAt.add_const _,
    ((d.mul ((d.clog (.inl p)).sub_const 1)).add (hasDerivAt_mul_const _)).congr_deriv (by field [ne_zero_of_re_pos p])⟩

theorem copy_eq (v) {c} (l : c < 4) : (4 * v + c) / 4 = v ∧ (4 * v + c) % 2 = c % 2 ∧ (4 * v + c) / 2 % 2 = c / 2 := by omega

theorem Fr_target (s i j) : Fr (2 * (3 * s)) i j = cx (sgF1 s i j) := by simp [Fr_eq, cj]
theorem Fr_source (s i j) : Fr (2 * (3 * s + 1)) i j = cx (sgF2 s i j) := by simp [Fr_eq, cj, Nat.mul_add_div]

theorem value_zero {i j} (h : sgAct i j = 0) : value sgNodes i j = 0 := by simp [value, cx_eq, sgWeight, h]

def cf (v w a b : ℕ) : ℕ := if a = 1 then if b = 1 ∧ sgKind v = 0 ∧ sgKind w = 1 then 2 else 0 else
  if a = 0 ∧ sgKind v = sgKind w ∧ (b = 1 ∨ b = 2 ∧ sgKind w + sgFlag w 0 + sgFlag w 1 = 0) then sgHalf v w else 0

variable (h : Facts) {i j s v w : ℕ}
include h

theorem atom_congr (v c) {f g : V → ℂ} (e : ∀ D, ‖D‖ < 1 → f D = g D) : atom v c f = atom v c g :=
  (atom_has h v c).1.cauchy.jet.congr (Metric.eventually_nhds_iff.2 ⟨1, by simpa only [dist_zero_right, gt_iff_lt, one_pos, true_and]⟩)

theorem place_mem (l : i < 12 * sgNodes ∧ i % 3 ≠ 2) {D} (hD : ‖D‖ < 1) : Pl (mov (Fr (2 * i)) D) 0 ≠ 0 ∧ chart (Fr (2 * i)) D ∈ Ω :=
  chart_mem h (by omega) (by omega) hD

theorem pl_congr (l : i < 12 * sgNodes ∧ i % 3 ≠ 2) {f g} (e : ∀ S ∈ Ω, f S = g S) : pl i f = pl i g :=
  atom_congr h _ 0 fun _ hD => e _ (place_mem h l hD).2

theorem pl_meas (l : i < 12 * sgNodes ∧ i % 3 ≠ 2) : Meas (pl i) := (atom_has h _ 0).1.meas fun _ hD => (place_mem h l hD).imp_left chart_analytic

theorem pl_const (i c) : pl i (fun _ => c) = c * cx (sgMass (i / 12)) := by
  have := congr(c * $((atom_has h (i / 12) 0).2 0 0 0 (by simp)))
  --> this : c * (atom (i / 12) 0) (mon 0 0 0) = c * mom (i / 12) 0 0 0 0
  rw [← lin_mul] at this
  --> this : ((atom (i / 12) 0) fun D => c * mon 0 0 0 D) = c * mom (i / 12) 0 0 0 0
  exact .trans (lin_ext (x := atom0 _) (by simp [mon])) this

theorem pl_move (l : i < 12 * sgNodes ∧ i % 3 ≠ 2 ∧ j % 3 ≠ 2 ∧ j / 12 = i / 12) {u : V → V} (f : V → ℂ)
    (k : ∀ D, ∀ S ∈ Ω, Is (mov (Fr (2 * i)) D) S → Is (mov (Fr (2 * j)) D) (u S)) : pl j f = pl i fun S => f (u S) := by
  rw [pl_apply, l.2.2.2]
  --> ⊢ ((atom0 (i / 12)) fun D => f (chart (Fr (2 * j)) D)) = (pl i) fun S => f (u S)
  refine atom_congr h _ 0 fun D hD => congrArg f ?_
  --> D : V;  hD : ‖D‖ < 1  ⊢ chart (Fr (2 * j)) D = u (chart (Fr (2 * i)) D)
  have ⟨a, b⟩ := place_mem h ⟨l.1, l.2.1⟩ hD
  --> a : Pl (mov (Fr (2 * i)) D) 0 ≠ 0;  b : chart (Fr (2 * i)) D ∈ Ω
  exact (k D _ b ((frame h (by omega)).is a)).frac (place_mem h (by omega) hD).1

theorem pl_shift (l : v < 4 * sgNodes ∧ s / 4 = v / 4) (f) : pl (3 * s) f = pl (3 * v) fun S => f (S + (off s - off v)) := by
  refine pl_move h (by omega) f fun D S _ k j hj => ?_
  --> D S : V;  x✝ : S ∈ Ω;  k : Is (mov (Fr (2 * (3 * v))) D) S;  j : ℕ;  hj : j < 2
  --> ⊢ mov (Fr (2 * (3 * s))) D 0 j = (S + (off s - off v)).1 * mov (Fr (2 * (3 * s))) D 2 j + (S + (off s - off v)).2.1 * mov (Fr (2 * (3 * s))) D 3 j ∧ mov (Fr (2 * (3 * s))) D 1 j = (S + (off s - off v)).2.1 * mov (Fr (2 * (3 * s))) D 2 j + (S + (off s - off v)).2.2 * mov (Fr (2 * (3 * s))) D 3 j
  have k := k j hj
  --> k : mov (Fr (2 * (3 * v))) D 0 j = S.1 * mov (Fr (2 * (3 * v))) D 2 j + S.2.1 * mov (Fr (2 * (3 * v))) D 3 j ∧ mov (Fr (2 * (3 * v))) D 1 j = S.2.1 * mov (Fr (2 * (3 * v))) D 2 j + S.2.2 * mov (Fr (2 * (3 * v))) D 3 j
  simp [mov, Fr_target, F1_eq, l, off, conj_ofNat] at k ⊢
  exact ⟨by linear_combination k.1, by linear_combination k.2⟩

theorem pl_next (l : s < 4 * sgNodes ∧ s % 2 = 0) (f) : pl (3 * (s + 1)) f = pl (3 * s) fun S => f (S + (-4 * I, 0, 0)) := by
  rw [pl_shift h (v := s) (by omega)]
  --> ⊢ ((pl (3 * s)) fun S => f (S + (off (s + 1) - off s))) = (pl (3 * s)) fun S => f (S + (-4 * I, 0, 0))
  simp [off, l, Prod.mk_zero_zero, show (s + 1) % 2 = 1 ∧ (s + 1) / 2 = s / 2 by omega]

theorem pl_source (l : s < 4 * sgNodes) (f) : pl (3 * s + 1) f = pl (3 * s) fun S => f (G (sgKind (s / 4)) S) := by
  refine pl_move h (by omega) f fun D S hS k j hj => ?_
  --> D S : V;  hS : S ∈ Ω;  k : Is (mov (Fr (2 * (3 * s))) D) S;  j : ℕ;  hj : j < 2
  --> ⊢ mov (Fr (2 * (3 * s + 1))) D 0 j = (G (sgKind (s / 4)) S).1 * mov (Fr (2 * (3 * s + 1))) D 2 j + (G (sgKind (s / 4)) S).2.1 * mov (Fr (2 * (3 * s + 1))) D 3 j ∧ mov (Fr (2 * (3 * s + 1))) D 1 j = (G (sgKind (s / 4)) S).2.1 * mov (Fr (2 * (3 * s + 1))) D 2 j + (G (sgKind (s / 4)) S).2.2 * mov (Fr (2 * (3 * s + 1))) D 3 j
  have k := k j hj
  --> k : mov (Fr (2 * (3 * s))) D 0 j = S.1 * mov (Fr (2 * (3 * s))) D 2 j + S.2.1 * mov (Fr (2 * (3 * s))) D 3 j ∧ mov (Fr (2 * (3 * s))) D 1 j = S.2.1 * mov (Fr (2 * (3 * s))) D 2 j + S.2.2 * mov (Fr (2 * (3 * s))) D 3 j
  generalize hF : mov (Fr (2 * (3 * s))) D = F at k
  --> F : ℕ → ℕ → ℂ;  hF : mov (Fr (2 * (3 * s))) D = F
  --> k : F 0 j = S.1 * F 2 j + S.2.1 * F 3 j ∧ F 1 j = S.2.1 * F 2 j + S.2.2 * F 3 j
  have e i (l : i < 4) : mov (Fr (2 * (3 * s + 1))) D i j = if sgKind (s / 4) = 0 then I * F (3 - i) j else
      if i < 2 then 2 * F (1 - i) j + I * (2 * F (2 + i) j - F (3 - i) j) else 2 * F (5 - i) j := by
    simp only [← hF, mov, Fr_target, Fr_source, F2_eq]
    split_ifs <;> first | omega | (simp only [map_mul, map_add, map_sub, conj_I, conj_ofNat]; ring)
  have n : det S ≠ 0 := by
    have := ne_zero_of_re_pos hS.1
    --> this : S.2.2 ≠ 0
    simpa [schur, det, field, this] using ne_zero_of_re_pos (schur_pos hS)
  simp only [e, Nat.reduceLT, G, ↓reduceIte, Nat.reduceSub, k]
  split <;> and_intros <;> field_simp <;> simp -failIfUnchanged only [det] <;> ring

theorem node_source (l : v < sgNodes) (f) : node v 1 f = node v 0 fun S => f (G (sgKind v) S) := by
  simp only [node_apply]
  --> ⊢ ∑ c ∈ range 4, ↑(sgSign (4 * v + c)) * (pl (3 * (4 * v + c) + 1)) f = ∑ c ∈ range 4, ↑(sgSign (4 * v + c)) * (pl (3 * (4 * v + c) + 0)) fun S => f (G (sgKind v) S)
  refine sum_congr rfl fun c k => ?_
  --> c : ℕ;  k : c ∈ range 4
  --> ⊢ ↑(sgSign (4 * v + c)) * (pl (3 * (4 * v + c) + 1)) f = ↑(sgSign (4 * v + c)) * (pl (3 * (4 * v + c) + 0)) fun S => f (G (sgKind v) S)
  rw [mem_range] at k
  --> k : c < 4
  rw [pl_source h (by omega), (copy_eq v k).1, add_zero]

theorem node_zero (v f) : node v 2 f = node v 0 (fun _ => f 0) ∧ (sgFlag v 0 + sgFlag v 1 ≠ 0 → node v 2 f = 0) := by
  have e a (l : a < 3) : node v a (fun _ => f 0) = (∑ c ∈ range 4, sgSign (4 * v + c) : ℝ) * (f 0 * cx (sgMass v)) := by
    rw [node_apply, ofReal_sum, sum_mul]
    --> ⊢ (∑ c ∈ range 4, ↑(sgSign (4 * v + c)) * (pl (3 * (4 * v + c) + a)) fun x => f 0) = ∑ i ∈ range 4, ↑(sgSign (4 * v + i)) * (f 0 * cx (sgMass v))
    exact sum_congr rfl fun c k => by rw [pl_const h, show (3 * (4 * v + c) + a) / 12 = v by simp at k; /-> c : ℕ;  k : c < 4 -/ omega]
  --> e : ∀ a < 3, ((node v a) fun x => f 0) = ↑(∑ c ∈ range 4, sgSign (4 * v + c)) * (f 0 * cx (sgMass v))
  have : node v 2 f = node v 2 fun _ => f 0 := by simp [node_apply, pl_apply, chart_zero]
  --> this : (node v 2) f = (node v 2) fun x => f 0
  rw [this, e 0 three_pos, e 2 (by simp)]
  --> ⊢ ↑(∑ c ∈ range 4, sgSign (4 * v + c)) * (f 0 * cx (sgMass v)) = ↑(∑ c ∈ range 4, sgSign (4 * v + c)) * (f 0 * cx (sgMass v)) ∧ (sgFlag v 0 + sgFlag v 1 ≠ 0 → ↑(∑ c ∈ range 4, sgSign (4 * v + c)) * (f 0 * cx (sgMass v)) = 0)
  refine ⟨rfl, fun k => mul_eq_zero_of_left ?_ _⟩
  --> k : sgFlag v 0 + sgFlag v 1 ≠ 0  ⊢ ↑(∑ c ∈ range 4, sgSign (4 * v + c)) = 0
  simp only [sum_range_succ, sgSign, sgLive, sgParity, copy_eq, Nat.reduceLT]
  generalize sgFlag v 0 = a, sgFlag v 1 = b at k ⊢
  --> a b : ℕ;  k : a + b ≠ 0  ⊢ (long)
  cases a <;> cases b <;> simp at k ⊢

theorem value_main (l : s < 4 * sgNodes ∧ j < 12 * sgNodes) {a} (la : a < 3) : value sgNodes (3 * s + a) j =
    cf (s / 4) (j / 3 / 4) a (j % 3) * (-1) ^ (a + j % 3) * sgSign (j / 3) *
    if a = 1 then sgSign s * bil (pl (3 * s + a)) (pl j) (seg (-2 * I) (2 * I) logdet) else
    if s % 2 = 0 then sgSign s * bil (pl (3 * s)) (pl j) logdet + sgSign (s + 1) * bil (pl (3 * (s + 1))) (pl j) logdet else 0 := by
  have e : (3 * s + a) / 3 = s ∧ (3 * s + a) % 3 = a := by omega
  by_cases k : a = 1 ∨ a = 0 ∧ s % 2 = 0
  swap
  --> k : ¬(a = 1 ∨ a = 0 ∧ s % 2 = 0)
  · obtain rfl | ⟨rfl, k⟩ : a = 2 ∨ a = 0 ∧ s % 2 = 1 := by omega
    --> ⊢ value sgNodes (3 * s + 2) j = ↑(cf (s / 4) (j / 3 / 4) 2 (j % 3)) * (-1) ^ (2 + j % 3) * ↑(sgSign (j / 3)) * if 2 = 1 then ↑(sgSign s) * bil (pl (3 * s + 2)) (pl j) (seg (-2 * I) (2 * I) logdet) else …
    all_goals rw [value_zero] <;> simp [sgAct, cf, *]
  --> k : a = 1 ∨ a = 0 ∧ s % 2 = 0
  have : sgAct (3 * s + a) j = sgLive s * sgLive (j / 3) * cf (s / 4) (j / 3 / 4) a (j % 3) := by
    simp only [sgAct, e, cf]
    obtain k | k := k <;> simp [k]
  simp only [value, lt_irrefl, if_false, cx_eq, sgWeight, sgDeg, this, e, nest_apply, bil]
  obtain rfl | ⟨rfl, k⟩ := k
  --> la : 1 < 3;  e : (3 * s + 1) / 3 = s ∧ (3 * s + 1) % 3 = 1
  --> this : sgAct (3 * s + 1) j = sgLive s * sgLive (j / 3) * cf (s / 4) (j / 3 / 4) 1 (j % 3)  ⊢ (long)
  · simp only [if_true, pl_apply, ← lin_mul]
    refine atom_congr h _ 0 fun D hD => atom_congr h _ 0 fun T hT => ?_
    --> D : V;  hD : ‖D‖ < 1;  T : V;  hT : ‖T‖ < 1  ⊢ (long)
    rw [seg_logdet ((chart_an h (by omega) hT).2 _ (place_mem h (by omega) hD).2)]
    norm_num [sum_range_succ, sgC, sgSign, Lg]
    ring
  --> k : s % 2 = 0;  la : 0 < 3;  e : (3 * s + 0) / 3 = s ∧ (3 * s + 0) % 3 = 0
  --> this : sgAct (3 * s + 0) j = sgLive s * sgLive (j / 3) * cf (s / 4) (j / 3 / 4) 0 (j % 3)  ⊢ (long)
  · simp only [zero_ne_one, k, ↓reduceIte, pl_next h ⟨l.1, k⟩]
    simp only [pl_apply, ← lin_mul, ← lin_add, add_right_comm _ ((_, 0, 0) : V)]
    refine lin_ext fun D => lin_ext fun T => ?_
    --> D T : V  ⊢ (long)
    norm_num [sum_range_succ, sgC, sgSign, Lg, logdet, schur_shift, show sgParity (s + 1) = sgParity s + 1 by unfold sgParity; /-> ⊢ (s + 1) % 2 + (s + 1) / 2 % 2 = s % 2 + s / 2 % 2 + 1 -/ omega]
    rw [show sgLive (s + 1) = sgLive s * if 1 ≤ sgFlag (s / 4) 0 then 1 else 0 by unfold sgLive; grind, sgLive]
    split <;> push_cast <;> ring

theorem value_nodes (l : v < sgNodes) (m : w < sgNodes) :
    ∑ c ∈ range 4, ∑ a ∈ range 3, ∑ d ∈ range 4, ∑ b ∈ range 3, value sgNodes (3 * (4 * v + c) + a) (3 * (4 * w + d) + b) =
    (if sgKind v = 0 ∧ sgKind w = 1 then 2 * bil (node v 1) (node w 1) (seg (-2 * I) (2 * I) logdet) else 0) -
      sgHalf v w * if sgKind v = sgKind w then cross (sgKind w) (node v 0) (node w 0) else 0 := by
  trans ∑ a ∈ range 3, ∑ b ∈ range 3, cf v w a b * (-1) ^ (a + b) *
    if a = 1 then bil (node v a) (node w b) (seg (-2 * I) (2 * I) logdet) else bil (node v 0) (node w b) logdet
  --> ⊢ … = ∑ a ∈ range 3, ∑ b ∈ range 3, ↑(cf v w a b) * (-1) ^ (a + b) * if a = 1 then bil (node v a) (node w b) (seg (-2 * I) (2 * I) logdet) else bil (node v 0) (node w b) logdet
  · simp only [sum_comm (s := range 4) (t := range 3)]
    --> ⊢ ∑ x ∈ range 3, ∑ y ∈ range 3, ∑ x_1 ∈ range 4, ∑ x_2 ∈ range 4, value sgNodes (3 * (4 * v + x_1) + x) (3 * (4 * w + x_2) + y) = …
    refine sum_congr rfl fun a p => sum_congr rfl fun b q => sum_comm.trans ?_
    --> a : ℕ;  p : a ∈ range 3;  b : ℕ;  q : b ∈ range 3
    --> ⊢ ∑ y ∈ range 4, ∑ x ∈ range 4, value sgNodes (3 * (4 * v + x) + a) (3 * (4 * w + y) + b) = …
    have e x K : bil x (node w b) K = ∑ d ∈ range 4, sgSign (4 * w + d) * bil x (pl (3 * (4 * w + d) + b)) K := by simp only [bil, node_apply, lin_sum, lin_mul]
    rw [e, e, ← sum_ite_irrel, mul_sum]
    --> ⊢ … = ∑ i ∈ range 4, ↑(cf v w a b) * (-1) ^ (a + b) * if a = 1 then ↑(sgSign (4 * w + i)) * bil (node v a) (pl (3 * (4 * w + i) + b)) (seg (-2 * I) (2 * I) logdet) else ↑(sgSign (4 * w + i)) * bil (node v 0) (pl (3 * (4 * w + i) + b)) logdet
    refine sum_congr rfl fun d r => ?_
    --> d : ℕ;  r : d ∈ range 4
    --> ⊢ ∑ x ∈ range 4, value sgNodes (3 * (4 * v + x) + a) (3 * (4 * w + d) + b) = ↑(cf v w a b) * (-1) ^ (a + b) * if a = 1 then ↑(sgSign (4 * w + d)) * bil (node v a) (pl (3 * (4 * w + d) + b)) (seg (-2 * I) (2 * I) logdet) else ↑(sgSign (4 * w + d)) * bil (node v 0) (pl (3 * (4 * w + d) + b)) logdet
    rw [mem_range] at p q r
    --> p : a < 3;  q : b < 3;  r : d < 4
    rw [sum_congr rfl fun c k => value_main h (by simp at k; omega) p]
    simp only [show (3 * (4 * w + d) + b) / 3 = 4 * w + d ∧ (3 * (4 * w + d) + b) % 3 = b by omega, bil, node_apply, sum_range_succ, sum_range_zero,
      copy_eq, r, Nat.reduceLT, Nat.reduceMod, one_ne_zero, ↓reduceIte]
    split <;> ring_nf
  --> ⊢ (∑ a ∈ range 3, ∑ b ∈ range 3, ↑(cf v w a b) * (-1) ^ (a + b) * if a = 1 then bil (node v a) (node w b) (seg (-2 * I) (2 * I) logdet) else bil (node v 0) (node w b) logdet) = …
  have e : cross (sgKind w) (node v 0) (node w 0) = bil (node v 0) (node w 1) logdet -
      if sgKind w + (sgFlag w 0 + sgFlag w 1) = 0 then bil (node v 0) (node w 2) logdet else 0 := by
    trans bil (node v 0) (node w 1) logdet - if sgKind w = 0 then bil (node v 0) (node w 2) logdet else 0
    --> ⊢ … = bil (node v 0) (node w 1) logdet - if sgKind w = 0 then bil (node v 0) (node w 2) logdet else 0
    · split_ifs with k <;> simp [cross, bil, k, lin_sub, node_source h m, (node_zero h ..).1]
    --> ⊢ (bil (node v 0) (node w 1) logdet - if sgKind w = 0 then bil (node v 0) (node w 2) logdet else 0) = …
    · by_cases k : sgFlag w 0 + sgFlag w 1 = 0
      --> k : sgFlag w 0 + sgFlag w 1 = 0
      · rw [k, add_zero]
      --> k : ¬sgFlag w 0 + sgFlag w 1 = 0
      · simp [bil, (node_zero h _ _).2 k]
  simp [sum_range_succ, cf, e, ← add_assoc]
  clear e
  grind

theorem node_meas (l : v < sgNodes) : Meas (node v 0) :=
  (Meas.sum fun c k => (pl_meas h (by simp at k; omega)).smul _).congr fun f _ => node_apply v 0 f

theorem estimate_eq : ∑ i ∈ range (12 * sgNodes), ∑ j ∈ range (12 * sgNodes), value sgNodes i j = estimate trial := by
  let C v w := if sgKind v = sgKind w then cross (sgKind w) (node v 0) (node w 0) else 0
  have e : ∑ v ∈ range sgNodes, ∑ w ∈ range sgNodes, (sgHalf v w - 1) * C v w = 0 := by
    rw [← add_self_eq_zero]
    --> ⊢ … + ∑ v ∈ range sgNodes, ∑ w ∈ range sgNodes, (↑(sgHalf v w) - 1) * C v w = 0
    nth_rw 1 [sum_comm]
    --> ⊢ ∑ y ∈ range sgNodes, ∑ x ∈ range sgNodes, (↑(sgHalf x y) - 1) * C x y + … = 0
    simp only [← sum_add_distrib]
    --> ⊢ ∑ x ∈ range sgNodes, ∑ x_1 ∈ range sgNodes, ((↑(sgHalf x_1 x) - 1) * C x_1 x + (↑(sgHalf x x_1) - 1) * C x x_1) = 0
    refine sum_eq_zero fun v l => sum_eq_zero fun w m => ?_
    --> v : ℕ;  l : v ∈ range sgNodes;  w : ℕ;  m : w ∈ range sgNodes
    --> ⊢ (↑(sgHalf w v) - 1) * C w v + (↑(sgHalf v w) - 1) * C v w = 0
    have : (sgHalf v w + sgHalf w v : ℂ) = 2 := by norm_cast; unfold sgHalf; /-> ⊢ ((if v < w then 2 else if v = w then 1 else 0) + if w < v then 2 else if w = v then 1 else 0) = 2 -/ grind
    rw [show C w v = C v w from if_ctx_congr eq_comm (fun e => e ▸ cross_comm _ (node_meas h (mem_range.1 m)) (node_meas h (mem_range.1 l))) fun _ => rfl]
    --> ⊢ (↑(sgHalf w v) - 1) * C v w + (↑(sgHalf v w) - 1) * C v w = 0
    linear_combination C v w * this
  rw [← sub_zero (estimate _), ← e, show 12 * sgNodes = 3 * (4 * sgNodes) by omega]
  --> ⊢ ∑ i ∈ range (3 * (4 * sgNodes)), ∑ j ∈ range (3 * (4 * sgNodes)), value sgNodes i j = estimate trial - ∑ v ∈ range sgNodes, ∑ w ∈ range sgNodes, (↑(sgHalf v w) - 1) * C v w
  simp only [flat, sum_comm (s := range 3) (t := range sgNodes), sum_comm (s := range 4) (t := range sgNodes), estimate, cross, trial, lin_sum]
  simp only [sum_filter, ite_sum_zero, mul_sum, ← sum_sub_distrib]
  refine sum_congr rfl fun v l => sum_congr rfl fun w m => ?_
  --> v : ℕ;  l : v ∈ range sgNodes;  w : ℕ;  m : w ∈ range sgNodes  ⊢ (long)
  rw [mem_range] at l m
  --> l : v < sgNodes;  m : w < sgNodes  ⊢ (long)
  simp only [value_nodes h l m, bil, node_source h, l, m, C, cross]
  have a := (h.sg_nodes v l).1
  --> a : sgKind v < 2  ⊢ (long)
  have b := (h.sg_nodes w m).1
  --> b : sgKind w < 2  ⊢ (long)
  generalize sgKind v = i, sgKind w = j at a b ⊢
  --> i j : ℕ;  a : i < 2;  b : j < 2  ⊢ (long)
  interval_cases i <;> interval_cases j <;> simp <;> ring

end G12.Sg
end
end

section -- G12.Group
/-! The Gram form of a group, by integration by parts. -/

noncomputable section
namespace G12.Sg
open Finset Topology Complex ComplexConjugate Numerics

def grp (v : ℕ) : Fnl := fun f =>
  ∑ i ∈ range (2 * sgCnt v), -(-1) ^ i * pl (3 * sgSrc v (i / 2) + 1) (seg 0 (cx (sgShift v i)) f) - pl (3 * (4 * v)) f

def Anti (f : ℕ → V → ℂ) := ∀ S ∈ Ω, ∀ z : ℂ, 0 ≤ z.re → ∀ m, HasDerivAt (fun z => f m (S + (z, 0, 0))) (f (m + 1) (S + (z, 0, 0))) z

def act (v i c : ℕ) (f : ℕ → V → ℂ) : ℂ :=
  ∑ k ∈ range 4, (member v i c).x fun D => (member v i c).m k D * f k ((member v i c).S D + (cj c (cx (sgShift v i)), 0, 0))

theorem alternate {n} {f g : ℕ → ℂ} (c : ℕ → ℂ) (h : ∀ i < 2 * n, f i = g i + (-1) ^ i * c (i / 2)) :
    ∑ i ∈ range (2 * n), f i = ∑ i ∈ range (2 * n), g i := by
  rw [sum_congr rfl fun i l => h i (mem_range.1 l), sum_add_distrib]
  --> ⊢ ∑ x ∈ range (2 * n), g x + ∑ x ∈ range (2 * n), (-1) ^ x * c (x / 2) = ∑ i ∈ range (2 * n), g i
  simp [flat, sum_range_succ, Nat.mul_add_div, pow_add]

theorem Jet.deriv {x : Lin V} {N A z} {g u : V → ℂ} (h : Jet x N) (hg : AnalyticAt ℂ g 0) (hu : AnalyticAt ℂ u 0) (hA : Chain A (u 0 + z)) (m) :
    HasDerivAt (fun z => x fun D => g D * A m (u D + z)) (x fun D => g D * A (m + 1) (u D + z)) z := by
  have e z (k : Chain A (u 0 + z)) := h.taylor1 hg (f := (u · + z)) (by fun_prop) k N.lt_add_one
  --> e : ∀ (z : ℂ), Chain A (u 0 + z) → ∀ (m : ℕ), (x fun D => g D * A m (u D + z)) = ∑ n ∈ range (N + 1), A (m + n) (u 0 + z) * x fun D => g D * dp n (u D + z - (u 0 + z))
  refine .congr_of_eventuallyEq ?_ (((Filter.tendsto_id.const_add _).eventually hA.eventually_nhds).mono fun z k => e z k m)
  --> ⊢ HasDerivAt (fun z => ∑ n ∈ range (N + 1), A (m + n) (u 0 + z) * x fun D => g D * dp n (u D + z - (u 0 + z))) … z
  simp only [e z hA, add_sub_add_right_eq_sub]
  --> ⊢ HasDerivAt (fun z => ∑ x_1 ∈ range (N + 1), A (m + x_1) (u 0 + z) * x fun D => g D * dp x_1 (u D - u 0)) (∑ x_1 ∈ range (N + 1), A (m + 1 + x_1) (u 0 + z) * x fun D => g D * dp x_1 (u D - u 0)) z
  exact .fun_sum fun n _ => .mul_const (add_right_comm m n 1 ▸ (hA.self_of_nhds _).comp_const_add) _

theorem Jet.anti {x : Lin V} {N} {g : V → ℂ} {u : V → V} (h : Jet x N) (hg : AnalyticAt ℂ g 0) (hu : AnalyticAt ℂ u 0) (p : u 0 ∈ Ω) (k) :
    Anti fun m S => x fun D => g D * Kz (m + k) (S + u D) := fun S hS z hz m => by
  --> ⊢ HasDerivAt (fun z => (fun m S => x fun D => g D * Kz (m + k) (S + u D)) m (S + (z, 0, 0))) ((fun m S => x fun D => g D * Kz (m + k) (S + u D)) (m + 1) (S + (z, 0, 0))) z
  have p := add_Ω hS p
  --> p : S + u 0 ∈ Ω
  have a : AnalyticAt ℂ (S + u ·) 0 := by fun_prop
  simp only [add_right_comm S, Kz, schur_shift, Prod.snd_add, add_zero, ← mul_assoc (g _), add_right_comm m]
  --> ⊢ HasDerivAt (fun z => x fun D => g D * (-64 / 945) * cexp (-3 / 2 * log (S.2.2 + (u D).2.2)) * ker (9 / 2) 1 0 (m + k) (schur (S + u D) + z)) (x fun D => g D * (-64 / 945) * cexp (-3 / 2 * log (S.2.2 + (u D).2.2)) * ker (9 / 2) 1 0 (m + k + 1) (schur (S + u D) + z)) z
  have : AnalyticAt ℂ (fun D => log (S.2.2 + (u D).2.2)) 0 := ((co_analytic 2 _).comp a).clog (.inl p.1)
  exact h.deriv (by fun_prop) ((schur_analytic (ne_zero_of_re_pos p.1)).fun_comp_of_eq a rfl)
    (ker_chain _ _ one_ne_zero (add_pos_of_pos_of_nonneg (schur_pos p) hz)) _

theorem Kz_anti {T} (p : T ∈ Ω) : Anti fun m S => Kz (3 + m) (S + T) := fun S hS z hz m => by
  --> ⊢ HasDerivAt (fun z => (fun m S => Kz (3 + m) (S + T)) m (S + (z, 0, 0))) ((fun m S => Kz (3 + m) (S + T)) (m + 1) (S + (z, 0, 0))) z
  simp only [add_right_comm S, Kz, schur_shift, Prod.snd_add, add_zero]
  --> ⊢ HasDerivAt (fun z => -64 / 945 * cexp (-3 / 2 * log (S.2.2 + T.2.2)) * ker (9 / 2) 1 0 (3 + m) (schur (S + T) + z)) (-64 / 945 * cexp (-3 / 2 * log (S.2.2 + T.2.2)) * ker (9 / 2) 1 0 (3 + (m + 1)) (schur (S + T) + z)) z
  exact .const_mul _ (.comp_const_add _ _ ((ker_chain _ _ one_ne_zero (add_pos_of_pos_of_nonneg (schur_pos (add_Ω hS p)) hz)).self_of_nhds _))

theorem szego_eq (S) : szego S = Kz (3 + 3) S := by
  norm_num [szego, logdet, Kz, ker, fall, mul_add, exp_add]
  --> ⊢ cexp (-(3 / 2 * log (schur S))) * cexp (-(3 / 2 * log S.2.2)) = 64 / 945 * cexp (-(3 / 2 * log S.2.2)) * (cexp (-(3 / 2 * log (schur S))) * (945 / 64))
  ring

theorem Kz_conj {S} (p : S ∈ Ω) (m) : conj (Kz m S) = Kz m (star S) := by
  have e {z : ℂ} (h : 0 < z.re) := log_conj z (slitPlane_arg_ne_pi (.inl h))
  --> e : ∀ {z : ℂ}, 0 < z.re → log ((starRingEnd ℂ) z) = (starRingEnd ℂ) (log z)
  have f : conj (fall (9 / 2) m 0) = fall (9 / 2) m 0 := by induction m <;> simp [fall, conj_ofNat, *]
  simp [Kz, ker, ← exp_conj, conj_ofNat, f, show schur (star S) = conj (schur S) by simp [schur], e p.1, e (schur_pos p)]

theorem mult_two (f : ℕ → ℂ) (U U') : ∑ k ∈ range 4, mult 2 k U U' * f k =
    det U * det U' * f 2 - (U.2.2 * det U' + U'.2.2 * det U) * f 1 + 2 * U.2.2 * U'.2.2 * f 0 := by
  simp [mult, sgOmega, sum_range_succ, fac]
  --> ⊢ (1 + 1) * (U.2.2 * U'.2.2) * f 0 + (-(det U * U'.2.2) + -(U.2.2 * det U')) * f 1 + det U * det U' * f 2 = …
  ring

theorem Anti.seg {f} (h : Anti f) {S} (p : S ∈ Ω) (B) {b : ℂ} (hb : 0 ≤ b.re) : seg 0 b (fun S => psi B S * f 3 S) S =
    I / 4 * (∑ k ∈ range 4, mult 2 k (S + (0, 0, 0) + B) (S + (0, 0, 0) + lift B) * f k (S + (0, 0, 0)) -
      ∑ k ∈ range 4, mult 2 k (S + (b, 0, 0) + B) (S + (b, 0, 0) + lift B) * f k (S + (b, 0, 0))) := by
  refine seg_ftc (P := fun b => ∑ k ∈ range 4, mult 2 k (S + (b, 0, 0) + B) (S + (b, 0, 0) + lift B) * f k (S + (b, 0, 0))) le_rfl hb fun z hz => ?_
  --> z : ℂ;  hz : 0 ≤ z.re
  --> ⊢ ContinuousAt (fun z => psi B (S + (z, 0, 0)) * f 3 (S + (z, 0, 0))) z ∧ HasDerivAt (fun b => …) (psi B (S + (z, 0, 0)) * f 3 (S + (z, 0, 0))) z
  have h := h S p z hz
  --> h : ∀ (m : ℕ), HasDerivAt (fun z => f m (S + (z, 0, 0))) (f (m + 1) (S + (z, 0, 0))) z
  have d (B : V) : HasDerivAt (fun z => det (S + (z, 0, 0) + B)) (1 * (S.2.2 + 0 + B.2.2)) z :=
    .sub_const ((S.2.1 + 0 + B.2.1) ^ 2) (((hasDerivAt_id' z).const_add S.1).add_const B.1 |>.mul_const (S.2.2 + 0 + B.2.2 : ℂ))
  simp only [mult_two, Prod.snd_add]
  --> ⊢ … ∧ HasDerivAt (fun b => det (S + (b, 0, 0) + B) * det (S + (b, 0, 0) + lift B) * f 2 (S + (b, 0, 0)) - ((S.2.2 + 0 + B.2.2) * det (S + (b, 0, 0) + lift B) + (S.2.2 + 0 + (lift B).2.2) * det (S + (b, 0, 0) + B)) * f 1 (S + (b, 0, 0)) + 2 * (S.2.2 + 0 + B.2.2) * (S.2.2 + 0 + (lift B).2.2) * f 0 (S + (b, 0, 0))) … z
  refine ⟨(((d _).mul (d _)).mul (h 3)).continuousAt, (((((d _).fun_mul (d _)).mul (h 2)).sub
    ((((d _).const_mul _).fun_add ((d _).const_mul _)).mul (h 1))).add ((h 0).const_mul _)).congr_deriv (by rw [psi]; ring)⟩

theorem member_conj (v i D) : (member v i 1).S (star D) = star ((member v i 0).S D) ∧ ∀ k, (member v i 1).m k (star D) = conj ((member v i 0).m k D) := by
  have e a : Fr (2 * a + 1) = fun i j => conj (Fr (2 * a) i j) := by ext; /-> ⊢ Fr (2 * a + 1) x✝¹ x✝ = (starRingEnd ℂ) (Fr (2 * a) x✝¹ x✝) -/ simp [Fr_eq, cj, Nat.mul_add_div]
  have f i U : fac i (star U) = conj (fac i U) := by simp [fac, det, apply_ite conj]
  simp [member, e, chart_conj, mult, show ∀ j, Wv v i 1 j = star (Wv v i 0 j) from fun _ => rfl, ← f]

variable (h : Facts) {v : ℕ} (l : v < sgNodes)
include h l

theorem src_ok {i} (b : i < 2 * sgCnt v) : 3 * sgSrc v (i / 2) + 1 < 12 * sgNodes ∧ (3 * sgSrc v (i / 2) + 1) % 3 ≠ 2 := by
  have := ((h.sg_nodes v l).2.2 (i / 2) (by omega)).1
  --> this : sgSrc v (i / 2) < 4 * sgNodes
  omega

theorem member_mem (i c) (b : c < 2) {D} (hD : ‖D‖ < 1) : AnalyticAt ℂ (member v i c).S D ∧ (member v i c).S D + (cj c (cx (sgShift v i)), 0, 0) ∈ Ω := by
  have : sgPlace v i < 12 * sgNodes ∧ sgPlace v i % 3 ≠ 2 := by rw [sgPlace, if_pos l]; split; /-> h✝ : i < 2 * sgCnt v  ⊢ 3 * sgSrc v (i / 2) + 1 < 12 * sgNodes ∧ (3 * sgSrc v (i / 2) + 1) % 3 ≠ 2 -/ exacts [src_ok h l ‹_›, by omega]
  exact (chart_mem h (by omega) (by omega) hD).imp chart_analytic (shift_Ω · (by cases c <;> exact shift_re v i))

theorem grp_congr {f g} (e : ∀ S ∈ Ω, f S = g S) : grp v f = grp v g := by
  unfold grp
  --> ⊢ ∑ i ∈ range (2 * sgCnt v), -(-1) ^ i * (pl (3 * sgSrc v (i / 2) + 1)) (seg 0 (cx (sgShift v i)) f) - (pl (3 * (4 * v))) f = ∑ i ∈ range (2 * sgCnt v), -(-1) ^ i * (pl (3 * sgSrc v (i / 2) + 1)) (seg 0 (cx (sgShift v i)) g) - (pl (3 * (4 * v))) g
  refine congrArg₂ _ (sum_congr rfl fun i b => congrArg _ (pl_congr h (src_ok h l (mem_range.1 b)) fun S p => ?_)) (pl_congr h (by omega) e)
  --> i : ℕ;  b : i ∈ range (2 * sgCnt v);  S : V;  p : S ∈ Ω
  --> ⊢ seg 0 (cx (sgShift v i)) f S = seg 0 (cx (sgShift v i)) g S
  refine congrArg (_ * ·) (intervalIntegral.integral_congr fun t ht => e _ (shift_Ω p ?_))
  --> t : ℝ;  ht : t ∈ Set.uIcc 0 1  ⊢ 0 ≤ (0 + ↑t * (cx (sgShift v i) - 0)).re
  simpa using mul_nonneg (by simpa using ht.1) (shift_re v i)

theorem grp_eq {f} (a : Anti f) : grp v (fun S => psi (Bv v) S * f 3 S) = ∑ i ∈ range (sgSize v), cx (sgEndWeight v i) * act v i 0 f := by
  simp only [sgSize, act, member, atom, cj, Wv_eq l, sgPlace, sgType, l, if_true, ← add_assoc, add_zero, ← lin_sum, cx_eq (sgEndWeight v _), sgEndWeight]
  rw [sum_range_succ, grp, sub_eq_add_neg]
  refine congrArg₂ _ (alternate (fun e => -I / 4 * pl (3 * sgSrc v e + 1) fun S =>
    ∑ k ∈ range 4, mult 2 k (S + (0, 0, 0) + Bv v) (S + (0, 0, 0) + lift (Bv v)) * f k (S + (0, 0, 0))) fun i b => ?_) ?_
  --> i : ℕ;  b : i < 2 * sgCnt v  ⊢ (long)
  · rw [pl_congr h (src_ok h l b) fun S p => a.seg p _ (shift_re v i), lin_mul, lin_sub]
    simp [b, sgC, pl_apply]
    ring
  · simp [sgC, pl_apply, shift_eq, mult, sgOmega, sum_range_succ, fac, psi, Prod.mk_zero_zero]

omit l in
theorem grp_one : grp v (fun _ => 1) = cx (sgLeak v) := by
  have e : cx (sgLeak v) = ∑ i ∈ range (2 * sgCnt v), cx (sgEndWeight v i) * cx (sgShift v i) * cx (sgMass (sgSrc v (i / 2) / 4)) - cx (sgMass v) := by parts [sgLeak]
  unfold grp seg
  --> ⊢ ((∑ i ∈ range (2 * sgCnt v), -(-1) ^ i * (pl (3 * sgSrc v (i / 2) + 1)) fun S => (cx (sgShift v i) - 0) / (4 * I) * ∫ (θ : ℝ) in 0..1, (fun x => 1) (S + (0 + ↑θ * (cx (sgShift v i) - 0), 0, 0))) - (pl (3 * (4 * v))) fun x => 1) = cx (sgLeak v)
  simp only [e, pl_const h, show ∀ a, (3 * a + 1) / 12 = a / 4 ∧ 3 * (4 * a) / 12 = a by omega, one_mul, sub_left_inj]
  --> ⊢ ∑ x ∈ range (2 * sgCnt v), -(-1) ^ x * (((cx (sgShift v x) - 0) / (4 * I) * ∫ (θ : ℝ) in 0..1, 1) * cx (sgMass (sgSrc v (x / 2) / 4))) = ∑ i ∈ range (2 * sgCnt v), cx (sgEndWeight v i) * cx (sgShift v i) * cx (sgMass (sgSrc v (i / 2) / 4))
  refine sum_congr rfl fun i b => ?_
  --> i : ℕ;  b : i ∈ range (2 * sgCnt v)
  --> ⊢ -(-1) ^ i * (((cx (sgShift v i) - 0) / (4 * I) * ∫ (θ : ℝ) in 0..1, 1) * cx (sgMass (sgSrc v (i / 2) / 4))) = …
  simp [cx_eq (sgEndWeight v i), sgEndWeight, mem_range.1 b, sgC, ← div_div]
  --> ⊢ (-1) ^ i * (cx (sgShift v i) / 4 * I * cx (sgMass (sgSrc v (i / 2) / 4))) = (-1) ^ i / 4 * I * cx (sgShift v i) * cx (sgMass (sgSrc v (i / 2) / 4))
  ring

theorem act_conj {S} (p : S ∈ Ω) (i) : conj (act v i 0 fun m T => Kz (3 + m) (T + star S)) = act v i 1 fun m T => Kz (3 + m) (S + T) := by
  refine (map_sum ..).trans (sum_congr rfl fun k _ => congrArg _ (atom_congr h _ 0 fun D hD => ?_))
  --> k : ℕ;  x✝ : k ∈ range 4;  D : V;  hD : ‖D‖ < 1
  --> ⊢ (member v i 0).m k D * (fun m T => Kz (3 + m) (T + star S)) k ((member v i 0).S D + (cj 0 (cx (sgShift v i)), 0, 0)) = (starRingEnd ℂ) ((fun D => (member v i 1).m k D * (fun m T => Kz (3 + m) (S + T)) k ((member v i 1).S D + (cj 1 (cx (sgShift v i)), 0, 0))) (star D))
  have := Kz_conj (add_Ω p (member_mem h l i 1 one_lt_two (D := star D) (by simpa [Prod.norm_def] using hD)).2)
  --> this : ∀ (m : ℕ), (starRingEnd ℂ) (Kz m (S + ((member v i 1).S (star D) + (cj 1 (cx (sgShift v i)), 0, 0)))) = Kz m (star (S + ((member v i 1).S (star D) + (cj 1 (cx (sgShift v i)), 0, 0))))
  simp only [map_mul, this]
  --> ⊢ (member v i 0).m k D * Kz (3 + k) ((member v i 0).S D + (cj 0 (cx (sgShift v i)), 0, 0) + star S) = (starRingEnd ℂ) ((member v i 1).m k (star D)) * Kz (3 + k) (star (S + ((member v i 1).S (star D) + (cj 1 (cx (sgShift v i)), 0, 0))))
  simp [member_conj, cj, add_comm (star S), show ∀ z : ℂ, star ((z, 0, 0) : V) = (conj z, 0, 0) by simp [Prod.star_def]]

theorem gram_eq : ∑ i ∈ range (sgSize v), ∑ j ∈ range (sgSize v), value v i j = sgA v * gram (Bv v) (grp v) := by
  have a : Anti fun m S => ∑ j ∈ range (sgSize v), conj (cx (sgEndWeight v j)) * act v j 1 fun k T => Kz (m + k) (S + T) := by
    refine fun S p z hz m => .fun_sum fun j _ => .const_mul _ (.fun_sum fun k _ => ?_)
    --> S : V;  p : S ∈ Ω;  z : ℂ;  hz : 0 ≤ z.re;  m j : ℕ;  x✝¹ : j ∈ range (sgSize v);  k : ℕ
    --> x✝ : k ∈ range 4
    --> ⊢ HasDerivAt (fun z => (member v j 1).x fun D => (member v j 1).m k D * (fun k T => Kz (m + k) (S + (z, 0, 0) + T)) k ((member v j 1).S D + (cj 1 (cx (sgShift v j)), 0, 0))) ((member v j 1).x fun D => (member v j 1).m k D * (fun k T => Kz (m + 1 + k) (S + (z, 0, 0) + T)) k ((member v j 1).S D + (cj 1 (cx (sgShift v j)), 0, 0))) z
    have ⟨a, b⟩ := member_mem h l j 1 one_lt_two (D := 0) (by simp)
    --> a : AnalyticAt ℂ (member v j 1).S 0;  b : (member v j 1).S 0 + (cj 1 (cx (sgShift v j)), 0, 0) ∈ Ω
    exact (atom_has h _ 1).1.cauchy.jet.anti (by simp only [member, mult] at a ⊢; fun_prop) (a.fun_add analyticAt_const) b k S p z hz m
  rw [gram, (grp_congr h l fun S p => ?_).trans (grp_eq h l a)]
  swap
  --> S : V;  p : S ∈ Ω
  --> ⊢ psi (Bv v) S * star (grp v fun T => psi (Bv v) T * szego (T + star S)) = psi (Bv v) S * ∑ j ∈ range (sgSize v), (starRingEnd ℂ) (cx (sgEndWeight v j)) * act v j 1 fun k T => Kz (3 + k) (S + T)
  · simp only [szego_eq, grp_eq h l (Kz_anti (T := star S) p), star_def, map_sum, map_mul, act_conj h l p]
  --> ⊢ … = ↑(sgA v) * ∑ i ∈ range (sgSize v), cx (sgEndWeight v i) * act v i 0 fun m S => ∑ j ∈ range (sgSize v), (starRingEnd ℂ) (cx (sgEndWeight v j)) * act v j 1 fun k T => Kz (m + k) (S + T)
  simp only [value, l, if_true, Item.pair, act, nest_apply, mul_sum, lin_sum, sum_comm (s := range 4) (t := range (sgSize v))]
  refine sum_congr rfl fun i _ => sum_congr rfl fun j _ => sum_congr rfl fun k _ => sum_congr rfl fun m _ => ?_
  --> i : ℕ;  x✝³ : i ∈ range (sgSize v);  j : ℕ;  x✝² : j ∈ range (sgSize v);  k : ℕ;  x✝¹ : k ∈ range 4
  --> m : ℕ;  x✝ : m ∈ range 4  ⊢ (long)
  simp only [← lin_mul]
  refine lin_ext fun D => lin_ext fun T => ?_
  --> D T : V
  --> ⊢ cx (sgWeight v i j 0) * ((member v i 0).m k D * (member v j 1).m m T * Kz (k + m) ((member v i 0).S D + (member v j 1).S T + (cx (sgShift v i) + (starRingEnd ℂ) (cx (sgShift v j)), 0, 0))) = ↑(sgA v) * (cx (sgEndWeight v i) * ((member v i 0).m k D * (… * ((member v j 1).m m T * Kz (k + m) ((member v i 0).S D + (cj 0 (cx (sgShift v i)), 0, 0) + ((member v j 1).S T + (cj 1 (cx (sgShift v j)), 0, 0)))))))
  rw [show cx (sgWeight v i j 0) = sgA v * cx (sgEndWeight v i) * conj (cx (sgEndWeight v j)) by parts [sgWeight, l], add_add_add_comm]
  simp only [Prod.mk_add_mk, add_zero, cj, one_ne_zero, ↓reduceIte]
  ring

end G12.Sg
end
end

section -- G12.Pass
/-! Fifteen substitutions, each of which acts on moments by a binomial sum. -/

noncomputable section
namespace G12.Sg
open Finset Filter Topology Numerics

def pass (a : ℕ) (z : ℂ) (u : V) : V :=
  if a = 3 then (1 - z)⁻¹ • u else if a = 0 then (z + u.1, u.2) else if a = 1 then (u.1, z + u.2.1, u.2.2) else (u.1, u.2.1, z + u.2.2)

def monf (e : ℕ → ℕ) : V → ℂ := mon (e 0) (e 1) (e 2)
def lam (x : ℂ) (s : ℕ) : ℂ := x * if s / 6 = 1 then if s % 3 = 0 then 1 else -1 else if s % 3 = 0 then 2 else if s % 3 = 1 then x else 1
def step (x : ℂ) (s : ℕ) (u : V) : V := pass (sgAxis s) (lam x s * monf (sgMon s) u) u
def param (F : ℕ → ℕ → ℂ) (t : ℂ) (s : ℕ) : ℂ := if s < 12 then par F (s / 3) else (t + par F 4) * par F 5

def passes (x : ℕ → ℂ) : ℕ → V → V
  | 0, D => D
  | s + 1, D => step (x s) s (passes x s D)

theorem passes_eq (F t D) : passes (param F t) 15 D = shU ((t + par F 4) * par F 5) (scU (par F 3) (scL (par F 2) (shU (par F 1) (shL (par F 0) D)))) := by
  have e x u : step x 2 (step x 1 (step x 0 u)) = shL x u ∧ step x 5 (step x 4 (step x 3 u)) = shU x u ∧ step x 8 (step x 7 (step x 6 u)) = scL x u ∧
      step x 11 (step x 10 (step x 9 u)) = scU x u ∧ step x 14 (step x 13 (step x 12 u)) = shU x u := by
    simp [step, pass, sgAxis, sgMon, lam, monf, mon, shL, shU, scL, scU, lin, det, -mul_eq_mul_left_iff]
    and_intros <;> ring
  simp [passes, param, e]

theorem axis_ok : ∀ s < 15, sgAxis s ≤ 3 ∧ 0 < sgMon s 0 + sgMon s 1 + sgMon s 2 := by decide

@[fun_prop] theorem mon_analytic (a b c D) : AnalyticAt ℂ (mon a b c) D := ContDiffAt.analyticAt (by unfold mon; /-> ⊢ ContDiffAt ℂ ⊤ (fun D => D.1 ^ a * D.2.1 ^ b * D.2.2 ^ c) D -/ fun_prop)

theorem monf_zero {s} (h : s < 15) : monf (sgMon s) 0 = 0 := by simp only [monf, mon, Prod.fst_zero, Prod.snd_zero, ← pow_add, zero_pow (axis_ok s h).2.ne']

theorem passes_nil (x) {s} (h : s ≤ 15) : Nil (passes x s) := by
  induction s with
  --> h : 0 ≤ 15  ⊢ Nil (passes x 0)
  | zero => exact ⟨analyticAt_id, rfl⟩
  | succ s ih =>
    --> ih : s ≤ 15 → Nil (passes x s);  h : s + 1 ≤ 15  ⊢ Nil (passes x (s + 1))
    have ⟨a, b⟩ := ih (by omega)
    --> a : AnalyticAt ℂ (passes x s) 0;  b : passes x s 0 = 0
    have : ContDiffAt ℂ ⊤ (monf (sgMon s)) 0 := (mon_analytic ..).contDiffAt
    refine ⟨.comp_of_eq (g := step _ _) (ContDiffAt.analyticAt ?_) a b, by simp [passes, b, step, monf_zero h, pass, Prod.mk_zero_zero]⟩
    --> ⊢ ContDiffAt ℂ ⊤ (step (x s) s) 0
    unfold step pass
    --> ⊢ ContDiffAt ℂ ⊤ (fun u => if sgAxis s = 3 then (1 - lam (x s) s * monf (sgMon s) u)⁻¹ • u else if sgAxis s = 0 then (lam (x s) s * monf (sgMon s) u + u.1, u.2) else if sgAxis s = 1 then (u.1, lam (x s) s * monf (sgMon s) u + u.2.1, u.2.2) else (u.1, u.2.1, lam (x s) s * monf (sgMon s) u + u.2.2)) 0
    split_ifs <;> fun_prop (disch := simp [monf_zero h])

theorem Jet.step {X : Lin V} {N s n : ℕ} {u : V → V} (h : Jet X N) (hu : Nil u) (hs : s < 15) (z x)
    (hn : sgAxis s ≠ 3 ∧ sgRow s x < n ∨ N < ∑ i ∈ range 3, sgStep s x n i) :
    X (fun D => monf (sgExp x) (step z s (u D))) = ∑ k ∈ range n,
      (if sgAxis s = 3 then sgRow s x + k - 1 else sgRow s x).choose k * lam z s ^ k * X fun D => monf (sgStep s x k) (u D) := by
  have ⟨a3, d0⟩ := axis_ok s hs
  --> a3 : sgAxis s ≤ 3;  d0 : 0 < sgMon s 0 + sgMon s 1 + sgMon s 2
  have m0 := monf_zero hs
  --> m0 : monf (sgMon s) 0 = 0
  rw [sum_subset (range_subset_range.2 (show n ≤ n + N + sgRow s x + 1 by omega)) fun k _ hk => ?_]
  swap
  --> k : ℕ;  x✝ : k ∈ range (n + N + sgRow s x + 1);  hk : k ∉ range n
  --> ⊢ (↑((if sgAxis s = 3 then sgRow s x + k - 1 else sgRow s x).choose k) * lam z s ^ k * X fun D => monf (sgStep s x k) (u D)) = 0
  · obtain ⟨k, rfl⟩ := Nat.le.dest (not_lt.1 (mem_range.not.1 hk))
    --> x✝ : n + k ∈ range (n + N + sgRow s x + 1);  hk : n + k ∉ range n
    --> ⊢ (↑((if sgAxis s = 3 then sgRow s x + (n + k) - 1 else sgRow s x).choose (n + k)) * lam z s ^ (n + k) * X fun D => monf (sgStep s x (n + k)) (u D)) = 0
    obtain hn | hn := hn
    --> hn : sgAxis s ≠ 3 ∧ sgRow s x < n
    · simp [hn, Nat.choose_eq_zero_of_lt (Nat.lt_add_right k hn.2)]
    --> hn : N < ∑ i ∈ range 3, sgStep s x n i
    refine mul_eq_zero_of_right _ (h.mon hu ?_)
    --> ⊢ N < sgStep s x (n + k) 0 + sgStep s x (n + k) 1 + sgStep s x (n + k) 2
    have := Nat.le_mul_of_pos_right k d0
    --> this : k ≤ k * (sgMon s 0 + sgMon s 1 + sgMon s 2)
    simp [sum_range_succ, sgStep, sgDir, add_mul, mul_add] at hn this ⊢
    --> hn : N < (sgExp x 0 - if sgAxis s = 0 then n else 0) + n * sgMon s 0 + ((sgExp x 1 - if sgAxis s = 1 then n else 0) + n * sgMon s 1) + ((sgExp x 2 - if sgAxis s = 2 then n else 0) + n * sgMon s 2)
    --> this : k ≤ k * sgMon s 0 + k * sgMon s 1 + k * sgMon s 2
    --> ⊢ N < (sgExp x 0 - if sgAxis s = 0 then n + k else 0) + (n * sgMon s 0 + k * sgMon s 0) + ((sgExp x 1 - if sgAxis s = 1 then n + k else 0) + (n * sgMon s 1 + k * sgMon s 1)) + ((sgExp x 2 - if sgAxis s = 2 then n + k else 0) + (n * sgMon s 2 + k * sgMon s 2))
    generalize sgAxis s = a at hn a3
    --> a : ℕ
    --> hn : N < (sgExp x 0 - if a = 0 then n else 0) + n * sgMon s 0 + ((sgExp x 1 - if a = 1 then n else 0) + n * sgMon s 1) + ((sgExp x 2 - if a = 2 then n else 0) + n * sgMon s 2)
    --> a3 : a ≤ 3
    --> ⊢ N < (sgExp x 0 - if a = 0 then n + k else 0) + (n * sgMon s 0 + k * sgMon s 0) + ((sgExp x 1 - if a = 1 then n + k else 0) + (n * sgMon s 1 + k * sgMon s 1)) + ((sgExp x 2 - if a = 2 then n + k else 0) + (n * sgMon s 2 + k * sgMon s 2))
    interval_cases a <;> simp at hn ⊢ <;> omega
  --> ⊢ … = ∑ x_1 ∈ range (n + N + sgRow s x + 1), ↑((if sgAxis s = 3 then sgRow s x + x_1 - 1 else sgRow s x).choose x_1) * lam z s ^ x_1 * X fun D => monf (sgStep s x x_1) (u D)
  obtain ⟨M, e, l1, l2⟩ : ∃ M, n + N + sgRow s x + 1 = M ∧ N < M ∧ sgRow s x < M := ⟨_, rfl, by omega⟩
  rw [e]
  --> ⊢ … = ∑ x_1 ∈ range M, …
  simp only [Sg.step, monf, sgStep, sgRow, sgTotal, sgDir, Nat.reduceEqDiff, ↓reduceIte] at l2 m0 ⊢
  --> m0 : Sg.mon (sgMon s 0) (sgMon s 1) (sgMon s 2) 0 = 0
  --> l2 : (if sgAxis s = 3 then sgExp x 0 + sgExp x 1 + sgExp x 2 else sgExp x (sgAxis s)) < M  ⊢ (long)
  clear hn e
  generalize sgAxis s = a, sgMon s = d, sgExp x = e, lam z s = c at *
  --> a : ℕ;  d e : ℕ → ℕ;  c : ℂ;  a3 : a ≤ 3;  d0 : 0 < d 0 + d 1 + d 2
  --> m0 : Sg.mon (d 0) (d 1) (d 2) 0 = 0;  l2 : (if a = 3 then e 0 + e 1 + e 2 else e a) < M
  --> ⊢ (X fun D => Sg.mon (e 0) (e 1) (e 2) (pass a (c * Sg.mon (d 0) (d 1) (d 2) (u D)) (u D))) = ∑ x ∈ range M, ↑((if a = 3 then (if a = 3 then e 0 + e 1 + e 2 else e a) + x - 1 else if a = 3 then e 0 + e 1 + e 2 else e a).choose x) * c ^ x * X fun D => Sg.mon ((e 0 - if a = 0 then x else 0) + x * d 0) ((e 1 - if a = 1 then x else 0) + x * d 1) ((e 2 - if a = 2 then x else 0) + x * d 2) (u D)
  obtain rfl | a3 := a3.eq_or_lt
  --> a3 : 3 ≤ 3;  l2 : (if 3 = 3 then e 0 + e 1 + e 2 else e 3) < M
  --> ⊢ (X fun D => Sg.mon (e 0) (e 1) (e 2) (pass 3 … (u D))) = ∑ x ∈ range M, ↑((if 3 = 3 then (if 3 = 3 then e 0 + e 1 + e 2 else e 3) + x - 1 else if 3 = 3 then e 0 + e 1 + e 2 else e 3).choose x) * c ^ x * X fun D => Sg.mon ((e 0 - if 3 = 0 then x else 0) + x * d 0) ((e 1 - if 3 = 1 then x else 0) + x * d 1) ((e 2 - if 3 = 2 then x else 0) + x * d 2) (u D)
  · have := hu.1
    --> this : AnalyticAt ℂ u 0
    convert h.taylor1 (g := fun D => monf e (u D)) (f := fun D => c * monf d (u D))
      (A := fun k z => (e 0 + e 1 + e 2).ascFactorial k * (1 - z) ^ (-(e 0 + e 1 + e 2 + k : ℕ) : ℤ))
      (by unfold monf; fun_prop) (by unfold monf; fun_prop) ?_ l1 0 using 2 with k
    --> ⊢ (fun D => …) = fun D => monf e (u D) * (↑((e 0 + e 1 + e 2).ascFactorial 0) * (1 - c * monf d (u D)) ^ (-↑(e 0 + e 1 + e 2 + 0)))
    · ext D
      --> D : V
      --> ⊢ Sg.mon (e 0) (e 1) (e 2) (pass 3 (c * Sg.mon (d 0) (d 1) (d 2) (u D)) (u D)) = monf e (u D) * (↑((e 0 + e 1 + e 2).ascFactorial 0) * (1 - c * monf d (u D)) ^ (-↑(e 0 + e 1 + e 2 + 0)))
      simp only [pass, monf, Sg.mon, zpow_neg, zpow_natCast, ← inv_pow]
      generalize (_ : ℂ)⁻¹ = w
      --> w : ℂ  ⊢ (long)
      simp
      --> ⊢ (w * (u D).1) ^ e 0 * (w * (u D).2.1) ^ e 1 * (w * (u D).2.2) ^ e 2 = (u D).1 ^ e 0 * (u D).2.1 ^ e 1 * (u D).2.2 ^ e 2 * w ^ (e 0 + e 1 + e 2)
      ring
    --> k : ℕ;  a✝ : k ∈ range M
    --> ⊢ (↑((if 3 = 3 then … + k - 1 else …).choose k) * c ^ k * X fun D => Sg.mon ((e 0 - if 3 = 0 then k else 0) + k * d 0) ((e 1 - if 3 = 1 then k else 0) + k * d 1) ((e 2 - if 3 = 2 then k else 0) + k * d 2) (u D)) = ↑((e 0 + e 1 + e 2).ascFactorial (0 + k)) * (1 - c * monf d (u 0)) ^ (-↑(e 0 + e 1 + e 2 + (0 + k))) * X fun D => monf e (u D) * dp k (c * monf d (u D) - c * monf d (u 0))
    · inside
      --> ⊢ (X fun D => ↑((if True then (if True then e 0 + e 1 + e 2 else e 3) + k - 1 else if True then e 0 + e 1 + e 2 else e 3).choose k) * c ^ k * …) = X fun D => … * (monf e (u D) * …)
      refine lin_ext fun D => ?_
      --> D : V  ⊢ (long)
      simp only [monf, hu.2, m0]
      --> ⊢ … = … * (1 - c * 0) ^ (-↑(e 0 + e 1 + e 2 + (0 + k))) * (Sg.mon (e 0) (e 1) (e 2) (u D) * dp k (c * Sg.mon (d 0) (d 1) (d 2) (u D) - c * 0))
      simp [Nat.ascFactorial_eq_factorial_mul_choose', dp, Sg.mon]
      --> ⊢ ↑((e 0 + e 1 + e 2 + k - 1).choose k) * c ^ k * ((u D).1 ^ (e 0 + k * d 0) * (u D).2.1 ^ (e 1 + k * d 1) * (u D).2.2 ^ (e 2 + k * d 2)) = ↑k.factorial * ↑((e 0 + e 1 + e 2 + k - 1).choose k) * ((u D).1 ^ e 0 * (u D).2.1 ^ e 1 * (u D).2.2 ^ e 2 * ((c * ((u D).1 ^ d 0 * (u D).2.1 ^ d 1 * (u D).2.2 ^ d 2)) ^ k * (↑k.factorial)⁻¹))
      field [show (k.factorial : ℂ) ≠ 0 from mod_cast k.factorial_ne_zero]
    --> ⊢ Chain (fun k z => ↑((e 0 + e 1 + e 2).ascFactorial k) * (1 - z) ^ (-↑(e 0 + e 1 + e 2 + k))) (c * monf d (u 0))
    · refine (eventually_ne_nhds (b := 1) (by simp [monf, hu.2, m0])).mono fun z hz k =>
        (((hasDerivAt_zpow _ _ (.inl (sub_ne_zero.2 hz.symm))).comp_const_sub 1 z).const_mul _).congr_deriv ?_
      --> hz : z ≠ 1;  k : ℕ
      --> ⊢ ↑((e 0 + e 1 + e 2).ascFactorial k) * -(↑(-↑(e 0 + e 1 + e 2 + k)) * (1 - z) ^ (-↑(e 0 + e 1 + e 2 + k) - 1)) = … (k + 1) z
      push_cast [Nat.ascFactorial_succ]
      --> ⊢ ↑((e 0 + e 1 + e 2).ascFactorial k) * -(-(↑(e 0) + ↑(e 1) + ↑(e 2) + ↑k) * (1 - z) ^ (-(↑(e 0) + ↑(e 1) + ↑(e 2) + ↑k) - 1)) = (↑(e 0) + ↑(e 1) + ↑(e 2) + ↑k) * ↑((e 0 + e 1 + e 2).ascFactorial k) * (1 - z) ^ (-(↑(e 0) + ↑(e 1) + ↑(e 2) + (↑k + 1)))
      ring_nf
  --> a3 : a < 3
  inside
  --> ⊢ … = X fun D => ∑ i ∈ range M, ↑((if a = 3 then … + i - 1 else …).choose i) * c ^ i * Sg.mon ((e 0 - if a = 0 then i else 0) + i * d 0) ((e 1 - if a = 1 then i else 0) + i * d 1) ((e 2 - if a = 2 then i else 0) + i * d 2) (u D)
  refine lin_ext fun D => ?_
  --> D : V
  --> ⊢ Sg.mon (e 0) (e 1) (e 2) (pass a (c * Sg.mon (d 0) (d 1) (d 2) (u D)) (u D)) = ∑ i ∈ range M, ↑((if a = 3 then (if a = 3 then e 0 + e 1 + e 2 else e a) + i - 1 else if a = 3 then e 0 + e 1 + e 2 else e a).choose i) * c ^ i * Sg.mon ((e 0 - if a = 0 then i else 0) + i * d 0) ((e 1 - if a = 1 then i else 0) + i * d 1) ((e 2 - if a = 2 then i else 0) + i * d 2) (u D)
  simp only [a3.ne, if_false] at l2 ⊢
  --> l2 : e a < M
  --> ⊢ … = ∑ x ∈ range M, ↑((e a).choose x) * c ^ x * Sg.mon ((e 0 - if a = 0 then x else 0) + x * d 0) ((e 1 - if a = 1 then x else 0) + x * d 1) ((e 2 - if a = 2 then x else 0) + x * d 2) (u D)
  have b (x y : ℂ) := (add_pow x y _).trans (sum_subset (range_subset_range.2 l2) (by simp +contextual [Nat.choose_eq_zero_iff]))
  --> b : ∀ (x y : ℂ), (x + y) ^ e a = ∑ x_1 ∈ range M, x ^ x_1 * y ^ (e a - x_1) * ↑((e a).choose x_1)
  interval_cases a <;> simp [pass, Sg.mon, b, sum_mul, mul_sum] <;> exact sum_congr rfl fun _ _ => by ring

end G12.Sg
end
end

section -- Fp.Red
/-! Reduction of Laurent polynomials with (Gaussian) rational coefficients at a point modulo a prime. See docs/fp.md. -/

noncomputable section
namespace Fp
open Finset Numerics
variable {𝕜 : Type} [RCLike 𝕜] {ι : Type*}

def Root (𝕜 : Type) [RCLike 𝕜] (p i : ℕ) : Prop :=
  (RCLike.I : 𝕜) = 0 ∧ i = 0 ∨ (RCLike.I : 𝕜) ≠ 0 ∧ (i * i : ZMod p) = -1

def whole (𝕜 : Type) [RCLike 𝕜] (p i : ℕ) : Subring (𝕜 × ZMod p) := Subring.closure {(RCLike.I, (i : ZMod p))}

/-- The graph of reduction modulo `p`. -/
def consts (𝕜 : Type) [RCLike 𝕜] (p i : ℕ) : Subring (𝕜 × ZMod p) where
  carrier := {x | ∃ n ∈ whole 𝕜 p i, IsUnit n.2 ∧ n * x ∈ whole 𝕜 p i}
  zero_mem' := ⟨1, by simp⟩
  one_mem' := ⟨1, by simp⟩
  neg_mem' := fun ⟨n, h⟩ => ⟨n, by simpa⟩
  mul_mem' := fun ⟨n, a, b, c⟩ ⟨m, d, e, f⟩ => ⟨n * m, mul_mem a d, b.mul e, by rw [mul_mul_mul_comm]; /-> ⊢ n * a✝ * (m * b✝) ∈ whole 𝕜 p i -/ exact mul_mem c f⟩
  add_mem' := fun ⟨n, a, b, c⟩ ⟨m, d, e, f⟩ =>
    ⟨n * m, mul_mem a d, b.mul e, by convert add_mem (mul_mem c d) (mul_mem a f) using 1; /-> ⊢ n * m * (a✝ + b✝) = n * a✝ * m + n * (m * b✝) -/ ring⟩

theorem whole_le {p i : ℕ} : whole 𝕜 p i ≤ consts 𝕜 p i := fun _ _ => ⟨1, by simpa⟩

namespace Root
variable {p i : ℕ} (r : Root 𝕜 p i) {x : 𝕜 × ZMod p}
include r

theorem form (h : x ∈ whole 𝕜 p i) : ∃ a b : ℤ, x = ((a + b * RCLike.I : 𝕜), (a + b * i : ZMod p)) := by
  induction h using Subring.closure_induction with
  --> h : x ∈ {(RCLike.I, ↑i)}
  | mem x h => exact ⟨0, 1, by simpa⟩
  --> ⊢ ∃ a b, 0 = (↑a + ↑b * RCLike.I, ↑a + ↑b * ↑i)
  | zero => exact ⟨0, 0, by ext <;> simp⟩
  --> ⊢ ∃ a b, 1 = (↑a + ↑b * RCLike.I, ↑a + ↑b * ↑i)
  | one => exact ⟨1, 0, by ext <;> simp⟩
  | neg _ _ h =>
    --> hx✝ : x✝ ∈ Subring.closure {(RCLike.I, ↑i)};  h : ∃ a b, x✝ = (↑a + ↑b * RCLike.I, ↑a + ↑b * ↑i)
    --> ⊢ ∃ a b, -x✝ = (↑a + ↑b * RCLike.I, ↑a + ↑b * ↑i)
    obtain ⟨a, b, rfl⟩ := h
    --> a b : ℤ;  hx✝ : (↑a + ↑b * RCLike.I, ↑a + ↑b * ↑i) ∈ Subring.closure {(RCLike.I, ↑i)}
    --> ⊢ ∃ a_1 b_1, -(↑a + ↑b * RCLike.I, ↑a + ↑b * ↑i) = (↑a_1 + ↑b_1 * RCLike.I, ↑a_1 + ↑b_1 * ↑i)
    exact ⟨-a, -b, by simp [add_comm]⟩
  | add _ _ _ _ h k =>
    --> hx✝ : x✝ ∈ Subring.closure {(RCLike.I, ↑i)};  hy✝ : y✝ ∈ Subring.closure {(RCLike.I, ↑i)}
    --> h : ∃ a b, x✝ = (↑a + ↑b * RCLike.I, ↑a + ↑b * ↑i)
    --> k : ∃ a b, y✝ = (↑a + ↑b * RCLike.I, ↑a + ↑b * ↑i)
    --> ⊢ ∃ a b, x✝ + y✝ = (↑a + ↑b * RCLike.I, ↑a + ↑b * ↑i)
    obtain ⟨⟨a, b, rfl⟩, c, d, rfl⟩ := And.intro h k
    --> a b : ℤ;  hx✝ : (↑a + ↑b * RCLike.I, ↑a + ↑b * ↑i) ∈ Subring.closure {(RCLike.I, ↑i)}
    --> h : ∃ a_1 b_1, (↑a + ↑b * RCLike.I, ↑a + ↑b * ↑i) = (↑a_1 + ↑b_1 * RCLike.I, ↑a_1 + ↑b_1 * ↑i)
    --> c d : ℤ;  hy✝ : (↑c + ↑d * RCLike.I, ↑c + ↑d * ↑i) ∈ Subring.closure {(RCLike.I, ↑i)}
    --> k : ∃ a b, (↑c + ↑d * RCLike.I, ↑c + ↑d * ↑i) = (↑a + ↑b * RCLike.I, ↑a + ↑b * ↑i)
    --> ⊢ ∃ a_1 b_1, (↑a + ↑b * RCLike.I, ↑a + ↑b * ↑i) + (↑c + ↑d * RCLike.I, ↑c + ↑d * ↑i) = (↑a_1 + ↑b_1 * RCLike.I, ↑a_1 + ↑b_1 * ↑i)
    exact ⟨a + c, b + d, by ext <;> simp <;> ring⟩
  | mul _ _ _ _ h k =>
    --> hx✝ : x✝ ∈ Subring.closure {(RCLike.I, ↑i)};  hy✝ : y✝ ∈ Subring.closure {(RCLike.I, ↑i)}
    --> h : ∃ a b, x✝ = (↑a + ↑b * RCLike.I, ↑a + ↑b * ↑i)
    --> k : ∃ a b, y✝ = (↑a + ↑b * RCLike.I, ↑a + ↑b * ↑i)
    --> ⊢ ∃ a b, x✝ * y✝ = (↑a + ↑b * RCLike.I, ↑a + ↑b * ↑i)
    obtain ⟨⟨a, b, rfl⟩, c, d, rfl⟩ := And.intro h k
    --> a b : ℤ;  hx✝ : (↑a + ↑b * RCLike.I, ↑a + ↑b * ↑i) ∈ Subring.closure {(RCLike.I, ↑i)}
    --> h : ∃ a_1 b_1, (↑a + ↑b * RCLike.I, ↑a + ↑b * ↑i) = (↑a_1 + ↑b_1 * RCLike.I, ↑a_1 + ↑b_1 * ↑i)
    --> c d : ℤ;  hy✝ : (↑c + ↑d * RCLike.I, ↑c + ↑d * ↑i) ∈ Subring.closure {(RCLike.I, ↑i)}
    --> k : ∃ a b, (↑c + ↑d * RCLike.I, ↑c + ↑d * ↑i) = (↑a + ↑b * RCLike.I, ↑a + ↑b * ↑i)
    --> ⊢ ∃ a_1 b_1, (↑a + ↑b * RCLike.I, ↑a + ↑b * ↑i) * (↑c + ↑d * RCLike.I, ↑c + ↑d * ↑i) = (↑a_1 + ↑b_1 * RCLike.I, ↑a_1 + ↑b_1 * ↑i)
    obtain r | r := r
    --> r : RCLike.I = 0 ∧ i = 0
    · exact ⟨a * c, 0, by simp [r]⟩
    --> r : RCLike.I ≠ 0 ∧ ↑i * ↑i = -1
    · refine ⟨a * c - b * d, a * d + b * c, Prod.ext ?_ ?_⟩ <;> dsimp <;> push_cast
      --> ⊢ (↑a + ↑b * RCLike.I) * (↑c + ↑d * RCLike.I) = ↑a * ↑c - ↑b * ↑d + (↑a * ↑d + ↑b * ↑c) * RCLike.I
      · linear_combination b * d * RCLike.I_mul_I_of_nonzero r.1
      --> ⊢ (↑a + ↑b * ↑i) * (↑c + ↑d * ↑i) = ↑a * ↑c - ↑b * ↑d + (↑a * ↑d + ↑b * ↑c) * ↑i
      · linear_combination b * d * r.2

theorem whole_zero (h : x ∈ whole 𝕜 p i) (e : x.1 = 0) : x.2 = 0 := by
  obtain ⟨a, b, rfl⟩ := r.form h
  --> a b : ℤ;  h : (↑a + ↑b * RCLike.I, ↑a + ↑b * ↑i) ∈ whole 𝕜 p i
  --> e : (↑a + ↑b * RCLike.I, ↑a + ↑b * ↑i).1 = 0  ⊢ (↑a + ↑b * RCLike.I, ↑a + ↑b * ↑i).2 = 0
  obtain rfl : a = 0 := by simpa using congr(RCLike.re $e)
  --> ⊢ (↑0 + ↑b * RCLike.I, ↑0 + ↑b * ↑i).2 = 0
  obtain r | r := r <;> simp_all

theorem unique {c : 𝕜} {v w : ZMod p} (h : (c, v) ∈ consts 𝕜 p i) (k : (c, w) ∈ consts 𝕜 p i) : v = w := by
  obtain ⟨n, -, a, b⟩ := sub_mem h k
  --> n : 𝕜 × ZMod p;  a : IsUnit n.2;  b : n * ((c, v) - (c, w)) ∈ whole 𝕜 p i
  exact sub_eq_zero.1 (a.mul_right_eq_zero.1 (r.whole_zero b (by simp)))

end Root

structure Run (𝕜 : Type) [RCLike 𝕜] where
  (p z u i : ℕ)
  prime : p.Prime
  bounds : 134217728 ≤ p ∧ p < 1073741824 ∧ 0 < z ∧ z < 134217728 ∧ u < 134217728 ∧ i < p
  root : Root 𝕜 p i

instance (e : Run 𝕜) : Fact e.p.Prime := ⟨e.prime⟩

@[simp] theorem cast_pow1 (p x n : ℕ) : (fpPow1 p x n : ZMod p) = x ^ n := by
  induction n using Nat.strong_induction_on generalizing x with | _ n ih =>
  --> ih : ∀ m < n, ∀ (x : ℕ), ↑(fpPow1 p x m) = ↑x ^ m
  rw [fpPow1]
  --> ⊢ ↑(if n = 0 then 1 else (fpPow1 p (x * x % p) (n / 2) * if n % 2 = 1 then x else 1) % p) = ↑x ^ n
  split
  --> h✝ : n = 0  ⊢ ↑1 = ↑x ^ n
  · simp [*]
  --> h✝ : ¬n = 0  ⊢ ↑((fpPow1 p (x * x % p) (n / 2) * if n % 2 = 1 then x else 1) % p) = ↑x ^ n
  conv_rhs => rw [← n.div_add_mod 2, pow_add, pow_mul, sq]
  --> ⊢ ↑((fpPow1 p (x * x % p) (n / 2) * if n % 2 = 1 then x else 1) % p) = (↑x * ↑x) ^ (n / 2) * ↑x ^ (n % 2)
  obtain h | h := n.mod_two_eq_zero_or_one <;> simp [h, ih (n / 2) (by omega)]

namespace Run
variable (e : Run 𝕜)

inductive RedZ : (𝕜 → 𝕜 → 𝕜) → ZMod e.p → Prop
  | term {c w} (a : ℤ) (b : ℕ) : (c, w) ∈ consts 𝕜 e.p e.i → RedZ (fun z u => c * z ^ a * u ^ b) (w * e.z ^ a * e.u ^ b)
  | add {F G x y} : RedZ F x → RedZ G y → RedZ (fun z u => F z u + G z u) (x + y)
  | congr {F G x y} : RedZ F x → (∀ z ≠ 0, ∀ u, G z u = F z u) → y = x → RedZ G y

/-- `F e.z e.u ≡ x` modulo `e.p`. -/
def Red (F : 𝕜 → 𝕜 → 𝕜) (x : ℕ) : Prop := e.RedZ F x

theorem small {n : ℕ} (h : 0 < n) (l : n < 134217728) : n % e.p ≠ 0 := by
  rw [Nat.mod_eq_of_lt (l.trans_le e.bounds.1)]
  --> ⊢ n ≠ 0
  exact h.ne'

theorem cast_ne {n : ℕ} (h : n % e.p ≠ 0) : (n : ZMod e.p) ≠ 0 := by
  rwa [Ne, ZMod.natCast_eq_zero_iff, Nat.dvd_iff_mod_eq_zero]

theorem z_ne : (e.z : ZMod e.p) ≠ 0 := e.cast_ne (e.small e.bounds.2.2.1 e.bounds.2.2.2.1)

theorem fermat {x : ZMod e.p} (h : x ≠ 0) : x ^ (e.p - 2) = x⁻¹ := eq_inv_of_mul_eq_one_left <| by
  --> ⊢ x ^ (e.p - 2) * x = 1
  rw [← pow_succ, ← ZMod.pow_card_sub_one_eq_one h]
  --> ⊢ x ^ (e.p - 2 + 1) = x ^ (e.p - 1)
  have := e.bounds
  --> this : 134217728 ≤ e.p ∧ e.p < 1073741824 ∧ 0 < e.z ∧ e.z < 134217728 ∧ e.u < 134217728 ∧ e.i < e.p
  congr 1
  --> ⊢ e.p - 2 + 1 = e.p - 1
  omega

variable {e} {F G : 𝕜 → 𝕜 → 𝕜}

theorem RedZ.const {c w} (h : (c, w) ∈ consts 𝕜 e.p e.i) : e.RedZ (fun _ _ => c) w := by simpa using term 0 0 h

theorem RedZ.intCast (n : ℤ) : e.RedZ (fun _ _ => n) n := const (intCast_mem _ n)

theorem RedZ.mul {x y} (h : e.RedZ F x) (k : e.RedZ G y) : e.RedZ (fun z u => F z u * G z u) (x * y) := by
  induction h with
  | term a b h =>
    --> c✝ : 𝕜;  a : ℤ;  b : ℕ;  h : (c✝, w✝) ∈ consts 𝕜 e.p e.i
    --> ⊢ e.RedZ (fun z u => (fun z u => c✝ * z ^ a * u ^ b) z u * G z u) (w✝ * ↑e.z ^ a * ↑e.u ^ b * y)
    induction k with
    | term c d k =>
      --> h : (c✝¹, w✝¹) ∈ consts 𝕜 e.p e.i;  c : ℤ;  d : ℕ;  k : (c✝, w✝) ∈ consts 𝕜 e.p e.i
      --> ⊢ e.RedZ (fun z u => (fun z u => c✝¹ * z ^ a * u ^ b) z u * (fun z u => c✝ * z ^ c * u ^ d) z u) (w✝¹ * ↑e.z ^ a * ↑e.u ^ b * (w✝ * ↑e.z ^ c * ↑e.u ^ d))
      exact (term (c := _ * _) (w := _ * _) (a + c) (b + d) (mul_mem h k)).congr (fun z hz u => by rw [zpow_add₀ hz]; /-> z : 𝕜;  hz : z ≠ 0;  u : 𝕜  ⊢ … = (c✝¹, w✝¹).1 * (c✝, w✝).1 * (z ^ a * z ^ c) * u ^ (b + d) -/ ring)
        (by rw [zpow_add₀ e.z_ne]; /-> ⊢ w✝¹ * ↑e.z ^ a * ↑e.u ^ b * (w✝ * ↑e.z ^ c * ↑e.u ^ d) = (c✝¹, w✝¹).2 * (c✝, w✝).2 * (↑e.z ^ a * ↑e.z ^ c) * ↑e.u ^ (b + d) -/ ring)
    --> a✝¹ : e.RedZ F✝ x✝;  a✝ : e.RedZ G✝ y✝
    --> a : e.RedZ (fun z u => (fun z u => c✝ * z ^ a✝² * u ^ b✝) z u * F✝ z u) (w✝ * ↑e.z ^ a✝² * ↑e.u ^ b✝ * x✝)
    --> b : e.RedZ (fun z u => (fun z u => c✝ * z ^ a✝² * u ^ b✝) z u * G✝ z u) (w✝ * ↑e.z ^ a✝² * ↑e.u ^ b✝ * y✝)
    --> ⊢ e.RedZ (fun z u => (fun z u => c✝ * z ^ a✝² * u ^ b✝) z u * (fun z u => F✝ z u + G✝ z u) z u) (w✝ * ↑e.z ^ a✝² * ↑e.u ^ b✝ * (x✝ + y✝))
    | add _ _ a b => simpa only [mul_add] using a.add b
    --> a✝ : e.RedZ F✝ x✝;  a : ∀ (z : 𝕜), z ≠ 0 → ∀ (u : 𝕜), G✝ z u = F✝ z u;  b : y✝ = x✝
    --> c : e.RedZ (fun z u => (fun z u => c✝ * z ^ a✝¹ * u ^ b✝) z u * F✝ z u) (w✝ * ↑e.z ^ a✝¹ * ↑e.u ^ b✝ * x✝)
    --> ⊢ e.RedZ (fun z u => (fun z u => c✝ * z ^ a✝¹ * u ^ b✝) z u * G✝ z u) (w✝ * ↑e.z ^ a✝¹ * ↑e.u ^ b✝ * y✝)
    | congr _ a b c => exact c.congr (by simp +contextual [a]) (by rw [b])
  --> a✝¹ : e.RedZ F✝ x✝;  a✝ : e.RedZ G✝ y✝;  a : e.RedZ (fun z u => F✝ z u * G z u) (x✝ * y)
  --> b : e.RedZ (fun z u => G✝ z u * G z u) (y✝ * y)
  --> ⊢ e.RedZ (fun z u => (fun z u => F✝ z u + G✝ z u) z u * G z u) ((x✝ + y✝) * y)
  | add _ _ a b => simpa only [add_mul] using a.add b
  --> a✝ : e.RedZ F✝ x✝;  a : ∀ (z : 𝕜), z ≠ 0 → ∀ (u : 𝕜), G✝ z u = F✝ z u;  b : y✝ = x✝
  --> c : e.RedZ (fun z u => F✝ z u * G z u) (x✝ * y)  ⊢ e.RedZ (fun z u => G✝ z u * G z u) (y✝ * y)
  | congr _ a b c => exact c.congr (by simp +contextual [a]) (by rw [b])

theorem RedZ.sub {x y} (h : e.RedZ F x) (k : e.RedZ G y) : e.RedZ (fun z u => F z u - G z u) (x - y) := by
  simpa [sub_eq_add_neg] using h.add ((intCast (-1)).mul k)

theorem RedZ.coeffs {x} (h : e.RedZ F x) {f} (hf : ∀ z ≠ 0, ∀ u, F z u = ev z u f) :
    ∃ g, x = ev (e.z : ZMod e.p) e.u g ∧ ∀ m, (f m, g m) ∈ consts 𝕜 e.p e.i := by
  suffices ∃ f, (∀ z ≠ 0, ∀ u, F z u = ev z u f) ∧ ∃ g, x = ev (e.z : ZMod e.p) e.u g ∧ ∀ m, (f m, g m) ∈ consts 𝕜 e.p e.i by
    --> this : ∃ f, (∀ (z : 𝕜), z ≠ 0 → ∀ (u : 𝕜), F z u = (ev z u) f) ∧ ∃ g, x = (ev ↑e.z ↑e.u) g ∧ ∀ (m : ℤ × ℕ), (f m, g m) ∈ consts 𝕜 e.p e.i
    obtain ⟨f', a, b⟩ := this
    --> f' : ℤ × ℕ →₀ 𝕜;  a : ∀ (z : 𝕜), z ≠ 0 → ∀ (u : 𝕜), F z u = (ev z u) f'
    --> b : ∃ g, x = (ev ↑e.z ↑e.u) g ∧ ∀ (m : ℤ × ℕ), (f' m, g m) ∈ consts 𝕜 e.p e.i
    rwa [ev_inj fun z hz u => (hf z hz u).symm.trans (a z hz u)]
  clear hf
  induction h with
  | @term c w a b h =>
    --> c : 𝕜;  w : ZMod e.p;  a : ℤ;  b : ℕ;  h : (c, w) ∈ consts 𝕜 e.p e.i
    --> ⊢ ∃ f, (∀ (z : 𝕜), z ≠ 0 → ∀ (u : 𝕜), (fun z u => c * z ^ a * u ^ b) z u = (ev z u) f) ∧ ∃ g, w * ↑e.z ^ a * ↑e.u ^ b = (ev ↑e.z ↑e.u) g ∧ …
    refine ⟨.single (a, b) c, by simp, .single (a, b) w, by simp, fun m => ?_⟩
    --> m : ℤ × ℕ  ⊢ ((fun₀ | (a, b) => c) m, (fun₀ | (a, b) => w) m) ∈ consts 𝕜 e.p e.i
    obtain rfl | h := eq_or_ne (a, b) m <;> simp [*, Prod.mk_zero_zero]
  | add _ _ a b =>
    --> a✝¹ : e.RedZ F✝ x✝;  a✝ : e.RedZ G✝ y✝
    --> a : ∃ f, (∀ (z : 𝕜), z ≠ 0 → ∀ (u : 𝕜), F✝ z u = (ev z u) f) ∧ ∃ g, x✝ = (ev ↑e.z ↑e.u) g ∧ ∀ (m : ℤ × ℕ), (f m, g m) ∈ consts 𝕜 e.p e.i
    --> b : ∃ f, (∀ (z : 𝕜), z ≠ 0 → ∀ (u : 𝕜), G✝ z u = (ev z u) f) ∧ ∃ g, y✝ = (ev ↑e.z ↑e.u) g ∧ ∀ (m : ℤ × ℕ), (f m, g m) ∈ consts 𝕜 e.p e.i
    --> ⊢ ∃ f, (∀ (z : 𝕜), z ≠ 0 → ∀ (u : 𝕜), (fun z u => F✝ z u + G✝ z u) z u = (ev z u) f) ∧ ∃ g, x✝ + y✝ = (ev ↑e.z ↑e.u) g ∧ …
    obtain ⟨⟨f, a1, g, a2, a3⟩, f', b1, g', b2, b3⟩ := And.intro a b
    --> a1 : ∀ (z : 𝕜), z ≠ 0 → ∀ (u : 𝕜), F✝ z u = (ev z u) f;  g : ℤ × ℕ →₀ ZMod e.p
    --> a2 : x✝ = (ev ↑e.z ↑e.u) g;  a3 : ∀ (m : ℤ × ℕ), (f m, g m) ∈ consts 𝕜 e.p e.i;  f' : ℤ × ℕ →₀ 𝕜
    --> b1 : ∀ (z : 𝕜), z ≠ 0 → ∀ (u : 𝕜), G✝ z u = (ev z u) f';  g' : ℤ × ℕ →₀ ZMod e.p
    --> b2 : y✝ = (ev ↑e.z ↑e.u) g';  b3 : ∀ (m : ℤ × ℕ), (f' m, g' m) ∈ consts 𝕜 e.p e.i
    exact ⟨f + f', by simp +contextual [a1, b1], g + g', by simp [a2, b2], fun m => add_mem (a3 m) (b3 m)⟩
  --> a✝ : e.RedZ F✝ x✝;  a : ∀ (z : 𝕜), z ≠ 0 → ∀ (u : 𝕜), G✝ z u = F✝ z u;  b : y✝ = x✝
  --> c : ∃ f, (∀ (z : 𝕜), z ≠ 0 → ∀ (u : 𝕜), F✝ z u = (ev z u) f) ∧ ∃ g, x✝ = (ev ↑e.z ↑e.u) g ∧ ∀ (m : ℤ × ℕ), (f m, g m) ∈ consts 𝕜 e.p e.i
  --> ⊢ ∃ f, (∀ (z : 𝕜), z ≠ 0 → ∀ (u : 𝕜), G✝ z u = (ev z u) f) ∧ ∃ g, y✝ = (ev ↑e.z ↑e.u) g ∧ …
  | congr _ a b c => simpa +contextual only [a, b, ne_eq, not_false_eq_true] using c

namespace Red
variable {x y : ℕ}

theorem congr (h : e.Red F x) (k : ∀ z ≠ 0, ∀ u, G z u = F z u) : e.Red G x := RedZ.congr h k rfl
theorem cast (h : e.Red F x) (k : (y : ZMod e.p) = x) : e.Red F y := RedZ.congr h (by simp) k
theorem mod (h : e.Red F x) : e.Red F (x % e.p) := h.cast (by simp)
theorem natCast (n : ℕ) : e.Red (fun _ _ => n) n := RedZ.const (natCast_mem _ n)
theorem zero : e.Red (fun _ _ => 0) 0 := (natCast 0).congr (by simp)
theorem one : e.Red (fun _ _ => 1) 1 := (natCast 1).congr (by simp)
theorem ofNat (n : ℕ) [n.AtLeastTwo] : e.Red (fun _ _ => OfNat.ofNat n) (OfNat.ofNat n) := natCast n
theorem z : e.Red (fun z _ => z) e.z := (RedZ.term (c := 1) (w := 1) 1 0 (one_mem _)).congr (by simp) (by simp)
theorem u : e.Red (fun _ u => u) e.u := (RedZ.term (c := 1) (w := 1) 0 1 (one_mem _)).congr (by simp) (by simp)
theorem I : e.Red (fun _ _ => RCLike.I) e.i := RedZ.const (whole_le (Subring.subset_closure rfl))

theorem invz : e.Red (fun z _ => z⁻¹) (fpPow1 e.p e.z (e.p - 2)) :=
  (RedZ.term (c := 1) (w := 1) (-1) 0 (one_mem _)).congr (by simp) (by simp [e.fermat e.z_ne])

theorem add (h : e.Red F x) (k : e.Red G y) : e.Red (fun z u => F z u + G z u) (x + y) :=
  (RedZ.add h k).congr (by simp) (by simp)

theorem mul (h : e.Red F x) (k : e.Red G y) : e.Red (fun z u => F z u * G z u) (x * y) :=
  (RedZ.mul h k).congr (by simp) (by simp)

theorem sub (h : e.Red F x) (k : e.Red G y) (l : y ≤ x) : e.Red (fun z u => F z u - G z u) (x - y) :=
  (RedZ.sub h k).congr (by simp) (by simp [l])

theorem neg (h : e.Red F x) (l : x ≤ e.p) : e.Red (fun z u => -F z u) (e.p - x) :=
  ((zero.cast (by simp)).sub h l).congr (by simp)

theorem sum {s : Finset ι} {F : ι → 𝕜 → 𝕜 → 𝕜} {x : ι → ℕ} (h : ∀ i ∈ s, e.Red (F i) (x i)) :
    e.Red (fun z u => ∑ i ∈ s, F i z u) (∑ i ∈ s, x i) := by
  induction s using Finset.cons_induction with
  --> h : ∀ i ∈ ∅, e.Red (F i) (x i)  ⊢ e.Red (fun z u => ∑ i ∈ ∅, F i z u) (∑ i ∈ ∅, x i)
  | empty => exact zero
  --> a : ι;  ha : a ∉ s
  --> ih : (∀ i ∈ s, e.Red (F i) (x i)) → e.Red (fun z u => ∑ i ∈ s, F i z u) (∑ i ∈ s, x i)
  --> h : ∀ i ∈ cons a s ha, e.Red (F i) (x i)
  --> ⊢ e.Red (fun z u => ∑ i ∈ cons a s ha, F i z u) (∑ i ∈ cons a s ha, x i)
  | cons a s ha ih => simpa using (h a (by simp)).add (ih fun i hi => h i (by simp [hi]))

theorem prod {s : Finset ι} {F : ι → 𝕜 → 𝕜 → 𝕜} {x : ι → ℕ} (h : ∀ i ∈ s, e.Red (F i) (x i)) :
    e.Red (fun z u => ∏ i ∈ s, F i z u) (∏ i ∈ s, x i) := by
  induction s using Finset.cons_induction with
  --> h : ∀ i ∈ ∅, e.Red (F i) (x i)  ⊢ e.Red (fun z u => ∏ i ∈ ∅, F i z u) (∏ i ∈ ∅, x i)
  | empty => exact one
  --> a : ι;  ha : a ∉ s
  --> ih : (∀ i ∈ s, e.Red (F i) (x i)) → e.Red (fun z u => ∏ i ∈ s, F i z u) (∏ i ∈ s, x i)
  --> h : ∀ i ∈ cons a s ha, e.Red (F i) (x i)
  --> ⊢ e.Red (fun z u => ∏ i ∈ cons a s ha, F i z u) (∏ i ∈ cons a s ha, x i)
  | cons a s ha ih => simpa using (h a (by simp)).mul (ih fun i hi => h i (by simp [hi]))

theorem pow (h : e.Red F x) (n : ℕ) : e.Red (fun z u => F z u ^ n) (fpPow1 e.p x n) :=
  ((prod (s := range n) fun _ _ => h).congr (by simp)).cast (by simp)

theorem ite {p : Prop} [Decidable p] (h : p → e.Red F x) (k : ¬p → e.Red G y) :
    e.Red (fun z u => if p then F z u else G z u) (if p then x else y) := by
  split <;> simp [*]

theorem mem {c : 𝕜} (h : e.Red (fun _ _ => c) x) : (c, (x : ZMod e.p)) ∈ consts 𝕜 e.p e.i := by
  obtain ⟨g, a, b⟩ := RedZ.coeffs h (f := .single 0 c) (by simp)
  --> g : ℤ × ℕ →₀ ZMod e.p;  a : ↑x = (ev ↑e.z ↑e.u) g
  --> b : ∀ (m : ℤ × ℕ), ((fun₀ | 0 => c) m, g m) ∈ consts 𝕜 e.p e.i
  have : g = .single 0 (g 0) := Finsupp.support_subset_singleton.1 fun m => by
    --> m : ℤ × ℕ  ⊢ m ∈ g.support → m ∈ {0}
    contrapose
    --> ⊢ m ∉ {0} → m ∉ g.support
    simpa using fun k : m ≠ 0 => e.root.unique (b m) (by simp [k, Prod.mk_zero_zero])
  rw [a, this]
  --> ⊢ (c, (ev ↑e.z ↑e.u) fun₀ | 0 => g 0) ∈ consts 𝕜 e.p e.i
  simpa using b 0

theorem ne_zero {c : 𝕜} (h : e.Red (fun _ _ => c) x) (k : x % e.p ≠ 0) : c ≠ 0 :=
  fun c0 => e.cast_ne k (e.root.unique h.mem (c0 ▸ zero_mem _))

theorem inv {c : 𝕜} (h : e.Red (fun _ _ => c) x) (k : x % e.p ≠ 0) : e.Red (fun _ _ => c⁻¹) (fpPow1 e.p x (e.p - 2)) := by
  obtain ⟨n, a, b, d⟩ := h.mem
  --> n : 𝕜 × ZMod e.p;  a : n ∈ whole 𝕜 e.p e.i;  b : IsUnit n.2;  d : n * (c, ↑x) ∈ whole 𝕜 e.p e.i
  have x0 := e.cast_ne k
  --> x0 : ↑x ≠ 0
  exact RedZ.const ⟨_, d, b.mul x0.isUnit, by simpa [mul_assoc, e.fermat x0, x0, h.ne_zero k, Prod.mk_one_one]⟩

end Red
end Run

theorem bisect_eq (x : ℝ) (k l : ℕ) (h1 : l ≤ ⌊x⌋₊) (h2 : ⌊x⌋₊ < l + 2 ^ k) : fpBisect x l (2 ^ k / 2) = ⌊x⌋₊ := by
  induction k generalizing l with
  --> h2 : ⌊x⌋₊ < l + 2 ^ 0  ⊢ fpBisect x l (2 ^ 0 / 2) = ⌊x⌋₊
  | zero => rw [fpBisect, if_pos (by rfl)]; /-> ⊢ l = ⌊x⌋₊ -/ omega
  | succ k ih =>
    --> ih : ∀ l ≤ ⌊x⌋₊, ⌊x⌋₊ < l + 2 ^ k → fpBisect x l (2 ^ k / 2) = ⌊x⌋₊;  h2 : ⌊x⌋₊ < l + 2 ^ (k + 1)
    --> ⊢ fpBisect x l (2 ^ (k + 1) / 2) = ⌊x⌋₊
    rw [show 2 ^ (k + 1) / 2 = 2 ^ k by omega, fpBisect, if_neg (by simp)]
    --> ⊢ fpBisect x (if x < ↑(l + 2 ^ k) then l else l + 2 ^ k) (2 ^ k / 2) = ⌊x⌋₊
    simp only [← Nat.floor_lt' (n := l + 2 ^ k) (by simp)]
    --> ⊢ fpBisect x (if ⌊x⌋₊ < l + 2 ^ k then l else l + 2 ^ k) (2 ^ k / 2) = ⌊x⌋₊
    split <;> apply ih <;> omega

/-- Two runs side by side. -/
structure Two (𝕜 : Type) [RCLike 𝕜] where
  (a b : Run 𝕜)

namespace Two
variable (e : Two 𝕜)

/-- Unpacked and unreduced. -/
structure Raw (F : 𝕜 → 𝕜 → 𝕜) (x y : ℕ) : Prop where
  a : e.a.Red F x
  b : e.b.Red F y

/-- Packed and reduced. -/
structure Red (F : 𝕜 → 𝕜 → 𝕜) (w : ℕ) : Prop where
  raw : e.Raw F (fpLo w) (fpHi w)
  lo : fpLo w < e.a.p
  hi : fpHi w < e.b.p

variable {e} {F G : 𝕜 → 𝕜 → 𝕜} {x y v w : ℕ}

theorem lanes : fpLo (fpPack e.a.p e.b.p x y) = x % e.a.p ∧ fpHi (fpPack e.a.p e.b.p x y) = y % e.b.p := by
  have := (x.mod_lt e.a.prime.pos).trans e.a.bounds.2.1
  --> this : x % e.a.p < 1073741824
  unfold fpLo fpHi fpPack
  --> ⊢ (x % e.a.p + y % e.b.p * 4294967296) % 4294967296 = x % e.a.p ∧ (x % e.a.p + y % e.b.p * 4294967296) / 4294967296 = y % e.b.p
  omega

namespace Raw

theorem congr (h : e.Raw F x y) (k : ∀ z ≠ 0, ∀ u, G z u = F z u) : e.Raw G x y := ⟨h.a.congr k, h.b.congr k⟩
theorem natCast (n : ℕ) : e.Raw (fun _ _ => n) n n := ⟨.natCast n, .natCast n⟩
theorem zero : e.Raw (fun _ _ => 0) 0 0 := ⟨.zero, .zero⟩
theorem one : e.Raw (fun _ _ => 1) 1 1 := ⟨.one, .one⟩
theorem ofNat (n : ℕ) [n.AtLeastTwo] : e.Raw (fun _ _ => OfNat.ofNat n) (OfNat.ofNat n) (OfNat.ofNat n) := natCast n
theorem mod (h : e.Raw F x y) : e.Raw F (x % e.a.p) (y % e.b.p) := ⟨h.a.mod, h.b.mod⟩
theorem add (h : e.Raw F x y) (k : e.Raw G v w) : e.Raw (fun z u => F z u + G z u) (x + v) (y + w) := ⟨h.a.add k.a, h.b.add k.b⟩
theorem mul (h : e.Raw F x y) (k : e.Raw G v w) : e.Raw (fun z u => F z u * G z u) (x * v) (y * w) := ⟨h.a.mul k.a, h.b.mul k.b⟩

theorem neg (h : e.Red F w) : e.Raw (fun z u => -F z u) (e.a.p - fpLo w) (e.b.p - fpHi w) :=
  ⟨h.raw.a.neg h.lo.le, h.raw.b.neg h.hi.le⟩

theorem sub (h : e.Raw F x y) (k : e.Red G w) :
    e.Raw (fun z u => F z u - G z u) (x + (e.a.p - fpLo w)) (y + (e.b.p - fpHi w)) :=
  (h.add (neg k)).congr (by simp [sub_eq_add_neg])

theorem sum {n : ℕ} {F : ℕ → 𝕜 → 𝕜 → 𝕜} {x y : ℕ → ℕ} (h : ∀ i < n, e.Raw (F i) (x i) (y i)) :
    e.Raw (fun z u => ∑ i ∈ range n, F i z u) (∑ i ∈ range n, x i) (∑ i ∈ range n, y i) :=
  ⟨.sum fun i k => (h i (mem_range.1 k)).a, .sum fun i k => (h i (mem_range.1 k)).b⟩

theorem ite {p : Prop} [Decidable p] (h : p → e.Raw F x y) (k : ¬p → e.Raw G v w) :
    e.Raw (fun z u => if p then F z u else G z u) (if p then x else v) (if p then y else w) := by
  split <;> simp [*]

end Raw

namespace Red

theorem pack (h : e.Raw F x y) : e.Red F (fpPack e.a.p e.b.p x y) := by
  constructor <;> simp only [lanes, h.mod, Nat.mod_lt _ (Run.prime _).pos]

theorem congr (h : e.Red F w) (k : ∀ z ≠ 0, ∀ u, G z u = F z u) : e.Red G w := ⟨h.raw.congr k, h.lo, h.hi⟩

theorem small {n : ℕ} (h : n < 134217728) : e.Red (fun _ _ => n) (n * 4294967297) := by
  convert pack (.natCast (e := e) n)
  --> ⊢ n * 4294967297 = fpPack e.a.p e.b.p n n
  rw [fpPack, Nat.mod_eq_of_lt (h.trans_le e.a.bounds.1), Nat.mod_eq_of_lt (h.trans_le e.b.bounds.1)]
  --> ⊢ n * 4294967297 = n + n * 4294967296
  omega

theorem zero : e.Red (fun _ _ => 0) 0 := (small (n := 0) (by simp)).congr (by simp)
theorem one : e.Red (fun _ _ => 1) 4294967297 := (small (n := 1) (by simp)).congr (by simp)
theorem nat (h : e.Raw F x x) : e.Red F (fpNat e.a.p e.b.p x) := pack h
theorem natCast (n : ℕ) : e.Red (fun _ _ => n) (fpNat e.a.p e.b.p n) := nat (.natCast n)
theorem z : e.Red (fun z _ => z) (fpPack e.a.p e.b.p e.a.z e.b.z) := pack ⟨.z, .z⟩
theorem u : e.Red (fun _ u => u) (fpPack e.a.p e.b.p e.a.u e.b.u) := pack ⟨.u, .u⟩
theorem I : e.Red (fun _ _ => RCLike.I) (fpPack e.a.p e.b.p e.a.i e.b.i) := pack ⟨.I, .I⟩
theorem add (h : e.Red F v) (k : e.Red G w) : e.Red (fun z u => F z u + G z u) (fpAdd e.a.p e.b.p v w) := pack (h.raw.add k.raw)
theorem mul (h : e.Red F v) (k : e.Red G w) : e.Red (fun z u => F z u * G z u) (fpMul e.a.p e.b.p v w) := pack (h.raw.mul k.raw)
theorem sub (h : e.Red F v) (k : e.Red G w) : e.Red (fun z u => F z u - G z u) (fpSub e.a.p e.b.p v w) := pack (h.raw.sub k)
theorem neg (h : e.Red F w) : e.Red (fun z u => -F z u) (fpNeg e.a.p e.b.p w) := pack (.neg h)
theorem pow (h : e.Red F w) (n : ℕ) : e.Red (fun z u => F z u ^ n) (fpPow e.a.p e.b.p w n) := pack ⟨h.raw.a.pow n, h.raw.b.pow n⟩

theorem ite {p : Prop} [Decidable p] (h : p → e.Red F v) (k : ¬p → e.Red G w) :
    e.Red (fun z u => if p then F z u else G z u) (if p then v else w) := by
  split <;> simp [*]

theorem inv {c : 𝕜} (h : e.Red (fun _ _ => c) w) (a : fpLo w ≠ 0) (b : fpHi w ≠ 0) :
    e.Red (fun _ _ => c⁻¹) (fpInv e.a.p e.b.p w) :=
  pack ⟨h.raw.a.inv (by rwa [Nat.mod_eq_of_lt h.lo]), h.raw.b.inv (by rwa [Nat.mod_eq_of_lt h.hi])⟩

theorem invNat {n : ℕ} (h : 0 < n) (l : n < 134217728) :
    e.Red (fun _ _ => (n : 𝕜)⁻¹) (fpInv e.a.p e.b.p (fpNat e.a.p e.b.p n)) :=
  (natCast n).inv (lanes.1.trans_ne (e.a.small h l)) (lanes.2.trans_ne (e.b.small h l))

theorem invz : e.Red (fun z _ => z⁻¹) (fpInv e.a.p e.b.p (fpPack e.a.p e.b.p e.a.z e.b.z)) :=
  pack ⟨Run.Red.invz.cast (by simp [lanes]), Run.Red.invz.cast (by simp [lanes])⟩

theorem digits (n a : ℕ) {x : ℝ} (h0 : 0 ≤ x) (h1 : x < 1) (h : e.Red (fun _ _ => a) w) :
    e.Red (fun _ _ => ⌊(a + x) * 1152921504606846976 ^ n⌋₊) (fpDigits e.a.p e.b.p x w n) := by
  induction n generalizing a x w with
  --> ⊢ e.Red (fun x_1 x_2 => ↑⌊(↑a + x) * 1152921504606846976 ^ 0⌋₊) (fpDigits e.a.p e.b.p x w 0)
  | zero => simpa [fpDigits, (Nat.floor_eq_iff (a := a + x) (n := a) (by positivity)).2 (by simp [*])]
  | succ n ih =>
    --> ih : ∀ {w : ℕ} (a : ℕ) {x : ℝ}, 0 ≤ x → x < 1 → e.Red (fun x x_1 => ↑a) w → e.Red (fun x_1 x_2 => ↑⌊(↑a + x) * 1152921504606846976 ^ n⌋₊) (fpDigits e.a.p e.b.p x w n)
    --> ⊢ e.Red (fun x_1 x_2 => ↑⌊(↑a + x) * 1152921504606846976 ^ (n + 1)⌋₊) (fpDigits e.a.p e.b.p x w (n + 1))
    have y0 : 0 ≤ x * 1152921504606846976 := by positivity
    have b : fpBisect _ 0 576460752303423488 = _ := bisect_eq _ 60 0 (by simp) ((Nat.floor_lt y0).2 (by simpa))
    --> b : fpBisect (x * 1152921504606846976) 0 576460752303423488 = ⌊x * 1152921504606846976⌋₊
    rw [fpDigits]
    --> ⊢ e.Red … (if n + 1 = 0 then w else fpDigits e.a.p e.b.p (x * 1152921504606846976 - ↑(if n + 1 = 0 then 0 else fpBisect (x * 1152921504606846976) 0 576460752303423488)) (fpAdd e.a.p e.b.p (fpMul e.a.p e.b.p w (fpNat e.a.p e.b.p 1152921504606846976)) (fpNat e.a.p e.b.p (if n + 1 = 0 then 0 else fpBisect (x * 1152921504606846976) 0 576460752303423488))) (n + 1 - 1))
    simp only [n.add_one_ne_zero, if_false, b, Nat.add_sub_cancel]
    --> ⊢ e.Red … (fpDigits e.a.p e.b.p (x * 1152921504606846976 - ↑⌊x * 1152921504606846976⌋₊) (fpAdd e.a.p e.b.p … (fpNat e.a.p e.b.p ⌊x * 1152921504606846976⌋₊)) n)
    refine (ih (a * 1152921504606846976 + ⌊x * 1152921504606846976⌋₊) (sub_nonneg.2 (Nat.floor_le y0)) (Nat.self_sub_floor_lt_one _)
      (((h.mul (natCast _)).add (natCast _)).congr (by simp))).congr fun _ _ _ => ?_
    --> x✝² : 𝕜;  x✝¹ : x✝² ≠ 0;  x✝ : 𝕜
    --> ⊢ … = ↑⌊(↑(a * 1152921504606846976 + ⌊x * 1152921504606846976⌋₊) + …) * 1152921504606846976 ^ n⌋₊
    congr 2
    --> ⊢ (↑a + x) * 1152921504606846976 ^ (n + 1) = (↑(a * 1152921504606846976 + ⌊x * 1152921504606846976⌋₊) + (x * 1152921504606846976 - ↑⌊x * 1152921504606846976⌋₊)) * 1152921504606846976 ^ n
    push_cast
    --> ⊢ … = (↑a * 1152921504606846976 + ↑⌊x * 1152921504606846976⌋₊ + …) * 1152921504606846976 ^ n
    ring

theorem floor {x : ℝ} {n : ℕ} (h0 : 0 ≤ x) (h1 : x < 2 ^ (60 * n)) : e.Red (fun _ _ => ⌊x⌋₊) (fpFloor e.a.p e.b.p x n) := by
  rw [pow_mul, ← div_lt_one (by positivity), show (2 : ℝ) ^ 60 = 1152921504606846976 by norm_num] at h1
  --> h1 : x / 1152921504606846976 ^ n < 1
  simpa [fpFloor] using digits n 0 (by positivity) h1 (natCast (e := e) 0)

end Red
end Two

/-- Splits a goal `e.Red F w` or `e.Raw F x y` along the common structure of the function and the program. -/
macro "red" : tactic => `(tactic| repeat' with_reducible first
  | assumption | intro _ | apply Two.Raw.mul | apply Two.Raw.sub | apply Two.Raw.add | apply Two.Raw.sum | apply Two.Raw.mod
  | apply Two.Raw.neg | apply Two.Raw.ite | apply Two.Raw.natCast | apply Two.Raw.zero | apply Two.Raw.one | apply Two.Raw.ofNat
  | apply Two.Red.raw | apply Two.Red.z | apply Two.Red.u | apply Two.Red.invz | apply Two.Red.zero | apply Two.Red.one
  | apply Two.Red.mul | apply Two.Red.add | apply Two.Red.sub | apply Two.Red.neg | apply Two.Red.pow | apply Two.Red.ite
  | apply Two.Red.invNat | apply Two.Red.floor | apply Two.Red.nat | apply Two.Red.pack)

end Fp
end
end

section -- Fp.Test
/-! A Laurent polynomial that vanishes at random points modulo random primes is zero. -/

noncomputable section
namespace Fp
open Finset Numerics Chance MeasureTheory
variable {𝕜 : Type} [RCLike 𝕜]

theorem law_randints {k : ℕ} (n x : Fin k → ℕ) (h : ∀ j, x j < n j) :
    law.real {d | ∀ j : Fin k, randint d j (n j) = x j} = ∏ j, (1 / n j : ℝ) := by
  simp only [← fun j : Fin k => law_randint j (h j), Measure.real, ← ENNReal.toReal_prod, Set.ofPred_forall]
  --> ⊢ (law (⋂ i, {x_1 | randint x_1 (↑i) (n i) = x i})).toReal = (∏ i, law {d | randint d (↑i) (n i) = x i}).toReal
  congr 1
  --> ⊢ law (⋂ i, {x_1 | randint x_1 (↑i) (n i) = x i}) = ∏ i, law {d | randint d (↑i) (n i) = x i}
  exact (indep_uniform.precomp Fin.val_injective).meas_iInter fun j => ⟨{u : ℝ | ⌊n j * u⌋₊ % n j = x j},
    (measurable_from_nat (f := … (left out)

theorem law_parts {B E : Set Draw} (hB : MeasurableSet B) {r k : ℕ}
    (h : ∀ d ∈ E, ∃ s ∈ (range r).powersetCard k, ∀ j ∈ s, part d j ∈ B) : law.real E ≤ r.choose k * law.real B ^ k := by
  grw [measureReal_mono (s₂ := ⋃ s ∈ (range r).powersetCard k, ⋂ j ∈ s, (part · j) ⁻¹' B)
    (fun d hd => by simpa using h d hd) (measure_ne_top _ _), measureReal_biUnion_finset_le, sum_eq_card_nsmul (b := law.real B ^ k)]
  --> ⊢ #(powersetCard k (range r)) • law.real B ^ k ≤ ↑(r.choose k) * law.real B ^ k
  · simp
  --> ⊢ ∀ a ∈ powersetCard k (range r), law.real (⋂ j ∈ a, (fun x => part x j) ⁻¹' B) = law.real B ^ k
  · intro s hs
    --> s : Finset ℕ;  hs : s ∈ powersetCard k (range r)
    --> ⊢ law.real (⋂ j ∈ s, (fun x => part x j) ⁻¹' B) = law.real B ^ k
    rw [Measure.real, indep_part.measure_inter_preimage_eq_mul s fun _ _ => hB]
    --> ⊢ (∏ i ∈ s, law ((fun d => part d i) ⁻¹' B)).toReal = law.real B ^ k
    simp [(law_part _).measure_preimage hB.nullMeasurableSet, (mem_powersetCard.1 hs).2, Measure.real]

def Bnd.deg (H : Bnd) : ℕ := (H.hi - H.lo).toNat + H.du

theorem few_roots {p : ℕ} [Fact p.Prime] {H : Bnd} {g : ℤ × ℕ →₀ ZMod p} (g0 : g ≠ 0)
    (hg : ∀ m, g m ≠ 0 → H.lo ≤ m.1 ∧ m.1 ≤ H.hi ∧ m.2 ≤ H.du) {Z : ℕ} (Z0 : 0 < Z) (hZ : Z < p) {s : Finset (ℕ × ℕ)}
    (hs : ∀ x ∈ s, x.1 < Z ∧ x.2 < Z ∧ ev (x.1 + 1 : ZMod p) (x.2 + 1) g = 0) : #s ≤ H.deg * Z := by
  simp only [← Finsupp.mem_support_iff] at hg
  --> hg : ∀ m ∈ g.support, H.lo ≤ m.1 ∧ m.1 ≤ H.hi ∧ m.2 ≤ H.du
  let k (m : ℤ × ℕ) : Fin 2 →₀ ℕ := Finsupp.equivFunOnFinite.symm ![(m.1 - H.lo).toNat, m.2]
  let P := ∑ m ∈ g.support, MvPolynomial.monomial (k m) (g m)
  have P0 : P ≠ 0 := by
    obtain ⟨m, hm⟩ := Finsupp.support_nonempty_iff.2 g0
    --> m : ℤ × ℕ;  hm : m ∈ g.support
    refine MvPolynomial.ne_zero_iff.2 ⟨k m, ?_⟩
    --> ⊢ MvPolynomial.coeff (k m) P ≠ 0
    rw [MvPolynomial.coeff_sum, sum_eq_single_of_mem m hm fun n hn e => ?_]
    --> ⊢ MvPolynomial.coeff (k m) ((MvPolynomial.monomial (k m)) (g m)) ≠ 0
    · simpa using hm
    --> n : ℤ × ℕ;  hn : n ∈ g.support;  e : n ≠ m
    --> ⊢ MvPolynomial.coeff (k m) ((MvPolynomial.monomial (k n)) (g n)) = 0
    · have := And.intro (hg m hm) (hg n hn)
      --> this : (H.lo ≤ m.1 ∧ m.1 ≤ H.hi ∧ m.2 ≤ H.du) ∧ H.lo ≤ n.1 ∧ n.1 ≤ H.hi ∧ n.2 ≤ H.du
      refine (MvPolynomial.coeff_monomial ..).trans (if_neg fun h => e ?_)
      --> h : k n = k m  ⊢ n = m
      simp [k] at h
      --> h : (n.1 - H.lo).toNat = (m.1 - H.lo).toNat ∧ n.2 = m.2
      ext <;> omega
  have P1 : P.totalDegree ≤ H.deg := MvPolynomial.totalDegree_finsetSum_le fun m hm =>
    (MvPolynomial.totalDegree_monomial_le ..).trans (by have := hg m hm; simp [k, Finsupp.sum_fintype, Bnd.deg]; /-> m : ℤ × ℕ;  hm : m ∈ g.support;  this : H.lo ≤ m.1 ∧ m.1 ≤ H.hi ∧ m.2 ≤ H.du  ⊢ (m.1 - H.lo).toNat + m.2 ≤ (H.hi - H.lo).toNat + H.du -/ omega)
  have inj : Set.InjOn (fun n : ℕ => (n + 1 : ZMod p)) (range Z) := fun a ha b hb e =>
    CharP.natCast_injOn_Iio (ZMod p) p ((mem_range.1 ha).trans hZ) ((mem_range.1 hb).trans hZ) (add_right_cancel e)
  have sz := MvPolynomial.schwartz_zippel_totalDegree P0 ((range Z).image fun n : ℕ => (n + 1 : ZMod p))
  --> sz : ↑(#({f ∈ Fintype.piFinset fun x => image (fun n => ↑n + 1) (range Z) | (MvPolynomial.eval f) P = 0})) / ↑(#(image (fun n => ↑n + 1) (range Z))) ^ 2 ≤ ↑P.totalDegree / ↑(#(image (fun n => ↑n + 1) (range Z)))
  grw [card_image_of_injOn inj, card_range, P1, div_le_iff₀ (by positivity), sq, ← mul_assoc,
    div_mul_cancel₀ _ (by positivity), ← Nat.cast_mul, Nat.cast_le] at sz
  --> sz : #({f ∈ Fintype.piFinset fun x => image (fun n => ↑n + 1) (range Z) | (MvPolynomial.eval f) P = 0}) ≤ H.deg * Z
  refine (card_le_card_of_injOn (fun x : ℕ × ℕ => ![(x.1 + 1 : ZMod p), x.2 + 1]) (fun x hx => ?_) fun x hx y hy e => ?_).trans sz
  --> x : ℕ × ℕ;  hx : x ∈ ↑s
  --> ⊢ (fun x => ![↑x.1 + 1, ↑x.2 + 1]) x ∈ ↑({f ∈ Fintype.piFinset fun x => image (fun n => ↑n + 1) (range Z) | (MvPolynomial.eval f) P = 0})
  · obtain ⟨a, b, c⟩ := hs x hx
    --> a : x.1 < Z;  b : x.2 < Z;  c : (ev (↑x.1 + 1) (↑x.2 + 1)) g = 0
    refine mem_filter.2 ⟨Fintype.mem_piFinset.2 (Fin.forall_fin_two.2
      ⟨mem_image_of_mem _ (mem_range.2 a), mem_image_of_mem _ (mem_range.2 b)⟩), ?_⟩
    --> ⊢ (MvPolynomial.eval ((fun x => ![↑x.1 + 1, ↑x.2 + 1]) x)) P = 0
    have z0 : (x.1 + 1 : ZMod p) ≠ 0 := by
      rw [← Nat.cast_succ, Ne, ZMod.natCast_eq_zero_iff]
      --> ⊢ ¬p ∣ x.1.succ
      exact Nat.not_dvd_of_pos_of_lt (by omega) (by omega)
    rw [← zero_div ((x.1 + 1 : ZMod p) ^ H.lo), ← c, map_sum, ev, Finsupp.linearCombination_apply, Finsupp.sum, sum_div]
    --> ⊢ ∑ x_1 ∈ g.support, … ((MvPolynomial.monomial (k x_1)) (g x_1)) = ∑ i ∈ g.support, g i • ((↑x.1 + 1) ^ i.1 * (↑x.2 + 1) ^ i.2) / (↑x.1 + 1) ^ H.lo
    refine sum_congr rfl fun m hm => ?_
    --> m : ℤ × ℕ;  hm : m ∈ g.support
    --> ⊢ … ((MvPolynomial.monomial (k m)) (g m)) = g m • ((↑x.1 + 1) ^ m.1 * (↑x.2 + 1) ^ m.2) / (↑x.1 + 1) ^ H.lo
    rw [MvPolynomial.eval_monomial, Finsupp.prod_pow]
    --> ⊢ g m * ∏ a, (fun x => ![↑x.1 + 1, ↑x.2 + 1]) x a ^ (k m) a = …
    simp [k, ← zpow_natCast, (hg m hm).1, zpow_sub₀ z0]
    --> ⊢ g m * ((↑x.1 + 1) ^ m.1 / (↑x.1 + 1) ^ H.lo * (↑x.2 + 1) ^ ↑m.2) = g m * ((↑x.1 + 1) ^ m.1 * (↑x.2 + 1) ^ ↑m.2) / (↑x.1 + 1) ^ H.lo
    ring
  --> x : ℕ × ℕ;  hx : x ∈ ↑s;  y : ℕ × ℕ;  hy : y ∈ ↑s
  --> e : (fun x => ![↑x.1 + 1, ↑x.2 + 1]) x = (fun x => ![↑x.1 + 1, ↑x.2 + 1]) y  ⊢ x = y
  · exact Prod.ext (inj (by simp [hs x hx]) (by simp [hs y hy]) congr($e 0)) (inj (by simp [hs x hx]) (by simp [hs y hy]) congr($e 1))

/-- `m = 2` for `ℝ`, and `4` for `ℂ`. -/
def Kind (𝕜 : Type) [RCLike 𝕜] (m : ℕ) : Prop := (RCLike.I : 𝕜) = 0 ∧ m = 2 ∨ (RCLike.I : 𝕜) ≠ 0 ∧ m = 4

theorem Kind.real : Kind ℝ 2 := by simp [Kind]
theorem Kind.complex : Kind ℂ 4 := by simp [Kind]

variable {m n : ℕ} (hm : Kind 𝕜 m)
include hm

theorem Kind.run {p z u i x : ℕ} (h : 0 < z ∧ z < 134217728 ∧ u < 134217728) (hi : i = if m = 2 then 0 else x % p)
    (h1 : 134217728 ≤ p) (h2 : p < 1073741824) (h3 : ∑ k ∈ range 32768, (1 - p % (k + 2)) = 0)
    (h5 : m = 2 ∨ (i * i + 1) % p = 0) : ∃ e : Run 𝕜, p = e.p ∧ z = e.z ∧ u = e.u ∧ i = e.i := by
  refine ⟨⟨p, z, u, i, Nat.prime_def_le_sqrt.2 ⟨by omega, fun k k1 k2 k3 => ?_⟩, ?_, ?_⟩, rfl, rfl, rfl, rfl⟩
  --> k : ℕ;  k1 : 2 ≤ k;  k2 : k ≤ p.sqrt;  k3 : k ∣ p  ⊢ False
  · have := (Nat.sqrt_lt (n := 32768)).2 h2
    --> this : p.sqrt < 32768
    have := sum_eq_zero_iff.1 h3 (k - 2) (mem_range.2 (by omega))
    --> this : 1 - p % (k - 2 + 2) = 0
    simp [Nat.sub_add_cancel k1, Nat.mod_eq_zero_of_dvd k3] at this
  --> ⊢ 134217728 ≤ p ∧ p < 1073741824 ∧ 0 < z ∧ z < 134217728 ∧ u < 134217728 ∧ i < p
  · have := x.mod_lt (y := p)
    --> this : 0 < p → x % p < p
    split at hi <;> omega
  --> ⊢ Root 𝕜 p i
  · obtain ⟨a, rfl⟩ | ⟨a, rfl⟩ := hm
    --> a : RCLike.I = 0;  hi : i = if 2 = 2 then 0 else x % p;  h5 : 2 = 2 ∨ (i * i + 1) % p = 0
    · exact .inl ⟨a, hi⟩
    --> a : RCLike.I ≠ 0;  hi : i = if 4 = 2 then 0 else x % p;  h5 : 4 = 2 ∨ (i * i + 1) % p = 0
    · exact .inr ⟨a, eq_neg_of_add_eq_zero_left (by simpa using congrArg (Nat.cast (R := ZMod p)) (h5.resolve_left (by simp)))⟩

theorem Kind.good {d : Draw} (h : fpGood d n m = 1) : fpIndex (fpP d n m) m = randint d 0 n ∧
    ∃ e : Run 𝕜, fpP d n m = e.p ∧ fpZ d = e.z ∧ fpU d = e.u ∧ fpI e.p m = e.i := by
  have z : 0 < fpZ d ∧ fpZ d < 134217728 ∧ fpU d < 134217728 := by
    have k (a b : ℕ) : a < 134217727 → b < 134217727 → 0 < a + 1 ∧ a + 1 < 134217728 ∧ b + 1 < 134217728 := by omega
    rw [fpZ.spec, fpU.spec]
    --> ⊢ 0 < randint d 1 134217727 + 1 ∧ randint d 1 134217727 + 1 < 134217728 ∧ randint d 2 134217727 + 1 < 134217728
    exact k _ _ (randint_lt _ _ (by simp)) (randint_lt _ _ (by simp))
  rw [fpGood.spec] at h
  --> h : (have p := fpP d n m; if 134217728 ≤ p ∧ p < 1073741824 ∧ ∑ k ∈ range 32768, (1 - p % (k + 2)) = 0 ∧ fpIndex p m = randint d 0 n ∧ (m = 2 ∨ (fpI p m * fpI p m + 1) % p = 0) then 1 else 0) = 1
  have hi := fpI.spec (fpP d n m) m
  --> hi : fpI (fpP d n m) m = if m = 2 then 0 else fpSearch (fpP d n m) 1000 % fpP d n m
  obtain ⟨h1, h2, h3, h4, h5⟩ := (Ne.ite_eq_left_iff one_ne_zero).1 h
  --> h1 : 134217728 ≤ fpP d n m;  h2 : fpP d n m < 1073741824
  --> h3 : ∑ k ∈ range 32768, (1 - fpP d n m % (k + 2)) = 0;  h4 : fpIndex (fpP d n m) m = randint d 0 n
  --> h5 : m = 2 ∨ (fpI (fpP d n m) m * fpI (fpP d n m) m + 1) % fpP d n m = 0
  obtain ⟨e, a, b, c, f⟩ := hm.run z hi h1 h2 h3 h5
  --> e : Run 𝕜;  a : fpP d n m = e.p;  b : fpZ d = e.z;  c : fpU d = e.u;  f : fpI (fpP d n m) m = e.i
  exact ⟨h4, e, a, b, c, a ▸ f⟩

theorem Kind.norm {c : 𝕜} (hc : c ∈ ints 𝕜) (c0 : c ≠ 0) {p i : ℕ} (r : Root 𝕜 p i) (h : (c, 0) ∈ consts 𝕜 p i) :
    0 < ⌊‖c‖ ^ (m / 2)⌋₊ ∧ p ∣ ⌊‖c‖ ^ (m / 2)⌋₊ := by
  obtain ⟨x, hx, rfl⟩ : c ∈ (whole 𝕜 p i).map (.fst ..) := by simpa [whole, RingHom.map_closure]
  --> ⊢ 0 < ⌊‖(RingHom.fst 𝕜 (ZMod p)) x‖ ^ (m / 2)⌋₊ ∧ p ∣ ⌊‖(RingHom.fst 𝕜 (ZMod p)) x‖ ^ (m / 2)⌋₊
  have e := r.unique (whole_le hx) h
  --> e : x.2 = 0
  suffices ∃ k : ℤ, (k : ZMod p) = 0 ∧ ‖x.1‖ ^ (m / 2) = k.natAbs by
    --> this : ∃ k, ↑k = 0 ∧ ‖x.1‖ ^ (m / 2) = ↑k.natAbs
    obtain ⟨k, a, b⟩ := this
    --> k : ℤ;  a : ↑k = 0;  b : ‖x.1‖ ^ (m / 2) = ↑k.natAbs
    rw [RingHom.coe_fst, b, Nat.floor_natCast, ← Int.natCast_dvd, ← ZMod.intCast_zmod_eq_zero_iff_dvd, ← Nat.cast_pos (α := ℝ), ← b]
    --> ⊢ 0 < ‖x.1‖ ^ (m / 2) ∧ ↑k = 0
    exact ⟨pow_pos (norm_pos_iff.2 c0) _, a⟩
  obtain ⟨a, b, rfl⟩ := r.form hx
  --> a b : ℤ;  hx : (↑a + ↑b * RCLike.I, ↑a + ↑b * ↑i) ∈ (whole 𝕜 p i).carrier
  --> hc : (RingHom.fst 𝕜 (ZMod p)) (↑a + ↑b * RCLike.I, ↑a + ↑b * ↑i) ∈ ints 𝕜
  --> c0 : (RingHom.fst 𝕜 (ZMod p)) (↑a + ↑b * RCLike.I, ↑a + ↑b * ↑i) ≠ 0
  --> h : ((RingHom.fst 𝕜 (ZMod p)) (↑a + ↑b * RCLike.I, ↑a + ↑b * ↑i), 0) ∈ consts 𝕜 p i
  --> e : (↑a + ↑b * RCLike.I, ↑a + ↑b * ↑i).2 = 0
  --> ⊢ ∃ k, ↑k = 0 ∧ ‖(↑a + ↑b * RCLike.I, ↑a + ↑b * ↑i).1‖ ^ (m / 2) = ↑k.natAbs
  obtain hm | hm := hm <;> simp [Root, hm] at r
  --> hm : RCLike.I = 0 ∧ m = 2;  r : i = 0
  · exact ⟨a, by simpa [r] using e, by simpa [hm] using RCLike.norm_ofReal (K := 𝕜) a⟩
  --> hm : RCLike.I ≠ 0 ∧ m = 4;  r : ↑i * ↑i = -1
  · refine ⟨a ^ 2 + b ^ 2, by dsimp at e; push_cast; linear_combination (a - b * i) * e + b ^ 2 * r, ?_⟩
    --> ⊢ ‖(↑a + ↑b * RCLike.I, ↑a + ↑b * ↑i).1‖ ^ (m / 2) = ↑(a ^ 2 + b ^ 2).natAbs
    rw [Nat.cast_natAbs, abs_of_nonneg (by positivity)]
    --> ⊢ ‖(↑a + ↑b * RCLike.I, ↑a + ↑b * ↑i).1‖ ^ (m / 2) = ↑(a ^ 2 + b ^ 2)
    simp [hm, RCLike.norm_sq_eq_def, RCLike.I_eq_zero_or_im_I_eq_one.resolve_left hm.1, ← sq]

/-- The run drawn from `d` is good, and finds that `F` vanishes. -/
def Zero (m n : ℕ) (F : 𝕜 → 𝕜 → 𝕜) (d : Draw) : Prop := fpGood d n m = 1 ∧
  ∀ e : Run 𝕜, fpP d n m = e.p → fpZ d = e.z → fpU d = e.u → fpI e.p m = e.i → e.Red F 0

def Bnd.bad (H : Bnd) (m n Z : ℕ) : ℕ := Z * ((H.den.log2 + 1 + H.size).toNat * (m / 2) / 27) + n * H.deg

/-- It is enough that `k` out of `r` runs pass. Use `decide +kernel`. -/
abbrev Bnd.Ok (H : Bnd) (m n r k : ℕ) : Prop :=
  0 < n ∧ 0 < H.den ∧ r.choose k * H.bad m n 134217727 ^ k ≤ (134217727 * n) ^ k / 10 ^ 9

variable {H : Bnd} {F : 𝕜 → 𝕜 → 𝕜} {f : ℤ × ℕ →₀ 𝕜}

theorem Kind.one_run (n0 : 0 < n) (d0 : 0 < H.den) (hf : ∀ z ≠ 0, ∀ u, F z u = ev z u f)
    (hH : ∀ j, f j ≠ 0 → H.lo ≤ j.1 ∧ j.1 ≤ H.hi ∧ j.2 ≤ H.du) {j : ℤ × ℕ} (f0 : f j ≠ 0)
    (f1 : H.den * f j ∈ ints 𝕜) (f2 : ‖f j‖ ≤ 2 ^ H.size) {Z : ℕ} (hZ : 134217727 = Z) :
    ∃ B, MeasurableSet B ∧ (∀ d, Zero m n F d → d ∈ B) ∧ law.real B ≤ H.bad m n Z / (Z * n) := by
  classical
  obtain ⟨P, hP⟩ : ∃ P : ℕ → ℕ, ∀ r, fpPrime r m = P r := ⟨_, fun _ => rfl⟩
  have Z0 : 0 < Z := by omega
  let Bad (p : ℕ) (x : ℕ × ℕ) : Prop := ∃ _ : Fact p.Prime, Z < p ∧ Root 𝕜 p (fpI p m) ∧
    ∃ g, ev (x.1 + 1 : ZMod p) (x.2 + 1) g = 0 ∧ ∀ j, (f j, g j) ∈ consts 𝕜 p (fpI p m)
  let R := {r ∈ range n | fpIndex (P r) m = r}
  let S r := {x ∈ range Z ×ˢ range Z | Bad (P r) x}
  let N := ⌊‖H.den * f j‖ ^ (m / 2)⌋₊
  let Q := {p ∈ N.primeFactors | Z < p}
  have hQ : #{r ∈ R | P r ∈ Q} ≤ (H.den.log2 + 1 + H.size).toNat * (m / 2) / 27 := by
    refine (card_le_card_of_surjOn (s := Q) (fpIndex · m) fun r hr =>
      ⟨_, (mem_filter.1 hr).2, (mem_filter.1 (mem_filter.1 hr).1).2⟩).trans ?_
    --> ⊢ #Q ≤ (↑H.den.log2 + 1 + H.size).toNat * (m / 2) / 27
    obtain e | N0 := N.eq_zero_or_pos
    --> e : N = 0
    · simp [Q, e]
    --> N0 : N > 0
    rw [Nat.le_div_iff_mul_le (by simp), ← Nat.pow_le_pow_iff_right one_lt_two, pow_mul', pow_mul]
    --> ⊢ (2 ^ 27) ^ #Q ≤ (2 ^ (↑H.den.log2 + 1 + H.size).toNat) ^ (m / 2)
    refine ((pow_card_le_prod Q id _ fun p hp => by have := (mem_filter.1 hp).2; dsimp; omega).trans
      (Nat.le_of_dvd N0 ((prod_dvd_prod_of_subset _ _ _ (filter_subset ..)).trans N.prod_primeFactors_dvd))).trans
      (Nat.floor_le_of_le ?_)
    --> ⊢ ‖↑H.den * f j‖ ^ (m / 2) ≤ ↑((2 ^ (↑H.den.log2 + 1 + H.size).toNat) ^ (m / 2))
    push_cast
    --> ⊢ ‖↑H.den * f j‖ ^ (m / 2) ≤ (2 ^ (↑H.den.log2 + 1 + H.size).toNat) ^ (m / 2)
    gcongr
    --> ⊢ ‖↑H.den * f j‖ ≤ 2 ^ (↑H.den.log2 + 1 + H.size).toNat
    grw [norm_mul, f2, RCLike.norm_natCast, ← zpow_natCast, ← Int.self_le_toNat, zpow_add₀ two_ne_zero]
    --> ⊢ ↑H.den * 2 ^ H.size ≤ 2 ^ (↑H.den.log2 + 1) * 2 ^ H.size
    · gcongr
      --> ⊢ ↑H.den ≤ 2 ^ (↑H.den.log2 + 1)
      exact_mod_cast Nat.lt_log2_self.le
    --> ⊢ 1 ≤ 2
    · simp
  have hS r : #(S r) ≤ (if P r ∈ Q then Z * Z else 0) + H.deg * Z := by
    split_ifs with hr
    --> hr : P r ∈ Q  ⊢ #(S r) ≤ Z * Z + H.deg * Z
    · exact (card_filter_le ..).trans (by simp)
    --> hr : P r ∉ Q  ⊢ #(S r) ≤ 0 + H.deg * Z
    obtain e | ⟨x, hx⟩ := (S r).eq_empty_or_nonempty
    --> e : S r = ∅
    · simp [e]
    --> x : ℕ × ℕ;  hx : x ∈ S r
    obtain ⟨pp, pZ, root, g, -, hg⟩ := (mem_filter.1 hx).2
    --> pp : Fact (Nat.Prime (P r));  pZ : Z < P r;  root : Root 𝕜 (P r) (fpI (P r) m)
    --> g : ℤ × ℕ →₀ ZMod (P r);  hg : ∀ (j : ℤ × ℕ), (f j, g j) ∈ consts 𝕜 (P r) (fpI (P r) m)
    refine le_add_left (few_roots (g := g) ?_ (fun j h => hH j fun e => h (root.unique (hg j) (e ▸ zero_mem _))) Z0 pZ fun y hy => ?_)
    --> ⊢ g ≠ 0
    · rintro rfl
      --> hg : ∀ (j : ℤ × ℕ), (f j, 0 j) ∈ consts 𝕜 (P r) (fpI (P r) m)  ⊢ False
      have := hm.norm f1 (by simp [f0, d0.ne']) root (by simpa [Prod.mul_def] using mul_mem (natCast_mem _ H.den) (hg j))
      --> this : 0 < ⌊‖↑H.den * f j‖ ^ (m / 2)⌋₊ ∧ P r ∣ ⌊‖↑H.den * f j‖ ^ (m / 2)⌋₊
      exact hr (mem_filter.2 ⟨Nat.mem_primeFactors.2 ⟨pp.out, this.2, this.1.ne'⟩, pZ⟩)
    --> y : ℕ × ℕ;  hy : y ∈ S r  ⊢ y.1 < Z ∧ y.2 < Z ∧ (ev (↑y.1 + 1) (↑y.2 + 1)) g = 0
    · obtain ⟨a, _, -, -, g', b, c⟩ := mem_filter.1 hy
      --> a : y ∈ range Z ×ˢ range Z;  g' : ℤ × ℕ →₀ ZMod (P r);  b : (ev (↑y.1 + 1) (↑y.2 + 1)) g' = 0
      --> c : ∀ (j : ℤ × ℕ), (f j, g' j) ∈ consts 𝕜 (P r) (fpI (P r) m)
      rw [Finsupp.ext fun j => root.unique (hg j) (c j)]
      --> ⊢ y.1 < Z ∧ y.2 < Z ∧ (ev (↑y.1 + 1) (↑y.2 + 1)) g' = 0
      simpa [b] using a
  refine ⟨⋃ x ∈ R.sigma S, {d | ∀ j : Fin 3, randint d j (![n, Z, Z] j) = ![x.1, x.2.1, x.2.2] j},
    Finset.measurableSet_biUnion _ fun x _ => ?_, fun d hd => ?_, ?_⟩
  --> x : (_ : ℕ) × ℕ × ℕ;  x✝ : x ∈ R.sigma S
  --> ⊢ MeasurableSet {d | ∀ (j : Fin 3), randint d (↑j) (![n, Z, Z] j) = ![x.fst, x.snd.1, x.snd.2] j}
  · rw [Set.ofPred_forall]
    --> ⊢ MeasurableSet (⋂ i, {x_1 | randint x_1 (↑i) (![n, Z, Z] i) = ![x.fst, x.snd.1, x.snd.2] i})
    exact .iInter fun j => measurable_randint _ _ (measurableSet_singleton _)
  --> d : Draw;  hd : Zero m n F d
  --> ⊢ d ∈ ⋃ x ∈ R.sigma S, {d | ∀ (j : Fin 3), randint d (↑j) (![n, Z, Z] j) = ![x.fst, x.snd.1, x.snd.2] j}
  · obtain ⟨h, e, e1, e2, e3, e4⟩ := hm.good hd.1
    --> h : fpIndex (fpP d n m) m = randint d 0 n;  e : Run 𝕜;  e1 : fpP d n m = e.p;  e2 : fpZ d = e.z
    --> e3 : fpU d = e.u;  e4 : fpI e.p m = e.i
    obtain ⟨g, g1, g2⟩ := (hd.2 e e1 e2 e3 e4).coeffs hf
    --> g : ℤ × ℕ →₀ ZMod e.p;  g1 : ↑0 = (ev ↑e.z ↑e.u) g;  g2 : ∀ (m : ℤ × ℕ), (f m, g m) ∈ consts 𝕜 e.p e.i
    rw [fpP.spec, hP] at h e1
    --> h : fpIndex (P (randint d 0 n)) m = randint d 0 n;  e1 : P (randint d 0 n) = e.p
    rw [fpZ.spec, hZ] at e2
    --> e2 : randint d 1 Z + 1 = e.z
    rw [fpU.spec, hZ] at e3
    --> e3 : randint d 2 Z + 1 = e.u
    refine Set.mem_iUnion₂.2 ⟨⟨randint d 0 n, randint d 1 Z, randint d 2 Z⟩, mem_sigma.2
      ⟨mem_filter.2 ⟨by simp [randint_lt, n0], h⟩, mem_filter.2 ⟨by simp [randint_lt, Z0], ?_⟩⟩, by simp [Fin.forall_fin_succ]⟩
    --> ⊢ Bad (P ⟨randint d 0 n, (randint d 1 Z, randint d 2 Z)⟩.fst) ⟨randint d 0 n, (randint d 1 Z, randint d 2 Z)⟩.snd
    dsimp only
    --> ⊢ Bad (P (randint d 0 n)) (randint d 1 Z, randint d 2 Z)
    rw [e1]
    --> ⊢ Bad e.p (randint d 1 Z, randint d 2 Z)
    exact ⟨inferInstance, hZ ▸ e.bounds.1, e4 ▸ e.root, g, by simpa [← e2, ← e3] using g1.symm, e4 ▸ g2⟩
  --> ⊢ law.real (⋃ x ∈ R.sigma S, {d | ∀ (j : Fin 3), randint d (↑j) (![n, Z, Z] j) = ![x.fst, x.snd.1, x.snd.2] j}) ≤ ↑(H.bad m n Z) / (↑Z * ↑n)
  · grw [measureReal_biUnion_finset_le, sum_eq_card_nsmul fun x hx => law_randints _ _ (by
      --> x : (_ : ℕ) × ℕ × ℕ;  hx : x ∈ R.sigma S
      --> ⊢ ∀ (j : Fin 3), ![x.fst, x.snd.1, x.snd.2] j < ![n, Z, Z] j
      simp only [R, S, mem_sigma, mem_filter, mem_product, mem_range] at hx
      --> hx : (x.fst < n ∧ fpIndex (P x.fst) m = x.fst) ∧ (x.snd.1 < Z ∧ x.snd.2 < Z) ∧ Bad (P x.fst) x.snd
      simp [Fin.forall_fin_succ, hx]), nsmul_eq_mul, card_sigma,
      sum_le_sum fun r _ => hS r, sum_add_distrib, ← sum_filter, sum_const, sum_const, smul_eq_mul, smul_eq_mul, hQ,
      card_filter_le, Bnd.bad]
    --> ⊢ ↑((↑H.den.log2 + 1 + H.size).toNat * (m / 2) / 27 * (Z * Z) + #(range n) * (H.deg * Z)) * ∏ j, 1 / ↑(![n, Z, Z] j) ≤ ↑(Z * ((↑H.den.log2 + 1 + H.size).toNat * (m / 2) / 27) + n * H.deg) / (↑Z * ↑n)
    simp [Fin.prod_univ_three, field]

variable {E : Set Draw} {r k : ℕ} (hE : (1 : ℝ) / 10 ^ 9 < law.real E)
include hE

theorem Kind.coeff (h : ∀ d ∈ E, ∃ s ∈ (range r).powersetCard k, ∀ j ∈ s, Zero m n F (part d j)) (ok : H.Ok m n r k)
    (hf : ∀ z ≠ 0, ∀ u, F z u = ev z u f) (hH : ∀ j, f j ≠ 0 → H.lo ≤ j.1 ∧ j.1 ≤ H.hi ∧ j.2 ≤ H.du) {j : ℤ × ℕ}
    (f1 : H.den * f j ∈ ints 𝕜) (f2 : ‖f j‖ ≤ 2 ^ H.size) : f j = 0 := by
  by_contra f0
  --> f0 : ¬f j = 0  ⊢ False
  obtain ⟨n0, d0, ok⟩ := ok
  --> n0 : 0 < n;  d0 : 0 < H.den;  ok : r.choose k * H.bad m n 134217727 ^ k ≤ (134217727 * n) ^ k / 10 ^ 9
  obtain ⟨Z, hZ⟩ : ∃ Z, 134217727 = Z := ⟨_, rfl⟩
  have Z0 : 0 < Z := by omega
  rw [hZ, Nat.le_div_iff_mul_le (by simp), ← Nat.cast_le (α := ℝ)] at ok
  --> ok : ↑(r.choose k * H.bad m n Z ^ k * 10 ^ 9) ≤ ↑((Z * n) ^ k)
  simp only [Nat.cast_mul, Nat.cast_pow, Nat.cast_ofNat] at ok
  --> ok : ↑(r.choose k) * ↑(H.bad m n Z) ^ k * 10 ^ 9 ≤ (↑Z * ↑n) ^ k
  obtain ⟨B, a, b, c⟩ := hm.one_run n0 d0 hf hH f0 f1 f2 hZ
  --> B : Set Draw;  a : MeasurableSet B;  b : ∀ (d : Draw), Zero m n F d → d ∈ B
  --> c : law.real B ≤ ↑(H.bad m n Z) / (↑Z * ↑n)
  refine hE.not_ge ((law_parts a fun d hd => (h d hd).imp fun s hs => ⟨hs.1, fun j hj => b _ (hs.2 j hj)⟩).trans ?_)
  --> ⊢ ↑(r.choose k) * law.real B ^ k ≤ 1 / 10 ^ 9
  grw [c, div_pow, mul_div, div_le_div_iff₀ (by positivity) (by positivity), one_mul]
  --> ⊢ ↑(r.choose k) * ↑(H.bad m n Z) ^ k * 10 ^ 9 ≤ (↑Z * ↑n) ^ k
  exact ok

/-- The identity test. -/
theorem Kind.test (h : ∀ d ∈ E, ∃ s ∈ (range r).powersetCard k, ∀ j ∈ s, Zero m n F (part d j))
    (hF : Ht H fun z u _ => F z u) (ok : H.Ok m n r k) : ∀ z ≠ 0, ∀ u, F z u = 0 := by
  obtain ⟨f, a, b⟩ := hF.coeffs
  --> f : ℤ × ℕ →₀ 𝕜;  a : ∀ (z : 𝕜), z ≠ 0 → ∀ (u : 𝕜), F z u = (ev z u) f
  --> b : ∀ (m : ℤ × ℕ), (f m ≠ 0 → H.lo ≤ m.1 ∧ m.1 ≤ H.hi ∧ m.2 ≤ H.du) ∧ ↑H.den * f m ∈ ints 𝕜 ∧ ‖f m‖ ≤ 2 ^ H.size
  obtain rfl : f = 0 := Finsupp.ext fun j => hm.coeff hE h ok a (fun j => (b j).1) (b j).2.1 (b j).2.2
  simpa using a

/-- The same for `∑ c i * z ^ e i`, with a height for the constant term only. -/
theorem Kind.test_const {ι : Type*} {t : Finset ι} {c : ι → 𝕜} {e : ι → ℤ}
    (h : ∀ d ∈ E, ∃ s ∈ (range r).powersetCard k, ∀ j ∈ s, Zero m n F (part d j)) (ok : H.Ok m n r k)
    (hF : ∀ z ≠ 0, ∀ u, F z u = ∑ i ∈ t, c i * z ^ e i) (he : ∀ i ∈ t, H.lo ≤ e i ∧ e i ≤ H.hi)
    (c1 : H.den * ∑ i ∈ t with e i = 0, c i ∈ ints 𝕜) (c2 : ‖∑ i ∈ t with e i = 0, c i‖ ≤ 2 ^ H.size) :
    ∑ i ∈ t with e i = 0, c i = 0 := by
  have : ∑ i ∈ t with e i = 0, c i = (∑ i ∈ t, Finsupp.single (e i, 0) (c i)) 0 := by simp [Finsupp.single_apply, sum_filter]
  rw [this] at c1 c2 ⊢
  --> c1 : ↑H.den * (∑ i ∈ t, fun₀ | (e i, 0) => c i) 0 ∈ ints 𝕜
  --> c2 : ‖(∑ i ∈ t, fun₀ | (e i, 0) => c i) 0‖ ≤ 2 ^ H.size  ⊢ (∑ i ∈ t, fun₀ | (e i, 0) => c i) 0 = 0
  refine hm.coeff hE h ok (by simpa using hF) (fun j hj => ?_) c1 c2
  --> j : ℤ × ℕ;  hj : (∑ i ∈ t, fun₀ | (e i, 0) => c i) j ≠ 0  ⊢ H.lo ≤ j.1 ∧ j.1 ≤ H.hi ∧ j.2 ≤ H.du
  rw [Finsupp.finsetSum_apply] at hj
  --> hj : ∑ i ∈ t, (fun₀ | (e i, 0) => c i) j ≠ 0
  obtain ⟨i, a, b⟩ := exists_ne_zero_of_sum_ne_zero hj
  --> i : ι;  a : i ∈ t;  b : (fun₀ | (e i, 0) => c i) j ≠ 0
  simp [(Finsupp.single_apply_ne_zero.1 b).1, he i a]

/-- For two packed runs, drawn from `part d 0` and `part d 1`. -/
theorem Kind.test_two (h : ∀ d ∈ E, fpGood (part d 0) n m = 1 ∧ fpGood (part d 1) n m = 1 ∧ ∀ e : Two 𝕜,
      fpP (part d 0) n m = e.a.p ∧ fpZ (part d 0) = e.a.z ∧ fpU (part d 0) = e.a.u ∧ fpI e.a.p m = e.a.i →
      fpP (part d 1) n m = e.b.p ∧ fpZ (part d 1) = e.b.z ∧ fpU (part d 1) = e.b.u ∧ fpI e.b.p m = e.b.i → e.Red F 0)
    (hF : Ht H fun z u _ => F z u) (ok : H.Ok m n 2 2) : ∀ z ≠ 0, ∀ u, F z u = 0 := by
  refine hm.test hE (fun d hd => ⟨{0, 1}, by decide, ?_⟩) hF ok
  --> d : Draw;  hd : d ∈ E  ⊢ ∀ j ∈ {0, 1}, Zero m n F (part d j)
  obtain ⟨g0, g1, h⟩ := h d hd
  --> g0 : fpGood (part d 0) n m = 1;  g1 : fpGood (part d 1) n m = 1
  --> h : ∀ (e : Two 𝕜), fpP (part d 0) n m = e.a.p ∧ fpZ (part d 0) = e.a.z ∧ fpU (part d 0) = e.a.u ∧ fpI e.a.p m = e.a.i → fpP (part d 1) n m = e.b.p ∧ fpZ (part d 1) = e.b.z ∧ fpU (part d 1) = e.b.u ∧ fpI e.b.p m = e.b.i → e.Red F 0
  obtain ⟨⟨-, a, ha⟩, -, b, hb⟩ := And.intro (hm.good g0) (hm.good g1)
  --> a : Run 𝕜
  --> ha : fpP (part d 0) n m = a.p ∧ fpZ (part d 0) = a.z ∧ fpU (part d 0) = a.u ∧ fpI a.p m = a.i
  --> b : Run 𝕜
  --> hb : fpP (part d 1) n m = b.p ∧ fpZ (part d 1) = b.z ∧ fpU (part d 1) = b.u ∧ fpI b.p m = b.i
  simp only [mem_insert, mem_singleton, forall_eq_or_imp, forall_eq]
  --> ⊢ Zero m n F (part d 0) ∧ Zero m n F (part d 1)
  exact ⟨⟨g0, fun e p z u i => (h ⟨e, b⟩ ⟨p, z, u, i⟩ hb).raw.a⟩, g1, fun e p z u i => (h ⟨a, e⟩ ha ⟨p, z, u, i⟩).raw.b⟩

end Fp
end
end

section -- G12.Lift
noncomputable section
namespace G12.Sg

#lift run [sgOff] := fun e : Fp.Run ℂ => Numerics.sgRun e.p e.i e.z

end G12.Sg
end
end

section -- G12.Run
/-! Each table of `sgRun` is the reduction of a Laurent polynomial. -/

noncomputable section
namespace G12.Sg
open Finset Filter Topology Complex Numerics Fp

structure Rd (e : Run ℂ) (F : ℂ → ℂ) (x : ℕ) : Prop where
  red : e.Red (fun z _ => F z) x

variable {e : Run ℂ}

namespace Rd
variable {F G : ℂ → ℂ} {x y : ℕ}

theorem congr (h : Rd e F x) (k : ∀ t, G t = F t) : Rd e G x := funext k ▸ h
theorem cast (h : Rd e F x) (k : (y : ZMod e.p) = x) : Rd e F y := ⟨h.1.cast k⟩
theorem mod (h : Rd e F x) : Rd e F (x % e.p) := ⟨h.1.mod⟩
theorem add (h : Rd e F x) (k : Rd e G y) : Rd e (fun t => F t + G t) (x + y) := ⟨h.1.add k.1⟩
theorem mul (h : Rd e F x) (k : Rd e G y) : Rd e (fun t => F t * G t) (x * y) := ⟨h.1.mul k.1⟩
theorem pow (h : Rd e F x) (n) : Rd e (fun t => F t ^ n) (fpPow1 e.p x n) := ⟨h.1.pow n⟩
theorem nat (n : ℕ) : Rd e (fun _ => n) n := ⟨.natCast n⟩
theorem zero : Rd e (fun _ => 0) 0 := ⟨.zero⟩
theorem one : Rd e (fun _ => 1) 1 := ⟨.one⟩
theorem ofNat (n : ℕ) [n.AtLeastTwo] : Rd e (fun _ => OfNat.ofNat n) (OfNat.ofNat n) := nat n
theorem minus : Rd e (fun _ => -1) (e.p - 1) := ⟨.neg .one e.prime.pos⟩
theorem i : Rd e (fun _ => I) e.i := ⟨.I⟩
theorem ni : Rd e (fun _ => -I) (e.p - e.i) := ⟨.neg .I (by have := e.bounds; /-> this : 134217728 ≤ e.p ∧ e.p < 1073741824 ∧ 0 < e.z ∧ e.z < 134217728 ∧ e.u < 134217728 ∧ e.i < e.p  ⊢ e.i ≤ e.p -/ omega)⟩
theorem t : Rd e (fun t => t) e.z := ⟨.z⟩
theorem ti : Rd e (fun t => t⁻¹) (run.ti e) := run.ti.spec e ▸ ⟨.invz⟩
theorem inv (h : 0 < x ∧ x < 134217728) : Rd e (fun _ => (x : ℂ)⁻¹) (fpPow1 e.p x (e.p - 2)) := ⟨(nat x).1.inv (e.small h.1 h.2)⟩
theorem half : Rd e (fun _ => 2⁻¹) (run.half e) := run.half.spec e ▸ inv (x := 2) (by simp)

theorem sum {F : ℕ → ℂ → ℂ} {x : ℕ → ℕ} {n} (h : ∀ i < n, Rd e (F i) (x i)) : Rd e (fun t => ∑ i ∈ range n, F i t) (∑ i ∈ range n, x i) :=
  ⟨.sum fun i l => (h i (mem_range.1 l)).1⟩

theorem ite {p} {_ : Decidable p} (h : p → Rd e F x) (k : ¬p → Rd e G y) : Rd e (fun t => if p then F t else G t) (if p then x else y) := by
  split <;> simp [*]

end Rd

/-- Builds the function from the program. What is left is that it is the right one, and the side conditions. -/
macro "rd" "[" l:term,* "]" : tactic => `(tactic| (
  eapply Rd.congr
  on_goal 1 => repeat' with_reducible first
    | eapply Rd.mul | eapply Rd.add | eapply Rd.mod | (first | fail $[| apply $l:term]*) | (eapply Rd.ite <;> intro) | (eapply Rd.sum; intro _ _)
    | eapply Rd.pow | exact Rd.zero | exact Rd.one | exact Rd.minus | exact Rd.i | exact Rd.t | exact Rd.ti | exact Rd.half | exact Rd.ofNat _
  all_goals first | intro $(Lean.mkIdent `t):ident | assumption | omega))

theorem div_eq {q m r : ℕ} (h : r < m) : (q * m + r) / m = q := by rw [mul_comm, Nat.mul_add_div (by omega), Nat.div_eq_of_lt h, add_zero]

/-- Evaluates quotients and remainders of indices. -/
macro "idx" p:term : tactic => `(tactic| simp only [show $p by and_intros <;> omega, ↓reduceIte])

theorem Zp_rd (y j) : Rd e (fun _ => Zc y j) (Zp e y j) := by
  rw [Zp.spec]
  --> ⊢ Rd e (fun x => Zc y j) ((sgWord y j 0 % e.p + sgWord y j 1 % e.p * e.i + (1 + e.i) * (e.p - 1) % e.p * (4611686018427387904 % e.p)) % e.p * fpPow1 e.p (run.half e) 16 % e.p)
  rd [Rd.nat (sgWord ..)]
  --> t : ℂ
  --> ⊢ Zc y j = (↑(sgWord y j 0) + ↑(sgWord y j 1) * I + (1 + I) * -1 * 4611686018427387904) * 2⁻¹ ^ 16
  simp [Zc, cx_eq, sgZ]
  --> ⊢ (↑(sgWord y j 0) - 4611686018427387904) / 65536 + (↑(sgWord y j 1) - 4611686018427387904) / 65536 * I = (… + (-I + -1) * 4611686018427387904) * (2 ^ 16)⁻¹
  ring

theorem Bin_rd (n k : ℕ) : Rd e (fun _ => n.choose k) (Bin e n k) := (Rd.nat _).cast <| by
  --> ⊢ ↑(Bin e n k) = ↑(n.choose k)
  induction n generalizing k <;> rw [Bin.spec] <;> cases k <;> simp [*, Nat.choose]

theorem Big_rd (x) : Rd e (fun _ => number x) (sgBig e.p (run.half e) x) := by
  simp only [sgBig.spec]
  --> ⊢ Rd e (fun x_1 => ↑(number x)) ((∑ i ∈ range (sgLen (x / 4)), (sgDig x i + (e.p - 1) * (1152921504606846976 % e.p)) % e.p * fpPow1 e.p (1152921504606846976 % e.p) i % e.p) * fpPow1 e.p (run.half e) (sgEx (x / 4)) % e.p)
  rd [Rd.nat (sgDig ..)]
  --> t : ℂ
  --> ⊢ ↑(number x) = (∑ i ∈ range (sgLen (x / 4)), (↑(sgDig x i) + -1 * 1152921504606846976) * 1152921504606846976 ^ i) * 2⁻¹ ^ sgEx (x / 4)
  simp [number, sgInt, div_eq_mul_inv, sub_eq_add_neg]

theorem Fac_rd {n : ℕ} (h : n < 128) : Rd e (fun _ => (n.factorial : ℂ)⁻¹) (Fac e n) := by
  induction n with rw [Fac.spec]
  --> h : 0 < 128
  --> ⊢ Rd e (fun x => (↑(Nat.factorial 0))⁻¹) (if 0 = 0 then 1 else Fac e (0 - 1) * fpPow1 e.p 0 (e.p - 2) % e.p)
  | zero => simpa using .one
  --> ih : n < 128 → Rd e (fun x => (↑n.factorial)⁻¹) (Fac e n);  h : n + 1 < 128
  --> ⊢ Rd e (fun x => (↑(n + 1).factorial)⁻¹) (if n + 1 = 0 then 1 else Fac e (n + 1 - 1) * fpPow1 e.p (n + 1) (e.p - 2) % e.p)
  | succ n ih => exact ((ih h.le).mul (.inv (by omega))).mod.congr (by simp [Nat.factorial])

theorem Fall_rd (h d l) : Rd e (fun _ => fall (deg h) d l) (Fall e h d l) := by
  induction d generalizing l with rw [Fall.spec]
  --> ⊢ Rd e (fun x => fall (deg h) 0 l) (if 0 = 0 then if l = 0 then 1 else 0 else ((h * run.half e + (e.p - 1) * 0) % e.p * Fall e h (0 - 1) l + l * Fall e h (0 - 1) 0) % e.p)
  | zero => exact .ite (fun _ => .one) fun _ => .zero
  | succ d ih =>
    --> ih : ∀ (l : ℕ), Rd e (fun x => fall (deg h) d l) (Fall e h d l)
    --> ⊢ Rd e (fun x => fall (deg h) (d + 1) l) (if d + 1 = 0 then if l = 0 then 1 else 0 else ((h * run.half e + (e.p - 1) * (d + 1)) % e.p * Fall e h (d + 1 - 1) l + l * Fall e h (d + 1 - 1) 0) % e.p)
    refine (((((Rd.nat h).mul .half).add (.mul .minus (.nat _))).mod.mul (ih l)).add (.mul (.nat l) (ih 0))).mod.congr fun _ => ?_
    --> x✝ : ℂ
    --> ⊢ fall (deg h) (d + 1) l = (↑h * 2⁻¹ + -1 * ↑(d + 1)) * fall (deg h) d l + ↑l * fall (deg h) d 0
    rw [fall]; nth_rw 1 [deg]; push_cast; /-> ⊢ (↑h / 2 - 1 - ↑d) * fall (deg h) d l + ↑l * fall (deg h) d 0 = (↑h * 2⁻¹ + -1 * (↑d + 1)) * fall (deg h) d l + ↑l * fall (deg h) d 0 -/ ring

theorem Bas_rd (i) : Rd e (fun _ => sgTwo (sgBasis (2 * i + 0)) (sgBasis (2 * i + 1)) / 2 ^ 225) (Bas e i) := by
  rw [Bas.spec, run.c61.spec, run.c62.spec, run.c225.spec]
  --> ⊢ Rd e … (((sgBasis (2 * i + 0) % 4611686018427387904 + 2305843009213693952 % e.p * (e.p - 1)) % e.p * (4611686018427387904 % e.p) + sgBasis (2 * i + 1) % 4611686018427387904) % e.p * fpPow1 e.p (run.half e) 225 % e.p)
  rd [Rd.nat (sgBasis _ % _)]
  --> t : ℂ
  --> ⊢ … = ((↑(sgBasis (2 * i + 0) % 4611686018427387904) + 2305843009213693952 * -1) * 4611686018427387904 + ↑(sgBasis (2 * i + 1) % 4611686018427387904)) * 2⁻¹ ^ 225
  push_cast [sgTwo]
  --> ⊢ ((… - 2305843009213693952) * 4611686018427387904 + …) / 2 ^ 225 = ((↑(sgBasis (2 * i + 0) % 4611686018427387904) + 2305843009213693952 * -1) * 4611686018427387904 + ↑(sgBasis (2 * i + 1) % 4611686018427387904)) * 2⁻¹ ^ 225
  ring

theorem Raw_rd (b) {i} (h : i < sgRaws) : Rd e (fun _ => cj (b % 2) (cx fun r =>
    sgTwo (sgRaw (4 * (b / 2 * sgRaws + i) + 2 * r + 0)) (sgRaw (4 * (b / 2 * sgRaws + i) + 2 * r + 1)))) (Raw e (b * sgRaws + i)) := by
  simp only [Raw.spec, run.c61.spec, run.c62.spec, div_eq h, Nat.mul_add_mod_of_lt h]
  rd [Rd.nat (sgRaw _ % _), Rd.ni]
  --> t : ℂ  ⊢ (long)
  split <;> simp [cj, cx_eq, sgTwo, conj_ofNat, sub_eq_add_neg, *]

theorem Wt_rd {b s n k : ℕ} {F : ℂ → ℂ} (h : s < 15 ∧ n < 64 ∧ k < 72) (l : ∀ k, Rd e (F · ^ k) (Lam e b s k)) :
    Rd e (fun t => if k < 8 then 0 else (if sgAxis s = 3 then n + (k - 8) - 1 else n).choose (k - 8) * F t ^ (k - 8)) (Wt e (b * 69120 + (s * 4608 + (n * 72 + k)))) := by
  generalize hi : b * 69120 + _ = i
  --> i : ℕ;  hi : b * 69120 + (s * 4608 + (n * 72 + k)) = i  ⊢ Rd e … (Wt e i)
  rw [Wt.spec]
  --> ⊢ Rd e … (have s := i / 4608 % 15; have n := i / 72 % 64; have k := i % 72 - 8; if i % 72 < 8 then 0 else Bin e (if sgDir s 3 = 3 then n + k - 1 else n) k * Lam e (i / 69120) s k % e.p)
  idx i / 4608 % 15 = s ∧ i / 72 % 64 = n ∧ i % 72 = k ∧ i / 69120 = b
  --> ⊢ Rd e … (if k < 8 then 0 else Bin e (if sgDir s 3 = 3 then n + (k - 8) - 1 else n) (k - 8) * Lam e b s (k - 8) % e.p)
  exact .ite (fun _ => .zero) fun _ => ((Bin_rd _ _).mul (l _)).mod

def Fine (e : Run ℂ) := ∀ w < 3, ∀ x < sgRows w, ∀ k < 8 - 2 ^ w, Rd e (fun _ => ratio (sgAddr w x + k)) (Par e (sgAddr w x + k))

def Stage (e : Run ℂ) (x s : ℕ) (T : ℕ → ℕ) (b : ℕ) :=
  ∀ j < sgStride s, Rd e (fun t => (item x).x fun D => monf (sgExp (sgKey s j)) (passes (param (Fr (sgAtom x)) t) s D)) (T (b * sgStride s + j))

def monj (j : ℕ) : V → ℂ := mon (j / 320) (j / 64 % 5) (j % 64)

section
variable (h : Facts) {x : ℕ} (l : x < sgItems) (f : Fine e)
include h l

theorem stage0 : Stage e x 0 (S0 e) (sgPoly (sgBase x)) := fun j (hj : j < sgFull) => by
  --> ⊢ Rd e (fun t => (item x).x fun D => monf (sgExp (sgKey 0 j)) (passes (param (Fr (sgAtom x)) t) 0 D)) (S0 e (sgPoly (sgBase x) * sgStride 0 + j))
  simp only [show sgStride 0 = sgFull from rfl, S0.spec, div_eq hj, Nat.mul_add_mod_of_lt hj, passes, add_assoc]
  --> ⊢ Rd e (fun t => (item x).x fun D => monf (sgExp (sgKey 0 j)) D) (if sgN < sgTotal (sgKey 0 j) then 0 else (∑ x_1 ∈ range 4, ∑ x_2 ∈ range 8, Bas e (sgBasisAt (sgKey 0 j % 262144) + (8 * x_1 + x_2)) * Raw e (sgPoly (sgBase x) * sgRaws + (sgRawAt (sgKey 0 j % 262144) % sgFull + (8 * x_1 + x_2)))) % e.p)
  generalize sgKey 0 j = y
  --> y : ℕ
  --> ⊢ Rd e (fun t => (item x).x fun D => monf (sgExp y) D) (if sgN < sgTotal y then 0 else (∑ x_1 ∈ range 4, ∑ x_2 ∈ range 8, Bas e (sgBasisAt (y % 262144) + (8 * x_1 + x_2)) * Raw e (sgPoly (sgBase x) * sgRaws + (sgRawAt (y % 262144) % sgFull + (8 * x_1 + x_2)))) % e.p)
  split_ifs with k
  --> k : sgN < sgTotal y  ⊢ Rd e (fun t => (item x).x fun D => monf (sgExp y) D) 0
  · exact Rd.zero.congr fun _ => (item_ok h l).x.cauchy.jet.mon ⟨analyticAt_id, rfl⟩ k
  --> k : ¬sgN < sgTotal y  ⊢ Rd e … (… % e.p)
  have b := (sgRawAt (y % 262144)).mod_lt hj.pos
  --> b : sgRawAt (y % 262144) % sgFull < sgFull
  have c : sgRaws = sgFull + 32 := rfl
  rd [Bas_rd, Raw_rd]
  --> t : ℂ  ⊢ (long)
  have := (h.sg_items x l).2.1
  --> this : sgPoly (sgBase x) = sgAtom x / 24 * 2 + sgAtom x % 2  ⊢ (long)
  rw [item_x]
  refine ((atom_has h _ _).2 _ _ _ (not_lt.1 k)).trans ?_
  simp only [mom, sgExp, Nat.reduceEqDiff, ↓reduceIte]
  idx 4096 * (y / 4096 % 64) + 64 * (y / 64 % 64) + y % 64 = y % 262144 ∧ sgPoly (sgBase x) / 2 = sgAtom x / 24 ∧ sgPoly (sgBase x) % 2 = sgAtom x % 2
  --> ⊢ cj (sgAtom x % 2) (cx (sgMoment (sgAtom x / 24) (y % 262144))) = ∑ x_1 ∈ range 4, ∑ x_2 ∈ range 8, ↑(sgTwo (sgBasis (2 * … + 0)) (sgBasis (2 * (sgBasisAt (y % 262144) + (8 * x_1 + x_2)) + 1))) / 2 ^ 225 * cj (sgAtom x % 2) (cx fun r => sgTwo (sgRaw (4 * (sgAtom x / 24 * sgRaws + …) + 2 * r + 0)) (sgRaw (4 * (sgAtom x / 24 * sgRaws + (sgRawAt (y % 262144) % sgFull + (8 * x_1 + x_2))) + 2 * r + 1)))
  simp only [cx_eq, sgMoment.spec, flat 8 4, cj]
  split <;> simp [conj_ofNat, sum_div, sum_mul, ← sum_add_distrib] <;> exact sum_congr rfl fun _ _ => sum_congr rfl fun _ _ => by ring

include f

theorem par_rd {k} (b : k < 7) : Rd e (fun _ => par (Fr (sgAtom x)) k) (Par e (7 * sgBase x + k)) := (bridge0 h l k b).1 ▸ f 0 three_pos x l k b

theorem Lam_rd (s k) : Rd e (fun t => lam (param (Fr (sgAtom x)) t s) s ^ k) (Lam e (sgBase x) s k) := by
  simp only [Lam.spec]
  --> ⊢ Rd e … (fpPow1 e.p (((if s < 12 then Par e (7 * sgBase x + s / 3) else (e.z + Par e (7 * sgBase x + 4)) * Par e (7 * sgBase x + 5) % e.p) * if s / 6 = 1 then if s % 3 = 0 then 1 else e.p - 1 else if s % 3 = 0 then 2 else if s % 3 = 1 then if s < 12 then Par e (7 * sgBase x + s / 3) else (e.z + Par e (7 * sgBase x + 4)) * Par e (7 * sgBase x + 5) % e.p else 1) % e.p) k)
  rd [par_rd h l f]
  --> t : ℂ
  --> ⊢ … = ((if s < 12 then par (Fr (sgAtom x)) (s / 3) else (t + par (Fr (sgAtom x)) 4) * par (Fr (sgAtom x)) 5) * if s / 6 = 1 then if s % 3 = 0 then 1 else -1 else if s % 3 = 0 then 2 else if s % 3 = 1 then if s < 12 then par (Fr (sgAtom x)) (s / 3) else (t + par (Fr (sgAtom x)) 4) * par (Fr (sgAtom x)) 5 else 1) ^ k
  rfl

theorem stage_succ {s} {T U g : ℕ → ℕ} (k : Stage e x s T (g (sgBase x))) (hs : s < 15) (hU : ∀ i, U i =
    have j := 3 * (40000 * s + i % sgStride (s + 1))
    (∑ k ∈ range (sgInfo j), ∑ u ∈ range 8, Wt e (i / sgStride (s + 1) * 69120 + s * 4608 + sgInfo (j + 2) + 8 * k + u) *
      T (g (i / sgStride (s + 1)) * sgStride s + sgInfo (j + 1) + 8 * k + u)) % e.p) : Stage e x (s + 1) U (sgBase x) := fun j hj => by
  --> ⊢ Rd e (fun t => (item x).x fun D => monf (sgExp (sgKey (s + 1) j)) (passes (param (Fr (sgAtom x)) t) (s + 1) D)) (U (sgBase x * sgStride (s + 1) + j))
  have N := h.sg_sizes.1
  --> N : sgN ≤ 60
  have j1 : j < 40000 := hj.trans_le (by unfold sgStride; /-> ⊢ (if s + 1 < 13 then sgFull else if s + 1 < 15 then sgThin else 20480) ≤ 40000 -/ split_ifs <;> decide)
  have ⟨b1, b2, b3, b⟩ := (Ne.ite_eq_left_iff one_ne_zero).1 (h.sg_layout s hs j hj)
  --> b1 : 8 ≤ sgFrom s j;  b2 : sgFrom s j + sgTerms s j ≤ sgStride s;  b3 : sgTerms s j ≤ 64
  --> b : if sgN < sgTotal (sgKey (s + 1) j) then sgTerms s j = 0 else (sgAxis s ≠ 3 ∧ sgRow s (sgKey (s + 1) j) < sgTerms s j ∨ sgN < ∑ i ∈ range 3, sgStep s (sgKey (s + 1) j) (sgTerms s j) i) ∧ ∀ k < sgTerms s j, ∀ i < 3, sgExp (sgKey s (sgFrom s j + k)) i = sgStep s (sgKey (s + 1) j) k i
  simp only [hU, div_eq hj, Nat.mul_add_mod_of_lt hj, sgInfo.spec]
  generalize hi : 3 * (40000 * s + j) = i
  --> i : ℕ;  hi : 3 * (40000 * s + j) = i  ⊢ (long)
  idx i % 3 = 0 ∧ (i + 1) % 3 = 1 ∧ (i + 2) % 3 = 2 ∧ (i + 1) / 3 = i / 3 ∧ (i + 2) / 3 = i / 3 ∧ i / 3 / 40000 = s ∧ i / 3 % 40000 = j
  --> ⊢ Rd e … ((∑ x_1 ∈ range ((sgTerms s j + 7) / 8), ∑ x_2 ∈ range 8, Wt e ((sgBase x * 69120 + s * 4608 + if 2 = 0 then (sgTerms s j + 7) / 8 else if 2 = 1 then sgFrom s j - (64 - sgTerms s j) % 8 else sgRow s (sgKey (s + 1) j) % 64 * 72 + (8 - (64 - sgTerms s j) % 8)) + 8 * x_1 + x_2) * T ((g (sgBase x) * sgStride s + if 1 = 0 then (sgTerms s j + 7) / 8 else sgFrom s j - (64 - sgTerms s j) % 8) + 8 * x_1 + x_2)) % e.p)
  clear hU hi j1 hj
  generalize sgKey (s + 1) j = y, sgTerms s j = n, sgFrom s j = a at *
  --> y n a : ℕ;  b1 : 8 ≤ a;  b2 : a + n ≤ sgStride s;  b3 : n ≤ 64
  --> b : if sgN < sgTotal y then n = 0 else (sgAxis s ≠ 3 ∧ sgRow s y < n ∨ sgN < ∑ i ∈ range 3, sgStep s y n i) ∧ ∀ k < n, ∀ i < 3, sgExp (sgKey s (a + k)) i = sgStep s y k i
  --> ⊢ Rd e (fun t => (item x).x fun D => monf (sgExp y) …) ((∑ x_1 ∈ range ((n + 7) / 8), ∑ x_2 ∈ range 8, Wt e ((sgBase x * 69120 + s * 4608 + if 2 = 0 then (n + 7) / 8 else if 2 = 1 then a - (64 - n) % 8 else sgRow s y % 64 * 72 + (8 - (64 - n) % 8)) + 8 * x_1 + x_2) * T ((g (sgBase x) * sgStride s + if 1 = 0 then (n + 7) / 8 else a - (64 - n) % 8) + 8 * x_1 + x_2)) % e.p)
  simp only [Nat.reduceEqDiff, ↓reduceIte, add_assoc]
  --> ⊢ Rd e … ((∑ x_1 ∈ range ((n + 7) / 8), ∑ x_2 ∈ range 8, Wt e (sgBase x * 69120 + (s * 4608 + (sgRow s y % 64 * 72 + (8 - (64 - n) % 8 + (8 * x_1 + x_2))))) * T (g (sgBase x) * sgStride s + (a - (64 - n) % 8 + (8 * x_1 + x_2)))) % e.p)
  split_ifs at b with c
  --> c : sgN < sgTotal y;  b : n = 0
  · subst b
    --> b2 : a + 0 ≤ sgStride s;  b3 : 0 ≤ 64
    --> ⊢ Rd e … ((∑ x_1 ∈ range ((0 + 7) / 8), ∑ x_2 ∈ range 8, Wt e (sgBase x * 69120 + (s * 4608 + (sgRow s y % 64 * 72 + (8 - (64 - 0) % 8 + (8 * x_1 + x_2))))) * T (g (sgBase x) * sgStride s + (a - (64 - 0) % 8 + (8 * x_1 + x_2)))) % e.p)
    exact Rd.zero.mod.congr fun _ => (item_ok h l).x.cauchy.jet.mon (passes_nil _ hs) c
  --> c : ¬sgN < sgTotal y
  --> b : (sgAxis s ≠ 3 ∧ sgRow s y < n ∨ sgN < ∑ i ∈ range 3, sgStep s y n i) ∧ ∀ k < n, ∀ i < 3, sgExp (sgKey s (a + k)) i = sgStep s y k i
  have r : sgRow s y < 64 := by unfold sgRow; split; /-> h✝ : sgDir s 3 = 3  ⊢ sgTotal y < 64 -/ exacts [by omega, Nat.mod_lt _ (by simp)]
  rw [Nat.mod_eq_of_lt r]
  --> ⊢ Rd e … ((∑ x_1 ∈ range ((n + 7) / 8), ∑ x_2 ∈ range 8, Wt e (sgBase x * 69120 + (s * 4608 + (sgRow s y * 72 + …))) * …) % e.p)
  generalize hm : (64 - n) % 8 = m
  --> m : ℕ;  hm : (64 - n) % 8 = m
  --> ⊢ Rd e … ((∑ x_1 ∈ range ((n + 7) / 8), ∑ x_2 ∈ range 8, Wt e (sgBase x * 69120 + (s * 4608 + (sgRow s y * 72 + (8 - m + (8 * x_1 + x_2))))) * T (g (sgBase x) * sgStride s + (a - m + (8 * x_1 + x_2)))) % e.p)
  rw [← flat _ _ fun i => Wt e (_ + (_ + (_ + (_ + i)))) * T (_ + (_ + i))]
  --> ⊢ Rd e … ((∑ i ∈ range (8 * ((n + 7) / 8)), Wt e (sgBase x * 69120 + (s * 4608 + (sgRow s y * 72 + (8 - m + i)))) * T (g (sgBase x) * sgStride s + (a - m + i))) % e.p)
  have w {k} b := Wt_rd (k := k) ⟨hs, r, b⟩ (Lam_rd h l f s)
  --> w : ∀ {k : ℕ}, k < 72 → Rd e (fun t => if k < 8 then 0 else ↑((if sgAxis s = 3 then sgRow s y + (k - 8) - 1 else sgRow s y).choose (k - 8)) * lam (param (Fr (sgAtom x)) t s) s ^ (k - 8)) (Wt e (sgBase x * 69120 + (s * 4608 + (sgRow s y * 72 + k))))
  unfold Stage at k
  --> k : ∀ j < sgStride s, Rd e (fun t => (item x).x fun D => monf (sgExp (sgKey s j)) (passes (param (Fr (sgAtom x)) t) s D)) (T (g (sgBase x) * sgStride s + j))
  rd [w, k]
  --> t : ℂ
  --> ⊢ ((item x).x …) = ∑ i ∈ range (8 * ((n + 7) / 8)), (if 8 - m + i < 8 then 0 else ↑((if sgAxis s = 3 then sgRow s y + (8 - m + i - 8) - 1 else sgRow s y).choose (8 - m + i - 8)) * lam (param (Fr (sgAtom x)) t s) s ^ (8 - m + i - 8)) * (item x).x fun D => monf (sgExp (sgKey s (a - m + i))) (passes (param (Fr (sgAtom x)) t) s D)
  rw [show 8 * ((n + 7) / 8) = m + n by omega, sum_range_add, sum_eq_zero fun i hi => by rw [mem_range] at hi; idx 8 - m + i < 8; simp, zero_add]
  --> ⊢ … = ∑ x_1 ∈ range n, (if 8 - m + (m + x_1) < 8 then 0 else ↑((if sgAxis s = 3 then sgRow s y + (8 - m + (m + x_1) - 8) - 1 else sgRow s y).choose (8 - m + (m + x_1) - 8)) * lam (param (Fr (sgAtom x)) t s) s ^ (8 - m + (m + x_1) - 8)) * (item x).x fun D => monf (sgExp (sgKey s (a - m + (m + x_1)))) …
  refine ((item_ok h l).x.cauchy.jet.step (passes_nil _ hs.le) hs _ _ b.1).trans (sum_congr rfl fun i hi => ?_)
  --> hi : i ∈ range n  ⊢ (long)
  idx ¬8 - m + (m + i) < 8 ∧ 8 - m + (m + i) - 8 = i ∧ a - m + (m + i) = a + i
  --> ⊢ (↑((if sgAxis s = 3 then sgRow s y + i - 1 else sgRow s y).choose i) * lam (param (Fr (sgAtom x)) t s) s ^ i * (item x).x fun D => monf (sgStep s y i) …) = ↑((if sgAxis s = 3 then sgRow s y + i - 1 else sgRow s y).choose i) * lam (param (Fr (sgAtom x)) t s) s ^ i * (item x).x fun D => monf (sgExp (sgKey s (a + i))) (passes (param (Fr (sgAtom x)) t) s D)
  simp only [monf, b.2 i (mem_range.1 hi), Nat.reduceLT]

theorem S15_rd {j} (b : j < 20480) : Rd e (fun t => (item x).x fun D => monj j (passes (param (Fr (sgAtom x)) t) 15 D)) (S15 e (sgBase x * 20480 + j)) := by
  have n {s T U} k hU (hs : s.blt 15) := stage_succ h l f (s := s) (T := T) (U := U) (g := (·)) k (by simpa using hs) hU
  --> n : ∀ {s : ℕ} {T U : ℕ → ℕ}, Stage e x s T (sgBase x) → (∀ (i : ℕ), U i = have j := 3 * (40000 * s + i % sgStride (s + 1)); (∑ k ∈ range (sgInfo j), ∑ u ∈ range 8, Wt e (i / sgStride (s + 1) * 69120 + s * 4608 + sgInfo (j + 2) + 8 * k + u) * T (i / sgStride (s + 1) * sgStride s + sgInfo (j + 1) + 8 * k + u)) % e.p) → s.blt 15 = true → Stage e x (s + 1) U (sgBase x)
  have k := stage_succ h l f (stage0 h l) (by simp) (S1.spec e)
  --> k : Stage e x (0 + 1) (S1 e) (sgBase x)
  have k := n (n (n (n (n (n (n k (S2.spec e) rfl) (S3.spec e) rfl) (S4.spec e) rfl) (S5.spec e) rfl) (S6.spec e) rfl) (S7.spec e) rfl) (S8.spec e) rfl
  --> k : Stage e x (0 + 1 + 1 + 1 + 1 + 1 + 1 + 1 + 1) (S8 e) (sgBase x)
  have k := n (n (n (n (n (n (n k (S9.spec e) rfl) (S10.spec e) rfl) (S11.spec e) rfl) (S12.spec e) rfl) (S13.spec e) rfl) (S14.spec e) rfl) (S15.spec e) rfl j b
  --> k : Rd e (fun t => (item x).x fun D => monf (sgExp (sgKey (0 + 1 + 1 + 1 + 1 + 1 + 1 + 1 + 1 + 1 + 1 + 1 + 1 + 1 + 1 + 1) j)) (passes (param (Fr (sgAtom x)) t) (0 + 1 + 1 + 1 + 1 + 1 + 1 + 1 + 1 + 1 + 1 + 1 + 1 + 1 + 1 + 1) D)) (S15 e (sgBase x * sgStride (0 + 1 + 1 + 1 + 1 + 1 + 1 + 1 + 1 + 1 + 1 + 1 + 1 + 1 + 1 + 1) + j))
  simp only [Nat.reduceAdd, h.sg_box j b, sgStride, Nat.reduceLT, monf, sgExp, Nat.reduceEqDiff, ↓reduceIte] at k
  --> k : Rd e (fun t => (item x).x fun D => mon ((j / 320 * 4096 + j % 320) / 4096 % 64) ((j / 320 * 4096 + j % 320) / 64 % 64) ((j / 320 * 4096 + j % 320) % 64) (passes (param (Fr (sgAtom x)) t) 15 D)) (S15 e (sgBase x * 20480 + j))
  revert k
  --> k : Stage e x (0 + 1 + 1 + 1 + 1 + 1 + 1 + 1 + 1) (S8 e) (sgBase x)
  --> ⊢ Rd e (fun t => (item x).x fun D => mon ((j / 320 * 4096 + j % 320) / 4096 % 64) ((j / 320 * 4096 + j % 320) / 64 % 64) ((j / 320 * 4096 + j % 320) % 64) …) (S15 e (sgBase x * 20480 + j)) → Rd e (fun t => (item x).x fun D => monj j (passes (param (Fr (sgAtom x)) t) 15 D)) (S15 e (sgBase x * 20480 + j))
  generalize hi : j / 320 * 4096 + j % 320 = i
  --> i : ℕ;  hi : j / 320 * 4096 + j % 320 = i
  --> ⊢ Rd e (fun t => (item x).x fun D => mon (i / 4096 % 64) (i / 64 % 64) (i % 64) …) (S15 e (sgBase x * 20480 + j)) → …
  idx i / 4096 % 64 = j / 320 ∧ i / 64 % 64 = j / 64 % 5 ∧ i % 64 = j % 64
  --> ⊢ Rd e (fun t => (item x).x fun D => mon (j / 320) (j / 64 % 5) (j % 64) …) (S15 e (sgBase x * 20480 + j)) → …
  exact id

theorem Co_rd {j} (b : j < 2) : ∃ F : ℕ → ℕ → ℂ → ℂ, (∀ i k, Rd e (F i k) (Co e x j i k)) ∧
    ∀ t, ∀ᶠ D in 𝓝 0, ∀ i, fac i (Ux x j D) = ∑ k ∈ range 6, F i k t * monj (sgOff k) (passes (param (Fr (sgAtom x)) t) 15 D) := by
  have w k (c : k < 3) : Rd e (fun _ => co k (Ux x j 0)) (Par e (sgAddr 1 x + 3 * j + k)) := by
    rw [← (bridge1 h l b k c).2, add_assoc]
    --> ⊢ Rd e (fun x_1 => ratio (sgAddr 1 x + (3 * j + k))) (Par e (sgAddr 1 x + (3 * j + k)))
    exact f 1 (by simp) x l _ (by omega)
  --> w : ∀ k < 3, Rd e (fun x_1 => co k (Ux x j 0)) (Par e (sgAddr 1 x + 3 * j + k))
  have w0 := w 0 three_pos
  --> w0 : Rd e (fun x_1 => co 0 (Ux x j 0)) (Par e (sgAddr 1 x + 3 * j + 0))
  rw [add_zero] at w0
  --> w0 : Rd e (fun x_1 => co 0 (Ux x j 0)) (Par e (sgAddr 1 x + 3 * j))
  refine ⟨?F, fun i k => ?red, fun t => ?_⟩
  --> ⊢ ℕ → ℕ → ℂ → ℂ
  case red =>
    --> i k : ℕ  ⊢ Rd e (?F i k) (Co e x j i k)
    simp only [Co.spec]
    rd [par_rd h l f, w, w0]
    --> t : ℂ  ⊢ (long)
    exact rfl
  --> t : ℂ  ⊢ (long)
  filter_upwards [(frame h (h.sg_items x l).1).factor (fun k b => (bridge0 h l k b).2) t] with D hD i
  --> D : V
  --> hD : shU t (chart (Fr (sgAtom x)) D - chart (Fr (sgAtom x)) 0) = scale (par (Fr (sgAtom x)) 6) (par (Fr (sgAtom x)) 5) (shU ((t + par (Fr (sgAtom x)) 4) * par (Fr (sgAtom x)) 5) (scU (par (Fr (sgAtom x)) 3) (scL (par (Fr (sgAtom x)) 2) (shU (par (Fr (sgAtom x)) 1) (shL (par (Fr (sgAtom x)) 0) D)))))
  --> i : ℕ  ⊢ (long)
  rw [← passes_eq, ← add_sub_add_right_eq_sub _ _ (Wv (sgBlk x) (sgIdx x) (sgCj x) j), ← Ux, ← Ux] at hD
  --> hD : shU t (Ux x j D - Ux x j 0) = scale (par (Fr (sgAtom x)) 6) (par (Fr (sgAtom x)) 5) (passes (param (Fr (sgAtom x)) t) 15 D)
  --> ⊢ (long)
  rw [show Ux x j D = Ux x j 0 + shU (-t) (shU t (Ux x j D - Ux x j 0)) by ext <;> simp [shU, lin]; ring, hD]
  generalize passes _ 15 D = w, Ux x j 0 = U, par _ = p
  --> w U : V;  p : ℕ → ℂ  ⊢ (long)
  rcases i with _ | _ | _ <;> simp [fac, sum_range_succ, sgOff, monj, mon, co, det, shU, lin, scale] <;> ring

theorem Trm_rd {k a c} (b : k < 4 ∧ a + c ≤ 60) :
    Rd e (fun t => (item x).x fun D => (item x).m k D * dp a (lin t ((item x).H D)) * dp c ((item x).H D).2.2) (Trm e x k a c) := by
  have ⟨F, F1, F2⟩ := Co_rd h l f two_pos
  --> F : ℕ → ℕ → ℂ → ℂ;  F1 : ∀ (i k : ℕ), Rd e (F i k) (Co e x 0 i k)
  --> F2 : ∀ (t : ℂ), ∀ᶠ (D : V) in 𝓝 0, ∀ (i : ℕ), fac i (Ux x 0 D) = ∑ k ∈ range 6, F i k t * monj (sgOff k) (passes (param (Fr (sgAtom x)) t) 15 D)
  have ⟨G, G1, G2⟩ := Co_rd h l f one_lt_two
  --> G : ℕ → ℕ → ℂ → ℂ;  G1 : ∀ (i k : ℕ), Rd e (G i k) (Co e x 1 i k)
  --> G2 : ∀ (t : ℂ), ∀ᶠ (D : V) in 𝓝 0, ∀ (i : ℕ), fac i (Ux x 1 D) = ∑ k ∈ range 6, G i k t * monj (sgOff k) (passes (param (Fr (sgAtom x)) t) 15 D)
  have o : ∀ u < 6, sgOff u ≤ 321 ∧ sgOff u / 64 % 5 ≤ 2 ∧ sgOff u % 64 ≤ 1 := by decide
  have s {u v} (p : u < 6) (q : v < 6) := S15_rd h l f (j := a * 320 + (c + (sgOff u + sgOff v))) (by have := o u p; have := o v q; /-> u v : ℕ;  p : u < 6;  q : v < 6;  this✝ : sgOff u ≤ 321 ∧ sgOff u / 64 % 5 ≤ 2 ∧ sgOff u % 64 ≤ 1;  this : sgOff v ≤ 321 ∧ sgOff v / 64 % 5 ≤ 2 ∧ sgOff v % 64 ≤ 1  ⊢ a * 320 + (c + (sgOff u + sgOff v)) < 20480 -/ omega)
  --> s : ∀ {u v : ℕ}, u < 6 → v < 6 → Rd e (fun t => (item x).x fun D => monj (a * 320 + (c + (sgOff u + sgOff v))) (passes (param (Fr (sgAtom x)) t) 15 D)) (S15 e (sgBase x * 20480 + (a * 320 + (c + (sgOff u + sgOff v)))))
  have w {u v} (p : u < 6) (q : v < 6) : Rd e (fun t => ∑ i ∈ range 3, ∑ j ∈ range 3, sgOmega (sgType (sgBlk x) (sgIdx x)) k i j * (F i u t * G j v t))
      (Coef e (x * 144 + (k * 36 + (6 * u + v)))) := by
    generalize hi : x * 144 + _ = i
    --> i : ℕ;  hi : x * 144 + (k * 36 + (6 * u + v)) = i  ⊢ Rd e … (Coef e i)
    rw [Coef.spec]
    --> ⊢ Rd e … (have x := i / 144; have w := sgType (sgBlk x) (sgIdx x); (∑ i_1 ∈ range 3, ∑ j ∈ range 3, sgOmega w (i / 36 % 4) i_1 j * (Co e x 0 i_1 (i / 6 % 6) * Co e x 1 j (i % 6))) % e.p)
    idx i / 144 = x ∧ i / 36 % 4 = k ∧ i / 6 % 6 = u ∧ i % 6 = v
    --> ⊢ Rd e … ((∑ x_1 ∈ range 3, ∑ x_2 ∈ range 3, sgOmega (sgType (sgBlk x) (sgIdx x)) k x_1 x_2 * (Co e x 0 x_1 u * Co e x 1 x_2 v)) % e.p)
    exact .mod (.sum fun _ _ => .sum fun _ _ => .mul (.nat _) ((F1 ..).mul (G1 ..)))
  simp only [Trm.spec, Sc.spec, add_assoc]
  --> ⊢ Rd e … ((∑ x_1 ∈ range 6, ∑ x_2 ∈ range 6, Coef e (x * 144 + (k * 36 + (6 * x_1 + x_2))) * S15 e (sgBase x * 20480 + (a * 320 + (c + (sgOff x_1 + sgOff x_2))))) % e.p * (fpPow1 e.p (Par e (7 * sgBase x + 6) * fpPow1 e.p (Par e (7 * sgBase x + 5)) (2 * 0) % e.p) a * Fac e a % e.p) % e.p * (fpPow1 e.p (Par e (7 * sgBase x + 6) * fpPow1 e.p (Par e (7 * sgBase x + 5)) (2 * 1) % e.p) c * Fac e c % e.p))
  rd [s, w, par_rd h l f, Fac_rd]
  --> t : ℂ  ⊢ (long)
  inside
  refine (item_ok h l).x.cauchy.jet.congr ?_
  filter_upwards [(frame h (h.sg_items x l).1).factor (fun k b => (bridge0 h l k b).2) t, F2 t, G2 t] with D hD p q
  --> D : V
  --> hD : shU t (chart (Fr (sgAtom x)) D - chart (Fr (sgAtom x)) 0) = scale (par (Fr (sgAtom x)) 6) (par (Fr (sgAtom x)) 5) (shU ((t + par (Fr (sgAtom x)) 4) * par (Fr (sgAtom x)) 5) (scU (par (Fr (sgAtom x)) 3) (scL (par (Fr (sgAtom x)) 2) (shU (par (Fr (sgAtom x)) 1) (shL (par (Fr (sgAtom x)) 0) D)))))
  --> p : ∀ (i : ℕ), fac i (Ux x 0 D) = ∑ k ∈ range 6, F i k t * monj (sgOff k) (passes (param (Fr (sgAtom x)) t) 15 D)
  --> q : ∀ (i : ℕ), fac i (Ux x 1 D) = ∑ k ∈ range 6, G i k t * monj (sgOff k) (passes (param (Fr (sgAtom x)) t) 15 D)
  --> ⊢ … = (∑ i ∈ range 6, ∑ i_1 ∈ range 6, (∑ i_2 ∈ range 3, ∑ j ∈ range 3, ↑(sgOmega (sgType (sgBlk x) (sgIdx x)) k i_2 j) * (F i_2 i t * G j i_1 t)) * monj (a * 320 + (c + (sgOff i + sgOff i_1))) (passes (param (Fr (sgAtom x)) t) 15 D)) * ((par (Fr (sgAtom x)) 6 * par (Fr (sgAtom x)) 5 ^ (2 * 0)) ^ a * (↑a.factorial)⁻¹) * ((par (Fr (sgAtom x)) 6 * par (Fr (sgAtom x)) 5 ^ (2 * 1)) ^ c * (↑c.factorial)⁻¹)
  rw [← passes_eq] at hD
  --> hD : … = scale (par (Fr (sgAtom x)) 6) (par (Fr (sgAtom x)) 5) (passes (param (Fr (sgAtom x)) t) 15 D)
  generalize passes _ 15 D = w at hD p q ⊢
  --> w : V;  hD : … = scale (par (Fr (sgAtom x)) 6) (par (Fr (sgAtom x)) 5) w
  --> p : ∀ (i : ℕ), fac i (Ux x 0 D) = ∑ k ∈ range 6, F i k t * monj (sgOff k) w
  --> q : ∀ (i : ℕ), fac i (Ux x 1 D) = ∑ k ∈ range 6, G i k t * monj (sgOff k) w
  --> ⊢ … = (∑ i ∈ range 6, ∑ i_1 ∈ range 6, … * monj … w) * … * …
  rw [show lin t ((item x).H D) = _ * w.1 from congr($hD.1), show ((item x).H D).2.2 = _ * w.2.2 from congr($hD.2.2), item_m]
  --> ⊢ (fun D => mult (sgType (sgBlk x) (sgIdx x)) k (Ux x 0 D) (Ux x 1 D)) D * dp a (par (Fr (sgAtom x)) 6 * w.1) * dp c (par (Fr (sgAtom x)) 6 * par (Fr (sgAtom x)) 5 ^ 2 * w.2.2) = …
  simp only [mult, p, q, sum_mul_sum]
  --> ⊢ (∑ x_1 ∈ range 3, ∑ x_2 ∈ range 3, ↑(sgOmega (sgType (sgBlk x) (sgIdx x)) k x_1 x_2) * ∑ i ∈ range 6, ∑ j ∈ range 6, F x_1 i t * monj (sgOff i) w * (G x_2 j t * monj (sgOff j) w)) * dp a (par (Fr (sgAtom x)) 6 * w.1) * … = …
  simp only [sum_mul, mul_sum, sum_comm (s := range 3) (t := range 6)]
  refine sum_congr rfl fun u hu => sum_congr rfl fun v hv => sum_congr rfl fun _ _ => sum_congr rfl fun _ _ => ?_
  --> u : ℕ;  hu : u ∈ range 6;  v : ℕ;  hv : v ∈ range 6;  x✝² : x✝³ ∈ range 3;  x✝ : x✝¹ ∈ range 3
  --> ⊢ ↑(sgOmega (sgType (sgBlk x) (sgIdx x)) k x✝³ x✝¹) * (F x✝³ u t * monj (sgOff u) w * (G x✝¹ v t * monj (sgOff v) w)) * dp a (par (Fr (sgAtom x)) 6 * w.1) * … = ↑(sgOmega (sgType (sgBlk x) (sgIdx x)) k x✝³ x✝¹) * (F x✝³ u t * G x✝¹ v t) * monj (a * 320 + (c + (sgOff u + sgOff v))) w * … * …
  have := (by decide : ∀ u < 6, ∀ v < 6, sgOff u + sgOff v = 320 * (sgOff u / 320 + sgOff v / 320) + 64 * (sgOff u / 64 % 5 + sgOff v / 64 % 5) +
    (sgOff u % 64 + sgOff v % 64)) u (mem_range.1 hu) v (mem_range.1 hv)
  --> this : sgOff u + sgOff v = 320 * (sgOff u / 320 + sgOff v / 320) + 64 * (sgOff u / 64 % 5 + sgOff v / 64 % 5) + (sgOff u % 64 + sgOff v % 64)
  have o := And.intro (o u (mem_range.1 hu)) (o v (mem_range.1 hv))
  --> o : (sgOff u ≤ 321 ∧ …) ∧ sgOff v ≤ 321 ∧ sgOff v / 64 % 5 ≤ 2 ∧ sgOff v % 64 ≤ 1
  generalize hi : a * 320 + _ = i
  --> i : ℕ;  hi : a * 320 + (c + (sgOff u + sgOff v)) = i  ⊢ … = … * monj i w * … * …
  unfold monj mon dp
  --> ⊢ … * (F x✝³ u t * (w.1 ^ (sgOff u / 320) * w.2.1 ^ (sgOff u / 64 % 5) * w.2.2 ^ (sgOff u % 64)) * (G x✝¹ v t * (w.1 ^ (sgOff v / 320) * w.2.1 ^ (sgOff v / 64 % 5) * w.2.2 ^ (sgOff v % 64)))) * ((par (Fr (sgAtom x)) 6 * w.1) ^ a * (↑a.factorial)⁻¹) * (… ^ c * (↑c.factorial)⁻¹) = … * (w.1 ^ (i / 320) * w.2.1 ^ (i / 64 % 5) * w.2.2 ^ (i % 64)) * … * …
  generalize sgOff u / 320 = u1, sgOff u / 64 % 5 = u2, sgOff u % 64 = u3, sgOff v / 320 = v1, sgOff v / 64 % 5 = v2, sgOff v % 64 = v3 at this o ⊢
  --> u1 u2 u3 v1 v2 v3 : ℕ;  this : sgOff u + sgOff v = 320 * (u1 + v1) + 64 * (u2 + v2) + (u3 + v3)
  --> o : (sgOff u ≤ 321 ∧ u2 ≤ 2 ∧ u3 ≤ 1) ∧ sgOff v ≤ 321 ∧ v2 ≤ 2 ∧ v3 ≤ 1
  --> ⊢ … * (F x✝³ u t * (w.1 ^ u1 * w.2.1 ^ u2 * w.2.2 ^ u3) * (G x✝¹ v t * (w.1 ^ v1 * w.2.1 ^ v2 * w.2.2 ^ v3))) * … * … = …
  have : i / 64 = 5 * (a + u1 + v1) + u2 + v2 := by omega
  idx i / 320 = a + u1 + v1 ∧ i / 64 % 5 = u2 + v2 ∧ i % 64 = c + u3 + v3
  --> ⊢ … = … * (w.1 ^ (a + u1 + v1) * w.2.1 ^ (u2 + v2) * w.2.2 ^ (c + u3 + v3)) * … * …
  ring

theorem E0_rd {a c} (p : a < 64) (q : c < 64) : Rd e (fun t => (item x).e t a c) (E0 e (x * 4096 + a * 64 + c)) := by
  have N := h.sg_sizes.1
  --> N : sgN ≤ 60
  generalize hi : _ + c = i
  --> i : ℕ;  hi : x * 4096 + a * 64 + c = i  ⊢ Rd e (fun t => (item x).e t a c) (E0 e i)
  rw [E0.spec]
  --> ⊢ Rd e (fun t => (item x).e t a c) (have x := i / 4096; have a := i / 64 % 64; (∑ k ∈ range 4, if k ≤ a ∧ a - k + i % 64 ≤ sgN then Trm e x k (a - k) (i % 64) else 0) % e.p)
  idx i / 4096 = x ∧ i / 64 % 64 = a ∧ i % 64 = c
  --> ⊢ Rd e (fun t => (item x).e t a c) ((∑ x_1 ∈ range 4, if x_1 ≤ a ∧ a - x_1 + c ≤ sgN then Trm e x x_1 (a - x_1) c else 0) % e.p)
  rd [Trm_rd h l f]
  --> t : ℂ
  --> ⊢ (item x).e t a c = ∑ i ∈ range 4, if i ≤ a ∧ a - i + c ≤ sgN then (item x).x fun D => (item x).m i D * dp (a - i) (lin t ((item x).H D)) * dp c ((item x).H D).2.2 else 0
  refine sum_congr rfl fun k _ => ?_
  --> k : ℕ;  x✝ : k ∈ range 4
  --> ⊢ (if k ≤ a then (item x).x fun D => (item x).m k D * dp (a - k) (lin t ((item x).H D)) * dp c ((item x).H D).2.2 else 0) = if k ≤ a ∧ a - k + c ≤ sgN then (item x).x fun D => (item x).m k D * dp (a - k) (lin t ((item x).H D)) * dp c ((item x).H D).2.2 else 0
  rw [ite_and]
  --> ⊢ … = if k ≤ a then if a - k + c ≤ sgN then … else 0 else 0
  refine if_congr .rfl (left_eq_ite_iff.2 fun b => ?_) rfl
  --> b : ¬a - k + c ≤ sgN
  --> ⊢ ((item x).x fun D => (item x).m k D * dp (a - k) (lin t ((item x).H D)) * dp c ((item x).H D).2.2) = 0
  have o := item_ok h l
  --> o : (item x).Ok sgN
  have := (o.x.cauchy.jet.mul (o.m k)).mon (u := fun D => (lin t ((item x).H D), 0, ((item x).H D).2.2)) (b := 0)
    ⟨(o.nil.lin t).1.prod (analyticAt_const.prod o.nil.last.1), by simp [Item.H, lin]⟩ (not_le.1 b)
  --> this : (((item x).x ∘ₗ LinearMap.mulLeft ℂ ((item x).m k)) fun D => mon (a.sub k) 0 c (lin t ((item x).H D), 0, ((item x).H D).2.2)) = 0
  rw [← zero_mul (((a - k).factorial : ℂ)⁻¹ * (c.factorial : ℂ)⁻¹), ← this, ← lin_mul']
  --> ⊢ … = ((item x).x ∘ₗ LinearMap.mulLeft ℂ ((item x).m k)) fun D => mon (a.sub k) 0 c (lin t ((item x).H D), 0, ((item x).H D).2.2) * ((↑(a - k).factorial)⁻¹ * (↑c.factorial)⁻¹)
  exact lin_ext (x := (item x).x) fun D => by simp [dp, mon]; /-> D : V  ⊢ (item x).m k D * (lin t ((item x).H D) ^ (a - k) * (↑(a - k).factorial)⁻¹) * (((item x).H D).2.2 ^ c * (↑c.factorial)⁻¹) = (item x).m k D * (lin t ((item x).H D) ^ (a - k) * ((item x).H D).2.2 ^ c * …) -/ ring

end

theorem Vp_eq {x a} (h : a < 128) : (Vp e (x * 128 + a) : ZMod e.p) = x ^ a := by rw [Vp.spec, div_eq h, Nat.mul_add_mod_of_lt h, cast_pow1]

theorem E2_eq (x) {ξ η} (p : ξ < 128) (q : η < 128) :
    (E2 e (x * 16384 + ξ * 128 + η) : ZMod e.p) = gen (fun a c => (E0 e (x * 4096 + a * 64 + c) : ZMod e.p)) ξ η := by
  have k (T : ℕ → ℕ) ξ x : (↑((∑ k ∈ range 4, ∑ u ∈ range 16, Vp e (ξ * 128 + 16 * k + u) * T (x + 16 * k + u)) % e.p) : ZMod e.p) =
      ∑ a ∈ range 64, (ξ ^ a * T (x + a) : ZMod e.p) := by
    trans ∑ a ∈ range (16 * 4), (Vp e (ξ * 128 + a) * T (x + a) : ZMod e.p)
    --> ⊢ … = ∑ a ∈ range (16 * 4), ↑(Vp e (ξ * 128 + a)) * ↑(T (x + a))
    · simp only [flat, ZMod.natCast_mod, Nat.cast_sum, Nat.cast_mul, add_assoc]
    --> ⊢ ∑ a ∈ range (16 * 4), ↑(Vp e (ξ * 128 + a)) * ↑(T (x + a)) = ∑ a ∈ range 64, ↑ξ ^ a * ↑(T (x + a))
    · exact sum_congr rfl fun a h => by rw [Vp_eq (by simp at h; /-> a : ℕ;  h : a < 64  ⊢ a < 128 -/ omega)]
  generalize hi : _ + η = i
  --> i : ℕ;  hi : x * 16384 + ξ * 128 + η = i
  --> ⊢ ↑(E2 e i) = gen (fun a c => ↑(E0 e (x * 4096 + a * 64 + c))) ↑ξ ↑η
  simp only [E2.spec, k]
  --> ⊢ ∑ a ∈ range 64, ↑(i / 128 % 128) ^ a * ↑(E1 e (i / 16384 * 8192 + i % 128 * 64 + a)) = …
  idx i / 16384 = x ∧ i % 128 = η ∧ i / 128 % 128 = ξ
  --> ⊢ ∑ x_1 ∈ range 64, ↑ξ ^ x_1 * ↑(E1 e (x * 8192 + η * 64 + x_1)) = …
  refine sum_congr rfl fun a h => ?_
  --> a : ℕ;  h : a ∈ range 64
  --> ⊢ ↑ξ ^ a * ↑(E1 e (x * 8192 + η * 64 + a)) = ↑ξ ^ a * ∑ c ∈ range 64, ↑η ^ c * … a c
  rw [mem_range] at h
  --> h : a < 64
  clear hi
  generalize hi : _ + η * 64 + a = i
  --> hi : x * 8192 + η * 64 + a = i
  --> ⊢ ↑ξ ^ a * ↑(E1 e i) = ↑ξ ^ a * ∑ c ∈ range 64, ↑η ^ c * (fun a c => ↑(E0 e (x * 4096 + a * 64 + c))) a c
  simp only [E1.spec, k]
  --> ⊢ ↑ξ ^ a * ∑ a ∈ range 64, ↑(i / 64 % 128) ^ a * ↑(E0 e (i / 8192 * 4096 + i % 64 * 64 + a)) = ↑ξ ^ a * ∑ x_1 ∈ range 64, ↑η ^ x_1 * ↑(E0 e (x * 4096 + a * 64 + x_1))
  idx i / 8192 = x ∧ i % 64 = a ∧ i / 64 % 128 = η

def Vand (e : Run ℂ) := ∀ a < 128, ∀ b < 128, (∑ x ∈ range 128, Vi e (x * 128 + a) * Vp e (x * 128 + b)) % e.p = if a = b then 1 else 0

theorem Hat_eq (v : Vand e) (n w) {a} (h : a < 128) : (Sq e n (w * 128 + a) : ZMod e.p) = ∑ x ∈ range 128, (Hat e n (w * 128 + x) * x ^ a : ZMod e.p) := by
  trans ∑ b ∈ range 128, (Sq e n (w * 128 + b) * (if b = a then 1 else 0 : ℕ) : ZMod e.p)
  --> ⊢ ↑(Sq e n (w * 128 + a)) = ∑ b ∈ range 128, ↑(Sq e n (w * 128 + b)) * ↑(if b = a then 1 else 0)
  · simp [h]
  --> ⊢ ∑ b ∈ range 128, ↑(Sq e n (w * 128 + b)) * ↑(if b = a then 1 else 0) = …
  rw [sum_congr rfl fun b k => by rw [← v b (mem_range.1 k) a h]]
  --> ⊢ ∑ b ∈ range 128, ↑(Sq e n (w * 128 + b)) * ↑((∑ x ∈ range 128, Vi e (x * 128 + b) * Vp e (x * 128 + a)) % e.p) = …
  push_cast [ZMod.natCast_mod, mul_sum, Vp_eq h, ← mul_assoc]
  --> ⊢ ∑ x ∈ range 128, ∑ x_1 ∈ range 128, ↑(Sq e n (w * 128 + x)) * ↑(Vi e (x_1 * 128 + x)) * ↑x_1 ^ a = …
  refine sum_comm.trans (sum_congr rfl fun x k => ?_)
  --> x : ℕ;  k : x ∈ range 128
  --> ⊢ ∑ x_1 ∈ range 128, ↑(Sq e n (w * 128 + x_1)) * ↑(Vi e (x * 128 + x_1)) * ↑x ^ a = ↑(Hat e n (w * 128 + x)) * ↑x ^ a
  rw [mem_range] at k
  --> k : x < 128
  rw [← sum_mul, flat 16 8, Hat.spec, div_eq k, Nat.mul_add_mod_of_lt k]
  --> ⊢ (∑ k ∈ range 8, ∑ u ∈ range 16, ↑(Sq e n (w * 128 + (16 * k + u))) * ↑(Vi e (x * 128 + (16 * k + u)))) * ↑x ^ a = ↑((∑ k ∈ range 8, ∑ u ∈ range 16, Sq e n (w * 128 + 16 * k + u) * Vi e (x * 128 + 16 * k + u)) % e.p) * ↑x ^ a
  simp only [ZMod.natCast_mod, Nat.cast_sum, Nat.cast_mul, add_assoc]

theorem Dot_eq (n x z w) : (Dot e n x z w : ZMod e.p) = ∑ i ∈ range 128, (E2 e (x + i) * E2 e (z + i) * Hat e n (w + i) : ZMod e.p) := by
  rw [Dot.spec, flat 16 8]
  --> ⊢ ↑((∑ k ∈ range 8, ((∑ u ∈ range 16, E2 e (x + 16 * k + u) * E2 e (z + 16 * k + u) / 268435456 * Hat e n (w + 16 * k + u)) % e.p * 268435456 + ∑ u ∈ range 16, E2 e (x + 16 * k + u) * E2 e (z + 16 * k + u) % 268435456 * Hat e n (w + 16 * k + u))) % e.p) = ∑ k ∈ range 8, ∑ u ∈ range 16, ↑(E2 e (x + (16 * k + u))) * ↑(E2 e (z + (16 * k + u))) * ↑(Hat e n (w + (16 * k + u)))
  generalize 268435456 = m
  --> m : ℕ
  --> ⊢ ↑((∑ k ∈ range 8, ((∑ u ∈ range 16, … / m * Hat e n (w + 16 * k + u)) % e.p * m + ∑ u ∈ range 16, … % m * Hat e n (w + 16 * k + u))) % e.p) = …
  push_cast [ZMod.natCast_mod, sum_mul, ← sum_add_distrib, add_assoc]
  --> ⊢ ∑ x_1 ∈ range 8, ∑ x_2 ∈ range 16, (↑(E2 e (x + (16 * x_1 + x_2)) * E2 e (z + (16 * x_1 + x_2)) / m) * ↑(Hat e n (w + (16 * x_1 + x_2))) * ↑m + ↑(E2 e (x + (16 * x_1 + x_2)) * E2 e (z + (16 * x_1 + x_2)) % m) * ↑(Hat e n (w + (16 * x_1 + x_2)))) = …
  simp only [mul_right_comm _ _ (m : ZMod e.p), ← add_mul]
  --> ⊢ ∑ x_1 ∈ range 8, ∑ x_2 ∈ range 16, (… * ↑m + …) * ↑(Hat e n (w + (16 * x_1 + x_2))) = …
  simp only [← Nat.cast_mul, ← Nat.cast_add, Nat.div_add_mod']

theorem Uni_eq (v : Vand e) (n) : (Uni e n : ZMod e.p) = hank (fun a c => (E0 e (sgL n * 4096 + a * 64 + c) : ZMod e.p))
    (fun a c => E0 e (sgR n * 4096 + a * 64 + c)) fun a c => Sq e n a * Sq e n (128 + c) + 0 ^ a * Sq e n (256 + c) := by
  have k w {ξ} (h : ξ ∈ range 128) : (Dot e n (sgL n * 16384 + ξ * 128) (sgR n * 16384 + ξ * 128) (w * 128) : ZMod e.p) =
      hank (fun a c => (E0 e (sgL n * 4096 + a * 64 + c) : ZMod e.p)) (fun a c => E0 e (sgR n * 4096 + a * 64 + c)) fun a c => ξ ^ a * Sq e n (w * 128 + c) := by
    simp +contextual only [Dot_eq, fun x η (k : η ∈ range 128) => E2_eq (e := e) x (mem_range.1 h) (mem_range.1 k)]
    --> ⊢ ∑ x ∈ range 128, gen … ↑ξ ↑x * gen … ↑ξ ↑x * ↑(Hat e n (w * 128 + x)) = hank (fun a c => ↑(E0 e (sgL n * 4096 + a * 64 + c))) (fun a c => ↑(E0 e (sgR n * 4096 + a * 64 + c))) …
    simp only [← hank_pow, hank, sum_mul]
    rw [sum_comm]
    refine sum_congr rfl fun i hi => ?_
    --> i : (ℕ × ℕ) × ℕ × ℕ;  hi : i ∈ (range 64 ×ˢ range 64) ×ˢ range 64 ×ˢ range 64
    --> ⊢ ∑ x ∈ range 128, ↑(E0 e (sgL n * 4096 + i.1.1 * 64 + i.1.2)) * ↑(E0 e (sgR n * 4096 + i.2.1 * 64 + i.2.2)) * (↑ξ ^ (i.1.1 + i.2.1) * ↑x ^ (i.1.2 + i.2.2)) * ↑(Hat e n (w * 128 + x)) = ↑(E0 e (sgL n * 4096 + i.1.1 * 64 + i.1.2)) * ↑(E0 e (sgR n * 4096 + i.2.1 * 64 + i.2.2)) * (↑ξ ^ (i.1.1 + i.2.1) * ↑(Sq e n (w * 128 + (i.1.2 + i.2.2))))
    simp only [mem_product, mem_range] at hi
    --> hi : (i.1.1 < 64 ∧ i.1.2 < 64) ∧ i.2.1 < 64 ∧ i.2.2 < 64
    simp only [Hat_eq v n w (show i.1.2 + i.2.2 < 128 by omega), mul_sum]
    --> ⊢ … = ∑ i_1 ∈ range 128, … * (↑ξ ^ (i.1.1 + i.2.1) * (↑(Hat e n (w * 128 + i_1)) * ↑i_1 ^ (i.1.2 + i.2.2)))
    exact sum_congr rfl fun _ _ => by ring
  have k2 := k 2 (ξ := 0) (by simp)
  --> k2 : ↑(Dot e n (sgL n * 16384 + 0 * 128) (sgR n * 16384 + 0 * 128) (2 * 128)) = hank (fun a c => ↑(E0 e (sgL n * 4096 + a * 64 + c))) (fun a c => ↑(E0 e (sgR n * 4096 + a * 64 + c))) fun a c => ↑0 ^ a * ↑(Sq e n (2 * 128 + c))
  rw [zero_mul, add_zero, add_zero] at k2
  --> k2 : ↑(Dot e n (sgL n * 16384) (sgR n * 16384) (2 * 128)) = …
  rw [Uni.spec, ZMod.natCast_mod, Nat.cast_add, k2, Nat.cast_sum, sum_congr rfl fun ξ h => by rw [Nat.cast_mul, k 1 h, hank, mul_sum], sum_comm, hank, ← sum_add_distrib]
  --> ⊢ ∑ x ∈ (range 64 ×ˢ range 64) ×ˢ range 64 ×ˢ range 64, (∑ x_1 ∈ range 128, ↑(Hat e n x_1) * (↑(E0 e (sgL n * 4096 + x.1.1 * 64 + x.1.2)) * ↑(E0 e (sgR n * 4096 + x.2.1 * 64 + x.2.2)) * (↑x_1 ^ (x.1.1 + x.2.1) * ↑(Sq e n (1 * 128 + (x.1.2 + x.2.2))))) + ↑(E0 e (sgL n * 4096 + x.1.1 * 64 + x.1.2)) * ↑(E0 e (sgR n * 4096 + x.2.1 * 64 + x.2.2)) * (↑0 ^ (x.1.1 + x.2.1) * ↑(Sq e n (2 * 128 + (x.1.2 + x.2.2))))) = …
  refine sum_congr rfl fun i hi => ?_
  --> i : (ℕ × ℕ) × ℕ × ℕ;  hi : i ∈ (range 64 ×ˢ range 64) ×ˢ range 64 ×ˢ range 64  ⊢ (long)
  simp only [mem_product, mem_range] at hi
  --> hi : (i.1.1 < 64 ∧ i.1.2 < 64) ∧ i.2.1 < 64 ∧ i.2.2 < 64  ⊢ (long)
  have := Hat_eq v n 0 (show i.1.1 + i.2.1 < 128 by omega)
  --> this : ↑(Sq e n (0 * 128 + (i.1.1 + i.2.1))) = ∑ x ∈ range 128, ↑(Hat e n (0 * 128 + x)) * ↑x ^ (i.1.1 + i.2.1)
  --> ⊢ (long)
  simp only [zero_mul, zero_add] at this
  --> this : ↑(Sq e n (i.1.1 + i.2.1)) = ∑ x ∈ range 128, ↑(Hat e n x) * ↑x ^ (i.1.1 + i.2.1)  ⊢ (long)
  simp only [this, mul_add, sum_mul, mul_sum, Nat.cast_zero, Nat.reduceMul, add_left_inj]
  --> ⊢ ∑ x ∈ range 128, ↑(Hat e n x) * (↑(E0 e (sgL n * 4096 + i.1.1 * 64 + i.1.2)) * ↑(E0 e (sgR n * 4096 + i.2.1 * 64 + i.2.2)) * (↑x ^ (i.1.1 + i.2.1) * ↑(Sq e n (128 + (i.1.2 + i.2.2))))) = ∑ i_1 ∈ range 128, ↑(E0 e (sgL n * 4096 + i.1.1 * 64 + i.1.2)) * ↑(E0 e (sgR n * 4096 + i.2.1 * 64 + i.2.2)) * (↑(Hat e n i_1) * ↑i_1 ^ (i.1.1 + i.2.1) * ↑(Sq e n (128 + (i.1.2 + i.2.2))))
  exact sum_congr rfl fun _ _ => by ring

section
variable {n : ℕ} (l : n < sgUnits) (f : Fine e)
include l f

theorem Gen_rd (c) : Rd e (fun t => if c < 3 then ratio (sgAddr 2 n + c) else if c = 3 then ratio (sgAddr 2 n + 2) * t⁻¹ * t⁻¹ else ratio (sgAddr 2 n + 3) * t⁻¹) (Gen e n c) := by
  have := f 2 (by simp) n l
  --> this : ∀ k < 8 - 2 ^ 2, Rd e (fun x => ratio (sgAddr 2 n + k)) (Par e (sgAddr 2 n + k))
  rw [Gen.spec, Uni.y.spec]
  --> ⊢ Rd e … (if c < 3 then Par e (sgAddr 2 n + c) else if c = 3 then Par e (sgAddr 2 n + 2) * run.ti e % e.p * run.ti e % e.p else Par e (sgAddr 2 n + 3) * run.ti e % e.p)
  rd [this]
  --> t : ℂ
  --> ⊢ (if c < 3 then ratio (sgAddr 2 n + c) else …) = if c < 3 then ratio (sgAddr 2 n + c) else if c = 3 then ratio (sgAddr 2 n + 2) * t⁻¹ * t⁻¹ else ratio (sgAddr 2 n + 3) * t⁻¹
  rfl

omit l f in
theorem Pw_rd {F c} (h : Rd e F (Gen e n c)) (b : c < 4) (d) : Rd e (F · ^ d) (Pw e n (4 * d + c)) := by
  induction d with rw [Pw.spec]
  --> ⊢ Rd e (fun x => F x ^ 0) (if 4 * 0 + c < 4 then 1 else Pw e n (4 * 0 + c - 4) * Gen e n ((4 * 0 + c) % 4) % e.p)
  | zero => simpa [b] using .one
  | succ d ih =>
    --> ih : Rd e (fun x => F x ^ d) (Pw e n (4 * d + c))
    --> ⊢ Rd e (fun x => F x ^ (d + 1)) (if 4 * (d + 1) + c < 4 then 1 else Pw e n (4 * (d + 1) + c - 4) * Gen e n ((4 * (d + 1) + c) % 4) % e.p)
    idx ¬4 * (d + 1) + c < 4 ∧ 4 * (d + 1) + c - 4 = 4 * d + c ∧ (4 * (d + 1) + c) % 4 = c
    --> ⊢ Rd e (fun x => F x ^ (d + 1)) (Pw e n (4 * d + c) * Gen e n c % e.p)
    exact (ih.mul h).mod

theorem Yp_rd (i) : Rd e (fun t => (ratio (sgAddr 2 n + 3) * t⁻¹) ^ (i - 16)) (Yp e n i) := by
  induction i using Nat.strong_induction_on with | _ i ih =>
  --> ih : ∀ m < i, Rd e (fun t => (ratio (sgAddr 2 n + 3) * t⁻¹) ^ (m - 16)) (Yp e n m)
  rw [Yp.spec]
  --> ⊢ Rd e … (if i < 17 then 1 else Yp e n (i - 1) * Gen e n 4 % e.p)
  rd [ih, Gen_rd l f]
  --> t : ℂ
  --> ⊢ … = if i < 17 then 1 else (ratio (sgAddr 2 n + 3) * t⁻¹) ^ (i - 1 - 16) * if 4 < 3 then ratio (sgAddr 2 n + 4) else if 4 = 3 then ratio (sgAddr 2 n + 2) * t⁻¹ * t⁻¹ else ratio (sgAddr 2 n + 3) * t⁻¹
  split
  --> h✝ : i < 17  ⊢ (ratio (sgAddr 2 n + 3) * t⁻¹) ^ (i - 16) = 1
  · idx i - 16 = 0; /-> ⊢ (ratio (sgAddr 2 n + 3) * t⁻¹) ^ 0 = 1 -/ rfl
  --> h✝ : ¬i < 17
  --> ⊢ (ratio (sgAddr 2 n + 3) * t⁻¹) ^ (i - 16) = (ratio (sgAddr 2 n + 3) * t⁻¹) ^ (i - 1 - 16) * if 4 < 3 then ratio (sgAddr 2 n + 4) else if 4 = 3 then ratio (sgAddr 2 n + 2) * t⁻¹ * t⁻¹ else ratio (sgAddr 2 n + 3) * t⁻¹
  · idx i - 16 = i - 1 - 16 + 1; /-> ⊢ (ratio (sgAddr 2 n + 3) * t⁻¹) ^ (i - 1 - 16 + 1) = … -/ rfl

theorem Heat_rd (x) {j} (b : j < 128) : Rd e (fun t => (∑ i ∈ range (16 * x + 16), i.choose (2 * j) * (ratio (sgAddr 2 n + 3) * t⁻¹) ^ (i - 2 * j)) *
    (ratio (sgAddr 2 n + 2) * t⁻¹ * t⁻¹) ^ j * fall (-1 / 2) j 0) (Heat e n (x * 128 + j)) := by
  induction x using Nat.strong_induction_on with | _ x ih =>
  --> ih : ∀ m < x, Rd e (fun t => (∑ i ∈ range (16 * m + 16), ↑(i.choose (2 * j)) * (ratio (sgAddr 2 n + 3) * t⁻¹) ^ (i - 2 * j)) * (ratio (sgAddr 2 n + 2) * t⁻¹ * t⁻¹) ^ j * fall (-1 / 2) j 0) (Heat e n (m * 128 + j))
  rw [Heat.spec, div_eq b, Nat.mul_add_mod_of_lt b]
  --> ⊢ Rd e … (have x_1 := x * 16; have j_1 := j; if x_1 + 16 ≤ 2 * j_1 then 0 else ((if x * 128 + j < 128 then 0 else Heat e n (x * 128 + j - 128)) + (∑ u ∈ range 16, Bin e (x_1 + u) (2 * j_1) * Yp e n (x_1 + 16 - 2 * j_1 + u)) % e.p * Pw e n (4 * j_1 + 3) % e.p * Fall e 1 j_1 0) % e.p)
  dsimp only
  --> ⊢ Rd e … (if x * 16 + 16 ≤ 2 * j then 0 else (… + (∑ u ∈ range 16, Bin e (x * 16 + u) (2 * j) * Yp e n (x * 16 + 16 - 2 * j + u)) % e.p * Pw e n (4 * j + 3) % e.p * Fall e 1 j 0) % e.p)
  rw [show (if x * 128 + j < 128 then 0 else Heat e n _) = if x = 0 then 0 else Heat e n ((x - 1) * 128 + j) from
    if_ctx_congr (by omega) (fun _ => rfl) fun _ => congrArg _ (show x * 128 + j - 128 = _ by omega)]
  --> ⊢ Rd e … (if x * 16 + 16 ≤ 2 * j then 0 else ((if x = 0 then 0 else Heat e n ((x - 1) * 128 + j)) + …) % e.p)
  rd [ih, Bin_rd, Yp_rd l f, Pw_rd (Gen_rd l f 3), Fall_rd]
  --> t : ℂ  ⊢ (long)
  split
  --> h✝ : x * 16 + 16 ≤ 2 * j
  --> ⊢ (∑ i ∈ range (16 * x + 16), ↑(i.choose (2 * j)) * (ratio (sgAddr 2 n + 3) * t⁻¹) ^ (i - 2 * j)) * (ratio (sgAddr 2 n + 2) * t⁻¹ * t⁻¹) ^ j * fall (-1 / 2) j 0 = 0
  · rw [sum_eq_zero fun i hi => by rw [Nat.choose_eq_zero_of_lt (by simp at hi; omega)]; /-> i : ℕ;  hi : i ∈ range (16 * x + 16)  ⊢ ↑0 * (ratio (sgAddr 2 n + 3) * t⁻¹) ^ (i - 2 * j) = 0 -/ simp]
    --> ⊢ 0 * (ratio (sgAddr 2 n + 2) * t⁻¹ * t⁻¹) ^ j * fall (-1 / 2) j 0 = 0
    simp
  --> h✝ : ¬x * 16 + 16 ≤ 2 * j  ⊢ (long)
  simp only [sum_range_add _ (16 * x), add_mul, show ∀ u, x * 16 + 16 - 2 * j + u - 16 = 16 * x + u - 2 * j by omega]
  cases x <;> norm_num [deg, mul_comm _ 16, mul_add]

theorem Ker_rd {c} (b : c < 3) (d) : Rd e (fun _ => Kr n c d) (Ker e n c d) := by
  simp only [Ker.spec, Rho.spec, Uni.y.spec, Uni.b.spec]
  rd [Big_rd, Zp_rd, Fall_rd, Pw_rd (Gen_rd l f c)]
  --> t : ℂ  ⊢ (long)
  simp only [Kr, rho, Den, Lambda, cx_eq, alpha, if_pos b]

theorem Sq_rd {a} (b : a < 128) : Rd e (Gs (fun d => Kr n 0 d + Kr n 1 d) (ratio (sgAddr 2 n + 2)) (ratio (sgAddr 2 n + 3)) a) (Sq e n a) := by
  rw [Sq.spec, if_pos b]
  --> ⊢ Rd e … ((∑ k ∈ range (a / 16 + 1), ∑ u ∈ range 16, Ar e n (127 - a + 16 * k + u) * Heat e n (a / 8 * 128 + 16 * k + u)) % e.p)
  simp only [add_assoc]
  --> ⊢ Rd e … ((∑ x ∈ range (a / 16 + 1), ∑ x_1 ∈ range 16, Ar e n (127 - a + (16 * x + x_1)) * Heat e n (a / 8 * 128 + (16 * x + x_1))) % e.p)
  rw [← flat _ _ fun j => Ar e n (127 - a + j) * Heat e n (a / 8 * 128 + j)]
  --> ⊢ Rd e … ((∑ i ∈ range (16 * (a / 16 + 1)), Ar e n (127 - a + i) * Heat e n (a / 8 * 128 + i)) % e.p)
  simp only [Ar.spec]
  --> ⊢ Rd e … ((∑ x ∈ range (16 * (a / 16 + 1)), (if 127 - a + x < 128 then Ker e n 0 (127 - (127 - a + x)) + Ker e n 1 (127 - (127 - a + x)) else 0) * Heat e n (a / 8 * 128 + x)) % e.p)
  rd [Ker_rd l f, Heat_rd l f]
  --> t : ℂ
  --> ⊢ Gs (fun d => Kr n 0 d + Kr n 1 d) (ratio (sgAddr 2 n + 2)) (ratio (sgAddr 2 n + 3)) a t = ∑ i ∈ range (16 * (a / 16 + 1)), (if 127 - a + i < 128 then Kr n 0 (127 - (127 - a + i)) + Kr n 1 (127 - (127 - a + i)) else 0) * ((∑ i_1 ∈ range (16 * (a / 8) + 16), ↑(i_1.choose (2 * i)) * (ratio (sgAddr 2 n + 3) * t⁻¹) ^ (i_1 - 2 * i)) * (ratio (sgAddr 2 n + 2) * t⁻¹ * t⁻¹) ^ i * fall (-1 / 2) i 0)
  refine sum_subset_zero_on_sdiff (by simp; omega) (fun j hj => ?_) fun j hj => ?_ <;> simp only [Finset.mem_sdiff, mem_range] at hj
  --> j : ℕ;  hj : j < 16 * (a / 16 + 1) ∧ ¬j < a + 1
  --> ⊢ (if 127 - a + j < 128 then Kr n 0 (127 - (127 - a + j)) + Kr n 1 (127 - (127 - a + j)) else 0) * ((∑ i ∈ range (16 * (a / 8) + 16), ↑(i.choose (2 * j)) * (ratio (sgAddr 2 n + 3) * t⁻¹) ^ (i - 2 * j)) * … ^ j * fall (-1 / 2) j 0) = 0
  · rw [if_neg (by omega), zero_mul]
  --> j : ℕ;  hj : j < a + 1  ⊢ (long)
  · idx 127 - a + j < 128 ∧ 127 - (127 - a + j) = a - j

theorem Uni_rd (h : Facts) (v : Vand e) : Rd e (unitF n) (Uni e n) := by
  have ⟨x, y, _⟩ := h.sg_units n l
  --> x : sgL n < sgItems;  y : sgR n < sgItems
  --> right✝ : sgBlk (sgR n) = 𝔟 n ∧ sgCj (sgL n) = 0 ∧ sgCj (sgR n) = sgGram 𝔟 n ∧ sgAtom (sgL n) / 2 % 3 ≠ 2 ∧ sgPos (𝔟 n) (sgIdx (sgL n)) (sgIdx (sgR n)) = n
  unfold unitF hank
  --> ⊢ Rd e (fun t => ∑ i ∈ (range 64 ×ˢ range 64) ×ˢ range 64 ×ˢ range 64, (item (sgL n)).e t i.1.1 i.1.2 * (item (sgR n)).e t i.2.1 i.2.2 * symbol (fun d => Kr n 0 d + Kr n 1 d) (fun d => fall (deg (3 - 3 * sgGram 𝔟 n)) d 0 * ratio (sgAddr 2 n + 2) ^ d) (Kr n 2) (ratio (sgAddr 2 n + 2)) (ratio (sgAddr 2 n + 3)) t (i.1.1 + i.2.1) (i.1.2 + i.2.2)) (Uni e n)
  refine .cast ⟨.sum (x := fun i : (ℕ × ℕ) × ℕ × ℕ => E0 e (sgL n * 4096 + i.1.1 * 64 + i.1.2) * E0 e (sgR n * 4096 + i.2.1 * 64 + i.2.2) *
    (Sq e n (i.1.1 + i.2.1) * Sq e n (128 + (i.1.2 + i.2.2)) + fpPow1 e.p 0 (i.1.1 + i.2.1) * Sq e n (256 + (i.1.2 + i.2.2)))) fun i hi => Rd.red ?_⟩
    (by simp only [Uni_eq v, hank, Nat.cast_sum, Nat.cast_mul, Nat.cast_add, cast_pow1, Nat.cast_zero])
  --> i : (ℕ × ℕ) × ℕ × ℕ;  hi : i ∈ (range 64 ×ˢ range 64) ×ˢ range 64 ×ˢ range 64  ⊢ (long)
  simp only [mem_product, mem_range] at hi
  --> hi : (i.1.1 < 64 ∧ i.1.2 < 64) ∧ i.2.1 < 64 ∧ i.2.2 < 64  ⊢ (long)
  generalize hc : i.1.2 + i.2.2 = c
  --> c : ℕ;  hc : i.1.2 + i.2.2 = c
  --> ⊢ Rd e (fun z => (item (sgL n)).e z i.1.1 i.1.2 * (item (sgR n)).e z i.2.1 i.2.2 * symbol (fun d => Kr n 0 d + Kr n 1 d) … (Kr n 2) (ratio (sgAddr 2 n + 2)) (ratio (sgAddr 2 n + 3)) z (i.1.1 + i.2.1) c) (E0 e (sgL n * 4096 + i.1.1 * 64 + i.1.2) * E0 e (sgR n * 4096 + i.2.1 * 64 + i.2.2) * (Sq e n (i.1.1 + i.2.1) * Sq e n (128 + c) + fpPow1 e.p 0 (i.1.1 + i.2.1) * Sq e n (256 + c)))
  rw [Sq.spec e n (128 + c), Sq.spec e n (256 + c)]
  idx ¬128 + c < 128 ∧ 128 + c < 256 ∧ ¬256 + c < 128 ∧ ¬256 + c < 256 ∧ 128 + c - 128 = c ∧ 256 + c - 256 = c
  --> ⊢ Rd e … (… * (Sq e n (i.1.1 + i.2.1) * (Fall e (3 - 3 * sgGram (Uni.b e n)) c 0 * Pw e n (4 * c + 2) % e.p) + fpPow1 e.p 0 (i.1.1 + i.2.1) * (Ker e n 2 c % e.p)))
  rd [E0_rd h x f, E0_rd h y f, Sq_rd l f, Fall_rd, Pw_rd (Gen_rd l f 2), Ker_rd l f]
  --> t : ℂ  ⊢ (long)
  rw [Uni.b.spec]
  rfl

end

theorem run_rd (h : Facts) (b : run e < e.p) : Rd e (fun t => total (unitF · t)) (run e) := by
  rw [run.spec] at b ⊢
  --> b : (if ∑ w ∈ range 3, ∑ x ∈ range (sgRows w), ∑ k ∈ range (8 - 2 ^ w), (1 - Zp e (sgAddr w x + k) 1 % e.p) = 0 ∧ ∀ a < 128, ∀ b < 128, (∑ x ∈ range 128, Vi e (x * 128 + a) * Vp e (x * 128 + b)) % e.p = if a = b then 1 else 0 then (∑ n ∈ range sgUnits, fpPow1 e.p (e.p - 1) (sgFlip 𝔟 n) * Uni e n % e.p) % e.p else e.p) < e.p
  --> ⊢ Rd e (fun t => total fun x => unitF x t) (if ∑ w ∈ range 3, ∑ x ∈ range (sgRows w), ∑ k ∈ range (8 - 2 ^ w), (1 - Zp e (sgAddr w x + k) 1 % e.p) = 0 ∧ ∀ a < 128, ∀ b < 128, (∑ x ∈ range 128, Vi e (x * 128 + a) * Vp e (x * 128 + b)) % e.p = if a = b then 1 else 0 then (∑ n ∈ range sgUnits, fpPow1 e.p (e.p - 1) (sgFlip 𝔟 n) * Uni e n % e.p) % e.p else e.p)
  split_ifs at b ⊢ with k
  swap
  --> k : ¬(∑ w ∈ range 3, ∑ x ∈ range (sgRows w), ∑ k ∈ range (8 - 2 ^ w), (1 - Zp e (sgAddr w x + k) 1 % e.p) = 0 ∧ ∀ a < 128, ∀ b < 128, (∑ x ∈ range 128, Vi e (x * 128 + a) * Vp e (x * 128 + b)) % e.p = if a = b then 1 else 0)
  --> b : e.p < e.p  ⊢ Rd e (fun t => total fun x => unitF x t) e.p
  · omega
  --> k : ∑ w ∈ range 3, ∑ x ∈ range (sgRows w), ∑ k ∈ range (8 - 2 ^ w), (1 - Zp e (sgAddr w x + k) 1 % e.p) = 0 ∧ ∀ a < 128, ∀ b < 128, (∑ x ∈ range 128, Vi e (x * 128 + a) * Vp e (x * 128 + b)) % e.p = if a = b then 1 else 0
  --> b : (∑ n ∈ range sgUnits, fpPow1 e.p (e.p - 1) (sgFlip 𝔟 n) * Uni e n % e.p) % e.p < e.p
  --> ⊢ Rd e (fun t => total fun x => unitF x t) (… % e.p)
  have f : Fine e := fun w a x b j c => by
    --> w : ℕ;  a : w < 3;  x : ℕ;  b : x < sgRows w;  j : ℕ;  c : j < 8 - 2 ^ w
    --> ⊢ Rd e (fun x_1 => ratio (sgAddr w x + j)) (Par e (sgAddr w x + j))
    rw [Par.spec]
    --> ⊢ Rd e (fun x_1 => ratio (sgAddr w x + j)) (Zp e (sgAddr w x + j) 0 * fpPow1 e.p (Zp e (sgAddr w x + j) 1) (e.p - 2) % e.p)
    refine ((Zp_rd ..).mul ⟨(Zp_rd ..).1.inv ?_⟩).mod
    --> ⊢ Zp e (sgAddr w x + j) 1 % e.p ≠ 0
    have := k.1
    --> this : ∑ w ∈ range 3, ∑ x ∈ range (sgRows w), ∑ k ∈ range (8 - 2 ^ w), (1 - Zp e (sgAddr w x + k) 1 % e.p) = 0
    simp only [sum_eq_zero_iff, mem_range] at this
    --> this : ∀ i < 3, ∀ i_1 < sgRows i, ∀ i_2 < 8 - 2 ^ i, 1 - Zp e (sgAddr i i_1 + i_2) 1 % e.p = 0
    have := this w a x b j c
    --> this : 1 - Zp e (sgAddr w x + j) 1 % e.p = 0
    omega
  exact .mod (.sum fun n l => ((Rd.minus.pow _).mul (Uni_rd l f h k.2)).mod)

end G12.Sg
end
end

section -- G12.Total
/-! The random test shows that the claim is the sum of the values. -/

noncomputable section
namespace G12.Sg
open Finset Complex Numerics Fp

def defect (t : ℂ) : ℂ := total (unitF · t) * sgClaim 1024 + -1 * ((∑ m ∈ range 512, (sgClaim (2 * m) + sgClaim (2 * m + 1) * I) * t ^ m) * t⁻¹ ^ 256)
def rounded : ℂ := total fun n => ∑ c ∈ range 3, ∑ j ∈ range 2, rho n c j * R n c j

variable (h : Facts)
include h

theorem test_zero {d} (k : sgTest d = 1) : Fp.Zero 4 3000000 (fun t _ => defect t) d := by
  simp only [sgTest.spec, Ne.ite_eq_left_iff one_ne_zero] at k
  refine ⟨k.1, fun e p z _ i => ?_⟩
  --> e : Run ℂ;  p : fpP d 3000000 4 = e.p;  z : fpZ d = e.z;  x✝ : fpU d = e.u;  i : fpI e.p 4 = e.i
  --> ⊢ e.Red (fun t x => defect t) 0
  rw [p, z, i, run.eq, ← run.half.spec, ← run.ti.spec] at k
  --> k : fpGood d 3000000 4 = 1 ∧ run e < e.p ∧ (run e * sgBig e.p (run.half e) (12 * sgUnits + 1024) + (e.p - 1) * ((∑ m ∈ range 512, (sgBig e.p (run.half e) (12 * sgUnits + 2 * m) + sgBig e.p (run.half e) (12 * sgUnits + (2 * m + 1)) * e.i) % e.p * fpPow1 e.p e.z m % e.p) % e.p * fpPow1 e.p (run.ti e) 256 % e.p)) % e.p = 0
  rw [← k.2.2]
  --> ⊢ e.Red (fun t x => defect t) ((run e * sgBig e.p (run.half e) (12 * sgUnits + 1024) + (e.p - 1) * ((∑ m ∈ range 512, (sgBig e.p (run.half e) (12 * sgUnits + 2 * m) + sgBig e.p (run.half e) (12 * sgUnits + (2 * m + 1)) * e.i) % e.p * fpPow1 e.p e.z m % e.p) % e.p * fpPow1 e.p (run.ti e) 256 % e.p)) % e.p)
  apply Rd.red
  --> ⊢ Rd e defect …
  rd [run_rd h k.2.1, Big_rd]
  --> t : ℂ
  --> ⊢ defect t = (total fun x => unitF x t) * ↑(number (12 * sgUnits + 1024)) + -1 * ((∑ i ∈ range 512, (↑(number (12 * sgUnits + 2 * i)) + ↑(number (12 * sgUnits + (2 * i + 1))) * I) * t ^ i) * t⁻¹ ^ 256)
  simp only [defect, sgClaim.spec, number]

theorem total_le {f : ℕ → ℂ} {C} (p : 0 ≤ C) (k : ∀ n < sgUnits, ‖f n‖ ≤ C) : ‖total f‖ ≤ (524288 : ℕ) * C := by
  grw [total, norm_sum_le_of_le _ (n := fun _ => C) (by simpa), sum_const, card_range, nsmul_eq_mul, h.sg_sizes.2]

theorem total_eq : (total fun n => value 𝔟 n (sgIdx (sgL n)) (sgIdx (sgR n))) =
    ∑ b ∈ range (sgNodes + 1), (-1) ^ sgFlip b * ∑ i ∈ range (sgSize b), ∑ j ∈ range (sgSize b), value b i j := by
  simp only [← sum_product', mul_sum]
  --> ⊢ … = ∑ x ∈ range (sgNodes + 1), ∑ i ∈ range (sgSize x) ×ˢ range (sgSize x), (-1) ^ sgFlip x * value x i.1 i.2
  rw [sum_sigma']
  --> ⊢ … = ∑ x ∈ (range (sgNodes + 1)).sigma fun x => …, (-1) ^ sgFlip x.fst * value x.fst x.snd.1 x.snd.2
  refine sum_of_injOn (fun n => ⟨𝔟 n, sgIdx (sgL n), sgIdx (sgR n)⟩) (Set.LeftInvOn.injOn (f₁' := fun p => sgPos p.1 p.2.1 p.2.2)
    fun n l => (h.sg_units n (mem_range.1 l)).2.2.2.2.2.2) (fun n l => ?_) (fun ⟨b, i, j⟩ m o => ?_) fun _ _ => rfl
  --> n : ℕ;  l : n ∈ ↑(range sgUnits)
  --> ⊢ (fun n => ⟨𝔟 n, (sgIdx (sgL n), sgIdx (sgR n))⟩) n ∈ ↑((range (sgNodes + 1)).sigma …)
  · have ⟨a, b, e, _⟩ := h.sg_units n (mem_range.1 l)
    --> a : sgL n < sgItems;  b : sgR n < sgItems;  e : sgBlk (sgR n) = 𝔟 n
    --> right✝ : sgCj (sgL n) = 0 ∧ sgCj (sgR n) = sgGram 𝔟 n ∧ sgAtom (sgL n) / 2 % 3 ≠ 2 ∧ sgPos (𝔟 n) (sgIdx (sgL n)) (sgIdx (sgR n)) = n
    simp [(h.sg_items _ a).2.2, e ▸ (h.sg_items _ b).2.2.2]
  --> x✝ : (_ : ℕ) × ℕ × ℕ;  b i j : ℕ
  --> m : ⟨b, (i, j)⟩ ∈ (range (sgNodes + 1)).sigma fun x => range (sgSize x) ×ˢ range (sgSize x)
  --> o : ⟨b, (i, j)⟩ ∉ (fun n => ⟨𝔟 n, (sgIdx (sgL n), sgIdx (sgR n))⟩) '' ↑(range sgUnits)
  --> ⊢ (-1) ^ sgFlip ⟨b, (i, j)⟩.fst * value ⟨b, (i, j)⟩.fst ⟨b, (i, j)⟩.snd.1 ⟨b, (i, j)⟩.snd.2 = 0
  have : sgListed b i j ≠ 1 := fun e => by
    --> e : sgListed b i j = 1  ⊢ False
    simp only [sgListed.spec, Ne.ite_eq_left_iff one_ne_zero] at e
    --> e : sgPos b i j < sgUnits ∧ 𝔟(sgPos b i j) = b ∧ sgIdx (sgL (sgPos b i j)) = i ∧ sgIdx (sgR (sgPos b i j)) = j
    exact o ⟨sgPos b i j, by simp [e]⟩
  simp at m
  --> m : b ≤ sgNodes ∧ i < sgSize b ∧ j < sgSize b
  obtain rfl | l := m.1.eq_or_lt
  --> o : ⟨sgNodes, (i, j)⟩ ∉ (fun n => ⟨𝔟 n, (sgIdx (sgL n), sgIdx (sgR n))⟩) '' ↑(range sgUnits)
  --> this : sgListed sgNodes i j ≠ 1;  m : sgNodes ≤ sgNodes ∧ i < sgSize sgNodes ∧ j < sgSize sgNodes
  --> ⊢ (-1) ^ sgFlip ⟨sgNodes, (i, j)⟩.fst * value ⟨sgNodes, (i, j)⟩.fst ⟨sgNodes, (i, j)⟩.snd.1 ⟨sgNodes, (i, j)⟩.snd.2 = 0
  · simp [sgSize] at m
    --> m : i < 12 * sgNodes ∧ j < 12 * sgNodes
    simp [value_zero ((h.sg_mains i m.1 j m.2).resolve_right this)]
  --> l : b < sgNodes
  · exact (this (h.sg_grams b l i m.2.1 j m.2.2)).elim

end G12.Sg
end
end

section -- G12.Main
/-! The groups add up to the residual, and the bound on g12. -/

noncomputable section
namespace G12.Sg
open Finset Complex ComplexConjugate Numerics

def copy (s : ℕ) : Fnl := fun f => sgSign s * grp (s / 4) fun S => f (S + off s)
def tag (s i : ℕ) : ℕ × ℕ × ℕ := (sgTag s i 0, sgTag s i 1, sgTag s i 2)
def piece (p : ℕ × ℕ × ℕ) : Fnl := fun f => pl (3 * p.1 + 1) (seg 0 ((p.2.1 + (524288 - p.2.2) * I) / 65536) f)

theorem copy_div (v) {c} (l : c ∈ range 4) : (4 * v + c) / 4 = v := (copy_eq v (mem_range.1 l)).1

theorem live_cases (s) : sgLive s = 0 ∨ sgLive s = 1 ∧ s / 2 % 2 ≤ sgFlag (s / 4) 1 := by unfold sgLive; /-> ⊢ (if s % 2 ≤ sgFlag (s / 4) 0 ∧ s / 2 % 2 ≤ sgFlag (s / 4) 1 then 1 else 0) = 0 ∨ (if s % 2 ≤ sgFlag (s / 4) 0 ∧ s / 2 % 2 ≤ sgFlag (s / 4) 1 then 1 else 0) = 1 ∧ s / 2 % 2 ≤ sgFlag (s / 4) 1 -/ grind

theorem size_copy (s) : size (Bv (s / 4) - off s) (copy s) = sgLive s * hardy (Bv (s / 4)) (grp (s / 4)) +
    sgLive s * ‖grp (s / 4) fun _ => 1‖ * ‖cx (sgEll s 1)‖ * ‖cx (sgEll s 2)‖ / √(768 * √(sgDet (s / 4)) ^ 5) := by
  have d : detRe (Bv (s / 4) - off s) = sgDet (s / 4) := by simp [detRe, off, Bv, sgDet]
  have o : star (off s) = -off s := by simp [off, Prod.star_def]
  have p B S : psi (B - off s) (S + off s) = psi B S := by simp [psi, det, lift, off]; left; /-> ⊢ (S.1 + -(4 * ↑(s % 2) * I) + (B.1 + 4 * ↑(s % 2) * I + ↑B.1.re)) * (S.2.2 + -(4 * ↑(s / 2 % 2) * I) + (B.2.2 + 4 * ↑(s / 2 % 2) * I + ↑B.2.2.re)) = (S.1 + (B.1 + ↑B.1.re)) * (S.2.2 + (B.2.2 + ↑B.2.2.re)) -/ ring
  have m v c f : grp v (fun S => c * f S) = c * grp v f := by
    unfold grp seg
    simp only [intervalIntegral.integral_const_mul, mul_left_comm _ c, lin_mul, mul_sub, mul_sum]
  have g B : gram (B - off s) (copy s) = (sgSign s * sgSign s : ℝ) * gram B (grp (s / 4)) := by
    simp [gram, copy, p, o, add_add_add_comm _ (off s), mul_left_comm (psi _ _), m, mul_assoc]
  have a : |sgSign s| = sgLive s := by simp [sgSign]
  have e : psi (Bv (s / 4) - off s) (1, 0, 1) = cx (sgEll s 1) * cx (sgEll s 2) := by
    refine congrArg₂ (· * · : ℂ → ℂ → ℂ) ?_ ?_ <;> parts [det, lift, off, Bv, sgEll, sq]
  have z : szego ((1, 0, 1) + star (1, 0, 1)) = 8⁻¹ := by
    rw [show (8 : ℂ) = exp (log 2) ^ 3 by norm_num [exp_log], ← exp_nat_mul, ← exp_neg]
    --> ⊢ szego ((1, 0, 1) + star (1, 0, 1)) = cexp (-(↑3 * log 2))
    norm_num [szego, logdet, schur]
    --> ⊢ cexp (-(3 / 2 * (log 2 + log 2))) = cexp (-(3 * log 2))
    ring_nf
  simp only [size, hardy, g, re_ofReal_mul, d, mul_div_assoc, Real.sqrt_mul (mul_self_nonneg _), Real.sqrt_mul_self_eq_abs, a, copy, norm_mul, norm_real,
    Real.norm_eq_abs, mul_assoc (sgLive s : ℝ), mul_assoc ‖grp _ _‖]
  congr 3
  --> ⊢ √((gram (Bv (s / 4) - off s) fun f => f (1, 0, 1)).re / (96 * √(sgDet (s / 4)) ^ 5)) = ‖cx (sgEll s 1)‖ * (‖cx (sgEll s 2)‖ / √(768 * √(sgDet (s / 4)) ^ 5))
  simp only [gram]
  --> ⊢ √((psi (Bv (s / 4) - off s) (1, 0, 1) * star (psi (Bv (s / 4) - off s) (1, 0, 1) * szego ((1, 0, 1) + star (1, 0, 1)))).re / (96 * √(sgDet (s / 4)) ^ 5)) = …
  rw [e, z, mul_div, ← norm_mul, norm_def, ← Real.sqrt_div (normSq_nonneg _)]
  --> ⊢ √((cx (sgEll s 1) * cx (sgEll s 2) * star (cx (sgEll s 1) * cx (sgEll s 2) * 8⁻¹)).re / (96 * √(sgDet (s / 4)) ^ 5)) = √(normSq (cx (sgEll s 1) * cx (sgEll s 2)) / (768 * √(sgDet (s / 4)) ^ 5))
  generalize cx (sgEll s 1) * _ = w
  --> w : ℂ
  --> ⊢ √((w * star (w * 8⁻¹)).re / (96 * √(sgDet (s / 4)) ^ 5)) = √(normSq w / (768 * √(sgDet (s / 4)) ^ 5))
  refine congrArg _ ?_
  --> ⊢ (w * star (w * 8⁻¹)).re / (96 * √(sgDet (s / 4)) ^ 5) = normSq w / (768 * √(sgDet (s / 4)) ^ 5)
  simp [normSq]
  --> ⊢ (w.re * (w.re * 8⁻¹) + w.im * (w.im * 8⁻¹)) / (96 * √(sgDet (s / 4)) ^ 5) = (w.re * w.re + w.im * w.im) / (768 * √(sgDet (s / 4)) ^ 5)
  ring

variable (h : Facts) {s i : ℕ}
include h

theorem tiles (f : ℕ × ℕ × ℕ → ℂ) : ∑ s ∈ range (4 * sgNodes), sgSign s * ∑ i ∈ range (2 * sgCnt (s / 4) + 2), (-1) ^ i * f (tag s i) = 0 := by
  trans ∑ s ∈ range (4 * sgNodes), ∑ i ∈ range (sgLive s * (2 * sgCnt (s / 4) + 2)), (-1) ^ ((sgParity s + i) % 2) * f (tag s i)
  --> ⊢ … = ∑ s ∈ range (4 * sgNodes), ∑ i ∈ range (sgLive s * (2 * sgCnt (s / 4) + 2)), (-1) ^ ((sgParity s + i) % 2) * f (tag s i)
  · refine sum_congr rfl fun s _ => ?_
    --> s : ℕ;  x✝ : s ∈ range (4 * sgNodes)
    --> ⊢ ↑(sgSign s) * ∑ i ∈ range (2 * sgCnt (s / 4) + 2), (-1) ^ i * f (tag s i) = ∑ i ∈ range (sgLive s * (2 * sgCnt (s / 4) + 2)), (-1) ^ ((sgParity s + i) % 2) * f (tag s i)
    obtain e | e := live_cases s <;> simp [sgSign, e, mul_sum, ← neg_one_pow_eq_pow_mod_two, pow_add, mul_assoc]
  --> ⊢ ∑ s ∈ range (4 * sgNodes), ∑ i ∈ range (sgLive s * (2 * sgCnt (s / 4) + 2)), (-1) ^ ((sgParity s + i) % 2) * f (tag s i) = 0
  rw [sum_sigma']
  --> ⊢ ∑ x ∈ (range (4 * sgNodes)).sigma fun s => …, (-1) ^ ((sgParity x.fst + x.snd) % 2) * f (tag x.fst x.snd) = 0
  refine (sum_image' (f := 0) (g := fun p : Σ _ : ℕ, ℕ => tag p.1 p.2) _ fun ⟨s, i⟩ m => ?_).symm.trans (by simp)
  --> x✝ : (_ : ℕ) × ℕ;  s i : ℕ
  --> m : ⟨s, i⟩ ∈ (range (4 * sgNodes)).sigma fun s => range (sgLive s * (2 * sgCnt (s / 4) + 2))
  --> ⊢ 0 (tag ⟨s, i⟩.fst ⟨s, i⟩.snd) = ∑ j ∈ … with tag j.fst j.snd = tag ⟨s, i⟩.fst ⟨s, i⟩.snd, (-1) ^ ((sgParity j.fst + j.snd) % 2) * f (tag j.fst j.snd)
  simp only [mem_sigma, mem_range] at m
  --> m : s < 4 * sgNodes ∧ i < sgLive s * (2 * sgCnt (s / 4) + 2)
  have := congr((Nat.cast $(h.sg_tiles s m.1 i m.2) : ℂ) * f (tag s i))
  --> this : ↑(sgMult (sgTag s i 0) (sgTag s i 1) (sgTag s i 2) 0) * f (tag s i) = ↑(sgMult (sgTag s i 0) (sgTag s i 1) (sgTag s i 2) 1) * f (tag s i)
  refine (sub_eq_zero.2 this).symm.trans ?_
  --> ⊢ ↑(sgMult (sgTag s i 0) (sgTag s i 1) (sgTag s i 2) 0) * f (tag s i) - ↑(sgMult (sgTag s i 0) (sgTag s i 1) (sgTag s i 2) 1) * f (tag s i) = …
  simp only [sum_filter, sum_sigma, sgMult, Nat.cast_sum, sum_mul, ← sum_sub_distrib]
  refine sum_congr rfl fun t _ => sum_congr rfl fun j _ => ?_
  --> t : ℕ;  x✝¹ : t ∈ range (4 * sgNodes);  j : ℕ;  x✝ : j ∈ range (sgLive t * (2 * sgCnt (t / 4) + 2))
  --> ⊢ ↑(if sgTag t j 0 = sgTag s i 0 ∧ sgTag t j 1 = sgTag s i 1 ∧ sgTag t j 2 = sgTag s i 2 ∧ (sgParity t + j) % 2 = 0 then 1 else 0) * f (tag s i) - ↑(if sgTag t j 0 = sgTag s i 0 ∧ sgTag t j 1 = sgTag s i 1 ∧ sgTag t j 2 = sgTag s i 2 ∧ (sgParity t + j) % 2 = 1 then 1 else 0) * f (tag s i) = if tag t j = tag s i then (-1) ^ ((sgParity t + j) % 2) * f (tag t j) else 0
  obtain e | e := (sgParity t + j).mod_two_eq_zero_or_one <;> simp +contextual [e, tag, neg_ite]

theorem tag_ok (l : s < 4 * sgNodes) (a : s / 2 % 2 ≤ sgFlag (s / 4) 1) (b : i < 2 * sgCnt (s / 4)) :
    (tag s i).1 < 4 * sgNodes ∧ sgKind ((tag s i).1 / 4) + sgKind (s / 4) = 1 ∧
    ∀ f, pl (3 * (tag s i).1 + 1) f = pl (3 * sgSrc (s / 4) (i / 2) + 1) fun S => f (S + (0, (off s).2)) := by
  have ⟨p, q, r⟩ := (h.sg_nodes (s / 4) (by omega)).2.2 (i / 2) (by omega)
  --> p : sgSrc (s / 4) (i / 2) < 4 * sgNodes;  q : sgKind (sgSrc (s / 4) (i / 2) / 4) + sgKind (s / 4) = 1
  --> r : sgFlag (s / 4) 1 = 0 ∨ sgKind (s / 4) + sgSrc (s / 4) (i / 2) % 2 = 0
  simp only [tag, sgTag, b, if_true, off]
  --> ⊢ sgSrc (s / 4) (i / 2) + s / 2 % 2 < 4 * sgNodes ∧ sgKind ((sgSrc (s / 4) (i / 2) + s / 2 % 2) / 4) + sgKind (s / 4) = 1 ∧ ∀ (f : V → ℂ), (pl (3 * (sgSrc (s / 4) (i / 2) + s / 2 % 2) + 1)) f = … fun S => f (S + (0, 0, -4 * ↑(s / 2 % 2) * I))
  generalize sgSrc _ _ = t at *
  --> t : ℕ;  p : t < 4 * sgNodes;  q : sgKind (t / 4) + sgKind (s / 4) = 1
  --> r : sgFlag (s / 4) 1 = 0 ∨ sgKind (s / 4) + t % 2 = 0
  --> ⊢ t + s / 2 % 2 < 4 * sgNodes ∧ sgKind ((t + s / 2 % 2) / 4) + sgKind (s / 4) = 1 ∧ ∀ (f : V → ℂ), (pl (3 * (t + s / 2 % 2) + 1)) f = (pl (3 * t + 1)) …
  obtain e | e := (s / 2).mod_two_eq_zero_or_one
  --> e : s / 2 % 2 = 0
  · simp [e, p, q, Prod.mk_zero_zero]
  --> e : s / 2 % 2 = 1
  have k : t + 1 < 4 * sgNodes ∧ (t + 1) / 4 = t / 4 ∧ sgKind (t / 4) = 1 ∧ sgKind (s / 4) = 0 ∧ t % 2 = 0 := by omega
  simp [e, k, p, pl_source h, pl_next h, G, add_sub_right_comm]

theorem copy_pieces (l : s < 4 * sgNodes) (a : s / 2 % 2 ≤ sgFlag (s / 4) 1) (f) (hf : Holo f) :
    copy s f = -sgSign s * (∑ i ∈ range (2 * sgCnt (s / 4)), (-1) ^ i * piece (tag s i) f + pl (3 * s) f) := by
  rw [copy, grp, alternate (g := fun i => -((-1) ^ i * piece (tag s i) f)) (fun e => pl (3 * (sgSrc (s / 4) e + s / 2 % 2) + 1) (seg 0 (off s).1 f)) fun i b => ?_,
    pl_shift h (s := s) (v := 4 * (s / 4)) (by omega), show off (4 * (s / 4)) = 0 by simp [off]; omega, sub_zero, sum_neg_distrib]
  --> ⊢ ↑(sgSign s) * (-∑ x ∈ range (2 * sgCnt (s / 4)), (-1) ^ x * piece (tag s x) f - (pl (3 * (4 * (s / 4)))) fun S => f (S + off s)) = -↑(sgSign s) * (… + (pl (3 * (4 * (s / 4)))) fun S => f (S + off s))
  · ring
  --> i : ℕ;  b : i < 2 * sgCnt (s / 4)
  --> ⊢ -(-1) ^ i * (pl (3 * sgSrc (s / 4) (i / 2) + 1)) (seg 0 (cx (sgShift (s / 4) i)) fun S => f (S + off s)) = -((-1) ^ i * piece (tag s i) f) + (-1) ^ i * (pl (3 * (sgSrc (s / 4) (i / 2) + s / 2 % 2) + 1)) (seg 0 (off s).1 f)
  have ⟨p, _, q⟩ := tag_ok h l a b
  --> p : (tag s i).1 < 4 * sgNodes;  left✝ : sgKind ((tag s i).1 / 4) + sgKind (s / 4) = 1
  --> q : ∀ (f : V → ℂ), (pl (3 * (tag s i).1 + 1)) f = (pl (3 * sgSrc (s / 4) (i / 2) + 1)) fun S => f (S + (0, (off s).2))
  suffices pl (3 * sgSrc (s / 4) (i / 2) + 1) (seg 0 (cx (sgShift (s / 4) i)) fun S => f (S + off s)) = piece (tag s i) f - pl (3 * (tag s i).1 + 1) (seg 0 (off s).1 f) by
    --> this : (pl (3 * sgSrc (s / 4) (i / 2) + 1)) (seg 0 (cx (sgShift (s / 4) i)) fun S => f (S + off s)) = piece (tag s i) f - (pl (3 * (tag s i).1 + 1)) (seg 0 (off s).1 f)
    rw [this, show (tag s i).1 = _ + _ from if_pos b]
    --> ⊢ -(-1) ^ i * (piece (tag s i) f - …) = -((-1) ^ i * piece (tag s i) f) + (-1) ^ i * (pl (3 * (sgSrc (s / 4) (i / 2) + s / 2 % 2) + 1)) (seg 0 (off s).1 f)
    ring
  rw [piece, ← lin_sub, ← pl_congr h (i := 3 * (tag s i).1 + 1) (by omega) fun S k => seg_eq hf k (by simp [off]) (by simp; positivity), q]
  --> ⊢ … = (pl (3 * sgSrc (s / 4) (i / 2) + 1)) fun S => seg (off s).1 ((↑(tag s i).2.1 + (524288 - ↑(tag s i).2.2) * I) / 65536) f (S + (0, (off s).2))
  refine lin_ext fun S => congrArg₂ _ ?_ (intervalIntegral.integral_congr fun t _ => congrArg f ?_) <;> simp [shift_eq, tag, sgTag, b, off, add_assoc] <;> ring

theorem trial_ok : Trial trial (fun k => {s ∈ range (4 * sgNodes) | sgKind (s / 4) = k}) copy fun s => Bv (s / 4) - off s := by
  have e k f : trial k f = ∑ s ∈ range (4 * sgNodes), if sgKind (s / 4) = k then sgSign s * pl (3 * s) f else 0 := by
    rw [trial, sum_filter, flat]
    --> ⊢ (∑ a ∈ range sgNodes, if sgKind a = k then (node a 0) f else 0) = ∑ k_1 ∈ range sgNodes, ∑ u ∈ range 4, if sgKind ((4 * k_1 + u) / 4) = k then ↑(sgSign (4 * k_1 + u)) * (pl (3 * (4 * k_1 + u))) f else 0
    simp +contextual only [copy_div]
    --> ⊢ … = ∑ x ∈ range sgNodes, ∑ x_1 ∈ range 4, if sgKind x = k then ↑(sgSign (4 * x + x_1)) * (pl (3 * (4 * x + x_1))) f else 0
    simp [node_apply]
  refine ⟨fun k _ => .sum fun v l => node_meas h (by simp at l; omega), fun k l => ?_, fun k _ s l => ?_, fun k l f hf => ?_⟩
  --> k : ℕ;  l : k < 2  ⊢ (trial k fun x => 1) = 1
  · have := all2.1 (h.sg_mass k l)
    --> this : (∑ s ∈ range (4 * sgNodes), if sgKind (s / 4) = k then sgSign s * sgMass (s / 4) 0 else 0) = sgC 1 0 0 ∧ (∑ s ∈ range (4 * sgNodes), if sgKind (s / 4) = k then sgSign s * sgMass (s / 4) 1 else 0) = sgC 1 0 1
    parts [e, pl_const h, show ∀ s, 3 * s / 12 = s / 4 by omega, apply_ite re, apply_ite im, this]
  --> k : ℕ;  x✝ : k < 2;  s : ℕ;  l : s ∈ {s ∈ range (4 * sgNodes) | sgKind (s / 4) = k}
  --> ⊢ Meas (copy s) ∧ Bv (s / 4) - off s ∈ Ω
  · have l := mem_range.1 (mem_filter.1 l).1
    --> l : s < 4 * sgNodes
    refine ⟨?_, by simpa [Ω, detRe, off] using Bv_mem h (x := s / 4) (by omega)⟩
    --> ⊢ Meas (copy s)
    have m := pl_meas h (i := 3 * s) (by omega)
    --> m : Meas ⇑(pl (3 * s))
    obtain e | e := live_cases s
    --> e : sgLive s = 0
    · exact (m.smul 0).congr (by simp [copy, sgSign, e])
    --> e : sgLive s = 1 ∧ s / 2 % 2 ≤ sgFlag (s / 4) 1
    refine .congr (.smul (.add (.sum fun i b => .smul (.seg (pl_meas h ?_) le_rfl (by simp; positivity)) _) m) _) (copy_pieces h l e.2)
    --> i : ℕ;  b : i ∈ range (2 * sgCnt (s / 4))
    --> ⊢ 3 * (tag s i).1 + 1 < 12 * sgNodes ∧ (3 * (tag s i).1 + 1) % 3 ≠ 2
    have := (tag_ok h l e.2 (mem_range.1 b)).1
    --> this : (tag s i).1 < 4 * sgNodes
    omega
  --> k : ℕ;  l : k < 2;  f : V → ℂ;  hf : Holo f
  --> ⊢ (trial (1 - k) fun S => seg (-2 * I) (2 * I) f (G (1 - k) S)) - trial k f = ∑ i ∈ range (4 * sgNodes) with sgKind (i / 4) = k, copy i f
  rw [← sub_eq_zero, ← tiles h fun p => if sgKind (p.1 / 4) = k then 0 else piece p f]
  --> ⊢ … - … = ∑ s ∈ range (4 * sgNodes), ↑(sgSign s) * ∑ i ∈ range (2 * sgCnt (s / 4) + 2), (-1) ^ i * if sgKind ((tag s i).1 / 4) = k then 0 else piece (tag s i) f
  simp only [e, sum_filter, ← sum_sub_distrib]
  --> ⊢ ∑ x ∈ range (4 * sgNodes), (((if sgKind (x / 4) = 1 - k then ↑(sgSign x) * (pl (3 * x)) … else 0) - if sgKind (x / 4) = k then ↑(sgSign x) * (pl (3 * x)) f else 0) - if sgKind (x / 4) = k then copy x f else 0) = …
  refine sum_congr rfl fun s m => ?_
  --> s : ℕ;  m : s ∈ range (4 * sgNodes)
  --> ⊢ (((if sgKind (s / 4) = 1 - k then ↑(sgSign s) * (pl (3 * s)) … else 0) - if sgKind (s / 4) = k then ↑(sgSign s) * (pl (3 * s)) f else 0) - if sgKind (s / 4) = k then copy s f else 0) = …
  rw [mem_range] at m
  --> m : s < 4 * sgNodes
  obtain e | e := live_cases s
  --> e : sgLive s = 0
  · simp [copy, sgSign, e]
  --> e : sgLive s = 1 ∧ s / 2 % 2 ≤ sgFlag (s / 4) 1
  have b := (h.sg_nodes (s / 4) (by omega)).1
  --> b : sgKind (s / 4) < 2
  have t i (b : i ∈ range (2 * sgCnt (s / 4))) : sgKind ((tag s i).1 / 4) = k ↔ ¬sgKind (s / 4) = k := by
    have := (tag_ok h m e.2 (mem_range.1 b)).2.1
    --> this : sgKind ((tag s i).1 / 4) + sgKind (s / 4) = 1
    omega
  simp +contextual only [sum_range_succ, t, copy_pieces h m e.2 f hf]
  by_cases c : sgKind (s / 4) = k
  --> c : sgKind (s / 4) = k  ⊢ (long)
  · simp [c, show k ≠ 1 - k by omega, tag, sgTag]
    ring
  --> c : ¬sgKind (s / 4) = k  ⊢ (long)
  have := pl_congr h (i := 3 * s + 1) (by omega) fun S p => seg_eq (a := -2 * I) (b := 2 * I) hf p (by simp) (by simp)
  --> this : ((pl (3 * s + 1)) fun S => seg (-2 * I) (2 * I) f S) = (pl (3 * s + 1)) fun S => seg 0 (2 * I) f S - seg 0 (-2 * I) f S
  --> ⊢ (long)
  rw [show 1 - k = sgKind (s / 4) by omega, ← pl_source h m, this, lin_sub]
  simp [c, tag, sgTag, piece, pow_succ, -mul_eq_mul_left_iff]
  --> ⊢ ↑(sgSign s) * ((pl (3 * s + 1)) (seg 0 (2 * I) f) - (pl (3 * s + 1)) (seg 0 (-(2 * I)) f)) = ↑(sgSign s) * ((pl (3 * s + 1)) (seg 0 ((524288 - 393216) * I / 65536) f) + -(pl (3 * s + 1)) (seg 0 ((524288 - 655360) * I / 65536) f))
  ring_nf

theorem sizes_le : 42 * (∑ s ∈ range (4 * sgNodes), size (Bv (s / 4) - off s) (copy s)) ^ 2 ≤
    ∑ v ∈ range sgNodes, sgA v * (gram (Bv v) (grp v)).re + 65536 * sgSlack ^ 2 := by
  have e : ∑ s ∈ range (4 * sgNodes), size (Bv (s / 4) - off s) (copy s) =
      ∑ v ∈ range sgNodes, (∑ c ∈ range 4, sgLive (4 * v + c) : ℕ) * hardy (Bv v) (grp v) + sgSlack := by
    simp only [size_copy, sum_add_distrib]
    --> ⊢ ∑ x ∈ range (4 * sgNodes), ↑(sgLive x) * hardy (Bv (x / 4)) (grp (x / 4)) + ∑ x ∈ range (4 * sgNodes), ↑(sgLive x) * ‖grp (x / 4) fun x => 1‖ * ‖cx (sgEll x 1)‖ * ‖cx (sgEll x 2)‖ / √(768 * √(sgDet (x / 4)) ^ 5) = …
    refine congrArg₂ _ ?_ (sum_congr rfl fun s l => ?_)
    --> ⊢ ∑ x ∈ range (4 * sgNodes), ↑(sgLive x) * hardy (Bv (x / 4)) (grp (x / 4)) = ∑ v ∈ range sgNodes, ↑(∑ c ∈ range 4, sgLive (4 * v + c)) * hardy (Bv v) (grp v)
    · simp +contextual only [flat, Nat.cast_sum, sum_mul, copy_div]
    --> s : ℕ;  l : s ∈ range (4 * sgNodes)
    --> ⊢ ↑(sgLive s) * ‖grp (s / 4) fun x => 1‖ * ‖cx (sgEll s 1)‖ * ‖cx (sgEll s 2)‖ / √(768 * √(sgDet (s / 4)) ^ 5) = ↑(sgLive s) * sgAbs (sgLeak (s / 4) 0) (sgLeak (s / 4) 1) * sgAbs (sgEll s 1 0) (sgEll s 1 1) * sgAbs (sgEll s 2 0) (sgEll s 2 1) / √(768 * √(sgDet (s / 4)) ^ 5)
    · rw [grp_one h]; /-> ⊢ ↑(sgLive s) * ‖cx (sgLeak (s / 4))‖ * ‖cx (sgEll s 1)‖ * ‖cx (sgEll s 2)‖ / √(768 * √(sgDet (s / 4)) ^ 5) = … -/ rfl
  generalize ∑ s ∈ range (4 * sgNodes), size _ _ = E at e
  --> E : ℝ
  --> e : E = ∑ v ∈ range sgNodes, ↑(∑ c ∈ range 4, sgLive (4 * v + c)) * hardy (Bv v) (grp v) + sgSlack
  --> ⊢ 42 * E ^ 2 ≤ ∑ v ∈ range sgNodes, sgA v * (gram (Bv v) (grp v)).re + 65536 * sgSlack ^ 2
  have k : 84 * E * (E - sgSlack) ≤ ∑ v ∈ range sgNodes, sgA v * (gram (Bv v) (grp v)).re + (42 * E) ^ 2 * sgDual := by
    rw [sub_eq_of_eq_add e, sgDual, mul_sum, mul_sum, ← sum_add_distrib]
    --> ⊢ ∑ i ∈ range sgNodes, 84 * E * (↑(∑ c ∈ range 4, sgLive (4 * i + c)) * hardy (Bv i) (grp i)) ≤ ∑ x ∈ range sgNodes, (sgA x * (gram (Bv x) (grp x)).re + (42 * E) ^ 2 * (↑((∑ c ∈ range 4, sgLive (4 * x + c)) ^ 2) / (96 * √(sgDet x) ^ 5 * sgA x)))
    refine sum_le_sum fun v l => ?_
    --> v : ℕ;  l : v ∈ range sgNodes
    --> ⊢ 84 * E * (↑(∑ c ∈ range 4, sgLive (4 * v + c)) * hardy (Bv v) (grp v)) ≤ sgA v * (gram (Bv v) (grp v)).re + (42 * E) ^ 2 * (↑((∑ c ∈ range 4, sgLive (4 * v + c)) ^ 2) / (96 * √(sgDet v) ^ 5 * sgA v))
    rw [mem_range] at l
    --> l : v < sgNodes
    have ⟨b, a, _⟩ := h.sg_nodes v l
    --> b : sgKind v < 2;  a : 0 < sgA v
    --> right✝ : ∀ e < sgCnt v, sgSrc v e < 4 * sgNodes ∧ sgKind (sgSrc v e / 4) + sgKind v = 1 ∧ (sgFlag v 1 = 0 ∨ sgKind v + sgSrc v e % 2 = 0)
    have m := ((trial_ok h).group _ b (4 * v) (by simpa)).1.congr (y := grp v) <| by
      --> ⊢ ∀ (f : V → ℂ), Holo f → grp v f = copy (4 * v) f
      simp [copy, sgSign, sgLive, sgParity, off, Prod.mk_zero_zero, show 4 * v % 2 = 0 ∧ 4 * v / 2 % 2 = 0 by omega]
    --> m : Meas (grp v)
    have c : 0 < 96 * √(sgDet v) ^ 5 := by have := (h.sg_inside v l).2; /-> this : 0 < sgDet v -/ positivity
    have : hardy (Bv v) (grp v) ^ 2 = _ := Real.sq_sqrt (div_nonneg (gram_nonneg m (Bv_mem h l)) c.le)
    --> this : hardy (Bv v) (grp v) ^ 2 = (gram (Bv v) (grp v)).re / (96 * √(detRe (Bv v)) ^ 5)
    rw [← (eq_div_iff c.ne').1 this, Nat.cast_pow]
    --> ⊢ … ≤ sgA v * (hardy (Bv v) (grp v) ^ 2 * (96 * √(sgDet v) ^ 5)) + (42 * E) ^ 2 * (↑(∑ c ∈ range 4, sgLive (4 * v + c)) ^ 2 / (96 * √(sgDet v) ^ 5 * sgA v))
    generalize 96 * √(sgDet v) ^ 5 = C, hardy _ _ = x, (Nat.cast _ : ℝ) = n at c ⊢
    --> C x n : ℝ;  c : 0 < C
    --> ⊢ 84 * E * (n * x) ≤ sgA v * (x ^ 2 * C) + (42 * E) ^ 2 * (n ^ 2 / (C * sgA v))
    field_simp
    --> ⊢ 84 * E * n * x * sgA v * C ≤ x ^ 2 * sgA v ^ 2 * C ^ 2 + E ^ 2 * n ^ 2 * 42 ^ 2
    linarith [sq_nonneg (sgA v * C * x - 42 * E * n)]
  linear_combination k + 42 * E ^ 2 * h.sg_dual + sq_nonneg (42 * E / 256 - 256 * sgSlack)

end G12.Sg
end
end

section -- G1.Spec
/-! The contract between the g1 packages (docs/g1.md). Change it only after telling everyone who uses the part you change. -/

noncomputable section
namespace G1
open MeasureTheory Set Base

/-- `(t, y1, y2)` is the line through `(1, t, y1, y2)`, up to swapping the legs. Only `|t| ≤ 1` is used. -/
abbrev Pt := ℝ × ℝ × ℝ

def rad (x : Pt) : ℝ := max |x.2.1| |x.2.2|
def M1 (F : Pt → ℝ) (x : Pt) : ℝ := ∫ a, F (x.1, 1 / 2 - a - x.1 - x.2.1, x.2.2) ∂pot
def M2 (F : Pt → ℝ) (x : Pt) : ℝ := ∫ b, F (x.1, x.2.1, (1 / 2 - b) * x.1 - 1 - x.2.2) ∂pot

/-- An involution, with Jacobian `rad ^ (-4)` and cocycle `log rad`. -/
def J (x : Pt) : Pt :=
  if |x.2.2| ≤ |x.2.1| then (x.2.2 / x.2.1, 1 / x.2.1, x.1 / x.2.1)
  else (x.2.1 / x.2.2, x.1 / x.2.2, 1 / x.2.2)

def cube (r : ℝ) : Set Pt := Icc (-1) 1 ×ˢ Icc (-r) r ×ˢ Icc (-r) r

/-! ## Cells -/

/-- The code `i` stands for the interval `[n 2^e, (n + 1) 2^e)`. -/
def ivN (i : ℕ) : ℤ := (i % 4096 : ℕ) - 2048
def ivE (i : ℕ) : ℤ := (i / 4096 : ℕ) - 32
def face (i s : ℕ) : ℝ := (ivN i + s) * 2 ^ ivE i
def ivSet (i : ℕ) : Set ℝ := Ico (face i 0) (face i 1)
def ivOk (i : ℕ) : Prop := -512 ≤ ivN i ∧ ivN i < 512 ∧ -11 ≤ ivE i ∧ ivE i ≤ 73

/-- A box is three interval codes of 19 bits. -/
def side (box axis : ℕ) : ℕ :=
  (if axis = 0 then box else if axis = 1 then box / 524288 else box / 274877906944) % 524288
def boxSet (box : ℕ) : Set Pt := ivSet (side box 0) ×ˢ ivSet (side box 1) ×ˢ ivSet (side box 2)

/-- Weights and multipliers are small floats. -/
def float (w : ℕ) : ℝ := (w % 256 : ℕ) * 2 ^ ((w / 256 % 1024 : ℕ) - 512 : ℤ)

/-- `⌊8 √(2k + 1)⌋ P_k(2ξ - 1)`, nearly 8 times the orthonormal Legendre polynomial on `[0, 1]`. -/
def basisCoef (k m : ℕ) : ℤ := Nat.sqrt (128 * k + 64) * (-1) ^ (k + m) * k.choose m * (k + m).choose m
def basis (i k : ℕ) (x : ℝ) : ℝ := ∑ m ∈ Finset.range (k + 1), basisCoef k m * (x / 2 ^ ivE i - ivN i) ^ m

/-- What `Cells.poly` is. Only the Arith package needs to know. `deg ≤ 20` and `|coef| < 2^63`. -/
def cellPoly (box : ℕ) (deg : ℕ → ℕ) (ex : ℤ) (coef : ℕ → ℕ → ℕ → ℤ) (x : Pt) : ℝ :=
  2 ^ ex * ∑ i ∈ Finset.range (deg 0), ∑ j ∈ Finset.range (deg 1), ∑ k ∈ Finset.range (deg 2),
    coef i j k * basis (side box 0) i x.1 * basis (side box 1) j x.2.1 * basis (side box 2) k x.2.2

/-- Functions 0, 1, 2 are the density before M1, M2, J. Functions 3, 4, 5 are the Poisson solution at the same places. -/
structure Cells where
  first : ℕ → ℕ
  box : ℕ → ℕ
  poly : ℕ → Pt → ℝ
  weight : ℕ → ℕ
  /-- `cocycle j z` is a polynomial in `z` close to `log (2^j z) - γ` on `[1/2, 1]`. -/
  cocycle : ℤ → ℝ → ℝ

/-- The twelve integrals: 0-2 and 3-5 are squared residuals, and the pairing is 6 + 7 + 8 - 9 - 10 - 11. -/
def srcOf (form : ℕ) : ℕ := [0, 1, 0, 4, 5, 3, 4, 5, 3, 3, 4, 5].getD form 0
def tgtOf (form : ℕ) : ℕ := [1, 2, 2, 3, 4, 5, 0, 1, 2, 0, 1, 2].getD form 0
def combine (form : ℕ) (w s t : ℝ) : ℝ := if form < 6 then w * (s - t) ^ 2 else s * t
def domain (form : ℕ) : Set Pt :=
  if form < 9 ∧ form % 3 = 2 then cube (2 ^ 72) \ cube (1 / 2 ^ 72) else cube (2 ^ 72)

namespace Cells
variable (C : Cells)

def ids (k : ℕ) : Finset ℕ := Finset.Ico (C.first k) (C.first (k + 1))
def glue (g : ℕ → Pt → ℝ) (k : ℕ) (x : Pt) : ℝ := ∑ c ∈ C.ids k, (boxSet (C.box c)).indicator (g c) x
def fn : ℕ → Pt → ℝ := C.glue C.poly
def wt : ℕ → Pt → ℝ := C.glue fun c _ => float (C.weight c)
def phi (x : Pt) : ℝ := C.cocycle (Int.clog 2 (rad x)) (rad x / 2 ^ Int.clog 2 (rad x))
def wall (c axis s : ℕ) : ℝ := face (side (C.box c) axis) s
def span (c axis : ℕ) : Set ℝ := Icc (C.wall c axis 0) (C.wall c axis 1)

def source (form : ℕ) (x : Pt) : ℝ :=
  if 9 ≤ form then C.fn (srcOf form) x
  else if form % 3 = 0 then M1 (C.fn (srcOf form)) x
  else if form % 3 = 1 then M2 (C.fn (srcOf form)) x
  else if form = 2 then C.fn 0 (J x) / rad x ^ 4
  else C.phi x + C.fn 3 (J x)

def integral (form : ℕ) : ℝ :=
  ∫ x in domain form, combine form (C.wt (tgtOf form) x) (C.source form x) (C.fn (tgtOf form) x)

def pairing : ℝ := C.integral 6 + C.integral 7 + C.integral 8 - C.integral 9 - C.integral 10 - C.integral 11
def mass (k : ℕ) : ℝ := ∑ c ∈ C.ids k, ∫ x in boxSet (C.box c), C.poly c x

/-- Proved by Geo. -/
def Tiles : Prop :=
  ∀ k < 6, C.glue (fun _ _ => 1) k =ᵐ[volume] (cube (2 ^ 73)).indicator fun _ => 1

/-- Proved by Arith. -/
structure Tame (γ : ℝ) : Prop where
  poly : ∀ c, Continuous (C.poly c)
  cocycle : ∀ j, Continuous (C.cocycle j)
  gamma : γ ∈ Icc 0 1
  log : ∀ j ∈ Icc (-71 : ℤ) 72, ∀ z ∈ Icc (1 / 2 : ℝ) 1, |C.cocycle j z + γ - Real.log (2 ^ j * z)| ≤ 1 / 2 ^ 96
  far : ∀ k < 6, ∀ c ∈ C.ids k, ∀ x ∈ boxSet (C.box c), 2 ^ 71 < rad x → C.poly c x = 0
  near : ∀ k ∈ [0, 2, 3, 5], ∀ c ∈ C.ids k, ∀ x ∈ boxSet (C.box c), rad x ≤ 1 / 2 ^ 72 →
    |C.poly c x| ≤ if k < 3 then 2 ^ 20 else 2 ^ 6

/-- Proved by Mix from `Tiles`, `Tame` and `∀ k < 6, ∀ c ∈ C.ids k, C.weight c = Numerics.mixWeight k (C.box c)`.
Mix may change the shape of this, since only the final assembly uses it. -/
def Bound (γ : ℝ) (K : ℕ → ℕ → ℝ) : Prop :=
  |C.mass 2 * (g1 - γ) - C.pairing| ≤ |C.mass 2| / 2 ^ 95 + ∑ k ∈ Finset.range 3, ∑ l ∈ Finset.range 3,
    K k l * √(C.integral k + 1 / 2 ^ 84) * √(C.integral (3 + l) + 1 / 2 ^ 122)

end Cells

/-! ## Pieces: regions in which an integrand is given by one formula -/

/-- The point with first coordinate `t`, with `a` on `axis` (1 or 2), and `b` on the other one. -/
def place (axis : ℕ) (t a b : ℝ) : Pt := if axis = 1 then (t, a, b) else (t, b, a)
def sgn (neg : ℕ) : ℝ := if neg = 0 then 1 else -1

/-- For every form but 2, 5, 8. Coordinates: `t = ±z`, `y` on `axis`, `x` on the other one.
The window starts in the source cell `stack 0` and ends in `stack len`. Forms 9-11 use only `stack 0`. -/
structure MPiece where
  (form axis neg v0 v1 x y0 y1 cell len : ℕ)
  stack : ℕ → ℕ

namespace MPiece
variable (p : MPiece) (C : Cells)

def decode (node : ℕ → ℕ) (a b : ℕ) : MPiece where
  form := b % 16
  cell := b / 16 % 4194304
  len := b / 67108864 % 2048
  stack i := node (b / 137438953472 + i)
  axis := a % 2 + 1
  neg := a / 2 % 2
  y0 := a / 4 % 8
  y1 := a / 32 % 8
  v0 := a / 256 % 131072
  v1 := a / 33554432 % 131072
  x := a / 4398046511104 % 524288

def vertex (v : ℕ) : ℝ := v / 122880
def centre (z : ℝ) : ℝ := if p.axis = 1 then 1 / 2 - sgn p.neg * z else sgn p.neg * z / 2 - 1
def half (z : ℝ) : ℝ := if p.axis = 1 then 2 else 2 * z

def edge (s : ℕ) (z : ℝ) : ℝ :=
  if s / 2 = 0 then C.wall p.cell p.axis (s % 2)
  else if s / 2 = 1 then p.centre z - p.half z - C.wall (p.stack 0) p.axis (s % 2)
  else if s / 2 = 2 then p.centre z + p.half z - C.wall (p.stack p.len) p.axis (s % 2)
  else C.wall (p.stack 0) p.axis (s % 2)

def plain (c : ℕ) (z x y : ℝ) : ℝ := C.poly c (place p.axis (sgn p.neg * z) y x)
def prim (c : ℕ) (z x a : ℝ) : ℝ := ∫ y in C.wall c p.axis 0..a, p.plain C c z x y

def source (z x y : ℝ) : ℝ :=
  if 9 ≤ p.form then p.plain C (p.stack 0) z x y
  else (p.prim C (p.stack p.len) z x (p.centre z + p.half z - y) - p.prim C (p.stack 0) z x (p.centre z - p.half z - y)
    + ∑ i ∈ Finset.range p.len, p.prim C (p.stack i) z x (C.wall (p.stack i) p.axis 1)) / (2 * p.half z)

def slice (z : ℝ) : ℝ := ∫ x in face p.x 0..face p.x 1, ∫ y in p.edge C p.y0 z..p.edge C p.y1 z,
  combine p.form (float (C.weight p.cell)) (p.source C z x y) (p.plain C p.cell z x y)

def value : ℝ := ∫ z in vertex p.v0..vertex p.v1, p.slice C z

def zs : Set ℝ := Icc (vertex p.v0) (vertex p.v1)

structure Covers (k c : ℕ) : Prop where
  id : c ∈ C.ids k
  t : ∀ z ∈ p.zs, sgn p.neg * z ∈ C.span c 0
  x : Icc (face p.x 0) (face p.x 1) ⊆ C.span c (3 - p.axis)

structure Inside : Prop where
  form : p.form < 12
  axis : p.axis = 1 ∨ p.axis = 2
  kind : p.axis = if 9 ≤ p.form then 1 else p.form % 3 + 1
  v : p.v0 < p.v1 ∧ p.v1 ≤ 122880
  x : ivOk p.x
  cell : p.Covers C (tgtOf p.form) p.cell
  stack : ∀ i ≤ p.len, p.Covers C (srcOf p.form) (p.stack i)
  adjacent : ∀ i < p.len, C.wall (p.stack i) p.axis 1 = C.wall (p.stack (i + 1)) p.axis 0
  order : ∀ z ∈ p.zs, p.edge C p.y0 z ≤ p.edge C p.y1 z
  y : ∀ z ∈ p.zs, ∀ y ∈ Icc (p.edge C p.y0 z) (p.edge C p.y1 z), y ∈ C.span p.cell p.axis ∧
    if 9 ≤ p.form then y ∈ C.span (p.stack 0) p.axis
    else p.centre z - p.half z - y ∈ C.span (p.stack 0) p.axis ∧ p.centre z + p.half z - y ∈ C.span (p.stack p.len) p.axis

end MPiece

/-- For forms 2, 5, 8. Coordinates: `t = x`, `scale * z` on `axis` (the larger one, `1/2 ≤ z ≤ 1`), `y` on the other one. -/
structure JPiece where
  (form axis neg oct v0 v1 x0 x1 y0 y1 cell src : ℕ)

namespace JPiece
variable (p : JPiece) (C : Cells)

def decode (a b : ℕ) : JPiece where
  form := b % 16
  cell := b / 16 % 4194304
  oct := b / 67108864 % 2048
  src := b / 137438953472
  axis := a % 2 + 1
  neg := a / 2 % 2
  y0 := a / 4 % 4
  y1 := a / 16 % 4
  x0 := a / 64 % 4
  x1 := a / 256 % 4
  v0 := a / 1024 % 16777216
  v1 := a / 17179869184 % 16777216

def vertex (v : ℕ) : ℝ := (v % 4096 : ℕ) / (v / 4096 : ℕ)
def scale : ℝ := sgn p.neg * 2 ^ (p.oct - 71 : ℤ)

/-- A face of the target cell across axis `a`, or of the source cell across axis `b`. -/
def edge (a b s : ℕ) (z : ℝ) : ℝ :=
  if s / 2 = 0 then C.wall p.cell a (s % 2) else p.scale * z * C.wall p.src b (s % 2)

def pulled (z x y : ℝ) : ℝ :=
  C.poly p.src (place p.axis (y / (p.scale * z)) (1 / (p.scale * z)) (x / (p.scale * z)))

def source (z x y : ℝ) : ℝ :=
  if p.form = 2 then p.pulled C z x y / (p.scale * z) ^ 4 else C.cocycle (p.oct - 71) z + p.pulled C z x y

def slice (z : ℝ) : ℝ :=
  ∫ x in p.edge C 0 (3 - p.axis) p.x0 z..p.edge C 0 (3 - p.axis) p.x1 z,
  ∫ y in p.edge C (3 - p.axis) 0 p.y0 z..p.edge C (3 - p.axis) 0 p.y1 z,
    combine p.form (float (C.weight p.cell)) (p.source C z x y) (C.poly p.cell (place p.axis x (p.scale * z) y))

def value : ℝ := 2 ^ (p.oct - 71 : ℤ) * ∫ z in vertex p.v0..vertex p.v1, p.slice C z

def zs : Set ℝ := Icc (vertex p.v0) (vertex p.v1)

def Between (a b s0 s1 : ℕ) : Prop := ∀ z ∈ p.zs, p.edge C a b s0 z ≤ p.edge C a b s1 z ∧
  ∀ y ∈ Icc (p.edge C a b s0 z) (p.edge C a b s1 z), y ∈ C.span p.cell a ∧ y / (p.scale * z) ∈ C.span p.src b

structure Inside : Prop where
  form : p.form < 9 ∧ p.form % 3 = 2
  axis : p.axis = 1 ∨ p.axis = 2
  oct : p.oct < 144
  v : 1 / 2 ≤ vertex p.v0 ∧ vertex p.v0 < vertex p.v1 ∧ vertex p.v1 ≤ 1
  cell : p.cell ∈ C.ids (tgtOf p.form)
  src : p.src ∈ C.ids (srcOf p.form)
  z : ∀ z ∈ p.zs, p.scale * z ∈ C.span p.cell p.axis ∧ 1 / (p.scale * z) ∈ C.span p.src p.axis
  x : p.Between C 0 (3 - p.axis) p.x0 p.x1
  y : p.Between C (3 - p.axis) 0 p.y0 p.y1

end JPiece

/-- Piece `n` is the two words `a n`, `b n`. The first `nM` are MPieces, and the next `nJ` are JPieces. -/
structure Pieces where
  (nM nJ : ℕ)
  (a b node : ℕ → ℕ)

namespace Pieces
variable (P : Pieces) (C : Cells)

def m (n : ℕ) : MPiece := .decode P.node (P.a n) (P.b n)
def j (n : ℕ) : JPiece := .decode (P.a (P.nM + n)) (P.b (P.nM + n))

/-- Arith encloses this, for one `κ` (signed floats from the data) on each side. -/
def total (κ : ℕ → ℝ) : ℝ := ∑ n ∈ Finset.range P.nM, κ (P.m n).form * (P.m n).value C
  + ∑ n ∈ Finset.range P.nJ, κ (P.j n).form * (P.j n).value C

/-- Proved by Geo, for any continuous `poly` and `cocycle`. Arith may ask for more of what Geo checks anyway. -/
structure Valid : Prop where
  tiles : C.Tiles
  total : ∀ κ, P.total C κ = ∑ i ∈ Finset.range 12, κ i * C.integral i
  m : ∀ n < P.nM, (P.m n).form < 12 ∧ (P.m n).v0 < (P.m n).v1 ∧ (P.m n).v1 ≤ 122880
  /-- So a slice has no pole if `v0 = 0`. -/
  bounded : ∀ n < P.nM, ∃ B, ∀ z ∈ Ioo (MPiece.vertex (P.m n).v0) (MPiece.vertex (P.m n).v1), |(P.m n).slice C z| ≤ B
  j : ∀ n < P.nJ, (P.j n).form ∈ [2, 5, 8] ∧ (P.j n).oct < 144 ∧
    JPiece.vertex (P.j n).v0 ∈ Icc (1 / 2) 1 ∧ JPiece.vertex (P.j n).v1 ∈ Icc (1 / 2) 1
  sides : ∀ k < 6, ∀ c ∈ C.ids k, ∀ axis, ivOk (side (C.box c) axis)
  insideM : ∀ n < P.nM, (P.m n).Inside C
  insideJ : ∀ n < P.nJ, (P.j n).Inside C

end Pieces
end G1
end
end

section -- G1.Geo.Prism
/-! Integrals over regions `v0 < z < v1, x0 z < x < x1 z, y0 z < y < y1 z`, and functions on a tiling. -/

noncomputable section
namespace G1.Geo
open MeasureTheory Set

structure HasInt (F : Pt → ℝ) (I : ℝ) : Prop where
  int : Integrable F
  eq : ∫ w, F w = I

namespace HasInt
variable {F G : Pt → ℝ} {I : ℝ}

theorem congr (h : HasInt F I) (e : ∀ᵐ w, F w = G w) : HasInt G I :=
  ⟨h.int.congr e, (integral_congr_ae e).symm.trans h.eq⟩

theorem sum {s : Finset ℕ} {F : ℕ → Pt → ℝ} {I : ℕ → ℝ} (h : ∀ n ∈ s, HasInt (F n) (I n)) :
    HasInt (fun w => ∑ n ∈ s, F n w) (∑ n ∈ s, I n) :=
  ⟨integrable_finsetSum s fun n hn => (h n hn).int,
    (integral_finsetSum s fun n hn => (h n hn).int).trans (Finset.sum_congr rfl fun n hn => (h n hn).eq)⟩

theorem comp (h : HasInt F I) {φ : Pt → Pt} {c : ℝ} (hc : 0 ≤ c)
    (hφ : MeasurePreserving φ volume (ENNReal.ofReal c • volume)) : HasInt (fun w => F (φ w)) (c * I) := by
  have i := h.int.smul_measure (ENNReal.ofReal_ne_top (r := c))
  --> i : Integrable F (ENNReal.ofReal c • volume)
  refine ⟨hφ.integrable_comp_of_integrable i, ?_⟩
  --> ⊢ ∫ (w : Pt), F (φ w) = c * I
  rw [← integral_map hφ.aemeasurable (hφ.map_eq ▸ i.1), hφ.map_eq, integral_smul_measure, h.eq,
    ENNReal.toReal_ofReal hc, smul_eq_mul]

theorem comp_one (h : HasInt F I) {φ : Pt → Pt} (hφ : MeasurePreserving φ) : HasInt (fun w => F (φ w)) I := by
  simpa using h.comp zero_le_one (φ := φ) (by simpa using hφ)

theorem scale (h : HasInt F I) {c : ℝ} (hc : c ≠ 0) : HasInt (fun w => F (c⁻¹ * w.1, w.2)) (|c| * I) := by
  have := MeasurePreserving.prod ⟨measurable_const_mul c⁻¹, Real.map_volume_mul_left (inv_ne_zero hc)⟩
    (.id (volume : Measure (ℝ × ℝ)))
  --> this : MeasurePreserving (Prod.map (fun x => c⁻¹ * x) id) (volume.prod volume) ((ENNReal.ofReal |c⁻¹⁻¹| • volume).prod volume)
  rw [inv_inv, Measure.prod_smul_left] at this
  --> this : MeasurePreserving (Prod.map (fun x => c⁻¹ * x) id) (volume.prod volume) (ENNReal.ofReal |c| • volume.prod volume)
  exact h.comp (abs_nonneg c) this

theorem swap (h : HasInt F I) : HasInt (fun w => F (w.2.1, w.1, w.2.2)) I :=
  have a := measurePreserving_prodAssoc (volume : Measure ℝ) (volume : Measure ℝ) (volume : Measure ℝ)
  h.comp_one (a.comp ((Measure.measurePreserving_swap.prod (.id _)).comp a.symm))

theorem place (h : HasInt F I) (axis : ℕ) : HasInt (fun w => F (place axis w.1 w.2.1 w.2.2)) I := by
  unfold G1.place
  --> ⊢ HasInt (fun w => F (if axis = 1 then (w.1, w.2.1, w.2.2) else (w.1, w.2.2, w.2.1))) I
  split_ifs
  --> h✝ : axis = 1  ⊢ HasInt (fun w => F (w.1, w.2.1, w.2.2)) I
  · exact h
  --> h✝ : ¬axis = 1  ⊢ HasInt (fun w => F (w.1, w.2.2, w.2.1)) I
  · exact h.comp_one ((MeasurePreserving.id _).prod Measure.measurePreserving_swap)

end HasInt

theorem ae_ne0 (c : ℝ) : ∀ᵐ w : Pt, w.1 ≠ c := Measure.quasiMeasurePreserving_fst.ae (Measure.ae_ne _ c)

theorem ae_ne1 (f : ℝ → ℝ) (hf : Continuous f := by fun_prop) : ∀ᵐ w : Pt, w.2.1 ≠ f w.1 :=
  (Measure.ae_prod_iff_ae_ae (isOpen_ne_fun (by fun_prop) (by fun_prop)).measurableSet).2
    (.of_forall fun z => Measure.quasiMeasurePreserving_fst.ae (Measure.ae_ne _ (f z)))

theorem ae_ne2 (f : ℝ × ℝ → ℝ) (hf : Continuous f := by fun_prop) : ∀ᵐ w : Pt, w.2.2 ≠ f (w.1, w.2.1) :=
  (Measure.ae_prod_iff_ae_ae (isOpen_ne_fun (by fun_prop) (by fun_prop)).measurableSet).2 <| .of_forall fun z =>
    (Measure.ae_prod_iff_ae_ae (isOpen_ne_fun (by fun_prop) (by fun_prop)).measurableSet).2 <| .of_forall fun x =>
      Measure.ae_ne _ (f (z, x))

def jump (a x : ℝ) : ℝ := if a ≤ x then 1 else 0
def ind (a b x : ℝ) : ℝ := jump a x - jump b x

theorem ind_Ico {a b : ℝ} (h : a ≤ b) (x : ℝ) : ind a b x = if x ∈ Ico a b then 1 else 0 := by
  unfold ind jump
  --> ⊢ ((if a ≤ x then 1 else 0) - if b ≤ x then 1 else 0) = if x ∈ Ico a b then 1 else 0
  by_cases hb : b ≤ x
  --> hb : b ≤ x
  · simp [hb, h.trans hb]
  --> hb : ¬b ≤ x
  · simp [hb, not_le.1 hb]

theorem ind_Ioo {a b x : ℝ} (h : a ≤ b) (hx : x ≠ a) : ind a b x = if x ∈ Ioo a b then 1 else 0 := by
  simp only [ind_Ico h, mem_Ico, mem_Ioo, hx.symm.le_iff_lt]

theorem ind_abs {r x : ℝ} (h : 0 ≤ r) (hx : x ≠ r) : ind (-r) r x = if |x| ≤ r then 1 else 0 := by
  simp only [ind_Ico (neg_le_self h), mem_Ico, abs_le, hx.le_iff_lt]

theorem integral_ite {a b : ℝ} (h : a ≤ b) {f g : ℝ → ℝ} (h1 : ∀ x ∈ Ioo a b, f x = g x)
    (h0 : ∀ x ∉ Ioo a b, f x = 0) : ∫ x, f x = ∫ x in a..b, g x := by
  rw [intervalIntegral.integral_of_le h, integral_Ioc_eq_integral_Ioo,
    ← setIntegral_eq_integral_of_forall_compl_eq_zero h0]
  --> ⊢ ∫ (x : ℝ) in Ioo a b, f x = ∫ (t : ℝ) in Ioo a b, g t ∂volume
  exact setIntegral_congr_fun measurableSet_Ioo h1

theorem abs_integral_le {a b c d B : ℝ} (h : a ≤ b) (hc : c ≤ a) (hd : b ≤ d) {f : ℝ → ℝ}
    (hf : ∀ x ∈ Ioo a b, |f x| ≤ B) : |∫ x in a..b, f x| ≤ |B| * (d - c) := by
  rw [intervalIntegral.integral_of_le h, integral_Ioc_eq_integral_Ioo]
  --> ⊢ |∫ (t : ℝ) in Ioo a b, f t ∂volume| ≤ |B| * (d - c)
  refine (norm_setIntegral_le_of_norm_le_const (f := f) measure_Ioo_lt_top
    fun x hx => (hf x hx).trans (le_abs_self B)).trans ?_
  --> ⊢ |B| * volume.real (Ioo a b) ≤ |B| * (d - c)
  rw [Real.volume_real_Ioo_of_le h]
  --> ⊢ |B| * (b - a) ≤ |B| * (d - c)
  gcongr

structure Prism where
  (v0 v1 : ℝ)
  (x0 x1 y0 y1 : ℝ → ℝ)

namespace Prism
variable (R : Prism)

def chi (w : Pt) : ℝ := ind R.v0 R.v1 w.1 * ind (R.x0 w.1) (R.x1 w.1) w.2.1 * ind (R.y0 w.1) (R.y1 w.1) w.2.2
def set : Set Pt := {w | w.1 ∈ Ioo R.v0 R.v1 ∧ w.2.1 ∈ Ioo (R.x0 w.1) (R.x1 w.1) ∧ w.2.2 ∈ Ioo (R.y0 w.1) (R.y1 w.1)}
def slice (G : Pt → ℝ) (z : ℝ) : ℝ := ∫ x in R.x0 z..R.x1 z, ∫ y in R.y0 z..R.y1 z, G (z, x, y)

structure Edges (f g : ℝ → ℝ) : Prop where
  lo : Continuous f
  hi : Continuous g
  le : ∀ z ∈ Icc R.v0 R.v1, f z ≤ g z

structure Good : Prop where
  v : R.v0 ≤ R.v1
  x : R.Edges R.x0 R.x1
  y : R.Edges R.y0 R.y1

variable {R} {F G : Pt → ℝ}

theorem Edges.bounds {f g : ℝ → ℝ} (h : R.Edges f g) : ∃ c d, ∀ z ∈ Ioo R.v0 R.v1, c ≤ f z ∧ g z ≤ d := by
  obtain ⟨c, hc⟩ := (isCompact_Icc (a := R.v0) (b := R.v1)).bddBelow_image h.lo.continuousOn
  --> c : ℝ;  hc : c ∈ lowerBounds (f '' Icc R.v0 R.v1)
  obtain ⟨d, hd⟩ := (isCompact_Icc (a := R.v0) (b := R.v1)).bddAbove_image h.hi.continuousOn
  --> d : ℝ;  hd : d ∈ upperBounds (g '' Icc R.v0 R.v1)
  exact ⟨c, d, fun z hz => ⟨hc ⟨z, Ioo_subset_Icc_self hz, rfl⟩, hd ⟨z, Ioo_subset_Icc_self hz, rfl⟩⟩⟩

theorem Good.measurable (h : R.Good) : MeasurableSet R.set := by
  obtain ⟨-, ⟨_, _, -⟩, _, _, -⟩ := h
  --> lo✝¹ : Continuous R.x0;  hi✝¹ : Continuous R.x1;  lo✝ : Continuous R.y0;  hi✝ : Continuous R.y1
  simp only [set, mem_Ioo, measurableSet_setOfPred]
  --> ⊢ Measurable fun w => (R.v0 < w.1 ∧ w.1 < R.v1) ∧ (R.x0 w.1 < w.2.1 ∧ w.2.1 < R.x1 w.1) ∧ R.y0 w.1 < w.2.2 ∧ w.2.2 < R.y1 w.1
  fun_prop

theorem Good.compact (h : R.Good) : ∃ K, IsCompact K ∧ R.set ⊆ K ∧ ∀ w ∈ K, R.v0 ≤ w.1 := by
  obtain ⟨a, b, hx⟩ := h.x.bounds
  --> a b : ℝ;  hx : ∀ z ∈ Ioo R.v0 R.v1, a ≤ R.x0 z ∧ R.x1 z ≤ b
  obtain ⟨c, d, hy⟩ := h.y.bounds
  --> c d : ℝ;  hy : ∀ z ∈ Ioo R.v0 R.v1, c ≤ R.y0 z ∧ R.y1 z ≤ d
  exact ⟨Icc (R.v0, a, c) (R.v1, b, d), isCompact_Icc, fun w ⟨z, x, y⟩ =>
    ⟨⟨z.1.le, (hx _ z).1.trans x.1.le, (hy _ z).1.trans y.1.le⟩, z.2.le, x.2.le.trans (hx _ z).2, y.2.le.trans (hy _ z).2⟩,
    fun w hw => hw.1.1⟩

theorem Good.bounded (h : R.Good) {B : ℝ} (hB : ∀ w ∈ R.set, |G w| ≤ B) :
    ∃ B, ∀ z ∈ Ioo R.v0 R.v1, |R.slice G z| ≤ B := by
  obtain ⟨a, b, hx⟩ := h.x.bounds
  --> a b : ℝ;  hx : ∀ z ∈ Ioo R.v0 R.v1, a ≤ R.x0 z ∧ R.x1 z ≤ b
  obtain ⟨c, d, hy⟩ := h.y.bounds
  --> c d : ℝ;  hy : ∀ z ∈ Ioo R.v0 R.v1, c ≤ R.y0 z ∧ R.y1 z ≤ d
  exact ⟨_, fun z hz => abs_integral_le (h.x.le z (Ioo_subset_Icc_self hz)) (hx z hz).1 (hx z hz).2 fun x h1 =>
    abs_integral_le (h.y.le z (Ioo_subset_Icc_self hz)) (hy z hz).1 (hy z hz).2 fun y h2 => hB _ ⟨hz, h1, h2⟩⟩

theorem Good.hasInt (h : R.Good) (hG : IntegrableOn G R.set) (e : ∀ w ∈ R.set, F w = G w) :
    HasInt (fun w => R.chi w * F w) (∫ z in R.v0..R.v1, R.slice G z) := by
  have i : Integrable _ (volume.prod volume) := hG.integrable_indicator h.measurable
  --> i : Integrable (R.set.indicator G) (volume.prod volume)
  refine HasInt.congr ⟨i, ?_⟩ ?_
  --> ⊢ ∫ (w : Pt), R.set.indicator G w = ∫ (z : ℝ) in R.v0..R.v1, R.slice G z
  · rw [Measure.volume_eq_prod, integral_prod _ i]
    --> ⊢ ∫ (x : ℝ) (y : ℝ × ℝ), R.set.indicator G (x, y) = ∫ (z : ℝ) in R.v0..R.v1, R.slice G z
    refine (integral_congr_ae (i.prod_right_ae.mono fun z hz => integral_prod _ hz)).trans ?_
    --> ⊢ ∫ (a : ℝ), ∫ (x : ℝ), ∫ (y : ℝ), R.set.indicator G (a, x, y) ∂volume ∂volume = …
    refine integral_ite h.v (fun z hz => ?_) fun z hz => by simp only [indicator, set, mem_ofPred, hz]; /-> z : ℝ;  hz : z ∉ Ioo R.v0 R.v1  ⊢ ∫ (x : ℝ), ∫ (y : ℝ), if False ∧ x ∈ Ioo (R.x0 z) (R.x1 z) ∧ y ∈ Ioo (R.y0 z) (R.y1 z) then G (z, x, y) else 0 ∂volume ∂volume = 0 -/ simp
    --> z : ℝ;  hz : z ∈ Ioo R.v0 R.v1
    --> ⊢ ∫ (x : ℝ), ∫ (y : ℝ), R.set.indicator G (z, x, y) ∂volume ∂volume = R.slice G z
    refine integral_ite (h.x.le z (Ioo_subset_Icc_self hz)) (fun x hx => ?_)
      fun x hx => by simp only [indicator, set, mem_ofPred, hx]; /-> x : ℝ;  hx : x ∉ Ioo (R.x0 z) (R.x1 z)  ⊢ ∫ (y : ℝ), if z ∈ Ioo R.v0 R.v1 ∧ False ∧ y ∈ Ioo (R.y0 z) (R.y1 z) then G (z, x, y) else 0 ∂volume = 0 -/ simp
    --> x : ℝ;  hx : x ∈ Ioo (R.x0 z) (R.x1 z)
    --> ⊢ ∫ (y : ℝ), R.set.indicator G (z, x, y) ∂volume = ∫ (y : ℝ) in R.y0 z..R.y1 z, G (z, x, y)
    exact integral_ite (h.y.le z (Ioo_subset_Icc_self hz)) (fun y hy => if_pos ⟨hz, hx, hy⟩)
      fun y hy => if_neg fun h => hy h.2.2
  --> ⊢ ∀ᵐ (w : Pt), R.set.indicator G w = R.chi w * F w
  · filter_upwards [ae_ne0 R.v0, ae_ne1 _ h.x.lo, ae_ne2 _ h.y.lo.fst'] with w h0 h1 h2
    --> w : Pt;  h0 : w.1 ≠ R.v0;  h1 : w.2.1 ≠ R.x0 w.1;  h2 : w.2.2 ≠ R.y0 w.1
    suffices R.chi w = R.set.indicator 1 w by by_cases hw : w ∈ R.set <;> simp [this, hw, e]
    rw [chi, ind_Ioo h.v h0]
    --> ⊢ (if w.1 ∈ Ioo R.v0 R.v1 then 1 else 0) * ind (R.x0 w.1) (R.x1 w.1) w.2.1 * ind (R.y0 w.1) (R.y1 w.1) w.2.2 = R.set.indicator 1 w
    by_cases hz : w.1 ∈ Ioo R.v0 R.v1
    --> hz : w.1 ∈ Ioo R.v0 R.v1
    · simp only [ind_Ioo (h.x.le _ (Ioo_subset_Icc_self hz)) h1, ind_Ioo (h.y.le _ (Ioo_subset_Icc_self hz)) h2,
        ite_zero_mul_ite_zero, and_assoc, mul_one, indicator, set, mem_ofPred, Pi.one_apply]
    --> hz : w.1 ∉ Ioo R.v0 R.v1
    · rw [if_neg hz, zero_mul, zero_mul, indicator_of_notMem fun h => hz h.1]

end Prism

theorem inner_mem {k a b c d y : ℝ} (hk : k ≠ 0) (hy : y ∈ Ioo a b) (ha : k * a ∈ Icc c d) (hb : k * b ∈ Icc c d) :
    k * y ∈ Ico c d := by
  rcases hk.lt_or_gt with h | h
  --> h : k < 0
  · exact ⟨hb.1.trans (mul_lt_mul_of_neg_left hy.2 h).le, (mul_lt_mul_of_neg_left hy.1 h).trans_le ha.2⟩
  --> h : 0 < k
  · exact ⟨ha.1.trans (mul_lt_mul_of_pos_left hy.1 h).le, (mul_lt_mul_of_pos_left hy.2 h).trans_le hb.2⟩

theorem inner_mul {k a b c d y : ℝ} (hk : k ≠ 0) (hy : y ∈ Ioo a b) (h : ∀ y ∈ Icc a b, k * y ∈ Icc c d) :
    k * y ∈ Ico c d :=
  have l := (hy.1.trans hy.2).le
  inner_mem hk hy (h a ⟨le_rfl, l⟩) (h b ⟨l, le_rfl⟩)

theorem inner_self {a b c d y : ℝ} (hy : y ∈ Ioo a b) (h : ∀ y ∈ Icc a b, y ∈ Icc c d) : y ∈ Ico c d :=
  one_mul y ▸ inner_mul one_ne_zero hy (by simpa only [one_mul] using h)

theorem face_le (i : ℕ) : face i 0 ≤ face i 1 := by unfold face; gcongr; /-> ⊢ 0 ≤ 1 -/ simp

theorem abs_sgn (n : ℕ) : |sgn n| = 1 := by unfold sgn; /-> ⊢ |if n = 0 then 1 else -1| = 1 -/ split_ifs <;> simp
theorem sgn_ne (n : ℕ) : sgn n ≠ 0 := abs_ne_zero.1 (abs_sgn n ▸ one_ne_zero)

theorem place_mem {box axis : ℕ} (h : axis = 1 ∨ axis = 2) {t a b : ℝ} (ht : t ∈ ivSet (side box 0))
    (ha : a ∈ ivSet (side box axis)) (hb : b ∈ ivSet (side box (3 - axis))) : place axis t a b ∈ boxSet box := by
  rcases h with rfl | rfl
  --> ha : a ∈ ivSet (side box 1);  hb : b ∈ ivSet (side box (3 - 1))  ⊢ place 1 t a b ∈ boxSet box
  exacts [⟨ht, ha, hb⟩, ⟨ht, hb, ha⟩]

theorem place_place (axis : ℕ) (t a b : ℝ) :
    place axis (place axis t a b).1 (place axis t a b).2.1 (place axis t a b).2.2 = (t, a, b) := by
  unfold place; /-> ⊢ (if axis = 1 then ((if axis = 1 then (t, a, b) else (t, b, a)).1, (if axis = 1 then (t, a, b) else (t, b, a)).2.1, (if axis = 1 then (t, a, b) else (t, b, a)).2.2) else ((if axis = 1 then (t, a, b) else (t, b, a)).1, (if axis = 1 then (t, a, b) else (t, b, a)).2.2, (if axis = 1 then (t, a, b) else (t, b, a)).2.1)) = (t, a, b) -/ split_ifs <;> rfl

@[fun_prop] theorem continuous_place {X : Type} [TopologicalSpace X] (axis : ℕ) {t a b : X → ℝ}
    (ht : Continuous t) (ha : Continuous a) (hb : Continuous b) : Continuous fun x => place axis (t x) (a x) (b x) := by
  unfold place; /-> ⊢ Continuous fun x => if axis = 1 then (t x, a x, b x) else (t x, b x, a x) -/ split_ifs <;> fun_prop

theorem mem_cube {r : ℝ} {w : Pt} : w ∈ cube r ↔ |w.1| ≤ 1 ∧ |w.2.1| ≤ r ∧ |w.2.2| ≤ r := by
  simp only [abs_le]; /-> ⊢ w ∈ cube r ↔ (-1 ≤ w.1 ∧ w.1 ≤ 1) ∧ (-r ≤ w.2.1 ∧ w.2.1 ≤ r) ∧ -r ≤ w.2.2 ∧ w.2.2 ≤ r -/ rfl

theorem measurable_cube (r : ℝ) : MeasurableSet (cube r) :=
  measurableSet_Icc.prod (measurableSet_Icc.prod measurableSet_Icc)

theorem ae_cube {r : ℝ} (h : 0 ≤ r) :
    ∀ᵐ w : Pt, ind (-1) 1 w.1 * ind (-r) r w.2.1 * ind (-r) r w.2.2 = (cube r).indicator (fun _ => 1) w := by
  filter_upwards [ae_ne0 1, ae_ne1 fun _ => r, ae_ne2 fun _ => r] with w h0 h1 h2
  --> w : Pt;  h0 : w.1 ≠ 1;  h1 : w.2.1 ≠ r;  h2 : w.2.2 ≠ r
  simp only [ind_abs zero_le_one h0, ind_abs h h1, ind_abs h h2, ite_zero_mul_ite_zero, and_assoc, mul_one,
    indicator, mem_cube]

variable (C : Cells)

/-- The cells are continuous, and tile the root. -/
structure Mesh : Prop where
  poly : ∀ c, Continuous (C.poly c)
  cocycle : ∀ j, Continuous (C.cocycle j)
  tile : ∀ k < 6, ∀ w : Pt, ∑ c ∈ C.ids k, ind (C.wall c 0 0) (C.wall c 0 1) w.1 * ind (C.wall c 1 0) (C.wall c 1 1) w.2.1
    * ind (C.wall c 2 0) (C.wall c 2 1) w.2.2 = ind (-1) 1 w.1 * ind (-2 ^ 73) (2 ^ 73) w.2.1 * ind (-2 ^ 73) (2 ^ 73) w.2.2

def integrand (form : ℕ) (w : Pt) : ℝ := combine form (C.wt (tgtOf form) w) (C.source form w) (C.fn (tgtOf form) w)

theorem glue_bounded {g : ℕ → Pt → ℝ} (hg : ∀ c, Continuous (g c)) (k : ℕ) : ∃ B, ∀ w, |C.glue g k w| ≤ B := by
  have (c : ℕ) : ∃ B, ∀ w, |(boxSet (C.box c)).indicator (g c) w| ≤ B := by
    have : Bornology.IsBounded (boxSet (C.box c)) :=
      (Metric.isBounded_Ico _ _).prod ((Metric.isBounded_Ico _ _).prod (Metric.isBounded_Ico _ _))
    obtain ⟨B, hB⟩ := this.isCompact_closure.exists_bound_of_continuousOn (hg c).continuousOn
    --> B : ℝ;  hB : ∀ x ∈ closure (boxSet (C.box c)), ‖g c x‖ ≤ B
    refine ⟨|B|, fun w => ?_⟩
    --> w : Pt  ⊢ |(boxSet (C.box c)).indicator (g c) w| ≤ |B|
    unfold indicator
    --> ⊢ |if w ∈ boxSet (C.box c) then g c w else 0| ≤ |B|
    split_ifs with h
    --> h : w ∈ boxSet (C.box c)  ⊢ |g c w| ≤ |B|
    · exact (hB w (subset_closure h)).trans (le_abs_self B)
    --> h : w ∉ boxSet (C.box c)  ⊢ |0| ≤ |B|
    · simp
  choose B hB using this
  --> B : ℕ → ℝ;  hB : ∀ (c : ℕ) (w : Pt), |(boxSet (C.box c)).indicator (g c) w| ≤ B c
  exact ⟨_, fun w => (Finset.abs_sum_le_sum_abs _ _).trans (Finset.sum_le_sum fun c _ => hB c w)⟩

variable {C}

theorem integral_of {form : ℕ} {F χ : Pt → ℝ} {I : ℝ} (h : HasInt F I)
    (hχ : ∀ᵐ w, χ w = (domain form).indicator (fun _ => 1) w) (e : ∀ᵐ w, F w = χ w * integrand C form w) :
    I = C.integral form := by
  rw [Cells.integral, ← integral_indicator, (h.congr _).eq]
  --> ⊢ ∀ᵐ (w : Pt), F w = (domain form).indicator (fun x => combine form (C.wt (tgtOf form) x) (C.source form x) (C.fn (tgtOf form) x)) w
  · filter_upwards [hχ, e] with w h1 h2
    --> w : Pt;  h1 : χ w = (domain form).indicator (fun x => 1) w;  h2 : F w = χ w * integrand C form w
    simp [h1, h2, indicator, integrand]
  --> ⊢ MeasurableSet (domain form)
  · unfold domain
    --> ⊢ MeasurableSet (if form < 9 ∧ form % 3 = 2 then cube (2 ^ 72) \ cube (1 / 2 ^ 72) else cube (2 ^ 72))
    split_ifs
    --> h✝ : form < 9 ∧ form % 3 = 2  ⊢ MeasurableSet (cube (2 ^ 72) \ cube (1 / 2 ^ 72))
    exacts [(measurable_cube _).diff (measurable_cube _), measurable_cube _]

theorem Mesh.one (h : Mesh C) {k : ℕ} (hk : k < 6) (w : Pt) :
    C.glue (fun _ _ => 1) k w = ind (-1) 1 w.1 * ind (-2 ^ 73) (2 ^ 73) w.2.1 * ind (-2 ^ 73) (2 ^ 73) w.2.2 := by
  simp only [← h.tile k hk, Cells.wall, ind_Ico (face_le _), ite_zero_mul_ite_zero, and_assoc, mul_one, Cells.glue,
    indicator, boxSet, mem_prod, ivSet]

theorem Mesh.tiles (h : Mesh C) : C.Tiles := fun k hk =>
  (ae_cube (by positivity)).mono fun w => (h.one hk w).trans

theorem Mesh.glue (h : Mesh C) {k c : ℕ} (hk : k < 6) (hc : c ∈ C.ids k) {w : Pt} (hw : w ∈ boxSet (C.box c))
    (g : ℕ → Pt → ℝ) : C.glue g k w = g c w := by
  rw [Cells.glue, Finset.sum_eq_single_of_mem c hc, indicator_of_mem hw]
  --> ⊢ ∀ b ∈ C.ids k, b ≠ c → (boxSet (C.box b)).indicator (g b) w = 0
  refine fun d hd ne => indicator_of_notMem (fun hv => ?_) _
  --> d : ℕ;  hd : d ∈ C.ids k;  ne : d ≠ c;  hv : w ∈ boxSet (C.box d)  ⊢ False
  have := (Finset.add_le_sum (f := fun c => (boxSet (C.box c)).indicator (fun _ => (1 : ℝ)) w)
    (fun _ _ => indicator_apply_nonneg fun _ => zero_le_one) hd hc ne).trans (h.one hk w).le
  --> this : (boxSet (C.box d)).indicator (fun x => 1) w + (boxSet (C.box c)).indicator (fun x => 1) w ≤ ind (-1) 1 w.1 * ind (-2 ^ 73) (2 ^ 73) w.2.1 * ind (-2 ^ 73) (2 ^ 73) w.2.2
  rw [indicator_of_mem hw, indicator_of_mem hv, ind_Ico (by norm_num), ind_Ico (by norm_num), ind_Ico (by norm_num),
    ite_zero_mul_ite_zero, ite_zero_mul_ite_zero] at this
  --> this : 1 + 1 ≤ if (w.1 ∈ Ico (-1) 1 ∧ w.2.1 ∈ Ico (-2 ^ 73) (2 ^ 73)) ∧ w.2.2 ∈ Ico (-2 ^ 73) (2 ^ 73) then 1 * 1 * 1 else 0
  split_ifs at this <;> norm_num at this

theorem forms_lt : ∀ form < 12, tgtOf form < 6 ∧ srcOf form < 6 := by decide

end G1.Geo
end
end

section -- G1.Geo.Piece
/-! The value of a piece is the integral of its form over it, so pieces that tile the charts add up to the whole integral. -/

noncomputable section
namespace G1.Geo
open MeasureTheory Set Base
variable {C : Cells}

theorem combine_congr {form : ℕ} {a b c d e f : ℝ} (h1 : a = d) (h2 : b = e) (h3 : c = f) :
    combine form a b c = combine form d e f := by rw [h1, h2, h3]

section M
variable {p : MPiece}

def prismM (C : Cells) (p : MPiece) : Prism :=
  ⟨MPiece.vertex p.v0, MPiece.vertex p.v1, fun _ => face p.x 0, fun _ => face p.x 1, p.edge C p.y0, p.edge C p.y1⟩

def formulaM (C : Cells) (p : MPiece) (w : Pt) : ℝ :=
  combine p.form (float (C.weight p.cell)) (p.source C w.1 w.2.1 w.2.2) (p.plain C p.cell w.1 w.2.1 w.2.2)

@[fun_prop] theorem continuous_centre : Continuous p.centre := by unfold MPiece.centre; /-> ⊢ Continuous fun z => if p.axis = 1 then 1 / 2 - sgn p.neg * z else sgn p.neg * z / 2 - 1 -/ split_ifs <;> fun_prop
@[fun_prop] theorem continuous_half : Continuous p.half := by unfold MPiece.half; /-> ⊢ Continuous fun z => if p.axis = 1 then 2 else 2 * z -/ split_ifs <;> fun_prop

theorem goodM (h : p.Inside C) : (prismM C p).Good :=
  have e (s : ℕ) : Continuous (p.edge C s) := by unfold MPiece.edge; /-> ⊢ Continuous fun z => if s / 2 = 0 then C.wall p.cell p.axis (s % 2) else if s / 2 = 1 then p.centre z - p.half z - C.wall (p.stack 0) p.axis (s % 2) else if s / 2 = 2 then p.centre z + p.half z - C.wall (p.stack p.len) p.axis (s % 2) else C.wall (p.stack 0) p.axis (s % 2) -/ split_ifs <;> fun_prop
  ⟨div_le_div_of_nonneg_right (Nat.cast_le.2 h.v.1.le) (by norm_num),
    ⟨continuous_const, continuous_const, fun _ _ => face_le _⟩, e _, e _, h.order⟩

theorem window (g : ℝ → ℝ) (c : ℝ) {t : ℝ} (ht : t ≠ 0) :
    ∫ a, g (c - t * a) ∂pot = (∫ s in c - 2 * |t|..c + 2 * |t|, g s) / (2 * (2 * |t|)) := by
  rw [integral_pot, intervalIntegral.integral_comp_sub_mul _ ht, smul_eq_mul, smul_eq_mul]
  --> ⊢ 4⁻¹ * (t⁻¹ * ∫ (x : ℝ) in c - t * 2..c - t * -2, g x) = …
  rcases abs_choice t with h | h
  --> h : |t| = t
  · rw [h]; /-> ⊢ … = (∫ (s : ℝ) in c - 2 * t..c + 2 * t, g s) / (2 * (2 * t)) -/ ring_nf
  --> h : |t| = -t
  · rw [h, intervalIntegral.integral_symm]; /-> ⊢ 4⁻¹ * (t⁻¹ * -∫ (x : ℝ) in c - t * -2..c - t * 2, g x) = (∫ (s : ℝ) in c - 2 * -t..c + 2 * -t, g s) / (2 * (2 * -t)) -/ ring_nf

theorem source_window (h : p.Inside C) (h9 : ¬9 ≤ p.form) {z : ℝ} (hz : 0 < z) (x y : ℝ) :
    C.source p.form (place p.axis (sgn p.neg * z) y x) = (∫ s in p.centre z - p.half z - y..p.centre z + p.half z - y,
      C.fn (srcOf p.form) (place p.axis (sgn p.neg * z) s x)) / (2 * p.half z) := by
  have k := h.kind.trans (if_neg h9)
  --> k : p.axis = p.form % 3 + 1
  have w := @window (fun s => C.fn (srcOf p.form) (place p.axis (sgn p.neg * z) s x)) (p.centre z - y)
  --> w : ∀ {t : ℝ}, t ≠ 0 → ∫ (a : ℝ), C.fn (srcOf p.form) (place p.axis (sgn p.neg * z) (p.centre z - y - t * a) x) ∂pot = (∫ (s : ℝ) in p.centre z - y - 2 * |t|..p.centre z - y + 2 * |t|, C.fn (srcOf p.form) (place p.axis (sgn p.neg * z) s x)) / (2 * (2 * |t|))
  rw [Cells.source, if_neg h9, sub_right_comm, add_sub_right_comm, MPiece.half]
  rcases h.axis with a | a
  --> a : p.axis = 1  ⊢ (long)
  · have w := w one_ne_zero
    --> w : ∫ (a : ℝ), C.fn (srcOf p.form) (place p.axis (sgn p.neg * z) (p.centre z - y - 1 * a) x) ∂pot = (∫ (s : ℝ) in p.centre z - y - 2 * |1|..p.centre z - y + 2 * |1|, …) / (2 * (2 * |1|))
    --> ⊢ (long)
    rw [abs_one, mul_one] at w
    --> w : … = (∫ (s : ℝ) in p.centre z - y - 2..p.centre z - y + 2, …) / (2 * 2)  ⊢ (long)
    rw [if_pos (by omega), if_pos a, ← w]
    --> ⊢ M1 (C.fn (srcOf p.form)) (place p.axis (sgn p.neg * z) y x) = ∫ (a : ℝ), C.fn (srcOf p.form) (place p.axis (sgn p.neg * z) (p.centre z - y - 1 * a) x) ∂pot
    simp only [M1, place, MPiece.centre, if_pos a]
    --> ⊢ ∫ (a : ℝ), C.fn (srcOf p.form) (sgn p.neg * z, 1 / 2 - a - sgn p.neg * z - y, x) ∂pot = ∫ (a : ℝ), C.fn (srcOf p.form) (sgn p.neg * z, 1 / 2 - sgn p.neg * z - y - 1 * a, x) ∂pot
    congr! 5; /-> ⊢ 1 / 2 - x✝ - sgn p.neg * z - y = 1 / 2 - sgn p.neg * z - y - 1 * x✝ -/ ring
  --> a : p.axis = 2  ⊢ (long)
  · have w := w (mul_ne_zero (sgn_ne p.neg) hz.ne')
    --> w : ∫ (a : ℝ), C.fn (srcOf p.form) (place p.axis (sgn p.neg * z) (p.centre z - y - sgn p.neg * z * a) x) ∂pot = (∫ (s : ℝ) in p.centre z - y - 2 * |sgn p.neg * z|..p.centre z - y + 2 * |sgn p.neg * z|, …) / (2 * (2 * |sgn p.neg * z|))
    --> ⊢ (long)
    have a1 : p.axis ≠ 1 := by omega
    rw [abs_mul, abs_sgn, one_mul, abs_of_pos hz] at w
    --> w : … = (∫ (s : ℝ) in p.centre z - y - 2 * z..p.centre z - y + 2 * z, …) / (2 * (2 * z))  ⊢ (long)
    rw [if_neg (by omega), if_pos (by omega), if_neg a1, ← w]
    --> ⊢ M2 (C.fn (srcOf p.form)) (place p.axis (sgn p.neg * z) y x) = ∫ (a : ℝ), C.fn (srcOf p.form) (place p.axis (sgn p.neg * z) (p.centre z - y - sgn p.neg * z * a) x) ∂pot
    simp only [M2, place, MPiece.centre, if_neg a1]
    --> ⊢ ∫ (b : ℝ), C.fn (srcOf p.form) (sgn p.neg * z, x, (1 / 2 - b) * (sgn p.neg * z) - 1 - y) ∂pot = ∫ (a : ℝ), C.fn (srcOf p.form) (sgn p.neg * z, x, sgn p.neg * z / 2 - 1 - y - sgn p.neg * z * a) ∂pot
    congr! 5; /-> ⊢ (1 / 2 - x✝) * (sgn p.neg * z) - 1 - y = sgn p.neg * z / 2 - 1 - y - sgn p.neg * z * x✝ -/ ring

theorem stack_integral {g : ℝ → ℝ} {f : ℕ → ℝ → ℝ} {l r : ℕ → ℝ} {n : ℕ} (hf : ∀ i, Continuous (f i))
    (le : ∀ i, l i ≤ r i) (adj : ∀ i < n, r i = l (i + 1)) (e : ∀ i ≤ n, ∀ s ∈ Ico (l i) (r i), g s = f i s)
    {a b : ℝ} (ha : a ∈ Icc (l 0) (r 0)) (hb : b ∈ Icc (l n) (r n)) :
    ∫ s in a..b, g s = (∫ s in l n..b, f n s) - (∫ s in l 0..a, f 0 s) + ∑ i ∈ Finset.range n, ∫ s in l i..r i, f i s := by
  have one (i) (hi : i ≤ n) (a) (ha : a ∈ Icc (l i) (r i)) :
      IntervalIntegrable g volume (l i) a ∧ ∫ s in l i..a, g s = ∫ s in l i..a, f i s := by
    have : g =ᵐ[volume.restrict (uIoc (l i) a)] f i := by
      rw [uIoc_of_le ha.1, ← restrict_Ico_eq_restrict_Ioc]
      --> ⊢ g =ᵐ[volume.restrict (Ico (l i) a)] f i
      exact ae_restrict_of_forall_mem measurableSet_Ico fun s hs => e i hi s ⟨hs.1, hs.2.trans_le ha.2⟩
    exact ⟨((hf i).intervalIntegrable _ _).congr_ae this.symm, intervalIntegral.integral_congr_ae_restrict this⟩
  have full (i) (hi : i < n) := one i hi.le _ ⟨le i, le_rfl⟩
  --> full : ∀ i < n, IntervalIntegrable g volume (l i) (r i) ∧ ∫ (s : ℝ) in l i..r i, g s = ∫ (s : ℝ) in l i..r i, f i s
  have int (i) (hi : i < n) : IntervalIntegrable g volume (l i) (l (i + 1)) := adj i hi ▸ (full i hi).1
  have mid := IntervalIntegrable.trans_iterate int
  --> mid : IntervalIntegrable g volume (l 0) (l n)
  obtain ⟨a1, a2⟩ := one 0 n.zero_le a ha
  --> a1 : IntervalIntegrable g volume (l 0) a;  a2 : ∫ (s : ℝ) in l 0..a, g s = ∫ (s : ℝ) in l 0..a, f 0 s
  obtain ⟨b1, b2⟩ := one n le_rfl b hb
  --> b1 : IntervalIntegrable g volume (l n) b;  b2 : ∫ (s : ℝ) in l n..b, g s = ∫ (s : ℝ) in l n..b, f n s
  rw [← intervalIntegral.integral_interval_sub_left (mid.trans b1) a1, ← intervalIntegral.integral_add_adjacent_intervals mid b1,
    a2, b2, ← intervalIntegral.sum_integral_adjacent_intervals int, add_sub_assoc, add_comm]
  --> ⊢ … + ∑ k ∈ Finset.range n, ∫ (x : ℝ) in l k..l (k + 1), g x = ((∫ (s : ℝ) in l n..b, f n s) - ∫ (s : ℝ) in l 0..a, f 0 s) + …
  congr! 2 with i hi
  --> i : ℕ;  hi : i ∈ Finset.range n  ⊢ ∫ (x : ℝ) in l i..l (i + 1), g x = ∫ (s : ℝ) in l i..r i, f i s
  rw [Finset.mem_range] at hi
  --> hi : i < n
  rw [← adj i hi, (full i hi).2]

theorem formulaM_eq (m : Mesh C) (h : p.Inside C) (w : Pt) (hw : w ∈ (prismM C p).set) :
    integrand C p.form (place p.axis (sgn p.neg * w.1) w.2.2 w.2.1) = formulaM C p w := by
  obtain ⟨z, x, y⟩ := w
  --> z x y : ℝ;  hw : (z, x, y) ∈ (prismM C p).set
  --> ⊢ integrand C p.form (place p.axis (sgn p.neg * (z, x, y).1) (z, x, y).2.2 (z, x, y).2.1) = formulaM C p (z, x, y)
  obtain ⟨hz, hx, hy⟩ := hw
  --> hz : (z, x, y).1 ∈ Ioo (prismM C p).v0 (prismM C p).v1
  --> hx : (z, x, y).2.1 ∈ Ioo ((prismM C p).x0 (z, x, y).1) ((prismM C p).x1 (z, x, y).1)
  --> hy : (z, x, y).2.2 ∈ Ioo ((prismM C p).y0 (z, x, y).1) ((prismM C p).y1 (z, x, y).1)
  obtain ⟨k1, k2⟩ := forms_lt _ h.form
  --> k1 : tgtOf p.form < 6;  k2 : srcOf p.form < 6
  have val {k c s} (hk : k < 6) (hc : p.Covers C k c) (hs : s ∈ ivSet (side (C.box c) p.axis)) :=
    m.glue hk hc.id (w := place p.axis (sgn p.neg * z) s x)
      (place_mem h.axis (inner_mul (sgn_ne _) hz hc.t) hs (inner_self hx hc.x))
  --> val : ∀ {k c : ℕ} {s : ℝ}, k < 6 → p.Covers C k c → s ∈ ivSet (side (C.box c) p.axis) → ∀ (g : ℕ → Pt → ℝ), C.glue g k (place p.axis (sgn p.neg * z) s x) = g c (place p.axis (sgn p.neg * z) s x)
  have ys := h.y z (Ioo_subset_Icc_self hz)
  --> ys : ∀ y ∈ Icc (p.edge C p.y0 z) (p.edge C p.y1 z), y ∈ C.span p.cell p.axis ∧ if 9 ≤ p.form then y ∈ C.span (p.stack 0) p.axis else p.centre z - p.half z - y ∈ C.span (p.stack 0) p.axis ∧ p.centre z + p.half z - y ∈ C.span (p.stack p.len) p.axis
  have t := val k1 h.cell (inner_self hy fun y hy => (ys y hy).1)
  --> t : ∀ (g : ℕ → Pt → ℝ), C.glue g (tgtOf p.form) (place p.axis (sgn p.neg * z) (z, x, y).2.2 x) = g p.cell (place p.axis (sgn p.neg * z) (z, x, y).2.2 x)
  refine combine_congr (t _) ?_ (t _)
  --> ⊢ C.source p.form … = p.source C (z, x, y).1 (z, x, y).2.1 (z, x, y).2.2
  unfold MPiece.source
  split_ifs at ys ⊢ with h9
  --> h9 : 9 ≤ p.form
  --> ys : ∀ y ∈ Icc (p.edge C p.y0 z) (p.edge C p.y1 z), y ∈ C.span p.cell p.axis ∧ y ∈ C.span (p.stack 0) p.axis
  --> ⊢ … = p.plain C (p.stack 0) (z, x, y).1 (z, x, y).2.1 (z, x, y).2.2
  · exact (if_pos h9).trans (val k2 (h.stack 0 (Nat.zero_le _)) (inner_self hy fun y hy => (ys y hy).2) _)
  --> h9 : ¬9 ≤ p.form;  ys : ∀ y ∈ …, y ∈ C.span p.cell p.axis ∧ …
  --> ⊢ … = (p.prim C (p.stack p.len) (z, x, y).1 (z, x, y).2.1 (p.centre (z, x, y).1 + p.half (z, x, y).1 - (z, x, y).2.2) - p.prim C (p.stack 0) (z, x, y).1 (z, x, y).2.1 (p.centre (z, x, y).1 - p.half (z, x, y).1 - (z, x, y).2.2) + ∑ i ∈ Finset.range p.len, p.prim C (p.stack i) (z, x, y).1 (z, x, y).2.1 (C.wall (p.stack i) p.axis 1)) / (2 * p.half (z, x, y).1)
  · obtain ⟨-, a, b⟩ := ys y (Ioo_subset_Icc_self hy)
    --> a : p.centre z - p.half z - y ∈ C.span (p.stack 0) p.axis
    --> b : p.centre z + p.half z - y ∈ C.span (p.stack p.len) p.axis
    rw [source_window h h9 ((div_nonneg (Nat.cast_nonneg _) (by norm_num)).trans_lt hz.1)]
    congr 1
    --> ⊢ ∫ (s : ℝ) in … - (z, x, y).2.2..p.centre (z, x, y).1 + p.half (z, x, y).1 - (z, x, y).2.2, C.fn (srcOf p.form) (place p.axis (sgn p.neg * (z, x, y).1) s (z, x, y).2.1) = p.prim C (p.stack p.len) (z, x, y).1 (z, x, y).2.1 (p.centre (z, x, y).1 + p.half (z, x, y).1 - (z, x, y).2.2) - p.prim C (p.stack 0) (z, x, y).1 (z, x, y).2.1 (p.centre (z, x, y).1 - p.half (z, x, y).1 - (z, x, y).2.2) + …
    exact stack_integral (f := fun i => p.plain C (p.stack i) z x) (l := fun i => C.wall (p.stack i) p.axis 0)
      (fun i => (m.poly _).comp (by fun_prop)) (fun _ => face_le _) h.adjacent
      (fun i hi s hs => val k2 (h.stack i hi) hs _) a b

theorem formulaM_le (m : Mesh C) (h : p.Inside C) : ∃ B, ∀ w ∈ (prismM C p).set, |formulaM C p w| ≤ B := by
  obtain ⟨S, hS⟩ := glue_bounded C m.poly (srcOf p.form)
  --> S : ℝ;  hS : ∀ (w : Pt), |C.glue C.poly (srcOf p.form) w| ≤ S
  obtain ⟨T, hT⟩ := glue_bounded C m.poly (tgtOf p.form)
  --> T : ℝ;  hT : ∀ (w : Pt), |C.glue C.poly (tgtOf p.form) w| ≤ T
  obtain ⟨W, hW⟩ := glue_bounded C (g := fun c _ => float (C.weight c)) (fun _ => continuous_const) (tgtOf p.form)
  --> W : ℝ;  hW : ∀ (w : Pt), |C.glue (fun c x => float (C.weight c)) (tgtOf p.form) w| ≤ W
  have avg (f : ℝ → Pt) : |∫ a, C.fn (srcOf p.form) (f a) ∂pot| ≤ S :=
    (norm_integral_le_of_norm_le_const (G := ℝ) (.of_forall fun a => hS (f a))).trans (by simp)
  have hs (w : Pt) : |C.source p.form w| ≤ S := by
    have := h.axis
    --> this : p.axis = 1 ∨ p.axis = 2
    have k := h.kind
    --> k : p.axis = if 9 ≤ p.form then 1 else p.form % 3 + 1
    unfold Cells.source
    --> ⊢ |if 9 ≤ p.form then C.fn (srcOf p.form) w else if p.form % 3 = 0 then M1 (C.fn (srcOf p.form)) w else if p.form % 3 = 1 then M2 (C.fn (srcOf p.form)) w else if p.form = 2 then C.fn 0 (J w) / rad w ^ 4 else C.phi w + C.fn 3 (J w)| ≤ S
    split_ifs at k ⊢
    --> h✝ : 9 ≤ p.form;  k : p.axis = 1  ⊢ |C.fn (srcOf p.form) w| ≤ S
    exacts [hS w, avg _, avg _, by omega, by omega]
  refine ⟨if p.form < 6 then W * (S + T) ^ 2 else S * T, fun w hw => ?_⟩
  --> w : Pt;  hw : w ∈ (prismM C p).set
  --> ⊢ |formulaM C p w| ≤ if p.form < 6 then W * (S + T) ^ 2 else S * T
  rw [← formulaM_eq m h w hw, integrand, combine]
  --> ⊢ |if p.form < 6 then C.wt (tgtOf p.form) (place p.axis (sgn p.neg * w.1) w.2.2 w.2.1) * (C.source p.form (place p.axis (sgn p.neg * w.1) w.2.2 w.2.1) - C.fn (tgtOf p.form) (place p.axis (sgn p.neg * w.1) w.2.2 w.2.1)) ^ 2 else C.source p.form (place p.axis (sgn p.neg * w.1) w.2.2 w.2.1) * C.fn (tgtOf p.form) (place p.axis (sgn p.neg * w.1) w.2.2 w.2.1)| ≤ …
  split_ifs
  --> h✝ : p.form < 6  ⊢ |…| ≤ W * (S + T) ^ 2
  · rw [abs_mul, abs_pow]
    --> ⊢ |…| * |… - …| ^ 2 ≤ W * (S + T) ^ 2
    exact mul_le_mul (hW _) (pow_le_pow_left₀ (abs_nonneg _) ((abs_sub _ _).trans (add_le_add (hs _) (hT _))) 2)
      (sq_nonneg _) ((abs_nonneg _).trans (hW w))
  --> h✝ : ¬p.form < 6  ⊢ |…| ≤ S * T
  · exact norm_mul_le_of_le (α := ℝ) (hs _) (hT _)

theorem hasIntM (m : Mesh C) (h : p.Inside C) :
    HasInt (fun w => (prismM C p).chi w * integrand C p.form (place p.axis (sgn p.neg * w.1) w.2.2 w.2.1)) (p.value C) := by
  obtain ⟨B, hB⟩ := formulaM_le m h
  --> B : ℝ;  hB : ∀ w ∈ (prismM C p).set, |formulaM C p w| ≤ B
  obtain ⟨K, hK, sub, -⟩ := (goodM h).compact
  --> K : Set Pt;  hK : IsCompact K;  sub : (prismM C p).set ⊆ K
  refine (goodM h).hasInt (G := formulaM C p) (Measure.integrableOn_of_bounded (measure_ne_top_of_subset sub hK.measure_ne_top)
    (Measurable.aestronglyMeasurable ?_) (ae_restrict_of_forall_mem (goodM h).measurable hB)) (formulaM_eq m h)
  --> ⊢ Measurable (formulaM C p)
  have := m.poly
  --> this : ∀ (c : ℕ), Continuous (C.poly c)
  unfold formulaM combine MPiece.source MPiece.prim MPiece.plain
  split_ifs <;> fun_prop

/-- `s neg` are the pieces of one form on one side of `t = 0`. -/
theorem sumM (m : Mesh C) {p : ℕ → MPiece} {s : ℕ → Finset ℕ} {form : ℕ} (hf : ¬(form < 9 ∧ form % 3 = 2))
    (h : ∀ neg < 2, ∀ n ∈ s neg, (p n).Inside C ∧ (p n).form = form ∧ (p n).neg = neg)
    (tile : ∀ neg < 2, ∀ w, ∑ n ∈ s neg, (prismM C (p n)).chi w
      = ind 0 1 w.1 * ind (-2 ^ 72) (2 ^ 72) w.2.1 * ind (-2 ^ 72) (2 ^ 72) w.2.2) :
    ∑ neg ∈ Finset.range 2, ∑ n ∈ s neg, (p n).value C = C.integral form := by
  obtain ⟨axis, ha⟩ : ∃ a, a = if 9 ≤ form then 1 else form % 3 + 1 := ⟨_, rfl⟩
  have one (neg) (hn : neg ∈ Finset.range 2) : HasInt (fun w => ind 0 1 w.1 * ind (-2 ^ 72) (2 ^ 72) w.2.1 *
      ind (-2 ^ 72) (2 ^ 72) w.2.2 * integrand C form (place axis (sgn neg * w.1) w.2.2 w.2.1)) (∑ n ∈ s neg, (p n).value C) := by
    rw [Finset.mem_range] at hn
    --> hn : neg < 2
    simp only [← tile neg hn, Finset.sum_mul]
    --> ⊢ HasInt (fun w => ∑ i ∈ s neg, (prismM C (p i)).chi w * …) (∑ n ∈ s neg, (p n).value C)
    refine .sum fun n hs => ?_
    --> n : ℕ;  hs : n ∈ s neg  ⊢ HasInt (fun w => (prismM C (p n)).chi w * …) ((p n).value C)
    obtain ⟨i, rfl, e⟩ := h neg hn n hs
    --> i : (p n).Inside C;  e : (p n).neg = neg;  hf : ¬((p n).form < 9 ∧ (p n).form % 3 = 2)
    --> h : ∀ neg < 2, ∀ n_1 ∈ s neg, (p n_1).Inside C ∧ (p n_1).form = (p n).form ∧ (p n_1).neg = neg
    --> ha : axis = if 9 ≤ (p n).form then 1 else (p n).form % 3 + 1
    --> ⊢ HasInt (fun w => (prismM C (p n)).chi w * integrand C (p n).form …) ((p n).value C)
    rw [ha, ← i.kind, ← e]
    --> ⊢ HasInt (fun w => (prismM C (p n)).chi w * integrand C (p n).form (place (p n).axis (sgn (p n).neg * w.1) w.2.2 w.2.1)) ((p n).value C)
    exact hasIntM m i
  have := HasInt.sum fun neg hn => (((one neg hn).scale (sgn_ne neg)).place 2).place axis
  have two (t a b : ℝ) : place 2 t a b = (t, b, a) := rfl
  simp only [abs_sgn, one_mul, two, mul_inv_cancel_left₀ (sgn_ne _), place_place, ← Finset.sum_mul] at this
  --> this : HasInt (fun w => (∑ i ∈ Finset.range 2, ind 0 1 ((sgn i)⁻¹ * (place axis w.1 w.2.1 w.2.2).1)) * ind (-2 ^ 72) (2 ^ 72) (place axis w.1 w.2.1 w.2.2).2.2 * ind (-2 ^ 72) (2 ^ 72) (place axis w.1 w.2.1 w.2.2).2.1 * integrand C form (w.1, w.2.1, w.2.2)) (∑ x ∈ Finset.range 2, ∑ n ∈ s x, (p n).value C)
  refine integral_of this (by rw [domain, if_neg hf]; exact ae_cube (r := 2 ^ 72) (by positivity)) ?_
  --> ⊢ ∀ᵐ (w : Pt), (∑ i ∈ Finset.range 2, ind 0 1 ((sgn i)⁻¹ * (place axis w.1 w.2.1 w.2.2).1)) * ind (-2 ^ 72) (2 ^ 72) (place axis w.1 w.2.1 w.2.2).2.2 * ind (-2 ^ 72) (2 ^ 72) (place axis w.1 w.2.1 w.2.2).2.1 * integrand C form (w.1, w.2.1, w.2.2) = ind (-1) 1 w.1 * ind (-2 ^ 72) (2 ^ 72) w.2.1 * ind (-2 ^ 72) (2 ^ 72) w.2.2 * integrand C form w
  filter_upwards [ae_ne0 0, ae_ne0 (-1)] with w h0 h1
  --> w : Pt;  h0 : w.1 ≠ 0;  h1 : w.1 ≠ -1
  have e : ∑ neg ∈ Finset.range 2, ind 0 1 ((sgn neg)⁻¹ * w.1) = ind (-1) 1 w.1 := by
    simp [Finset.sum_range_succ, sgn, ind, jump]; /-> ⊢ ((if 0 ≤ w.1 then 1 else 0) + if w.1 ≤ 0 then 1 else 0) - ((if 1 ≤ w.1 then 1 else 0) + if 1 ≤ -w.1 then 1 else 0) = (if -1 ≤ w.1 then 1 else 0) - if 1 ≤ w.1 then 1 else 0 -/ grind
  unfold place
  --> ⊢ (∑ i ∈ Finset.range 2, ind 0 1 ((sgn i)⁻¹ * (if axis = 1 then (w.1, w.2.1, w.2.2) else (w.1, w.2.2, w.2.1)).1)) * ind (-2 ^ 72) (2 ^ 72) (if axis = 1 then (w.1, w.2.1, w.2.2) else (w.1, w.2.2, w.2.1)).2.2 * ind (-2 ^ 72) (2 ^ 72) (if axis = 1 then (w.1, w.2.1, w.2.2) else (w.1, w.2.2, w.2.1)).2.1 * … = …
  split_ifs
  --> h✝ : axis = 1
  --> ⊢ (∑ x ∈ Finset.range 2, ind 0 1 ((sgn x)⁻¹ * (w.1, w.2.1, w.2.2).1)) * ind (-2 ^ 72) (2 ^ 72) (w.1, w.2.1, w.2.2).2.2 * ind (-2 ^ 72) (2 ^ 72) (w.1, w.2.1, w.2.2).2.1 * … = …
  · rw [e, mul_right_comm (ind _ _ _)]
  --> h✝ : ¬axis = 1
  --> ⊢ (∑ x ∈ Finset.range 2, ind 0 1 ((sgn x)⁻¹ * (w.1, w.2.2, w.2.1).1)) * ind (-2 ^ 72) (2 ^ 72) (w.1, w.2.2, w.2.1).2.2 * ind (-2 ^ 72) (2 ^ 72) (w.1, w.2.2, w.2.1).2.1 * … = …
  · rw [e]

end M

section J
variable {p : JPiece}

def prismJ (C : Cells) (p : JPiece) : Prism := ⟨JPiece.vertex p.v0, JPiece.vertex p.v1,
  p.edge C 0 (3 - p.axis) p.x0, p.edge C 0 (3 - p.axis) p.x1, p.edge C (3 - p.axis) 0 p.y0, p.edge C (3 - p.axis) 0 p.y1⟩

def formulaJ (C : Cells) (p : JPiece) (w : Pt) : ℝ := combine p.form (float (C.weight p.cell)) (p.source C w.1 w.2.1 w.2.2)
  (C.poly p.cell (place p.axis w.2.1 (p.scale * w.1) w.2.2))

theorem goodJ (h : p.Inside C) : (prismJ C p).Good :=
  have e (a b s : ℕ) : Continuous (p.edge C a b s) := by unfold JPiece.edge; /-> ⊢ Continuous fun z => if s / 2 = 0 then C.wall p.cell a (s % 2) else p.scale * z * C.wall p.src b (s % 2) -/ split_ifs <;> fun_prop
  ⟨h.v.2.1.le, ⟨e _ _ _, e _ _ _, fun z hz => (h.x z hz).1⟩, e _ _ _, e _ _ _, fun z hz => (h.y z hz).1⟩

theorem scale_ne (neg : ℕ) (j : ℤ) : sgn neg * 2 ^ j ≠ 0 := mul_ne_zero (sgn_ne _) (by positivity)

theorem J_place (axis : ℕ) (t : ℝ) {a b : ℝ} (h : |b| < |a|) :
    rad (place axis t a b) = |a| ∧ J (place axis t a b) = place axis (b / a) (1 / a) (t / a) := by
  unfold place
  --> ⊢ rad (if axis = 1 then (t, a, b) else (t, b, a)) = |a| ∧ J (if axis = 1 then (t, a, b) else (t, b, a)) = if axis = 1 then (b / a, 1 / a, t / a) else (b / a, t / a, 1 / a)
  split_ifs
  --> h✝ : axis = 1  ⊢ rad (t, a, b) = |a| ∧ J (t, a, b) = (b / a, 1 / a, t / a)
  exacts [⟨max_eq_left h.le, if_pos h.le⟩, ⟨max_eq_right h.le, if_neg h.not_ge⟩]

theorem Mesh.abs_le (m : Mesh C) {k c : ℕ} (hk : k < 6) (hc : c ∈ C.ids k) {w : Pt} (hw : w ∈ boxSet (C.box c)) :
    |w.1| ≤ 1 := by
  have := m.one hk w
  --> this : C.glue (fun x x_1 => 1) k w = ind (-1) 1 w.1 * ind (-2 ^ 73) (2 ^ 73) w.2.1 * ind (-2 ^ 73) (2 ^ 73) w.2.2
  rw [m.glue hk hc hw, ind_Ico (by norm_num)] at this
  --> this : 1 = (if w.1 ∈ Ico (-1) 1 then 1 else 0) * ind (-2 ^ 73) (2 ^ 73) w.2.1 * ind (-2 ^ 73) (2 ^ 73) w.2.2
  split_ifs at this with h
  --> h : w.1 ∈ Ico (-1) 1;  this : 1 = 1 * ind (-2 ^ 73) (2 ^ 73) w.2.1 * ind (-2 ^ 73) (2 ^ 73) w.2.2
  · exact _root_.abs_le.2 ⟨h.1, h.2.le⟩
  --> h : w.1 ∉ Ico (-1) 1;  this : 1 = 0 * ind (-2 ^ 73) (2 ^ 73) w.2.1 * ind (-2 ^ 73) (2 ^ 73) w.2.2
  · simp at this

theorem formulaJ_eq (m : Mesh C) (h : p.Inside C) (w : Pt) (hw : w ∈ (prismJ C p).set) :
    integrand C p.form (place p.axis w.2.1 (p.scale * w.1) w.2.2) = formulaJ C p w := by
  obtain ⟨z, x, y⟩ := w
  --> z x y : ℝ;  hw : (z, x, y) ∈ (prismJ C p).set
  --> ⊢ integrand C p.form (place p.axis (z, x, y).2.1 (p.scale * (z, x, y).1) (z, x, y).2.2) = formulaJ C p (z, x, y)
  obtain ⟨hz, hx, hy⟩ := hw
  --> hz : (z, x, y).1 ∈ Ioo (prismJ C p).v0 (prismJ C p).v1
  --> hx : (z, x, y).2.1 ∈ Ioo ((prismJ C p).x0 (z, x, y).1) ((prismJ C p).x1 (z, x, y).1)
  --> hy : (z, x, y).2.2 ∈ Ioo ((prismJ C p).y0 (z, x, y).1) ((prismJ C p).y1 (z, x, y).1)
  have f := h.form
  --> f : p.form < 9 ∧ p.form % 3 = 2
  obtain ⟨k1, k2⟩ := forms_lt p.form (by omega)
  --> k1 : tgtOf p.form < 6;  k2 : srcOf p.form < 6
  have v0 : 0 < JPiece.vertex p.v0 := one_half_pos.trans_le h.v.1
  have z0 : 0 < z := v0.trans hz.1
  have s0 : p.scale ≠ 0 := scale_ne _ _
  have a0 := mul_ne_zero s0 z0.ne'
  --> a0 : p.scale * z ≠ 0
  have mid {a b s r y} (e : p.Between C a b s r) (hy : y ∈ Ioo (p.edge C a b s z) (p.edge C a b r z)) :
      y ∈ ivSet (side (C.box p.cell) a) ∧ y / (p.scale * z) ∈ ivSet (side (C.box p.src) b) := by
    have := (e z (Ioo_subset_Icc_self hz)).2
    --> this : ∀ y ∈ Icc (p.edge C a b s z) (p.edge C a b r z), y ∈ C.span p.cell a ∧ y / (p.scale * z) ∈ C.span p.src b
    simp only [div_eq_inv_mul] at this ⊢
    --> this : ∀ y ∈ Icc (p.edge C a b s z) (p.edge C a b r z), y ∈ C.span p.cell a ∧ (p.scale * z)⁻¹ * y ∈ C.span p.src b
    --> ⊢ y ∈ ivSet (side (C.box p.cell) a) ∧ (p.scale * z)⁻¹ * y ∈ ivSet (side (C.box p.src) b)
    exact ⟨inner_self hy fun y hy => (this y hy).1, inner_mul (inv_ne_zero a0) hy fun y hy => (this y hy).2⟩
  have inv : 1 / (p.scale * z) ∈ ivSet (side (C.box p.src) p.axis) := by
    have := h.z
    --> this : ∀ z ∈ p.zs, p.scale * z ∈ C.span p.cell p.axis ∧ 1 / (p.scale * z) ∈ C.span p.src p.axis
    simp only [one_div, mul_inv] at this ⊢
    --> this : ∀ z ∈ p.zs, p.scale * z ∈ C.span p.cell p.axis ∧ p.scale⁻¹ * z⁻¹ ∈ C.span p.src p.axis
    --> ⊢ p.scale⁻¹ * z⁻¹ ∈ ivSet (side (C.box p.src) p.axis)
    exact inner_mem (inv_ne_zero s0) ⟨inv_strictAnti₀ z0 hz.2, inv_strictAnti₀ v0 hz.1⟩
      (this _ ⟨h.v.2.1.le, le_rfl⟩).2 (this _ ⟨le_rfl, h.v.2.1.le⟩).2
  have src {y} hy := place_mem h.axis (mid (y := y) h.y hy).2 inv (mid h.x hx).2
  --> src : ∀ {y_1 : ℝ}, y_1 ∈ Ioo (p.edge C (3 - p.axis) 0 p.y0 z) (p.edge C (3 - p.axis) 0 p.y1 z) → place p.axis (y_1 / (p.scale * z)) (1 / (p.scale * z)) ((z, x, y).2.1 / (p.scale * z)) ∈ boxSet (C.box p.src)
  have sub : Ioo (p.edge C (3 - p.axis) 0 p.y0 z) (p.edge C (3 - p.axis) 0 p.y1 z) ⊆ Icc (-|p.scale * z|) |p.scale * z| := by
    intro y hy
    --> hz : (z, x, y✝).1 ∈ Ioo (prismJ C p).v0 (prismJ C p).v1
    --> hx : (z, x, y✝).2.1 ∈ Ioo ((prismJ C p).x0 (z, x, y✝).1) ((prismJ C p).x1 (z, x, y✝).1)
    --> hy✝ : (z, x, y✝).2.2 ∈ Ioo ((prismJ C p).y0 (z, x, y✝).1) ((prismJ C p).y1 (z, x, y✝).1)
    --> src : ∀ {y : ℝ}, y ∈ … → place p.axis (y / (p.scale * z)) (1 / (p.scale * z)) ((z, x, y✝).2.1 / (p.scale * z)) ∈ boxSet (C.box p.src)
    --> hy : y ∈ Ioo (p.edge C (3 - p.axis) 0 p.y0 z) (p.edge C (3 - p.axis) 0 p.y1 z)
    --> ⊢ y ∈ Icc (-|p.scale * z|) |p.scale * z|
    have := m.abs_le k2 h.src (src hy)
    --> this : |(place p.axis (y / (p.scale * z)) (1 / (p.scale * z)) ((z, x, y✝).2.1 / (p.scale * z))).1| ≤ 1
    rwa [place, apply_ite Prod.fst, ite_self, abs_div, div_le_one (abs_pos.2 a0), abs_le] at this
  obtain ⟨r, j⟩ := J_place p.axis x (abs_lt.2 (interior_Icc.subset (interior_maximal sub isOpen_Ioo hy)))
  --> r : rad (place p.axis x (p.scale * z) (z, x, y).2.2) = |p.scale * z|
  --> j : J (place p.axis x (p.scale * z) (z, x, y).2.2) = place p.axis ((z, x, y).2.2 / (p.scale * z)) (1 / (p.scale * z)) (x / (p.scale * z))
  have t := m.glue k1 h.cell (place_mem h.axis (mid h.x hx).1 (inner_mul s0 hz fun z hz => (h.z z hz).1) (mid h.y hy).1)
  --> t : ∀ (g : ℕ → Pt → ℝ), C.glue g (tgtOf p.form) (place p.axis (z, x, y).2.1 (p.scale * (z, x, y).1) (z, x, y).2.2) = g p.cell (place p.axis (z, x, y).2.1 (p.scale * (z, x, y).1) (z, x, y).2.2)
  refine combine_congr (t _) ?_ (t _)
  --> ⊢ C.source p.form … = p.source C (z, x, y).1 (z, x, y).2.1 (z, x, y).2.2
  have s : C.fn (srcOf p.form) (J (place p.axis x (p.scale * z) y)) = p.pulled C z x y := j ▸ m.glue k2 h.src (src hy) _
  rw [Cells.source, if_neg (by omega), if_neg (by omega), if_neg (by omega), JPiece.source, Cells.phi, r, ← s]
  split_ifs with h2
  --> h2 : p.form = 2
  --> ⊢ C.fn 0 (J …) / |p.scale * z| ^ 4 = C.fn (srcOf p.form) (J (place p.axis x (p.scale * z) y)) / (p.scale * (z, x, y).1) ^ 4
  · rw [h2, Even.pow_abs (by decide)]; /-> ⊢ … / (p.scale * z) ^ 4 = C.fn (srcOf 2) … / (p.scale * (z, x, y).1) ^ 4 -/ rfl
  --> h2 : ¬p.form = 2
  --> ⊢ C.cocycle (Int.clog 2 |p.scale * z|) (|p.scale * z| / 2 ^ Int.clog 2 |p.scale * z|) + C.fn 3 (J …) = C.cocycle (↑p.oct - 71) (z, x, y).1 + C.fn (srcOf p.form) (J (place p.axis x (p.scale * z) y))
  · have e : Int.clog 2 (2 ^ (p.oct - 71 : ℤ) * z) = p.oct - 71 := by
      refine le_antisymm ((Int.le_zpow_iff_clog_le one_lt_two (by positivity)).1 ?_)
        (Int.le_of_sub_one_lt ((Int.zpow_lt_iff_lt_clog one_lt_two (by positivity)).1 ?_))
      --> ⊢ 2 ^ (↑p.oct - 71) * z ≤ ↑2 ^ (↑p.oct - 71)
      · exact mul_le_of_le_one_right (by positivity) (hz.2.le.trans h.v.2.2)
      --> ⊢ ↑2 ^ (↑p.oct - 71 - 1) < 2 ^ (↑p.oct - 71) * z
      · rw [zpow_sub_one₀ (by simp), ← one_div]
        --> ⊢ ↑2 ^ (↑p.oct - 71) * (1 / ↑2) < 2 ^ (↑p.oct - 71) * z
        exact mul_lt_mul_of_pos_left (h.v.1.trans_lt hz.1) (by positivity)
    rw [show |p.scale * z| = 2 ^ (p.oct - 71 : ℤ) * z by simp [JPiece.scale, abs_sgn, z0.le], e,
      mul_div_cancel_left₀ _ (by positivity)]
    --> ⊢ C.cocycle (↑p.oct - 71) z + … = …
    obtain e | e : p.form = 5 ∨ p.form = 8 := by omega
    all_goals rw [e]; rfl

theorem hasIntJ (m : Mesh C) (h : p.Inside C) :
    HasInt (fun w => (prismJ C p).chi w * integrand C p.form (place p.axis w.2.1 (p.scale * w.1) w.2.2))
      ((2 ^ (p.oct - 71 : ℤ))⁻¹ * p.value C) := by
  obtain ⟨K, hK, sub, v⟩ := (goodJ h).compact
  --> K : Set Pt;  hK : IsCompact K;  sub : (prismJ C p).set ⊆ K;  v : ∀ w ∈ K, (prismJ C p).v0 ≤ w.1
  rw [JPiece.value, inv_mul_cancel_left₀ (by positivity)]
  --> ⊢ HasInt … (∫ (z : ℝ) in JPiece.vertex p.v0..JPiece.vertex p.v1, p.slice C z)
  refine (goodJ h).hasInt (G := formulaJ C p) ((ContinuousOn.integrableOn_compact hK ?_).mono_set sub) (formulaJ_eq m h)
  --> ⊢ ContinuousOn (formulaJ C p) K
  have h1 (w : K) : p.scale * w.1.1 ≠ 0 := mul_ne_zero (scale_ne _ _) (one_half_pos.trans_le (h.v.1.trans (v w w.2))).ne'
  have h4 (w : K) := pow_ne_zero 4 (h1 w)
  --> h4 : ∀ (w : ↑K), (p.scale * (↑w).1) ^ 4 ≠ 0
  have := m.poly
  --> this : ∀ (c : ℕ), Continuous (C.poly c)
  have := m.cocycle
  --> this : ∀ (j : ℤ), Continuous (C.cocycle j)
  rw [continuousOn_iff_continuous_domRestrict]
  --> ⊢ Continuous (K.domRestrict (formulaJ C p))
  unfold Set.domRestrict formulaJ combine JPiece.source JPiece.pulled
  split_ifs <;> fun_prop (disch := assumption)

theorem octaves (neg : ℕ) (a : ℝ) :
    ∑ oct ∈ Finset.range 144, ind (1 / 2) 1 ((sgn neg * 2 ^ (oct - 71 : ℤ))⁻¹ * a) = ind (1 / 2 ^ 72) (2 ^ 72) (sgn neg * a) := by
  have s : (sgn neg)⁻¹ = sgn neg := by unfold sgn; /-> ⊢ (if neg = 0 then 1 else -1)⁻¹ = if neg = 0 then 1 else -1 -/ split_ifs <;> simp
  convert Finset.sum_range_sub' (fun oct => jump (2 ^ (oct - 71 : ℤ) * (1 / 2)) (sgn neg * a)) 144 using 2 with oct
  --> oct : ℕ;  a✝ : oct ∈ Finset.range 144
  --> ⊢ … = jump (2 ^ (↑oct - 71) * (1 / 2)) (sgn neg * a) - jump (2 ^ (↑(oct + 1) - 71) * (1 / 2)) (sgn neg * a)
  · simp only [ind, jump, mul_inv_rev, mul_assoc, s, le_inv_mul_iff₀ (zpow_pos (zero_lt_two' ℝ) _)]
    --> ⊢ ((if 2 ^ (↑oct - 71) * (1 / 2) ≤ sgn neg * a then 1 else 0) - if 2 ^ (↑oct - 71) * 1 ≤ sgn neg * a then 1 else 0) = (if 2 ^ (↑oct - 71) * (1 / 2) ≤ sgn neg * a then 1 else 0) - if 2 ^ (↑(oct + 1) - 71) * (1 / 2) ≤ sgn neg * a then 1 else 0
    rw [Nat.cast_succ, add_sub_right_comm, zpow_add_one₀ two_ne_zero]
    --> ⊢ … = … - if 2 ^ (↑oct - 71) * 2 * (1 / 2) ≤ sgn neg * a then 1 else 0
    simp
  --> ⊢ … = jump (2 ^ (↑0 - 71) * (1 / 2)) (sgn neg * a) - jump (2 ^ (↑144 - 71) * (1 / 2)) (sgn neg * a)
  · norm_num [ind]

theorem signs {r R : ℝ} (h : 0 < r) (hR : r ≤ R) (g : ℝ → ℝ) (a : ℝ) :
    ∑ neg ∈ Finset.range 2, ind r R (sgn neg * a) * g (sgn neg * a) = ind r R |a| * g |a| := by
  have : ind r R (-|a|) = 0 := (ind_Ico hR _).trans (if_neg fun e => by linarith [e.1, abs_nonneg a])
  rcases abs_choice a with e | e <;> simp_all only [neg_neg] <;> simp [Finset.sum_range_succ, sgn, this]

theorem ae_shell {r R : ℝ} (h : r ≤ R) : ∀ᵐ w : Pt, ind (-1) 1 w.1 * (ind r R |w.2.1| * ind (-|w.2.1|) |w.2.1| w.2.2
    + ind r R |w.2.2| * ind (-|w.2.2|) |w.2.2| w.2.1) = (cube R \ cube r).indicator (fun _ => 1) w := by
  have ne {a b : ℝ} (h1 : a ≠ b) (h2 : a ≠ -b) : |a| ≠ b := fun e => (eq_or_eq_neg_of_abs_eq e).elim h1 h2
  have a1 (r : ℝ) := ((ae_ne1 fun _ => r).and (ae_ne1 fun _ => -r)).mono fun _ h => ne h.1 h.2
  --> a1 : ∀ (r : ℝ), ∀ᵐ (x : Pt), |x.2.1| ≠ r
  have a2 (f : ℝ × ℝ → ℝ) (hf : Continuous f) := ((ae_ne2 f).and (ae_ne2 fun x => -f x)).mono fun _ h => ne h.1 h.2
  --> a2 : ∀ (f : ℝ × ℝ → ℝ), Continuous f → ∀ᵐ (x : Pt), |x.2.2| ≠ f (x.1, x.2.1)
  filter_upwards [ae_ne0 1, a1 r, a1 R, a2 (fun _ => r) continuous_const, a2 (fun _ => R) continuous_const,
    a2 _ continuous_snd.abs] with w h0 h1 h2 h3 h4 h5
  --> w : Pt;  h0 : w.1 ≠ 1;  h1 : |w.2.1| ≠ r;  h2 : |w.2.1| ≠ R;  h3 : |w.2.2| ≠ r;  h4 : |w.2.2| ≠ R
  --> h5 : |w.2.2| ≠ |w.2.1|
  rw [ind_abs zero_le_one h0, ind_abs (abs_nonneg _) fun e => h5 (by rw [e, abs_abs]),
    ind_abs (abs_nonneg _) fun e => h5 (by rw [e, abs_abs])]
  --> ⊢ (if |w.1| ≤ 1 then 1 else 0) * ((ind r R |w.2.1| * if |w.2.2| ≤ |w.2.1| then 1 else 0) + ind r R |w.2.2| * if |w.2.1| ≤ |w.2.2| then 1 else 0) = …
  simp only [ind_Ico h, ite_zero_mul_ite_zero, indicator, mem_sdiff, mem_cube, mem_Ico]
  --> ⊢ (if |w.1| ≤ 1 then 1 else 0) * ((if (r ≤ |w.2.1| ∧ |w.2.1| < R) ∧ |w.2.2| ≤ |w.2.1| then 1 * 1 else 0) + if (r ≤ |w.2.2| ∧ |w.2.2| < R) ∧ |w.2.1| ≤ |w.2.2| then 1 * 1 else 0) = if (|w.1| ≤ 1 ∧ |w.2.1| ≤ R ∧ |w.2.2| ≤ R) ∧ ¬(|w.1| ≤ 1 ∧ |w.2.1| ≤ r ∧ |w.2.2| ≤ r) then 1 else 0
  generalize |w.1| = t, |w.2.1| = a, |w.2.2| = b at *
  --> t a b : ℝ;  h1 : a ≠ r;  h2 : a ≠ R;  h3 : b ≠ r;  h4 : b ≠ R;  h5 : b ≠ a
  --> ⊢ (if t ≤ 1 then 1 else 0) * ((if (r ≤ a ∧ a < R) ∧ b ≤ a then 1 * 1 else 0) + if (r ≤ b ∧ b < R) ∧ a ≤ b then 1 * 1 else 0) = if (t ≤ 1 ∧ a ≤ R ∧ b ≤ R) ∧ ¬(t ≤ 1 ∧ a ≤ r ∧ b ≤ r) then 1 else 0
  clear ne a1 a2
  grind

/-- `s (axis - 1) neg oct` are the pieces of one form in one chart. -/
theorem sumJ (m : Mesh C) {p : ℕ → JPiece} {s : ℕ → ℕ → ℕ → Finset ℕ} {form : ℕ} (hf : form < 9 ∧ form % 3 = 2)
    (h : ∀ a < 2, ∀ neg < 2, ∀ oct < 144, ∀ n ∈ s a neg oct,
      (p n).Inside C ∧ (p n).form = form ∧ (p n).axis = a + 1 ∧ (p n).neg = neg ∧ (p n).oct = oct)
    (tile : ∀ a < 2, ∀ neg < 2, ∀ oct < 144, ∀ w, ∑ n ∈ s a neg oct, (prismJ C (p n)).chi w
      = ind (1 / 2) 1 w.1 * ind (-1) 1 w.2.1 * ind (-(2 ^ (oct - 71 : ℤ) * w.1)) (2 ^ (oct - 71 : ℤ) * w.1) w.2.2) :
    ∑ a ∈ Finset.range 2, ∑ neg ∈ Finset.range 2, ∑ oct ∈ Finset.range 144, ∑ n ∈ s a neg oct, (p n).value C = C.integral form := by
  have r : (1 / 2 ^ 72 : ℝ) ≤ 2 ^ 72 := by norm_num
  suffices ∀ a ∈ Finset.range 2, HasInt (fun w => ind (1 / 2 ^ 72) (2 ^ 72) |w.2.1| * (ind (-1) 1 w.1 * ind (-|w.2.1|) |w.2.1| w.2.2
      * integrand C form (place (a + 1) w.1 w.2.1 w.2.2))) (∑ neg ∈ Finset.range 2, ∑ oct ∈ Finset.range 144, ∑ n ∈ s a neg oct, (p n).value C) by
    --> this : ∀ a ∈ Finset.range 2, HasInt (fun w => ind (1 / 2 ^ 72) (2 ^ 72) |w.2.1| * (ind (-1) 1 w.1 * ind (-|w.2.1|) |w.2.1| w.2.2 * integrand C form (place (a + 1) w.1 w.2.1 w.2.2))) (∑ neg ∈ Finset.range 2, ∑ oct ∈ Finset.range 144, ∑ n ∈ s a neg oct, (p n).value C)
    refine integral_of (.sum fun a ha => (this a ha).place (a + 1)) (by rw [domain, if_pos hf]; exact ae_shell r) (.of_forall fun w => ?_)
    --> w : Pt  ⊢ (long)
    simp only [place_place]
    simp [Finset.sum_range_succ, place]
    --> ⊢ ind (2 ^ 72)⁻¹ (2 ^ 72) |w.2.1| * (ind (-1) 1 w.1 * ind (-|w.2.1|) |w.2.1| w.2.2 * integrand C form w) + ind (2 ^ 72)⁻¹ (2 ^ 72) |w.2.2| * (ind (-1) 1 w.1 * ind (-|w.2.2|) |w.2.2| w.2.1 * integrand C form w) = ind (-1) 1 w.1 * (ind (2 ^ 72)⁻¹ (2 ^ 72) |w.2.1| * ind (-|w.2.1|) |w.2.1| w.2.2 + ind (2 ^ 72)⁻¹ (2 ^ 72) |w.2.2| * ind (-|w.2.2|) |w.2.2| w.2.1) * integrand C form w
    ring
  intro a ha
  --> a : ℕ;  ha : a ∈ Finset.range 2
  conv => enter [1, w]; rw [← signs (by positivity) r fun b => ind (-1) 1 w.1 * ind (-b) b w.2.2 * _]
  --> ⊢ HasInt (fun w => ∑ neg ∈ Finset.range 2, ind (1 / 2 ^ 72) (2 ^ 72) (sgn neg * w.2.1) * (ind (-1) 1 w.1 * ind (-(sgn neg * w.2.1)) (sgn neg * w.2.1) w.2.2 * …)) …
  refine .sum fun neg hn => ?_
  --> neg : ℕ;  hn : neg ∈ Finset.range 2
  --> ⊢ HasInt (fun w => …) (∑ oct ∈ Finset.range 144, ∑ n ∈ s a neg oct, (p n).value C)
  simp only [← octaves, Finset.sum_mul]
  --> ⊢ HasInt (fun w => ∑ i ∈ Finset.range 144, ind (1 / 2) 1 ((sgn neg * 2 ^ (↑i - 71))⁻¹ * w.2.1) * …) …
  refine .sum fun oct ho => ?_
  --> oct : ℕ;  ho : oct ∈ Finset.range 144
  --> ⊢ HasInt (fun w => ind (1 / 2) 1 ((sgn neg * 2 ^ (↑oct - 71))⁻¹ * w.2.1) * …) (∑ n ∈ s a neg oct, (p n).value C)
  rw [Finset.mem_range] at ha hn ho
  --> ha : a < 2;  hn : neg < 2;  ho : oct < 144
  have (n) (hs : n ∈ s a neg oct) : HasInt (fun w => (prismJ C (p n)).chi w * integrand C form
      (place (a + 1) w.2.1 (sgn neg * 2 ^ (oct - 71 : ℤ) * w.1) w.2.2)) ((2 ^ (oct - 71 : ℤ))⁻¹ * (p n).value C) := by
    obtain ⟨i, e⟩ := h a ha neg hn oct ho n hs
    --> i : (p n).Inside C;  e : (p n).form = form ∧ (p n).axis = a + 1 ∧ (p n).neg = neg ∧ (p n).oct = oct
    simpa only [JPiece.scale, e] using hasIntJ m i
  have := ((HasInt.sum this).scale (scale_ne neg (oct - 71))).swap
  have pos : (0 : ℝ) < 2 ^ (oct - 71 : ℤ) := by positivity
  have e (x : ℝ) : 2 ^ (oct - 71 : ℤ) * ((sgn neg * 2 ^ (oct - 71 : ℤ))⁻¹ * x) = sgn neg * x := by
    unfold sgn; /-> ⊢ 2 ^ (↑oct - 71) * (((if neg = 0 then 1 else -1) * 2 ^ (↑oct - 71))⁻¹ * x) = (if neg = 0 then 1 else -1) * x -/ split_ifs <;> simp [pos.ne']
  simp only [← Finset.sum_mul, ← Finset.mul_sum, tile a ha neg hn oct ho, e, mul_inv_cancel_left₀ (scale_ne _ _),
    abs_mul, abs_sgn, one_mul, abs_of_pos pos, mul_inv_cancel_left₀ pos.ne'] at this
  --> this : HasInt (fun w => ind (1 / 2) 1 ((sgn neg * 2 ^ (↑oct - 71))⁻¹ * w.2.1) * ind (-1) 1 w.1 * ind (-(sgn neg * w.2.1)) (sgn neg * w.2.1) w.2.2 * integrand C form (place (a + 1) w.1 w.2.1 w.2.2)) (∑ i ∈ s a neg oct, (p i).value C)
  simpa only [mul_assoc] using this

end J
end G1.Geo
end
end

section -- G1.Geo.Hash
/-! If the random hashes of some prisms add up to that of another, then so do their indicator functions. -/

noncomputable section
namespace G1.Geo
open Finset Numerics Chance MeasureTheory MvPolynomial

theorem law_root {p : ℕ} [Fact p.Prime] {P : MvPolynomial ℕ (ZMod p)} (h : P ≠ 0) {k : ℕ} (hk : P.IsHomogeneous k) :
    law.real {d | eval (fun i => (randint d i p : ZMod p)) P = 0} ≤ k / p := by
  obtain ⟨n, f, hf, Q, rfl⟩ := exists_fin_rename P
  --> n : ℕ;  f : Fin n → ℕ;  hf : Function.Injective f;  Q : MvPolynomial (Fin n) (ZMod p)
  --> h : (rename f) Q ≠ 0;  hk : ((rename f) Q).IsHomogeneous k
  --> ⊢ law.real {d | (eval fun i => ↑(randint d i p)) ((rename f) Q) = 0} ≤ ↑k / ↑p
  have Q0 : Q ≠ 0 := ne_zero_of_map h
  have sz := (NNRat.cast_le (K := ℝ)).2 (schwartz_zippel_totalDegree Q0 univ)
  --> sz : ↑(↑(#({f ∈ Fintype.piFinset fun x => univ | (eval f) Q = 0})) / ↑(#univ) ^ n) ≤ ↑(↑Q.totalDegree / ↑(#univ))
  have one (x : Fin n → ZMod p) : law.real (⋂ j, {d | randint d (f j) p = (x j).val}) = ∏ _j : Fin n, (1 / p : ℝ) := by
    rw [← prod_congr rfl fun j _ => law_randint (f j) (x j).val_lt]
    --> ⊢ law.real (⋂ j, {d | randint d (f j) p = (x j).val}) = ∏ j, law.real {d | randint d (f j) p = (x j).val}
    simp only [Measure.real, ← ENNReal.toReal_prod]
    --> ⊢ (law …).toReal = (∏ i, law {d | randint d (f i) p = (x i).val}).toReal
    congr 1
    --> ⊢ law (⋂ j, {d | randint d (f j) p = (x j).val}) = ∏ i, law {d | randint d (f i) p = (x i).val}
    exact (indep_uniform.precomp hf).meas_iInter fun j => ⟨{u : ℝ | ⌊p * u⌋₊ % p = (x j).val},
      (measurable_from_nat (f := … (left out)
  rw [((IsHomogeneous.rename_isHomogeneous_iff hf).1 hk).totalDegree Q0] at sz
  --> sz : ↑(↑(#({f ∈ Fintype.piFinset fun x => univ | (eval f) Q = 0})) / ↑(#univ) ^ n) ≤ ↑(↑k / ↑(#univ))
  grw [measureReal_mono (s₂ := ⋃ x ∈ ({x | eval x Q = 0} : Finset _), ⋂ j, {d | randint d (f j) p = (x j).val})
    (fun d hd => Set.mem_biUnion (x := fun j => (randint d (f j) p : ZMod p)) (by simpa [eval_rename, Function.comp_def] using hd)
      (by simp [randint])) (measure_ne_top _ _), measureReal_biUnion_finset_le]
  --> ⊢ ∑ p_1 with (eval p_1) Q = 0, law.real (⋂ j, {d | randint d (f j) p = (p_1 j).val}) ≤ ↑k / ↑p
  simpa [one, div_eq_mul_inv] using sz

structure Code where
  (key z0 z1 x0 x1 y0 y1 : ℕ)

namespace Code
variable (c : Code)

def hash (d : Draw) : ℕ := geoHash d c.key c.z0 c.z1 c.x0 c.x1 c.y0 c.y1
def prism (Z : ℕ → ℝ) (X Y : ℕ → ℝ → ℝ) : Prism := ⟨Z c.z0, Z c.z1, X c.x0, X c.x1, Y c.y0, Y c.y1⟩
def poly : MvPolynomial ℕ ℤ := (X (3 * (2048 * c.z0 + c.key)) - X (3 * (2048 * c.z1 + c.key)))
  * (X (3 * c.x0 + 1) - X (3 * c.x1 + 1)) * (X (3 * c.y0 + 2) - X (3 * c.y1 + 2))

theorem cubic : c.poly.IsHomogeneous 3 :=
  have h (i j : ℕ) := (isHomogeneous_X ℤ i).sub (isHomogeneous_X ℤ j)
  ((h _ _).mul (h _ _)).mul (h _ _)

theorem coeff_le : ∀ m, |coeff m c.poly| ≤ 8 := by
  have h {P : MvPolynomial ℕ ℤ} {B : ℤ} {i j} (h : ∀ m, |coeff m P| ≤ B) (m) : |coeff m (P * (X i - X j))| ≤ B + B := by
    have le (i) : |coeff m (P * X i)| ≤ B := by
      rw [coeff_mul_X']
      --> ⊢ |if i ∈ m.support then coeff (m - fun₀ | i => 1) P else 0| ≤ B
      split_ifs
      --> h✝ : i ∈ m.support  ⊢ |coeff (m - fun₀ | i => 1) P| ≤ B
      exacts [h _, (abs_nonneg _).trans (h m)]
    grw [mul_sub, coeff_sub, abs_sub, le i, le j]
  rw [poly, ← one_mul (X _ - X _)]
  --> ⊢ ∀ (m : ℕ →₀ ℕ), |coeff m (1 * (X (3 * (2048 * c.z0 + c.key)) - X (3 * (2048 * c.z1 + c.key))) * (X (3 * c.x0 + 1) - X (3 * c.x1 + 1)) * (X (3 * c.y0 + 2) - X (3 * c.y1 + 2)))| ≤ 8
  exact h (h (h (B := 1) fun m => by rw [coeff_one]; /-> m : ℕ →₀ ℕ  ⊢ |if 0 = m then 1 else 0| ≤ 1 -/ split_ifs <;> simp))

theorem cast_hash (d : Draw) : (c.hash d : ZMod 4294967291) = aeval (fun i => (randint d i 4294967291 : ZMod 4294967291)) c.poly := by
  have : ((4294967290 : ℕ) : ZMod 4294967291) = -1 := by decide +kernel
  simp only [hash, geoHash.spec, geoDiff.spec, ZMod.natCast_mod, Nat.cast_mul, Nat.cast_add, this, poly, map_mul, map_sub,
    aeval_X, neg_one_mul, ← sub_eq_add_neg]

end Code

theorem prime (h : Facts) : Nat.Prime 4294967291 :=
  Nat.prime_def_le_sqrt.2 ⟨by omega, fun m h2 hm dvd => by
    --> ⊢ False
    have := hm.trans_lt (Nat.sqrt_lt.2 (show _ < 65536 * 65536 by omega))
    --> this : m < 65536
    exact h.geoPrime (m - 2) (by omega) (by rw [Nat.sub_add_cancel h2, Nat.mod_eq_zero_of_dvd dvd])⟩

theorem tiling (h : Facts) {N K : ℕ} (f g : ℕ → Code) (hN : N < 100000000) (hK : K ≤ 2048)
    (hf : ∀ n < N, (f n).key < 2048) (hg : ∀ k, (g k).key = k)
    (pass : ∀ d, Passes d → (∑ n ∈ range N, (f n).hash d) % 4294967291 = (∑ k ∈ range K, (g k).hash d) % 4294967291)
    {k : ℕ} (hk : k < K) (Z : ℕ → ℝ) (X Y : ℕ → ℝ → ℝ) (w : Pt) :
    ∑ n ∈ range N with (f n).key = k, ((f n).prism Z X Y).chi w = ((g k).prism Z X Y).chi w := by
  have := Fact.mk (prime h)
  --> this : Fact (Nat.Prime 4294967291)
  have zero : map (algebraMap ℤ (ZMod 4294967291)) (∑ n ∈ range N, (f n).poly - ∑ k ∈ range K, (g k).poly) = 0 := by
    by_contra ne
    --> ne : ¬(MvPolynomial.map (algebraMap ℤ (ZMod 4294967291))) (∑ n ∈ range N, (f n).poly - ∑ k ∈ range K, (g k).poly) = 0
    --> ⊢ False
    refine h.geoTileM.not_ge (le_trans (measureReal_mono fun d hd => ?_) ((law_root ne
      (.map (.sub (.sum _ _ _ fun _ _ => Code.cubic _) (.sum _ _ _ fun _ _ => Code.cubic _)) _)).trans (by norm_num)))
    --> d : Draw;  hd : d ∈ {d | Passes d}
    --> ⊢ d ∈ {d | (eval fun i => ↑(randint d i 4294967291)) ((MvPolynomial.map (algebraMap ℤ (ZMod 4294967291))) (∑ n ∈ range N, (f n).poly - ∑ k ∈ range K, (g k).poly)) = 0}
    rw [Set.mem_ofPred, eval_map, ← aeval_def, map_sub, sub_eq_zero]
    --> ⊢ (aeval fun i => ↑(randint d i 4294967291)) (∑ n ∈ range N, (f n).poly) = (aeval fun i => ↑(randint d i 4294967291)) (∑ k ∈ range K, (g k).poly)
    simpa only [Nat.cast_sum, Code.cast_hash, map_sum] using (ZMod.natCast_eq_natCast_iff' ..).2 (pass d hd)
  have eq : ∑ n ∈ range N, (f n).poly = ∑ k ∈ range K, (g k).poly := by
    refine sub_eq_zero.1 (ext _ _ fun m => Int.eq_zero_of_abs_lt_dvd
      ((ZMod.intCast_zmod_eq_zero_iff_dvd _ 4294967291).1 ((coeff_map ..).symm.trans (congrArg (coeff m) zero))) ?_)
    --> m : ℕ →₀ ℕ  ⊢ |coeff m (∑ n ∈ range N, (f n).poly - ∑ k ∈ range K, (g k).poly)| < ↑4294967291
    have le (N) (f : ℕ → Code) : |coeff m (∑ n ∈ range N, (f n).poly)| ≤ N * 8 := by
      grw [coeff_sum, abs_sum_le_sum_abs, sum_le_card_nsmul _ _ _ fun n _ => (f n).coeff_le m, card_range, nsmul_eq_mul]
    grw [coeff_sub, abs_sub, le, le]
    --> ⊢ ↑N * 8 + ↑K * 8 < ↑4294967291
    omega
  obtain ⟨v, v0, v1, v2⟩ : ∃ v : ℕ → ℝ, (∀ j < 2048, ∀ z, v (3 * (2048 * z + j)) = if j = k then jump (Z z) w.1 else 0) ∧
      (∀ x, v (3 * x + 1) = jump (X x w.1) w.2.1) ∧ ∀ y, v (3 * y + 2) = jump (Y y w.1) w.2.2 :=
    ⟨fun i => if i % 3 = 1 then jump (X (i / 3) w.1) w.2.1 else if i % 3 = 2 then jump (Y (i / 3) w.1) w.2.2
      else if i / 3 % 2048 = k then jump (Z (i / 3 / 2048)) w.1 else 0, by simp +contextual [Nat.mul_add_div, Nat.mod_eq_of_lt, Nat.div_eq_of_lt (hk.trans_le hK)]⟩
  have val (N) (f : ℕ → Code) (hf : ∀ n < N, (f n).key < 2048) :
      ∑ n ∈ range N with (f n).key = k, ((f n).prism Z X Y).chi w = aeval v (∑ n ∈ range N, (f n).poly) := by
    rw [map_sum, sum_filter]
    --> ⊢ (∑ a ∈ range N, if (f a).key = k then ((f a).prism Z X Y).chi w else 0) = ∑ x ∈ range N, (aeval v) (f x).poly
    refine sum_congr rfl fun n hn => ?_
    --> n : ℕ;  hn : n ∈ range N
    --> ⊢ (if (f n).key = k then ((f n).prism Z X Y).chi w else 0) = (aeval v) (f n).poly
    simp only [Code.poly, map_mul, map_sub, aeval_X, v0 _ (hf n (mem_range.1 hn)), v1, v2]
    --> ⊢ … = ((if (f n).key = k then jump (Z (f n).z0) w.1 else 0) - if (f n).key = k then jump (Z (f n).z1) w.1 else 0) * (jump (X (f n).x0 w.1) w.2.1 - jump (X (f n).x1 w.1) w.2.1) * (jump (Y (f n).y0 w.1) w.2.2 - jump (Y (f n).y1 w.1) w.2.2)
    split_ifs
    --> h✝ : (f n).key = k
    --> ⊢ ((f n).prism Z X Y).chi w = (jump (Z (f n).z0) w.1 - jump (Z (f n).z1) w.1) * … * …
    · rfl
    --> h✝ : ¬(f n).key = k  ⊢ 0 = (0 - 0) * … * …
    · simp
  rw [val N f hf, eq, ← val K g fun k hk => (hg k).trans_lt (hk.trans_le hK)]
  --> ⊢ ∑ n ∈ range K with (g n).key = k, ((g n).prism Z X Y).chi w = ((g k).prism Z X Y).chi w
  simp [hg, hk]

end G1.Geo
end
end

section -- G1.Geo.Pos
/-! The integers that stand for walls and edges are ordered like them. -/

noncomputable section
namespace G1.Geo
open Set Numerics

def extra (j : ℕ) : ℕ := if j < 512 then 0 else 2 * extra (j - 256) + (j - 512)

theorem extra_small {j : ℕ} (h : j < 512) : extra j = 0 := by rw [extra, if_pos h]

theorem extra_mono {i j : ℕ} (h : i ≤ j) : extra i ≤ extra j := by
  rw [extra]
  --> ⊢ (if i < 512 then 0 else 2 * extra (i - 256) + (i - 512)) ≤ extra j
  split_ifs with hi
  --> hi : i < 512  ⊢ 0 ≤ extra j
  · exact Nat.zero_le _
  --> hi : ¬i < 512  ⊢ 2 * extra (i - 256) + (i - 512) ≤ extra j
  · grw [extra.eq_def j, if_neg fun hj => hi (h.trans_lt hj), extra_mono (Nat.sub_le_sub_right h 256), h]

theorem extra_eq {m : ℕ} (h : 256 ≤ m ∧ m ≤ 512) (j : ℕ) : extra (256 * j + m) + (256 * j + m) = m * 2 ^ j := by
  induction j with
  --> ⊢ extra (256 * 0 + m) + (256 * 0 + m) = m * 2 ^ 0
  | zero => rw [extra, extra_small (by omega)]; /-> ⊢ (if 256 * 0 + m < 512 then 0 else 2 * 0 + (256 * 0 + m - 512)) + (256 * 0 + m) = m * 2 ^ 0 -/ split_ifs <;> omega
  | succ j ih =>
    --> ih : extra (256 * j + m) + (256 * j + m) = m * 2 ^ j
    --> ⊢ extra (256 * (j + 1) + m) + (256 * (j + 1) + m) = m * 2 ^ (j + 1)
    rw [extra, if_neg (by omega), pow_succ, ← mul_assoc, ← ih, show 256 * (j + 1) + m - 256 = 256 * j + m by omega]
    --> ⊢ 2 * extra (256 * j + m) + (256 * (j + 1) + m - 512) + (256 * (j + 1) + m) = (extra (256 * j + m) + (256 * j + m)) * 2
    omega

def shift (j : ℕ) : ℝ := 32 * extra (j - 32768) - 32 * extra (32768 - j)

/-- The number whose position is `u / 120`. -/
def val (u : ℕ) : ℝ := u / 245760 - 1048576 + shift ((u + 3932160) / 7864320)

theorem val_mono {u v : ℕ} (h : u ≤ v) : val u ≤ val v := by
  unfold val shift
  --> ⊢ ↑u / 245760 - 1048576 + (32 * ↑(extra ((u + 3932160) / 7864320 - 32768)) - 32 * ↑(extra (32768 - (u + 3932160) / 7864320))) ≤ ↑v / 245760 - 1048576 + (32 * ↑(extra ((v + 3932160) / 7864320 - 32768)) - 32 * ↑(extra (32768 - (v + 3932160) / 7864320)))
  gcongr <;> apply extra_mono <;> gcongr

theorem shift_small {j : ℕ} (h : 32300 < j ∧ j < 33200) : shift j = 0 := by
  rw [shift, extra_small (by omega), extra_small (by omega), sub_self]

theorem shift_neg {i j : ℕ} (h : i + j = 65536 ∨ (32300 < i ∧ i < 33200) ∧ 32300 < j ∧ j < 33200) : shift i = -shift j := by
  rcases h with h | h
  --> h : i + j = 65536
  · rw [shift, shift, neg_sub, show i - 32768 = 32768 - j by omega, show j - 32768 = 32768 - i by omega]
  --> h : (32300 < i ∧ i < 33200) ∧ 32300 < j ∧ j < 33200
  · rw [shift_small h.1, shift_small h.2, neg_zero]

theorem val_small {u : ℕ} (h : 255000000000 < u ∧ u < 260000000000) : val u = u / 245760 - 1048576 := by
  rw [val, shift_small (by omega), add_zero]

def Exact (p : ℕ) : Prop := 16777216 ≤ p ∧ p ≤ 4278190080 ∧ (2130706432 ≤ p ∧ p ≤ 2164260864 ∨ p % 65536 = 0)

theorem Exact.reflect {p u : ℕ} (h : Exact p) (hu : 515395000000 < u ∧ u < 515397000000) :
    val (u - 120 * p) = u / 245760 - 2097152 - val (120 * p) := by
  unfold Exact at h
  --> h : 16777216 ≤ p ∧ p ≤ 4278190080 ∧ (2130706432 ≤ p ∧ p ≤ 2164260864 ∨ p % 65536 = 0)
  rw [val, val, shift_neg (j := (120 * p + 3932160) / 7864320) (by omega), Nat.cast_sub (by omega)]
  --> ⊢ (↑u - ↑(120 * p)) / 245760 - 1048576 + -shift ((120 * p + 3932160) / 7864320) = ↑u / 245760 - 2097152 - (↑(120 * p) / 245760 - 1048576 + shift ((120 * p + 3932160) / 7864320))
  ring

structure Rep (p : ℕ) (w : ℝ) : Prop where
  ok : Exact p
  eq : val (120 * p) = w

theorem Rep.neg {p : ℕ} {w : ℝ} (h : Rep (2147483648 + p) w) : Rep (2147483648 - p) (-w) := by
  have e : _ ∧ _ := h.ok
  --> e : 16777216 ≤ 2147483648 + p ∧ 2147483648 + p ≤ 4278190080 ∧ (2130706432 ≤ 2147483648 + p ∧ 2147483648 + p ≤ 2164260864 ∨ (2147483648 + p) % 65536 = 0)
  refine ⟨by unfold Exact; omega, ?_⟩
  --> ⊢ val (120 * (2147483648 - p)) = -w
  rw [show 120 * (2147483648 - p) = 515396075520 - 120 * (2147483648 + p) by omega, h.ok.reflect (by omega), h.eq]
  --> ⊢ ↑515396075520 / 245760 - 2097152 - w = -w
  norm_num

theorem rep_small (p : ℕ) (h : p < 16777216) : Rep (2147483648 + p) (p / 2048) :=
  ⟨by unfold Exact; omega, by rw [val_small (by omega)]; push_cast; /-> ⊢ 120 * (2147483648 + ↑p) / 245760 - 1048576 = ↑p / 2048 -/ ring⟩

theorem rep_big (m j : ℕ) (h : 256 ≤ m ∧ m ≤ 512) (hj : j ≤ 84) :
    Rep (2147483648 + (65536 * m + j * 16777216)) (32 * (m * 2 ^ j : ℕ)) := by
  refine ⟨by unfold Exact; omega, ?_⟩
  --> ⊢ val (120 * (2147483648 + (65536 * m + j * 16777216))) = 32 * ↑(m * 2 ^ j)
  rw [val, show (120 * (2147483648 + (65536 * m + j * 16777216)) + 3932160) / 7864320 = 256 * j + m + 32768 by omega,
    shift, Nat.add_sub_cancel, extra_small (j := _ - _) (by omega), ← extra_eq h]
  --> ⊢ ↑… / 245760 - 1048576 + (32 * ↑(extra (256 * j + m)) - 32 * ↑0) = 32 * ↑(extra (256 * j + m) + (256 * j + m))
  push_cast; /-> ⊢ 120 * (2147483648 + (65536 * ↑m + ↑j * 16777216)) / 245760 - 1048576 + (32 * ↑(extra (256 * j + m)) - 32 * 0) = 32 * (↑(extra (256 * j + m)) + (256 * ↑j + ↑m)) -/ ring

theorem rep_mag {m : ℕ} (hm : m ≤ 512) (j k : ℕ) (hj : j ≤ 84) (h : m * 2 ^ k ≤ 33554432) :
    Rep (2147483648 + geoMag j (m * 2 ^ k)) ((m * 2 ^ k : ℕ) * 2 ^ j / 2048) := by
  rw [geoMag.spec]
  --> ⊢ Rep (2147483648 + if 0 < j ∧ m * 2 ^ k < 16777216 then geoMag (j - 1) (2 * (m * 2 ^ k)) else m * 2 ^ k + j * 16777216) (↑(m * 2 ^ k) * 2 ^ j / 2048)
  split_ifs with c
  --> c : 0 < j ∧ m * 2 ^ k < 16777216
  --> ⊢ Rep (2147483648 + geoMag (j - 1) (2 * (m * 2 ^ k))) (↑(m * 2 ^ k) * 2 ^ j / 2048)
  · have e : 2 * (m * 2 ^ k) = m * 2 ^ (k + 1) := by ring
    convert e ▸ rep_mag hm (j - 1) (k + 1) (by omega) (by omega) using 2
    --> ⊢ ↑(m * 2 ^ k) * 2 ^ j = ↑(2 * (m * 2 ^ k)) * 2 ^ (j - 1)
    rw [← pow_sub_one_mul c.1.ne']; push_cast; /-> ⊢ ↑m * 2 ^ k * (2 ^ (j - 1) * 2) = 2 * (↑m * 2 ^ k) * 2 ^ (j - 1) -/ ring
  --> c : ¬(0 < j ∧ m * 2 ^ k < 16777216)
  --> ⊢ Rep (2147483648 + (m * 2 ^ k + j * 16777216)) (↑(m * 2 ^ k) * 2 ^ j / 2048)
  by_cases s : m * 2 ^ k < 16777216
  --> s : m * 2 ^ k < 16777216
  · simpa only [show j = 0 by omega, zero_mul, add_zero, pow_zero, mul_one] using rep_small _ s
  --> s : ¬m * 2 ^ k < 16777216
  obtain ⟨n, e⟩ : 2 ^ 16 ∣ m * 2 ^ k := by
    rcases le_or_gt 16 k with hk | hk
    --> hk : 16 ≤ k
    · exact (pow_dvd_pow 2 hk).mul_left m
    --> hk : k < 16
    · have := Nat.mul_le_mul hm (Nat.pow_le_pow_right two_pos (Nat.le_of_lt_succ hk))
      --> this : m * 2 ^ k ≤ 512 * 2 ^ 15
      omega
  rw [e] at h s ⊢
  --> s : ¬2 ^ 16 * n < 16777216;  h : 2 ^ 16 * n ≤ 33554432
  --> ⊢ Rep (2147483648 + (2 ^ 16 * n + j * 16777216)) (↑(2 ^ 16 * n) * 2 ^ j / 2048)
  convert rep_big n j (by omega) hj using 1 <;> push_cast <;> ring

theorem rep_pos {e n : ℕ} (hn : 1536 ≤ n ∧ n ≤ 2560) (he : 21 ≤ e ∧ e < 106) :
    Rep (geoPos (e - 21) n) ((n - 2048) * 2 ^ e / 2 ^ 32) := by
  have r (m) (hm : m ≤ 512) := rep_mag hm (e - 21) 0 (by omega) (by omega)
  --> r : ∀ m ≤ 512, Rep (2147483648 + geoMag (e - 21) (m * 2 ^ 0)) (↑(m * 2 ^ 0) * 2 ^ (e - 21) / 2048)
  simp only [pow_zero, mul_one, pow_sub₀ (2 : ℝ) two_ne_zero he.1] at r
  --> r : ∀ m ≤ 512, Rep (2147483648 + geoMag (e - 21) m) (↑m * (2 ^ e * (2 ^ 21)⁻¹) / 2048)
  rw [geoPos.spec]
  --> ⊢ Rep (if n < 2048 then 2147483648 - geoMag (e - 21) (2048 - n) else 2147483648 + geoMag (e - 21) (n - 2048)) ((↑n - 2048) * 2 ^ e / 2 ^ 32)
  split_ifs with h
  --> h : n < 2048  ⊢ Rep (2147483648 - geoMag (e - 21) (2048 - n)) ((↑n - 2048) * 2 ^ e / 2 ^ 32)
  · convert (r (2048 - n) (by omega)).neg using 1
    --> ⊢ (↑n - 2048) * 2 ^ e / 2 ^ 32 = -(↑(2048 - n) * (2 ^ e * (2 ^ 21)⁻¹) / 2048)
    push_cast [h.le]; /-> ⊢ (↑n - 2048) * 2 ^ e / 2 ^ 32 = -((2048 - ↑n) * (2 ^ e * (2 ^ 21)⁻¹) / 2048) -/ ring
  --> h : ¬n < 2048  ⊢ Rep (2147483648 + geoMag (e - 21) (n - 2048)) ((↑n - 2048) * 2 ^ e / 2 ^ 32)
  · convert r (n - 2048) (by omega) using 1
    --> ⊢ (↑n - 2048) * 2 ^ e / 2 ^ 32 = ↑(n - 2048) * (2 ^ e * (2 ^ 21)⁻¹) / 2048
    push_cast [not_lt.1 h]; /-> ⊢ (↑n - 2048) * 2 ^ e / 2 ^ 32 = (↑n - 2048) * (2 ^ e * (2 ^ 21)⁻¹) / 2048 -/ ring

theorem face_eq (i s : ℕ) : face i s = ((i % 4096 + s : ℕ) - 2048) * 2 ^ (i / 4096) / 2 ^ 32 := by
  rw [face, ivN, ivE, zpow_sub₀ two_ne_zero, zpow_natCast, zpow_ofNat]
  --> ⊢ (↑(↑(i % 4096) - 2048) + ↑s) * (2 ^ (i / 4096) / 2 ^ 32) = (↑(i % 4096 + s) - 2048) * 2 ^ (i / 4096) / 2 ^ 32
  generalize i % 4096 = n
  --> n : ℕ
  --> ⊢ (↑(↑n - 2048) + ↑s) * (2 ^ (i / 4096) / 2 ^ 32) = (↑(n + s) - 2048) * 2 ^ (i / 4096) / 2 ^ 32
  push_cast; /-> ⊢ (↑n - 2048 + ↑s) * (2 ^ (i / 4096) / 2 ^ 32) = (↑n + ↑s - 2048) * 2 ^ (i / 4096) / 2 ^ 32 -/ ring

/-- The word `t` is the span of the interval `i`. -/
structure Span (t i : ℕ) : Prop where
  ok : ivOk i
  lo : Rep (geoLo t) (face i 0)
  hi : Rep (geoHi t) (face i 1)

theorem span_of {i : ℕ} (h : 0 < geoSpan i) : Span (geoSpan i) i := by
  simp only [geoSpan.spec] at h ⊢
  --> h : 0 < if 1536 ≤ i % 4096 ∧ i % 4096 < 2560 ∧ 21 ≤ i / 4096 ∧ i / 4096 < 106 then geoPair (geoPos (i / 4096 - 21) (i % 4096)) (geoPos (i / 4096 - 21) (i % 4096 + 1)) else 0
  --> ⊢ Span (if 1536 ≤ i % 4096 ∧ i % 4096 < 2560 ∧ 21 ≤ i / 4096 ∧ i / 4096 < 106 then geoPair (geoPos (i / 4096 - 21) (i % 4096)) (geoPos (i / 4096 - 21) (i % 4096 + 1)) else 0) i
  split_ifs at h ⊢ with c
  --> c : 1536 ≤ i % 4096 ∧ i % 4096 < 2560 ∧ 21 ≤ i / 4096 ∧ i / 4096 < 106
  --> h : 0 < geoPair (geoPos (i / 4096 - 21) (i % 4096)) (geoPos (i / 4096 - 21) (i % 4096 + 1))
  --> ⊢ Span (geoPair (geoPos (i / 4096 - 21) (i % 4096)) (geoPos (i / 4096 - 21) (i % 4096 + 1))) i
  · have r (s) (hs : s ≤ 1) := face_eq i s ▸ rep_pos (n := i % 4096 + s) (by omega) c.2.2
    --> r : ∀ s ≤ 1, Rep (geoPos (i / 4096 - 21) (i % 4096 + s)) (face i s)
    have e (q) : geoLo (geoPair (geoPos (i / 4096 - 21) (i % 4096)) q) = geoPos (i / 4096 - 21) (i % 4096) ∧
        geoHi (geoPair (geoPos (i / 4096 - 21) (i % 4096)) q) = q := by
      have : geoPos _ (i % 4096) ≤ _ := (r 0 zero_le_one).ok.2.1
      --> this : geoPos (i / 4096 - 21) (i % 4096) ≤ 4278190080
      rw [geoLo.spec, geoHi.spec, geoPair.spec]; /-> ⊢ (geoPos (i / 4096 - 21) (i % 4096) + 4294967296 * q) % 4294967296 = geoPos (i / 4096 - 21) (i % 4096) ∧ (geoPos (i / 4096 - 21) (i % 4096) + 4294967296 * q) / 4294967296 = q -/ omega
    exact ⟨by unfold ivOk ivN ivE; omega, by rw [(e _).1]; exact r 0 zero_le_one, by rw [(e _).2]; /-> ⊢ Rep (geoPos (i / 4096 - 21) (i % 4096 + 1)) (face i 1) -/ exact r 1 le_rfl⟩
  --> c : ¬(1536 ≤ i % 4096 ∧ i % 4096 < 2560 ∧ 21 ≤ i / 4096 ∧ i / 4096 < 106);  h : 0 < 0  ⊢ Span 0 i
  · cases h

theorem Span.face {t i : ℕ} (h : Span t i) (s : ℕ) : Rep (geoFace t (s % 2)) (face i (s % 2)) := by
  rw [geoFace.spec]
  --> ⊢ Rep (if s % 2 = 0 then geoLo t else geoHi t) (G1.face i (s % 2))
  rcases s.mod_two_eq_zero_or_one with e | e <;> rw [e]
  --> e : s % 2 = 0  ⊢ Rep (if 0 = 0 then geoLo t else geoHi t) (G1.face i 0)
  exacts [h.lo, h.hi]

theorem Rep.le {p q : ℕ} {v w : ℝ} (hp : Rep p v) (hq : Rep q w) (h : p ≤ q) : v ≤ w :=
  hp.eq ▸ hq.eq ▸ val_mono (Nat.mul_le_mul_left 120 h)

theorem val_pair {p a b : ℕ} {v w : ℝ} (h : Rep (2147483648 + p) v) (e : a = 120 * (2147483648 - p) ∧ b = 120 * (2147483648 + p) ∧ w = v) :
    val a = -w ∧ val b = w := by
  rw [e.1, e.2.1, e.2.2]
  --> ⊢ val (120 * (2147483648 - p)) = -v ∧ val (120 * (2147483648 + p)) = v
  exact ⟨h.neg.eq, h.eq⟩

theorem val_one : val 257697792000 = -1 ∧ val 257698283520 = 1 := val_pair (rep_small 2048 (by omega)) (by norm_num)
theorem val_72 : val 136902082560 = -2 ^ 72 ∧ val 378493992960 = 2 ^ 72 := val_pair (rep_big 256 59 (by omega) (by omega)) (by norm_num)
theorem val_73 : val 134888816640 = -2 ^ 73 ∧ val 380507258880 = 2 ^ 73 := val_pair (rep_big 256 60 (by omega) (by omega)) (by norm_num)

def Affine (f : ℝ → ℝ) : Prop := ∃ a b, ∀ z, f z = a + b * z

theorem affine_of {f : ℝ → ℝ} (h : ∀ z, f z = f 0 + (f 1 - f 0) * z) : Affine f := ⟨_, _, h⟩

theorem Affine.le {f g : ℝ → ℝ} (hf : Affine f) (hg : Affine g) {u v z : ℝ} (hz : z ∈ Icc u v)
    (hu : f u ≤ g u) (hv : f v ≤ g v) : f z ≤ g z := by
  obtain ⟨a, b, hf⟩ := hf
  --> a b : ℝ;  hf : ∀ (z : ℝ), f z = a + b * z
  obtain ⟨c, d, hg⟩ := hg
  --> c d : ℝ;  hg : ∀ (z : ℝ), g z = c + d * z
  rw [hf, hg] at hu hv ⊢
  --> hv : a + b * v ≤ c + d * v;  hu : a + b * u ≤ c + d * u  ⊢ a + b * z ≤ c + d * z
  rcases le_total b d with h | h
  --> h : b ≤ d
  · linarith [mul_add_mul_le_mul_add_mul h hz.1]
  --> h : d ≤ b
  · linarith [mul_add_mul_le_mul_add_mul h hz.2]

theorem of_ite {P : Prop} [Decidable P] (h : (if P then 1 else 0 : ℕ) = 1) : P :=
  by_contra fun n => absurd ((if_neg n).symm.trans h) zero_ne_one

/-! Edges of M pieces -/

theorem end_eq {a v s : ℕ} (hv : v ≤ 122880) (hs : s = 0 ∨ s = 1) {p : MPiece} (ha : p.axis = a % 2 + 1) (hn : p.neg = a / 2 % 2) :
    (515395000000 < geoEnd a s v ∧ geoEnd a s v < 515397000000) ∧
    geoEnd a s v / 245760 - 2097152 = p.centre (MPiece.vertex v) + (2 * s - 1) * p.half (MPiece.vertex v) := by
  obtain ⟨t, e, le, ht⟩ : ∃ t : ℕ, (if a / 2 % 2 = 0 then 122880 + v else 122880 - v) = t ∧ t ≤ 245760 ∧ t = 122880 + sgn p.neg * v := by
    refine ⟨_, rfl, by split_ifs <;> omega, ?_⟩
    --> ⊢ ↑(if a / 2 % 2 = 0 then 122880 + v else 122880 - v) = 122880 + sgn p.neg * ↑v
    rw [hn, sgn]; /-> ⊢ ↑(if a / 2 % 2 = 0 then 122880 + v else 122880 - v) = 122880 + (if a / 2 % 2 = 0 then 1 else -1) * ↑v -/ split_ifs <;> push_cast [hv] <;> ring
  simp only [geoEnd.spec, e, MPiece.centre, MPiece.half, MPiece.vertex, ha, Nat.add_eq_right]
  split_ifs
  --> h✝ : a % 2 = 0
  --> ⊢ (515395000000 < 515395952640 + 983040 * s - 2 * t ∧ 515395952640 + 983040 * s - 2 * t < 515397000000) ∧ ↑(515395952640 + 983040 * s - 2 * t) / 245760 - 2097152 = 1 / 2 - sgn p.neg * (↑v / 122880) + (2 * ↑s - 1) * 2
  · exact ⟨by omega, by rw [Nat.cast_sub (by omega)]; push_cast [ht]; /-> ⊢ (515395952640 + 983040 * ↑s - 2 * (122880 + sgn p.neg * ↑v)) / 245760 - 2097152 = … -/ ring⟩
  --> h✝ : ¬a % 2 = 0
  --> ⊢ (515395000000 < 515395706880 + t + 8 * s * v - 4 * v ∧ 515395706880 + t + 8 * s * v - 4 * v < 515397000000) ∧ ↑(515395706880 + t + 8 * s * v - 4 * v) / 245760 - 2097152 = sgn p.neg * (↑v / 122880) / 2 - 1 + (2 * ↑s - 1) * (2 * (↑v / 122880))
  · exact ⟨by rcases hs with rfl | rfl <;> omega, by rw [Nat.cast_sub (by omega)]; push_cast [ht]; /-> ⊢ (515395706880 + (122880 + sgn p.neg * ↑v) + 8 * ↑s * ↑v - 4 * ↑v) / 245760 - 2097152 = … -/ ring⟩

structure Spans (C : Cells) (p : MPiece) (a t x y : ℕ) : Prop where
  axis : p.axis = a % 2 + 1
  neg : p.neg = a / 2 % 2
  t : Span t (side (C.box p.cell) p.axis)
  x : Span x (side (C.box (p.stack 0)) p.axis)
  y : Span y (side (C.box (p.stack p.len)) p.axis)

variable {C : Cells} {p : MPiece} {a t x y : ℕ}

theorem Spans.edge (h : Spans C p a t x y) {v : ℕ} (hv : v ≤ 122880) (s : ℕ) :
    val (geoEdge a t x y s v) = p.edge C s (MPiece.vertex v) := by
  have e0 := end_eq hv (.inl rfl) h.axis h.neg
  --> e0 : (515395000000 < geoEnd a 0 v ∧ geoEnd a 0 v < 515397000000) ∧ ↑(geoEnd a 0 v) / 245760 - 2097152 = p.centre (MPiece.vertex v) + (2 * ↑0 - 1) * p.half (MPiece.vertex v)
  have e1 := end_eq hv (.inr rfl) h.axis h.neg
  --> e1 : (515395000000 < geoEnd a 1 v ∧ geoEnd a 1 v < 515397000000) ∧ ↑(geoEnd a 1 v) / 245760 - 2097152 = p.centre (MPiece.vertex v) + (2 * ↑1 - 1) * p.half (MPiece.vertex v)
  rw [geoEdge.spec, MPiece.edge]
  split_ifs
  --> h✝ : s / 2 = 0  ⊢ val (120 * geoFace t (s % 2)) = C.wall p.cell p.axis (s % 2)
  · exact (h.t.face s).eq
  --> h✝¹ : ¬s / 2 = 0;  h✝ : s / 2 = 1
  --> ⊢ val (geoEnd a 0 v - 120 * geoFace x (s % 2)) = p.centre (MPiece.vertex v) - p.half (MPiece.vertex v) - C.wall (p.stack 0) p.axis (s % 2)
  · rw [(h.x.face s).ok.reflect e0.1, e0.2, (h.x.face s).eq, Cells.wall]; push_cast; /-> ⊢ p.centre (MPiece.vertex v) + (2 * 0 - 1) * p.half (MPiece.vertex v) - face (side (C.box (p.stack 0)) p.axis) (s % 2) = … - face (side (C.box (p.stack 0)) p.axis) (s % 2) -/ ring
  --> h✝² : ¬s / 2 = 0;  h✝¹ : ¬s / 2 = 1;  h✝ : s / 2 = 2
  --> ⊢ val (geoEnd a 1 v - 120 * geoFace y (s % 2)) = p.centre (MPiece.vertex v) + p.half (MPiece.vertex v) - C.wall (p.stack p.len) p.axis (s % 2)
  · rw [(h.y.face s).ok.reflect e1.1, e1.2, (h.y.face s).eq, Cells.wall]; push_cast; /-> ⊢ p.centre (MPiece.vertex v) + (2 * 1 - 1) * p.half (MPiece.vertex v) - face (side (C.box (p.stack p.len)) p.axis) (s % 2) = … - face (side (C.box (p.stack p.len)) p.axis) (s % 2) -/ ring
  --> h✝² : ¬s / 2 = 0;  h✝¹ : ¬s / 2 = 1;  h✝ : ¬s / 2 = 2
  --> ⊢ val (120 * geoFace x (s % 2)) = C.wall (p.stack 0) p.axis (s % 2)
  · exact (h.x.face s).eq

theorem affineM (C : Cells) (p : MPiece) (s : ℕ) : Affine (p.edge C s) := by
  obtain ⟨a, b, h1⟩ : Affine p.centre := affine_of fun z => by unfold MPiece.centre; /-> z : ℝ  ⊢ (if p.axis = 1 then 1 / 2 - sgn p.neg * z else sgn p.neg * z / 2 - 1) = (if p.axis = 1 then 1 / 2 - sgn p.neg * 0 else sgn p.neg * 0 / 2 - 1) + ((if p.axis = 1 then 1 / 2 - sgn p.neg * 1 else sgn p.neg * 1 / 2 - 1) - if p.axis = 1 then 1 / 2 - sgn p.neg * 0 else sgn p.neg * 0 / 2 - 1) * z -/ split_ifs <;> ring
  obtain ⟨c, d, h2⟩ : Affine p.half := affine_of fun z => by unfold MPiece.half; /-> z : ℝ  ⊢ (if p.axis = 1 then 2 else 2 * z) = (if p.axis = 1 then 2 else 2 * 0) + ((if p.axis = 1 then 2 else 2 * 1) - if p.axis = 1 then 2 else 2 * 0) * z -/ split_ifs <;> ring
  exact affine_of fun z => by simp only [MPiece.edge, h1, h2]; /-> z : ℝ  ⊢ (long) -/ split_ifs <;> ring

/-- An edge is determined by its integer at vertex 1. -/
def lineM (u : ℕ) (z : ℝ) : ℝ := val ((u + 60) / 120 * 120) * (1 - 122880 * z) + 122880 * z * val u

theorem Spans.line (h : Spans C p a t x y) (s : ℕ) : lineM (geoEdge a t x y s 1) = p.edge C s := by
  have e0 (n : ℕ) : (120 * n + 60) / 120 * 120 = 120 * n := by omega
  have e1 {s} (hs : s < 2) (n : ℕ) : (geoEnd a s 1 - 120 * n + 60) / 120 * 120 = geoEnd a s 0 - 120 * n := by
    have : (geoEnd a s 1 + 60) / 120 * 120 = geoEnd a s 0 := by
      simp only [geoEnd.spec]
      --> ⊢ ((if a % 2 = 0 then 515395952640 + 983040 * s - 2 * if a / 2 % 2 = 0 then 122880 + 1 else 122880 - 1 else (515395706880 + if a / 2 % 2 = 0 then 122880 + 1 else 122880 - 1) + 8 * s * 1 - 4 * 1) + 60) / 120 * 120 = if a % 2 = 0 then 515395952640 + 983040 * s - 2 * if a / 2 % 2 = 0 then 122880 + 0 else 122880 - 0 else (515395706880 + if a / 2 % 2 = 0 then 122880 + 0 else 122880 - 0) + 8 * s * 0 - 4 * 0
      split_ifs <;> revert s <;> decide
    omega
  have e : (geoEdge a t x y s 1 + 60) / 120 * 120 = geoEdge a t x y s 0 := by
    simp only [geoEdge.spec]
    --> ⊢ ((if s / 2 = 0 then 120 * geoFace t (s % 2) else if s / 2 = 1 then geoEnd a 0 1 - 120 * geoFace x (s % 2) else if s / 2 = 2 then geoEnd a 1 1 - 120 * geoFace y (s % 2) else 120 * geoFace x (s % 2)) + 60) / 120 * 120 = if s / 2 = 0 then 120 * geoFace t (s % 2) else if s / 2 = 1 then geoEnd a 0 0 - 120 * geoFace x (s % 2) else if s / 2 = 2 then geoEnd a 1 0 - 120 * geoFace y (s % 2) else 120 * geoFace x (s % 2)
    split_ifs
    --> h✝ : s / 2 = 0  ⊢ (120 * geoFace t (s % 2) + 60) / 120 * 120 = 120 * geoFace t (s % 2)
    exacts [e0 _, e1 two_pos _, e1 one_lt_two _, e0 _]
  obtain ⟨c, d, l⟩ := affineM C p s
  --> c d : ℝ;  l : ∀ (z : ℝ), p.edge C s z = c + d * z
  ext z
  --> z : ℝ  ⊢ lineM (geoEdge a t x y s 1) z = p.edge C s z
  simp only [lineM, e, h.edge (v := 0) (by omega), h.edge (v := 1) (by omega), l, MPiece.vertex]
  --> ⊢ (c + d * (↑0 / 122880)) * (1 - 122880 * z) + 122880 * z * (c + d * (↑1 / 122880)) = c + d * z
  push_cast; /-> ⊢ (c + d * (0 / 122880)) * (1 - 122880 * z) + 122880 * z * (c + d * (1 / 122880)) = c + d * z -/ ring

/-! Edges of J pieces -/

def edgeJ (neg oct c d s : ℕ) (z : ℝ) : ℝ :=
  if s / 2 = 0 then face c (s % 2) else sgn neg * 2 ^ (oct - 71 : ℤ) * z * face d (s % 2)

def codeJ (neg oct v c d : ℕ) : ℕ → ℕ := geoLine neg (v / 4096 * 2 ^ min (c / 4096 + 71 - (d / 4096 + oct)) 24)
  (v % 4096 * 2 ^ min (d / 4096 + oct - (c / 4096 + 71)) 24) c d

theorem clamp_le {k l : ℤ} (hl : |l| < 2 ^ 24) {i : ℕ} (h : k * 2 ^ min i 24 ≤ l) : k * 2 ^ i ≤ l := by
  rcases le_total i 24 with hi | hi
  --> hi : i ≤ 24
  · rwa [min_eq_left hi] at h
  --> hi : 24 ≤ i
  · rw [min_eq_right hi] at h
    --> h : k * 2 ^ 24 ≤ l
    exact (mul_le_mul_of_nonpos_left (pow_le_pow_right₀ one_le_two hi) (by have := lt_of_abs_lt hl; omega)).trans h

theorem clamp {k l : ℤ} (hk : |k| < 2 ^ 24) (hl : |l| < 2 ^ 24) {i j : ℕ} (e : i = j ∨ i = 0 ∨ j = 0)
    (h : k * 2 ^ min i 24 ≤ l * 2 ^ min j 24) : k * 2 ^ i ≤ l * 2 ^ j := by
  rcases e with rfl | rfl | rfl
  --> h : k * 2 ^ min i 24 ≤ l * 2 ^ min i 24  ⊢ k * 2 ^ i ≤ l * 2 ^ i
  · simpa using h
  --> h : k * 2 ^ min 0 24 ≤ l * 2 ^ min j 24  ⊢ k * 2 ^ 0 ≤ l * 2 ^ j
  · simpa using clamp_le (k := -l) (i := j) ((abs_neg k).trans_lt hk) (by simpa using h)
  --> h : k * 2 ^ min i 24 ≤ l * 2 ^ min 0 24  ⊢ k * 2 ^ i ≤ l * 2 ^ 0
  · simpa using clamp_le (k := k) (i := i) hl (by simpa using h)

theorem term_eq {n q : ℕ} (hn : n ≤ 4096) (hq : q ≤ 4096) (i : ℕ) : |(n - 2048 : ℤ) * q| < 2 ^ 24 ∧
    (1125899906842624 + n * (q * 2 ^ min i 24) - 2048 * (q * 2 ^ min i 24) : ℕ) = 1125899906842624 + (n - 2048 : ℤ) * q * 2 ^ min i 24 := by
  have := Nat.mul_le_mul hq (Nat.pow_le_pow_right two_pos (min_le_right i 24))
  --> this : q * 2 ^ min i 24 ≤ 4096 * 2 ^ 24
  constructor
  --> ⊢ |(↑n - 2048) * ↑q| < 2 ^ 24
  · grw [abs_mul, Nat.abs_cast, hq, show |(n - 2048 : ℤ)| ≤ 2048 from abs_le.2 (by omega)]
    --> ⊢ 2048 * ↑4096 < 2 ^ 24
    norm_num
  --> ⊢ ↑(1125899906842624 + n * (q * 2 ^ min i 24) - 2048 * (q * 2 ^ min i 24)) = 1125899906842624 + (↑n - 2048) * ↑q * 2 ^ min i 24
  · rw [Nat.cast_sub (by omega)]; push_cast; /-> ⊢ 1125899906842624 + ↑n * (↑q * 2 ^ min i 24) - 2048 * (↑q * 2 ^ min i 24) = … -/ ring

theorem codeJ_le {neg oct v c d s r : ℕ} (h0 : 0 < v / 4096) (hv : v < 16777216) (h : codeJ neg oct v c d s ≤ codeJ neg oct v c d r) :
    edgeJ neg oct c d s (JPiece.vertex v) ≤ edgeJ neg oct c d r (JPiece.vertex v) := by
  have q0 : ((v / 4096 : ℕ) : ℝ) ≠ 0 := Nat.cast_ne_zero.2 h0.ne'
  have le (c s : ℕ) : c % 4096 + s % 2 ≤ 4096 := by omega
  have rep (s) : ∃ (i : ℕ) (k : ℤ), (i = c / 4096 + 71 - (d / 4096 + oct) ∨ i = d / 4096 + oct - (c / 4096 + 71)) ∧
      (|k| < 2 ^ 24 ∧ codeJ neg oct v c d s = 1125899906842624 + k * 2 ^ min i 24) ∧ edgeJ neg oct c d s (JPiece.vertex v)
        = k * 2 ^ (i + min (c / 4096 + 71) (d / 4096 + oct)) / 2 ^ 103 / (v / 4096 : ℕ) := by
    rw [codeJ, geoLine.spec, edgeJ, face_eq, face_eq]
    by_cases hs : s / 2 = 0 <;> simp only [hs, if_true, if_false]
    --> hs : s / 2 = 0
    --> ⊢ ∃ i k, … ∧ (|k| < 2 ^ 24 ∧ ↑(1125899906842624 + (c % 4096 + s % 2) * (v / 4096 * 2 ^ min (c / 4096 + 71 - (d / 4096 + oct)) 24) - 2048 * (v / 4096 * 2 ^ min (c / 4096 + 71 - (d / 4096 + oct)) 24)) = 1125899906842624 + k * 2 ^ min i 24) ∧ (↑(c % 4096 + s % 2) - 2048) * 2 ^ (c / 4096) / 2 ^ 32 = …
    · refine ⟨_, _, .inl rfl, term_eq (le _ _) (by omega) _, eq_div_of_mul_eq q0 ?_⟩
      --> ⊢ … * ↑(v / 4096) = ↑((↑(c % 4096 + s % 2) - 2048) * ↑(v / 4096)) * 2 ^ (c / 4096 + 71 - (d / 4096 + oct) + …) / 2 ^ 103
      rw [tsub_add_min, Int.cast_mul, Int.cast_sub, Int.cast_natCast, Int.cast_natCast, Int.cast_ofNat]
      --> ⊢ … = (↑(c % 4096 + s % 2) - 2048) * ↑(v / 4096) * 2 ^ (c / 4096 + 71) / 2 ^ 103
      ring
    --> hs : ¬s / 2 = 0
    --> ⊢ ∃ i k, … ∧ (|k| < 2 ^ 24 ∧ ↑(1125899906842624 + (if neg = 0 then d % 4096 + s % 2 else 4096 - (d % 4096 + s % 2)) * (v % 4096 * 2 ^ min (d / 4096 + oct - (c / 4096 + 71)) 24) - 2048 * (v % 4096 * 2 ^ min (d / 4096 + oct - (c / 4096 + 71)) 24)) = 1125899906842624 + k * 2 ^ min i 24) ∧ sgn neg * 2 ^ (↑oct - 71) * JPiece.vertex v * ((↑(d % 4096 + s % 2) - 2048) * 2 ^ (d / 4096) / 2 ^ 32) = …
    · refine ⟨_, _, .inr rfl, term_eq (by split_ifs; exacts [le _ _, Nat.sub_le _ _]) (by omega) _, ?_⟩
      --> ⊢ … = ↑((↑(if neg = 0 then d % 4096 + s % 2 else 4096 - (d % 4096 + s % 2)) - 2048) * ↑(v % 4096)) * 2 ^ (d / 4096 + oct - (c / 4096 + 71) + …) / 2 ^ 103 / ↑(v / 4096)
      have : ((if neg = 0 then d % 4096 + s % 2 else 4096 - (d % 4096 + s % 2) : ℕ) : ℝ) - 2048 = sgn neg * ((d % 4096 + s % 2 : ℕ) - 2048) := by
        rw [sgn]; /-> ⊢ … = (if neg = 0 then 1 else -1) * (↑(d % 4096 + s % 2) - 2048) -/ split_ifs <;> push_cast [le] <;> ring
      rw [min_comm, tsub_add_min, Int.cast_mul, Int.cast_sub, Int.cast_natCast, Int.cast_natCast, Int.cast_ofNat, this,
        zpow_sub₀ two_ne_zero, zpow_natCast, zpow_ofNat, JPiece.vertex]
      --> ⊢ sgn neg * (2 ^ oct / 2 ^ 71) * (↑(v % 4096) / ↑(v / 4096)) * … = sgn neg * (↑(d % 4096 + s % 2) - 2048) * ↑(v % 4096) * 2 ^ (d / 4096 + oct) / 2 ^ 103 / ↑(v / 4096)
      ring
  obtain ⟨i, k, hi, hk, e1⟩ := rep s
  --> i : ℕ;  k : ℤ;  hi : i = c / 4096 + 71 - (d / 4096 + oct) ∨ i = d / 4096 + oct - (c / 4096 + 71)
  --> hk : |k| < 2 ^ 24 ∧ ↑(codeJ neg oct v c d s) = 1125899906842624 + k * 2 ^ min i 24
  --> e1 : edgeJ neg oct c d s (JPiece.vertex v) = ↑k * 2 ^ (i + min (c / 4096 + 71) (d / 4096 + oct)) / 2 ^ 103 / ↑(v / 4096)
  obtain ⟨j, l, hj, hl, e2⟩ := rep r
  --> j : ℕ;  l : ℤ;  hj : j = c / 4096 + 71 - (d / 4096 + oct) ∨ j = d / 4096 + oct - (c / 4096 + 71)
  --> hl : |l| < 2 ^ 24 ∧ ↑(codeJ neg oct v c d r) = 1125899906842624 + l * 2 ^ min j 24
  --> e2 : edgeJ neg oct c d r (JPiece.vertex v) = ↑l * 2 ^ (j + min (c / 4096 + 71) (d / 4096 + oct)) / 2 ^ 103 / ↑(v / 4096)
  rw [← Int.ofNat_le, hk.2, hl.2, add_le_add_iff_left] at h
  --> h : k * 2 ^ min i 24 ≤ l * 2 ^ min j 24
  rw [e1, e2, pow_add _ i, pow_add _ j, ← mul_assoc, ← mul_assoc]
  --> ⊢ ↑k * 2 ^ i * 2 ^ min (c / 4096 + 71) (d / 4096 + oct) / 2 ^ 103 / ↑(v / 4096) ≤ ↑l * 2 ^ j * 2 ^ min (c / 4096 + 71) (d / 4096 + oct) / 2 ^ 103 / ↑(v / 4096)
  gcongr ?_ * _ / _ / _
  --> ⊢ ↑k * 2 ^ i ≤ ↑l * 2 ^ j
  exact_mod_cast clamp hk.1 hl.1 (by clear * - hi hj; omega) h

theorem affineJ {neg oct c d s : ℕ} : Affine (edgeJ neg oct c d s) :=
  affine_of fun z => by unfold edgeJ; /-> ⊢ (if s / 2 = 0 then face c (s % 2) else sgn neg * 2 ^ (↑oct - 71) * z * face d (s % 2)) = (if s / 2 = 0 then face c (s % 2) else sgn neg * 2 ^ (↑oct - 71) * 0 * face d (s % 2)) + ((if s / 2 = 0 then face c (s % 2) else sgn neg * 2 ^ (↑oct - 71) * 1 * face d (s % 2)) - if s / 2 = 0 then face c (s % 2) else sgn neg * 2 ^ (↑oct - 71) * 0 * face d (s % 2)) * z -/ split_ifs <;> ring

def lineJ (S : ℝ) (u : ℕ) (z : ℝ) : ℝ := (if u % 2 = 0 then 1 else S * z) * val (120 * (u / 2))

theorem lineJ_eq {c d : ℕ} (hc : Span x c) (hd : Span y d) (neg oct s : ℕ) :
    lineJ (sgn neg * 2 ^ (oct - 71 : ℤ)) (geoCode x y s) = edgeJ neg oct c d s := by
  ext z
  --> z : ℝ  ⊢ lineJ (sgn neg * 2 ^ (↑oct - 71)) (geoCode x y s) z = edgeJ neg oct c d s z
  rw [geoCode.spec, edgeJ, ← (hc.face s).eq, ← (hd.face s).eq]
  --> ⊢ lineJ (sgn neg * 2 ^ (↑oct - 71)) (if s / 2 = 0 then 2 * geoFace x (s % 2) else 2 * geoFace y (s % 2) + if geoFace y (s % 2) = 2147483648 then 0 else 1) z = if s / 2 = 0 then val (120 * geoFace x (s % 2)) else sgn neg * 2 ^ (↑oct - 71) * z * val (120 * geoFace y (s % 2))
  split_ifs with _ h
  --> _ : s / 2 = 0
  --> ⊢ lineJ (sgn neg * 2 ^ (↑oct - 71)) (2 * geoFace x (s % 2)) z = val (120 * geoFace x (s % 2))
  · simp [lineJ]
  --> _ : ¬s / 2 = 0;  h : geoFace y (s % 2) = 2147483648
  --> ⊢ lineJ (sgn neg * 2 ^ (↑oct - 71)) (2 * geoFace y (s % 2) + 0) z = …
  · have : val 257698037760 = 0 := by simpa using (rep_small 0 (by omega)).eq
    simp [lineJ, h, this]
  --> _ : ¬s / 2 = 0;  h : ¬geoFace y (s % 2) = 2147483648
  --> ⊢ lineJ (sgn neg * 2 ^ (↑oct - 71)) (2 * geoFace y (s % 2) + 1) z = …
  · simp [lineJ, Nat.mul_add_div]

end G1.Geo
end
end

section -- G1.Geo.Check
/-! The checks on single pieces imply `Inside`. -/

noncomputable section
namespace G1.Geo
open Set Numerics

structure Setup (C : Cells) : Prop where
  facts : Facts
  first : C.first = meshFirst
  box : C.box = meshBox

variable {C : Cells}

theorem Setup.ids (h : Setup C) {k c : ℕ} : c ∈ C.ids k ↔ meshFirst k ≤ c ∧ c < meshFirst (k + 1) := by
  rw [Cells.ids, h.first, Finset.mem_Ico]

theorem Setup.walls (h : Setup C) {k c : ℕ} (hk : k < 6) (hc : c ∈ C.ids k) (axis : ℕ) :
    Span (geoWalls c axis) (side (C.box c) axis) := by
  rw [h.ids] at hc
  --> hc : meshFirst k ≤ c ∧ c < meshFirst (k + 1)
  have := h.facts.geoSides k hk _ (Nat.sub_lt_sub_right hc.1 hc.2)
  --> this : ∀ axis < 3, 0 < geoWalls (meshFirst k + (c - meshFirst k)) axis
  simp only [Nat.add_sub_cancel' hc.1, geoWalls.spec] at this
  --> this : ∀ axis < 3, 0 < geoSpan (geoSide (meshBox c) axis)
  rw [h.box, geoWalls.spec]
  --> ⊢ Span (geoSpan (geoSide (meshBox c) axis)) (side (meshBox c) axis)
  refine span_of ?_
  --> ⊢ 0 < geoSpan (geoSide (meshBox c) axis)
  rcases lt_or_ge axis 3 with a | a
  --> a : axis < 3
  · exact this axis a
  --> a : 3 ≤ axis
  · rw [geoSide.spec, if_neg (by omega), if_neg (by omega)]
    --> ⊢ 0 < geoSpan (meshBox c / 274877906944 % 524288)
    exact this 2 (by omega)

theorem forms_eq : ∀ form < 12, geoTgt form = tgtOf form ∧ geoSrc form = srcOf form := by decide +kernel

theorem along_eq (i a : ℕ) : geoAlong i a = geoWalls (geoNode i) (a % 2 + 1) := by rw [geoAlong.spec, geoWalls.spec]

theorem val_range {v0 v1 : ℕ} (h0 : v0 < v1) (h1 : v1 ≤ 122880) (neg : ℕ) {z : ℝ} (hz : z ∈ Icc (MPiece.vertex v0) (MPiece.vertex v1)) :
    sgn neg * z ∈ Icc (val (2 * if neg = 0 then 128849018880 + v0 else 128849018880 - v1))
      (val (2 * if neg = 0 then 128849018880 + v1 else 128849018880 - v0)) := by
  have e {v} (hv : v ≤ 122880) : val (2 * (128849018880 + v)) = MPiece.vertex v ∧ val (2 * (128849018880 - v)) = -MPiece.vertex v := by
    rw [val_small (by omega), val_small (by omega), MPiece.vertex]
    --> ⊢ ↑(2 * (128849018880 + v)) / 245760 - 1048576 = ↑v / 122880 ∧ ↑(2 * (128849018880 - v)) / 245760 - 1048576 = -(↑v / 122880)
    push_cast [show v ≤ 128849018880 by omega]
    --> ⊢ 2 * (128849018880 + ↑v) / 245760 - 1048576 = ↑v / 122880 ∧ 2 * (128849018880 - ↑v) / 245760 - 1048576 = -(↑v / 122880)
    constructor <;> ring
  unfold sgn
  --> ⊢ (if neg = 0 then 1 else -1) * z ∈ …
  split_ifs <;> simpa only [e h1, e (h0.le.trans h1), one_mul, neg_one_mul, neg_mem_Icc_iff, neg_neg] using hz

theorem Setup.covers (h : Setup C) {p : MPiece} {k c : ℕ} (hk : k < 6) (h0 : p.v0 < p.v1) (h1 : p.v1 ≤ 122880) (hx : 0 < geoSpan p.x)
    (e : geoCovers c (meshFirst k) (meshFirst (k + 1)) (3 - p.axis) (if p.neg = 0 then 128849018880 + p.v0 else 128849018880 - p.v1)
      (if p.neg = 0 then 128849018880 + p.v1 else 128849018880 - p.v0) (geoSpan p.x) = 1) : p.Covers C k c := by
  obtain ⟨c0, c1, t0, t1, x0, x1⟩ := of_ite ((geoCovers.spec ..).symm.trans e)
  --> c0 : meshFirst k ≤ c;  c1 : c < meshFirst (k + 1)
  --> t0 : 60 * geoLo (geoWalls c 0) ≤ if p.neg = 0 then 128849018880 + p.v0 else 128849018880 - p.v1
  --> t1 : (if p.neg = 0 then 128849018880 + p.v1 else 128849018880 - p.v0) ≤ 60 * geoHi (geoWalls c 0)
  --> x0 : geoLo (geoWalls c (3 - p.axis)) ≤ geoLo (geoSpan p.x)
  --> x1 : geoHi (geoSpan p.x) ≤ geoHi (geoWalls c (3 - p.axis))
  have id := h.ids.2 ⟨c0, c1⟩
  --> id : c ∈ C.ids k
  have w := h.walls hk id
  --> w : ∀ (axis : ℕ), Span (geoWalls c axis) (side (C.box c) axis)
  refine ⟨id, fun z hz => Icc_subset_Icc ?_ ?_ (val_range h0 h1 _ hz),
    Icc_subset_Icc ((w _).lo.le (span_of hx).lo x0) ((span_of hx).hi.le (w _).hi x1)⟩
  --> z : ℝ;  hz : z ∈ p.zs
  --> ⊢ C.wall c 0 0 ≤ val (2 * if p.neg = 0 then 128849018880 + p.v0 else 128849018880 - p.v1)
  · exact (w 0).lo.eq.ge.trans (val_mono ((mul_assoc 2 60 _).trans_le (Nat.mul_le_mul_left 2 t0)))
  --> z : ℝ;  hz : z ∈ p.zs
  --> ⊢ val (2 * if p.neg = 0 then 128849018880 + p.v1 else 128849018880 - p.v0) ≤ C.wall c 0 1
  · exact (val_mono ((Nat.mul_le_mul_left 2 t1).trans (mul_assoc 2 60 _).ge)).trans (w 0).hi.eq.le

structure OrderM (C : Cells) (p : MPiece) (z : ℝ) : Prop where
  le : p.edge C p.y0 z ≤ p.edge C p.y1 z
  ends : ∀ s ∈ (0, 1) :: if 9 ≤ p.form then [(6, 7)] else [(3, 2), (5, 4)],
    p.edge C s.1 z ≤ p.edge C p.y0 z ∧ p.edge C p.y1 z ≤ p.edge C s.2 z

theorem Spans.order {p : MPiece} {a t x y v : ℕ} (h : Spans C p a t x y) (hv : v ≤ 122880) (h0 : a / 4 % 8 = p.y0) (h1 : a / 32 % 8 = p.y1)
    (e : geoOrderM a p.form t x y v = 1) : OrderM C p (MPiece.vertex v) := by
  have le {s r} (l : geoEdge a t x y s v ≤ geoEdge a t x y r v) := (h.edge hv s).ge.trans ((val_mono l).trans (h.edge hv r).le)
  --> le : ∀ {s r : ℕ}, geoEdge a t x y s v ≤ geoEdge a t x y r v → p.edge C s (MPiece.vertex v) ≤ p.edge C r (MPiece.vertex v)
  rw [geoOrderM.spec, h0, h1] at e
  --> e : (have lo := geoEdge a t x y p.y0 v; have hi := geoEdge a t x y p.y1 v; if lo ≤ hi ∧ geoEdge a t x y 0 v ≤ lo ∧ hi ≤ geoEdge a t x y 1 v ∧ if 9 ≤ p.form then geoEdge a t x y 6 v ≤ lo ∧ hi ≤ geoEdge a t x y 7 v else geoEdge a t x y 3 v ≤ lo ∧ hi ≤ geoEdge a t x y 2 v ∧ geoEdge a t x y 5 v ≤ lo ∧ hi ≤ geoEdge a t x y 4 v then 1 else 0) = 1
  obtain ⟨e0, e1, e2, e⟩ := of_ite e
  --> e0 : geoEdge a t x y p.y0 v ≤ geoEdge a t x y p.y1 v
  --> e1 : geoEdge a t x y 0 v ≤ geoEdge a t x y p.y0 v;  e2 : geoEdge a t x y p.y1 v ≤ geoEdge a t x y 1 v
  --> e : if 9 ≤ p.form then geoEdge a t x y 6 v ≤ geoEdge a t x y p.y0 v ∧ geoEdge a t x y p.y1 v ≤ geoEdge a t x y 7 v else geoEdge a t x y 3 v ≤ geoEdge a t x y p.y0 v ∧ geoEdge a t x y p.y1 v ≤ geoEdge a t x y 2 v ∧ geoEdge a t x y 5 v ≤ geoEdge a t x y p.y0 v ∧ geoEdge a t x y p.y1 v ≤ geoEdge a t x y 4 v
  refine ⟨le e0, List.forall_mem_cons.2 ⟨⟨le e1, le e2⟩, List.forall_iff_forall_mem.1 ?_⟩⟩
  --> ⊢ List.Forall (fun x => p.edge C x.1 (MPiece.vertex v) ≤ p.edge C p.y0 (MPiece.vertex v) ∧ p.edge C p.y1 (MPiece.vertex v) ≤ p.edge C x.2 (MPiece.vertex v)) (if 9 ≤ p.form then [(6, 7)] else [(3, 2), (5, 4)])
  split_ifs at e ⊢
  --> h✝ : 9 ≤ p.form
  --> e : geoEdge a t x y 6 v ≤ geoEdge a t x y p.y0 v ∧ geoEdge a t x y p.y1 v ≤ geoEdge a t x y 7 v
  --> ⊢ List.Forall … [(6, 7)]
  exacts [⟨le e.1, le e.2⟩, ⟨⟨le e.1, le e.2.1⟩, le e.2.2.1, le e.2.2.2⟩]

theorem OrderM.between {p : MPiece} {u v z : ℝ} (hu : OrderM C p u) (hv : OrderM C p v) (hz : z ∈ Icc u v) : OrderM C p z :=
  have le {s r} := (affineM C p s).le (affineM C p r) hz
  ⟨le hu.le hv.le, fun s hs => ⟨le (hu.ends s hs).1 (hv.ends s hs).1, le (hu.ends s hs).2 (hv.ends s hs).2⟩⟩

theorem OrderM.mem {p : MPiece} {z : ℝ} (h : OrderM C p z) (y) (hy : y ∈ Icc (p.edge C p.y0 z) (p.edge C p.y1 z)) :
    y ∈ C.span p.cell p.axis ∧ if 9 ≤ p.form then y ∈ C.span (p.stack 0) p.axis
    else p.centre z - p.half z - y ∈ C.span (p.stack 0) p.axis ∧ p.centre z + p.half z - y ∈ C.span (p.stack p.len) p.axis := by
  have m (s hs) := Icc_subset_Icc (h.ends s hs).1 (h.ends s hs).2 hy
  --> m : ∀ s ∈ (0, 1) :: if 9 ≤ p.form then [(6, 7)] else [(3, 2), (5, 4)], y ∈ Icc (p.edge C s.1 z) (p.edge C s.2 z)
  rw [← List.forall_iff_forall_mem] at m
  --> m : List.Forall (fun s => …) ((0, 1) :: if 9 ≤ p.form then [(6, 7)] else [(3, 2), (5, 4)])
  split_ifs at m ⊢
  --> h✝ : 9 ≤ p.form
  --> m : List.Forall (fun s => y ∈ Icc (p.edge C s.1 z) (p.edge C s.2 z)) [(0, 1), (6, 7)]
  --> ⊢ y ∈ C.span p.cell p.axis ∧ y ∈ C.span (p.stack 0) p.axis
  exacts [m, ⟨m.1, sub_mem_Icc_iff_right.2 m.2.1, sub_mem_Icc_iff_right.2 m.2.2⟩]

theorem Setup.checkM (h : Setup C) {a b : ℕ} (e : geoCheckM a b = 1) : (MPiece.decode geoNode a b).Inside C ∧
    Spans C (.decode geoNode a b) a (geoWalls (b / 16 % 4194304) (a % 2 + 1)) (geoAlong (b / 137438953472) a)
      (geoAlong (b / 137438953472 + b / 67108864 % 2048) a) := by
  obtain ⟨form, kind, v0, v1, x, o0, o1, cell, sum⟩ := of_ite ((geoCheckM.spec a b).symm.trans e)
  --> form : b % 16 < 12;  kind : a % 2 = if 9 ≤ b % 16 then 0 else b % 16 % 3
  --> v0 : a / 256 % 131072 < a / 33554432 % 131072;  v1 : a / 33554432 % 131072 ≤ 122880
  --> x : 0 < geoSpan (a / 4398046511104 % 524288)
  --> o0 : geoOrderM a (b % 16) (geoWalls (b / 16 % 4194304) (a % 2 + 1)) (geoAlong (b / 137438953472) a) (geoAlong (b / 137438953472 + b / 67108864 % 2048) a) (a / 256 % 131072) = 1
  --> o1 : geoOrderM a (b % 16) (geoWalls (b / 16 % 4194304) (a % 2 + 1)) (geoAlong (b / 137438953472) a) (geoAlong (b / 137438953472 + b / 67108864 % 2048) a) (a / 33554432 % 131072) = 1
  --> cell : geoCovers (b / 16 % 4194304) (meshFirst (geoTgt (b % 16))) (meshFirst (geoTgt (b % 16) + 1)) (3 - (a % 2 + 1)) (if a / 2 % 2 = 0 then 128849018880 + a / 256 % 131072 else 128849018880 - a / 33554432 % 131072) (if a / 2 % 2 = 0 then 128849018880 + a / 33554432 % 131072 else 128849018880 - a / 256 % 131072) (geoSpan (a / 4398046511104 % 524288)) = 1
  obtain ⟨k1, k2⟩ := forms_lt _ form
  --> k1 : tgtOf (b % 16) < 6;  k2 : srcOf (b % 16) < 6
  rw [(forms_eq _ form).1] at cell
  --> cell : geoCovers (b / 16 % 4194304) (meshFirst (tgtOf (b % 16))) (meshFirst (tgtOf (b % 16) + 1)) (3 - (a % 2 + 1)) … … … = 1
  rw [(forms_eq _ form).2] at sum
  have node (i) (hi : i ≤ b / 67108864 % 2048) :=
    zero_ne_one.ite_eq_left_iff.1 (Finset.sum_eq_zero_iff.1 sum i (Finset.mem_range_succ_iff.2 hi))
  have cell := h.covers (p := .decode geoNode a b) k1 v0 v1 x cell
  --> cell : (MPiece.decode geoNode a b).Covers C (tgtOf (b % 16)) (b / 16 % 4194304)
  have stack (i hi) := h.covers (p := .decode geoNode a b) k2 v0 v1 x (node i hi).1
  --> stack : ∀ i ≤ b / 67108864 % 2048, (MPiece.decode geoNode a b).Covers C (srcOf (b % 16)) (geoNode (b / 137438953472 + i))
  have w (i hi) := along_eq .. ▸ h.walls k2 (stack i hi).id (a % 2 + 1)
  --> w : ∀ i ≤ b / 67108864 % 2048, Span (geoAlong (b / 137438953472 + i) a) (side (C.box (geoNode (b / 137438953472 + i))) (a % 2 + 1))
  refine and_iff_right_of_imp (fun s => ?_) |>.2 ⟨rfl, rfl, h.walls k1 cell.id _, w 0 (Nat.zero_le _), w _ le_rfl⟩
  --> s : Spans C (MPiece.decode geoNode a b) a (geoWalls (b / 16 % 4194304) (a % 2 + 1)) (geoAlong (b / 137438953472) a) (geoAlong (b / 137438953472 + b / 67108864 % 2048) a)
  --> ⊢ (MPiece.decode geoNode a b).Inside C
  have o (z) := (Spans.order s (v0.le.trans v1) rfl rfl o0).between (z := z) (Spans.order s v1 rfl rfl o1)
  --> o : ∀ z ∈ Icc (MPiece.vertex (a / 256 % 131072)) (MPiece.vertex (a / 33554432 % 131072)), OrderM C (MPiece.decode geoNode a b) z
  refine ⟨form, a.mod_two_eq_zero_or_one.imp (congrArg (· + 1)) (congrArg (· + 1)),
    (congrArg (· + 1) kind).trans (apply_ite (· + 1) ..), ⟨v0, v1⟩, (span_of x).ok, cell, stack, fun i hi => ?_,
    fun z hz => (o z hz).le, fun z hz => (o z hz).mem⟩
  --> i : ℕ;  hi : i < (MPiece.decode geoNode a b).len
  --> ⊢ C.wall ((MPiece.decode geoNode a b).stack i) (MPiece.decode geoNode a b).axis 1 = C.wall ((MPiece.decode geoNode a b).stack (i + 1)) (MPiece.decode geoNode a b).axis 0
  exact (w i hi.le).hi.eq.symm.trans ((node i hi.le).2.resolve_left hi.ne ▸ (w (i + 1) hi).lo.eq)

structure OrderJ (e : ℕ → ℝ) (neg s r only : ℕ) : Prop where
  le : e s ≤ e r
  tgt : only ≠ 2 → e 0 ≤ e s ∧ e r ≤ e 1
  src : only ≠ 1 → e (2 + neg) ≤ e s ∧ e r ≤ e (3 - neg)

theorem orderJ {neg oct v c d s r only : ℕ} (hv : 0 < v / 4096 ∧ v < 16777216) (e : geoOrderJ neg oct v c d s r only = 1) :
    OrderJ (edgeJ neg oct c d · (JPiece.vertex v)) neg s r only := by
  obtain ⟨e0, e1, e2⟩ := of_ite ((geoOrderJ.spec ..).symm.trans e)
  --> e0 : geoLine neg (v / 4096 * geoPow (min (c / 4096 + 71 - (d / 4096 + oct)) 24)) (v % 4096 * geoPow (min (d / 4096 + oct - (c / 4096 + 71)) 24)) c d s ≤ geoLine neg (v / 4096 * geoPow (min (c / 4096 + 71 - (d / 4096 + oct)) 24)) (v % 4096 * geoPow (min (d / 4096 + oct - (c / 4096 + 71)) 24)) c d r
  have le {s r} := @codeJ_le neg oct v c d s r hv.1 hv.2
  --> le : ∀ {s r : ℕ}, codeJ neg oct v c d s ≤ codeJ neg oct v c d r → edgeJ neg oct c d s (JPiece.vertex v) ≤ edgeJ neg oct c d r (JPiece.vertex v)
  exact ⟨le e0, fun h => (e1.resolve_left h).imp le le, fun h => (e2.resolve_left h).imp le le⟩

theorem betweenJ {neg oct u v c d s r only : ℕ} (hn : neg < 2) (hu : 0 < u / 4096 ∧ u < 16777216) (hv : 0 < v / 4096 ∧ v < 16777216)
    (pos : 1 / 2 ≤ JPiece.vertex u) (eu : geoOrderJ neg oct u c d s r only = 1) (ev : geoOrderJ neg oct v c d s r only = 1)
    (z) (hz : z ∈ Icc (JPiece.vertex u) (JPiece.vertex v)) : edgeJ neg oct c d s z ≤ edgeJ neg oct c d r z ∧
    ∀ y ∈ Icc (edgeJ neg oct c d s z) (edgeJ neg oct c d r z), (only ≠ 2 → y ∈ Icc (face c 0) (face c 1)) ∧
      (only ≠ 1 → y / (sgn neg * 2 ^ (oct - 71 : ℤ) * z) ∈ Icc (face d 0) (face d 1)) := by
  have le {s r} := (@affineJ neg oct c d s).le (@affineJ neg oct c d r) hz
  --> le : ∀ {s r : ℕ}, edgeJ neg oct c d s (JPiece.vertex u) ≤ edgeJ neg oct c d r (JPiece.vertex u) → edgeJ neg oct c d s (JPiece.vertex v) ≤ edgeJ neg oct c d r (JPiece.vertex v) → edgeJ neg oct c d s z ≤ edgeJ neg oct c d r z
  have a := orderJ hu eu
  --> a : OrderJ (fun x => edgeJ neg oct c d x (JPiece.vertex u)) neg s r only
  have b := orderJ hv ev
  --> b : OrderJ (fun x => edgeJ neg oct c d x (JPiece.vertex v)) neg s r only
  refine ⟨le a.le b.le, fun y hy => ⟨fun h => Icc_subset_Icc (le (a.tgt h).1 (b.tgt h).1) (le (a.tgt h).2 (b.tgt h).2) hy, fun h => ?_⟩⟩
  --> y : ℝ;  hy : y ∈ Icc (edgeJ neg oct c d s z) (edgeJ neg oct c d r z);  h : only ≠ 1
  --> ⊢ y / (sgn neg * 2 ^ (↑oct - 71) * z) ∈ Icc (face d 0) (face d 1)
  have m := Icc_subset_Icc (le (a.src h).1 (b.src h).1) (le (a.src h).2 (b.src h).2) hy
  --> m : y ∈ Icc (edgeJ neg oct c d (2 + neg) z) (edgeJ neg oct c d (3 - neg) z)
  have z0 : 0 < 2 ^ (oct - 71 : ℤ) * z := mul_pos (by positivity) (one_half_pos.trans_le (pos.trans hz.1))
  obtain rfl | rfl := Nat.le_one_iff_eq_zero_or_eq_one.1 (Nat.le_of_lt_succ hn)
  --> hn : 0 < 2;  eu : geoOrderJ 0 oct u c d s r only = 1;  ev : geoOrderJ 0 oct v c d s r only = 1
  --> le : ∀ {s r : ℕ}, edgeJ 0 oct c d s (JPiece.vertex u) ≤ edgeJ 0 oct c d r (JPiece.vertex u) → edgeJ 0 oct c d s (JPiece.vertex v) ≤ edgeJ 0 oct c d r (JPiece.vertex v) → edgeJ 0 oct c d s z ≤ edgeJ 0 oct c d r z
  --> a : OrderJ (fun x => edgeJ 0 oct c d x (JPiece.vertex u)) 0 s r only
  --> b : OrderJ (fun x => edgeJ 0 oct c d x (JPiece.vertex v)) 0 s r only
  --> hy : y ∈ Icc (edgeJ 0 oct c d s z) (edgeJ 0 oct c d r z)
  --> m : y ∈ Icc (edgeJ 0 oct c d (2 + 0) z) (edgeJ 0 oct c d (3 - 0) z)
  --> ⊢ y / (sgn 0 * 2 ^ (↑oct - 71) * z) ∈ Icc (face d 0) (face d 1)
  · simpa [edgeJ, sgn, le_div_iff₀' z0, div_le_iff₀' z0] using m
  --> hn : 1 < 2;  eu : geoOrderJ 1 oct u c d s r only = 1;  ev : geoOrderJ 1 oct v c d s r only = 1
  --> le : ∀ {s r : ℕ}, edgeJ 1 oct c d s (JPiece.vertex u) ≤ edgeJ 1 oct c d r (JPiece.vertex u) → edgeJ 1 oct c d s (JPiece.vertex v) ≤ edgeJ 1 oct c d r (JPiece.vertex v) → edgeJ 1 oct c d s z ≤ edgeJ 1 oct c d r z
  --> a : OrderJ (fun x => edgeJ 1 oct c d x (JPiece.vertex u)) 1 s r only
  --> b : OrderJ (fun x => edgeJ 1 oct c d x (JPiece.vertex v)) 1 s r only
  --> hy : y ∈ Icc (edgeJ 1 oct c d s z) (edgeJ 1 oct c d r z)
  --> m : y ∈ Icc (edgeJ 1 oct c d (2 + 1) z) (edgeJ 1 oct c d (3 - 1) z)
  --> ⊢ y / (sgn 1 * 2 ^ (↑oct - 71) * z) ∈ Icc (face d 0) (face d 1)
  · simpa [edgeJ, sgn, le_div_iff_of_neg' (neg_lt_zero.2 z0), div_le_iff_of_neg' (neg_lt_zero.2 z0)] using And.symm m

theorem vertex_mem {v : ℕ} (h0 : 0 < v / 4096) (h1 : v % 4096 ≤ v / 4096) (h2 : v / 4096 ≤ 2 * (v % 4096)) :
    JPiece.vertex v ∈ Icc (1 / 2) 1 :=
  ⟨(div_le_div_iff₀ two_pos (Nat.cast_pos.2 h0)).2 (by rw [one_mul, mul_comm]; /-> ⊢ ↑(v / 4096) ≤ 2 * ↑(v % 4096) -/ exact_mod_cast h2),
    (div_le_one (Nat.cast_pos.2 h0)).2 (Nat.cast_le.2 h1)⟩

theorem Setup.checkJ (h : Setup C) {a b : ℕ} (e : geoCheckJ a b = 1) : (JPiece.decode a b).Inside C := by
  obtain ⟨f1, f2, oct, lt, c0, c1, s0, s1, u, v⟩ := of_ite ((geoCheckJ.spec a b).symm.trans e)
  --> f1 : b % 16 < 9;  f2 : b % 16 % 3 = 2;  oct : b / 67108864 % 2048 < 144
  --> lt : a / 1024 % 16777216 % 4096 * (a / 17179869184 % 16777216 / 4096) < a / 17179869184 % 16777216 % 4096 * (a / 1024 % 16777216 / 4096)
  --> c0 : meshFirst (geoTgt (b % 16)) ≤ b / 16 % 4194304
  --> c1 : b / 16 % 4194304 < meshFirst (geoTgt (b % 16) + 1)
  --> s0 : meshFirst (geoSrc (b % 16)) ≤ b / 137438953472
  --> s1 : b / 137438953472 < meshFirst (geoSrc (b % 16) + 1)
  --> u : geoVertexJ a (b / 67108864 % 2048) (meshBox (b / 16 % 4194304)) (meshBox (b / 137438953472)) (a / 1024 % 16777216) = 1
  --> v : geoVertexJ a (b / 67108864 % 2048) (meshBox (b / 16 % 4194304)) (meshBox (b / 137438953472)) (a / 17179869184 % 16777216) = 1
  rw [← h.box] at u v
  --> u : geoVertexJ a (b / 67108864 % 2048) (C.box (b / 16 % 4194304)) (C.box (b / 137438953472)) (a / 1024 % 16777216) = 1
  --> v : geoVertexJ a (b / 67108864 % 2048) (C.box (b / 16 % 4194304)) (C.box (b / 137438953472)) (a / 17179869184 % 16777216) = 1
  simp only [forms_eq _ (f1.trans (by decide))] at c0 c1 s0 s1
  --> c0 : meshFirst (tgtOf (b % 16)) ≤ b / 16 % 4194304
  --> c1 : b / 16 % 4194304 < meshFirst (tgtOf (b % 16) + 1)
  --> s0 : meshFirst (srcOf (b % 16)) ≤ b / 137438953472
  --> s1 : b / 137438953472 < meshFirst (srcOf (b % 16) + 1)
  obtain ⟨u0, u1, u2, ux, uy, uz, uw⟩ := of_ite ((geoVertexJ.spec ..).symm.trans u)
  --> u0 : 0 < a / 1024 % 16777216 / 4096;  u1 : a / 1024 % 16777216 % 4096 ≤ a / 1024 % 16777216 / 4096
  --> u2 : a / 1024 % 16777216 / 4096 ≤ 2 * (a / 1024 % 16777216 % 4096)
  --> ux : geoOrderJ (a / 2 % 2) (b / 67108864 % 2048) (a / 1024 % 16777216) (geoSide (C.box (b / 16 % 4194304)) 0) (geoSide (C.box (b / 137438953472)) (3 - (a % 2 + 1))) (a / 64 % 4) (a / 256 % 4) 0 = 1
  --> uy : geoOrderJ (a / 2 % 2) (b / 67108864 % 2048) (a / 1024 % 16777216) (geoSide (C.box (b / 16 % 4194304)) (3 - (a % 2 + 1))) (geoSide (C.box (b / 137438953472)) 0) (a / 4 % 4) (a / 16 % 4) 0 = 1
  --> uz : geoOrderJ (a / 2 % 2) (b / 67108864 % 2048) (a / 1024 % 16777216) (geoSide (C.box (b / 16 % 4194304)) (a % 2 + 1)) 133121 2 2 1 = 1
  --> uw : geoOrderJ (a / 2 % 2) (b / 67108864 % 2048) (a / 1024 % 16777216) 133121 (geoSide (C.box (b / 137438953472)) (a % 2 + 1)) 0 0 2 = 1
  obtain ⟨v0, v1, v2, vx, vy, vz, vw⟩ := of_ite ((geoVertexJ.spec ..).symm.trans v)
  --> v0 : 0 < a / 17179869184 % 16777216 / 4096
  --> v1 : a / 17179869184 % 16777216 % 4096 ≤ a / 17179869184 % 16777216 / 4096
  --> v2 : a / 17179869184 % 16777216 / 4096 ≤ 2 * (a / 17179869184 % 16777216 % 4096)
  --> vx : geoOrderJ (a / 2 % 2) (b / 67108864 % 2048) (a / 17179869184 % 16777216) (geoSide (C.box (b / 16 % 4194304)) 0) (geoSide (C.box (b / 137438953472)) (3 - (a % 2 + 1))) (a / 64 % 4) (a / 256 % 4) 0 = 1
  --> vy : geoOrderJ (a / 2 % 2) (b / 67108864 % 2048) (a / 17179869184 % 16777216) (geoSide (C.box (b / 16 % 4194304)) (3 - (a % 2 + 1))) (geoSide (C.box (b / 137438953472)) 0) (a / 4 % 4) (a / 16 % 4) 0 = 1
  --> vz : geoOrderJ (a / 2 % 2) (b / 67108864 % 2048) (a / 17179869184 % 16777216) (geoSide (C.box (b / 16 % 4194304)) (a % 2 + 1)) 133121 2 2 1 = 1
  --> vw : geoOrderJ (a / 2 % 2) (b / 67108864 % 2048) (a / 17179869184 % 16777216) 133121 (geoSide (C.box (b / 137438953472)) (a % 2 + 1)) 0 0 2 = 1
  have pos := (vertex_mem u0 u1 u2).1
  --> pos : 1 / 2 ≤ JPiece.vertex (a / 1024 % 16777216)
  have B {oct c d s r only} := @betweenJ _ oct _ _ c d s r only (Nat.mod_lt (a / 2) two_pos)
    ⟨u0, Nat.mod_lt _ (by decide)⟩ ⟨v0, Nat.mod_lt _ (by decide)⟩ pos
  have both {oct c d s r} (u v z hz) := (@B oct c d s r 0 u v z hz).imp_right fun h y hy =>
    And.intro ((h y hy).1 (by decide)) ((h y hy).2 (by decide))
  have one : face 133121 0 = 1 := by norm_num [face_eq]
  refine ⟨⟨f1, f2⟩, a.mod_two_eq_zero_or_one.imp (congrArg (· + 1)) (congrArg (· + 1)), oct,
    ⟨pos, (div_lt_div_iff₀ (Nat.cast_pos.2 u0) (Nat.cast_pos.2 v0)).2 (by exact_mod_cast lt), (vertex_mem v0 v1 v2).2⟩,
    h.ids.2 ⟨c0, c1⟩, h.ids.2 ⟨s0, s1⟩, fun z hz => ⟨((B uz vz z hz).2 _ ?_).1 (by decide), ((B uw vw z hz).2 _ ?_).2 (by decide)⟩,
    both ux vx, both uy vy⟩
  --> z : ℝ;  hz : z ∈ (JPiece.decode a b).zs
  --> ⊢ (JPiece.decode a b).scale * z ∈ Icc (edgeJ (a / 2 % 2) (b / 67108864 % 2048) (geoSide (C.box (b / 16 % 4194304)) (a % 2 + 1)) 133121 2 z) (edgeJ (a / 2 % 2) (b / 67108864 % 2048) (geoSide (C.box (b / 16 % 4194304)) (a % 2 + 1)) 133121 2 z)
  · exact Icc_self (α := ℝ) _ ▸ (mul_one _).symm.trans (congrArg _ one.symm)
  --> z : ℝ;  hz : z ∈ (JPiece.decode a b).zs
  --> ⊢ 1 ∈ Icc (edgeJ (a / 2 % 2) (b / 67108864 % 2048) 133121 (geoSide (C.box (b / 137438953472)) (a % 2 + 1)) 0 z) (edgeJ (a / 2 % 2) (b / 67108864 % 2048) 133121 (geoSide (C.box (b / 137438953472)) (a % 2 + 1)) 0 z)
  · exact ⟨one.le, one.ge⟩

end G1.Geo
end
end

section -- G1.Geo.Main
noncomputable section
namespace G1.Geo
open Finset Numerics

def pieces : Pieces := ⟨geoM, geoJ, geoA, geoB, geoNode⟩

variable {C : Cells}

def keyM (p : MPiece) : ℕ := 2 * p.form + p.neg
def keyJ (p : JPiece) : ℕ := 12 * p.oct + 6 * p.neg + 3 * (p.axis - 1) + p.form / 3

def codeM (a b : ℕ) : Code :=
  let e := geoEdge a (geoWalls (b / 16 % 4194304) (a % 2 + 1)) (geoAlong (b / 137438953472) a)
    (geoAlong (b / 137438953472 + b / 67108864 % 2048) a)
  let x := geoSpan (a / 4398046511104 % 524288)
  ⟨keyM (.decode geoNode a b), a / 256 % 131072, a / 33554432 % 131072, geoLo x, geoHi x, e (a / 4 % 8) 1, e (a / 32 % 8) 1⟩

def rootM (k : ℕ) : Code := ⟨k, 0, if k / 2 < 9 ∧ k / 2 % 3 = 2 then 0 else 122880, 1140850688, 3154116608, 136902082560, 378493992960⟩

theorem hash_mk (d : Chance.Draw) (k a b c e f g : ℕ) : Code.hash ⟨k, a, b, c, e, f, g⟩ d = geoHash d k a b c e f g := (rfl)
theorem prism_mk (k a b c e f g : ℕ) (Z X Y) : Code.prism ⟨k, a, b, c, e, f, g⟩ Z X Y = ⟨Z a, Z b, X c, X e, Y f, Y g⟩ := (rfl)
theorem chi_mk (a b c e f g) (w : Pt) : Prism.chi ⟨a, b, c, e, f, g⟩ w = ind a b w.1 * ind (c w.1) (e w.1) w.2.1 * ind (f w.1) (g w.1) w.2.2 := (rfl)

theorem codeM_hash (d : Chance.Draw) (a b : ℕ) : (codeM a b).hash d = geoHashM d a b :=
  (hash_mk ..).trans (geoHashM.spec d a b).symm

theorem Setup.codeM_prism (h : Setup C) {a b : ℕ} (e : geoCheckM a b = 1) :
    (codeM a b).prism MPiece.vertex (fun p _ => val (120 * p)) lineM = prismM C (.decode geoNode a b) := by
  have s := (h.checkM e).2
  --> s : Spans C (MPiece.decode geoNode a b) a (geoWalls (b / 16 % 4194304) (a % 2 + 1)) (geoAlong (b / 137438953472) a) (geoAlong (b / 137438953472 + b / 67108864 % 2048) a)
  have x := span_of (of_ite ((geoCheckM.spec ..).symm.trans e)).2.2.2.2.1
  --> x : Span (geoSpan (a / 4398046511104 % 524288)) (a / 4398046511104 % 524288)
  rw [codeM, prism_mk, s.line, s.line, x.lo.eq, x.hi.eq]
  --> ⊢ { v0 := MPiece.vertex (a / 256 % 131072), v1 := MPiece.vertex (a / 33554432 % 131072), x0 := fun x => face (a / 4398046511104 % 524288) 0, x1 := fun x => face (a / 4398046511104 % 524288) 1, y0 := (MPiece.decode geoNode a b).edge C (a / 4 % 8), y1 := (MPiece.decode geoNode a b).edge C (a / 32 % 8) } = …
  rfl

theorem lineM_const {u : ℕ} (h : 120 ∣ u) (z : ℝ) : lineM u z = val u := by
  rw [lineM, show (u + 60) / 120 * 120 = u by omega]; /-> ⊢ val u * (1 - 122880 * z) + 122880 * z * val u = val u -/ ring

theorem rootM_chi {k : ℕ} (hf : ¬(k / 2 < 9 ∧ k / 2 % 3 = 2)) (w : Pt) : ((rootM k).prism MPiece.vertex (fun p _ => val (120 * p)) lineM).chi w
    = ind 0 1 w.1 * ind (-2 ^ 72) (2 ^ 72) w.2.1 * ind (-2 ^ 72) (2 ^ 72) w.2.2 := by
  rw [rootM, prism_mk, chi_mk, if_neg hf, lineM_const (by decide), lineM_const (by decide),
    show 120 * 1140850688 = 136902082560 by decide, show 120 * 3154116608 = 378493992960 by decide, val_72.1, val_72.2]
  --> ⊢ ind (MPiece.vertex 0) (MPiece.vertex 122880) w.1 * ind (-2 ^ 72) (2 ^ 72) w.2.1 * ind (-2 ^ 72) (2 ^ 72) w.2.2 = …
  simp [MPiece.vertex]

theorem Setup.tileM (h : Setup C) {N : ℕ} {a b : ℕ → ℕ} (hN : N < 100000000) (good : ∀ n < N, geoCheckM (a n) (b n) = 1)
    (pass : ∀ d, Passes d → (∑ n ∈ range N, geoHashM d (a n) (b n)) % 4294967291 = (∑ k ∈ range 24,
      geoHash d k 0 (if k / 2 < 9 ∧ k / 2 % 3 = 2 then 0 else 122880) 1140850688 3154116608 136902082560 378493992960) % 4294967291)
    {k : ℕ} (hk : k < 24) (hf : ¬(k / 2 < 9 ∧ k / 2 % 3 = 2)) (w : Pt) :
    ∑ n ∈ range N with keyM (.decode geoNode (a n) (b n)) = k, (prismM C (.decode geoNode (a n) (b n))).chi w
      = ind 0 1 w.1 * ind (-2 ^ 72) (2 ^ 72) w.2.1 * ind (-2 ^ 72) (2 ^ 72) w.2.2 := by
  rw [← rootM_chi hf, ← tiling h.facts (fun n => codeM (a n) (b n)) rootM hN (by decide) (fun n _ => ?_) (fun _ => rfl) (fun d hd => ?_) hk]
  --> ⊢ … = ∑ n ∈ range N with (codeM (a n) (b n)).key = k, ((codeM (a n) (b n)).prism MPiece.vertex (fun p x => val (120 * p)) lineM).chi w
  · exact sum_congr rfl fun n hn => by rw [h.codeM_prism (good n (mem_range.1 (mem_filter.1 hn).1))]
  --> n : ℕ;  x✝ : n < N  ⊢ (codeM (a n) (b n)).key < 2048
  · show 2 * (b n % 16) + a n / 2 % 2 < 2048
    clear * -; omega
  --> d : Chance.Draw;  hd : Passes d
  --> ⊢ (∑ n ∈ range N, (codeM (a n) (b n)).hash d) % 4294967291 = (∑ k ∈ range 24, (rootM k).hash d) % 4294967291
  · rw [sum_congr rfl fun n _ => codeM_hash d (a n) (b n), pass d hd]
    --> ⊢ (∑ k ∈ range 24, geoHash d k 0 (if k / 2 < 9 ∧ k / 2 % 3 = 2 then 0 else 122880) 1140850688 3154116608 136902082560 378493992960) % 4294967291 = …
    exact congrArg (· % 4294967291) (sum_congr rfl fun k _ => (hash_mk ..).symm)

theorem axis_pred {a : ℕ} (h : a = 1 ∨ a = 2) : a - 1 < 2 ∧ a = a - 1 + 1 := by rcases h with rfl | rfl <;> decide

theorem key_digits {o n a f : ℕ} (ho : o < 144) (hn : n < 2) (ha : a < 2) (hf : f < 3) :
    12 * o + 6 * n + 3 * a + f < 2048 ∧ (12 * o + 6 * n + 3 * a + f) / 12 = o ∧ (12 * o + 6 * n + 3 * a + f) / 6 % 2 = n := by omega

theorem key_inj {o n a f p m b g : ℕ} (hn : n < 2) (ha : a < 2) (hf : f < 9 ∧ f % 3 = 2) (hm : m < 2) (hb : b < 2) (hg : g < 9 ∧ g % 3 = 2) :
    f = g ∧ a = b ∧ n = m ∧ o = p ↔ 12 * o + 6 * n + 3 * a + f / 3 = 12 * p + 6 * m + 3 * b + g / 3 := by
  refine ⟨by rintro ⟨rfl, rfl, rfl, rfl⟩; rfl, fun h => ?_⟩
  --> h : 12 * o + 6 * n + 3 * a + f / 3 = 12 * p + 6 * m + 3 * b + g / 3  ⊢ f = g ∧ a = b ∧ n = m ∧ o = p
  obtain rfl : o = p := by omega
  --> ⊢ f = g ∧ a = b ∧ n = m ∧ o = o
  obtain rfl : n = m := by omega
  --> ⊢ f = g ∧ a = b ∧ n = n ∧ o = o
  omega

theorem Setup.tileJ (h : Setup C) {N : ℕ} {a b : ℕ → ℕ} (hN : N < 100000000) (good : ∀ n < N, (JPiece.decode (a n) (b n)).Inside C)
    (pass : ∀ d, Passes d → (∑ n ∈ range N, geoHashJ d (a n) (b n)) % 4294967291 = (∑ k ∈ range 1728,
      geoHash d k 8193 4097 4294963200 4294971392 (4294963201 + k / 6 % 2 * 8192) (4294971393 - k / 6 % 2 * 8192)) % 4294967291)
    {k oct : ℕ} (hk : k < 1728) (ho : k / 12 = oct) (w : Pt) :
    ∑ n ∈ range N with keyJ (.decode (a n) (b n)) = k, (prismJ C (.decode (a n) (b n))).chi w
      = ind (1 / 2) 1 w.1 * ind (-1) 1 w.2.1 * ind (-(2 ^ (oct - 71 : ℤ) * w.1)) (2 ^ (oct - 71 : ℤ) * w.1) w.2.2 := by
  have key {p : JPiece} (i : p.Inside C) (hn : p.neg < 2) : keyJ p < 2048 ∧ keyJ p / 12 = p.oct ∧ keyJ p / 6 % 2 = p.neg :=
    key_digits i.oct hn (axis_pred i.axis).1 (Nat.div_lt_of_lt_mul i.form.1)
  have := tiling h.facts (K := 1728) (fun n =>
      let p := JPiece.decode (a n) (b n)
      let e (i j) := geoCode (geoWalls p.cell i) (geoWalls p.src j)
      ⟨keyJ p, p.v0, p.v1, e 0 (3 - p.axis) p.x0, e 0 (3 - p.axis) p.x1, e (3 - p.axis) 0 p.y0, e (3 - p.axis) 0 p.y1⟩)
    (fun k => ⟨k, 8193, 4097, 4294963200, 4294971392, 4294963201 + k / 6 % 2 * 8192, 4294971393 - k / 6 % 2 * 8192⟩) hN (by decide)
    (fun n hn => (key (good n hn) (Nat.mod_lt _ two_pos)).1) (fun _ => rfl)
    (fun d hd => by simpa only [Code.hash, geoHashJ.spec, keyJ, JPiece.decode, Nat.add_sub_cancel] using pass d hd) hk
    JPiece.vertex (lineJ (sgn (k / 6 % 2) * 2 ^ (oct - 71 : ℤ))) (lineJ (sgn (k / 6 % 2) * 2 ^ (oct - 71 : ℤ))) w
  refine (sum_congr rfl fun n hn => ?_).trans (this.trans ?_) <;> clear this pass
  --> n : ℕ;  hn : n ∈ {n ∈ range N | keyJ (JPiece.decode (a n) (b n)) = k}
  --> ⊢ … = ((let p := JPiece.decode (a n) (b n); let e := fun i j => geoCode (geoWalls p.cell i) (geoWalls p.src j); { key := keyJ p, z0 := p.v0, z1 := p.v1, x0 := e 0 (3 - p.axis) p.x0, x1 := e 0 (3 - p.axis) p.x1, y0 := e (3 - p.axis) 0 p.y0, y1 := e (3 - p.axis) 0 p.y1 }).prism JPiece.vertex (lineJ (sgn (k / 6 % 2) * 2 ^ (↑oct - 71))) (lineJ (sgn (k / 6 % 2) * 2 ^ (↑oct - 71)))).chi w
  · obtain ⟨hn, e⟩ := mem_filter.1 hn
    --> hn : n ∈ range N;  e : keyJ (JPiece.decode (a n) (b n)) = k
    have i := good n (mem_range.1 hn)
    --> i : (JPiece.decode (a n) (b n)).Inside C
    obtain ⟨k1, k2⟩ := forms_lt _ (i.form.1.trans (by decide))
    --> k1 : tgtOf (JPiece.decode (a n) (b n)).form < 6;  k2 : srcOf (JPiece.decode (a n) (b n)).form < 6
    simp only [Code.prism, ← ho, ← e, key i (Nat.mod_lt _ two_pos), lineJ_eq (h.walls k1 i.cell _) (h.walls k2 i.src _)]
    rfl
  --> ⊢ ({ key := k, z0 := 8193, z1 := 4097, x0 := 4294963200, x1 := 4294971392, y0 := 4294963201 + k / 6 % 2 * 8192, y1 := 4294971393 - k / 6 % 2 * 8192 }.prism JPiece.vertex (lineJ (sgn (k / 6 % 2) * 2 ^ (↑oct - 71))) (lineJ (sgn (k / 6 % 2) * 2 ^ (↑oct - 71)))).chi w = …
  · rcases (k / 6).mod_two_eq_zero_or_one with e | e <;> simp [Code.prism, Prism.chi, lineJ, e, val_one, sgn, JPiece.vertex]

theorem sum_forms {s : Finset ℕ} {form : ℕ → ℕ} (h : ∀ n ∈ s, form n < 12) (κ v : ℕ → ℝ) :
    ∑ n ∈ s, κ (form n) * v n = ∑ i ∈ range 12, κ i * ∑ n ∈ s with form n = i, v n := by
  rw [← sum_fiberwise_of_maps_to fun n hn => mem_range.2 (h n hn)]
  --> ⊢ ∑ j ∈ range 12, ∑ i ∈ s with form i = j, κ (form i) * v i = ∑ i ∈ range 12, κ i * ∑ n ∈ s with form n = i, v n
  exact sum_congr rfl fun i _ => (sum_congr rfl fun n hn => by rw [(mem_filter.1 hn).2]).trans (mul_sum ..).symm

theorem sum_split {s : Finset ℕ} (f : ℕ → ℕ) (k : ℕ) (h : ∀ n ∈ s, f n < k) {v g : ℕ → ℝ}
    (e : ∀ i < k, ∑ n ∈ s with f n = i, v n = g i) : ∑ n ∈ s, v n = ∑ i ∈ range k, g i := by
  rw [← sum_fiberwise_of_maps_to fun n hn => mem_range.2 (h n hn)]
  --> ⊢ ∑ j ∈ range k, ∑ i ∈ s with f i = j, v i = ∑ i ∈ range k, g i
  exact sum_congr rfl fun i hi => e i (mem_range.1 hi)

theorem totalM (m : Mesh C) {p : ℕ → MPiece} {N form : ℕ} (h : ∀ n < N, (p n).Inside C) (hn : ∀ n, (p n).neg < 2)
    (tile : ∀ k < 24, ¬(k / 2 < 9 ∧ k / 2 % 3 = 2) → ∀ w, ∑ n ∈ range N with keyM (p n) = k, (prismM C (p n)).chi w
      = ind 0 1 w.1 * ind (-2 ^ 72) (2 ^ 72) w.2.1 * ind (-2 ^ 72) (2 ^ 72) w.2.2) (lt : form < 12) :
    ∑ n ∈ range N with (p n).form = form, (p n).value C = if form < 9 ∧ form % 3 = 2 then 0 else C.integral form := by
  split_ifs with hf
  --> hf : form < 9 ∧ form % 3 = 2  ⊢ ∑ n ∈ range N with (p n).form = form, (p n).value C = 0
  · rw [filter_false_of_mem, sum_empty]
    --> ⊢ ∀ x ∈ range N, ¬(p x).form = form
    intro n hn e
    --> n : ℕ;  hn : n ∈ range N;  e : (p n).form = form  ⊢ False
    obtain ⟨-, a, k, -⟩ := h n (mem_range.1 hn)
    --> a : (p n).axis = 1 ∨ (p n).axis = 2
    --> k : (p n).axis = if 9 ≤ (p n).form then 1 else (p n).form % 3 + 1;  x✝ : ivOk (p n).x
    --> cell✝ : (p n).Covers C (tgtOf (p n).form) (p n).cell
    --> stack✝ : ∀ i ≤ (p n).len, (p n).Covers C (srcOf (p n).form) ((p n).stack i)
    --> adjacent✝ : ∀ i < (p n).len, C.wall ((p n).stack i) (p n).axis 1 = C.wall ((p n).stack (i + 1)) (p n).axis 0
    --> order✝ : ∀ z ∈ (p n).zs, (p n).edge C (p n).y0 z ≤ (p n).edge C (p n).y1 z
    --> y✝ : ∀ z ∈ (p n).zs, ∀ y ∈ Set.Icc ((p n).edge C (p n).y0 z) ((p n).edge C (p n).y1 z), y ∈ C.span (p n).cell (p n).axis ∧ if 9 ≤ (p n).form then y ∈ C.span ((p n).stack 0) (p n).axis else (p n).centre z - (p n).half z - y ∈ C.span ((p n).stack 0) (p n).axis ∧ (p n).centre z + (p n).half z - y ∈ C.span ((p n).stack (p n).len) (p n).axis
    rw [e, if_neg hf.1.not_ge] at k
    --> k : (p n).axis = form % 3 + 1
    omega
  --> hf : ¬(form < 9 ∧ form % 3 = 2)
  --> ⊢ ∑ n ∈ range N with (p n).form = form, (p n).value C = C.integral form
  rw [sum_split _ 2 (fun n _ => hn n) fun _ _ => rfl]
  --> ⊢ ∑ i ∈ range 2, ∑ n ∈ {n ∈ range N | (p n).form = form} with (p n).neg = i, (p n).value C = C.integral form
  refine sumM m hf (by simp +contextual [h]) fun neg _ w => ?_
  --> neg : ℕ;  x✝ : neg < 2;  w : Pt
  --> ⊢ ∑ n ∈ {n ∈ range N | (p n).form = form} with (p n).neg = neg, (prismM C (p n)).chi w = ind 0 1 w.1 * ind (-2 ^ 72) (2 ^ 72) w.2.1 * ind (-2 ^ 72) (2 ^ 72) w.2.2
  rw [← tile (2 * form + neg) (by omega) (by omega), filter_filter]
  --> ⊢ ∑ n ∈ range N with (p n).form = form ∧ (p n).neg = neg, (prismM C (p n)).chi w = ∑ n ∈ range N with keyM (p n) = 2 * form + neg, (prismM C (p n)).chi w
  exact sum_congr (filter_congr fun n _ => by have := hn n; unfold keyM; omega) fun _ _ => rfl

theorem totalJ (m : Mesh C) {p : ℕ → JPiece} {N form : ℕ} (h : ∀ n < N, (p n).Inside C) (hn : ∀ n, (p n).neg < 2)
    (tile : ∀ k oct : ℕ, k < 1728 → k / 12 = oct → ∀ w, ∑ n ∈ range N with keyJ (p n) = k, (prismJ C (p n)).chi w
      = ind (1 / 2) 1 w.1 * ind (-1) 1 w.2.1 * ind (-(2 ^ (oct - 71 : ℤ) * w.1)) (2 ^ (oct - 71 : ℤ) * w.1) w.2.2) :
    ∑ n ∈ range N with (p n).form = form, (p n).value C = if form < 9 ∧ form % 3 = 2 then C.integral form else 0 := by
  simp only [← mem_range] at h
  --> h : ∀ n ∈ range N, (p n).Inside C
  split_ifs with hf; swap
  --> hf : ¬(form < 9 ∧ form % 3 = 2)  ⊢ ∑ n ∈ range N with (p n).form = form, (p n).value C = 0
  · rw [filter_false_of_mem fun n hn (e : _ = form) => hf (e ▸ (h n hn).form), sum_empty]
  --> hf : form < 9 ∧ form % 3 = 2  ⊢ ∑ n ∈ range N with (p n).form = form, (p n).value C = C.integral form
  have key {a neg oct} (ha : a < 2) (h2 : neg < 2) (n) (l : n ∈ range N) : (p n).form = form ∧ (p n).axis - 1 = a ∧ (p n).neg = neg ∧ (p n).oct = oct
      ↔ keyJ (p n) = 12 * oct + 6 * neg + 3 * a + form / 3 := key_inj (hn n) (axis_pred (h n l).axis).1 (h n l).form h2 ha hf
  refine .trans ?_ (sumJ m (p := p) (s := fun a neg oct => {n ∈ range N | keyJ (p n) = 12 * oct + 6 * neg + 3 * a + form / 3}) hf
    (fun a ha neg hn oct _ n hs => ?_) fun a _ neg _ oct _ => tile _ oct (by omega) (by omega))
  --> ⊢ … = ∑ a ∈ range 2, ∑ neg ∈ range 2, ∑ oct ∈ range 144, ∑ n ∈ range N with keyJ (p n) = 12 * oct + 6 * neg + 3 * a + form / 3, (p n).value C
  · refine sum_split (fun n => (p n).axis - 1) 2 (fun n hn => (axis_pred (h n (mem_filter.1 hn).1).axis).1) fun a ha =>
      sum_split _ 2 (fun n _ => hn n) fun neg hn => sum_split _ 144 (fun n hn => (h n ?_).oct) fun oct _ => ?_
    --> a : ℕ;  ha : a < 2;  neg : ℕ;  hn✝ : neg < 2;  n : ℕ
    --> hn : n ∈ {n ∈ {n ∈ {n ∈ range N | (p n).form = form} | (p n).axis - 1 = a} | (p n).neg = neg}
    --> ⊢ n ∈ range N
    · exact filter_subset _ _ (filter_subset _ _ (filter_subset _ _ hn))
    --> a : ℕ;  ha : a < 2;  neg : ℕ;  hn : neg < 2;  oct : ℕ;  x✝ : oct < 144
    --> ⊢ ∑ n ∈ {n ∈ {n ∈ {n ∈ range N | (p n).form = form} | (p n).axis - 1 = a} | (p n).neg = neg} with (p n).oct = oct, (p n).value C = …
    · rw [filter_filter, filter_filter, filter_filter, filter_congr (key ha hn)]
  --> a : ℕ;  ha : a < 2;  neg : ℕ;  hn : neg < 2;  oct : ℕ;  x✝ : oct < 144;  n : ℕ
  --> hs : n ∈ {n ∈ range N | keyJ (p n) = 12 * oct + 6 * neg + 3 * a + form / 3}
  --> ⊢ (p n).Inside C ∧ (p n).form = form ∧ (p n).axis = a + 1 ∧ (p n).neg = neg ∧ (p n).oct = oct
  · obtain ⟨l, e⟩ := mem_filter.1 hs
    --> l : n ∈ range N;  e : keyJ (p n) = 12 * oct + 6 * neg + 3 * a + form / 3
    obtain ⟨e1, e2, e3⟩ := (key ha hn n l).2 e
    --> e1 : (p n).form = form;  e2 : (p n).axis - 1 = a;  e3 : (p n).neg = neg ∧ (p n).oct = oct
    exact ⟨h n l, e1, e2 ▸ (axis_pred (h n l).axis).2, e3⟩

end G1.Geo
end
end

section -- G1.Arith.Poly
/-! The basis polynomials (`s = 0`), their primitives (`s = 1`), and integrals of products of polynomials. -/

noncomputable section
namespace Ar
open Finset G1

@[simp] theorem sgn_zero : sgn 0 = 1 := if_pos rfl
@[simp] theorem sgn_succ (n : ℕ) : sgn (n + 1) = -1 := if_neg n.succ_ne_zero
theorem sgn_cases (n : ℕ) : sgn n = 1 ∨ sgn n = -1 := ite_eq_or_eq ..
@[simp] theorem sgn_inv (n : ℕ) : (sgn n)⁻¹ = sgn n := by cases n <;> simp
@[simp] theorem sgn_ne (n : ℕ) : sgn n ≠ 0 := by cases n <;> simp

def Coef (s k m : ℕ) : ℝ := if m < s then 0 else basisCoef k (m - s) / m ^ s
def loc (i : ℕ) (x : ℝ) : ℝ := x / 2 ^ ivE i - ivN i
def Phi (i s k : ℕ) (x : ℝ) : ℝ := (2 ^ ivE i) ^ s * ∑ m ∈ range (k + s + 1), Coef s k m * loc i x ^ m
def Tay (i s k j : ℕ) (x : ℝ) : ℝ :=
  (2 ^ ivE i) ^ s * (sgn s / 2 ^ ivE i) ^ j * ∑ m ∈ range (k + s - j + 1), Coef s k (m + j) * (m + j).choose j * loc i x ^ m

theorem basisCoef_zero {k m : ℕ} (h : k < m) : basisCoef k m = 0 := by simp [basisCoef, Nat.choose_eq_zero_of_lt h]

theorem Coef_zero {s k m : ℕ} (h : k + s < m) : Coef s k m = 0 := by simp [Coef, basisCoef_zero (Nat.lt_sub_of_add_lt h)]

theorem Tay_zero {i s k j : ℕ} (h : k + s < j) (x : ℝ) : Tay i s k j x = 0 := by
  simp [Tay, Coef_zero (Nat.lt_add_left _ h)]

theorem Tay_at (i s k : ℕ) (x : ℝ) : Tay i s k 0 x = Phi i s k x := by simp [Tay, Phi]

theorem Phi_basis (i k : ℕ) (x : ℝ) : Phi i 0 k x = basis i k x := by simp [Phi, basis, Coef, loc]

open Polynomial in
theorem exists_poly {c : ℕ → ℝ} {n : ℕ} (h : ∀ m, n < m → c m = 0) :
    ∃ P : ℝ[X], P.coeff = c ∧ P.natDegree ≤ n ∧ ∀ x, ∑ m ∈ range (n + 1), c m * x ^ m = P.eval x := by
  have e : (∑ m ∈ range (n + 1), monomial m (c m)).coeff = c := funext fun m => by
    --> m : ℕ  ⊢ (∑ m ∈ range (n + 1), (monomial m) (c m)).coeff m = c m
    simpa [coeff_monomial, eq_comm (b := c m)] using h m
  exact ⟨_, e, natDegree_le_iff_coeff_eq_zero.2 (by rwa [e]), by simp [eval_finsetSum]⟩

open Polynomial in
theorem Tay_sum (i : ℕ) {s k n : ℕ} (h : k + s < n) (x y : ℝ) :
    ∑ j ∈ range n, Tay i s k j x * y ^ j = Phi i s k (x + sgn s * y) := by
  obtain ⟨P, c, d, e⟩ := exists_poly (@Coef_zero s k)
  --> P : ℝ[X];  c : P.coeff = Coef s k;  d : P.natDegree ≤ k + s
  --> e : ∀ (x : ℝ), ∑ m ∈ range (k + s + 1), Coef s k m * x ^ m = eval x P
  rw [Phi, e, show loc i (x + sgn s * y) = sgn s / 2 ^ ivE i * y + loc i x by unfold loc; ring, ← taylor_eval,
    eval_eq_sum_range' ((natDegree_taylor ..).trans_lt (d.trans_lt h)), mul_sum]
  --> ⊢ … = ∑ i_1 ∈ range n, (2 ^ ivE i) ^ s * (((taylor (loc i x)) P).coeff i_1 * (sgn s / 2 ^ ivE i * y) ^ i_1)
  refine sum_congr rfl fun j _ => ?_
  --> j : ℕ;  x✝ : j ∈ range n
  --> ⊢ Tay i s k j x * y ^ j = (2 ^ ivE i) ^ s * (((taylor (loc i x)) P).coeff j * (sgn s / 2 ^ ivE i * y) ^ j)
  rw [taylor_coeff, eval_eq_sum_range' (Nat.lt_add_one_of_le ((natDegree_hasseDeriv_le ..).trans (Nat.sub_le_sub_right d j)))]
  --> ⊢ Tay i s k j x * y ^ j = (2 ^ ivE i) ^ s * ((∑ i_1 ∈ range (k + s - j + 1), ((hasseDeriv j) P).coeff i_1 * loc i x ^ i_1) * (sgn s / 2 ^ ivE i * y) ^ j)
  simp only [Tay, hasseDeriv_coeff, c, mul_comm (Coef ..), mul_pow]
  --> ⊢ ((2 ^ ivE i) ^ s * (sgn s / 2 ^ ivE i) ^ j * ∑ x_1 ∈ range (k + s - j + 1), ↑((x_1 + j).choose j) * Coef s k (x_1 + j) * loc i x ^ x_1) * y ^ j = (2 ^ ivE i) ^ s * ((∑ x_1 ∈ range (k + s - j + 1), ↑((x_1 + j).choose j) * Coef s k (x_1 + j) * loc i x ^ x_1) * ((sgn s / 2 ^ ivE i) ^ j * y ^ j))
  ring

@[fun_prop] theorem continuous_Phi (i s k : ℕ) : Continuous (Phi i s k) := by unfold Phi loc; /-> ⊢ Continuous fun x => (2 ^ ivE i) ^ s * ∑ m ∈ range (k + s + 1), Coef s k m * (x / 2 ^ ivE i - ↑(ivN i)) ^ m -/ fun_prop

@[simp] theorem loc_face (i s : ℕ) : loc i (G1.face i s) = s := by simp [loc, G1.face, zpow_ne_zero]

theorem Phi_one (i k : ℕ) (x : ℝ) : Phi i 1 k x = 2 ^ ivE i * ∑ m ∈ range (k + 1), basisCoef k m / (m + 1) * loc i x ^ (m + 1) := by
  rw [Phi, sum_range_succ']
  --> ⊢ (2 ^ ivE i) ^ 1 * (∑ k_1 ∈ range (k + 1), Coef 1 k (k_1 + 1) * loc i x ^ (k_1 + 1) + Coef 1 k 0 * loc i x ^ 0) = …
  simp [Coef]

theorem int_sum {n : ℕ} {f : ℕ → ℝ → ℝ} (a b : ℝ) (h : ∀ i, Continuous (f i)) :
    ∫ y in a..b, ∑ i ∈ range n, f i y = ∑ i ∈ range n, ∫ y in a..b, f i y :=
  intervalIntegral.integral_finsetSum fun i _ => (h i).intervalIntegrable ..

theorem int_Phi (i k : ℕ) (x : ℝ) : ∫ y in G1.face i 0..x, Phi i 0 k y = Phi i 1 k x := by
  simp only [Phi_basis, basis]
  --> ⊢ ∫ (y : ℝ) in face i 0..x, ∑ m ∈ range (k + 1), ↑(basisCoef k m) * (y / 2 ^ ivE i - ↑(ivN i)) ^ m = Phi i 1 k x
  rw [intervalIntegral.integral_comp_div_sub (fun y => ∑ m ∈ range (k + 1), basisCoef k m * y ^ m) (by positivity),
    ← loc, ← loc, Phi_one, int_sum _ _ (by fun_prop)]
  --> ⊢ 2 ^ ivE i • ∑ i_1 ∈ range (k + 1), ∫ (y : ℝ) in loc i (face i 0)..loc i x, ↑(basisCoef k i_1) * y ^ i_1 = 2 ^ ivE i * ∑ m ∈ range (k + 1), ↑(basisCoef k m) / (↑m + 1) * loc i x ^ (m + 1)
  simp [div_mul_eq_mul_div, mul_div]

theorem Phi_top (i : ℕ) {k : ℕ} (h : k ∈ range 20) : Phi i 1 k (G1.face i 1) = if k = 0 then 2 ^ (ivE i + 3) else 0 := by
  have : ∀ k ∈ range 20, ∑ m ∈ range (k + 1), (basisCoef k m / (m + 1) : ℚ) = if k = 0 then 8 else 0 := by decide +kernel
  rw [Phi_one, zpow_add₀ two_ne_zero, show (2 : ℝ) ^ (3 : ℤ) = 8 by norm_num]
  --> ⊢ 2 ^ ivE i * ∑ m ∈ range (k + 1), ↑(basisCoef k m) / (↑m + 1) * loc i (face i 1) ^ (m + 1) = if k = 0 then 2 ^ ivE i * 8 else 0
  simpa [apply_ite Rat.cast] using congr(2 ^ ivE i * (($(this k h) : ℚ) : ℝ))

open Polynomial in
theorem ode_bound {P : ℝ[X]} {l x : ℝ} (h : derivative (X * (derivative P - X * derivative P)) = -(C l * P))
    (e : P.eval 0 ^ 2 = P.eval 1 ^ 2) (hx : x ∈ Set.Icc 0 1) : l * P.eval x ^ 2 ≤ l * P.eval 1 ^ 2 := by
  let f := C l * (P * P) + X * (derivative P - X * derivative P) * derivative P
  have d y : deriv (f.eval ·) y = (2 * y - 1) * P.derivative.eval y ^ 2 := by
    have := congr(eval y $h)
    --> this : eval y (derivative (X * (derivative P - X * derivative P))) = eval y (-(C l * P))
    rw [Polynomial.deriv]
    --> ⊢ eval y (derivative f) = (2 * y - 1) * eval y (derivative P) ^ 2
    simp only [f, derivative_mul, derivative_add, derivative_sub, derivative_X, derivative_C, eval_add, eval_sub, eval_mul,
      eval_X, eval_C, eval_one, eval_zero, eval_neg] at this ⊢
    --> this : 1 * (eval y (derivative P) - y * eval y (derivative P)) + y * (eval y (derivative (derivative P)) - (1 * eval y (derivative P) + y * eval y (derivative (derivative P)))) = -(l * eval y P)
    --> ⊢ 0 * (eval y P * eval y P) + l * (eval y (derivative P) * eval y P + eval y P * eval y (derivative P)) + ((1 * (eval y (derivative P) - y * eval y (derivative P)) + y * (eval y (derivative (derivative P)) - (1 * eval y (derivative P) + y * eval y (derivative (derivative P))))) * eval y (derivative P) + y * (eval y (derivative P) - y * eval y (derivative P)) * eval y (derivative (derivative P))) = …
    linear_combination 2 * P.derivative.eval y * this
  have v y : f.eval y = l * P.eval y ^ 2 + y * (1 - y) * P.derivative.eval y ^ 2 := by simp [f]; /-> ⊢ l * (eval y P * eval y P) + y * (eval y (derivative P) - y * eval y (derivative P)) * eval y (derivative P) = … -/ ring
  refine (le_add_of_nonneg_right (mul_nonneg (mul_nonneg hx.1 (sub_nonneg.2 hx.2)) (sq_nonneg _))).trans ((v x).ge.trans ?_)
  --> ⊢ eval x f ≤ l * eval 1 P ^ 2
  obtain c | c := le_total x (1 / 2)
  --> c : x ≤ 1 / 2
  · refine (antitoneOn_of_deriv_nonpos (convex_Iic x) f.continuousOn f.differentiableOn (fun y hy => ?_) hx.1 (le_refl x) hx.1).trans (by simp [v, e])
    --> y : ℝ;  hy : y ∈ interior (Set.Iic x)  ⊢ deriv (fun x => eval x f) y ≤ 0
    have := Set.mem_Iic.1 (interior_subset hy)
    --> this : y ≤ x
    exact d y ▸ mul_nonpos_of_nonpos_of_nonneg (by linarith) (sq_nonneg _)
  --> c : 1 / 2 ≤ x
  · refine (monotoneOn_of_deriv_nonneg (convex_Ici x) f.continuousOn f.differentiableOn (fun y hy => ?_) (le_refl x) hx.2 hx.2).trans (by simp [v])
    --> y : ℝ;  hy : y ∈ interior (Set.Ici x)  ⊢ 0 ≤ deriv (fun x => eval x f) y
    have : x ≤ y := interior_subset hy
    exact d y ▸ mul_nonneg (by linarith) (sq_nonneg _)

open Polynomial in
theorem Phi_le {i k : ℕ} {x : ℝ} (h : k < 20) (hx : loc i x ∈ Set.Icc 0 1) : |Phi i 0 k x| ≤ (128 * k + 64).sqrt := by
  obtain rfl | k0 := k.eq_zero_or_pos
  --> h : 0 < 20  ⊢ |Phi i 0 0 x| ≤ ↑(128 * 0 + 64).sqrt
  · simp [Phi, Coef, basisCoef]
  --> k0 : k > 0
  have : ∀ k < 20, ∑ m ∈ range (k + 1), basisCoef k m = (128 * k + 64).sqrt ∧ basisCoef k 0 ^ 2 = (128 * k + 64).sqrt ^ 2 ∧
    ∀ m ≤ k, (m + 1) ^ 2 * basisCoef k (m + 1) = (m * (m + 1) - k * (k + 1)) * basisCoef k m := by decide +kernel
  obtain ⟨h1, h0, r⟩ := this k h
  --> h1 : ∑ m ∈ range (k + 1), basisCoef k m = ↑(128 * k + 64).sqrt
  --> h0 : basisCoef k 0 ^ 2 = ↑(128 * k + 64).sqrt ^ 2
  --> r : ∀ m ≤ k, (↑m + 1) ^ 2 * basisCoef k (m + 1) = (↑m * (↑m + 1) - ↑k * (↑k + 1)) * basisCoef k m
  replace r m := (le_or_gt m k).elim (r m) fun l => by simp [basisCoef_zero l, basisCoef_zero (Nat.lt_add_right 1 l)]
  --> r : ∀ (m : ℕ), (↑m + 1) ^ 2 * basisCoef k (m + 1) = (↑m * (↑m + 1) - ↑k * (↑k + 1)) * basisCoef k m
  obtain ⟨P, c, -, e⟩ := exists_poly (c := fun m => basisCoef k m) (n := k) fun m l => by simp [basisCoef_zero l]
  --> P : ℝ[X];  c : P.coeff = fun m => ↑(basisCoef k m)
  --> e : ∀ (x : ℝ), ∑ m ∈ range (k + 1), ↑(basisCoef k m) * x ^ m = eval x P
  rify at h1 h0 r
  --> h1 : ∑ x ∈ range (k + 1), ↑(basisCoef k x) = ↑(128 * k + 64).sqrt
  --> h0 : ↑(basisCoef k 0) ^ 2 = ↑(128 * k + 64).sqrt ^ 2
  --> r : ∀ (m : ℕ), (↑m + 1) ^ 2 * ↑(basisCoef k (m + 1)) = (↑m * (↑m + 1) - ↑k * (↑k + 1)) * ↑(basisCoef k m)
  replace h1 : P.eval 1 = (128 * k + 64).sqrt := by simpa [← e] using h1
  rw [Phi_basis, basis, e]
  --> ⊢ |eval (x / 2 ^ ivE i - ↑(ivN i)) P| ≤ ↑(128 * k + 64).sqrt
  refine abs_le_of_sq_le_sq (le_of_mul_le_mul_left (h1 ▸ ode_bound (l := k * (k + 1)) (ext fun m => ?_) ?_ hx) (by positivity)) (by positivity)
  --> m : ℕ
  --> ⊢ (derivative (X * (derivative P - X * derivative P))).coeff m = (-(C (↑k * (↑k + 1)) * P)).coeff m
  · have : (X * derivative P).coeff m = P.coeff m * m := by cases m <;> simp [coeff_derivative]
    simp only [coeff_derivative, coeff_X_mul, coeff_sub, this, coeff_neg, coeff_C_mul, c]
    --> ⊢ (↑(basisCoef k (m + 1)) * (↑m + 1) - ↑(basisCoef k m) * ↑m) * (↑m + 1) = -(↑k * (↑k + 1) * ↑(basisCoef k m))
    linear_combination r m
  --> ⊢ eval 0 P ^ 2 = eval 1 P ^ 2
  · rwa [h1, ← coeff_zero_eq_eval_zero, c]

theorem loc_mem {i : ℕ} {x : ℝ} (h : x ∈ Set.Icc (G1.face i 0) (G1.face i 1)) : loc i x ∈ Set.Icc 0 1 := by
  have m : Monotone (loc i) := fun a b _ => by unfold loc; /-> a b : ℝ;  x✝ : a ≤ b  ⊢ a / 2 ^ ivE i - ↑(ivN i) ≤ b / 2 ^ ivE i - ↑(ivN i) -/ gcongr
  simpa using And.intro (m h.1) (m h.2)

def Mom (m : ℕ) (y : ℝ) : ℝ := y ^ (m + 1) / (m + 1)

theorem int_mul (m n : ℕ) (f g : ℕ → ℝ) (a b : ℝ) :
    ∫ y in a..b, (∑ j ∈ range m, g j * y ^ j) * ∑ i ∈ range n, f i * y ^ i =
    ∑ i ∈ range n, (∑ j ∈ range m, (Mom (i + j) b - Mom (i + j) a) * g j) * f i := by
  simp only [mul_sum]
  --> ⊢ ∫ (y : ℝ) in a..b, ∑ i ∈ range n, (∑ j ∈ range m, g j * y ^ j) * (f i * y ^ i) = …
  simp (disch := fun_prop) only [sum_mul, int_sum, mul_mul_mul_comm (g _), ← pow_add, intervalIntegral.integral_const_mul, integral_pow]
  --> ⊢ ∑ x ∈ range n, ∑ x_1 ∈ range m, g x_1 * f x * ((b ^ (x_1 + x + 1) - a ^ (x_1 + x + 1)) / (↑(x_1 + x) + 1)) = ∑ x ∈ range n, ∑ i ∈ range m, (Mom (x + i) b - Mom (x + i) a) * g i * f x
  refine sum_congr rfl fun i _ => sum_congr rfl fun j _ => ?_
  --> i : ℕ;  x✝¹ : i ∈ range n;  j : ℕ;  x✝ : j ∈ range m
  --> ⊢ g j * f i * ((b ^ (j + i + 1) - a ^ (j + i + 1)) / (↑(j + i) + 1)) = (Mom (i + j) b - Mom (i + j) a) * g j * f i
  rw [Mom, Mom, ← sub_div, add_comm j, mul_rotate, mul_rotate]

def Poly2 (m n : ℕ) (f : ℕ → ℕ → ℝ) (x y : ℝ) : ℝ := ∑ j ∈ range m, (∑ k ∈ range n, f j k * y ^ k) * x ^ j

theorem sum_swap {m n : ℕ} (f : ℕ → ℕ → ℝ) (a b : ℕ → ℝ) :
    ∑ j ∈ range m, (∑ k ∈ range n, f j k * b k) * a j = ∑ k ∈ range n, (∑ j ∈ range m, f j k * a j) * b k := by
  simp only [sum_mul, mul_right_comm _ (a _)]
  --> ⊢ ∑ x ∈ range m, ∑ i ∈ range n, f x i * b i * a x = ∑ x ∈ range n, ∑ x_1 ∈ range m, f x_1 x * b x * a x_1
  exact sum_comm

theorem int_mul2 (m n M N : ℕ) (f g : ℕ → ℕ → ℝ) (a b c d : ℝ) : ∫ x in a..b, ∫ y in c..d, Poly2 m n f x y * Poly2 M N g x y =
    ∑ j ∈ range m, ∑ i ∈ range M, (Mom (j + i) b - Mom (j + i) a) *
      ∫ y in c..d, (∑ k ∈ range n, f j k * y ^ k) * ∑ k ∈ range N, g i k * y ^ k := by
  simp (disch := fun_prop) only [Poly2, sum_mul_sum (range m), int_sum, mul_mul_mul_comm _ (_ ^ _ : ℝ), ← pow_add,
    intervalIntegral.integral_mul_const, intervalIntegral.integral_const_mul, integral_pow, Mom, ← sub_div, mul_comm (_ / _)]

theorem sum_symm {n : ℕ} {f : ℕ → ℕ → ℝ} (h : ∀ i j, f i j = f j i) :
    ∑ j ∈ range n, ∑ i ∈ range (j + 1), (if i = j then 1 else 2) * f j i = ∑ j ∈ range n, ∑ i ∈ range n, f j i := by
  induction n with
  | zero => rfl
  | succ n ih =>
    rw [sum_range_succ, ih]
    simp +contextual only [sum_range_succ, fun i l => (@mem_range n i |>.1 l).ne, if_true, if_false, one_mul, two_mul, sum_add_distrib, h _ n, add_assoc]

theorem sum_grid (m n : ℕ) (f : ℕ → ℕ → ℝ) : ∑ i ∈ range (m * n), f (i / n) (i % n) = ∑ j ∈ range m, ∑ k ∈ range n, f j k := by
  simp only [sum_range]
  rw [← Fintype.sum_prod_type']
  exact finProdFinEquiv.symm.sum_comp fun x : Fin m × Fin n => f x.1 x.2

theorem sum_pad {m n : ℕ} {f : ℕ → ℝ} (h : m ≤ n) (z : ∀ i, m ≤ i → f i = 0) : ∑ i ∈ range m, f i = ∑ i ∈ range n, f i :=
  (eventually_constant_sum z h).symm

theorem sum_blocks (s : ℕ → ℕ) (f : ℕ → ℝ) (n : ℕ) (h : ∀ b < n, s b ≤ s (b + 1)) : (∀ b ≤ n, s b ≤ s n) ∧
    ∑ b ∈ range n, ∑ i ∈ range (s (b + 1) - s b), f (s b + i) = ∑ i ∈ Ico (s 0) (s n), f i := by
  induction n with
  --> h : ∀ b < 0, s b ≤ s (b + 1)
  --> ⊢ (∀ b ≤ 0, s b ≤ s 0) ∧ ∑ b ∈ range 0, ∑ i ∈ range (s (b + 1) - s b), f (s b + i) = ∑ i ∈ Ico (s 0) (s 0), f i
  | zero => simp
  | succ n ih =>
    --> ih : (∀ b < n, s b ≤ s (b + 1)) → (∀ b ≤ n, s b ≤ s n) ∧ ∑ b ∈ range n, ∑ i ∈ range (s (b + 1) - s b), f (s b + i) = ∑ i ∈ Ico (s 0) (s n), f i
    --> h : ∀ b < n + 1, s b ≤ s (b + 1)
    --> ⊢ (∀ b ≤ n + 1, s b ≤ s (n + 1)) ∧ ∑ b ∈ range (n + 1), … = ∑ i ∈ Ico (s 0) (s (n + 1)), f i
    obtain ⟨a, e⟩ := ih fun b l => h b (Nat.lt_add_right 1 l)
    --> a : ∀ b ≤ n, s b ≤ s n
    --> e : ∑ b ∈ range n, ∑ i ∈ range (s (b + 1) - s b), f (s b + i) = ∑ i ∈ Ico (s 0) (s n), f i
    have l := h n n.lt_add_one
    --> l : s n ≤ s (n + 1)
    rw [sum_range_succ, e, ← sum_Ico_eq_sum_range, sum_Ico_consecutive _ (a 0 n.zero_le) l]
    --> ⊢ (∀ b ≤ n + 1, s b ≤ s (n + 1)) ∧ ∑ i ∈ Ico (s 0) (s (n + 1)), f i = ∑ i ∈ Ico (s 0) (s (n + 1)), f i
    exact ⟨fun b k => (Nat.le_succ_iff.1 k).elim (fun k => (a b k).trans l) fun k => (congrArg s k).le, rfl⟩

end Ar
end
end

section -- G1.Arith.Cell
/-! The cells, and the ways in which the program expands their polynomials. -/

noncomputable section
namespace Ar
open Finset G1 Numerics

def ex (c : ℕ) : ℤ := (meshInfo c / 32768 : ℕ) - 512

def poly (c : ℕ) (x : Pt) : ℝ := 2 ^ ex c * ∑ i ∈ range 20, ∑ j ∈ range 20, ∑ k ∈ range 20,
  arCoef c i j k * Phi (arSide c 0) 0 i x.1 * Phi (arSide c 1) 0 j x.2.1 * Phi (arSide c 2) 0 k x.2.2

def gamma : ℝ := meshGamma * 2 ^ (-62 : ℤ)
def Cocycle (j : ℤ) (z : ℝ) : ℝ := j * arConst 58 - gamma - ∑ k ∈ range 58, arConst k * (3 - 4 * z) ^ k
def cells : Cells := ⟨meshFirst, meshBox, poly, arWeight, Cocycle⟩
def kappa (form : ℕ) : ℝ := sgn (arKappa form / 262144) * float (arKappa form)

theorem side_eq (c a : ℕ) : side (cells.box c) a = arSide c a := (arSide.spec c a).symm
theorem wall_eq (c a s : ℕ) : cells.wall c a s = G1.face (arSide c a) s := by rw [Cells.wall, side_eq]
theorem poly_eq : cells.poly = poly := rfl
theorem side_lt (c a : ℕ) : arSide c a < 524288 := arSide.spec c a ▸ Nat.mod_lt _ (by simp)
theorem deg_le (c a : ℕ) : arDeg c a ≤ 20 := arDeg.spec c a ▸ min_le_right ..
theorem holds {p : Prop} [Decidable p] {x : ℕ} (e : x = if p then 1 else 0) (h : x = 1) : p := by simpa [e] using h

theorem scale_eq {k : ℕ} (h : k < 20) : arScale k = (128 * k + 64).sqrt := by
  revert k
  --> ⊢ ∀ {k : ℕ}, k < 20 → arScale k = (128 * k + 64).sqrt
  decide +kernel

theorem choose_eq (n k : ℕ) : arChoose n k = n.choose k := by
  induction k <;> rw [arChoose.spec] <;> simp [*, ← Nat.choose_succ_right_eq]

theorem coef_zero {c i j k : ℕ} (h : arDeg c 0 ≤ i ∨ arDeg c 1 ≤ j ∨ arDeg c 2 ≤ k) : arCoef c i j k = 0 :=
  if_neg (by simpa only [not_and_or, not_lt])

theorem poly_zero {c : ℕ} (h : arDeg c 0 * arDeg c 1 * arDeg c 2 = 0) (x : Pt) : poly c x = 0 := by
  simp only [mul_eq_zero] at h
  --> h : (arDeg c 0 = 0 ∨ arDeg c 1 = 0) ∨ arDeg c 2 = 0
  simp [poly, fun i j k => @coef_zero c i j k (by omega)]

@[fun_prop] theorem continuous_poly (c : ℕ) : Continuous (poly c) := by unfold poly; /-> ⊢ Continuous fun x => 2 ^ ex c * ∑ i ∈ range 20, ∑ j ∈ range 20, ∑ k ∈ range 20, arCoef c i j k * Phi (arSide c 0) 0 i x.1 * Phi (arSide c 1) 0 j x.2.1 * Phi (arSide c 2) 0 k x.2.2 -/ fun_prop

abbrev Known (x : ℕ) : Prop := arItem (arSlot x) = x

structure Ok (c : ℕ) : Prop where
  known : ∀ a, Known (arSide c a)
  ex : -300 ≤ ex c ∧ ex c ≤ 8
  iv : ∀ a, ivOk (arSide c a)
  weight : arWeight c / 256 % 1024 ≤ 832

theorem cell_facts (h : Facts) {k c : ℕ} (hk : k < 6) (hc : c ∈ cells.ids k) : arMesh c = k ∧ arCellOk c = 1 := by
  obtain ⟨a, b⟩ := mem_Ico.1 hc
  --> a : cells.first k ≤ c;  b : c < cells.first (k + 1)
  exact Nat.add_sub_of_le a ▸ h.arCells k hk _ (Nat.sub_lt_sub_right a b)

theorem cell_ok {c : ℕ} (h : arCellOk c = 1) (iv : ∀ a, ivOk (side (cells.box c) a)) : Ok c := by
  obtain ⟨k, _, _, w, -⟩ := holds (arCellOk.spec c) h
  --> k : ∀ axis < 3, arKnown (arSide c axis) = 1;  left✝¹ : 212 ≤ meshInfo c / 32768
  --> left✝ : meshInfo c / 32768 ≤ 520;  w : arWeight c / 256 % 1024 ≤ 832
  refine ⟨fun a => holds (arKnown.spec _) ?_, by unfold ex; omega, by simpa only [side_eq] using iv, w⟩
  --> a : ℕ  ⊢ arKnown (arSide c a) = 1
  obtain l | l := lt_or_ge a 3
  --> l : a < 3
  · exact k a l
  --> l : 3 ≤ a
  · rw [← k 2 (by simp), arSide.spec, arSide.spec]
    --> ⊢ arKnown (have c := c; have axis := a; have box := meshBox c; (if axis = 0 then box else if axis = 1 then box / 524288 else box / 274877906944) % 524288) = arKnown (have c := c; have axis := 2; have box := meshBox c; (if axis = 0 then box else if axis = 1 then box / 524288 else box / 274877906944) % 524288)
    obtain ⟨a, rfl⟩ := Nat.exists_eq_add_of_le' l
    --> l : 3 ≤ a + 3  ⊢ arKnown (have c := c; have axis := a + 3; …) = …
    simp

theorem weight_eq (h : Facts) : ∀ k < 6, ∀ c ∈ cells.ids k, cells.weight c = mixWeight k (cells.box c) :=
  fun _ hk c hc => (cell_facts h hk hc).1 ▸ arWeight.spec c

abbrev sel {α : Type} (A B a : ℕ) (x y z : α) : α := if A = a then x else if B = a then y else z

/-- Cell `c` at `x` on axis `A`, for mode `j` on axis `B` and mode `k` on the third one. -/
def Sheet (c A B : ℕ) (x : ℝ) (j k : ℕ) : ℝ :=
  ∑ m ∈ range 20, 2 ^ ex c * Phi (arSide c A) 0 m x * arCoef c (sel A B 0 m j k) (sel A B 1 m j k) (sel A B 2 m j k)

inductive Axes : ℕ → ℕ → ℕ → Prop
  | a : Axes 0 1 2 | b : Axes 0 2 1 | c : Axes 1 0 2 | d : Axes 1 2 0 | e : Axes 2 0 1 | f : Axes 2 1 0

namespace Axes
variable {A B C : ℕ} (h : Axes A B C)
include h

theorem third : 3 - A - B = C := by cases h <;> rfl
theorem swap : Axes A C B := by cases h <;> constructor
theorem symm (c j k : ℕ) (x : ℝ) : Sheet c A B x j k = Sheet c A C x k j := by cases h <;> rfl

theorem all (d : ℕ → ℕ) (m j k : ℕ) :
    sel A B 0 m j k < d 0 ∧ sel A B 1 m j k < d 1 ∧ sel A B 2 m j k < d 2 ↔ m < d A ∧ j < d B ∧ k < d C := by
  cases h <;> simp only [sel, Nat.reduceEqDiff, reduceIte, and_comm, and_left_comm, and_assoc]

theorem zero {c j k : ℕ} (l : ¬(j < arDeg c B ∧ k < arDeg c C)) (x : ℝ) : Sheet c A B x j k = 0 :=
  sum_eq_zero fun m _ => mul_eq_zero_of_right _ (if_neg fun k => l ((h.all ..).1 k).2)

theorem poly (c : ℕ) (x a b : ℝ) : poly c (sel A B 0 x a b, sel A B 1 x a b, sel A B 2 x a b) =
    ∑ j ∈ range 20, Phi (arSide c B) 0 j a * ∑ k ∈ range 20, Phi (arSide c C) 0 k b * Sheet c A B x j k := by
  have (s : Finset ℕ) (f : ℕ → ℕ → ℕ → ℝ) : ∑ i ∈ s, ∑ j ∈ s, ∑ k ∈ s, f i j k =
      ∑ j ∈ s, ∑ k ∈ s, ∑ m ∈ s, f (sel A B 0 m j k) (sel A B 1 m j k) (sel A B 2 m j k) := by
    have t {f : ℕ → ℕ → ℕ → ℝ} : ∑ i ∈ s, ∑ j ∈ s, ∑ k ∈ s, f i j k = ∑ i ∈ s, ∑ k ∈ s, ∑ j ∈ s, f i j k :=
      sum_congr rfl fun _ _ => sum_comm
    cases h
    --> ⊢ ∑ i ∈ s, ∑ j ∈ s, ∑ k ∈ s, f i j k = ∑ j ∈ s, ∑ k ∈ s, ∑ m ∈ s, f (sel 0 1 0 m j k) (sel 0 1 1 m j k) (sel 0 1 2 m j k)
    exacts [sum_comm.trans t, t.trans (sum_comm.trans t), t, t.trans sum_comm, rfl, sum_comm]
  rw [Ar.poly, this]
  --> ⊢ 2 ^ ex c * ∑ j ∈ range 20, ∑ k ∈ range 20, ∑ m ∈ range 20, arCoef c (sel A B 0 m j k) (sel A B 1 m j k) (sel A B 2 m j k) * Phi (arSide c 0) 0 (sel A B 0 m j k) ….1 * Phi (arSide c 1) 0 (sel A B 1 m j k) (sel A B 0 x a b, sel A B 1 x a b, sel A B 2 x a b).2.1 * Phi (arSide c 2) 0 (sel A B 2 m j k) (sel A B 0 x a b, sel A B 1 x a b, sel A B 2 x a b).2.2 = …
  simp only [Sheet, mul_sum]
  refine sum_congr rfl fun j _ => sum_congr rfl fun k _ => sum_congr rfl fun m _ => ?_
  --> j : ℕ;  x✝² : j ∈ range 20;  k : ℕ;  x✝¹ : k ∈ range 20;  m : ℕ;  x✝ : m ∈ range 20
  --> ⊢ 2 ^ ex c * (… * Phi (arSide c 0) 0 (sel A B 0 m j k) (sel A B 0 x a b) * Phi (arSide c 1) 0 (sel A B 1 m j k) (sel A B 1 x a b) * Phi (arSide c 2) 0 (sel A B 2 m j k) (sel A B 2 x a b)) = Phi (arSide c B) 0 j a * (Phi (arSide c C) 0 k b * (2 ^ ex c * Phi (arSide c A) 0 m x * arCoef c (sel A B 0 m j k) (sel A B 1 m j k) (sel A B 2 m j k)))
  generalize arCoef .. = r
  --> r : ℝ
  --> ⊢ 2 ^ ex c * (r * … * … * …) = Phi (arSide c B) 0 j a * (Phi (arSide c C) 0 k b * (2 ^ ex c * Phi (arSide c A) 0 m x * r))
  cases h <;> simp only [sel, Nat.reduceEqDiff, reduceIte] <;> ac_rfl

end Axes

theorem axes {d : ℕ} (h : d < 2) : Axes 0 (d + 1) (2 - d) ∧ Axes (d + 1) 0 (2 - d) := by
  interval_cases d <;> repeat constructor

def Ends (kind : ℕ) (t : ℝ) : ℝ :=
  if kind = 0 then 0 else (if kind < 3 then 2⁻¹ - t else t * 2⁻¹ - 1) + sgn (kind % 2) * if kind < 3 then 2 else t + t

def Point (kind : ℕ) (t y : ℝ) : ℝ := Ends kind t + sgn kind * y
def Kern (i kind j k : ℕ) (t : ℝ) : ℝ := Tay i (min kind 1) k j (Ends kind t)

@[simp] theorem Point_zero (t y : ℝ) : Point 0 t y = y := by simp [Point, Ends]

/-- From modes to monomials. -/
def Conv (i kind : ℕ) (t : ℝ) (f : ℕ → ℝ) (j : ℕ) : ℝ := ∑ k ∈ range 20, Kern i kind j k t * f k

theorem Conv_sum {kind n : ℕ} (h : 20 + min kind 1 ≤ n) (i : ℕ) (t y : ℝ) (f : ℕ → ℝ) :
    ∑ j ∈ range n, Conv i kind t f j * y ^ j = ∑ k ∈ range 20, Phi i (min kind 1) k (Point kind t y) * f k := by
  refine (sum_swap ..).trans (sum_congr rfl fun k l => congrArg (· * _) ((Tay_sum i ?_ ..).trans ?_))
  --> k : ℕ;  l : k ∈ range 20  ⊢ k + min kind 1 < n
  · exact (Nat.add_lt_add_right (mem_range.1 l) _).trans_le h
  --> k : ℕ;  l : k ∈ range 20
  --> ⊢ Phi i (min kind 1) k (Ends kind t + sgn (min kind 1) * y) = Phi i (min kind 1) k (Point kind t y)
  · simp [Point, sgn]

theorem Conv_zero {kind j d : ℕ} {f : ℕ → ℝ} (h : ∀ k, d ≤ k → f k = 0) (l : d + min kind 1 ≤ j) (i : ℕ) (t : ℝ) :
    Conv i kind t f j = 0 :=
  sum_eq_zero fun k _ => mul_eq_zero.2 ((lt_or_ge k d).imp (fun c => Tay_zero ((Nat.add_lt_add_right c _).trans_le l) _) (h k))

def Mode (c d : ℕ) (t x : ℝ) (j : ℕ) : ℝ := ∑ k ∈ range 20, Phi (arSide c (2 - d)) 0 k x * Sheet c 0 (d + 1) t j k
def Line (c d kind : ℕ) (t x : ℝ) : ℕ → ℝ := Conv (arSide c (d + 1)) kind t (Mode c d t x)
def Prim (c d : ℕ) (t x a : ℝ) : ℝ := ∫ y in cells.wall c (d + 1) 0..a, poly c (G1.place (d + 1) t y x)
def Margin (c d : ℕ) (t : ℝ) (j : ℕ) : ℝ := 2 ^ (ivE (arSide c (d + 1)) + 3) * Conv (arSide c (2 - d)) 0 t (Sheet c 0 (d + 1) t 0) j

section
variable {d : ℕ} (h : d < 2) (c : ℕ) (t x : ℝ)
include h

theorem Mode_zero (j : ℕ) (l : arDeg c (d + 1) ≤ j) : Mode c d t x j = 0 :=
  sum_eq_zero fun _ _ => mul_eq_zero_of_right _ ((axes h).1.zero (fun k => l.not_gt k.1) t)

theorem poly_modes (y : ℝ) : poly c (G1.place (d + 1) t y x) = ∑ j ∈ range 20, Phi (arSide c (d + 1)) 0 j y * Mode c d t x j :=
  (congrArg _ (by interval_cases d <;> rfl)).trans ((axes h).1.poly ..)

theorem Prim_modes (y : ℝ) : Prim c d t x y = ∑ j ∈ range 20, Phi (arSide c (d + 1)) 1 j y * Mode c d t x j := by
  simp (disch := fun_prop) only [Prim, poly_modes h, int_sum, wall_eq, intervalIntegral.integral_mul_const, int_Phi]

theorem Line_sum (kind : ℕ) (y : ℝ) : ∑ j ∈ range 21, Line c d kind t x j * y ^ j =
    if kind = 0 then poly c (G1.place (d + 1) t y x) else Prim c d t x (Point kind t y) := by
  rw [Line, Conv_sum (by omega), poly_modes h, Prim_modes h]
  --> ⊢ ∑ k ∈ range 20, Phi (arSide c (d + 1)) (min kind 1) k (Point kind t y) * Mode c d t x k = if kind = 0 then ∑ j ∈ range 20, Phi (arSide c (d + 1)) 0 j y * Mode c d t x j else ∑ j ∈ range 20, Phi (arSide c (d + 1)) 1 j (Point kind t y) * Mode c d t x j
  cases kind <;> simp

theorem Margin_sum : ∑ j ∈ range 20, Margin c d t j * x ^ j = Prim c d t x (cells.wall c (d + 1) 1) := by
  simp only [Margin, mul_assoc, ← mul_sum]
  --> ⊢ 2 ^ (ivE (arSide c (d + 1)) + 3) * ∑ i ∈ range 20, Conv (arSide c (2 - d)) 0 t (Sheet c 0 (d + 1) t 0) i * x ^ i = …
  rw [Conv_sum (by simp), Prim_modes h, wall_eq]
  --> ⊢ 2 ^ (ivE (arSide c (d + 1)) + 3) * ∑ k ∈ range 20, Phi (arSide c (2 - d)) (min 0 1) k (Point 0 t x) * Sheet c 0 (d + 1) t 0 k = ∑ j ∈ range 20, Phi (arSide c (d + 1)) 1 j (face (arSide c (d + 1)) 1) * Mode c d t x j
  simp +contextual only [Phi_top]
  --> ⊢ … = ∑ x_1 ∈ range 20, (if x_1 = 0 then 2 ^ (ivE (arSide c (d + 1)) + 3) else 0) * Mode c d t x x_1
  simp [Mode]

end

def Full (c A B C : ℕ) (t x : ℝ) (j : ℕ) : ℕ → ℝ := Conv (arSide c C) 0 t fun k => Conv (arSide c B) 0 t (Sheet c A B x · k) j

theorem Axes.mid_zero {A B C c j k : ℕ} (h : Axes A B C) (l : ¬(j < arDeg c B ∧ k < arDeg c C)) (t x : ℝ) :
    Conv (arSide c B) 0 t (Sheet c A B x · k) j = 0 :=
  Conv_zero (d := j) (kind := 0) (fun _ _ => h.zero (by omega) x) le_rfl ..

theorem Axes.full_zero {A B C c j k : ℕ} (h : Axes A B C) (l : ¬(j < arDeg c B ∧ k < arDeg c C)) (t x : ℝ) :
    Full c A B C t x j k = 0 :=
  Conv_zero (d := k) (kind := 0) (fun _ _ => h.mid_zero (by omega) t x) le_rfl ..

theorem Axes.full {A B C : ℕ} (h : Axes A B C) (c : ℕ) (t x a b : ℝ) :
    Poly2 20 20 (Full c A B C t x) a b = Ar.poly c (sel A B 0 x a b, sel A B 1 x a b, sel A B 2 x a b) := by
  have := @Conv_sum 0 20 le_rfl
  --> this : ∀ (i : ℕ) (t y : ℝ) (f : ℕ → ℝ), ∑ j ∈ range 20, Conv i 0 t f j * y ^ j = ∑ k ∈ range 20, Phi i (min 0 1) k (Point 0 t y) * f k
  simp only [Point_zero, Nat.zero_min] at this
  --> this : ∀ (i : ℕ) (t y : ℝ) (f : ℕ → ℝ), ∑ j ∈ range 20, Conv i 0 t f j * y ^ j = ∑ x ∈ range 20, Phi i 0 x y * f x
  simp only [Poly2, Full, this, h.poly, mul_comm (Phi ..)]
  --> ⊢ ∑ x_1 ∈ range 20, (∑ x_2 ∈ range 20, Conv (arSide c B) 0 t (fun x_3 => Sheet c A B x x_3 x_2) x_1 * Phi (arSide c C) 0 x_2 b) * a ^ x_1 = ∑ x_1 ∈ range 20, (∑ x_2 ∈ range 20, Sheet c A B x x_1 x_2 * Phi (arSide c C) 0 x_2 b) * Phi (arSide c B) 0 x_1 a
  rw [sum_swap, sum_swap (Sheet c A B x)]
  --> ⊢ ∑ k ∈ range 20, (∑ j ∈ range 20, Conv (arSide c B) 0 t (fun x_1 => Sheet c A B x x_1 k) j * a ^ j) * Phi (arSide c C) 0 k b = ∑ k ∈ range 20, (∑ j ∈ range 20, Sheet c A B x j k * Phi (arSide c B) 0 j a) * Phi (arSide c C) 0 k b
  simp only [this, mul_comm (Phi ..)]

end Ar
end
end

section -- G1.Arith.Psi
/-! The generating functions of the rounded moments. -/

noncomputable section
namespace Ar
open Finset G1 Fp

scoped notation "LM" => 2521
scoped notation "LJ" => 4777
scoped notation "DEPTH" => 16900
scoped notation "WIDTH" => 21560

def cap (k : ℕ) : ℕ := if k < 3 then 96 else if k < 6 then 6 else if k < 21 then 3 else 1
def odd : ℕ := ∏ k ∈ range 64, (2 * k + 1) ^ cap k
def Big : Bnd := ⟨-256, 255, 38, 0, 2 ^ DEPTH * odd, WIDTH - DEPTH + 20⟩

/-- A term of the sum, and the number that it stands for. -/
structure Term (F : ℝ → ℝ → ℝ) (c : ℝ) : Prop where
  ht : Ht Big fun z u _ => F z u
  near : Near F c (2 ^ (-128 : ℤ))

theorem Term.flip {F c} (h : Term F c) (n : ℕ) : Term (fun t => F (sgn n * t)) c := by
  have s (a : ℤ) : sgn n ^ a = 1 ∨ sgn n ^ a = -1 := (abs_eq zero_le_one).1 (by cases n <;> simp)
  have r {H x} {G : ℝ → ℝ → ℝ → ℝ} (h : Fp.Rep H G x) : Fp.Rep H (fun t => G (sgn n * t)) x := by
    induction h with
    --> h : Term F c  ⊢ Fp.Rep H (fun t => (fun x x_1 x_2 => 0) (sgn n * t)) 0
    | zero => exact .zero
    | term c a b d h k =>
      --> h✝ : Term F c✝;  a : ℤ;  b d : ℕ;  h : H.lo ≤ a ∧ a ≤ H.hi ∧ b ≤ H.du ∧ d ≤ H.dv
      --> k : ↑H.den * c ∈ ints ℝ
      --> ⊢ Fp.Rep H (fun t => (fun z u v => c * z ^ a * u ^ b * v ^ d) (sgn n * t)) ‖c‖
      refine (Fp.Rep.term (c * sgn n ^ a) a b d h ?_).weaken (by simp [mul_zpow, mul_assoc]) ?_ <;>
      obtain e | e := s a <;> simp [e, k]
    --> h : Term F c;  a✝¹ : Fp.Rep H F✝ x✝;  a✝ : Fp.Rep H G✝ y✝;  a : Fp.Rep H (fun t => F✝ (sgn n * t)) x✝
    --> b : Fp.Rep H (fun t => G✝ (sgn n * t)) y✝
    --> ⊢ Fp.Rep H (fun t => (fun z u v => F✝ z u v + G✝ z u v) (sgn n * t)) (x✝ + y✝)
    | add _ _ a b => exact a.add b
    --> h : Term F c✝;  a✝ : Fp.Rep H F✝ x✝;  a : ∀ (z : ℝ), z ≠ 0 → ∀ (u v : ℝ), G✝ z u v = F✝ z u v
    --> b : x✝ ≤ y✝;  c : Fp.Rep H (fun t => F✝ (sgn n * t)) x✝  ⊢ Fp.Rep H (fun t => G✝ (sgn n * t)) y✝
    | weaken _ a b c => exact c.weaken (fun z k => a _ (by simpa)) b
  refine ⟨r h.ht, ?_⟩
  --> ⊢ Near (fun t => F (sgn n * t)) c (2 ^ (-128))
  have k := h.near
  --> k : Near F c (2 ^ (-128))
  generalize (2 : ℝ) ^ (-128 : ℤ) = x at k
  --> x : ℝ;  k : Near F c x  ⊢ Near (fun t => F (sgn n * t)) c x
  clear h
  induction k with
  --> a : ℤ;  b : ℕ
  --> ⊢ Near (fun t => (fun z u => c * z ^ a * u ^ b) (sgn n * t)) (if a = 0 then c / (↑b + 1) else 0) 0
  | term c a b => exact (Near.term (c * sgn n ^ a) a b).congr (by simp [mul_zpow, mul_assoc]) (by simp +contextual) le_rfl
  --> a✝¹ : Near F✝ c✝ x✝;  a✝ : Near G✝ d✝ y✝;  a : Near (fun t => F✝ (sgn n * t)) c✝ x✝
  --> b : Near (fun t => G✝ (sgn n * t)) d✝ y✝
  --> ⊢ Near (fun t => (fun z u => F✝ z u + G✝ z u) (sgn n * t)) (c✝ + d✝) (x✝ + y✝)
  | add _ _ a b => exact a.add b
  --> a✝ : Near F✝ c✝ x✝;  a : ∀ (z : ℝ), z ≠ 0 → ∀ (u : ℝ), G✝ z u = F✝ z u;  b : ‖d✝ - c✝‖ + x✝ ≤ y✝
  --> c : Near (fun t => F✝ (sgn n * t)) c✝ x✝  ⊢ Near (fun t => G✝ (sgn n * t)) d✝ y✝
  | weaken _ a b c => exact c.weaken (fun z k => a _ (by simpa)) b

structure Moments (K : Bnd) (E : ℤ) (v : ℝ) (Ψ : ℝ → ℝ) : Prop where
  ht : Ht K fun z _ _ => Ψ z
  eq : ∃ ψ : ℤ → ℝ, (∀ m ∈ Icc (-K.hi) (-K.lo), |ψ m - mom m v| ≤ 2 ^ E) ∧ ∀ z ≠ 0, Ψ z = ∑ m ∈ Icc (-K.hi) (-K.lo), ψ m * z ^ (-m)

theorem Moments.term {H K E a b Φ Ψ} {g : ℝ → ℝ → ℝ} (p : Moments K E a Φ) (q : Moments K E b Ψ) (h : Ht H fun z u _ => g z u)
    (ha : 0 ≤ a) (hb : 0 < b) (h0 : a = 0 → ∃ B, ∀ z ∈ Set.Ioo a b, |∫ u in 0..1, g z u| ≤ B)
    (ok : (H.mul (K.add K)).le Big ∧ H.size + (E + 1) ≤ -128 ∧ -K.hi ≤ H.lo ∧ H.hi ≤ -K.lo := by decide +kernel) :
    Term (fun z u => g z u * (Ψ z - Φ z)) (∫ z in a..b, ∫ u in 0..1, g z u) := by
  obtain ⟨⟨φ, p1, p2⟩, ψ, q1, q2⟩ := And.intro p.eq q.eq
  --> φ : ℤ → ℝ;  p1 : ∀ m ∈ Icc (-K.hi) (-K.lo), |φ m - mom m a| ≤ 2 ^ E
  --> p2 : ∀ (z : ℝ), z ≠ 0 → Φ z = ∑ m ∈ Icc (-K.hi) (-K.lo), φ m * z ^ (-m);  ψ : ℤ → ℝ
  --> q1 : ∀ m ∈ Icc (-K.hi) (-K.lo), |ψ m - mom m b| ≤ 2 ^ E
  --> q2 : ∀ (z : ℝ), z ≠ 0 → Ψ z = ∑ m ∈ Icc (-K.hi) (-K.lo), ψ m * z ^ (-m)
  refine ⟨(h.mul (q.ht.sub p.ht)).mono ok.1, (h.near (ψ := ψ - φ) (ε := 2 ^ (E + 1)) (Icc_subset_Icc ok.2.2.1 ok.2.2.2)
    (by positivity) (fun m l => ?_) ha hb h0).congr (fun z l u => ?_) rfl ?_⟩
  --> m : ℤ;  l : m ∈ Icc (-K.hi) (-K.lo)  ⊢ |(ψ - φ) m - (mom m b - mom m a)| ≤ 2 ^ (E + 1)
  · rw [Pi.sub_apply, sub_sub_sub_comm, zpow_add_one₀ two_ne_zero, mul_two]
    --> ⊢ |ψ m - mom m b - (φ m - mom m a)| ≤ 2 ^ E + 2 ^ E
    exact norm_sub_le_of_le (E := ℝ) (q1 m l) (p1 m l)
  --> z : ℝ;  l : z ≠ 0;  u : ℝ
  --> ⊢ g z u * (Ψ z - Φ z) = g z u * ∑ m ∈ Icc (-K.hi) (-K.lo), (ψ - φ) m * z ^ (-m)
  · simp only [p2 z l, q2 z l, Pi.sub_apply, sub_mul, sum_sub_distrib]
  --> ⊢ 2 ^ H.size * 2 ^ (E + 1) ≤ 2 ^ (-128)
  · exact (zpow_add₀ two_ne_zero ..).ge.trans (zpow_le_zpow_right₀ one_le_two ok.2.1)

def Ser (n : ℕ) (f : ℕ → ℝ) (x : ℝ) : ℝ := ∑ k ∈ range n, f k * x ^ (k + 1)
def Psi (m n : ℕ) (f g : ℕ → ℝ) (l z : ℝ) : ℝ := z * (l + Ser m f z⁻¹ - Ser n g z)

theorem moments {m n d : ℕ} {s E : ℤ} {f g : ℕ → ℝ} {l v : ℝ} (mn : m + n < 512)
    (hf : ∀ k < m, Ht (.const d s) (fun _ _ _ => f k) ∧ |f k - Mom k v| ≤ 2 ^ E)
    (hg : ∀ k < n, Ht (.const d s) (fun _ _ _ => g k) ∧ |g k - Mom k v⁻¹| ≤ 2 ^ E)
    (hl : Ht (.const d s) (fun _ _ _ => l) ∧ |l - Real.log v| ≤ 2 ^ E) :
    Moments ⟨1 - m, n + 1, 0, 0, d, s + 9⟩ E v (Psi m n f g l) := by
  let ψ (j : ℤ) := if j = -1 then l else if 0 ≤ j then f j.toNat else -g (-j - 2).toNat
  have a (k : ℕ) : ψ k = f k := by simp [ψ]
  have b (k : ℕ) : ψ (-(k + 2)) = -g k := by
    simp only [ψ]
    --> ⊢ (if -(↑k + 2) = -1 then l else if 0 ≤ -(↑k + 2) then f (-(↑k + 2)).toNat else -g (- -(↑k + 2) - 2).toNat) = -g k
    rw [if_neg (by omega), if_neg (by omega)]
    --> ⊢ -g (- -(↑k + 2) - 2).toNat = -g k
    simp
  have e (z : ℝ) (h : z ≠ 0) : Psi m n f g l z = ∑ j ∈ Icc (-(n + 1) : ℤ) (-(1 - m)), ψ j * z ^ (-j) := by
    clear hf hg mn
    induction m with
    | succ m ih =>
      --> ih : Psi m n f g l z = ∑ j ∈ Icc (-(↑n + 1)) (-(1 - ↑m)), ψ j * z ^ (-j)
      --> ⊢ Psi (m + 1) n f g l z = ∑ j ∈ Icc (-(↑n + 1)) (-(1 - ↑(m + 1))), ψ j * z ^ (-j)
      rw [show -(1 - (m + 1 : ℕ) : ℤ) = m by omega, ← insert_Icc_sub_one_right_eq_Icc (by omega), sum_insert (by simp), ← neg_sub, ← ih, a]
      --> ⊢ Psi (m + 1) n f g l z = f m * z ^ (-↑m) + Psi m n f g l z
      simp [Psi, Ser, sum_range_succ, pow_succ z m, mul_add, mul_sub, mul_left_comm z (f m), h]
      --> ⊢ z * l + (z * ∑ x ∈ range m, f x * (z ^ (x + 1))⁻¹ + f m * (z ^ m)⁻¹) - z * ∑ k ∈ range n, g k * z ^ (k + 1) = f m * (z ^ m)⁻¹ + (z * l + z * ∑ x ∈ range m, f x * (z ^ (x + 1))⁻¹ - z * ∑ k ∈ range n, g k * z ^ (k + 1))
      ring
    | zero =>
      --> ⊢ Psi 0 n f g l z = ∑ j ∈ Icc (-(↑n + 1)) (-(1 - ↑0)), ψ j * z ^ (-j)
      induction n with
      --> ⊢ Psi 0 0 f g l z = ∑ j ∈ Icc (-(↑0 + 1)) (-(1 - ↑0)), ψ j * z ^ (-j)
      | zero => simp [Psi, Ser, ψ, mul_comm]
      | succ n ih =>
        --> ih : Psi 0 n f g l z = ∑ j ∈ Icc (-(↑n + 1)) (-(1 - ↑0)), ψ j * z ^ (-j)
        --> ⊢ Psi 0 (n + 1) f g l z = ∑ j ∈ Icc (-(↑(n + 1) + 1)) (-(1 - ↑0)), ψ j * z ^ (-j)
        rw [show ((n + 1 : ℕ) + 1 : ℤ) = n + 2 by omega, ← insert_Icc_add_one_left_eq_Icc (by omega), sum_insert (by rw [mem_Icc]; /-> ⊢ ¬(-(↑n + 2) + 1 ≤ -(↑n + 2) ∧ -(↑n + 2) ≤ -(1 - ↑0)) -/ omega),
          show (-(n + 2) + 1 : ℤ) = -(n + 1) by omega, ← ih, b, neg_neg, zpow_add₀ h]
        --> ⊢ Psi 0 (n + 1) f g l z = -g n * (z ^ ↑n * z ^ 2) + Psi 0 n f g l z
        simp only [Psi, Ser, sum_range_succ, zpow_natCast, zpow_ofNat]
        --> ⊢ z * (l + ∑ k ∈ range 0, f k * z⁻¹ ^ (k + 1) - (∑ k ∈ range n, g k * z ^ (k + 1) + g n * z ^ (n + 1))) = -g n * (z ^ n * z ^ 2) + z * (l + ∑ k ∈ range 0, f k * z⁻¹ ^ (k + 1) - ∑ k ∈ range n, g k * z ^ (k + 1))
        ring
  have c (j : ℤ) (h : j ∈ Icc (-(n + 1) : ℤ) (-(1 - m))) : Ht (.const d s) (fun _ _ _ => ψ j) ∧ |ψ j - mom j v| ≤ 2 ^ E := by
    rw [mem_Icc] at h
    --> h : -(↑n + 1) ≤ j ∧ j ≤ -(1 - ↑m)
    obtain o | rfl | o := lt_trichotomy j (-1)
    --> o : j < -1
    · obtain ⟨k, rfl⟩ : ∃ k : ℕ, j = -(k + 2) := ⟨(-j - 2).toNat, by omega⟩
      --> ⊢ (Ht (Bnd.const d s) fun x x_1 x_2 => ψ (-(↑k + 2))) ∧ |ψ (-(↑k + 2)) - mom (-(↑k + 2)) v| ≤ 2 ^ E
      rw [b, mom, if_neg o.ne, ← Int.cast_one (R := ℝ), ← Int.cast_add, show (-(k + 2) + 1 : ℤ) = -(k + 1 : ℕ) by omega,
        ← inv_zpow', zpow_natCast, Int.cast_neg, div_neg, neg_sub_neg, abs_sub_comm, Int.cast_natCast, Nat.cast_add_one]
      --> ⊢ (Ht (Bnd.const d s) fun x x_1 x_2 => -g k) ∧ |g k - v⁻¹ ^ (k + 1) / (↑k + 1)| ≤ 2 ^ E
      exact (hg k (by omega)).imp_left .neg
    --> h : -(↑n + 1) ≤ -1 ∧ -1 ≤ -(1 - ↑m)
    --> ⊢ (Ht (Bnd.const d s) fun x x_1 x_2 => ψ (-1)) ∧ |ψ (-1) - mom (-1) v| ≤ 2 ^ E
    · exact hl
    --> o : -1 < j
    · lift j to ℕ using by omega
      --> j : ℕ;  h : -(↑n + 1) ≤ ↑j ∧ ↑j ≤ -(1 - ↑m);  o : -1 < ↑j
      --> ⊢ (Ht (Bnd.const d s) fun x x_1 x_2 => ψ ↑j) ∧ |ψ ↑j - mom (↑j) v| ≤ 2 ^ E
      rw [a, mom, if_neg o.ne']
      --> ⊢ (Ht (Bnd.const d s) fun x x_1 x_2 => f j) ∧ |f j - v ^ (↑j + 1) / (↑↑j + 1)| ≤ 2 ^ E
      exact hf j (by omega)
  --> c : ∀ j ∈ Icc (-(↑n + 1)) (-(1 - ↑m)), (Ht (Bnd.const d s) fun x x_1 x_2 => ψ j) ∧ |ψ j - mom j v| ≤ 2 ^ E
  exact ⟨((Ht.sum 9 (by simp; omega) fun j h => (c j h).1.mul
    (.zpow (1 - m) (n + 1) (le_neg.1 (mem_Icc.1 h).2) (neg_le.1 (mem_Icc.1 h).1))).congr fun z h _ _ => e z h).mono
    (by simp [Bnd.le, Bnd.grow, Bnd.mul, Bnd.const]), ψ, fun j h => (c j h).2, e⟩

def Rnd (n : ℕ) (x : ℝ) : ℝ := ⌊x * 2 ^ n + 1 / 2⌋₊ * 2 ^ (-n : ℤ)

theorem Rnd_lt {x : ℝ} (h : x ≤ 2 ^ 17) (n : ℕ) : x * 2 ^ n + 1 / 2 < 2 ^ (n + 18) := by
  grw [h, pow_add 2 n]
  --> ⊢ 2 ^ 17 * 2 ^ n + 1 / 2 < 2 ^ n * 2 ^ 18
  linarith [one_le_pow₀ (one_le_two (α := ℝ)) (n := n)]

theorem Rnd_ht {x : ℝ} (h : x ≤ 2 ^ 17) (n : ℕ) : Ht (.const (2 ^ n) 18) fun _ _ _ => Rnd n x :=
  ((Ht.natCast (n + 18) (Nat.floor_le_of_le (by push_cast; exact (Rnd_lt h n).le))).mul (.two_zpow n _ le_rfl le_rfl)).mono
    (by simp [Bnd.le, Bnd.mul, Bnd.const])

theorem Rnd_near {x : ℝ} (h : 0 ≤ x) (n : ℕ) : |Rnd n x - x| ≤ 2 ^ (-n : ℤ) := by
  rw [Rnd, zpow_neg, zpow_natCast, ← div_eq_mul_inv, div_sub' (by simp), abs_div, abs_pow, abs_two, ← one_div]
  --> ⊢ |↑⌊x * 2 ^ n + 1 / 2⌋₊ - 2 ^ n * x| / 2 ^ n ≤ 1 / 2 ^ n
  gcongr
  --> ⊢ |↑⌊x * 2 ^ n + 1 / 2⌋₊ - 2 ^ n * x| ≤ 1
  exact abs_le.2 ⟨by linarith [Nat.lt_floor_add_one (x * 2 ^ n + 1 / 2)], by linarith [Nat.floor_le (a := x * 2 ^ n + 1 / 2) (by positivity)]⟩

theorem log_mem {x : ℝ} (h : x = 0 ∨ 1 ≤ x) (l : x ≤ 2 ^ 17) : x ∈ Set.Icc 0 (2 ^ 17) ∧ Real.log x ∈ Set.Icc 0 (2 ^ 17) := by
  obtain rfl | h := h
  --> l : 0 ≤ 2 ^ 17  ⊢ 0 ∈ Set.Icc 0 (2 ^ 17) ∧ Real.log 0 ∈ Set.Icc 0 (2 ^ 17)
  · simp
  --> h : 1 ≤ x
  · exact ⟨⟨zero_le_one.trans h, l⟩, Real.log_nonneg h, (Real.log_le_self (zero_le_one.trans h)).trans l⟩

theorem vertex_mem {v : ℕ} (h : v ≤ 122880) : (122880 / v : ℝ) ∈ Set.Icc 0 (2 ^ 17) ∧ Real.log (122880 / v) ∈ Set.Icc 0 (2 ^ 17) :=
  log_mem (v.eq_zero_or_pos.imp (by simp) fun _ => (one_le_div (by simpa)).2 (by simpa))
    (by grw [div_eq_mul_inv, Nat.cast_inv_le_one]; /-> ⊢ 122880 * 1 ≤ 2 ^ 17 -/ norm_num)

theorem nat_mem {n : ℕ} (h : n ≤ 4096) : Real.log n ∈ Set.Icc 0 (2 ^ 17) ∧ (1 / n ^ 128 : ℝ) ∈ Set.Icc 0 (2 ^ 17) :=
  ⟨(log_mem (mod_cast n.eq_zero_or_pos) (by grw [h]; norm_num)).2, by positivity, by grw [one_div, ← inv_pow, Nat.cast_inv_le_one]; /-> ⊢ 1 ^ 128 ≤ 2 ^ 17 -/ norm_num⟩

def Lcm : ℕ := (range 128).lcm (· + 1)

theorem succ_ht {k : ℕ} (h : k < 128) : Ht (.const Lcm 0) fun _ _ _ => (k + 1 : ℝ)⁻¹ :=
  (Ht.invNat (n := k + 1) Lcm fun _ => dvd_lcm (f := (· + 1)) (mem_range.2 h)).congr (by simp)

def PsiM (v : ℕ) : ℝ → ℝ := Psi 80 1 (Mom · (v / 122880)) (fun _ => Rnd LM (122880 / v)) (-Rnd LM (Real.log (122880 / v)))

theorem PsiM_ok {v : ℕ} (h : v ≤ 122880) : Moments ⟨-79, 2, 0, 0, 2 ^ LM * 15 ^ 80 * Lcm, 27⟩ (-LM) (MPiece.vertex v) (PsiM v) := by
  obtain ⟨a, b⟩ := vertex_mem h
  --> a : 122880 / ↑v ∈ Set.Icc 0 (2 ^ 17);  b : Real.log (122880 / ↑v) ∈ Set.Icc 0 (2 ^ 17)
  have c : Ht (.const 122880 0) fun _ _ _ => (v / 122880 : ℝ) := .const _ _ (by simp [mul_div_cancel₀]) (by simpa [div_le_one])
  --> c : Ht (Bnd.const 122880 0) fun x x_1 x_2 => ↑v / 122880
  refine moments (m := 80) (n := 1) (s := 18) (by simp)
    (fun k l => ⟨((c.powLe 80 l).div (succ_ht (by omega))).mono, by rw [MPiece.vertex, sub_self, abs_zero]; /-> k : ℕ;  l : k < 80  ⊢ 0 ≤ 2 ^ (-2521) -/ positivity⟩)
    (fun k l => ⟨(Rnd_ht a.2 LM).mono, le_trans ?_ (Rnd_near a.1 LM)⟩) ⟨(Rnd_ht b.2 LM).neg.mono, le_trans ?_ (Rnd_near b.1 LM)⟩
  --> k : ℕ;  l : k < 1
  --> ⊢ |Rnd 2521 (122880 / ↑v) - Mom k (MPiece.vertex v)⁻¹| ≤ |Rnd 2521 (122880 / ↑v) - 122880 / ↑v|
  · simp [Nat.lt_one_iff.1 l, Mom, MPiece.vertex]
  --> ⊢ |-Rnd 2521 (Real.log (122880 / ↑v)) - Real.log (MPiece.vertex v)| ≤ |Rnd 2521 (Real.log (122880 / ↑v)) - Real.log (122880 / ↑v)|
  · rw [MPiece.vertex, ← inv_div 122880, Real.log_inv, neg_sub_neg, abs_sub_comm]

def Theta (n : ℕ) : ℝ := Rnd LJ (1 / n ^ 128) * n ^ 128

def PsiJ (a n : ℕ) : ℝ → ℝ :=
  Psi 128 128 (Theta n * Mom · (a / n)) (Theta a * Mom · (n / a)) (Rnd LJ (Real.log a) - Rnd LJ (Real.log n))

theorem PsiJ_ok {a n : ℕ} (ha : 0 < a ∧ a ≤ 4096) (hn : 0 < n ∧ n ≤ 4096) :
    Moments ⟨-127, 129, 0, 0, 2 ^ LJ * Lcm, 1563⟩ (-LJ + 1536) (a / n) (PsiJ a n) := by
  have t {a n k : ℕ} (ha : a ≤ 4096) (hn : 0 < n ∧ n ≤ 4096) (l : k < 128) :
      Ht (.const (2 ^ LJ * Lcm) 1554) (fun _ _ _ => Theta n * Mom k (a / n)) ∧ |Theta n * Mom k (a / n) - Mom k (a / n)| ≤ 2 ^ (-LJ + 1536 : ℤ) := by
    obtain ⟨j, e⟩ := Nat.exists_eq_add_of_le (show k + 1 ≤ 128 from l)
    --> j : ℕ;  e : 128 = k + 1 + j
    have b : a ^ (k + 1) * n ^ j ≤ 2 ^ 1536 := by grw [ha, hn.2, ← pow_add, ← e]; /-> ⊢ 4096 ^ 128 ≤ 2 ^ 1536 -/ decide +kernel
    have c : Mom k (a / n) = 1 / n ^ 128 * ((a ^ (k + 1) * n ^ j : ℕ) / (k + 1)) := by
      have := hn.1
      --> this : 0 < n
      simp only [Mom, e, pow_add _ _ j, div_pow, Nat.cast_mul, Nat.cast_pow, field]
    rw [c, Theta, mul_assoc, ← mul_assoc (_ ^ _), mul_one_div_cancel (by simp [hn.1.ne']), one_mul, ← sub_mul, zpow_add₀ two_ne_zero]
    --> ⊢ (Ht (Bnd.const (2 ^ 4777 * Lcm) 1554) fun x x_1 x_2 => Rnd 4777 (1 / ↑n ^ 128) * (↑(a ^ (k + 1) * n ^ j) / (↑k + 1))) ∧ |(Rnd 4777 (1 / ↑n ^ 128) - 1 / ↑n ^ 128) * (↑(a ^ (k + 1) * n ^ j) / (↑k + 1))| ≤ 2 ^ (-4777) * 2 ^ 1536
    have m := (nat_mem hn.2).2
    --> m : 1 / ↑n ^ 128 ∈ Set.Icc 0 (2 ^ 17)
    refine ⟨((Rnd_ht m.2 LJ).mul ((Ht.natCast _ b).div (succ_ht l))).mono, norm_mul_le_of_le (α := ℝ) (Rnd_near m.1 LJ) ?_⟩
    --> ⊢ ‖↑(a ^ (k + 1) * n ^ j) / (↑k + 1)‖ ≤ 2 ^ 1536
    rw [Real.norm_of_nonneg (by positivity)]
    --> ⊢ ↑(a ^ (k + 1) * n ^ j) / (↑k + 1) ≤ 2 ^ 1536
    exact (div_le_self (by positivity) (by simp)).trans ((Nat.cast_le.2 b).trans (Nat.cast_pow ..).le)
  --> t : ∀ {a n k : ℕ}, a ≤ 4096 → 0 < n ∧ n ≤ 4096 → k < 128 → (Ht (Bnd.const (2 ^ 4777 * Lcm) 1554) fun x x_1 x_2 => Theta n * Mom k (↑a / ↑n)) ∧ |Theta n * Mom k (↑a / ↑n) - Mom k (↑a / ↑n)| ≤ 2 ^ (-4777 + 1536)
  obtain ⟨⟨p, -⟩, q, -⟩ := And.intro (nat_mem ha.2) (nat_mem hn.2)
  --> p : Real.log ↑a ∈ Set.Icc 0 (2 ^ 17);  q : Real.log ↑n ∈ Set.Icc 0 (2 ^ 17)
  refine moments (m := 128) (n := 128) (s := 1554) (by simp) (fun k => t ha.2 hn) (by rw [inv_div]; /-> ⊢ ∀ k < 128, (Ht (Bnd.const (2 ^ 4777 * Lcm) 1554) fun x x_1 x_2 => Theta a * Mom k (↑n / ↑a)) ∧ |Theta a * Mom k (↑n / ↑a) - Mom k (↑n / ↑a)| ≤ 2 ^ (-4777 + 1536) -/ exact fun k => t hn.2 ha)
    ⟨((Rnd_ht p.2 LJ).sub (Rnd_ht q.2 LJ)).mono, ?_⟩
  --> ⊢ |Rnd 4777 (Real.log ↑a) - Rnd 4777 (Real.log ↑n) - Real.log (↑a / ↑n)| ≤ 2 ^ (-4777 + 1536)
  rw [Real.log_div (mod_cast ha.1.ne') (mod_cast hn.1.ne'), sub_sub_sub_comm]
  --> ⊢ |Rnd 4777 (Real.log ↑a) - Real.log ↑a - (Rnd 4777 (Real.log ↑n) - Real.log ↑n)| ≤ 2 ^ (-4777 + 1536)
  refine (norm_sub_le_of_le (E := ℝ) (Rnd_near p.1 _) (Rnd_near q.1 _)).trans ?_
  --> ⊢ 2 ^ (-↑4777) + 2 ^ (-↑4777) ≤ 2 ^ (-4777 + 1536)
  rw [← mul_two, ← zpow_add_one₀ two_ne_zero]
  --> ⊢ 2 ^ (-↑4777 + 1) ≤ 2 ^ (-4777 + 1536)
  exact zpow_le_zpow_right₀ one_le_two (by decide)

end Ar
end
end

section -- G1.Arith.Height
/-! The term of each piece has a bounded height, and its constant term is nearly the value of the piece. -/

noncomputable section
namespace Ar
open Finset G1 Fp Numerics
set_option maxHeartbeats 200000
def Dy (e : ℤ) : AddSubgroup ℝ := .zmultiples (2 ^ e)

theorem dy_two {e f : ℤ} (h : e ≤ f) : 2 ^ f ∈ Dy e := by
  obtain ⟨k, rfl⟩ := Int.le.dest h
  --> k : ℕ;  h : e ≤ e + ↑k  ⊢ 2 ^ (e + ↑k) ∈ Dy e
  exact ⟨2 ^ k, by simp [zpow_add₀, mul_comm]⟩

theorem dy_le {e f : ℤ} {x : ℝ} (h : x ∈ Dy f) (l : e ≤ f) : x ∈ Dy e := AddSubgroup.zmultiples_le_of_mem (dy_two l) h

theorem dy_mul {e f : ℤ} {x y : ℝ} : x ∈ Dy e → y ∈ Dy f → x * y ∈ Dy (e + f) := by
  rintro ⟨m, rfl⟩ ⟨n, rfl⟩
  --> m n : ℤ  ⊢ (fun x => x • 2 ^ e) m * (fun x => x • 2 ^ f) n ∈ Dy (e + f)
  exact ⟨m * n, by simp only [zpow_add₀ (two_ne_zero' ℝ), smul_mul_smul_comm]⟩

theorem dy_div {e : ℤ} {x : ℝ} (h : x ∈ Dy e) (f : ℤ) : x / 2 ^ f ∈ Dy (e - f) := by
  simpa only [zpow_neg, div_eq_mul_inv, sub_eq_add_neg] using dy_mul h (dy_two (le_refl (-f)))

theorem dy_int (n : ℤ) : (n : ℝ) ∈ Dy 0 := ⟨n, by simp⟩
theorem dy_face (i s : ℕ) : G1.face i s ∈ Dy (ivE i) := ⟨ivN i + s, by simp [G1.face]⟩
theorem dy_sgn {e : ℤ} {x : ℝ} (h : x ∈ Dy e) (n : ℕ) : sgn n * x ∈ Dy e := by cases n <;> simpa

theorem dy_ht {x : ℝ} (n : ℕ) (s : ℤ) (h : x ∈ Dy (-n)) (l : |x| ≤ 2 ^ s) : Ht (.const (2 ^ n) s) fun _ _ _ => x := by
  obtain ⟨m, rfl⟩ := h
  --> m : ℤ;  l : |(fun x => x • 2 ^ (-↑n)) m| ≤ 2 ^ s
  --> ⊢ Ht (Bnd.const (2 ^ n) s) fun x x_1 x_2 => (fun x => x • 2 ^ (-↑n)) m
  exact .const _ _ (by simp [mul_left_comm (2 ^ n : ℝ)]) l

theorem sgn_ht (n : ℕ) : Ht (.const 1 0) fun _ _ _ => sgn n := (Ht.ite (fun _ => .one) fun _ => Ht.one.neg).mono

theorem float_ht {w n : ℕ} (h : w / 256 % 1024 ≤ n) : Ht (.mul (.const 1 8) (.const (2 ^ 512) (n - 512))) fun _ _ _ => float w :=
  (Ht.natCast 8 (by omega)).mul (.two_zpow 512 _ (by omega) (by omega))

theorem kappa_ht (h : Facts) {form : ℕ} (l : form < 12) : Ht (.const (2 ^ 512) 40) fun _ _ _ => kappa form :=
  ((sgn_ht _).mul (float_ht (h.arKappas form l).2)).mono

theorem axis_eq {a : ℕ} (h : a = 1 ∨ a = 2) : ∃ d < 2, a = d + 1 ∧ 3 - a = 2 - d := ⟨a - 1, by omega⟩

def BPhi (H : Bnd) (s : ℕ) : Bnd :=
  .mul (.pow (.const (2 ^ 11) 73) s) (.grow (.mul (.mul (.const 1 49) (.pow (.const (20).factorial 0) s)) (H.upto (19 + s))) 5)

def BCell (A B C : Bnd) (s : ℕ) : Bnd :=
  .grow (.mul (BPhi B s) (.grow (.mul (BPhi C 0) (.grow (.mul (.mul (.const (2 ^ 300) 8) (BPhi A 0)) (.const 1 64)) 5)) 5)) 5

def BMix (H W : Bnd) : Bnd := H.add ((H.add H).mul W)

section
variable {H K L : Bnd} {X Y Z : ℝ → ℝ → ℝ → ℝ} {i s k c A B C : ℕ}

/-- The height of a coordinate, relative to the interval `i`. -/
abbrev Loc (H : Bnd) (i : ℕ) (X : ℝ → ℝ → ℝ → ℝ) : Prop := Ht H fun z u v => loc i (X z u v)

theorem Phi_ht (h : Loc H i X) (ok : ivOk i) (hs : s ≤ 1) (hk : k < 20) : Ht (BPhi H s) fun z u v => Phi i s k (X z u v) := by
  have b : ∀ k < 20, ∀ m ≤ k, |basisCoef k m| ≤ 2 ^ 49 := by decide +kernel
  refine ((Ht.two_zpow 11 73 ok.2.2.1 ok.2.2.2).pow s).mul (.sumRange 5 (by omega) fun m l => .mul ?_ (h.powLe _ (by omega)))
  --> m : ℕ;  l : m < k + s + 1
  --> ⊢ Ht ((Bnd.const 1 49).mul ((Bnd.const (Nat.factorial 20) 0).pow s)) fun z u v => Coef s k m
  unfold Coef
  --> ⊢ Ht … fun z u v => if m < s then 0 else ↑(basisCoef k (m - s)) / ↑m ^ s
  split
  --> h✝ : m < s  ⊢ Ht ((Bnd.const 1 49).mul ((Bnd.const (Nat.factorial 20) 0).pow s)) fun z u v => 0
  · exact .zero
  --> h✝ : ¬m < s  ⊢ Ht … fun z u v => ↑(basisCoef k (m - s)) / ↑m ^ s
  · exact ((Ht.intCast 49 (b k hk (m - s) (by omega))).mul ((Ht.invNat (n := m) _ fun _ => Nat.dvd_factorial (by omega) (by omega)).pow s)).congr
      (by simp [div_eq_mul_inv])

theorem Ok.modes (ok : Ok c) (x : Loc H (arSide c A) X) (y : Loc K (arSide c B) Y) (w : Loc L (arSide c C) Z) (hs : s ≤ 1) :
    Ht (BCell H K L s) fun z u v => ∑ j ∈ range 20, Phi (arSide c B) s j (Y z u v) *
      ∑ k ∈ range 20, Phi (arSide c C) 0 k (Z z u v) * Sheet c A B (X z u v) j k :=
  have n : 20 ≤ 2 ^ 5 := by decide
  have t (i j k) : Ht (.const 1 64) fun _ _ _ => arCoef c i j k :=
    (Ht.ite (K := .const 1 0) (fun _ => (Ht.natCast 63 (Nat.mod_lt _ (by decide)).le).sub (.ofNat 4611686018427387904)) fun _ => .zero).mono
  .sumRange 5 n fun _ l => (Phi_ht y (ok.iv _) hs l).mul <| .sumRange 5 n fun _ l => (Phi_ht w (ok.iv _) zero_le_one l).mul <|
    .sumRange 5 n fun _ l => ((Ht.two_zpow 300 8 ok.ex.1 ok.ex.2).mul (Phi_ht x (ok.iv _) zero_le_one l)).mul (t ..)

theorem Ok.poly (ok : Ok c) (h : A = 1 ∨ A = 2) (x : Loc H (arSide c 0) X) (y : Loc K (arSide c A) Y) (w : Loc L (arSide c (3 - A)) Z) :
    Ht (BCell H K L 0) fun z u v => poly c (G1.place A (X z u v) (Y z u v) (Z z u v)) := by
  obtain ⟨d, l, rfl, e⟩ := axis_eq h
  --> d : ℕ;  l : d < 2;  h : d + 1 = 1 ∨ d + 1 = 2;  y : Loc K (arSide c (d + 1)) Y
  --> w : Loc L (arSide c (3 - (d + 1))) Z;  e : 3 - (d + 1) = 2 - d
  --> ⊢ Ht (BCell H K L 0) fun z u v => Ar.poly c (place (d + 1) (X z u v) (Y z u v) (Z z u v))
  exact (ok.modes x y w zero_le_one).congr fun _ _ _ _ => e ▸ poly_modes l ..

theorem Ok.prim (ok : Ok c) (h : A = 1 ∨ A = 2) (x : Loc H (arSide c 0) X) (y : Loc K (arSide c A) Y) (w : Loc L (arSide c (3 - A)) Z) :
    Ht (BCell H K L 1) fun z u v => ∫ y in cells.wall c A 0..Y z u v, Ar.poly c (G1.place A (X z u v) y (Z z u v)) := by
  obtain ⟨d, l, rfl, e⟩ := axis_eq h
  --> d : ℕ;  l : d < 2;  h : d + 1 = 1 ∨ d + 1 = 2;  y : Loc K (arSide c (d + 1)) Y
  --> w : Loc L (arSide c (3 - (d + 1))) Z;  e : 3 - (d + 1) = 2 - d
  --> ⊢ Ht (BCell H K L 1) fun z u v => ∫ (y : ℝ) in cells.wall c (d + 1) 0..Y z u v, Ar.poly c (place (d + 1) (X z u v) y (Z z u v))
  exact (ok.modes x y w le_rfl).congr fun _ _ _ _ => e ▸ Prim_modes l ..

theorem mix_ht (x : Loc H i X) (y : Loc H i Y) (w : Ht K Z) : Loc (BMix H K) i fun z u v => X z u v + (Y z u v - X z u v) * Z z u v :=
  (Ht.add x ((y.sub x).mul w)).congr fun z _ u v => by simp only [loc]; /-> ⊢ (X z u v + (Y z u v - X z u v) * Z z u v) / 2 ^ ivE i - ↑(ivN i) = X z u v / 2 ^ ivE i - ↑(ivN i) + (Y z u v / 2 ^ ivE i - ↑(ivN i) - (X z u v / 2 ^ ivE i - ↑(ivN i))) * Z z u v -/ ring

theorem length_ht (x : Loc H i X) (y : Loc H i Y) (ok : ivOk i) : Ht (.mul (.const (2 ^ 11) 73) (H.add H)) fun z u v => Y z u v - X z u v :=
  ((Ht.two_zpow 11 73 ok.2.2.1 ok.2.2.2).mul (y.sub x)).congr (by simp [loc, ← sub_div, mul_div_cancel₀, zpow_ne_zero])

theorem loc_ht (h : Ht H fun z u v => X z u v / 2 ^ ivE i) (ok : ivOk i) : Loc (H.add (.const 1 9)) i X :=
  h.sub (.intCast 9 (abs_le.2 ⟨ok.1, ok.2.1.le⟩))

theorem int2_ht {a b c d : ℝ → ℝ} (F : ℝ → ℝ → ℝ → ℝ) (h : Ht H fun z _ _ => b z - a z) (k : Ht K fun z _ _ => d z - c z)
    (f : Ht L fun z u v => F z (a z + (b z - a z) * u) (c z + (d z - c z) * v)) :
    Ht (H.mul (K.mul L.int).swap.int) fun z _ _ => ∫ x in a z..b z, ∫ y in c z..d z, F z x y :=
  .intU h (.intV (F := fun z u => F z (a z + (b z - a z) * u)) k f)

def BCombine (H K : Bnd) : Bnd := .sup (.mul (.const (2 ^ 512) 328) ((H.add K).pow 2)) (H.mul K)

theorem Ok.combine (ok : Ok c) (form : ℕ) (x : Ht H X) (y : Ht K Y) :
    Ht (BCombine H K) fun z u v => combine form (float (cells.weight c)) (X z u v) (Y z u v) :=
  .ite (fun _ => .mul (float_ht ok.weight).mono ((x.sub y).pow 2)) fun _ => x.mul y

end

/-- An edge of an M piece, with slope at most `n / 2`. -/
def Aff (n : ℤ) (f : ℝ → ℝ) : Prop := ∃ a ∈ Dy (-11), ∃ b : ℤ, |b| ≤ n ∧ ∀ z, f z = a + b / 2 * z

theorem Aff.sub {m n f g} : Aff m f → Aff n g → Aff (m + n) fun z => f z - g z
  | ⟨a, ha, b, hb, e⟩, ⟨c, hc, d, hd, k⟩ => ⟨a - c, sub_mem ha hc, b - d, (abs_sub ..).trans (add_le_add hb hd), fun z => by push_cast [e, k]; /-> ⊢ a + ↑b / 2 * z - (c + ↑d / 2 * z) = a - c + (↑b - ↑d) / 2 * z -/ ring⟩

theorem Aff.loc {f i z} (h : Aff 10 f) (ok : ivOk i) (hz : |z| ≤ 1) (m : f z ∈ Set.Icc (G1.face i 0) (G1.face i 1)) :
    Loc ⟨0, 1, 0, 0, 2 ^ 84, 15⟩ i fun z _ _ => f z := by
  obtain ⟨⟨-, -, e0, e1⟩, a, ha, b, hb, e⟩ := And.intro ok h
  --> e0 : -11 ≤ ivE i;  e1 : ivE i ≤ 73;  a : ℝ;  ha : a ∈ Dy (-11);  b : ℤ;  hb : |b| ≤ 10
  --> e : ∀ (z : ℝ), f z = a + ↑b / 2 * z
  have e z : Ar.loc i (f z) = Ar.loc i a + b / 2 ^ (1 : ℤ) / 2 ^ ivE i * z := by simp only [e, Ar.loc]; /-> ⊢ (a + ↑b / 2 * z) / 2 ^ ivE i - ↑(ivN i) = a / 2 ^ ivE i - ↑(ivN i) + ↑b / 2 ^ 1 / 2 ^ ivE i * z -/ ring
  have l : |(b : ℝ) / 2 ^ (1 : ℤ) / 2 ^ ivE i| ≤ 10240 := by
    simp only [abs_div, abs_zpow, abs_two, ← Int.cast_abs]
    --> ⊢ ↑|b| / 2 ^ 1 / 2 ^ ivE i ≤ 10240
    grw [hb, ← e0] <;> norm_num
  have k := norm_sub_le_of_le (E := ℝ) ((abs_of_nonneg (loc_mem m).1).trans_le (loc_mem m).2) (norm_mul_le_of_le l hz)
  --> k : ‖Ar.loc i (f z) - ↑b / 2 ^ 1 / 2 ^ ivE i * z‖ ≤ 1 + 10240 * 1
  rw [e, add_sub_cancel_right] at k
  --> k : ‖Ar.loc i a‖ ≤ 1 + 10240 * 1
  exact (((dy_ht 84 14 (sub_mem (dy_le (dy_div ha _) (by omega)) (dy_le (dy_int _) (by decide))) (k.trans (by norm_num))).add
    ((dy_ht 84 14 (dy_le (dy_div (dy_div (dy_int b) _) _) (by omega)) (l.trans (by norm_num))).mul .z)).congr fun z _ _ _ => e z).mono

theorem aff_ends (p : MPiece) : (Aff 5 fun z => p.centre z - p.half z) ∧ Aff 5 fun z => p.centre z + p.half z := by
  obtain ⟨s, e, h⟩ : ∃ s : ℤ, sgn p.neg = s ∧ -1 ≤ s ∧ s ≤ 1 := by
    cases p.neg
    --> ⊢ ∃ s, sgn 0 = ↑s ∧ -1 ≤ s ∧ s ≤ 1
    exacts [⟨1, by simp⟩, ⟨-1, by simp⟩]
  have (r : ℤ) (_ : -1 ≤ r ∧ r ≤ 1) : Aff 5 fun z => p.centre z + r * p.half z := by
    simp only [MPiece.centre, MPiece.half, e]
    --> ⊢ Aff 5 fun z => (if p.axis = 1 then 1 / 2 - ↑s * z else ↑s * z / 2 - 1) + ↑r * if p.axis = 1 then 2 else 2 * z
    split
    --> h✝ : p.axis = 1  ⊢ Aff 5 fun z => 1 / 2 - ↑s * z + ↑r * 2
    · exact ⟨_, ⟨1024 + 4096 * r, rfl⟩, -2 * s, abs_le.2 (by omega), fun z => by push_cast [zsmul_eq_mul]; /-> z : ℝ  ⊢ 1 / 2 - ↑s * z + ↑r * 2 = (1024 + 4096 * ↑r) * 2 ^ (-11) + -2 * ↑s / 2 * z -/ ring⟩
    --> h✝ : ¬p.axis = 1  ⊢ Aff 5 fun z => ↑s * z / 2 - 1 + ↑r * (2 * z)
    · exact ⟨_, ⟨-2048, rfl⟩, s + 4 * r, abs_le.2 (by omega), fun z => by push_cast [zsmul_eq_mul]; /-> z : ℝ  ⊢ ↑s * z / 2 - 1 + ↑r * (2 * z) = -2048 * 2 ^ (-11) + (↑s + 4 * ↑r) / 2 * z -/ ring⟩
  simpa [sub_eq_add_neg] using And.intro (this (-1) (by decide)) (this 1 (by decide))

/-- What we use of `Pieces.Valid` about the cells. -/
structure Given : Prop where
  facts : Facts
  sides : ∀ k < 6, ∀ c ∈ cells.ids k, ∀ a, ivOk (side (cells.box c) a)

theorem Given.ok (h : Given) {k c : ℕ} (l : k < 6) (m : c ∈ cells.ids k) : Ok c := cell_ok (cell_facts h.facts l m).2 (h.sides k l c m)

theorem forms_lt : ∀ form < 12, srcOf form < 6 ∧ tgtOf form < 6 := by decide
theorem span_eq (c a : ℕ) : cells.span c a = Set.Icc (G1.face (arSide c a) 0) (G1.face (arSide c a) 1) := by simp only [Cells.span, wall_eq]

def Spot (i : ℕ) (u : ℝ) : ℝ := (ivN i + u) * 2 ^ ivE i

def LineM (p : MPiece) (z x : ℝ) : ℝ := ∫ y in p.edge cells p.y0 z..p.edge cells p.y1 z,
  combine p.form (float (cells.weight p.cell)) (p.source cells z x y) (p.plain cells p.cell z x y)

def Half (g : ℕ) (u : ℝ) : ℝ := (1 + sgn g * u) * 2⁻¹
def Mean (f : ℝ → ℝ) (u : ℝ) : ℝ := (f (Half 0 u) + f (Half 1 u)) * 2⁻¹

theorem int_mean {f : ℝ → ℝ} (h : Continuous f) : ∫ u in 0..1, Mean f u = ∫ u in 0..1, f u := by
  have this g : IntervalIntegrable (fun u => f (Half g u)) MeasureTheory.volume 0 1 := Continuous.intervalIntegrable (by unfold Half; fun_prop) ..
  simp only [Mean, intervalIntegral.integral_mul_const, intervalIntegral.integral_add, this]
  --> ⊢ ((∫ (x : ℝ) in 0..1, f (Half 0 x)) + ∫ (x : ℝ) in 0..1, f (Half 1 x)) * 2⁻¹ = ∫ (u : ℝ) in 0..1, f u
  simp [Half, ← sub_eq_add_neg, intervalIntegral.integral_comp_add_left fun u => f (u * 2⁻¹), intervalIntegral.integral_comp_sub_left fun u => f (u * 2⁻¹),
    one_add_one_eq_two, ← intervalIntegral.integral_add_adjacent_intervals (h.intervalIntegrable 0 2⁻¹) (h.intervalIntegrable _ 1)]
  --> ⊢ ((2 * ∫ (x : ℝ) in 2⁻¹..1, f x) + 2 * ∫ (x : ℝ) in 0..2⁻¹, f x) * 2⁻¹ = (∫ (x : ℝ) in 0..2⁻¹, f x) + ∫ (x : ℝ) in 2⁻¹..1, f x
  ring

theorem half_ht : Ht (.const 2 (-1)) fun _ _ _ => (2⁻¹ : ℝ) := .const _ _ (by simp) (by simp)

def TermM (p : MPiece) (z u : ℝ) : ℝ := kappa p.form * (2 ^ ivE p.x * Mean (fun u => LineM p z (Spot p.x u)) u) * (PsiM p.v1 z - PsiM p.v0 z)

theorem LineM_ht (h : Given) {p : MPiece} (ins : p.Inside cells) (len : p.len ≤ 2 ^ 11) {w : ℝ → ℝ} (hw : Ht ⟨0, 0, 1, 0, 2, 0⟩ fun _ u _ => w u) :
    Ht ⟨-2, 79, 38, 0, 2 ^ 10597 * (41).factorial * (20).factorial ^ 2, 2279⟩ fun z u _ => LineM p z (Spot p.x (w u)) := by
  obtain ⟨fs, ft⟩ := forms_lt _ ins.form
  --> fs : srcOf p.form < 6;  ft : tgtOf p.form < 6
  have T := h.ok ft ins.cell.id
  --> T : Ok p.cell
  have S {i} (l : i ≤ p.len) := h.ok fs (ins.stack i l).id
  --> S : ∀ {i : ℕ}, i ≤ p.len → Ok (p.stack i)
  have t {c} (ok : Ok c) : Loc _ (arSide c 0) fun z _ _ => sgn p.neg * z := loc_ht (((sgn_ht _).mul .z).div
    ((Ht.two_zpow 73 11 (neg_le_neg (ok.iv 0).2.2.2) (neg_le.1 (ok.iv 0).2.2.1)).congr fun _ _ _ _ => (zpow_neg ..).symm)) (ok.iv 0)
  --> t : ∀ {c : ℕ}, Ok c → Loc ((((Bnd.const 1 0).mul { lo := 1, hi := 1, du := 0, dv := 0, den := 1, size := 0 }).mul (Bnd.const (2 ^ 73) 11)).add (Bnd.const 1 9)) (arSide c 0) fun z x x_1 => sgn p.neg * z
  have x {k c} (ok : Ok c) (m : p.Covers cells k c) : Loc (BMix (.const (2 ^ 84) 0) ⟨0, 0, 1, 0, 2, 0⟩) (arSide c (3 - p.axis)) fun _ u _ => Spot p.x (w u) := by
    have f (s : ℕ) (_ : s ≤ 1) : Loc (.const (2 ^ 84) 0) (arSide c (3 - p.axis)) fun _ _ _ => G1.face p.x s := by
      have := ins.x.2.2.1
      --> this : -11 ≤ ivE p.x
      have := (ok.iv (3 - p.axis)).2.2.2
      --> this : ivE (arSide c (3 - p.axis)) ≤ 73
      have := m.x (a := G1.face p.x s) (by unfold G1.face; constructor <;> gcongr; /-> ⊢ 0 ≤ s -/ simp)
      --> this : face p.x s ∈ cells.span c (3 - p.axis)
      rw [span_eq] at this
      --> this : face p.x s ∈ Set.Icc (face (arSide c (3 - p.axis)) 0) (face (arSide c (3 - p.axis)) 1)
      exact dy_ht _ _ (sub_mem (dy_le (dy_div (dy_face ..) _) (by omega)) (dy_le (dy_int _) (by decide)))
        (by simpa [abs_of_nonneg (loc_mem this).1] using (loc_mem this).2)
    --> f : ∀ s ≤ 1, Loc (Bnd.const (2 ^ 84) 0) (arSide c (3 - p.axis)) fun x x_1 x_2 => face p.x s
    exact (mix_ht (f 0 zero_le_one) (f 1 le_rfl) hw).congr fun _ _ _ _ => congrArg _ (by push_cast [Spot, G1.face]; /-> x✝³ : ℝ;  x✝² : x✝³ ≠ 0;  x✝¹ x✝ : ℝ  ⊢ (↑(ivN p.x) + w x✝¹) * 2 ^ ivE p.x = (↑(ivN p.x) + 0) * 2 ^ ivE p.x + ((↑(ivN p.x) + 1) * 2 ^ ivE p.x - (↑(ivN p.x) + 0) * 2 ^ ivE p.x) * w x✝¹ -/ ring)
  --> x : ∀ {k c : ℕ}, Ok c → p.Covers cells k c → Loc (BMix (Bnd.const (2 ^ 84) 0) { lo := 0, hi := 0, du := 1, dv := 0, den := 2, size := 0 }) (arSide c (3 - p.axis)) fun x u x_1 => Spot p.x (w u)
  have E s : Aff 5 (p.edge cells s) := by
    have w {c n} (ok : Ok c) (l : 0 ≤ n) : Aff n fun _ => cells.wall c p.axis (s % 2) :=
      ⟨_, dy_le (dy_face _ (s % 2)) (ok.iv p.axis).2.2.1, 0, l, by simp [wall_eq]⟩
    --> hw : Ht { lo := 0, hi := 0, du := 1, dv := 0, den := 2, size := 0 } fun x u x_1 => w✝ u
    --> x : ∀ {k c : ℕ}, Ok c → p.Covers cells k c → Loc … (arSide c (3 - p.axis)) fun x u x_1 => Spot p.x (w✝ u)
    --> w : ∀ {c : ℕ} {n : ℤ}, Ok c → 0 ≤ n → Aff n fun x => cells.wall c p.axis (s % 2)
    unfold MPiece.edge
    --> ⊢ Aff 5 fun z => if s / 2 = 0 then cells.wall p.cell p.axis (s % 2) else if s / 2 = 1 then p.centre z - p.half z - cells.wall (p.stack 0) p.axis (s % 2) else if s / 2 = 2 then p.centre z + p.half z - cells.wall (p.stack p.len) p.axis (s % 2) else cells.wall (p.stack 0) p.axis (s % 2)
    split_ifs
    --> h✝ : s / 2 = 0  ⊢ Aff 5 fun z => cells.wall p.cell p.axis (s % 2)
    exacts [w T (by decide), (aff_ends p).1.sub (w (S zero_le) le_rfl), (aff_ends p).2.sub (w (S le_rfl) le_rfl), w (S zero_le) (by decide)]
  have E' s : Aff 10 (p.edge cells s) := (E s).imp fun _ ⟨a, b, c, e⟩ => ⟨a, b, c.trans (by decide), e⟩
  have zs : MPiece.vertex p.v1 ∈ p.zs := ⟨by unfold MPiece.vertex; grw [ins.v.1], le_rfl⟩
  have z : |MPiece.vertex p.v1| ≤ 1 := by simpa [MPiece.vertex, abs_div, div_le_one] using ins.v.2
  have y0 := ins.y _ zs _ ⟨le_rfl, ins.order _ zs⟩
  have y1 := ins.y _ zs _ ⟨ins.order _ zs, le_rfl⟩
  simp only [span_eq] at y0 y1
  have t0 := (E' _).loc (T.iv _) z y0.1
  --> t0 : Loc { lo := 0, hi := 1, du := 0, dv := 0, den := 2 ^ 84, size := 15 } (arSide p.cell p.axis) fun z x x_1 => p.edge cells p.y0 z
  have t1 := (E' _).loc (T.iv _) z y1.1
  --> t1 : Loc { lo := 0, hi := 1, du := 0, dv := 0, den := 2 ^ 84, size := 15 } (arSide p.cell p.axis) fun z x x_1 => p.edge cells p.y1 z
  refine (Ht.intV (F := fun z u y => combine _ _ (p.source cells z (Spot p.x (w u)) y) (p.plain cells p.cell z (Spot p.x (w u)) y))
    (length_ht t0 t1 (T.iv _) :) (T.combine (H := ⟨-1, 39, 19, 20, 2 ^ 4995 * (20).factorial, 930⟩) p.form ?_
    (T.poly ins.axis (t T) (mix_ht t0 t1 .v) (x T ins.cell) :))).mono
  --> ⊢ Ht { lo := -1, hi := 39, du := 19, dv := 20, den := 2 ^ 4995 * Nat.factorial 20, size := 930 } fun z u v => p.source cells z (Spot p.x (w u)) (p.edge cells p.y0 z + (p.edge cells p.y1 z - p.edge cells p.y0 z) * v)
  have A := S zero_le
  --> A : Ok (p.stack 0)
  have B := S le_rfl
  --> B : Ok (p.stack p.len)
  unfold MPiece.source
  split_ifs at y0 y1 ⊢
  --> h✝ : 9 ≤ p.form
  --> y0 : p.edge cells p.y0 (MPiece.vertex p.v1) ∈ Set.Icc (face (arSide p.cell p.axis) 0) (face (arSide p.cell p.axis) 1) ∧ p.edge cells p.y0 (MPiece.vertex p.v1) ∈ Set.Icc (face (arSide (p.stack 0) p.axis) 0) (face (arSide (p.stack 0) p.axis) 1)
  --> y1 : p.edge cells p.y1 (MPiece.vertex p.v1) ∈ Set.Icc (face (arSide p.cell p.axis) 0) (face (arSide p.cell p.axis) 1) ∧ p.edge cells p.y1 (MPiece.vertex p.v1) ∈ Set.Icc (face (arSide (p.stack 0) p.axis) 0) (face (arSide (p.stack 0) p.axis) 1)
  --> ⊢ Ht … fun z u v => p.plain cells (p.stack 0) z (Spot p.x (w u)) …
  · exact (A.poly ins.axis (t A) (mix_ht ((E' _).loc (A.iv _) z y0.2) ((E' _).loc (A.iv _) z y1.2) .v) (x A (ins.stack _ zero_le))).mono
  --> h✝ : ¬9 ≤ p.form
  --> ⊢ Ht … fun z u v => (p.prim cells (p.stack p.len) z (Spot p.x (w u)) (p.centre z + p.half z - …) - p.prim cells (p.stack 0) z (Spot p.x (w u)) (p.centre z - p.half z - (p.edge cells p.y0 z + (p.edge cells p.y1 z - p.edge cells p.y0 z) * v)) + ∑ i ∈ range p.len, p.prim cells (p.stack i) z (Spot p.x (w u)) (cells.wall (p.stack i) p.axis 1)) / (2 * p.half z)
  have P {i H Y} (l : i ≤ p.len) (y : Loc H _ Y) := (S l).prim ins.axis (t (S l)) y (x (S l) (ins.stack i l))
  have Y {f i} (a : Aff 5 f) (ok : ivOk i) m0 m1 : Loc _ i fun z _ v => f z - (p.edge cells p.y0 z + (p.edge cells p.y1 z - p.edge cells p.y0 z) * v) :=
    (mix_ht ((a.sub (E p.y0)).loc ok z m0) ((a.sub (E p.y1)).loc ok z m1) .v).congr fun _ _ _ _ => congrArg _ (by ring)
  exact ((((P le_rfl (Y (aff_ends p).2 (B.iv _) y0.2.2 y1.2.2)).sub (P zero_le (Y (aff_ends p).1 (A.iv _) y0.2.1 y1.2.1))).add
    (.sumRange 11 len fun i l => P l.le (Ht.one.congr (by simp [wall_eq])))).div
    (((Ht.invNat (n := 4) 4 fun _ => dvd_rfl).mul (.ite (p := p.axis = 1) (fun _ => .one) fun _ => .invz)).congr
      fun _ _ _ _ => by unfold MPiece.half; split <;> ring)).mono

theorem TermM_ok (h : Given) {p : MPiece} (ins : p.Inside cells) (len : p.len ≤ 2 ^ 11)
    (b : ∃ B, ∀ z ∈ Set.Ioo (MPiece.vertex p.v0) (MPiece.vertex p.v1), |p.slice cells z| ≤ B) :
    Term (TermM p) (kappa p.form * p.value cells) := by
  have c z : Continuous fun u => LineM p z (Spot p.x u) := by
    simp only [LineM, combine, MPiece.source, MPiece.prim, MPiece.plain, G1.place, poly_eq, Spot]
    split_ifs <;> fun_prop
  have L g := LineM_ht (w := Half g) h ins len ((Ht.one.add ((sgn_ht g).mul .u)).mul half_ht).mono
  --> L : ∀ (g : ℕ), Ht { lo := -2, hi := 79, du := 38, dv := 0, den := 2 ^ 10597 * Nat.factorial 41 * Nat.factorial 20 ^ 2, size := 2279 } fun z u x => LineM p z (Spot p.x (Half g u))
  replace L : Ht _ fun z u _ => Mean (fun u => LineM p z (Spot p.x u)) u := ((L 0).add (L 1)).mul half_ht
  --> L : Ht ((….add { lo := -2, hi := 79, du := 38, dv := 0, den := 2 ^ 10597 * Nat.factorial 41 * Nat.factorial 20 ^ 2, size := 2279 }).mul (Bnd.const 2 (-1))) fun z u x => Mean (fun u => LineM p z (Spot p.x u)) u
  have e z : ∫ u in 0..1, kappa p.form * (2 ^ ivE p.x * Mean (fun u => LineM p z (Spot p.x u)) u) = kappa p.form * p.slice cells z := by
    simp only [intervalIntegral.integral_const_mul, int_mean (c z)]
    --> ⊢ kappa p.form * (2 ^ ivE p.x * ∫ (u : ℝ) in 0..1, LineM p z (Spot p.x u)) = kappa p.form * p.slice cells z
    simp only [Spot, MPiece.slice, G1.face, mul_comm _ (2 ^ ivE p.x : ℝ), mul_add]
    --> ⊢ kappa p.form * (2 ^ ivE p.x * ∫ (u : ℝ) in 0..1, LineM p z (2 ^ ivE p.x * ↑(ivN p.x) + 2 ^ ivE p.x * u)) = kappa p.form * ∫ (x : ℝ) in 2 ^ ivE p.x * ↑(ivN p.x) + 2 ^ ivE p.x * ↑0..2 ^ ivE p.x * ↑(ivN p.x) + 2 ^ ivE p.x * ↑1, ∫ (y : ℝ) in p.edge cells p.y0 z..p.edge cells p.y1 z, combine p.form (float (cells.weight p.cell)) (p.source cells z x y) (p.plain cells p.cell z x y)
    rw [intervalIntegral.mul_integral_comp_add_mul, Nat.cast_zero, Nat.cast_one]
    --> ⊢ kappa p.form * ∫ (x : ℝ) in 2 ^ ivE p.x * ↑(ivN p.x) + 2 ^ ivE p.x * 0..2 ^ ivE p.x * ↑(ivN p.x) + 2 ^ ivE p.x * 1, LineM p z x = kappa p.form * ∫ (x : ℝ) in 2 ^ ivE p.x * ↑(ivN p.x) + 2 ^ ivE p.x * 0..2 ^ ivE p.x * ↑(ivN p.x) + 2 ^ ivE p.x * 1, …
    rfl
  rw [MPiece.value, ← intervalIntegral.integral_const_mul, ← funext e]
  --> ⊢ Term (TermM p) (∫ (x : ℝ) in MPiece.vertex p.v0..MPiece.vertex p.v1, ∫ (u : ℝ) in 0..1, kappa p.form * (2 ^ ivE p.x * Mean (fun u => LineM p x (Spot p.x u)) u))
  refine (PsiM_ok (ins.v.1.le.trans ins.v.2)).term (PsiM_ok ins.v.2)
    ((kappa_ht h.facts ins.form).mul ((Ht.two_zpow 11 73 ins.x.2.2.1 ins.x.2.2.2).mul L))
    (by unfold MPiece.vertex; positivity) (by simpa [MPiece.vertex] using ins.v.1.pos) fun _ => ?_
  --> x✝ : MPiece.vertex p.v0 = 0
  --> ⊢ ∃ B, ∀ z ∈ Set.Ioo (MPiece.vertex p.v0) (MPiece.vertex p.v1), |∫ (u : ℝ) in 0..1, kappa p.form * (2 ^ ivE p.x * Mean (fun u => LineM p z (Spot p.x u)) u)| ≤ B
  simp only [e]
  --> ⊢ ∃ B, ∀ z ∈ Set.Ioo (MPiece.vertex p.v0) (MPiece.vertex p.v1), |kappa p.form * p.slice cells z| ≤ B
  exact b.elim fun B b => ⟨_, fun z l => norm_mul_le_of_le (α := ℝ) le_rfl (b z l)⟩

theorem mono_loc {i : ℕ} {c z : ℝ} {e : ℤ} {f : ℝ → ℝ} (k : ℤ) (ok : ivOk i) (hz : z ∈ Set.Icc (1 / 2) 1)
    (m : f z ∈ Set.Icc (G1.face i 0) (G1.face i 1)) (hc : c ∈ Dy e) (hf : ∀ z ≠ 0, f z = c * z ^ k) (l : k ≤ 1 ∧ -84 ≤ e - ivE i := by omega) :
    Loc (.add (.mul (.const (2 ^ 84) 10) ⟨k, k, 0, 0, 1, 0⟩) (.const 1 9)) i fun z _ _ => f z := by
  have z0 := one_half_pos.trans_le hz.1
  --> z0 : 0 < z
  refine loc_ht (((dy_ht 84 10 (dy_le (dy_div hc _) l.2) ?_).mul (.zpow k k le_rfl le_rfl)).congr fun z h _ _ => by rw [hf z h, mul_div_right_comm]) ok
  --> ⊢ |c / 2 ^ ivE i| ≤ 2 ^ 10
  obtain ⟨a, b⟩ := loc_mem m
  --> a : 0 ≤ loc i (f z);  b : loc i (f z) ≤ 1
  rw [loc, hf z z0.ne', mul_div_right_comm] at a b
  --> a : 0 ≤ c / 2 ^ ivE i * z ^ k - ↑(ivN i);  b : c / 2 ^ ivE i * z ^ k - ↑(ivN i) ≤ 1
  obtain ⟨n0, n1⟩ := And.intro ok.1 (Int.add_one_le_of_lt ok.2.1)
  --> n0 : -512 ≤ ivN i;  n1 : ivN i + 1 ≤ 512
  rify at n0 n1
  --> n0 : -512 ≤ ↑(ivN i);  n1 : ↑(ivN i) + 1 ≤ 512
  have : |c / 2 ^ ivE i * z ^ k| ≤ 512 := abs_le.2 ⟨by linarith, by linarith⟩
  grw [abs_mul, abs_zpow, abs_of_pos z0, ← zpow_le_zpow_right_of_le_one₀ z0 hz.2 l.1, zpow_one, ← hz.1] at this
  --> this : |c / 2 ^ ivE i| * (1 / 2) ≤ 512
  linarith

theorem Cocycle_ht (h : Facts) {j : ℤ} (l : |j| ≤ 2 ^ 7) : Ht ⟨0, 57, 0, 0, 2 ^ 120, 250⟩ fun z _ _ => Cocycle j z := by
  have a {k} (l : k < 59) : Ht (.const (2 ^ 120) 0) fun _ _ _ => arConst k :=
    dy_ht _ _ ⟨arLog (2 * k) * 2 ^ 60 + arLog (2 * k + 1), by push_cast [arConst.spec, zsmul_eq_mul]; ring⟩ (by simpa using (h.arConsts.2 k l).1)
  --> a : ∀ {k : ℕ}, k < 59 → Ht (Bnd.const (2 ^ 120) 0) fun x x_1 x_2 => arConst k
  exact ((((Ht.intCast 7 l).mul (a (by decide))).sub ((Ht.natCast 62 h.arConsts.1).mul (.two_zpow 62 (-62) le_rfl le_rfl))).sub
    (.sumRange 6 (by decide) fun k l => (a (by omega)).mul (((Ht.ofNat 3).sub ((Ht.ofNat 4).mul .z)).powLe 57 (Nat.le_of_lt_succ l)))).mono

def TermJ (p : JPiece) (z : ℝ) : ℝ :=
  kappa p.form * (2 ^ (p.oct - 71 : ℤ) * p.slice cells z) * (PsiJ (p.v1 % 4096) (p.v1 / 4096) z - PsiJ (p.v0 % 4096) (p.v0 / 4096) z)

/-- No side of the cell is longer than `2 ^ (n - 32)`. -/
def Fits (c n : ℕ) : Prop := ∀ a < 3, ivE (arSide c a) ≤ n - 32

theorem sliceJ_ht (h : Given) {p : JPiece} (ins : p.Inside cells) (ft : Fits p.cell (p.oct + 34)) (fs : Fits p.src (176 - p.oct)) :
    Ht ⟨-122, 116, 0, 0, 2 ^ 11454 * (39).factorial ^ 2, 2972⟩ fun z _ _ => p.slice cells z := by
  have ax := ins.axis
  --> ax : p.axis = 1 ∨ p.axis = 2
  have f := forms_lt _ (Nat.lt_add_right 3 ins.form.1)
  --> f : srcOf p.form < 6 ∧ tgtOf p.form < 6
  have T := h.ok f.2 ins.cell
  --> T : Ok p.cell
  have S := h.ok f.1 ins.src
  --> S : Ok p.src
  have o := ins.oct
  --> o : p.oct < 144
  have zs : JPiece.vertex p.v0 ∈ p.zs := ⟨le_rfl, ins.v.2.1.le⟩
  have z : JPiece.vertex p.v0 ∈ Set.Icc (1 / 2) 1 := ⟨ins.v.1, zs.2.trans ins.v.2.2⟩
  have s0 : p.scale ≠ 0 := by simp [JPiece.scale, zpow_ne_zero]
  have inv : p.scale⁻¹ = sgn p.neg * 2 ^ (71 - p.oct : ℤ) := by rw [JPiece.scale, mul_inv, sgn_inv, ← zpow_neg, neg_sub]
  have s1 : p.scale ∈ Dy (p.oct - 71) := dy_sgn (dy_two le_rfl) _
  have s2 : p.scale⁻¹ ∈ Dy (71 - p.oct) := inv ▸ dy_sgn (dy_two le_rfl) _
  have E {a b s} (l : a < 3 ∧ b < 3) (m : p.edge cells a b s (JPiece.vertex p.v0) ∈ cells.span p.cell a ∧
      p.edge cells a b s (JPiece.vertex p.v0) / (p.scale * JPiece.vertex p.v0) ∈ cells.span p.src b) :
      (Loc ⟨0, 1, 0, 0, 2 ^ 84, 11⟩ (arSide p.cell a) fun z _ _ => p.edge cells a b s z) ∧
      Loc ⟨-1, 0, 0, 0, 2 ^ 84, 11⟩ (arSide p.src b) fun z _ _ => p.edge cells a b s z / (p.scale * z) := by
    have := And.intro (ft a l.1) (And.intro (fs b l.2) (And.intro (T.iv a).2.2.1 (S.iv b).2.2.1))
    --> this : ivE (arSide p.cell a) ≤ ↑(p.oct + 34) - 32 ∧ ivE (arSide p.src b) ≤ ↑(176 - p.oct) - 32 ∧ -11 ≤ ivE (arSide p.cell a) ∧ -11 ≤ ivE (arSide p.src b)
    simp only [span_eq] at m
    --> m : … ∈ Set.Icc (face (arSide p.cell a) 0) (face (arSide p.cell a) 1) ∧ … ∈ Set.Icc (face (arSide p.src b) 0) (face (arSide p.src b) 1)
    by_cases c : s / 2 = 0
    --> c : s / 2 = 0
    · exact ⟨(mono_loc 0 (T.iv a) z m.1 (dy_face (arSide p.cell a) (s % 2)) (by simp [JPiece.edge, c, wall_eq])).mono,
        (mono_loc (f := fun z => _ / _) (-1) (S.iv b) z m.2 (dy_mul (dy_face (arSide p.cell a) (s % 2)) s2)
          fun _ _ => by rw [JPiece.edge, if_pos c, wall_eq, zpow_neg_one]; ring).mono⟩
    --> c : ¬s / 2 = 0
    · exact ⟨(mono_loc 1 (T.iv a) z m.1 (dy_mul s1 (dy_face (arSide p.src b) (s % 2))) (by simp [JPiece.edge, c, wall_eq, mul_right_comm])).mono,
        (mono_loc (f := fun z => _ / _) 0 (S.iv b) z m.2 (dy_face (arSide p.src b) (s % 2)) (by simp +contextual [JPiece.edge, c, wall_eq, s0])).mono⟩
  obtain ⟨⟨hx, x⟩, hy, y⟩ := And.intro (ins.x _ zs) (ins.y _ zs)
  --> hx : p.edge cells 0 (3 - p.axis) p.x0 (JPiece.vertex p.v0) ≤ p.edge cells 0 (3 - p.axis) p.x1 (JPiece.vertex p.v0)
  --> x : ∀ y ∈ Set.Icc (p.edge cells 0 (3 - p.axis) p.x0 (JPiece.vertex p.v0)) (p.edge cells 0 (3 - p.axis) p.x1 (JPiece.vertex p.v0)), y ∈ cells.span p.cell 0 ∧ y / (p.scale * JPiece.vertex p.v0) ∈ cells.span p.src (3 - p.axis)
  --> hy : p.edge cells (3 - p.axis) 0 p.y0 (JPiece.vertex p.v0) ≤ p.edge cells (3 - p.axis) 0 p.y1 (JPiece.vertex p.v0)
  --> y : ∀ y ∈ Set.Icc (p.edge cells (3 - p.axis) 0 p.y0 (JPiece.vertex p.v0)) (p.edge cells (3 - p.axis) 0 p.y1 (JPiece.vertex p.v0)), y ∈ cells.span p.cell (3 - p.axis) ∧ y / (p.scale * JPiece.vertex p.v0) ∈ cells.span p.src 0
  have x0 := E (by omega) (x _ ⟨le_rfl, hx⟩)
  --> x0 : (Loc { lo := 0, hi := 1, du := 0, dv := 0, den := 2 ^ 84, size := 11 } (arSide p.cell 0) fun z x x_1 => p.edge cells 0 (3 - p.axis) p.x0 z) ∧ Loc { lo := -1, hi := 0, du := 0, dv := 0, den := 2 ^ 84, size := 11 } (arSide p.src (3 - p.axis)) fun z x x_1 => p.edge cells 0 (3 - p.axis) p.x0 z / (p.scale * z)
  have x1 := E (by omega) (x _ ⟨hx, le_rfl⟩)
  --> x1 : (Loc { lo := 0, hi := 1, du := 0, dv := 0, den := 2 ^ 84, size := 11 } (arSide p.cell 0) fun z x x_1 => p.edge cells 0 (3 - p.axis) p.x1 z) ∧ Loc { lo := -1, hi := 0, du := 0, dv := 0, den := 2 ^ 84, size := 11 } (arSide p.src (3 - p.axis)) fun z x x_1 => p.edge cells 0 (3 - p.axis) p.x1 z / (p.scale * z)
  have y0 := E (by omega) (y _ ⟨le_rfl, hy⟩)
  --> y0 : (Loc { lo := 0, hi := 1, du := 0, dv := 0, den := 2 ^ 84, size := 11 } (arSide p.cell (3 - p.axis)) fun z x x_1 => p.edge cells (3 - p.axis) 0 p.y0 z) ∧ Loc { lo := -1, hi := 0, du := 0, dv := 0, den := 2 ^ 84, size := 11 } (arSide p.src 0) fun z x x_1 => p.edge cells (3 - p.axis) 0 p.y0 z / (p.scale * z)
  have y1 := E (by omega) (y _ ⟨hy, le_rfl⟩)
  --> y1 : (Loc { lo := 0, hi := 1, du := 0, dv := 0, den := 2 ^ 84, size := 11 } (arSide p.cell (3 - p.axis)) fun z x x_1 => p.edge cells (3 - p.axis) 0 p.y1 z) ∧ Loc { lo := -1, hi := 0, du := 0, dv := 0, den := 2 ^ 84, size := 11 } (arSide p.src 0) fun z x x_1 => p.edge cells (3 - p.axis) 0 p.y1 z / (p.scale * z)
  have m := ins.z _ zs
  --> m : p.scale * JPiece.vertex p.v0 ∈ cells.span p.cell p.axis ∧ 1 / (p.scale * JPiece.vertex p.v0) ∈ cells.span p.src p.axis
  have := And.intro (ft p.axis (by omega)) (fs p.axis (by omega))
  --> this : ivE (arSide p.cell p.axis) ≤ ↑(p.oct + 34) - 32 ∧ ivE (arSide p.src p.axis) ≤ ↑(176 - p.oct) - 32
  simp only [span_eq] at m
  --> m : p.scale * JPiece.vertex p.v0 ∈ Set.Icc (face (arSide p.cell p.axis) 0) (face (arSide p.cell p.axis) 1) ∧ 1 / (p.scale * JPiece.vertex p.v0) ∈ Set.Icc (face (arSide p.src p.axis) 0) (face (arSide p.src p.axis) 1)
  have t := T.poly ax (mix_ht x0.1 x1.1 .u) (mono_loc (f := (p.scale * ·)) 1 (T.iv _) z m.1 s1 (by simp)) (mix_ht y0.1 y1.1 .v)
  have r {a b w c : ℝ} : a / c + (b / c - a / c) * w = (a + (b - a) * w) / c := by ring
  have s := S.poly ax (mix_ht y0.2 y1.2 .v) (mono_loc (f := fun z => 1 / (p.scale * z)) (-1) (S.iv _) z m.2 s2 (by simp [mul_comm]))
    (mix_ht x0.2 x1.2 .u)
  simp only [r] at s
  have q : Ht _ fun z _ _ => ((p.scale * z) ^ 4)⁻¹ :=
    ((((sgn_ht p.neg).mul (.two_zpow (e := 71 - p.oct) 72 71 (by omega) (by omega))).mul .invz).pow 4).congr fun _ _ _ _ => by rw [← inv_pow, mul_inv, inv]
  --> q : Ht ((((Bnd.const 1 0).mul (Bnd.const (2 ^ 72) 71)).mul { lo := -1, hi := -1, du := 0, dv := 0, den := 1, size := 0 }).pow 4) fun z x x_1 => ((p.scale * z) ^ 4)⁻¹
  replace s : Ht _ fun z _ _ => p.source cells z _ _ :=
    (Ht.ite (p := p.form = 2) (fun _ => s.div q) fun _ => (Cocycle_ht (j := p.oct - 71) h.facts (abs_le.2 (by omega))).add s :)
  exact (int2_ht (fun z x y => combine _ _ (p.source cells z x y) (poly p.cell (G1.place p.axis x (p.scale * z) y)))
    (length_ht x0.1 x1.1 (T.iv _) :) (length_ht y0.1 y1.1 (T.iv _) :) (T.combine p.form s t :)).mono

theorem TermJ_ok (h : Given) {p : JPiece} (ins : p.Inside cells) (ft : Fits p.cell (p.oct + 34)) (fs : Fits p.src (176 - p.oct))
    (v0 : p.v0 < 16777216) (v1 : p.v1 < 16777216) : Term (fun z _ => TermJ p z) (kappa p.form * p.value cells) := by
  have a := one_half_pos.trans_le ins.v.1
  --> a : 0 < JPiece.vertex p.v0
  have b := a.trans ins.v.2.1
  --> b : 0 < JPiece.vertex p.v1
  have psi {v} (l : v < 16777216) (h : 0 < JPiece.vertex v) :=
    have := div_ne_zero_iff.1 h.ne'
    PsiJ_ok ⟨Nat.pos_of_ne_zero (Nat.cast_ne_zero.1 this.1), by omega⟩ ⟨Nat.pos_of_ne_zero (Nat.cast_ne_zero.1 this.2), by omega⟩
  --> psi : ∀ {v : ℕ}, v < 16777216 → 0 < JPiece.vertex v → Moments { lo := -127, hi := 129, du := 0, dv := 0, den := 2 ^ 4777 * Lcm, size := 1563 } (-4777 + 1536) (↑(v % 4096) / ↑(v / 4096)) (PsiJ (v % 4096) (v / 4096))
  have := (psi v0 a).term (g := fun z _ => kappa p.form * (2 ^ (p.oct - 71 : ℤ) * p.slice cells z)) (psi v1 b) ((kappa_ht h.facts (Nat.lt_add_right 3 ins.form.1)).mul
    ((Ht.two_zpow (e := p.oct - 71) 71 72 (by omega) (by have := ins.oct; omega)).mul (sliceJ_ht h ins ft fs))) a.le b (absurd · a.ne')
  --> this : Term (fun z u => kappa p.form * (2 ^ (↑p.oct - 71) * p.slice cells z) * (PsiJ (p.v1 % 4096) (p.v1 / 4096) z - PsiJ (p.v0 % 4096) (p.v0 / 4096) z)) (∫ (z : ℝ) in ↑(p.v0 % 4096) / ↑(p.v0 / 4096)..↑(p.v1 % 4096) / ↑(p.v1 / 4096), ∫ (u : ℝ) in 0..1, kappa p.form * (2 ^ (↑p.oct - 71) * p.slice cells z))
  simp only [intervalIntegral.integral_const, sub_zero, one_smul] at this
  --> this : Term … (∫ (z : ℝ) in ↑(p.v0 % 4096) / ↑(p.v0 / 4096)..↑(p.v1 % 4096) / ↑(p.v1 / 4096), …)
  rwa [intervalIntegral.integral_const_mul, intervalIntegral.integral_const_mul] at this

end Ar
end
end

section -- G1.Arith.Run
noncomputable section
namespace Ar.Prog
open Numerics Fp

#lift run [fpLo, fpHi, fpPack, fpNat, fpAdd, fpNeg, fpSub, fpMul, geoNode, arKind, arList, arDigit, arOff, arPlan, arWord, wRed] := fun e : Two ℝ =>
  arRun e.a.p e.b.p (fpPack e.a.p e.b.p e.a.z e.b.z) (fpInv e.a.p e.b.p (fpPack e.a.p e.b.p e.a.z e.b.z)) (fpPack e.a.p e.b.p e.a.u e.b.u)

end Ar.Prog
end
end

section -- G1.Arith.Synth
/-! `reduce_by [f, lemma, ..]` proves `e.Red G (g ..)`. It unfolds `g` and `f`, reads off a function `F` from the program, and leaves
`G t u = F t u` and the side goals that `omega` can't do. For a call of `h` it uses a hypothesis, or else the theorem `h.red`. -/

namespace Ar
open Finset Fp Numerics

theorem div_digit {a b n : ℕ} (h : b < n) : (a * n + b) / n = a := by rw [add_comm, Nat.add_mul_div_right _ _ h.pos, Nat.div_eq_of_lt h, zero_add]
theorem digit {b n : ℕ} (h : b < n) (a : ℕ) : (a * n + b) / n = a ∧ (a * n + b) % n = b := ⟨div_digit h, Nat.mul_add_mod_of_lt h⟩

/-- The word `w` holds the residues of `F`, an expression in `t` and `u`. -/
scoped macro:50 w:term:51 " ≜ " F:term:51 : term => `(Two.Red $(Lean.mkIdent `e) (fun $(Lean.mkIdent `t) $(Lean.mkIdent `u) : ℝ => $F) $w)

end Ar

namespace ArMeta
open Lean Meta Elab Tactic Fp Numerics

abbrev Synth := ReaderT Expr (StateRefT (List MVarId) MetaM)

def assuming (p : Expr) (k : Synth Expr) : Synth Expr := do withLocalDeclD (← mkFreshUserName `h) p fun h => do mkLambdaFVars #[h] (← k)

mutual
partial def synthRaw (x : Expr) : Synth Expr := do
  let two n f (x : Expr) := do mkAppM n #[← f x.appFn!.appArg!, ← f x.appArg!]
  if x.isAppOf ``HMul.hMul then two ``Two.Raw.mul synthRaw x
  else if x.isAppOf ``HAdd.hAdd then two ``Two.Raw.add synthRaw x
  else if x.isAppOf ``HMod.hMod && x.appArg!.isAppOf ``Run.p then mkAppM ``Two.Raw.mod #[← synthRaw x.appFn!.appArg!]
  else if x.isAppOf ``HSub.hSub && (x.getArg! 4).isAppOf ``Run.p then mkAppM ``Two.Raw.neg #[← synthRed x.appArg!.appArg!]
  else if x.isAppOf ``fpLo then mkAppM ``Two.Red.raw #[← synthRed x.appArg!]
  else if x.isAppOf ``Finset.sum then withLocalDeclD `m Nat.mkType fun i => do
    mkAppM ``Two.Raw.sum #[← mkLambdaFVars #[i] (← assuming (← mkLt i x.appFn!.appArg!.appArg!) (synthRaw (x.appArg!.beta #[i])))]
  else mkAppOptM ``Two.Raw.natCast #[none, none, ← read, x]

partial def synthRed (w : Expr) : Synth Expr := do
  let f := w.getAppFn.constName
  let names := if (← getEnv).contains (f ++ `red) then [f ++ `red] else
    [`mul, `add, `sub, `neg, `pow, `natCast, `zero, `one, `invz, `invNat, `floor, `z, `u].map (``Two.Red ++ ·)
  for h in (← getLocalHyps).toList.reverse ++ names.map mkConst do
    let (xs, _, t) ← forallMetaTelescope (← instantiateMVars (← inferType h)).cleanupAnnotations
    unless t.isAppOf ``Two.Red && t.appArg!.getAppFn == w.getAppFn do continue
    unless ← isDefEq (t.getArg! 2) (← read) <&&> withReducibleAndInstances (isDefEq t.appArg! w) do continue
    for x in xs do
      if ← x.mvarId!.isAssigned then continue
      let t ← instantiateMVars (← inferType x)
      if t.getForallBody.isAppOf ``Two.Red then
        unless ← isDefEq x (← forallTelescope t fun ys t => do mkLambdaFVars ys (← synthRed t.appArg!)) do throwError "can't match {t}"
      else if ← isProp t then
        x.mvarId!.setKind .syntheticOpaque
        modify (· ++ [x.mvarId!])
    return ← instantiateMVars (mkAppN h xs)
  match_expr w with
  | fpPack _ _ x _ => mkAppM ``Two.Red.pack #[← synthRaw x]
  | ite _ c i a b => mkAppOptM ``Two.Red.ite (.replicate 7 none ++ #[c, i, ← assuming c (synthRed a), ← assuming (mkNot c) (synthRed b)].map some)
  | _ => throwError "no rule for {w}"
end

def synthGoal (unused : Array Name) : TacticM Unit := withMainContext do
  let t := (← getMainTarget).cleanupAnnotations
  let (h, sides) ← (synthRed t.appArg! (t.getArg! 2)).run []
  let h ← mkAppOptM ``Two.Red.congr #[none, none, none, none, t.getArg! 3, none, h]
  let eq ← mkFreshExprSyntheticOpaqueMVar (← Core.betaReduce (← inferType h).bindingDomain!)
  (← getMainGoal).assign (h.app eq)
  let unused := (← getLCtx).foldl (fun a d => if unused.contains d.userName then a.push d.fvarId else a) #[]
  let sides ← sides.filterM fun g => not <$> tryTactic do
    evalTacticAt (← `(tactic| with_reducible first | assumption | rfl | decide | omega | fail)) (← g.tryClearMany unused)
  setGoals ((← eq.mvarId!.introN 3 [`t, `t0, `u]).2 :: sides)

elab "reduce_by" "[" ts:Parser.Tactic.simpLemma,* "]" : tactic => withMainContext do
  let f := (← getMainTarget).cleanupAnnotations.appArg!.getAppFn.constName
  let env ← getEnv
  let (unused, others) := (ts.getElems.map (·.raw[2].getId), (← getGoals).tail)
  let ts : TSyntaxArray ``Parser.Tactic.simpLemma := ts.getElems.map fun t =>
    let n := `Ar.Prog ++ t.raw[2].getId ++ `spec; if env.contains n then ⟨t.raw.setArg 2 (mkIdent n)⟩ else t
  evalTactic (← `(tactic| (
    rewrite [$(mkIdent (f ++ `spec)):term]
    simp -failIfUnchanged (disch := with_reducible assumption) only [↓reduceIte, $ts,*])))
  synthGoal unused
  appendGoals others

end ArMeta
end

section -- G1.Arith.Kernel
/-! Arithmetic without overflow checks, and the shapes of the unrolled sums. -/

noncomputable section
namespace Ar.Prog
open Finset G1 Fp Numerics Wrap
set_option maxHeartbeats 200000
variable {e : Two ℝ} {r : Run ℝ} {F G : ℝ → ℝ → ℝ} {P Q : ℕ → ℝ → ℝ → ℝ} {f A B : ℕ → ℕ} {a b c g k n v w x y : ℕ}

def Fit (p : ℕ) : Prop := p ≤ 800325632 ∧ wProd p (wNewton p 6) = 1
class Lit (e : Two ℝ) : Prop where
  (a : Fit e.a.p) (b : Fit e.b.p)

def U : ℝ := -2 ^ 64
@[simp] theorem U_ne : U ≠ 0 := by simp [U]
scoped notation "𝕋" => 642200000000000000

structure Below (r : Run ℝ) (b : ℕ) (F : ℝ → ℝ → ℝ) (x : ℕ) : Prop where
  red : r.Red F x
  le : x ≤ b

theorem red_div (h : r.Red F x) (n : ℕ) (s : ℤ) (k : (2 ^ n * y : ZMod r.p) = s * x) : r.Red (fun t u => (2 ^ n)⁻¹ * (s * F t u)) y := by
  have z : 2 % r.p ≠ 0 := r.small two_pos (by decide)
  refine (Run.RedZ.mul (((Run.Red.natCast 2).inv z).pow n) (.mul (.intCast s) h)).congr (by simp) ?_
  --> ⊢ ↑y = ↑(fpPow1 r.p (fpPow1 r.p 2 (r.p - 2)) n) * (↑s * ↑x)
  rw [cast_pow1, cast_pow1, r.fermat (r.cast_ne z), ← k, inv_pow]
  --> ⊢ ↑y = (↑2 ^ n)⁻¹ * (2 ^ n * ↑y)
  exact (inv_mul_cancel_left₀ (pow_ne_zero _ (r.cast_ne z)) _).symm

namespace Below

theorem mono (h : Below r a F x) (l : a ≤ b := by omega) : Below r b F x := ⟨h.red, h.le.trans l⟩
theorem congr (h : Below r a F x) (l : ∀ t u, G t u = F t u) : Below r a G x := ⟨h.red.congr fun t _ => l t, h.le⟩

theorem add (h : Below r a F x) (k : Below r b G y) (l : a + b < 𝕄 := by omega) : Below r (a + b) (fun t u => F t u + G t u) (wAdd x y) := by
  have := Nat.add_le_add h.le k.le
  --> this : x + y ≤ a + b
  rw [add_small (this.trans_lt l)]
  --> ⊢ Below r (a + b) (fun t u => F t u + G t u) (x + y)
  exact ⟨h.red.add k.red, this⟩

theorem mul (h : Below r a F x) (k : Below r b G y) (m n : ℕ) (l : a ≤ m ∧ b ≤ n ∧ m < 𝕃 ∧ n < 𝕃 ∧ m * n ≤ c := by omega) :
    Below r c (fun t u => F t u * G t u) (wMulU x y) := by
  obtain ⟨p, q⟩ := And.intro (h.le.trans l.1) (k.le.trans l.2.1)
  --> p : x ≤ m;  q : y ≤ n
  rw [mul_small (p.trans_lt l.2.2.1) (q.trans_lt l.2.2.2.1)]
  --> ⊢ Below r c (fun t u => F t u * G t u) (x * y)
  exact ⟨h.red.mul k.red, (Nat.mul_le_mul p q).trans l.2.2.2.2⟩

variable (fit : Fit r.p)
include fit

theorem reduce (h : Below r (𝕋 * 23) F x) : Below r (r.p - 1) (fun t u => U⁻¹ * F t u) (wRed r.p (wNewton r.p 6) x) := by
  obtain ⟨l, k⟩ := red_eq (x := x) fit.2 ⟨r.prime.pos, by grw [h.le, fit.1]; /-> ⊢ 642200000000000000 * 23 + 4294967296 * 800325632 < 18446744073709551616 -/ decide⟩
  --> l : wRed r.p (wNewton r.p 6) x < r.p
  --> k : 18446744073709551616 * wRed r.p (wNewton r.p 6) x + x = x * wNewton r.p 6 % 18446744073709551616 * r.p
  generalize wRed .. = y at *
  --> y : ℕ;  l : y < r.p
  --> k : 18446744073709551616 * y + x = x * wNewton r.p 6 % 18446744073709551616 * r.p
  --> ⊢ Below r (r.p - 1) (fun t u => U⁻¹ * F t u) y
  refine ⟨(red_div h.red 64 (-1) ?_).congr (by simp [U]), Nat.le_sub_one_of_lt l⟩
  --> ⊢ 2 ^ 64 * ↑y = ↑(-1) * ↑x
  have := congrArg (Nat.cast (R := ZMod r.p)) k
  --> this : ↑(18446744073709551616 * y + x) = ↑(x * wNewton r.p 6 % 18446744073709551616 * r.p)
  simp only [Nat.cast_add, Nat.cast_mul, Nat.cast_ofNat, ZMod.natCast_self] at this
  --> this : 18446744073709551616 * ↑y + ↑x = ↑(x * wNewton r.p 6 % 18446744073709551616) * 0
  linear_combination this

theorem squeeze (h : Below r (𝕋 * 23) F x) : Below r (𝕋 * 5) F (wSqueeze (𝕃 % r.p) x) := by
  have l := And.intro h.le ((Nat.mod_lt 𝕃 r.prime.pos).le.trans fit.1)
  --> l : x ≤ 642200000000000000 * 23 ∧ 4294967296 % r.p ≤ 800325632
  have := Nat.mul_le_mul (Nat.div_le_div_right (c := 𝕃) l.1) l.2
  --> this : x / 4294967296 * (4294967296 % r.p) ≤ 642200000000000000 * 23 / 4294967296 * 800325632
  rw [wSqueeze, wSqueeze0, wHi, wLo, mul_small (by omega) (by omega), add_small (by omega)]
  --> ⊢ Below r (642200000000000000 * 5) F (x / 4294967296 * (4294967296 % r.p) + x % 4294967296)
  exact ⟨h.red.cast (by rw [Nat.cast_add, Nat.cast_mul, ZMod.natCast_mod, ← Nat.cast_mul, ← Nat.cast_add, Nat.div_add_mod']), by omega⟩

theorem trim (h : Below r a F x) (l : a ≤ 3 * r.p - 1 := by omega) : Below r (r.p - 1) F (wTrim r.p x) := by
  have := x.mod_lt r.prime.pos
  --> this : x % r.p < r.p
  rw [trim_eq (by have := And.intro h.le fit.1; /-> this : x ≤ a ∧ r.p ≤ 800325632  ⊢ x < 3 * r.p ∧ r.p < 4294967296 -/ omega)]
  --> ⊢ Below r (r.p - 1) F (x % r.p)
  exact ⟨h.red.mod, Nat.le_sub_one_of_lt this⟩

theorem half (h : Below r (r.p - 1) F x) : Below r (r.p - 1) (fun t u => 2⁻¹ * F t u) (wAdd x (wMulU (x % 2) r.p) / 2) := by
  have := And.intro h.le (And.intro fit.1 r.bounds.1)
  --> this : x ≤ r.p - 1 ∧ r.p ≤ 800325632 ∧ 134217728 ≤ r.p
  have := r.prime.eq_two_or_odd
  --> this : r.p = 2 ∨ r.p % 2 = 1
  rw [mul_small (by omega) (by omega)]
  --> ⊢ Below r (r.p - 1) (fun t u => 2⁻¹ * F t u) (wAdd x (x % 2 * r.p) / 2)
  have : 2 * (wAdd x (x % 2 * r.p) / 2) = x + x % 2 * r.p ∧ x % 2 * r.p ≤ r.p := by
    obtain k | k := x.mod_two_eq_zero_or_one <;> rw [k, add_small] <;> omega
  exact ⟨(red_div h.red 1 1 (by simpa using congrArg (Nat.cast (R := ZMod r.p)) this.1)).congr (by simp), by omega⟩

theorem first (h : ∀ k < 21, Below r (r.p - 1) (P k) (f k)) (g : Below r (r.p - 1) G y) (k) (l : k < 21) :
    Below r (r.p - 1) (fun t u => P k t u + if k = 0 then G t u else 0) (k.rec (wTrim r.p (f k + y)) fun _ _ => f k) := by
  have := r.prime.pos
  --> this : 0 < r.p
  cases k
  --> l : 0 < 21
  --> ⊢ Below r (r.p - 1) (fun t u => P 0 t u + if 0 = 0 then G t u else 0) (Nat.rec (wTrim r.p (f 0 + y)) (fun x x_1 => f 0) 0)
  exacts [trim fit ⟨(h 0 l).red.add g.red, Nat.add_le_add (h 0 l).le g.le⟩, (h _ l).congr (by simp)]

end Below

abbrev tight (c k : ℕ) : Bool := c == 2 && (k == 11 || k == 20)
abbrev sums (c g : ℕ) (f : ℕ → ℕ) : ℕ → ℕ := Nat.rec 0 fun k s => wAdd ((tight c k).rec s (wSqueeze g s)) (f k)
abbrev exits (n : ℕ) (f : ℕ → ℕ) : ℕ → ℕ → ℕ := Nat.rec f fun _ r k => if (k % 2).rec n (fun _ _ => n + 1) = k + k % 2 then f k else r (k + 1)

theorem Below.sums (fit : Fit r.p) (hc : c ≤ 2) (l : n ≤ 21) (h : ∀ k < n, Below r (𝕋 * c) (P k) (f k)) :
    Below r (𝕋 * 23) (fun t u => ∑ k ∈ range n, P k t u) (sums c (𝕃 % r.p) f n) := by
  obtain ⟨B, s, b⟩ : ∃ B : ℕ → ℕ, (∀ k, B (k + 1) = cond (tight c k) 5 (B k) + c) ∧ ∀ k ≤ 21, B k ≤ 23 :=
    ⟨Nat.rec 0 fun k s => cond (tight c k) 5 s + c, fun _ => rfl, by clear h; revert c; /-> ⊢ ∀ {c : ℕ}, c ≤ 2 → ∀ k ≤ 21, (fun t => Nat.rec 0 (fun k s => (bif tight c k then 5 else s) + c) t) k ≤ 23 -/ decide +kernel⟩
  refine .mono ?_ (Nat.mul_le_mul_left _ (b n l))
  --> ⊢ Below r (642200000000000000 * B n) (fun t u => ∑ k ∈ range n, P k t u) (Prog.sums c (4294967296 % r.p) f n)
  induction n with
  --> l : 0 ≤ 21;  h : ∀ k < 0, Below r (642200000000000000 * c) (P k) (f k)
  --> ⊢ Below r (642200000000000000 * B 0) (fun t u => ∑ k ∈ range 0, P k t u) (Prog.sums c (4294967296 % r.p) f 0)
  | zero => exact ⟨.zero, zero_le⟩
  | succ n ih =>
    --> ih : n ≤ 21 → (∀ k < n, Below r (642200000000000000 * c) (P k) (f k)) → Below r (642200000000000000 * B n) (fun t u => ∑ k ∈ range n, P k t u) (Prog.sums c (4294967296 % r.p) f n)
    --> l : n + 1 ≤ 21;  h : ∀ k < n + 1, Below r (642200000000000000 * c) (P k) (f k)
    --> ⊢ Below r (642200000000000000 * B (n + 1)) (fun t u => ∑ k ∈ range (n + 1), P k t u) (Prog.sums c (4294967296 % r.p) f (n + 1))
    replace ih := ih (by omega) fun k l => h k (by omega)
    --> ih : Below r (642200000000000000 * B n) (fun t u => ∑ k ∈ range n, P k t u) (Prog.sums c (4294967296 % r.p) f n)
    have := s n ▸ b _ l
    --> this : (bif tight c n then 5 else B n) + c ≤ 23
    simp only [sum_range_succ, s, mul_add]
    --> ⊢ Below r ((642200000000000000 * bif tight c n then 5 else B n) + 642200000000000000 * c) (fun t u => ∑ k ∈ range n, P k t u + P n t u) …
    refine Below.add ?_ (h n n.lt_add_one)
    --> ⊢ Below r … (fun t u => ∑ k ∈ range n, P k t u) (Bool.rec (Nat.rec 0 (fun k s => wAdd (Bool.rec s (wSqueeze (4294967296 % r.p) s) (tight c k)) (f k)) n) (wSqueeze (4294967296 % r.p) (Nat.rec 0 (fun k s => wAdd (Bool.rec s (wSqueeze (4294967296 % r.p) s) (tight c k)) (f k)) n)) (tight c n))
    cases tight c n
    --> ⊢ Below r (642200000000000000 * bif false then 5 else B n) (fun t u => ∑ k ∈ range n, P k t u) (Bool.rec … … false)
    exacts [ih, (ih.mono (Nat.mul_le_mul_left _ (b n (by omega)))).squeeze fit]

theorem exits_eq (l : k ≤ n ∧ n ≤ k + a) : exits n f a k = f n := by
  induction a generalizing k with
  --> l : k ≤ n ∧ n ≤ k + 0  ⊢ exits n f 0 k = f n
  | zero => exact congrArg f (by omega)
  | succ a ih =>
    --> ih : ∀ {k : ℕ}, k ≤ n ∧ n ≤ k + a → exits n f a k = f n;  l : k ≤ n ∧ n ≤ k + (a + 1)
    --> ⊢ exits n f (a + 1) k = f n
    refine ite_eq_iff'.2 ?_
    --> ⊢ (Nat.rec n (fun x x_1 => n + 1) (k % 2) = k + k % 2 → f k = f n) ∧ (¬Nat.rec n (fun x x_1 => n + 1) (k % 2) = k + k % 2 → Nat.rec (motive := fun x => ℕ → ℕ) f (fun x r k => if Nat.rec n (fun x x_1 => n + 1) (k % 2) = k + k % 2 then f k else r (k + 1)) a (k + 1) = f n)
    obtain h | h := k.mod_two_eq_zero_or_one <;> rw [h] <;>
    exact ⟨fun c => congrArg f (by simpa using c.symm), fun c => ih (by simp at c; omega)⟩

abbrev quad (p i g : ℕ) (A B : ℕ → ℕ) (n : ℕ) : ℕ := exits n (sums 1 g fun k =>
  wMulU (wRed p i (sums 2 g (fun j => wMulU (A (k + j)) ((j.beq k).rec (B j) (wAdd (B j) (wMulU (B j % 2) p) / 2))) (k + 1))) (B k)) 21 0

theorem Below.quad (fit : Fit r.p) (l : n ≤ 21) (a : ∀ k < 41, Below r (r.p - 1 + (r.p - 1)) (P k) (A k)) (b : ∀ k < 21, Below r (r.p - 1) (Q k) (B k)) :
    Below r (𝕋 * 23) (fun t u => U⁻¹ * 2⁻¹ * ∑ k ∈ range n, ∑ j ∈ range n, P (k + j) t u * Q j t u * Q k t u) (quad r.p (wNewton r.p 6) (𝕃 % r.p) A B n) := by
  have := fit.1
  --> this : r.p ≤ 800325632
  have h j k (l : j < 21) : Below r (r.p - 1) (fun t u => (if j = k then 2⁻¹ else 1) * Q j t u) ((j.beq k).rec (B j) (wAdd (B j) (wMulU (B j % 2) r.p) / 2)) := by
    cases c : j.beq k
    --> c : j.beq k = false  ⊢ Below r (r.p - 1) … (Bool.rec (B j) … false)
    exacts [(b j l).congr (by simp [Nat.ne_of_beq_eq_false c]), ((b j l).half fit).congr (by simp [Nat.eq_of_beq_eq_true c])]
  rw [Prog.quad, exits_eq (by omega)]
  --> ⊢ Below r (642200000000000000 * 23) … (Prog.sums 1 (4294967296 % r.p) (fun k => wMulU (wRed r.p (wNewton r.p 6) (Prog.sums 2 (4294967296 % r.p) (fun j => wMulU (A (k + j)) (Bool.rec (B j) (wAdd (B j) (wMulU (B j % 2) r.p) / 2) (j.beq k))) (k + 1))) (B k)) n)
  refine (sums fit one_le_two l fun k _ => ((sums fit le_rfl (by omega) fun j _ =>
    (a (k + j) (by omega)).mul (h j k (by omega)) 1600651264 800325632).reduce fit).mul (b k (by omega)) 800325632 800325632).congr fun t u => ?_
  --> t u : ℝ
  --> ⊢ … = ∑ k ∈ range n, (U⁻¹ * ∑ k_1 ∈ range (k + 1), P (k + k_1) t u * ((if k_1 = k then 2⁻¹ else 1) * Q k_1 t u)) * Q k t u
  rw [← sum_symm fun i j => by rw [add_comm, mul_right_comm]]
  --> ⊢ U⁻¹ * 2⁻¹ * ∑ j ∈ range n, ∑ i ∈ range (j + 1), (if i = j then 1 else 2) * (P (j + i) t u * Q i t u * Q j t u) = …
  simp only [mul_sum, sum_mul]
  --> ⊢ ∑ x ∈ range n, ∑ i ∈ range (x + 1), U⁻¹ * 2⁻¹ * ((if i = x then 1 else 2) * (P (x + i) t u * Q i t u * Q x t u)) = ∑ x ∈ range n, ∑ i ∈ range (x + 1), U⁻¹ * (P (x + i) t u * ((if i = x then 2⁻¹ else 1) * Q i t u)) * Q x t u
  exact sum_congr rfl fun _ _ => sum_congr rfl fun _ _ => by split <;> ring

def Both (e : Two ℝ) (B : ℕ → ℕ) (F : ℝ → ℝ → ℝ) (x y : ℕ) : Prop := Below e.a (B e.a.p) F x ∧ Below e.b (B e.b.p) F y
abbrev Lazy (e : Two ℝ) (B : ℕ → ℕ) (F : ℝ → ℝ → ℝ) (w : ℕ) : Prop := Both e B F (wLo w) (wHi w)

theorem lazy (h : e.Red F w) : Lazy e (· - 1) F w := ⟨⟨h.raw.a, Nat.le_sub_one_of_lt h.lo⟩, h.raw.b, Nat.le_sub_one_of_lt h.hi⟩

theorem Lazy.le [l : Lit e] (h : Lazy e B F w) : w % 𝕃 ≤ B e.a.p ∧ w / 𝕃 ≤ B e.b.p ∧ e.a.p ≤ 800325632 ∧ e.b.p ≤ 800325632 :=
  ⟨h.1.le, h.2.le, l.a.1, l.b.1⟩

theorem Both.eq (h : Both e B F x y) (k : w % 𝕃 = x ∧ w / 𝕃 = y := by omega) : Lazy e B F w := by rwa [Lazy, wLo, wHi, k.1, k.2]

variable [lit : Lit e]

theorem Both.mono (h : Both e A F x y) (l : ∀ p ≤ 800325632, A p ≤ B p := by intros; beta_reduce; omega) : Both e B F x y :=
  ⟨h.1.mono (l _ lit.a.1), h.2.mono (l _ lit.b.1)⟩

theorem Both.pack (a : Below e.a (e.a.p - 1) F x) (b : Below e.b (e.b.p - 1) F y) : e.Red F (wAdd x (wShl32 y)) := by
  have l := And.intro (Nat.lt_of_le_sub_one e.a.prime.pos a.le) (Nat.lt_of_le_sub_one e.b.prime.pos b.le)
  --> l : x < e.a.p ∧ y < e.b.p
  have := And.intro lit.a.1 lit.b.1
  --> this : e.a.p ≤ 800325632 ∧ e.b.p ≤ 800325632
  generalize k : wAdd x _ = w
  --> w : ℕ;  k : wAdd x (wShl32 y) = w  ⊢ e.Red F w
  rw [shl_eq (by omega), add_small (by omega)] at k
  --> k : x + 4294967296 * y = w
  obtain ⟨rfl, rfl⟩ : fpLo w = x ∧ fpHi w = y := by rw [fpLo, fpHi]; /-> ⊢ w % 4294967296 = x ∧ w / 4294967296 = y -/ omega
  exact ⟨⟨a.red, b.red⟩, l.1, l.2⟩

theorem both_mul {K : ℝ → ℝ → ℝ} (h : e.Red F v) (k : e.Red G w) (l : ∀ t u, K t u = F t u * G t u) :
    Both e (fun _ => 𝕋) K (wMulU (wLo v) (wLo w)) (wMulU (wHi v) (wHi w)) := by
  obtain ⟨h, k⟩ := And.intro ((lazy h).mono (B := fun _ => 800325632)) ((lazy k).mono (B := fun _ => 800325632))
  --> h : Both e (fun x => 800325632) F (wLo v) (wHi v);  k : Both e (fun x => 800325632) G (wLo w) (wHi w)
  simp only [Both] at h k ⊢
  --> h : Below e.a 800325632 F (wLo v) ∧ Below e.b 800325632 F (wHi v)
  --> k : Below e.a 800325632 G (wLo w) ∧ Below e.b 800325632 G (wHi w)
  --> ⊢ Below e.a 642200000000000000 K (wMulU (wLo v) (wLo w)) ∧ Below e.b 642200000000000000 K (wMulU (wHi v) (wHi w))
  exact ⟨(h.1.mul k.1 800325632 800325632).congr l, (h.2.mul k.2 800325632 800325632).congr l⟩

theorem Lazy.plus (h : Lazy e A F v) (k : e.Red G w) (l : ∀ p, A p ≤ 2 * p := by intros; beta_reduce; omega) :
    wAdd v w = v + w ∧ Lazy e (fun p => A p + (p - 1)) (fun t u => F t u + G t u) (v + w) := by
  replace k := lazy k
  --> k : Lazy e (fun x => x - 1) G w
  have := And.intro (And.intro h.le k.le) (And.intro (l e.a.p) (l e.b.p))
  --> this : ((v % 4294967296 ≤ A e.a.p ∧ v / 4294967296 ≤ A e.b.p ∧ e.a.p ≤ 800325632 ∧ e.b.p ≤ 800325632) ∧ w % 4294967296 ≤ e.a.p - 1 ∧ w / 4294967296 ≤ e.b.p - 1 ∧ e.a.p ≤ 800325632 ∧ e.b.p ≤ 800325632) ∧ A e.a.p ≤ 2 * e.a.p ∧ A e.b.p ≤ 2 * e.b.p
  exact ⟨add_small (by omega), Both.eq ⟨⟨h.1.red.add k.1.red, Nat.add_le_add h.1.le k.1.le⟩, h.2.red.add k.2.red, Nat.add_le_add h.2.le k.2.le⟩
    (by unfold wLo wHi; /-> ⊢ (v + w) % 4294967296 = v % 4294967296 + w % 4294967296 ∧ (v + w) / 4294967296 = v / 4294967296 + w / 4294967296 -/ omega)⟩

theorem Lazy.add (h : Lazy e A F v) (k : e.Red G w) (l : ∀ p, A p ≤ 2 * p := by intros; beta_reduce; omega) :
    Lazy e (fun p => A p + (p - 1)) (fun t u => F t u + G t u) (wAdd v w) := (h.plus k l).1 ▸ (h.plus k l).2

theorem lazy_neg (h : e.Red F w) (k : v = e.a.p + 𝕃 * e.b.p) : Lazy e (fun p => p) (fun t u => -F t u) (wSub v w) := by
  have := (lazy h).le
  --> this : w % 4294967296 ≤ e.a.p - 1 ∧ w / 4294967296 ≤ e.b.p - 1 ∧ e.a.p ≤ 800325632 ∧ e.b.p ≤ 800325632
  exact Both.eq ⟨⟨h.raw.a.neg h.lo.le, Nat.sub_le ..⟩, h.raw.b.neg h.hi.le, Nat.sub_le ..⟩ (by rw [fpLo, fpHi, sub_eq] <;> omega)

theorem lazy_sub (g : e.Red G x) (h : e.Red F w) (k : v = e.a.p + 𝕃 * e.b.p) :
    Lazy e (fun p => p + (p - 1)) (fun t u => -F t u + G t u) (wAdd x (wSub v w)) := by
  replace h := lazy_neg h k
  --> h : Lazy e (fun p => p) (fun t u => -F t u) (wSub v w)
  generalize wSub v w = y at *
  --> y : ℕ;  h : Lazy e (fun p => p) (fun t u => -F t u) y
  --> ⊢ Lazy e (fun p => p + (p - 1)) (fun t u => -F t u + G t u) (wAdd x y)
  have := And.intro h.le (lazy g).le
  --> this : (y % 4294967296 ≤ e.a.p ∧ y / 4294967296 ≤ e.b.p ∧ e.a.p ≤ 800325632 ∧ e.b.p ≤ 800325632) ∧ x % 4294967296 ≤ e.a.p - 1 ∧ x / 4294967296 ≤ e.b.p - 1 ∧ e.a.p ≤ 800325632 ∧ e.b.p ≤ 800325632
  rw [add_small (by omega), add_comm x]
  --> ⊢ Lazy e (fun p => p + (p - 1)) (fun t u => -F t u + G t u) (y + x)
  exact (h.plus g).2

theorem lazy_sign (h : e.Red F w) (k : v = e.a.p + 𝕃 * e.b.p) (l : n < 2) :
    Lazy e (fun p => p) (fun t u => sgn n * F t u) (wAdd (v * n) (pad% (wMul w (wSub 1 (wShl1 n))) 26 wO)) := by
  have := (lazy h).le
  --> this : w % 4294967296 ≤ e.a.p - 1 ∧ w / 4294967296 ≤ e.b.p - 1 ∧ e.a.p ≤ 800325632 ∧ e.b.p ≤ 800325632
  rw [mul_eq, wShl1, wShl0, @add_small n n (by omega), sub_eq (by decide), mul_comm w]
  --> ⊢ Lazy e (fun p => p) (fun t u => sgn n * F t u) (wAdd (v * n) ((1 + (18446744073709551616 - (n + n))) % 18446744073709551616 * w % 18446744073709551616))
  interval_cases n
  --> l : 0 < 2
  --> ⊢ Lazy e (fun p => p) (fun t u => sgn 0 * F t u) (wAdd (v * 0) ((1 + (18446744073709551616 - (0 + 0))) % 18446744073709551616 * w % 18446744073709551616))
  · rw [show wAdd _ _ = w by rw [add_eq] <;> omega]
    --> ⊢ Lazy e (fun p => p) (fun t u => sgn 0 * F t u) w
    simpa using (lazy h).mono
  --> l : 1 < 2
  --> ⊢ Lazy e (fun p => p) (fun t u => sgn 1 * F t u) (wAdd (v * 1) ((1 + (18446744073709551616 - (1 + 1))) % 18446744073709551616 * w % 18446744073709551616))
  · rw [show wAdd _ _ = wSub v w by rw [wSub, neg_eq]; /-> ⊢ … = wAdd v ((18446744073709551616 - w) % 18446744073709551616) -/ exact congrArg₂ _ (mul_one _) (by omega)]
    --> ⊢ Lazy e (fun p => p) (fun t u => sgn 1 * F t u) (wSub v w)
    simpa using lazy_neg h k

abbrev dot (c g h : ℕ) (exit : ℕ → ℕ → ℕ) (A : ℕ → ℕ) (k : ℕ) (B : (ℕ → ℕ) → ℕ → ℕ) (n : ℕ) : ℕ :=
  let s g (L : ℕ → ℕ) := sums c g fun m => wMulU (L (A (wAt (k + 20) 20 m))) (B L m)
  exits n (fun m => exit (s g wLo m) (s h wHi m)) 20 0

theorem dot_red {exit : ℕ → ℕ → ℕ} (c A k) (B : (ℕ → ℕ) → ℕ → ℕ) (l : n ≤ 20) (a : ∀ m < n, e.Red (P m) (A (k + m)))
    (b : ∀ m < n, Both e (fun _ => 802422784 * c) (Q m) (B wLo m) (B wHi m))
    (h : ∀ x y, Both e (fun _ => 𝕋 * 23) (fun t u => ∑ m ∈ range n, P m t u * Q m t u) x y → e.Red F (exit x y)) (hc : c ≤ 2 := by decide) :
    e.Red F (dot c (𝕃 % e.a.p) (𝕃 % e.b.p) exit A k B n) := by
  replace a m (o : m < n) := lazy (at_eq (o.le.trans l) ▸ a m o)
  --> a : ∀ m < n, Lazy e (fun x => x - 1) (P m) (A (wAt (k + 20) 20 m))
  have := And.intro lit.a.1 lit.b.1
  --> this : e.a.p ≤ 800325632 ∧ e.b.p ≤ 800325632
  rw [dot, exits_eq (by omega)]
  --> ⊢ e.Red F (exit ((fun g L => sums c g fun m => wMulU (L (A (wAt (k + 20) 20 m))) (B L m)) (4294967296 % e.a.p) wLo n) ((fun g L => sums c g fun m => wMulU (L (A (wAt (k + 20) 20 m))) (B L m)) (4294967296 % e.b.p) wHi n))
  exact h _ _ ⟨.sums lit.a hc (by omega) fun m o => (a m o).1.mul (b m o).1 800325632 (802422784 * c) (by beta_reduce; /-> m : ℕ;  o : m < n  ⊢ e.a.p - 1 ≤ 800325632 ∧ 802422784 * c ≤ 802422784 * c ∧ 800325632 < 4294967296 ∧ 802422784 * c < 4294967296 ∧ 800325632 * (802422784 * c) ≤ 642200000000000000 * c -/ omega),
    .sums lit.b hc (by omega) fun m o => (a m o).2.mul (b m o).2 800325632 (802422784 * c) (by beta_reduce; /-> m : ℕ;  o : m < n  ⊢ e.b.p - 1 ≤ 800325632 ∧ 802422784 * c ≤ 802422784 * c ∧ 800325632 < 4294967296 ∧ 802422784 * c < 4294967296 ∧ 800325632 * (802422784 * c) ≤ 642200000000000000 * c -/ omega)⟩

end Ar.Prog
end
end

section -- G1.Arith.Tables
/-! The tables that all blocks share. -/

noncomputable section
namespace Ar.Prog
open Finset G1 Fp Numerics
set_option maxHeartbeats 200000
variable {e : Two ℝ} {F G K : ℝ → ℝ → ℝ} {g i j k m n s x kind : ℕ}

theorem two.red : two e i j ≜ 2 ^ (i - j : ℤ) := by
  reduce_by [run.half]
  --> t : ℝ;  t0 : t ≠ 0;  u : ℝ  ⊢ 2 ^ (↑i - ↑j) = ↑2 ^ i * (↑2)⁻¹ ^ j
  simp [zpow_sub₀, div_eq_mul_inv]

theorem bin.red : bin e i ≜ 2 ^ (i - 1024 : ℤ) := bin.spec e i ▸ two.red

theorem sign.red (h : e.Red F x) : sign e n x ≜ sgn n * F t u := by
  reduce_by []
  --> t : ℝ;  t0 : t ≠ 0;  u : ℝ  ⊢ sgn n * F t u = if n = 0 then F t u else -F t u
  simp [sgn]

theorem mono.red (hs : s ≤ 1) (hk : k < 20) (hm : m < 21) : mono e s k j m ≜ Coef s k m * m.choose j := by
  reduce_by [choose_eq, scale_eq hk]
  --> t : ℝ;  t0 : t ≠ 0;  u : ℝ
  --> ⊢ Coef s k m * ↑(m.choose j) = if m < s then 0 else sgn ((k + (m - s)) % 2) * (↑((128 * k + 64).sqrt * k.choose (m - s) * (k + (m - s)).choose (m - s)) * (↑(m ^ s))⁻¹ * ↑(m.choose j))
  · have this n : sgn (n % 2) = (-1) ^ n := by simp only [sgn, neg_one_pow_eq_ite, Nat.even_iff]
    simp only [Coef, basisCoef, this]
    --> ⊢ (if m < s then 0 else ↑(↑(128 * k + 64).sqrt * (-1) ^ (k + (m - s)) * ↑(k.choose (m - s)) * ↑((k + (m - s)).choose (m - s))) / ↑m ^ s) * ↑(m.choose j) = if m < s then 0 else (-1) ^ (k + (m - s)) * …
    split <;> push_cast <;> ring
  --> h✝ : ¬m < s  ⊢ 0 < m ^ s
  all_goals interval_cases s <;> simp only [pow_zero, pow_one] <;> omega

def Const (i : ℕ) : ℝ :=
  if i < 17640 then Coef (i / 21 / 21 / 20) (i / 21 / 21 % 20) (i % 21) * (i % 21).choose (i / 21 % 21)
  else if i < 17768 then ((i - 17639 : ℕ) : ℝ)⁻¹ else arConst (i - 17768)

theorem const.red : const e i ≜ Const i := by
  reduce_by []
  --> t : ℝ;  t0 : t ≠ 0;  u : ℝ
  --> ⊢ Const i = if i < 17640 then Coef (i / 21 / 21 / 20) (i / 21 / 21 % 20) (i % 21) * ↑((i % 21).choose (i / 21 % 21)) else if i < 17768 then (↑(i - 17639))⁻¹ else (↑(arLog (2 * (i - 17768))) * 2 ^ (↑1084 - 1024) + ↑(arLog (2 * (i - 17768) + 1))) * 2 ^ (↑904 - 1024)
  refine if_congr .rfl rfl (if_congr .rfl rfl ?_)
  --> ⊢ arConst (i - 17768) = …
  rw [arConst.spec]
  --> ⊢ (↑(arLog (2 * (i - 17768))) * 2 ^ 60 + ↑(arLog (2 * (i - 17768) + 1))) / 2 ^ 120 = …
  generalize i - 17768 = k
  --> k : ℕ
  --> ⊢ (↑(arLog (2 * k)) * 2 ^ 60 + ↑(arLog (2 * k + 1))) / 2 ^ 120 = (↑(arLog (2 * k)) * 2 ^ (↑1084 - 1024) + ↑(arLog (2 * k + 1))) * 2 ^ (↑904 - 1024)
  norm_num [div_eq_mul_inv]

theorem Const_inv (h : m < 128) : Const (17640 + m) = (m + 1 : ℝ)⁻¹ := by
  rw [Const, if_neg (by omega), if_pos (by omega), show 17640 + m - 17639 = m + 1 by omega, Nat.cast_succ]

theorem Const_log : Const (17768 + m) = arConst m := by rw [Const, if_neg (by omega), if_neg (by omega), Nat.add_sub_cancel_left]

theorem horner.red (h : e.Red F x) : horner e x i n ≜ ∑ m ∈ range (n + 1), Const (i + m) * F t u ^ m := by
  have k k (l : k ≤ n) : acc e x i n k ≜ ∑ m ∈ range (k + 1), Const (i + (n - k + m)) * F t u ^ m := by
    induction k <;> reduce_by [Nat.add_one_ne_zero, Nat.add_sub_cancel]
    --> l : 0 ≤ n;  t : ℝ;  t0 : t ≠ 0;  u : ℝ
    --> ⊢ ∑ m ∈ range (0 + 1), Const (i + (n - 0 + m)) * F t u ^ m = 0 * F t u + Const (i + (n - 0))
    · simp
    --> a✝ : n✝ ≤ n → e.Red (fun t u => ∑ m ∈ range (n✝ + 1), Const (i + (n - n✝ + m)) * F t u ^ m) (acc e x i n n✝)
    --> l : n✝ + 1 ≤ n;  t : ℝ;  t0 : t ≠ 0;  u : ℝ
    --> ⊢ ∑ m ∈ range (n✝ + 1 + 1), Const (i + (n - (n✝ + 1) + m)) * F t u ^ m = (∑ m ∈ range (n✝ + 1), Const (i + (n - n✝ + m)) * F t u ^ m) * F t u + Const (i + (n - (n✝ + 1)))
    rw [sum_range_succ', sum_mul, pow_zero, mul_one]
    --> ⊢ ∑ k ∈ range (n✝ + 1), Const (i + (n - (n✝ + 1) + (k + 1))) * F t u ^ (k + 1) + Const (i + (n - (n✝ + 1) + 0)) = ∑ i_1 ∈ range (n✝ + 1), Const (i + (n - n✝ + i_1)) * F t u ^ i_1 * F t u + Const (i + (n - (n✝ + 1)))
    refine congrArg (· + _) (sum_congr rfl fun m _ => ?_)
    --> m : ℕ;  x✝ : m ∈ range (n✝ + 1)
    --> ⊢ Const (i + (n - (n✝ + 1) + (m + 1))) * F t u ^ (m + 1) = Const (i + (n - n✝ + m)) * F t u ^ m * F t u
    rw [pow_succ, mul_assoc]
    --> ⊢ Const (i + (n - (n✝ + 1) + (m + 1))) * (F t u ^ m * F t u) = Const (i + (n - n✝ + m)) * (F t u ^ m * F t u)
    exact congrArg (Const · * _) (by omega)
  simpa [horner.spec, acc] using k n le_rfl

theorem face.red (h : e.Red F x) : face e i x ≜ Spot i (F t u) := by
  reduce_by []
  --> t : ℝ;  t0 : t ≠ 0;  u : ℝ
  --> ⊢ Spot i (F t u) = (↑(i % 4096) - ↑2048 + F t u) * 2 ^ (↑(i / 4096 + 992) - 1024)
  rw [Spot, ivN, Int.cast_sub, Int.cast_natCast]
  --> ⊢ (↑(i % 4096) - ↑2048 + F t u) * 2 ^ ivE i = (↑(i % 4096) - ↑2048 + F t u) * 2 ^ (↑(i / 4096 + 992) - 1024)
  exact congr((_ - $(by simp) + _) * 2 ^ $(by unfold ivE; omega))

theorem ends.red : ends e kind ≜ Ends kind t := by
  reduce_by [run.half]
  --> t : ℝ;  t0 : t ≠ 0;  u : ℝ
  --> ⊢ Ends kind t = if kind = 0 then 0 else (if kind < 3 then (↑2)⁻¹ - t else t * (↑2)⁻¹ - 1) + sgn (kind % 2) * if kind < 3 then ↑2 else t + t
  rfl

theorem taylor.red (h : e.Red F x) (hi : i < 524288) (hs : s ≤ 1) (hk : k < 20) (hj : j < 21) :
    taylor e i s k j x ≜ Tay i s k j (F t u) := by
  have a : bin e (1056 - i / 4096) ≜ (2 ^ ivE i)⁻¹ := bin.red.congr fun _ _ _ => (zpow_neg ..).symm.trans (congrArg _ (by unfold ivE; /-> x✝² : ℝ;  x✝¹ : x✝² ≠ 0;  x✝ : ℝ  ⊢ -(↑(i / 4096) - 32) = ↑(1056 - i / 4096) - 1024 -/ omega))
  have b : bin e (i / 4096 + 992) ≜ 2 ^ ivE i := bin.red.congr fun _ _ _ => congrArg _ (by unfold ivE; /-> x✝² : ℝ;  x✝¹ : x✝² ≠ 0;  x✝ : ℝ  ⊢ ↑(i / 4096) - 32 = ↑(i / 4096 + 992) - 1024 -/ omega)
  have c m (l : m ∈ range (k + s - j + 1)) : Const (((s * 20 + k) * 21 + j) * 21 + j + m) = Coef s k (m + j) * (m + j).choose j := by
    rw [mem_range] at l
    --> l : m < k + s - j + 1
    rw [Const, if_pos (by omega), add_assoc _ j, add_comm j]
    --> ⊢ Coef ((((s * 20 + k) * 21 + j) * 21 + (m + j)) / 21 / 21 / 20) ((((s * 20 + k) * 21 + j) * 21 + (m + j)) / 21 / 21 % 20) ((((s * 20 + k) * 21 + j) * 21 + (m + j)) % 21) * ↑(((((s * 20 + k) * 21 + j) * 21 + (m + j)) % 21).choose ((((s * 20 + k) * 21 + j) * 21 + (m + j)) / 21 % 21)) = …
    simp only [digit (show m + j < 21 by omega), digit hj, digit hk]
  reduce_by []
  --> t : ℝ;  t0 : t ≠ 0;  u : ℝ
  --> ⊢ Tay i s k j (F t u) = if s + j = 0 then ∑ m ∈ range (k + s - j + 1), Const (((s * 20 + k) * 21 + j) * 21 + j + m) * (F t u * (2 ^ ivE i)⁻¹ + ↑2048 - ↑(i % 4096)) ^ m else (2 ^ ivE i) ^ s * (sgn s * (2 ^ ivE i)⁻¹) ^ j * ∑ m ∈ range (k + s - j + 1), Const (((s * 20 + k) * 21 + j) * 21 + j + m) * (F t u * (2 ^ ivE i)⁻¹ + ↑2048 - ↑(i % 4096)) ^ m
  simp +contextual only [c, Tay, loc, ivN, div_eq_mul_inv, Int.cast_sub, Int.cast_natCast, sub_sub_eq_add_sub, Int.cast_ofNat, Nat.cast_ofNat]
  exact (ite_eq_right_iff.2 (by simp +contextual)).symm

theorem run.unit.red : run.unit e ≜ U := by
  reduce_by []
  --> t : ℝ;  t0 : t ≠ 0;  u : ℝ  ⊢ U = -2 ^ (↑1088 - 1024)
  norm_num [U]

def Narrow (kind : ℕ) (t : ℝ) : ℝ := if kind = 0 then 1 else -sgn (kind % 2) / 4 * if kind < 3 then 1 else t⁻¹

theorem narrow.red : narrow e kind ≜ U * Narrow kind t := by
  reduce_by []
  --> t : ℝ;  t0 : t ≠ 0;  u : ℝ
  --> ⊢ U * Narrow kind t = if kind = 0 then U else sgn (kind % 2) * (2 ^ (↑1086 - 1024) * if kind < 3 then 1 else t⁻¹)
  rw [Narrow, mul_ite, mul_one]
  --> ⊢ (if kind = 0 then U else U * (-sgn (kind % 2) / 4 * if kind < 3 then 1 else t⁻¹)) = …
  exact if_congr .rfl rfl (by generalize ite (kind < 3) .. = x; norm_num [U]; /-> x : ℝ  ⊢ -(18446744073709551616 * (-sgn (kind % 2) / 4 * x)) = sgn (kind % 2) * (4611686018427387904 * x) -/ ring)

set_option hygiene false in
/-- Row `r` of `kern` holds `F`, an expression in `k`, `t` and `u`. -/
scoped macro "Row " r:term:max F:term:max : term => `(∀ k < 20, kern e ($r * 20 + k) ≜ U * $F)

theorem kern_conv (h : Known (arSide i n)) (l : kind < 5) (hj : j < 21) :
    Row (arSlot (arSide i n) * 152 + kind * 21 + j) (Narrow kind t * Kern (arSide i n) kind j k t) := fun k hk => by
  --> ⊢ e.Red (fun t u => U * (Narrow kind t * Kern (arSide i n) kind j k t)) (kern e ((arSlot (arSide i n) * 152 + kind * 21 + j) * 20 + k))
  have r : kind * 21 + j < 105 := by omega
  have := side_lt i n
  --> this : arSide i n < 524288
  rw [add_assoc _ _ j]
  --> ⊢ e.Red … (kern e ((arSlot (arSide i n) * 152 + (kind * 21 + j)) * 20 + k))
  reduce_by [digit hk, digit (show kind * 21 + j < 152 by omega), digit hj, r, h]
  --> t : ℝ;  t0 : t ≠ 0;  u : ℝ
  --> ⊢ … = U * Narrow kind t * if k + min kind 1 < j then 0 else Tay (arSide i n) (min kind 1) k j (Ends kind t)
  rw [ite_eq_right_iff.2 fun l => (Tay_zero l _).symm, mul_assoc, Kern]

theorem kern_mono (h : Known (arSide i n)) (j) (hj : j < 20) : Row (arSlot (arSide i n) * 152 + j) (Kern (arSide i n) 0 j k t) := by
  simpa [Narrow] using kern_conv (e := e) h (kind := 0) (by decide) (Nat.lt_add_right 1 hj)

theorem kern_pow (h : Known i) (l : g < 2) : Row (arSlot i * 152 + (106 + g)) (Spot i (Half g u) ^ k) := fun k hk => by
  --> ⊢ e.Red (fun t u => U * Spot i (Half g u) ^ k) (kern e ((arSlot i * 152 + (106 + g)) * 20 + k))
  have r : 106 + g < 152 ∧ ¬106 + g < 105 ∧ 106 + g < 108 ∧ (106 + g) % 2 = g := by omega
  reduce_by [digit hk, digit r.1, r.2, spot, digit l, h, run.half]
  --> t : ℝ;  t0 : t ≠ 0;  u : ℝ
  --> ⊢ U * Spot i (Half g u) ^ k = U * Narrow 0 t * Spot i ((1 + sgn g * u) * (↑2)⁻¹) ^ k
  simp [Narrow, Half]

theorem kern_up (h : Known i) (l : g < 2) (up : n < 21 ∧ arUp (22 * arSlot i + n) = arSide j m) :
    Row (arSlot i * 152 + (n + 54) * 2 + g) (Phi (arSide j m) 0 k (Spot i (Half g u))) := fun k hk => by
  --> ⊢ e.Red (fun t u => U * Phi (arSide j m) 0 k (Spot i (Half g u))) (kern e ((arSlot i * 152 + (n + 54) * 2 + g) * 20 + k))
  have r : (n + 54) * 2 + g < 152 ∧ ¬(n + 54) * 2 + g < 105 ∧ ¬(n + 54) * 2 + g < 108 := by omega
  have := side_lt j m
  --> this : arSide j m < 524288
  rw [add_assoc _ _ g]
  --> ⊢ e.Red … (kern e ((arSlot i * 152 + ((n + 54) * 2 + g)) * 20 + k))
  reduce_by [digit hk, digit r.1, r.2, spot, digit l, h, Nat.add_sub_cancel, up, run.half]
  --> t : ℝ;  t0 : t ≠ 0;  u : ℝ
  --> ⊢ … = U * Narrow 0 t * Tay (arSide j m) 0 k 0 (Spot i ((1 + sgn g * u) * (↑2)⁻¹))
  simp [Narrow, Half, Tay_at]

theorem edge.red (h : Known (arSide i j)) (l : kind < 5) (hn : n < 2) (hm : m < 41) :
    edge e (edgeRow e i j kind s n + m) ≜ U ^ 2 * (sgn n * Mom m (Point kind t (cells.wall i j (s % 2)))) := by
  reduce_by [edgeRow, wall, digit hm, digit hn, digit (s.mod_lt two_pos), digit l, h]
  --> t : ℝ;  t0 : t ≠ 0;  u : ℝ
  --> ⊢ … = 2 ^ (↑1152 - 1024) * (sgn n * ((Ends kind t + sgn kind * Spot (arSide i j) ↑(s % 2)) ^ (m + 1) * Const (17640 + m)))
  rw [Const_inv (by omega), wall_eq]
  --> ⊢ U ^ 2 * (sgn n * Mom m (Point kind t (G1.face (arSide i j) (s % 2)))) = 2 ^ (↑1152 - 1024) * (sgn n * (… * (↑m + 1)⁻¹))
  exact congrArg (· * _) (by norm_num [U])

theorem rnd.red {x : ℝ} (h : x ∈ Set.Icc 0 (2 ^ 17)) : rnd e x n ≜ Rnd n x := by
  have := h.1
  --> this : 0 ≤ x
  reduce_by []
  --> t : ℝ;  t0 : t ≠ 0;  u : ℝ  ⊢ Rnd n x = ↑⌊x * 2 ^ n + 1 / 2⌋₊ * 2 ^ (↑0 - ↑n)
  exacts [by simp [Rnd], by positivity, (Rnd_lt h.2 n).trans_le (pow_le_pow_right₀ one_le_two (by omega))]

theorem series.red (h : e.Red F x) (l : 0 < j ∧ j ≤ 122880 ∧ n < 128) : series e x i j n ≜ Ser (n + 1) (Mom · (i / j)) (F t u) := by
  reduce_by []
  --> t : ℝ;  t0 : t ≠ 0;  u : ℝ
  --> ⊢ … = (∑ m ∈ range (n + 1), Const (17640 + m) * (↑i * (↑j)⁻¹ * F t u) ^ m) * (↑i * (↑j)⁻¹ * F t u)
  rw [sum_mul]
  --> ⊢ … = ∑ i_1 ∈ range (n + 1), Const (17640 + i_1) * (↑i * (↑j)⁻¹ * F t u) ^ i_1 * (↑i * (↑j)⁻¹ * F t u)
  refine sum_congr rfl fun m k => ?_
  --> m : ℕ;  k : m ∈ range (n + 1)
  --> ⊢ (fun x => Mom x (↑i / ↑j)) m * F t u ^ (m + 1) = Const (17640 + m) * (↑i * (↑j)⁻¹ * F t u) ^ m * (↑i * (↑j)⁻¹ * F t u)
  simp only [Const_inv ((mem_range.1 k).trans_le l.2.2), Mom]
  --> ⊢ (↑i / ↑j) ^ (m + 1) / (↑m + 1) * F t u ^ (m + 1) = (↑m + 1)⁻¹ * (↑i * (↑j)⁻¹ * F t u) ^ m * (↑i * (↑j)⁻¹ * F t u)
  ring

theorem psi_M (h : Known (524288 + (i * 2 + n))) (l : i ≤ 122880) (hn : n < 2) :
    psi e (arSlot (524288 + (i * 2 + n))) ≜ PsiM i (sgn n * t) := by
  obtain ⟨a, b⟩ := vertex_mem l
  --> a : 122880 / ↑i ∈ Set.Icc 0 (2 ^ 17);  b : Real.log (122880 / ↑i) ∈ Set.Icc 0 (2 ^ 17)
  generalize k : 524288 + (i * 2 + n) = x at h ⊢
  --> x : ℕ;  k : 524288 + (i * 2 + n) = x;  h : Known x
  --> ⊢ e.Red (fun t u => PsiM i (sgn n * t)) (psi e (arSlot x))
  replace k : ¬x < 524288 ∧ x < 1048576 ∧ (x - 524288) / 2 = i ∧ (x - 524288) % 2 = n := by omega
  reduce_by [h, k, psiM]
  --> t : ℝ;  t0 : t ≠ 0;  u : ℝ
  --> ⊢ PsiM i (sgn n * t) = if i = 0 then 0 else sgn n * t * (Ser (79 + 1) (fun x => Mom x (↑i / ↑122880)) (sgn n * t⁻¹) - Rnd 2521 (Real.log (122880 / ↑i)) - sgn n * t * Rnd 2521 (122880 / ↑i))
  split_ifs with c
  --> c : i = 0  ⊢ PsiM i (sgn n * t) = 0
  · have this n : Rnd n 0 = 0 := by norm_num [Rnd]
    simp [PsiM, Psi, Ser, Mom, c, this]
  --> c : ¬i = 0  ⊢ PsiM i (sgn n * t) = …
  · rw [PsiM, Psi, Ser.eq_1 1, sum_range_one, mul_inv, sgn_inv]
    --> ⊢ sgn n * t * (-Rnd 2521 (Real.log (122880 / ↑i)) + Ser 80 (fun x => Mom x (↑i / 122880)) (sgn n * t⁻¹) - Rnd 2521 (122880 / ↑i) * (sgn n * t) ^ (0 + 1)) = …
    ring_nf

theorem psi_J (h : Known (1048576 + i)) (l : i < 16777216) (v : JPiece.vertex i ≠ 0) :
    psi e (arSlot (1048576 + i)) ≜ PsiJ (i % 4096) (i / 4096) t := by
  simp only [JPiece.vertex, div_ne_zero_iff, Nat.cast_ne_zero] at v
  --> v : i % 4096 ≠ 0 ∧ i / 4096 ≠ 0
  generalize k : 1048576 + i = x at h ⊢
  --> x : ℕ;  k : 1048576 + i = x;  h : Known x
  --> ⊢ e.Red (fun t u => PsiJ (i % 4096) (i / 4096) t) (psi e (arSlot x))
  replace k : ¬x < 524288 ∧ ¬x < 1048576 ∧ x - 1048576 = i ∧ max (i % 4096) 1 = i % 4096 ∧ max (i / 4096) 1 = i / 4096 := by omega
  obtain ⟨⟨_, _⟩, _, _⟩ := And.intro (@nat_mem (i % 4096) (by omega)) (@nat_mem (i / 4096) (by omega))
  --> left✝¹ : Real.log ↑(i % 4096) ∈ Set.Icc 0 (2 ^ 17)
  --> right✝¹ : 1 / ↑(i % 4096) ^ 128 ∈ Set.Icc 0 (2 ^ 17)
  --> left✝ : Real.log ↑(i / 4096) ∈ Set.Icc 0 (2 ^ 17)
  --> right✝ : 1 / ↑(i / 4096) ^ 128 ∈ Set.Icc 0 (2 ^ 17)
  reduce_by [h, k, psiJ, logs, theta]
  --> t : ℝ;  t0 : t ≠ 0;  u : ℝ
  --> ⊢ PsiJ (i % 4096) (i / 4096) t = t * (Rnd 4777 (Real.log ↑(i % 4096)) + Rnd 4777 (1 / ↑(i / 4096) ^ 128) * ↑(i / 4096) ^ 128 * Ser (127 + 1) (fun x => Mom x (↑(i % 4096) / ↑(i / 4096))) t⁻¹ - (Rnd 4777 (Real.log ↑(i / 4096)) + Rnd 4777 (1 / ↑(i % 4096) ^ 128) * ↑(i % 4096) ^ 128 * Ser (127 + 1) (fun x => Mom x (↑(i / 4096) / ↑(i % 4096))) t))
  have this c f x : Ser 128 (c * f ·) x = c * Ser 128 f x := by simp only [Ser, mul_sum, mul_assoc]
  rw [PsiJ, Psi, this, this, sub_add_eq_add_sub, sub_sub]
  rfl

theorem finish.red (h : Facts) (l : m % 16 < 12) (f : e.Red F x) (g : e.Red G (psi e (arSlot i))) (k : e.Red K (psi e (arSlot j))) :
    finish e m n i j x ≜ kappa (m % 16) * (2 ^ (n - 128 : ℤ) *
      ((if m % 16 < 6 then float (cells.weight (m / 16 % 4194304)) else 1) * F t u)) * (K t u - G t u) := by
  have := (h.arKappas _ l).1
  --> this : 400 ≤ arKappa (m % 16) / 256 % 1024
  reduce_by []
  --> t : ℝ;  t0 : t ≠ 0;  u : ℝ
  --> ⊢ … = sgn (arKappa (m % 16) / 262144) * (↑(arKappa (m % 16) % 256) * ↑((if m % 16 < 6 then arWeight (m / 16 % 4194304) else 131073) % 256) * 2 ^ (↑(arKappa (m % 16) / 256 % 1024 + (if m % 16 < 6 then arWeight (m / 16 % 4194304) else 131073) / 256 % 1024 + n - 128) - 1024) * (K t u + -G t u)) * F t u
  rw [show 1 = float 131073 by norm_num [float], ← apply_ite float, kappa, show cells.weight = arWeight from rfl]
  --> ⊢ sgn (arKappa (m % 16) / 262144) * float (arKappa (m % 16)) * (2 ^ (↑n - 128) * (float … * F t u)) * (K t u - G t u) = sgn (arKappa (m % 16) / 262144) * (↑(arKappa (m % 16) % 256) * ↑(… % 256) * 2 ^ (↑(arKappa (m % 16) / 256 % 1024 + (if m % 16 < 6 then arWeight (m / 16 % 4194304) else 131073) / 256 % 1024 + n - 128) - 1024) * (K t u + -G t u)) * F t u
  generalize ite (m % 16 < 6) .. = w
  --> w : ℕ
  --> ⊢ … * (2 ^ (↑n - 128) * (float w * F t u)) * (K t u - G t u) = sgn (arKappa (m % 16) / 262144) * (↑(arKappa (m % 16) % 256) * ↑(w % 256) * 2 ^ (↑(arKappa (m % 16) / 256 % 1024 + w / 256 % 1024 + n - 128) - 1024) * (K t u + -G t u)) * F t u
  generalize arKappa _ = c at this ⊢
  --> c : ℕ;  this : 400 ≤ c / 256 % 1024
  --> ⊢ sgn (c / 262144) * float c * … * (K t u - G t u) = sgn (c / 262144) * (↑(c % 256) * ↑(w % 256) * 2 ^ (↑(c / 256 % 1024 + w / 256 % 1024 + n - 128) - 1024) * (K t u + -G t u)) * F t u
  rw [show (c / 256 % 1024 + w / 256 % 1024 + n - 128 : ℕ) - (1024 : ℤ) = (c / 256 % 1024 : ℕ) - 512 + ((w / 256 % 1024 : ℕ) - 512) + (n - 128) by omega]
  --> ⊢ … = sgn (c / 262144) * (↑(c % 256) * ↑(w % 256) * 2 ^ (↑(c / 256 % 1024) - 512 + (↑(w / 256 % 1024) - 512) + (↑n - 128)) * (K t u + -G t u)) * F t u
  simp only [float, zpow_add₀ (two_ne_zero' ℝ)]
  --> ⊢ sgn (c / 262144) * (↑(c % 256) * 2 ^ (↑(c / 256 % 1024) - 512)) * (2 ^ (↑n - 128) * (↑(w % 256) * 2 ^ (↑(w / 256 % 1024) - 512) * F t u)) * (K t u - G t u) = sgn (c / 262144) * (↑(c % 256) * ↑(w % 256) * (2 ^ (↑(c / 256 % 1024) - 512) * 2 ^ (↑(w / 256 % 1024) - 512) * 2 ^ (↑n - 128)) * (K t u + -G t u)) * F t u
  ring

end Ar.Prog
end
end

section -- G1.Arith.Sheets
/-! The sheets of a block. -/

noncomputable section
namespace Ar.Prog
open Finset G1 Fp Numerics Wrap
set_option maxHeartbeats 200000
variable {e : Two ℝ} {X : ℝ → ℝ} {G K W : ℝ → ℝ → ℝ} {F Q : ℕ → ℝ → ℝ → ℝ} {a b c d i j k m n r s v x y A B C : ℕ}
local notation "ℍ" => 9223372036854775808

def Read (c A B j k m : ℕ) : ℝ := (arRead c (sel A B 0 m j k) (sel A B 1 m j k) (sel A B 2 m j k) % ℍ : ℕ) - 4611686018427387904

abbrev off (x h B C j k : ℕ) : ℕ := wAdd (arOff x h B j) (arOff x h C k)

abbrev word (x i A n m : ℕ) : ℕ :=
  let top s := if min (x % 4) 2 = s then if n = 0 then 0 else wAdd (wAdd i (arOff x 0 A (n - 1))) 1 else 0
  let a := wAdd i (arOff x 0 A m)
  if n ≤ m then 0 else if a < top 0 then genStore0 a else if a < top 1 then genStore1 a else if a < top 2 then genStore2 a else ℍ

theorem word_eq (h : Axes A B C) (l : m < n) (hn : n ≤ 20) (hx : arPlan c = x) (hy : word x (wAdd (x / 2048 % 268435456 * 32) (off x 0 B C j k)) A n m = y) (o : y < ℍ)
    (hv : arDigit y (wAdd (off x 65536 B C j k) (arOff x 65536 A (m % 3))) = v) : v < 2097152 ∧ Read c A B j k m = v - 1048576 := by
  have s i m j k : letI S := wAdd (wAdd (arOff x i 0 (sel A B 0 m j k)) (arOff x i 1 (sel A B 1 m j k))) (arOff x i 2 (sel A B 2 m j k))
      S = wAdd (off x i B C j k) (arOff x i A m) ∧ ∀ g, wAdd (g % 268435456 * 32) S = wAdd (wAdd (g % 268435456 * 32) (off x i B C j k)) (arOff x i A m) := by
    have f a m : arOff x i a m ≤ 2 ^ 43 := by
      rw [arOff, arOffs]
      split_ifs
      --> h✝ : wAdd (wAdd (x / 4 % 512 * 128) (wAdd (a % 4 * 32) (m % 32))) i < 65536
      --> ⊢ genOffset0 (wAdd (wAdd (x / 4 % 512 * 128) (wAdd (a % 4 * 32) (m % 32))) i) / 64 % 4096 ≤ 2 ^ 43
      exacts [(Nat.mod_lt _ (by decide)).le.trans (by decide), Nat.pow_le_pow_right two_pos (Nat.sub_le ..), zero_le]
    replace f := And.intro (f A m) (And.intro (f B j) (f C k))
    --> f : arOff x i A m ≤ 2 ^ 43 ∧ arOff x i B j ≤ 2 ^ 43 ∧ arOff x i C k ≤ 2 ^ 43
    clear * - f h
    cases h <;> refine ⟨?_, fun _ => ?_⟩ <;> simp (disch := omega) only [off, sel, Nat.reduceEqDiff, reduceIte, add_small] <;> omega
  have w : arWord x (wAdd (wAdd (x / 2048 % 268435456 * 32) (off x 0 B C j k)) (arOff x 0 A m)) = y := by
    obtain k | k | k | k : x % 4 = 0 ∨ x % 4 = 1 ∨ x % 4 = 2 ∨ x % 4 = 3 := by clear * -; omega
    --> ⊢ arWord x (wAdd (wAdd (x / 2048 % 268435456 * 32) (off x 0 B C j k✝)) (arOff x 0 A m)) = y
    all_goals simp [word, k, l.not_ge, ite_eq_iff, o.ne'] at hy; simpa [arWord, k] using hy.2
  have q m (l : m < 20) : arOff x 65536 A m = if A % 4 = x / 4 % 512 % 3 then 2 ^ (43 - m % 3 * 21) else 0 := by
    clear * - l
    simp (disch := omega) only [arOff, add_small, arOffs, if_neg]
    --> ⊢ (if (x / 4 % 512 * 128 + (A % 4 * 32 + m % 32) + 65536) / 32 % 4 = (x / 4 % 512 * 128 + (A % 4 * 32 + m % 32) + 65536) / 128 % 512 % 3 then 2 ^ (43 - (x / 4 % 512 * 128 + (A % 4 * 32 + m % 32) + 65536) % 32 % 3 * 21) else 0) = …
    generalize k : _ + 65536 = i
    --> i : ℕ;  k : x / 4 % 512 * 128 + (A % 4 * 32 + m % 32) + 65536 = i
    --> ⊢ (if i / 32 % 4 = i / 128 % 512 % 3 then 2 ^ (43 - i % 32 % 3 * 21) else 0) = …
    replace k : i % 32 = m ∧ i / 32 % 4 = A % 4 ∧ i / 128 % 512 = x / 4 % 512 := by omega
    simp only [k]
  rw [q _ (by clear * -; omega), Nat.mod_mod, ← q m (l.trans_le hn)] at hv
  --> hv : arDigit y (wAdd (off x 65536 B C j k) (arOff x 65536 A m)) = v
  have d : v < 2097152 := by rw [← hv, arDigit.spec, mul_eq]; clear * -; /-> ⊢ y * wAdd (off x 65536 B C j k) (arOff x 65536 A m) % 18446744073709551616 / 8796093022208 < 2097152 -/ omega
  simp only [Read, arRead.spec, hx, (s 0 m j k).2, (s 65536 _ _ _).1, w, o, hv, if_true, d, true_and]
  --> ⊢ ↑((4611686018426339328 + v) % 9223372036854775808) - 4611686018427387904 = ↑v - 1048576
  rw [Nat.mod_eq_of_lt (by grw [d]; decide), Nat.cast_add]
  --> ⊢ ↑4611686018426339328 + ↑v - 4611686018427387904 = ↑v - 1048576
  ring

def last (n : ℕ) (Y : ℕ → ℕ) : ℕ → ℕ := Nat.rec 0 fun m z => if n ≤ m then z else if Y m < ℍ then z else m + 1

def since (n p : ℕ) (Y D V : ℕ → ℕ) : ℕ → ℕ := Nat.rec (p * 67108864) fun m s =>
  if n ≤ m then s else if Y m < ℍ then wAdd s (pad% (wMul (wSub (D m) 1048576) (V m)) 26 wO) else p * 67108864

theorem signed_eq (h : d < 2097152 ∧ 1048576 * v ≤ s ∧ s + d * v < 𝕄) : wAdd s (pad% (wMul (wSub d 1048576) v) 26 wO) + 1048576 * v = s + d * v := by
  rw [mul_eq, sub_eq (by omega), Nat.mod_mul_mod, add_mul, add_eq (by omega)]
  --> ⊢ (s + min ((d * v + (18446744073709551616 - 1048576) * v) % 18446744073709551616) 18446744073709551616) % 18446744073709551616 + 1048576 * v = s + d * v
  norm_num only
  --> ⊢ (s + min ((d * v + 18446744073708503040 * v) % 18446744073709551616) 18446744073709551616) % 18446744073709551616 + 1048576 * v = s + d * v
  omega

theorem since_red {r : Run ℝ} {Y D V : ℕ → ℕ} {R : ℕ → ℝ} (fit : Fit r.p) (w : ∀ m < n, Below r (r.p - 1) (F m) (V m))
    (d : ∀ m < n, Y m < ℍ → D m < 2097152 ∧ R m = D m - 1048576) (a) (l : a ≤ 20) : letI s := since n r.p Y D V a
    r.Red (fun t u => ∑ m ∈ Ico (last n Y a) (min a n), F m t u * R m) s ∧
      last n Y a ≤ min a n ∧ r.p * 67108864 ≤ s + 1048576 * (a * r.p) ∧ s ≤ (64 + a) * 2 ^ 50 := by
  have p := fit.1
  --> p : r.p ≤ 800325632
  have z : r.Red (fun _ _ => 0) (r.p * 67108864) := Run.Red.zero.cast (by simp)
  --> z : r.Red (fun x x_1 => 0) (r.p * 67108864)
  induction a with
  --> l : 0 ≤ 20
  --> ⊢ r.Red (fun t u => ∑ m ∈ Ico (last n Y 0) (min 0 n), F m t u * R m) (since n r.p Y D V 0) ∧ last n Y 0 ≤ min 0 n ∧ r.p * 67108864 ≤ since n r.p Y D V 0 + 1048576 * (0 * r.p) ∧ since n r.p Y D V 0 ≤ (64 + 0) * 2 ^ 50
  | zero => exact ⟨by simpa [since] using z, zero_le, Nat.le_add_right .., by dsimp only [since, Nat.rec_zero]; /-> ⊢ r.p * 67108864 ≤ (64 + 0) * 2 ^ 50 -/ omega⟩
  | succ a ih =>
    --> ih : a ≤ 20 → r.Red (fun t u => ∑ m ∈ Ico (last n Y a) (min a n), F m t u * R m) (since n r.p Y D V a) ∧ last n Y a ≤ min a n ∧ r.p * 67108864 ≤ since n r.p Y D V a + 1048576 * (a * r.p) ∧ since n r.p Y D V a ≤ (64 + a) * 2 ^ 50
    --> l : a + 1 ≤ 20
    --> ⊢ r.Red (fun t u => ∑ m ∈ Ico (last n Y (a + 1)) (min (a + 1) n), F m t u * R m) (since n r.p Y D V (a + 1)) ∧ last n Y (a + 1) ≤ min (a + 1) n ∧ r.p * 67108864 ≤ since n r.p Y D V (a + 1) + 1048576 * ((a + 1) * r.p) ∧ since n r.p Y D V (a + 1) ≤ (64 + (a + 1)) * 2 ^ 50
    obtain ⟨h, k⟩ := ih (by omega)
    --> h : r.Red (fun t u => ∑ m ∈ Ico (last n Y a) (min a n), F m t u * R m) (since n r.p Y D V a)
    --> k : last n Y a ≤ min a n ∧ r.p * 67108864 ≤ since n r.p Y D V a + 1048576 * (a * r.p) ∧ since n r.p Y D V a ≤ (64 + a) * 2 ^ 50
    clear ih
    have := Nat.mul_le_mul_right r.p (Nat.le_of_lt_succ l)
    --> this : a * r.p ≤ 19 * r.p
    dsimp only [since, last] at h k ⊢
    --> h : r.Red (fun t u => ∑ m ∈ Ico (Nat.rec 0 (fun m z => if n ≤ m then z else if Y m < 9223372036854775808 then z else m + 1) a) (min a n), F m t u * R m) (Nat.rec (r.p * 67108864) (fun m s => if n ≤ m then s else if Y m < 9223372036854775808 then wAdd s (wMul (wSub (D m) 1048576) (V m) wO wO wO wO wO wO wO wO wO wO wO wO wO wO wO wO wO wO wO wO wO wO wO wO wO wO) else r.p * 67108864) a)
    --> ⊢ (long)
    generalize Nat.rec (motive := fun _ => ℕ) 0 .. = j, Nat.rec (motive := fun _ => ℕ) (r.p * _) .. = s at h k ⊢
    --> j s : ℕ;  h : r.Red (fun t u => ∑ m ∈ Ico j (min a n), F m t u * R m) s
    --> k : j ≤ min a n ∧ r.p * 67108864 ≤ s + 1048576 * (a * r.p) ∧ s ≤ (64 + a) * 2 ^ 50  ⊢ (long)
    rw [add_mul a]
    split_ifs with c o
    --> c : n ≤ a
    --> ⊢ r.Red (fun t u => ∑ x ∈ Ico j (min (a + 1) n), F x t u * R x) s ∧ j ≤ min (a + 1) n ∧ r.p * 67108864 ≤ s + 1048576 * (a * r.p + 1 * r.p) ∧ s ≤ (64 + (a + 1)) * 2 ^ 50
    · exact ⟨show min a n = min (a + 1) n by omega ▸ h, by omega⟩
    swap
    --> c : ¬n ≤ a;  o : ¬Y a < 9223372036854775808
    --> ⊢ r.Red (fun t u => ∑ x ∈ Ico (a + 1) (min (a + 1) n), F x t u * R x) (r.p * 67108864) ∧ a + 1 ≤ min (a + 1) n ∧ r.p * 67108864 ≤ r.p * 67108864 + 1048576 * (a * r.p + 1 * r.p) ∧ r.p * 67108864 ≤ (64 + (a + 1)) * 2 ^ 50
    · exact ⟨by simpa using z, by omega⟩
    --> c : ¬n ≤ a;  o : Y a < 9223372036854775808  ⊢ (long)
    obtain ⟨⟨w, v⟩, d, q⟩ := And.intro (w a (not_le.1 c)) (d a (not_le.1 c) o)
    --> w : r.Red (F a) (V a);  v : V a ≤ r.p - 1;  d : D a < 2097152;  q : R a = ↑(D a) - 1048576  ⊢ (long)
    have := Nat.mul_le_mul_right (V a) d.le
    --> this : D a * V a ≤ 2097152 * V a  ⊢ (long)
    have E := @signed_eq (D a) s (V a) (by omega)
    --> E : wAdd s (wMul (wSub (D a) 1048576) (V a) wO wO wO wO wO wO wO wO wO wO wO wO wO wO wO wO wO wO wO wO wO wO wO wO wO wO) + 1048576 * V a = s + D a * V a
    --> ⊢ (long)
    generalize wAdd s _ = x at E ⊢
    --> x : ℕ;  E : x + 1048576 * V a = s + D a * V a
    --> ⊢ r.Red (fun t u => ∑ x ∈ Ico j (min (a + 1) n), F x t u * R x) x ∧ j ≤ min (a + 1) n ∧ r.p * 67108864 ≤ x + 1048576 * (a * r.p + 1 * r.p) ∧ x ≤ (64 + (a + 1)) * 2 ^ 50
    refine ⟨(Run.RedZ.add h (.mul w (.intCast (D a - 1048576)))).congr (fun _ _ _ => ?_) ?_, by omega⟩
    --> x✝² : ℝ;  x✝¹ : x✝² ≠ 0;  x✝ : ℝ
    --> ⊢ ∑ x ∈ Ico j (min (a + 1) n), F x x✝² x✝ * R x = ∑ m ∈ Ico j (min a n), F m x✝² x✝ * R m + F a x✝² x✝ * ↑(↑(D a) - 1048576)
    · rw [min_eq_left (not_le.1 c), min_eq_left (not_le.1 c).le, sum_Ico_succ_top (by omega), q]
      --> ⊢ ∑ k ∈ Ico j a, F k x✝² x✝ * R k + F a x✝² x✝ * (↑(D a) - 1048576) = ∑ m ∈ Ico j a, F m x✝² x✝ * R m + F a x✝² x✝ * ↑(↑(D a) - 1048576)
      simp
    --> ⊢ ↑x = ↑s + ↑(V a) * ↑(↑(D a) - 1048576)
    · have := congrArg (Nat.cast (R := ZMod r.p)) E
      --> this : ↑(x + 1048576 * V a) = ↑(s + D a * V a)
      push_cast at this ⊢
      --> this : ↑x + 1048576 * ↑(V a) = ↑s + ↑(D a) * ↑(V a)  ⊢ ↑x = ↑s + ↑(V a) * (↑(D a) - 1048576)
      linear_combination this

attribute [irreducible] since last

theorem cols_le : 0 < cols e b i ∧ cols e b i ≤ 20 := by simp [cols.spec, deg_le]
theorem rows_le : 0 < rows e b i ∧ rows e b i ≤ 20 := by simp [rows.spec, deg_le]

theorem owner_eq (h : j < rows e b s) : owner e b (top e b s + j) / 32 = s ∧ owner e b (top e b s + j) % 32 = cols e b s := by
  have t s : top e b (s + 1) = top e b s + rows e b s := (top.spec ..).trans (if_neg s.succ_ne_zero)
  have z : top e b 0 = 0 := (top.spec ..).trans (if_pos rfl)
  have d s := digit (n := 32) ((@cols_le e b s).2.trans_lt (by decide)) s
  --> d : ∀ (s : ℕ), (s * 32 + cols e b s) / 32 = s ∧ (s * 32 + cols e b s) % 32 = cols e b s
  induction s generalizing j <;> induction j <;> rw [owner.spec]
  --> h : 0 < rows e b 0
  --> ⊢ (have s := if top e b 0 + 0 = 0 then 0 else owner e b (top e b 0 + 0 - 1) / 32; have m := if top e b 0 + 0 < top e b (s + 1) then s else s + 1; m * 32 + cols e b m) / 32 = 0 ∧ (have s := if top e b 0 + 0 = 0 then 0 else owner e b (top e b 0 + 0 - 1) / 32; have m := if top e b 0 + 0 < top e b (s + 1) then s else s + 1; m * 32 + cols e b m) % 32 = cols e b 0
  case zero.zero => simp only [t, z, zero_add, h, if_true, d, and_self]
  case succ.zero s ih =>
    --> ih : ∀ {j : ℕ}, j < rows e b s → owner e b (top e b s + j) / 32 = s ∧ owner e b (top e b s + j) % 32 = cols e b s
    --> h : 0 < rows e b (s + 1)
    --> ⊢ (have s_1 := if top e b (s + 1) + 0 = 0 then 0 else owner e b (top e b (s + 1) + 0 - 1) / 32; have m := if top e b (s + 1) + 0 < top e b (s_1 + 1) then s_1 else s_1 + 1; m * 32 + cols e b m) / 32 = s + 1 ∧ (have s_1 := if top e b (s + 1) + 0 = 0 then 0 else owner e b (top e b (s + 1) + 0 - 1) / 32; have m := if top e b (s + 1) + 0 < top e b (s_1 + 1) then s_1 else s_1 + 1; m * 32 + cols e b m) % 32 = cols e b (s + 1)
    obtain ⟨j, k⟩ := Nat.exists_eq_add_one.2 (@rows_le e b s).1
    --> k : rows e b s = j + 1
    simp only [t, k, add_zero, ← add_assoc, Nat.add_one_ne_zero, Nat.add_sub_cancel, @ih j (by omega), lt_irrefl, if_false, d, and_self]
  --> a✝ : n✝ < rows e b 0 → owner e b (top e b 0 + n✝) / 32 = 0 ∧ owner e b (top e b 0 + n✝) % 32 = cols e b 0
  --> h : n✝ + 1 < rows e b 0
  --> ⊢ (have s := if top e b 0 + (n✝ + 1) = 0 then 0 else owner e b (top e b 0 + (n✝ + 1) - 1) / 32; have m := if top e b 0 + (n✝ + 1) < top e b (s + 1) then s else s + 1; m * 32 + cols e b m) / 32 = 0 ∧ (have s := if top e b 0 + (n✝ + 1) = 0 then 0 else owner e b (top e b 0 + (n✝ + 1) - 1) / 32; have m := if top e b 0 + (n✝ + 1) < top e b (s + 1) then s else s + 1; m * 32 + cols e b m) % 32 = cols e b 0
  all_goals
    rename_i j ih
    simp only [Nat.add_eq_zero_iff, one_ne_zero, and_false, reduceIte, Nat.add_succ_sub_one, ih (by omega)]
    simp only [t _ ▸ Nat.add_lt_add_left h _, if_true, d, and_self]

/-- Sheet `i` of block `b` is cell `c` at `X t` on axis `A`. Its rows are numbered by the modes along `B`. -/
structure Listed (e : Two ℝ) (b i c A B C : ℕ) (X : ℝ → ℝ) : Prop where
  axes : Axes A B C
  known : Known (arSide c A)
  eq : cell e b i = c ∧ work.axis e b = A ∧ down e b i = B
  point : ∀ n < 43, powers e b ((if B = 0 then 0 else 43) + n) ≜ X t ^ n

theorem Listed.degs (h : Listed e b i c A B C X) : rows e b i = max (arDeg c B) 1 ∧ cols e b i = max (arDeg c C) 1 := by
  simp only [rows.spec, cols.spec, h.eq, h.axes.third, and_self]

theorem listed_eq (h : arListed b c = 1) : cell e b (arPos b c) = c := (cell.spec ..).trans (holds (arListed.spec ..) h)

abbrev dot1 (e : Two ℝ) (exit : ℕ → ℕ → ℕ) (T : ℕ → ℕ) (d i k : ℕ) : ℕ → ℕ :=
  dot 1 (𝕃 % e.a.p) (𝕃 % e.b.p) exit (kern e) k fun L m => L (T (wAt (i + 20 * d) (20 * d) (m * d)))

theorem byRow_eq : byRow e b = dot1 e (red e) (sheet e b) 1 := by kernel_exact byRow.spec e b
theorem byCol_eq : byCol e b = dot1 e (red e) (sheet e b) 20 := by kernel_exact byCol.spec e b

variable [lit : Lit e]

theorem red_exit (k : ∀ t u, K t u = U * G t u) (x y) (h : Both e (fun _ => 𝕋 * 23) K x y) : e.Red G (red e x y) := by
  simp only [red.spec, run.rp.spec, run.rq.spec]
  --> ⊢ e.Red G (wAdd (wRed e.a.p (wNewton e.a.p 6) x) (wShl32 (wRed e.b.p (wNewton e.b.p 6) y)))
  exact (Both.pack (h.1.reduce lit.a) (h.2.reduce lit.b)).congr (by simp [k])

theorem weigh_exit (w : Lazy e (2 * ·) (fun t u => U * W t u) v) (k : ∀ t u, K t u = U * G t u) (x y) (h : Both e (fun _ => 𝕋 * 23) K x y) :
    weigh e v x y ≜ W t u * G t u := by
  replace w := w.mono (B := fun _ => 1600651264)
  --> w : Both e (fun x => 1600651264) (fun t u => U * W t u) (wLo v) (wHi v)
  have := And.intro lit.a.1 lit.b.1
  --> this : e.a.p ≤ 800325632 ∧ e.b.p ≤ 800325632
  simp only [weigh.spec, run.rp.spec, run.rq.spec, Both] at w ⊢
  --> w : Below e.a 1600651264 (fun t u => U * W t u) (wLo v) ∧ Below e.b 1600651264 (fun t u => U * W t u) (wHi v)
  --> ⊢ e.Red (fun t u => W t u * G t u) (wAdd (wRed e.a.p (wNewton e.a.p 6) (wMulU (wLo v) (wRed e.a.p (wNewton e.a.p 6) x))) (wShl32 (wRed e.b.p (wNewton e.b.p 6) (wMulU (wHi v) (wRed e.b.p (wNewton e.b.p 6) y)))))
  exact (Both.pack (.reduce lit.a (w.1.mul (h.1.reduce lit.a) 1600651264 800325632))
    (.reduce lit.b (w.2.mul (h.2.reduce lit.b) 1600651264 800325632))).congr (by simp [k, mul_assoc])

theorem fold_red {Y D : ℕ → ℕ} {R : ℕ → ℝ} (l : n ≤ 20) (w : ∀ m < n, weight e b (s + m) ≜ U * F m t u)
    (d : ∀ m < n, Y m < ℍ → D m < 2097152 ∧ R m = D m - 1048576) (h : ∀ m < n, ∀ G v, e.Red G v → read e b i m v ≜ G t u + U * F m t u * R m) :
    letI x := since n e.a.p Y D (fun m => wLo (weight e b (wAt (s + 20) 20 m))) 20
    letI y := since n e.b.p Y D (fun m => wHi (weight e b (wAt (s + 20) 20 m))) 20
    (if last n Y 20 = 0 then red e x y else mend e b i (last n Y 20) x y) ≜ ∑ m ∈ range n, F m t u * R m := by
  replace w m (o : m < n) := lazy (at_eq (o.le.trans l) ▸ w m o)
  --> w : ∀ m < n, Lazy e (fun x => x - 1) (fun t u => U * F m t u) (weight e b (wAt (s + 20) 20 m))
  have p := since_red lit.a (fun m o => (w m o).1) d 20 le_rfl
  --> p : e.a.Red (fun t u => ∑ m ∈ Ico (last n Y 20) (min 20 n), U * F m t u * R m) (since n e.a.p Y D (fun m => wLo (weight e b (wAt (s + 20) 20 m))) 20) ∧ last n Y 20 ≤ min 20 n ∧ e.a.p * 67108864 ≤ since n e.a.p Y D (fun m => wLo (weight e b (wAt (s + 20) 20 m))) 20 + 1048576 * (20 * e.a.p) ∧ since n e.a.p Y D (fun m => wLo (weight e b (wAt (s + 20) 20 m))) 20 ≤ (64 + 20) * 2 ^ 50
  have q := since_red lit.b (fun m o => (w m o).2) d 20 le_rfl
  --> q : e.b.Red (fun t u => ∑ m ∈ Ico (last n Y 20) (min 20 n), U * F m t u * R m) (since n e.b.p Y D (fun m => wHi (weight e b (wAt (s + 20) 20 m))) 20) ∧ last n Y 20 ≤ min 20 n ∧ e.b.p * 67108864 ≤ since n e.b.p Y D (fun m => wHi (weight e b (wAt (s + 20) 20 m))) 20 + 1048576 * (20 * e.b.p) ∧ since n e.b.p Y D (fun m => wHi (weight e b (wAt (s + 20) 20 m))) 20 ≤ (64 + 20) * 2 ^ 50
  rw [min_eq_right l] at p q
  --> p : e.a.Red (fun t u => ∑ m ∈ Ico (last n Y 20) n, U * F m t u * R m) … ∧ last n Y 20 ≤ n ∧ …
  --> q : e.b.Red (fun t u => ∑ m ∈ Ico (last n Y 20) n, U * F m t u * R m) … ∧ last n Y 20 ≤ n ∧ …
  generalize since n e.a.p .. = x, since n e.b.p .. = y, last .. = z at p q ⊢
  --> x y z : ℕ
  --> p : e.a.Red (fun t u => ∑ m ∈ Ico z n, U * F m t u * R m) x ∧ z ≤ n ∧ e.a.p * 67108864 ≤ x + 1048576 * (20 * e.a.p) ∧ x ≤ (64 + 20) * 2 ^ 50
  --> q : e.b.Red (fun t u => ∑ m ∈ Ico z n, U * F m t u * R m) y ∧ z ≤ n ∧ e.b.p * 67108864 ≤ y + 1048576 * (20 * e.b.p) ∧ y ≤ (64 + 20) * 2 ^ 50
  --> ⊢ e.Red (fun t u => ∑ m ∈ range n, F m t u * R m) (if z = 0 then red e x y else mend e b i z x y)
  obtain ⟨⟨p, o, -, p'⟩, q, -, -, q'⟩ := And.intro p q
  --> p : e.a.Red (fun t u => ∑ m ∈ Ico z n, U * F m t u * R m) x;  o : z ≤ n;  p' : x ≤ (64 + 20) * 2 ^ 50
  --> q : e.b.Red (fun t u => ∑ m ∈ Ico z n, U * F m t u * R m) y;  q' : y ≤ (64 + 20) * 2 ^ 50
  have E := red_exit (e := e) (G := fun t u => ∑ m ∈ range n, F m t u * R m) fun t u =>
    (sum_range_add_sum_Ico (fun m => U * F m t u * R m) o).trans (by simp only [mul_sum, mul_assoc])
  --> E : ∀ (x y : ℕ), Both e (fun x => 642200000000000000 * 23) (fun t u => ∑ k ∈ range z, U * F k t u * R k + ∑ k ∈ Ico z n, U * F k t u * R k) x y → e.Red (fun t u => ∑ m ∈ range n, F m t u * R m) (red e x y)
  split_ifs with c
  --> c : z = 0  ⊢ e.Red (fun t u => ∑ m ∈ range n, F m t u * R m) (red e x y)
  · exact E _ _ (by simp only [c, sum_range_zero, zero_add] at p q ⊢; /-> p : e.a.Red (fun t u => ∑ x ∈ Ico 0 n, U * F x t u * R x) x;  q : e.b.Red (fun t u => ∑ x ∈ Ico 0 n, U * F x t u * R x) y  ⊢ Both e (fun x => 642200000000000000 * 23) (fun t u => ∑ x ∈ Ico 0 n, U * F x t u * R x) x y -/ exact ⟨⟨p, p'.trans (by norm_num)⟩, q, q'.trans (by norm_num)⟩)
  --> c : ¬z = 0  ⊢ e.Red (fun t u => ∑ m ∈ range n, F m t u * R m) (mend e b i z x y)
  have v a : Nat.rec 0 (fun m v => if m < z then read e b i m v else v) a ≜ ∑ m ∈ range (min a z), U * F m t u * R m := by
    induction a with
    --> ⊢ e.Red (fun t u => ∑ m ∈ range (min 0 z), U * F m t u * R m) (Nat.rec 0 … 0)
    | zero => simpa using .zero
    | succ a ih =>
      --> ih : e.Red (fun t u => ∑ m ∈ range (min a z), U * F m t u * R m) (Nat.rec 0 (fun m v => if m < z then read e b i m v else v) a)
      --> ⊢ e.Red (fun t u => ∑ m ∈ range (min (a + 1) z), U * F m t u * R m) (Nat.rec 0 … (a + 1))
      dsimp only
      --> ⊢ e.Red … (if a < z then read e b i a (Nat.rec 0 … a) else Nat.rec 0 (fun m v => if m < z then read e b i m v else v) a)
      split_ifs with k
      --> k : a < z  ⊢ e.Red … (read e b i a …)
      · simpa only [min_eq_left k.le, min_eq_left (a := a + 1) k, sum_range_succ] using h a (k.trans_le o) _ _ ih
      --> k : ¬a < z
      --> ⊢ e.Red (fun t u => ∑ m ∈ range (min (a + 1) z), U * F m t u * R m) (Nat.rec 0 (fun m v => if m < z then read e b i m v else v) a)
      · rwa [show min (a + 1) z = min a z by omega]
  specialize v 20
  --> v : e.Red (fun t u => ∑ m ∈ range (min 20 z), U * F m t u * R m) (Nat.rec 0 … 20)
  rewrite [min_eq_right (o.trans l)] at v
  --> v : e.Red (fun t u => ∑ m ∈ range z, U * F m t u * R m) …
  have s {r F G x y} (f : Fit r.p) (h : r.Red F x) (l : x ≤ (64 + 20) * 2 ^ 50) (k : Below r (r.p - 1) G y) :
      Below r (𝕋 * 23) (fun t u => G t u + F t u) (wAdd x y) := by
    have := And.intro f.1 k.le
    --> this : r.p ≤ 800325632 ∧ y ≤ r.p - 1
    rw [add_small (by omega), add_comm x]
    --> ⊢ Below r (642200000000000000 * 23) (fun t u => G t u + F t u) (y + x)
    exact ⟨k.red.add h, by omega⟩
  replace s {v} h := E _ _ ⟨s lit.a p p' (lazy (w := v) h).1, s lit.b q q' (lazy h).2⟩
  --> s : ∀ {v : ℕ}, e.Red (fun t u => ∑ k ∈ range z, U * F k t u * R k) v → e.Red (fun t u => ∑ m ∈ range n, F m t u * R m) (red e (wAdd x (wLo v)) (wAdd y (wHi v)))
  rewrite [mend.spec]
  kernel_exact s v

theorem Listed.sheet (h : Listed e b i c A B C X) (j k) (hj : j < rows e b i) (hk : k < cols e b i) :
    sheet e b ((top e b i + j) * 20 + k) ≜ Sheet c A B (X t) j k := by
  obtain ⟨j20, k20⟩ := And.intro (hj.trans_le rows_le.2) (hk.trans_le cols_le.2)
  --> j20 : j < 20;  k20 : k < 20
  have p := plan.spec e b i
  --> p : plan e b i = (arPlan (cell e b i) * 4 + down e b i) * 32 + if arDeg (cell e b i) (down e b i) * arDeg (cell e b i) (3 - work.axis e b - down e b i) = 0 then 0 else arDeg (cell e b i) (work.axis e b)
  simp only [h.eq, h.axes.third, mul_eq_zero] at p
  --> p : plan e b i = (arPlan c * 4 + B) * 32 + if arDeg c B = 0 ∨ arDeg c C = 0 then 0 else arDeg c A
  generalize hn : @ite ℕ _ (_) .. = n at p
  --> n : ℕ;  hn : (if arDeg c B = 0 ∨ arDeg c C = 0 then 0 else arDeg c A) = n
  --> p : plan e b i = (arPlan c * 4 + B) * 32 + n
  replace hn m : m < arDeg c A ∧ j < arDeg c B ∧ k < arDeg c C ↔ m < n := by simp only [h.degs] at hj hk; clear * - hn hj hk; /-> hj : j < max (arDeg c B) 1;  hk : k < max (arDeg c C) 1 -/ split at hn <;> omega
  have l : n ≤ 20 := not_lt.1 fun k => (deg_le ..).not_gt ((hn _).2 k).1
  have d := And.intro (@digit n 32 (by omega)) (@digit B 4 (by cases h.axes <;> decide))
  --> d : (∀ (a : ℕ), (a * 32 + n) / 32 = a ∧ (a * 32 + n) % 32 = n) ∧ ∀ (a : ℕ), (a * 4 + B) / 4 = a ∧ (a * 4 + B) % 4 = B
  have w m (o : m < n) : weight e b (i * 20 + m) ≜ U * (2 ^ ex c * Phi (arSide c A) 0 m (X t)) := by
    have m20 := o.trans_le l
    --> m20 : m < 20
    have x : bin e (meshInfo c / 32768 + 640) ≜ U * (U * 2 ^ ex c) := bin.red.congr fun _ _ _ => by
      --> x✝² : ℝ;  x✝¹ : x✝² ≠ 0;  x✝ : ℝ  ⊢ U * (U * 2 ^ ex c) = 2 ^ (↑(meshInfo c / 32768 + 640) - 1024)
      rw [show ((meshInfo c / 32768 + 640 : ℕ) - 1024 : ℤ) = 128 + ex c by clear * -; unfold ex; omega, zpow_add₀ two_ne_zero, ← mul_assoc]
      --> ⊢ U * U * 2 ^ ex c = 2 ^ 128 * 2 ^ ex c
      norm_num [U]
    simp only [weight.spec, digit m20, p, d, o, h.eq, if_true]
    --> ⊢ e.Red … (basis e b (bin e (meshInfo c / 32768 + 640)) (if B = 0 then 0 else 43) (arSlot (arSide c A) * 152 * 20 + m) (m + 1))
    rw [show basis e b = fun y i k => dot 1 (𝕃 % e.a.p) (𝕃 % e.b.p) (weigh e y) (powers e b) i fun L m => L (kern e (wAt (k + 400) 400 (m * 20))) by
      kernel_exact basis.spec e b]
    --> ⊢ e.Red … ((fun y i k => dot 1 (4294967296 % e.a.p) (4294967296 % e.b.p) (weigh e y) (powers e b) i fun L m => L (kern e (wAt (k + 400) 400 (m * 20)))) (bin e (meshInfo c / 32768 + 640)) (if B = 0 then 0 else 43) … (m + 1))
    refine (dot_red (Q := fun n t _ => U * Kern (arSide c A) 0 n m t) 1 _ _ _ m20 (fun n k => h.point n (by clear * - k m20; omega)) (fun n k => ?_)
      (weigh_exit (lazy x).mono fun t u => ?_)).congr fun _ _ _ => (mul_assoc ..).symm
    --> hk : k✝ < cols e b i;  k20 : k✝ < 20;  p : plan e b i = (arPlan c * 4 + B) * 32 + n✝
    --> hn : ∀ (m : ℕ), m < arDeg c A ∧ j < arDeg c B ∧ k✝ < arDeg c C ↔ m < n✝;  l : n✝ ≤ 20
    --> d : (∀ (a : ℕ), (a * 32 + n✝) / 32 = a ∧ (a * 32 + n✝) % 32 = n✝) ∧ …;  o : m < n✝;  k : n < m.succ
    --> ⊢ Both e (fun x => 802422784 * 1) (fun t x => U * Kern (arSide c A) 0 n m t) (wLo (kern e (wAt (arSlot (arSide c A) * 152 * 20 + m + 400) 400 (n * 20)))) (wHi (kern e (wAt (arSlot (arSide c A) * 152 * 20 + m + 400) 400 (n * 20))))
    · rw [at_eq (by clear * - k m20; omega), add_right_comm, ← add_mul]
      --> ⊢ Both e (fun x => 802422784 * 1) … (wLo (kern e ((arSlot (arSide c A) * 152 + n) * 20 + m))) (wHi (kern e ((arSlot (arSide c A) * 152 + n) * 20 + m)))
      exact (lazy (kern_mono h.known n (k.trans_le m20) m m20)).mono
    --> t u : ℝ
    --> ⊢ ∑ m_1 ∈ range m.succ, X t ^ m_1 * (U * Kern (arSide c A) 0 m_1 m t) = U * Phi (arSide c A) 0 m (X t)
    simp only [mul_comm (X t ^ _), mul_assoc, ← mul_sum, Kern]
    --> ⊢ U * ∑ i ∈ range m.succ, Tay (arSide c A) (min 0 1) m i (Ends 0 t) * X t ^ i = U * Phi (arSide c A) 0 m (X t)
    rw [Tay_sum _ (by simp), Nat.zero_min, ← Point, Point_zero]
  have r m (o : m < n) G v (g : e.Red G v) : read e b ((top e b i + j) * 20 + k) m v ≜ G t u + U * (2 ^ ex c * Phi (arSide c A) 0 m (X t)) * Read c A B j k m := by
    reduce_by [digit k20, owner_eq hj, Nat.add_sub_cancel_left, h.eq, run.offset]
    --> t : ℝ;  t0 : t ≠ 0;  u : ℝ
    --> ⊢ … = G t u + U * (2 ^ ex c * Phi (arSide c A) 0 m (X t)) * (↑(arRead c (if A = 0 then m else if B = 0 then j else k) (if A = 1 then m else if B = 1 then j else k) (if A = 2 then m else if B = 2 then j else k) % 9223372036854775808) + -↑4611686018427387904)
    simp only [Read, sel, sub_eq_add_neg, Nat.cast_ofNat]
  have : e.Red (fun t _ => Sheet c A B (X t) j k) _ := (fold_red l w (fun m o y => word_eq h.axes o l rfl rfl y rfl) r).congr fun _ _ _ => by
    --> x✝² : ℝ;  x✝¹ : x✝² ≠ 0;  x✝ : ℝ
    --> ⊢ Sheet c A B (X x✝²) j k = ∑ m ∈ range n, 2 ^ ex c * Phi (arSide c A) 0 m (X x✝²) * Read c A B j k m
    simp only [Sheet, arCoef.spec, h.axes.all, hn]
    --> ⊢ (∑ x ∈ range 20, 2 ^ ex c * Phi (arSide c A) 0 x (X x✝²) * if x < n then ↑(arRead c (sel A B 0 x j k) (sel A B 1 x j k) (sel A B 2 x j k) % 9223372036854775808) - 4611686018427387904 else 0) = …
    rw [← sum_pad l fun m o => by rw [if_neg o.not_gt, mul_zero]]
    --> ⊢ (∑ i ∈ range n, 2 ^ ex c * Phi (arSide c A) 0 i (X x✝²) * if i < n then ↑(arRead c (sel A B 0 i j k) (sel A B 1 i j k) (sel A B 2 i j k) % 9223372036854775808) - 4611686018427387904 else 0) = …
    exact sum_congr rfl fun m o => by rw [if_pos (mem_range.1 o), Read]
  simp only [sheet.spec, digit k20, owner_eq hj, hk, if_true, wShl0]
  --> ⊢ e.Red (fun t u => Sheet c A B (X t) j k) (fold e b ((top e b i + j) * 20 + k) i)
  rw [show fold e b = fun i s => letI x := plan e b s / 32 / 4; letI n := plan e b s % 32; letI B := plan e b s / 32 % 4; letI A := work.axis e b
    letI O h := off x h B (3 - A - B) (i / 20 - top e b s) (i % 20); letI Y := word x (wAdd (x / 2048 % 268435456 * 32) (O 0)) A n
    letI S p (L : ℕ → ℕ) := since n p Y (fun m => arDigit (Y m) (wAdd (O 65536) (arOff x 65536 A (m % 3)))) (fun m => L (weight e b (wAt (s * 20 + 20) 20 m))) 20
    if last n Y 20 = 0 then red e (S e.a.p wLo) (S e.b.p wHi) else mend e b i (last n Y 20) (S e.a.p wLo) (S e.b.p wHi) by
      have f := fold.spec e b
      obtain ⟨P, hP⟩ : ∃ P, plan e b = P := ⟨_, rfl⟩
      rewrite [hP] at f ⊢
      kernel_exact f]
  simp only [p, d, h.eq, h.axes.third, digit k20, Nat.add_sub_cancel_left]
  kernel_exact this

theorem row_red {exit : ℕ → ℕ → ℕ} {T : ℕ → ℕ} (Q : ℕ → ℝ → ℝ → ℝ) (l : n ≤ 20) (f : Row r (F k t u)) (g : ∀ m, s + m < n → e.Red (Q (s + m)) (T (i + m * d)))
    (y : ∀ t u, ∀ m < s, F m t u = 0) (z : ∀ t u m, n ≤ m → Q m t u = 0)
    (h : ∀ {K : ℝ → ℝ → ℝ}, (∀ t u, K t u = U * ∑ m ∈ range 20, F m t u * Q m t u) → ∀ x y, Both e (fun _ => 𝕋 * 23) K x y → e.Red G (exit x y)) :
    e.Red G (dot1 e exit T d i (r * 20 + s) (n - s)) := by
  refine dot_red 1 _ _ _ (by omega) (fun m _ => add_assoc _ s m ▸ f (s + m) (by omega))
    (fun m _ => (lazy (at_eq (Nat.mul_le_mul_right d (show m ≤ 20 by omega)) ▸ g m (by omega))).mono) (h fun t u => ?_)
  --> t u : ℝ
  --> ⊢ ∑ m ∈ range (n - s), U * F (s + m) t u * Q (s + m) t u = U * ∑ m ∈ range 20, F m t u * Q m t u
  simp only [mul_assoc, ← mul_sum]
  --> ⊢ U * ∑ i ∈ range (n - s), F (s + i) t u * Q (s + i) t u = U * ∑ m ∈ range 20, F m t u * Q m t u
  rw [← sum_Ico_eq_sum_range fun m => F m t u * Q m t u, range_eq_Ico, sum_subset (Ico_subset_Ico zero_le l)]
  --> ⊢ ∀ x ∈ Ico 0 20, x ∉ Ico s n → F x t u * Q x t u = 0
  simp +contextual [not_and_or, -not_and, or_imp, y, z]

theorem Listed.byCol (h : Listed e b i c A B C X) (hk : k < cols e b i) (l : arDeg c B ≤ n ∧ n ≤ rows e b i) (f : Row r (F k t u))
    (z : ∀ t u, ∀ m < s, F m t u = 0) :
    byCol e b ((top e b i + s) * 20 + k) (r * 20 + s) (n - s) ≜ ∑ m ∈ range 20, F m t u * Sheet c A B (X t) m k :=
  byCol_eq ▸ row_red (fun m t _ => Sheet c A B (X t) m k) (l.2.trans rows_le.2) f
    (fun m o => by rw [add_right_comm, ← add_mul, add_assoc]; exact h.sheet _ _ (o.trans_le l.2) hk) z (fun _ _ _ _ => h.axes.zero (by omega) _) red_exit

theorem across_red (hb : b < 4) (l : arListed b c = 1) (ok : Known (arSide c 0)) (hd : d < 2) (hj : j < max (arDeg c (d + 1)) 1) (f : Row r (F k t u)) :
    (if d = 0 then byRow e b ((top e b (arPos b c) + j) * 20) (r * 20) (arDeg c (2 - d))
      else byCol e b (top e b (arPos b c) * 20 + j) (r * 20) (arDeg c (2 - d))) ≜ ∑ k ∈ range 20, F k t u * Sheet c 0 (d + 1) t j k := by
  have a : work.axis e b = 0 := (work.axis.spec ..).trans (if_pos hb)
  have h : Listed e b _ c 0 1 2 id := ⟨.a, ok, ⟨listed_eq l, a, (down.spec ..).trans (if_pos a)⟩, fun n l => by reduce_by [a]; /-> n : ℕ;  l : n < 43;  t : ℝ;  t0 : t ≠ 0;  u : ℝ  ⊢ id t ^ n = t ^ (((if 1 = 0 then 0 else 43) + n) % 43) -/ simp [Nat.mod_eq_of_lt l]⟩
  --> h : Listed e b (arPos b c) c 0 1 2 id
  have o := h.degs
  --> o : rows e b (arPos b c) = max (arDeg c 1) 1 ∧ cols e b (arPos b c) = max (arDeg c 2) 1
  interval_cases d <;> simp only [reduceIte, one_ne_zero, Nat.reduceAdd, Nat.reduceSub, ← o.1, ← o.2, byRow_eq] at hj ⊢
  --> hd : 0 < 2;  hj : j < rows e b (arPos b c)
  --> ⊢ e.Red (fun t u => ∑ x ∈ range 20, F x t u * Sheet c 0 1 t j x) (dot1 e (red e) (sheet e b) 1 ((top e b (arPos b c) + j) * 20) (r * 20) (arDeg c 2))
  · simpa only [add_zero, Nat.sub_zero] using row_red (s := 0) (d := 1) (T := sheet e b) (i := (top e b (arPos b c) + j) * 20) (fun m t _ => Sheet c 0 1 t j m) (deg_le c 2) f
      (fun m _ => by rw [mul_one m, zero_add]; exact h.sheet j m hj (by omega)) (by simp) (fun _ _ _ l => h.axes.zero (fun k => l.not_gt k.2) _) red_exit
  --> hd : 1 < 2;  hj : j < cols e b (arPos b c)
  --> ⊢ e.Red (fun t u => ∑ x ∈ range 20, F x t u * Sheet c 0 2 t j x) (byCol e b (top e b (arPos b c) * 20 + j) (r * 20) (arDeg c 1))
  · simpa only [add_zero, Nat.sub_zero, h.axes.symm, id] using h.byCol (s := 0) hj ⟨le_rfl, by omega⟩ f (by simp)

end Ar.Prog
end
end

section -- G1.Arith.Lines
/-! The program computes the term of each M piece. -/

noncomputable section
namespace Ar.Prog
open Finset G1 Fp Numerics Wrap
set_option maxHeartbeats 400000
variable {e : Two ℝ} {X Y : ℝ → ℝ} {G : ℝ → ℝ → ℝ} {b c d g i j k m r s v x kind form A B first node nodes n0 n : ℕ}

set_option hygiene false in
local macro "⟪" f:ident "⟫" : term => `($f e b first n0 n node nodes)
local notation "mp" => MPiece.decode geoNode A B

def Weight (c : ℕ) (t : ℝ) (j : ℕ) : ℝ := if arMesh c % 4 < 2 then Margin c (arMesh c % 4) t j else 0

/-- `T` has the coefficients of `Y t u`, whose degree is below `n`. -/
def Coeffs (e : Two ℝ) (T : ℕ → ℕ) (s n : ℕ) (Y : ℝ → ℝ → ℝ → ℝ) : Prop := n ≤ 21 ∧
  ∃ F : ℕ → ℝ → ℝ → ℝ, (∀ j < 21, e.Red (F j) (T (wAt (s + 21) 21 j))) ∧ ∀ m, n ≤ m → ∀ t u y, ∑ j ∈ range m, F j t u * y ^ j = Y t u y

def Along (kind : ℕ) (X Y : ℝ → ℝ) (t y : ℝ) : ℝ := if kind < 5 then Narrow kind t * if kind = 0 then X y else Y (Point kind t y) else 0

theorem kinds (t y : ℝ) : arKind A 0 = 0 ∧ arKind A 3 = 0 ∧ arKind A 4 = 5 ∧ arKind A 1 ≠ 0 ∧ arKind A 2 ≠ 0 ∧
    Narrow (arKind A 1) t = (2 * (mp).half (sgn (A / 2 % 2) * t))⁻¹ ∧ Narrow (arKind A 2) t = -Narrow (arKind A 1) t ∧
    Point (arKind A 1) t y = (mp).centre (sgn (A / 2 % 2) * t) - (mp).half (sgn (A / 2 % 2) * t) - y ∧
    Point (arKind A 2) t y = (mp).centre (sgn (A / 2 % 2) * t) + (mp).half (sgn (A / 2 % 2) * t) - y := by
  simp only [arKind, MPiece.centre, MPiece.half, MPiece.decode, Narrow, show (4 : ℝ) = 2 * 2 by norm_num]
  obtain a | a := A.mod_two_eq_zero_or_one <;> obtain b | b := (A / 2).mod_two_eq_zero_or_one <;>
  simp [a, b, Point, Ends, sub_eq_add_neg, div_eq_mul_inv, ← two_mul, ← mul_assoc, mul_comm t⁻¹]

theorem kind_lt (h : r < 4) : arKind A r < 5 := by unfold arKind; /-> ⊢ (if r % 3 = 0 then 0 else if r = 4 then 5 else if A % 2 = 0 then r else if A / 2 % 2 = 0 then r + 2 else 5 - r) < 5 -/ split_ifs <;> omega

theorem roles : arCell B 0 = (mp).cell ∧ arCell B 1 = (mp).stack 0 ∧ arCell B 2 = (mp).stack (mp).len ∧ arCell B 3 = (mp).stack 0 := by
  simp [arCell.spec, MPiece.decode]

theorem edge_eq (h : s < 8) (t : ℝ) :
    (mp).edge cells s (sgn (A / 2 % 2) * t) = Point (arKind A (s / 2)) t (cells.wall (arCell B (s / 2)) (mp).axis (s % 2)) := by
  obtain h | h | h | h : s / 2 = 0 ∨ s / 2 = 1 ∨ s / 2 = 2 ∨ s / 2 = 3 := by omega
  all_goals simp only [MPiece.edge, h, @kinds A B t (cells.wall _ _ _), @kinds A B 0 0, @roles A, Point_zero, reduceIte, Nat.reduceEqDiff]

theorem sgn_sgn (t : ℝ) : sgn (mp).neg * (sgn (A / 2 % 2) * t) = t := by rw [MPiece.decode]; /-> ⊢ sgn { form := B % 16, axis := A % 2 + 1, neg := A / 2 % 2, v0 := A / 256 % 131072, v1 := A / 33554432 % 131072, x := A / 4398046511104 % 524288, y0 := A / 4 % 8, y1 := A / 32 % 8, cell := B / 16 % 4194304, len := B / 67108864 % 2048, stack := fun i => geoNode (B / 137438953472 + i) }.neg * (sgn (A / 2 % 2) * t) = t -/ cases A / 2 % 2 <;> simp

theorem stack_eq (h : Given) (ins : (mp).Inside cells) (f : B % 16 < 9) (hs : s ≤ B / 137438953472) (l : i ≤ (mp).len) (t u : ℝ) :
    ∑ j ∈ range 20, Weight (geoNode (s + (B / 137438953472 - s + i))) t j * Spot (A / 4398046511104 % 524288) u ^ j =
    (mp).prim cells ((mp).stack i) (sgn (A / 2 % 2) * t) (Spot (mp).x u) (cells.wall ((mp).stack i) (mp).axis 1) := by
  have m : arMesh ((mp).stack i) % 4 = A % 2 := (cell_facts h.facts (forms_lt _ ins.form).1 (ins.stack i l).id).1 ▸
    (by decide : ∀ f < 9, ∀ d < 2, d + 1 = (if 9 ≤ f then 1 else f % 3 + 1) → srcOf f % 4 = d) _ f _ (A.mod_lt two_pos) ins.kind
  rw [← add_assoc, Nat.add_sub_of_le hs, show geoNode _ = (mp).stack i from rfl]
  --> ⊢ ∑ j ∈ range 20, Weight (mp.stack i) t j * … = …
  simp only [Weight, m, A.mod_lt two_pos, if_true, MPiece.prim, MPiece.plain, sgn_sgn]
  --> ⊢ ∑ x ∈ range 20, Margin (mp.stack i) (A % 2) t x * Spot (A / 4398046511104 % 524288) u ^ x = ∫ (y : ℝ) in cells.wall (mp.stack i) mp.axis 0..cells.wall (mp.stack i) mp.axis 1, cells.poly (mp.stack i) (G1.place mp.axis t y (Spot mp.x u))
  exact Margin_sum (A.mod_lt two_pos) ..

theorem plain_eq (t u y : ℝ) {Y} : Along (arKind A 0) (fun y => poly (arCell B 0) (G1.place (A % 2 + 1) t y (Spot (A / 4398046511104 % 524288) u))) Y t y =
    (mp).plain cells (mp).cell (sgn (A / 2 % 2) * t) (Spot (mp).x u) y := by
  rw [(@kinds A B 0 0).1, (@roles A B).1, MPiece.plain, sgn_sgn]
  --> ⊢ Along 0 (fun y => poly mp.cell …) Y t y = cells.poly mp.cell (G1.place mp.axis t y (Spot mp.x u))
  exact one_mul _

theorem source_eq (h : Given) (ins : (mp).Inside cells) (hs : B % 16 < 9 → s ≤ B / 137438953472) (t u y : ℝ) :
    letI x := Spot (A / 4398046511104 % 524288) u
    letI L r := Along (arKind A r) (fun y => poly (arCell B r) (G1.place (A % 2 + 1) t y x)) (Prim (arCell B r) (A % 2) t x) t y
    L (if B % 16 < 9 then 1 else 1 + 2) + L (if B % 16 < 9 then 2 else 2 + 2) + (if B % 16 < 9 then Narrow (arKind A 1) t *
      -∑ i ∈ range (B / 67108864 % 2048), ∑ j ∈ range 20, Weight (geoNode (s + (B / 137438953472 - s + i))) t j * x ^ j else 0) =
    letI S := (mp).source cells (sgn (A / 2 % 2) * t) (Spot (mp).x u) y; if B % 16 < 9 then -S else S := by
  simp only [MPiece.source, show (mp).form = B % 16 from rfl, ← not_lt, ite_not]
  split_ifs with f <;> simp [Along, kind_lt, @kinds A B t y, @roles A]
  --> f : B % 16 < 9  ⊢ (long)
  · rw [show B / 67108864 % 2048 = (mp).len from rfl, sum_congr rfl fun i l => stack_eq h ins f (hs f) (mem_range.1 l).le t u]
    have this c y : Prim c (A % 2) t (Spot (A / 4398046511104 % 524288) u) y = (mp).prim cells c (sgn (A / 2 % 2) * t) (Spot (mp).x u) y := by
      simp only [MPiece.prim, MPiece.plain, sgn_sgn]
      --> ⊢ … = ∫ (y : ℝ) in cells.wall c mp.axis 0..y, cells.poly c (G1.place mp.axis t y (Spot mp.x u))
      rfl
    rw [this, this]
    ring
  --> f : ¬B % 16 < 9
  --> ⊢ Narrow 0 t * poly (mp.stack 0) … = mp.plain cells (mp.stack 0) (sgn (A / 2 % 2) * t) (Spot mp.x u) y
  · rw [MPiece.plain, sgn_sgn]
    --> ⊢ … = cells.poly (mp.stack 0) (G1.place mp.axis t y (Spot mp.x u))
    exact one_mul _

theorem continuous_line (p : MPiece) (z x : ℝ) : Continuous (p.source cells z x) ∧ Continuous (p.plain cells p.cell z x) := by
  unfold MPiece.source MPiece.prim MPiece.plain G1.place
  rw [poly_eq]
  constructor <;> split_ifs <;> fun_prop

theorem polar {a b : ℝ} (l : form < 12) (h : Continuous X ∧ Continuous Y) :
    let I n := 2⁻¹ * ∫ y in a..b, (sgn n * Y y + if form < 9 then -X y else X y) ^ 2
    (if form < 6 then 2⁻¹ else 2) * ∫ y in a..b, combine form 1 (X y) (Y y) =
      if form < 6 then I (form / 6 - form / 9) else I (form / 6 - form / 9) - I (form / 9) := by
  obtain ⟨_, _⟩ := h
  --> left✝ : Continuous X;  right✝ : Continuous Y
  obtain f | f | f := (by decide : ∀ f < 12, f < 6 ∧ f < 9 ∧ f / 6 = 0 ∨ ¬f < 6 ∧ f < 9 ∧ f / 6 = 1 ∧ f / 9 = 0 ∨ ¬f < 6 ∧ ¬f < 9 ∧ f / 6 = 1 ∧ f / 9 = 1) _ l
  --> f : form < 6 ∧ form < 9 ∧ form / 6 = 0
  all_goals
    simp (disch := exact Continuous.intervalIntegrable (by fun_prop) ..) only [f, reduceIte, combine, ← intervalIntegral.integral_const_mul,
      ← intervalIntegral.integral_sub, Nat.zero_sub, Nat.sub_zero, Nat.sub_self, sgn, one_ne_zero]
    exact intervalIntegral.integral_congr fun _ _ => by ring

variable [lit : Lit e]

theorem node_red (hb : b < 4) (h : arNodeOk b (geoNode (node + i)) = 1) (hj : j < 20) :
    (if ⟪place⟫ (i + 1) = 0 then 0 else margin e b first ((⟪place⟫ (i + 1) - 1) * 20 + j)) ≜ Weight (geoNode (node + i)) t j := by
  simp only [place.spec, Nat.add_succ_sub_one, Nat.add_one_ne_zero, false_or]
  --> ⊢ e.Red … (if (if arDeg (geoNode (node + i)) 0 = 0 then 0 else arPos b (geoNode (node + i)) + 1) = 0 then 0 else margin e b first (((if arDeg (geoNode (node + i)) 0 = 0 then 0 else arPos b (geoNode (node + i)) + 1) - 1) * 20 + j))
  generalize geoNode _ = c at h ⊢
  --> c : ℕ;  h : arNodeOk b c = 1
  --> ⊢ e.Red (fun t u => Weight c t j) (if (if arDeg c 0 = 0 then 0 else arPos b c + 1) = 0 then 0 else margin e b first (((if arDeg c 0 = 0 then 0 else arPos b c + 1) - 1) * 20 + j))
  by_cases z : arDeg c 0 = 0 <;> simp only [z, reduceIte, Nat.add_sub_cancel, Nat.add_one_ne_zero]
  --> z : arDeg c 0 = 0  ⊢ e.Red (fun t u => Weight c t j) 0
  · exact Two.Red.zero.congr (by simp [Weight, Margin, Conv, Sheet, coef_zero, z])
  --> z : ¬arDeg c 0 = 0  ⊢ e.Red (fun t u => Weight c t j) (margin e b first (arPos b c * 20 + j))
  obtain ⟨l, o, k⟩ := (holds (arNodeOk.spec ..) h).resolve_left z
  --> l : arListed b c = 1;  o : arKnown (arSide c 0) = 1;  k : arKnown (arSide c (2 - arMesh c % 4)) = 1
  have (hd : arMesh c % 4 < 2) := across_red (e := e) (j := 0) hb l (holds (arKnown.spec _) o) hd (by simp) (kern_mono (holds (arKnown.spec _) k) j hj)
  --> this : arMesh c % 4 < 2 → e.Red (fun t u => ∑ k ∈ range 20, Kern (arSide c (2 - arMesh c % 4)) 0 j k t * Sheet c 0 (arMesh c % 4 + 1) t 0 k) (if arMesh c % 4 = 0 then byRow e b ((top e b (arPos b c) + 0) * 20) ((arSlot (arSide c (2 - arMesh c % 4)) * 152 + j) * 20) (arDeg c (2 - arMesh c % 4)) else byCol e b (top e b (arPos b c) * 20 + 0) ((arSlot (arSide c (2 - arMesh c % 4)) * 152 + j) * 20) (arDeg c (2 - arMesh c % 4)))
  reduce_by [side, digit hj, listed_eq l]
  --> t : ℝ;  t0 : t ≠ 0;  u : ℝ
  --> ⊢ Weight c t j = if arMesh c % 4 < 2 ∧ j < arDeg c (2 - arMesh c % 4) then 2 ^ (↑(arSide c (arMesh c % 4 + 1) / 4096 + 995) - 1024) * ∑ k ∈ range 20, Kern (arSide c (2 - arMesh c % 4)) 0 j k t * Sheet c 0 (arMesh c % 4 + 1) t 0 k else 0
  simp only [ite_and]
  --> ⊢ Weight c t j = if arMesh c % 4 < 2 then if j < arDeg c (2 - arMesh c % 4) then … else 0 else 0
  refine ite_congr rfl (fun d => (ite_eq_iff'.2 ⟨fun _ => congrArg (2 ^ · * _) (by unfold ivE; omega), fun l => ?_⟩).symm) fun _ => rfl
  --> d : arMesh c % 4 < 2;  l : ¬j < arDeg c (2 - arMesh c % 4)
  --> ⊢ 0 = 2 ^ (ivE (arSide c (arMesh c % 4 + 1)) + 3) * Conv (arSide c (2 - arMesh c % 4)) 0 t (Sheet c 0 (arMesh c % 4 + 1) t 0) j
  exact (mul_eq_zero_of_right _ (Conv_zero (d := j) (kind := 0) (fun _ _ => (axes d).1.zero (by omega) t) le_rfl ..)).symm

theorem between_red (hb : b < 4) (h : ∀ i < nodes, arNodeOk b (geoNode (node + i)) = 1) (k : Known x) (hg : g < 2) (kind i n') (l : i + n' ≤ nodes) :
    ⟪between⟫ (narrow e kind) (i * 20) ((i + n') * 20) ((arSlot x * 152 + (106 + g)) * 20) 20 ≜
      Narrow kind t * -∑ m ∈ range n', ∑ j ∈ range 20, Weight (geoNode (node + (i + m))) t j * Spot x (Half g u) ^ j := by
  have s i (l : i ≤ nodes) j (hj : j < 20) : ⟪stack⟫ (wAt (i * 20 + 20) 20 j) ≜ ∑ m ∈ range i, Weight (geoNode (node + m)) t j := by
    have p {F G v w} (f : e.Red F v) (g : e.Red G w) := have h := ((lazy f).plus g).2.mono (B := (3 * · - 1))
      Both.pack (h.1.trim lit.a le_rfl) (h.2.trim lit.b le_rfl)
    --> p : ∀ {F G : ℝ → ℝ → ℝ} {v w : ℕ}, e.Red F v → e.Red G w → e.Red (fun t u => F t u + G t u) (wAdd (wTrim e.a.p (wLo (v + w))) (wShl32 (wTrim e.b.p (wHi (v + w)))))
    rw [at_eq hj.le]
    --> ⊢ e.Red … (stack e b first n0 n node nodes (i * 20 + j))
    induction i with (rw [stack.spec]; simp only [push.spec, digit hj])
    --> l : 0 ≤ nodes  ⊢ (long)
    | zero => simpa [place.spec, hj] using p .zero .zero
    | succ i ih =>
      --> ih : i ≤ nodes → e.Red (fun t u => ∑ m ∈ range i, Weight (geoNode (node + m)) t j) (stack e b first n0 n node nodes (i * 20 + j))
      --> l : i + 1 ≤ nodes  ⊢ (long)
      rw [if_neg (c := _ < 20) (by omega), show (i + 1) * 20 + j - 20 = i * 20 + j by omega]
      exact (p (ih (by omega)) (node_red hb (h i l) hj)).congr fun _ _ _ => sum_range_succ ..
  rw [show ⟪between⟫ = fun y i j k => dot 2 (𝕃 % e.a.p) (𝕃 % e.b.p) (weigh e y) (kern e) k fun L m =>
    L (wAdd (⟪stack⟫ (wAt (i + 20) 20 m)) (wSub (run.both e) (⟪stack⟫ (wAt (j + 20) 20 m)))) by kernel_exact ⟪between.spec⟫]
  --> ⊢ e.Red … ((fun y i j k => dot 2 (4294967296 % e.a.p) (4294967296 % e.b.p) (weigh e y) (kern e) k fun L m => L (wAdd (stack e b first n0 n node nodes (wAt (i + 20) 20 m)) (wSub (run.both e) (stack e b first n0 n node nodes (wAt (j + 20) 20 m))))) (narrow e kind) (i * 20) ((i + n') * 20) ((arSlot x * 152 + (106 + g)) * 20) 20)
  refine dot_red 2 _ _ _ le_rfl (kern_pow k hg) (fun j o => (lazy_sub (s i (by omega) j o) (s _ l j o) (run.both.spec e)).mono)
    (weigh_exit (lazy narrow.red).mono fun t u => ?_)
  --> t u : ℝ
  --> ⊢ ∑ m ∈ range 20, U * Spot x (Half g u) ^ m * (-∑ m_1 ∈ range (i + n'), Weight (geoNode (node + m_1)) t m + ∑ m_1 ∈ range i, Weight (geoNode (node + m_1)) t m) = U * …
  rw [sum_comm]
  --> ⊢ … = U * -∑ y ∈ range 20, ∑ x_1 ∈ range n', Weight (geoNode (node + (i + x_1))) t y * Spot x (Half g u) ^ y
  simp only [sum_range_add _ i, ← sum_mul, ← sum_neg_distrib (s := range 20), mul_sum (range 20)]
  --> ⊢ ∑ x_1 ∈ range 20, U * Spot x (Half g u) ^ x_1 * (-(∑ m ∈ range i, Weight (geoNode (node + m)) t x_1 + ∑ x ∈ range n', Weight (geoNode (node + (i + x))) t x_1) + ∑ m ∈ range i, Weight (geoNode (node + m)) t x_1) = ∑ i_1 ∈ range 20, U * -((∑ i_2 ∈ range n', Weight (geoNode (node + (i + i_2))) t i_1) * Spot x (Half g u) ^ i_1)
  exact sum_congr rfl fun _ _ => by ring

theorem line_red (hb : b < 4) (h : arKeyOk b k = 1) (hk : k = 524288 * ((c * 8 + kind) * 2 + d) + x) (l : kind < 8 ∧ d < 2 ∧ x < 524288)
    (ok : Ok c) (kx : Known x) (hg : g < 2) (hs : ⟪lineKey⟫ s = k) : (kind < 5 → ⟪lineY⟫ s % 32 = 0 → kind = 0) ∧
    Coeffs e ⟪line⟫ ((s * 2 + g) * 21) (⟪lineY⟫ s % 32) fun t u =>
      Along kind (fun y => poly c (G1.place (d + 1) t y (Spot x (Half g u)))) (Prim c d t (Spot x (Half g u))) t := by
  replace hk : k / 8388608 = c ∧ k / 1048576 % 8 = kind ∧ k / 524288 % 2 = d ∧ k % 524288 = x := by omega
  replace h := holds (arKeyOk.spec ..) h
  --> h : arListed b (k / 8388608) = 1 ∧ arSide (k / 8388608) (2 - k / 524288 % 2) / 4096 - k % 524288 / 4096 < 21 ∧ arUp (22 * arSlot (k % 524288) + (arSide (k / 8388608) (2 - k / 524288 % 2) / 4096 - k % 524288 / 4096)) = arSide (k / 8388608) (2 - k / 524288 % 2)
  have y := ⟪lineY.spec⟫ s
  --> y : lineY e b first n0 n node nodes s = have k := lineKey e b first n0 n node nodes s; have d := k / 524288 % 2 + 1; have kind := k / 1048576 % 8; if kind < 5 then ((arSlot (arSide (k / 8388608) d) * 152 + kind * 21) * 2 + min kind 1) * 32 + (arDeg (k / 8388608) d + min kind 1) else 0
  simp only [hs, hk] at h y
  --> h : arListed b c = 1 ∧ arSide c (2 - d) / 4096 - x / 4096 < 21 ∧ arUp (22 * arSlot x + (arSide c (2 - d) / 4096 - x / 4096)) = arSide c (2 - d)
  --> y : lineY e b first n0 n node nodes s = if kind < 5 then ((arSlot (arSide c (d + 1)) * 152 + kind * 21) * 2 + min kind 1) * 32 + (arDeg c (d + 1) + min kind 1) else 0
  split_ifs at y with o
  swap
  --> o : ¬kind < 5;  y : lineY e b first n0 n node nodes s = 0
  · exact ⟨by simp [o], by simp [y], fun _ _ _ => 0, fun j l => by simpa [at_eq l.le, line.spec, digit l, digit hg, y] using .zero, by simp [Along, o]⟩
  --> o : kind < 5;  y : lineY e b first n0 n node nodes s = …
  have D a := digit (n := 32) ((deg_le c a).trans_lt (by decide))
  --> D : ∀ (a a_1 : ℕ), (a_1 * 32 + arDeg c a) / 32 = a_1 ∧ (a_1 * 32 + arDeg c a) % 32 = arDeg c a
  have n21 := Nat.add_le_add (deg_le c (d + 1)) (min_le_right kind 1)
  --> n21 : arDeg c (d + 1) + min kind 1 ≤ 20 + 1
  have E := And.intro (digit (n := 32) (n21.trans_lt (by decide))) (@digit (min kind 1) 2 (by simp))
  --> E : (∀ (a : ℕ), (a * 32 + (arDeg c (d + 1) + min kind 1)) / 32 = a ∧ (a * 32 + (arDeg c (d + 1) + min kind 1)) % 32 = arDeg c (d + 1) + min kind 1) ∧ ∀ (a : ℕ), (a * 2 + min kind 1) / 2 = a ∧ (a * 2 + min kind 1) % 2 = min kind 1
  have z t x j l : Line c d kind t x j = 0 := Conv_zero (Mode_zero ‹_ ∧ d < 2 ∧ _›.2.1 c t x) l ..
  simp only [y, E]
  --> ⊢ (kind < 5 → arDeg c (d + 1) + min kind 1 = 0 → kind = 0) ∧ Coeffs e (line e b first n0 n node nodes) ((s * 2 + g) * 21) (arDeg c (d + 1) + min kind 1) …
  refine ⟨by simp, n21, fun j t u => Narrow kind t * Line c d kind t (Spot x (Half g u)) j, fun j hj => ?_, fun m p t u y => ?_⟩
  swap
  --> m : ℕ;  p : arDeg c (d + 1) + min kind 1 ≤ m;  t u y : ℝ
  --> ⊢ ∑ j ∈ range m, (fun j t u => Narrow kind t * Line c d kind t (Spot x (Half g u)) j) j t u * y ^ j = (fun t u => …) t u y
  · simp only [mul_assoc, ← mul_sum]
    --> ⊢ Narrow kind t * ∑ i ∈ range m, Line c d kind t (Spot x (Half g u)) i * y ^ i = Along kind … (Prim c d t (Spot x (Half g u))) t y
    rw [← sum_pad p, sum_pad n21, Line_sum l.2.1, Along, if_pos o] <;> simp +contextual [z]
  --> j : ℕ;  hj : j < 21
  --> ⊢ e.Red ((fun j t u => Narrow kind t * Line c d kind t (Spot x (Half g u)) j) j) (line e b first n0 n node nodes (wAt ((s * 2 + g) * 21 + 21) 21 j))
  simp only [at_eq hj.le, line.spec, digit hj, digit hg, y, E, Nat.add_sub_cancel]
  --> ⊢ e.Red (fun t u => …) (if j < arDeg c (d + 1) + min kind 1 then along e b first n0 n node nodes ((s * 2 + g) * 20 + (j - min kind 1)) ((arSlot (arSide c (d + 1)) * 152 + kind * 21 + j) * 20 + (j - min kind 1)) (arDeg c (d + 1) - (j - min kind 1)) else 0)
  split_ifs with p
  swap
  --> p : ¬j < arDeg c (d + 1) + min kind 1
  --> ⊢ e.Red (fun t u => Narrow kind t * Line c d kind t (Spot x (Half g u)) j) 0
  · exact Two.Red.zero.congr (by simp [z _ _ _ (not_lt.1 p)])
  --> p : j < arDeg c (d + 1) + min kind 1  ⊢ e.Red … (along e b first n0 n node nodes … … …)
  rw [show ⟪along⟫ = dot1 e (red e) ⟪mode⟫ 1 by kernel_exact ⟪along.spec⟫]
  --> ⊢ e.Red … (dot1 e (red e) (mode e b first n0 n node nodes) 1 … … …)
  refine row_red (fun j t u => Mode c d t (Spot x (Half g u)) j) (deg_le ..) (kern_conv (ok.known _) o hj) (fun m p => ?_)
    (fun _ _ _ l => mul_eq_zero_of_right _ (Tay_zero (Nat.add_lt_of_lt_sub l) _)) (fun _ _ => Mode_zero l.2.1 _ _ _)
    fun k => red_exit (by simp only [k, Line, Conv, mul_assoc, ← mul_sum, implies_true])
  --> m : ℕ;  p : j - min kind 1 + m < arDeg c (d + 1)
  --> ⊢ e.Red (fun t u => Mode c d t (Spot x (Half g u)) (j - min kind 1 + m)) (mode e b first n0 n node nodes ((s * 2 + g) * 20 + (j - min kind 1) + m * 1))
  rw [mul_one, add_assoc]
  --> ⊢ e.Red … (mode e b first n0 n node nodes ((s * 2 + g) * 20 + (j - min kind 1 + m)))
  simp only [mode.spec, digit (p.trans_le (deg_le ..)), digit hg, lineS.spec, lineX.spec, hs, hk, o, if_true, D, digit l.2.1, p]
  --> ⊢ e.Red … (if d = 0 then byRow e b ((top e b (arPos b c) + (j - min kind 1 + m)) * 20) ((arSlot x * 152 + (arSide c (2 - d) / 4096 - x / 4096 + 54) * 2 + g) * 20) (arDeg c (2 - d)) else byCol e b (top e b (arPos b c) * 20 + (j - min kind 1 + m)) ((arSlot x * 152 + (arSide c (2 - d) / 4096 - x / 4096 + 54) * 2 + g) * 20) (arDeg c (2 - d)))
  exact across_red hb h.1 (ok.known 0) l.2.1 (lt_max_of_lt_left p) (kern_up kx hg h.2)

omit lit in
theorem slot_eq (hj : j < n) (hi : i < 3) : ⟪lineKey⟫ (⟪slot⟫ (j * 3 + i)) = arKey (geoA (n0 + j)) (geoB (n0 + j)) i := by
  trans ⟪key⟫ (j * 3 + i + 1152)
  --> ⊢ … = key e b first n0 n node nodes (j * 3 + i + 1152)
  · rw [lineKey.spec, slot.spec]
    --> ⊢ key e b first n0 n node nodes ((if chunk.good e b first n0 n node nodes = 1 then pick e b first n0 n node nodes (if chunk.good e b first n0 n node nodes = 1 then guess e b first n0 n node nodes (j * 3 + i) % 65536 else j * 3 + i) else if chunk.good e b first n0 n node nodes = 1 then guess e b first n0 n node nodes (j * 3 + i) % 65536 else j * 3 + i) + 1152) = …
    split_ifs with g
    --> g : chunk.good e b first n0 n node nodes = 1
    --> ⊢ key e b first n0 n node nodes (pick e b first n0 n node nodes (… % 65536) + 1152) = …
    exacts [holds (same.spec ..) (holds (chunk.good.spec ..) g _ (by omega)), rfl]
  --> ⊢ key e b first n0 n node nodes (j * 3 + i + 1152) = arKey (geoA (n0 + j)) (geoB (n0 + j)) i
  rw [key.spec, if_neg (by omega), Nat.add_sub_cancel, div_digit hi]
  --> ⊢ arKey (geoA (n0 + j)) (geoB (n0 + j)) ((j * 3 + i + 1152) % 3) = arKey (geoA (n0 + j)) (geoB (n0 + j)) i
  exact congrArg _ (by omega)

theorem square_red {s0 s1 s2 e0 e1 m0 m1 m2 Y0 Y1 Y2} (l0 : Coeffs e ⟪line⟫ s0 m0 Y0) (l1 : Coeffs e ⟪line⟫ s1 m1 Y1) (l2 : Coeffs e ⟪line⟫ s2 m2 Y2)
    (a0 : ∀ m < 41, edge e (e0 + m) ≜ U ^ 2 * (sgn 1 * Mom m (X t))) (a1 : ∀ m < 41, edge e (e1 + m) ≜ U ^ 2 * (sgn 0 * Mom m (Y t)))
    (G c s m) (hc : e.Red G c) (hm : max m0 (max m1 m2) = m) (hs : s < 2) (z : m1 = 0 → ∀ t u, G t u = 0) :
    ⟪square⟫ s0 s1 s2 e0 e1 s c m ≜ 2⁻¹ * ∫ y in X t..Y t, (sgn s * Y0 t u y + (Y1 t u y + Y2 t u y + G t u)) ^ 2 := by
  obtain ⟨⟨_, F0, f0, y0⟩, ⟨_, F1, f1, y1⟩, _, F2, f2, y2⟩ := And.intro l0 (And.intro l1 l2)
  --> left✝² : m0 ≤ 21;  F0 : ℕ → ℝ → ℝ → ℝ
  --> f0 : ∀ j < 21, e.Red (F0 j) (line e b first n0 n node nodes (wAt (s0 + 21) 21 j))
  --> y0 : ∀ (m : ℕ), m0 ≤ m → ∀ (t u y : ℝ), ∑ j ∈ range m, F0 j t u * y ^ j = Y0 t u y;  left✝¹ : m1 ≤ 21
  --> F1 : ℕ → ℝ → ℝ → ℝ;  f1 : ∀ j < 21, e.Red (F1 j) (line e b first n0 n node nodes (wAt (s1 + 21) 21 j))
  --> y1 : ∀ (m : ℕ), m1 ≤ m → ∀ (t u y : ℝ), ∑ j ∈ range m, F1 j t u * y ^ j = Y1 t u y;  left✝ : m2 ≤ 21
  --> F2 : ℕ → ℝ → ℝ → ℝ;  f2 : ∀ j < 21, e.Red (F2 j) (line e b first n0 n node nodes (wAt (s2 + 21) 21 j))
  --> y2 : ∀ (m : ℕ), m2 ≤ m → ∀ (t u y : ℝ), ∑ j ∈ range m, F2 j t u * y ^ j = Y2 t u y
  have H {r : Run ℝ} {f} (fit : Fit r.p) (h : ∀ {B F w}, Lazy e B F w → B e.b.p ≤ 3 * e.b.p → Below r (B r.p) F (arPick f w)) :
      Below r (𝕋 * 23) (fun t u => let C k := sgn s * F0 k t u + F1 k t u + F2 k t u + if k = 0 then G t u else 0
        U⁻¹ * 2⁻¹ * ∑ k ∈ range m, ∑ j ∈ range m, (U ^ 2 * (sgn 0 * Mom (k + j) (Y t)) + U ^ 2 * (sgn 1 * Mom (k + j) (X t))) * C j * C k)
      (⟪hankel⟫ r.p (wNewton r.p 6) (𝕃 % r.p) f (s0 + 21) (s1 + 21) (s2 + 21) (e0 + 40) (e1 + 40) s c m) := by
    have a k (l : k < 41) := h ((lazy (at_eq (Nat.le_of_lt_succ l) ▸ a1 k l : e.Red _ (edge e (wAt (e1 + 40) 40 k)))).add
      (at_eq (Nat.le_of_lt_succ l) ▸ a0 k l : e.Red _ (edge e (wAt (e0 + 40) 40 k)))) (by omega)
    --> a : ∀ k < 41, Below r (r.p - 1 + (r.p - 1)) (fun t u => U ^ 2 * (sgn 0 * Mom k (Y t)) + U ^ 2 * (sgn 1 * Mom k (X t))) (arPick f (wAdd (edge e (wAt (e1 + 40) 40 k)) (edge e (wAt (e0 + 40) 40 k))))
    have v k l := (h (((lazy_sign (f0 k l) (run.both.spec e) hs).add (f1 k l)).add (f2 k l)) (by omega)).trim fit
    --> v : ∀ k < 21, Below r (r.p - 1) (fun t u => sgn s * F0 k t u + F1 k t u + F2 k t u) (wTrim r.p (arPick f (wAdd (wAdd (wAdd (run.both e * s) (wMul (line e b first n0 n node nodes (wAt (s0 + 21) 21 k)) (wSub 1 (wShl1 s)) wO wO wO wO wO wO wO wO wO wO wO wO wO wO wO wO wO wO wO wO wO wO wO wO wO wO)) (line e b first n0 n node nodes (wAt (s1 + 21) 21 k))) (line e b first n0 n node nodes (wAt (s2 + 21) 21 k)))))
    rewrite [hankel.spec]
    kernel_exact Below.quad (n := m) fit (by omega) a (Below.first fit v (h (lazy hc) (by omega)))
  have P {B F w} (h : Lazy e B F w) (l : B e.b.p ≤ 3 * e.b.p) : arPick 𝕃 w = wLo w ∧ arPick 1 w = wHi w := by
    have := h.le
    --> this : w % 4294967296 ≤ B e.a.p ∧ w / 4294967296 ≤ B e.b.p ∧ e.a.p ≤ 800325632 ∧ e.b.p ≤ 800325632
    simp only [arPick.spec, mul_eq, mul_comm w, wLo, wHi]
    --> ⊢ 4294967296 * w % 18446744073709551616 / 4294967296 = w % 4294967296 ∧ 1 * w % 18446744073709551616 / 4294967296 = w / 4294967296
    clear * - this l
    omega
  simp only [square.spec, run.rp.spec, run.rq.spec, run.gp.spec, run.gq.spec]
  --> ⊢ e.Red … (red e (hankel e b first n0 n node nodes e.a.p (wNewton e.a.p 6) (4294967296 % e.a.p) 4294967296 (s0 + 21) (s1 + 21) (s2 + 21) (e0 + 40) (e1 + 40) s c m) (hankel e b first n0 n node nodes e.b.p (wNewton e.b.p 6) (4294967296 % e.b.p) 1 (s0 + 21) (s1 + 21) (s2 + 21) (e0 + 40) (e1 + 40) s c m))
  refine red_exit (fun t u => ?_) _ _ ⟨H lit.a fun h l => (P h l).1 ▸ h.1, H lit.b fun h l => (P h l).2 ▸ h.2⟩
  --> t u : ℝ
  --> ⊢ (let C := fun k => sgn s * F0 k t u + F1 k t u + F2 k t u + if k = 0 then G t u else 0; U⁻¹ * 2⁻¹ * ∑ k ∈ range m, ∑ j ∈ range m, (U ^ 2 * (sgn 0 * Mom (k + j) (Y t)) + U ^ 2 * (sgn 1 * Mom (k + j) (X t))) * C j * C k) = U * (2⁻¹ * …)
  have this y : sgn s * Y0 t u y + (Y1 t u y + Y2 t u y + G t u) =
      ∑ k ∈ range m, (sgn s * F0 k t u + F1 k t u + F2 k t u + if k = 0 then G t u else 0) * y ^ k := by
    simpa [add_mul, sum_add_distrib, mul_assoc, ← mul_sum, y0 m (by omega), y1 m (by omega), y2 m (by omega), add_assoc] using fun _ : m = 0 => z (by omega) t u
  simp only [this, sq, int_mul]
  simp only [mul_sum, sum_mul, sgn_zero, sgn_succ]
  exact sum_congr rfl fun _ _ => sum_congr rfl fun _ _ => by rw [mul_assoc U⁻¹, inv_mul_eq_iff_eq_mul₀ U_ne]; generalize _ + ite (_ = 0) (G t u) 0 = a; /-> x✝² : x✝³ ∈ range m;  x✝ : x✝¹ ∈ range m;  a : ℝ  ⊢ 2⁻¹ * ((U * U * (1 * Mom (x✝³ + x✝¹) (Y t)) + U * U * (-1 * Mom (x✝³ + x✝¹) (X t))) * a * (sgn s * F0 x✝³ t u + F1 x✝³ t u + F2 x✝³ t u + if x✝³ = 0 then G t u else 0)) = U * (U * (2⁻¹ * ((Mom (x✝³ + x✝¹) (Y t) - Mom (x✝³ + x✝¹) (X t)) * a * (sgn s * F0 x✝³ t u + F1 x✝³ t u + F2 x✝³ t u + if x✝³ = 0 then G t u else 0)))) -/ ring

theorem pieceM.red (h : Given) (hb : b < 4) (hj : j < n) (ha : geoA (n0 + j) = A ∧ geoB (n0 + j) = B) (ins : (mp).Inside cells) (ok : arMOk b k A B = 1)
    (hn : arNode (2 * k) = node ∧ arNode (2 * k + 1) - node = nodes) (N : ∀ i < nodes, arNodeOk b (geoNode (node + i)) = 1) :
    ⟪pieceM⟫ j ≜ TermM mp (sgn (A / 2 % 2) * t) u := by
  obtain ⟨k0, k1, k2, kx, v0, v1, st⟩ := holds (arMOk.spec ..) ok
  --> k0 : arKeyOk b (arKey A B 0) = 1;  k1 : arKeyOk b (arKey A B 1) = 1;  k2 : arKeyOk b (arKey A B 2) = 1
  --> kx : arKnown (A / 4398046511104 % 524288) = 1
  --> v0 : arKnown (524288 + (A / 256 % 131072 * 2 + A / 2 % 2)) = 1
  --> v1 : arKnown (524288 + (A / 33554432 % 131072 * 2 + A / 2 % 2)) = 1
  --> st : 9 ≤ B % 16 ∨ arNode (2 * k) ≤ B / 137438953472 ∧ B / 137438953472 + B / 67108864 % 2048 < arNode (2 * k + 1)
  have K {x} := holds (arKnown.spec x)
  --> K : ∀ {x : ℕ}, arKnown x = 1 → arItem (arSlot x) = x
  have T := h.ok (forms_lt _ ins.form).2 ins.cell.id
  --> T : Ok mp.cell
  have S {i} (l : i ≤ (mp).len) := h.ok (forms_lt _ ins.form).1 (ins.stack i l).id
  --> S : ∀ {i : ℕ}, i ≤ mp.len → Ok (mp.stack i)
  replace ok r : Ok (arCell B r) := by
    simp only [arCell.spec]
    --> ⊢ Ok (if r = 0 then B / 16 % 4194304 else geoNode (B / 137438953472 + if r = 2 then B / 67108864 % 2048 else 0))
    split_ifs
    --> h✝ : r = 0  ⊢ Ok (B / 16 % 4194304)
    exacts [T, S le_rfl, S zero_le]
  have f : B % 16 < 12 := ins.form
  have this g (hg : g < 2) : ⟪termM⟫ j g ≜ (if B % 16 < 6 then 2⁻¹ else 2) * let z := sgn (A / 2 % 2) * t; let x := Spot (mp).x (Half g u)
      ∫ y in (mp).edge cells (mp).y0 z..(mp).edge cells (mp).y1 z, combine (B % 16) 1 ((mp).source cells z x y) ((mp).plain cells (mp).cell z x y) := by
    have L i (l : i < 3) h := line_red (e := e) (first := first) (node := node) (nodes := nodes) hb h (arKey.spec A B i)
      ⟨by clear * - l; unfold arKind; split_ifs <;> omega, by clear * -; omega⟩ (ok _) (K kx) hg ((slot_eq (n0 := n0) hj l).trans (by rw [ha.1, ha.2]))
    have E s n (l : n < 2) m := @edge.red e _ (A % 2 + 1) m n (s % 8) _ ((ok (s % 8 / 2)).known _) (@kind_lt (s % 8 / 2) A (by clear * -; omega)) l
    --> E : ∀ (s n : ℕ), n < 2 → ∀ m < 41, e.Red (fun t u => U ^ 2 * (sgn n * Mom m (Point (arKind A (s % 8 / 2)) t (cells.wall (arCell B (s % 8 / 2)) (A % 2 + 1) (s % 8 % 2))))) (edge e (edgeRow e (arCell B (s % 8 / 2)) (A % 2 + 1) (arKind A (s % 8 / 2)) (s % 8) n + m))
    have := square_red (L 0 (by decide) k0).2 (L 1 (by decide) k1).2 (L 2 (by decide) k2).2 (E (A / 4) 1 one_lt_two) (E (A / 32) 0 two_pos)
    have := between_red (e := e) (first := first) (n0 := n0) (n := n) hb N (K kx) hg
    --> this : ∀ (kind i n' : ℕ), i + n' ≤ nodes → e.Red (fun t u => Narrow kind t * -∑ m ∈ range n', ∑ j ∈ range 20, Weight (geoNode (node + (i + m))) t j * Spot (A / 4398046511104 % 524288) (Half g u) ^ j) (between e b first n0 n node nodes (narrow e kind) (i * 20) ((i + n') * 20) ((arSlot (A / 4398046511104 % 524288) * 152 + (106 + g)) * 20) 20)
    reduce_by [pieceM.s0, pieceM.s1, pieceM.s2, pieceM.m, pieceM.x, pieceM.e0, pieceM.e1, pieceM.a, pieceM.b, ha]
    any_goals exact fun z _ _ => if_neg fun f => (@kinds A B 0 0).2.2.2.1 (by simpa [f, kind_lt, z] using (L 1 (by decide) k1).1)
    --> t : ℝ;  t0 : t ≠ 0;  u : ℝ  ⊢ (long)
    rw [edge_eq (s := (mp).y0) (Nat.mod_lt _ (by decide)), edge_eq (s := (mp).y1) (Nat.mod_lt _ (by decide)), polar f (continuous_line ..)]
    simp only [source_eq h ins fun f => hn.1 ▸ (st.resolve_left f.not_ge).1, plain_eq, true_or, if_true, Nat.reduceEqDiff, false_or]
    exact ite_congr rfl (fun _ => rfl) fun f => by rw [if_neg f]; /-> f : ¬B % 16 < 6  ⊢ (long) -/ rfl
  replace v0 := psi_M (e := e) (K v0) (ins.v.1.le.trans ins.v.2) (Nat.mod_lt _ two_pos)
  --> v0 : e.Red (fun t u => PsiM (A / 256 % 131072) (sgn (A / 2 % 2) * t)) (psi e (arSlot …))
  replace v1 := psi_M (e := e) (K v1) ins.v.2 (Nat.mod_lt _ two_pos)
  --> v1 : e.Red (fun t u => PsiM (A / 33554432 % 131072) (sgn (A / 2 % 2) * t)) (psi e (arSlot …))
  have := h.facts
  --> this : Facts
  reduce_by [pieceM.x, pieceM.a, pieceM.b, ha]
  --> t : ℝ;  t0 : t ≠ 0;  u : ℝ  ⊢ (long)
  refine congrArg (kappa (B % 16) * · * _) ?_
  have this c s t : combine (mp).form (float c) s t = (if B % 16 < 6 then float c else 1) * combine (B % 16) 1 s t := by
    unfold combine MPiece.decode
    --> ⊢ (if { form := B % 16, axis := A % 2 + 1, neg := A / 2 % 2, v0 := A / 256 % 131072, v1 := A / 33554432 % 131072, x := A / 4398046511104 % 524288, y0 := A / 4 % 8, y1 := A / 32 % 8, cell := B / 16 % 4194304, len := B / 67108864 % 2048, stack := fun i => geoNode (B / 137438953472 + i) }.form < 6 then float c * (s - t) ^ 2 else s * t) = (if B % 16 < 6 then float c else 1) * if B % 16 < 6 then 1 * (s - t) ^ 2 else s * t
    split <;> ring
  simp only [Mean, LineM, this, intervalIntegral.integral_const_mul, ← mul_add]
  generalize (intervalIntegral .. : ℝ) + _ = I
  --> I : ℝ
  --> ⊢ 2 ^ ivE mp.x * ((if B % 16 < 6 then float (cells.weight mp.cell) else 1) * I * 2⁻¹) = 2 ^ (↑(A / 4398046511104 % 524288 / 4096 + if B % 16 < 6 then 96 else 94) - 128) * ((if B % 16 < 6 then float (cells.weight (B / 16 % 4194304)) else 1) * ((if B % 16 < 6 then 2⁻¹ else 2) * I))
  rw [show ∀ k : ℕ, (A / 4398046511104 % 524288 / 4096 + k : ℕ) - (128 : ℤ) = ivE (mp).x + (k - 96) by simp only [ivE, MPiece.decode]; clear * -; /-> ⊢ ∀ (k : ℕ), … = ↑(A / 4398046511104 % 524288 / 4096) - 32 + (↑k - 96) -/ omega,
    zpow_add₀ two_ne_zero, show (mp).cell = B / 16 % 4194304 from rfl]
  --> ⊢ 2 ^ ivE mp.x * (… * I * 2⁻¹) = 2 ^ ivE mp.x * 2 ^ (↑(if B % 16 < 6 then 96 else 94) - 96) * ((if B % 16 < 6 then float (cells.weight (B / 16 % 4194304)) else 1) * …)
  split <;> norm_num only <;> ring

end Ar.Prog
end
end

section -- G1.Arith.Pieces
/-! The program computes the term of each J piece. -/

noncomputable section
namespace Ar.Prog
open Finset G1 Fp Numerics Wrap
set_option maxHeartbeats 400000
variable {e : Two ℝ} {X Y G : ℝ → ℝ} {b c g i j k m n r A B C start count : ℕ} {q : Prop} [Decidable q]

set_option hygiene false in
local macro "⟪" f:ident "⟫" : term => `($f e b start count g)
set_option hygiene false in
local macro:max "§" f:ident : term => `($(Lean.mkIdent (`pieceJ ++ f.getId)) e b start count g n)

theorem tri_grid (hn : n ≤ 20) (hj : j < 20) (hk : k < n) : tri e (n * 512 + (j * n + k)) = j * 32 + k := by
  have : j * n + k < 512 := by grw [hj.le, hk.le, hn]; /-> ⊢ 20 * 20 + 20 < 512 -/ decide
  rw [tri.spec]
  --> ⊢ (have x := if n * 512 + (j * n + k) = 0 then 0 else tri e (n * 512 + (j * n + k) - 1); if n * 512 + (j * n + k) = 0 then 0 else if 512 ≤ n * 512 + (j * n + k) then (n * 512 + (j * n + k)) % 512 / ((n * 512 + (j * n + k)) / 512) * 32 + (n * 512 + (j * n + k)) % 512 % ((n * 512 + (j * n + k)) / 512) else if x % 32 < x / 32 then x + 1 else x / 32 * 32 + 32) = j * 32 + k
  simp [digit this, digit hk, hk.pos.ne', Nat.le_add_right_of_le (Nat.le_mul_of_pos_left 512 hk.pos)]

theorem tri_eq (l : k ≤ j) (hj : j < 20) : tri e (∑ i ∈ range j, (i + 1) + k) = j * 32 + k := by
  have s {i j k} (h : tri e i = j * 32 + k) (l : i < 300) (hk : k < 32) : tri e (i + 1) = if k < j then j * 32 + (k + 1) else (j + 1) * 32 := by
    rw [tri.spec]
    --> ⊢ (have x := if i + 1 = 0 then 0 else tri e (i + 1 - 1); if i + 1 = 0 then 0 else if 512 ≤ i + 1 then (i + 1) % 512 / ((i + 1) / 512) * 32 + (i + 1) % 512 % ((i + 1) / 512) else if x % 32 < x / 32 then x + 1 else x / 32 * 32 + 32) = …
    simp [-Nat.mul_add_mod_self_right, h, digit hk, show ¬511 ≤ i by omega, add_assoc, add_mul]
  have b : ∀ j < 20, ∑ i ∈ range j, (i + 1) < 200 := by decide
  induction j generalizing k <;> induction k
  --> hj : 0 < 20;  l : 0 ≤ 0  ⊢ tri e (∑ i ∈ range 0, (i + 1) + 0) = 0 * 32 + 0
  case zero.zero => exact (tri.spec ..).trans (if_pos rfl)
  --> hj : 0 < 20;  a✝ : n✝ ≤ 0 → tri e (∑ i ∈ range 0, (i + 1) + n✝) = 0 * 32 + n✝;  l : n✝ + 1 ≤ 0
  --> ⊢ tri e (∑ i ∈ range 0, (i + 1) + (n✝ + 1)) = 0 * 32 + (n✝ + 1)
  case zero.succ => cases l
  --> a✝ : ∀ {k : ℕ}, k ≤ n✝ → n✝ < 20 → tri e (∑ i ∈ range n✝, (i + 1) + k) = n✝ * 32 + k
  --> hj : n✝ + 1 < 20;  l : 0 ≤ n✝ + 1  ⊢ tri e (∑ i ∈ range (n✝ + 1), (i + 1) + 0) = (n✝ + 1) * 32 + 0
  case succ.zero j ih => rw [sum_range_succ, add_zero, ← add_assoc, s (ih le_rfl _), if_neg] <;> have := b j <;> omega
  --> a✝¹ : ∀ {k : ℕ}, k ≤ n✝¹ → n✝¹ < 20 → tri e (∑ i ∈ range n✝¹, (i + 1) + k) = n✝¹ * 32 + k
  --> hj : n✝¹ + 1 < 20
  --> a✝ : n✝ ≤ n✝¹ + 1 → tri e (∑ i ∈ range (n✝¹ + 1), (i + 1) + n✝) = (n✝¹ + 1) * 32 + n✝
  --> l : n✝ + 1 ≤ n✝¹ + 1  ⊢ tri e (∑ i ∈ range (n✝¹ + 1), (i + 1) + (n✝ + 1)) = (n✝¹ + 1) * 32 + (n✝ + 1)
  case succ.succ j _ k ih => rw [← add_assoc, s (ih _), if_pos] <;> have := b _ hj <;> omega

theorem raw_rows {F : ℕ → ℕ → ℝ → ℝ → ℝ} {T : ℕ → ℕ} (N : ℕ → ℕ) (k : ∑ j ∈ range m, N j = n)
    (h : ∀ j < m, ∀ i < N j, e.Red (F j i) (T (∑ k ∈ range j, N k + i))) :
    e.Raw (fun t u => ∑ j ∈ range m, ∑ i ∈ range (N j), F j i t u) (∑ s ∈ range n, fpLo (T s)) (∑ s ∈ range n, fpHi (T s)) := by
  subst k
  --> ⊢ e.Raw … (∑ s ∈ range (∑ j ∈ range m, N j), fpLo (T s)) (∑ s ∈ range (∑ j ∈ range m, N j), fpHi (T s))
  induction m with
  --> h : ∀ j < 0, ∀ i < N j, e.Red (F j i) (T (∑ k ∈ range j, N k + i))
  --> ⊢ e.Raw (fun t u => ∑ j ∈ range 0, ∑ i ∈ range (N j), F j i t u) (∑ s ∈ range (∑ j ∈ range 0, N j), fpLo (T s)) (∑ s ∈ range (∑ j ∈ range 0, N j), fpHi (T s))
  | zero => exact .zero
  | succ m ih =>
    --> ih : (∀ j < m, ∀ i < N j, e.Red (F j i) (T (∑ k ∈ range j, N k + i))) → e.Raw (fun t u => ∑ j ∈ range m, ∑ i ∈ range (N j), F j i t u) (∑ s ∈ range (∑ j ∈ range m, N j), fpLo (T s)) (∑ s ∈ range (∑ j ∈ range m, N j), fpHi (T s))
    --> h : ∀ j < m + 1, ∀ i < N j, e.Red (F j i) (T (∑ k ∈ range j, N k + i))
    --> ⊢ e.Raw (fun t u => ∑ j ∈ range (m + 1), ∑ i ∈ range (N j), F j i t u) (∑ s ∈ range (∑ j ∈ range (m + 1), N j), fpLo (T s)) (∑ s ∈ range (∑ j ∈ range (m + 1), N j), fpHi (T s))
    simp only [sum_range_succ]
    --> ⊢ e.Raw (fun t u => ∑ j ∈ range m, ∑ i ∈ range (N j), F j i t u + ∑ i ∈ range (N m), F m i t u) (∑ x ∈ range (∑ j ∈ range m, N j + N m), fpLo (T x)) (∑ x ∈ range (∑ j ∈ range m, N j + N m), fpHi (T x))
    simpa only [sum_range_add] using (ih fun j _ => h j (by omega)).add (.sum fun i l => (h m m.lt_add_one i l).raw)

abbrev entry (T : ℕ → ℕ) (r m j k : ℕ) : ℕ := T (wAt ((if j < m then r + j * 20 else 0) + 20) 20 k)

theorem entry_zero (h : ¬j < m) (l : k < 20) : entry ⟪full⟫ r m j k ≜ 0 := by simpa [entry, h, at_eq (a := 0) l.le, full.spec, l.not_ge] using .zero

theorem entry_ite {F} (h : e.Red F (entry ⟪full⟫ r m j k)) (l : k < 20) : entry ⟪full⟫ r (if q then m else 0) j k ≜ if q then F t u else 0 := by
  split
  --> h✝ : q  ⊢ e.Red (fun t u => F t u) (entry (full e b start count g) r m j k)
  exacts [h, entry_zero j.not_lt_zero l]

theorem Poly2_pad {f : ℕ → ℕ → ℝ} (z : ∀ j k, ¬(j < A ∧ k < B) → f j k = 0) (h : A ≤ m) (l : B ≤ n) (x y) : Poly2 m n f x y = Poly2 A B f x y :=
  (sum_pad h fun j o => by simp [z j, o]).symm.trans (sum_congr rfl fun j _ => by rw [sum_pad l fun k _ => by simp [z j k (by omega)]])

variable [lit : Lit e]

theorem Listed.full (h : Listed e b i c A B C X) (ok : Ok c) (hm : arMesh c < 8) (hs : ∀ n < 43, powers e b (43 + n) ≜ Y t ^ n) (hg : g ≜ G t) :
    ∃ F : ℝ → ℕ → ℕ → ℝ, (∀ j, ∀ k < 20, entry ⟪full⟫ (top e b i * 20 + 20) (rows e b i) j k ≜ F t j k) ∧
      ∀ m n t x y, Poly2 (max (rows e b i) m) (max (cols e b i) n) (F t) x y =
        (if arMesh c % 3 = 0 then Poly2 20 20 (Full c A B C t (X t)) (x * Y t) (y * Y t) * Y t ^ if arMesh c = 0 then 4 else 0
        else -Poly2 20 20 (Full c A B C t (X t)) x y) + if arMesh c = 3 then G t else 0 := by
  have d := h.degs
  --> d : rows e b i = max (arDeg c B) 1 ∧ cols e b i = max (arDeg c C) 1
  refine ⟨fun t j k => (if arMesh c % 3 = 0 then Y t ^ (j + k + if arMesh c = 0 then 4 else 0) else -1) * Full c A B C t (X t) j k +
    if j = 0 ∧ k = 0 ∧ arMesh c = 3 then G t else 0, fun j k k20 => ?_, fun m n t x y => ?_⟩ <;> beta_reduce
  swap
  --> m n : ℕ;  t x y : ℝ
  --> ⊢ Poly2 (max (rows e b i) m) (max (cols e b i) n) (fun j k => (if arMesh c % 3 = 0 then Y t ^ (j + k + if arMesh c = 0 then 4 else 0) else -1) * Full c A B C t (X t) j k + if j = 0 ∧ k = 0 ∧ arMesh c = 3 then G t else 0) x y = …
  · rw [Poly2_pad ?z (le_max_left ..) (le_max_left ..), ← Poly2_pad ?z rows_le.2 cols_le.2]
    case z => exact fun _ _ _ => by rw [h.axes.full_zero (by omega), mul_zero, zero_add, if_neg (by omega)]
    --> ⊢ Poly2 20 20 … x y = …
    simp only [Poly2, add_mul, sum_add_distrib]
    refine congrArg₂ _ ?_ (by simp [ite_and])
    --> ⊢ ∑ x_1 ∈ range 20, (∑ x ∈ range 20, (if arMesh c % 3 = 0 then Y t ^ (x_1 + x + if arMesh c = 0 then 4 else 0) else -1) * Full c A B C t (X t) x_1 x * y ^ x) * x ^ x_1 = if arMesh c % 3 = 0 then (∑ j ∈ range 20, (∑ k ∈ range 20, Full c A B C t (X t) j k * (y * Y t) ^ k) * (x * Y t) ^ j) * Y t ^ if arMesh c = 0 then 4 else 0 else -∑ j ∈ range 20, (∑ k ∈ range 20, Full c A B C t (X t) j k * y ^ k) * x ^ j
    split <;> simp only [sum_mul, ← sum_neg_distrib] <;> exact sum_congr rfl fun _ _ => sum_congr rfl fun _ _ => by ring
  --> j k : ℕ;  k20 : k < 20
  --> ⊢ e.Red (fun t u => (if arMesh c % 3 = 0 then Y t ^ (j + k + if arMesh c = 0 then 4 else 0) else -1) * Full c A B C t (X t) j k + if j = 0 ∧ k = 0 ∧ arMesh c = 3 then G t else 0) …
  have E (l : j < rows e b i) : entry ⟪Prog.full⟫ (top e b i * 20 + 20) (rows e b i) j k =
      if k < cols e b i then ⟪scaled⟫ ((top e b i + j) * 20 + k) i k (cols e b i) else 0 := by
    rw [entry, at_eq k20.le, if_pos l, add_right_comm _ 20, add_right_comm _ 20, ← add_mul]
    --> ⊢ Prog.full e b start count g ((top e b i + j) * 20 + k + 20) = …
    simp only [full.spec, Nat.add_sub_cancel, digit k20, owner_eq l, Nat.add_mod_right, Nat.le_add_left, true_and]
  by_cases o : j < rows e b i ∧ k < cols e b i
  swap
  --> o : ¬(j < rows e b i ∧ k < cols e b i)
  · refine Two.Red.congr (F := fun _ _ => 0) ?_ fun _ _ _ => by rw [h.axes.full_zero (by omega), mul_zero, zero_add, if_neg (by omega)]
    --> ⊢ e.Red (fun x x_1 => 0) (entry (Prog.full e b start count g) (top e b i * 20 + 20) (rows e b i) j k)
    by_cases l : j < rows e b i
    --> l : j < rows e b i
    exacts [by rw [E l, if_neg (o ⟨l, ·⟩)]; exact .zero, entry_zero l k20]
  --> o : j < rows e b i ∧ k < cols e b i
  have z {i j} (t u : ℝ) m (l : m < j) : Kern i 0 j m t = 0 := Tay_zero l _
  have j20 := o.1.trans_le rows_le.2
  --> j20 : j < 20
  have this (W : ℝ → ℝ) y (w : y ≜ U * W t) : ⟪Prog.convert⟫ y ((top e b i + j) * 20 + k) ((arSlot (arSide c C) * 152 + k) * 20 + k) (cols e b i - k) ≜
      W t * Full c A B C t (X t) j k := by
    rw [show ⟪Prog.convert⟫ = fun y => dot1 e (weigh e y) ⟪mid⟫ 1 by kernel_exact ⟪Prog.convert.spec⟫]
    --> ⊢ e.Red … ((fun y => dot1 e (weigh e y) (mid e b start count g) 1) y ((top e b i + j) * 20 + k) … (cols e b i - k))
    refine row_red (fun k t _ => Conv (arSide c B) 0 t (Sheet c A B (X t) · k) j) cols_le.2 (kern_mono (ok.known C) k k20) (fun m l => ?_) z
      (fun _ _ _ _ => h.axes.mid_zero (by omega) ..) (weigh_exit (lazy w).mono)
    --> m : ℕ;  l : k + m < cols e b i
    --> ⊢ e.Red (fun t x => Conv (arSide c B) 0 t (fun x => Sheet c A B (X t) x (k + m)) j) (mid e b start count g ((top e b i + j) * 20 + k + m * 1))
    rw [mul_one, add_assoc]
    --> ⊢ e.Red … (mid e b start count g ((top e b i + j) * 20 + (k + m)))
    simp only [mid.spec, digit (l.trans_le cols_le.2), owner_eq o.1, l, if_true, Nat.add_sub_cancel_left, rowKern.spec, h.eq]
    --> ⊢ e.Red … (Prog.byCol e b ((top e b i + j) * 20 + (k + m)) ((arSlot (arSide c B) * 152 + j) * 20 + j) (rows e b i - j))
    exact h.byCol l (by omega) (kern_mono (ok.known B) j j20) z
  have this n (l : n < 43) : ⟪factor⟫ (if arMesh c % 3 = 0 then 1 + n else 0) ≜ U * if arMesh c % 3 = 0 then Y t ^ n else -1 := by
    split <;> reduce_by [Nat.add_eq_zero_iff, one_ne_zero, false_and, Nat.add_sub_cancel_left] <;> norm_num [U]
  rw [E o.1, if_pos o.2]
  --> ⊢ e.Red … (scaled e b start count g ((top e b i + j) * 20 + k) i k (cols e b i))
  reduce_by [colKern, h.eq, h.axes.third, digit hm, digit k20, Nat.add_sub_cancel_left]
  --> t : ℝ;  t0 : t ≠ 0;  u : ℝ
  --> ⊢ (… + …) = if j = 0 ∧ k = 0 ∧ arMesh c = 3 then (if arMesh c % 3 = 0 then Y t ^ (j + k + if arMesh c = 0 then 4 else 0) else -1) * Full c A B C t (X t) j k + G t else (if arMesh c % 3 = 0 then Y t ^ (j + k + if arMesh c = 0 then 4 else 0) else -1) * Full c A B C t (X t) j k
  · rw [add_ite (_ ∧ _), add_zero]
  --> h✝ : j = 0 ∧ k = 0 ∧ arMesh c = 3  ⊢ (j + k + if arMesh c = 0 then 4 else 0) < 43
  all_goals clear * - j20 k20; split <;> omega

theorem outer_red {P Q : ℝ → ℕ → ℕ → ℝ} {x0 x1 y0 y1 : ℝ → ℝ} (d : §m0 ≤ 20 ∧ §m1 ≤ 20 ∧ §n0 ≤ 20 ∧ §n1 ≤ 20)
    (hp : ∀ j, ∀ k < 20, Lazy e (2 * ·) (fun t _ => P t j k) (wAdd (entry ⟪full⟫ §r0 §h0 j k) (entry ⟪full⟫ §r1 §h3 j k)))
    (hq : ∀ j, ∀ k < 20, Lazy e (2 * ·) (fun t _ => Q t j k) (wAdd (entry ⟪full⟫ §r1 §h1 j k) (entry ⟪full⟫ §r0 §h2 j k)))
    (hx : ∀ i < 41, ⟪momX⟫ n i ≜ U * (Mom i (x1 t) - Mom i (x0 t)))
    (hy : ∀ i < 41, ⟪moment⟫ §e2 §e3 (§a / 4 % 4 / 2) (§a / 16 % 4 / 2) i ≜ U * (Mom i (y1 t) - Mom i (y0 t))) (sq : q → P = Q ∧ §m0 = §m1 ∧ §n0 = §n1) :
    ⟪outer⟫ n (if q then 0 else §m1 * 512) (if q then §m0 * (§m0 + 1) / 2 else §m0 * §m1) ≜
      U⁻¹ * ∫ x in x0 t..x1 t, ∫ y in y0 t..y1 t, Poly2 §m0 §n0 (P t) x y * Poly2 §m1 §n1 (Q t) x y := by
  have I j (hj : j < §m0) k (hk : k < §n1) : ⟪inner⟫ n (j * §n1 + k) ≜ ∑ l ∈ range §n0, (Mom (k + l) (y1 t) - Mom (k + l) (y0 t)) * P t j l := by
    rw [show ⟪inner⟫ n = fun s => letI z := tri e (§n1 * 512 + s); dot 2 (𝕃 % e.a.p) (𝕃 % e.b.p) (red e) (⟪momY⟫ n) (z % 32) (fun L k =>
      L (wAdd (entry ⟪full⟫ §r0 §h0 (z / 32) k) (entry ⟪full⟫ §r1 §h3 (z / 32) k))) (if z / 32 < §m0 then §n0 else 0) by kernel_exact ⟪inner.spec⟫ n]
    simp only [tri_grid d.2.2.2 (hj.trans_le d.1) hk, @digit k 32 (by omega), hj, if_true]
    --> ⊢ e.Red … (dot 2 (4294967296 % e.a.p) (4294967296 % e.b.p) (red e) (momY e b start count g n) k (fun L k => L (wAdd (entry (full e b start count g) (pieceJ.r0 e b start count g n) (pieceJ.h0 e b start count g n) j k) (entry (full e b start count g) (pieceJ.r1 e b start count g n) (pieceJ.h3 e b start count g n) j k))) (pieceJ.n0 e b start count g n))
    exact dot_red 2 _ _ _ d.2.2.1 (fun l _ => (⟪momY.spec⟫ n (k + l)).trans (if_pos (by omega)) ▸ hy (k + l) (by omega)) (fun l _ => (hp j l (by omega)).mono)
      (red_exit (by simp only [mul_sum, mul_assoc, implies_true]))
  have T {f N s j i} (hj : j < §m0) (hi : i < 20) (h : tri e (f + s) = j * 32 + i) : ⟪termJ⟫ n f N s ≜ (if f = 0 ∧ i < j then 2 else 1) *
      (Mom (j + i) (x1 t) - Mom (j + i) (x0 t)) * (U⁻¹ * ∫ y in y0 t..y1 t, (∑ k ∈ range §n0, P t j k * y ^ k) * ∑ k ∈ range §n1, Q t i k * y ^ k) := by
    rw [show ⟪termJ⟫ n f N = fun s => letI z := tri e (f + s); letI x := ⟪momX⟫ n (z / 32 + z % 32)
      dot 2 (𝕃 % e.a.p) (𝕃 % e.b.p) (weigh e (wAdd x (if f = 0 ∧ z % 32 < z / 32 then x else 0))) (⟪inner⟫ n) (z / 32 * §n1) (fun L k =>
        L (wAdd (entry ⟪full⟫ §r1 §h1 (z % 32) k) (entry ⟪full⟫ §r0 §h2 (z % 32) k))) §n1 by kernel_exact ⟪termJ.spec⟫ n f N]
    simp only [h, @digit i 32 (by omega), int_mul]
    replace hx := hx (j + i) (by omega)
    --> hx : e.Red (fun t u => U * (Mom (j + i) (x1 t) - Mom (j + i) (x0 t))) (momX e b start count g n (j + i))
    --> ⊢ (long)
    refine dot_red 2 _ _ _ d.2.2.2 (I j hj) (fun l _ => (hq i l (by omega)).mono) (weigh_exit ?_ fun _ _ => (mul_inv_cancel_left₀ U_ne _).symm)
    --> ⊢ Lazy e (fun x => 2 * x) (fun t u => U * ((if f = 0 ∧ i < j then 2 else 1) * …)) (wAdd (momX e b start count g n (j + i)) (if f = 0 ∧ i < j then momX e b start count g n (j + i) else 0))
    split
    --> h✝ : f = 0 ∧ i < j
    --> ⊢ Lazy e (fun x => 2 * x) (fun t u => U * (2 * …)) (wAdd (momX e b start count g n (j + i)) (momX e b start count g n (j + i)))
    exacts [by simpa only [two_mul (α := ℝ), mul_add] using ((lazy hx).add hx).mono, by simpa using ((lazy hx).add .zero).mono]
  simp only [outer.spec, total.spec, int_mul2]
  split_ifs with c
  --> c : q  ⊢ (long)
  · have s m : ∑ j ∈ range m, (j + 1) = m * (m + 1) / 2 := by simpa [sum_range_succ', mul_comm] using sum_range_id (m + 1)
    refine .pack ((raw_rows _ (s _) fun j l i _ => T (i := i) l (by omega) (by rw [zero_add, tri_eq] <;> omega)).congr fun t _ _ => ?_)
    --> t : ℝ;  x✝¹ : t ≠ 0;  x✝ : ℝ  ⊢ (long)
    simp only [sq c, true_and]
    rw [← sum_symm fun i j => by simp only [add_comm i, mul_comm (∑ k ∈ _, Q t i k * _ ^ k)], mul_sum]
    refine sum_congr rfl fun j _ => (mul_sum ..).trans (sum_congr rfl fun i l => ?_)
    --> j : ℕ;  x✝ : j ∈ range (pieceJ.m1 e b start count g n);  i : ℕ;  l : i ∈ range (j + 1)  ⊢ (long)
    simp only [(mem_range_succ_iff.1 l).lt_iff_ne, ite_not, mul_assoc, mul_left_comm U⁻¹]
  --> c : ¬q  ⊢ (long)
  · refine .pack ((raw_rows (fun _ => §m1) (by simp) fun j l i k => T (i := i) l (by omega) (by simpa using tri_grid d.2.1 (l.trans_le d.1) k)).congr
      fun t _ _ => (mul_sum ..).trans (sum_congr rfl fun j _ => (mul_sum ..).trans (sum_congr rfl fun i l => ?_)))
    --> t : ℝ;  x✝² : t ≠ 0;  x✝¹ : ℝ;  j : ℕ;  x✝ : j ∈ range (pieceJ.m0 e b start count g n);  i : ℕ
    --> l : i ∈ range (pieceJ.m1 e b start count g n)  ⊢ (long)
    rw [if_neg (by rw [mem_range] at l; omega), one_mul, mul_left_comm]

theorem moment_red {p : JPiece} (T : Ok p.cell) (S : Ok p.src) (h : ∀ n < 43, powers e b n ≜ (p.scale * t) ^ n) (hi : i < 4) (hj : j < 4) (m) (l : m < 41) :
    letI f s n := if s / 2 = 0 then edgeRow e p.cell A 0 s n else edgeRow e p.src B 0 s n
    ⟪moment⟫ (f i 1) (f j 0) (i / 2) (j / 2) m ≜ U * (Mom m (p.edge cells A B j t) - Mom m (p.edge cells A B i t)) := by
  have E {s} n (o : s < 4) (hn : n < 2) : letI x := edge e ((if s / 2 = 0 then edgeRow e p.cell A 0 s n else edgeRow e p.src B 0 s n) + m)
      letI y := powers e b (s / 2 * (m + 1))
      Both e (fun _ => 𝕋) (fun t _ => U ^ 2 * sgn n * Mom m (p.edge cells A B s t)) (wMulU (wLo x) (wLo y)) (wMulU (wHi x) (wHi y)) := by
    obtain k | k : s / 2 = 0 ∨ s / 2 = 1 := by omega
    all_goals
      simp only [JPiece.edge, k, reduceIte, one_ne_zero]
      exact both_mul (edge.red (Ok.known ‹_› _) (by decide) hn l) (h _ (by omega)) fun _ _ => by simp only [Point_zero, Mom]; ring
  have s {r F G x y} (h : Below r 𝕋 F x) (k : Below r 𝕋 G y) := (h.add k).mono (b := 𝕋 * 23)
  --> s : ∀ {r : Run ℝ} {F G : ℝ → ℝ → ℝ} {x y : ℕ}, Below r 642200000000000000 F x → Below r 642200000000000000 G y → Below r (642200000000000000 * 23) (fun t u => F t u + G t u) (wAdd x y)
  simp only [moment.spec]
  exact red_exit (fun _ _ => by simp only [sgn_zero, sgn_succ]; ring) _ _ ⟨s (E 0 hj two_pos).1 (E 1 hi one_lt_two).1, s (E 0 hj two_pos).2 (E 1 hi one_lt_two).2⟩

theorem pieceJ.red {p : JPiece} (h : Given) (hb : ¬b < 4) (ha : geoA (start + n) = A ∧ geoB (start + n) = B)
    (hp : .decode A B = p) (ins : p.Inside cells) (ok : arJOk b A B = 1) (hg : g ≜ Cocycle (work.oct e b - 71) t) : ⟪pieceJ⟫ n ≜ TermJ p t := by
  replace hp := JPiece.mk.inj hp
  --> hp : B % 16 = p.form ∧ A % 2 + 1 = p.axis ∧ A / 2 % 2 = p.neg ∧ B / 67108864 % 2048 = p.oct ∧ A / 1024 % 16777216 = p.v0 ∧ A / 17179869184 % 16777216 = p.v1 ∧ A / 64 % 4 = p.x0 ∧ A / 256 % 4 = p.x1 ∧ A / 4 % 4 = p.y0 ∧ A / 16 % 4 = p.y1 ∧ B / 16 % 4194304 = p.cell ∧ B / 137438953472 = p.src
  obtain ⟨k, kt, ks, v0, v1⟩ := holds (arJOk.spec ..) ok
  --> k : geoBlock b % 1024 = A % 4 + 4 * (B / 67108864 % 2048)
  --> kt : arJCellOk b (B / 16 % 4194304) (B / 67108864 % 2048 + 34) = 1
  --> ks : arJCellOk b (B / 137438953472) (176 - B / 67108864 % 2048) = 1
  --> v0 : arKnown (1048576 + A / 1024 % 16777216) = 1
  --> v1 : arKnown (1048576 + A / 17179869184 % 16777216) = 1
  simp only [hp] at kt ks v0 v1
  --> kt : arJCellOk b p.cell (p.oct + 34) = 1;  ks : arJCellOk b p.src (176 - p.oct) = 1
  --> v0 : arKnown (1048576 + p.v0) = 1;  v1 : arKnown (1048576 + p.v1) = 1
  replace kt := listed_eq (e := e) (holds (arJCellOk.spec ..) kt).1
  --> kt : cell e b (arPos b p.cell) = p.cell
  replace ks := listed_eq (e := e) (holds (arJCellOk.spec ..) ks).1
  --> ks : cell e b (arPos b p.src) = p.src
  have f9 := ins.form.1
  --> f9 : p.form < 9
  obtain ⟨fs, ft⟩ := forms_lt _ (Nat.lt_add_right 3 f9)
  --> fs : srcOf p.form < 6;  ft : tgtOf p.form < 6
  have T := h.ok ft ins.cell
  --> T : Ok p.cell
  have S := h.ok fs ins.src
  --> S : Ok p.src
  have o := ins.oct
  --> o : p.oct < 144
  replace k : work.axis e b = p.axis ∧ work.oct e b = p.oct ∧ geoBlock b / 2 % 2 = p.neg := by
    simp only [work.axis.spec, work.oct.spec, hb, if_false]
    --> ⊢ geoBlock b % 2 + 1 = p.axis ∧ geoBlock b / 4 % 256 = p.oct ∧ geoBlock b / 2 % 2 = p.neg
    omega
  obtain ⟨ax3, a0⟩ : Axes p.axis 0 (3 - p.axis) ∧ p.axis ≠ 0 ∧ 3 - p.axis ≠ 0 := by obtain l | l := ins.axis <;> simp [l, Axes.c, Axes.e]
  have big n (l : n < 43) : powers e b n ≜ (p.scale * t) ^ n := by
    clear hp
    reduce_by [k, a0, l, Nat.mod_eq_of_lt l, JPiece.scale, mul_assoc]
    --> t : ℝ;  t0 : t ≠ 0;  u : ℝ
    --> ⊢ (sgn p.neg * (2 ^ (↑p.oct - 71) * t)) ^ n = (sgn p.neg * (2 ^ (↑(p.oct + 953) - 1024) * t)) ^ n
    exact congrArg (fun a : ℤ => (_ * (2 ^ a * t)) ^ n) (by omega)
  have small n (l : n < 43) : powers e b (43 + n) ≜ (p.scale * t)⁻¹ ^ n := by
    clear hp
    reduce_by [k, a0, show ¬43 + n < 43 ∧ (43 + n) % 43 = n by omega, JPiece.scale, mul_assoc, mul_inv, sgn_inv, ← zpow_neg]
    --> t : ℝ;  t0 : t ≠ 0;  u : ℝ
    --> ⊢ (sgn p.neg * (2 ^ (-(↑p.oct - 71)) * t⁻¹)) ^ n = (sgn p.neg * (2 ^ (↑(1095 - p.oct) - 1024) * t⁻¹)) ^ n
    exact congrArg (fun a : ℤ => (_ * (2 ^ a * t⁻¹)) ^ n) (by omega)
  have m := (by decide +kernel : ∀ f < 9, f % 3 = 2 → (tgtOf f < 8 ∧ srcOf f < 8) ∧ tgtOf f % 3 = 2 ∧ tgtOf f ≠ 3 ∧ srcOf f % 3 = 0 ∧ (srcOf f = 0 ↔ f = 2) ∧ (srcOf f = 3 ↔ f ≠ 2))
    _ f9 ins.form.2
  --> m : (tgtOf p.form < 8 ∧ srcOf p.form < 8) ∧ tgtOf p.form % 3 = 2 ∧ tgtOf p.form ≠ 3 ∧ srcOf p.form % 3 = 0 ∧ (srcOf p.form = 0 ↔ p.form = 2) ∧ (srcOf p.form = 3 ↔ p.form ≠ 2)
  rw [← (cell_facts h.facts ft ins.cell).1, ← (cell_facts h.facts fs ins.src).1] at m
  --> m : (arMesh p.cell < 8 ∧ arMesh p.src < 8) ∧ arMesh p.cell % 3 = 2 ∧ arMesh p.cell ≠ 3 ∧ arMesh p.src % 3 = 0 ∧ (arMesh p.src = 0 ↔ p.form = 2) ∧ (arMesh p.src = 3 ↔ p.form ≠ 2)
  obtain ⟨P, p1, p3⟩ := Listed.full (start := start) (count := count) ⟨ax3, T.known _, ⟨kt, by simp [down.spec, k, a0, kt, m]⟩, by simpa only [if_true, zero_add]⟩ T m.1.1 small hg
  --> P : ℝ → ℕ → ℕ → ℝ
  --> p1 : ∀ (j k : ℕ), k < 20 → e.Red (fun t u => P t j k) (entry (full e b start count g) (top e b (arPos b p.cell) * 20 + 20) (rows e b (arPos b p.cell)) j k)
  obtain ⟨Q, q1, q3⟩ := Listed.full (start := start) (count := count) ⟨ax3.swap, S.known _, ⟨ks, by simp [down.spec, k, a0, ks, m]⟩, by rwa [if_neg a0.2]⟩ S m.1.2 small hg
  --> Q : ℝ → ℕ → ℕ → ℝ
  --> q1 : ∀ (j k : ℕ), k < 20 → e.Red (fun t u => Q t j k) (entry (full e b start count g) (top e b (arPos b p.src) * 20 + 20) (rows e b (arPos b p.src)) j k)
  simp only [m, ax3.full, ax3.swap.full, k] at p3 q3
  clear m
  have z0 := one_half_pos.trans_le ins.v.1
  --> z0 : 0 < JPiece.vertex p.v0
  replace v0 := psi_J (e := e) (holds (arKnown.spec _) v0) (by omega) z0.ne'
  --> v0 : e.Red (fun t u => PsiJ (p.v0 % 4096) (p.v0 / 4096) t) (psi e (arSlot (1048576 + p.v0)))
  replace v1 := psi_J (e := e) (holds (arKnown.spec _) v1) (by omega) (z0.trans ins.v.2.1).ne'
  --> v1 : e.Red (fun t u => PsiJ (p.v1 % 4096) (p.v1 / 4096) t) (psi e (arSlot (1048576 + p.v1)))
  have s4 : p.x0 < 4 ∧ p.x1 < 4 ∧ p.y0 < 4 ∧ p.y1 < 4 := by omega
  have O := @outer_red e b g n start count (p.form < 6) _ _
  simp only [momX.spec, border.spec, pieceJ.e0.spec, pieceJ.e1.spec, pieceJ.e2.spec, pieceJ.e3.spec, pieceJ.m0.spec, pieceJ.m1.spec, pieceJ.n0.spec, pieceJ.n1.spec,
    pieceJ.h0.spec, pieceJ.h1.spec, pieceJ.h2.spec, pieceJ.h3.spec, pieceJ.r0.spec, pieceJ.r1.spec, pieceJ.i0.spec, pieceJ.i1.spec,
    pieceJ.c.spec, pieceJ.d.spec, pieceJ.a.spec, pieceJ.b.spec, ha, hp, k] at O
  replace O := O (by split <;> simp [rows_le, cols_le]) (fun j k l => ((lazy (p1 j k l)).add (entry_ite (q1 j k l) l)).mono)
    (fun j k l => ((lazy (q1 j k l)).add (entry_ite (p1 j k l) l)).mono) (moment_red T S big s4.1 s4.2.1)
    (moment_red T S big s4.2.2.1 s4.2.2.2) fun f => by simp only [f, if_true, add_comm (P ..), max_comm, and_self]
  have := h.facts
  --> this : Facts
  have : B % 16 < 12 := hp.1 ▸ Nat.lt_add_right 3 f9
  reduce_by [pieceJ.m0, pieceJ.m1, pieceJ.h0, pieceJ.h1, pieceJ.h2, pieceJ.h3, pieceJ.i0, pieceJ.i1, pieceJ.c, pieceJ.d, pieceJ.a, pieceJ.b, ha, hp, k]
  --> t : ℝ;  t0 : t ≠ 0;  u : ℝ  ⊢ (long)
  rw [show ((p.oct + 121 : ℕ) - 128 : ℤ) = p.oct - 71 + 64 by clear * -; omega, zpow_add₀ two_ne_zero, mul_assoc (2 ^ _)]
  simp only [hp, ← intervalIntegral.integral_const_mul, TermJ, JPiece.slice]
  refine congrArg (· * _) <| intervalIntegral.integral_congr fun x _ => intervalIntegral.integral_congr fun y _ => congrArg (HMul.hMul _) (congrArg (HMul.hMul _) ?_)
  --> x : ℝ;  x✝¹ : x ∈ Set.uIcc (p.edge cells 0 (3 - p.axis) p.x0 t) (p.edge cells 0 (3 - p.axis) p.x1 t)
  --> y : ℝ;  x✝ : y ∈ Set.uIcc (p.edge cells (3 - p.axis) 0 p.y0 t) (p.edge cells (3 - p.axis) 0 p.y1 t)
  --> ⊢ (long)
  have a m n (f g : ℕ → ℕ → ℝ) : Poly2 m n (fun j k => f j k + g j k) x y = Poly2 m n f x y + Poly2 m n g x y := by simp only [Poly2, add_mul, sum_add_distrib]
  refine Eq.trans (congrArg₂ _ ?_ ?_) (b := combine p.form _ (Poly2 (max (rows e b (arPos b p.src)) 0) (max (cols e b (arPos b p.src)) 0) (Q t) x y)
    (-Poly2 (max (rows e b (arPos b p.cell)) 0) (max (cols e b (arPos b p.cell)) 0) (P t) x y)) ?_
  --> ⊢ p.source cells t x y = Poly2 (max (rows e b (arPos b p.src)) 0) (max (cols e b (arPos b p.src)) 0) (Q t) x y
  · rw [q3, JPiece.source, JPiece.pulled]
    obtain l | l := ins.axis <;> by_cases f : p.form = 2 <;> simp [l, f, G1.place, cells, sel, mul_pow, div_eq_mul_inv, add_comm]
  --> ⊢ cells.poly p.cell (G1.place p.axis x (p.scale * t) y) = -Poly2 (max (rows e b (arPos b p.cell)) 0) (max (cols e b (arPos b p.cell)) 0) (P t) x y
  · rw [p3]
    obtain l | l := ins.axis <;> simp [l, G1.place, cells, sel]
  have s {f : ℕ → ℕ → ℝ} {a b c} (h : ∀ m n, f (max a m) (max b n) = c) : ∃ c, ∀ m n, f (max a m) (max b n) = c ∧ f (max m a) (max n b) = c :=
    ⟨c, fun m n => by rw [max_comm m, max_comm n, h, and_self]⟩
  obtain ⟨⟨v, p3⟩, w, q3⟩ := And.intro (s (f := (Poly2 · · (P t) x y)) (p3 · · t x y)) (s (f := (Poly2 · · (Q t) x y)) (q3 · · t x y))
  --> v : ℝ
  --> p3 : ∀ (m n : ℕ), Poly2 (max (rows e b (arPos b p.cell)) m) (max (cols e b (arPos b p.cell)) n) (P t) x y = v ∧ Poly2 (max m (rows e b (arPos b p.cell))) (max n (cols e b (arPos b p.cell))) (P t) x y = v
  --> w : ℝ
  --> q3 : ∀ (m n : ℕ), Poly2 (max (rows e b (arPos b p.src)) m) (max (cols e b (arPos b p.src)) n) (Q t) x y = w ∧ Poly2 (max m (rows e b (arPos b p.src))) (max n (cols e b (arPos b p.src))) (Q t) x y = w
  --> ⊢ (long)
  obtain f | f := (by decide : ∀ f < 9, f < 6 ∧ f / 6 = 0 ∨ ¬f < 6 ∧ f / 6 = 1) _ f9 <;>
  simp only [combine, f, reduceIte, add_zero, a, p3, q3, U, sgn, Nat.reduceSub, one_ne_zero] <;> ring

end Ar.Prog
end
end

section -- G1.Arith.Tame
/-! `Cells.Tame`, and the mass. -/

noncomputable section
namespace Ar
open Finset G1 Numerics MeasureTheory

theorem log_series {w : ℝ} (h : |w| ≤ 1) : |∑ k ∈ range 58, 1 / (k * 3 ^ k) * w ^ k + Real.log (1 + -w / 3)| ≤ 1 / 2 ^ 97 := by
  have l : ‖((-w / 3 : ℝ) : ℂ)‖ ≤ 1 / 3 := by simpa using div_le_div_of_nonneg_right h zero_le_three
  have := Complex.norm_log_sub_logTaylor_le 57 (l.trans_lt (by norm_num))
  --> this : ‖Complex.log (1 + ↑(-w / 3)) - Complex.logTaylor (57 + 1) ↑(-w / 3)‖ ≤ ‖↑(-w / 3)‖ ^ (57 + 1) * (1 - ‖↑(-w / 3)‖)⁻¹ / (↑57 + 1)
  grw [l, l] at this
  --> this : … ≤ (1 / 3) ^ (57 + 1) * (1 - 1 / 3)⁻¹ / (↑57 + 1)
  · refine le_trans ?_ (this.trans (by norm_num))
    --> ⊢ … ≤ ‖Complex.log (1 + ↑(-w / 3)) - Complex.logTaylor (57 + 1) ↑(-w / 3)‖
    rw [← Real.norm_eq_abs, ← Complex.norm_real, Complex.ofReal_add, Complex.ofReal_log (by linarith [le_of_abs_le h]),
      sub_eq_neg_add, Complex.logTaylor, ← sum_neg_distrib]
    --> ⊢ ‖↑(∑ k ∈ range 58, 1 / (↑k * 3 ^ k) * w ^ k) + Complex.log ↑(1 + -w / 3)‖ ≤ ‖∑ x ∈ range (57 + 1), -((-1) ^ (x + 1) * ↑(-w / 3) ^ x / ↑x) + Complex.log (1 + ↑(-w / 3))‖
    push_cast
    --> ⊢ ‖∑ x ∈ range 58, 1 / (↑x * 3 ^ x) * ↑w ^ x + Complex.log (1 + -↑w / 3)‖ ≤ ‖∑ x ∈ range 58, -((-1) ^ (x + 1) * (-↑w / 3) ^ x / ↑x) + Complex.log (1 + -↑w / 3)‖
    refine le_of_eq (congrArg (‖· + _‖) (sum_congr rfl fun k _ => ?_))
    --> k : ℕ;  x✝ : k ∈ range 58  ⊢ 1 / (↑k * 3 ^ k) * ↑w ^ k = -((-1) ^ (k + 1) * (-↑w / 3) ^ k / ↑k)
    rw [pow_succ', mul_assoc, ← mul_pow, mul_div, neg_one_mul (-_), neg_neg, div_pow]
    --> ⊢ 1 / (↑k * 3 ^ k) * ↑w ^ k = -(-1 * (↑w ^ k / 3 ^ k) / ↑k)
    field_simp
  --> ⊢ 0 ≤ (1 - ‖↑(-w / 3)‖)⁻¹
  all_goals first | linarith | exact inv_nonneg.2 (by linarith)

theorem cocycle_log (h : Facts) {j : ℤ} {z : ℝ} (hj : |j| ≤ 72) (hz : z ∈ Set.Icc (1 / 2) 1) :
    |Cocycle j z + gamma - Real.log (2 ^ j * z)| ≤ 1 / 2 ^ 96 := by
  have w : |3 - 4 * z| ≤ 1 := abs_le.2 ⟨by linarith [hz.2], by linarith [hz.1]⟩
  have z0 := one_half_pos.trans_le hz.1
  --> z0 : 0 < z
  have a : |j * (arConst 58 - Real.log 2)| ≤ 72 * (1 / 2 ^ 120) := norm_mul_le_of_le (α := ℝ) (by rify at hj; exact hj) (h.arConsts.2 58 (by simp)).2
  have b : |∑ k ∈ range 58, (arConst k - (1 / (k * 3 ^ k) + if k = 0 then Real.log (4 / 3) else 0)) * (3 - 4 * z) ^ k| ≤
      ∑ _ ∈ range 58, 1 / 2 ^ 120 * 1 := norm_sum_le_of_le (E := ℝ) _ fun k l => norm_mul_le_of_le (by
    --> k : ℕ;  l : k ∈ range 58
    --> ⊢ ‖arConst k - (1 / (↑k * 3 ^ k) + if k = 0 then Real.log (4 / 3) else 0)‖ ≤ 1 / 2 ^ 120
    refine le_trans (le_of_eq ?_) (h.arConsts.2 k (Nat.lt_add_right 1 (mem_range.1 l))).2
    --> ⊢ … = |arConst k - if k = 0 then Real.log (4 / 3) else if k = 58 then Real.log 2 else 1 / (↑k * 3 ^ k)|
    split <;> simp [*, (mem_range.1 l).ne]) ((norm_pow ..).trans_le (pow_le_one₀ (abs_nonneg _) w))
  --> b : |∑ k ∈ range 58, (arConst k - (1 / (↑k * 3 ^ k) + if k = 0 then Real.log (4 / 3) else 0)) * (3 - 4 * z) ^ k| ≤ ∑ x ∈ range 58, 1 / 2 ^ 120 * 1
  refine le_trans (le_of_eq (congrArg abs ?_)) ((norm_sub_le_of_le (E := ℝ) a (norm_add_le_of_le b (log_series w))).trans (by norm_num))
  --> ⊢ … = ↑j * (arConst 58 - Real.log 2) - (∑ k ∈ range 58, (arConst k - (1 / (↑k * 3 ^ k) + if k = 0 then Real.log (4 / 3) else 0)) * (3 - 4 * z) ^ k + (∑ k ∈ range 58, 1 / (↑k * 3 ^ k) * (3 - 4 * z) ^ k + Real.log (1 + -(3 - 4 * z) / 3)))
  rw [show 1 + -(3 - 4 * z) / 3 = 4 / 3 * z by ring, Real.log_mul (by positivity) z0.ne', Real.log_mul (by simp) z0.ne', Real.log_zpow]
  --> ⊢ Cocycle j z + gamma - (↑j * Real.log 2 + Real.log z) = ↑j * (arConst 58 - Real.log 2) - (… + (… + (Real.log (4 / 3) + Real.log z)))
  simp only [sub_mul, add_mul, sum_sub_distrib, sum_add_distrib, ite_mul, zero_mul, sum_ite_eq', Cocycle]
  --> ⊢ ↑j * arConst 58 - gamma - ∑ k ∈ range 58, arConst k * (3 - 4 * z) ^ k + gamma - (↑j * Real.log 2 + Real.log z) = ↑j * (arConst 58 - Real.log 2) - (∑ x ∈ range 58, arConst x * (3 - 4 * z) ^ x - (∑ x ∈ range 58, 1 / (↑x * 3 ^ x) * (3 - 4 * z) ^ x + if 0 ∈ range 58 then Real.log (4 / 3) * (3 - 4 * z) ^ 0 else 0) + …)
  rw [if_pos (by simp)]
  --> ⊢ … = ↑j * (arConst 58 - Real.log 2) - (… - (… + Real.log (4 / 3) * (3 - 4 * z) ^ 0) + …)
  generalize 3 - 4 * z = w
  --> w : ℝ
  --> ⊢ ↑j * arConst 58 - gamma - ∑ k ∈ range 58, arConst k * w ^ k + gamma - (↑j * Real.log 2 + Real.log z) = ↑j * (arConst 58 - Real.log 2) - (∑ x ∈ range 58, arConst x * w ^ x - (∑ x ∈ range 58, 1 / (↑x * 3 ^ x) * w ^ x + Real.log (4 / 3) * w ^ 0) + (∑ k ∈ range 58, 1 / (↑k * 3 ^ k) * w ^ k + (Real.log (4 / 3) + Real.log z)))
  ring

theorem reach {i : ℕ} {x : ℝ} (h : arReach i ≤ 512) (hx : x ∈ ivSet i) : |x| ≤ 2 ^ 71 := by
  have (s : ℕ) (_ : s ≤ 1) : |G1.face i s| ≤ 2 ^ 71 := by
    have a : |ivN i + s| ≤ (max (i % 4096 - 2047) (2048 - i % 4096) : ℕ) := by rw [abs_le, ivN]; /-> ⊢ -… ≤ ↑(i % 4096) - 2048 + ↑s ∧ ↑(i % 4096) - 2048 + ↑s ≤ ↑(max (i % 4096 - 2047) (2048 - i % 4096)) -/ omega
    have b : ivE i ≤ (i / 4096 - 94 : ℕ) + 62 := by rw [ivE]; /-> ⊢ ↑(i / 4096) - 32 ≤ ↑(i / 4096 - 94) + 62 -/ omega
    rw [arReach.spec] at h
    --> h : max (i % 4096 - 2047) (2048 - i % 4096) * 2 ^ (i / 4096 - 94) ≤ 512
    generalize max (i % 4096 - 2047) _ = m, i / 4096 - 94 = n at *
    --> m n : ℕ;  h : m * 2 ^ n ≤ 512;  a : |ivN i + ↑s| ≤ ↑m;  b : ivE i ≤ ↑n + 62
    rify at a h
    --> a : |↑(ivN i) + ↑s| ≤ ↑m;  h : ↑m * 2 ^ n ≤ 512
    grw [G1.face, abs_mul, a, abs_zpow, abs_two, b, zpow_add₀ two_ne_zero, zpow_natCast, ← mul_assoc, h] <;> norm_num
  exact (abs_le_max_abs_abs hx.1 hx.2.le).trans (max_le (this 0 zero_le_one) (this 1 le_rfl))

theorem touches {i : ℕ} {x : ℝ} (h : |x| ≤ 1 / 2 ^ 72) (hx : x ∈ ivSet i) : (i % 4096 + 1) / 2 = 1024 := by
  have : |x / 2 ^ ivE i| < 1 := by
    grw [abs_div, abs_zpow, abs_two, h, ← show -32 ≤ ivE i by rw [ivE]; omega] <;> norm_num
  obtain ⟨⟨a, b⟩, c, d⟩ := And.intro (abs_lt.1 this) (loc_mem ⟨hx.1, hx.2.le⟩)
  --> a : -1 < x / 2 ^ ivE i;  b : x / 2 ^ ivE i < 1;  c : 0 ≤ loc i x;  d : loc i x ≤ 1
  rw [loc] at c d
  --> c : 0 ≤ x / 2 ^ ivE i - ↑(ivN i);  d : x / 2 ^ ivE i - ↑(ivN i) ≤ 1
  have : -2 < ivN i ∧ ivN i < 1 := by rify; /-> ⊢ -2 < ↑(ivN i) ∧ ↑(ivN i) < 1 -/ constructor <;> linarith
  rw [ivN] at this
  --> this : -2 < ↑(i % 4096) - 2048 ∧ ↑(i % 4096) - 2048 < 1
  omega

theorem poly_le {c : ℕ} {x : Pt} (h : x ∈ boxSet (cells.box c)) : |poly c x| ≤ 2 ^ (meshInfo c / 32768) / 2 ^ 512 *
    ∑ i ∈ range (arDeg c 0), ∑ j ∈ range (arDeg c 1), ∑ k ∈ range (arDeg c 2), |arCoef c i j k| * arScale i * arScale j * arScale k := by
  have s {a : ℕ} {f g : ℕ → ℝ} (z : ∀ i, arDeg c a ≤ i → f i = 0) (l : ∀ i < 20, |f i| ≤ g i) :
      |∑ i ∈ range 20, f i| ≤ ∑ i ∈ range (arDeg c a), g i :=
    sum_pad (deg_le c a) z ▸ norm_sum_le_of_le (E := ℝ) _ fun i k => l i ((mem_range.1 k).trans_le (deg_le c a))
  have p {a k y} (l : k < 20) (h : y ∈ ivSet (side (cells.box c) a)) : |Phi (arSide c a) 0 k y| ≤ arScale k := by
    rw [scale_eq l, ← side_eq]
    --> ⊢ |Phi (side (cells.box c) a) 0 k y| ≤ ↑(128 * k + 64).sqrt
    exact Phi_le l (loc_mem ⟨h.1, h.2.le⟩)
  rw [poly, abs_mul, abs_zpow, abs_two, ex, zpow_sub₀ two_ne_zero, zpow_natCast, zpow_ofNat]
  --> ⊢ 2 ^ (meshInfo c / 32768) / 2 ^ 512 * |∑ i ∈ range 20, ∑ j ∈ range 20, ∑ k ∈ range 20, arCoef c i j k * Phi (arSide c 0) 0 i x.1 * Phi (arSide c 1) 0 j x.2.1 * Phi (arSide c 2) 0 k x.2.2| ≤ …
  refine mul_le_mul_of_nonneg_left (s ?_ fun i a => s ?_ fun j b => s ?_ fun k d =>
    norm_mul_le_of_le (α := ℝ) (norm_mul_le_of_le (norm_mul_le_of_le le_rfl (p a h.1)) (p b h.2.1)) (p d h.2.2)) (by positivity) <;>
  simp +contextual [coef_zero]

theorem tame (h : Facts) : cells.Tame gamma where
  poly := continuous_poly
  cocycle j := by unfold cells Cocycle; /-> ⊢ Continuous ({ first := meshFirst, box := meshBox, poly := poly, weight := arWeight, cocycle := fun j z => ↑j * arConst 58 - gamma - ∑ k ∈ range 58, arConst k * (3 - 4 * z) ^ k }.cocycle j) -/ fun_prop
  gamma := ⟨by unfold gamma; positivity, by grw [gamma, h.arConsts.1]; /-> ⊢ ↑4611686018427387904 * 2 ^ (-62) ≤ 1 -/ norm_num⟩
  log j hj z := cocycle_log h (abs_le.2 ⟨le_trans (by simp) hj.1, hj.2⟩)
  far k hk c hc x hx r := by
    --> ⊢ cells.poly c x = 0
    refine poly_zero ((holds (arCellOk.spec c) (cell_facts h hk hc).2).2.2.2.2.1.resolve_right fun a => r.not_ge ?_) x
    --> a : arReach (arSide c 1) ≤ 512 ∧ arReach (arSide c 2) ≤ 512  ⊢ rad x ≤ 2 ^ 71
    simp only [← side_eq] at a
    --> a : arReach (side (cells.box c) 1) ≤ 512 ∧ arReach (side (cells.box c) 2) ≤ 512
    exact max_le (reach a.1 hx.2.1) (reach a.2 hx.2.2)
  near k hk c hc x hx r := by
    --> ⊢ |cells.poly c x| ≤ if k < 3 then 2 ^ 20 else 2 ^ 6
    replace hk := (by decide : ∀ k ∈ [0, 2, 3, 5], k < 6 ∧ k % 3 ≠ 1) k hk
    --> hk : k < 6 ∧ k % 3 ≠ 1
    obtain ⟨rfl, ok⟩ := cell_facts h hk.1 hc
    --> ok : arCellOk c = 1;  hc : c ∈ cells.ids (arMesh c);  hk : arMesh c < 6 ∧ arMesh c % 3 ≠ 1
    --> ⊢ |cells.poly c x| ≤ if arMesh c < 3 then 2 ^ 20 else 2 ^ 6
    obtain a | a | a | a := (holds (arCellOk.spec c) ok).2.2.2.2.2
    --> a : arMesh c % 3 = 1
    · cases hk.2 a
    --> a : (arSide c 1 % 4096 + 1) / 2 ≠ 1024
    · cases a (touches (le_of_max_le_left r) (side_eq .. ▸ hx.2.1))
    --> a : (arSide c 2 % 4096 + 1) / 2 ≠ 1024
    · cases a (touches (le_of_max_le_right r) (side_eq .. ▸ hx.2.2))
    --> a : 2 ^ (meshInfo c / 32768) / 2 ^ 512 * ∑ i ∈ range (arDeg c 0), ∑ j ∈ range (arDeg c 1), ∑ k ∈ range (arDeg c 2), |arCoef c i j k| * ↑(arScale i) * ↑(arScale j) * ↑(arScale k) ≤ if arMesh c < 3 then 2 ^ 20 else 2 ^ 6
    · exact (poly_le hx).trans a

theorem cell_mass (c : ℕ) : ∫ x in boxSet (cells.box c), poly c x = arCellMass c / 2 ^ 599 := by
  have s (f : ℕ → Pt → ℝ) (h : ∀ i, Continuous (f i)) :
      ∫ x in boxSet (cells.box c), ∑ i ∈ range 20, f i x = ∑ i ∈ range 20, ∫ x in boxSet (cells.box c), f i x :=
    integral_finsetSum _ fun i _ => ((h i).continuousOn.integrableOn_compact (isCompact_Icc.prod (isCompact_Icc.prod isCompact_Icc))).mono_set
      (Set.prod_mono Set.Ico_subset_Icc_self (Set.prod_mono Set.Ico_subset_Icc_self Set.Ico_subset_Icc_self))
  have one (i k) : ∫ x in ivSet i, Phi i 0 k x = Phi i 1 k (G1.face i 1) := by
    rw [← int_Phi, intervalIntegral.integral_of_le (by unfold G1.face; gcongr; simp), ivSet, integral_Ico_eq_integral_Ioc]
  have p (r : ℝ) (i j k) : ∫ x in boxSet (cells.box c), r * Phi (arSide c 0) 0 i x.1 * Phi (arSide c 1) 0 j x.2.1 * Phi (arSide c 2) 0 k x.2.2 =
      r * ((∫ x in ivSet (arSide c 0), Phi (arSide c 0) 0 i x) * ((∫ x in ivSet (arSide c 1), Phi (arSide c 1) 0 j x) * ∫ x in ivSet (arSide c 2), Phi (arSide c 2) 0 k x)) := by
    rw [← setIntegral_prod_mul, ← setIntegral_prod_mul, ← integral_const_mul]
    --> ⊢ … = ∫ (a : ℝ × ℝ × ℝ) in ivSet (arSide c 0) ×ˢ ivSet (arSide c 1) ×ˢ ivSet (arSide c 2), r * (Phi (arSide c 0) 0 i a.1 * (Phi (arSide c 1) 0 j a.2.1 * Phi (arSide c 2) 0 k a.2.2)) ∂volume.prod (volume.prod volume)
    simp only [boxSet, side_eq, mul_assoc, Measure.volume_eq_prod]
  simp (disch := fun_prop) only [poly, integral_const_mul, s, p, one]
  --> ⊢ 2 ^ ex c * ∑ x ∈ range 20, ∑ x_1 ∈ range 20, ∑ x_2 ∈ range 20, arCoef c x x_1 x_2 * (Phi (arSide c 0) 1 x (face (arSide c 0) 1) * (Phi (arSide c 1) 1 x_1 (face (arSide c 1) 1) * Phi (arSide c 2) 1 x_2 (face (arSide c 2) 1))) = arCellMass c / 2 ^ 599
  simp +contextual only [Phi_top, mul_ite, ite_mul, mul_zero, zero_mul, sum_ite_eq', show 0 ∈ range 20 by simp, if_true]
  --> ⊢ 2 ^ ex c * (arCoef c 0 0 0 * (2 ^ (ivE (arSide c 0) + 3) * (2 ^ (ivE (arSide c 1) + 3) * 2 ^ (ivE (arSide c 2) + 3)))) = arCellMass c / 2 ^ 599
  rw [arCellMass.spec, mul_left_comm, mul_div_assoc]
  --> ⊢ arCoef c 0 0 0 * (2 ^ ex c * …) = arCoef c 0 0 0 * (2 ^ (meshInfo c / 32768 + arSide c 0 / 4096 + arSide c 1 / 4096 + arSide c 2 / 4096) / 2 ^ 599)
  simp only [← zpow_natCast, ← zpow_add₀ (two_ne_zero' ℝ), ← zpow_sub₀ (two_ne_zero' ℝ), ex, ivE]
  --> ⊢ arCoef c 0 0 0 * 2 ^ (↑(meshInfo c / 32768) - 512 + (↑(arSide c 0 / 4096) - 32 + 3 + (↑(arSide c 1 / 4096) - 32 + 3 + (↑(arSide c 2 / 4096) - 32 + 3)))) = arCoef c 0 0 0 * 2 ^ (↑… - ↑599)
  congr 2
  --> ⊢ ↑(meshInfo c / 32768) - 512 + … = … - ↑599
  omega

theorem mass_eq : cells.mass 2 = arMass := by
  simp only [Cells.mass, poly_eq, cell_mass, ← sum_div]
  --> ⊢ (∑ i ∈ cells.ids 2, arCellMass i) / 2 ^ 599 = arMass
  exact congrArg (· / _) (sum_Ico_eq_sum_range ..)

end Ar
end
end

section -- G1.Arith.Main
/-! The sum of all terms equals the claim. -/

noncomputable section
namespace Ar
open Finset G1 Fp Numerics
set_option maxHeartbeats 400000
variable {e : Two ℝ} {b i n : ℕ}

namespace Prog

def pieces : Pieces := ⟨geoM, geoJ, geoA, geoB, geoNode⟩

def Piece (n : ℕ) (t u : ℝ) : ℝ :=
  if n < geoM then TermM (.decode geoNode (geoA n) (geoB n)) (sgn (geoA n / 2 % 2) * t) u else TermJ (.decode (geoA n) (geoB n)) t

def Part (s : ℕ → ℕ) (b : ℕ) (t u : ℝ) : ℝ := ∑ i ∈ range (s (b + 1) - s b), Piece (s b + i) t u

theorem quarters.red [Lit e] (h : Facts) (v : pieces.Valid cells) (hb : b < 4) : quarters e b ≜ ∑ i ∈ range arChunks, Part arCut (b * arChunks + i) t u := by
  obtain ⟨⟨-, hm, c⟩, N, ok⟩ := And.intro h.arCuts (And.intro h.arNodes h.arMs)
  --> hm : arCut (4 * arChunks) = geoM;  c : ∀ h < 4 * arChunks, arCut h ≤ arCut (h + 1)
  --> N : ∀ h < 4 * arChunks, ∀ i < arNode (2 * h + 1) - arNode (2 * h), arNodeOk (h / arChunks) (geoNode (arNode (2 * h) + i)) = 1
  --> ok : ∀ h < 4 * arChunks, ∀ i < arCut (h + 1) - arCut h, arMOk (h / arChunks) h (geoA (arCut h + i)) (geoB (arCut h + i)) = 1
  simp only [quarters.spec, work.spec, hb, if_true, blockM.spec, chunksSum.spec, arPart, one_ne_zero, if_false]
  --> ⊢ e.Red … (fpPack e.a.p e.b.p (∑ i ∈ range arChunks, fpLo (chunks e b (b * arChunks) i)) (∑ i ∈ range arChunks, fpHi (chunks e b (b * arChunks) i)))
  generalize arChunks = n at *
  --> n : ℕ;  hm : arCut (4 * n) = geoM;  c : ∀ h < 4 * n, arCut h ≤ arCut (h + 1)
  --> N : ∀ h < 4 * n, ∀ i < arNode (2 * h + 1) - arNode (2 * h), arNodeOk (h / n) (geoNode (arNode (2 * h) + i)) = 1
  --> ok : ∀ h < 4 * n, ∀ i < arCut (h + 1) - arCut h, arMOk (h / n) h (geoA (arCut h + i)) (geoB (arCut h + i)) = 1
  --> ⊢ e.Red (fun t u => ∑ i ∈ range n, Part arCut (b * n + i) t u) (fpPack e.a.p e.b.p (∑ i ∈ range n, fpLo (chunks e b (b * n) i)) (∑ i ∈ range n, fpHi (chunks e b (b * n) i)))
  refine .pack (.sum fun i l => Two.Red.raw ?_)
  --> i : ℕ;  l : i < n  ⊢ e.Red (Part arCut (b * n + i)) (chunks e b (b * n) i)
  have o : b * n + i < 4 * n := by grw [Nat.le_of_lt_succ hb]; clear * - l; /-> ⊢ 3 * n + i < 4 * n -/ omega
  obtain ⟨N, ok⟩ := And.intro (N _ o) (ok _ o)
  --> N : ∀ i_1 < arNode (2 * (b * n + i) + 1) - arNode (2 * (b * n + i)), arNodeOk ((b * n + i) / n) (geoNode (arNode (2 * (b * n + i)) + i_1)) = 1
  --> ok : ∀ i_1 < arCut (b * n + i + 1) - arCut (b * n + i), arMOk ((b * n + i) / n) (b * n + i) (geoA (arCut (b * n + i) + i_1)) (geoB (arCut (b * n + i) + i_1)) = 1
  rw [div_digit l] at N ok
  --> N : ∀ i_1 < …, arNodeOk b … = 1
  --> ok : ∀ i_1 < …, arMOk b (b * n + i) (geoA (arCut (b * n + i) + i_1)) (geoB (arCut (b * n + i) + i_1)) = 1
  have this j l := have k : arCut (b * n + i) + j < geoM := (Nat.add_lt_of_lt_sub' l).trans_le (hm ▸ (sum_blocks arCut 0 _ c).1 _ o)
    (pieceM.red (e := e) (first := b * n) (A := geoA _) (B := geoB _) ⟨h, v.sides⟩ hb l ⟨rfl, rfl⟩ (v.insideM _ k) (ok j l) ⟨rfl, rfl⟩ N).congr
      (G := Piece (arCut (b * n + i) + j)) fun _ _ _ => if_pos k
  --> this : ∀ j < arCut (b * n + i + 1) - arCut (b * n + i), e.Red (Piece (arCut (b * n + i) + j)) (pieceM e b (b * n) (arCut (b * n + i)) (arCut (b * n + i + 1) - arCut (b * n + i)) (arNode (2 * (b * n + i))) (arNode (2 * (b * n + i) + 1) - arNode (2 * (b * n + i))) j)
  clear * - this
  reduce_by [chunk, pieceMSum, arPart, one_ne_zero]
  --> t : ℝ;  t0 : t ≠ 0;  u : ℝ
  --> ⊢ Part arCut (b * n + i) t u = if arCut (b * n + i + 1) - arCut (b * n + i) = 0 then 0 else ∑ i_1 ∈ range (arCut (b * n + i + 1) - arCut (b * n + i)), Piece (arCut (b * n + i) + i_1) t u
  exact (ite_eq_right_iff.2 fun h => by rw [Part, h, sum_range_zero]).symm

theorem blocks.red [Lit e] (h : Facts) (v : pieces.Valid cells) (l : b < 648) : blocks e b ≜ Part (geoStart <| · + 16) b t u := by
  obtain ⟨hm, hj, c, -⟩ := h.arBlocks
  --> hm : geoStart 16 = geoM;  hj : geoStart 664 = geoM + geoJ
  --> c : ∀ b < 648, geoStart (b + 16) ≤ geoStart (b + 1 + 16)
  have s n (l : n ≤ 648) := (sum_blocks (geoStart <| · + 16) 0 n fun b k => c b (k.trans_le l)).1
  --> s : ∀ n ≤ 648, ∀ b ≤ n, geoStart (b + 16) ≤ geoStart (n + 16)
  have ok := h.arJs b l
  --> ok : ∀ i < geoStart (b + 1 + 16) - geoStart (b + 16), arJOk (b + 16) (geoA (geoStart (b + 16) + i)) (geoB (geoStart (b + 16) + i)) = 1
  have hb : ¬b + 16 < 4 := (Nat.le_add_left 4 (b + 12)).not_gt
  have := And.intro (s b l.le 0 zero_le) (s _ le_rfl (b + 1) l)
  --> this : geoStart (0 + 16) ≤ geoStart (b + 16) ∧ geoStart (b + 1 + 16) ≤ geoStart (648 + 16)
  simp only [blocks.spec, work.spec, hb, if_false, Nat.reduceAdd, hm, hj] at this ⊢
  --> this : geoM ≤ geoStart (b + 16) ∧ geoStart (b + 1 + 16) ≤ geoM + geoJ  ⊢ (long)
  generalize hg : fpSub .. = g
  --> g : ℕ
  --> hg : fpSub e.a.p e.b.p (fpSub e.a.p e.b.p (fpMul e.a.p e.b.p (fpSub e.a.p e.b.p (fpNat e.a.p e.b.p (work.oct e (b + 16))) (fpNat e.a.p e.b.p 71)) (const e 17826)) (fpMul e.a.p e.b.p (fpNat e.a.p e.b.p meshGamma) (bin e 962))) (horner e (fpSub e.a.p e.b.p (fpNat e.a.p e.b.p 3) (fpMul e.a.p e.b.p (fpNat e.a.p e.b.p 4) (fpPack e.a.p e.b.p e.a.z e.b.z))) 17768 57) = g
  --> ⊢ e.Red … (blockJ e (b + 16) (geoStart (b + 16)) (geoStart (b + 16 + 1) - geoStart (b + 16)) g)
  replace hg : g ≜ Cocycle (work.oct e (b + 16) - 71) t := by
    rw [← hg]
    --> ⊢ e.Red … (fpSub e.a.p e.b.p (fpSub e.a.p e.b.p (fpMul e.a.p e.b.p (fpSub e.a.p e.b.p (fpNat e.a.p e.b.p (work.oct e (b + 16))) (fpNat e.a.p e.b.p 71)) (const e 17826)) (fpMul e.a.p e.b.p (fpNat e.a.p e.b.p meshGamma) (bin e 962))) (horner e (fpSub e.a.p e.b.p (fpNat e.a.p e.b.p 3) (fpMul e.a.p e.b.p (fpNat e.a.p e.b.p 4) (fpPack e.a.p e.b.p e.a.z e.b.z))) 17768 57))
    run_tac ArMeta.synthGoal #[]
    --> t : ℝ;  t0 : t ≠ 0;  u : ℝ
    --> ⊢ … = (↑(work.oct e (b + 16)) - ↑71) * Const 17826 - ↑meshGamma * 2 ^ (↑962 - 1024) - ∑ m ∈ range (57 + 1), Const (17768 + m) * (↑3 - ↑4 * t) ^ m
    norm_num [Const_log, @Const_log 58, Cocycle, gamma]
  simp only [blockJ.spec, pieceJSum.spec, arPart, reduceIte, one_ne_zero]
  --> ⊢ e.Red … (fpPack e.a.p e.b.p (∑ n ∈ range …, fpLo (pieceJ e (b + 16) (geoStart (b + 16)) (geoStart (b + 16 + 1) - geoStart (b + 16)) g n)) (∑ n ∈ range (geoStart (b + 16 + 1) - geoStart (b + 16)), fpHi (pieceJ e (b + 16) (geoStart (b + 16)) (geoStart (b + 16 + 1) - geoStart (b + 16)) g n)))
  unfold Part
  --> ⊢ e.Red (fun t u => ∑ i ∈ range ((fun x => geoStart (x + 16)) (b + 1) - (fun x => geoStart (x + 16)) b), Piece ((fun x => geoStart (x + 16)) b + i) t u) …
  beta_reduce
  --> ⊢ e.Red (fun t u => ∑ i ∈ range (geoStart (b + 1 + 16) - geoStart (b + 16)), Piece (geoStart (b + 16) + i) t u) …
  generalize geoStart (b + 16) = s, geoStart (b + 1 + 16) = n at *
  --> s n : ℕ;  ok : ∀ i < n - s, arJOk (b + 16) (geoA (s + i)) (geoB (s + i)) = 1
  --> this : geoM ≤ s ∧ n ≤ geoM + geoJ
  --> ⊢ e.Red (fun t u => ∑ i ∈ range (n - s), Piece (s + i) t u) (fpPack e.a.p e.b.p (∑ n_1 ∈ range (n - s), fpLo (pieceJ e (b + 16) s (n - s) g n_1)) (∑ n_1 ∈ range (n - s), fpHi (pieceJ e (b + 16) s (n - s) g n_1)))
  have this i (l : i < n - s) : pieceJ e (b + 16) s (n - s) g i ≜ Piece (s + i) t u := by
    have k : geoM ≤ s + i ∧ s + i - geoM < geoJ := by omega
    have := v.insideJ _ k.2
    --> this : (pieces.j (s + i - geoM)).Inside cells
    simp only [Pieces.j, pieces, Nat.add_sub_of_le k.1] at this
    --> this : (JPiece.decode (geoA (s + i)) (geoB (s + i))).Inside cells
    exact (pieceJ.red ⟨h, v.sides⟩ hb ⟨rfl, rfl⟩ rfl this (ok i l) hg).congr fun _ _ _ => if_neg k.1.not_gt
  exact .pack (.sum fun i l => (this i l).raw)

theorem terms_ok (h : Facts) (v : pieces.Valid cells) : Ht (Big.grow 28) (fun t u _ => ∑ i ∈ range (geoM + geoJ), Piece i t u) ∧
    Near (fun t u => ∑ i ∈ range (geoM + geoJ), Piece i t u) (pieces.total cells kappa) (1 / 2 ^ 100) := by
  have m i (l : i < geoM) : Term (Piece i) (kappa (pieces.m i).form * (pieces.m i).value cells) := by
    unfold Piece
    --> ⊢ Term (fun t u => if i < geoM then TermM (MPiece.decode geoNode (geoA i) (geoB i)) (sgn (geoA i / 2 % 2) * t) u else TermJ (JPiece.decode (geoA i) (geoB i)) t) …
    simp only [l, if_true]
    --> ⊢ Term (fun t u => …) …
    exact (TermM_ok ⟨h, v.sides⟩ (v.insideM i l) (Nat.mod_lt _ (by decide)).le (v.bounded i l)).flip _
  have j i (l : i < geoJ) : Term (Piece (geoM + i)) (kappa (pieces.j i).form * (pieces.j i).value cells) := by
    have this b (k : b ≤ 648) (l : geoM + i < geoStart (b + 16)) : ∃ b, arJOk b (geoA (geoM + i)) (geoB (geoM + i)) = 1 := by
      induction b with
      --> k : 0 ≤ 648;  l : geoM + i < geoStart (0 + 16)
      | zero => simp [h.arBlocks.1] at l
      --> ih : b ≤ 648 → geoM + i < geoStart (b + 16) → ∃ b, arJOk b (geoA (geoM + i)) (geoB (geoM + i)) = 1
      --> k : b + 1 ≤ 648;  l : geoM + i < geoStart (b + 1 + 16)
      | succ b ih => exact (lt_or_ge ..).elim (ih (Nat.le_of_lt k)) fun c => ⟨_, Nat.add_sub_of_le c ▸ h.arJs b k _ (Nat.sub_lt_sub_right c l)⟩
    obtain ⟨b, ok⟩ := this _ le_rfl ((Nat.add_lt_add_left l _).trans_eq h.arBlocks.2.1.symm)
    --> b : ℕ;  ok : arJOk b (geoA (geoM + i)) (geoB (geoM + i)) = 1
    obtain ⟨-, t, s, -⟩ := holds (arJOk.spec ..) ok
    --> t : arJCellOk b (geoB (geoM + i) / 16 % 4194304) (geoB (geoM + i) / 67108864 % 2048 + 34) = 1
    --> s : arJCellOk b (geoB (geoM + i) / 137438953472) (176 - geoB (geoM + i) / 67108864 % 2048) = 1
    have f {c n} (k : arJCellOk b c n = 1) : Fits c n := fun a l => by
      --> c n : ℕ;  k : arJCellOk b c n = 1;  a : ℕ;  l : a < 3  ⊢ ivE (arSide c a) ≤ ↑n - 32
      have := (holds (arJCellOk.spec ..) k).2
      --> this : arSide c 0 / 4096 ≤ n ∧ arSide c 1 / 4096 ≤ n ∧ arSide c 2 / 4096 ≤ n
      interval_cases a <;> simp only [ivE, sub_le_sub_iff_right, Nat.cast_le, this]
    unfold Piece
    --> ⊢ Term (fun t u => if geoM + i < geoM then TermM (MPiece.decode geoNode (geoA (geoM + i)) (geoB (geoM + i))) (sgn (geoA (geoM + i) / 2 % 2) * t) u else TermJ (JPiece.decode (geoA (geoM + i)) (geoB (geoM + i))) t) …
    simp only [(Nat.le_add_right ..).not_gt, if_false]
    --> ⊢ Term (fun t u => …) …
    exact TermJ_ok ⟨h, v.sides⟩ (v.insideJ i l) (f t) (f s) (Nat.mod_lt _ (by decide)) (Nat.mod_lt _ (by decide))
  have n := h.arBlocks.2.2.2
  --> n : geoM + geoJ ≤ 268435456
  refine ⟨.sumRange 28 n fun i l => (lt_or_ge i geoM).elim (fun k => (m i k).ht) fun k => Nat.add_sub_of_le k ▸ (j _ (by omega)).ht,
    ((Near.sum fun i l => (m i (mem_range.1 l)).near).add (.sum fun i l => (j i (mem_range.1 l)).near)).congr (fun _ _ _ => sum_range_add ..) rfl ?_⟩
  --> ⊢ ↑(#(range geoM)) * 2 ^ (-128) + ↑(#(range geoJ)) * 2 ^ (-128) ≤ 1 / 2 ^ 100
  grw [card_range, card_range, ← add_mul, ← Nat.cast_add, n]
  --> ⊢ ↑268435456 * 2 ^ (-128) ≤ 1 / 2 ^ 100
  norm_num

def Claim (i : ℕ) (t u : ℝ) : ℝ := arNumber i * t ^ ((i / 20 : ℕ) - 256 : ℤ) * u ^ (2 * (i % 20))

theorem number_eq : arNumber i = sgn (arField (10240 + i) % 2) * ((∑ j ∈ range (arField i), arByte (arFrom i + j) % 256 * 256 ^ j : ℕ) *
    ((∏ k ∈ range 64, (2 * k + 1) ^ arDen i k : ℕ) : ℝ)⁻¹ * 2 ^ ((arField (10240 + i) / 2 : ℕ) - DEPTH : ℤ)) := by
  rw [arNumber.spec, zpow_sub₀ two_ne_zero, zpow_natCast, zpow_ofNat, sgn, ite_mul, neg_one_mul, one_mul]
  simp only [Nat.cast_sum, Nat.cast_prod, Nat.cast_mul, Nat.cast_pow, Nat.cast_add, Nat.cast_one, Nat.cast_ofNat, one_div, inv_pow, prod_inv_distrib]

theorem claim.red : claim e i ≜ Claim i t u := by
  have this i n : arBig e.a.p e.b.p (i + n) n ≜ (∑ j ∈ range n, arByte (i + j) % 256 * 256 ^ j : ℕ) := by
    induction n generalizing i with
    --> ⊢ e.Red (fun t u => ↑(∑ j ∈ range 0, arByte (i + j) % 256 * 256 ^ j)) (arBig e.a.p e.b.p (i + 0) 0)
    | zero => reduce_by []; /-> t : ℝ;  t0 : t ≠ 0;  u : ℝ  ⊢ ↑(∑ j ∈ range 0, arByte (i + j) % 256 * 256 ^ j) = 0 -/ simp
    | succ n ih =>
      --> ih : ∀ (i : ℕ), e.Red (fun t u => ↑(∑ j ∈ range n, arByte (i + j) % 256 * 256 ^ j)) (arBig e.a.p e.b.p (i + n) n)
      --> ⊢ e.Red (fun t u => ↑(∑ j ∈ range (n + 1), arByte (i + j) % 256 * 256 ^ j)) (arBig e.a.p e.b.p (i + (n + 1)) (n + 1))
      replace ih := add_assoc i n 1 ▸ add_right_comm i 1 n ▸ ih (i + 1)
      --> ih : e.Red (fun t u => ↑(∑ j ∈ range n, arByte (i + 1 + j) % 256 * 256 ^ j)) (arBig e.a.p e.b.p (i + (n + 1)) n)
      reduce_by [Nat.add_one_ne_zero, Nat.add_sub_cancel]
      --> t : ℝ;  t0 : t ≠ 0;  u : ℝ
      --> ⊢ … = ↑(∑ j ∈ range n, arByte (i + 1 + j) % 256 * 256 ^ j) * ↑256 + ↑(arByte i % 256)
      simp [sum_range_succ', sum_mul, pow_succ, mul_assoc, add_assoc, add_comm 1]
  have this n (l : n ≤ 64) : arOdd e.a.p e.b.p i n ≜ ((∏ k ∈ range n, (2 * k + 1) ^ arDen i k : ℕ) : ℝ)⁻¹ := by
    induction n <;> reduce_by [Nat.add_one_ne_zero, Nat.add_sub_cancel] <;> simp +contextual [prod_range_succ, mul_comm]
  reduce_by []
  --> t : ℝ;  t0 : t ≠ 0;  u : ℝ
  --> ⊢ Claim i t u = if arField i = 0 then 0 else sgn (arField (10240 + i) % 2) * (↑(∑ j ∈ range (arField i), arByte (arFrom i + j) % 256 * 256 ^ j) * (↑(∏ k ∈ range 64, (2 * k + 1) ^ arDen i k))⁻¹ * 2 ^ (↑(arField (10240 + i) / 2) - ↑16900)) * (t ^ (i / 20) * t⁻¹ ^ 256) * u ^ (2 * (i % 20))
  rw [Claim, number_eq, zpow_sub₀ t0, zpow_natCast, zpow_ofNat, inv_pow, div_eq_mul_inv, Nat.cast_ofNat]
  --> ⊢ sgn (arField (10240 + i) % 2) * (… * 2 ^ (↑(arField (10240 + i) / 2) - 16900)) * (t ^ (i / 20) * (t ^ 256)⁻¹) * u ^ (2 * (i % 20)) = if arField i = 0 then 0 else sgn (arField (10240 + i) % 2) * (↑(∑ j ∈ range (arField i), arByte (arFrom i + j) % 256 * 256 ^ j) * (↑(∏ k ∈ range 64, (2 * k + 1) ^ arDen i k))⁻¹ * 2 ^ (↑(arField (10240 + i) / 2) - 16900)) * (t ^ (i / 20) * (t ^ 256)⁻¹) * u ^ (2 * (i % 20))
  exact (ite_eq_right_iff.2 fun h => by simp only [h, sum_range_zero, Nat.cast_zero, zero_mul, mul_zero]).symm

theorem claim_ht (h : Facts) (l : i < 10240) : Ht Big fun t u _ => Claim i t u := by
  have b (f : ℕ → ℕ) n : ∑ j ∈ range n, f j % 256 * 256 ^ j < 256 ^ n := by
    induction n with
    --> ⊢ ∑ j ∈ range 0, f j % 256 * 256 ^ j < 256 ^ 0
    | zero => simp
    --> ih : ∑ j ∈ range n, f j % 256 * 256 ^ j < 256 ^ n
    --> ⊢ ∑ j ∈ range (n + 1), f j % 256 * 256 ^ j < 256 ^ (n + 1)
    | succ n ih => grw [sum_range_succ, pow_succ', show f n % 256 ≤ 255 by omega]; /-> ⊢ ∑ x ∈ range n, f x % 256 * 256 ^ x + 255 * 256 ^ n < 256 * 256 ^ n -/ omega
  have s := h.arSizes i l
  --> s : 8 * arField i + arField (10240 + i) / 2 ≤ 21560
  have x : Ht (.const (2 ^ DEPTH) (WIDTH - DEPTH)) _ := ((Ht.natCast (𝕜 := ℝ) (8 * arField i) ((b (fun j => arByte (arFrom i + j)) _).le.trans (pow_mul 2 8 _).ge)).mul
    (.two_zpow (e := (arField (10240 + i) / 2 : ℕ) - DEPTH) DEPTH _ (by omega) le_rfl)).mono (by simp only [Bnd.le, Bnd.mul, Bnd.const, one_mul, dvd_refl, true_and]; /-> ⊢ 0 ≤ 0 + 0 ∧ 0 + 0 ≤ 0 ∧ 0 + 0 ≤ 0 ∧ 0 + 0 ≤ 0 ∧ ↑(8 * arField i) + (↑(arField (10240 + i) / 2) - 16900) ≤ 21560 - 16900 -/ omega)
  --> x : Ht (Bnd.const (2 ^ 16900) (21560 - 16900)) fun z u v => ↑(∑ j ∈ range (arField i), arByte (arFrom i + j) % 256 * 256 ^ j) * 2 ^ (↑(arField (10240 + i) / 2) - 16900)
  have y := Ht.invNat (𝕜 := ℝ) (n := ∏ k ∈ range 64, (2 * k + 1) ^ arDen i k) odd fun _ =>
    prod_dvd_prod_of_dvd _ _ fun k _ => pow_dvd_pow _ (arDen.spec i k ▸ min_le_right ..)
  --> y : Ht (Bnd.const odd 0) fun x x_1 x_2 => (↑(∏ k ∈ range 64, (2 * k + 1) ^ arDen i k))⁻¹
  exact ((((x.mul y).mul (.zpow (e := (i / 20 : ℕ) - 256) (-256) 255 (by omega) (by omega))).mul (Ht.u.powLe (k := 2 * (i % 20)) 38 (by omega))).congr
    fun _ _ _ _ => rfl).mul (sgn_ht (arField (10240 + i) % 2)) |>.mono (K := Big) |>.congr fun _ _ _ _ => by rw [Claim, number_eq]; /-> x✝³ : ℝ;  x✝² : x✝³ ≠ 0;  x✝¹ x✝ : ℝ  ⊢ (long) -/ ring

theorem claim_near : Near (fun t u => ∑ i ∈ range 10240, Claim i t u) arValue 0 := by
  refine (Near.sum0 fun i _ => .term (arNumber i) ((i / 20 : ℕ) - 256) (2 * (i % 20))).congr (fun _ _ _ => rfl) ?_ le_rfl
  --> ⊢ arValue = ∑ i ∈ range 10240, if ↑(i / 20) - 256 = 0 then arNumber i / (↑(2 * (i % 20)) + 1) else 0
  rw [← sum_filter, show filter .. = Ico 5120 5140 by ext; simp only [mem_filter, mem_range, mem_Ico]; omega, sum_Ico_eq_sum_range, arValue]
  --> ⊢ ∑ k ∈ range 20, arNumber (5120 + k) / ↑(2 * k + 1) = ∑ k ∈ range (5140 - 5120), arNumber (5120 + k) / (↑(2 * ((5120 + k) % 20)) + 1)
  exact sum_congr rfl fun k l => by rw [show (5120 + k) % 20 = k by rw [mem_range] at l; omega, Nat.cast_add_one]

theorem run.red [Lit e] (h : Facts) (v : pieces.Valid cells) : run e ≜ ∑ i ∈ range (geoM + geoJ), Piece i t u - ∑ i ∈ range 10240, Claim i t u := by
  reduce_by [grand, arPart, one_ne_zero, Nat.reduceEqDiff]
  --> t : ℝ;  t0 : t ≠ 0;  u : ℝ
  --> ⊢ … = ∑ i ∈ range 4, ∑ i_1 ∈ range arChunks, Part arCut (i * arChunks + i_1) t u + ∑ i ∈ range 648, Part (fun x => geoStart (x + 16)) i t u - ∑ i ∈ range 10240, Claim i t u
  obtain ⟨⟨a, b, c⟩, p, q, r, -⟩ := And.intro h.arCuts h.arBlocks
  --> a : arCut 0 = 0;  b : arCut (4 * arChunks) = geoM;  c : ∀ h < 4 * arChunks, arCut h ≤ arCut (h + 1)
  --> p : geoStart 16 = geoM;  q : geoStart 664 = geoM + geoJ
  --> r : ∀ b < 648, geoStart (b + 16) ≤ geoStart (b + 1 + 16)
  rw [← sum_grid]
  --> ⊢ … = ∑ i ∈ range (4 * arChunks), Part arCut (i / arChunks * arChunks + i % arChunks) t u + … - ∑ i ∈ range 10240, Claim i t u
  simp only [Nat.div_add_mod', Part]
  --> ⊢ … = ∑ i ∈ range (4 * arChunks), ∑ x ∈ range (arCut (i + 1) - arCut i), Piece (arCut i + x) t u + ∑ i ∈ range 648, ∑ x ∈ range (geoStart (i + 1 + 16) - geoStart (i + 16)), Piece (geoStart (i + 16) + x) t u - ∑ i ∈ range 10240, Claim i t u
  rw [(sum_blocks arCut (Piece · t u) _ c).2, (sum_blocks (geoStart <| · + 16) (Piece · t u) _ r).2, a, b, p, q, ← range_eq_Ico,
    sum_range_add_sum_Ico _ (Nat.le_add_right ..)]

end Prog
open Prog

end Ar
end
end

section -- G1.Slack.Spec
/-! What Slack (docs/slack.md) needs from Mix. -/

noncomputable section
namespace G1
open MeasureTheory Set Base

def strip : Measure Pt := volume.restrict (Icc (-1) 1 ×ˢ univ)

/-- `J` on densities. -/
def Jd (ρ : Pt → ℝ) (x : Pt) : ℝ := ρ (J x) / rad x ^ 4

/-- All the density residuals, and all the Poisson residuals, moved to place 1. `e i` is the residual of form `i`. -/
def midDensity (e : ℕ → Pt → ℝ) : Pt → ℝ := e 0 + M1 (Jd (e 1 - e 2))
def midPoisson (e : ℕ → Pt → ℝ) : Pt → ℝ := e 4 + M2 (e 5 + e 3 ∘ J)

/-- The first terms of the error series. -/
def direct (e : ℕ → Pt → ℝ) : ℝ :=
  ∫ x, (e 1 - e 2) x * e 3 (J x) ∂strip + ∫ x, e 1 x * e 5 x ∂strip + ∫ x, midDensity e x * midPoisson e x ∂strip

/-- `W p` is the weight at place `p`. -/
structure Weights (W : ℕ → Pt → ℝ) : Prop where
  meas : ∀ p, Measurable (W p)
  pos : ∀ p x, 0 < W p x
  bdd : ∀ p, ∃ B, ∀ x, W p x ≤ B
  one : M1 (W 0) ≤ᵐ[strip] W 1
  two : M2 (W 1) ≤ᵐ[strip] W 2
  wrap : ∀ᵐ x ∂strip, Jd (W 0) x ≤ 3 * W 2 x

def normWeight (W : ℕ → Pt → ℝ) : ℕ → Pt → ℝ
  | 0 => (W 1)⁻¹
  | 1 | 2 => (Jd (W 0))⁻¹
  | 3 => Jd (W 2)
  | 4 => W 1
  | _ => W 2

def tail (form : ℕ) : ℝ := if form < 3 then 1 / 2 ^ 84 else 1 / 2 ^ 122

/-- `e` is the residual of form `i`, extended beyond `domain i` in any convenient way. -/
structure Cells.Residual (C : Cells) (W : ℕ → Pt → ℝ) (i : ℕ) (e : Pt → ℝ) : Prop where
  meas : Measurable e
  eq : ∀ x ∈ domain i, e x = C.source i x - C.fn (tgtOf i) x
  weight : ∀ᵐ x ∂strip, x ∈ domain i → normWeight W i x ≤ C.wt (tgtOf i) x
  inside : IntegrableOn (fun x => C.wt (tgtOf i) x * e x ^ 2) (domain i)
  outside : ∫⁻ x in (domain i)ᶜ, .ofReal (normWeight W i x * e x ^ 2) ∂strip ≤ .ofReal (tail i)

/-- The rest of the series is `∑ n, ⟨(M2 M1 Jd)ⁿ M2 midDensity, M1 midPoisson ∘ J⟩`. -/
structure Cells.Peeled (C : Cells) (γ K : ℝ) (W e : ℕ → Pt → ℝ) : Prop where
  weights : Weights W
  residual : ∀ i < 6, C.Residual W i (e i)
  bound : |C.mass 1 * (g1 - γ) - C.pairing - direct e| ≤ (|C.mass 1| + 1) / 2 ^ 96
    + K * √(∫ x, M2 (midDensity e) x ^ 2 / W 2 x ∂strip) * √(∫ x, W 0 x * M1 (midPoisson e) x ^ 2 ∂strip)

/-- `w` is constant on each open pixel of a finite grid, which needn't reach the far field. -/
def Pixels (w : Pt → ℝ) (slabs n : ℕ) (edge : ℕ → ℝ) (value : ℕ → ℕ → ℕ → ℝ) : Prop :=
  ∀ s < slabs, ∀ i < n, ∀ j < n, ∀ x : Pt, (x.1 + 1) * slabs ∈ Ioo (2 * s : ℝ) (2 * s + 2) →
    x.2.1 ∈ Ioo (edge i) (edge (i + 1)) → x.2.2 ∈ Ioo (edge j) (edge (j + 1)) → w x = value s i j

end G1
end
end

section -- Final.Core
namespace Final
open Numerics G1 Ar Base Finset

theorem mass_one : cells.mass 1 = finMass := by
  simp only [Cells.mass, poly_eq, cell_mass, ← sum_div]
  --> ⊢ (∑ i ∈ cells.ids 1, arCellMass i) / 2 ^ 599 = finMass
  exact congrArg (· / _) (sum_Ico_eq_sum_range ..)

theorem square_nonneg {i : ℕ} (hi : i < 6) : 0 ≤ cells.integral i + tail i := by
  refine add_nonneg (MeasureTheory.integral_nonneg fun x => ?_) (by unfold tail; /-> ⊢ 0 ≤ if i < 3 then 1 / 2 ^ 84 else 1 / 2 ^ 122 -/ positivity)
  --> x : Pt  ⊢ 0 x ≤ combine i (cells.wt (tgtOf i) x) (cells.source i x) (cells.fn (tgtOf i) x)
  rw [combine, if_pos hi]; unfold Cells.wt Cells.glue
  --> ⊢ 0 x ≤ (∑ c ∈ cells.ids (tgtOf i), (boxSet (cells.box c)).indicator ((fun c x => float (cells.weight c)) c) x) * (cells.source i x - cells.fn (tgtOf i) x) ^ 2
  exact mul_nonneg (sum_nonneg fun c _ => Set.indicator_nonneg (fun _ _ => by unfold float; positivity) x) (sq_nonneg _)

theorem upper {x b : ℝ} (h : finSign * value ≤ x) (k : finSign = 1 ∧ x ≤ b) : Upper b := by
  rw [k.1] at h; unfold Upper; /-> h : 1 * value ≤ x  ⊢ value ≤ b -/ linarith

theorem lower {x b : ℝ} (h : finSign * value ≤ x) (k : finSign = -1 ∧ x ≤ -b) : Lower b := by
  rw [k.1] at h; unfold Lower; /-> h : -1 * value ≤ x  ⊢ b ≤ value -/ linarith

end Final
end

section -- G1.Mix.Dom
/-! Measurable functions that are dominated by a given one. The tactic `dom` proves `Dom w f`. -/

noncomputable section
namespace G1.Mix
open MeasureTheory Set Asymptotics
variable {X Y : Type*} [MeasurableSpace X] [MeasurableSpace Y] {w v f g : X → ℝ} {μ : Measure X}

structure Dom (w f : X → ℝ) : Prop where
  meas : Measurable f
  big : f =O[⊤] w

namespace Dom

theorem of (m : Measurable f) (B : ℝ) (h : ∀ x, |f x| ≤ B * w x) : Dom w f :=
  ⟨m, isBigO_top.2 ⟨|B|, fun x => (h x).trans ((le_abs_self _).trans_eq (abs_mul _ _))⟩⟩

theorem one (m : Measurable f) (B : ℝ) (h : ∀ x, |f x| ≤ B) : Dom 1 f := of m B (by simpa)

theorem le (h : Dom w f) : ∃ B > 0, ∀ x, |f x| ≤ B * |w x| := by simpa using h.big.exists_pos

theorem trans (h : Dom v f) (k : Dom w v) : Dom w f := ⟨h.1, h.2.trans k.2⟩

theorem comp (h : Dom 1 f) {φ : Y → X} (m : Measurable φ) : Dom 1 fun y => f (φ y) :=
  ⟨h.1.comp m, h.2.comp_tendsto (k := φ) le_top⟩

theorem finite [Finite X] [MeasurableSingletonClass X] (f : X → ℝ) : Dom 1 f :=
  let ⟨B, h⟩ := Finite.exists_le fun x => |f x|
  one .of_discrete B h

theorem const (c : ℝ) : Dom 1 fun _ : X => c := one measurable_const _ fun _ => le_rfl
theorem add (h : Dom w f) (k : Dom w g) : Dom w fun x => f x + g x := ⟨h.1.add k.1, h.2.add k.2⟩
theorem sub (h : Dom w f) (k : Dom w g) : Dom w fun x => f x - g x := ⟨h.1.sub k.1, h.2.sub k.2⟩
theorem add' (h : Dom w f) (k : Dom w g) : Dom w (f + g) := h.add k
theorem sub' (h : Dom w f) (k : Dom w g) : Dom w (f - g) := h.sub k

theorem mul (h : Dom w f) (k : Dom 1 g) : Dom w fun x => f x * g x :=
  ⟨h.1.mul k.1, by simpa using h.2.mul k.2⟩

theorem mul' (h : Dom 1 f) (k : Dom w g) : Dom w fun x => f x * g x := by
  simpa only [mul_comm] using k.mul h

theorem pow (h : Dom 1 f) (n : ℕ) : Dom 1 fun x => f x ^ n :=
  ⟨h.1.pow_const n, (h.2.pow n).congr_right fun _ => one_pow n⟩

theorem sum {ι : Type*} (s : Finset ι) {f : ι → X → ℝ} (h : ∀ i, Dom w (f i)) :
    Dom w fun x => ∑ i ∈ s, f i x :=
  ⟨s.measurable_sum fun i _ => (h i).1, .fun_sum fun i _ => (h i).2⟩

theorem integral {f : X → Y → ℝ} {ν : Measure Y} [IsFiniteMeasure ν] (h : Dom 1 fun z : X × Y => f z.1 z.2) :
    Dom 1 fun x => ∫ y, f x y ∂ν :=
  let ⟨B, _, b⟩ := h.le
  one h.1.stronglyMeasurable.integral_prod_right'.measurable _ fun x =>
    norm_integral_le_of_norm_le_const (f := f x) (C := B * |1|) (.of_forall fun y => b (x, y))

theorem integrable (h : Dom w f) (i : Integrable w μ) : Integrable f μ := h.2.integrable h.1.aestronglyMeasurable i

syntax "dom" : tactic
macro_rules | `(tactic| dom) => `(tactic| first
  | with_reducible exact Dom.const _
  | (with_reducible apply_assumption -exfalso -symm only [*]); done
  | (with_reducible first | apply Dom.add | apply Dom.sub | apply Dom.add' | apply Dom.sub' | apply Dom.mul | apply Dom.pow) <;> dom
  | (with_reducible first | apply Dom.mul' | apply Dom.integral | refine Dom.sum _ fun _ => ?_) <;> dom)

theorem fin [IsFiniteMeasure μ] (h : Dom 1 f := by dom) : Integrable f μ := h.integrable (integrable_const 1)

end Dom

theorem transport {ν : Measure Y} {φ : Y → X} (h : MeasurePreserving φ ν μ) (m : Measurable f) :
    ∫ x, f x ∂μ = ∫ y, f (φ y) ∂ν := by
  rw [← h.map_eq, integral_map h.aemeasurable m.aestronglyMeasurable]

theorem expand_square (i : Integrable w μ) (hf : Dom 1 f) (hg : Dom 1 g) (s : ℝ) : ∫ x, w x * (s * f x + g x) ^ 2 ∂μ =
    (∫ x, w x * f x ^ 2 ∂μ) * (s * s) + 2 * (∫ x, w x * (f x * g x) ∂μ) * s + ∫ x, w x * g x ^ 2 ∂μ := by
  have I {f} (h : Dom 1 f) : Integrable (fun x => w x * f x) μ :=
    let ⟨B, _, b⟩ := h.le
    i.mul_bdd h.1.aestronglyMeasurable (c := B * |1|) (.of_forall b)
  have a := (I (hf.pow 2)).mul_const (s * s)
  --> a : Integrable (fun x => w x * f x ^ 2 * (s * s)) μ
  have b := ((I (hf.mul hg)).const_mul 2).mul_const s
  --> b : Integrable (fun x => 2 * (w x * (f x * g x)) * s) μ
  rw [← integral_const_mul, ← integral_mul_const, ← integral_mul_const, ← integral_add a b,
    ← integral_add (by exact a.add b) (I (hg.pow 2))]
  --> ⊢ … = ∫ (a : X), w a * f a ^ 2 * (s * s) + 2 * (w a * (f a * g a)) * s + w a * g a ^ 2 ∂μ
  congr! 2; /-> x✝ : X  ⊢ w x✝ * (s * f x✝ + g x✝) ^ 2 = w x✝ * f x✝ ^ 2 * (s * s) + 2 * (w x✝ * (f x✝ * g x✝)) * s + w x✝ * g x✝ ^ 2 -/ ring

def wnorm (μ : Measure X) (w f : X → ℝ) : ℝ := √(∫ x, w x * f x ^ 2 ∂μ)

theorem square_nonneg (p : ∀ x, 0 ≤ w x) (f : X → ℝ) : 0 ≤ ∫ x, w x * f x ^ 2 ∂μ :=
  integral_nonneg fun x => mul_nonneg (p x) (sq_nonneg _)

theorem schwarz (i : Integrable w μ) (p : ∀ x, 0 ≤ w x) (hf : Dom 1 f) (hg : Dom 1 g) :
    |∫ x, w x * (f x * g x) ∂μ| ≤ wnorm μ w f * wnorm μ w g := by
  have := discrim_le_zero fun s => (square_nonneg p _).trans_eq (expand_square i hf hg s)
  --> this : discrim (∫ (x : X), w x * f x ^ 2 ∂μ) (2 * ∫ (x : X), w x * (f x * g x) ∂μ) (∫ (x : X), w x * g x ^ 2 ∂μ) ≤ 0
  rw [wnorm, wnorm, ← Real.sqrt_mul (square_nonneg p _)]
  --> ⊢ |∫ (x : X), w x * (f x * g x) ∂μ| ≤ √((∫ (x : X), w x * f x ^ 2 ∂μ) * ∫ (x : X), w x * g x ^ 2 ∂μ)
  exact Real.abs_le_sqrt (by rw [discrim] at this; /-> this : … ^ 2 - (4 * ∫ (x : X), w x * f x ^ 2 ∂μ) * ∫ (x : X), w x * g x ^ 2 ∂μ ≤ 0  ⊢ (∫ (x : X), w x * (f x * g x) ∂μ) ^ 2 ≤ (∫ (x : X), w x * f x ^ 2 ∂μ) * ∫ (x : X), w x * g x ^ 2 ∂μ -/ linarith)

theorem wnorm_sub (i : Integrable w μ) (p : ∀ x, 0 ≤ w x) (hf : Dom 1 f) (hg : Dom 1 g) :
    wnorm μ w (fun x => g x - f x) ≤ wnorm μ w g + wnorm μ w f := by
  have e := expand_square i hf hg (-1)
  --> e : ∫ (x : X), w x * (-1 * f x + g x) ^ 2 ∂μ = (∫ (x : X), w x * f x ^ 2 ∂μ) * (-1 * -1) + (2 * ∫ (x : X), w x * (f x * g x) ∂μ) * -1 + ∫ (x : X), w x * g x ^ 2 ∂μ
  have s (f) : wnorm μ w f ^ 2 = _ := Real.sq_sqrt (square_nonneg p f)
  --> s : ∀ (f : X → ℝ), wnorm μ w f ^ 2 = ∫ (x : X), w x * f x ^ 2 ∂μ
  simp only [neg_one_mul, neg_add_eq_sub] at e
  --> e : ∫ (x : X), w x * (g x - f x) ^ 2 ∂μ = (∫ (x : X), w x * f x ^ 2 ∂μ) * - -1 + … + ∫ (x : X), w x * g x ^ 2 ∂μ
  refine Real.sqrt_le_iff.2 ⟨by unfold wnorm; positivity, ?_⟩
  --> ⊢ ∫ (x : X), w x * (fun x => g x - f x) x ^ 2 ∂μ ≤ (wnorm μ w g + wnorm μ w f) ^ 2
  linarith [s f, s g, (abs_le.1 (schwarz i p hf hg)).1]

end G1.Mix
end
end

section -- G1.Mix.Strip
/-! Measure theory of `M1 = M false`, `M2 = M true` and `J` on the strip. Functions are `Dom 1`, densities `Dom prof`. -/

noncomputable section
namespace G1.Mix
open MeasureTheory Set Base
variable {w f g ρ : Pt → ℝ} {x : Pt} {d : Bool} {a : ℝ} {p : Pt → Prop}

abbrev unit : Measure ℝ := volume.restrict (Icc (-1) 1)

theorem strip_eq : strip = unit.prod volume := (Measure.restrict_prod_eq_prod_univ _).symm

instance strip_sigma : SigmaFinite strip := by unfold strip; /-> ⊢ SigmaFinite (volume.restrict (Icc (-1) 1 ×ˢ univ)) -/ infer_instance

theorem ae_unit : ∀ᵐ t ∂unit, |t| < 1 ∧ t ≠ 0 := by
  rw [unit, ← restrict_Ioo_eq_restrict_Icc]
  --> ⊢ ∀ᵐ (t : ℝ) ∂volume.restrict (Ioo (-1) 1), |t| < 1 ∧ t ≠ 0
  exact (ae_restrict_of_forall_mem measurableSet_Ioo fun _ => abs_lt.2).and (Measure.ae_ne _ _)

theorem ae_strip : ∀ᵐ x ∂strip, |x.1| < 1 ∧ x.1 ≠ 0 := strip_eq ▸ Measure.quasiMeasurePreserving_fst.ae ae_unit

theorem rad_nonneg (x : Pt) : 0 ≤ rad x := norm_nonneg x.2
@[fun_prop] theorem measurable_rad : Measurable rad := by unfold rad; /-> ⊢ Measurable fun x => max |x.2.1| |x.2.2| -/ fun_prop
@[fun_prop] theorem measurable_J : Measurable J := .ite (measurableSet_le (by fun_prop) (by fun_prop)) (by fun_prop) (by fun_prop)

theorem J_fst (x : Pt) : |(J x).1| ≤ 1 := by
  unfold J
  --> ⊢ |(if |x.2.2| ≤ |x.2.1| then (x.2.2 / x.2.1, 1 / x.2.1, x.1 / x.2.1) else (x.2.1 / x.2.2, x.1 / x.2.2, 1 / x.2.2)).1| ≤ 1
  split_ifs <;> exact (abs_div _ _).trans_le (div_le_one_of_le₀ (by linarith) (abs_nonneg _))

theorem rad_J (x : Pt) : rad (J x) = max 1 |x.1| / rad x := by
  unfold J rad
  --> ⊢ max |(if |x.2.2| ≤ |x.2.1| then (x.2.2 / x.2.1, 1 / x.2.1, x.1 / x.2.1) else (x.2.1 / x.2.2, x.1 / x.2.2, 1 / x.2.2)).2.1| |(if |x.2.2| ≤ |x.2.1| then (x.2.2 / x.2.1, 1 / x.2.1, x.1 / x.2.1) else (x.2.1 / x.2.2, x.1 / x.2.2, 1 / x.2.2)).2.2| = max 1 |x.1| / max |x.2.1| |x.2.2|
  split_ifs with h <;> simp only [abs_div, max_div_div_right (abs_nonneg (_ : ℝ)), abs_one]
  --> h : |x.2.2| ≤ |x.2.1|  ⊢ max 1 |x.1| / |x.2.1| = max 1 |x.1| / max |x.2.1| |x.2.2|
  · rw [max_eq_left h]
  --> h : ¬|x.2.2| ≤ |x.2.1|  ⊢ max |x.1| 1 / |x.2.2| = max 1 |x.1| / max |x.2.1| |x.2.2|
  · rw [max_eq_right (le_of_not_ge h), max_comm]

def size (x : Pt) : ℝ := if |x.1| ≤ 1 then max 1 (rad x) else 1
def prof (x : Pt) : ℝ := 1 / size x ^ 4

theorem one_le_size (x : Pt) : 1 ≤ size x := by unfold size; /-> ⊢ 1 ≤ if |x.1| ≤ 1 then max 1 (rad x) else 1 -/ split_ifs <;> simp
theorem size_pos (x : Pt) : 0 < size x := one_pos.trans_le (one_le_size x)
theorem prof_pos (x : Pt) : 0 < prof x := one_div_pos.2 (pow_pos (size_pos x) 4)
theorem prof_le (x : Pt) : prof x ≤ 1 := div_le_self zero_le_one (one_le_pow₀ (one_le_size x))
@[fun_prop] theorem measurable_size : Measurable size := .ite (measurableSet_le (by fun_prop) (by fun_prop)) (by fun_prop) (by fun_prop)
theorem dom_prof : Dom 1 prof := .one (by unfold prof; fun_prop) 1 fun x => (abs_of_pos (prof_pos x)).trans_le (prof_le x)

theorem Jd_prof (h : |x.1| ≤ 1) (r : 0 < rad x) : Jd prof x = prof x := by
  rw [Jd, prof, prof, size, size, if_pos (J_fst x), if_pos h, rad_J, max_eq_left h, div_div, ← mul_pow,
    max_mul_of_nonneg _ _ r.le, one_mul, one_div_mul_cancel r.ne', max_comm]

theorem Dom.Jd (h : Dom prof ρ) : Dom prof (Jd ρ) := by
  obtain ⟨B, p, b⟩ := h.le
  --> B : ℝ;  p : B > 0;  b : ∀ (x : Pt), |ρ x| ≤ B * |prof x|
  refine .of ((h.1.comp measurable_J).div (by fun_prop)) B fun x => ?_
  --> x : Pt  ⊢ |G1.Jd ρ x| ≤ B * prof x
  rw [G1.Jd, abs_div, abs_of_nonneg (a := _ ^ 4) (by positivity)]
  --> ⊢ |ρ (J x)| / rad x ^ 4 ≤ B * prof x
  grw [b, abs_of_pos (prof_pos _), mul_div_assoc]
  --> ⊢ B * (prof (J x) / rad x ^ 4) ≤ B * prof x
  gcongr
  --> ⊢ prof (J x) / rad x ^ 4 ≤ prof x
  obtain r | r := (rad_nonneg x).eq_or_lt
  --> r : 0 = rad x
  · simpa [← r] using (prof_pos x).le
  --> r : 0 < rad x
  by_cases t : |x.1| ≤ 1
  --> t : |x.1| ≤ 1
  · exact (Jd_prof t r).le
  --> t : ¬|x.1| ≤ 1
  rw [prof, prof, size, size, if_pos (J_fst x), if_neg t, rad_J, div_div, ← mul_pow]
  --> ⊢ 1 / (max 1 (max 1 |x.1| / rad x) * rad x) ^ 4 ≤ 1 / 1 ^ 4
  gcongr
  --> ⊢ 1 ≤ max 1 (max 1 |x.1| / rad x) * rad x
  grw [← le_max_right, ← le_max_left, one_div_mul_cancel r.ne']

/-! Bipolar coordinates `(t, t', sector, r)`, in which `J` is `turn`. -/

abbrev radial : Measure ℝ := volume.withDensity fun r => .ofReal |r|
abbrev rays : Measure (Bool × ℝ) := Measure.count.prod radial
abbrev Bi := ℝ × ℝ × Bool × ℝ
abbrev polar : Measure Bi := unit.prod (unit.prod rays)

def ray (z : ℝ × Bool × ℝ) : ℝ × ℝ := if z.2.1 then (z.2.2 * z.1, z.2.2) else (z.2.2, z.2.2 * z.1)
def bip (z : Bi) : Pt := (z.1, ray z.2)
def turn (z : Bi) : Bi := (z.2.1, z.1, z.2.2.1, z.2.2.2⁻¹)

theorem ae_radial : ∀ᵐ r ∂radial, r ≠ 0 := Measure.ae_ne _ _

theorem cone : MeasurePreserving (fun z : ℝ × ℝ => (z.2, z.2 * z.1)) (volume.prod radial) volume := by
  refine ⟨by fun_prop, Measure.ext fun s m => ?_⟩
  --> s : Set (ℝ × ℝ);  m : MeasurableSet s
  --> ⊢ (Measure.map (fun z => (z.2, z.2 * z.1)) (volume.prod radial)) s = volume s
  rw [Measure.map_apply (by fun_prop) m, Measure.prod_apply_symm (m.preimage (by fun_prop)), Measure.volume_eq_prod,
    Measure.prod_apply m, lintegral_withDensity_eq_lintegral_mul_non_measurable _ (by fun_prop) (by simp)]
  --> ⊢ ∫⁻ (a : ℝ), ((fun r => ENNReal.ofReal |r|) * fun y => volume ((fun x => (x, y)) ⁻¹' (fun z => (z.2, z.2 * z.1)) ⁻¹' s)) a ∂volume = ∫⁻ (x : ℝ), volume (Prod.mk x ⁻¹' s)
  refine lintegral_congr_ae ((Measure.ae_ne _ 0).mono fun r h => ?_)
  --> r : ℝ;  h : r ≠ 0  ⊢ … r = (fun x => volume (Prod.mk x ⁻¹' s)) r
  show _ * volume ((r * ·) ⁻¹' (Prod.mk r ⁻¹' s)) = _
  --> ⊢ (fun r => ENNReal.ofReal |r|) r * volume ((fun x => r * x) ⁻¹' Prod.mk r ⁻¹' s) = …
  rw [Real.volume_preimage_mul_left h, ← mul_assoc, ← ENNReal.ofReal_mul (abs_nonneg _)]
  --> ⊢ ENNReal.ofReal (|r| * |r⁻¹|) * volume (Prod.mk r ⁻¹' s) = (fun x => volume (Prod.mk x ⁻¹' s)) r
  simp [h]

theorem ray_preserves : MeasurePreserving ray (unit.prod rays) volume := by
  have mr : Measurable ray := .ite (measurableSet_eq_fun (by fun_prop) (by fun_prop)) (by fun_prop) (by fun_prop)
  have half {s c : Set (ℝ × ℝ)} (m : MeasurableSet (s ∩ c)) (h : ∀ y, |y.2| ≠ |y.1| → (y ∈ c ↔ |y.2| ≤ |y.1|)) :
      volume (s ∩ c) = unit.prod radial {z | (z.2, z.2 * z.1) ∈ s} := by
    rw [← cone.measure_preimage m.nullMeasurableSet, Measure.restrict_prod_eq_prod_univ,
      Measure.restrict_apply' (measurableSet_Icc.prod .univ)]
    --> ⊢ (volume.prod radial) ((fun z => (z.2, z.2 * z.1)) ⁻¹' (s ∩ c)) = (volume.prod radial) ({z | (z.2, z.2 * z.1) ∈ s} ∩ Icc (-1) 1 ×ˢ univ)
    refine measure_congr (Filter.eventuallyEq_set.2 ?_)
    --> ⊢ ∀ᵐ (x : ℝ × ℝ) ∂volume.prod radial, x ∈ (fun z => (z.2, z.2 * z.1)) ⁻¹' (s ∩ c) ↔ x ∈ {z | (z.2, z.2 * z.1) ∈ s} ∩ Icc (-1) 1 ×ˢ univ
    filter_upwards [Measure.quasiMeasurePreserving_snd.ae ae_radial,
      Measure.quasiMeasurePreserving_fst.ae ((Measure.ae_ne _ 1).and (Measure.ae_ne _ (-1)))] with z r t
    --> z : ℝ × ℝ;  r : z.2 ≠ 0;  t : z.1 ≠ 1 ∧ z.1 ≠ -1
    --> ⊢ z ∈ (fun z => (z.2, z.2 * z.1)) ⁻¹' (s ∩ c) ↔ z ∈ {z | (z.2, z.2 * z.1) ∈ s} ∩ Icc (-1) 1 ×ˢ univ
    simp [h (z.2, z.2 * z.1) (by simp [r, t, abs_eq]), r, abs_le]
  refine ⟨mr, Measure.ext fun s m => ?_⟩
  --> s : Set (ℝ × ℝ);  m : MeasurableSet s  ⊢ (Measure.map ray (unit.prod rays)) s = volume s
  have c : MeasurableSet {y : ℝ × ℝ | |y.2| ≤ |y.1|} := measurableSet_le (by fun_prop) (by fun_prop)
  have e : volume (s \ _) = _ := (Measure.measurePreserving_swap.measure_preimage (m.diff c).nullMeasurableSet).symm.trans
    (half (s := Prod.swap ⁻¹' s) (c := {y | ¬|y.1| ≤ |y.2|}) (measurable_swap (m.diff c)) fun y h => by simp [h.le_iff_lt])
  --> e : volume (s \ {y | |y.2| ≤ |y.1|}) = (unit.prod radial) {z | (z.2, z.2 * z.1) ∈ Prod.swap ⁻¹' s}
  have mc := cone.1 (measurable_swap m)
  --> mc : MeasurableSet ((fun z => (z.2, z.2 * z.1)) ⁻¹' Prod.swap ⁻¹' s)
  rw [← measure_inter_add_sdiff (μ := volume) s c, e, half (m.inter c) (by simp), Measure.map_apply mr m,
    Measure.prod_apply (mr m), Measure.prod_apply (by exact cone.1 m), Measure.prod_apply (by exact mc),
    ← lintegral_add_right _ (measurable_measure_prodMk_left (by exact mc))]
  --> ⊢ ∫⁻ (x : ℝ), rays (Prod.mk x ⁻¹' ray ⁻¹' s) ∂unit = ∫⁻ (a : ℝ), radial (Prod.mk a ⁻¹' {z | (z.2, z.2 * z.1) ∈ s}) + radial (Prod.mk a ⁻¹' {z | (z.2, z.2 * z.1) ∈ Prod.swap ⁻¹' s}) ∂unit
  congr! 2 with t
  --> t : ℝ
  --> ⊢ rays (Prod.mk t ⁻¹' ray ⁻¹' s) = radial (Prod.mk t ⁻¹' {z | (z.2, z.2 * z.1) ∈ s}) + radial (Prod.mk t ⁻¹' …)
  rw [Measure.prod_apply (measurable_prodMk_left (mr m)), lintegral_count, tsum_bool]
  --> ⊢ radial (Prod.mk false ⁻¹' Prod.mk t ⁻¹' ray ⁻¹' s) + radial (Prod.mk true ⁻¹' Prod.mk t ⁻¹' ray ⁻¹' s) = …
  rfl

theorem bip_preserves : MeasurePreserving bip polar strip := strip_eq ▸ (MeasurePreserving.id unit).prod ray_preserves

theorem ae_polar : ∀ᵐ z ∂polar, (|z.1| < 1 ∧ z.1 ≠ 0) ∧ (|z.2.1| < 1 ∧ z.2.1 ≠ 0) ∧ z.2.2.2 ≠ 0 :=
  ae_mem_prod (s := {t | _}) (t := {t | _}) ae_unit <| ae_mem_prod (s := {t | _}) (t := {t | _}) ae_unit <|
    Measure.quasiMeasurePreserving_snd.ae ae_radial

theorem rad_bip {z : Bi} (h : |z.2.1| < 1) : rad (bip z) = |z.2.2.2| := by
  unfold rad bip ray
  --> ⊢ max |(z.1, if z.2.2.1 = true then (z.2.2.2 * z.2.1, z.2.2.2) else (z.2.2.2, z.2.2.2 * z.2.1)).2.1| |(z.1, if z.2.2.1 = true then (z.2.2.2 * z.2.1, z.2.2.2) else (z.2.2.2, z.2.2.2 * z.2.1)).2.2| = |z.2.2.2|
  split_ifs <;> simpa using mul_le_of_le_one_right (abs_nonneg z.2.2.2) h.le

theorem J_bip {z : Bi} (h : |z.2.1| < 1) (r : z.2.2.2 ≠ 0) : J (bip z) = bip (turn z) := by
  obtain ⟨t, u, _ | _, s⟩ := z <;> dsimp at h r <;> simp [J, bip, ray, turn, r, h.le, h.not_ge, inv_mul_eq_div]

theorem radial_inv (F : ℝ → ENNReal) : ∫⁻ r, F r⁻¹ * .ofReal (|r| ^ 4)⁻¹ ∂radial = ∫⁻ r, F r ∂radial := by
  have := lintegral_image_eq_lintegral_abs_deriv_mul (measurableSet_singleton 0).compl
    (fun r h => (hasDerivAt_inv h).hasDerivWithinAt) inv_injective.injOn fun r => .ofReal |r| * F r
  --> this : ∫⁻ (x : ℝ) in (fun y => y⁻¹) '' {0}ᶜ, ENNReal.ofReal |x| * F x = ∫⁻ (x : ℝ) in {0}ᶜ, ENNReal.ofReal |(-(x ^ 2)⁻¹)| * (ENNReal.ofReal |x⁻¹| * F x⁻¹)
  rw [show (fun r : ℝ => r⁻¹) '' {0}ᶜ = {0}ᶜ by simp, restrict_compl_singleton] at this
  --> this : ∫⁻ (x : ℝ), ENNReal.ofReal |x| * F x = ∫⁻ (x : ℝ), …
  simp only [lintegral_withDensity_eq_lintegral_mul_non_measurable volume
    (f := fun r : ℝ => .ofReal |r|) (by fun_prop) (by simp), Pi.mul_apply, this]
  --> ⊢ ∫⁻ (a : ℝ), ENNReal.ofReal |a| * (F a⁻¹ * ENNReal.ofReal (|a| ^ 4)⁻¹) = ∫⁻ (x : ℝ), ENNReal.ofReal |(-(x ^ 2)⁻¹)| * (ENNReal.ofReal |x⁻¹| * F x⁻¹)
  congr! 2 with r
  --> r : ℝ
  --> ⊢ ENNReal.ofReal |r| * (F r⁻¹ * ENNReal.ofReal (|r| ^ 4)⁻¹) = ENNReal.ofReal |(-(r ^ 2)⁻¹)| * (ENNReal.ofReal |r⁻¹| * F r⁻¹)
  rw [mul_comm (F _), ← mul_assoc, ← mul_assoc, ← ENNReal.ofReal_mul (abs_nonneg _), ← ENNReal.ofReal_mul (abs_nonneg _)]
  --> ⊢ ENNReal.ofReal (|r| * (|r| ^ 4)⁻¹) * F r⁻¹ = ENNReal.ofReal (|(-(r ^ 2)⁻¹)| * |r⁻¹|) * F r⁻¹
  simp only [abs_neg, abs_inv, abs_pow]
  --> ⊢ ENNReal.ofReal (|r| * (|r| ^ 4)⁻¹) * F r⁻¹ = ENNReal.ofReal ((|r| ^ 2)⁻¹ * |r|⁻¹) * F r⁻¹
  congr 2; /-> ⊢ |r| * (|r| ^ 4)⁻¹ = (|r| ^ 2)⁻¹ * |r|⁻¹ -/ field_simp

theorem lintegral_J {F : Pt → ENNReal} (m : Measurable F) : ∫⁻ x, F (J x) * .ofReal (rad x ^ 4)⁻¹ ∂strip = ∫⁻ x, F x ∂strip := by
  have mb := bip_preserves.1
  --> mb : Measurable bip
  have iter (G : Bi → ENNReal) (m : Measurable G) :
      ∫⁻ z, G z ∂polar = ∫⁻ t, ∫⁻ u, ∫⁻ z, G (t, u, z) ∂rays ∂unit ∂unit := by
    rw [lintegral_prod _ m.aemeasurable]
    --> ⊢ ∫⁻ (x : ℝ), ∫⁻ (y : ℝ × Bool × ℝ), G (x, y) ∂unit.prod rays ∂unit = …
    exact lintegral_congr fun t => lintegral_prod _ (by fun_prop)
  rw [← bip_preserves.lintegral_comp (by fun_prop), ← bip_preserves.lintegral_comp m,
    lintegral_congr_ae (g := fun z => F (bip (turn z)) * .ofReal (|z.2.2.2| ^ 4)⁻¹)
      (ae_polar.mono fun z h => by simp only [rad_bip h.2.1.1, J_bip h.2.1.1 h.2.2])]
  --> ⊢ ∫⁻ (a : Bi), F (bip (turn a)) * ENNReal.ofReal (|a.2.2.2| ^ 4)⁻¹ ∂polar = ∫⁻ (a : Bi), F (bip a) ∂polar
  unfold turn
  --> ⊢ ∫⁻ (a : Bi), F (bip (a.2.1, a.1, a.2.2.1, a.2.2.2⁻¹)) * ENNReal.ofReal (|a.2.2.2| ^ 4)⁻¹ ∂polar = ∫⁻ (a : Bi), F (bip a) ∂polar
  rw [iter _ (by fun_prop), iter _ (by fun_prop), lintegral_lintegral_swap (Measurable.aemeasurable (by fun_prop))]
  --> ⊢ ∫⁻ (y : ℝ), ∫⁻ (x : ℝ), ∫⁻ (z : Bool × ℝ), F (bip ((x, y, z).2.1, (x, y, z).1, (x, y, z).2.2.1, (x, y, z).2.2.2⁻¹)) * ENNReal.ofReal (|(x, y, z).2.2.2| ^ 4)⁻¹ ∂rays ∂unit ∂unit = ∫⁻ (t : ℝ), ∫⁻ (u : ℝ), ∫⁻ (z : Bool × ℝ), F (bip (t, u, z)) ∂rays ∂unit ∂unit
  congr! 4 with t u
  --> t u : ℝ
  --> ⊢ ∫⁻ (z : Bool × ℝ), F (bip ((u, t, z).2.1, (u, t, z).1, (u, t, z).2.2.1, (u, t, z).2.2.2⁻¹)) * ENNReal.ofReal (|(u, t, z).2.2.2| ^ 4)⁻¹ ∂rays = …
  rw [lintegral_prod _ (by fun_prop), lintegral_prod _ (by fun_prop)]
  --> ⊢ ∫⁻ (x : Bool), ∫⁻ (y : ℝ), F (bip ((u, t, x, y).2.1, (u, t, x, y).1, (u, t, x, y).2.2.1, (u, t, x, y).2.2.2⁻¹)) * ENNReal.ofReal (|(u, t, x, y).2.2.2| ^ 4)⁻¹ ∂radial ∂Measure.count = ∫⁻ (x : Bool), ∫⁻ (y : ℝ), F (bip (t, u, x, y)) ∂radial ∂Measure.count
  exact lintegral_congr fun s => radial_inv fun r => F (bip (t, u, s, r))

theorem ae_rad : ∀ᵐ x ∂strip, 0 < rad x :=
  ae_restrict_of_ae <| (Measure.quasiMeasurePreserving_snd.ae <| Measure.quasiMeasurePreserving_snd.ae <|
    Measure.ae_ne volume 0).mono fun _ h => lt_max_of_lt_right (abs_pos.2 h)

theorem J_preserves : MeasurePreserving J (strip.withDensity fun x => .ofReal (rad x ^ 4)⁻¹) strip :=
  ⟨measurable_J, Measure.ext_of_lintegral _ fun F m => by
    --> ⊢ ∫⁻ (a : Pt), F a ∂Measure.map J (strip.withDensity fun x => ENNReal.ofReal (rad x ^ 4)⁻¹) = ∫⁻ (a : Pt), F a ∂strip
    rw [lintegral_map m measurable_J, lintegral_withDensity_eq_lintegral_mul _ (by fun_prop) (by fun_prop), mul_comm]
    --> ⊢ ∫⁻ (a : Pt), ((fun a => F (J a)) * fun x => ENNReal.ofReal (rad x ^ 4)⁻¹) a ∂strip = ∫⁻ (a : Pt), F a ∂strip
    exact lintegral_J m⟩

theorem ae_J (h : ∀ᵐ x ∂strip, p x) : ∀ᵐ x ∂strip, p (J x) := by
  filter_upwards [(ae_withDensity_iff (by fun_prop)).1 (J_preserves.quasiMeasurePreserving.ae h), ae_rad] with x h r
  --> x : Pt;  h : ENNReal.ofReal (rad x ^ 4)⁻¹ ≠ 0 → p (J x);  r : 0 < rad x
  exact h (by positivity)

theorem J_J (t : |x.1| < 1) (r : 0 < rad x) : J (J x) = x := by
  obtain ⟨s, y, z⟩ := x
  --> s y z : ℝ;  t : |(s, y, z).1| < 1;  r : 0 < rad (s, y, z)  ⊢ J (J (s, y, z)) = (s, y, z)
  dsimp [rad] at t r
  --> t : |s| < 1;  r : 0 < max |y| |z|
  by_cases h : |z| ≤ |y|
  --> h : |z| ≤ |y|
  · have : y ≠ 0 := by grind
    simp [J, h, div_eq_mul_inv, this, t.le]
  --> h : ¬|z| ≤ |y|
  · have : z ≠ 0 := by grind
    simp [J, h, div_eq_mul_inv, this, t.not_ge]

theorem ae_J_J : ∀ᵐ x ∂strip, J (J x) = x := by filter_upwards [ae_strip, ae_rad] with x t r using J_J t.1 r

theorem integral_Jd (m : Measurable f) : ∫ x, Jd f x ∂strip = ∫ x, f x ∂strip := by
  rw [transport J_preserves m, integral_withDensity_eq_integral_toReal_smul (by fun_prop) (by simp)]
  --> ⊢ ∫ (x : Pt), Jd f x ∂strip = ∫ (x : Pt), (ENNReal.ofReal (rad x ^ 4)⁻¹).toReal • f (J x) ∂strip
  simp [Jd, rad_nonneg, inv_mul_eq_div]

theorem integrable_Jd (i : Integrable f strip) : Integrable (Jd f) strip := by
  refine ((integrable_withDensity_iff (by fun_prop) (by simp)).1 (J_preserves.integrable_comp_of_integrable i)).congr
    (.of_forall fun x => ?_)
  --> x : Pt  ⊢ (fun x => (f ∘ J) x * (ENNReal.ofReal (rad x ^ 4)⁻¹).toReal) x = Jd f x
  simp [Jd, rad_nonneg, div_eq_mul_inv]

theorem Jd_adjoint (hρ : Measurable ρ) (hf : Measurable f) : ∫ x, ρ x * f (J x) ∂strip = ∫ x, Jd ρ x * f x ∂strip := by
  rw [← integral_Jd (by fun_prop)]
  --> ⊢ ∫ (x : Pt), Jd (fun x => ρ x * f (J x)) x ∂strip = ∫ (x : Pt), Jd ρ x * f x ∂strip
  exact integral_congr_ae (ae_J_J.mono fun x h => by simp only [Jd, h]; /-> x : Pt;  h : J (J x) = x  ⊢ ρ (J x) * f x / rad x ^ 4 = ρ (J x) / rad x ^ 4 * f x -/ ring)

theorem measurable_cube (r : ℝ) : MeasurableSet (cube r) := measurableSet_Icc.prod (measurableSet_Icc.prod measurableSet_Icc)
theorem mem_cube {r : ℝ} : x ∈ cube r ↔ |x.1| ≤ 1 ∧ rad x ≤ r := by simp only [cube, rad, max_le_iff, abs_le]; /-> ⊢ x ∈ Icc (-1) 1 ×ˢ Icc (-r) r ×ˢ Icc (-r) r ↔ (-1 ≤ x.1 ∧ x.1 ≤ 1) ∧ (-r ≤ x.2.1 ∧ x.2.1 ≤ r) ∧ -r ≤ x.2.2 ∧ x.2.2 ≤ r -/ rfl

/-- The mass of the two ends. -/
theorem ends {r : ℝ} (h : 0 < r) : ∃ F : Pt → ℝ, Integrable F strip ∧ 0 ≤ F ∧ ∫ x, F x ∂strip = 16 * r ^ 2 ∧
    ∀ᵐ x ∂strip, rad x ≤ r ∨ 1 / r ≤ rad x → prof x ≤ F x := by
  have v : strip.real (cube r) = 8 * r ^ 2 := by
    rw [Measure.real, strip, Measure.restrict_eq_self _ (s := cube r) (prod_mono_right (subset_univ _))]
    --> ⊢ (volume (cube r)).toReal = 8 * r ^ 2
    simp only [cube, Measure.volume_eq_prod, Measure.prod_prod]
    --> ⊢ (volume (Icc (-1) 1) * (volume (Icc (-r) r) * volume (Icc (-r) r))).toReal = 8 * r ^ 2
    simp [h.le]; /-> ⊢ (1 + 1) * ((r + r) * (r + r)) = 8 * r ^ 2 -/ ring
  have i : Integrable ((cube r).indicator (1 : Pt → ℝ)) strip := (integrable_indicator_iff (measurable_cube r)).2
    (integrableOn_const fun e => by simp [Measure.real, e, h.ne'] at v)
  have n := indicator_nonneg (s := cube r) (f := (1 : Pt → ℝ)) fun _ _ => zero_le_one
  --> n : ∀ (a : Pt), 0 ≤ (cube r).indicator 1 a
  have n' (x) : 0 ≤ Jd ((cube r).indicator 1) x := div_nonneg (n _) (by positivity)
  refine ⟨_, i.add (integrable_Jd i), fun x => add_nonneg (n x) (n' x), ?_, ?_⟩
  --> ⊢ ∫ (x : Pt), ((cube r).indicator 1 + Jd ((cube r).indicator 1)) x ∂strip = 16 * r ^ 2
  · rw [integral_add' i (integrable_Jd i), integral_Jd (measurable_one.indicator (measurable_cube r)),
      integral_indicator_one (measurable_cube r), v]; /-> ⊢ 8 * r ^ 2 + 8 * r ^ 2 = 16 * r ^ 2 -/ ring
  --> ⊢ ∀ᵐ (x : Pt) ∂strip, rad x ≤ r ∨ 1 / r ≤ rad x → prof x ≤ ((cube r).indicator 1 + Jd ((cube r).indicator 1)) x
  filter_upwards [ae_strip, ae_rad] with x t p
  --> x : Pt;  t : |x.1| < 1 ∧ x.1 ≠ 0;  p : 0 < rad x
  rintro (k | k)
  --> k : rad x ≤ r
  · exact le_add_of_le_of_nonneg (by simp [mem_cube, t.1.le, k, prof_le]) (n' x)
  --> k : 1 / r ≤ rad x
  refine le_add_of_nonneg_of_le (n x) ?_
  --> ⊢ prof x ≤ Jd ((cube r).indicator 1) x
  rw [← Jd_prof t.1.le p, Jd, Jd, indicator_of_mem (mem_cube.2 ⟨J_fst x, by rwa [rad_J, max_eq_left t.1.le, one_div_le p h]⟩)]
  --> ⊢ prof (J x) / rad x ^ 4 ≤ 1 (J x) / rad x ^ 4
  gcongr; /-> ⊢ prof (J x) ≤ 1 (J x) -/ exact prof_le _

theorem Dom.int (h : Dom prof ρ := by dom) : Integrable ρ strip :=
  let ⟨_, i, _, _, b⟩ := ends one_pos
  h.integrable <| i.mono' dom_prof.1.aestronglyMeasurable <| b.mono fun x b =>
    (abs_of_pos (prof_pos x)).trans_le (b (by simp [le_total]))

/-! The two averages. -/

def move (d : Bool) (a : ℝ) (x : Pt) : Pt :=
  (x.1, bif d then (x.2.1, (1 / 2 - a) * x.1 - 1 - x.2.2) else (1 / 2 - a - x.1 - x.2.1, x.2.2))
def M (d : Bool) (f : Pt → ℝ) (x : Pt) : ℝ := ∫ a, f (move d a x) ∂pot

theorem M1_eq : M1 = M false := rfl
theorem M2_eq : M2 = M true := rfl
theorem move_move : move d a (move d a x) = x := by cases d <;> simp [move]

theorem move_preserves (d : Bool) : MeasurePreserving (fun z : ℝ × Pt => (z.1, move d z.1 z.2)) (pot.prod strip) (pot.prod strip) := by
  rw [strip_eq]
  --> ⊢ MeasurePreserving (fun z => (z.1, move d z.1 z.2)) (pot.prod (unit.prod volume)) (pot.prod (unit.prod volume))
  refine (MeasurePreserving.id _).skew_product (g := move d) (by cases d <;> unfold move <;> dsimp <;> fun_prop) (.of_forall fun a => ?_)
  --> a : ℝ  ⊢ Measure.map (move d a) (unit.prod volume) = unit.prod volume
  refine ((MeasurePreserving.id unit).skew_product (μc := volume) (μd := volume) (g := fun t y => (move d a (t, y)).2)
    (by cases d <;> dsimp [move] <;> fun_prop) (.of_forall fun t => MeasurePreserving.map_eq ?_)).map_eq
  --> t : ℝ  ⊢ MeasurePreserving (fun y => (move d a (t, y)).2) volume volume
  have s := Measure.measurePreserving_sub_left (G := ℝ) volume
  --> s : ∀ (g : ℝ), MeasurePreserving (fun t => g - t) volume volume
  have i := MeasurePreserving.id (α := ℝ) volume
  --> i : MeasurePreserving id volume volume
  cases d
  --> ⊢ MeasurePreserving (fun y => (move false a (t, y)).2) volume volume
  exacts [(s (1 / 2 - a - t)).prod i, i.prod (s ((1 / 2 - a) * t - 1))]

theorem ae_move (d : Bool) (h : ∀ᵐ x ∂strip, p x) : ∀ᵐ x ∂strip, ∀ᵐ a ∂pot, p (move d a x) :=
  Measure.ae_ae_of_ae_prod ((measurePreserving_snd.comp ((move_preserves d).comp Measure.measurePreserving_swap)).quasiMeasurePreserving.ae h)

theorem rad_move (d : Bool) (h : a ∈ Icc (-2) 2) (t : |x.1| ≤ 1) : |rad (move d a x) - rad x| ≤ 7 / 2 := by
  have : |(1 / 2 - a) * x.1| ≤ 5 / 2 * 1 := norm_mul_le_of_le (α := ℝ) (show |_| ≤ _ by grind) t
  refine (abs_max_sub_max_le_max ..).trans (max_le ?_ ?_) <;> cases d <;> dsimp [move] <;> grind

theorem size_move (d : Bool) (h : a ∈ Icc (-2) 2) (x : Pt) : size (move d a x) ≤ 5 * size x := by
  have := rad_move d h (x := x)
  --> this : |x.1| ≤ 1 → |rad (move d a x) - rad x| ≤ 7 / 2
  have : (move d a x).1 = x.1 := rfl
  unfold size; /-> ⊢ (if |(move d a x).1| ≤ 1 then max 1 (rad (move d a x)) else 1) ≤ 5 * if |x.1| ≤ 1 then max 1 (rad x) else 1 -/ grind

class Slow (w : Pt → ℝ) : Prop where
  le : ∀ d x, ∀ a ∈ Icc (-2) 2, |w (move d a x)| ≤ 625 * |w x|

@[instance] theorem slow_one : Slow 1 := ⟨by simp⟩
@[instance] theorem slow_size : Slow size := ⟨fun d x a h => by have := size_move d h x; have := size_pos; /-> this✝ : size (move d a x) ≤ 5 * size x;  this : ∀ (x : Pt), 0 < size x  ⊢ |size (move d a x)| ≤ 625 * |size x| -/ grind⟩
@[instance] theorem slow_prof : Slow prof := ⟨fun d x a h => by
  --> ⊢ |prof (move d a x)| ≤ 625 * |prof x|
  have k := move_move ▸ size_move d h (move d a x)
  --> k : size x ≤ 5 * size (move d a x)
  have p := size_pos x
  --> p : 0 < size x
  rw [abs_of_pos (prof_pos _), abs_of_pos (prof_pos _), prof, prof]
  --> ⊢ 1 / size (move d a x) ^ 4 ≤ 625 * (1 / size x ^ 4)
  grw [k]
  --> ⊢ 1 / size (move d a x) ^ 4 ≤ 625 * (1 / (5 * size (move d a x)) ^ 4)
  exact le_of_eq (by ring)⟩

theorem Dom.near [Slow w] (h : Dom w f) (d : Bool) : ∃ B, ∀ x, ∀ᵐ a ∂pot, ‖f (move d a x)‖ ≤ B * ‖w x‖ :=
  let ⟨B, p, b⟩ := h.le
  ⟨B * 625, fun x => ae_pot.mono fun a k => (b _).trans (by grw [Slow.le d x a k, mul_assoc]; /-> ⊢ B * (625 * |w x|) ≤ B * (625 * ‖w x‖) -/ rfl)⟩

theorem Dom.window [Slow w] (h : Dom w f) (d : Bool) (x : Pt) : Integrable (fun a => f (move d a x)) pot :=
  let ⟨_, b⟩ := h.near d
  .of_bound (h.1.comp ((move_preserves d).1.snd.comp measurable_prodMk_right)).aestronglyMeasurable _ (b x)

theorem mean_le {F : ℝ → ℝ} {B : ℝ} (h : ∀ᵐ a ∂pot, |F a| ≤ B) : |∫ a, F a ∂pot| ≤ B := by
  simpa using norm_integral_le_of_norm_le_const (f := F) h

@[fun_prop] theorem measurable_M (m : Measurable f) : Measurable (M d f) :=
  (m.comp (move_preserves d).1.snd).stronglyMeasurable.integral_prod_left'.measurable

theorem Dom.M [Slow w] (h : Dom w f) : Dom w (M d f) :=
  let ⟨B, b⟩ := h.near d
  ⟨measurable_M h.1, Asymptotics.isBigO_top.2 ⟨B, fun x => mean_le (b x)⟩⟩

def pull (f : Pt → ℝ) (x : Pt) : ℝ := f (J x)
theorem Dom.pull (h : Dom 1 f) : Dom 1 (pull f) := h.comp measurable_J

macro_rules | `(tactic| dom) => `(tactic| (with_reducible first | apply Dom.M | apply Dom.Jd | apply Dom.pull) <;> dom)

theorem M_add [Slow w] (hf : Dom w f) (hg : Dom w g) : M d (f + g) = M d f + M d g :=
  funext fun x => integral_add (hf.window d x) (hg.window d x)
theorem M_sub [Slow w] (hf : Dom w f) (hg : Dom w g) : M d (f - g) = M d f - M d g :=
  funext fun x => integral_sub (hf.window d x) (hg.window d x)
theorem M_smul (c : ℝ) : M d (c • f) = c • M d f := funext fun _ => integral_const_mul _ _
theorem M_const (c : ℝ) : M d (fun _ => c) = fun _ => c := by ext; /-> x✝ : Pt  ⊢ M d (fun x => c) x✝ = c -/ simp [M]

theorem M_adjoint (d : Bool) (hρ : Dom prof ρ) (hf : Dom 1 f) : ∫ x, ρ x * M d f x ∂strip = ∫ x, M d ρ x * f x ∂strip := by
  obtain ⟨B, -, b⟩ := hf.le
  --> B : ℝ;  b : ∀ (x : Pt), |f x| ≤ B * |1 x|
  have m := hf.1.comp (move_preserves d).1.snd
  --> m : Measurable (f ∘ fun a => (a.1, move d a.1 a.2).2)
  have i : Integrable (fun z => ρ z.2 * f (move d z.1 z.2)) (pot.prod strip) :=
    (hρ.int.comp_snd pot).mul_bdd m.aestronglyMeasurable (c := B * |1|) (.of_forall fun _ => b _)
  have e := transport (move_preserves d) ((hρ.1.comp measurable_snd).fun_mul m)
  --> e : ∫ (x : ℝ × Pt), (ρ ∘ Prod.snd) x * (f ∘ fun a => (a.1, move d a.1 a.2).2) x ∂pot.prod strip = ∫ (y : ℝ × Pt), (ρ ∘ Prod.snd) (y.1, move d y.1 y.2) * (f ∘ fun a => (a.1, move d a.1 a.2).2) (y.1, move d y.1 y.2) ∂pot.prod strip
  dsimp at e
  --> e : ∫ (x : ℝ × Pt), ρ x.2 * f (move d x.1 x.2) ∂pot.prod strip = ∫ (y : ℝ × Pt), ρ (move d y.1 y.2) * f (move d y.1 (move d y.1 y.2)) ∂pot.prod strip
  rw [integral_prod_symm _ i, integral_prod_symm _ (by exact (move_preserves d).integrable_comp_of_integrable i)] at e
  --> e : ∫ (y : Pt), ∫ (x : ℝ), ρ (x, y).2 * f (move d (x, y).1 (x, y).2) ∂pot ∂strip = ∫ (y : Pt), ∫ (x : ℝ), ρ (move d (x, y).1 (x, y).2) * f (move d (x, y).1 (move d (x, y).1 (x, y).2)) ∂pot ∂strip
  simpa only [move_move, integral_const_mul, integral_mul_const, M] using e

theorem integral_M (d : Bool) (hρ : Dom prof ρ) : ∫ x, M d ρ x ∂strip = ∫ x, ρ x ∂strip := by
  simpa [M_const] using (M_adjoint d hρ (.const 1)).symm

end G1.Mix
end
end

section -- G1.Mix.Poisson
/-! Approximate solutions of Poisson's equation, and the error of pairing with a nearly stationary density. -/

noncomputable section
namespace G1.Mix
open MeasureTheory Set Base Matrix Filter
variable {w v f g W0 W2 : Pt → ℝ} {x : Pt} {c ε K : ℝ} {d : Bool}

/-- One rung, from place 0 to place 0. -/
def P (f : Pt → ℝ) : Pt → ℝ := M false (M true (pull f))
theorem Dom.P (h : Dom 1 f) : Dom 1 (P f) := h.pull.M.M
macro_rules | `(tactic| dom) => `(tactic| (with_reducible apply Dom.P); dom)

theorem P_add (h : Dom 1 f) (k : Dom 1 g) : P (f + g) = P f + P g :=
  (congrArg _ (M_add h.pull k.pull)).trans (M_add h.pull.M k.pull.M)
theorem P_sub (h : Dom 1 f) (k : Dom 1 g) : P (f - g) = P f - P g :=
  (congrArg _ (M_sub h.pull k.pull)).trans (M_sub h.pull.M k.pull.M)
theorem P_smul (c : ℝ) : P (c • f) = c • P f := (congrArg _ (M_smul (f := pull f) c)).trans (M_smul c)
theorem P_const (c : ℝ) : P (fun _ => c) = fun _ => c := (congrArg _ (M_const c)).trans (M_const c)
theorem M_le (h : ∀ x, |f x| ≤ c) (x : Pt) : |M d f x| ≤ c := mean_le (.of_forall fun _ => h _)
theorem P_le (h : ∀ x, |f x| ≤ c) : ∀ x, |P f x| ≤ c := M_le (M_le fun _ => h _)

def logs (c : ℕ) (x : Pt) : ℝ := max (Real.log (size x) - c) 0

theorem logs_zero : logs 0 x = Real.log (size x) := by simp [logs, Real.log_nonneg (one_le_size x)]

theorem dom_logs (c : ℕ) : Dom size (logs c) := .of (by unfold logs; fun_prop) 1 fun x => by
  --> ⊢ |logs c x| ≤ 1 * size x
  rw [logs, abs_of_nonneg (le_max_right ..), one_mul]
  --> ⊢ max (Real.log (size x) - ↑c) 0 ≤ size x
  exact max_le ((sub_le_self _ c.cast_nonneg).trans (Real.log_le_self (size_pos x).le)) (size_pos x).le

theorem Dom.large (h : Dom 1 f) : Dom size f := h.trans (.of measurable_const 1 fun x => by simp [one_le_size])

def bend (d : Bool) (c : ℕ) : Pt → ℝ := M d (logs c) - logs c

theorem bend_le (d : Bool) (c : ℕ) (x : Pt) : |bend d c x| ≤ 5 := by
  have := mean_le (F := fun a => logs c (move d a x) - logs c x) (B := 5) <| ae_pot.mono fun a h => by
    --> a : ℝ;  h : a ∈ Icc (-2) 2  ⊢ |logs c (move d a x) - logs c x| ≤ 5
    have h1 := log_sub_log_le (size_pos _) (size_pos _) (size_move d h x)
    --> h1 : Real.log (size (move d a x)) - Real.log (size x) ≤ 5
    have h2 := log_sub_log_le (size_pos _) (size_pos _) (size_move d h (move d a x))
    --> h2 : Real.log (size (move d a (move d a x))) - Real.log (size (move d a x)) ≤ 5
    rw [move_move] at h2
    --> h2 : Real.log (size x) - Real.log (size (move d a x)) ≤ 5
    exact (abs_max_sub_max_le_abs ..).trans (abs_le.2 ⟨by linarith, by linarith⟩)
  --> this : |∫ (a : ℝ), logs c (move d a x) - logs c x ∂pot| ≤ 5
  simpa [integral_sub ((dom_logs c).window d x), bend, M] using this

theorem dom_bend (d : Bool) (c : ℕ) : Dom 1 (bend d c) := .one ((dom_logs c).M.sub (dom_logs c)).1 5 (bend_le d c)

def drift : Pt → ℝ := M false (M true (logs 0)) - logs 0

theorem dom_drift : Dom 1 drift := by
  have := ((dom_bend true 0).M (d := false)).add' (dom_bend false 0)
  --> this : Dom 1 (M false (bend true 0) + bend false 0)
  rwa [bend, bend, M_sub (dom_logs 0).M (dom_logs 0), sub_add_sub_cancel] at this

def sums (g : Pt → ℝ) : ℕ → Pt → ℝ
  | 0 => fun _ => 0
  | n + 1 => g + P (sums g n)

theorem Dom.sums (h : Dom 1 g) (n : ℕ) : Dom 1 (sums g n) := n.rec (.const 0) fun _ k => h.add k.P

def model : Model T ℝ (Fin 4 → ℝ) := vectors good_T (normSeminorm ℝ _) fun _ => norm_pos_iff.2

theorem gain_step {v : Fin 4 → ℝ} (h : v ≠ 0) (n : ℕ) : ∃ F, Integrable F rung ∧ model.gain (n + 1) v = ∫ p, F p ∂rung ∧
    ∀ p, F p = Real.log ‖T p *ᵥ v‖ - Real.log ‖v‖ + model.gain n (T p *ᵥ v) := by
  obtain ⟨i, e⟩ := model.gain_succ h n
  --> i : Integrable (fun p => model.gain n (model.step p v)) rung
  --> e : model.gain (n + 1) v = model.drift v + avg model.step (model.gain n) v
  have j := model.integrable_log h
  --> j : Integrable (fun p => Real.log (model.size (act (T p) (model.vec v)))) rung
  have k := integrable_const (μ := rung) (Real.log ‖v‖)
  --> k : Integrable (fun x => Real.log ‖v‖) rung
  refine ⟨_, (j.sub k).add i, ?_, fun _ => rfl⟩
  --> ⊢ model.gain (n + 1) v = ∫ (p : ℝ × ℝ), (((fun p => Real.log (model.size (act (T p) (model.vec v)))) - fun x => Real.log ‖v‖) + fun p => model.gain n (model.step p v)) p ∂rung
  rw [e, integral_add' (j.sub k) i, integral_sub' j k, integral_const, probReal_univ, one_smul]
  --> ⊢ model.drift v + avg model.step (model.gain n) v = ∫ (a : ℝ × ℝ), Real.log (model.size (act (T a) (model.vec v))) ∂rung - Real.log ‖v‖ + ∫ (a : ℝ × ℝ), model.gain n (model.step a v) ∂rung
  rfl

theorem gain_symm {φ : (Fin 4 → ℝ) → Fin 4 → ℝ} {σ : ℝ × ℝ → ℝ × ℝ} (hσ : ∀ F : _ → ℝ, ∫ p, F (σ p) ∂rung = ∫ p, F p ∂rung)
    (hc : c ≠ 0) (norm : ∀ v, ‖φ v‖ = c * ‖v‖) (comm : ∀ p v, T p *ᵥ φ v = φ (T (σ p) *ᵥ v)) (n : ℕ) :
    ∀ v ≠ 0, model.gain n (φ v) = model.gain n v := by
  induction n with
  --> ⊢ ∀ (v : Fin 4 → ℝ), v ≠ 0 → model.gain 0 (φ v) = model.gain 0 v
  | zero => simp
  | succ n ih =>
    --> ih : ∀ (v : Fin 4 → ℝ), v ≠ 0 → model.gain n (φ v) = model.gain n v
    --> ⊢ ∀ (v : Fin 4 → ℝ), v ≠ 0 → model.gain (n + 1) (φ v) = model.gain (n + 1) v
    intro v h
    --> v : Fin 4 → ℝ;  h : v ≠ 0
    obtain ⟨F, -, e, k⟩ := gain_step h n
    --> F : ℝ × ℝ → ℝ;  e : model.gain (n + 1) v = ∫ (p : ℝ × ℝ), F p ∂rung
    --> k : ∀ (p : ℝ × ℝ), F p = Real.log ‖T p *ᵥ v‖ - Real.log ‖v‖ + model.gain n (T p *ᵥ v)
    obtain ⟨G, -, e', k'⟩ := gain_step (v := φ v) (norm_ne_zero_iff.1 (by simp [norm, hc, h])) n
    --> G : ℝ × ℝ → ℝ;  e' : model.gain (n + 1) (φ v) = ∫ (p : ℝ × ℝ), G p ∂rung
    --> k' : ∀ (p : ℝ × ℝ), G p = Real.log ‖T p *ᵥ φ v‖ - Real.log ‖φ v‖ + model.gain n (T p *ᵥ φ v)
    rw [e, e', ← hσ F]
    --> ⊢ ∫ (p : ℝ × ℝ), G p ∂rung = ∫ (p : ℝ × ℝ), F (σ p) ∂rung
    congr! 2 with p
    --> p : ℝ × ℝ  ⊢ G p = F (σ p)
    have : T (σ p) *ᵥ v ≠ 0 := act_ne_zero (good_T.det _) h
    simp [k, k', comm, norm, ih _ this, Real.log_mul, hc, h, this]

def vec (x : Pt) : Fin 4 → ℝ := ![1, x.1, x.2.1, x.2.2]

theorem norm_four (v : Fin 4 → ℝ) : ‖v‖ = max (max |v 0| |v 1|) (max |v 2| |v 3|) := by
  simp [Pi.norm_def, Fin.univ_succ, max_assoc]

theorem gain_J (n : ℕ) (h : x.2.1 ≠ 0) : model.gain n ![x.2.1, x.2.2, 1, x.1] = model.gain n (vec (J x)) := by
  have z : vec (J x) ≠ 0 := by simp [vec]
  by_cases k : |x.2.2| ≤ |x.2.1|
  --> k : |x.2.2| ≤ |x.2.1|
  · rw [← gain_symm (σ := id) (fun _ => rfl) (norm_ne_zero_iff.2 h) (norm_smul x.2.1) (fun _ _ => mulVec_smul ..) n _ z]
    --> ⊢ model.gain n ![x.2.1, x.2.2, 1, x.1] = model.gain n (x.2.1 • vec (J x))
    simp [vec, J, k, h, mul_div_cancel₀]
  --> k : ¬|x.2.2| ≤ |x.2.1|
  have h : x.2.2 ≠ 0 := by grind
  rw [← gain_symm (φ := fun v => x.2.2 • ![v 1, v 0, v 3, v 2]) integral_prod_swap (norm_ne_zero_iff.2 h)
    (fun v => by rw [norm_smul]; simp [norm_four, max_comm]) (fun p v => by
      --> p : ℝ × ℝ;  v : Fin 4 → ℝ
      --> ⊢ T p *ᵥ x.2.2 • ![v 1, v 0, v 3, v 2] = x.2.2 • ![(T p.swap *ᵥ v) 1, (T p.swap *ᵥ v) 0, (T p.swap *ᵥ v) 3, (T p.swap *ᵥ v) 2]
      simp [T, Problem.transfer, -mulVec_cons, vecHead, vecTail]; constructor <;> ring) n _ z]
  --> ⊢ … = model.gain n (x.2.2 • ![vec (J x) 1, vec (J x) 0, vec (J x) 3, vec (J x) 2])
  simp [vec, J, k, h, mul_div_cancel₀]

theorem gain_eq (n : ℕ) (t : |x.1| ≤ 1) : model.gain n (vec x) = sums drift n x := by
  induction n generalizing x with
  --> ⊢ model.gain 0 (vec x) = sums drift 0 x
  | zero => simp [sums]
  | succ n ih =>
    --> ih : ∀ {x : Pt}, |x.1| ≤ 1 → model.gain n (vec x) = sums drift n x
    --> ⊢ model.gain (n + 1) (vec x) = sums drift (n + 1) x
    obtain ⟨F, i, e, k⟩ := gain_step (v := vec x) (by simp [vec]) n
    --> F : ℝ × ℝ → ℝ;  i : Integrable F rung;  e : model.gain (n + 1) (vec x) = ∫ (p : ℝ × ℝ), F p ∂rung
    --> k : ∀ (p : ℝ × ℝ), F p = Real.log ‖T p *ᵥ vec x‖ - Real.log ‖vec x‖ + model.gain n (T p *ᵥ vec x)
    have c := (Dom.const (X := Pt) (logs 0 x)).large
    --> c : Dom size fun x_1 => logs 0 x
    have l := dom_logs 0
    --> l : Dom size (logs 0)
    have s := (dom_drift.sums n).pull.large
    --> s : Dom size (pull (sums drift n))
    trans M false (M true (logs 0 - (fun _ => logs 0 x) + pull (sums drift n))) x
    swap
    --> ⊢ M false (M true ((logs 0 - fun x_1 => logs 0 x) + pull (sums drift n))) x = sums drift (n + 1) x
    · simp (disch := dom) only [M_add (w := size), M_sub (w := size), M_const]; /-> ⊢ ((M false (M true (logs 0)) - fun x_1 => logs 0 x) + M false (M true (pull (sums drift n)))) x = sums drift (n + 1) x -/ rfl
    --> ⊢ model.gain (n + 1) (vec x) = M false (M true ((logs 0 - fun x_1 => logs 0 x) + pull (sums drift n))) x
    refine e.trans ((integral_prod F i).trans (integral_congr_ae ?_))
    --> ⊢ (fun x => ∫ (y : ℝ), F (x, y) ∂pot) =ᵐ[pot] fun a => M true … (move false a x)
    filter_upwards [Measure.ae_smul_measure (Measure.ae_ne _ (1 / 2 - x.1 - x.2.1)) _] with a h
    --> a : ℝ;  h : a ≠ 1 / 2 - x.1 - x.2.1
    --> ⊢ ∫ (y : ℝ), F (a, y) ∂pot = M true ((logs 0 - fun x_1 => logs 0 x) + pull (sums drift n)) (move false a x)
    refine congrArg _ (funext fun b => ?_)
    --> b : ℝ
    --> ⊢ F (a, b) = ((logs 0 - fun x_1 => logs 0 x) + pull (sums drift n)) (move true b (move false a x))
    set z := move true b (move false a x)
    --> ⊢ F (a, b) = ((logs 0 - fun x_1 => logs 0 x) + pull (sums drift n)) z
    have e : T (a, b) *ᵥ vec x = ![z.2.1, z.2.2, 1, z.1] := by
      simp [T, Problem.transfer, -mulVec_cons, vec, z, move]; /-> ⊢ 2⁻¹ - a + (-x.1 + -x.2.1) = 2⁻¹ - a - x.1 - x.2.1 ∧ -1 + ((2⁻¹ - b) * x.1 + -x.2.2) = (2⁻¹ - b) * x.1 - 1 - x.2.2 -/ constructor <;> ring
    rw [k, e, gain_J n (by dsimp [z, move]; grind), ih (J_fst z)]
    --> ⊢ Real.log ‖![z.2.1, z.2.2, 1, z.1]‖ - Real.log ‖vec x‖ + sums drift n (J z) = …
    simp [logs_zero, size, norm_four, vec, rad, pull, t, show z.1 = x.1 from rfl, max_comm]

theorem cesaro (h : Dom 1 g) {n : ℕ} (hn : n ≠ 0) : ∃ u, Dom 1 u ∧ g + P u - u = (n : ℝ)⁻¹ • sums g n := by
  obtain ⟨u, k, e⟩ : ∃ u, Dom 1 u ∧ (n : ℝ) • g + P u - u = sums g n := by
    refine n.rec ⟨_, .const 0, by simp [P_const, sums]; rfl⟩ fun n ⟨u, k, e⟩ => ⟨_, k.add' (h.sums n), ?_⟩
    --> hn : n✝ ≠ 0;  x✝ : ∃ u, Dom 1 u ∧ ↑n • g + P u - u = sums g n;  u : Pt → ℝ;  k : Dom 1 u
    --> e : ↑n • g + P u - u = sums g n  ⊢ ↑n.succ • g + P (u + sums g n) - (u + sums g n) = sums g n.succ
    rw [P_add k (h.sums n), sums, Nat.cast_succ]
    --> ⊢ (↑n + 1) • g + (P u + P (sums g n)) - (u + sums g n) = g + P (sums g n)
    linear_combination (norm := module) e
  refine ⟨(n : ℝ)⁻¹ • u, (Dom.const _).mul k, ?_⟩
  --> ⊢ g + P ((↑n)⁻¹ • u) - (↑n)⁻¹ • u = (↑n)⁻¹ • sums g n
  simp [← e, P_smul, smul_sub, hn]

/-- A weight that is comparable to `prof`. -/
structure Fit (w : Pt → ℝ) : Prop where
  meas : Measurable w
  lo : ∀ x, prof x ≤ 65536 * w x
  hi : ∀ x, w x ≤ 16 * prof x

theorem Fit.pos (h : Fit w) (x : Pt) : 0 < w x := by linarith [h.lo x, prof_pos x]
theorem Fit.nonneg (h : Fit w) (x : Pt) : 0 ≤ w x := (h.pos x).le
theorem Fit.dom (h : Fit w) : Dom prof w := .of h.meas 16 fun x => (abs_of_pos (h.pos x)).trans_le (h.hi x)

theorem Fit.div (h : Fit w) (k : Dom prof f) : Dom 1 fun x => f x / w x := by
  obtain ⟨B, p, b⟩ := k.le
  --> B : ℝ;  p : B > 0;  b : ∀ (x : Pt), |f x| ≤ B * |prof x|
  refine .one (k.1.div h.1) (B * 65536) fun x => ?_
  --> x : Pt  ⊢ |f x / w x| ≤ B * 65536
  grw [abs_div, abs_of_pos (h.pos x), div_le_iff₀ (h.pos x), b, abs_of_pos (prof_pos x), h.lo, mul_assoc]

theorem Fit.pair (h : Fit w) (hf : Dom prof f) (hg : Dom 1 g) :
    |∫ x, f x * g x ∂strip| ≤ √(∫ x, f x ^ 2 / w x ∂strip) * wnorm strip w g := by
  have := schwarz h.dom.int h.nonneg (h.div hf) hg
  --> this : |∫ (x : Pt), w x * (f x / w x * g x) ∂strip| ≤ (wnorm strip w fun x => f x / w x) * wnorm strip w g
  rw [wnorm] at this
  --> this : |∫ (x : Pt), w x * (f x / w x * g x) ∂strip| ≤ √(∫ (x : Pt), w x * (f x / w x) ^ 2 ∂strip) * wnorm strip w g
  simpa [sq, ← mul_assoc, mul_div_cancel₀ _ (h.pos _).ne', mul_div_assoc] using this

theorem Fit.mono (h : Fit w) (k : Fit v) (hg : Dom 1 g) (p : 0 ≤ c) (le : ∀ᵐ x ∂strip, w x * f x ^ 2 ≤ c ^ 2 * (v x * g x ^ 2)) :
    wnorm strip w f ≤ c * wnorm strip v g := by
  rw [← Real.sqrt_sq p, wnorm, wnorm, ← Real.sqrt_mul (sq_nonneg c), ← integral_const_mul]
  --> ⊢ √(∫ (x : Pt), w x * f x ^ 2 ∂strip) ≤ √(∫ (a : Pt), c ^ 2 * (v a * g a ^ 2) ∂strip)
  exact Real.sqrt_le_sqrt (integral_mono_of_nonneg (.of_forall fun x => mul_nonneg (h.nonneg x) (sq_nonneg _))
    ((k.dom.mul (hg.pow 2)).int.const_mul _) le)

theorem Fit.across (h : Fit w) (k : Fit v) (hg : Dom 1 g) (le : ∀ x, |f x| ≤ |g x|) :
    wnorm strip w f ≤ 1024 * wnorm strip v fun x => g (J x) := by
  have p : Fit prof := ⟨dom_prof.1, fun x => by linarith [prof_pos x], fun x => by linarith [prof_pos x]⟩
  have a := h.mono (f := f) (c := 4) p hg (by simp) <| .of_forall fun x => by
    --> x : Pt  ⊢ w x * f x ^ 2 ≤ 4 ^ 2 * (prof x * g x ^ 2)
    linarith [mul_le_mul_of_nonneg (h.hi x) (sq_le_sq.2 (le x)) (h.nonneg x) (sq_nonneg _)]
  --> a : wnorm strip w f ≤ 4 * wnorm strip prof g
  have b := p.mono (f := pull g) (c := 256) k (hg.comp measurable_J) (by simp) <| .of_forall fun x => by
    --> x : Pt  ⊢ prof x * pull g x ^ 2 ≤ 256 ^ 2 * (v x * g (J x) ^ 2)
    grw [k.lo, pull]; /-> ⊢ 65536 * v x * g (J x) ^ 2 ≤ 256 ^ 2 * (v x * g (J x) ^ 2) -/ linarith
  --> b : wnorm strip prof (pull g) ≤ 256 * wnorm strip v fun y => g (J y)
  have e : wnorm strip prof (pull g) = wnorm strip prof g := congrArg Real.sqrt <| (Jd_adjoint p.1 (hg.pow 2).1).trans <|
    integral_congr_ae <| by filter_upwards [ae_strip, ae_rad] with x t r; /-> x : Pt;  t : |x.1| < 1 ∧ x.1 ≠ 0;  r : 0 < rad x  ⊢ Jd prof x * g x ^ 2 = prof x * g x ^ 2 -/ rw [Jd_prof t.1.le r]
  linarith

theorem Fit.small (h : Fit w) (b : ∀ x : Pt, |x.1| ≤ 1 → |f x| ≤ c) : wnorm strip w f ≤ c * wnorm strip w 1 :=
  h.mono h (.const 1) ((abs_nonneg _).trans (b 0 (by simp))) <| ae_strip.mono fun x t => by
    --> ⊢ w x * f x ^ 2 ≤ c ^ 2 * (w x * 1 x ^ 2)
    have := h.pos x
    --> this : 0 < w x
    grw [← b x t.1.le]; /-> ⊢ w x * f x ^ 2 ≤ |f x| ^ 2 * (w x * 1 x ^ 2) -/ simp [mul_comm]

/-- The resolvent has norm at most `K`, modulo constants. -/
def Mixing (W0 W2 : Pt → ℝ) (K : ℝ) : Prop :=
  ∀ u e, Dom 1 u → ∃ c, wnorm strip W2 (fun x => u (J x) - c) ≤ K * wnorm strip W0 fun x => u x - P u x + e

/-- Up to a coboundary, `g` is nearly a constant in `s`. -/
def Flat (w g : Pt → ℝ) (s : Set ℝ) : Prop :=
  ∃ C : ℝ, ∀ n : ℕ, 12 ≤ n → ∃ c ∈ s, ∃ u, Dom 1 u ∧ wnorm strip w (fun x => (g + P u - u) x - c) ≤ C / n

theorem flat_drift (h : Fit w) : Flat w drift {g1} := by
  obtain ⟨C, b⟩ := model.gain_growth 1
  --> C : ℝ
  --> b : ∀ n ≥ 12, ∀ x ∈ model.S, ‖model.vec x‖ ≤ 1 * model.size (model.vec x) → |model.gain n x - ↑n * lyap T| ≤ C
  refine ⟨C * wnorm strip w 1, fun n hn => ?_⟩
  --> n : ℕ;  hn : 12 ≤ n
  --> ⊢ ∃ c ∈ {g1}, ∃ u, Dom 1 u ∧ (wnorm strip w fun x => (drift + P u - u) x - c) ≤ C * wnorm strip w 1 / ↑n
  obtain ⟨u, k, e⟩ := cesaro dom_drift (n := n) (by omega)
  --> u : Pt → ℝ;  k : Dom 1 u;  e : drift + P u - u = (↑n)⁻¹ • sums drift n
  refine ⟨_, rfl, u, k, (h.small fun x t => ?_).trans_eq (div_mul_eq_mul_div ..)⟩
  --> x : Pt;  t : |x.1| ≤ 1  ⊢ |(drift + P u - u) x - g1| ≤ C / ↑n
  grw [← b n hn (vec x) (show _ ≠ _ by simp [vec]) (one_mul _).ge, gain_eq n t, e, ← n.abs_cast, ← abs_div, n.abs_cast]
  --> ⊢ |((↑n)⁻¹ • sums drift n) x - g1| ≤ |(sums drift n x - ↑n * lyap T) / ↑n|
  exact le_of_eq (congrArg _ (by dsimp [g1]; /-> ⊢ (↑n)⁻¹ * sums drift n x - lyap T = (sums drift n x - ↑n * lyap T) / ↑n -/ field_simp))

theorem flat_small (w0 : Fit W0) (w2 : Fit W2) (hK : 0 ≤ K) (mix : Mixing W0 W2 K) (h : Dom 1 g) (b : ∀ x, |g x| ≤ ε) :
    Flat W0 g {c | |c| ≤ ε} := by
  have step (n : ℕ) : ∀ x, |(sums g (n + 1) - sums g n) x| ≤ ε := by
    induction n with
    --> ⊢ ∀ (x : Pt), |(sums g (0 + 1) - sums g 0) x| ≤ ε
    | zero => simpa only [sums, P_const, add_sub_cancel_right]
    | succ n ih =>
      --> ih : ∀ (x : Pt), |(sums g (n + 1) - sums g n) x| ≤ ε
      --> ⊢ ∀ (x : Pt), |(sums g (n + 1 + 1) - sums g (n + 1)) x| ≤ ε
      have := P_le ih
      --> this : ∀ (x : Pt), |P (sums g (n + 1) - sums g n) x| ≤ ε
      rwa [P_sub (h.sums _) (h.sums _), ← add_sub_add_left_eq_sub _ _ g] at this
  have le (n : ℕ) (x) : |sums g n x| ≤ n * ε := by
    induction n with
    --> ⊢ |sums g 0 x| ≤ ↑0 * ε
    | zero => simp [sums]
    --> ih : |sums g n x| ≤ ↑n * ε  ⊢ |sums g (n + 1) x| ≤ ↑(n + 1) * ε
    | succ n ih => have := (abs_sub_abs_le_abs_sub _ _).trans (step n x); push_cast; /-> this : |sums g (n + 1) x| - |sums g n x| ≤ ε  ⊢ |sums g (n + 1) x| ≤ (↑n + 1) * ε -/ linarith
  refine ⟨1024 * (K * ((ε + ε) * wnorm strip W0 1)), fun n hn => ?_⟩
  --> n : ℕ;  hn : 12 ≤ n
  --> ⊢ ∃ c ∈ {c | |c| ≤ ε}, ∃ u, Dom 1 u ∧ (wnorm strip W0 fun x => (g + P u - u) x - c) ≤ 1024 * (K * ((ε + ε) * wnorm strip W0 1)) / ↑n
  obtain ⟨u, k, e⟩ := cesaro h (n := n) (by omega)
  --> u : Pt → ℝ;  k : Dom 1 u;  e : g + P u - u = (↑n)⁻¹ • sums g n
  have s : Dom 1 ((n : ℝ)⁻¹ • sums g n) := (Dom.const _).mul (h.sums n)
  obtain ⟨c, m⟩ := mix _ 0 s
  --> c : ℝ
  --> m : (wnorm strip W2 fun x => ((↑n)⁻¹ • sums g n) (J x) - c) ≤ K * wnorm strip W0 fun x => ((↑n)⁻¹ • sums g n) x - P ((↑n)⁻¹ • sums g n) x + 0
  refine ⟨max (-ε) (min ε c), by have := b 0; grind, u, k, ?_⟩
  --> ⊢ (wnorm strip W0 fun x => (g + P u - u) x - max (-ε) (min ε c)) ≤ …
  grw [e, w0.across w2 (s.sub (.const c)) fun x => ?_, m,
    w0.small (c := (n : ℝ)⁻¹ * (ε + ε)) fun x _ => ?_]
  --> ⊢ 1024 * (K * ((↑n)⁻¹ * (ε + ε) * wnorm strip W0 1)) ≤ 1024 * (K * ((ε + ε) * wnorm strip W0 1)) / ↑n
  · exact le_of_eq (by ring)
  --> x : Pt;  x✝ : |x.1| ≤ 1  ⊢ |((↑n)⁻¹ • sums g n) x - P ((↑n)⁻¹ • sums g n) x + 0| ≤ (↑n)⁻¹ * (ε + ε)
  · refine le_of_eq_of_le (congrArg abs ?_) (norm_mul_le_of_le (a₁ := (n : ℝ)⁻¹) (by simp) (norm_sub_le_of_le (E := ℝ) (b x) (step n x)))
    --> ⊢ ((↑n)⁻¹ • sums g n) x - P ((↑n)⁻¹ • sums g n) x + 0 = (↑n)⁻¹ * (g x - (sums g (n + 1) - sums g n) x)
    simp [P_smul, sums]; /-> ⊢ (↑n)⁻¹ * sums g n x - (↑n)⁻¹ * P (sums g n) x = (↑n)⁻¹ * (g x - (g x + P (sums g n) x - sums g n x)) -/ ring
  --> x : Pt  ⊢ |((↑n)⁻¹ • sums g n) x - max (-ε) (min ε c)| ≤ |((↑n)⁻¹ • sums g n) x - c|
  · have : |((n : ℝ)⁻¹ • sums g n) x| ≤ ε := by simpa using (inv_mul_le_iff₀ (by positivity)).2 (le n x)
    clear * - this; grind

theorem remainder {σ d δ h : Pt → ℝ} {γ : ℝ} (w0 : Fit W0) (w2 : Fit W2) (hK : 0 ≤ K) (mix : Mixing W0 W2 K)
    (hσ : Dom prof σ) (hd : Dom prof d) (defect : ∀ u, Dom 1 u → ∫ x, σ x * (P u x - u x) ∂strip = ∫ x, d x * u (J x) ∂strip)
    (hh : Dom 1 h) (hδ : Dom 1 δ) (small : ∀ x, |δ x| ≤ ε) (eq : ∀ x, g x = drift x - δ x - γ + P h x - h x) :
    |(∫ x, σ x ∂strip) * (g1 - γ) - ∫ x, σ x * g x ∂strip|
      ≤ |∫ x, σ x ∂strip| * ε + K * √(∫ x, d x ^ 2 / W2 x ∂strip) * wnorm strip W0 g := by
  obtain ⟨C, hC⟩ := flat_drift w0
  --> C : ℝ
  --> hC : ∀ (n : ℕ), 12 ≤ n → ∃ c ∈ {g1}, ∃ u, Dom 1 u ∧ (wnorm strip W0 fun x => (drift + P u - u) x - c) ≤ C / ↑n
  obtain ⟨D, hD⟩ := flat_small w0 w2 hK mix hδ small
  --> D : ℝ
  --> hD : ∀ (n : ℕ), 12 ≤ n → ∃ c ∈ {c | |c| ≤ ε}, ∃ u, Dom 1 u ∧ (wnorm strip W0 fun x => (δ + P u - u) x - c) ≤ D / ↑n
  have := dom_drift
  --> this : Dom 1 drift
  have hg : Dom 1 g := by rw [funext eq]; /-> ⊢ Dom 1 fun x => drift x - δ x - γ + P h x - h x -/ dom
  refine sub_nonpos.1 (ge_of_tendsto (tendsto_const_div_atTop_nhds_zero_nat
    ((K * √(∫ x, d x ^ 2 / W2 x ∂strip) + √(∫ x, σ x ^ 2 / W0 x ∂strip)) * (C + D))) (eventually_atTop.2 ⟨12, fun n hn => ?_⟩))
  --> n : ℕ;  hn : 12 ≤ n
  --> ⊢ … - (|∫ (x : Pt), σ x ∂strip| * ε + …) ≤ (K * √(∫ (x : Pt), d x ^ 2 / W2 x ∂strip) + √(∫ (x : Pt), σ x ^ 2 / W0 x ∂strip)) * (C + D) / ↑n
  obtain ⟨_, rfl, a, ha, hC⟩ := hC n hn
  --> a : Pt → ℝ;  ha : Dom 1 a;  hC : (wnorm strip W0 fun x => (drift + P a - a) x - g1) ≤ C / ↑n
  obtain ⟨c, hc : |c| ≤ ε, b, hb, hD⟩ := hD n hn
  --> c : ℝ;  hc : |c| ≤ ε;  b : Pt → ℝ;  hb : Dom 1 b
  --> hD : (wnorm strip W0 fun x => (δ + P b - b) x - c) ≤ D / ↑n
  obtain ⟨u, hu, z, hz, le, e⟩ : ∃ u, Dom 1 u ∧ ∃ z, Dom 1 z ∧ wnorm strip W0 z ≤ C / n + D / n ∧
      ∀ x, u x - P u x + (g1 - γ - c) = g x - z x := by
    refine ⟨a - b - h, by dom, _, ?_, (wnorm_sub w0.dom.int w0.nonneg ?_ ?_).trans (add_le_add hC hD), fun x => ?_⟩
    --> ⊢ Dom 1 fun x => (drift + P a - a) x - g1 - ((δ + P b - b) x - c)
    any_goals dsimp; dom
    --> x : Pt
    --> ⊢ (a - b - h) x - P (a - b - h) x + (g1 - γ - c) = g x - ((drift + P a - a) x - g1 - ((δ + P b - b) x - c))
    rw [P_sub (ha.sub' hb) hh, P_sub ha hb, eq]; dsimp; /-> ⊢ a x - b x - h x - (P a x - P b x - P h x) + (g1 - γ - c) = drift x - δ x - γ + P h x - h x - (drift x + P a x - a x - g1 - (δ x + P b x - b x - c)) -/ ring
  obtain ⟨k, m⟩ := mix u (g1 - γ - c) hu
  --> k : ℝ
  --> m : (wnorm strip W2 fun x => u (J x) - k) ≤ K * wnorm strip W0 fun x => u x - P u x + (g1 - γ - c)
  have hk := hu.sub' (.const k)
  --> hk : Dom 1 (u - fun x => k)
  have p1 := w2.pair hd (hk.comp measurable_J)
  --> p1 : |∫ (x : Pt), d x * (u - fun x => k) (J x) ∂strip| ≤ √(∫ (x : Pt), d x ^ 2 / W2 x ∂strip) * wnorm strip W2 fun y => (u - fun x => k) (J y)
  have p2 := w0.pair hσ hz
  --> p2 : |∫ (x : Pt), σ x * z x ∂strip| ≤ √(∫ (x : Pt), σ x ^ 2 / W0 x ∂strip) * wnorm strip W0 z
  have e' (x) : σ x * (P (u - fun _ => k) x - (u - fun _ => k : Pt → ℝ) x) = σ x * (g1 - γ - c) - σ x * g x + σ x * z x := by
    rw [P_sub hu (.const k), P_const]; dsimp; /-> ⊢ σ x * (P u x - k - (u x - k)) = σ x * (g1 - γ - c) - σ x * g x + σ x * z x -/ linear_combination -σ x * e x
  --> e' : ∀ (x : Pt), σ x * (P (u - fun x => k) x - (u - fun x => k) x) = σ x * (g1 - γ - c) - σ x * g x + σ x * z x
  rw [← defect _ hk, funext e', integral_add Dom.int Dom.int, integral_sub Dom.int Dom.int, integral_mul_const] at p1
  --> p1 : |(∫ (a : Pt), σ a ∂strip) * (g1 - γ - c) - ∫ (a : Pt), σ a * g a ∂strip + ∫ (a : Pt), σ a * z a ∂strip| ≤ …
  simp only [e, Pi.sub_apply] at m p1
  --> p1 : … ≤ … * wnorm strip W2 fun y => u (J y) - k
  --> m : (wnorm strip W2 fun x => u (J x) - k) ≤ K * wnorm strip W0 fun x => g x - z x
  grw [m, wnorm_sub w0.dom.int w0.nonneg hz hg, le] at p1
  --> p1 : … ≤ … * (K * (wnorm strip W0 g + (C / ↑n + D / ↑n)))
  grw [le] at p2
  --> p2 : |∫ (x : Pt), σ x * z x ∂strip| ≤ √(∫ (x : Pt), σ x ^ 2 / W0 x ∂strip) * (C / ↑n + D / ↑n)
  grw [← hc, ← abs_mul, ← sub_sub, abs_sub_abs_le_abs_sub, sub_le_iff_le_add]
  --> ⊢ |… - (∫ (x : Pt), σ x ∂strip) * c| ≤ … + K * √(∫ (x : Pt), d x ^ 2 / W2 x ∂strip) * wnorm strip W0 g
  convert (abs_sub _ _).trans (add_le_add p1 p2) using 1 <;> ring_nf

end G1.Mix
end
end

section -- G1.Mix.Error
/-! The error theorem, given weights that mix. The trial solution of Poisson's equation is continued by `logs 51`. -/

noncomputable section
namespace G1.Mix
open MeasureTheory Set Base Filter
variable {C : Cells} {γ K : ℝ} {W : ℕ → Pt → ℝ} {x : Pt} {i k : ℕ}

theorem measurable_box (b : ℕ) : MeasurableSet (boxSet b) := measurableSet_Ico.prod (measurableSet_Ico.prod measurableSet_Ico)

theorem dom_box {g : Pt → ℝ} (h : Continuous g) (b : ℕ) : Dom prof ((boxSet b).indicator g) := by
  have i (n) : Bornology.IsBounded (ivSet n) := Metric.isBounded_Ico _ _
  obtain ⟨B, k⟩ := (show Bornology.IsBounded (boxSet b) from (i _).prod ((i _).prod (i _))).isCompact_closure
    |>.exists_bound_of_continuousOn (f := fun x => g x * max 1 (rad x) ^ 4) (by unfold rad; /-> ⊢ ContinuousOn (fun x => g x * max 1 (max |x.2.1| |x.2.2|) ^ 4) (closure (boxSet b)) -/ fun_prop)
  --> B : ℝ;  k : ∀ x ∈ closure (boxSet b), ‖g x * max 1 (rad x) ^ 4‖ ≤ B
  refine .of (h.measurable.indicator (measurable_box b)) |B| fun x => ?_
  --> x : Pt  ⊢ |(boxSet b).indicator g x| ≤ |B| * prof x
  by_cases m : x ∈ boxSet b
  swap; /-> m : x ∉ boxSet b -/ simp [m, prof_pos]
  --> m : x ∈ boxSet b
  have := size_pos x
  --> this : 0 < size x
  grw [indicator_of_mem m, prof, mul_one_div, le_div_iff₀ (by positivity), ← le_abs_self B, ← k x (subset_closure m),
    norm_mul, ← Real.le_norm_self (_ ^ 4), Real.norm_eq_abs]
  --> ⊢ |g x| * size x ^ 4 ≤ |g x| * max 1 (rad x) ^ 4
  gcongr; unfold size; /-> ⊢ (if |x.1| ≤ 1 then max 1 (rad x) else 1) ≤ max 1 (rad x) -/ split_ifs <;> simp

theorem dom_glue {g : ℕ → Pt → ℝ} (h : ∀ c, Continuous (g c)) (k : ℕ) : Dom prof (C.glue g k) := .sum _ fun c => dom_box (h c) _

theorem cell_of (tiles : C.Tiles) (hk : k < 6) : ∀ᵐ x ∂strip, rad x ≤ 2 ^ 72 →
    ∃ c ∈ C.ids k, x ∈ boxSet (C.box c) ∧ ∀ g, C.glue g k x = g c x := by
  classical
  filter_upwards [ae_restrict_of_ae (tiles k hk), ae_strip] with x e t r
  --> x : Pt;  e : C.glue (fun x x_1 => 1) k x = (cube (2 ^ 73)).indicator (fun x => 1) x
  --> t : |x.1| < 1 ∧ x.1 ≠ 0;  r : rad x ≤ 2 ^ 72
  rw [indicator_of_mem (mem_cube.2 ⟨t.1.le, by linarith⟩)] at e
  --> e : C.glue (fun x x_1 => 1) k x = 1
  simp only [Cells.glue, indicator_apply, Finset.sum_boole, Nat.cast_eq_one] at e
  --> e : {x_1 ∈ C.ids k | x ∈ boxSet (C.box x_1)}.card = 1
  obtain ⟨c, e⟩ := Finset.card_eq_one.1 e
  --> c : ℕ;  e : {x_1 ∈ C.ids k | x ∈ boxSet (C.box x_1)} = {c}
  have := Finset.mem_filter.1 (e ▸ Finset.mem_singleton_self c)
  --> this : c ∈ C.ids k ∧ x ∈ boxSet (C.box c)
  exact ⟨c, this.1, this.2, fun g => by simp only [Cells.glue, indicator_apply, ← Finset.sum_filter, e, Finset.sum_singleton]⟩

theorem measurable_domain (i : ℕ) : MeasurableSet (domain i) := by unfold domain; /-> ⊢ MeasurableSet (if i < 9 ∧ i % 3 = 2 then cube (2 ^ 72) \ cube (1 / 2 ^ 72) else cube (2 ^ 72)) -/ split_ifs <;> simp [measurable_cube]
theorem in_domain (h : x ∈ domain i) : |x.1| ≤ 1 ∧ rad x ≤ 2 ^ 72 := by rw [← mem_cube]; unfold domain at h; /-> h : x ∈ if i < 9 ∧ i % 3 = 2 then cube (2 ^ 72) \ cube (1 / 2 ^ 72) else cube (2 ^ 72)  ⊢ x ∈ cube (2 ^ 72) -/ grind
theorem mem_shell : x ∈ domain 5 ↔ |x.1| ≤ 1 ∧ 1 / 2 ^ 72 < rad x ∧ rad x ≤ 2 ^ 72 := by
  show _ ∈ cube _ ∧ _ ∉ cube _ ↔ _
  --> ⊢ x ∈ cube (2 ^ 72) ∧ x ∉ cube (1 / 2 ^ 72) ↔ |x.1| ≤ 1 ∧ 1 / 2 ^ 72 < rad x ∧ rad x ≤ 2 ^ 72
  simp only [mem_cube]; /-> ⊢ (|x.1| ≤ 1 ∧ rad x ≤ 2 ^ 72) ∧ ¬(|x.1| ≤ 1 ∧ rad x ≤ 1 / 2 ^ 72) ↔ … -/ grind

theorem restrict_domain (i : ℕ) : strip.restrict (domain i) = volume.restrict (domain i) :=
  Measure.restrict_restrict_of_subset fun _ h => ⟨abs_le.1 (in_domain h).1, trivial⟩

def clip : Pt → ℝ := logs 0 - logs 51

theorem clip_mem (x : Pt) : clip x ∈ Icc 0 51 := by simp only [clip, logs, Pi.sub_apply]; push_cast; /-> ⊢ max (Real.log (size x) - 0) 0 - max (Real.log (size x) - 51) 0 ∈ Icc 0 51 -/ grind
theorem dom_clip : Dom 1 clip := .one ((dom_logs 0).sub (dom_logs 51)).1 51 fun x => by have := clip_mem x; /-> this : clip x ∈ Icc 0 51  ⊢ |clip x| ≤ 51 -/ grind

theorem logs_near (h : rad x ≤ 2 ^ 73) : logs 51 x = 0 := by
  have := Real.log_le_log (y := 2 ^ 73) (size_pos x) (by unfold size; /-> ⊢ (if |x.1| ≤ 1 then max 1 (rad x) else 1) ≤ 2 ^ 73 -/ grind)
  --> this : Real.log (size x) ≤ Real.log (2 ^ 73)
  rw [Real.log_pow] at this
  --> this : Real.log (size x) ≤ ↑73 * Real.log 2
  exact max_eq_right (by push_cast at *; /-> this : Real.log (size x) ≤ 73 * Real.log 2  ⊢ Real.log (size x) - 51 ≤ 0 -/ linarith [Real.log_two_lt_d9])

theorem bend_near (d : Bool) (h : |x.1| ≤ 1 ∧ rad x ≤ 2 ^ 72) : bend d 51 x = 0 := by
  rw [bend, Pi.sub_apply, logs_near (by linarith), sub_zero]
  --> ⊢ M d (logs 51) x = 0
  exact integral_eq_zero_of_ae (ae_pot.mono fun a k => logs_near (by linarith [abs_le.1 (rad_move d k h.1)]))

def slip (C : Cells) (γ : ℝ) : Pt → ℝ := (domain 5).indicator fun x => clip x - clip (J x) - γ - C.phi x

def res (C : Cells) (γ : ℝ) : ℕ → Pt → ℝ
  | 0 => M false (C.fn 0) - C.fn 1
  | 1 => M true (C.fn 1) - C.fn 2
  | 2 => Jd (C.fn 0) - C.fn 2
  | 3 => M false (C.fn 4) - C.fn 3 + bend false 51
  | 4 => M true (C.fn 5) - C.fn 4 + bend true 51
  | _ => clip - pull clip - (fun _ => γ) - slip C γ + pull (C.fn 3) - C.fn 5

theorem outer : ∃ F : Pt → ℝ, Integrable F strip ∧ (∀ x, 0 ≤ F x) ∧ ∫ x, F x ∂strip = 1 / 2 ^ 140 ∧
    ∀ᵐ x ∂strip, x ∉ domain 5 → prof x ≤ F x := by
  obtain ⟨F, i, p, e, b⟩ := ends (r := 1 / 2 ^ 72) (by positivity)
  --> F : Pt → ℝ;  i : Integrable F strip;  p : 0 ≤ F;  e : ∫ (x : Pt), F x ∂strip = 16 * (1 / 2 ^ 72) ^ 2
  --> b : ∀ᵐ (x : Pt) ∂strip, rad x ≤ 1 / 2 ^ 72 ∨ 1 / (1 / 2 ^ 72) ≤ rad x → prof x ≤ F x
  refine ⟨F, i, p, by linarith, ?_⟩
  --> ⊢ ∀ᵐ (x : Pt) ∂strip, x ∉ domain 5 → prof x ≤ F x
  filter_upwards [b, ae_strip] with x b t h
  --> x : Pt;  b : rad x ≤ 1 / 2 ^ 72 ∨ 1 / (1 / 2 ^ 72) ≤ rad x → prof x ≤ F x;  t : |x.1| < 1 ∧ x.1 ≠ 0
  --> h : x ∉ domain 5
  exact b (by contrapose! h; /-> h : 1 / 2 ^ 72 < rad x ∧ rad x < 1 / (1 / 2 ^ 72)  ⊢ x ∈ domain 5 -/ exact mem_shell.2 ⟨t.1.le, h.1, by linarith⟩)

theorem Fit.Jd {w : Pt → ℝ} (h : Fit w) : ∀ᵐ x ∂strip, prof x ≤ 65536 * Jd w x ∧ Jd w x ≤ 16 * prof x := by
  filter_upwards [ae_strip, ae_rad] with x t r
  --> x : Pt;  t : |x.1| < 1 ∧ x.1 ≠ 0;  r : 0 < rad x
  rw [← Jd_prof t.1.le r]
  --> ⊢ G1.Jd prof x ≤ 65536 * G1.Jd w x ∧ G1.Jd w x ≤ 16 * G1.Jd prof x
  simp only [G1.Jd, ← mul_div_assoc]
  --> ⊢ prof (J x) / rad x ^ 4 ≤ 65536 * w (J x) / rad x ^ 4 ∧ w (J x) / rad x ^ 4 ≤ 16 * prof (J x) / rad x ^ 4
  exact ⟨by grw [h.lo], by grw [h.hi]⟩

section
variable (tame : C.Tame γ)
include tame

theorem dom_fn (k : ℕ) : Dom prof (C.fn k) := dom_glue tame.poly k
theorem dom_fn' (k : ℕ) : Dom 1 (C.fn k) := (dom_fn tame k).trans dom_prof

theorem fn_far (h : 2 ^ 72 ≤ rad x) (k : ℕ) (hk : k < 6) : C.fn k x = 0 :=
  Finset.sum_eq_zero fun c hc => indicator_apply_eq_zero.2 fun m => tame.far k hk c hc x m (by linarith)

theorem slip_le (x : Pt) : |slip C γ x| ≤ 1 / 2 ^ 96 := by
  by_cases m : x ∈ domain 5
  swap; /-> m : x ∉ domain 5 -/ simp [slip, m]
  --> m : x ∈ domain 5
  obtain ⟨t, l, u⟩ := mem_shell.1 m
  --> t : |x.1| ≤ 1;  l : 1 / 2 ^ 72 < rad x;  u : rad x ≤ 2 ^ 72
  have p : 0 < rad x := by linarith
  have r : rad (J x) = 1 / rad x := by rw [rad_J, max_eq_left t]
  have e : clip x - clip (J x) = Real.log (rad x) := by
    simp only [clip, Pi.sub_apply, logs_zero]
    --> ⊢ Real.log (size x) - logs 51 x - (Real.log (size (J x)) - logs 51 (J x)) = Real.log (rad x)
    rw [logs_near (by linarith), logs_near (by rw [r, div_le_iff₀ p]; linarith), sub_zero, sub_zero, sub_eq_iff_eq_add,
      ← Real.log_mul p.ne' (size_pos _).ne']
    --> ⊢ Real.log (size x) = Real.log (rad x * size (J x))
    simp [size, t, J_fst, r, mul_max_of_nonneg _ _ p.le, p.ne', max_comm]
  have a := Int.zpow_pred_clog_lt_self one_lt_two p
  --> a : ↑2 ^ (Int.clog 2 (rad x) - 1) < rad x
  rw [zpow_sub_one₀ (by simp), Nat.cast_two] at a
  --> a : 2 ^ Int.clog 2 (rad x) * 2⁻¹ < rad x
  have := tame.log (Int.clog 2 (rad x)) ⟨(Int.add_one_le_of_lt ((Int.zpow_lt_iff_lt_clog (x := -72) one_lt_two p).1 (by norm_num; linarith)) :),
    (Int.le_zpow_iff_clog_le one_lt_two p).1 u⟩ (rad x / 2 ^ Int.clog 2 (rad x))
    ⟨(le_div_iff₀ (by positivity)).2 (by linarith), div_le_one_of_le₀ (Int.self_le_zpow_clog one_lt_two _) (by positivity)⟩
  --> this : |C.cocycle (Int.clog 2 (rad x)) (rad x / 2 ^ Int.clog 2 (rad x)) + γ - Real.log (2 ^ Int.clog 2 (rad x) * (rad x / 2 ^ Int.clog 2 (rad x)))| ≤ 1 / 2 ^ 96
  rwa [slip, indicator_of_mem m, e, sub_sub, abs_sub_comm, add_comm,
    ← mul_div_cancel₀ (rad x) (zpow_ne_zero (Int.clog 2 (rad x)) two_ne_zero)]

theorem dom_slip : Dom 1 (slip C γ) := by
  refine .one (.indicator (.sub (Dom.meas (w := 1) ((dom_clip.sub dom_clip.pull).sub (.const γ))) ?_) (measurable_domain 5)) _ (slip_le tame)
  --> ⊢ Measurable C.phi
  have c := tame.cocycle
  --> c : ∀ (j : ℤ), Continuous (C.cocycle j)
  refine (measurable_from_prod_countable_left (f := fun z : Pt × ℤ => C.cocycle z.2 (rad z.1 / 2 ^ z.2))
    fun j => by dsimp; fun_prop).comp (measurable_id.prodMk (g := fun x => Int.clog 2 (rad x)) ?_)
  --> ⊢ Measurable fun x => Int.clog 2 (rad x)
  simp only [← Real.ceil_logb_natCast (rad_nonneg _), Real.logb]
  --> ⊢ Measurable fun x => ⌈Real.log (rad x) / Real.log ↑2⌉
  fun_prop

theorem dom_res (i : ℕ) (h : i < 3 := by decide) : Dom prof (res C γ i) := by
  have := dom_fn tame
  --> this : ∀ (k : ℕ), Dom prof (C.fn k)
  interval_cases i <;> rw [res] <;> dom

theorem dom_res' (i : ℕ) : Dom 1 (res C γ i) := by
  have := dom_fn' tame
  --> this : ∀ (k : ℕ), Dom 1 (C.fn k)
  have := dom_slip tame
  --> this : Dom 1 (slip C γ)
  have := (dom_fn tame 0).Jd.trans dom_prof
  --> this : Dom 1 (Jd (C.fn 0))
  have := dom_bend
  --> this : ∀ (d : Bool) (c : ℕ), Dom 1 (bend d c)
  have := dom_clip
  --> this : Dom 1 clip
  unfold res; /-> ⊢ Dom 1 (match (motive := ℕ → Pt → ℝ) i with | 0 => M false (C.fn 0) - C.fn 1 | 1 => M true (C.fn 1) - C.fn 2 | 2 => Jd (C.fn 0) - C.fn 2 | 3 => M false (C.fn 4) - C.fn 3 + bend false 51 | 4 => M true (C.fn 5) - C.fn 4 + bend true 51 | x => (clip - pull clip - fun x => γ) - slip C γ + pull (C.fn 3) - C.fn 5) -/ split <;> dom

theorem poisson_eq (x : Pt) : M false (midPoisson (res C γ)) x = drift x - M false (M true (slip C γ)) x - γ
    + P (C.fn 3 - clip + res C γ 3) x - (C.fn 3 - clip + res C γ 3) x := by
  have f := dom_fn' tame
  --> f : ∀ (k : ℕ), Dom 1 (C.fn k)
  have r := dom_res' tame 3
  --> r : Dom 1 (res C γ 3)
  have e (u : Pt → ℝ) (h : Dom size u) : M false (res C γ 4 + M true (res C γ 5 + u)) = drift - M false (M true (slip C γ))
      - (fun _ => γ) + M false (M true (pull (C.fn 3) - pull clip + u)) - (C.fn 3 - clip + res C γ 3) := by
    have := fun k => (f k).large
    --> this : ∀ (k : ℕ), Dom size (C.fn k)
    have := (f 3).pull.large
    --> this : Dom size (pull (C.fn 3))
    have := (dom_slip tame).large
    --> this : Dom size (slip C γ)
    have := (Dom.const (X := Pt) γ).large
    --> this : Dom size fun x => γ
    have := dom_clip.pull.large
    --> this : Dom size (pull clip)
    have := dom_logs
    --> this : ∀ (c : ℕ), Dom size (logs c)
    simp only [res]
    --> ⊢ M false (M true (C.fn 5) - C.fn 4 + bend true 51 + M true ((clip - pull clip - fun x => γ) - slip C γ + pull (C.fn 3) - C.fn 5 + u)) = … - (C.fn 3 - clip + (M false (C.fn 4) - C.fn 3 + bend false 51))
    generalize pull clip = v at *
    --> v : Pt → ℝ;  this : Dom size v
    --> ⊢ M false (… + M true ((clip - v - fun x => γ) - slip C γ + pull (C.fn 3) - C.fn 5 + u)) = … + M false (M true (pull (C.fn 3) - v + u)) - …
    simp (disch := dom) only [bend, drift, clip, M_add (w := size), M_sub (w := size), M_const]
    ring
  --> e : ∀ (u : Pt → ℝ), Dom size u → M false (res C γ 4 + M true (res C γ 5 + u)) = (drift - M false (M true (slip C γ)) - fun x => γ) + M false (M true (pull (C.fn 3) - pull clip + u)) - (C.fn 3 - clip + res C γ 3)
  exact congrFun (e _ r.pull.large) x

theorem dom_mid : Dom prof (midDensity (res C γ)) := (dom_res tame 0).add (((dom_res tame 1).sub (dom_res tame 2)).Jd.M (d := false))
theorem dom_mid' : Dom 1 (midPoisson (res C γ)) := (dom_res' tame 4).add (((dom_res' tame 5).add (dom_res' tame 3).pull).M (d := true))

theorem density_eq {u : Pt → ℝ} (h : Dom 1 u) :
    ∫ x, Jd (M true (C.fn 1)) x * M false u x ∂strip = ∫ x, midDensity (res C γ) x * u x ∂strip + ∫ x, C.fn 1 x * u x ∂strip := by
  have f := dom_fn tame
  --> f : ∀ (k : ℕ), Dom prof (C.fn k)
  have r := (dom_res tame 1).sub' (dom_res tame 2)
  --> r : Dom prof (res C γ 1 - res C γ 2)
  trans ∫ x, (C.fn 0 + Jd (res C γ 1 - res C γ 2)) x * M false u x ∂strip
  --> ⊢ … = ∫ (x : Pt), (C.fn 0 + Jd (res C γ 1 - res C γ 2)) x * M false u x ∂strip
  · apply integral_congr_ae
    --> ⊢ (fun a => Jd (M true (C.fn 1)) a * M false u a) =ᵐ[strip] fun a => … a * M false u a
    filter_upwards [ae_strip, ae_rad] with x t p
    --> x : Pt;  t : |x.1| < 1 ∧ x.1 ≠ 0;  p : 0 < rad x
    --> ⊢ Jd (M true (C.fn 1)) x * M false u x = (C.fn 0 + Jd (res C γ 1 - res C γ 2)) x * M false u x
    simp [res, G1.Jd, J_J t.1 p, rad_J, t.1.le, sub_div, p.ne']
  --> ⊢ ∫ (x : Pt), (C.fn 0 + Jd (res C γ 1 - res C γ 2)) x * M false u x ∂strip = …
  rw [M_adjoint _ (by dom) h, M_add (f 0) r.Jd, ← integral_add ((dom_mid tame).mul h).int Dom.int]
  --> ⊢ ∫ (x : Pt), (M false (C.fn 0) + M false (Jd (res C γ 1 - res C γ 2))) x * u x ∂strip = ∫ (a : Pt), midDensity (res C γ) a * u a + C.fn 1 a * u a ∂strip
  congr! 2
  --> x✝ : Pt  ⊢ … x✝ * u x✝ = midDensity (res C γ) x✝ * u x✝ + C.fn 1 x✝ * u x✝
  simp [midDensity, res, M1_eq]; /-> ⊢ (M false (C.fn 0) x✝ + M false (Jd (M true (C.fn 1) - Jd (C.fn 0))) x✝) * u x✝ = (M false (C.fn 0) x✝ - C.fn 1 x✝ + M false (Jd (M true (C.fn 1) - Jd (C.fn 0))) x✝) * u x✝ + C.fn 1 x✝ * u x✝ -/ ring

theorem fn_le (tiles : C.Tiles) (k : ℕ) (hk : k ∈ [0, 2, 3, 5] ∧ k < 6 := by decide) : ∀ᵐ x ∂strip,
    (2 ^ 72 ≤ rad x → C.fn k x = 0) ∧ (rad x ≤ 1 / 2 ^ 72 → |C.fn k x| ≤ if k < 3 then 2 ^ 20 else 2 ^ 6) :=
  (cell_of tiles hk.2).mono fun x h => ⟨(fn_far tame · k hk.2), fun r =>
    let ⟨c, a, b, e⟩ := h (by linarith)
    (congrArg abs (e _)).trans_le (tame.near k hk.1 c a x b r)⟩

theorem density_le (tiles : C.Tiles) : ∀ᵐ x ∂strip, x ∉ domain 5 → (|Jd (C.fn 0) x| + |C.fn 2 x| ≤ 2 ^ 20 * prof x ∧
    |C.fn 3 (J x)| + |C.fn 5 x| ≤ 64) ∧ |res C γ 5 x + C.fn 5 x - C.fn 3 (J x)| ≤ 52 := by
  filter_upwards [ae_strip, ae_rad, ae_J (fn_le tame tiles 0), fn_le tame tiles 2, ae_J (fn_le tame tiles 3), fn_le tame tiles 5]
    with x t p f0 f2 f3 f5 m
  --> x : Pt;  t : |x.1| < 1 ∧ x.1 ≠ 0;  p : 0 < rad x
  --> f0 : (2 ^ 72 ≤ rad (J x) → C.fn 0 (J x) = 0) ∧ (rad (J x) ≤ 1 / 2 ^ 72 → |C.fn 0 (J x)| ≤ if 0 < 3 then 2 ^ 20 else 2 ^ 6)
  --> f2 : (2 ^ 72 ≤ rad x → C.fn 2 x = 0) ∧ (rad x ≤ 1 / 2 ^ 72 → |C.fn 2 x| ≤ if 2 < 3 then 2 ^ 20 else 2 ^ 6)
  --> f3 : (2 ^ 72 ≤ rad (J x) → C.fn 3 (J x) = 0) ∧ (rad (J x) ≤ 1 / 2 ^ 72 → |C.fn 3 (J x)| ≤ if 3 < 3 then 2 ^ 20 else 2 ^ 6)
  --> f5 : (2 ^ 72 ≤ rad x → C.fn 5 x = 0) ∧ (rad x ≤ 1 / 2 ^ 72 → |C.fn 5 x| ≤ if 5 < 3 then 2 ^ 20 else 2 ^ 6)
  --> m : x ∉ domain 5
  have one {x : Pt} (h : rad x ≤ 1 / 2 ^ 72) : prof x = 1 := by simp [prof, size, show rad x ≤ 1 by linarith]
  have r : rad (J x) = 1 / rad x := by rw [rad_J, max_eq_left t.1.le]
  have b : |res C γ 5 x + C.fn 5 x - C.fn 3 (J x)| ≤ 52 := by
    simp [res, slip, m, pull, abs_le]
    --> ⊢ γ ≤ clip x - clip (J x) + 52 ∧ clip x ≤ 52 + γ + clip (J x)
    have := And.intro (clip_mem x) (And.intro (clip_mem (J x)) tame.gamma)
    --> this : clip x ∈ Icc 0 51 ∧ clip (J x) ∈ Icc 0 51 ∧ γ ∈ Icc 0 1
    clear * - this; grind
  refine ⟨?_, b⟩
  --> ⊢ |Jd (C.fn 0) x| + |C.fn 2 x| ≤ 2 ^ 20 * prof x ∧ |C.fn 3 (J x)| + |C.fn 5 x| ≤ 64
  obtain h | h := le_or_gt (rad x) (1 / 2 ^ 72)
  --> h : rad x ≤ 1 / 2 ^ 72
  · have k : 2 ^ 72 ≤ rad (J x) := by rw [r, le_div_iff₀ p]; /-> ⊢ 2 ^ 72 * rad x ≤ 1 -/ linarith
    rw [G1.Jd, f0.1 k, f3.1 k, one h, mul_one, zero_div, abs_zero, zero_add, zero_add]
    --> ⊢ |C.fn 2 x| ≤ 2 ^ 20 ∧ |C.fn 5 x| ≤ 64
    exact ⟨f2.2 h, (f5.2 h).trans (by norm_num)⟩
  --> h : 1 / 2 ^ 72 < rad x
  have h : 2 ^ 72 ≤ rad x := le_of_not_ge fun k => m (mem_shell.2 ⟨t.1.le, h, k⟩)
  have k : rad (J x) ≤ 1 / 2 ^ 72 := by grw [r, ← h]
  rw [f2.1 h, f5.1 h, abs_zero, add_zero, add_zero, ← Jd_prof t.1.le p, G1.Jd, G1.Jd, one k, mul_one_div, abs_div, abs_of_pos (pow_pos p 4)]
  --> ⊢ |C.fn 0 (J x)| / rad x ^ 4 ≤ 2 ^ 20 / rad x ^ 4 ∧ |C.fn 3 (J x)| ≤ 64
  exact ⟨by gcongr; exact f0.2 k, (f3.2 k).trans (by norm_num)⟩

omit tame in
theorem res_eq (hi : i < 6) (m : x ∈ domain i) : res C γ i x = C.source i x - C.fn (tgtOf i) x := by
  have b (d) := bend_near d (in_domain m)
  --> b : ∀ (d : Bool), bend d 51 x = 0
  interval_cases i <;> simp [res, Cells.source, srcOf, tgtOf, M1_eq, M2_eq, G1.Jd, b, slip, m, pull]

theorem pairing_near (tiles : C.Tiles) :
    |∫ x, C.fn 0 x * res C γ 3 x + C.fn 1 x * res C γ 4 x + C.fn 2 x * res C γ 5 x ∂strip - C.pairing| ≤ 1 / 2 ^ 96 := by
  have f := dom_fn tame
  --> f : ∀ (k : ℕ), Dom prof (C.fn k)
  have g := dom_fn' tame
  --> g : ∀ (k : ℕ), Dom 1 (C.fn k)
  have r := dom_res' tame
  --> r : ∀ (i : ℕ), Dom 1 (res C γ i)
  have e (i k) (u : Pt → ℝ) (h : ∀ x ∈ domain i, C.source i x = u x) (hi : ¬i < 6 ∧ tgtOf i = k := by decide) :
      C.integral i = ∫ x in domain i, C.fn k x * u x ∂strip := by
    rw [restrict_domain]
    --> ⊢ C.integral i = ∫ (x : Pt) in domain i, C.fn k x * u x ∂volume
    exact setIntegral_congr_fun (measurable_domain i) fun x m => by simp [combine, hi, h x m, mul_comm]
  have s (i) (hi : i < 6 := by decide) (x) (m : x ∈ domain i) := eq_add_of_sub_eq (res_eq (C := C) (γ := γ) hi m).symm
  --> s : ∀ (i : ℕ), autoParam (i < 6) pairing_near._auto_1_4 → ∀ x ∈ domain i, C.source i x = res C γ i x + C.fn (tgtOf i) x
  have all (i k) (u : Pt → ℝ) (h : ¬(i < 9 ∧ i % 3 = 2) ∧ k < 6) : ∫ x in domain i, C.fn k x * u x ∂strip = _ :=
    setIntegral_eq_integral_of_ae_compl_eq_zero <| ae_strip.mono fun x t m => by
      --> i k : ℕ;  u : Pt → ℝ;  h : ¬(i < 9 ∧ i % 3 = 2) ∧ k < 6;  x : Pt;  t : |x.1| < 1 ∧ x.1 ≠ 0
      --> m : x ∉ domain i  ⊢ C.fn k x * u x = 0
      rw [domain, if_neg h.1, mem_cube] at m
      --> m : ¬(|x.1| ≤ 1 ∧ rad x ≤ 2 ^ 72)
      rw [fn_far tame (le_of_not_ge fun k => m ⟨t.1.le, k⟩) k h.2, zero_mul]
  --> all : ∀ (i k : ℕ) (u : Pt → ℝ), ¬(i < 9 ∧ i % 3 = 2) ∧ k < 6 → ∫ (x : Pt) in domain i, C.fn k x * u x ∂strip = ∫ (x : Pt), C.fn k x * u x ∂strip
  rw [Cells.pairing, e 6 0 _ (s 3), e 7 1 _ (s 4), e 8 2 _ (s 5), e 9 0 (C.fn 3) fun _ _ => rfl,
    e 10 1 (C.fn 4) fun _ _ => rfl, e 11 2 (C.fn 5) fun _ _ => rfl,
    eq_sub_of_add_eq (integral_add_compl (measurable_domain 8) Dom.int)]
  obtain ⟨F, i, p, v, b⟩ := outer
  --> F : Pt → ℝ;  i : Integrable F strip;  p : ∀ (x : Pt), 0 ≤ F x
  --> v : ∫ (x : Pt), F x ∂strip = 1 / 2 ^ 140;  b : ∀ᵐ (x : Pt) ∂strip, x ∉ domain 5 → prof x ≤ F x
  --> ⊢ (long)
  have : |∫ x in (domain 8)ᶜ, C.fn 2 x * (res C γ 5 x + C.fn (tgtOf 5) x) ∂strip| ≤ ∫ x, 2 ^ 20 * F x * 116 ∂strip := by
    rw [← integral_indicator (measurable_domain 8).compl]
    --> ⊢ |∫ (x : Pt), (domain 8)ᶜ.indicator (fun x => …) x ∂strip| ≤ …
    apply norm_integral_le_of_norm_le (G := ℝ) ((i.const_mul _).mul_const _)
    --> ⊢ ∀ᵐ (x : Pt) ∂strip, ‖…‖ ≤ 2 ^ 20 * F x * 116
    filter_upwards [b, density_le tame tiles] with x b h
    --> x : Pt;  b : x ∉ domain 5 → prof x ≤ F x
    --> h : x ∉ domain 5 → (|Jd (C.fn 0) x| + |C.fn 2 x| ≤ 2 ^ 20 * prof x ∧ |C.fn 3 (J x)| + |C.fn 5 x| ≤ 64) ∧ |res C γ 5 x + C.fn 5 x - C.fn 3 (J x)| ≤ 52
    by_cases m : x ∈ domain 8
    --> m : x ∈ domain 8
    · simp [m, p]
    --> m : x ∉ domain 8
    obtain ⟨⟨h1, h3⟩, h2⟩ := h m
    --> h2 : |res C γ 5 x + C.fn 5 x - C.fn 3 (J x)| ≤ 52
    --> h1 : |Jd (C.fn 0) x| + |C.fn 2 x| ≤ 2 ^ 20 * prof x;  h3 : |C.fn 3 (J x)| + |C.fn 5 x| ≤ 64
    rw [indicator_of_mem m]
    --> ⊢ ‖C.fn 2 x * (res C γ 5 x + C.fn (tgtOf 5) x)‖ ≤ 2 ^ 20 * F x * 116
    exact norm_mul_le_of_le (show |_| ≤ _ by grw [← b m, ← h1]; simp) (show |_| ≤ _ by clear * - h2 h3; dsimp [tgtOf]; /-> ⊢ |res C γ 5 x + C.fn ([1, 2, 2, 3, 4, 5, 0, 1, 2, 0, 1, 2].getD 5 0) x| ≤ 116 -/ grind)
  rw [integral_mul_const, integral_const_mul, v] at this
  --> this : |∫ (x : Pt) in (domain 8)ᶜ, C.fn 2 x * (res C γ 5 x + C.fn (tgtOf 5) x) ∂strip| ≤ 2 ^ 20 * (1 / 2 ^ 140) * 116
  --> ⊢ (long)
  generalize ∫ x in (domain 8)ᶜ, (_ : ℝ) ∂strip = z at this ⊢
  --> z : ℝ;  this : |z| ≤ 2 ^ 20 * (1 / 2 ^ 140) * 116
  --> ⊢ |… - (∫ (x : Pt) in domain 6, C.fn 0 x * (res C γ 3 x + C.fn (tgtOf 3) x) ∂strip + ∫ (x : Pt) in domain 7, C.fn 1 x * (res C γ 4 x + C.fn (tgtOf 4) x) ∂strip + (∫ (x : Pt), C.fn 2 x * (res C γ 5 x + C.fn (tgtOf 5) x) ∂strip - z) - ∫ (x : Pt) in domain 9, C.fn 0 x * C.fn 3 x ∂strip - ∫ (x : Pt) in domain 10, C.fn 1 x * C.fn 4 x ∂strip - ∫ (x : Pt) in domain 11, C.fn 2 x * C.fn 5 x ∂strip)| ≤ 1 / 2 ^ 96
  refine le_of_eq_of_le (congrArg abs ?_) (this.trans (by norm_num))
  simp (disch := decide) only [all]
  --> ⊢ … - (∫ (x : Pt), … ∂strip + ∫ (x : Pt), … ∂strip + … - ∫ (x : Pt), C.fn 0 x * C.fn 3 x ∂strip - ∫ (x : Pt), C.fn 1 x * C.fn 4 x ∂strip - ∫ (x : Pt), C.fn 2 x * C.fn 5 x ∂strip) = z
  simp (disch := exact Dom.int) only [mul_add, integral_add]
  simp [tgtOf]; ring

theorem peeled_bound (tiles : C.Tiles) (fit : ∀ p, Fit (W p)) (hK : 0 ≤ K) (mix : Mixing (W 0) (W 2) K) :
    |C.mass 1 * (g1 - γ) - C.pairing - direct (res C γ)| ≤ (|C.mass 1| + 1) / 2 ^ 96
      + K * √(∫ x, M true (midDensity (res C γ)) x ^ 2 / W 2 x ∂strip) * wnorm strip (W 0) (M false (midPoisson (res C γ))) := by
  have f := dom_fn tame
  --> f : ∀ (k : ℕ), Dom prof (C.fn k)
  have r := dom_res' tame
  --> r : ∀ (i : ℕ), Dom 1 (res C γ i)
  have m := dom_mid tame
  --> m : Dom prof (midDensity (res C γ))
  have a := remainder (fit 0) (fit 2) hK mix ((f 1).M (d := true)).Jd (m.M (d := true)) (fun u h => by
      --> u : Pt → ℝ;  h : Dom 1 u
      --> ⊢ ∫ (x : Pt), Jd (M true (C.fn 1)) x * (P u x - u x) ∂strip = ∫ (x : Pt), M true (midDensity (res C γ)) x * u (J x) ∂strip
      simp only [mul_sub]
      --> ⊢ ∫ (x : Pt), Jd (M true (C.fn 1)) x * P u x - Jd (M true (C.fn 1)) x * u x ∂strip = …
      rw [integral_sub Dom.int Dom.int, P, density_eq tame h.pull.M, M_adjoint _ m h.pull, M_adjoint _ (f 1) h.pull,
        ← Jd_adjoint (f 1).M.1 h.1]
      --> ⊢ ∫ (x : Pt), M true (midDensity (res C γ)) x * pull u x ∂strip + ∫ (x : Pt), M true (C.fn 1) x * pull u x ∂strip - ∫ (x : Pt), M true (C.fn 1) x * u (J x) ∂strip = …
      exact add_sub_cancel_right ..)
    (((dom_fn' tame 3).sub' dom_clip).add' (r 3)) (dom_slip tame).M.M (M_le (M_le (slip_le tame))) (poisson_eq tame)
  --> a : |(∫ (x : Pt), Jd (M true (C.fn 1)) x ∂strip) * (g1 - γ) - ∫ (x : Pt), Jd (M true (C.fn 1)) x * M false (midPoisson (res C γ)) x ∂strip| ≤ |∫ (x : Pt), Jd (M true (C.fn 1)) x ∂strip| * (1 / 2 ^ 96) + K * √(∫ (x : Pt), M true (midDensity (res C γ)) x ^ 2 / W 2 x ∂strip) * wnorm strip (W 0) (M false (midPoisson (res C γ)))
  have mass : ∫ x, C.fn 1 x ∂strip = C.mass 1 := by
    unfold Cells.fn Cells.glue Cells.mass
    --> ⊢ ∫ (x : Pt), ∑ c ∈ C.ids 1, (boxSet (C.box c)).indicator (C.poly c) x ∂strip = ∑ c ∈ C.ids 1, ∫ (x : Pt) in boxSet (C.box c), C.poly c x
    rw [strip, setIntegral_eq_integral_of_ae_compl_eq_zero]
    --> ⊢ ∫ (x : Pt), … ∂volume = …
    · refine (integral_finsetSum (G := ℝ) _ fun c _ => ?_).trans (Finset.sum_congr rfl fun c _ => integral_indicator (measurable_box _))
      --> c : ℕ;  x✝ : c ∈ C.ids 1  ⊢ Integrable ((boxSet (C.box c)).indicator (C.poly c)) volume
      exact (((tame.poly c).continuousOn.integrableOn_compact (isCompact_Icc.prod (isCompact_Icc.prod isCompact_Icc))).mono_set
        (Set.prod_mono Ico_subset_Icc_self (Set.prod_mono Ico_subset_Icc_self Ico_subset_Icc_self))).integrable_indicator (measurable_box _)
    --> ⊢ ∀ᵐ (x : Pt), x ∉ Icc (-1) 1 ×ˢ univ → ∑ c ∈ C.ids 1, (boxSet (C.box c)).indicator (C.poly c) x = 0
    filter_upwards [tiles 1 (by decide)] with x e h
    --> x : Pt;  e : C.glue (fun x x_1 => 1) 1 x = (cube (2 ^ 73)).indicator (fun x => 1) x
    --> h : x ∉ Icc (-1) 1 ×ˢ univ
    rw [indicator_of_notMem fun k => h ⟨k.1, trivial⟩] at e
    --> e : C.glue (fun x x_1 => 1) 1 x = 0
    classical simp [Cells.glue, indicator_apply] at e
    --> e : ∀ ⦃x_1 : ℕ⦄, x_1 ∈ C.ids 1 → x ∉ boxSet (C.box x_1)
    exact Finset.sum_eq_zero fun c k => indicator_of_notMem (e k) _
  have e : ∫ x, midDensity (res C γ) x * midPoisson (res C γ) x ∂strip + ∫ x, C.fn 1 x * midPoisson (res C γ) x ∂strip
      = direct (res C γ) + ∫ x, C.fn 0 x * res C γ 3 x + C.fn 1 x * res C γ 4 x + C.fn 2 x * res C γ 5 x ∂strip := by
    have j : ∫ x, Jd (C.fn 0) x * pull (res C γ 3) x ∂strip = _ :=
      (congrArg _ (funext fun _ => div_mul_eq_mul_div ..)).trans (integral_Jd ((f 0).mul (r 3)).1)
    --> j : ∫ (x : Pt), Jd (C.fn 0) x * pull (res C γ 3) x ∂strip = ∫ (x : Pt), C.fn 0 x * res C γ 3 x ∂strip
    rw [direct, add_comm _ (∫ x, midDensity _ x * _ ∂_), add_assoc, add_right_inj]
    --> ⊢ … = ∫ (x : Pt), (res C γ 1 - res C γ 2) x * res C γ 3 (J x) ∂strip + ∫ (x : Pt), res C γ 1 x * res C γ 5 x ∂strip + …
    show ∫ x, C.fn 1 x * (res C γ 4 x + M true (res C γ 5 + pull (res C γ 3)) x) ∂strip = ∫ x, (M true (C.fn 1) x - C.fn 2 x
      - (Jd (C.fn 0) x - C.fn 2 x)) * pull (res C γ 3) x ∂strip + ∫ x, (M true (C.fn 1) x - C.fn 2 x) * res C γ 5 x ∂strip + _
    --> ⊢ ∫ (x : Pt), C.fn 1 x * (res C γ 4 x + M true (res C γ 5 + pull (res C γ 3)) x) ∂strip = ∫ (x : Pt), (M true (C.fn 1) x - C.fn 2 x - (Jd (C.fn 0) x - C.fn 2 x)) * pull (res C γ 3) x ∂strip + ∫ (x : Pt), (M true (C.fn 1) x - C.fn 2 x) * res C γ 5 x ∂strip + …
    simp (disch := exact Dom.int) only [mul_add, sub_mul, integral_add, integral_sub, M_add (r 5) (r 3).pull, Pi.add_apply,
      M_adjoint _ (f 1) (r 5), M_adjoint _ (f 1) (r 3).pull, j]
    ring
  rw [integral_Jd (f 1).M.1, integral_M _ (f 1), mass, density_eq tame (dom_mid' tame), e] at a
  --> a : |C.mass 1 * (g1 - γ) - (direct (res C γ) + ∫ (x : Pt), C.fn 0 x * res C γ 3 x + C.fn 1 x * res C γ 4 x + C.fn 2 x * res C γ 5 x ∂strip)| ≤ |C.mass 1| * (1 / 2 ^ 96) + …
  refine le_of_eq_of_le (congrArg abs ?_) ((norm_add_le_of_le (E := ℝ) a (pairing_near tame tiles)).trans_eq ?_) <;> ring

theorem tail_le (tiles : C.Tiles) (fit : ∀ p, Fit (W p)) (hi : i < 6) :
    ∀ᵐ x ∂strip, x ∉ domain i → x ∉ domain 5 ∧ normWeight W i x * res C γ i x ^ 2 ≤ tail i * 2 ^ 140 * prof x := by
  filter_upwards [ae_strip, density_le tame tiles, (fit 0).Jd, (fit 2).Jd] with x t b w0 w2 m
  --> x : Pt;  t : |x.1| < 1 ∧ x.1 ≠ 0
  --> b : x ∉ domain 5 → (|Jd (C.fn 0) x| + |C.fn 2 x| ≤ 2 ^ 20 * prof x ∧ |C.fn 3 (J x)| + |C.fn 5 x| ≤ 64) ∧ |res C γ 5 x + C.fn 5 x - C.fn 3 (J x)| ≤ 52
  --> w0 : prof x ≤ 65536 * Jd (W 0) x ∧ Jd (W 0) x ≤ 16 * prof x
  --> w2 : prof x ≤ 65536 * Jd (W 2) x ∧ Jd (W 2) x ≤ 16 * prof x;  m : x ∉ domain i
  have m5 : x ∉ domain 5 := by clear * - m; unfold domain at *; /-> m : x ∉ if i < 9 ∧ i % 3 = 2 then cube (2 ^ 72) \ cube (1 / 2 ^ 72) else cube (2 ^ 72)  ⊢ x ∉ if 5 < 9 ∧ 5 % 3 = 2 then cube (2 ^ 72) \ cube (1 / 2 ^ 72) else cube (2 ^ 72) -/ grind
  obtain ⟨⟨b0, b2⟩, b5⟩ := b m5
  --> b5 : |res C γ 5 x + C.fn 5 x - C.fn 3 (J x)| ≤ 52
  --> b0 : |Jd (C.fn 0) x| + |C.fn 2 x| ≤ 2 ^ 20 * prof x;  b2 : |C.fn 3 (J x)| + |C.fn 5 x| ≤ 64
  have p := prof_pos x
  --> p : 0 < prof x
  use m5
  --> ⊢ normWeight W i x * res C γ i x ^ 2 ≤ tail i * 2 ^ 140 * prof x
  have big {w e : ℝ} (a : w ≤ 16 * prof x) (b : |e| ≤ 128) : w * e ^ 2 ≤ 1 / 2 ^ 122 * 2 ^ 140 * prof x := by
    grw [a, ← sq_abs, b]; /-> ⊢ 16 * prof x * 128 ^ 2 ≤ 1 / 2 ^ 122 * 2 ^ 140 * prof x -/ linarith
  by_cases h : i < 9 ∧ i % 3 = 2
  --> h : i < 9 ∧ i % 3 = 2
  · obtain rfl | rfl : i = 5 ∨ i = 2 := by omega
    --> ⊢ normWeight W 5 x * res C γ 5 x ^ 2 ≤ tail 5 * 2 ^ 140 * prof x
    · exact big ((fit 2).hi x) (by clear * - b5 b2; /-> ⊢ |res C γ 5 x| ≤ 128 -/ grind)
    --> ⊢ normWeight W 2 x * res C γ 2 x ^ 2 ≤ tail 2 * 2 ^ 140 * prof x
    show (Jd (W 0) x)⁻¹ * (Jd (C.fn 0) x - C.fn 2 x) ^ 2 ≤ 1 / 2 ^ 84 * _ * _
    --> ⊢ (Jd (W 0) x)⁻¹ * (Jd (C.fn 0) x - C.fn 2 x) ^ 2 ≤ 1 / 2 ^ 84 * 2 ^ 140 * prof x
    grw [inv_mul_le_iff₀ (by linarith), ← sq_abs, abs_sub, b0]
    --> ⊢ (2 ^ 20 * prof x) ^ 2 ≤ Jd (W 0) x * (1 / 2 ^ 84 * 2 ^ 140 * prof x)
    nlinarith only [p, w0.1]
  --> h : ¬(i < 9 ∧ i % 3 = 2)
  rw [domain, if_neg h, mem_cube] at m
  --> m : ¬(|x.1| ≤ 1 ∧ rad x ≤ 2 ^ 72)
  have r : 2 ^ 72 ≤ rad x := le_of_not_ge fun k => m ⟨t.1.le, k⟩
  have z (d k) (hk : k < 6) : M d (C.fn k) x = 0 := integral_eq_zero_of_ae <| ae_pot.mono fun a h =>
    Finset.sum_eq_zero fun c hc => indicator_apply_eq_zero.2 fun m => tame.far k hk c hc _ m (by linarith [abs_le.1 (rad_move d h t.1.le)])
  have l (d) : |bend d 51 x| ≤ 128 := (bend_le ..).trans (by norm_num)
  interval_cases i
  any_goals omega
  --> hi : 0 < 6;  h : ¬(0 < 9 ∧ 0 % 3 = 2)
  --> ⊢ normWeight W 0 x * res C γ 0 x ^ 2 ≤ tail 0 * 2 ^ 140 * prof x
  iterate 2 · simp [res, z, fn_far tame r, tail]; positivity
  --> hi : 3 < 6;  h : ¬(3 < 9 ∧ 3 % 3 = 2)
  --> ⊢ normWeight W 3 x * res C γ 3 x ^ 2 ≤ tail 3 * 2 ^ 140 * prof x
  exacts [big w2.2 (by simp [res, z, fn_far tame r, l]), big ((fit 1).hi x) (by simp [res, z, fn_far tame r, l])]

theorem peeled (tiles : C.Tiles) (hW : Weights W) (fit : ∀ p, Fit (W p)) (hK : 0 ≤ K) (mix : Mixing (W 0) (W 2) K)
    (wt : ∀ i < 6, ∀ᵐ x ∂strip, rad x ≤ 2 ^ 72 → ∀ c ∈ C.ids (tgtOf i), x ∈ boxSet (C.box c) → normWeight W i x ≤ float (C.weight c)) :
    C.Peeled γ K W (res C γ) := by
  refine ⟨hW, fun i hi => ⟨(dom_res' tame i).1, fun x => res_eq hi, ?_, ?_, ?_⟩, peeled_bound tame tiles fit hK mix⟩
  --> i : ℕ;  hi : i < 6  ⊢ ∀ᵐ (x : Pt) ∂strip, x ∈ domain i → normWeight W i x ≤ C.wt (tgtOf i) x
  · filter_upwards [wt i hi, cell_of tiles (k := tgtOf i) (by revert i; decide)] with x w h m
    --> x : Pt
    --> w : rad x ≤ 2 ^ 72 → ∀ c ∈ C.ids (tgtOf i), x ∈ boxSet (C.box c) → normWeight W i x ≤ float (C.weight c)
    --> h : rad x ≤ 2 ^ 72 → ∃ c ∈ C.ids (tgtOf i), x ∈ boxSet (C.box c) ∧ ∀ (g : ℕ → Pt → ℝ), C.glue g (tgtOf i) x = g c x
    --> m : x ∈ domain i
    obtain ⟨c, a, b, e⟩ := h (in_domain m).2
    --> c : ℕ;  a : c ∈ C.ids (tgtOf i);  b : x ∈ boxSet (C.box c)
    --> e : ∀ (g : ℕ → Pt → ℝ), C.glue g (tgtOf i) x = g c x
    rw [Cells.wt, e]; /-> ⊢ normWeight W i x ≤ float (C.weight c) -/ exact w (in_domain m).2 c a b
  --> i : ℕ;  hi : i < 6  ⊢ IntegrableOn (fun x => C.wt (tgtOf i) x * res C γ i x ^ 2) (domain i) volume
  · rw [IntegrableOn, ← restrict_domain]
    --> ⊢ Integrable (fun x => C.wt (tgtOf i) x * res C γ i x ^ 2) (strip.restrict (domain i))
    exact ((dom_glue (fun _ => continuous_const) _).mul ((dom_res' tame i).pow 2)).int.restrict
  --> i : ℕ;  hi : i < 6
  --> ⊢ ∫⁻ (x : Pt) in (domain i)ᶜ, ENNReal.ofReal (normWeight W i x * res C γ i x ^ 2) ∂strip ≤ ENNReal.ofReal (tail i)
  obtain ⟨F, j, p, v, b⟩ := outer
  --> F : Pt → ℝ;  j : Integrable F strip;  p : ∀ (x : Pt), 0 ≤ F x
  --> v : ∫ (x : Pt), F x ∂strip = 1 / 2 ^ 140;  b : ∀ᵐ (x : Pt) ∂strip, x ∉ domain 5 → prof x ≤ F x
  have t : 0 ≤ tail i * 2 ^ 140 := by unfold tail; /-> ⊢ 0 ≤ (if i < 3 then 1 / 2 ^ 84 else 1 / 2 ^ 122) * 2 ^ 140 -/ positivity
  rw [show tail i = ∫ x, tail i * 2 ^ 140 * F x ∂strip by rw [integral_const_mul, v]; /-> ⊢ tail i = tail i * 2 ^ 140 * (1 / 2 ^ 140) -/ ring,
    ofReal_integral_eq_lintegral_ofReal (j.const_mul _) (.of_forall fun x => mul_nonneg t (p x))]
  --> ⊢ … ≤ ∫⁻ (x : Pt), ENNReal.ofReal (tail i * 2 ^ 140 * F x) ∂strip
  refine (setLIntegral_mono_ae' (measurable_domain i).compl ?_).trans (setLIntegral_le_lintegral ..)
  --> ⊢ ∀ᵐ (x : Pt) ∂strip, x ∈ (domain i)ᶜ → … ≤ …
  filter_upwards [b, tail_le tame tiles fit hi] with x b h m
  --> x : Pt;  b : x ∉ domain 5 → prof x ≤ F x
  --> h : x ∉ domain i → x ∉ domain 5 ∧ normWeight W i x * res C γ i x ^ 2 ≤ tail i * 2 ^ 140 * prof x
  --> m : x ∈ (domain i)ᶜ
  grw [(h m).2, b (h m).1]

end
end G1.Mix
end
end

section -- G1.Mix.Bound
/-! The bound without sampling. -/

noncomputable section
namespace G1.Mix
open MeasureTheory Set Base
variable {C : Cells} {γ K a b : ℝ} {W : ℕ → Pt → ℝ} {w v u ρ σ : Pt → ℝ} {d : Bool}

theorem schur (hw : Fit w) (hv : Fit v) (h : M d w ≤ᵐ[strip] v) (hu : Dom 1 u) : wnorm strip w (M d u) ≤ wnorm strip v u := by
  have := hw.dom
  --> this : Dom prof w
  have := hv.dom
  --> this : Dom prof v
  refine Real.sqrt_le_sqrt ((integral_mono Dom.int Dom.int fun x => ?_).trans ((M_adjoint d hw.dom (hu.pow 2)).trans_le
    (integral_mono_ae Dom.int Dom.int (h.mono fun x k => mul_le_mul_of_nonneg_right k (sq_nonneg _)))))
  --> x : Pt  ⊢ w x * M d u x ^ 2 ≤ w x * M d (fun x => u x ^ 2) x
  exact mul_le_mul_of_nonneg_left (even_two.convexOn_pow.map_integral_le (by fun_prop) isClosed_univ (by simp)
    (hu.window d x) ((hu.pow 2).window d x)) (hw.nonneg x)

structure Dual (w ρ : Pt → ℝ) (a : ℝ) : Prop where
  dom : Dom prof ρ
  pos : 0 ≤ a
  le : ∀ u, Dom 1 u → |∫ x, ρ x * u x ∂strip| ≤ a * wnorm strip w u

theorem Dual.add (h : Dual w ρ a) (k : Dual w σ b) : Dual w (ρ + σ) (a + b) ∧ Dual w (ρ - σ) (a + b) := by
  refine ⟨⟨h.1.add k.1, add_nonneg h.2 k.2, ?_⟩, h.1.sub k.1, add_nonneg h.2 k.2, ?_⟩ <;> intro u m <;>
    simp [add_mul, sub_mul, integral_add, integral_sub, (h.1.mul m).int, (k.1.mul m).int]
  --> u : Pt → ℝ;  m : Dom 1 u
  --> ⊢ |∫ (a : Pt), ρ a * u a ∂strip + ∫ (a : Pt), σ a * u a ∂strip| ≤ a * wnorm strip w u + b * wnorm strip w u
  exacts [norm_add_le_of_le (E := ℝ) (h.3 u m) (k.3 u m), norm_sub_le_of_le (E := ℝ) (h.3 u m) (k.3 u m)]

theorem Dual.M (h : Dual w ρ a) (hw : Fit w) (hv : Fit v) (k : M d w ≤ᵐ[strip] v) : Dual v (M d ρ) a :=
  ⟨h.1.M, h.2, fun u m => by have := h.2; /-> this : 0 ≤ a  ⊢ |∫ (x : Pt), Mix.M d ρ x * u x ∂strip| ≤ a * wnorm strip v u -/ grw [← M_adjoint d h.1 m, h.3 _ m.M, schur hw hv k m]⟩

theorem Dual.norm (h : Dual w ρ a) (hw : Fit w) : √(∫ x, ρ x ^ 2 / w x ∂strip) ≤ a := by
  have := (le_abs_self _).trans (h.3 _ (hw.div h.1))
  --> this : ∫ (x : Pt), ρ x * (ρ x / w x) ∂strip ≤ a * wnorm strip w fun x => ρ x / w x
  simp only [wnorm, sq, ← mul_assoc, mul_div_cancel₀ _ (hw.pos _).ne', mul_div_assoc] at this ⊢
  --> this : ∫ (x : Pt), ρ x * (ρ x / w x) ∂strip ≤ a * √(∫ (x : Pt), ρ x * (ρ x / w x) ∂strip)
  --> ⊢ √(∫ (x : Pt), ρ x * (ρ x / w x) ∂strip) ≤ a
  simpa using div_le_of_le_mul₀ (Real.sqrt_nonneg _) h.2 this

/-- The norm of residual `i`. -/
def residual (C : Cells) (i : ℕ) : ℝ := √(C.integral i + tail i)

theorem residual_le {i : ℕ} (fit : ∀ p, Fit (W p)) (hi : i < 6) (h : C.Residual W i u) : √(∫ x, normWeight W i x * u x ^ 2 ∂strip) ≤ residual C i := by
  by_cases j : Integrable (fun x => normWeight W i x * u x ^ 2) strip
  swap; /-> j : ¬Integrable (fun x => normWeight W i x * u x ^ 2) strip -/ simp [integral_undef j, residual]
  --> j : Integrable (fun x => normWeight W i x * u x ^ 2) strip
  have m := measurable_domain i
  --> m : MeasurableSet (domain i)
  rw [← integral_add_compl m j]
  --> ⊢ √(∫ (x : Pt) in domain i, normWeight W i x * u x ^ 2 ∂strip + ∫ (x : Pt) in (domain i)ᶜ, normWeight W i x * u x ^ 2 ∂strip) ≤ residual C i
  refine Real.sqrt_le_sqrt (add_le_add ?_ ?_)
  --> ⊢ ∫ (x : Pt) in domain i, normWeight W i x * u x ^ 2 ∂strip ≤ C.integral i
  · refine (setIntegral_mono_on_ae j.restrict (by rw [IntegrableOn, restrict_domain]; exact h.inside) m
      (h.weight.mono fun x k m => by grw [k m])).trans_eq ?_
    --> ⊢ ∫ (x : Pt) in domain i, C.wt (tgtOf i) x * u x ^ 2 ∂strip = C.integral i
    rw [restrict_domain]
    --> ⊢ ∫ (x : Pt) in domain i, C.wt (tgtOf i) x * u x ^ 2 ∂volume = C.integral i
    exact setIntegral_congr_fun m fun x k => by simp [combine, hi, h.eq x k]
  --> ⊢ ∫ (x : Pt) in (domain i)ᶜ, normWeight W i x * u x ^ 2 ∂strip ≤ tail i
  rw [← ENNReal.ofReal_le_ofReal_iff (by unfold tail; positivity), ofReal_integral_eq_lintegral_ofReal j.restrict]
  --> ⊢ ∫⁻ (x : Pt) in (domain i)ᶜ, ENNReal.ofReal (normWeight W i x * u x ^ 2) ∂strip ≤ ENNReal.ofReal (tail i)
  · exact h.outside
  --> ⊢ 0 ≤ᵐ[strip.restrict (domain i)ᶜ] fun x => normWeight W i x * u x ^ 2
  refine .of_forall fun x => mul_nonneg ?_ (sq_nonneg _)
  --> x : Pt  ⊢ 0 ≤ normWeight W i x
  unfold normWeight; /-> ⊢ 0 ≤ (match (motive := ℕ → Pt → ℝ) i with | 0 => (W 1)⁻¹ | 1 => (Jd (W 0))⁻¹ | 2 => (Jd (W 0))⁻¹ | 3 => Jd (W 2) | 4 => W 1 | x => W 2) x -/ split <;> simp [Jd, div_nonneg, (fit _).nonneg, rad_nonneg]

theorem bound (tame : C.Tame γ) (fit : ∀ p, Fit (W p)) (hK : 0 ≤ K) (h : C.Peeled γ K W (res C γ)) :
    |C.mass 1 * (g1 - γ) - C.pairing| ≤ (|C.mass 1| + 1) / 2 ^ 96
      + (K + 3) * (residual C 0 + residual C 1 + residual C 2) * (residual C 3 + residual C 4 + residual C 5) := by
  have p (i) : 0 ≤ residual C i := Real.sqrt_nonneg _
  have r := dom_res' tame
  --> r : ∀ (i : ℕ), Dom 1 (res C γ i)
  have n (i) (hi : i < 6 := by decide) : wnorm strip (normWeight W i) (res C γ i) ≤ _ := residual_le fit hi (h.residual i hi)
  --> n : ∀ (i : ℕ), autoParam (i < 6) bound._auto_1_1 → wnorm strip (normWeight W i) (res C γ i) ≤ residual C i
  have j (p u) (m : Measurable u) : wnorm strip (W p) (pull u) = wnorm strip (Jd (W p)) u :=
    congrArg Real.sqrt (Jd_adjoint (fit p).1 (m.pow_const 2))
  have d0 : Dual (W 1) (res C γ 0) (residual C 0) := ⟨dom_res tame 0, p 0, fun u m => by
    --> u : Pt → ℝ;  m : Dom 1 u
    --> ⊢ |∫ (x : Pt), res C γ 0 x * u x ∂strip| ≤ residual C 0 * wnorm strip (W 1) u
    grw [(fit 1).pair (dom_res tame 0) m, wnorm, ← n 0]; /-> ⊢ √(∫ (x : Pt), res C γ 0 x ^ 2 / W 1 x ∂strip) * √(∫ (x : Pt), W 1 x * u x ^ 2 ∂strip) ≤ wnorm strip (normWeight W 0) (res C γ 0) * √(∫ (x : Pt), W 1 x * u x ^ 2 ∂strip) -/ simp [wnorm, normWeight, inv_mul_eq_div]⟩
  have d (i) (hi : i < 3) (e : normWeight W i = (Jd (W 0))⁻¹) : Dual (W 0) (Jd (res C γ i)) (residual C i) := by
    have k := (dom_res tame i hi).Jd
    --> k : Dom prof (Jd (res C γ i))
    refine ⟨k, p i, fun u m => ?_⟩
    --> u : Pt → ℝ;  m : Dom 1 u
    --> ⊢ |∫ (x : Pt), Jd (res C γ i) x * u x ∂strip| ≤ residual C i * wnorm strip (W 0) u
    grw [(fit 0).pair k m, wnorm, ← n i (by omega), ← integral_Jd ((k.1.pow_const 2).fun_div (fit 0).1), wnorm, integral_congr_ae]
    --> ⊢ (Jd fun i_1 => Jd (res C γ i) i_1 ^ 2 / W 0 i_1) =ᵐ[strip] fun a => normWeight W i a * res C γ i a ^ 2
    filter_upwards [ae_strip, ae_rad] with x t p
    --> x : Pt;  t : |x.1| < 1 ∧ x.1 ≠ 0;  p : 0 < rad x
    --> ⊢ Jd (fun i_1 => Jd (res C γ i) i_1 ^ 2 / W 0 i_1) x = normWeight W i x * res C γ i x ^ 2
    simp [e, Jd, J_J t.1 p, rad_J, t.1.le]; /-> ⊢ (res C γ i x * rad x ^ 4) ^ 2 / W 0 (J x) / rad x ^ 4 = rad x ^ 4 / W 0 (J x) * res C γ i x ^ 2 -/ field_simp
  have d1 := d 1 (by decide) rfl
  --> d1 : Dual (W 0) (Jd (res C γ 1)) (residual C 1)
  have d2 : Dual _ (Jd (res C γ 1 - res C γ 2)) _ :=
    (show Jd (res C γ 1 - res C γ 2) = Jd (res C γ 1) - Jd (res C γ 2) from funext fun _ => sub_div ..) ▸ (d1.add (d 2 (by decide) rfl)).2
  --> d2 : Dual (W 0) (Jd (res C γ 1 - res C γ 2)) (residual C 1 + residual C 2)
  have mid := (d0.add (d2.M (d := false) (fit 0) (fit 1) h.1.one)).1
  --> mid : Dual (W 1) (res C γ 0 + M false (Jd (res C γ 1 - res C γ 2))) (residual C 0 + (residual C 1 + residual C 2))
  have add (p) {f g} (a : Dom 1 f) (b : Dom 1 g) : wnorm strip (W p) (f + g) ≤ wnorm strip (W p) f + wnorm strip (W p) g := by
    simpa [wnorm] using wnorm_sub (fit p).dom.int (fit p).nonneg ((Dom.const 0).sub b) a
  have u : wnorm strip (W 1) (midPoisson (res C γ)) ≤ residual C 4 + (residual C 5 + residual C 3) :=
    have s := (r 5).add (r 3).pull
    (add 1 (r 4) (s.M (d := true))).trans <| add_le_add (n 4) <| (schur (d := true) (fit 1) (fit 2) h.1.two s).trans <|
      (add 2 (r 5) (r 3).pull).trans <| add_le_add (n 5) <| (j _ _ (r 3).1).trans_le (n 3)
  have wrap {ρ a u} (k : Dual (W 0) (Jd ρ) a) (m : Measurable ρ) (hu : Dom 1 u) :
      |∫ x, ρ x * u x ∂strip| ≤ a * (2 * wnorm strip (W 2) u) := by
    have := fun p => (fit p).dom
    --> this : ∀ (p : ℕ), Dom prof (W p)
    have := k.2
    --> this : 0 ≤ a
    have e : ∫ x, Jd ρ x * pull u x ∂strip = _ := (congrArg _ (funext fun _ => div_mul_eq_mul_div ..)).trans (integral_Jd (m.fun_mul hu.1))
    --> e : ∫ (x : Pt), Jd ρ x * pull u x ∂strip = ∫ (x : Pt), ρ x * u x ∂strip
    grw [← e, k.3 _ hu.pull, j _ _ hu.1, wnorm, integral_mono_ae (g := fun x => 2 ^ 2 * (W 2 x * u x ^ 2)) Dom.int Dom.int
      (h.1.wrap.mono fun x k => by dsimp; grw [k]; /-> x : Pt;  k : Jd (W 0) x ≤ 3 * W 2 x  ⊢ 3 * W 2 x * u x ^ 2 ≤ 2 ^ 2 * (W 2 x * u x ^ 2) -/ linarith [mul_nonneg ((fit 2).nonneg x) (sq_nonneg (u x))])]
    --> ⊢ a * √(∫ (x : Pt), 2 ^ 2 * (W 2 x * u x ^ 2) ∂strip) ≤ a * (2 * wnorm strip (W 2) u)
    simp [integral_const_mul, wnorm]
  have := p 0; have := p 1; have := p 2; have := p 3; have := p 4; have := p 5
  --> this✝⁴ : 0 ≤ residual C 0;  this✝³ : 0 ≤ residual C 1;  this✝² : 0 ≤ residual C 2
  --> this✝¹ : 0 ≤ residual C 3;  this✝ : 0 ≤ residual C 4;  this : 0 ≤ residual C 5
  have a : |direct (res C γ)| ≤ _ := norm_add_le_of_le (E := ℝ) (norm_add_le_of_le (E := ℝ)
    (wrap d2 ((r 1).sub (r 2)).1 (r 3).pull) (wrap d1 (r 1).1 (r 5))) (mid.3 _ (dom_mid' tame))
  --> a : |direct (res C γ)| ≤ (residual C 1 + residual C 2) * (2 * wnorm strip (W 2) fun x => res C γ 3 (J x)) + residual C 1 * (2 * wnorm strip (W 2) (res C γ 5)) + (residual C 0 + (residual C 1 + residual C 2)) * wnorm strip (W 1) (midPoisson (res C γ))
  have b := h.bound
  --> b : |C.mass 1 * (g1 - γ) - C.pairing - direct (res C γ)| ≤ (|C.mass 1| + 1) / 2 ^ 96 + K * √(∫ (x : Pt), M2 (midDensity (res C γ)) x ^ 2 / W 2 x ∂strip) * √(∫ (x : Pt), W 0 x * M1 (midPoisson (res C γ)) x ^ 2 ∂strip)
  have l : √(∫ x, M2 (midDensity (res C γ)) x ^ 2 / _ ∂_) ≤ _ := (mid.M (d := true) (fit 1) (fit 2) h.1.two).norm (fit 2)
  --> l : √(∫ (x : Pt), M2 (midDensity (res C γ)) x ^ 2 / W 2 x ∂strip) ≤ residual C 0 + (residual C 1 + residual C 2)
  grw [l, ← wnorm, M1_eq, schur (d := false) (fit 0) (fit 1) h.1.one (dom_mid' tame), u, ← abs_sub_abs_le_abs_sub, a, u,
    show wnorm _ _ (fun x => res C γ 3 (J x)) ≤ _ from (j _ _ (r 3).1).trans_le (n 3), show wnorm _ (W 2) _ ≤ _ from n 5] at b
  --> b : |C.mass 1 * (g1 - γ) - C.pairing| - ((residual C 1 + residual C 2) * (2 * residual C 3) + residual C 1 * (2 * residual C 5) + (residual C 0 + (residual C 1 + residual C 2)) * (residual C 4 + (residual C 5 + residual C 3))) ≤ (|C.mass 1| + 1) / 2 ^ 96 + K * (residual C 0 + (residual C 1 + residual C 2)) * (residual C 4 + (residual C 5 + residual C 3))
  have m (i j) := mul_nonneg (p i) (p j)
  --> m : ∀ (i j : ℕ), 0 ≤ residual C i * residual C j
  linarith only [b, m 0 3, m 0 4, m 0 5, m 1 4, m 2 4, m 2 5]

end G1.Mix
end
end

section -- Final.Plain
/-! The bound without Slack. -/

namespace Final
open Numerics G1 Ar Base Finset

end Final
end

section -- G1.Slack.Under
/-! Upper bounds on means of random variables that needn't be measurable. -/

noncomputable section
namespace G1.Slack
open MeasureTheory ProbabilityTheory Set Chance ENNReal
variable {α β : Type} [MeasurableSpace α] [MeasurableSpace β] {Z : ℕ}

abbrev unif : Measure ℝ := volume.restrict (Icc 0 1)
instance unif_prob : IsProbabilityMeasure unif := ⟨by simp⟩

theorem split (n : ℕ) : MeasurePreserving (fun r => (uniform r 0, part r n)) law (unif.prod law) := by
  refine ⟨by fun_prop, ?_⟩
  --> ⊢ Measure.map (fun r => (uniform r 0, part r n)) law = unif.prod law
  rw [unif, ← (law_uniform 0).map_eq]
  --> ⊢ Measure.map (fun r => (uniform r 0, part r n)) law = (Measure.map (fun x => uniform x 0) law).prod law
  conv_rhs => arg 2; rw [← (law_part n).map_eq]
  --> ⊢ … = … (Measure.map (fun x => part x n) law)
  have := indep_iSup_of_disjoint (fun k => (measurable_pi_apply k).comap_le)
    (iIndepFun_infinitePi (P := fun _ : List ℕ × ℕ => (volume : Measure unitInterval)) fun _ => measurable_id).iIndep
    (disjoint_compl_right (a := {k | k.1 = []}))
  have m (S : Set (List ℕ × ℕ)) (k) (h : k ∈ S) : Measurable[⨆ i ∈ S, .comap (fun r : Draw => r i) inferInstance] (· k) :=
    .of_comap_le (le_iSup₂_of_le k h le_rfl)
  exact (indepFun_iff_map_prod_eq_prod_map_map (by fun_prop) (by fun_prop)).1 (indep_of_indep_of_le this
    (measurable_subtype_coe.comp (m {k | k.1 = []} ([], 0) rfl)).comap_le
    (@measurable_pi_lambda _ _ _ (_) _ (part · n) fun k => m {k | k.1 = []}ᶜ _ (by simp)).comap_le)

def digit (Z : ℕ) (u : ℝ) : ℕ := ⌊Z * u⌋₊ % Z

theorem measurable_digit : Measurable (digit Z) :=
  (measurable_from_nat (f := … (left out)

theorem mean_digit (h : 0 < Z) (G : ℕ → ℝ≥0∞) : ∫⁻ u, G (digit Z u) ∂unif = ∑ z ∈ .range Z, G z * .ofReal (1 / Z) := by
  rw [← (law_uniform 0).lintegral_comp (f := fun u => G (digit Z u)) (measurable_from_nat.comp measurable_digit)]
  --> ⊢ ∫⁻ (a : Draw), G (digit Z (uniform a 0)) ∂law = ∑ z ∈ Finset.range Z, G z * ENNReal.ofReal (1 / ↑Z)
  refine (lintegral_map measurable_from_nat (measurable_randint 0 Z)).symm.trans ?_
  --> ⊢ ∫⁻ (a : ℕ), G a ∂Measure.map (fun x => randint x 0 Z) law = …
  simp only [lintegral_countable', Measure.map_apply (measurable_randint 0 Z) .of_discrete]
  --> ⊢ ∑' (a : ℕ), G a * law ((fun x => randint x 0 Z) ⁻¹' {a}) = ∑ z ∈ Finset.range Z, G z * ENNReal.ofReal (1 / ↑Z)
  refine (tsum_eq_sum fun z k => ?_).trans (Finset.sum_congr rfl fun z k => ?_)
  --> z : ℕ;  k : z ∉ Finset.range Z  ⊢ G z * law ((fun x => randint x 0 Z) ⁻¹' {z}) = 0
  · rw [preimage_singleton_eq_empty.2 fun ⟨r, e⟩ => k (Finset.mem_range.2 (e ▸ randint_lt r 0 h)), measure_empty, mul_zero]
  --> z : ℕ;  k : z ∈ Finset.range Z
  --> ⊢ G z * law ((fun x => randint x 0 Z) ⁻¹' {z}) = G z * ENNReal.ofReal (1 / ↑Z)
  · rw [← law_randint 0 (Finset.mem_range.1 k), ofReal_measureReal]; /-> ⊢ G z * law ((fun x => randint x 0 Z) ⁻¹' {z}) = G z * law {d | randint d 0 Z = z} -/ rfl

theorem measurable_nat {f : α → ℕ → β} {k : α → ℕ} (hk : Measurable k) (h : ∀ n, Measurable (f · n)) :
    Measurable fun a => f a (k a) :=
  (measurable_from_prod_countable_left (f := f.uncurry) h).comp (measurable_id.prodMk hk)

/-- For each `a`, the mean of the positive part of `f a` is at most `B a`. -/
def Under (f : α → Draw → ℝ) (B : α → ℝ≥0∞) : Prop :=
  ∃ g : α × Draw → ℝ≥0∞, Measurable g ∧ (∀ a r, .ofReal (f a r) ≤ g (a, r)) ∧ ∀ a, ∫⁻ r, g (a, r) ∂law ≤ B a

namespace Under
variable {f f' : α → Draw → ℝ} {B B' : α → ℝ≥0∞}

theorem zero : Under (fun _ _ => 0) B := ⟨0, measurable_const, by simp⟩

theorem mono (h : Under f B) (hf : ∀ a r, f' a r = f a r) (hB : ∀ a, B a ≤ B' a) : Under f' B' :=
  let ⟨g, m, l, i⟩ := h
  ⟨g, m, fun a r => hf a r ▸ l a r, fun a => (i a).trans (hB a)⟩

theorem comp (h : Under f B) (φ : β → α) (k : Measurable φ := by fun_prop) : Under (fun b => f (φ b)) fun b => B (φ b) :=
  let ⟨_, m, l, i⟩ := h
  ⟨_, m.comp (k.prodMap measurable_id), fun _ => l _, fun _ => i _⟩

theorem mul (h : Under f B) (c : α → ℝ) (p : ∀ a, 0 ≤ c a) (k : Measurable c := by fun_prop) :
    Under (fun a r => c a * f a r) fun a => .ofReal (c a) * B a := by
  obtain ⟨g, m, l, i⟩ := h
  --> g : α × Draw → ℝ≥0∞;  m : Measurable g;  l : ∀ (a : α) (r : Draw), ENNReal.ofReal (f a r) ≤ g (a, r)
  --> i : ∀ (a : α), ∫⁻ (r : Draw), g (a, r) ∂law ≤ B a
  refine ⟨fun z => .ofReal (c z.1) * g z, by fun_prop, fun a r => ?_, fun a => ?_⟩ <;> dsimp only
  --> a : α;  r : Draw  ⊢ ENNReal.ofReal (c a * f a r) ≤ ENNReal.ofReal (c a) * g (a, r)
  · grw [ofReal_mul (p a), l]
  --> a : α  ⊢ ∫⁻ (r : Draw), ENNReal.ofReal (c a) * g (a, r) ∂law ≤ ENNReal.ofReal (c a) * B a
  · grw [lintegral_const_mul' _ _ ofReal_ne_top, i]

theorem smul (h : Under f B) (c : ℝ) (p : 0 ≤ c) : Under (fun a r => c * f a r) fun a => .ofReal c * B a := h.mul _ fun _ => p

theorem add (h : Under f B) (c : ℝ) : Under (fun a r => c + f a r) fun a => .ofReal c + B a :=
  let ⟨_, m, l, i⟩ := h
  ⟨_, m.const_add (.ofReal c), fun a r => by grw [ofReal_add_le, l], fun a => by simpa [lintegral_add_left] using i a⟩

theorem peel {f : ℕ → α × ℝ → Draw → ℝ} {B : ℕ → α × ℝ → ℝ≥0∞} (Z n : ℕ) (h : ∀ z, Under (f z) (B z)) :
    Under (fun a r => f (randint r 0 Z) (a, uniform r 0) (part r n)) fun a => ∫⁻ u, B (digit Z u) (a, u) ∂unif := by
  choose g m l i using h
  --> g : ℕ → (α × ℝ) × Draw → ℝ≥0∞;  m : ∀ (z : ℕ), Measurable (g z)
  --> l : ∀ (z : ℕ) (a : α × ℝ) (r : Draw), ENNReal.ofReal (f z a r) ≤ g z (a, r)
  --> i : ∀ (z : ℕ) (a : α × ℝ), ∫⁻ (r : Draw), g z (a, r) ∂law ≤ B z a
  have k : Measurable fun z : α × ℝ × Draw => g (digit Z z.2.1) ((z.1, z.2.1), z.2.2) :=
    measurable_nat (f := fun (z : α × ℝ × Draw) n => g n ((z.1, z.2.1), z.2.2)) (measurable_digit.comp (by fun_prop)) (by fun_prop)
  exact ⟨_, k.comp (measurable_id.prodMap (split n).1), fun a r => l .., fun a =>
    ((split n).lintegral_comp (k.comp measurable_prodMk_left)).trans_le ((lintegral_prod_le _).trans (lintegral_mono fun u => i (digit Z u) (a, u)))⟩

theorem dice {f : ℕ → α → Draw → ℝ} {B : ℕ → α → ℝ≥0∞} (p : 0 < Z) (n : ℕ) (h : ∀ z, Under (f z) (B z)) :
    Under (fun a r => f (randint r 0 Z) a (part r n)) fun a => ∑ z ∈ .range Z, B z a * .ofReal (1 / Z) :=
  (peel Z n fun z => (h z).comp Prod.fst).mono (fun _ _ => rfl) fun a => (mean_digit p (B · a)).le

/-- The terms of a sum are given random weights with mean at most 1. -/
theorem late {f : ℕ → Draw → ℝ} {F : Draw → ℝ} {B : ℕ → ℝ≥0∞} {S : Finset ℕ} (p : 0 < Z) (h : ∀ o, Under (fun _ : Unit => f o) fun _ => B o)
    (a : Draw → ℕ → ℝ≥0∞) (b : ℕ → Draw → ℕ → ℝ≥0∞) (ma : ∀ z, Measurable (a · z)) (mb : ∀ o z, Measurable (b o · z))
    (ha : ∀ r, ∑ z ∈ .range Z, a r z * .ofReal (1 / Z) ≤ 1) (hb : ∀ o r x, ∑ z ∈ .range Z, b o r z * x * .ofReal (1 / Z) ≤ x)
    (le : ∀ r, ∃ o ∈ S, .ofReal (F r) ≤ a (part r 0) (randint r 0 Z) + b o (part r 0) (randint r 0 Z) * .ofReal (f o (part r 0))) :
    Under (fun _ : Unit => F) fun _ => 1 + ∑ o ∈ S, B o := by
  choose g m l i using h
  --> g : ℕ → Unit × Draw → ℝ≥0∞;  m : ∀ (o : ℕ), Measurable (g o)
  --> l : ∀ (o : ℕ) (a : Unit) (r : Draw), ENNReal.ofReal ((fun x => f o) a r) ≤ g o (a, r)
  --> i : ∀ (o : ℕ) (a : Unit), ∫⁻ (r : Draw), g o (a, r) ∂law ≤ (fun x => B o) a
  let G r z := a r z + ∑ o ∈ S, b o r z * g o ((), r)
  have mG : Measurable fun z : ℝ × Draw => G z.2 (digit Z z.1) := measurable_nat (measurable_digit.comp measurable_fst) (by fun_prop)
  refine ⟨_, mG.comp ((split 0).1.comp measurable_snd), fun _ r => ?_, fun _ => ((split 0).lintegral_comp mG).trans_le ?_⟩
  --> x✝ : Unit;  r : Draw
  --> ⊢ ENNReal.ofReal ((fun x => F) x✝ r) ≤ ((fun z => G z.2 (digit Z z.1)) ∘ (fun r => (uniform r 0, part r 0)) ∘ Prod.snd) (x✝, r)
  · obtain ⟨o, k, le⟩ := le r
    --> o : ℕ;  k : o ∈ S
    --> le : ENNReal.ofReal (F r) ≤ a (part r 0) (randint r 0 Z) + b o (part r 0) (randint r 0 Z) * ENNReal.ofReal (f o (part r 0))
    grw [le, l o ()]
    --> ⊢ a (part r 0) (randint r 0 Z) + b o (part r 0) (randint r 0 Z) * g o ((), part r 0) ≤ …
    exact add_le_add_right (Finset.single_le_sum_of_canonicallyOrdered (f := fun o => b o _ _ * g o _) k) _
  --> x✝ : Unit  ⊢ ∫⁻ (b : ℝ × Draw), G b.2 (digit Z b.1) ∂unif.prod law ≤ (fun x => 1 + ∑ o ∈ S, B o) x✝
  dsimp only at i ⊢
  --> i : ∀ (o : ℕ) (a : Unit), ∫⁻ (r : Draw), g o (a, r) ∂law ≤ B o
  --> ⊢ ∫⁻ (b : ℝ × Draw), G b.2 (digit Z b.1) ∂unif.prod law ≤ 1 + ∑ o ∈ S, B o
  grw [lintegral_prod_symm' _ mG, ← i _ (), ← lintegral_finsetSum _ (by fun_prop)]
  --> ⊢ ∫⁻ (y : Draw), ∫⁻ (x : ℝ), G (x, y).2 (digit Z (x, y).1) ∂unif ∂law ≤ 1 + ∫⁻ (a : Draw), ∑ b ∈ S, g b ((), a) ∂law
  refine (lintegral_mono (g := fun r => 1 + ∑ o ∈ S, g o ((), r)) fun r => (mean_digit p (G r)).trans_le ?_).trans (by simp [lintegral_add_left])
  --> r : Draw
  --> ⊢ ∑ z ∈ Finset.range Z, G r z * ENNReal.ofReal (1 / ↑Z) ≤ (fun r => 1 + ∑ o ∈ S, g o ((), r)) r
  simp only [G, add_mul, Finset.sum_mul, Finset.sum_add_distrib]
  --> ⊢ ∑ x ∈ Finset.range Z, a r x * ENNReal.ofReal (1 / ↑Z) + ∑ x ∈ Finset.range Z, ∑ i ∈ S, b i r x * g i ((), r) * ENNReal.ofReal (1 / ↑Z) ≤ 1 + ∑ o ∈ S, g o ((), r)
  grw [ha, Finset.sum_comm, hb]

theorem round {f : ℕ → Draw → ℝ} {B : ℕ → ℝ≥0∞} {N : ℕ} {c : ℝ} (hc : 0 ≤ c) (p : ∀ n r, 0 ≤ f n r)
    (h : ∀ n, Under (fun _ : Unit => f n) fun _ => 1 + B n) (s : ∑ n ∈ .range N, B n ≤ .ofReal (N * c)) :
    Under (fun (_ : Unit) r => (∏ n ∈ .range N, f n (part r n)) / (1 + c) ^ N) 1 := by
  choose g m l i using h
  --> g : ℕ → Unit × Draw → ℝ≥0∞;  m : ∀ (n : ℕ), Measurable (g n)
  --> l : ∀ (n : ℕ) (a : Unit) (r : Draw), ENNReal.ofReal ((fun x => f n) a r) ≤ g n (a, r)
  --> i : ∀ (n : ℕ) (a : Unit), ∫⁻ (r : Draw), g n (a, r) ∂law ≤ (fun x => 1 + B n) a
  have fin := sum_ne_top.1 (ne_top_of_le_ne_top ofReal_ne_top s)
  --> fin : ∀ a ∈ Finset.range N, B a ≠ ∞
  have mean : ∏ n ∈ .range N, (1 + (B n).toReal) ≤ (1 + c) ^ N := by
    have := toReal_sum fin ▸ toReal_le_of_le_ofReal (by positivity) s
    --> this : ∑ a ∈ Finset.range N, (B a).toReal ≤ ↑N * c
    have e := Finset.prod_le_prod (s := .range N) (fun _ _ => by rw [sub_add_cancel]; /-> x✝ : x✝¹ ∈ Finset.range N  ⊢ 0 ≤ (1 + (B x✝¹).toReal) / (1 + c) -/ positivity)
      fun n _ => Real.add_one_le_exp ((1 + (B n).toReal) / (1 + c) - 1)
    --> e : ∏ i ∈ Finset.range N, ((1 + (B i).toReal) / (1 + c) - 1 + 1) ≤ ∏ i ∈ Finset.range N, Real.exp ((1 + (B i).toReal) / (1 + c) - 1)
    grw [← Real.exp_sum, Finset.sum_sub_distrib, ← Finset.sum_div, Finset.sum_add_distrib, this] at e
    --> e : … ≤ Real.exp ((∑ x ∈ Finset.range N, 1 + ↑N * c) / (1 + c) - ∑ x ∈ Finset.range N, 1)
    simpa (disch := positivity) [← mul_one_add, div_le_one, mul_div_cancel_right₀] using e
  refine (mul (f := fun _ r => ∏ n ∈ .range N, f n (part r n)) ⟨fun z => ∏ n ∈ .range N, g n ((), part z.2 n), by fun_prop, fun _ r => ?_, fun _ => le_rfl⟩
    (fun _ => ((1 + c) ^ N)⁻¹) fun _ => by positivity).mono (fun _ _ => div_eq_inv_mul ..) fun _ => ?_ <;> dsimp only
  --> x✝ : Unit;  r : Draw
  --> ⊢ ENNReal.ofReal (∏ n ∈ Finset.range N, f n (part r n)) ≤ ∏ n ∈ Finset.range N, g n ((), part r n)
  · grw [← l, ofReal_prod_of_nonneg fun _ _ => p ..]
  --> x✝ : Unit
  --> ⊢ ENNReal.ofReal ((1 + c) ^ N)⁻¹ * ∫⁻ (r : Draw), ∏ n ∈ Finset.range N, g n ((), part r n) ∂law ≤ 1 x✝
  grw [lintegral_prod_eq_prod_lintegral_of_indepFun _ _ (by exact indep_part.comp (fun n r => g n ((), r)) (by fun_prop)) (by fun_prop),
    ofReal_inv_of_pos (by positivity), ENNReal.inv_mul_le_iff (by positivity) ofReal_ne_top, Pi.one_apply, mul_one, ← mean,
    ofReal_prod_of_nonneg fun _ _ => by positivity]
  --> ⊢ ∏ i ∈ Finset.range N, ∫⁻ (ω : Draw), g i ((), part ω i) ∂law ≤ ∏ i ∈ Finset.range N, ENNReal.ofReal (1 + (B i).toReal)
  exact Finset.prod_le_prod' fun n k => ((law_part n).lintegral_comp ((m n).comp measurable_prodMk_left)).trans_le
    ((i n ()).trans (by simp [ofReal_add, fin n k]))

theorem ville {f : ℕ → Draw → ℝ} {P : Draw → ℕ → ℝ → ℝ} {T : ℝ} (hT : 0 < T) (p : ∀ n r, 0 ≤ f n r) (h : ∀ n, Under (fun _ : Unit => f n) 1)
    (e : ∀ r k w, P r k w = if k = 0 ∨ T ≤ w then w else P (part r 1) (k - 1) (w * f (k - 1) (part r 0))) (n : ℕ) : law.real {r | T ≤ P r n 1} ≤ 1 / T := by
  suffices ∃ G : ℝ≥0∞ × Draw → ℝ≥0∞, Measurable G ∧ (∀ v, ∫⁻ r, G (v, r) ∂law ≤ v) ∧ ∀ w v r, .ofReal w ≤ v → T ≤ P r n w → .ofReal T ≤ G (v, r) by
    --> this : ∃ G, Measurable G ∧ (∀ (v : ℝ≥0∞), ∫⁻ (r : Draw), G (v, r) ∂law ≤ v) ∧ ∀ (w : ℝ) (v : ℝ≥0∞) (r : Draw), ENNReal.ofReal w ≤ v → T ≤ P r n w → ENNReal.ofReal T ≤ G (v, r)
    obtain ⟨G, m, i, l⟩ := this
    --> G : ℝ≥0∞ × Draw → ℝ≥0∞;  m : Measurable G;  i : ∀ (v : ℝ≥0∞), ∫⁻ (r : Draw), G (v, r) ∂law ≤ v
    --> l : ∀ (w : ℝ) (v : ℝ≥0∞) (r : Draw), ENNReal.ofReal w ≤ v → T ≤ P r n w → ENNReal.ofReal T ≤ G (v, r)
    refine toReal_le_of_le_ofReal (by positivity) ((measure_mono fun r => l 1 1 r ofReal_one.le).trans
      ((meas_ge_le_lintegral_div (f := fun r => G (1, r)) (by fun_prop) (by positivity) ofReal_ne_top).trans ?_))
    --> ⊢ (∫⁻ (a : Draw), G (1, a) ∂law) / ENNReal.ofReal T ≤ ENNReal.ofReal (1 / T)
    grw [i, ofReal_div_of_pos hT, ofReal_one]
  induction n with
  --> ⊢ ∃ G, Measurable G ∧ … ∧ ∀ (w : ℝ) (v : ℝ≥0∞) (r : Draw), ENNReal.ofReal w ≤ v → T ≤ P r 0 w → ENNReal.ofReal T ≤ G (v, r)
  | zero => exact ⟨_, measurable_fst, by simp, fun w v r a b => (ofReal_le_ofReal (by simpa [e r 0] using b)).trans a⟩
  | succ n ih =>
  --> ih : ∃ G, Measurable G ∧ (∀ (v : ℝ≥0∞), ∫⁻ (r : Draw), G (v, r) ∂law ≤ v) ∧ ∀ (w : ℝ) (v : ℝ≥0∞) (r : Draw), ENNReal.ofReal w ≤ v → T ≤ P r n w → ENNReal.ofReal T ≤ G (v, r)
  --> ⊢ ∃ G, Measurable G ∧ … ∧ ∀ (w : ℝ) (v : ℝ≥0∞) (r : Draw), ENNReal.ofReal w ≤ v → T ≤ P r (n + 1) w → ENNReal.ofReal T ≤ G (v, r)
  obtain ⟨G, m, i, l⟩ := ih
  --> G : ℝ≥0∞ × Draw → ℝ≥0∞;  m : Measurable G;  i : ∀ (v : ℝ≥0∞), ∫⁻ (r : Draw), G (v, r) ∂law ≤ v
  --> l : ∀ (w : ℝ) (v : ℝ≥0∞) (r : Draw), ENNReal.ofReal w ≤ v → T ≤ P r n w → ENNReal.ofReal T ≤ G (v, r)
  obtain ⟨g, mg, lg, ig⟩ := h n
  --> g : Unit × Draw → ℝ≥0∞;  mg : Measurable g
  --> lg : ∀ (a : Unit) (r : Draw), ENNReal.ofReal ((fun x => f n) a r) ≤ g (a, r)
  --> ig : ∀ (a : Unit), ∫⁻ (r : Draw), g (a, r) ∂law ≤ 1 a
  refine ⟨fun z => if .ofReal T ≤ z.1 then z.1 else G (z.1 * g ((), part z.2 0), part z.2 1),
    .ite (measurable_fst measurableSet_Ici) measurable_fst (by fun_prop), fun v => ?_, fun w v r a b => ?_⟩ <;> dsimp only <;> split_ifs with c
  --> v : ℝ≥0∞;  c : ENNReal.ofReal T ≤ v  ⊢ ∫⁻ (r : Draw), v ∂law ≤ v
  · simp
  --> v : ℝ≥0∞;  c : ¬ENNReal.ofReal T ≤ v  ⊢ ∫⁻ (r : Draw), G (v * g ((), part r 0), part r 1) ∂law ≤ v
  · have s := (indepFun_iff_map_prod_eq_prod_map_map (by fun_prop) (by fun_prop)).1 (indep_part.indepFun zero_ne_one)
    --> s : Measure.map (fun ω => (part ω 0, part ω 1)) law = (Measure.map (fun d => part d 0) law).prod (Measure.map (fun d => part d 1) law)
    rw [(law_part 0).map_eq, (law_part 1).map_eq] at s
    --> s : Measure.map (fun ω => (part ω 0, part ω 1)) law = law.prod law
    refine (MeasurePreserving.lintegral_comp ⟨by fun_prop, s⟩ (f := fun z => G (v * g ((), z.1), z.2)) (by fun_prop)).trans_le ((lintegral_prod_le _).trans ?_)
    --> ⊢ ∫⁻ (x : Draw), ∫⁻ (y : Draw), G (v * g ((), (x, y).1), (x, y).2) ∂law ∂law ≤ v
    dsimp only
    --> ⊢ ∫⁻ (x : Draw), ∫⁻ (y : Draw), G (v * g ((), x), y) ∂law ∂law ≤ v
    grw [i, lintegral_const_mul _ (by fun_prop), ig, Pi.one_apply, mul_one]
  --> w : ℝ;  v : ℝ≥0∞;  r : Draw;  a : ENNReal.ofReal w ≤ v;  b : T ≤ P r (n + 1) w
  --> c : ENNReal.ofReal T ≤ v  ⊢ ENNReal.ofReal T ≤ v
  · exact c
  --> w : ℝ;  v : ℝ≥0∞;  r : Draw;  a : ENNReal.ofReal w ≤ v;  b : T ≤ P r (n + 1) w
  --> c : ¬ENNReal.ofReal T ≤ v  ⊢ ENNReal.ofReal T ≤ G (v * g ((), part r 0), part r 1)
  rw [e, if_neg (not_or_intro n.succ_ne_zero fun k => c ((ofReal_le_ofReal k).trans a))] at b
  --> b : T ≤ P (part r 1) (n + 1 - 1) (w * f (n + 1 - 1) (part r 0))
  exact l _ _ _ ((ofReal_mul' (p ..)).trans_le (mul_le_mul' a (lg ..))) b

end Under

theorem flat (S T : Finset ℕ) (a : ℝ) : ∑ z ∈ T, .ofReal (if z ∈ S then a / S.card else 0) ≤ ENNReal.ofReal a := by
  simp only [apply_ite ENNReal.ofReal, ofReal_zero]
  --> ⊢ (∑ x ∈ T, if x ∈ S then ENNReal.ofReal (a / ↑S.card) else 0) ≤ ENNReal.ofReal a
  grw [Finset.sum_ite_mem, Finset.sum_le_sum_of_subset Finset.inter_subset_right, Finset.sum_const, ← ofReal_nsmul, nsmul_eq_mul,
    mul_div_left_comm, ofReal_mul' (by positivity), div_self_le_one, ofReal_one, mul_one]

theorem sum_strata (f : ℕ → ℝ≥0∞) (N : ℕ) : ∑ n ∈ .range N, ∑ z ∈ .range Z, f (Z * n + z) = ∑ z ∈ .range (Z * N), f z := by
  induction N <;> simp [*, Finset.sum_range_add, mul_add]

def wrap (u : ℝ) : ℝ := if u < 1 then u else u - 1
def warp (b u : ℝ) : ℝ := u + b * (u * (1 - u) * (2 * u - 1))
def tilt (b u : ℝ) : ℝ := 1 + b * (6 * u * (1 - u) - 1)

@[fun_prop] theorem measurable_wrap : Measurable wrap := .ite measurableSet_Iio measurable_id (by fun_prop)

theorem mean_wrap {o : ℝ} (h : o ∈ Icc 0 1) (G : ℝ → ℝ≥0∞) : ∫⁻ u, G (wrap (u + o)) ∂unif = ∫⁻ u, G u ∂unif := by
  have s (a b c : ℝ) (k : ∀ u ∈ Ico (a - c) (b - c), wrap (u + o) = u + c) : ∫⁻ u in Ico a b, G u = ∫⁻ u in Ico (a - c) (b - c), G (wrap (u + o)) := by
    rw [← (measurePreserving_add_right volume c).setLIntegral_comp_preimage_emb (measurableEmbedding_addRight c), preimage_add_const_Ico]
    --> ⊢ ∫⁻ (a : ℝ) in Ico (a - c) (b - c), G (a + c) = ∫⁻ (u : ℝ) in Ico (a - c) (b - c), G (wrap (u + o))
    exact setLIntegral_congr_fun measurableSet_Ico fun u m => by rw [k u m]
  have c {o : ℝ} (h : o ∈ Icc 0 1) (G : ℝ → ℝ≥0∞) : ∫⁻ u, G u ∂unif = (∫⁻ u in Ico 0 o, G u) + ∫⁻ u in Ico o 1, G u := by
    rw [← lintegral_union measurableSet_Ico Ico_disjoint_Ico_same, Ico_union_Ico_eq_Ico h.1 h.2, restrict_Ico_eq_restrict_Icc]
  rw [c h G, c (Icc.one_sub_mem h), s o 1 o (by grind [wrap]), s 0 o (o - 1) (by grind [wrap]), add_comm]
  --> ⊢ (∫⁻ (u : ℝ) in Ico (1 - o) 1, G (wrap (u + o))) + ∫⁻ (u : ℝ) in Ico 0 (1 - o), G (wrap (u + o)) = (∫⁻ (u : ℝ) in Ico (0 - (o - 1)) (o - (o - 1)), G (wrap (u + o))) + ∫⁻ (u : ℝ) in Ico (o - o) (1 - o), G (wrap (u + o))
  simp

theorem mean_warp {b s : ℝ} (h : b ∈ Icc 0 1) (p : 0 ≤ s) (a : ℝ) (G : ℝ → ℝ≥0∞) :
    ∫⁻ u, .ofReal (s * tilt b u) * G (a + s * warp b u) ∂unif ≤ ∫⁻ x in Ico a (a + s), G x := by
  have d u : HasDerivAt (fun u => a + s * warp b u) (s * tilt b u) u :=
    have i := hasDerivAt_id u
    (((i.add (((i.mul (i.const_sub 1)).mul ((i.const_mul 2).sub_const 1)).const_mul b)).const_mul s).const_add a).congr_deriv
      (by dsimp [tilt]; /-> u : ℝ;  i : HasDerivAt id 1 u  ⊢ s * (1 + b * ((1 * (1 - u) + u * -1) * (2 * u - 1) + u * (1 - u) * (2 * 1))) = s * (1 + b * (6 * u * (1 - u) - 1)) -/ ring)
  have m := monotoneOn_of_hasDerivWithinAt_nonneg (convex_Icc 0 1) (HasDerivAt.continuousOn fun u _ => d u) (fun u _ => (d u).hasDerivWithinAt)
    fun u k => have k := interior_subset k
      mul_nonneg p (by unfold tilt; /-> u : ℝ;  k✝ : u ∈ interior (Icc 0 1);  k : u ∈ Icc 0 1  ⊢ 0 ≤ 1 + b * (6 * u * (1 - u) - 1) -/ linarith [h.2, mul_nonneg h.1 (mul_nonneg k.1 (sub_nonneg.2 k.2))])
  --> m : MonotoneOn (fun u => a + s * warp b u) (Icc 0 1)
  rw [← lintegral_image_eq_lintegral_deriv_mul_of_monotoneOn measurableSet_Icc (fun u _ => (d u).hasDerivWithinAt) m, restrict_Ico_eq_restrict_Icc]
  --> ⊢ ∫⁻ (x : ℝ) in (fun u => a + s * warp b u) '' Icc 0 1, G x ≤ ∫⁻ (x : ℝ) in Icc a (a + s), G x
  exact lintegral_mono_set (m.image_Icc_subset.trans (by simp [warp]))

end G1.Slack
end
end

section -- G1.Slack.Walk
/-! A reversible walk, with killing, along the positions 0 -J- 1 -M1- 2 -M2- 3 -J- 4. Edge `e < 5` leads to `e`, and edge `9 - e` back. -/

noncomputable section
namespace G1.Slack
open MeasureTheory Set Base Chance Mix

def quant (w : ℝ → ℝ) (u : ℝ) : ℝ := unif.real {q | ∫ s in 0..q, w s ≤ u * ∫ s in 0..1, w s}

theorem unif_Iic (a : ℝ) : unif (Iic a) = .ofReal (min 1 a) := by
  rw [Measure.restrict_apply measurableSet_Iic, show Iic a ∩ Icc 0 1 = Icc 0 (min 1 a) by grind, Real.volume_Icc, sub_zero]

theorem integral_unif (f : ℝ → ℝ) : ∫ s, f s ∂unif = ∫ s in 0..1, f s := by
  rw [intervalIntegral.integral_of_le zero_le_one, integral_Icc_eq_integral_Ioc]

theorem interval_of {w : ℝ → ℝ} (h : Dom 1 w) (a b : ℝ) : IntervalIntegrable w volume a b := ⟨h.fin, h.fin⟩

section
variable {w : ℝ → ℝ} (h : Dom 1 w) (p : ∀ s, 0 < w s) {u q : ℝ}
include h p

theorem mass_mono : StrictMono fun q => ∫ s in 0..q, w s := fun a b l => by
  --> ⊢ (fun q => ∫ (s : ℝ) in 0..q, w s) a < (fun q => ∫ (s : ℝ) in 0..q, w s) b
  rw [← sub_pos, intervalIntegral.integral_interval_sub_left (interval_of h ..) (interval_of h ..)]
  --> ⊢ 0 < ∫ (x : ℝ) in a..b, w x
  exact intervalIntegral.intervalIntegral_pos_of_pos (interval_of h ..) p l

theorem mass_pos : 0 < ∫ s in 0..1, w s := by simpa using mass_mono h p one_pos

theorem quant_eq (hu : u ∈ Icc 0 1) (e : ∫ s in 0..q, w s = u * ∫ s in 0..1, w s) : quant w u = q := by
  have m {a b} := (mass_mono h p).le_iff_le (a := a) (b := b)
  --> m : ∀ {a b : ℝ}, ∫ (s : ℝ) in 0..a, w s ≤ ∫ (s : ℝ) in 0..b, w s ↔ a ≤ b
  simp only [quant, ← e, m, Iic_def, Measure.real, unif_Iic]
  --> ⊢ (ENNReal.ofReal (min 1 q)).toReal = q
  rw [min_eq_right (m.1 (by simp [e, mass_pos h p, hu.2])), ENNReal.toReal_ofReal (m.1 (by simp [e, mass_pos h p, hu.1]))]

theorem mean_quant {f : ℝ → ℝ} (mf : Measurable f) : ∫ u, f (quant w u) ∂unif = (∫ s, w s * f s ∂unif) / ∫ s, w s ∂unif := by
  have c := intervalIntegral.continuous_primitive (interval_of h) 0
  --> c : Continuous fun b => ∫ (x : ℝ) in 0..b, w x
  have S := mass_pos h p
  --> S : 0 < ∫ (s : ℝ) in 0..1, w s
  have m : Measurable (quant w) := Monotone.measurable fun a b l => measureReal_mono fun q k => k.out.trans (by gcongr)
  have n s := (div_pos (p s) S).le
  --> n : ∀ (s : ℝ), 0 ≤ w s / ∫ (s : ℝ) in 0..1, w s
  rw [← transport (μ := unif.withDensity fun s => .ofReal (w s / ∫ s in 0..1, w s)) ⟨m, Measure.ext_of_Iic _ _ fun a => ?_⟩ mf,
    integral_withDensity_eq_integral_toReal_smul (h.1.div_const _).ennreal_ofReal (by simp), integral_unif w]
  --> ⊢ ∫ (x : ℝ), (ENNReal.ofReal (w x / ∫ (s : ℝ) in 0..1, w s)).toReal • f x ∂unif = (∫ (s : ℝ), w s * f s ∂unif) / ∫ (s : ℝ) in 0..1, w s
  · simp only [ENNReal.toReal_ofReal (n _), smul_eq_mul, div_mul_eq_mul_div, integral_div]
  --> a : ℝ
  --> ⊢ (Measure.map (quant w) unif) (Iic a) = (unif.withDensity fun s => ENNReal.ofReal (w s / ∫ (s : ℝ) in 0..1, w s)) (Iic a)
  rw [Measure.map_apply m measurableSet_Iic, measure_congr (t := Iic ((∫ s in 0..a, w s) / ∫ s in 0..1, w s)), unif_Iic,
    withDensity_apply _ measurableSet_Iic, ← ofReal_integral_eq_lintegral_ofReal (h.fin.div_const _) (.of_forall n), integral_div,
    Measure.restrict_restrict measurableSet_Iic, show Iic a ∩ Icc 0 1 = Icc 0 (min 1 a) by grind, integral_Icc_eq_integral_Ioc]
  --> ⊢ ENNReal.ofReal (min 1 ((∫ (s : ℝ) in 0..a, w s) / ∫ (s : ℝ) in 0..1, w s)) = ENNReal.ofReal ((∫ (t : ℝ) in Ioc 0 (min 1 a), w t ∂volume) / ∫ (s : ℝ) in 0..1, w s)
  · nth_rw 1 [← div_self S.ne']
    --> ⊢ ENNReal.ofReal (min ((∫ (s : ℝ) in 0..1, w s) / ∫ (s : ℝ) in 0..1, w s) …) = …
    rw [min_div_div_right S.le, ← (mass_mono h p).monotone.map_min]
    --> ⊢ ENNReal.ofReal ((∫ (s : ℝ) in 0..min 1 a, w s) / ∫ (s : ℝ) in 0..1, w s) = …
    obtain l | l := le_total 0 (min 1 a)
    --> l : 0 ≤ min 1 a
    · rw [intervalIntegral.integral_of_le l]
    --> l : min 1 a ≤ 0
    · simpa [Ioc_eq_empty_of_le l, div_le_iff₀ S] using (mass_mono h p).monotone l
  --> ⊢ quant w ⁻¹' Iic a =ᵐ[unif] Iic ((∫ (s : ℝ) in 0..a, w s) / ∫ (s : ℝ) in 0..1, w s)
  refine ae_restrict_of_forall_mem measurableSet_Icc fun u hu => propext (?_ : quant w u ≤ a ↔ u ≤ _)
  --> u : ℝ;  hu : u ∈ Icc 0 1  ⊢ quant w u ≤ a ↔ u ≤ (∫ (s : ℝ) in 0..a, w s) / ∫ (s : ℝ) in 0..1, w s
  obtain ⟨q, e⟩ : u * ∫ s in 0..1, w s ∈ range _ := intermediate_value_univ 0 1 c (by simpa [S] using hu)
  --> q : ℝ;  e : (fun b => ∫ (x : ℝ) in 0..b, w x) q = u * ∫ (s : ℝ) in 0..1, w s
  rw [quant_eq h p hu e, le_div_iff₀ S, ← e, (mass_mono h p).le_iff_le]

end

def low (d : ℕ) (x : Pt) : ℝ := if d = 0 then -3 / 2 - x.1 - x.2.1 else x.1 / 2 - 1 - 2 * |x.1| - x.2.2
def len (d : ℕ) (t : ℝ) : ℝ := if d = 0 then 4 else 4 * |t|
def put (d : ℕ) (x : Pt) (y : ℝ) : Pt := if d = 0 then (x.1, y, x.2.2) else (x.1, x.2.1, y)
def slide (d : ℕ) (x : Pt) (s : ℝ) : Pt := put d x (low d x + len d x.1 * s)

@[fun_prop] theorem measurable_slide (d : ℕ) : Measurable fun z : Pt × ℝ => slide d z.1 z.2 := by
  unfold slide put low len; /-> ⊢ Measurable fun z => if d = 0 then (z.1.1, (if d = 0 then -3 / 2 - z.1.1 - z.1.2.1 else z.1.1 / 2 - 1 - 2 * |z.1.1| - z.1.2.2) + (if d = 0 then 4 else 4 * |z.1.1|) * z.2, z.1.2.2) else (z.1.1, z.1.2.1, (if d = 0 then -3 / 2 - z.1.1 - z.1.2.1 else z.1.1 / 2 - 1 - 2 * |z.1.1| - z.1.2.2) + (if d = 0 then 4 else 4 * |z.1.1|) * z.2) -/ split_ifs <;> fun_prop

theorem M_slide (d : ℕ) (f : Pt → ℝ) (x : Pt) : M (d != 0) f x = ∫ s, f (slide d x s) ∂unif := by
  have a (g : ℝ → ℝ) {c : ℝ} (h : c = 2 ∨ c = -2) : ∫ a, g a ∂pot = ∫ s, g (c - 2 * c * s) ∂unif := by
    rw [integral_pot, integral_unif, intervalIntegral.integral_comp_sub_mul _ (by grind)]
    --> ⊢ 4⁻¹ • ∫ (a : ℝ) in -2..2, g a = (2 * c)⁻¹ • ∫ (x : ℝ) in c - 2 * c * 1..c - 2 * c * 0, g x
    obtain rfl | rfl := h <;> norm_num [intervalIntegral.integral_symm 2 (-2)]
  rw [M, a _ (ite_eq_or_eq (d = 0 ∨ 0 ≤ x.1) ..)]
  --> ⊢ ∫ (s : ℝ), f (move (d != 0) ((if d = 0 ∨ 0 ≤ x.1 then 2 else -2) - (2 * if d = 0 ∨ 0 ≤ x.1 then 2 else -2) * s) x) ∂unif = ∫ (s : ℝ), f (slide d x s) ∂unif
  congr! 3 with s
  --> s : ℝ  ⊢ move (d != 0) … x = slide d x s
  cases d <;> simp [move, slide, put, low, len]
  --> ⊢ 2⁻¹ - (2 - 2 * 2 * s) - x.1 - x.2.1 = -3 / 2 - x.1 - x.2.1 + 4 * s
  · ring
  --> ⊢ (2⁻¹ - ((if 0 ≤ x.1 then 2 else -2) - if 0 ≤ x.1 then 2 * 2 * s else -(2 * 2 * s))) * x.1 - 1 - x.2.2 = x.1 / 2 - 1 - 2 * |x.1| - x.2.2 + 4 * |x.1| * s
  split_ifs with h <;> simp only [abs_of_nonneg, abs_of_neg, ← not_le, h, not_false_eq_true] <;> ring

variable (W : ℕ → Pt → ℝ)

def V (p : ℕ) (x : Pt) : ℝ := if p % 4 = 0 then W (p / 2) (J x) / prof (J x) * prof x else W (p - 1) x
def ax (e : ℕ) : ℕ := min e (9 - e) - 2
def alive (e : ℕ) (x : Pt) : ℝ := if e % 4 < 2 then 1 else if 4 < e then min (M (ax e != 0) (W (ax e)) x / W (ax e + 1) x) 1 else 1
def jump (e : ℕ) (x : Pt) (u : ℝ) : Pt :=
  if e % 4 < 2 then J x else slide (ax e) x (if 4 < e then quant (fun s => W (ax e) (slide (ax e) x s)) u else u)

def life : List ℕ → Pt → Draw → ℝ
  | [], _, _ => 1
  | e :: w, x, r => alive W e x * life w (jump W e x (uniform r 0)) (part r 0)

def last : List ℕ → Pt → Draw → Pt
  | [], x, _ => x
  | e :: w, x, r => last w (jump W e x (uniform r 0)) (part r 0)

def op (w : List ℕ) (f : Pt → ℝ) (x : Pt) : ℝ := ∫ r, life W w x r * f (last W w x r) ∂law

structure Sound : Prop extends Weights W where
  fit : ∀ p, Fit (W p)

/-- `v` leads from `p` to `q`, and `w` is its reverse. -/
def Rev (p : ℕ) (v : List ℕ) (q : ℕ) (w : List ℕ) : Prop := ∀ F : Pt → Pt → ℝ, (Dom 1 fun z : Pt × Pt => F z.1 z.2) →
  ∫ x, V W p x * op W v (F x) x ∂strip = ∫ y, V W q y * op W w (F · y) y ∂strip

variable {W} {p q e : ℕ} {x : Pt} {v w v' w' : List ℕ} {f g : Pt → ℝ} {F F' : Pt → Pt → ℝ} {α : Type} [MeasurableSpace α]

theorem V_Jd (k : p % 4 = 0) (t : |x.1| ≤ 1) (r : 0 < rad x) : V W p x = Jd (W (p / 2)) x := by
  rw [V, if_pos k, ← Jd_prof t r, Jd, Jd, div_mul_div_cancel₀ (prof_pos _).ne']

theorem ae_V : ∀ᵐ x ∂strip, ∀ p, p % 4 = 0 → V W p x = Jd (W (p / 2)) x := by
  filter_upwards [ae_strip, ae_rad] with x t r p k using V_Jd k t.1.le r

theorem op_nil : op W [] f = f := by ext; /-> x✝ : Pt  ⊢ op W [] f x✝ = f x✝ -/ simp [op, life, last]

theorem Rev.symm (h : Rev W p v q w) : Rev W q w p v := fun F k => (h (flip F) (k.comp measurable_swap)).symm

namespace Sound
variable (h : Sound W)
include h

theorem fitV (p : ℕ) : Fit (V W p) := by
  unfold V
  --> ⊢ Fit fun x => if p % 4 = 0 then W (p / 2) (J x) / prof (J x) * prof x else W (p - 1) x
  split_ifs
  swap; /-> h✝ : ¬p % 4 = 0  ⊢ Fit fun x => W (p - 1) x -/ exact h.fit _
  --> h✝ : p % 4 = 0  ⊢ Fit fun x => W (p / 2) (J x) / prof (J x) * prof x
  have := h.meas
  --> this : ∀ (p : ℕ), Measurable (W p)
  have := dom_prof.1
  --> this : Measurable prof
  refine ⟨by fun_prop, fun x => ?_, fun x => ?_⟩
  --> x : Pt  ⊢ prof x ≤ 65536 * (W (p / 2) (J x) / prof (J x) * prof x)
  · rw [← mul_assoc, le_mul_iff_one_le_left (prof_pos x), mul_div, one_le_div (prof_pos _)]
    --> ⊢ prof (J x) ≤ 65536 * W (p / 2) (J x)
    exact (h.fit _).lo _
  --> x : Pt  ⊢ W (p / 2) (J x) / prof (J x) * prof x ≤ 16 * prof x
  · exact mul_le_mul_of_nonneg_right ((div_le_iff₀ (prof_pos _)).2 ((h.fit _).hi _)) (prof_pos x).le

theorem along (d : ℕ) (x : Pt) : Dom 1 fun s => W d (slide d x s) := ((h.fit d).dom.trans dom_prof).comp (by fun_prop)

theorem M_pos (d : ℕ) (x : Pt) : 0 < M (d != 0) (W d) x := by
  rw [M_slide, integral_unif]; /-> ⊢ 0 < ∫ (s : ℝ) in 0..1, W d (slide d x s) -/ exact mass_pos (h.along d x) fun _ => h.pos ..

theorem meas_mass (d : ℕ) : Measurable fun z : ℝ × Pt => ∫ s in 0..z.1, W d (slide d z.2 s) :=
  have k a b := ((h.meas d).comp (measurable_slide d)).stronglyMeasurable.integral_prod_right' (ν := volume.restrict (Ioc a b))
  measurable_uncurry_of_continuous_of_measurable (fun x => intervalIntegral.continuous_primitive (interval_of (h.along _ x)) 0)
    fun q => ((k 0 q).sub (k q 0)).measurable

theorem meas_jump (e : ℕ) : Measurable fun z : Pt × ℝ => jump W e z.1 z.2 := by
  have := h.meas
  --> this : ∀ (p : ℕ), Measurable (W p)
  have c := h.meas_mass (ax e)
  --> c : Measurable fun z => ∫ (s : ℝ) in 0..z.1, W (ax e) (slide (ax e) z.2 s)
  have : Measurable fun z : Pt × ℝ => quant (fun s => W (ax e) (slide (ax e) z.1 s)) z.2 :=
    (measurable_measure_prodMk_left (measurableSet_le (c.comp (measurable_snd.prodMk measurable_fst.fst))
      (measurable_fst.snd.mul (c.comp (measurable_const.prodMk measurable_fst.fst))))).ennreal_toReal
  unfold jump; /-> ⊢ Measurable fun z => if e % 4 < 2 then J z.1 else slide (ax e) z.1 (if 4 < e then quant (fun s => W (ax e) (slide (ax e) z.1 s)) z.2 else z.2) -/ split_ifs <;> fun_prop

theorem meas_last (w : List ℕ) : Measurable fun z : Pt × Draw => last W w z.1 z.2 := by
  have := h.meas_jump
  --> this : ∀ (e : ℕ), Measurable fun z => jump W e z.1 z.2
  induction w <;> unfold last <;> fun_prop

theorem meas_alive (e : ℕ) : Measurable (alive W e) := by have := h.meas; unfold alive; /-> this : ∀ (p : ℕ), Measurable (W p)  ⊢ Measurable fun x => if e % 4 < 2 then 1 else if 4 < e then min (M (ax e != 0) (W (ax e)) x / W (ax e + 1) x) 1 else 1 -/ split_ifs <;> fun_prop
theorem alive_mem (e : ℕ) (x : Pt) : alive W e x ∈ Ioc 0 1 := by unfold alive; /-> ⊢ (if e % 4 < 2 then 1 else if 4 < e then min (M (ax e != 0) (W (ax e)) x / W (ax e + 1) x) 1 else 1) ∈ Ioc 0 1 -/ split_ifs <;> simp [h.M_pos, h.pos]

theorem life_le (w : List ℕ) (x : Pt) (r : Draw) : |life W w x r| ≤ 1 := by
  induction w generalizing x r with
  --> ⊢ |life W [] x r| ≤ 1
  | nil => simp [life]
  --> e : ℕ;  ih : ∀ (x : Pt) (r : Draw), |life W w x r| ≤ 1  ⊢ |life W (e :: w) x r| ≤ 1
  | cons e w ih => grw [life, abs_mul, ih, mul_one, abs_of_pos (h.alive_mem ..).1, (h.alive_mem ..).2]

theorem dom_life (w : List ℕ) : Dom 1 fun z : Pt × Draw => life W w z.1 z.2 := by
  have := h.meas_jump
  --> this : ∀ (e : ℕ), Measurable fun z => jump W e z.1 z.2
  have := h.meas_alive
  --> this : ∀ (e : ℕ), Measurable (alive W e)
  exact .one (by induction w <;> unfold life <;> fun_prop) 1 fun _ => h.life_le ..

theorem dom_path {F : α → Pt → ℝ} (k : Dom 1 fun z : α × Pt => F z.1 z.2) (w : List ℕ) {φ : α → Pt} (m : Measurable φ) :
    Dom 1 fun z : α × Draw => life W w (φ z.1) z.2 * F z.1 (last W w (φ z.1) z.2) :=
  have m := m.prodMap measurable_id
  ((h.dom_life w).comp m).mul (k.comp (measurable_fst.prodMk ((h.meas_last w).comp m)))

theorem dom_op' {F : α → Pt → ℝ} (k : Dom 1 fun z : α × Pt => F z.1 z.2) (w : List ℕ) : Dom 1 fun z : α × Pt => op W w (F z.1) z.2 :=
  (h.dom_path (F := fun z : α × Pt => F z.1) (k.comp (measurable_fst.prodMap measurable_id)) w measurable_snd).integral

theorem dom_op (k : Dom 1 f) (w : List ℕ) : Dom 1 (op W w f) :=
  (h.dom_path (F := fun _ => f) (k.comp measurable_snd) w measurable_id).integral

theorem op_cons (k : Dom 1 f) : op W (e :: w) f x = alive W e x * ∫ u, op W w f (jump W e x u) ∂unif := by
  have d := h.dom_path (F := fun _ => f) (φ := jump W e x) (k.comp measurable_snd) w ((h.meas_jump e).comp measurable_prodMk_left)
  --> d : Dom 1 fun z => life W w (jump W e x z.1) z.2 * f (last W w (jump W e x z.1) z.2)
  simp only [op, life, last, mul_assoc, integral_const_mul]
  --> ⊢ alive W e x * ∫ (a : Draw), life W w (jump W e x (uniform a 0)) (part a 0) * f (last W w (jump W e x (uniform a 0)) (part a 0)) ∂law = alive W e x * ∫ (u : ℝ), ∫ (r : Draw), life W w (jump W e x u) r * f (last W w (jump W e x u) r) ∂law ∂unif
  rw [← integral_prod _ d.fin, transport (split 0) d.1]

theorem op_append (k : Dom 1 f) : op W (v ++ w) f = op W v (op W w f) := by
  induction v with
  --> ⊢ op W ([] ++ w) f = op W [] (op W w f)
  | nil => exact op_nil.symm
  --> e : ℕ;  ih : op W (v ++ w) f = op W v (op W w f)  ⊢ op W (e :: v ++ w) f = op W (e :: v) (op W w f)
  | cons e v ih => ext; /-> x✝ : Pt  ⊢ op W (e :: v ++ w) f x✝ = op W (e :: v) (op W w f) x✝ -/ rw [List.cons_append, h.op_cons k, ih, h.op_cons (h.dom_op k w)]

theorem op_swap (k : Dom 1 fun z : Pt × Pt => F z.1 z.2) :
    op W v (fun y => op W w (F y) x) x = op W w (fun z => op W v (F · z) x) x := by
  have := h.meas_last
  --> this : ∀ (w : List ℕ), Measurable fun z => last W w z.1 z.2
  simp only [op, ← integral_const_mul, mul_left_comm (life W w x _)]
  --> ⊢ ∫ (r : Draw), ∫ (a : Draw), life W v x r * (life W w x a * F (last W v x r) (last W w x a)) ∂law ∂law = ∫ (r : Draw), ∫ (a : Draw), life W v x a * (life W w x r * F (last W v x a) (last W w x r)) ∂law ∂law
  exact integral_integral_swap (((h.dom_life v).comp (measurable_const.prodMk measurable_fst)).mul (h.dom_path (F := fun r => F (last W v x r))
    (k.comp (φ := fun z : Draw × Pt => (last W v x z.1, z.2)) (by fun_prop)) w measurable_const)).fin

theorem op_add (hf : Dom 1 f) (hg : Dom 1 g) : op W w f x + op W w g x = op W w (fun y => f y + g y) x := by
  have i {f} (k : Dom 1 f) := (((h.dom_life w).mul (k.comp (h.meas_last w))).comp (measurable_prodMk_left (x := x))).fin (μ := law)
  --> i : ∀ {f : Pt → ℝ}, Dom 1 f → Integrable (fun y => life W w (x, y).1 (x, y).2 * f (last W w (x, y).1 (x, y).2)) law
  simpa only [op, mul_add] using (integral_add (i hf) (i hg)).symm

theorem op_J (c : e % 4 < 2) (k : Dom 1 f) : op W [e] f x = f (J x) := by simp [h.op_cons k, alive, jump, c, op_nil]

theorem op_M (c : ¬e % 4 < 2 ∧ ¬4 < e) (k : Dom 1 f) : op W [e] f x = M (ax e != 0) f x := by
  simp only [h.op_cons k, alive, jump, c, op_nil, M_slide, if_false, one_mul]

theorem op_back (c : e = 6 ∨ e = 7) : ∀ᵐ x ∂strip, ∀ f, Dom 1 f → op W [e] f x = M (ax e != 0) (fun y => W (ax e) y * f y) x / W (ax e + 1) x := by
  have : M (ax e != 0) (W (ax e)) ≤ᵐ[strip] W (ax e + 1) := by obtain rfl | rfl := c; /-> ⊢ M (ax 6 != 0) (W (ax 6)) ≤ᵐ[strip] W (ax 6 + 1) -/ exacts [h.two, h.one]
  filter_upwards [this] with x l f k
  --> x : Pt;  l : M (ax e != 0) (W (ax e)) x ≤ W (ax e + 1) x;  f : Pt → ℝ;  k : Dom 1 f
  have c : ¬e % 4 < 2 ∧ 4 < e := by omega
  simp only [h.op_cons k, alive, jump, c, op_nil, if_false, if_true]
  --> ⊢ min (M (ax e != 0) (W (ax e)) x / W (ax e + 1) x) 1 * ∫ (u : ℝ), f (slide (ax e) x (quant (fun s => W (ax e) (slide (ax e) x s)) u)) ∂unif = …
  rw [mean_quant (h.along ..) (fun _ => h.pos ..) (f := fun s => f (slide _ x s)) (k.1.comp (by fun_prop)), ← M_slide,
    min_eq_left ((div_le_one (h.pos ..)).2 l), div_mul_div_cancel₀' (h.M_pos ..).ne', M_slide]

theorem rev_step (c : p < 4) : Rev W p [p + 1] (p + 1) [8 - p] := by
  have j {p e e'} (c : p % 4 = 0 ∧ e % 4 < 2 ∧ e' % 4 < 2) : Rev W p [e] (p / 2 + 1) [e'] := fun F k => by
    --> c✝ : p✝ < 4;  e e' : ℕ;  c : p % 4 = 0 ∧ e % 4 < 2 ∧ e' % 4 < 2;  F : Pt → Pt → ℝ
    --> k : Dom 1 fun z => F z.1 z.2
    --> ⊢ ∫ (x : Pt), V W p x * op W [e] (F x) x ∂strip = ∫ (y : Pt), V W (p / 2 + 1) y * op W [e'] (fun x => F x y) y ∂strip
    simp only [fun x => h.op_J (x := x) (f := F x) c.2.1 (k.comp measurable_prodMk_left), fun x => h.op_J (x := x) (f := (F · x)) c.2.2 (k.comp measurable_prodMk_right)]
    --> ⊢ ∫ (x : Pt), V W p x * F x (J x) ∂strip = ∫ (y : Pt), V W (p / 2 + 1) y * F (J y) y ∂strip
    rw [← integral_Jd (f := fun x => _ * F (J x) x) ((h.fitV _).1.mul (k.1.comp (measurable_J.prodMk measurable_id)))]
    --> ⊢ ∫ (x : Pt), V W p x * F x (J x) ∂strip = ∫ (x : Pt), Jd (fun x => V W (p / 2 + 1) x * F (J x) x) x ∂strip
    refine integral_congr_ae ?_
    --> ⊢ (fun x => V W p x * F x (J x)) =ᵐ[strip] Jd fun x => V W (p / 2 + 1) x * F (J x) x
    filter_upwards [ae_J_J, ae_V (W := W)] with x a b
    --> x : Pt;  a : J (J x) = x;  b : ∀ (p : ℕ), p % 4 = 0 → V W p x = Jd (W (p / 2)) x
    --> ⊢ V W p x * F x (J x) = Jd (fun x => V W (p / 2 + 1) x * F (J x) x) x
    rw [b p c.1, Jd, Jd, a, V, if_neg (by omega), div_mul_eq_mul_div, Nat.add_sub_cancel]
  have m {e} (c : e = 6 ∨ e = 7) : Rev W (ax e + 1) [9 - e] (ax e + 2) [e] := fun F k => by
    --> e : ℕ;  c : e = 6 ∨ e = 7;  F : Pt → Pt → ℝ;  k : Dom 1 fun z => F z.1 z.2
    --> ⊢ ∫ (x : Pt), V W (ax e + 1) x * op W [9 - e] (F x) x ∂strip = ∫ (y : Pt), V W (ax e + 2) y * op W [e] (fun x => F x y) y ∂strip
    obtain ⟨a, b⟩ : (¬(9 - e) % 4 < 2 ∧ ¬4 < 9 - e) ∧ ax (9 - e) = ax e ∧ (ax e + 1) % 4 ≠ 0 ∧ (ax e + 2) % 4 ≠ 0 := by
      obtain rfl | rfl := c <;> decide
    have P := move_preserves (ax e != 0)
    --> P : MeasurePreserving (fun z => (z.1, move (ax e != 0) z.1 z.2)) (pot.prod strip) (pot.prod strip)
    have d := k.comp (measurable_snd.prodMk P.1.snd)
    --> d : Dom 1 fun y => F (y.2, (y.1, move (ax e != 0) y.1 y.2).2).1 (y.2, (y.1, move (ax e != 0) y.1 y.2).2).2
    obtain ⟨B, -, l⟩ := d.le
    --> B : ℝ
    --> l : ∀ (x : ℝ × Pt), |F (x.2, (x.1, move (ax e != 0) x.1 x.2).2).1 (x.2, (x.1, move (ax e != 0) x.1 x.2).2).2| ≤ B * |1 x|
    have i := ((h.fit (ax e)).dom.int.comp_snd pot).mul_bdd d.1.aestronglyMeasurable (c := B * |1|) (.of_forall l)
    --> i : Integrable (fun x => W (ax e) x.2 * F (x.2, (x.1, move (ax e != 0) x.1 x.2).2).1 (x.2, (x.1, move (ax e != 0) x.1 x.2).2).2) (pot.prod strip)
    have t := transport P (((h.meas (ax e)).fun_comp measurable_snd).fun_mul d.1)
    rw [integral_prod_symm _ i, integral_prod_symm _ (by exact P.integrable_comp_of_integrable i)] at t
    refine Eq.trans (congrArg _ (funext fun x => ?_)) (t.trans (integral_congr_ae ((h.op_back c).mono fun x o => ?_)))
    --> x : Pt
    --> ⊢ … = ∫ (x_1 : ℝ), W (ax e) (x_1, x).2 * F ((x_1, x).2, ((x_1, x).1, move (ax e != 0) (x_1, x).1 (x_1, x).2).2).1 ((x_1, x).2, ((x_1, x).1, move (ax e != 0) (x_1, x).1 (x_1, x).2).2).2 ∂pot
    · simp [h.op_M (f := F x) a (k.comp measurable_prodMk_left), V, b, M, integral_const_mul]
    --> x : Pt
    --> o : ∀ (f : Pt → ℝ), Dom 1 f → op W [e] f x = M (ax e != 0) (fun y => W (ax e) y * f y) x / W (ax e + 1) x
    --> ⊢ (long)
    · simp [o (F · x) (k.comp measurable_prodMk_right), V, b, M, move_move, mul_div_cancel₀ _ (h.pos ..).ne']
  interval_cases p
  --> c : 0 < 4  ⊢ Rev W 0 [0 + 1] (0 + 1) [8 - 0]
  exacts [j (by decide), m (.inr rfl), m (.inl rfl), (j (p := 4) (by decide)).symm]

theorem transfer (a : Rev W p v q v') (k : Dom 1 fun z : Pt × Pt => F z.1 z.2) :
    ∫ x, V W p x * op W (v ++ w) (F x) x ∂strip = ∫ z, V W q z * op W v' (fun x => op W w (F x) z) z ∂strip := by
  simp only [fun x => h.op_append (v := v) (w := w) (f := F x) (k.comp measurable_prodMk_left)]
  --> ⊢ ∫ (x : Pt), V W p x * op W v (op W w (F x)) x ∂strip = …
  exact a _ (h.dom_op' k w)

theorem rev_append (a : Rev W p v e v') (b : Rev W e w q w') : Rev W p (v ++ w) q (w' ++ v') := fun F k => by
  --> ⊢ ∫ (x : Pt), V W p x * op W (v ++ w) (F x) x ∂strip = ∫ (y : Pt), V W q y * op W (w' ++ v') (fun x => F x y) y ∂strip
  rw [h.transfer a k, h.transfer (F := fun y x => F x y) b.symm (k.comp measurable_swap)]
  --> ⊢ ∫ (z : Pt), V W e z * op W v' (fun x => op W w (F x) z) z ∂strip = ∫ (z : Pt), V W e z * op W w (fun x => op W v' (fun x_1 => F x_1 x) z) z ∂strip
  simp only [h.op_swap k]

/-- A product at position `e` can be shared between walks that start from its two factors. -/
theorem share (a : Rev W p v e v') (b : Rev W q w e w') (k : Dom 1 fun z : Pt × Pt => F z.1 z.2) (k' : Dom 1 fun z : Pt × Pt => F' z.1 z.2)
    (s : ∀ x y, F x y + F' y x = f x * g y) : ∫ x, V W p x * op W (v ++ w') (F x) x ∂strip + ∫ x, V W q x * op W (w ++ v') (F' x) x ∂strip
      = ∫ x, V W e x * (op W v' f x * op W w' g x) ∂strip := by
  have i {F : Pt → Pt → ℝ} (k) (v w) : Integrable (fun z => V W e z * op W v (fun x => op W w (F x) z) z) strip :=
    ((h.fitV e).dom.mul (h.dom_path (F := fun z x => op W w (F x) z) ((h.dom_op' k w).comp measurable_swap) v measurable_id).integral).int
  rw [h.transfer a k, h.transfer b k', ← integral_add (i k ..) (i k' ..)]
  --> ⊢ ∫ (a : Pt), V W e a * op W v' (fun x => op W w' (F x) a) a + V W e a * op W w' (fun x => op W v' (F' x) a) a ∂strip = …
  congr! 2 with z
  --> z : Pt
  --> ⊢ V W e z * op W v' (fun x => op W w' (F x) z) z + V W e z * op W w' (fun x => op W v' (F' x) z) z = V W e z * (op W v' f z * op W w' g z)
  rw [← mul_add, h.op_swap k', h.op_add (by exact (h.dom_op' k w').comp measurable_prodMk_right)
    (by exact (h.dom_op' (F := flip F') (k'.comp measurable_swap) w').comp measurable_prodMk_right)]
  --> ⊢ V W e z * op W v' (fun y => op W w' (F y) z + op W w' (fun x => F' x y) z) z = …
  simp only [fun x => h.op_add (x := z) (w := w') (f := F x) (g := (F' · x)) (k.comp measurable_prodMk_left) (k'.comp measurable_prodMk_right), s]
  --> ⊢ V W e z * op W v' (fun y => op W w' (fun y_1 => f y * g y_1) z) z = V W e z * (op W v' f z * op W w' g z)
  simp only [op, mul_left_comm (life W w' ..), integral_const_mul]
  --> ⊢ V W e z * ∫ (r : Draw), life W v' z r * (f (last W v' z r) * ∫ (a : Draw), life W w' z a * g (last W w' z a) ∂law) ∂law = V W e z * ((∫ (r : Draw), life W v' z r * f (last W v' z r) ∂law) * ∫ (r : Draw), life W w' z r * g (last W w' z r) ∂law)
  simp only [← mul_assoc (life ..), integral_mul_const]

end Sound
end G1.Slack
end
end

section -- G1.Slack.Terms
/-! The quadratic form of the residuals, as a sum of terms that are each dominated by the square of one residual. -/

noncomputable section
namespace G1.Slack
open MeasureTheory Finset Base Chance Mix Numerics

def route (p q : ℕ) : List ℕ := Nat.digits 10 (slRoute p q)
def cosine (g h : ℝ) : ℝ := 2 * g * h / (g ^ 2 + h ^ 2)

theorem cosine_le (g h : ℝ) : |cosine g h| ≤ 1 := by
  refine (abs_div ..).trans_le (div_le_one_of_le₀ (abs_le_abs ?_ ?_) (abs_nonneg _)) <;> linarith [sq_nonneg (g + h), sq_nonneg (g - h)]

theorem cosine_mul (g h : ℝ) : cosine g h * (g ^ 2 + h ^ 2) = 2 * g * h :=
  div_mul_cancel_of_imp (by simp +contextual [sq, mul_self_add_mul_self_eq_zero])

theorem place_lt : ∀ k < 3, ∀ i < 6, slPlace k i < 5 ∧ slHub k i < 5 := by decide

variable (W e : ℕ → Pt → ℝ) (k i j : ℕ) (x y : Pt)

def G : ℝ := e i x / if i < 3 then V W (slPlace k i) x else 1
def U : Pt → ℝ := op W (route (slHub k i) (slPlace k i)) (G W e k i)
def F : ℝ := slScale k i / slScale k j / 2 * G W e k i x ^ 2 * cosine (slScale k i * G W e k i x) (slScale k j * G W e k j y)
def term : ℝ := V W (slPlace k i) x * op W (Nat.digits 10 (slWord k i j)) (F W e k i j x) x

structure Fine : Prop extends Sound W where
  dens : ∀ i < 3, Dom prof (e i)
  all : ∀ i, Dom 1 (e i)

variable {W e k i j x} {p q : ℕ} {f ρ : Pt → ℝ}

theorem Sound.rev (h : Sound W) (hp : p < 5) (hq : q < 5) : Rev W p (route p q) q (route q p) := by
  wlog l : p ≤ q
  --> this : ∀ {W : ℕ → Pt → ℝ} {p q : ℕ}, Sound W → p < 5 → q < 5 → p ≤ q → Rev W p (route p q) q (route q p)
  --> l : ¬p ≤ q
  · exact (this h hq hp (le_of_not_ge l)).symm
  --> l : p ≤ q
  have : ∀ p < 5, route p p = [] ∧ ∀ q < 4, p ≤ q → route p (q + 1) = route p q ++ [q + 1] ∧ route (q + 1) p = [8 - q] ++ route q p := by
    decide +kernel
  induction q, l using Nat.le_induction with
  --> hq : p < 5  ⊢ Rev W p (route p p) p (route p p)
  | base => simp [Rev, this p hp, op_nil]
  | succ q l ih =>
    --> ih : q < 5 → Rev W p (route p q) q (route q p);  hq : q + 1 < 5
    --> ⊢ Rev W p (route p (q + 1)) (q + 1) (route (q + 1) p)
    have c := Nat.lt_of_succ_lt_succ hq
    --> c : q < 4
    simpa only [(this p hp).2 q c l] using h.rev_append (ih (Nat.lt_of_succ_lt hq)) (h.rev_step c)

theorem Sound.push (h : Sound W) (c : p = 6 ∨ p = 7) (hf : Dom 1 f) (k : ∀ᵐ x ∂strip, ρ x = W (ax p) x * f x) :
    ∀ᵐ x ∂strip, M (ax p != 0) ρ x = W (ax p + 1) x * op W [p] f x := by
  filter_upwards [h.op_back c, ae_move _ k] with x a b
  --> x : Pt
  --> a : ∀ (f : Pt → ℝ), Dom 1 f → op W [p] f x = M (ax p != 0) (fun y => W (ax p) y * f y) x / W (ax p + 1) x
  --> b : ∀ᵐ (a : ℝ) ∂pot, ρ (move ?m.54 a x) = W (ax p) (move ?m.54 a x) * f (move ?m.54 a x)
  rw [a f hf, mul_div_cancel₀ _ (h.pos ..).ne']
  --> ⊢ M (ax p != 0) ρ x = M (ax p != 0) (fun y => W (ax p) y * f y) x
  exact integral_congr_ae b

namespace Fine
variable (h : Fine W e)
include h

theorem dom_G (k i : ℕ) : Dom 1 (G W e k i) := by
  unfold G
  --> ⊢ Dom 1 fun x => e i x / if i < 3 then V W (slPlace k i) x else 1
  split_ifs with c
  --> c : i < 3  ⊢ Dom 1 fun x => e i x / V W (slPlace k i) x
  exacts [(h.fitV _).div (h.dens i c), by simpa using h.all i]

theorem dom_U (k i : ℕ) : Dom 1 (U W e k i) := h.dom_op (h.dom_G k i) _

theorem dom_F (k i j : ℕ) : Dom 1 fun z : Pt × Pt => F W e k i j z.1 z.2 :=
  have m i := (h.dom_G k i).1
  ((Dom.const _).mul (((h.dom_G k i).comp measurable_fst).pow 2)).mul (.one (by unfold cosine; fun_prop) 1 fun _ => cosine_le ..)

theorem dom_term (k i j : ℕ) : Dom prof (term W e k i j) := (h.fitV _).dom.mul (h.dom_path (h.dom_F k i j) _ measurable_id).integral

theorem pair (hk : k < 3) (hi : i < 6) (hj : j < 6) (s : ∀ i < 6, slScale k i ≠ 0) :
    slPair k i j * ∫ x, V W (slHub k i) x * (U W e k i x * U W e k j x) ∂strip
      = slPair k i j * ∫ x, term W e k i j x ∂strip + slPair k j i * ∫ x, term W e k j i x ∂strip := by
  have t : i / 3 = j / 3 → (i < 3 ↔ j < 3) := by omega
  have : slPair k j i = slPair k i j := by
    simp +contextual only [slPair.spec, mul_comm j, mul_comm (ite (j = 2) ..), ne_comm (a := j / 3), ite_not, t]
  rw [this, ← mul_add]
  --> ⊢ … = slPair k i j * (∫ (x : Pt), term W e k i j x ∂strip + ∫ (x : Pt), term W e k j i x ∂strip)
  by_cases c : k = 0 ∧ i / 3 ≠ j / 3
  --> c : k = 0 ∧ i / 3 ≠ j / 3
  · simp [slPair.spec, c]
  --> c : ¬(k = 0 ∧ i / 3 ≠ j / 3)
  replace c : slHub k j = slHub k i := by unfold slHub; clear * - c t; /-> ⊢ (if k = 0 then if j < 3 then 3 else 1 else 4 - 2 * k) = if k = 0 then if i < 3 then 3 else 1 else 4 - 2 * k -/ grind
  have w : ∀ p < 5, ∀ h < 5, ∀ q < 5, Nat.digits 10 (slPath p h q) = route p h ++ route h q := by decide +kernel
  obtain ⟨a, m⟩ := place_lt k hk i hi
  --> a : slPlace k i < 5;  m : slHub k i < 5
  obtain ⟨b, -⟩ := place_lt k hk j hj
  --> b : slPlace k j < 5
  simp only [term, U, slWord.spec, c, w, a, b, m]
  rw [h.share (h.rev a m) (h.rev b m) (h.dom_F ..) (h.dom_F ..) (f := G W e k i) (g := G W e k j) fun x y => ?_]
  --> x y : Pt  ⊢ F W e k i j x y + F W e k j i y x = G W e k i x * G W e k j y
  have := s i hi
  --> this : slScale k i ≠ 0
  have := s j hj
  --> this : slScale k j ≠ 0
  rw [F, F, show cosine (slScale k j * _) _ = cosine (slScale k i * G W e k i x) (slScale k j * G W e k j y) by unfold cosine; /-> ⊢ 2 * (slScale k j * G W e k j y) * (slScale k i * G W e k i x) / ((slScale k j * G W e k j y) ^ 2 + (slScale k i * G W e k i x) ^ 2) = 2 * (slScale k i * G W e k i x) * (slScale k j * G W e k j y) / ((slScale k i * G W e k i x) ^ 2 + (slScale k j * G W e k j y) ^ 2) -/ ring]
  --> ⊢ slScale k i / slScale k j / 2 * G W e k i x ^ 2 * cosine (slScale k i * G W e k i x) (slScale k j * G W e k j y) + slScale k j / slScale k i / 2 * G W e k j y ^ 2 * cosine (slScale k i * G W e k i x) (slScale k j * G W e k j y) = G W e k i x * G W e k j y
  generalize G W e k i x = g, G W e k j y = h
  --> g h : ℝ
  --> ⊢ slScale k i / slScale k j / 2 * g ^ 2 * cosine (slScale k i * g) (slScale k j * h) + slScale k j / slScale k i / 2 * h ^ 2 * cosine (slScale k i * g) (slScale k j * h) = g * h
  linear_combination (norm := (field_simp; ring)) cosine_mul (slScale k i * g) (slScale k j * h) / (2 * slScale k i * slScale k j)

theorem pointwise : ∀ᵐ x ∂strip, ∑ k ∈ range 3, ∑ i ∈ range 6, ∑ j ∈ range 6, slPair k i j * (V W (slHub k i) x * (U W e k i x * U W e k j x))
    = slLeft * (M2 (midDensity e) x * (M2 (midDensity e) x / W 2 x)) + slRight * (W 0 x * M1 (midPoisson e) x ^ 2)
      + sgn slNeg * ((e 1 - e 2) x * pull (e 3) x + e 1 x * e 5 x + midDensity e x * midPoisson e x) := by
  have g := h.dom_G
  --> g : ∀ (k i : ℕ), Dom 1 (G W e k i)
  have u := h.dom_U
  --> u : ∀ (k i : ℕ), Dom 1 (U W e k i)
  have step k i l p (c : route (slHub k i) (slPlace k i) = [p] ++ route (slHub l i) (slPlace l i) ∧ (i < 3 → slPlace k i = slPlace l i) := by decide +kernel) :
      U W e k i = op W [p] (U W e l i) := by
    rw [U, c.1, h.op_append (g k i), U]
    --> ⊢ op W [p] (op W (route (slHub l i) (slPlace l i)) (G W e k i)) = op W [p] (op W (route (slHub l i) (slPlace l i)) (G W e l i))
    unfold G; /-> ⊢ op W [p] (op W (route (slHub l i) (slPlace l i)) fun x => e i x / if i < 3 then V W (slPlace k i) x else 1) = op W [p] (op W (route (slHub l i) (slPlace l i)) fun x => e i x / if i < 3 then V W (slPlace l i) x else 1) -/ simp +contextual only [c.2]
  have one k i v (c : route (slHub k i) (slPlace k i) = v := by decide +kernel) : U W e k i = op W v (G W e k i) := c ▸ rfl
  have add {a b} (ha : Dom 1 a) (hb : Dom 1 b) w : op W w (a + b) = op W w a + op W w b := funext fun _ => (h.op_add ha hb).symm
  have sub {a b} (ha : Dom 1 a) (hb : Dom 1 b) w : op W w (a - b) = op W w a - op W w b := by
    rw [eq_sub_iff_add_eq, ← add (ha.sub' hb) hb, sub_add_cancel]
  have hi k i (c : ¬i < 3 := by decide) : G W e k i = e i := by ext; /-> x✝ : Pt  ⊢ G W e k i x✝ = e i x✝ -/ simp only [G, c, if_false, div_one]
  have lo k i x (c : route (slHub k i) (slPlace k i) = [] ∧ slPlace k i = slHub k i ∧ i < 3 := by decide +kernel) :
      e i x = V W (slHub k i) x * U W e k i x := by
    rw [one k i _ c.1, op_nil, G, if_pos c.2.2, c.2.1, mul_div_cancel₀ _ ((h.fitV _).pos x).ne']
  have j p (c : p % 4 < 2 := by decide) : op W [p] (e 3) = pull (e 3) := funext fun _ => h.op_J c (h.all 3)
  have d := (u 2 1).sub' (u 2 2)
  --> d : Dom 1 (U W e 2 1 - U W e 2 2)
  have d' := (u 1 1).sub' (u 1 2)
  --> d' : Dom 1 (U W e 1 1 - U W e 1 2)
  have A : ∀ᵐ x ∂strip, midDensity e x = W 1 x * (U W e 1 0 + (U W e 1 1 - U W e 1 2)) x := by
    refine (h.push (ρ := Jd (e 1 - e 2)) (.inr rfl) (h.dom_op d [8]) ?_).mono fun x a => ?_
    --> ⊢ ∀ᵐ (x : Pt) ∂strip, Jd (e 1 - e 2) x = W (ax 7) x * op W [8] (U W e 2 1 - U W e 2 2) x
    · filter_upwards [ae_strip, ae_rad, ae_J (ae_V (W := W))] with x t r v
      --> x : Pt;  t : |x.1| < 1 ∧ x.1 ≠ 0;  r : 0 < rad x
      --> v : ∀ (p : ℕ), p % 4 = 0 → V W p (J x) = Jd (W (p / 2)) (J x)
      simp [h.op_J (e := 8) (by decide) d, Jd, lo 2 1 _, lo 2 2 _, slHub, v, J_J t.1 r, rad_J, t.1.le, ax]
      --> ⊢ (W 0 x * rad x ^ 4 * U W e 2 1 (J x) - W 0 x * rad x ^ 4 * U W e 2 2 (J x)) / rad x ^ 4 = W 0 x * (U W e 2 1 (J x) - U W e 2 2 (J x))
      field_simp
    --> x : Pt
    --> a : M (ax 7 != 0) (Jd (e 1 - e 2)) x = W (ax 7 + 1) x * op W [7] (op W [8] (U W e 2 1 - U W e 2 2)) x
    rw [← h.op_append d, sub (u ..) (u ..), one 2 1 [], one 2 2 [], op_nil, op_nil] at a
    --> a : M (ax 7 != 0) (Jd (e 1 - e 2)) x = W (ax 7 + 1) x * (op W ([7] ++ [8]) (G W e 2 1) - op W ([7] ++ [8]) (G W e 2 2)) x
    rw [Pi.add_apply, mul_add, one 1 1 [7, 8], one 1 2 [7, 8]]
    --> ⊢ midDensity e x = W 1 x * U W e 1 0 x + W 1 x * (op W [7, 8] (G W e 1 1) - op W [7, 8] (G W e 1 2)) x
    exact congr($(lo 1 0 x) + $a)
  have B : midPoisson e = U W e 1 4 + (U W e 1 5 + U W e 1 3) := by
    rw [one 1 4 [], one 1 5 [3], one 1 3 ([3] ++ [4]), op_nil, h.op_append (g ..), hi 1 3, hi 1 4, hi 1 5, j 4, ← add (h.all 5) (h.all 3).pull]
    --> ⊢ midPoisson e = e 4 + op W [3] (e 5 + pull (e 3))
    exact congrArg _ (funext fun x => (h.op_M (e := 3) (by decide) ((h.all 5).add (h.all 3).pull)).symm)
  have r := (u 1 5).add' (u 1 3)
  --> r : Dom 1 (U W e 1 5 + U W e 1 3)
  filter_upwards [A, h.push (.inl rfl) ((u 1 0).add' d') A] with x A C
  --> x : Pt;  A : midDensity e x = W 1 x * (U W e 1 0 + (U W e 1 1 - U W e 1 2)) x
  --> C : M (ax 6 != 0) (midDensity e) x = W (ax 6 + 1) x * op W [6] (U W e 1 0 + (U W e 1 1 - U W e 1 2)) x
  have D := h.op_M (e := 2) (x := x) (by decide) ((u 1 4).add' r)
  --> D : op W [2] (U W e 1 4 + (U W e 1 5 + U W e 1 3)) x = M (ax 2 != 0) (U W e 1 4 + (U W e 1 5 + U W e 1 3)) x
  rw [add (u ..) d', sub (u ..) (u ..), ← step 0 0 1 6, ← step 0 1 1 6, ← step 0 2 1 6] at C
  --> C : M (ax 6 != 0) (midDensity e) x = W (ax 6 + 1) x * (U W e 0 0 + (U W e 0 1 - U W e 0 2)) x
  rw [add (u ..) r, add (u ..) (u ..), ← step 0 3 1 2, ← step 0 4 1 2, ← step 0 5 1 2] at D
  --> D : (U W e 0 4 + (U W e 0 5 + U W e 0 3)) x = M (ax 2 != 0) (U W e 1 4 + (U W e 1 5 + U W e 1 3)) x
  rw [show M2 _ x = W 2 x * _ from C, B, show M1 _ x = _ from D.symm, A, Pi.sub_apply, lo 2 1 x, lo 2 2 x, ← j 1, ← hi 2 3, ← one 2 3 [1],
    ← ((one 2 5 []).trans op_nil).trans (hi 2 5), mul_div_cancel_left₀ _ (h.pos 2 x).ne']
  --> ⊢ … = slLeft * (W 2 x * (U W e 0 0 + (U W e 0 1 - U W e 0 2)) x * (U W e 0 0 + (U W e 0 1 - U W e 0 2)) x) + slRight * (W 0 x * (U W e 0 4 + (U W e 0 5 + U W e 0 3)) x ^ 2) + sgn slNeg * ((V W (slHub 2 1) x * U W e 2 1 x - V W (slHub 2 2) x * U W e 2 2 x) * U W e 2 3 x + V W (slHub 2 1) x * U W e 2 1 x * U W e 2 5 x + W 1 x * (U W e 1 0 + (U W e 1 1 - U W e 1 2)) x * (U W e 1 4 + (U W e 1 5 + U W e 1 3)) x)
  simp only [slPair.spec, ← sgn.eq_1]
  --> ⊢ ∑ x_1 ∈ range 3, ∑ x_2 ∈ range 6, ∑ x_3 ∈ range 6, (((if x_2 = 2 then -1 else 1) * if x_3 = 2 then -1 else 1) * if x_1 = 0 then if x_2 / 3 ≠ x_3 / 3 then 0 else if x_2 < 3 then slLeft else slRight else if if x_1 = 1 then x_2 / 3 ≠ x_3 / 3 else x_2 * x_3 = 3 ∨ x_2 * x_3 = 5 ∨ x_2 * x_3 = 6 then sgn slNeg / 2 else 0) * (V W (slHub x_1 x_2) x * (U W e x_1 x_2 x * U W e x_1 x_3 x)) = …
  generalize U W e = u
  --> u : ℕ → ℕ → Pt → ℝ  ⊢ (long)
  simp [sum_range_succ, slHub, show V W 1 = W 0 from rfl, show V W 2 = W 1 from rfl, show V W 3 = W 2 from rfl]
  ring

theorem pairs (hk : k < 3) (s : ∀ i < 6, slScale k i ≠ 0) : ∑ i ∈ range 6, ∑ j ∈ range 6, slPair k i j * ∫ x, V W (slHub k i) x * (U W e k i x * U W e k j x) ∂strip
    = 2 * ∑ i ∈ range 6, ∑ j ∈ range 6, slPair k i j * ∫ x, term W e k i j x ∂strip := by
  rw [two_mul]
  --> ⊢ … = … + ∑ i ∈ range 6, ∑ j ∈ range 6, slPair k i j * ∫ (x : Pt), term W e k i j x ∂strip
  nth_rw 3 [sum_comm]
  --> ⊢ … = … + ∑ y ∈ range 6, ∑ x ∈ range 6, slPair k x y * ∫ (x_1 : Pt), term W e k x y x_1 ∂strip
  simp only [← sum_add_distrib]
  --> ⊢ … = ∑ x ∈ range 6, ∑ x_1 ∈ range 6, (slPair k x x_1 * ∫ (x_2 : Pt), term W e k x x_1 x_2 ∂strip + slPair k x_1 x * ∫ (x_2 : Pt), term W e k x_1 x x_2 ∂strip)
  exact sum_congr rfl fun i hi => sum_congr rfl fun j hj => h.pair hk (mem_range.1 hi) (mem_range.1 hj) s

theorem int_pair (k i j : ℕ) : Integrable (fun x => slPair k i j * (V W (slHub k i) x * (U W e k i x * U W e k j x))) strip :=
  ((h.fitV _).dom.mul ((h.dom_U k i).mul (h.dom_U k j))).int.const_mul _

theorem expand : ∑ k ∈ range 3, ∑ i ∈ range 6, ∑ j ∈ range 6, slPair k i j * ∫ x, V W (slHub k i) x * (U W e k i x * U W e k j x) ∂strip
    = slLeft * ∫ x, M2 (midDensity e) x ^ 2 / W 2 x ∂strip + slRight * ∫ x, W 0 x * M1 (midPoisson e) x ^ 2 ∂strip + sgn slNeg * direct e := by
  have a := h.all
  --> a : ∀ (i : ℕ), Dom 1 (e i)
  have e1 := h.dens 1 (by decide)
  --> e1 : Dom prof (e 1)
  have e2 := h.dens 2 (by decide)
  --> e2 : Dom prof (e 2)
  have m : Dom prof (midDensity e) := (h.dens 0 (by decide)).add ((e1.sub e2).Jd.M (d := false))
  have r : Dom 1 (midPoisson e) := (a 4).add (((a 5).add (a 3).pull).M (d := true))
  have m2 : Dom prof (M2 _) := m.M (d := true)
  --> m2 : Dom prof (M2 (midDensity e))
  have r1 : Dom 1 (M1 _) := r.M (d := false)
  --> r1 : Dom 1 (M1 (midPoisson e))
  have := (h.fit 2).div m2
  --> this : Dom 1 fun x => M2 (midDensity e) x / W 2 x
  have := (h.fit 0).dom
  --> this : Dom prof (W 0)
  have q := integral_congr_ae h.pointwise
  --> q : ∫ (a : Pt), ∑ k ∈ range 3, ∑ i ∈ range 6, ∑ j ∈ range 6, slPair k i j * (V W (slHub k i) a * (U W e k i a * U W e k j a)) ∂strip = ∫ (a : Pt), slLeft * (M2 (midDensity e) a * (M2 (midDensity e) a / W 2 a)) + slRight * (W 0 a * M1 (midPoisson e) a ^ 2) + sgn slNeg * ((e 1 - e 2) a * pull (e 3) a + e 1 a * e 5 a + midDensity e a * midPoisson e a) ∂strip
  simp (maxDischargeDepth := 4) only [integral_finsetSum, integrable_finsetSum, h.int_pair, implies_true] at q
  --> q : ∑ x ∈ range 3, ∑ x_1 ∈ range 6, ∑ i ∈ range 6, ∫ (a : Pt), slPair x x_1 i * (V W (slHub x x_1) a * (U W e x x_1 a * U W e x i a)) ∂strip = …
  simp (disch := exact Dom.int) only [integral_add, integral_const_mul, Pi.sub_apply] at q
  simp only [mul_div, ← sq] at q
  --> q : ∑ x ∈ range 3, ∑ x_1 ∈ range 6, ∑ x_2 ∈ range 6, slPair x x_1 x_2 * ∫ (a : Pt), V W (slHub x x_1) a * (U W e x x_1 a * U W e x x_2 a) ∂strip = slLeft * ∫ (a : Pt), M2 (midDensity e) a ^ 2 / W 2 a ∂strip + slRight * ∫ (a : Pt), W 0 a * M1 (midPoisson e) a ^ 2 ∂strip + sgn slNeg * (∫ (a : Pt), (e 1 a - e 2 a) * pull (e 3) a ∂strip + ∫ (a : Pt), e 1 a * e 5 a ∂strip + ∫ (a : Pt), midDensity e a * midPoisson e a ∂strip)
  exact q

end Fine
end G1.Slack
end
end

section -- G1.Slack.Flow
/-! Group 0. A weighted walk in to the hub has the law of a walk out from it, so it is exchangeable with other walks out. -/

noncomputable section
namespace G1.Slack
open MeasureTheory ProbabilityTheory Finset Base Chance Mix Numerics ENNReal
variable {α β : Type} [MeasurableSpace α] [MeasurableSpace β] {μ : Measure α} {e i p n : ℕ}

theorem capped (x : ℝ≥0∞) (n : ℕ) : |(min x n).toReal| ≤ n := abs_toReal.trans_le (toReal_le_of_le_ofReal n.cast_nonneg (by simp))

theorem truncate {a : α → ℝ} {F : α → ℝ≥0∞} (i : Integrable a μ) (p : ∀ x, 0 ≤ a x) (m : Measurable F) :
    ∫⁻ x, .ofReal (a x) * F x ∂μ = ⨆ n : ℕ, .ofReal (∫ x, a x * (min (F x) n).toReal ∂μ) := by
  have := i.aemeasurable
  --> this : AEMeasurable a μ
  have e (n : ℕ) := ofReal_integral_eq_lintegral_ofReal (i.mul_bdd (m.min measurable_const).ennreal_toReal.aestronglyMeasurable
    (.of_forall fun x => capped (F x) n)) (.of_forall fun x => mul_nonneg (p x) toReal_nonneg)
  --> e : ∀ (n : ℕ), ENNReal.ofReal (∫ (x : α), a x * (min (F x) ↑n).toReal ∂μ) = ∫⁻ (x : α), ENNReal.ofReal (a x * (min (F x) ↑n).toReal) ∂μ
  simp (disch := simp) only [e, ofReal_mul', ofReal_toReal]
  --> ⊢ ∫⁻ (x : α), ENNReal.ofReal (a x) * F x ∂μ = ⨆ n, ∫⁻ (x : α), ENNReal.ofReal (a x) * min (F x) ↑n ∂μ
  rw [← lintegral_iSup' (by fun_prop) (.of_forall fun x a b l => by dsimp only; /-> i : Integrable a✝ μ;  p : ∀ (x : α), 0 ≤ a✝ x;  this : AEMeasurable a✝ μ;  e : ∀ (n : ℕ), ENNReal.ofReal (∫ (x : α), a✝ x * (min (F x) ↑n).toReal ∂μ) = ∫⁻ (x : α), ENNReal.ofReal (a✝ x * (min (F x) ↑n).toReal) ∂μ;  x : α;  a b : ℕ;  l : a ≤ b  ⊢ ENNReal.ofReal (a✝ x) * min (F x) ↑a ≤ ENNReal.ofReal (a✝ x) * min (F x) ↑b -/ gcongr)]
  --> ⊢ ∫⁻ (x : α), ENNReal.ofReal (a x) * F x ∂μ = ∫⁻ (a_1 : α), ⨆ n, ENNReal.ofReal (a a_1) * min (F a_1) ↑n ∂μ
  simp [← ENNReal.mul_iSup, ← inf_iSup_eq, iSup_natCast]

theorem mean_indep {f : Draw → α} {g : Draw → β} (h : IndepFun f g law) (H : α × β → ℝ≥0∞) (m : Measurable H := by fun_prop)
    (mf : Measurable f := by fun_prop) (mg : Measurable g := by fun_prop) : ∫⁻ q, H (f q, g q) ∂law = ∫⁻ r, ∫⁻ q, H (f r, g q) ∂law ∂law := by
  rw [← lintegral_map m (mf.prodMk mg), (indepFun_iff_map_prod_eq_prod_map_map mf.aemeasurable mg.aemeasurable).1 h, Measure.map_prod_map _ _ mf mg,
    lintegral_map m (mf.prodMap mg)]
  --> ⊢ ∫⁻ (a : Draw × Draw), H (Prod.map f g a) ∂law.prod law = ∫⁻ (r : Draw), ∫⁻ (q : Draw), H (f r, g q) ∂law ∂law
  exact lintegral_prod _ (by fun_prop)

theorem mean_split (H : ℝ × Draw → ℝ≥0∞) (m : Measurable H := by fun_prop) : ∫⁻ r, H (uniform r 0, part r 0) ∂law = ∫⁻ u, ∫⁻ r, H (u, r) ∂law ∂unif :=
  ((split 0).lintegral_comp m).trans (lintegral_prod _ m.aemeasurable)

def bunch (a : β) (f : ℕ → β) (k : ℕ) : β := if k = 0 then a else f k

@[fun_prop] theorem meas_bunch : Measurable fun z : β × (ℕ → β) => bunch z.1 z.2 :=
  measurable_pi_lambda _ fun k => by unfold bunch; /-> ⊢ Measurable fun c => if k = 0 then c.1 else c.2 k -/ split_ifs <;> fun_prop

theorem bunch_eq {β : Type} (a : β) (f : ℕ → β) : (bunch a fun k => f (k - 1 + 1)) = bunch a f := funext fun k => by cases k <;> rfl

theorem mean_bunch (H : Draw → (ℕ → Draw) → ℝ≥0∞) (m : Measurable ↿H) (e : ∀ r f, (H r fun k => f (k - 1 + 1)) = H r f) :
    ∫⁻ q, H (part q 0) (part q) ∂law = ∫⁻ r, ∫⁻ q, H r (part q) ∂law ∂law := by
  have s (S : Set ℕ) (k) (h : k ∈ S) : Measurable[⨆ i ∈ S, .comap (part · i) inferInstance] (part · k) := .of_comap_le (le_iSup₂_of_le k h le_rfl)
  have := mean_indep (f := (part · 0)) (g := fun q k => part q (k - 1 + 1)) (indep_of_indep_of_le (indep_iSup_of_disjoint (fun k => (law_part k).1.comap_le) indep_part.iIndep disjoint_compl_right)
    (s {0} 0 rfl).comap_le (@measurable_pi_lambda _ _ _ (_) _ (fun q k => part q (k - 1 + 1)) fun k => s {0}ᶜ _ (by simp)).comap_le)
    (fun z => H z.1 z.2) m
  --> this : ∫⁻ (q : Draw), H (part q 0, fun k => part q (k - 1 + 1)).1 (part q 0, fun k => part q (k - 1 + 1)).2 ∂law = ∫⁻ (r : Draw), ∫⁻ (q : Draw), H (part r 0, fun k => part q (k - 1 + 1)).1 (part r 0, fun k => part q (k - 1 + 1)).2 ∂law ∂law
  simp only [e] at this
  --> this : ∫⁻ (q : Draw), H (part q 0) (part q) ∂law = ∫⁻ (r : Draw), ∫⁻ (q : Draw), H (part r 0) (part q) ∂law ∂law
  exact this.trans ((law_part 0).lintegral_comp (f := fun r => ∫⁻ q, H r (part q) ∂law) (by fun_prop))

def spread (s : ℕ → ℝ) (n j : ℕ) (ξ : ℕ → ℕ × ℝ) : ℝ≥0∞ := ∑ k ∈ range (n + 1), ∑ l ∈ range (n + 1),
  .ofReal (s (ξ j).1 / (∑ k ∈ range (n + 1), s (ξ k).1) * ((ξ k).2 - (ξ l).2) ^ 2 / (2 * n : ℕ))

@[fun_prop] theorem meas_spread (s : ℕ → ℝ) : Measurable (spread s n i) := by
  have : Measurable s := .of_discrete
  unfold spread; /-> ⊢ Measurable fun ξ => ∑ k ∈ range (n + 1), ∑ l ∈ range (n + 1), ENNReal.ofReal ((s (ξ i).1 / ∑ k ∈ range (n + 1), s (ξ k).1) * ((ξ k).2 - (ξ l).2) ^ 2 / ↑(2 * n)) -/ fun_prop

theorem mean_spread {s : ℕ → ℝ} (p : ∀ k, 0 ≤ s k) {L : Draw → ℕ × ℝ} (m : Measurable L) (d : Integrable (fun r => (L r).2 ^ 2) law) :
    ∫⁻ q, spread s n 0 (fun k => L (part q k)) ∂law + .ofReal ((∫ r, (L r).2 ∂law) ^ 2) ≤ ∫⁻ r, .ofReal ((L r).2 ^ 2) ∂law := by
  have : Measurable s := .of_discrete
  have l := (memLp_two_iff_integrable_sq (μ := law) m.snd.aestronglyMeasurable).2 d
  --> l : MemLp (fun a => (L a).2) 2 law
  have l2 k := l.comp_measurePreserving (law_part k)
  --> l2 : ∀ (k : ℕ), MemLp ((fun a => (L a).2) ∘ fun x => part x k) 2 law
  rw [← ofReal_integral_eq_lintegral_ofReal d (.of_forall fun _ => sq_nonneg _), ← show _ = ∫ r, (L r).2 ^ 2 ∂law from add_eq_of_eq_sub (variance_eq_sub l),
    ofReal_add (variance_nonneg ..) (sq_nonneg _)]
  --> ⊢ … ≤ ENNReal.ofReal Var[fun r => (L r).2; law] + ENNReal.ofReal ((∫ (x : Draw), (L x).2 ∂law) ^ 2)
  have perm (σ : Equiv.Perm ℕ) : ∫⁻ q, spread s n 0 (fun k => L (part q (σ k))) ∂law = ∫⁻ ξ, spread s n 0 (fun k => L (ξ k)) ∂.infinitePi fun _ => law := by
    refine MeasurePreserving.lintegral_comp (f := fun ξ : ℕ → Draw => spread s n 0 fun k => L (ξ k)) ⟨by fun_prop, ?_⟩ (by fun_prop)
    --> ⊢ Measure.map (fun q k => part q (σ k)) law = Measure.infinitePi fun x => law
    simp only [(iIndepFun_iff_map_fun_eq_infinitePi_map (by fun_prop)).1 (indep_part.precomp σ.injective), (law_part _).map_eq]
  --> perm : ∀ (σ : Equiv.Perm ℕ), ∫⁻ (q : Draw), spread s n 0 fun k => L (part q (σ k)) ∂law = ∫⁻ (ξ : ℕ → Draw), spread s n 0 fun k => L (ξ k) ∂Measure.infinitePi fun x => law
  have same j (c : j ∈ range (n + 1)) : ∫⁻ q, spread s n j (fun k => L (part q k)) ∂law = ∫⁻ q, spread s n 0 (fun k => L (part q k)) ∂law := by
    have e {M} [AddCommMonoid M] (f : ℕ → M) := (Equiv.swap 0 j).sum_comp (range (n + 1)) f fun k => by grind
    --> e : ∀ {M : Type ?u.180} [inst : AddCommMonoid M] (f : ℕ → M), ∑ x ∈ range (n + 1), f ((Equiv.swap 0 j) x) = ∑ x ∈ range (n + 1), f x
    refine (lintegral_congr fun q => ?_).trans ((perm (.swap 0 j)).trans (perm 1).symm)
    --> q : Draw
    --> ⊢ (spread s n j fun k => L (part q k)) = spread s n 0 fun k => L (part q ((Equiv.swap 0 j) k))
    exact (e _).symm.trans (sum_congr rfl fun _ _ => by rw [← e, ← e (M := ℝ)]; /-> e : ∀ {M : Type} [inst : AddCommMonoid M] (f : ℕ → M), …;  x✝ : x✝¹ ∈ range (n + 1)  ⊢ (long) -/ simp only [Equiv.swap_apply_left])
  have two k j (c : j ≠ k) : ∫ q, ((L (part q k)).2 - (L (part q j)).2) ^ 2 ∂law = 2 * variance (fun r => (L r).2) law := by
    have i k : Integrable (fun q => (L (part q k)).2) law := (l2 k).integrable one_le_two
    rw [← variance_of_integral_eq_zero (by fun_prop) (by rw [integral_sub (i k) (i j), ← transport (law_part k) m.snd, ← transport (law_part j) m.snd, sub_self])]
    --> ⊢ Var[fun q => (L (part q k)).2 - (L (part q j)).2; law] = 2 * Var[fun r => (L r).2; law]
    refine (variance_sub (l2 k) (l2 j)).trans ?_
    --> ⊢ Var[(fun a => (L a).2) ∘ fun x => part x k; law] - 2 * cov[(fun a => (L a).2) ∘ fun x => part x k, (fun a => (L a).2) ∘ fun x => part x j; law] + Var[(fun a => (L a).2) ∘ fun x => part x j; law] = 2 * Var[fun r => (L r).2; law]
    rw [((indep_part.indepFun c.symm).comp m.snd m.snd).covariance_eq_zero (l2 k) (l2 j)]
    --> ⊢ … - 2 * 0 + … = 2 * Var[fun r => (L r).2; law]
    simp [Function.comp_def, (law_part _).variance_fun_comp m.snd.aemeasurable, two_mul]
  refine add_le_add_left ((ENNReal.mul_le_mul_iff_right (a := #(range (n + 1))) (by simp) (by simp)).1 ?_) _
  --> ⊢ ↑(#(range (n + 1))) * … ≤ ↑(#(range (n + 1))) * …
  rw [← nsmul_eq_mul, ← nsmul_eq_mul, ← sum_eq_card_nsmul same, ← lintegral_finsetSum _ (by fun_prop)]
  --> ⊢ ∫⁻ (a : Draw), ∑ b ∈ range (n + 1), spread s n b fun k => L (part a k) ∂law ≤ #(range (n + 1)) • …
  have all ξ : ∑ j ∈ range (n + 1), spread s n j ξ ≤ ∑ k ∈ range (n + 1), ∑ l ∈ range (n + 1), .ofReal (((ξ k).2 - (ξ l).2) ^ 2 / (2 * n : ℕ)) := by
    refine sum_comm.trans_le (sum_le_sum fun k _ => sum_comm.trans_le (sum_le_sum fun l _ => ?_))
    --> k : ℕ;  x✝¹ : k ∈ range (n + 1);  l : ℕ;  x✝ : l ∈ range (n + 1)
    --> ⊢ ∑ x ∈ range (n + 1), ENNReal.ofReal ((s (ξ x).1 / ∑ k ∈ range (n + 1), s (ξ k).1) * ((ξ k).2 - (ξ l).2) ^ 2 / ↑(2 * n)) ≤ …
    have := sum_nonneg' (s := range (n + 1)) fun k => p (ξ k).1
    --> this : 0 ≤ ∑ i ∈ range (n + 1), s (ξ i).1
    grw [← ofReal_sum_of_nonneg fun j _ => by have := p (ξ j).1; positivity, ← sum_div, ← sum_mul, ← sum_div, div_self_le_one, one_mul]
  grw [all, lintegral_finsetSum _ (by fun_prop)]
  --> ⊢ ∑ b ∈ range (n + 1), ∫⁻ (a : Draw), ∑ l ∈ range (n + 1), ENNReal.ofReal (((L (part a b)).2 - (L (part a l)).2) ^ 2 / ↑(2 * n)) ∂law ≤ …
  refine sum_le_card_nsmul _ _ _ fun k c => ?_
  --> k : ℕ;  c : k ∈ range (n + 1)
  --> ⊢ ∫⁻ (a : Draw), ∑ l ∈ range (n + 1), ENNReal.ofReal (((L (part a k)).2 - (L (part a l)).2) ^ 2 / ↑(2 * n)) ∂law ≤ …
  grw [lintegral_finsetSum _ (by fun_prop), ← flat ((range (n + 1)).erase k) (range (n + 1)) (variance ..), card_erase_of_mem c]
  --> ⊢ ∑ b ∈ range (n + 1), ∫⁻ (a : Draw), ENNReal.ofReal (((L (part a k)).2 - (L (part a b)).2) ^ 2 / ↑(2 * n)) ∂law ≤ ∑ z ∈ range (n + 1), ENNReal.ofReal (if z ∈ (range (n + 1)).erase k then Var[fun r => (L r).2; law] / ↑(#(range (n + 1)) - 1) else 0)
  refine sum_le_sum fun j l => ?_
  --> j : ℕ;  l : j ∈ range (n + 1)
  --> ⊢ ∫⁻ (a : Draw), ENNReal.ofReal (((L (part a k)).2 - (L (part a j)).2) ^ 2 / ↑(2 * n)) ∂law ≤ ENNReal.ofReal (if j ∈ (range (n + 1)).erase k then … else 0)
  rw [← ofReal_integral_eq_lintegral_ofReal (Integrable.div_const (by exact ((l2 k).sub (l2 j)).integrable_sq) _) (.of_forall fun _ => by dsimp; positivity), integral_div]
  --> ⊢ ENNReal.ofReal ((∫ (a : Draw), … ∂law) / ↑(2 * n)) ≤ …
  by_cases c : j = k <;> simp [c, l, two, mul_div_mul_left]

def digits : ℝ → ℕ := digit 9223372036854775808
@[fun_prop] theorem meas_digits : Measurable digits := measurable_digit

scoped macro "Edge " e:term:max : term => `(2 ≤ ($e : ℕ) % 4 ∧ $e < 8)
def dest (e : ℕ) : ℕ := min e (8 - e)

/-- Weight, point, value, and the random numbers of the first two steps back. -/
abbrev State := ℝ × Pt × ℝ × ℕ × ℕ

variable (W : ℕ → Pt → ℝ)

def rank (e : ℕ) (x : Pt) (y : ℝ) : ℝ :=
  letI q := (y - low (ax e) x) / len (ax e) x.1
  if 4 < e then (∫ s in 0..q, W (ax e) (slide (ax e) x s)) / ∫ s in 0..1, W (ax e) (slide (ax e) x s) else q

def hop (e : ℕ) (σ : State) (u : ℝ) : State :=
  letI z := jump W e σ.2.1 u
  (σ.1 * (alive W e σ.2.1 / alive W (9 - e) z), z, alive W (9 - e) z * σ.2.2.1,
    digits (rank W (9 - e) z (if ax e = 0 then σ.2.1.2.1 else σ.2.1.2.2)), σ.2.2.2.1)

def start (i : ℕ) (a y : ℝ) (x : Pt) (u : ℝ) : State :=
  if i % 4 = 0 then (a, x, y, digits u, 0) else hop W ((if i < 3 then 3 else 7) - 1) (a, if i = 5 then x else J x, y, 0, 0) u

def enter (i : ℕ) (a y : ℝ) (x : Pt) (r : Draw) : State := hop W (if i < 3 then 3 else 7) (start W i a y x (uniform r 0)) (uniform (part r 0) 0)

def leave (i : ℕ) (f : Pt → ℝ) (x : Pt) (r : Draw) : ℝ × ℕ × ℕ :=
  letI w := route (slHub 0 i) (slPlace 0 i)
  (life W w x r * f (last W w x r), digits (uniform r 0), digits (uniform (part r 0) 0))

def Flow (μ : Measure α) (σ : α → State) (p : ℕ) (τ : Pt → Draw → ℝ × ℕ × ℕ) : Prop := Measurable σ ∧ Measurable ↿τ ∧
  ∀ Φ : _ → ℝ≥0∞, Measurable Φ → ∫⁻ a, .ofReal (σ a).1 * Φ (σ a).2 ∂μ = ∫⁻ z, .ofReal (V W p z) * ∫⁻ r, Φ (z, τ z r) ∂law ∂strip

variable {W}

theorem Flow.draw (σ : Pt → ℝ → ℝ → State) {τ} (this : Flow W ((strip.prod unif).prod unif) (fun z => σ z.1.1 z.1.2 z.2) p τ) :
    Flow W (strip.prod law) (fun z => σ z.1 (uniform z.2 0) (uniform (part z.2 0) 0)) p τ :=
  have P := (measurePreserving_prodAssoc ..).symm.comp ((MeasurePreserving.id strip).prod (((MeasurePreserving.id unif).prod (law_uniform 0)).comp (split 0)))
  ⟨this.1.comp P.1, this.2.1, fun Φ m => (P.lintegral_comp (this.1.fst.ennreal_ofReal.mul (m.comp this.1.snd))).trans (this.2.2 Φ m)⟩

namespace Sound
variable (h : Sound W) {f : Pt → ℝ}
include h

theorem reverse (E : Edge e) {F : Pt × Pt → ℝ≥0∞} (m : Measurable F) :
    ∫⁻ x, ∫⁻ u, .ofReal (V W (dest (9 - e)) x * alive W e x) * F (x, jump W e x u) ∂unif ∂strip
      = ∫⁻ x, ∫⁻ u, .ofReal (V W (dest e) x * alive W (9 - e) x) * F (jump W (9 - e) x u, x) ∂unif ∂strip := by
  have := h.meas_jump
  --> this : ∀ (e : ℕ), Measurable fun z => jump W e z.1 z.2
  have t p e (F : Pt × Pt → ℝ≥0∞) (m : Measurable F) : ∫⁻ x, ∫⁻ u, .ofReal (V W p x * alive W e x) * F (x, jump W e x u) ∂unif ∂strip
      = ⨆ n : ℕ, .ofReal (∫ x, V W p x * op W [e] (fun y => (min (F (x, y)) n).toReal) x ∂strip) := by
    have a := h.alive_mem e
    --> a : ∀ (x : Pt), alive W e x ∈ Set.Ioc 0 1
    have d := (h.fitV p).dom.mul (.one (h.meas_alive e) 1 fun x => (abs_of_pos (a x).1).trans_le (a x).2)
    --> d : Dom prof fun x => V W p x * alive W e x
    have i := d.int.comp_fst unif
    --> i : Integrable (fun x => V W p x.1 * alive W e x.1) (strip.prod unif)
    rw [lintegral_lintegral ((d.1.comp measurable_fst).ennreal_ofReal.mul (by fun_prop)).aemeasurable,
      truncate i (fun _ => (mul_pos ((h.fitV p).pos _) (a _).1).le) (by fun_prop)]
    --> ⊢ ⨆ n, ENNReal.ofReal (∫ (x : Pt × ℝ), V W p x.1 * alive W e x.1 * (min (F (x.1, jump W e x.1 x.2)) ↑n).toReal ∂strip.prod unif) = …
    congr! 3 with n
    --> n : ℕ  ⊢ ∫ (x : Pt × ℝ), … ∂strip.prod unif = ∫ (x : Pt), … ∂strip
    rw [integral_prod _ (i.mul_bdd (Measurable.aestronglyMeasurable (by fun_prop)) (.of_forall fun _ => capped _ n))]
    --> ⊢ ∫ (x : Pt), ∫ (y : ℝ), V W p (x, y).1 * alive W e (x, y).1 * (min (F ((x, y).1, jump W e (x, y).1 (x, y).2)) ↑n).toReal ∂unif ∂strip = …
    congr! 2 with x
    --> x : Pt
    --> ⊢ ∫ (y : ℝ), V W p (x, y).1 * alive W e (x, y).1 * (min (F ((x, y).1, jump W e (x, y).1 (x, y).2)) ↑n).toReal ∂unif = V W p x * op W [e] (fun y => (min (F (x, y)) ↑n).toReal) x
    rw [h.op_cons (.one (by fun_prop) n fun _ => capped ..), op_nil, ← mul_assoc, ← integral_const_mul]
  have r : Rev W (dest (9 - e)) [e] (dest e) [9 - e] := by
    obtain rfl | rfl | rfl | rfl : e = 2 ∨ e = 3 ∨ e = 6 ∨ e = 7 := by omega
    --> ⊢ Rev W (dest (9 - 2)) [2] (dest 2) [9 - 2]
    exacts [h.rev_step (p := 1) (by decide), h.rev_step (p := 2) (by decide), (h.rev_step (p := 2) (by decide)).symm, (h.rev_step (p := 1) (by decide)).symm]
  rw [t _ _ F m, t _ _ (fun z => F (z.2, z.1)) (by fun_prop)]
  --> ⊢ ⨆ n, ENNReal.ofReal (∫ (x : Pt), V W (dest (9 - e)) x * op W [e] (fun y => (min (F (x, y)) ↑n).toReal) x ∂strip) = ⨆ n, ENNReal.ofReal (∫ (x : Pt), V W (dest e) x * op W [9 - e] (fun y => (min ((fun z => F (z.2, z.1)) (x, y)) ↑n).toReal) x ∂strip)
  exact iSup_congr fun n => congrArg _ (r _ (.one (by fun_prop) n fun _ => capped ..))

theorem rank_jump (E : Edge e) {x : Pt} (t : x.1 ≠ 0) {u : ℝ} (hu : u ∈ Set.Icc 0 1) :
    rank W (9 - e) x (if ax e = 0 then (jump W (9 - e) x u).2.1 else (jump W (9 - e) x u).2.2) = u := by
  have c d q : ((if d = 0 then (slide d x q).2.1 else (slide d x q).2.2) - low d x) / len d x.1 = q := by cases d <;> simp [slide, put, len, t]
  rw [show ax e = ax (9 - e) by unfold ax; omega, jump, if_neg (c := _ < 2) (by omega), rank, c]
  --> ⊢ (if 4 < 9 - e then (∫ (s : ℝ) in 0..if 4 < 9 - e then quant (fun s => W (ax (9 - e)) (slide (ax (9 - e)) x s)) u else u, W (ax (9 - e)) (slide (ax (9 - e)) x s)) / ∫ (s : ℝ) in 0..1, W (ax (9 - e)) (slide (ax (9 - e)) x s) else if 4 < 9 - e then quant (fun s => W (ax (9 - e)) (slide (ax (9 - e)) x s)) u else u) = u
  generalize ax _ = d
  --> d : ℕ
  --> ⊢ (if 4 < 9 - e then (∫ (s : ℝ) in 0..if 4 < 9 - e then quant (fun s => W d (slide d x s)) u else u, W d (slide d x s)) / ∫ (s : ℝ) in 0..1, W d (slide d x s) else if 4 < 9 - e then quant (fun s => W d (slide d x s)) u else u) = u
  split_ifs
  swap; /-> h✝ : ¬4 < 9 - e  ⊢ u = u -/ rfl
  --> h✝ : 4 < 9 - e  ⊢ (∫ (s : ℝ) in 0..…, W d (slide d x s)) / … = u
  have S := mass_pos (h.along d x) fun _ => h.pos ..
  --> S : 0 < ∫ (s : ℝ) in 0..1, W d (slide d x s)
  obtain ⟨q, e⟩ : u * ∫ s in 0..1, W d (slide d x s) ∈ Set.range _ :=
    intermediate_value_univ 0 1 (intervalIntegral.continuous_primitive (interval_of (h.along d x)) 0) (by simpa [S] using hu)
  --> E : 2 ≤ e✝ % 4 ∧ e✝ < 8;  h✝ : 4 < 9 - e✝;  q : ℝ
  --> e : (fun b => ∫ (x_1 : ℝ) in 0..b, W d (slide d x x_1)) q = u * ∫ (s : ℝ) in 0..1, W d (slide d x s)
  rwa [quant_eq (h.along d x) (fun _ => h.pos ..) hu e, div_eq_iff S.ne']

theorem flow_hop (E : Edge e) {σ : α → State} {τ} (k : Flow W μ σ (dest (9 - e)) τ) : Flow W (μ.prod unif) (fun a => hop W e (σ a.1) a.2) (dest e) fun z r =>
    letI t := τ (jump W (9 - e) z (uniform r 0)) (part r 0)
    (alive W (9 - e) z * t.1, digits (uniform r 0), t.2.1) := by
  obtain ⟨m1, m2, k⟩ := k
  --> m1 : Measurable σ;  m2 : Measurable ↿τ
  --> k : ∀ (Φ : Pt × ℝ × ℕ × ℕ → ℝ≥0∞), Measurable Φ → ∫⁻ (a : α), ENNReal.ofReal (σ a).1 * Φ (σ a).2 ∂μ = ∫⁻ (z : Pt), ENNReal.ofReal (V W (dest (9 - e)) z) * ∫⁻ (r : Draw), Φ (z, τ z r) ∂law ∂strip
  have := h.meas_jump
  --> this : ∀ (e : ℕ), Measurable fun z => jump W e z.1 z.2
  have := h.meas_alive
  --> this : ∀ (e : ℕ), Measurable (alive W e)
  have a e x := (h.alive_mem e x).1
  --> a : ∀ (e : ℕ) (x : Pt), 0 < alive W e x
  obtain ⟨R, m, c⟩ : ∃ R : Pt × Pt → ℝ, Measurable R ∧ ∀ z x, rank W (9 - e) z (if ax e = 0 then x.2.1 else x.2.2) = R (z, x) := by
    refine ⟨fun z => rank W (9 - e) z.1 (if ax e = 0 then z.2.2.1 else z.2.2.2), ?_, fun _ _ => rfl⟩
    --> ⊢ Measurable fun z => rank W (9 - e) z.1 (if ax e = 0 then z.2.2.1 else z.2.2.2)
    obtain ⟨M, m, c⟩ : ∃ M : ℝ × Pt → ℝ, Measurable M ∧ ∀ q x, ∫ s in 0..q, W (ax (9 - e)) (slide (ax (9 - e)) x s) = M (q, x) := ⟨_, h.meas_mass _, fun _ _ => rfl⟩
    simp only [rank, c, low, len]; /-> ⊢ Measurable fun z => if 4 < 9 - e then M ((… - if ax (9 - e) = 0 then -3 / 2 - z.1.1 - z.1.2.1 else z.1.1 / 2 - 1 - 2 * |z.1.1| - z.1.2.2) / if ax (9 - e) = 0 then 4 else 4 * |z.1.1|, z.1) / M (1, z.1) else ((if ax e = 0 then z.2.2.1 else z.2.2.2) - if ax (9 - e) = 0 then -3 / 2 - z.1.1 - z.1.2.1 else z.1.1 / 2 - 1 - 2 * |z.1.1| - z.1.2.2) / if ax (9 - e) = 0 then 4 else 4 * |z.1.1| -/ split_ifs <;> fun_prop
  simp only [hop, c]
  --> ⊢ Flow W (μ.prod unif) (fun a => ((σ a.1).1 * (alive W e (σ a.1).2.1 / alive W (9 - e) (jump W e (σ a.1).2.1 a.2)), jump W e (σ a.1).2.1 a.2, alive W (9 - e) (jump W e (σ a.1).2.1 a.2) * (σ a.1).2.2.1, digits (R (jump W e (σ a.1).2.1 a.2, (σ a.1).2.1)), (σ a.1).2.2.2.1)) (dest e) …
  refine ⟨by fun_prop, by fun_prop, fun Φ m => ?_⟩
  --> Φ : Pt × ℝ × ℕ × ℕ → ℝ≥0∞;  m : Measurable Φ
  --> ⊢ ∫⁻ (a : α × ℝ), ENNReal.ofReal (… a).1 * Φ ((fun a => ((σ a.1).1 * (alive W e (σ a.1).2.1 / alive W (9 - e) (jump W e (σ a.1).2.1 a.2)), jump W e (σ a.1).2.1 a.2, alive W (9 - e) (jump W e (σ a.1).2.1 a.2) * (σ a.1).2.2.1, digits (R (jump W e (σ a.1).2.1 a.2, (σ a.1).2.1)), (σ a.1).2.2.2.1)) a).2 ∂μ.prod unif = ∫⁻ (z : Pt), ENNReal.ofReal (V W (dest e) z) * ∫⁻ (r : Draw), Φ (z, (fun z r => …) z r) ∂law ∂strip
  let H (s : Pt × ℝ × ℕ × ℕ) z := .ofReal (alive W (9 - e) z)⁻¹ * Φ (z, alive W (9 - e) z * s.2.1, digits (R (z, s.1)), s.2.2.1)
  have mH : Measurable ↿H := by fun_prop
  rw [lintegral_prod _ (by fun_prop)]
  --> ⊢ ∫⁻ (x : α), ∫⁻ (y : ℝ), ENNReal.ofReal (… (x, y)).1 * Φ (… (x, y)).2 ∂unif ∂μ = …
  refine (lintegral_congr fun x => ?_).trans ((k (fun s => .ofReal (alive W e s.1) * ∫⁻ u, H s (jump W e s.1 u) ∂unif) (by fun_prop)).trans
    ((lintegral_congr fun x => ?_).trans ((h.reverse E (F := fun z => ∫⁻ r, H (z.1, τ z.1 r) z.2 ∂law) (by fun_prop)).trans
    (lintegral_congr_ae (ae_strip.mono fun x t => ?_)))))
  --> x : α
  --> ⊢ … = ENNReal.ofReal (σ x).1 * (ENNReal.ofReal (alive W e (σ x).2.1) * ∫⁻ (u : ℝ), H (σ x).2 (jump W e (σ x).2.1 u) ∂unif)
  all_goals simp only [div_eq_mul_inv, ofReal_mul' (mul_pos (a ..) (inv_pos.2 (a ..))).le, ofReal_mul (a ..).le, ofReal_mul' (a ..).le, mul_assoc, lintegral_const_mul' _ _ ofReal_ne_top]
  --> ⊢ ENNReal.ofReal (σ x).1 * (… * ∫⁻ (a : ℝ), ENNReal.ofReal (alive W (9 - e) (jump W e (σ x).2.1 a))⁻¹ * Φ (jump W e (σ x).2.1 a, alive W (9 - e) (jump W e (σ x).2.1 a) * (σ x).2.2.1, digits (R (jump W e (σ x).2.1 a, (σ x).2.1)), (σ x).2.2.2.1) ∂unif) = ENNReal.ofReal (σ x).1 * (ENNReal.ofReal (alive W e (σ x).2.1) * …)
  · rfl
  --> x : Pt
  --> ⊢ ENNReal.ofReal (V W (dest (9 - e)) x) * (ENNReal.ofReal (alive W e x) * ∫⁻ (a : Draw), ∫⁻ (u : ℝ), H (x, τ x a) (jump W e x u) ∂unif ∂law) = ENNReal.ofReal (V W (dest (9 - e)) x) * (ENNReal.ofReal (alive W e x) * ∫⁻ (a : ℝ), ∫⁻ (r : Draw), H (x, τ x r) (jump W e x a) ∂law ∂unif)
  · rw [lintegral_lintegral_swap (by fun_prop)]
  --> x : Pt;  t : |x.1| < 1 ∧ x.1 ≠ 0
  --> ⊢ ENNReal.ofReal (V W (dest e) x) * (ENNReal.ofReal (alive W (9 - e) x) * ∫⁻ (a : ℝ), ∫⁻ (r : Draw), H (jump W (9 - e) x a, τ (jump W (9 - e) x a) r) x ∂law ∂unif) = ENNReal.ofReal (V W (dest e) x) * ∫⁻ (r : Draw), Φ (x, alive W (9 - e) x * (τ (jump W (9 - e) x (uniform r 0)) (part r 0)).1, digits (uniform r 0), (τ (jump W (9 - e) x (uniform r 0)) (part r 0)).2.1) ∂law
  refine congrArg _ (.trans ?_ (mean_split fun z => letI t := τ (jump W (9 - e) x z.1) z.2; Φ (x, alive W (9 - e) x * t.1, digits z.1, t.2.1)).symm)
  --> ⊢ ENNReal.ofReal (alive W (9 - e) x) * … = ∫⁻ (u : ℝ), ∫⁻ (r : Draw), Φ (x, alive W (9 - e) x * (τ (jump W (9 - e) x (u, r).1) (u, r).2).1, digits (u, r).1, (τ (jump W (9 - e) x (u, r).1) (u, r).2).2.1) ∂law ∂unif
  simp only [H, lintegral_const_mul' _ _ ofReal_ne_top, ← mul_assoc, ← ofReal_mul (a ..).le, mul_inv_cancel₀ (a ..).ne', ofReal_one, one_mul]
  --> ⊢ ∫⁻ (a : ℝ), ∫⁻ (a_1 : Draw), Φ (x, alive W (9 - e) x * (τ (jump W (9 - e) x a) a_1).1, digits (R (x, jump W (9 - e) x a)), (τ (jump W (9 - e) x a) a_1).2.1) ∂law ∂unif = ∫⁻ (u : ℝ), ∫⁻ (r : Draw), Φ (x, alive W (9 - e) x * (τ (jump W (9 - e) x u) r).1, digits u, (τ (jump W (9 - e) x u) r).2.1) ∂law ∂unif
  exact setLIntegral_congr_fun measurableSet_Icc fun u hu => by simp only [← c, h.rank_jump E t.2 hu]

theorem flow (hi : i < 6) (m : Measurable f) : Flow W (strip.prod law) (fun z => enter W i (V W (slPlace 0 i) z.1) (f z.1) z.1 z.2) (slHub 0 i) (leave W i f) := by
  have v p := (h.fitV p).1
  --> v : ∀ (p : ℕ), Measurable (V W p)
  unfold enter
  --> ⊢ Flow W (strip.prod law) (fun z => hop W (if i < 3 then 3 else 7) (start W i (V W (slPlace 0 i) z.1) (f z.1) z.1 (uniform z.2 0)) (uniform (part z.2 0) 0)) (slHub 0 i) (leave W i f)
  refine Flow.draw (fun x u => hop W (if i < 3 then 3 else 7) (start W i (V W (slPlace 0 i) x) (f x) x u)) ?_
  --> ⊢ Flow W ((strip.prod unif).prod unif) (fun z => hop W (if i < 3 then 3 else 7) (start W i (V W (slPlace 0 i) z.1.1) (f z.1.1) z.1.1 z.1.2) z.2) (slHub 0 i) (leave W i f)
  have a : Flow W (strip.prod unif) (fun z => (V W 2 z.1, z.1, f z.1, digits z.2, 0)) 2 fun x r => (f x, digits (uniform r 0), 0) :=
    ⟨by fun_prop, by fun_prop, fun Φ m => (lintegral_prod _ (by fun_prop)).trans (lintegral_congr fun x => by
      --> Φ : Pt × ℝ × ℕ × ℕ → ℝ≥0∞;  m : Measurable Φ;  x : Pt
      --> ⊢ ∫⁻ (y : ℝ), ENNReal.ofReal ((fun z => (V W 2 z.1, z.1, f z.1, digits z.2, 0)) (x, y)).1 * Φ ((fun z => (V W 2 z.1, z.1, f z.1, digits z.2, 0)) (x, y)).2 ∂unif = ENNReal.ofReal (V W 2 x) * ∫⁻ (r : Draw), Φ (x, (fun x r => (f x, digits (uniform r 0), 0)) x r) ∂law
      rw [← (law_uniform 0).lintegral_comp (by fun_prop), ← lintegral_const_mul' _ _ ofReal_ne_top])⟩
  have b : Flow W strip (fun x => (V W 3 x, x, f x, 0, 0)) 3 fun x _ => (f x, 0, 0) := ⟨by fun_prop, by fun_prop, by simp⟩
  --> b : Flow W strip (fun x => (V W 3 x, x, f x, 0, 0)) 3 fun x x_1 => (f x, 0, 0)
  have c p (k : p % 4 = 0) : Flow W strip (fun x => (V W p x, J x, f x, 0, 0)) (p / 2 + 1) fun x _ => (f (J x), 0, 0) := by
    refine ⟨by fun_prop, by fun_prop, fun Φ m => .symm ?_⟩
    --> Φ : Pt × ℝ × ℕ × ℕ → ℝ≥0∞;  m : Measurable Φ
    --> ⊢ ∫⁻ (z : Pt), ENNReal.ofReal (V W (p / 2 + 1) z) * ∫⁻ (r : Draw), Φ (z, (fun x x_1 => (f (J x), 0, 0)) z r) ∂law ∂strip = ∫⁻ (a : Pt), ENNReal.ofReal (… a).1 * Φ ((fun x => (V W p x, J x, f x, 0, 0)) a).2 ∂strip
    simp only [lintegral_const, measure_univ, mul_one]
    --> ⊢ ∫⁻ (z : Pt), ENNReal.ofReal (V W (p / 2 + 1) z) * Φ (z, f (J z), 0, 0) ∂strip = ∫⁻ (a : Pt), ENNReal.ofReal (V W p a) * Φ (J a, f a, 0, 0) ∂strip
    rw [← lintegral_J (by fun_prop)]
    --> ⊢ ∫⁻ (x : Pt), ENNReal.ofReal (V W (p / 2 + 1) (J x)) * Φ (J x, f (J (J x)), 0, 0) * ENNReal.ofReal (rad x ^ 4)⁻¹ ∂strip = …
    with_reducible refine lintegral_congr_ae ?_
    --> ⊢ (fun x => …) =ᵐ[strip] fun a => …
    filter_upwards [ae_J_J, ae_V (W := W)] with x a b
    --> x : Pt;  a : J (J x) = x;  b : ∀ (p : ℕ), p % 4 = 0 → V W p x = Jd (W (p / 2)) x
    --> ⊢ … = ENNReal.ofReal (V W p x) * Φ (J x, f x, 0, 0)
    rw [b p k, Jd, a, V, if_neg (by omega), div_eq_mul_inv, ofReal_mul' (by positivity), mul_right_comm, Nat.add_sub_cancel]
  --> c : ∀ (p : ℕ), p % 4 = 0 → Flow W strip (fun x => (V W p x, J x, f x, 0, 0)) (p / 2 + 1) fun x x_1 => (f (J x), 0, 0)
  have r : ∀ i < 6, route (slHub 0 i) (slPlace 0 i) = [[6], [6, 7, 8], [6, 7, 8], [2, 3, 4], [2], [2, 3]].getD i [] := by decide +kernel
  have j x u : alive W 8 x = 1 ∧ alive W 4 x = 1 ∧ jump W 8 x u = J x ∧ jump W 4 x u = J x := ⟨rfl, rfl, rfl, rfl⟩
  unfold leave
  --> ⊢ Flow W ((strip.prod unif).prod unif) … (slHub 0 i) fun x r => (life W (route (slHub 0 i) (slPlace 0 i)) x r * f (last W (route (slHub 0 i) (slPlace 0 i)) x r), digits (uniform r 0), digits (uniform (part r 0) 0))
  rw [r i hi]
  --> ⊢ Flow W ((strip.prod unif).prod unif) … (slHub 0 i) fun x r => (life W ([[6], [6, 7, 8], [6, 7, 8], [2, 3, 4], [2], [2, 3]].getD i []) x r * f (last W ([[6], [6, 7, 8], [6, 7, 8], [2, 3, 4], [2], [2, 3]].getD i []) x r), digits (uniform r 0), digits (uniform (part r 0) 0))
  interval_cases i <;> simp only [List.getD_cons_succ, List.getD_cons_zero, life, last, j _ 0, j, mul_one, mul_assoc]
  --> hi : 0 < 6
  --> ⊢ Flow W ((strip.prod unif).prod unif) (fun z => hop W (if 0 < 3 then 3 else 7) (start W 0 (V W (slPlace 0 0) z.1.1) (f z.1.1) z.1.1 z.1.2) z.2) (slHub 0 0) fun x r => (alive W 6 x * f (jump W 6 x (uniform r 0)), digits (uniform r 0), digits (uniform (part r 0) 0))
  exacts [h.flow_hop (e := 3) (by decide) a, h.flow_hop (e := 3) (by decide) (h.flow_hop (e := 2) (by decide) (c 0 rfl)),
    h.flow_hop (e := 3) (by decide) (h.flow_hop (e := 2) (by decide) (c 0 rfl)), h.flow_hop (e := 7) (by decide) (h.flow_hop (e := 6) (by decide) (c 4 rfl)),
    h.flow_hop (e := 7) (by decide) a, h.flow_hop (e := 7) (by decide) (h.flow_hop (e := 6) (by decide) b)]

theorem enter_le {a : ℝ} (p : 0 ≤ a) (y : ℝ) (x : Pt) (r : Draw) : 0 ≤ (enter W i a y x r).1 ∧ (enter W i a y x r).1 * (enter W i a y x r).2.2.1 ^ 2 ≤ a * y ^ 2 := by
  have this e (σ : State) u (k : 0 ≤ σ.1 ∧ σ.1 * σ.2.2.1 ^ 2 ≤ a * y ^ 2) : 0 ≤ (hop W e σ u).1 ∧ (hop W e σ u).1 * (hop W e σ u).2.2.1 ^ 2 ≤ a * y ^ 2 := by
    obtain ⟨⟨a, b⟩, ⟨c, d⟩, p, k⟩ := And.intro (h.alive_mem e σ.2.1) (And.intro (h.alive_mem (9 - e) (jump W e σ.2.1 u)) k)
    --> p✝ : 0 ≤ a✝;  k✝ : 0 ≤ σ.1 ∧ σ.1 * σ.2.2.1 ^ 2 ≤ a✝ * y ^ 2;  a : 0 < alive W e σ.2.1
    --> b : alive W e σ.2.1 ≤ 1;  c : 0 < alive W (9 - e) (jump W e σ.2.1 u)
    --> d : alive W (9 - e) (jump W e σ.2.1 u) ≤ 1;  p : 0 ≤ σ.1;  k : σ.1 * σ.2.2.1 ^ 2 ≤ a✝ * y ^ 2
    --> ⊢ 0 ≤ (hop W e σ u).1 ∧ (hop W e σ u).1 * (hop W e σ u).2.2.1 ^ 2 ≤ a✝ * y ^ 2
    dsimp only [hop]
    --> ⊢ 0 ≤ σ.1 * (alive W e σ.2.1 / alive W (9 - e) (jump W e σ.2.1 u)) ∧ σ.1 * (alive W e σ.2.1 / alive W (9 - e) (jump W e σ.2.1 u)) * (alive W (9 - e) (jump W e σ.2.1 u) * σ.2.2.1) ^ 2 ≤ a✝ * y ^ 2
    exact ⟨by positivity, le_trans (le_of_eq (by field)) ((mul_le_of_le_one_left (by positivity) (mul_le_one₀ b c.le d)).trans k)⟩
  refine this (if i < 3 then 3 else 7) (start W i a y x (uniform r 0)) (uniform (part r 0) 0) ?_
  --> ⊢ 0 ≤ (start W i a y x (uniform r 0)).1 ∧ (start W i a y x (uniform r 0)).1 * (start W i a y x (uniform r 0)).2.2.1 ^ 2 ≤ a * y ^ 2
  by_cases c : i % 4 = 0 <;> simp only [start, c, if_true, if_false]
  --> c : i % 4 = 0  ⊢ 0 ≤ a ∧ a * y ^ 2 ≤ a * y ^ 2
  exacts [⟨p, le_rfl⟩, by with_reducible exact this _ _ _ ⟨p, le_rfl⟩]

end Sound
end G1.Slack
end
end

section -- G1.Slack.Eval
/-! Whenever the program doesn't report failure, it has evaluated the residuals, the weights and the walk. -/

noncomputable section
namespace G1.Slack
open MeasureTheory Finset Base Chance Mix Numerics
open Ar (cells holds)
variable {W e : ℕ → Pt → ℝ} {c d i j k p s : ℕ} {t a b u y z : ℝ} {x : Pt}

scoped macro f:term:60 " at% " x:term:max : term => `($f (Prod.fst $x) (Prod.snd $x).1 (Prod.snd $x).2)

@[simp] theorem short (a : ℝ) : slShort a = a := add_sub_cancel_right ..
theorem size_eq (j : ℕ) : slSize j = 2 ^ (j - 32 : ℤ) := by rw [slSize.spec, zpow_sub₀ two_ne_zero, zpow_natCast, zpow_ofNat]
theorem face_eq (i s : ℕ) : slFace i s = G1.face i s := by rw [slFace.spec, size_eq, G1.face, ivN, Int.cast_sub]; /-> ⊢ (↑(i % 4096) - 2048 + ↑s) * 2 ^ (↑(i / 4096) - 32) = (↑↑(i % 4096) - ↑2048 + ↑s) * 2 ^ ivE i -/ rfl
theorem flag {p : Prop} [Decidable p] : (if p then 1 else 0 : ℕ) = 1 ↔ p := by simp
theorem in_iff : slIn i a = 1 ↔ a ∈ ivSet i := by rw [slIn.spec, flag, face_eq, face_eq]; /-> ⊢ face i 0 ≤ a ∧ a < face i 1 ↔ a ∈ ivSet i -/ rfl

theorem coef_next (hs : s < 2) (hk : k + 2 < 20) (m : ℕ) : Ar.Coef s (k + 2) m
    = slTurn s (k + 2) 0 * (2 * (if m = 0 then 0 else Ar.Coef s (k + 1) (m - 1)) - Ar.Coef s (k + 1) m) - slTurn s (k + 2) 1 * Ar.Coef s k m := by
  have a (n m : ℕ) : (n.choose m : ℝ) = (n + 1).choose (m + 1) * (m + 1) / (n + 1) :=
    eq_div_of_mul_eq (by positivity) (mod_cast (mul_comm ..).trans (n.add_one_mul_choose_eq m))
  have b (n m : ℕ) : (n.choose (m + 1) : ℝ) = n.choose m * (n - m) / (m + 1) := by
    linear_combination (norm := (push_cast [Nat.choose_succ_succ]; field)) -a n m * (n + 1) / (m + 1)
  let D (k m : ℕ) : ℝ := (-1) ^ (k + m) * k.choose m * (k + m).choose m
  have up k m : D k (m + 1) = D k m * (m - k) * (k + m + 1) / (m + 1) ^ 2 := by simp only [D]; rw [b k, a (k + m) m, ← add_assoc]; push_cast; /-> ⊢ (-1) ^ (k + m + 1) * (↑(k.choose m) * (↑k - ↑m) / (↑m + 1)) * ↑((k + m + 1).choose (m + 1)) = (-1) ^ (k + m) * ↑(k.choose m) * (↑((k + m + 1).choose (m + 1)) * (↑m + 1) / (↑k + ↑m + 1)) * (↑m - ↑k) * (↑k + ↑m + 1) / (↑m + 1) ^ 2 -/ field
  have down k m : D k m = D (k + 1) m * (m - k - 1) / (k + m + 1) := by
    simp only [D]; rw [a k m, a (k + m) m, b, b, add_right_comm k m]; push_cast; /-> ⊢ (-1) ^ (k + m) * (↑((k + 1).choose m) * (↑k + 1 - ↑m) / (↑m + 1) * (↑m + 1) / (↑k + 1)) * (↑((k + 1 + m).choose m) * (↑k + 1 + ↑m - ↑m) / (↑m + 1) * (↑m + 1) / (↑k + ↑m + 1)) = (-1) ^ (k + 1 + m) * ↑((k + 1).choose m) * ↑((k + 1 + m).choose m) * (↑m - ↑k - 1) / (↑k + ↑m + 1) -/ field
  have e j m (l : j < 20) : basisCoef j m = arScale j * D j m := by simp [basisCoef, Ar.scale_eq l, D, mul_assoc]
  have p j (l : j < 20) : 0 < arScale j := by simp [Ar.scale_eq l, Nat.sqrt_pos]
  have l := Nat.lt_of_succ_lt hk
  --> l : k + 1 < 20
  simp only [slTurn.spec, short, Ar.Coef, e _ _ hk, e _ _ l, e _ _ (Nat.lt_of_succ_lt l)]
  clear a b e
  generalize arScale = S at p ⊢
  --> S : ℕ → ℕ;  p : ∀ j < 20, 0 < S j  ⊢ (long)
  clear_value D
  have := p _ l
  --> this : 0 < S (k + 1)  ⊢ (long)
  have := p k (by omega)
  --> this : 0 < S k  ⊢ (long)
  interval_cases s <;> obtain _ | _ | m := m
  --> hs : 0 < 2  ⊢ (long)
  all_goals simp only [Nat.reduceSubDiff, Nat.reduceAdd, Nat.add_sub_cancel, Nat.not_lt_zero, Nat.lt_one_iff, Nat.succ_ne_zero, if_true, if_false, up]
  --> ⊢ ↑(S (k + 2)) * D (k + 2) 0 / ↑0 ^ 0 = ↑(S (k + 2)) * (2 * ↑(k + 2) - 1) / ↑(S (k + 1)) / ↑(k + 2 + 0) * (2 * 0 - ↑(S (k + 1)) * D (k + 1) 0 / ↑0 ^ 0) - ↑(S (k + 2)) * (↑(k + 2) - 1 - ↑0) / ↑(S k) / ↑(k + 2 + 0) * (↑(S k) * D k 0 / ↑0 ^ 0)
  all_goals (try rw [down k, down (k + 1)]); push_cast; field

theorem phi_eq (hs : s < 2) {P : ℕ → ℝ} (h : ∀ m, P m = if m < 2 then slFirst i s m (slLoc i a) else slNext s m (slLoc i a) (P (m - 1)) (P (m - 2)))
    (k : ℕ) (hk : k < 20) : P k = Ar.Phi i s k a := by
  have z : slSize (i / 4096) = 2 ^ ivE i := size_eq _
  rw [show slLoc i a = Ar.loc i a by rw [slLoc, z, Ar.loc, ivN, Int.cast_sub]; rfl] at h
  --> h : ∀ (m : ℕ), P m = if m < 2 then slFirst i s m (Ar.loc i a) else slNext s m (Ar.loc i a) (P (m - 1)) (P (m - 2))
  induction k using Nat.strong_induction_on with | _ k ih => ?_
  --> ih : ∀ m < k, m < 20 → P m = Ar.Phi i s m a
  rw [h]
  --> ⊢ (if k < 2 then slFirst i s k (Ar.loc i a) else slNext s k (Ar.loc i a) (P (k - 1)) (P (k - 2))) = Ar.Phi i s k a
  split_ifs with l
  --> l : k < 2  ⊢ slFirst i s k (Ar.loc i a) = Ar.Phi i s k a
  · clear h ih
    interval_cases k <;> interval_cases s <;> norm_num [slFirst, z, Ar.Phi, Ar.Coef, basisCoef, sum_range_succ] <;> ring
  --> l : ¬k < 2  ⊢ slNext s k (Ar.loc i a) (P (k - 1)) (P (k - 2)) = Ar.Phi i s k a
  obtain ⟨k, rfl⟩ := Nat.exists_eq_add_of_le' (not_lt.1 l)
  --> ih : ∀ m < k + 2, m < 20 → P m = Ar.Phi i s m a;  hk : k + 2 < 20;  l : ¬k + 2 < 2
  --> ⊢ slNext s (k + 2) (Ar.loc i a) (P (k + 2 - 1)) (P (k + 2 - 2)) = Ar.Phi i s (k + 2) a
  have e k n (l : k + s < n) : Ar.Phi i s k a = (2 ^ ivE i) ^ s * ∑ m ∈ range n, Ar.Coef s k m * Ar.loc i a ^ m :=
    congrArg _ (Ar.sum_pad l fun m l => by simp [Ar.Coef, basisCoef, Nat.choose_eq_zero_of_lt (by omega : k < m - s)])
  have x : Ar.loc i a * Ar.Phi i s (k + 1) a = (2 ^ ivE i) ^ s * ∑ m ∈ range 22, (if m = 0 then 0 else Ar.Coef s (k + 1) (m - 1)) * Ar.loc i a ^ m := by
    simp [e (k + 1) 21 (by omega), sum_range_succ' _ 21, mul_comm (Ar.loc i a), mul_assoc, sum_mul, pow_succ]
  rw [e _ 22 (by omega), slNext, show k + 2 - 1 = k + 1 from rfl, Nat.add_sub_cancel, ih _ (by omega) (by omega), ih _ (by omega) (by omega)]
  --> ⊢ slTurn s (k + 2) 0 * (Ar.loc i a + Ar.loc i a - 1) * Ar.Phi i s (k + 1) a - slTurn s (k + 2) 1 * Ar.Phi i s k a = (2 ^ ivE i) ^ s * ∑ m ∈ range 22, Ar.Coef s (k + 2) m * Ar.loc i a ^ m
  simp only [coef_next hs hk, sub_mul, mul_assoc, sum_sub_distrib, ← mul_sum]
  --> ⊢ slTurn s (k + 2) 0 * ((Ar.loc i a + Ar.loc i a) * Ar.Phi i s (k + 1) a - 1 * Ar.Phi i s (k + 1) a) - slTurn s (k + 2) 1 * Ar.Phi i s k a = (2 ^ ivE i) ^ s * (slTurn s (k + 2) 0 * (2 * ∑ i_1 ∈ range 22, (if i_1 = 0 then 0 else Ar.Coef s (k + 1) (i_1 - 1)) * Ar.loc i a ^ i_1 - ∑ x ∈ range 22, Ar.Coef s (k + 1) x * Ar.loc i a ^ x) - slTurn s (k + 2) 1 * ∑ i_1 ∈ range 22, Ar.Coef s k i_1 * Ar.loc i a ^ i_1)
  linear_combination slTurn s (k + 2) 0 * (2 * x - e (k + 1) 22 (by omega)) - slTurn s (k + 2) 1 * e k 22 (by omega)

theorem trim : slTrim i a = a := by simp only [slTrim, slOne, sub_self, zero_add, div_one, add_sub_cancel_right, ite_self]

theorem dot_eq (B : ℕ → ℝ) (h : ∀ m, B (m + 20) = B m) : slDot j i c p s y (B (i + 0)) (B (i + 1)) (B (i + 2)) (B (i + 3)) (B (i + 4)) (B (i + 5)) (B (i + 6)) (B (i + 7)) (B (i + 8)) (B (i + 9)) (B (i + 10)) (B (i + 11)) (B (i + 12)) (B (i + 13)) (B (i + 14)) (B (i + 15)) (B (i + 16)) (B (i + 17)) (B (i + 18)) (B (i + 19))
    = ∑ m ∈ range j, B (i + m) * ((arRead c (i + m) p s % 9223372036854775808 : ℕ) - (4611686018427387904 : ℕ)) + y := by
  have this y g k a : slAdd y g k a = a * (g - k) + y := by
    rw [slAdd, add_comm _ y]
    --> ⊢ (if g = k + 1 then y + a else if k = g + 1 then y - a else if g < k then y - a * ↑(k - g) else y + a * ↑(g - k)) = y + a * (↑g - ↑k)
    split_ifs with a b c
    --> a : g = k + 1  ⊢ y + a✝ = y + a✝ * (↑g - ↑k)
    exacts [by simp [a], by simp [b, sub_eq_add_neg], by rw [Nat.cast_sub c.le]; ring, by rw [Nat.cast_sub (not_lt.1 c)]]
  induction j generalizing i y <;> rw [slDot]
  · simp
  --> a✝ : ∀ {i : ℕ} {y : ℝ}, slDot n✝ i c p s y (B (i + 0)) (B (i + 1)) (B (i + 2)) (B (i + 3)) (B (i + 4)) (B (i + 5)) (B (i + 6)) (B (i + 7)) (B (i + 8)) (B (i + 9)) (B (i + 10)) (B (i + 11)) (B (i + 12)) (B (i + 13)) (B (i + 14)) (B (i + 15)) (B (i + 16)) (B (i + 17)) (B (i + 18)) (B (i + 19)) = ∑ m ∈ range n✝, B (i + m) * (↑(arRead c (i + m) p s % 9223372036854775808) - ↑4611686018427387904) + y
  --> ⊢ (long)
  rename_i j ih
  --> ih : ∀ {i : ℕ} {y : ℝ}, slDot j i c p s y (B (i + 0)) (B (i + 1)) (B (i + 2)) (B (i + 3)) (B (i + 4)) (B (i + 5)) (B (i + 6)) (B (i + 7)) (B (i + 8)) (B (i + 9)) (B (i + 10)) (B (i + 11)) (B (i + 12)) (B (i + 13)) (B (i + 14)) (B (i + 15)) (B (i + 16)) (B (i + 17)) (B (i + 18)) (B (i + 19)) = ∑ m ∈ range j, B (i + m) * (↑(arRead c (i + m) p s % 9223372036854775808) - ↑4611686018427387904) + y
  --> ⊢ (long)
  simp only [Nat.add_one_ne_zero, reduceIte, Nat.add_sub_cancel, sum_range_succ', add_zero, this]
  specialize @ih (i + 1)
  simp only [add_assoc, Nat.reduceAdd, h, add_comm 1] at ih
  --> ih : ∀ {y : ℝ}, slDot j (i + 1) c p s y (B (i + 1)) (B (i + 2)) (B (i + 3)) (B (i + 4)) (B (i + 5)) (B (i + 6)) (B (i + 7)) (B (i + 8)) (B (i + 9)) (B (i + 10)) (B (i + 11)) (B (i + 12)) (B (i + 13)) (B (i + 14)) (B (i + 15)) (B (i + 16)) (B (i + 17)) (B (i + 18)) (B (i + 19)) (B i) = ∑ x ∈ range j, B (i + (x + 1)) * (↑(arRead c (i + (x + 1)) p s % 9223372036854775808) - ↑4611686018427387904) + y
  --> ⊢ (long)
  simp only [ih, add_assoc]
  generalize arRead c i p s % _ = g
  --> g : ℕ  ⊢ (long)
  exact ite_eq_right_iff.2 fun e => by rw [e, sub_self, mul_zero, zero_add]

theorem mode_eq (hd : d < 2) : Ar.Mode c d t z j = if j < arDeg c (d + 1) then 2 ^ (meshInfo c / 32768) / 2 ^ 512 *
    ∑ l ∈ range (arDeg c (2 - d)), Ar.Phi (arSide c (2 - d)) 0 l z * ∑ m ∈ range (arDeg c 0),
    Ar.Phi (arSide c 0) 0 m t * ((arRead c m (if d = 0 then j else l) (if d = 0 then l else j) % 9223372036854775808 : ℕ) - (4611686018427387904 : ℕ)) else 0 := by
  have A := (Ar.axes hd).1
  --> A : Ar.Axes 0 (d + 1) (2 - d)
  by_cases h : j < arDeg c (d + 1)
  swap; /-> h : ¬j < arDeg c (d + 1) -/ exact (Ar.Mode_zero hd _ _ _ _ (not_lt.1 h)).trans (if_neg h).symm
  --> h : j < arDeg c (d + 1)
  rw [if_pos h, Ar.Mode, ← Ar.sum_pad (Ar.deg_le c (2 - d)) fun l k => mul_eq_zero_of_right _ (A.zero (k.not_gt ·.2) t), mul_sum]
  --> ⊢ ∑ i ∈ range (arDeg c (2 - d)), Ar.Phi (arSide c (2 - d)) 0 i z * Ar.Sheet c 0 (d + 1) t j i = ∑ i ∈ range (arDeg c (2 - d)), 2 ^ (meshInfo c / 32768) / 2 ^ 512 * (Ar.Phi (arSide c (2 - d)) 0 i z * ∑ m ∈ range (arDeg c 0), Ar.Phi (arSide c 0) 0 m t * (↑(arRead c m (if d = 0 then j else i) (if d = 0 then i else j) % 9223372036854775808) - ↑4611686018427387904))
  refine sum_congr rfl fun l hl => ?_
  --> l : ℕ;  hl : l ∈ range (arDeg c (2 - d))
  --> ⊢ Ar.Phi (arSide c (2 - d)) 0 l z * Ar.Sheet c 0 (d + 1) t j l = 2 ^ (meshInfo c / 32768) / 2 ^ 512 * (Ar.Phi (arSide c (2 - d)) 0 l z * ∑ m ∈ range (arDeg c 0), Ar.Phi (arSide c 0) 0 m t * (↑(arRead c m (if d = 0 then j else l) (if d = 0 then l else j) % 9223372036854775808) - ↑4611686018427387904))
  rw [mul_left_comm, mul_sum, Ar.Sheet, ← Ar.sum_pad (Ar.deg_le c 0) fun m k => mul_eq_zero_of_right _
    ((arCoef.spec ..).trans (if_neg fun e => k.not_gt ((A.all (arDeg c) m j l).1 e).1))]
  refine congrArg _ (sum_congr rfl fun m hm => ?_)
  --> m : ℕ;  hm : m ∈ range (arDeg c 0)
  --> ⊢ 2 ^ Ar.ex c * Ar.Phi (arSide c 0) 0 m t * arCoef c (Ar.sel 0 (d + 1) 0 m j l) (Ar.sel 0 (d + 1) 1 m j l) (Ar.sel 0 (d + 1) 2 m j l) = 2 ^ (meshInfo c / 32768) / 2 ^ 512 * (Ar.Phi (arSide c 0) 0 m t * …)
  rw [arCoef.spec, if_pos ((A.all ..).2 ⟨mem_range.1 hm, h, mem_range.1 hl⟩), Nat.cast_ofNat, mul_assoc,
    Ar.ex, zpow_sub₀ two_ne_zero, zpow_natCast, zpow_ofNat]
  --> ⊢ 2 ^ (meshInfo c / 32768) / 2 ^ 512 * (Ar.Phi (arSide c 0) 0 m t * (↑(arRead c (Ar.sel 0 (d + 1) 0 m j l) (Ar.sel 0 (d + 1) 1 m j l) (Ar.sel 0 (d + 1) 2 m j l) % 9223372036854775808) - 4611686018427387904)) = 2 ^ (meshInfo c / 32768) / 2 ^ 512 * (Ar.Phi (arSide c 0) 0 m t * (… - 4611686018427387904))
  interval_cases d <;> simp only [Ar.sel, Nat.reduceAdd, Nat.reduceEqDiff, reduceIte]

theorem line_eq (mesh : Geo.Mesh cells) (hk : k < 6) (hd : d < 2) (hs : s < 2) (ok : slLine k d s t z a b < slSize 72) :
    slLine k d s t z a b = if s = 0 then cells.fn k (place (d + 1) t b z) else ∫ y in a..b, cells.fn k (place (d + 1) t y z) := by
  obtain ⟨-, -, n, -, C, -, S, -, X, hX, B, hB, plane, hD, mode, hm, value, hv, e⟩ := slLine.spec k d s t z a b
  --> n : ℕ;  C S : ℕ → ℕ;  X : ℕ → ℝ
  --> hX : ∀ (r : ℕ), X r = if S r = 0 then 0 else slLoc (S r - 1) (if r < 16 then t else z);  B : ℕ → ℕ → ℝ
  --> hB : ∀ (r m : ℕ), B r m = if S r = 0 then 0 else slTrim r (if m < 2 then slFirst (S r - 1) 0 m (X r) else slNext 0 m (X r) (B r (m - 1)) (B r (m - 2)))
  --> plane : ℕ → ℕ → ℕ → ℝ → ℝ → ℝ → ℝ → ℝ → ℝ → ℝ → ℝ → ℝ → ℝ → ℝ → ℝ → ℝ → ℝ → ℝ → ℝ → ℝ → ℝ → ℝ → ℝ → ℝ
  --> hD : ∀ (c j q : ℕ) (b0 b1 b2 b3 b4 b5 b6 b7 b8 b9 b10 b11 b12 b13 b14 b15 b16 b17 b18 b19 : ℝ), plane c j q b0 b1 b2 b3 b4 b5 b6 b7 b8 b9 b10 b11 b12 b13 b14 b15 b16 b17 b18 b19 = ∑ l ∈ range (arDeg c (2 - d)), B q l * slDot (arDeg c 0) 0 c (if d = 0 then j else l) (if d = 0 then l else j) 0 b0 b1 b2 b3 b4 b5 b6 b7 b8 b9 b10 b11 b12 b13 b14 b15 b16 b17 b18 b19
  --> mode : ℕ → ℕ → ℝ
  --> hm : ∀ (c j : ℕ), mode c j = have p := arSide c 0 / 4096 % 16; if j < arDeg c (d + 1) then slQuantum (meshInfo c / 32768) * plane c j (arSide c (2 - d) / 4096 % 16 + 16) (B p 0) (B p 1) (B p 2) (B p 3) (B p 4) (B p 5) (B p 6) (B p 7) (B p 8) (B p 9) (B p 10) (B p 11) (B p 12) (B p 13) (B p 14) (B p 15) (B p 16) (B p 17) (B p 18) (B p 19) else 0
  --> value : ℕ → ℝ → ℝ
  --> hv : ∀ (c : ℕ) (y : ℝ), ∃ u, u = slLoc (arSide c (d + 1)) y ∧ ∃ P, (∀ (m : ℕ), P m = if m < 2 then slFirst (arSide c (d + 1)) s m u else slTrim 16 (slNext s m u (P (m - 1)) (P (m - 2)))) ∧ value c y = ∑ j ∈ range 20, if j < arDeg c (d + 1) then P j * mode c j else 0
  rw [e] at ok ⊢
  have h := (ite_ne_right_iff.1 ok.ne).1
  rw [if_pos h]
  --> ⊢ (if s = 0 then value (C n) b else value (C n) b - value (C 0) a + ∑ i ∈ range n, 8 * slSize (arSide (C i) (d + 1) / 4096) * mode (C i) 0) = …
  clear e ok
  simp only [prod_boole, flag, in_iff, face_eq, mem_range_succ_iff] at h
  --> h : a ∈ ivSet (arSide (C 0) (d + 1)) ∧ b ∈ ivSet (arSide (C n) (d + 1)) ∧ ∀ i ≤ n, meshFirst k ≤ C i ∧ C i < meshFirst (k + 1) ∧ t ∈ ivSet (arSide (C i) 0) ∧ z ∈ ivSet (arSide (C i) (2 - d)) ∧ S (arSide (C i) 0 / 4096 % 16) = arSide (C i) 0 + 1 ∧ S (arSide (C i) (2 - d) / 4096 % 16 + 16) = arSide (C i) (2 - d) + 1 ∧ (i = n ∨ face (arSide (C i) (d + 1)) 1 = face (arSide (C (i + 1)) (d + 1)) 0)
  obtain ⟨ha, hb, h⟩ := h
  --> ha : a ∈ ivSet (arSide (C 0) (d + 1));  hb : b ∈ ivSet (arSide (C n) (d + 1))
  --> h : ∀ i ≤ n, meshFirst k ≤ C i ∧ C i < meshFirst (k + 1) ∧ t ∈ ivSet (arSide (C i) 0) ∧ z ∈ ivSet (arSide (C i) (2 - d)) ∧ S (arSide (C i) 0 / 4096 % 16) = arSide (C i) 0 + 1 ∧ S (arSide (C i) (2 - d) / 4096 % 16 + 16) = arSide (C i) (2 - d) + 1 ∧ (i = n ∨ face (arSide (C i) (d + 1)) 1 = face (arSide (C (i + 1)) (d + 1)) 0)
  have m i (l : i ≤ n) j : mode (C i) j = Ar.Mode (C i) d t z j := by
    have b {r q m c a} (e : S r = q + 1) (l : m ∈ range (arDeg c a)) : B r m = Ar.Phi q 0 m (if r < 16 then t else z) :=
      phi_eq two_pos (fun m => by rw [hB, hX, trim, e]; rfl) m ((mem_range.1 l).trans_le (Ar.deg_le ..))
    have D p m c u v := dot_eq (i := 0) (j := m) (c := c) (p := u) (s := v) (y := 0) (fun m => B p (m % 20)) (by simp only [Nat.add_mod_right, implies_true])
    simp only [zero_add, Nat.reduceMod] at D
    --> D : ∀ (p m c u v : ℕ), slDot m 0 c u v 0 (B p 0) (B p 1) (B p 2) (B p 3) (B p 4) (B p 5) (B p 6) (B p 7) (B p 8) (B p 9) (B p 10) (B p 11) (B p 12) (B p 13) (B p 14) (B p 15) (B p 16) (B p 17) (B p 18) (B p 19) = ∑ x ∈ range m, B p (x % 20) * (↑(arRead c x u v % 9223372036854775808) - ↑4611686018427387904) + 0
    have r {m} (l : m ∈ range (arDeg (C i) 0)) := Nat.mod_eq_of_lt ((mem_range.1 l).trans_le (Ar.deg_le ..))
    --> r : ∀ {m : ℕ}, m ∈ range (arDeg (C i) 0) → m % 20 = m
    obtain ⟨-, -, -, -, p, q, -⟩ := h i l
    --> p : S (arSide (C i) 0 / 4096 % 16) = arSide (C i) 0 + 1
    --> q : S (arSide (C i) (2 - d) / 4096 % 16 + 16) = arSide (C i) (2 - d) + 1
    simp +contextual only [hm, hD, D, r, add_zero, slQuantum.spec, b (c := C i) (a := 0) p, b (c := C i) (a := 2 - d) q, mode_eq hd, Nat.mod_lt, Nat.ofNat_pos,
      (Nat.le_add_left 16 _).not_gt, reduceIte]
  replace hv c y : value c y = ∑ j ∈ range 20, if j < arDeg c (d + 1) then Ar.Phi (arSide c (d + 1)) s j y * mode c j else 0 := by
    obtain ⟨-, rfl, P, hP, e⟩ := hv c y
    --> P : ℕ → ℝ
    --> hP : ∀ (m : ℕ), P m = if m < 2 then slFirst (arSide c (d + 1)) s m (slLoc (arSide c (d + 1)) y) else slTrim 16 (slNext s m (slLoc (arSide c (d + 1)) y) (P (m - 1)) (P (m - 2)))
    --> e : value c y = ∑ j ∈ range 20, if j < arDeg c (d + 1) then P j * mode c j else 0
    exact e.trans (sum_congr rfl fun j l => by rw [phi_eq hs (fun m => (hP m).trans (by rw [trim])) j (mem_range.1 l)])
  have f i (l : i ≤ n) y (k' : y ∈ ivSet (arSide (C i) (d + 1))) : cells.fn k (place (d + 1) t y z) = Ar.poly (C i) (place (d + 1) t y z) :=
    mesh.glue hk (mem_Ico.2 ⟨(h i l).1, (h i l).2.1⟩) (by apply Geo.place_mem (by omega) <;> simp only [Ar.side_eq, Nat.reduceSubDiff, h i l, k']) _
  have v c j a : (if j < arDeg c (d + 1) then a * Ar.Mode c d t z j else 0) = a * Ar.Mode c d t z j :=
    ite_eq_left_iff.2 fun h => by rw [Ar.Mode_zero hd _ _ _ _ (not_lt.1 h), mul_zero]
  simp +contextual only [hv, m, v, le_rfl, zero_le]
  --> ⊢ (if s = 0 then ∑ x ∈ range 20, Ar.Phi (arSide (C n) (d + 1)) 0 x b * Ar.Mode (C n) d t z x else ∑ x ∈ range 20, Ar.Phi (arSide (C n) (d + 1)) s x b * Ar.Mode (C n) d t z x - ∑ x ∈ range 20, Ar.Phi (arSide (C 0) (d + 1)) s x a * Ar.Mode (C 0) d t z x + …) = …
  interval_cases s
  --> hs : 0 < 2
  --> hv : ∀ (c : ℕ) (y : ℝ), value c y = ∑ j ∈ range 20, if j < arDeg c (d + 1) then Ar.Phi (arSide c (d + 1)) 0 j y * mode c j else 0
  --> ⊢ (if 0 = 0 then … else ∑ x ∈ range 20, Ar.Phi (arSide (C n) (d + 1)) 0 x b * Ar.Mode (C n) d t z x - ∑ x ∈ range 20, Ar.Phi (arSide (C 0) (d + 1)) 0 x a * Ar.Mode (C 0) d t z x + …) = if 0 = 0 then cells.fn k (place (d + 1) t b z) else …
  · rw [if_pos rfl, if_pos rfl, f n le_rfl b hb, Ar.poly_modes hd]
  --> hs : 1 < 2
  --> hv : ∀ (c : ℕ) (y : ℝ), value c y = ∑ j ∈ range 20, if j < arDeg c (d + 1) then Ar.Phi (arSide c (d + 1)) 1 j y * mode c j else 0
  --> ⊢ (if 1 = 0 then … else ∑ x ∈ range 20, Ar.Phi (arSide (C n) (d + 1)) 1 x b * Ar.Mode (C n) d t z x - ∑ x ∈ range 20, Ar.Phi (arSide (C 0) (d + 1)) 1 x a * Ar.Mode (C 0) d t z x + …) = if 1 = 0 then cells.fn k (place (d + 1) t b z) else …
  have p := Ar.Prim_modes hd
  --> p : ∀ (c : ℕ) (t x y : ℝ), Ar.Prim c d t x y = ∑ j ∈ range 20, Ar.Phi (arSide c (d + 1)) 1 j y * Ar.Mode c d t x j
  simp only [Ar.Prim, Ar.wall_eq] at p
  --> p : ∀ (c : ℕ) (t x y : ℝ), ∫ (y : ℝ) in face (arSide c (d + 1)) 0..y, Ar.poly c (place (d + 1) t y x) = …
  rw [Geo.stack_integral (by fun_prop) (fun _ => Geo.face_le _) (fun i l => (h i l.le).2.2.2.2.2.2.resolve_left l.ne) f
    (Set.Ico_subset_Icc_self ha) (Set.Ico_subset_Icc_self hb)]
  --> ⊢ … = if 1 = 0 then cells.fn k (place (d + 1) t b z) else ((∫ (s : ℝ) in face (arSide (C n) (d + 1)) 0..b, Ar.poly (C n) (place (d + 1) t s z)) - ∫ (s : ℝ) in face (arSide (C 0) (d + 1)) 0..a, Ar.poly (C 0) (place (d + 1) t s z)) + ∑ i ∈ range n, ∫ (s : ℝ) in face (arSide (C i) (d + 1)) 0..face (arSide (C i) (d + 1)) 1, Ar.poly (C i) (place (d + 1) t s z)
  simp +contextual only [p, Ar.Phi_top, one_ne_zero, if_false]
  --> ⊢ … = ∑ x ∈ range 20, Ar.Phi (arSide (C n) (d + 1)) 1 x b * Ar.Mode (C n) d t z x - ∑ x ∈ range 20, Ar.Phi (arSide (C 0) (d + 1)) 1 x a * Ar.Mode (C 0) d t z x + ∑ x ∈ range n, ∑ x_1 ∈ range 20, (if x_1 = 0 then 2 ^ (ivE (arSide (C x) (d + 1)) + 3) else 0) * Ar.Mode (C x) d t z x_1
  refine congrArg _ (sum_congr rfl fun i l => ?_)
  --> i : ℕ;  l : i ∈ range n
  --> ⊢ … = ∑ x ∈ range 20, (if x = 0 then 2 ^ (ivE (arSide (C i) (d + 1)) + 3) else 0) * Ar.Mode (C i) d t z x
  rw [sum_eq_single_of_mem 0 (by simp) (by simp +contextual), if_pos rfl, m i (mem_range_le l), size_eq, zpow_add₀ two_ne_zero, ivE]
  --> ⊢ 8 * 2 ^ (↑(arSide (C i) (d + 1) / 4096) - 32) * Ar.Mode (C i) d t z 0 = 2 ^ (↑(arSide (C i) (d + 1) / 4096) - 32) * 2 ^ 3 * Ar.Mode (C i) d t z 0
  ring

theorem rad_eq : slRad x.2.1 x.2.2 = rad x := (max_def' ..).symm
theorem J_eq : (slJ 0 at% x) = (J x).1 ∧ (slJ 1 at% x) = (J x).2.1 ∧ (slJ 2 at% x) = (J x).2.2 := by
  by_cases h : |x.2.2| ≤ |x.2.1| <;> simp [slJ.spec, J, h]
theorem low_eq : (slLow d at% x) = low d x := rfl
theorem len_eq : slLen = len := rfl
theorem len_ne (h : t ≠ 0) : len d t ≠ 0 := by cases d <;> simp [len, h]

theorem slide_eq (h : x.1 ≠ 0) (f : Pt → ℝ) (q : ℝ) :
    ∫ s in 0..q, f (slide d x s) = (∫ y in low d x..low d x + len d x.1 * q, f (put d x y)) / len d x.1 :=
  (intervalIntegral.integral_comp_add_mul (fun y => f (put d x y)) (len_ne h) _).trans (by simp [inv_mul_eq_div])

theorem cocycle_eq (h : slSize j / 2 < rad x) (k : rad x ≤ slSize j) : slCocycle j (rad x) = cells.phi x := by
  obtain ⟨z, hz, X, hX, e⟩ := slCocycle.spec j (rad x)
  --> z : ℝ;  hz : z = 3 - 4 * (rad x / slSize j);  X : ℕ → ℝ
  --> hX : ∀ (k : ℕ), X k = if k = 0 then 1 else slShort (X (k - 1) * z)
  --> e : slCocycle j (rad x) = (↑j - 32) * arConst 58 - ↑meshGamma / 2 ^ 62 - ∑ k ∈ range 58, arConst k * X k
  have this k : X k = z ^ k := by induction k with | zero => simpa using hX 0 | succ k ih => simp [hX (k + 1), ih, pow_succ]
  rw [size_eq] at h k hz
  --> h : 2 ^ (↑j - 32) / 2 < rad x;  k : rad x ≤ 2 ^ (↑j - 32);  hz : z = 3 - 4 * (rad x / 2 ^ (↑j - 32))
  have p : 0 < rad x := lt_trans (by positivity) h
  rw [Cells.phi, le_antisymm ((Int.le_zpow_iff_clog_le one_lt_two p).1 k)
    (Int.le_of_sub_one_lt ((Int.zpow_lt_iff_lt_clog one_lt_two p).1 (by rwa [zpow_sub_one₀ (by simp)])))]
  --> ⊢ slCocycle j (rad x) = cells.cocycle (↑j - 32) (rad x / 2 ^ (↑j - 32))
  simp [e, this, hz, cells, Ar.Cocycle, Ar.gamma, div_eq_mul_inv, zpow_ofNat]

theorem forms : ∀ i < 6, slSrc i = srcOf i ∧ slTgt i = tgtOf i ∧ srcOf i < 6 ∧ tgtOf i < 6 := by decide

theorem residual_eq (mesh : Geo.Mesh cells) (hi : i < 6) (ok : (slResidual i at% x) < slSize 72) :
    x ∈ domain 5 ∧ (slResidual i at% x) = cells.source i x - cells.fn (tgtOf i) x := by
  obtain ⟨f1, f2, s, g⟩ := forms i hi
  --> f1 : slSrc i = srcOf i;  f2 : slTgt i = tgtOf i;  s : srcOf i < 6;  g : tgtOf i < 6
  simp only [slResidual.spec, slValue.spec, J_eq, rad_eq, short, low_eq, len_eq, f1, f2] at ok ⊢
  have h := (ite_ne_right_iff.1 ok.ne).1
  rw [if_pos h]
  clear ok
  obtain ⟨a, b, t, t1, l, u, h⟩ := h
  --> a : (if i % 3 = 2 then slLine (srcOf i) 0 0 (J x).1 (J x).2.2 (J x).2.1 (J x).2.1 else slLine (srcOf i) (i % 3) 1 x.1 (if i % 3 = 0 then x.2.2 else x.2.1) (low (i % 3) x) (low (i % 3) x + len (i % 3) x.1)) < slSize 72
  --> b : slLine (tgtOf i) 0 0 x.1 x.2.2 x.2.1 x.2.1 < slSize 72;  t : x.1 ≠ 0;  t1 : |x.1| ≤ 1
  --> l : slSize (slAskOctave (slPos (rad x))) / 2 < rad x
  --> u : rad x ≤ slSize (slAskOctave (slPos (rad x)));  h : 1 / 2 ^ 72 < rad x ∧ rad x ≤ 2 ^ 72  ⊢ (long)
  rw [line_eq mesh g two_pos two_pos b, cocycle_eq l u]
  refine ⟨mem_shell.2 ⟨t1, h⟩, congrArg (· - _) ?_⟩
  by_cases c : i % 3 = 2 <;> simp only [c, reduceIte] at a ⊢
  --> c : i % 3 = 2;  a : slLine (srcOf i) 0 0 (J x).1 (J x).2.2 (J x).2.1 (J x).2.1 < slSize 72
  --> ⊢ (if i = 2 then slLine (srcOf i) 0 0 (J x).1 (J x).2.2 (J x).2.1 (J x).2.1 / rad x ^ 4 else if i = 5 then cells.phi x + slLine (srcOf i) 0 0 (J x).1 (J x).2.2 (J x).2.1 (J x).2.1 else slLine (srcOf i) 0 0 (J x).1 (J x).2.2 (J x).2.1 (J x).2.1 / len 2 x.1) = cells.source i x
  · rw [line_eq mesh s two_pos two_pos a]
    obtain rfl | rfl : i = 2 ∨ i = 5 := by clear * - hi c; omega
    exacts [rfl, rfl]
  --> c : ¬i % 3 = 2;  a : … < slSize 72  ⊢ (long)
  rw [line_eq mesh s (by omega) one_lt_two a, if_neg (by omega), if_neg (by omega)]
  --> ⊢ (if 1 = 0 then cells.fn (srcOf i) (place (i % 3 + 1) x.1 (low (i % 3) x + len (i % 3) x.1) (if i % 3 = 0 then x.2.2 else x.2.1)) else ∫ (y : ℝ) in low (i % 3) x..low (i % 3) x + len (i % 3) x.1, cells.fn (srcOf i) (place (i % 3 + 1) x.1 y (if i % 3 = 0 then x.2.2 else x.2.1))) / len (i % 3) x.1 = cells.source i x
  have := ((M_slide (i % 3) (cells.fn (srcOf i)) x).trans ((integral_unif _).trans (slide_eq t _ 1))).symm
  --> this : (∫ (y : ℝ) in low (i % 3) x..low (i % 3) x + len (i % 3) x.1 * 1, cells.fn (srcOf i) (put (i % 3) x y)) / len (i % 3) x.1 = M (i % 3 != 0) (cells.fn (srcOf i)) x
  rw [mul_one] at this
  --> this : (∫ (y : ℝ) in low (i % 3) x..low (i % 3) x + len (i % 3) x.1, …) / len (i % 3) x.1 = …
  clear * - this hi c
  interval_cases i <;> first | exact absurd rfl c | exact this

theorem fade_gt (h : 0 < a) : 0 < slFade a y := by unfold slFade; /-> ⊢ 0 < a / max a |y| -/ positivity
theorem fade_one (h : 0 < a) (k : |y| ≤ a) : slFade a y = 1 := by rw [slFade, max_eq_left k, div_self h.ne']

theorem fade_put : slFade 32 (rad (put d x y)) = slFade 32 (if d = 0 then x.2.2 else x.2.1) * slFade (max 32 |if d = 0 then x.2.2 else x.2.1|) y := by
  unfold slFade rad put
  --> ⊢ 32 / max 32 |max |(if d = 0 then (x.1, y, x.2.2) else (x.1, x.2.1, y)).2.1| |(if d = 0 then (x.1, y, x.2.2) else (x.1, x.2.1, y)).2.2|| = 32 / max 32 |if d = 0 then x.2.2 else x.2.1| * (max 32 |if d = 0 then x.2.2 else x.2.1| / max … |y|)
  rw [div_mul_div_cancel₀ (by positivity), abs_of_nonneg (by positivity), max_assoc]
  --> ⊢ 32 / max 32 (max … …) = 32 / max 32 (max |if d = 0 then x.2.2 else x.2.1| |y|)
  split_ifs <;> simp only [max_comm |y|]

theorem squeeze (h : 0 < a) : ∫ s in y..z, slFade a s ^ 4 = slSqueeze a z - slSqueeze a y := by
  have I := (show Continuous (slFade a · ^ 4) by unfold slFade; fun_prop (disch := intro; positivity)).intervalIntegrable (μ := volume)
  --> I : ∀ (a_1 b : ℝ), IntervalIntegrable (fun x => slFade a x ^ 4) volume a_1 b
  suffices ∀ y, ∫ s in 0..y, slFade a s ^ 4 = slSqueeze a y by rw [← this, ← this, intervalIntegral.integral_interval_sub_left (I ..) (I ..)]
  have c {y} (p : 0 ≤ y) (l : y ≤ a) : ∫ s in 0..y, slFade a s ^ 4 = y := by
    rw [intervalIntegral.integral_congr_Ioo_of_le p fun s k => congrArg (· ^ 4) (fade_one h ((abs_of_pos k.1).trans_le (k.2.le.trans l)))]; /-> ⊢ ∫ (x : ℝ) in 0..y, 1 ^ 4 = y -/ simp
  intro y
  wlog p : 0 ≤ y generalizing y
  --> this : ∀ (y : ℝ), 0 ≤ y → ∫ (s : ℝ) in 0..y, slFade a s ^ 4 = slSqueeze a y;  p : ¬0 ≤ y
  · have k := this (-y) (by linarith)
    --> k : ∫ (s : ℝ) in 0..-y, slFade a s ^ 4 = slSqueeze a (-y)
    rw [← neg_zero, ← intervalIntegral.integral_comp_neg, intervalIntegral.integral_symm] at k
    --> k : -∫ (x : ℝ) in 0..y, slFade a (-x) ^ 4 = slSqueeze a (-y)
    simpa [slSqueeze, slFade, neg_div] using k
  --> p : 0 ≤ y
  rw [slSqueeze, short]
  --> ⊢ ∫ (s : ℝ) in 0..y, slFade a s ^ 4 = y * (4 * slFade a y - slFade a y ^ 4) / 3
  obtain l | l := le_total y a
  --> l : y ≤ a
  · rw [c p l, fade_one h ((abs_of_nonneg p).trans_le l)]; /-> ⊢ y = y * (4 * 1 - 1 ^ 4) / 3 -/ ring
  --> l : a ≤ y
  have e {s} (k : a ≤ s) : slFade a s = a / s := by rw [slFade, abs_of_pos (h.trans_le k), max_eq_right k]
  have := h.trans_le l
  --> this : 0 < y
  rw [← intervalIntegral.integral_add_adjacent_intervals (I ..) (I ..), c h.le le_rfl, e l,
    intervalIntegral.integral_congr_Ioo_of_le (g := fun s => a ^ 4 * s ^ (-4 : ℤ)) l fun s k => by simp [e k.1.le, div_eq_mul_inv, mul_pow, zpow_ofNat],
    intervalIntegral.integral_const_mul, integral_zpow (.inr ⟨by decide, Set.notMem_uIcc_of_lt h this⟩)]
  --> ⊢ a + a ^ 4 * ((y ^ (-4 + 1) - a ^ (-4 + 1)) / (↑(-4) + 1)) = y * (4 * (a / y) - (a / y) ^ 4) / 3
  norm_num [zpow_ofNat]; /-> ⊢ a + a ^ 4 * (((y ^ 3)⁻¹ - (a ^ 3)⁻¹) / -3) = y * (4 * (a / y) - (a / y) ^ 4) / 3 -/ field

theorem stretch (h : 0 < a) (k : 3 / slFade a z < 4) : slSqueeze a (slStretch a z) = z := by
  rw [slSqueeze, slStretch, short, short]
  --> ⊢ z * slFade a z / Real.exp (Real.log (4 - 3 / slFade a z) / 3) * (4 * slFade a (z * slFade a z / Real.exp (Real.log (4 - 3 / slFade a z) / 3)) - slFade a (z * slFade a z / Real.exp (Real.log (4 - 3 / slFade a z) / 3)) ^ 4) / 3 = z
  obtain l | l := le_total |z| a
  --> l : |z| ≤ a
  · norm_num [fade_one h l]
  --> l : a ≤ |z|
  have e := Real.exp_nat_mul (Real.log (4 - 3 / slFade a z) / 3) 3
  --> e : Real.exp (↑3 * (Real.log (4 - 3 / slFade a z) / 3)) = Real.exp (Real.log (4 - 3 / slFade a z) / 3) ^ 3
  rw [Nat.cast_ofNat, mul_div_cancel₀ _ three_ne_zero, Real.exp_log (sub_pos.2 k)] at e
  --> e : 4 - 3 / slFade a z = Real.exp (Real.log (4 - 3 / slFade a z) / 3) ^ 3
  generalize c : Real.exp _ = q at e ⊢
  --> q : ℝ;  c : Real.exp (Real.log (4 - 3 / slFade a z) / 3) = q;  e : 4 - 3 / slFade a z = q ^ 3
  --> ⊢ z * slFade a z / q * (4 * slFade a (z * slFade a z / q) - slFade a (z * slFade a z / q) ^ 4) / 3 = z
  have p : 0 < q := c ▸ Real.exp_pos _
  have := h.trans_le l
  --> this : 0 < |z|
  rw [slFade.eq_1 a z, max_eq_right l] at e ⊢
  --> e : 4 - 3 / (a / |z|) = q ^ 3
  --> ⊢ z * (a / |z|) / q * (4 * slFade a (z * (a / |z|) / q) - slFade a (z * (a / |z|) / q) ^ 4) / 3 = z
  have u : q ≤ 1 := (pow_le_one_iff_of_nonneg p.le three_ne_zero).1 (by grw [← e, (div_le_one this).2 l]; /-> ⊢ 4 - 3 / 1 ≤ 1 -/ norm_num)
  rw [slFade, abs_div, abs_mul, abs_of_pos (div_pos h this), abs_of_pos p, mul_div_cancel₀ _ this.ne', max_eq_right (le_div_self h.le p u), div_div_cancel₀ h.ne', pow_succ, ← e]
  --> ⊢ z * (a / |z|) / q * (4 * q - (4 - 3 / (a / |z|)) * q) / 3 = z
  field

theorem floor_eq (ok : slFloor a < 9223372036854775808) : slFloor a = digits a := by
  simp only [slFloor.spec] at ok ⊢
  --> ok : (if ↑(slFix (9223372036854775808 * a)) ≤ 9223372036854775808 * a ∧ 9223372036854775808 * a < ↑(slFix (9223372036854775808 * a)) + 1 then slFix (9223372036854775808 * a) else 9223372036854775808) < 9223372036854775808
  --> ⊢ (if ↑(slFix (9223372036854775808 * a)) ≤ 9223372036854775808 * a ∧ 9223372036854775808 * a < ↑(slFix (9223372036854775808 * a)) + 1 then slFix (9223372036854775808 * a) else 9223372036854775808) = digits a
  have c := (ite_ne_right_iff.1 ok.ne).1
  --> c : ↑(slFix (9223372036854775808 * a)) ≤ 9223372036854775808 * a ∧ 9223372036854775808 * a < ↑(slFix (9223372036854775808 * a)) + 1
  rw [if_pos c] at ok ⊢
  --> ok : slFix (9223372036854775808 * a) < 9223372036854775808
  --> ⊢ slFix (9223372036854775808 * a) = digits a
  rw [digits, digit, Nat.cast_ofNat, Nat.floor_eq_on_Ico _ _ c, Nat.mod_eq_of_lt ok]

def arrive (r : Draw) (i j : ℕ) (l : ℝ) (x : Pt) (σ : State) : ℝ := σ.1 * if j = 0 then l ^ 2 else (slPairs r i σ.2.2.2.1 σ.2.2.2.2 l at% x) at% σ.2.1

structure Given (W e : ℕ → Pt → ℝ) : Prop extends Fine W e where
  facts : Facts
  mesh : Geo.Mesh cells
  res : ∀ i < 6, cells.Residual W i (e i)
  pixels : ∀ p < 3, Pixels (fun x => W p x / slFade 32 (rad x) ^ 4) slSlabs slBins slAt fun s i j => slUnit * slPixel p s i j

abbrev Slab (s : ℕ) (t : ℝ) : Prop := s < slSlabs ∧ (t + 1) * slSlabs ∈ Set.Ioo (2 * s : ℝ) (2 * s + 2)

theorem bin_iff : slBin j y = 1 ↔ j < slBins ∧ y ∈ Set.Ioo (slAt j) (slAt (j + 1)) := slBin.spec j y ▸ flag

namespace Given
variable (h : Given W e)
include h

theorem residual (hi : i < 6) (ok : (slResidual i at% x) < slSize 72) : (|x.1| ≤ 1 ∧ 0 < rad x) ∧ x ∈ domain i ∧ (slResidual i at% x) = e i x := by
  obtain ⟨a, b⟩ := residual_eq h.mesh hi ok
  --> a : x ∈ domain 5;  b : slResidual i x.1 x.2.1 x.2.2 = cells.source i x - cells.fn (tgtOf i) x
  have : x ∈ domain i := by unfold domain; split_ifs; /-> h✝ : i < 9 ∧ i % 3 = 2  ⊢ x ∈ cube (2 ^ 72) \ cube (1 / 2 ^ 72) -/ exacts [a, a.1]
  exact ⟨(mem_shell.1 a).imp id (lt_trans (by positivity) ·.1), this, b.trans ((h.res i hi).eq x this).symm⟩

theorem pixel (hp : p < 3) (t : Slab s x.1) (a : slBin i x.2.1 = 1) (b : slBin j x.2.2 = 1) : W p x = slUnit * slPixel p s i j * slFade 32 (rad x) ^ 4 :=
  (div_eq_iff (pow_pos (fade_gt Nat.ofNat_pos) 4).ne').1 <| h.pixels p hp s t.1 i (bin_iff.1 a).1 j (bin_iff.1 b).1 x t.2 (bin_iff.1 a).2 (bin_iff.1 b).2

theorem weight (hp : p < 3) (ok : (slWeight p at% x) ≠ 0) : (slWeight p at% x) = W p x := by
  simp only [slWeight.spec] at ok ⊢
  --> ok : (if slSlabOf x.1 < slSlabs ∧ 2 * ↑(slSlabOf x.1) < (x.1 + 1) * ↑slSlabs ∧ (x.1 + 1) * ↑slSlabs < 2 * ↑(slSlabOf x.1) + 2 ∧ slBin (slBinOf x.2.1) x.2.1 = 1 ∧ slBin (slBinOf x.2.2) x.2.2 = 1 then slUnit * ↑(slPixel p (slSlabOf x.1) (slBinOf x.2.1) (slBinOf x.2.2)) * slFade 32 (slRad x.2.1 x.2.2) ^ 4 else 0) ≠ 0
  --> ⊢ (if slSlabOf x.1 < slSlabs ∧ 2 * ↑(slSlabOf x.1) < (x.1 + 1) * ↑slSlabs ∧ (x.1 + 1) * ↑slSlabs < 2 * ↑(slSlabOf x.1) + 2 ∧ slBin (slBinOf x.2.1) x.2.1 = 1 ∧ slBin (slBinOf x.2.2) x.2.2 = 1 then slUnit * ↑(slPixel p (slSlabOf x.1) (slBinOf x.2.1) (slBinOf x.2.2)) * slFade 32 (slRad x.2.1 x.2.2) ^ 4 else 0) = W p x
  have c := (ite_ne_right_iff.1 ok).1
  --> c : slSlabOf x.1 < slSlabs ∧ 2 * ↑(slSlabOf x.1) < (x.1 + 1) * ↑slSlabs ∧ (x.1 + 1) * ↑slSlabs < 2 * ↑(slSlabOf x.1) + 2 ∧ slBin (slBinOf x.2.1) x.2.1 = 1 ∧ slBin (slBinOf x.2.2) x.2.2 = 1
  rw [if_pos c, h.pixel hp ⟨c.1, c.2.1, c.2.2.1⟩ c.2.2.2.1 c.2.2.2.2, rad_eq]

theorem V_eq (hp : p < 5) (m : |x.1| ≤ 1 ∧ 0 < rad x) (ok : 0 < slV p at% x) : (slV p at% x) = V W p x := by
  simp only [slV.spec, short, J_eq, rad_eq] at ok ⊢
  --> ok : 0 < if p % 4 = 0 then slWeight (p / 2) (J x).1 (J x).2.1 (J x).2.2 / rad x ^ 4 else slWeight (p - 1) x.1 x.2.1 x.2.2
  --> ⊢ (if p % 4 = 0 then slWeight (p / 2) (J x).1 (J x).2.1 (J x).2.2 / rad x ^ 4 else slWeight (p - 1) x.1 x.2.1 x.2.2) = V W p x
  split_ifs at ok ⊢ with c
  --> c : p % 4 = 0;  ok : 0 < slWeight (p / 2) (J x).1 (J x).2.1 (J x).2.2 / rad x ^ 4
  --> ⊢ slWeight (p / 2) (J x).1 (J x).2.1 (J x).2.2 / rad x ^ 4 = V W p x
  · rw [V_Jd c m.1 m.2, h.weight (by omega) (div_ne_zero_iff.1 ok.ne').1, Jd]
  --> c : ¬p % 4 = 0;  ok : 0 < slWeight (p - 1) x.1 x.2.1 x.2.2
  --> ⊢ slWeight (p - 1) x.1 x.2.1 x.2.2 = V W p x
  · rw [V, if_neg c, h.weight (by omega) ok.ne']

theorem along_eq (hd : d < 2) (t : Slab s x.1) (a : slBin i (if d = 0 then x.2.2 else x.2.1) = 1) (b : slBin j y = 1) :
    W d (put d x y) = slUnit * slAlong d s i j * slFade 32 (rad (put d x y)) ^ 4 := by
  interval_cases d
  --> hd : 0 < 2;  a : slBin i (if 0 = 0 then x.2.2 else x.2.1) = 1
  --> ⊢ W 0 (put 0 x y) = slUnit * ↑(slAlong 0 s i j) * slFade 32 (rad (put 0 x y)) ^ 4
  · rw [slAlong.spec, if_pos rfl, h.pixel (x := put 0 x y) (by decide) t b a]
  --> hd : 1 < 2;  a : slBin i (if 1 = 0 then x.2.2 else x.2.1) = 1
  --> ⊢ W 1 (put 1 x y) = slUnit * ↑(slAlong 1 s i j) * slFade 32 (rad (put 1 x y)) ^ 4
  · rw [slAlong.spec, if_neg one_ne_zero, h.pixel (x := put 1 x y) (by decide) t a b]

theorem prim (hd : d < 2) (t : Slab s x.1) (e : (if d = 0 then x.2.2 else x.2.1) = u) (a : slBin i u = 1) (b : slBin j y = 1) (c : slBin k z = 1) :
    ∫ y in y..z, W d (put d x y) = slUnit * slFade 32 u ^ 4 * (slPrim d s i k (slSqueeze (max 32 |u|) z) - slPrim d s i j (slSqueeze (max 32 |u|) y)) := by
  have I := interval_of (((h.fit d).dom.trans dom_prof).comp (φ := put d x) (by unfold put; /-> ⊢ Measurable fun y => if d = 0 then (x.1, y, x.2.2) else (x.1, x.2.1, y) -/ split_ifs <;> fun_prop))
  --> I : ∀ (a b : ℝ), IntervalIntegrable (fun y => W d (put d x y)) volume a b
  have one j (l : j < slBins) y (m : y ∈ Set.Icc (slAt j) (slAt (j + 1))) : ∫ y in slAt j..y, W d (put d x y) 
      = slUnit * slAlong d s i j * (slFade 32 u ^ 4 * (slSqueeze (max 32 |u|) y - slSqueeze (max 32 |u|) (slAt j))) := by
    rw [← squeeze (by positivity)]
    --> ⊢ … = slUnit * ↑(slAlong d s i j) * (slFade 32 u ^ 4 * ∫ (s : ℝ) in slAt j..y, slFade (max 32 |u|) s ^ 4)
    subst e
    --> e : ℕ → Pt → ℝ;  h : Given W e;  a : slBin i (if d = 0 then x.2.2 else x.2.1) = 1
    --> ⊢ … = slUnit * ↑(slAlong d s i j) * (slFade 32 (if d = 0 then x.2.2 else x.2.1) ^ 4 * ∫ (s : ℝ) in slAt j..y, slFade (max 32 |if d = 0 then x.2.2 else x.2.1|) s ^ 4)
    simp only [← intervalIntegral.integral_const_mul, ← mul_pow, ← fade_put]
    --> ⊢ … = ∫ (x_1 : ℝ) in slAt j..y, slUnit * ↑(slAlong d s i j) * slFade 32 (rad (put d x x_1)) ^ 4
    refine intervalIntegral.integral_congr_Ioo_of_le m.1 fun z k => ?_
    --> c : slBin k✝ z✝ = 1;  k : z ∈ Set.Ioo (slAt j) y
    --> ⊢ W d (put d x z) = slUnit * ↑(slAlong d s i j) * slFade 32 (rad (put d x z)) ^ 4
    exact h.along_eq hd t a (bin_iff.2 ⟨l, k.1, k.2.trans_le m.2⟩)
  have all j (l : j < slBins) y (m : y ∈ Set.Icc (slAt j) (slAt (j + 1))) : ∫ y in slAt 0..y, W d (put d x y)
      = slUnit * slFade 32 u ^ 4 * (slPrim d s i j (slSqueeze (max 32 |u|) y) - slAlong d s i 0 * (slSqueeze (max 32 |u|) (slAt 0) - slAt 0)) := by
    have mass := h.facts.slMasses s t.1 d hd i (bin_iff.1 a).1
    --> mass : ∀ j < slBins, slAskMass d s i j = if j = 0 then 0 else slAskMass d s i (j - 1) + slAlong d s i (j - 1) * (slEdge j - slEdge (j - 1))
    induction j generalizing y with
    --> b : slBin j y✝ = 1;  l : 0 < slBins;  m : y ∈ Set.Icc (slAt 0) (slAt (0 + 1))
    --> ⊢ … = slUnit * slFade 32 u ^ 4 * (slPrim d s i 0 (slSqueeze (max 32 |u|) y) - …)
    | zero => rw [one 0 l y m, slPrim.spec, short, mass 0 l, if_pos rfl]; /-> ⊢ slUnit * ↑(slAlong d s i 0) * (slFade 32 u ^ 4 * (slSqueeze (max 32 |u|) y - slSqueeze (max 32 |u|) (slAt 0))) = slUnit * slFade 32 u ^ 4 * (↑0 / ↑slTick + ↑(slAlong d s i 0) * (slSqueeze (max 32 |u|) y - slAt 0) - …) -/ ring
    | succ j ih =>
      --> ih : j < slBins → ∀ y ∈ Set.Icc (slAt j) (slAt (j + 1)), ∫ (y : ℝ) in slAt 0..y, W d (put d x y) = slUnit * slFade 32 u ^ 4 * (slPrim d s i j (slSqueeze (max 32 |u|) y) - ↑(slAlong d s i 0) * (slSqueeze (max 32 |u|) (slAt 0) - slAt 0))
      --> l : j + 1 < slBins;  m : y ∈ Set.Icc (slAt (j + 1)) (slAt (j + 1 + 1))
      --> ⊢ … = slUnit * slFade 32 u ^ 4 * (slPrim d s i (j + 1) (slSqueeze (max 32 |u|) y) - …)
      have k := (h.facts.slEdges j (Nat.lt_of_succ_lt l)).1
      --> c : slBin k✝ z = 1;  k : slEdge j ≤ slEdge (j + 1)
      rw [← intervalIntegral.integral_add_adjacent_intervals (I ..) (I ..), one _ l y m,
        ih (Nat.lt_of_succ_lt l) _ ⟨by grw [slAt.spec, slAt.spec, short, short, k], le_rfl⟩, slSqueeze.eq_1 _ (slAt (j + 1)),
        fade_one (by positivity) (le_max_of_le_left ((h.facts.slEdges _ l).2.resolve_left j.succ_ne_zero))]
      --> ⊢ slUnit * slFade 32 u ^ 4 * (slPrim d s i j (slShort (slAt (j + 1) * (4 * 1 - 1 ^ 4) / 3)) - …) + slUnit * ↑(slAlong d s i (j + 1)) * (slFade 32 u ^ 4 * (slSqueeze (max 32 |u|) y - slShort (slAt (j + 1) * (4 * 1 - 1 ^ 4) / 3))) = slUnit * slFade 32 u ^ 4 * (slPrim d s i (j + 1) (slSqueeze (max 32 |u|) y) - ↑(slAlong d s i 0) * (slSqueeze (max 32 |u|) (slAt 0) - slAt 0))
      simp only [slPrim.spec, slAt.spec, short, mass _ l, j.add_one_ne_zero, if_false, Nat.add_sub_cancel, Nat.cast_add, Nat.cast_mul, Nat.cast_sub k]
      ring
  rw [bin_iff] at b c
  --> b : j < slBins ∧ y ∈ Set.Ioo (slAt j) (slAt (j + 1))
  --> c : k < slBins ∧ z ∈ Set.Ioo (slAt k) (slAt (k + 1))
  rw [← intervalIntegral.integral_interval_sub_left (I ..) (I ..), all k c.1 z (Set.Ioo_subset_Icc_self c.2), all j b.1 y (Set.Ioo_subset_Icc_self b.2)]
  --> ⊢ slUnit * slFade 32 u ^ 4 * (… - ↑(slAlong d s i 0) * (slSqueeze (max 32 |u|) (slAt 0) - slAt 0)) - slUnit * slFade 32 u ^ 4 * (… - ↑(slAlong d s i 0) * (slSqueeze (max 32 |u|) (slAt 0) - slAt 0)) = slUnit * slFade 32 u ^ 4 * (slPrim d s i k (slSqueeze (max 32 |u|) z) - slPrim d s i j (slSqueeze (max 32 |u|) y))
  ring

theorem along_ne (hd : d < 2) (t : Slab s x.1) (e : (if d = 0 then x.2.2 else x.2.1) = u) (a : slBin i u = 1) (m : slBin j y = 1) : (slAlong d s i j : ℝ) ≠ 0 :=
  right_ne_zero_of_mul (left_ne_zero_of_mul ((h.along_eq hd t (e ▸ a) m).symm.trans_ne (h.pos ..).ne'))

theorem back (hd : d < 2) (hu : u ∈ Set.Icc 0 1) (ok : 0 < slBack 3 d u at% x) : (slBack 3 d u at% x) = M (d != 0) (W d) x ∧
    (slBack 0 d u at% x) = low d x + len d x.1 * quant (fun s => W d (slide d x s)) u := by
  revert ok
  --> ⊢ 0 < slBack 3 d u x.1 x.2.1 x.2.2 → …
  rw [slBack.spec, slBack.spec, low_eq, len_eq]
  extract_lets z lo hi s i k l r start mass j v y
  --> z lo hi : ℝ;  s i k l : ℕ;  r start mass : ℝ;  j : ℕ;  v y : ℝ  ⊢ (long)
  rw [if_neg (not_not_intro rfl), if_pos (by decide : 0 ≠ 3)]
  intro ok
  --> ok : 0 < if x.1 ≠ 0 ∧ s < slSlabs ∧ 2 * ↑s < (x.1 + 1) * ↑slSlabs ∧ (x.1 + 1) * ↑slSlabs < 2 * ↑s + 2 ∧ slBin i z = 1 ∧ slBin k lo = 1 ∧ slBin l hi = 1 ∧ 3 / slFade r v < 4 ∧ slBin j y = 1 then slShort (slUnit * slFade 32 z ^ 4 * mass / len d x.1) else 0
  --> ⊢ (if x.1 ≠ 0 ∧ s < slSlabs ∧ 2 * ↑s < (x.1 + 1) * ↑slSlabs ∧ (x.1 + 1) * ↑slSlabs < 2 * ↑s + 2 ∧ slBin i z = 1 ∧ slBin k lo = 1 ∧ slBin l hi = 1 ∧ 3 / slFade r v < 4 ∧ slBin j y = 1 then slShort (slUnit * slFade 32 z ^ 4 * mass / len d x.1) else 0) = M (d != 0) (W d) x ∧ y = …
  have c := (ite_ne_right_iff.1 ok.ne').1
  --> c : x.1 ≠ 0 ∧ s < slSlabs ∧ 2 * ↑s < (x.1 + 1) * ↑slSlabs ∧ (x.1 + 1) * ↑slSlabs < 2 * ↑s + 2 ∧ slBin i z = 1 ∧ slBin k lo = 1 ∧ slBin l hi = 1 ∧ 3 / slFade r v < 4 ∧ slBin j y = 1
  rw [if_pos c, short]
  --> ⊢ slUnit * slFade 32 z ^ 4 * mass / len d x.1 = M (d != 0) (W d) x ∧ …
  obtain ⟨t, s1, s2, s3, a, b, c, f, m⟩ := c
  --> t : x.1 ≠ 0;  s1 : s < slSlabs;  s2 : 2 * ↑s < (x.1 + 1) * ↑slSlabs
  --> s3 : (x.1 + 1) * ↑slSlabs < 2 * ↑s + 2;  a : slBin i z = 1;  b : slBin k lo = 1;  c : slBin l hi = 1
  --> f : 3 / slFade r v < 4;  m : slBin j y = 1
  have P {j y} := h.prim (k := j) (z := y) (u := z) hd ⟨s1, s2, s3⟩ rfl a b
  --> P : ∀ {j : ℕ} {y : ℝ}, slBin j y = 1 → ∫ (y : ℝ) in lo..y, W d (put d x y) = slUnit * slFade 32 z ^ 4 * (slPrim d s i j (slSqueeze (max 32 |z|) y) - slPrim d s i k (slSqueeze (max 32 |z|) lo))
  have e : ∫ s in 0..1, W d (slide d x s) = slUnit * slFade 32 z ^ 4 * mass / len d x.1 := by rw [slide_eq t, mul_one, P c]
  have q := eq_add_of_sub_eq' (mul_div_cancel₀ (y - lo) (len_ne (d := d) t)).symm
  --> q : y = lo + len d x.1 * ((y - lo) / len d x.1)
  rw [M_slide, integral_unif, quant_eq (h.along d x) (fun _ => h.pos ..) hu (q := (y - lo) / len d x.1)]
  --> ⊢ … = ∫ (s : ℝ) in 0..1, W d (slide d x s) ∧ y = low d x + len d x.1 * ((y - lo) / len d x.1)
  · exact ⟨e.symm, q⟩
  --> ⊢ ∫ (s : ℝ) in 0..(y - lo) / len d x.1, W d (slide d x s) = u * ∫ (s : ℝ) in 0..1, W d (slide d x s)
  have n : v - slAt j = _ := sub_eq_of_eq_add' (short _)
  --> n : v - slAt j = (start + u * mass - slPrim d s i j (slAt j)) / ↑(slAlong d s i j)
  have z := h.along_ne hd ⟨s1, s2, s3⟩ rfl a m
  --> ok : 0 < if x.1 ≠ 0 ∧ s < slSlabs ∧ 2 * ↑s < (x.1 + 1) * ↑slSlabs ∧ (x.1 + 1) * ↑slSlabs < 2 * ↑s + 2 ∧ slBin i z✝ = 1 ∧ … then slShort (slUnit * slFade 32 z✝ ^ 4 * mass / len d x.1) else 0
  --> a : slBin i z✝ = 1
  --> P : ∀ {j : ℕ} {y : ℝ}, slBin j y = 1 → ∫ (y : ℝ) in lo..y, W d (put d x y) = slUnit * slFade 32 z✝ ^ 4 * (slPrim d s i j (slSqueeze (max 32 |z✝|) y) - slPrim d s i k (slSqueeze (max 32 |z✝|) lo))
  --> e : ∫ (s : ℝ) in 0..1, W d (slide d x s) = slUnit * slFade 32 z✝ ^ 4 * mass / len d x.1
  --> z : ↑(slAlong d s i j) ≠ 0
  rw [e, slide_eq t, ← q, P m, stretch (by positivity) f, slPrim.spec, n, mul_div_cancel₀ _ z, slPrim.spec]
  --> ⊢ slUnit * slFade 32 z✝ ^ 4 * (slShort (↑(slAskMass d s i j) / ↑slTick) + (start + u * mass - (slShort (↑(slAskMass d s i j) / ↑slTick) + ↑(slAlong d s i j) * (slAt j - slAt j))) - slPrim d s i k (slSqueeze (max 32 |z✝|) lo)) / len d x.1 = u * (slUnit * slFade 32 z✝ ^ 4 * mass / len d x.1)
  change _ * (_ - start) / _ = _
  --> ⊢ slUnit * slFade 32 z✝ ^ 4 * (… - start) / len d x.1 = …
  ring

theorem step (hp : p < 10) (hu : u ∈ Set.Icc 0 1) (ok : 0 < slStep 3 p u at% x) :
    (slStep 3 p u at% x) = alive W p x ∧ (slStep 0 p u at% x, slStep 1 p u at% x, slStep 2 p u at% x) = jump W p x u := by
  simp only [slStep.spec, alive, jump, ← ax.eq_1] at ok ⊢
  --> ok : 0 < if p % 4 < 2 then if True then 1 else slJ 3 x.1 x.2.1 x.2.2 else if 3 = 0 then x.1 else if 3 = 2 - ax p then if ax p = 0 then x.2.2 else x.2.1 else if 4 < p then if True then slAlive (ax p) u x.1 x.2.1 x.2.2 else slBack 0 (ax p) u x.1 x.2.1 x.2.2 else if True then 1 else slShort (slLow (ax p) x.1 x.2.1 x.2.2 + slLen (ax p) x.1 * u)
  --> ⊢ (long)
  by_cases c : p % 4 < 2
  --> c : p % 4 < 2  ⊢ (long)
  · simp [c, J_eq]
  --> c : ¬p % 4 < 2  ⊢ (long)
  have d : ax p < 2 := by clear * - hp c; revert p; /-> ⊢ ∀ {p : ℕ}, p < 10 → ¬p % 4 < 2 → ax p < 2 -/ decide
  generalize ax p = q at *
  --> q : ℕ
  --> ok : 0 < if p % 4 < 2 then … else if 3 = 0 then x.1 else if 3 = 2 - q then if q = 0 then x.2.2 else x.2.1 else if 4 < p then if True then slAlive q u x.1 x.2.1 x.2.2 else slBack 0 q u x.1 x.2.1 x.2.2 else if True then 1 else slShort (slLow q x.1 x.2.1 x.2.2 + slLen q x.1 * u)
  --> d : q < 2  ⊢ (long)
  have n : 3 ≠ 2 - q := by omega
  by_cases f : 4 < p <;> simp only [c, f, n, reduceIte, Nat.reduceEqDiff, slAlive.spec, short, slide, low_eq, len_eq] at ok ⊢
  --> f : 4 < p
  --> ok : 0 < if 0 < slBack 3 q u x.1 x.2.1 x.2.2 ∧ 0 < slWeight (q + 1) x.1 x.2.1 x.2.2 then min (slBack 3 q u x.1 x.2.1 x.2.2 / slWeight (q + 1) x.1 x.2.1 x.2.2) 1 else 0
  --> ⊢ (long)
  have k := (ite_ne_right_iff.1 ok.ne').1
  --> k : 0 < slBack 3 q u x.1 x.2.1 x.2.2 ∧ 0 < slWeight (q + 1) x.1 x.2.1 x.2.2  ⊢ (long)
  rw [if_pos k, h.weight (by omega) k.2.ne', (h.back d hu k.1).1, (h.back d hu k.1).2]
  --> ⊢ min (M (q != 0) (W q) x / W (q + 1) x) 1 = min (M (q != 0) (W q) x / W (q + 1) x) 1 ∧ (x.1, if 1 = 2 - q then if q = 0 then x.2.2 else x.2.1 else low q x + len q x.1 * quant (fun s => W q (slide q x s)) u, if 2 = 2 - q then if q = 0 then x.2.2 else x.2.1 else low q x + len q x.1 * quant (fun s => W q (slide q x s)) u) = put q x (low q x + len q x.1 * quant (fun s => W q (put q x (low q x + len q x.1 * s))) u)
  all_goals clear * - d; interval_cases q <;> simp [put, slide]

theorem walk (hk : k < 3) (hj : j < 6) (w : ℕ) {r : Draw} (ok : (slWalk r w j k b a at% x) < 2) : (slWalk r w j k b a at% x)
    = a * (life W (Nat.digits 10 w) x r * (fun h => if k = 0 then h else cosine b h) (slScale k j * G W e k j (last W (Nat.digits 10 w) x r))) := by
  induction w using Nat.strong_induction_on generalizing r a x with | _ w ih => ?_
  --> ih : ∀ m < w, ∀ {a : ℝ} {x : Pt} {r : Draw}, slWalk r m j k b a x.1 x.2.1 x.2.2 < 2 → slWalk r m j k b a x.1 x.2.1 x.2.2 = a * (life W (Nat.digits 10 m) x r * (fun h => if k = 0 then h else cosine b h) (slScale k j * G W e k j (last W (Nat.digits 10 m) x r)))
  have this s : slStep s (w % 10) (if w % 10 % 4 < 2 then 0 else uniform r 0) = slStep s (w % 10) (uniform r 0) := by
    ext
    --> ⊢ slStep s (w % 10) … x✝² x✝¹ x✝ = slStep s (w % 10) (uniform r 0) x✝² x✝¹ x✝
    split_ifs with c <;> simp only [slStep.spec, c, if_true]
  rw [slWalk.spec] at ok ⊢
  obtain c | c := eq_or_ne w 0 <;> simp only [c, ne_eq, ite_not, reduceIte, short, this] at ok ⊢
  --> c : w = 0  ⊢ (long)
  all_goals
    have n := (ite_ne_left_iff.1 ok.ne).1
    rw [if_neg n] at ok ⊢
    rw [not_or, not_le, not_le] at n
  --> ok : (a * if k = 0 then slScale k j * (slResidual j x.1 x.2.1 x.2.2 / if j < 3 then slV (slPlace k j) x.1 x.2.1 x.2.2 else 1) else 2 * b * (slScale k j * (slResidual j x.1 x.2.1 x.2.2 / if j < 3 then slV (slPlace k j) x.1 x.2.1 x.2.2 else 1)) / (b ^ 2 + (slScale k j * (slResidual j x.1 x.2.1 x.2.2 / if j < 3 then slV (slPlace k j) x.1 x.2.1 x.2.2 else 1)) ^ 2)) < 2
  --> n : (0 < if j < 3 then slV (slPlace k j) x.1 x.2.1 x.2.2 else 1) ∧ slResidual j x.1 x.2.1 x.2.2 < slSize 72
  --> ⊢ (long)
  · obtain ⟨m, -, q⟩ := h.residual hj n.2
    --> m : |x.1| ≤ 1 ∧ 0 < rad x;  q : slResidual j x.1 x.2.1 x.2.2 = e j x  ⊢ (long)
    rw [Nat.digits_zero, life, last, one_mul, G, q, ite_congr rfl (fun c => h.V_eq (place_lt k hk j hj).1 m (n.1.trans_eq (if_pos c))) fun _ => rfl, cosine]
  --> c : w ≠ 0
  --> ok : slWalk (part r 0) (w / 10) j k b (a * slStep 3 (w % 10) (uniform r 0) x.1 x.2.1 x.2.2) (slStep 0 (w % 10) (uniform r 0) x.1 x.2.1 x.2.2) (slStep 1 (w % 10) (uniform r 0) x.1 x.2.1 x.2.2) (slStep 2 (w % 10) (uniform r 0) x.1 x.2.1 x.2.2) < 2
  --> n : 0 < slStep 3 (w % 10) (uniform r 0) x.1 x.2.1 x.2.2 ∧ 0 < slSize 72
  --> ⊢ slWalk (part r 0) (w / 10) j k b (a * slStep 3 (w % 10) (uniform r 0) x.1 x.2.1 x.2.2) (slStep 0 (w % 10) (uniform r 0) x.1 x.2.1 x.2.2) (slStep 1 (w % 10) (uniform r 0) x.1 x.2.1 x.2.2) (slStep 2 (w % 10) (uniform r 0) x.1 x.2.1 x.2.2) = a * (life W (Nat.digits 10 w) x r * if k = 0 then slScale k j * … else cosine b (slScale k j * G W e k j (last W (Nat.digits 10 w) x r)))
  obtain ⟨p, q⟩ := h.step (w.mod_lt (by decide)) (uniform_mem r 0) n.1
  --> p : slStep 3 (w % 10) (uniform r 0) x.1 x.2.1 x.2.2 = alive W (w % 10) x
  --> q : (slStep 0 (w % 10) (uniform r 0) x.1 x.2.1 x.2.2, slStep 1 (w % 10) (uniform r 0) x.1 x.2.1 x.2.2, slStep 2 (w % 10) (uniform r 0) x.1 x.2.1 x.2.2) = jump W (w % 10) x (uniform r 0)
  rw [Nat.digits_def' (by decide) c.pos, life, last, ← p, ← q, mul_assoc, ← mul_assoc]
  exact ih _ (Nat.div_lt_self c.pos (by decide)) (x := (slStep .., slStep .., slStep ..)) ok

theorem norm_eq (hi : i < 6) (ok : (slNorm i at% x) ≠ 0) : (slNorm i at% x) = cells.wt (tgtOf i) x := by
  simp only [slNorm.spec, forms i hi] at ok ⊢
  generalize slAskStack .. = z at ok ⊢
  --> z : ℕ
  --> ok : (if meshFirst (tgtOf i) ≤ z ∧ z < meshFirst (tgtOf i + 1) ∧ slIn (arSide z 0) x.1 = 1 ∧ slIn (arSide z 1) x.2.1 = 1 ∧ slIn (arSide z 2) x.2.2 = 1 then ↑(arWeight z % 256) * slQuantum (arWeight z / 256 % 1024) else 0) ≠ 0
  --> ⊢ (if meshFirst (tgtOf i) ≤ z ∧ z < meshFirst (tgtOf i + 1) ∧ slIn (arSide z 0) x.1 = 1 ∧ slIn (arSide z 1) x.2.1 = 1 ∧ slIn (arSide z 2) x.2.2 = 1 then ↑(arWeight z % 256) * slQuantum (arWeight z / 256 % 1024) else 0) = cells.wt (tgtOf i) x
  have c := (ite_ne_right_iff.1 ok).1
  --> c : meshFirst (tgtOf i) ≤ z ∧ z < meshFirst (tgtOf i + 1) ∧ slIn (arSide z 0) x.1 = 1 ∧ slIn (arSide z 1) x.2.1 = 1 ∧ slIn (arSide z 2) x.2.2 = 1
  rw [if_pos c]
  --> ⊢ ↑(arWeight z % 256) * slQuantum (arWeight z / 256 % 1024) = cells.wt (tgtOf i) x
  obtain ⟨a, b, c⟩ := c
  --> a : meshFirst (tgtOf i) ≤ z;  b : z < meshFirst (tgtOf i + 1)
  --> c : slIn (arSide z 0) x.1 = 1 ∧ slIn (arSide z 1) x.2.1 = 1 ∧ slIn (arSide z 2) x.2.2 = 1
  simp only [in_iff, ← Ar.side_eq] at c
  --> c : x.1 ∈ ivSet (side (cells.box z) 0) ∧ x.2.1 ∈ ivSet (side (cells.box z) 1) ∧ x.2.2 ∈ ivSet (side (cells.box z) 2)
  rw [Cells.wt, h.mesh.glue (forms i hi).2.2.2 (mem_Ico.2 ⟨a, b⟩) c, float, zpow_sub₀ two_ne_zero, zpow_natCast, zpow_ofNat, slQuantum.spec,
    show cells.weight = arWeight from rfl]

theorem term_eq (hk : k < 3) (k0 : k ≠ 0) (hi : i < 6) (hj : j < 6) (r : Draw) (ok : (slTerm r k i j at% x) ≠ 0) : x ∈ domain i ∧ (slTerm r k i j at% x)
    = slBudget k i j * ((slNorm i at% x) * e i x ^ 2) - 2 * slPair k i j * (V W (slPlace k i) x *
      (life W (Nat.digits 10 (slWord k i j)) x r * F W e k i j x (last W (Nat.digits 10 (slWord k i j)) x r))) := by
  simp only [slTerm.spec, short] at ok ⊢
  have l := (ite_ne_right_iff.1 ok).1
  --> l : (if 0 < slV (slPlace k i) x.1 x.2.1 x.2.2 ∧ slResidual i x.1 x.2.1 x.2.2 < slSize 72 then slWalk r (slWord k i j) j k (slScale k i * if i < 3 then slResidual i x.1 x.2.1 x.2.2 / slV (slPlace k i) x.1 x.2.1 x.2.2 else slResidual i x.1 x.2.1 x.2.2) 1 x.1 x.2.1 x.2.2 else 2) < 2
  --> ⊢ (long)
  have c := (ite_ne_right_iff.1 l.ne).1
  --> c : 0 < slV (slPlace k i) x.1 x.2.1 x.2.2 ∧ slResidual i x.1 x.2.1 x.2.2 < slSize 72  ⊢ (long)
  rw [if_pos l]
  rw [if_pos c] at l ⊢
  --> l : slWalk r (slWord k i j) j k (slScale k i * if i < 3 then slResidual i x.1 x.2.1 x.2.2 / slV (slPlace k i) x.1 x.2.1 x.2.2 else slResidual i x.1 x.2.1 x.2.2) 1 x.1 x.2.1 x.2.2 < 2
  --> ⊢ (long)
  obtain ⟨m, d, q⟩ := h.residual hi c.2
  --> m : |x.1| ≤ 1 ∧ 0 < rad x;  d : x ∈ domain i;  q : slResidual i x.1 x.2.1 x.2.2 = e i x  ⊢ (long)
  use d
  simp only [h.walk hk hj _ l, if_neg k0]
  rw [q, h.V_eq (place_lt k hk i hi).1 m c.1, show ite (i < 3) .. = G W e k i x by rw [G, div_ite, div_one], F, slBeta.spec]
  exact congrArg _ (by ring)

theorem rank_eq (hp : Edge p) (ok : (slRank p y at% x) < 9223372036854775808) : (slRank p y at% x) = digits (rank W p x y) := by
  have m y (ok : (slMass (ax p) y at% x) ≠ 0) : ∫ y in low (ax p) x..y, W (ax p) (put (ax p) x y)
      = slUnit * slFade 32 (if ax p = 0 then x.2.2 else x.2.1) ^ 4 * slMass (ax p) y at% x := by
    rw [slMass.spec, low_eq] at ok ⊢
    --> ok : (have x_1 := if ax p = 0 then x.2.2 else x.2.1; have lo := low (ax p) x; have s := slSlabOf x.1; have i := slBinOf x_1; have k := slBinOf lo; have l := slBinOf y; have r := max 32 |x_1|; if s < slSlabs ∧ 2 * ↑s < (x.1 + 1) * ↑slSlabs ∧ (x.1 + 1) * ↑slSlabs < 2 * ↑s + 2 ∧ slBin i x_1 = 1 ∧ slBin k lo = 1 ∧ slBin l y = 1 then slPrim (ax p) s i l (slSqueeze r y) - slPrim (ax p) s i k (slSqueeze r lo) else 0) ≠ 0
    --> ⊢ … = … * have x_1 := if ax p = 0 then x.2.2 else x.2.1; have lo := low (ax p) x; have s := slSlabOf x.1; have i := slBinOf x_1; have k := slBinOf lo; have l := slBinOf y; have r := max 32 |x_1|; if s < slSlabs ∧ 2 * ↑s < (x.1 + 1) * ↑slSlabs ∧ (x.1 + 1) * ↑slSlabs < 2 * ↑s + 2 ∧ slBin i x_1 = 1 ∧ slBin k lo = 1 ∧ slBin l y = 1 then slPrim (ax p) s i l (slSqueeze r y) - slPrim (ax p) s i k (slSqueeze r lo) else 0
    dsimp only at ok ⊢
    have c := (ite_ne_right_iff.1 ok).1
    --> c : slSlabOf x.1 < slSlabs ∧ 2 * ↑(slSlabOf x.1) < (x.1 + 1) * ↑slSlabs ∧ (x.1 + 1) * ↑slSlabs < 2 * ↑(slSlabOf x.1) + 2 ∧ slBin (slBinOf (if ax p = 0 then x.2.2 else x.2.1)) (if ax p = 0 then x.2.2 else x.2.1) = 1 ∧ slBin (slBinOf (low (ax p) x)) (low (ax p) x) = 1 ∧ slBin (slBinOf y) y = 1
    --> ⊢ (long)
    rw [if_pos c, h.prim (by unfold ax; omega) ⟨c.1, c.2.1, c.2.2.1⟩ rfl c.2.2.2.1 c.2.2.2.2.1 c.2.2.2.2.2]
  rw [slRank.spec, ← ax.eq_1] at ok ⊢
  --> ok : (have d := ax p; have p_1 := if 4 < p then slMass d y x.1 x.2.1 x.2.2 else y - slLow d x.1 x.2.1 x.2.2; have q := if 4 < p then slMass d (slLow d x.1 x.2.1 x.2.2 + slLen d x.1) x.1 x.2.1 x.2.2 else slLen d x.1; if x.1 ≠ 0 ∧ p_1 ≠ 0 ∧ q ≠ 0 then slFloor (slShort (p_1 / q)) else 9223372036854775808) < 9223372036854775808
  --> ⊢ (have d := ax p; have p_1 := if 4 < p then slMass d y x.1 x.2.1 x.2.2 else y - slLow d x.1 x.2.1 x.2.2; have q := if 4 < p then slMass d (slLow d x.1 x.2.1 x.2.2 + slLen d x.1) x.1 x.2.1 x.2.2 else slLen d x.1; if x.1 ≠ 0 ∧ p_1 ≠ 0 ∧ q ≠ 0 then slFloor (slShort (p_1 / q)) else 9223372036854775808) = digits (rank W p x y)
  simp only [short, fun d => id (@low_eq d x), id len_eq] at ok ⊢
  have c := (ite_ne_right_iff.1 ok.ne).1
  --> c : x.1 ≠ 0 ∧ (if 4 < p then slMass (ax p) y x.1 x.2.1 x.2.2 else y - low (ax p) x) ≠ 0 ∧ (if 4 < p then slMass (ax p) (low (ax p) x + len (ax p) x.1) x.1 x.2.1 x.2.2 else len (ax p) x.1) ≠ 0
  --> ⊢ (long)
  rw [if_pos c] at ok ⊢
  --> ok : slFloor ((if 4 < p then slMass (ax p) y x.1 x.2.1 x.2.2 else y - low (ax p) x) / if 4 < p then slMass (ax p) (low (ax p) x + len (ax p) x.1) x.1 x.2.1 x.2.2 else len (ax p) x.1) < 9223372036854775808
  --> ⊢ slFloor ((if 4 < p then slMass (ax p) y x.1 x.2.1 x.2.2 else y - low (ax p) x) / if 4 < p then slMass (ax p) (low (ax p) x + len (ax p) x.1) x.1 x.2.1 x.2.2 else len (ax p) x.1) = digits (rank W p x y)
  rw [floor_eq ok, rank]
  --> ⊢ digits … = digits (if 4 < p then (∫ (s : ℝ) in 0..(y - low (ax p) x) / len (ax p) x.1, W (ax p) (slide (ax p) x s)) / ∫ (s : ℝ) in 0..1, W (ax p) (slide (ax p) x s) else (y - low (ax p) x) / len (ax p) x.1)
  have l := len_ne (d := ax p) c.1
  --> l : len (ax p) x.1 ≠ 0
  split_ifs at c ⊢
  swap; /-> h✝ : ¬4 < p;  c : x.1 ≠ 0 ∧ y - low (ax p) x ≠ 0 ∧ len (ax p) x.1 ≠ 0  ⊢ digits ((y - low (ax p) x) / len (ax p) x.1) = digits ((y - low (ax p) x) / len (ax p) x.1) -/ rfl
  --> h✝ : 4 < p;  c : x.1 ≠ 0 ∧ slMass (ax p) y x.1 x.2.1 x.2.2 ≠ 0 ∧ … ≠ 0
  --> ⊢ digits (slMass (ax p) y x.1 x.2.1 x.2.2 / …) = digits (… / …)
  rw [slide_eq c.1, slide_eq c.1, mul_one, mul_div_cancel₀ _ l, add_sub_cancel, div_div_div_cancel_right₀ l, m _ c.2.1, m _ c.2.2,
    mul_div_mul_left _ _ (mul_ne_zero (by simp [slUnit]) (pow_pos (fade_gt Nat.ofNat_pos) 4).ne')]

theorem inward {r q : Draw} (σ : State) (hp : (if i < 3 then 3 else 7) - k = p) (E : Edge p) (hm : j ≠ 0 → s = σ.2.2.2.1) (hy : σ.2.2.1 = y * z)
    (ok : ((slInward r q k i j s σ.1 y at% x) at% σ.2.1) ≠ 0) : letI τ := hop W p σ (uniform q 0)
    ∃ l n, (j ≠ 0 → n = τ.2.2.2.1) ∧ τ.2.2.1 = l * z ∧ ((slInward r q k i j s σ.1 y at% x) at% σ.2.1)
      = if k = 0 then arrive r i j l x τ else (slInward r (part q 0) (k - 1) i j n τ.1 l at% x) at% τ.2.1 := by
  rw [slInward.spec] at ok ⊢
  simp only [hp, short, ← ax.eq_1] at ok ⊢
  have c := (ite_ne_right_iff.1 ok).1
  rw [if_pos c]
  clear ok
  obtain ⟨a, c⟩ := c
  --> a : 0 < slStep 3 p (uniform q 0) σ.2.1.1 σ.2.1.2.1 σ.2.1.2.2  ⊢ (long)
  obtain ⟨a1, a2⟩ := h.step (by omega) (uniform_mem q 0) a
  --> a1 : slStep 3 p (uniform q 0) σ.2.1.1 σ.2.1.2.1 σ.2.1.2.2 = alive W p σ.2.1
  --> a2 : (slStep 0 p (uniform q 0) σ.2.1.1 σ.2.1.2.1 σ.2.1.2.2, slStep 1 p (uniform q 0) σ.2.1.1 σ.2.1.2.1 σ.2.1.2.2, slStep 2 p (uniform q 0) σ.2.1.1 σ.2.1.2.1 σ.2.1.2.2) = jump W p σ.2.1 (uniform q 0)
  --> ⊢ (long)
  have t : σ.2.1.1 = (jump W p σ.2.1 (uniform q 0)).1 := by rw [jump, if_neg (by omega), slide, put, apply_ite Prod.fst, ite_self]
  simp only [hop, arrive, if_pos a]
  generalize jump W p .. = w at a2 t ⊢
  --> w : Pt
  --> a2 : (slStep 0 p (uniform q 0) σ.2.1.1 σ.2.1.2.1 σ.2.1.2.2, slStep 1 p (uniform q 0) σ.2.1.1 σ.2.1.2.1 σ.2.1.2.2, slStep 2 p (uniform q 0) σ.2.1.1 σ.2.1.2.1 σ.2.1.2.2) = w
  --> t : σ.2.1.1 = w.1  ⊢ (long)
  simp only [Prod.ext_iff] at a2
  --> a2 : … = w.1 ∧ … = w.2.1 ∧ … = w.2.2  ⊢ (long)
  simp only [if_pos a] at c
  --> c : 0 < slStep 3 (9 - p) (uniform q 0) σ.2.1.1 (slStep 1 p (uniform q 0) σ.2.1.1 σ.2.1.2.1 σ.2.1.2.2) (slStep 2 p (uniform q 0) σ.2.1.1 σ.2.1.2.1 σ.2.1.2.2) ∧ (if j = 0 then 0 else slRank (9 - p) (if ax p = 0 then σ.2.1.2.1 else σ.2.1.2.2) σ.2.1.1 (slStep 1 p (uniform q 0) σ.2.1.1 σ.2.1.2.1 σ.2.1.2.2) (slStep 2 p (uniform q 0) σ.2.1.1 σ.2.1.2.1 σ.2.1.2.2)) < 9223372036854775808
  --> ⊢ (long)
  simp only [a1, a2] at c ⊢
  --> c : 0 < slStep 3 (9 - p) (uniform q 0) σ.2.1.1 w.2.1 w.2.2 ∧ (if j = 0 then 0 else slRank (9 - p) … σ.2.1.1 w.2.1 w.2.2) < 9223372036854775808
  --> ⊢ (long)
  rw [t] at c ⊢
  --> c : 0 < slStep 3 (9 - p) (uniform q 0) w.1 w.2.1 w.2.2 ∧ (if j = 0 then 0 else slRank (9 - p) … w.1 w.2.1 w.2.2) < 9223372036854775808
  --> ⊢ (long)
  rw [(h.step (by omega) (uniform_mem q 0) c.1).1, hy, mul_left_comm, ← mul_assoc]
  by_cases n : j = 0 <;> simp only [n, reduceIte] at c ⊢
  --> n : j = 0;  c : 0 < slStep 3 (9 - p) (uniform q 0) w.1 w.2.1 w.2.2 ∧ 0 < 9223372036854775808
  --> ⊢ (long)
  · exact ⟨_, _, nofun, rfl, rfl⟩
  --> n : ¬j = 0;  c : … ∧ … < 9223372036854775808  ⊢ (long)
  rw [h.rank_eq (by omega) c.2, hm n]
  exact ⟨_, _, fun _ => rfl, rfl, rfl⟩

theorem enter_eq {r : Draw} (z : ℝ) (ok : (slEnter r i j a at% x) ≠ 0) :
    letI τ := enter W i a z x (part (part r 0) 0)
    ∃ l, τ.2.2.1 = l * z ∧ (slEnter r i j a at% x) = arrive r i j l x τ := by
  have E : Edge (if i < 3 then 3 else 7) ∧ Edge ((if i < 3 then 3 else 7) - 1) := by split_ifs <;> decide
  have one {q s y} σ m k ok := h.inward (r := r) (q := q) (i := i) (j := j) (k := 0) (s := s) (y := y) (z := z) (x := x) σ (Nat.sub_zero _) E.1 m k ok
  simp only [slEnter.spec, J_eq, enter, start] at ok ⊢
  --> ok : (if i % 4 = 0 then slInward r (part (part (part r 0) 0) 0) 0 i j (slDigit (part (part r 0) 0)) a 1 x.1 x.2.1 x.2.2 x.1 x.2.1 x.2.2 else if i = 5 then slInward r (part (part r 0) 0) 1 i j 0 a 1 x.1 x.2.1 x.2.2 x.1 x.2.1 x.2.2 else slInward r (part (part r 0) 0) 1 i j 0 a 1 x.1 x.2.1 x.2.2 (J x).1 (J x).2.1 (J x).2.2) ≠ 0
  --> ⊢ (long)
  by_cases c : i % 4 = 0 <;> simp only [c, reduceIte] at ok one ⊢
  --> c : i % 4 = 0
  --> ok : slInward r (part (part (part r 0) 0) 0) 0 i j (slDigit (part (part r 0) 0)) a 1 x.1 x.2.1 x.2.2 x.1 x.2.1 x.2.2 ≠ 0
  --> ⊢ ∃ l, (hop W (if i < 3 then 3 else 7) (a, x, z, digits (uniform (part (part r 0) 0) 0), 0) (uniform (part (part (part r 0) 0) 0) 0)).2.2.1 = l * z ∧ slInward r (part (part (part r 0) 0) 0) 0 i j (slDigit (part (part r 0) 0)) a 1 x.1 x.2.1 x.2.2 x.1 x.2.1 x.2.2 = arrive r i j l x (hop W (if i < 3 then 3 else 7) (a, x, z, digits (uniform (part (part r 0) 0) 0), 0) (uniform (part (part (part r 0) 0) 0) 0))
  · obtain ⟨l, -, -, e⟩ := one (a, x, z, digits (uniform (part (part r 0) 0) 0), 0) (fun _ => slDigit.spec _) (one_mul _).symm ok
    --> h : Given W e✝;  l : ℝ
    exact ⟨l, e⟩
  --> c : ¬i % 4 = 0;  ok : (if i = 5 then … else …) ≠ 0  ⊢ (long)
  have two w (ok : ((slInward r (part (part r 0) 0) 1 i j 0 a 1 at% x) at% w) ≠ 0) := h.inward (a, w, z, 0, 0) rfl E.2 (fun _ => rfl) (one_mul _).symm ok
  obtain c | c := Classical.propComplete (i = 5) <;> simp only [c, if_true, if_false] at ok ⊢
  --> c : (i = 5) = True
  --> ok : slInward r (part (part r 0) 0) 1 i j 0 a 1 x.1 x.2.1 x.2.2 x.1 x.2.1 x.2.2 ≠ 0  ⊢ (long)
  all_goals
    obtain ⟨l, n, m, k, e⟩ := two _ ok
    rw [if_neg one_ne_zero] at e
    obtain ⟨l, -, -, k, f⟩ := one _ m k (e.symm.trans_ne ok)
    exact ⟨l, k, e.trans f⟩

end Given
end G1.Slack
end
end

section -- G1.Slack.Leaves
/-! The means of the slots add up to at most the slack. -/

noncomputable section
namespace G1.Slack
open MeasureTheory Finset Base Chance Mix Numerics ENNReal
open Ar (cells)
variable {W e : ℕ → Pt → ℝ} {c i j k n s : ℕ} {B : Pt → ℝ≥0∞}

theorem odds_nonneg : 0 ≤ slOdds n i j := by rw [slOdds.spec, short]; /-> ⊢ 0 ≤ if i ≤ n ∧ n < j then 4294967296 / ↑(j - i) else 0 -/ positivity

theorem odds (x : ℝ≥0∞) : ∑ z ∈ range k, .ofReal (slOdds z i j) * x * .ofReal (1 / (4294967296 : ℕ)) ≤ x := by
  simp only [slOdds.spec, short, ← sum_mul, ← mem_Ico, ← Nat.card_Ico]
  --> ⊢ (∑ i_1 ∈ range k, ENNReal.ofReal (if i_1 ∈ Ico i j then 4294967296 / ↑(#(Ico i j)) else 0)) * x * ENNReal.ofReal (1 / ↑4294967296) ≤ x
  grw [flat, mul_right_comm, ← ofReal_mul (by simp)]
  --> ⊢ ENNReal.ofReal (4294967296 * (1 / ↑4294967296)) * x ≤ x
  simp

theorem sum_mean {α : Type} [MeasurableSpace α] {μ : Measure α} {F : ℕ → α → ℝ≥0∞} {G : α → ℝ≥0∞} (h : ∀ u, ∑ i ∈ range n, F i u ≤ G u) : ∑ i ∈ range n, ∫⁻ u, F i u ∂μ ≤ ∫⁻ u, G u ∂μ := by
  grw [← h]
  --> ⊢ ∑ i ∈ range n, ∫⁻ (u : α), F i u ∂μ ≤ ∫⁻ (u : α), ∑ i ∈ range n, F i u ∂μ
  clear h
  induction n with
  --> ⊢ ∑ i ∈ range 0, ∫⁻ (u : α), F i u ∂μ ≤ ∫⁻ (u : α), ∑ i ∈ range 0, F i u ∂μ
  | zero => simp
  --> ih : ∑ i ∈ range n, ∫⁻ (u : α), F i u ∂μ ≤ ∫⁻ (u : α), ∑ i ∈ range n, F i u ∂μ
  --> ⊢ ∑ i ∈ range (n + 1), ∫⁻ (u : α), F i u ∂μ ≤ ∫⁻ (u : α), ∑ i ∈ range (n + 1), F i u ∂μ
  | succ n ih => simp only [sum_range_succ]; /-> ⊢ ∑ i ∈ range n, ∫⁻ (u : α), F i u ∂μ + ∫⁻ (u : α), F n u ∂μ ≤ ∫⁻ (u : α), ∑ i ∈ range n, F i u + F n u ∂μ -/ grw [ih, le_lintegral_add]

theorem grid_sum (m n : ℕ) (f : ℕ → ℕ → ℝ≥0∞) : ∑ i ∈ range (m * n), f (i / n) (i % n) = ∑ j ∈ range m, ∑ k ∈ range n, f j k := by
  rw [mul_comm, ← sum_strata]
  --> ⊢ ∑ n_1 ∈ range m, ∑ z ∈ range n, f ((n * n_1 + z) / n) ((n * n_1 + z) % n) = ∑ j ∈ range m, ∑ k ∈ range n, f j k
  exact sum_congr rfl fun j _ => sum_congr rfl fun k l => by rw [mem_range] at l; /-> j : ℕ;  x✝ : j ∈ range m;  k : ℕ;  l : k < n  ⊢ f ((n * j + k) / n) ((n * j + k) % n) = f j k -/ simp [Nat.mul_add_div l.pos, Nat.div_eq_of_lt l, Nat.mod_eq_of_lt l]

@[fun_prop] theorem meas_random : Measurable slRandom := measurable_randint ..
@[fun_prop] theorem meas_odds : Measurable ↿slOdds := .of_discrete (α := ℕ × ℕ × ℕ)

def Mean (f : Pt → Draw → ℝ) (s : ℝ≥0∞) : Prop :=
  ∃ g : Pt × Draw → ℝ≥0∞, Measurable g ∧ (∀ x r, f x r ≠ 0 → .ofReal (f x r) ≤ g (x, r)) ∧ ∫⁻ x, ∫⁻ r, g (x, r) ∂law ∂strip ≤ s

theorem Mean.deep {f : Pt → Draw → ℝ} {g : Pt × Draw → ℝ≥0∞} {s} (m : Measurable g) (h : ∀ x r, f x r ≠ 0 → .ofReal (f x r) ≤ g (x, part (part r 0) 0))
    (e : ∫⁻ x, ∫⁻ r, g (x, r) ∂law ∂strip = s) : Mean f s :=
  have P := (law_part 0).comp (law_part 0)
  ⟨_, m.comp (measurable_id.prodMap P.1), h, ((lintegral_congr fun _ => P.lintegral_comp (m.comp measurable_prodMk_left)).trans e).le⟩

theorem Mean.point {a} (h : Mean (fun x r => slSlot r i s at% x) a) : ∃ B, Measurable B ∧ Under (fun x r => slPoint r i s at% x) B ∧ ∫⁻ x, B x ∂strip ≤ a := by
  obtain ⟨g, m, l, e⟩ := h
  --> g : Pt × Draw → ℝ≥0∞;  m : Measurable g
  --> l : ∀ (x : Pt) (r : Draw), (fun x r => slSlot r i s x.1 x.2.1 x.2.2) x r ≠ 0 → ENNReal.ofReal ((fun x r => slSlot r i s x.1 x.2.1 x.2.2) x r) ≤ g (x, r)
  --> e : ∫⁻ (x : Pt), ∫⁻ (r : Draw), g (x, r) ∂law ∂strip ≤ a
  obtain ⟨B, k, u, e⟩ : ∃ B, Measurable B ∧ Under (fun (x : Pt) r => slSlot r i s at% x) B ∧ ∫⁻ x, B x ∂strip ≤ a := ⟨_, m.lintegral_prod_right',
    ⟨g, m, fun x r => (eq_or_ne (slSlot r i s at% x) 0).elim (by simp +contextual) (l x r), fun _ => le_rfl⟩, e⟩
  simp only [slPoint.spec, J_eq, rad_eq, short, one_div, inv_pow]
  --> ⊢ ∃ B, Measurable B ∧ Under (fun x r => if i = 2 then (rad x ^ 4)⁻¹ * slSlot r i s (J x).1 (J x).2.1 (J x).2.2 else slSlot r i s x.1 x.2.1 x.2.2) B ∧ ∫⁻ (x : Pt), B x ∂strip ≤ a
  split_ifs
  --> h✝ : i = 2  ⊢ ∃ B, Measurable B ∧ Under (fun x r => …) B ∧ ∫⁻ (x : Pt), B x ∂strip ≤ a
  · exact ⟨_, by fun_prop, (u.comp J).mul (fun x => (rad x ^ 4)⁻¹) fun _ => by positivity, ((lintegral_congr fun _ => mul_comm ..).trans (lintegral_J k)).trans_le e⟩
  --> h✝ : ¬i = 2
  --> ⊢ ∃ B, Measurable B ∧ Under (fun x r => slSlot r i s x.1 x.2.1 x.2.2) B ∧ ∫⁻ (x : Pt), B x ∂strip ≤ a
  · exact ⟨_, k, u, e⟩

theorem mixture (h : Facts) (hi : i < 6) (H : ℕ → Draw → ℝ≥0∞) (m : ∀ j, Measurable (H j)) :
    ∫⁻ r, H (slLeaf i (randint r 0 256)) (part r 0) ∂law = ∑ j ∈ range 3, .ofReal (slMany (i / 3 * 3 + j) / 256) * ∫⁻ r, H (i / 3 * 3 + j) r ∂law := by
  refine (mean_split _ (measurable_nat (f := fun (z : ℝ × Draw) k => H (slLeaf i k) z.2) (measurable_digit.comp measurable_fst) (by fun_prop))).trans
    ((mean_digit (Z := 256) (by decide) fun k => ∫⁻ r, H (slLeaf i k) r ∂law).trans ?_)
  --> ⊢ ∑ z ∈ range 256, (∫⁻ (r : Draw), H (slLeaf i z) r ∂law) * ENNReal.ofReal (1 / ↑256) = …
  rw [← congrArg range (h.slRests.2 i hi).2.1]
  --> ⊢ ∑ z ∈ range (slMany (i / 3 * 3) + slMany (i / 3 * 3 + 1) + slMany (i / 3 * 3 + 2)), … = …
  simp only [slLeaf.spec]
  --> ⊢ ∑ x ∈ …, (∫⁻ (r : Draw), H (i / 3 * 3 + if x < slMany (i / 3 * 3) then 0 else if x < slMany (i / 3 * 3) + slMany (i / 3 * 3 + 1) then 1 else 2) r ∂law) * ENNReal.ofReal (1 / ↑256) = …
  generalize slMany = M
  --> M : ℕ → ℕ
  --> ⊢ ∑ x ∈ range (M (i / 3 * 3) + M (i / 3 * 3 + 1) + M (i / 3 * 3 + 2)), (∫⁻ (r : Draw), H (i / 3 * 3 + if x < M (i / 3 * 3) then 0 else if x < M (i / 3 * 3) + M (i / 3 * 3 + 1) then 1 else 2) r ∂law) * ENNReal.ofReal (1 / ↑256) = ∑ j ∈ range 3, ENNReal.ofReal (↑(M (i / 3 * 3 + j)) / 256) * …
  simp only [sum_range_add, sum_range_succ]
  simp [sum_range, add_assoc, div_eq_mul_inv, mul_assoc, mul_comm (lintegral ..)]

def label (i : ℕ) (s : Pt × ℝ × ℕ × ℕ) : ℕ × ℝ :=
  (slAskLeaf i (digits ((s.1.1 + 4096) / 8192)) (digits ((s.1.2.1 + 4096) / 8192)) (digits ((s.1.2.2 + 4096) / 8192)) s.2.2.1 s.2.2.2, s.2.1)

@[fun_prop] theorem meas_label : Measurable (label i) := by
  have : Measurable ↿(slAskLeaf i) := .of_discrete (α := ℕ × ℕ × ℕ × ℕ × ℕ)
  unfold label; /-> ⊢ Measurable fun s => (slAskLeaf i (digits ((s.1.1 + 4096) / 8192)) (digits ((s.1.2.1 + 4096) / 8192)) (digits ((s.1.2.2 + 4096) / 8192)) s.2.2.1 s.2.2.2, s.2.1) -/ fun_prop

def twig (W e : ℕ → Pt → ℝ) (i : ℕ) (z : Pt) (r : Draw) := label i (z, leave W i (fun x => slScale 0 i * G W e 0 i x) z r)
def leaf (W e : ℕ → Pt → ℝ) (i : ℕ) (z : Pt) (r : Draw) := twig W e (slLeaf i (randint r 0 256)) z (part r 0)
def second (W e : ℕ → Pt → ℝ) (i : ℕ) (z : Pt) := ∫⁻ r, .ofReal ((twig W e i z r).2 ^ 2) ∂law
def crown (W e : ℕ → Pt → ℝ) (i : ℕ) (z : Pt) := ∫⁻ r, ∫⁻ q, spread slSquare slLeaves 0 (bunch (twig W e i z r) fun k => leaf W e i z (part q k)) ∂law ∂law
def atHub (W : ℕ → Pt → ℝ) (i : ℕ) (f : Pt → ℝ≥0∞) := .ofReal (slRest i) * ∫⁻ z, .ofReal (V W (slHub 0 i) z) * f z ∂strip

def pairCut (n o : ℕ) (ξ : ℕ → ℕ × ℝ) : ℕ :=
  letI S p k := ∑ j ∈ range k, slAskPower p (ξ j).1 (ξ 0).1
  slAskPair n o (slAskPower 0 (ξ (o / n % n)).1 (ξ 0).1) (S 0 (o / n)) (S 0 (o % n)) (S 0 n) (S 1 (o / n)) (S 1 (o % n)) (S 1 n)
def pairGap (k l : ℕ) (ξ : ℕ → ℕ × ℝ) : ℝ := slSquare (ξ 0).1 / (∑ k ∈ range (slLeaves + 1), slSquare (ξ k).1) * ((ξ k).2 - (ξ l).2) ^ 2 / (2 * slLeaves : ℕ)

@[fun_prop] theorem meas_pairCut : Measurable (pairCut n k) := by
  have : Measurable ↿(slAskPair n k) := .of_discrete (α := ℕ × ℕ × ℕ × ℕ × ℕ × ℕ × ℕ)
  have this p : Measurable ↿(slAskPower p) := .of_discrete (α := ℕ × ℕ)
  unfold pairCut; fun_prop

@[fun_prop] theorem meas_pairGap : Measurable (pairGap n k) := by
  have : Measurable slSquare := .of_discrete
  unfold pairGap; /-> ⊢ Measurable fun ξ => (slSquare (ξ 0).1 / ∑ k ∈ range (slLeaves + 1), slSquare (ξ k).1) * ((ξ n).2 - (ξ k).2) ^ 2 / ↑(2 * slLeaves) -/ fun_prop

theorem size_nonneg (k : ℕ) : 0 ≤ slSquare k := by simp only [slSquare.spec, slQuantum.spec]; /-> ⊢ 0 ≤ ↑(slAskSquare k % 65536 + 1) * (2 ^ (slAskSquare k / 65536) / 2 ^ 512) -/ exact mul_nonneg (Nat.cast_nonneg _) (by positivity)
theorem pairGap_nonneg {ξ} : 0 ≤ pairGap n k ξ :=
  div_nonneg (mul_nonneg (div_nonneg (size_nonneg _) (sum_nonneg' fun _ => size_nonneg _)) (sq_nonneg _)) (Nat.cast_nonneg _)

theorem running {S f : ℕ → ℕ} (h : ∀ k, S k = if k = 0 then 0 else S (k - 1) + f k) (k : ℕ) : S k = ∑ j ∈ range k, f (j + 1) :=
  (sum_range_induction _ _ (h 0) _ fun _ _ => h _).symm

namespace Given
variable (h : Given W e)
include h

theorem norm_le (hi : i < 6) : ∀ᵐ x ∂strip, V W (slPlace k i) x * G W e k i x ^ 2 ≤ (if k = 2 ∧ 3 ≤ i then 3 else 1 : ℕ) * (normWeight W i x * e i x ^ 2) := by
  filter_upwards [ae_V (W := W), h.wrap, ae_J h.wrap, ae_strip, ae_rad] with x v a b t r
  --> x : Pt;  v : ∀ (p : ℕ), p % 4 = 0 → V W p x = Jd (W (p / 2)) x;  a : Jd (W 0) x ≤ 3 * W 2 x
  --> b : Jd (W 0) (J x) ≤ 3 * W 2 (J x);  t : |x.1| < 1 ∧ x.1 ≠ 0;  r : 0 < rad x
  replace b : W 0 x ≤ 3 * Jd (W 2) x := by simpa [Jd, J_J t.1 r, rad_J, t.1.le, mul_div, le_div_iff₀, r] using b
  rw [G, div_pow, mul_div, mul_div_right_comm, ← mul_assoc]
  --> ⊢ V W (slPlace k i) x / (if i < 3 then V W (slPlace k i) x else 1) ^ 2 * e i x ^ 2 ≤ ↑(if k = 2 ∧ 3 ≤ i then 3 else 1) * normWeight W i x * e i x ^ 2
  refine mul_le_mul_of_nonneg_right ?_ (sq_nonneg _)
  --> ⊢ V W (slPlace k i) x / (if i < 3 then V W (slPlace k i) x else 1) ^ 2 ≤ ↑(if k = 2 ∧ 3 ≤ i then 3 else 1) * normWeight W i x
  by_cases c : k = 2 <;> interval_cases i <;> simp [slPlace, c, normWeight, sq, v, a] <;> simp [V, b, h.pos]

theorem diagonal (hi : i < 6) {N : Pt → ℝ} (d : Dom prof N) (p : ∀ x, 0 ≤ N x) (l : ∀ᵐ x ∂strip, N x ≤ normWeight W i x * e i x ^ 2) :
    ∃ D, Measurable D ∧ Integrable D strip ∧ N ≤ D ∧ (∀ x ∈ domain i, (slNorm i at% x) * e i x ^ 2 ≤ D x) ∧ ∫ x, D x ∂strip ≤ cells.integral i + tail i := by
  have m := measurable_domain i
  --> m : MeasurableSet (domain i)
  have r := h.res i hi
  --> r : cells.Residual W i (e i)
  have a : Dom prof fun x => cells.wt (tgtOf i) x * _ := (dom_glue (fun _ => continuous_const) _).mul ((h.all i).pow 2)
  --> a : Dom prof fun x => cells.wt (tgtOf i) x * e i x ^ 2
  have I := (a.int.indicator m).sup d.int
  --> I : Integrable (((domain i).indicator fun x => cells.wt (tgtOf i) x * e i x ^ 2) ⊔ N) strip
  refine ⟨_, (a.1.indicator m).sup d.1, I, le_sup_right, fun x k => ?_, ?_⟩
  --> x : Pt;  k : x ∈ domain i
  --> ⊢ … ≤ (((domain i).indicator fun x => cells.wt (tgtOf i) x * e i x ^ 2) ⊔ N) x
  · obtain c | c := eq_or_ne (slNorm i at% x) 0
    --> c : slNorm i x.1 x.2.1 x.2.2 = 0
    exacts [le_sup_of_le_right (by simp [c, p]), le_sup_of_le_left (by simp [k, h.norm_eq hi c])]
  --> ⊢ ∫ (x : Pt), (((domain i).indicator fun x => cells.wt (tgtOf i) x * e i x ^ 2) ⊔ N) x ∂strip ≤ cells.integral i + tail i
  refine (integral_add_compl m I).ge.trans (add_le_add (le_of_eq ?_) ?_)
  --> ⊢ ∫ (x : Pt) in domain i, … ∂strip = cells.integral i
  · rw [Cells.integral, ← restrict_domain]
    --> ⊢ … = ∫ (x : Pt) in domain i, combine i (cells.wt (tgtOf i) x) (cells.source i x) (cells.fn (tgtOf i) x) ∂strip
    exact setIntegral_congr_ae m <| by
      --> ⊢ ∀ᵐ (x : Pt) ∂strip, x ∈ domain i → … = …
      filter_upwards [l, r.weight] with x l w k
      --> x : Pt;  l : N x ≤ normWeight W i x * e i x ^ 2
      --> w : x ∈ domain i → normWeight W i x ≤ cells.wt (tgtOf i) x;  k : x ∈ domain i
      simp [k, combine, hi, ← r.eq x k]
      --> ⊢ N x ≤ cells.wt (tgtOf i) x * e i x ^ 2
      grw [l, w k]
  --> ⊢ ∫ (x : Pt) in (domain i)ᶜ, … ∂strip ≤ tail i
  grw [← ofReal_le_ofReal_iff (by unfold tail; positivity), ofReal_integral_eq_lintegral_ofReal I.restrict (.of_forall fun x => le_sup_of_le_right (p x)), ← r.outside]
  --> ⊢ ∫⁻ (x : Pt) in (domain i)ᶜ, ENNReal.ofReal (… x) ∂strip ≤ ∫⁻ (x : Pt) in (domain i)ᶜ, ENNReal.ofReal (normWeight W i x * e i x ^ 2) ∂strip
  exact setLIntegral_mono_ae' m.compl (l.mono fun x l (k : x ∉ _) => ofReal_le_ofReal (by simpa [k, max_eq_right (p x), -sup_le_iff]))

theorem slot (hk : k < 3) (k0 : k ≠ 0) (hi : i < 6) (hj : j < 6) : ∃ s, 0 ≤ s ∧ Mean (fun x r => slTerm (part (part r 0) 0) k i j at% x) (.ofReal s) ∧
    s ≤ slBudget k i j * (cells.integral i + tail i) - 2 * (slPair k i j * ∫ x, term W e k i j x ∂strip) := by
  have b := (h.facts.slBudgets.2.2.2 (k - 1) (by omega) i hi j hj).2
  --> b : ↑(if k - 1 + 1 = 2 ∧ 3 ≤ i then 3 else 1) * |slBeta (k - 1 + 1) i j| ≤ slBudget (k - 1 + 1) i j
  rw [Nat.sub_one_add_one k0] at b
  --> b : ↑(if k = 2 ∧ 3 ≤ i then 3 else 1) * |slBeta k i j| ≤ slBudget k i j
  have n := h.norm_le (k := k) hi
  --> n : ∀ᵐ (x : Pt) ∂strip, V W (slPlace k i) x * G W e k i x ^ 2 ≤ ↑(if k = 2 ∧ 3 ≤ i then 3 else 1) * (normWeight W i x * e i x ^ 2)
  have p : (0 : ℝ) < (if k = 2 ∧ 3 ≤ i then 3 else 1 : ℕ) := by positivity
  generalize Nat.cast (R := ℝ) (ite (k = 2 ∧ 3 ≤ i) ..) = f at b n p
  --> f : ℝ;  b : f * |slBeta k i j| ≤ slBudget k i j
  --> n : ∀ᵐ (x : Pt) ∂strip, V W (slPlace k i) x * G W e k i x ^ 2 ≤ f * (normWeight W i x * e i x ^ 2)
  --> p : 0 < f
  have b0 : 0 ≤ slBudget k i j := le_trans (by positivity) b
  have v := h.fitV (slPlace k i)
  --> v : Fit (V W (slPlace k i))
  obtain ⟨D, m, I, l, w, s⟩ := h.diagonal hi ((Dom.const f⁻¹).mul' (v.dom.mul ((h.dom_G k i).pow 2))) (fun x => by have := v.pos x; /-> x : Pt;  this : 0 < V W (slPlace k i) x  ⊢ 0 ≤ f⁻¹ * (V W (slPlace k i) x * G W e k i x ^ 2) -/ positivity)
    (n.mono fun x => (inv_mul_le_iff₀ p).2)
  --> D : Pt → ℝ;  m : Measurable D;  I : Integrable D strip
  --> l : (fun x => f⁻¹ * (V W (slPlace k i) x * G W e k i x ^ 2)) ≤ D
  --> w : ∀ x ∈ domain i, slNorm i x.1 x.2.1 x.2.2 * e i x ^ 2 ≤ D x
  --> s : ∫ (x : Pt), D x ∂strip ≤ cells.integral i + tail i
  let P x r := life W (Nat.digits 10 (slWord k i j)) x r * F W e k i j x (last W (Nat.digits 10 (slWord k i j)) x r)
  have d : Dom 1 fun z : Pt × Draw => P z.1 z.2 := h.dom_path (h.dom_F k i j) _ measurable_id
  have pos x r : 0 ≤ slBudget k i j * D x - 2 * slPair k i j * (V W (slPlace k i) x * P x r) := by
    have p := v.pos x
    --> p : 0 < V W (slPlace k i) x
    grw [← l x, ← b, sub_nonneg]
    --> ⊢ … ≤ f * |slBeta k i j| * (fun x => f⁻¹ * (V W (slPlace k i) x * G W e k i x ^ 2)) x
    trans V W (slPlace k i) x * G W e k i x ^ 2 * (|slBeta k i j| * (1 * 1))
    swap; /-> ⊢ V W (slPlace k i) x * G W e k i x ^ 2 * (|slBeta k i j| * (1 * 1)) ≤ … -/ exact le_of_eq (by field_simp)
    --> ⊢ … ≤ V W (slPlace k i) x * G W e k i x ^ 2 * (|slBeta k i j| * (1 * 1))
    refine le_trans (le_of_eq ?_) (mul_le_mul_of_nonneg_left ((le_abs_self _).trans (norm_mul_le_of_le (α := ℝ) le_rfl (norm_mul_le_of_le
      (h.life_le (Nat.digits 10 (slWord k i j)) x r) (cosine_le (slScale k i * G W e k i x) (slScale k j * G W e k j (last W (Nat.digits 10 (slWord k i j)) x r)))))) (by positivity))
    --> ⊢ … = … * (slBeta k i j * (life W (Nat.digits 10 (slWord k i j)) x r * cosine (slScale k i * G W e k i x) (slScale k j * G W e k j (last W (Nat.digits 10 (slWord k i j)) x r))))
    simp only [P, F, slBeta.spec]; /-> ⊢ 2 * slPair k i j * (V W (slPlace k i) x * (… * (slScale k i / slScale k j / 2 * G W e k i x ^ 2 * …))) = V W (slPlace k i) x * G W e k i x ^ 2 * (slPair k i j * slScale k i / slScale k j * (life W (Nat.digits 10 (slWord k i j)) x r * cosine (slScale k i * G W e k i x) (slScale k j * G W e k j (last W (Nat.digits 10 (slWord k i j)) x r)))) -/ ring
  have t := (Dom.const (2 * slPair k i j)).mul' (h.dom_term k i j)
  --> t : Dom prof fun x => 2 * slPair k i j * term W e k i j x
  obtain ⟨B, e⟩ : ∃ B, B = fun x => slBudget k i j * D x - 2 * slPair k i j * term W e k i j x := ⟨_, rfl⟩
  --> ⊢ ∃ s, 0 ≤ s ∧ … ∧ s ≤ … - 2 * (slPair k i j * ∫ (x : Pt), term W e✝ k i j x ∂strip)
  have q x : Dom 1 (P x) := d.comp measurable_prodMk_left
  have mean x : ∫ r, slBudget k i j * D x - 2 * slPair k i j * (V W (slPlace k i) x * P x r) ∂law = B x := by
    rw [integral_sub Dom.fin Dom.fin]
    --> ⊢ ∫ (a : Draw), slBudget k i j * D x ∂law - ∫ (a : Draw), 2 * slPair k i j * (V W (slPlace k i) x * P x a) ∂law = B x
    simp [integral_const_mul, e, term, op, P]
  have B0 x : 0 ≤ B x := mean x ▸ integral_nonneg (pos x)
  refine ⟨∫ x, B x ∂strip, integral_nonneg B0, .deep (((m.comp measurable_fst).const_mul (slBudget k i j)).sub
    (((v.1.comp measurable_fst).mul d.1).const_mul (2 * slPair k i j))).ennreal_ofReal (fun x r z => ofReal_le_ofReal ?_) ?_, ?_⟩
  --> x : Pt;  r : Draw;  z : slTerm (part (part r 0) 0) k i j x.1 x.2.1 x.2.2 ≠ 0
  --> ⊢ … ≤ ((fun x => slBudget k i j * (D ∘ Prod.fst) x) - fun x => 2 * slPair k i j * (V W (slPlace k i) ∘ Prod.fst * fun z => P z.1 z.2) x) (x, part (part r 0) 0)
  · obtain ⟨m, z⟩ := h.term_eq hk k0 hi hj _ z
    --> m : x ∈ domain i
    --> z : … = slBudget k i j * (slNorm i x.1 x.2.1 x.2.2 * e✝ i x ^ 2) - 2 * slPair k i j * (V W (slPlace k i) x * (life W (Nat.digits 10 (slWord k i j)) x (part (part r 0) 0) * F W e✝ k i j x (last W (Nat.digits 10 (slWord k i j)) x (part (part r 0) 0))))
    exact z.trans_le (by grw [w x m]; /-> ⊢ slBudget k i j * D x - 2 * slPair k i j * (V W (slPlace k i) x * (life W (Nat.digits 10 (slWord k i j)) x (part (part r 0) 0) * F W e✝ k i j x (last W (Nat.digits 10 (slWord k i j)) x (part (part r 0) 0)))) ≤ … -/ rfl)
  --> ⊢ ∫⁻ (x : Pt), ∫⁻ (r : Draw), ENNReal.ofReal (((fun x => slBudget k i j * (D ∘ Prod.fst) x) - fun x => 2 * slPair k i j * (V W (slPlace k i) ∘ Prod.fst * fun z => P z.1 z.2) x) (x, r)) ∂law ∂strip = ENNReal.ofReal (∫ (x : Pt), B x ∂strip)
  · rw [ofReal_integral_eq_lintegral_ofReal (by rw [e]; exact (I.const_mul _).sub t.int) (.of_forall B0)]
    --> ⊢ … = ∫⁻ (x : Pt), ENNReal.ofReal (B x) ∂strip
    exact lintegral_congr fun x => (mean x ▸ ofReal_integral_eq_lintegral_ofReal Dom.fin (.of_forall (pos x))).symm
  --> ⊢ ∫ (x : Pt), B x ∂strip ≤ …
  · grw [e, integral_sub (I.const_mul _) t.int, integral_const_mul, integral_const_mul, s, mul_assoc]

theorem pairs_le (hi : i < 6) (r : Draw) (x : Pt) (y : ℝ) (s : Pt × ℝ × ℕ × ℕ) (hy : s.2.1 = y * (slScale 0 i * G W e 0 i x)) :
    let ξ := bunch (label i s) fun k => leaf W e i s.1 (part (part r 0) k)
    letI n := slLeaves + 1
    ∃ o ∈ range (n * n), ((slPairs r i s.2.2.1 s.2.2.2 y at% x) at% s.1) ≤ slOdds (slRandom r) (pairCut n o ξ) (pairCut n (o + 1) ξ) * pairGap (o / n) (o % n) ξ := by
  intro ξ
  --> ξ : ℕ → ℕ × ℝ
  --> ⊢ ∃ o ∈ range ((slLeaves + 1) * (slLeaves + 1)), slPairs r i s.2.2.1 s.2.2.2 y x.1 x.2.1 x.2.2 s.1.1 s.1.2.1 s.1.2.2 ≤ slOdds (slRandom r) (pairCut (slLeaves + 1) o ξ) (pairCut (slLeaves + 1) (o + 1) ξ) * pairGap (o / (slLeaves + 1)) (o % (slLeaves + 1)) ξ
  obtain ⟨-, rfl, -, rfl, n, hn, u, hu, v, hv, w, hw, Y, hY, S, hS, cut, hc, l, -, o, ho, val, hV, E⟩ := (slPairs.spec r i s.2.2.1 s.2.2.2 y at% x) at% s.1
  --> n : ℕ;  hn : n = slLeaves + 1;  u : ℕ;  hu : u = slFloor ((s.1.1 + 4096) / 8192);  v : ℕ
  --> hv : v = slFloor ((s.1.2.1 + 4096) / 8192);  w : ℕ;  hw : w = slFloor ((s.1.2.2 + 4096) / 8192)
  --> Y : ℕ → ℕ
  --> hY : ∀ (k : ℕ), Y k = if k = 0 then slAskLeaf i u v w s.2.2.1 s.2.2.2 else slHint (part (part r 0) k) i u v w
  --> S : ℕ → ℕ → ℕ
  --> hS : ∀ (p k : ℕ), S p k = if k = 0 then 0 else S p (k - 1) + slAskPower p (Y (k - 1)) (Y 0)
  --> cut : ℕ → ℕ
  --> hc : ∀ (o : ℕ), cut o = slAskPair n o (slAskPower 0 (Y (o / n % n)) (Y 0)) (S 0 (o / n)) (S 0 (o % n)) (S 0 n) (S 1 (o / n)) (S 1 (o % n)) (S 1 n)
  --> l o : ℕ;  ho : o = (l + ∑ j ∈ range (n - 1), if cut (l + j + 1) ≤ slRandom r then 1 else 0) % (n * n)
  --> val : ℕ → ℝ
  --> hV : ∀ (k : ℕ), val k = if k = 0 then slWalk r 0 i 0 0 y x.1 x.2.1 x.2.2 else slOut (part (part r 0) k) i s.1.1 s.1.2.1 s.1.2.2
  --> E : slPairs r i s.2.2.1 s.2.2.2 y x.1 x.2.1 x.2.2 s.1.1 s.1.2.1 s.1.2.2 = have g := val (o / n); have h := val (o % n); if u < 9223372036854775808 ∧ v < 9223372036854775808 ∧ w < 9223372036854775808 ∧ g < 2 ∧ h < 2 then slOdds (slRandom r) (cut o) (cut (o + 1)) * (slShort (slSquare (Y 0) / ∑ k ∈ range n, slSquare (Y k)) * (g - h) ^ 2 / ↑(2 * slLeaves)) else 0
  simp only [E, ← hn]
  --> ⊢ ∃ o_1 ∈ range (n * n), (if u < 9223372036854775808 ∧ v < 9223372036854775808 ∧ w < 9223372036854775808 ∧ val (o / n) < 2 ∧ val (o % n) < 2 then slOdds (slRandom r) (cut o) (cut (o + 1)) * (slShort (slSquare (Y 0) / ∑ k ∈ range n, slSquare (Y k)) * (val (o / n) - val (o % n)) ^ 2 / ↑(2 * slLeaves)) else 0) ≤ slOdds (slRandom r) (pairCut n o_1 ξ) (pairCut n (o_1 + 1) ξ) * pairGap (o_1 / n) (o_1 % n) ξ
  refine ⟨o, mem_range.2 (ho.trans_lt (Nat.mod_lt _ (by rw [hn]; positivity))), ?_⟩
  --> ⊢ … ≤ slOdds (slRandom r) (pairCut n o ξ) (pairCut n (o + 1) ξ) * pairGap (o / n) (o % n) ξ
  split_ifs with c
  swap; /-> c : ¬(u < 9223372036854775808 ∧ v < 9223372036854775808 ∧ w < 9223372036854775808 ∧ val (o / n) < 2 ∧ val (o % n) < 2)  ⊢ 0 ≤ slOdds (slRandom r) (pairCut n o ξ) (pairCut n (o + 1) ξ) * pairGap (o / n) (o % n) ξ -/ exact mul_nonneg odds_nonneg pairGap_nonneg
  --> c : u < 9223372036854775808 ∧ v < 9223372036854775808 ∧ w < 9223372036854775808 ∧ val (o / n) < 2 ∧ val (o % n) < 2
  --> ⊢ slOdds (slRandom r) (cut o) (cut (o + 1)) * (slShort (slSquare (Y 0) / ∑ k ∈ range n, slSquare (Y k)) * (val (o / n) - val (o % n)) ^ 2 / ↑(2 * slLeaves)) ≤ slOdds (slRandom r) (pairCut n o ξ) (pairCut n (o + 1) ξ) * pairGap (o / n) (o % n) ξ
  rw [hu, hv, hw] at c
  --> c : slFloor ((s.1.1 + 4096) / 8192) < 9223372036854775808 ∧ slFloor ((s.1.2.1 + 4096) / 8192) < 9223372036854775808 ∧ slFloor ((s.1.2.2 + 4096) / 8192) < 9223372036854775808 ∧ val (o / n) < 2 ∧ val (o % n) < 2
  have a k : Y k = (ξ k).1 := by
    simp only [hY, hu, hv, hw, floor_eq c.1, floor_eq c.2.1, floor_eq c.2.2.1, ξ, bunch, apply_ite Prod.fst, slHint.spec, leaf, twig, label, leave,
      show ∀ r, slDigit r = digits (uniform r 0) from slDigit.spec]
  have b k (ok : val k < 2) : val k = (ξ k).2 := by
    simp only [hV, ξ, bunch] at ok ⊢
    --> ok : (if k = 0 then slWalk r 0 i 0 0 y x.1 x.2.1 x.2.2 else slOut (part (part r 0) k) i s.1.1 s.1.2.1 s.1.2.2) < 2
    --> ⊢ (if k = 0 then slWalk r 0 i 0 0 y x.1 x.2.1 x.2.2 else slOut (part (part r 0) k) i s.1.1 s.1.2.1 s.1.2.2) = (if k = 0 then label i s else leaf W e i s.1 (part (part r 0) k)).2
    split_ifs at ok ⊢
    --> h✝ : k = 0;  ok : slWalk r 0 i 0 0 y x.1 x.2.1 x.2.2 < 2
    --> ⊢ slWalk r 0 i 0 0 y x.1 x.2.1 x.2.2 = (label i s).2
    · simp only [h.walk three_pos hi _ ok, Nat.digits_zero, life, last, if_true, one_mul, label, hy]
    --> h✝ : ¬k = 0;  ok : slOut (part (part r 0) k) i s.1.1 s.1.2.1 s.1.2.2 < 2
    --> ⊢ slOut (part (part r 0) k) i s.1.1 s.1.2.1 s.1.2.2 = (leaf W e i s.1 (part (part r 0) k)).2
    simp only [slOut.spec] at ok ⊢
    --> ok : slWalk (part (part (part r 0) k) 0) (slRoute (slHub 0 (slLeaf i (randint (part (part r 0) k) 0 256))) (slPlace 0 (slLeaf i (randint (part (part r 0) k) 0 256)))) (slLeaf i (randint (part (part r 0) k) 0 256)) 0 0 1 s.1.1 s.1.2.1 s.1.2.2 < 2
    --> ⊢ slWalk (part (part (part r 0) k) 0) (slRoute (slHub 0 (slLeaf i (randint (part (part r 0) k) 0 256))) (slPlace 0 (slLeaf i (randint (part (part r 0) k) 0 256)))) (slLeaf i (randint (part (part r 0) k) 0 256)) 0 0 1 s.1.1 s.1.2.1 s.1.2.2 = …
    have this z : slLeaf i z < 6 := by clear * - hi; rw [slLeaf.spec]; generalize slMany = M; /-> M : ℕ → ℕ  ⊢ (i / 3 * 3 + if z < M (i / 3 * 3) then 0 else if z < M (i / 3 * 3) + M (i / 3 * 3 + 1) then 1 else 2) < 6 -/ split_ifs <;> omega
    simp only [h.walk three_pos (this _) _ ok, if_true, one_mul, leaf, twig, label, leave, route]
  simp only [b _ c.2.2.2.1, b _ c.2.2.2.2, hc, running (hS _), a, Nat.add_sub_cancel, short, pairCut, pairGap, ← hn, le_refl]

theorem meas_twig (i : ℕ) : Measurable fun z : Pt × Draw => twig W e i z.1 z.2 := by
  have := (h.dom_G 0 i).1
  --> this : Measurable (G W e 0 i)
  have := h.meas_last
  --> this : ∀ (w : List ℕ), Measurable fun z => last W w z.1 z.2
  have this w := (h.dom_life w).1
  --> this : ∀ (w : List ℕ), Measurable fun z => life W w z.1 z.2
  unfold twig leave; /-> ⊢ Measurable fun z => label i (z.1, life W (route (slHub 0 i) (slPlace 0 i)) z.1 z.2 * (fun x => slScale 0 i * G W e 0 i x) (last W (route (slHub 0 i) (slPlace 0 i)) z.1 z.2), digits (uniform z.2 0), digits (uniform (part z.2 0) 0)) -/ fun_prop

theorem meas_leaf (i : ℕ) : Measurable fun z : Pt × Draw => leaf W e i z.1 z.2 :=
  have := h.meas_twig
  measurable_nat (f := fun (z : Pt × Draw) k => twig W e (slLeaf i k) z.1 (part z.2 0)) ((measurable_randint ..).comp measurable_snd) (by fun_prop)

theorem spare (hi : i < 6) : ∃ a b, Mean (fun x r => slSpare r i at% x) a ∧ a + atHub W i (second W e i) = .ofReal b ∧ 0 ≤ b ∧
    b ≤ (∑ j ∈ range 6, slBudget 0 i j) * (cells.integral i + tail i) := by
  obtain ⟨-, -, p, k⟩ := h.facts.slRests.2 i hi
  --> p : 0 < slRest i;  k : slRest i * slScale 0 i ^ 2 ≤ ∑ j ∈ range 6, slBudget 0 i j
  simp only [slSpare.spec, short]
  generalize ∑ j ∈ range 6, slBudget 0 i j = b at k ⊢
  --> b : ℝ;  k : slRest i * slScale 0 i ^ 2 ≤ b  ⊢ (long)
  have b0 : 0 ≤ b := le_trans (by positivity) k
  have v := h.fitV (slPlace 0 i)
  --> v : Fit (V W (slPlace 0 i))  ⊢ (long)
  have n x := mul_nonneg (v.pos x).le (sq_nonneg (G W e 0 i x))
  --> n : ∀ (x : Pt), 0 ≤ V W (slPlace 0 i) x * G W e 0 i x ^ 2  ⊢ (long)
  obtain ⟨D, m, I, l, w, s⟩ := h.diagonal hi (v.dom.mul ((h.dom_G 0 i).pow 2)) n (by simpa using h.norm_le (k := 0) hi)
  --> D : Pt → ℝ;  m : Measurable D;  I : Integrable D strip
  --> l : (fun x => V W (slPlace 0 i) x * G W e 0 i x ^ 2) ≤ D
  --> w : ∀ x ∈ domain i, slNorm i x.1 x.2.1 x.2.2 * e i x ^ 2 ≤ D x
  --> s : ∫ (x : Pt), D x ∂strip ≤ cells.integral i + tail i  ⊢ (long)
  have D0 x := mul_nonneg b0 ((n x).trans (l x))
  --> D0 : ∀ (x : Pt), 0 ≤ b * D x  ⊢ (long)
  obtain ⟨mσ, -, F⟩ := h.flow hi ((h.dom_G 0 i).1.const_mul (slScale 0 i))
  --> mσ : Measurable fun z => enter W i (V W (slPlace 0 i) z.1) (slScale 0 i * G W e 0 i z.1) z.1 z.2
  --> F : ∀ (Φ : Pt × ℝ × ℕ × ℕ → ℝ≥0∞), Measurable Φ → ∫⁻ (a : Pt × Draw), ENNReal.ofReal ((fun z => enter W i (V W (slPlace 0 i) z.1) (slScale 0 i * G W e 0 i z.1) z.1 z.2) a).1 * Φ ((fun z => enter W i (V W (slPlace 0 i) z.1) (slScale 0 i * G W e 0 i z.1) z.1 z.2) a).2 ∂strip.prod law = ∫⁻ (z : Pt), ENNReal.ofReal (V W (slHub 0 i) z) * ∫⁻ (r : Draw), Φ (z, leave W i (fun x => slScale 0 i * G W e 0 i x) z r) ∂law ∂strip
  --> ⊢ (long)
  let σ (z : Pt × Draw) := enter W i (V W (slPlace 0 i) z.1) (slScale 0 i * G W e 0 i z.1) z.1 z.2
  let g z := ENNReal.ofReal (slRest i * ((σ z).1 * (σ z).2.2.1 ^ 2))
  have mg : Measurable g := by have : Measurable σ := mσ; clear_value σ; fun_prop
  have le x := h.enter_le (i := i) (v.pos x).le (slScale 0 i * G W e 0 i x) x
  --> le : ∀ (x : Pt) (r : Draw), 0 ≤ (enter W i (V W (slPlace 0 i) x) (slScale 0 i * G W e 0 i x) x r).1 ∧ (enter W i (V W (slPlace 0 i) x) (slScale 0 i * G W e 0 i x) x r).1 * (enter W i (V W (slPlace 0 i) x) (slScale 0 i * G W e 0 i x) x r).2.2.1 ^ 2 ≤ V W (slPlace 0 i) x * (slScale 0 i * G W e 0 i x) ^ 2
  --> ⊢ (long)
  have M := ((m.comp measurable_fst).const_mul b).ennreal_ofReal.fun_sub mg
  --> M : Measurable fun i => ENNReal.ofReal (b * (D ∘ Prod.fst) i) - g i  ⊢ (long)
  refine ⟨_, _, .deep M (fun x r ok => ?_) (lintegral_prod _ M.aemeasurable).symm, ?_, integral_nonneg (μ := strip) D0, by grw [integral_const_mul, s]⟩
  --> x : Pt;  r : Draw  ⊢ (long)
  · have k := (ite_ne_right_iff.1 ok).1
    --> k : 0 < if 0 < slV (slPlace 0 i) x.1 x.2.1 x.2.2 ∧ slResidual i x.1 x.2.1 x.2.2 < slSize 72 then slEnter r i 0 (slV (slPlace 0 i) x.1 x.2.1 x.2.2) x.1 x.2.1 x.2.2 else 0
    --> ⊢ (long)
    obtain ⟨c, n⟩ := ite_ne_right_iff.1 k.ne'
    --> c : 0 < slV (slPlace 0 i) x.1 x.2.1 x.2.2 ∧ slResidual i x.1 x.2.1 x.2.2 < slSize 72
    --> n : slEnter r i 0 (slV (slPlace 0 i) x.1 x.2.1 x.2.2) x.1 x.2.1 x.2.2 ≠ 0  ⊢ (long)
    obtain ⟨m, d, q⟩ := h.residual hi c.2
    --> m : |x.1| ≤ 1 ∧ 0 < rad x;  d : x ∈ domain i;  q : slResidual i x.1 x.2.1 x.2.2 = e i x  ⊢ (long)
    rw [if_pos k, if_pos c, q, h.V_eq (place_lt 0 three_pos i hi).1 m c.1, show ite (i < 3) .. = G W e 0 i x by rw [G, div_ite, div_one]]
    --> ⊢ ENNReal.ofReal (b * (slNorm i x.1 x.2.1 x.2.2 * e i x ^ 2) - slRest i * (slEnter r i 0 (V W (slPlace 0 i) x) x.1 x.2.1 x.2.2 * (slScale 0 i * G W e 0 i x) ^ 2)) ≤ ENNReal.ofReal (b * (D ∘ Prod.fst) (x, part (part r 0) 0)) - g (x, part (part r 0) 0)
    obtain ⟨l, a, b⟩ := h.enter_eq (slScale 0 i * G W e 0 i x) (h.V_eq (place_lt 0 three_pos i hi).1 m c.1 ▸ n)
    --> k✝ : slRest i * slScale 0 i ^ 2 ≤ b✝;  b0 : 0 ≤ b✝;  D0 : ∀ (x : Pt), 0 ≤ b✝ * D x
    --> M : Measurable fun i => ENNReal.ofReal (b✝ * (D ∘ Prod.fst) i) - g i;  l : ℝ
    --> a : (enter W i (V W (slPlace 0 i) x) (slScale 0 i * G W e 0 i x) x (part (part r 0) 0)).2.2.1 = l * (slScale 0 i * G W e 0 i x)
    --> b : slEnter r i 0 (V W (slPlace 0 i) x) x.1 x.2.1 x.2.2 = arrive r i 0 l x (enter W i (V W (slPlace 0 i) x) (slScale 0 i * G W e 0 i x) x (part (part r 0) 0))
    --> ⊢ ENNReal.ofReal (b✝ * … - …) ≤ ENNReal.ofReal (b✝ * …) - g (x, part (part r 0) 0)
    grw [w x d, b, arrive, if_pos rfl, mul_assoc, ← mul_pow, ← a]
    --> ⊢ ENNReal.ofReal (b✝ * D x - slRest i * ((enter W i (V W (slPlace 0 i) x) (slScale 0 i * G W e 0 i x) x (part (part r 0) 0)).1 * (enter W i (V W (slPlace 0 i) x) (slScale 0 i * G W e 0 i x) x (part (part r 0) 0)).2.2.1 ^ 2)) ≤ …
    exact (ofReal_sub _ (mul_nonneg p.le (mul_nonneg (le ..).1 (sq_nonneg _)))).le
  --> ⊢ ∫⁻ (z : Pt × Draw), ENNReal.ofReal (b * (D ∘ Prod.fst) z) - g z ∂strip.prod law + atHub W i (second W e i) = ENNReal.ofReal (∫ (x : Pt), b * D x ∂strip)
  rw [atHub, show ∫⁻ z, _ * second W e i z ∂strip = _ from (F (fun s => .ofReal (s.2.1 ^ 2)) (by fun_prop)).symm, ← lintegral_const_mul' _ _ ofReal_ne_top]
  --> ⊢ … + ∫⁻ (a : Pt × Draw), ENNReal.ofReal (slRest i) * (ENNReal.ofReal ((fun z => enter W i (V W (slPlace 0 i) z.1) (slScale 0 i * G W e 0 i z.1) z.1 z.2) a).1 * ENNReal.ofReal (((fun z => enter W i (V W (slPlace 0 i) z.1) (slScale 0 i * G W e 0 i z.1) z.1 z.2) a).2.2.1 ^ 2)) ∂strip.prod law = …
  simp only [← ofReal_mul' (sq_nonneg _), ← ofReal_mul p.le]
  --> ⊢ … + ∫⁻ (a : Pt × Draw), ENNReal.ofReal (slRest i * ((enter W i (V W (slPlace 0 i) a.1) (slScale 0 i * G W e 0 i a.1) a.1 a.2).1 * (enter W i (V W (slPlace 0 i) a.1) (slScale 0 i * G W e 0 i a.1) a.1 a.2).2.2.1 ^ 2)) ∂strip.prod law = …
  refine (lintegral_add_right _ mg).symm.trans ((lintegral_congr fun z => tsub_add_cancel_of_le (ofReal_le_ofReal ?_)).trans ?_)
  --> z : Pt × Draw  ⊢ slRest i * ((σ z).1 * (σ z).2.2.1 ^ 2) ≤ b * (D ∘ Prod.fst) z
  · have := n z.1
    --> this : 0 ≤ V W (slPlace 0 i) z.1 * G W e 0 i z.1 ^ 2
    grw [(le ..).2, Function.comp, ← l z.1, ← k]; /-> ⊢ slRest i * (V W (slPlace 0 i) z.1 * (slScale 0 i * G W e 0 i z.1) ^ 2) ≤ slRest i * slScale 0 i ^ 2 * (fun x => V W (slPlace 0 i) x * G W e 0 i x ^ 2) z.1 -/ exact le_of_eq (by ring)
  --> ⊢ ∫⁻ (a : Pt × Draw), ENNReal.ofReal (b * (D ∘ Prod.fst) a) ∂strip.prod law = …
  rw [lintegral_prod _ (by fun_prop), ofReal_integral_eq_lintegral_ofReal (I.const_mul _) (.of_forall D0)]
  --> ⊢ ∫⁻ (x : Pt), ∫⁻ (y : Draw), ENNReal.ofReal (b * (D ∘ Prod.fst) (x, y)) ∂law ∂strip = ∫⁻ (x : Pt), ENNReal.ofReal (b * D x) ∂strip
  simp

theorem spread_le (hi : i < 6) : Mean (fun x r => slSpread r i at% x) (atHub W i (crown W e i)) := by
  have p := (h.facts.slRests.2 i hi).2.2.1.le
  --> p : 0 ≤ slRest i
  have mL := h.meas_leaf i
  --> mL : Measurable fun z => leaf W e i z.1 z.2
  have F := h.flow hi ((h.dom_G 0 i).1.const_mul (slScale 0 i))
  --> F : Flow W (strip.prod law) (fun z => enter W i (V W (slPlace 0 i) z.1) (slScale 0 i * G W e 0 i z.1) z.1 z.2) (slHub 0 i) (leave W i fun x => slScale 0 i * G W e 0 i x)
  generalize hσ : (fun z : Pt × Draw => enter W i (V W (slPlace 0 i) z.1) (slScale 0 i * G W e 0 i z.1) z.1 z.2) = σ at F
  --> σ : Pt × Draw → State
  --> hσ : (fun z => enter W i (V W (slPlace 0 i) z.1) (slScale 0 i * G W e 0 i z.1) z.1 z.2) = σ
  --> F : Flow W (strip.prod law) σ (slHub 0 i) (leave W i fun x => slScale 0 i * G W e 0 i x)
  obtain ⟨mσ, -, F⟩ := F
  --> mσ : Measurable σ
  --> F : ∀ (Φ : Pt × ℝ × ℕ × ℕ → ℝ≥0∞), Measurable Φ → ∫⁻ (a : Pt × Draw), ENNReal.ofReal (σ a).1 * Φ (σ a).2 ∂strip.prod law = ∫⁻ (z : Pt), ENNReal.ofReal (V W (slHub 0 i) z) * ∫⁻ (r : Draw), Φ (z, leave W i (fun x => slScale 0 i * G W e 0 i x) z r) ∂law ∂strip
  obtain ⟨ξ, mξ, hξ⟩ : ∃ ξ : _ × (ℕ → Draw) → _, Measurable ξ ∧ ξ = fun s => bunch (label i s.1) fun k => leaf W e i s.1.1 (s.2 k) := ⟨_, by fun_prop, rfl⟩
  --> ξ : (Pt × ℝ × ℕ × ℕ) × (ℕ → Draw) → ℕ → ℕ × ℝ;  mξ : Measurable ξ
  --> hξ : ξ = fun s => bunch (label i s.1) fun k => leaf W e i s.1.1 (s.2 k)
  obtain ⟨Y, mY, hY⟩ : ∃ Y : Pt × Draw → _, Measurable Y ∧ Y = fun z => ξ ((σ (z.1, part z.2 0)).2, part z.2) := ⟨_, by fun_prop, rfl⟩
  --> Y : Pt × Draw → ℕ → ℕ × ℝ;  mY : Measurable Y
  --> hY : Y = fun z => ξ ((σ (z.1, part z.2 0)).2, part z.2)
  let t o ξ := ENNReal.ofReal (pairGap (o / (slLeaves + 1)) (o % (slLeaves + 1)) ξ)
  let g (z : Pt × Draw) y := .ofReal (σ (z.1, part z.2 0)).1 * ∑ o ∈ range ((slLeaves + 1) * (slLeaves + 1)),
    .ofReal (slOdds y (pairCut (slLeaves + 1) o (Y z)) (pairCut (slLeaves + 1) (o + 1) (Y z))) * t o (Y z)
  have mg : Measurable ↿g := by fun_prop
  have := @measurable_digit
  --> this : ∀ {Z : ℕ}, Measurable (digit Z)
  refine ⟨fun z => .ofReal (slRest i) * g (z.1, part z.2 0) (slRandom z.2), by clear_value g; fun_prop, fun x r ok => ?_, ?_⟩
  --> x : Pt;  r : Draw;  ok : (fun x r => slSpread r i x.1 x.2.1 x.2.2) x r ≠ 0
  --> ⊢ ENNReal.ofReal (… x r) ≤ (fun z => ENNReal.ofReal (slRest i) * g (z.1, part z.2 0) (slRandom z.2)) (x, r)
  · simp only [slSpread.spec, rad_eq] at ok ⊢
    --> ok : (if 0 < slV (slPlace 0 i) x.1 x.2.1 x.2.2 ∧ |x.1| ≤ 1 ∧ 0 < rad x then slRest i * slEnter r i 1 (slV (slPlace 0 i) x.1 x.2.1 x.2.2) x.1 x.2.1 x.2.2 else 0) ≠ 0
    --> ⊢ ENNReal.ofReal (if 0 < slV (slPlace 0 i) x.1 x.2.1 x.2.2 ∧ |x.1| ≤ 1 ∧ 0 < rad x then slRest i * slEnter r i 1 (slV (slPlace 0 i) x.1 x.2.1 x.2.2) x.1 x.2.1 x.2.2 else 0) ≤ ENNReal.ofReal (slRest i) * g (x, part r 0) (slRandom r)
    have c := (ite_ne_right_iff.1 ok).1
    --> c : 0 < slV (slPlace 0 i) x.1 x.2.1 x.2.2 ∧ |x.1| ≤ 1 ∧ 0 < rad x
    rw [if_pos c, h.V_eq (place_lt 0 three_pos i hi).1 c.2 c.1] at ok ⊢
    --> ok : slRest i * slEnter r i 1 (V W (slPlace 0 i) x) x.1 x.2.1 x.2.2 ≠ 0
    --> ⊢ ENNReal.ofReal (slRest i * slEnter r i 1 (V W (slPlace 0 i) x) x.1 x.2.1 x.2.2) ≤ …
    obtain ⟨l, a, b⟩ := h.enter_eq (slScale 0 i * G W e 0 i x) (right_ne_zero_of_mul ok)
    --> l : ℝ
    --> a : (enter W i (V W (slPlace 0 i) x) (slScale 0 i * G W e 0 i x) x (part (part r 0) 0)).2.2.1 = l * (slScale 0 i * G W e 0 i x)
    --> b : slEnter r i 1 (V W (slPlace 0 i) x) x.1 x.2.1 x.2.2 = arrive r i 1 l x (enter W i (V W (slPlace 0 i) x) (slScale 0 i * G W e 0 i x) x (part (part r 0) 0))
    obtain ⟨o, m, le⟩ := h.pairs_le hi r x l _ a
    --> o : ℕ;  m : o ∈ range ((slLeaves + 1) * (slLeaves + 1))
    simp only [g]
    --> ⊢ … ≤ ENNReal.ofReal (slRest i) * (ENNReal.ofReal (σ (x, part (part r 0) 0)).1 * ∑ o ∈ range ((slLeaves + 1) * (slLeaves + 1)), ENNReal.ofReal (slOdds (slRandom r) (pairCut (slLeaves + 1) o (Y (x, part r 0))) (pairCut (slLeaves + 1) (o + 1) (Y (x, part r 0)))) * t o (Y (x, part r 0)))
    grw [b, arrive, if_neg one_ne_zero, ofReal_mul p, ofReal_mul (h.enter_le ((h.fitV _).pos x).le ..).1, le, ofReal_mul odds_nonneg, ← single_le_sum_of_canonicallyOrdered m]
    simp only [t, hY, hξ, ← hσ, le_refl]
  --> ⊢ ∫⁻ (x : Pt), ∫⁻ (r : Draw), (fun z => ENNReal.ofReal (slRest i) * g (z.1, part z.2 0) (slRandom z.2)) (x, r) ∂law ∂strip ≤ atHub W i (crown W e i)
  simp only [lintegral_const_mul' _ _ ofReal_ne_top]
  --> ⊢ ENNReal.ofReal (slRest i) * ∫⁻ (a : Pt), ∫⁻ (a_1 : Draw), g (a, part a_1 0) (slRandom a_1) ∂law ∂strip ≤ atHub W i (crown W e i)
  refine mul_le_mul_right (le_trans ?_ ((F (fun s => ∫⁻ q, spread slSquare slLeaves 0 (ξ (s, part q)) ∂law) (by fun_prop)).trans (by rw [hξ]; rfl)).le) _
  --> ⊢ … ≤ ∫⁻ (a : Pt × Draw), ENNReal.ofReal (σ a).1 * ∫⁻ (q : Draw), spread slSquare slLeaves 0 (ξ ((σ a).2, part q)) ∂law ∂strip.prod law
  rw [lintegral_prod _ (by fun_prop)]
  --> ⊢ … ≤ ∫⁻ (x : Pt), ∫⁻ (y : Draw), ENNReal.ofReal (σ (x, y)).1 * ∫⁻ (q : Draw), spread slSquare slLeaves 0 (ξ ((σ (x, y)).2, part q)) ∂law ∂law ∂strip
  refine lintegral_mono fun x => ?_
  --> x : Pt  ⊢ ∫⁻ (a : Draw), g (x, part a 0) (slRandom a) ∂law ≤ …
  have m : Measurable fun z : ℝ × Draw => g (x, z.2) (digit 4294967296 z.1) := by clear_value g; fun_prop
  simp only [← lintegral_const_mul' _ _ ofReal_ne_top]
  --> ⊢ … ≤ ∫⁻ (y : Draw), ∫⁻ (a : Draw), ENNReal.ofReal (σ (x, y)).1 * spread slSquare slLeaves 0 (ξ ((σ (x, y)).2, part a)) ∂law ∂law
  rw [← mean_bunch (fun r f => .ofReal (σ (x, r)).1 * spread slSquare slLeaves 0 (ξ ((σ (x, r)).2, f))) (by fun_prop)
    fun r f => by simp only [hξ, fun a z => bunch_eq a fun k => leaf W e i z (f k)]]
  --> ⊢ … ≤ ∫⁻ (q : Draw), ENNReal.ofReal (σ (x, part q 0)).1 * spread slSquare slLeaves 0 (ξ ((σ (x, part q 0)).2, part q)) ∂law
  refine (((split 0).lintegral_comp m).trans (lintegral_prod_symm' _ m)).trans_le (lintegral_mono fun q => (mean_digit (by decide) (g (x, q))).trans_le ?_)
  --> q : Draw  ⊢ ∑ z ∈ range 4294967296, g (x, q) z * ENNReal.ofReal (1 / ↑4294967296) ≤ …
  simp only [g, mul_assoc, ← mul_sum]
  --> ⊢ ENNReal.ofReal (σ (x, part q 0)).1 * ∑ i ∈ range 4294967296, (∑ o ∈ range ((slLeaves + 1) * (slLeaves + 1)), ENNReal.ofReal (slOdds i (pairCut (slLeaves + 1) o (Y (x, q))) (pairCut (slLeaves + 1) (o + 1) (Y (x, q)))) * t o (Y (x, q))) * ENNReal.ofReal (1 / ↑4294967296) ≤ …
  simp only [sum_mul]
  --> ⊢ ENNReal.ofReal (σ (x, part q 0)).1 * ∑ x_1 ∈ range 4294967296, ∑ i ∈ …, ENNReal.ofReal (slOdds x_1 (pairCut (slLeaves + 1) i (Y (x, q))) (pairCut (slLeaves + 1) (i + 1) (Y (x, q)))) * t i (Y (x, q)) * ENNReal.ofReal (1 / ↑4294967296) ≤ …
  grw [sum_comm, odds, spread, ← grid_sum, hY]
  simp only [t, pairGap, le_refl]

theorem group (hi : i < 6) (z : Pt) : ∑ j ∈ range 3, .ofReal (slMany (i / 3 * 3 + j) / 256) * crown W e (i / 3 * 3 + j) z
    + .ofReal ((∑ j ∈ range 3, (if i / 3 * 3 + j = 2 then -1 else 1) * U W e 0 (i / 3 * 3 + j) z) ^ 2)
    ≤ ∑ j ∈ range 3, .ofReal (slMany (i / 3 * 3 + j) / 256) * second W e (i / 3 * 3 + j) z := by
  have m j : Measurable (twig W e j z) := ((h.meas_twig j).fun_comp (measurable_prodMk_left (x := z)) :)
  have l : Measurable (leaf W e i z) := ((h.meas_leaf i).fun_comp (measurable_prodMk_left (x := z)) :)
  have mix (H : ℕ × ℝ → ℝ≥0∞) (k : Measurable H) : ∫⁻ r, H (leaf W e i z r) ∂law = _ := mixture h.facts hi _ fun j => k.fun_comp (m j)
  --> mix : ∀ (H : ℕ × ℝ → ℝ≥0∞), Measurable H → ∫⁻ (r : Draw), H (leaf W e i z r) ∂law = ∑ j ∈ range 3, ENNReal.ofReal (↑(slMany (i / 3 * 3 + j)) / 256) * ∫⁻ (r : Draw), H (twig W e (i / 3 * 3 + j) z r) ∂law
  have d j : Dom 1 fun r => (twig W e j z r).2 := by
    simp only [twig, label, leave]
    --> ⊢ Dom 1 fun r => life W (route (slHub 0 j) (slPlace 0 j)) z r * (slScale 0 j * G W e 0 j (last W (route (slHub 0 j) (slPlace 0 j)) z r))
    exact ((h.dom_life _).comp measurable_prodMk_left).mul ((Dom.const _).mul ((h.dom_G 0 j).comp ((h.meas_last _).comp measurable_prodMk_left)))
  have M : law.map (leaf W e i z) = ∑ j ∈ range 3, ENNReal.ofReal (slMany (i / 3 * 3 + j) / 256) • law.map (twig W e (i / 3 * 3 + j) z) :=
    Measure.ext_of_lintegral _ fun H k => by simp only [lintegral_finsetSum_measure, lintegral_smul_measure, lintegral_map k l, lintegral_map k (m _), mix H k, smul_eq_mul]
  have I n j a : Integrable (·.2 ^ n) (ENNReal.ofReal a • law.map (twig W e j z)) :=
    ((integrable_map_measure (by fun_prop) (m j).aemeasurable).2 (by exact ((d j).pow n).fin)).smul_measure ofReal_ne_top
  refine le_trans (le_of_eq (congrArg₂ _ ?_ (congrArg (fun a => ENNReal.ofReal (a ^ 2)) ?_))) ((mean_spread (n := slLeaves) size_nonneg l
    (.comp_measurable (g := fun a : ℕ × ℝ => a.2 ^ 2) (M ▸ integrable_finsetSum_measure.2 fun _ _ => I ..) l)).trans_eq (mix (fun a => .ofReal (a.2 ^ 2)) (by fun_prop)))
  --> ⊢ … = ∫⁻ (q : Draw), spread slSquare slLeaves 0 fun k => leaf W e i z (part q k) ∂law
  · have b := mean_bunch (fun r f => spread slSquare slLeaves 0 (bunch (leaf W e i z r) fun k => leaf W e i z (f k))) (by fun_prop)
      fun r f => congrArg _ (bunch_eq _ fun k => leaf W e i _ (f k))
    --> b : ∫⁻ (q : Draw), spread slSquare slLeaves 0 (bunch (leaf W e i z (part q 0)) fun k => leaf W e i z (part q k)) ∂law = ∫⁻ (r : Draw), ∫⁻ (q : Draw), spread slSquare slLeaves 0 (bunch (leaf W e i z r) fun k => leaf W e i z (part q k)) ∂law ∂law
    have a (f : ℕ → ℕ × ℝ) : bunch (f 0) f = f := funext fun k => by cases k <;> rfl
    simp only [fun q => a fun k => leaf W e i z (part q k)] at b
    --> b : ∫⁻ (q : Draw), spread slSquare slLeaves 0 fun k => leaf W e i z (part q k) ∂law = …
    rw [b, mix (fun a => ∫⁻ q, spread slSquare slLeaves 0 (bunch a fun k => leaf W e i z (part q k)) ∂law) (by fun_prop)]
    --> ⊢ … = ∑ j ∈ range 3, ENNReal.ofReal (↑(slMany (i / 3 * 3 + j)) / 256) * ∫⁻ (r : Draw), ∫⁻ (q : Draw), spread slSquare slLeaves 0 (bunch (twig W e (i / 3 * 3 + j) z r) fun k => leaf W e i z (part q k)) ∂law ∂law
    exact sum_congr rfl fun j k => by simp only [crown, leaf, slLeaf.spec, show (i / 3 * 3 + j) / 3 = i / 3 by have := mem_range.1 k; /-> j : ℕ;  k : j ∈ range 3;  this : j < 3 -/ omega]
  --> ⊢ ∑ j ∈ range 3, … = ∫ (r : Draw), (leaf W e i z r).2 ∂law
  rw [← integral_map l.aemeasurable (f := Prod.snd) (by fun_prop), M, integral_finsetSum_measure fun _ _ => by simpa only [pow_one] using I 1 ..]
  --> ⊢ … = ∑ i_1 ∈ range 3, ∫ (a : ℕ × ℝ), a.2 ∂ENNReal.ofReal (↑(slMany (i / 3 * 3 + i_1)) / 256) • Measure.map (twig W e (i / 3 * 3 + i_1) z) law
  refine sum_congr rfl fun j k => ?_
  --> j : ℕ;  k : j ∈ range 3
  --> ⊢ … = ∫ (a : ℕ × ℝ), a.2 ∂ENNReal.ofReal (↑(slMany (i / 3 * 3 + j)) / 256) • Measure.map (twig W e (i / 3 * 3 + j) z) law
  have := (h.facts.slRests.2 (i / 3 * 3 + j) (by have := mem_range.1 k; omega)).1
  --> this : slMany (i / 3 * 3 + j) ≠ 0
  rw [integral_smul_measure, integral_map (m _).aemeasurable (by fun_prop), toReal_ofReal (by positivity)]
  --> ⊢ … = (↑(slMany (i / 3 * 3 + j)) / 256) • ∫ (x : Draw), (twig W e (i / 3 * 3 + j) z x).2 ∂law
  simp only [twig, label, leave, mul_left_comm (life ..), integral_const_mul, U, op, slScale.spec, if_true, smul_eq_mul]
  field_simp

theorem groups : ∑ i ∈ range 6, atHub W i (crown W e i) + .ofReal (∑ i ∈ range 6, ∑ j ∈ range 6, slPair 0 i j * ∫ x, V W (slHub 0 i) x * (U W e 0 i x * U W e 0 j x) ∂strip)
    ≤ ∑ i ∈ range 6, atHub W i (second W e i) := by
  have le {f : Pt → ℝ} (i : Integrable f strip) : .ofReal (∫ x, f x ∂strip) ≤ ∫⁻ x, .ofReal (f x) ∂strip :=
    ofReal_le_of_le_toReal ((integral_eq_lintegral_pos_part_sub_lintegral_neg_part i).trans_le (sub_le_self _ toReal_nonneg))
  have I i := integrable_finsetSum (range 6) fun j _ => h.int_pair 0 i j
  --> I : ∀ (i : ℕ), Integrable (fun a => ∑ i_1 ∈ range 6, slPair 0 i i_1 * (V W (slHub 0 i) a * (U W e 0 i a * U W e 0 i_1 a))) strip
  simp only [atHub, ← lintegral_const_mul' _ _ ofReal_ne_top, ← integral_const_mul, ← integral_finsetSum _ fun j _ => h.int_pair 0 _ j]
  --> ⊢ ∑ i ∈ range 6, ∫⁻ (a : Pt), ENNReal.ofReal (slRest i) * (ENNReal.ofReal (V W (slHub 0 i) a) * crown W e i a) ∂strip + ENNReal.ofReal (∑ x ∈ range 6, ∫ (a : Pt), ∑ i ∈ range 6, slPair 0 x i * (V W (slHub 0 x) a * (U W e 0 x a * U W e 0 i a)) ∂strip) ≤ ∑ i ∈ range 6, ∫⁻ (a : Pt), ENNReal.ofReal (slRest i) * (ENNReal.ofReal (V W (slHub 0 i) a) * second W e i a) ∂strip
  have this i : Measurable (second W e i) := ((h.meas_twig i).snd.pow_const 2).ennreal_ofReal.lintegral_prod_right'
  have this p := (h.fitV p).1
  --> this : ∀ (p : ℕ), Measurable (V W p)
  grw [← integral_finsetSum _ fun i _ => I i, le (integrable_finsetSum _ fun i _ => I i), sum_mean fun _ => le_rfl, le_lintegral_add,
    ← lintegral_finsetSum _ (by fun_prop)]
  --> ⊢ ∫⁻ (a : Pt), ∑ i ∈ range 6, … + ENNReal.ofReal (∑ i ∈ range 6, ∑ i_1 ∈ range 6, slPair 0 i i_1 * (V W (slHub 0 i) a * (U W e 0 i a * U W e 0 i_1 a))) ∂strip ≤ ∫⁻ (a : Pt), ∑ b ∈ range 6, ENNReal.ofReal (slRest b) * (ENNReal.ofReal (V W (slHub 0 b) a) * second W e b a) ∂strip
  refine lintegral_mono fun z => ?_
  --> z : Pt
  --> ⊢ ∑ i ∈ range 6, ENNReal.ofReal (slRest i) * (ENNReal.ofReal (V W (slHub 0 i) z) * crown W e i z) + ENNReal.ofReal (∑ i ∈ range 6, ∑ i_1 ∈ range 6, slPair 0 i i_1 * (V W (slHub 0 i) z * (U W e 0 i z * U W e 0 i_1 z))) ≤ ∑ b ∈ range 6, ENNReal.ofReal (slRest b) * (ENNReal.ofReal (V W (slHub 0 b) z) * second W e b z)
  have g i l := mul_le_mul_right (h.group (i := i) l z) (.ofReal (if i < 3 then slLeft else slRight) * .ofReal (V W (slHub 0 i) z))
  have g := add_le_add (g 0 (by decide)) (g 3 (by decide))
  rw [mul_add, mul_add, add_add_add_comm] at g
  refine le_trans (add_le_add (le_of_eq ?_) ?low) (g.trans_eq ?_)
  case low =>
    --> ⊢ … ≤ ENNReal.ofReal (if 0 < 3 then slLeft else slRight) * ENNReal.ofReal (V W (slHub 0 0) z) * ENNReal.ofReal ((∑ j ∈ range 3, (if 0 / 3 * 3 + j = 2 then -1 else 1) * U W e 0 (0 / 3 * 3 + j) z) ^ 2) + ENNReal.ofReal (if 3 < 3 then slLeft else slRight) * ENNReal.ofReal (V W (slHub 0 3) z) * ENNReal.ofReal ((∑ j ∈ range 3, (if 3 / 3 * 3 + j = 2 then -1 else 1) * U W e 0 (3 / 3 * 3 + j) z) ^ 2)
    iterate 2 rw [← ofReal_mul' ((h.fitV _).pos z).le, ← ofReal_mul' (sq_nonneg _)]
    --> ⊢ … ≤ ENNReal.ofReal ((if 0 < 3 then slLeft else slRight) * V W (slHub 0 0) z * … ^ 2) + ENNReal.ofReal ((if 3 < 3 then slLeft else slRight) * V W (slHub 0 3) z * … ^ 2)
    grw [← ofReal_add_le]
    --> ⊢ … ≤ ENNReal.ofReal (… * … + … * …)
    exact le_of_eq (congrArg _ (by simp [sum_range_succ, slPair.spec, slHub]; ring))
  --> ⊢ … = ENNReal.ofReal (if 0 < 3 then slLeft else slRight) * ENNReal.ofReal (V W (slHub 0 0) z) * ∑ j ∈ range 3, ENNReal.ofReal (↑(slMany (0 / 3 * 3 + j)) / 256) * crown W e (0 / 3 * 3 + j) z + ENNReal.ofReal (if 3 < 3 then slLeft else slRight) * ENNReal.ofReal (V W (slHub 0 3) z) * ∑ j ∈ range 3, ENNReal.ofReal (↑(slMany (3 / 3 * 3 + j)) / 256) * crown W e (3 / 3 * 3 + j) z
  all_goals
    simp only [slRest.spec, ofReal_mul' (div_nonneg (Nat.cast_nonneg _) (Nat.ofNat_nonneg 256))]
    simp [sum_range_succ, slHub]
    ring

end Given
end G1.Slack
end
end

section -- G1.Slack.Main
/-! If the slack were less than `slGain`, the bets would win with chance at most `10⁻⁹`. -/

noncomputable section
namespace G1.Slack
open MeasureTheory Finset Base Chance Mix Numerics ENNReal
open Ar (cells)
variable {W e : ℕ → Pt → ℝ} {c i j k n s : ℕ} {B : Pt → ℝ≥0∞}

theorem share_nonneg : 0 ≤ slShare i n := by rw [slShare.spec, short]; /-> ⊢ 0 ≤ if i < n then 1 / ↑n else 0 -/ positivity

theorem half_nonneg {a b : ℝ} : 0 ≤ slHalf c i a b := by rw [slHalf.spec]; /-> ⊢ 0 ≤ if slAskSplit c = 0 then 1 / 2 else ↑(if |b| ≤ |a| then i else 1 - i) -/ positivity

@[fun_prop] theorem meas_half : Measurable ↿(slHalf c i) := by
  change Measurable fun x : ℝ × ℝ => slHalf c i x.1 x.2
  simp only [slHalf.spec, Nat.cast_ite]
  --> ⊢ Measurable fun x => if slAskSplit c = 0 then 1 / 2 else if |x.2| ≤ |x.1| then ↑i else ↑(1 - i)
  exact .ite (.const _) measurable_const (.ite (measurableSet_le (by fun_prop) (by fun_prop)) measurable_const measurable_const)

theorem share (x : ℝ≥0∞) : ∑ i ∈ range k, .ofReal (slShare i n) * x ≤ x :=
  (sum_mul ..).ge.trans (mul_le_of_le_one_left' (by simpa only [slShare.spec, short, mem_range, card_range, ofReal_one] using flat (range n) (range k) 1))

theorem shares (A : ℕ → ℕ → ℝ≥0∞) {x : ℝ≥0∞} (h : ∀ i, ∑ j ∈ range s, A i j ≤ x) : ∑ o ∈ range (s * k), .ofReal (slShare (o / s) n) * A (o / s) (o % s) ≤ x := by
  grw [← sum_strata, ← share (k := k) (n := n) x]
  --> ⊢ ∑ n_1 ∈ range k, ∑ z ∈ range s, ENNReal.ofReal (slShare ((s * n_1 + z) / s) n) * A ((s * n_1 + z) / s) ((s * n_1 + z) % s) ≤ ∑ i ∈ range k, ENNReal.ofReal (slShare i n) * x
  refine sum_le_sum fun i _ => ?_
  --> i : ℕ;  x✝ : i ∈ range k
  --> ⊢ ∑ z ∈ range s, ENNReal.ofReal (slShare ((s * i + z) / s) n) * A ((s * i + z) / s) ((s * i + z) % s) ≤ ENNReal.ofReal (slShare i n) * x
  grw [← h i, mul_sum]
  --> ⊢ … ≤ ∑ i_1 ∈ range s, ENNReal.ofReal (slShare i n) * A i i_1
  exact sum_le_sum fun m l => by rw [mem_range] at l; /-> m : ℕ;  l : m < s  ⊢ ENNReal.ofReal (slShare ((s * i + m) / s) n) * A ((s * i + m) / s) ((s * i + m) % s) ≤ ENNReal.ofReal (slShare i n) * A i m -/ simp [Nat.mul_add_div l.pos, Nat.div_eq_of_lt l, Nat.mod_eq_of_lt l]

theorem option (F : ℕ → ℝ≥0∞) (o : ℕ) [NeZero n] : F (o % n) ≤ ∑ i ∈ range n, F i :=
  single_le_sum_of_canonicallyOrdered (mem_range.2 (o.mod_lt n.pos_of_neZero))

theorem fibre (o lo hi : ℕ → ℕ) (B : ℕ → ℝ≥0∞) [NeZero n] :
    ∑ z ∈ range k, .ofReal (slOdds z (lo (o z % n)) (hi (o z % n))) * B (o z % n) * .ofReal (1 / (4294967296 : ℕ)) ≤ ∑ i ∈ range n, B i :=
  (sum_le_sum fun z _ => option (fun i => .ofReal (slOdds z (lo i) (hi i)) * B i * _) (o z)).trans (sum_comm.trans_le (sum_le_sum fun _ _ => odds _))

theorem choice (o lo hi : ℕ → ℕ → ℕ) (A : ℕ → ℝ≥0∞) [NeZero n] : ∑ p ∈ range s, ∑ y ∈ range k, .ofReal (slOdds y i j) * (∑ x ∈ range k,
    letI o := o y (k * p + x) % n
    .ofReal (slOdds (k * p + x) (lo y o) (hi y o)) * A o * .ofReal (1 / (4294967296 : ℕ))) * .ofReal (1 / (4294967296 : ℕ)) ≤ ∑ j ∈ range n, A j := by
  refine sum_comm.trans_le ((sum_le_sum fun y _ => ?_).trans (odds (i := i) (j := j) _))
  --> y : ℕ;  x✝ : y ∈ range k
  --> ⊢ ∑ x ∈ range s, (ENNReal.ofReal (slOdds y i j) * ∑ x_1 ∈ range k, ENNReal.ofReal (slOdds (k * x + x_1) (lo y (o y (k * x + x_1) % n)) (hi y (o y (k * x + x_1) % n))) * A (o y (k * x + x_1) % n) * ENNReal.ofReal (1 / ↑4294967296)) * ENNReal.ofReal (1 / ↑4294967296) ≤ (ENNReal.ofReal (slOdds y i j) * ∑ j ∈ range n, A j) * ENNReal.ofReal (1 / ↑4294967296)
  grw [← sum_mul, ← mul_sum, ← fibre (k := k * s) (o y) (lo y) (hi y) A, ← sum_strata]

theorem node_nonneg {u : ℝ} : 0 ≤ slNode 1 c n i k u := by
  induction k generalizing u with
  --> ⊢ 0 ≤ slNode 1 c n i 0 u
  | zero => simp [slNode.spec 1 c n i 0, size_eq, zpow_nonneg]
  --> ih : ∀ {u : ℝ}, 0 ≤ slNode 1 c n i k u  ⊢ 0 ≤ slNode 1 c n i (k + 1) u
  | succ k ih => simp [slNode.spec 1 c n i (k + 1), mul_nonneg, ih]

theorem meas_node (s : ℕ) : Measurable (slNode s c n i k) := by
  induction k <;> rw [funext (slNode.spec s c n i _)] <;> simp only [short, ← wrap.eq_1, Nat.add_one_ne_zero, Nat.add_sub_cancel, reduceIte] <;>
    split_ifs <;> fun_prop

theorem mean_axis {F G : ℝ → ℝ≥0∞} (h : ∀ u, F u ≤ G (slSpot 0 c n i u)) :
    ∫⁻ u, .ofReal (slSpot 1 c n i u) * F u ∂unif ≤ ∫⁻ x in ivSet (side (cells.box c) i), G x := by
  have m {a b : ℕ} (h : a ≤ b) : (a / b : ℝ) ∈ Set.Icc 0 1 := unitInterval.div_mem a.cast_nonneg b.cast_nonneg (Nat.cast_le.2 h)
  grw [h]
  --> ⊢ ∫⁻ (u : ℝ), ENNReal.ofReal (slSpot 1 c n i u) * G (slSpot 0 c n i u) ∂unif ≤ …
  simp only [slSpot.spec, short]
  --> ⊢ ∫⁻ (u : ℝ), ENNReal.ofReal (slNode 1 c n i (slAskSteps c i) u) * G (slNode 0 c n i (slAskSteps c i) u) ∂unif ≤ …
  induction slAskSteps c i with
  --> ⊢ ∫⁻ (u : ℝ), ENNReal.ofReal (slNode 1 c n i 0 u) * G (slNode 0 c n i 0 u) ∂unif ≤ …
  | zero => simpa [fun s => slNode.spec s c n i 0, tilt, warp, size_eq, face_eq, Ar.side_eq, ivSet, G1.face, ivE, add_mul] using
      mean_warp unitInterval.zero_mem (zpow_nonneg zero_le_two (ivE (arSide c i))) (G1.face (arSide c i) 0) G
  | succ k ih =>
    --> k : ℕ
    --> ih : ∫⁻ (u : ℝ), ENNReal.ofReal (slNode 1 c n i k u) * G (slNode 0 c n i k u) ∂unif ≤ ∫⁻ (x : ℝ) in ivSet (side (cells.box c) i), G x
    --> ⊢ ∫⁻ (u : ℝ), ENNReal.ofReal (slNode 1 c n i (k + 1) u) * G (slNode 0 c n i (k + 1) u) ∂unif ≤ …
    simp only [fun s => slNode.spec s c n i (k + 1), short, Nat.add_one_ne_zero, Nat.add_sub_cancel, reduceIte, ofReal_mul' node_nonneg,
      ofReal_max, ofReal_zero, _root_.max_zero, one_mul, mul_assoc (G := ℝ≥0∞)]
    have := mean_warp (m (min_le_right (slAskBend c i (k + 1)) 16)) zero_le_one 0 fun u => .ofReal (slNode 1 c n i k u) * G (slNode 0 c n i k u)
    --> this : ∫⁻ (u : ℝ), ENNReal.ofReal (1 * tilt (↑(min (slAskBend c i (k + 1)) 16) / ↑16) u) * (ENNReal.ofReal (slNode 1 c n i k (0 + 1 * warp (↑(min (slAskBend c i (k + 1)) 16) / ↑16) u)) * G (slNode 0 c n i k (0 + 1 * warp (↑(min (slAskBend c i (k + 1)) 16) / ↑16) u))) ∂unif ≤ ∫⁻ (x : ℝ) in Set.Ico 0 (0 + 1), ENNReal.ofReal (slNode 1 c n i k x) * G (slNode 0 c n i k x)
    --> ⊢ (long)
    rw [← mean_wrap (m (Nat.mod_lt (y := 4294967296) (slAskShift c n i (k + 1)) (by decide)).le), restrict_Ico_eq_restrict_Icc] at this
    --> this : ∫⁻ (u : ℝ), ENNReal.ofReal (1 * tilt … (wrap (u + ↑(slAskShift c n i (k + 1) % 4294967296) / ↑4294967296))) * (ENNReal.ofReal (slNode 1 c n i k (0 + 1 * warp … (wrap (u + ↑(slAskShift c n i (k + 1) % 4294967296) / ↑4294967296)))) * G (slNode 0 c n i k (0 + 1 * warp … (wrap (u + ↑(slAskShift c n i (k + 1) % 4294967296) / ↑4294967296))))) ∂unif ≤ ∫⁻ (x : ℝ) in Set.Icc 0 (0 + 1), …
    --> ⊢ (long)
    simp only [one_mul, zero_add, Nat.cast_ofNat] at this
    --> this : ∫⁻ (u : ℝ), ENNReal.ofReal (tilt (↑(min (slAskBend c i (k + 1)) 16) / 16) (wrap (u + … / 4294967296))) * (ENNReal.ofReal (slNode 1 c n i k (warp (↑(min (slAskBend c i (k + 1)) 16) / 16) (wrap (u + … / 4294967296)))) * G (slNode 0 c n i k (warp (↑(min (slAskBend c i (k + 1)) 16) / 16) (wrap (u + … / 4294967296))))) ∂unif ≤ ∫⁻ (x : ℝ) in Set.Icc 0 1, …
    --> ⊢ (long)
    exact this.trans ih

theorem mean_sum {F : ℕ → ℝ → ℝ → ℝ → ℝ≥0∞} (m : ∀ i, Measurable fun z : (ℝ × ℝ) × ℝ => F i z.1.1 z.1.2 z.2) :
    ∫⁻ u, ∫⁻ v, ∫⁻ w, ∑ i ∈ range n, F i u v w ∂unif ∂unif ∂unif = ∑ i ∈ range n, ∫⁻ u, ∫⁻ v, ∫⁻ w, F i u v w ∂unif ∂unif ∂unif := by
  have k i := (m i).lintegral_prod_right' (ν := unif)
  --> k : ∀ (i : ℕ), Measurable fun x => ∫⁻ (y : ℝ), F i (x, y).1.1 (x, y).1.2 (x, y).2 ∂unif
  exact (lintegral_congr fun u => (lintegral_congr fun v => lintegral_finsetSum _ fun i _ => (m i).comp (measurable_prodMk_left (x := (u, v)))).trans
    (lintegral_finsetSum _ fun i _ => (k i).comp measurable_prodMk_left)).trans (lintegral_finsetSum _ fun i _ => (k i).lintegral_prod_right')

def lines (c u v w l : ℕ) : ℕ := ∑ j ∈ range l, slAskLine c j u v w
def grain (c u v w k : ℕ) : ℕ := slAskGrain (slAskPicks c k) (lines c u v w (2 * slAskGroups c))
def ends (s c u v w k i : ℕ) : ℕ := slAskEnd s (slAskRange c i u v w) (lines c u v w (min (i / 64 * 2 + i % 2) (2 * slAskGroups c))) (grain c u v w k)
def picked (c u v w k x : ℕ) : ℕ :=
  letI e := slAskWhere x (grain c u v w k)
  letI l := ∑ j ∈ range (2 * slAskGroups c), if lines c u v w (j + 1) ≤ e then 1 else 0
  slAskPick c l u v w (e - lines c u v w l)

def checked (c p m : ℕ) (r : Draw) : ℝ :=
  letI q := part (part r 0) 0
  letI k := slRandom (part q 0)
  letI x := 4294967296 * p + slRandom (part (part q 0) 0)
  letI F (f : ℕ → ℕ → ℕ → ℕ → ℕ → ℕ → ℕ) := f c (slRandom r) (slRandom (part r 0)) (slRandom q) k
  letI i := F picked x % 16384
  slOdds k (slAskShare (36 * slAskForm c + 2 * m)) (slAskShare (36 * slAskForm c + 2 * m + 1)) * (slOdds x (F (ends 0) i) (F (ends 1) i)
    * slCandidate (part (part (part q 0) 0) p) c m i (uniform r 0) (uniform (part r 0) 0) (uniform q 0))

theorem in_cell (m : Measurable B) (h : ∀ p, Under (fun x r => slCell r c s p at% x) fun x => .ofReal (slHalf c p x.2.1 x.2.2) * B x) : ∃ A : ℕ → Unit → ℝ≥0∞,
    (∀ p, Under (fun _ => checked c p s) (A p)) ∧ ∑ p ∈ range 100, A p () ≤ ∫⁻ x in boxSet (cells.box c), B x := by
  have m1 s n i : Measurable (slSpot s c n i) := (meas_node s).comp ((measurable_add_const _).sub_const _)
  let C p (x : Pt) := .ofReal (slHalf c p x.2.1 x.2.2) * B x
  have m p : Measurable (C p) := by fun_prop
  let A n u v w := .ofReal (slShare (n / 64) (slAskGroups c)) * (.ofReal (slShare (n % 64 / 2) (slAskPoints c)) *
    (.ofReal (slSpot 1 c n 0 u) * (.ofReal (slSpot 1 c n 1 v) * (.ofReal (slSpot 1 c n 2 w) * C (n % 2) (slSpot 0 c n 0 u, slSpot 0 c n 1 v, slSpot 0 c n 2 w)))))
  have h n : Under (fun (a : ((Unit × ℝ) × ℝ) × ℝ) r => slCandidate r c s n a.1.1.2 a.1.2 a.2) fun a => A n a.1.1.2 a.1.2 a.2 :=
    (((((((h (n % 2)).comp fun a : ((Unit × ℝ) × ℝ) × ℝ => (slSpot 0 c n 0 a.1.1.2, slSpot 0 c n 1 a.1.2, slSpot 0 c n 2 a.2)).mul
    (fun a => slSpot 1 c n 2 a.2) fun _ => node_nonneg).mul (fun a => slSpot 1 c n 1 a.1.2) fun _ => node_nonneg).mul
    (fun a => slSpot 1 c n 0 a.1.1.2) fun _ => node_nonneg).smul _ share_nonneg).smul _ share_nonneg).mono (fun _ _ => (slCandidate.spec ..).trans (mul_assoc ..)) fun _ => le_rfl
  refine ⟨_, fun p => (Under.peel 4294967296 0 fun u => .peel 4294967296 0 fun v => .peel 4294967296 0 fun w =>
    .dice (Z := 4294967296) (by decide) 0 fun k => (Under.dice (Z := 4294967296) (by decide) p fun x =>
    letI i := picked c u v w k (4294967296 * p + x) % 16384
    (h i).smul (slOdds (4294967296 * p + x) (ends 0 c u v w k i) (ends 1 c u v w k i)) odds_nonneg).smul
      (slOdds k (slAskShare (36 * slAskForm c + 2 * s)) (slAskShare (36 * slAskForm c + 2 * s + 1))) odds_nonneg).mono
      (fun _ r => by simp only [checked, slRandom.spec]) fun _ => le_rfl, ?_⟩
  clear h
  --> h : ∀ (p : ℕ), Under (fun x r => slCell r c s p x.1 x.2.1 x.2.2) fun x => ENNReal.ofReal (slHalf c p x.2.1 x.2.2) * B x
  --> ⊢ (long)
  dsimp only
  refine (sum_mean fun u => sum_mean fun v => sum_mean fun w =>
    letI x := digit 4294967296 u; letI y := digit 4294967296 v; letI z := digit 4294967296 w
    choice (picked c x y z) (ends 0 c x y z) (ends 1 c x y z) (A · u v w)).trans ?_
  --> ⊢ ∫⁻ (u : ℝ), ∫⁻ (u_1 : ℝ), ∫⁻ (u_2 : ℝ), ∑ j ∈ range 16384, A j u u_1 u_2 ∂unif ∂unif ∂unif ≤ …
  simp only [A]
  --> ⊢ ∫⁻ (u : ℝ), ∫⁻ (u_1 : ℝ), ∫⁻ (u_2 : ℝ), ∑ x ∈ range 16384, ENNReal.ofReal (slShare (x / 64) (slAskGroups c)) * (ENNReal.ofReal (slShare (x % 64 / 2) (slAskPoints c)) * (ENNReal.ofReal (slSpot 1 c x 0 u) * (ENNReal.ofReal (slSpot 1 c x 1 u_1) * (ENNReal.ofReal (slSpot 1 c x 2 u_2) * C (x % 2) (slSpot 0 c x 0 u, slSpot 0 c x 1 u_1, slSpot 0 c x 2 u_2))))) ∂unif ∂unif ∂unif ≤ …
  rw [mean_sum (by fun_prop)]
  --> ⊢ ∑ i ∈ range 16384, ∫⁻ (u : ℝ), ∫⁻ (v : ℝ), ∫⁻ (w : ℝ), ENNReal.ofReal (slShare (i / 64) (slAskGroups c)) * (ENNReal.ofReal (slShare (i % 64 / 2) (slAskPoints c)) * (ENNReal.ofReal (slSpot 1 c i 0 u) * (ENNReal.ofReal (slSpot 1 c i 1 v) * (ENNReal.ofReal (slSpot 1 c i 2 w) * C (i % 2) (slSpot 0 c i 0 u, slSpot 0 c i 1 v, slSpot 0 c i 2 w))))) ∂unif ∂unif ∂unif ≤ …
  simp only [lintegral_const_mul' _ _ ofReal_ne_top]
  --> ⊢ ∑ x ∈ range 16384, ENNReal.ofReal (slShare (x / 64) (slAskGroups c)) * (ENNReal.ofReal (slShare (x % 64 / 2) (slAskPoints c)) * ∫⁻ (a : ℝ), ENNReal.ofReal (slSpot 1 c x 0 a) * ∫⁻ (a_1 : ℝ), ENNReal.ofReal (slSpot 1 c x 1 a_1) * ∫⁻ (a_2 : ℝ), ENNReal.ofReal (slSpot 1 c x 2 a_2) * C (x % 2) (slSpot 0 c x 0 a, slSpot 0 c x 1 a_1, slSpot 0 c x 2 a_2) ∂unif ∂unif ∂unif) ≤ …
  obtain ⟨K, e⟩ : 64 ∣ 16384 := by decide
  rw [e]
  --> ⊢ ∑ x ∈ range (64 * K), … ≤ …
  refine (sum_le_sum fun j _ => mul_le_mul_right (mul_le_mul_right ?_ _) _).trans (shares (s := 64) (k := K) (n := slAskGroups c)
    (fun _ j => .ofReal (slShare (j / 2) (slAskPoints c)) * ∫⁻ x in boxSet (cells.box c), C (j % 2) x) fun _ =>
    shares (s := 2) (k := 32) (fun _ p => ∫⁻ x in boxSet (cells.box c), C p x) fun _ => ?_)
  swap
  --> ⊢ ∑ j ∈ range 2, ∫⁻ (x : Pt) in boxSet (cells.box c), C j x ≤ ∫⁻ (x : Pt) in boxSet (cells.box c), B x
  · rw [← lintegral_finsetSum _ fun p _ => m p]
    --> ⊢ ∫⁻ (a : Pt) in boxSet (cells.box c), ∑ b ∈ range 2, C b a ∂volume ≤ ∫⁻ (x : Pt) in boxSet (cells.box c), B x
    refine lintegral_mono fun x => (sum_mul ..).ge.trans (mul_le_of_le_one_left' ?_)
    --> x : Pt  ⊢ ∑ i ∈ range 2, ENNReal.ofReal (slHalf c i x.2.1 x.2.2) ≤ 1
    rw [← ofReal_sum_of_nonneg fun _ _ => half_nonneg]
    --> ⊢ ENNReal.ofReal (∑ i ∈ range 2, slHalf c i x.2.1 x.2.2) ≤ 1
    simp only [slHalf.spec]
    --> ⊢ ENNReal.ofReal (∑ x_1 ∈ range 2, if slAskSplit c = 0 then 1 / 2 else ↑(if |x.2.2| ≤ |x.2.1| then x_1 else 1 - x_1)) ≤ 1
    split_ifs <;> simp [sum_range_succ]
  --> j : ℕ;  x✝ : j ∈ range (64 * K)
  --> ⊢ ∫⁻ (a : ℝ), ENNReal.ofReal (slSpot 1 c j 0 a) * ∫⁻ (a_1 : ℝ), ENNReal.ofReal (slSpot 1 c j 1 a_1) * ∫⁻ (a_2 : ℝ), ENNReal.ofReal (slSpot 1 c j 2 a_2) * C (j % 2) (slSpot 0 c j 0 a, slSpot 0 c j 1 a_1, slSpot 0 c j 2 a_2) ∂unif ∂unif ∂unif ≤ ∫⁻ (x : Pt) in boxSet (cells.box c), C (j % 64 % 2) x
  clear_value C
  rw [show j % 64 % 2 = j % 2 by omega, boxSet, Measure.volume_eq_prod, setLIntegral_prod _ (m _).aemeasurable]
  --> ⊢ … ≤ ∫⁻ (x : ℝ) in ivSet (side (cells.box c) 0), ∫⁻ (y : ℝ × ℝ) in ivSet (side (cells.box c) 1) ×ˢ ivSet (side (cells.box c) 2), C (j % 2) (x, y) ∂volume ∂volume
  refine mean_axis fun u => ?_
  --> u : ℝ
  --> ⊢ ∫⁻ (a : ℝ), ENNReal.ofReal (slSpot 1 c j 1 a) * ∫⁻ (a_1 : ℝ), ENNReal.ofReal (slSpot 1 c j 2 a_1) * C (j % 2) (slSpot 0 c j 0 u, slSpot 0 c j 1 a, slSpot 0 c j 2 a_1) ∂unif ∂unif ≤ ∫⁻ (y : ℝ × ℝ) in …, C (j % 2) (slSpot 0 c j 0 u, y) ∂volume
  rw [Measure.volume_eq_prod, setLIntegral_prod _ (by fun_prop)]
  --> ⊢ … ≤ ∫⁻ (x : ℝ) in ivSet (side (cells.box c) 1), ∫⁻ (y : ℝ) in ivSet (side (cells.box c) 2), C (j % 2) (slSpot 0 c j 0 u, x, y)
  exact mean_axis fun v => mean_axis fun w => le_rfl

theorem boxes (h : Geo.Mesh cells) (hk : k < 6) :
    ∑ c ∈ range n, (if meshFirst k ≤ c ∧ c < meshFirst (k + 1) then ∫⁻ x in boxSet (cells.box c), B x else 0) ≤ ∫⁻ x, B x ∂strip := by
  have g {c x} (m : c ∈ {c ∈ range n | meshFirst k ≤ c ∧ c < meshFirst (k + 1)}) := h.glue (w := x) hk (mem_Ico.2 (mem_filter.1 m).2)
  --> g : ∀ {c : ℕ} {x : Pt}, c ∈ {c ∈ range n | meshFirst k ≤ c ∧ c < meshFirst (k + 1)} → x ∈ boxSet (cells.box c) → ∀ (g : ℕ → Pt → ℝ), cells.glue g k x = g c x
  rw [← sum_filter, ← lintegral_biUnion_finset (fun c a d b n => Set.disjoint_left.2 fun x p q =>
    n (Nat.cast_injective ((g a p fun c _ => c).symm.trans (g b q _)))) fun _ _ => measurable_box _]
  --> ⊢ ∫⁻ (a : Pt) in ⋃ b ∈ {c ∈ range n | …}, boxSet (cells.box b), B a ∂volume ≤ ∫⁻ (x : Pt), B x ∂strip
  refine lintegral_mono_set (Set.iUnion₂_subset fun c a x p => ⟨Set.Ico_subset_Icc_self ?_, trivial⟩)
  --> c : ℕ;  a : c ∈ {c ∈ range n | meshFirst k ≤ c ∧ c < meshFirst (k + 1)};  x : Pt
  --> p : x ∈ boxSet (cells.box c)  ⊢ x.1 ∈ Set.Ico (-1) 1
  by_contra n
  --> g : ∀ {c : ℕ} {x : Pt}, c ∈ {c ∈ range n✝ | …} → …
  --> a : c ∈ {c ∈ range n✝ | meshFirst k ≤ c ∧ c < meshFirst (k + 1)};  n : x.1 ∉ Set.Ico (-1) 1  ⊢ False
  simpa only [Geo.ind_Ico (neg_le_self zero_le_one), if_neg n, zero_mul, g a p, one_ne_zero] using h.one hk x

theorem bet_eq (N n : ℕ) : ∃ cut : ℕ → Draw → ℕ, (∀ o, Measurable (cut o)) ∧ ∀ r, ∃ o < 1800,
    letI z := 4294967296 * n + slRandom (part r 0)
    letI c := slAskCell N z % 4194304
    slBet r N n = 1 / 16 + 15 / 16 * (slOdds (slRandom r) (cut 1800 (part r 0)) 4294967296 + if slRandom r < cut 1800 (part r 0) then
      slOdds (slRandom r) (cut o (part r 0)) (cut (o + 1) (part r 0)) * slShort (max (N * slStake * (slOdds z (slAskFrom N c) (slAskFrom N (c + 1)) *
      checked c (o / 18) (o % 18) (part (part r 0) 0))) 0) else 0) := by
  let S c u v w k x r o := ∑ j ∈ range o, if k < slAskShare (36 * slAskForm c + 2 * (j % 18) + 1) ∧ slAskShare (36 * slAskForm c + 2 * (j % 18)) ≤ k
    then slGuess (part r (j / 18)) N c (j % 18) (picked c u v w k (4294967296 * (j / 18) + x)) (grain c u v w k) u v w else 0
  have R {f : ℕ → Draw → ℕ} (m : ∀ z, Measurable (f z)) : Measurable fun r => f (slRandom r) (part r 0) :=
    measurable_nat (f := fun r z => f z (part r 0)) meas_random (by fun_prop)
  have m c u v w k a b : Measurable fun r => slAskCut (S c u v w k (slRandom r) r a) (S c u v w k (slRandom r) r b) := by
    have this m p g : Measurable ↿(slAskGuess N c m p g u v w) := .of_discrete (α := ℕ × ℕ × ℕ)
    have : Measurable slDigit := measurable_randint ..
    have this x o : Measurable (S c u v w k x · o) := measurable_fun_sum _ fun _ _ => .ite (.const _) (by simp only [slGuess.spec]; fun_prop) measurable_const
    clear_value S
    generalize slAskCut = f
    --> f : ℕ → ℕ → ℕ  ⊢ Measurable fun r => f (S c u v w k (slRandom r) r a) (S c u v w k (slRandom r) r b)
    have m : Measurable ↿f := .of_discrete (α := ℕ × ℕ)
    exact measurable_nat (f := fun r x => f (S c u v w k x r a) (S c u v w k x r b)) meas_random (by fun_prop)
  refine ⟨_, fun o => R fun z => R fun u => R fun v => R fun w => R fun k => letI c := slAskCell N (4294967296 * n + z) % 4194304
    m c u v w k (min o (18 * slAskPicks c k)) (18 * slAskPicks c k), fun r => ?_⟩
  --> r : Draw  ⊢ (long)
  obtain ⟨-, rfl, -, rfl, -, rfl, -, rfl, -, rfl, -, rfl, y, hy, z, hz, u, hu, v, hv, w, hw, k, hk, x, hx, c, hc, -, rfl, -, rfl, -, rfl,
    L, hL, -, rfl, P, hP, g, hg, T, hT, cut, hC, o, ho, X, hX, e⟩ := slBet.spec r N n
  --> y : ℕ;  hy : y = slRandom r;  z : ℕ;  hz : z = 4294967296 * n + slRandom (part r 0);  u : ℕ
  --> hu : u = slRandom (part (part r 0) 0);  v : ℕ;  hv : v = slRandom (part (part (part r 0) 0) 0);  w : ℕ
  --> hw : w = slRandom (part (part (part (part r 0) 0) 0) 0);  k : ℕ
  --> hk : k = slRandom (part (part (part (part (part r 0) 0) 0) 0) 0);  x : ℕ
  --> hx : x = slRandom (part (part (part (part (part (part r 0) 0) 0) 0) 0) 0);  c : ℕ
  --> hc : c = slAskCell N z % 4194304;  L : ℕ → ℕ
  --> hL : ∀ (l : ℕ), L l = if l = 0 then 0 else L (l - 1) + slAskLine c (l - 1) u v w;  P : ℕ → ℕ
  --> hP : ∀ (p : ℕ), P p = have e := slAskWhere (4294967296 * p + x) (slAskGrain (slAskPicks c k) (L (2 * slAskGroups c))); have l := ∑ j ∈ range (2 * slAskGroups c), if L (j + 1) ≤ e then 1 else 0; slAskPick c l u v w (e - L l)
  --> g : ℕ → ℕ → ℕ
  --> hg : ∀ (p m : ℕ), g p m = if k < slAskShare (36 * slAskForm c + 2 * m + 1) ∧ slAskShare (36 * slAskForm c + 2 * m) ≤ k then slGuess (part (part (part (part (part (part (part r 0) 0) 0) 0) 0) 0) p) N c m (P p) (slAskGrain (slAskPicks c k) (L (2 * slAskGroups c))) u v w else 0
  --> T : ℕ → ℕ;  hT : ∀ (o : ℕ), T o = if o = 0 then 0 else T (o - 1) + g ((o - 1) / 18) ((o - 1) % 18)
  --> cut : ℕ → ℕ
  --> hC : ∀ (o : ℕ), cut o = slAskCut (T (min o (18 * slAskPicks c k))) (T (18 * slAskPicks c k));  o : ℕ
  --> ho : o = (∑ j ∈ range (18 * slAskPicks c k), if cut (j + 1) ≤ y then 1 else 0) % 1800;  X : ℕ → ℕ → ℝ
  --> e : slBet r N n = 1 / 16 + 15 / 16 * (slOdds y (cut 1800) 4294967296 + if y < cut 1800 then slOdds y (cut o) (cut (o + 1)) * slShort (max (↑N * slStake * (slOdds z (slAskFrom N c) (slAskFrom N (c + 1)) * X (o / 18) (o % 18))) 0) else 0)
  --> ⊢ (long)
  refine ⟨o, ho.trans_lt (Nat.mod_lt _ (by decide)), ?_⟩
  replace hL l : L l = lines c u v w l := running hL l
  simp only [hL, ← grain.eq_1, ← picked.eq_1] at hP hg hX
  --> hP : ∀ (p : ℕ), P p = picked c u v w k (4294967296 * p + x)
  --> hg : ∀ (p m : ℕ), g p m = if … then slGuess … N c m (P p) (grain c u v w k) u v w else 0  ⊢ (long)
  simp only [e, hX, hC, running hT, hg, hP, Nat.add_sub_cancel, checked, ← hy, ← hz, ← hu, ← hv, ← hw, ← hk, ← hx, ← hc, S, ends]

theorem bet_nonneg (r : Draw) : 0 ≤ slBet r k n := by
  obtain ⟨cut, -, e⟩ := bet_eq k n
  --> cut : ℕ → Draw → ℕ
  rw [(e r).choose_spec.2, short]
  exact add_nonneg (by simp) (mul_nonneg (by positivity) (add_nonneg odds_nonneg (ite_nonneg (mul_nonneg odds_nonneg (le_max_right ..)) le_rfl)))

theorem round_eq (r : Draw) : slRound r k = (∏ n ∈ range k, slBet (part r n) k n) / (1 + 15 / 16 * (slStake * slGain)) ^ k := by
  obtain ⟨B, h, e⟩ := slRound.spec r k
  --> B : ℕ → ℝ;  h : ∀ (n : ℕ), B n = slBet (part r n) k n
  --> e : slRound r k = (∏ n ∈ range k, B n) / (1 + 15 / 16 * (slStake * slGain)) ^ k
  simp only [e, h]

theorem rounds (p : 0 < slStake) (q : 0 < slGain) {B : ℕ → ℕ → Pt → ℝ≥0∞} (m : ∀ c s, Measurable (B c s))
    (h : ∀ c s p, Under (fun x r => slCell r c (s % 18) p at% x) fun x => .ofReal (slHalf c p x.2.1 x.2.2) * B c s x)
    (l : ∀ n, ∑ c ∈ range n, ∑ s ∈ range 18, ∫⁻ x in boxSet (cells.box c), B c s x ≤ .ofReal slGain) (N : ℕ) : Under (fun (_ : Unit) r => slRound r N) 1 := by
  choose A u s using fun c s => in_cell (m c s) (h c s)
  --> A : ℕ → ℕ → ℕ → Unit → ℝ≥0∞;  u : ∀ (c s p : ℕ), Under (fun x => checked c p (s % 18)) (A c s p)
  --> s : ∀ (c s : ℕ), ∑ p ∈ range 100, A c s p () ≤ ∫⁻ (x : Pt) in boxSet (cells.box c), B c s x
  choose cut m o lt e using bet_eq N
  --> cut : ℕ → ℕ → Draw → ℕ;  m : ∀ (n o : ℕ), Measurable (cut n o);  o : ℕ → Draw → ℕ
  --> lt : ∀ (n : ℕ) (r : Draw), o n r < 1800
  simp only [round_eq]
  --> ⊢ Under (fun x r => (∏ n ∈ range N, slBet (part r n) N n) / (1 + 15 / 16 * (slStake * slGain)) ^ N) 1
  have Z : 0 < 4294967296 := by decide
  have f n o := (Under.dice Z 0 fun z => letI c := slAskCell N (4294967296 * n + z) % 4194304
    (u c (o % 18) (o / 18)).smul
    (slOdds (4294967296 * n + z) (slAskFrom N c) (slAskFrom N (c + 1))) odds_nonneg).smul (N * slStake) (by positivity)
  have b n := Under.late (F := fun r => (slBet r N n - 1 / 16) / (15 / 16)) Z (fun o => (f n o).comp fun _ => ())
    (fun r y => .ofReal (slOdds y (cut n 1800 r) 4294967296) * 1) (fun o r y => .ofReal (slOdds y (cut n o r) (cut n (o + 1) r)))
    (by fun_prop) (by fun_prop) (fun _ => odds 1) (fun _ _ => odds) fun r => ⟨_, mem_range.2 (lt n r), by
      --> n : ℕ;  r : Draw  ⊢ (long)
      grw [e, add_sub_cancel_left, mul_div_cancel_left₀ _ (by norm_num), ofReal_add_le, mul_one, short, apply_ite ENNReal.ofReal, ite_le_sup, ofReal_mul odds_nonneg]
      simp only [ofReal_max, ofReal_zero, _root_.max_zero, slRandom.spec, Nat.mod_mod, le_refl]⟩
  have k (x : ℝ≥0∞) : .ofReal (1 / 16) + .ofReal (15 / 16) * (1 + x) ≤ 1 + .ofReal (15 / 16) * x := by
    rw [mul_add, mul_one, ← add_assoc, ← ofReal_add] <;> norm_num
  refine Under.round (f := fun n r => slBet r N n) (by positivity) (fun _ => bet_nonneg)
    (fun n => (((b n).smul (15 / 16) (by norm_num)).add (1 / 16)).mono (fun _ r => by ring) fun _ => k _) ?_
  clear b f e
  rw [mul_left_comm, ofReal_mul (p := 15 / 16) (by norm_num), ← mul_assoc (N : ℝ), ofReal_mul' q.le]
  simp only [← mul_sum, sum_comm (s := range 1800), ← sum_mul (range 1800)]
  have t c : ∑ o ∈ range (100 * 18), A c (o % 18) (o / 18) () ≤ _ :=
    ((grid_sum (f := fun p s => A c s p ()) ..).trans sum_comm).trans_le (sum_le_sum fun m _ => s c m)
  --> t : ∀ (c : ℕ), ∑ o ∈ range (100 * 18), A c (o % 18) (o / 18) () ≤ ∑ i ∈ range 18, ∫⁻ (x : Pt) in boxSet (cells.box c), B c i x
  --> ⊢ (long)
  grw [t, ← l 4194304, ← fibre (n := 4194304) (k := 4294967296 * N) (slAskCell N) (slAskFrom N) fun c => slAskFrom N (c + 1), ← sum_strata]

namespace Given
variable (h : Given W e)
include h

end Given
end G1.Slack
end
end

section -- Final.Sampled
namespace Final
open Numerics G1 Ar Base Finset

end Final
end

section -- G1.Mix.Grid
/-! Slabs, bins and pixels. -/

noncomputable section
namespace G1.Mix
open MeasureTheory Set Base Numerics
variable {i j k l r m n : ℕ} {x y t : ℝ} {R T Z : ℕ → ℕ} {z : Bi}

theorem dec_div (h : j < n) : (i * n + j) / n = i := by rw [add_comm, Nat.add_mul_div_right _ _ (by omega), Nat.div_eq_of_lt h, zero_add]
theorem dec_mod (h : j < n) : (i * n + j) % n = j := Nat.mul_add_mod_of_lt h

theorem le_run (f g : ℕ → ℕ) (e : ∀ n, f n = if n = 0 then 0 else max (f (n - 1)) (g (l + (n - 1)))) (h : l ≤ i ∧ i < r) : g i ≤ f (r - l) := by
  have : i < l + (r - l) := by omega
  generalize r - l = n at *
  --> n : ℕ;  this : i < l + n  ⊢ g i ≤ f n
  induction n with
  --> this : i < l + 0  ⊢ g i ≤ f 0
  | zero => omega
  --> ih : i < l + n → g i ≤ f n;  this : i < l + (n + 1)  ⊢ g i ≤ f (n + 1)
  | succ n ih => rw [e]; clear e; /-> ⊢ g i ≤ if n + 1 = 0 then 0 else max (f (n + 1 - 1)) (g (l + (n + 1 - 1))) -/ grind

def edge (k : ℕ) : ℝ := mixAt k / mixU
def bin (y : ℝ) : ℕ := Nat.findGreatest (edge · ≤ y) (mixN - 1)
def slab (t : ℝ) : ℕ := min ⌊(t + 1) * mixH⌋₊ (mixS - 1)
def trim (y : ℝ) : ℝ := max (-4096) (min 4096 y)
def fade (y : ℝ) : ℝ := (32 / max 32 y) ^ 4
def fourth (y : ℝ) : ℝ := min 32 (max (1 / 32) |y|) ^ 4
def pixel (m n : ℕ) (x : Pt) : ℕ := (slab x.1 * n + bin x.2.1 / m) * n + bin x.2.2 / m
def pix (m n : ℕ) (F : ℕ → ℕ) (x : Pt) : ℝ := F (pixel m n x) * fade (rad x)

theorem fade_pos (y : ℝ) : 0 < fade y := by unfold fade; /-> ⊢ 0 < (32 / max 32 y) ^ 4 -/ positivity
theorem fourth_pos (y : ℝ) : 0 < fourth y := by unfold fourth; /-> ⊢ 0 < min 32 (max (1 / 32) |y|) ^ 4 -/ positivity

theorem fade_inv (h : y ≠ 0) : fade |y⁻¹| / |y| ^ 4 = fade |y| / fourth y ∧ fourth y⁻¹ = (fourth y)⁻¹ := by
  simp only [fade, fourth, abs_inv]
  --> ⊢ (32 / max 32 |y|⁻¹) ^ 4 / |y| ^ 4 = (32 / max 32 |y|) ^ 4 / min 32 (max (1 / 32) |y|) ^ 4 ∧ min 32 (max (1 / 32) |y|⁻¹) ^ 4 = (min 32 (max (1 / 32) |y|) ^ 4)⁻¹
  have p := abs_pos.2 h
  --> p : 0 < |y|
  generalize |y| = y at *
  --> h : y✝ ≠ 0;  p : 0 < y
  --> ⊢ (32 / max 32 y⁻¹) ^ 4 / y ^ 4 = (32 / max 32 y) ^ 4 / min 32 (max (1 / 32) y) ^ 4 ∧ min 32 (max (1 / 32) y⁻¹) ^ 4 = (min 32 (max (1 / 32) y) ^ 4)⁻¹
  have a : 32 ≤ y⁻¹ ↔ y ≤ 1 / 32 := by rw [le_inv_comm₀ (by simp) p, one_div]
  have b : 1 / 32 ≤ y⁻¹ ↔ y ≤ 32 := by rw [one_div, inv_le_inv₀ (by simp) p]
  simp only [← div_pow, ← inv_pow]
  --> ⊢ (32 / max 32 y⁻¹ / y) ^ 4 = (32 / max 32 y / min 32 (max (1 / 32) y)) ^ 4 ∧ min 32 (max (1 / 32) y⁻¹) ^ 4 = (min 32 (max (1 / 32) y))⁻¹ ^ 4
  rw [max_def, max_def (1 / 32) y⁻¹]
  --> ⊢ ((32 / if 32 ≤ y⁻¹ then y⁻¹ else 32) / y) ^ 4 = … ∧ min 32 (if 1 / 32 ≤ y⁻¹ then y⁻¹ else 1 / 32) ^ 4 = (min 32 (max (1 / 32) y))⁻¹ ^ 4
  simp only [a, b]
  --> ⊢ ((32 / if y ≤ 1 / 32 then y⁻¹ else 32) / y) ^ 4 = … ∧ min 32 (if y ≤ 32 then y⁻¹ else 1 / 32) ^ 4 = (min 32 (max (1 / 32) y))⁻¹ ^ 4
  split_ifs with c d d
  --> c : y ≤ 1 / 32;  d : y ≤ 32
  --> ⊢ (32 / y⁻¹ / y) ^ 4 = … ∧ min 32 y⁻¹ ^ 4 = (min 32 (max (1 / 32) y))⁻¹ ^ 4
  · rw [min_eq_left (a.2 c), max_eq_left c, max_eq_left d]; norm_num; field_simp; /-> ⊢ 32 ^ 4 = 1048576 -/ norm_num
  --> c : y ≤ 1 / 32;  d : ¬y ≤ 32
  --> ⊢ (32 / y⁻¹ / y) ^ 4 = … ∧ min 32 (1 / 32) ^ 4 = (min 32 (max (1 / 32) y))⁻¹ ^ 4
  · linarith
  --> c : ¬y ≤ 1 / 32;  d : y ≤ 32
  --> ⊢ (32 / 32 / y) ^ 4 = … ∧ min 32 y⁻¹ ^ 4 = (min 32 (max (1 / 32) y))⁻¹ ^ 4
  · rw [min_eq_right (le_of_not_ge (mt a.1 c)), max_eq_right (le_of_not_ge c)]; /-> ⊢ (32 / 32 / y) ^ 4 = (32 / max 32 y / min 32 y) ^ 4 ∧ y⁻¹ ^ 4 = (min 32 y)⁻¹ ^ 4 -/ simp [d]
  --> c : ¬y ≤ 1 / 32;  d : ¬y ≤ 32
  --> ⊢ (32 / 32 / y) ^ 4 = … ∧ min 32 (1 / 32) ^ 4 = (min 32 (max (1 / 32) y))⁻¹ ^ 4
  · rw [max_eq_right (le_of_not_ge c)]; norm_num [le_of_not_ge d]; /-> ⊢ (y ^ 4)⁻¹ = (32 / y / 32) ^ 4 -/ ring

@[fun_prop] theorem measurable_bin : Measurable bin :=
  Monotone.measurable fun _ _ h => Nat.findGreatest_mono_left (fun _ k => k.trans h) _
@[fun_prop] theorem measurable_slab : Measurable slab := by unfold slab; /-> ⊢ Measurable fun t => min ⌊(t + 1) * ↑mixH⌋₊ (mixS - 1) -/ fun_prop
@[fun_prop] theorem measurable_fade : Measurable fade := by unfold fade; /-> ⊢ Measurable fun y => (32 / max 32 y) ^ 4 -/ fun_prop
@[fun_prop] theorem measurable_pix : Measurable (pix m n R) := by unfold pix pixel; /-> ⊢ Measurable fun x => ↑(R ((slab x.1 * n + bin x.2.1 / m) * n + bin x.2.2 / m)) * fade (rad x) -/ fun_prop

theorem pick_zero : mixPick 0 x y = min x y := by rw [mixPick]; /-> ⊢ (if x < y then if 0 = 0 then x else y else if 0 = 0 then y else x) = min x y -/ grind
theorem pick_one : mixPick 1 x y = max x y := by rw [mixPick]; /-> ⊢ (if x < y then if 1 = 0 then x else y else if 1 = 0 then y else x) = max x y -/ grind
theorem cast_slabs : (mixS : ℝ) = 2 * mixH := by simp [mixS]

structure Grid (m n : ℕ) (R T Z : ℕ → ℕ) : Prop where
  size : m * n = mixN
  range : ∀ p, R p = mixRange m (p / 2 / n) (p / 2 % n) (p % 2)
  rays : ∀ u < mixS, ∀ k < n, let l := R ((u * n + k) * 2 + 0); ∀ j < R ((u * n + k) * 2 + 1) - l,
    T ((k * n + (l + j)) * 2) ≤ u ∧ u < T ((k * n + (l + j)) * 2 + 1)
  zone : ∀ p, Z p = mixZone m (p / 4 / n / mixS) (p / 4 / n % mixS) (p / 4 % n) (p % 4)

structure Generic (z : Bi) : Prop where
  t : |z.1| < 1 ∧ z.1 ≠ 0
  u : |z.2.1| < 1 ∧ z.2.1 ≠ 0
  r : z.2.2.2 ≠ 0
  off : ∀ k, z.2.2.2 ≠ edge k ∧ z.2.2.2 ≠ (edge k)⁻¹

theorem ae_generic : ∀ᵐ z ∂polar, Generic z := by
  have s {X Y} [MeasurableSpace X] [MeasurableSpace Y] {μ ν} := @Measure.quasiMeasurePreserving_snd.{0, 0} X Y _ _ μ ν
  --> s : ∀ {X Y : Type} [inst : MeasurableSpace X] [inst_1 : MeasurableSpace Y] {μ : Measure X} {ν : Measure Y}, Measure.QuasiMeasurePreserving Prod.snd (μ.prod ν) ν
  filter_upwards [ae_polar, s.ae <| s.ae <| s.ae <| ae_all_iff.2 fun k => (radial.ae_ne (edge k)).and (radial.ae_ne (edge k)⁻¹)]
    with z a b using ⟨a.1, a.2.1, a.2.2, b⟩

theorem Generic.turn (g : Generic z) : Generic (turn z) :=
  ⟨g.u, g.t, inv_ne_zero g.r, fun k => by simp [Mix.turn, inv_eq_iff_eq_inv, g.off k]⟩

theorem Generic.Jd (g : Generic z) :
    Jd (pix m n R) (bip z) = R (pixel m n (bip (Mix.turn z))) / fourth z.2.2.2 * fade |z.2.2.2| := by
  rw [G1.Jd, J_bip g.u.1 g.r, pix, rad_bip g.u.1, rad_bip g.turn.u.1, mul_div_assoc, mul_comm_div, ← (fade_inv g.r).1]; /-> ⊢ ↑(R (pixel m n (bip (Mix.turn z)))) * (fade |(Mix.turn z).2.2.2| / |z.2.2.2| ^ 4) = ↑(R (pixel m n (bip (Mix.turn z)))) * (fade |z.2.2.2⁻¹| / |z.2.2.2| ^ 4) -/ rfl

theorem pixel_bip (z : Bi) :
    pixel m n (bip z) = mixPixel n (slab z.1) z.2.2.1.toNat (bin z.2.2.2 / m) (bin (z.2.2.2 * z.2.1) / m) := by
  obtain ⟨_, _, _ | _, _⟩ := z <;> rfl

variable (h : Facts)
include h

theorem unit_pos : (0 : ℝ) < mixU := Nat.cast_pos.2 h.mixSizes.2.2.2.2
theorem half_pos : (0 : ℝ) < mixH := Nat.cast_pos.2 h.mixSizes.1
theorem scale_pos : (0 : ℝ) < mixS * mixU := by simp [cast_slabs, unit_pos h, half_pos h]
theorem one_lt_bins : 1 < mixN := one_lt_mul h.mixSizes.2.2.1 h.mixSizes.2.2.2.1
theorem at_eq (k : ℕ) : mixAt k = mixU * edge k := (mul_div_cancel₀ _ (unit_pos h).ne').symm

theorem edge_ends : edge 0 = -4096 ∧ edge 1 = -32 ∧ edge (mixN - 1) = 32 ∧ edge mixN = 4096 := by
  simpa only [edge, div_eq_iff (unit_pos h).ne'] using h.mixEnds

theorem edge_sub (a : i ≤ j) (b : j ≤ mixN) : (mixY j - mixY i : ℕ) = mixU * (edge j - edge i) := by
  rw [mul_sub, ← at_eq h, ← at_eq h, mixAt, mixAt, sub_sub_sub_cancel_right, Nat.cast_sub]
  --> ⊢ mixY i ≤ mixY j
  exact (strictMonoOn_Iic_of_lt_succ fun k b => (h.mixSorted k b).1).monotoneOn (a.trans b) b a

theorem edge_mono (i j : ℕ) (a : i ≤ j := by omega) (b : j ≤ mixN := by omega) : edge i ≤ edge j := by
  simpa [unit_pos h] using (Nat.cast_nonneg _).trans_eq (edge_sub h a b)

theorem bin_lt (y : ℝ) : bin y < mixN := (Nat.findGreatest_le _).trans_lt (Nat.sub_one_lt_of_lt (one_lt_bins h))
theorem bin_div (e : m * n = mixN) (y : ℝ) : bin y / m < n := Nat.div_lt_of_lt_mul (e ▸ bin_lt h y)
theorem step_pos (e : m * n = mixN) : 0 < m := Nat.pos_of_lt_mul_right (e ▸ one_lt_bins h)

theorem le_bin : k ≤ bin y ↔ k = 0 ∨ k < mixN ∧ edge k ≤ y := by
  have := bin_lt h y
  --> this : bin y < mixN
  refine ⟨fun a => or_iff_not_imp_left.2 fun b => ⟨by omega, (edge_mono h k (bin y)).trans ?_⟩, ?_⟩
  --> a : k ≤ bin y;  b : ¬k = 0  ⊢ edge (bin y) ≤ y
  · exact Nat.findGreatest_of_ne_zero (m := bin y) rfl (by omega)
  --> ⊢ k = 0 ∨ k < mixN ∧ edge k ≤ y → k ≤ bin y
  rintro (a | a)
  --> a : k = 0
  exacts [by omega, Nat.le_findGreatest (by omega) a.2]

theorem bin_mono (a : x ≤ y ∨ x < -32 ∨ 32 ≤ y) : bin x ≤ bin y := by
  refine (le_bin h).2 (or_iff_not_imp_left.2 fun b => ?_)
  --> b : ¬bin x = 0  ⊢ bin x < mixN ∧ edge (bin x) ≤ y
  have c := ((le_bin h).1 le_rfl).resolve_left b
  --> c : bin x < mixN ∧ edge (bin x) ≤ x
  have := edge_mono h 1 (bin x)
  --> this : edge 1 ≤ edge (bin x)
  have := edge_mono h (bin x) (mixN - 1)
  --> this : edge (bin x) ≤ edge (mixN - 1)
  have := edge_ends h
  --> this : edge 0 = -4096 ∧ edge 1 = -32 ∧ edge (mixN - 1) = 32 ∧ edge mixN = 4096
  exact ⟨c.1, by rcases a with a | a | a <;> linarith⟩

theorem bin_congr (a : x = y ∨ x < -32 ∧ y < -32 ∨ 32 ≤ x ∧ 32 ≤ y) : bin x = bin y :=
  (bin_mono h (by grind)).antisymm (bin_mono h (by grind))

theorem trim_mem (a : l ≤ bin y) (b : bin y < r) (c : r ≤ mixN) : edge l ≤ trim y ∧ trim y ≤ edge r := by
  have := edge_ends h
  --> this : edge 0 = -4096 ∧ edge 1 = -32 ∧ edge (mixN - 1) = 32 ∧ edge mixN = 4096
  have := edge_mono h l mixN
  --> this : edge l ≤ edge mixN
  have := edge_mono h 0 r
  --> this : edge 0 ≤ edge r
  rw [← not_le] at b
  --> b : ¬r ≤ bin y
  rw [le_bin h] at a b
  --> a : l = 0 ∨ l < mixN ∧ edge l ≤ y;  b : ¬(r = 0 ∨ r < mixN ∧ edge r ≤ y)
  unfold trim; /-> ⊢ edge l ≤ max (-4096) (min 4096 y) ∧ max (-4096) (min 4096 y) ≤ edge r -/ grind

theorem trim_div (e : m * n = mixN) (y : ℝ) : edge (m * (bin y / m)) ≤ trim y ∧ trim y ≤ edge (m * (bin y / m + 1)) :=
  trim_mem h (Nat.mul_div_le ..) (Nat.lt_mul_div_succ _ (step_pos h e)) (e ▸ Nat.mul_le_mul_left _ (bin_div h e y))

theorem find_eq (p : ℝ) : mixFind p mixN 0 = bin (p / (mixS * mixU)) := by
  have e (k) := le_bin h (k := k) (y := p / (mixS * mixU))
  --> e : ∀ (k : ℕ), k ≤ bin (p / (↑mixS * ↑mixU)) ↔ k = 0 ∨ k < mixN ∧ edge k ≤ p / (↑mixS * ↑mixU)
  simp only [le_div_iff₀' (scale_pos h), mul_assoc, ← at_eq h] at e
  --> e : ∀ (k : ℕ), k ≤ bin (p / (↑mixS * ↑mixU)) ↔ k = 0 ∨ k < mixN ∧ ↑mixS * mixAt k ≤ p
  have b := bin_lt h (p / (mixS * mixU))
  --> b : bin (p / (↑mixS * ↑mixU)) < mixN
  generalize bin _ = i, mixN = N at *
  --> i N : ℕ;  e : ∀ (k : ℕ), k ≤ i ↔ k = 0 ∨ k < N ∧ ↑mixS * mixAt k ≤ p;  b : i < N  ⊢ mixFind p N 0 = i
  suffices ∀ k n, k ≤ i ∧ i < k + n ∧ k + n ≤ N → mixFind p n k = i from this _ _ (by omega)
  --> ⊢ ∀ (k n : ℕ), k ≤ i ∧ i < k + n ∧ k + n ≤ N → mixFind p n k = i
  intro k n a
  --> k n : ℕ;  a : k ≤ i ∧ i < k + n ∧ k + n ≤ N
  fun_induction mixFind p n k with
  --> h✝ : n✝ < 2;  a : k✝ ≤ i ∧ i < k✝ + n✝ ∧ k✝ + n✝ ≤ N  ⊢ k✝ = i
  | case1 => omega
  | case2 n k _ c ih | case3 n k _ c ih => have := e (k + n / 2); simp only [c, and_true, and_false, or_false] at this; exact ih (by omega)

theorem find_mem {a b : ℝ} (c : a ≤ mixS * mixU * y ∧ mixS * mixU * y ≤ b) (m : ℕ) :
    mixFind a mixN 0 / m ≤ bin y / m ∧ bin y / m ≤ mixFind b mixN 0 / m := by
  rw [← div_le_iff₀' (scale_pos h), ← le_div_iff₀' (scale_pos h)] at c
  --> c : a / (↑mixS * ↑mixU) ≤ y ∧ y ≤ b / (↑mixS * ↑mixU)
  simp only [find_eq h]
  --> ⊢ bin (a / (↑mixS * ↑mixU)) / m ≤ bin y / m ∧ bin y / m ≤ bin (b / (↑mixS * ↑mixU)) / m
  refine c.imp ?_ ?_ <;> exact fun c => Nat.div_le_div_right (bin_mono h (.inl c))

theorem slab_lt (t : ℝ) : slab t < mixS := min_lt_of_right_lt (Nat.sub_one_lt_of_lt (mul_pos two_pos h.mixSizes.1))

theorem slab_mem (a : |t| ≤ 1) : slab t - mixH ≤ t * mixH ∧ t * mixH ≤ slab t - mixH + 1 := by
  have p := half_pos h
  --> p : 0 < ↑mixH
  have b := Nat.floor_le (a := (t + 1) * mixH) (mul_nonneg (by grind) p.le)
  --> b : ↑⌊(t + 1) * ↑mixH⌋₊ ≤ (t + 1) * ↑mixH
  have c := Nat.lt_floor_add_one ((t + 1) * mixH)
  --> c : (t + 1) * ↑mixH < ↑⌊(t + 1) * ↑mixH⌋₊ + 1
  have d := mul_le_of_le_one_left p.le (abs_le.1 a).2
  --> d : t * ↑mixH ≤ ↑mixH
  rw [slab, Nat.cast_min, Nat.cast_pred (slab_lt h t).pos, cast_slabs]
  --> ⊢ min (↑⌊(t + 1) * ↑mixH⌋₊) (2 * ↑mixH - 1) - ↑mixH ≤ t * ↑mixH ∧ t * ↑mixH ≤ min (↑⌊(t + 1) * ↑mixH⌋₊) (2 * ↑mixH - 1) - ↑mixH + 1
  generalize (mixH : ℝ) = H at *; /-> H : ℝ;  p : 0 < H;  b : ↑⌊(t + 1) * H⌋₊ ≤ (t + 1) * H;  c : (t + 1) * H < ↑⌊(t + 1) * H⌋₊ + 1;  d : t * H ≤ H  ⊢ min (↑⌊(t + 1) * H⌋₊) (2 * H - 1) - H ≤ t * H ∧ t * H ≤ min (↑⌊(t + 1) * H⌋₊) (2 * H - 1) - H + 1 -/ grind

theorem corner_mem (a : k - mixH ≤ t ∧ t ≤ k - mixH + 1) (b : edge l ≤ y ∧ y ≤ edge r) :
    mixCorner k l r 0 ≤ 2 * (mixU * y * t) ∧ 2 * (mixU * y * t) ≤ mixCorner k l r 1 := by
  have m {a b x : ℝ} (c) (h : a ≤ x ∧ x ≤ b) : min (a * c) (b * c) ≤ x * c ∧ x * c ≤ max (a * c) (b * c) :=
    (image_mul_const_uIcc c a b).le ⟨x, Icc_subset_uIcc h, rfl⟩
  have b : mixAt l ≤ mixU * y ∧ mixU * y ≤ mixAt r := by simpa [at_eq h, unit_pos h]
  have a := m (mixU * y) a
  --> a : min ((↑k - ↑mixH) * (↑mixU * y)) ((↑k - ↑mixH + 1) * (↑mixU * y)) ≤ t * (↑mixU * y) ∧ t * (↑mixU * y) ≤ max ((↑k - ↑mixH) * (↑mixU * y)) ((↑k - ↑mixH + 1) * (↑mixU * y))
  simp only [mixCorner, pick_zero, pick_one, mul_comm _ (mixU * y)] at a ⊢
  --> a : min (↑mixU * y * (↑k - ↑mixH)) (↑mixU * y * (↑k - ↑mixH + 1)) ≤ ↑mixU * y * t ∧ ↑mixU * y * t ≤ max (↑mixU * y * (↑k - ↑mixH)) (↑mixU * y * (↑k - ↑mixH + 1))
  --> ⊢ 2 * min (min (mixAt l * (↑k - ↑mixH)) (mixAt r * (↑k - ↑mixH))) (min (mixAt l * (↑k - ↑mixH + 1)) (mixAt r * (↑k - ↑mixH + 1))) ≤ 2 * (↑mixU * y * t) ∧ 2 * (↑mixU * y * t) ≤ 2 * max (max (mixAt l * (↑k - ↑mixH)) (mixAt r * (↑k - ↑mixH))) (max (mixAt l * (↑k - ↑mixH + 1)) (mixAt r * (↑k - ↑mixH + 1)))
  exact ⟨by grw [(m _ b).1, (m _ b).1, a.1], by grw [← (m _ b).2, ← (m _ b).2, a.2]⟩

theorem range_mem (e : m * n = mixN) (a : |t| ≤ 1) (y : ℝ) :
    mixRange m (slab t) (bin y / m) 0 ≤ bin (y * t) / m ∧ bin (y * t) / m < mixRange m (slab t) (bin y / m) 1 := by
  have p := half_pos h
  --> p : 0 < ↑mixH
  have q : (mixH : ℝ) ≤ 100 := mod_cast h.mixSizes.2.1
  have far {l s : ℝ} (a : l ≤ s ∧ s ≤ l + 1) (i : l ≤ -2 ∨ l = -1 ∨ l = 0 ∨ 1 ≤ l) : ∃ u, (l ≤ u ∧ u ≤ l + 1) ∧
      (y * s = trim y * u ∨ y * s ≤ -4096 ∧ trim y * u ≤ -4096 ∨ 4096 ≤ y * s ∧ 4096 ≤ trim y * u) := by
    clear * - a i
    obtain e | e : trim y = y ∨ trim y = 4096 ∧ 4096 ≤ y ∨ trim y = -4096 ∧ y ≤ -4096 := by unfold trim; /-> ⊢ max (-4096) (min 4096 y) = y ∨ max (-4096) (min 4096 y) = 4096 ∧ 4096 ≤ y ∨ max (-4096) (min 4096 y) = -4096 ∧ y ≤ -4096 -/ grind
    · exact ⟨s, a, by simp [e]⟩
    have c : 1 ≤ y / trim y := by rcases e with e | e <;> rw [e.1] <;> linarith
    have b : 0 ≤ s ∧ s ≤ y / trim y * s ∨ s ≤ 0 ∧ y / trim y * s ≤ s := by
      refine (le_total 0 s).imp ?_ ?_ <;> exact fun h => ⟨h, by nlinarith⟩
    rw [show y * s = trim y * (y / trim y * s) by rcases e with e | e <;> rw [e.1] <;> ring]
    --> ⊢ ∃ u, (l ≤ u ∧ u ≤ l + 1) ∧ (trim y * (y / trim y * s) = trim y * u ∨ trim y * (y / trim y * s) ≤ -4096 ∧ trim y * u ≤ -4096 ∨ 4096 ≤ trim y * (y / trim y * s) ∧ 4096 ≤ trim y * u)
    have z : s = 0 → y / trim y * s = 0 := mul_eq_zero_of_right _
    generalize y / trim y * s = v at *
    --> v : ℝ;  b : 0 ≤ s ∧ s ≤ v ∨ s ≤ 0 ∧ v ≤ s;  z : s = 0 → v = 0
    --> ⊢ ∃ u, (l ≤ u ∧ u ≤ l + 1) ∧ (trim y * v = trim y * u ∨ trim y * v ≤ -4096 ∧ trim y * u ≤ -4096 ∨ 4096 ≤ trim y * v ∧ 4096 ≤ trim y * u)
    obtain ⟨u, m, k⟩ : ∃ u, (l ≤ u ∧ u ≤ l + 1) ∧ (u = v ∨ v ≤ u ∧ u ≤ -1 ∨ 1 ≤ u ∧ u ≤ v) := by
      clear e c
      by_cases v < l <;> [use l; by_cases l + 1 < v <;> [use l + 1; use v]] <;> grind
    use u, m
    --> ⊢ trim y * v = trim y * u ∨ trim y * v ≤ -4096 ∧ trim y * u ≤ -4096 ∨ 4096 ≤ trim y * v ∧ 4096 ≤ trim y * u
    rcases k with rfl | k | k
    --> b : 0 ≤ s ∧ s ≤ u ∨ s ≤ 0 ∧ u ≤ s;  z : s = 0 → u = 0
    --> ⊢ trim y * u = trim y * u ∨ trim y * u ≤ -4096 ∧ trim y * u ≤ -4096 ∨ 4096 ≤ trim y * u ∧ 4096 ≤ trim y * u
    · simp
    --> k : v ≤ u ∧ u ≤ -1
    all_goals rcases e with e | e <;> rw [e.1] <;> right <;> first | (left; constructor <;> linarith) | (right; constructor <;> linarith)
  obtain ⟨u, b, c⟩ := far (slab_mem h a) (by norm_cast; rw [Int.subNatNat_eq_coe]; /-> ⊢ ↑(slab t) - ↑mixH ≤ Int.negSucc 1 ∨ ↑(slab t) - ↑mixH = Int.negSucc 0 ∨ ↑(slab t) - ↑mixH = 0 ∨ 1 ≤ ↑(slab t) - ↑mixH -/ omega)
  --> u : ℝ;  b : ↑(slab t) - ↑mixH ≤ u ∧ u ≤ ↑(slab t) - ↑mixH + 1
  --> c : y * (t * ↑mixH) = trim y * u ∨ y * (t * ↑mixH) ≤ -4096 ∧ trim y * u ≤ -4096 ∨ 4096 ≤ y * (t * ↑mixH) ∧ 4096 ≤ trim y * u
  rw [mixRange, mixRange, Nat.lt_add_one_iff, bin_congr h (x := y * t) (y := trim y * u / mixH)]
  --> ⊢ mixFind (mixCorner (slab t) (m * (bin y / m)) (m * (bin y / m + 1)) 0) mixN 0 / m + 0 ≤ bin (trim y * u / ↑mixH) / m ∧ bin (trim y * u / ↑mixH) / m ≤ mixFind (mixCorner (slab t) (m * (bin y / m)) (m * (bin y / m + 1)) 1) mixN 0 / m
  · refine find_mem h ?_ m
    --> ⊢ mixCorner (slab t) (m * (bin y / m)) (m * (bin y / m + 1)) 0 ≤ ↑mixS * ↑mixU * (trim y * u / ↑mixH) ∧ ↑mixS * ↑mixU * (trim y * u / ↑mixH) ≤ mixCorner (slab t) (m * (bin y / m)) (m * (bin y / m + 1)) 1
    rw [show (mixS * mixU * _ : ℝ) = 2 * (mixU * trim y * u) by rw [cast_slabs]; /-> ⊢ 2 * ↑mixH * ↑mixU * (trim y * u / ↑mixH) = 2 * (↑mixU * trim y * u) -/ field_simp]
    --> ⊢ … ≤ 2 * (↑mixU * trim y * u) ∧ 2 * (↑mixU * trim y * u) ≤ …
    exact corner_mem h b (trim_div h e y)
  --> ⊢ y * t = trim y * u / ↑mixH ∨ y * t < -32 ∧ trim y * u / ↑mixH < -32 ∨ 32 ≤ y * t ∧ 32 ≤ trim y * u / ↑mixH
  rw [show y * t = y * (t * mixH) / mixH by field_simp]
  --> ⊢ y * (t * ↑mixH) / ↑mixH = trim y * u / ↑mixH ∨ y * (t * ↑mixH) / ↑mixH < -32 ∧ trim y * u / ↑mixH < -32 ∨ 32 ≤ y * (t * ↑mixH) / ↑mixH ∧ 32 ≤ trim y * u / ↑mixH
  simp only [div_lt_iff₀ p, le_div_iff₀ p]
  --> ⊢ … ∨ y * (t * ↑mixH) < -32 * ↑mixH ∧ trim y * u < -32 * ↑mixH ∨ 32 * ↑mixH ≤ y * (t * ↑mixH) ∧ 32 * ↑mixH ≤ trim y * u
  exact c.imp (congrArg (· / _)) (.imp (fun c => ⟨by linarith, by linarith⟩) fun c => ⟨by linarith, by linarith⟩)

theorem meets (g : Grid m n R T Z) (a : |t| ≤ 1) (y : ℝ) : let k := bin y / m; let j := bin (y * t) / m
    (R ((slab t * n + k) * 2 + 0) ≤ j ∧ j < R ((slab t * n + k) * 2 + 1)) ∧ T ((k * n + j) * 2) ≤ slab t ∧ slab t < T ((k * n + j) * 2 + 1) := by
  intro k j
  --> k j : ℕ
  --> ⊢ (R ((slab t * n + k) * 2 + 0) ≤ j ∧ j < R ((slab t * n + k) * 2 + 1)) ∧ T ((k * n + j) * 2) ≤ slab t ∧ slab t < T ((k * n + j) * 2 + 1)
  have b : k < n := bin_div h g.size y
  refine (and_iff_left_of_imp fun c => ?_).2 ?_
  --> c : R ((slab t * n + k) * 2 + 0) ≤ j ∧ j < R ((slab t * n + k) * 2 + 1)
  --> ⊢ T ((k * n + j) * 2) ≤ slab t ∧ slab t < T ((k * n + j) * 2 + 1)
  · exact Nat.add_sub_cancel' c.1 ▸ g.rays _ (slab_lt h t) _ b _ (Nat.sub_lt_sub_right c.1 c.2)
  --> ⊢ R ((slab t * n + k) * 2 + 0) ≤ j ∧ j < R ((slab t * n + k) * 2 + 1)
  simpa only [g.range, dec_div, dec_mod, b, one_lt_two, two_pos] using range_mem h g.size a y

theorem bin_flip (a : y ≠ 0) (b : ∀ k, y ≠ edge k) : bin y⁻¹ = mixFlip mixN (bin y) := by
  have k := bin_lt h y
  --> k : bin y < mixN
  have j : mixFlip mixN (bin y) < mixN := Nat.mod_lt _ k.pos
  have p := unit_pos h
  --> p : 0 < ↑mixU
  obtain ⟨-, lo, hi⟩ := h.mixFlips _ k
  --> lo : mixFlip mixN (bin y) = 0 ∨ mixAt (mixFlip mixN (bin y)) * mixAt (bin y + 1) = if bin y + 1 = mixN then 0 else ↑mixU * ↑mixU
  --> hi : mixFlip mixN (bin y) + 1 = mixN ∨ mixAt (mixFlip mixN (bin y) + 1) * mixAt (bin y) = if bin y = 0 then 0 else ↑mixU * ↑mixU
  have s : 0 ≤ edge (bin y) ∨ edge (bin y + 1) ≤ 0 := (h.mixSorted _ k).2.imp (div_nonneg · p.le) (div_nonpos_of_nonpos_of_nonneg · p.le)
  have e {i j c} [Decidable c] (e : mixAt i * mixAt j = if c then 0 else mixU * (mixU : ℝ)) : edge i * edge j = if c then 0 else 1 := by
    rw [edge, edge, div_mul_div_comm, e, ite_div, zero_div, div_self (mul_pos p p).ne']
  have l := (le_bin h).1 (le_refl (bin y))
  --> l : bin y = 0 ∨ bin y < mixN ∧ edge (bin y) ≤ y
  have r := mt (le_bin h).2 (Nat.not_add_one_le_self (bin y))
  --> r : ¬(bin y + 1 = 0 ∨ bin y + 1 < mixN ∧ edge (bin y + 1) ≤ y)
  have ends := edge_ends h
  --> ends : edge 0 = -4096 ∧ edge 1 = -32 ∧ edge (mixN - 1) = 32 ∧ edge mixN = 4096
  have n := one_lt_bins h
  --> n : 1 < mixN
  have b := b (bin y)
  --> b : y ≠ edge (bin y)
  have inv {a b : ℝ} (h : a < b) (s : 0 < a ∨ b < 0) : b⁻¹ < a⁻¹ := s.elim (inv_strictAnti₀ · h) fun s => (inv_lt_inv_of_neg s (h.trans s)).2 h
  have i1 := @inv y (edge (bin y + 1))
  --> i1 : y < edge (bin y + 1) → 0 < y ∨ edge (bin y + 1) < 0 → (edge (bin y + 1))⁻¹ < y⁻¹
  have i2 := @inv (edge (bin y)) y
  --> i2 : edge (bin y) < y → 0 < edge (bin y) ∨ y < 0 → y⁻¹ < (edge (bin y))⁻¹
  have i3 := inv_lt_zero (a := y)
  --> i3 : y⁻¹ < 0 ↔ y < 0
  replace lo := lo.imp_right e
  --> lo : mixFlip mixN (bin y) = 0 ∨ edge (mixFlip mixN (bin y)) * edge (bin y + 1) = if bin y + 1 = mixN then 0 else 1
  replace hi := hi.imp_right e
  --> hi : mixFlip mixN (bin y) + 1 = mixN ∨ edge (mixFlip mixN (bin y) + 1) * edge (bin y) = if bin y = 0 then 0 else 1
  rw [le_antisymm_iff, ← not_lt, ← Nat.add_one_le_iff, le_bin h, le_bin h]
  --> ⊢ ¬(mixFlip mixN (bin y) + 1 = 0 ∨ mixFlip mixN (bin y) + 1 < mixN ∧ edge (mixFlip mixN (bin y) + 1) ≤ y⁻¹) ∧ (mixFlip mixN (bin y) = 0 ∨ mixFlip mixN (bin y) < mixN ∧ edge (mixFlip mixN (bin y)) ≤ y⁻¹)
  clear * - a b k j lo hi s l r ends n i1 i2 i3
  generalize mixFlip _ _ = j, bin y = i at *
  --> j✝ i : ℕ;  k : i < mixN;  j : mixFlip mixN i < mixN;  s : 0 ≤ edge i ∨ edge (i + 1) ≤ 0
  --> l : i = 0 ∨ i < mixN ∧ edge i ≤ y;  r : ¬(i + 1 = 0 ∨ i + 1 < mixN ∧ edge (i + 1) ≤ y)
  --> b : y ≠ edge i;  i1 : y < edge (i + 1) → 0 < y ∨ edge (i + 1) < 0 → (edge (i + 1))⁻¹ < y⁻¹
  --> i2 : edge i < y → 0 < edge i ∨ y < 0 → y⁻¹ < (edge i)⁻¹
  --> lo : mixFlip mixN i = 0 ∨ edge (mixFlip mixN i) * edge (i + 1) = if i + 1 = mixN then 0 else 1
  --> hi : mixFlip mixN i + 1 = mixN ∨ edge (mixFlip mixN i + 1) * edge i = if i = 0 then 0 else 1
  --> ⊢ ¬(mixFlip mixN i + 1 = 0 ∨ mixFlip mixN i + 1 < mixN ∧ edge (mixFlip mixN i + 1) ≤ y⁻¹) ∧ (mixFlip mixN i = 0 ∨ mixFlip mixN i < mixN ∧ edge (mixFlip mixN i) ≤ y⁻¹)
  generalize mixN = N at *
  --> N : ℕ;  ends : edge 0 = -4096 ∧ edge 1 = -32 ∧ edge (N - 1) = 32 ∧ edge N = 4096;  n : 1 < N
  --> k : i < N;  j : mixFlip N i < N;  l : i = 0 ∨ i < N ∧ edge i ≤ y
  --> r : ¬(i + 1 = 0 ∨ i + 1 < N ∧ edge (i + 1) ≤ y)
  --> lo : mixFlip N i = 0 ∨ edge (mixFlip N i) * edge (i + 1) = if i + 1 = N then 0 else 1
  --> hi : mixFlip N i + 1 = N ∨ edge (mixFlip N i + 1) * edge i = if i = 0 then 0 else 1
  --> ⊢ ¬(mixFlip N i + 1 = 0 ∨ mixFlip N i + 1 < N ∧ edge (mixFlip N i + 1) ≤ y⁻¹) ∧ (mixFlip N i = 0 ∨ mixFlip N i < N ∧ edge (mixFlip N i) ≤ y⁻¹)
  constructor
  --> ⊢ ¬(mixFlip N i + 1 = 0 ∨ mixFlip N i + 1 < N ∧ edge (mixFlip N i + 1) ≤ y⁻¹)
  · clear lo i1; by_cases i = 0 <;> grind
  --> ⊢ mixFlip N i = 0 ∨ mixFlip N i < N ∧ edge (mixFlip N i) ≤ y⁻¹
  · clear hi i2; by_cases i = N - 1 <;> grind

theorem fourth_mem (y : ℝ) : mixInner mixC (bin y / mixC) ≤ 67108864 * fourth y ∧ 67108864 * fourth y ≤ mixOuter 1 (bin y) := by
  have k := bin_lt h y
  --> k : bin y < mixN
  have p := (unit_pos h).le
  --> p : 0 ≤ ↑mixU
  have a := (h.mixPowers _ k).2.2
  --> a : ∀ v < 2, ↑(mixInner mixC (bin y / mixC)) ≤ mixFourth (bin y + v) ∧ mixFourth (bin y + v) ≤ ↑(mixOuter 1 (bin y))
  have s : 0 ≤ edge (bin y) ∨ edge (bin y + 1) ≤ 0 := (h.mixSorted _ k).2.imp (div_nonneg · p) (div_nonpos_of_nonpos_of_nonneg · p)
  have b := trim_mem h le_rfl (lt_add_one _) k
  --> b : edge (bin y) ≤ trim y ∧ trim y ≤ edge (bin y + 1)
  obtain ⟨i, j, hi, hj, c⟩ : ∃ i j, i < 2 ∧ j < 2 ∧ |edge (bin y + i)| ≤ |trim y| ∧ |trim y| ≤ |edge (bin y + j)| := by
    clear * - s b; rcases s with s | s <;> [use 0, 1; use 1, 0] <;> grind
  grw [show fourth y = fourth (trim y) by clear * -; unfold fourth trim; congr 1; grind, (a i hi).1, ← (a j hj).2]
  --> ⊢ mixFourth (bin y + i) ≤ 67108864 * fourth (trim y) ∧ 67108864 * fourth (trim y) ≤ mixFourth (bin y + j)
  simp only [mixFourth, fourth, ← edge.eq_1]
  --> ⊢ 67108864 * min 32 (max (1 / 32) |edge (bin y + i)|) ^ 4 ≤ 67108864 * min 32 (max (1 / 32) |trim y|) ^ 4 ∧ 67108864 * min 32 (max (1 / 32) |trim y|) ^ 4 ≤ 67108864 * min 32 (max (1 / 32) |edge (bin y + j)|) ^ 4
  exact ⟨by grw [c.1], by grw [c.2]⟩

theorem fourth_le (y : ℝ) : 67108864 * fourth y ≤ mixOuter mixC (bin y / mixC) :=
  (fourth_mem h y).2.trans (Nat.cast_le.2 (h.mixPowers _ (bin_lt h y)).2.1)

end G1.Mix
end
end

section -- G1.Mix.Pass
/-! An upper bound on `M d` of a function that is constant on pixels. -/

noncomputable section
namespace G1.Mix
open MeasureTheory Set Base Numerics
variable {m n : ℕ} {t : ℝ} {R T Z F G : ℕ → ℕ} {x : Pt} {d : Bool}

def centre (d : Bool) (t : ℝ) : ℝ := bif d then t / 2 - 1 else 1 / 2 - t
def reach (d : Bool) (t : ℝ) : ℝ := 2 * |bif d then t else 1|
def coord (d : Bool) (y : ℝ × ℝ) : ℝ := bif d then y.2 else y.1
def put (d : Bool) (x : Pt) (y : ℝ) : Pt := (x.1, bif d then (x.2.1, y) else (y, x.2.2))

theorem reach_pos (d : Bool) (h : t ≠ 0) : 0 < reach d t := by cases d <;> simp [reach, h]

theorem M_window (d : Bool) (f : Pt → ℝ) (h : x.1 ≠ 0) : M d f x = (∫ y in centre d x.1 - reach d x.1 - coord d x.2..
    centre d x.1 + reach d x.1 - coord d x.2, f (put d x y)) / (2 * reach d x.1) := by
  have e (a) : move d a x = put d x (centre d x.1 - coord d x.2 - (bif d then x.1 else 1) * a) := by
    cases d <;> simp [move, put, centre, coord] <;> ring
  simp only [M, e, integral_pot, reach]
  --> ⊢ 4⁻¹ • ∫ (a : ℝ) in -2..2, f (put d x (centre d x.1 - coord d x.2 - (bif d then x.1 else 1) * a)) = (∫ (y : ℝ) in centre d x.1 - 2 * |bif d then x.1 else 1| - coord d x.2..centre d x.1 + 2 * |bif d then x.1 else 1| - coord d x.2, f (put d x y)) / (2 * (2 * |bif d then x.1 else 1|))
  rw [intervalIntegral.integral_comp_sub_mul (fun y => f (put d x y)) (by cases d <;> simp [h]), smul_eq_mul, smul_eq_mul]
  --> ⊢ 4⁻¹ * ((bif d then x.1 else 1)⁻¹ * ∫ (x_1 : ℝ) in centre d x.1 - coord d x.2 - (bif d then x.1 else 1) * 2..centre d x.1 - coord d x.2 - (bif d then x.1 else 1) * -2, f (put d x x_1)) = …
  rcases abs_choice (bif d then x.1 else 1) with h | h
  --> h : |bif d then x.1 else 1| = bif d then x.1 else 1
  · rw [h]; /-> ⊢ … = (∫ (y : ℝ) in (centre d x.1 - 2 * bif d then x.1 else 1) - coord d x.2..(centre d x.1 + 2 * bif d then x.1 else 1) - coord d x.2, f (put d x y)) / (2 * (2 * bif d then x.1 else 1)) -/ ring_nf
  --> h : |bif d then x.1 else 1| = -bif d then x.1 else 1
  · rw [h, intervalIntegral.integral_symm]; /-> ⊢ 4⁻¹ * ((bif d then x.1 else 1)⁻¹ * -∫ (x_1 : ℝ) in …..centre d x.1 - coord d x.2 - (bif d then x.1 else 1) * 2, f (put d x x_1)) = (∫ (y : ℝ) in (centre d x.1 - 2 * -bif d then x.1 else 1) - coord d x.2..(centre d x.1 + 2 * -bif d then x.1 else 1) - coord d x.2, f (put d x y)) / (2 * (2 * -bif d then x.1 else 1)) -/ ring_nf

theorem mean_spec {t l dl ml du mu : ℕ} {x y : ℝ} (h : l = 0 → t = 0) (hx : 0 ≤ x ∧ x ≤ dl) (hy : 0 ≤ y ∧ y ≤ du) :
    t + x * ml + y * mu ≤ mixMean t l dl ml du mu * (l + x + y) := by
  obtain ⟨v, e, k⟩ : ∃ v, mixMean t l dl ml du mu = v ∧ t + dl * (ml - v) + du * (mu - v) ≤ v * l := by
    unfold mixMean; extract_lets; split_ifs with c
    --> c : 0 < l ∧ t + dl * (ml - v✝) + du * (mu - v✝) ≤ v✝ * l
    --> ⊢ ∃ v, v✝ = v ∧ t + dl * (ml - v) + du * (mu - v) ≤ v * l
    · exact ⟨_, rfl, c.2⟩
    --> c : ¬(0 < l ∧ t + dl * (ml - v✝) + du * (mu - v✝) ≤ v✝ * l)
    --> ⊢ ∃ v, max ml mu + t = v ∧ t + dl * (ml - v) + du * (mu - v) ≤ v * l
    refine ⟨_, rfl, ?_⟩
    --> ⊢ t + dl * (ml - (max ml mu + t)) + du * (mu - (max ml mu + t)) ≤ (max ml mu + t) * l
    rw [Nat.sub_eq_zero_of_le (by omega), Nat.sub_eq_zero_of_le (by omega)]
    --> ⊢ t + dl * 0 + du * 0 ≤ (max ml mu + t) * l
    clear * - h; cases l <;> grind
  have a (m : ℕ) : (m : ℝ) ≤ (m - v : ℕ) + v := mod_cast le_tsub_add
  rify at k
  --> k : ↑t + ↑dl * ↑(ml - v) + ↑du * ↑(mu - v) ≤ ↑v * ↑l
  grw [← hx.2, ← hy.2] at k
  --> k : ↑t + x * ↑(ml - v) + y * ↑(mu - v) ≤ ↑v * ↑l
  rw [e]
  --> ⊢ ↑t + x * ↑ml + y * ↑mu ≤ ↑v * (↑l + x + y)
  linear_combination k + mul_le_mul_of_nonneg_left (a ml) hx.1 + mul_le_mul_of_nonneg_left (a mu) hy.1

def Pass.Sums (m n st : ℕ) (F A : ℕ → ℕ) : Prop := ∀ p,
  A p = if p = 0 ∨ p / st % n = 0 then 0 else A (p - 1 - (st - 1)) + F (p - st) * (mixY (m * (p / st % n)) - mixY (m * (p / st % n - 1)))
def Pass.Tops (st : ℕ) (F : ℕ → ℕ) (B : ℕ → ℕ → ℕ → ℕ) : Prop := ∀ o a b i, a ≤ i ∧ i ≤ b → F (o + st * i) ≤ B o a b
def Pass.mean (P q : ℕ → ℕ) (top : ℕ → ℕ → ℕ) : ℕ → ℕ
  | 0 => (P 3 - P 0) / (4 * mixU) + 1
  | _ + 1 => mixMean (P 2 - P 1) (q 2 - q 1) (q 1 - q 0) (top 0 1) (q 3 - q 2) (top 2 3)
def Pass.Means (m n d st : ℕ) (Z F G A : ℕ → ℕ) (B : ℕ → ℕ → ℕ → ℕ) : Prop := ∀ p,
    let i := p / st % n
    let o k := p - st * i + st * k
    let z k := Z (((d * mixS + p / n / n) * n + i) * 4 + k)
    let q k := mixTip ((d * mixS + p / n / n) * 4 + k) - mixY (m * (i + (1 - k % 2)))
    let top a b := B (p - st * i) (z a) (z b)
    G p = if 0 < i ∧ i + 1 < n then Pass.mean (fun k => A (o (z k)) + F (o (z k)) * (q k - mixY (m * z k))) q top d else 97 * top 0 3 / 64 + 1

def Pass (m n d st : ℕ) (Z F G : ℕ → ℕ) : Prop := ∃ A B : ℕ → ℕ, Pass.Sums m n st F A ∧
  (∀ p, B p = if p = 0 then 0 else B (p - 1 - (st - 1)) + (F p - F (p - st))) ∧
  Pass.Means m n d st Z F G A fun o a b => F (o + st * a) + B (o + st * b) - B (o + st * a)
/-- A pass with any bound `B` on the maxima of `F`. -/
def Pass.Any (m n d st : ℕ) (Z F G : ℕ → ℕ) : Prop := ∃ A B, Pass.Sums m n st F A ∧ Pass.Tops st F B ∧ Pass.Means m n d st Z F G A B

theorem Pass.any {d st : ℕ} (p : Pass m n d st Z F G) (s : 0 < st) : Pass.Any m n d st Z F G := by
  obtain ⟨A, B, hA, hB, hG⟩ := p
  --> A B : ℕ → ℕ;  hA : Sums m n st F A
  --> hB : ∀ (p : ℕ), B p = if p = 0 then 0 else B (p - 1 - (st - 1)) + (F p - F (p - st))
  --> hG : Means m n d st Z F G A fun o a b => F (o + st * a) + B (o + st * b) - B (o + st * a)
  refine ⟨A, _, hA, fun o a b i l => ?_, hG⟩
  --> o a b i : ℕ;  l : a ≤ i ∧ i ≤ b  ⊢ F (o + st * i) ≤ F (o + st * a) + B (o + st * b) - B (o + st * a)
  have back (i) : o + st * (i + 1) ≠ 0 ∧ o + st * (i + 1) - 1 - (st - 1) = o + st * i ∧ o + st * (i + 1) - st = o + st * i := by
    rw [mul_add]; /-> ⊢ o + (st * i + st * 1) ≠ 0 ∧ o + (st * i + st * 1) - 1 - (st - 1) = o + st * i ∧ o + (st * i + st * 1) - st = o + st * i -/ omega
  have rise {i j} (l : i ≤ j) : B (o + st * i) + (F (o + st * j) - F (o + st * i)) ≤ B (o + st * j) := by
    induction j, l using Nat.le_induction with
    --> l : a ≤ i✝ ∧ i✝ ≤ b  ⊢ B (o + st * i) + (F (o + st * i) - F (o + st * i)) ≤ B (o + st * i)
    | base => simp
    --> l : a ≤ i✝ ∧ i✝ ≤ b;  ih : B (o + st * i) + (F (o + st * j) - F (o + st * i)) ≤ B (o + st * j)
    --> ⊢ B (o + st * i) + (F (o + st * (j + 1)) - F (o + st * i)) ≤ B (o + st * (j + 1))
    | succ j _ ih => simp only [hB (o + st * (j + 1)), back, if_false]; /-> ⊢ … ≤ B (o + st * j) + (F (o + st * (j + 1)) - F (o + st * j)) -/ omega
  have := rise l.1; have := rise l.2; /-> this✝ : B (o + st * a) + (F (o + st * i) - F (o + st * a)) ≤ B (o + st * i);  this : B (o + st * i) + (F (o + st * b) - F (o + st * i)) ≤ B (o + st * b) -/ omega

theorem Pass.tops {st : ℕ} {B : ℕ → ℕ → ℕ → ℕ} (e : ∀ o a b, B o a b = F (o + st * a)
    + ∑ k ∈ Finset.range (b - a), (F (o + st * (a + (k + 1))) - F (o + st * (a + k)))) : Pass.Tops st F B := by
  intro o a b i l
  --> o a b i : ℕ;  l : a ≤ i ∧ i ≤ b  ⊢ F (o + st * i) ≤ B o a b
  obtain ⟨i, rfl⟩ := Nat.exists_eq_add_of_le l.1
  --> l : a ≤ a + i ∧ a + i ≤ b  ⊢ F (o + st * (a + i)) ≤ B o a b
  rw [e]
  --> ⊢ F (o + st * (a + i)) ≤ F (o + st * a) + ∑ k ∈ Finset.range (b - a), (F (o + st * (a + (k + 1))) - F (o + st * (a + k)))
  refine le_trans ?_ (Nat.add_le_add_left (Finset.sum_le_sum_of_subset (Finset.range_mono (show i ≤ b - a by omega))) _)
  --> ⊢ F (o + st * (a + i)) ≤ F (o + st * a) + ∑ x ∈ Finset.range i, (F (o + st * (a + (x + 1))) - F (o + st * (a + x)))
  clear l e
  induction i <;> simp only [Finset.sum_range_succ, add_zero] <;> omega

theorem Pass.mean_le {I : ℝ → ℝ} {b : ℝ → ℕ} {B : ℕ → ℕ → ℕ} {P q z : ℕ → ℕ} {c : ℕ → ℝ} {lo hi : ℝ} {d : ℕ} (u : (0 : ℝ) < mixU)
    (mono : Monotone I) (hb : Monotone b) (piece : ∀ {x y i j}, x ≤ y → i ≤ b x → b y ≤ j → I y - I x ≤ B i j * (y - x))
    (l : lo ∈ Icc (c 0) (c 1)) (r : hi ∈ Icc (c 2) (c 3)) (le : lo ≤ hi) (w : d = 0 → hi - lo = 4)
    (e : ∀ k < 4, z k = b (c k) ∧ q k = mixU * (c k + 4096) ∧ P k = mixU * I (c k)) :
    I hi - I lo ≤ Pass.mean P q (fun i j => B (z i) (z j)) d * (hi - lo) := by
  have sub {i j} (l : c i ≤ c j) (k : i < 4 ∧ j < 4 := by decide) :
      (q j - q i : ℕ) = mixU * (c j - c i) ∧ (P j - P i : ℕ) = mixU * (I (c j) - I (c i)) := by
    rw [Nat.cast_sub, Nat.cast_sub] <;> simp [← Nat.cast_le (α := ℝ), e _ k.1, e _ k.2, ← mul_sub, u, l, mono l]
  cases d <;> rw [Pass.mean]
  --> w : 0 = 0 → hi - lo = 4  ⊢ I hi - I lo ≤ ↑((P 3 - P 0) / (4 * mixU) + 1) * (hi - lo)
  · grw [w rfl, mono r.2, ← mono l.1, Nat.cast_succ, ← Nat.floor_div_eq_div (K := ℝ), ← Nat.lt_floor_add_one, (sub (l.1.trans (le.trans r.2))).2]
    --> ⊢ I (c 3) - I (c 0) ≤ ↑mixU * (I (c 3) - I (c 0)) / ↑(4 * mixU) * 4
    push_cast; field_simp; /-> ⊢ I (c 3) - I (c 0) ≤ I (c 3) - I (c 0) -/ rfl
  --> w : n✝ + 1 = 0 → hi - lo = 4
  --> ⊢ I hi - I lo ≤ ↑(mixMean (P 2 - P 1) (q 2 - q 1) (q 1 - q 0) (B (z 0) (z 1)) (q 3 - q 2) (B (z 2) (z 3))) * (hi - lo)
  have z (k) (l : k < 4 := by decide) := (e k l).1
  --> e : ∀ k < 4, z✝ k = b (c k) ∧ ↑(q k) = ↑mixU * (c k + 4096) ∧ ↑(P k) = ↑mixU * I (c k)
  --> z : ∀ (k : ℕ), autoParam (k < 4) mean_le._auto_1_14 → z✝ k = b (c k)
  --> ⊢ I hi - I lo ≤ ↑(mixMean (P 2 - P 1) (q 2 - q 1) (q 1 - q 0) (B (z✝ 0) (z✝ 1)) (q 3 - q 2) (B (z✝ 2) (z✝ 3))) * (hi - lo)
  rw [z 0, z 1, z 2, z 3]
  --> ⊢ I hi - I lo ≤ ↑(mixMean (P 2 - P 1) (q 2 - q 1) (q 1 - q 0) (B (b (c 0)) (b (c 1))) (q 3 - q 2) (B (b (c 2)) (b (c 3)))) * (hi - lo)
  obtain o | o := le_or_gt (c 2) (c 1)
  --> o : c 2 ≤ c 1
  · have : q 2 - q 1 = 0 := by rw [Nat.sub_eq_zero_iff_le]; rify; /-> ⊢ ↑(q 2) ≤ ↑(q 1) -/ simp [e, u, o]
    rw [this, mixMean, if_neg (by simp)]
    --> ⊢ I hi - I lo ≤ ↑(max (B (b (c 0)) (b (c 1))) (B (b (c 2)) (b (c 3))) + (P 2 - P 1)) * (hi - lo)
    have p := sub_nonneg.2 le
    --> p : 0 ≤ hi - lo
    grw [← Nat.le_add_right]
    --> ⊢ I hi - I lo ≤ ↑(max (B (b (c 0)) (b (c 1))) (B (b (c 2)) (b (c 3)))) * (hi - lo)
    generalize k : max (B _ _) _ = v
    --> v : ℕ;  k : max (B (b (c 0)) (b (c 1))) (B (b (c 2)) (b (c 3))) = v  ⊢ I hi - I lo ≤ ↑v * (hi - lo)
    have a {y} (p : lo ≤ y) (o : y ≤ c 1) : _ ≤ v * (y - lo) := (piece p (hb l.1) (hb o)).trans (by gcongr; /-> y : ℝ;  p : lo ≤ y;  o : y ≤ c 1  ⊢ B (b (c 0)) (b (c 1)) ≤ v -/ omega)
    --> a : ∀ {y : ℝ}, lo ≤ y → y ≤ c 1 → I y - I lo ≤ ↑v * (y - lo)
    have b {x} (p : x ≤ hi) (o : c 2 ≤ x) : _ ≤ v * (hi - x) := (piece p (hb o) (hb r.2)).trans (by gcongr; /-> x : ℝ;  p : x ≤ hi;  o : c 2 ≤ x  ⊢ B (b (c 2)) (b (c 3)) ≤ v -/ omega)
    --> hb : Monotone b✝
    --> piece : ∀ {x y : ℝ} {i j : ℕ}, x ≤ y → i ≤ b✝ x → b✝ y ≤ j → I y - I x ≤ ↑(B i j) * (y - x)
    --> e : ∀ k < 4, z✝ k = b✝ (c k) ∧ ↑(q k) = ↑mixU * (c k + 4096) ∧ ↑(P k) = ↑mixU * I (c k)
    --> z : ∀ (k : ℕ), autoParam (k < 4) mean_le._auto_1_14 → z✝ k = b✝ (c k)
    --> k : max (B (b✝ (c 0)) (b✝ (c 1))) (B (b✝ (c 2)) (b✝ (c 3))) = v
    --> b : ∀ {x : ℝ}, x ≤ hi → c 2 ≤ x → I hi - I x ≤ ↑v * (hi - x)
    exact (le_total hi (c 1)).elim (a le) fun k => by linarith only [a l.2 le_rfl, b k o]
  --> o : c 1 < c 2
  have := @mean_spec (P 2 - P 1) (q 2 - q 1) _ (B (b (c 0)) (b (c 1))) _ (B (b (c 2)) (b (c 3))) (mixU * (c 1 - lo)) (mixU * (hi - c 2))
    (fun k => by simpa [k, u.ne', sub_eq_zero, o.ne'] using (sub o.le).1)
    ⟨by simp [u, l.2], le_of_le_of_eq (by grw [l.1]) (sub (l.1.trans l.2)).1.symm⟩ ⟨by simp [u, r.1], le_of_le_of_eq (by grw [r.2]) (sub (r.1.trans r.2)).1.symm⟩
  --> this : ↑(P 2 - P 1) + ↑mixU * (c 1 - lo) * ↑(B (b (c 0)) (b (c 1))) + ↑mixU * (hi - c 2) * ↑(B (b (c 2)) (b (c 3))) ≤ ↑(mixMean (P 2 - P 1) (q 2 - q 1) (q 1 - q 0) (B (b (c 0)) (b (c 1))) (q 3 - q 2) (B (b (c 2)) (b (c 3)))) * (↑(q 2 - q 1) + ↑mixU * (c 1 - lo) + ↑mixU * (hi - c 2))
  rw [(sub o.le).1, (sub o.le).2] at this
  --> this : ↑mixU * (I (c 2) - I (c 1)) + … + … ≤ … * (↑mixU * (c 2 - c 1) + ↑mixU * (c 1 - lo) + ↑mixU * (hi - c 2))
  rw [← mul_le_mul_iff_right₀ u]
  --> ⊢ ↑mixU * (I hi - I lo) ≤ ↑mixU * (… * (hi - lo))
  linear_combination this + (mixU : ℝ) * (piece l.2 (hb l.1) le_rfl + piece r.1 le_rfl (hb r.2))

theorem unguard {A a b : ℕ → ℕ} {P : ℕ → Prop} {_ : DecidablePred P} (e : ∀ p, A p = if P p then 0 else (if p = 0 then 0 else a p) + b p)
    (z : P 0 := by first | exact .inl rfl | rfl) (p) : A p = if P p then 0 else a p + b p := by rw [e]; /-> ⊢ (if P p then 0 else (if p = 0 then 0 else a p) + b p) = if P p then 0 else a p + b p -/ grind

variable (h : Facts)
include h

theorem end_mem (d : Bool) (a : |t| ≤ 1) : let e := mixEnd d.toNat (slab t)
    mixS * mixU * (centre d t - reach d t) ∈ Icc (e 0) (e 1) ∧ mixS * mixU * (centre d t + reach d t) ∈ Icc (e 2) (e 3) := by
  have s := slab_mem h a
  --> s : ↑(slab t) - ↑mixH ≤ t * ↑mixH ∧ t * ↑mixH ≤ ↑(slab t) - ↑mixH + 1
  have e : |t * mixH| = |t| * mixH := by simp
  simp only [mem_Icc, mixEnd, mul_comm (mixS : ℝ), mul_assoc, mul_le_mul_iff_right₀ (unit_pos h)]
  cases d <;> simp [centre, reach, pick_zero, pick_one, cast_slabs] <;> generalize (mixH : ℝ) = H at * <;> grind

theorem zone_mem (e : m * n = mixN) {d s z : ℕ} (hz : z % 2 = 0) (a : mixS * mixU * t ∈ Icc (mixEnd d s z) (mixEnd d s (z + 1)))
    (b : |t| ≤ 4) (y : ℝ) : (mixZone m d s (bin y / m) z ≤ bin (t - y) / m ∧ bin (t - y) / m ≤ mixZone m d s (bin y / m) (z + 1)) ∧
      mixZone m d s (bin y / m) (z + 1) < n := by
  rw [bin_congr h (x := t - y) (y := t - trim y) (by clear * - b; unfold trim; /-> ⊢ t - y = t - max (-4096) (min 4096 y) ∨ t - y < -32 ∧ t - max (-4096) (min 4096 y) < -32 ∨ 32 ≤ t - y ∧ 32 ≤ t - max (-4096) (min 4096 y) -/ grind)]
  --> ⊢ (mixZone m d s (bin y / m) z ≤ bin (t - trim y) / m ∧ bin (t - trim y) / m ≤ mixZone m d s (bin y / m) (z + 1)) ∧ …
  refine ⟨find_mem h ?_ m, by rw [mixZone, find_eq h]; /-> ⊢ bin ((mixEnd d s (z + 1) - ↑mixS * mixAt (m * (bin y / m + (1 - (z + 1) % 2)))) / (↑mixS * ↑mixU)) / m < n -/ exact bin_div h e _⟩
  --> ⊢ mixEnd d s z - ↑mixS * mixAt (m * (bin y / m + (1 - z % 2))) ≤ ↑mixS * ↑mixU * (t - trim y) ∧ ↑mixS * ↑mixU * (t - trim y) ≤ mixEnd d s (z + 1) - ↑mixS * mixAt (m * (bin y / m + (1 - (z + 1) % 2)))
  simp only [hz, show (z + 1) % 2 = 1 by omega, at_eq h, ← mul_assoc, mul_sub _ t]
  --> ⊢ mixEnd d s z - ↑mixS * ↑mixU * edge (m * (bin y / m + (1 - 0))) ≤ ↑mixS * ↑mixU * t - ↑mixS * ↑mixU * trim y ∧ ↑mixS * ↑mixU * t - ↑mixS * ↑mixU * trim y ≤ mixEnd d s (z + 1) - ↑mixS * ↑mixU * edge (m * (bin y / m + (1 - 1)))
  exact (trim_div h e y).symm.imp (sub_le_sub a.1 <| mul_le_mul_of_nonneg_left · (scale_pos h).le)
    (sub_le_sub a.2 <| mul_le_mul_of_nonneg_left · (scale_pos h).le)

theorem dom_bin (f : ℕ → ℝ) : Dom 1 fun y => f (bin y) :=
  .one (by fun_prop) _ fun y => Finset.single_le_sum (fun i _ => abs_nonneg (f i)) (Finset.mem_range.2 (bin_lt h y))

theorem tick_eq (k : ℕ) : mixY k = mixU * (edge k + 4096) := by linear_combination (mixAt.spec k).symm.trans (at_eq h _)

theorem primitive (e : m * n = mixN) (f A : ℕ → ℕ) (hA : ∀ i, i + 1 < n → A (i + 1) = A i + f i * (mixY (m * (i + 1)) - mixY (m * i))) :
    ∃ I : ℝ → ℝ, Monotone I ∧ (∀ x y, ∫ z in x..y, (f (bin z / m) : ℝ) = I y - I x) ∧
      ∀ (y : ℝ) (q : ℕ), |y| ≤ 4096 → q = mixU * (y + 4096) → (A (bin y / m) + f (bin y / m) * (q - mixY (m * (bin y / m))) : ℕ) = mixU * I y := by
  have p := step_pos h e
  --> p : 0 < m
  have u := unit_pos h
  --> u : 0 < ↑mixU
  have int (x y) : IntervalIntegrable (fun y => (f (bin y / m) : ℝ)) volume x y := by constructor <;> exact (dom_bin h fun k => f (k / m)).fin
  obtain ⟨I, z, s⟩ : ∃ I : ℝ → ℝ, A 0 = mixU * I (edge 0) ∧ ∀ x y, ∫ z in x..y, (f (bin z / m) : ℝ) = I y - I x :=
    ⟨fun y => A 0 / mixU + ∫ z in edge 0..y, (f (bin z / m) : ℝ), by simp [field], by simp [intervalIntegral.integral_interval_sub_left, int]⟩
  have step {i y} (k : i < n) (l : edge (m * i) ≤ y) (r : y ≤ edge (m * (i + 1))) : I y - I (edge (m * i)) = (y - edge (m * i)) * f i := by
    rw [← s, intervalIntegral.integral_congr_Ioo_of_le (g := fun _ => (f i : ℝ)) l]
    --> ⊢ ∫ (x : ℝ) in edge (m * i)..y, ↑(f i) = (y - edge (m * i)) * ↑(f i)
    · simp
    --> ⊢ EqOn (fun z => ↑(f (bin z / m))) (fun x => ↑(f i)) (Ioo (edge (m * i)) y)
    intro z j
    --> z : ℝ;  j : z ∈ Ioo (edge (m * i)) y  ⊢ (fun z => ↑(f (bin z / m))) z = (fun x => ↑(f i)) z
    dsimp only; congr 2
    --> ⊢ bin z / m = i
    apply Nat.div_eq_of_lt_le <;> rw [mul_comm]
    --> ⊢ m * i ≤ bin z
    · exact (le_bin h).2 (.inr ⟨e ▸ Nat.mul_lt_mul_of_pos_left k p, j.1.le⟩)
    --> ⊢ bin z < m * (i + 1)
    · exact lt_of_not_ge fun l => ((le_bin h).1 l).elim (by positivity) fun l => j.2.not_ge (r.trans l.2)
  have a (i) (k : i < n) : A i = mixU * I (edge (m * i)) := by
    induction i with
    --> k : 0 < n  ⊢ ↑(A 0) = ↑mixU * I (edge (m * 0))
    | zero => exact z
    | succ i ih =>
      --> ih : i < n → ↑(A i) = ↑mixU * I (edge (m * i));  k : i + 1 < n
      --> ⊢ ↑(A (i + 1)) = ↑mixU * I (edge (m * (i + 1)))
      have l := Nat.mul_le_mul_left m (i.le_add_right 1)
      --> l : m * i ≤ m * (i + 1)
      have r := (Nat.mul_le_mul_left m k.le).trans_eq e
      --> r : m * (i + 1) ≤ mixN
      rw [hA i k, Nat.cast_add, Nat.cast_mul, edge_sub h l r, ih (by omega)]
      --> ⊢ ↑mixU * I (edge (m * i)) + ↑(f i) * (↑mixU * (edge (m * (i + 1)) - edge (m * i))) = ↑mixU * I (edge (m * (i + 1)))
      linear_combination -mixU * step (i := i) (by omega) (edge_mono h _ _ l r) le_rfl
  refine ⟨I, fun x y l => sub_nonneg.1 (s x y ▸ intervalIntegral.integral_nonneg l (by simp)), s, fun y q b k => ?_⟩
  --> y : ℝ;  q : ℕ;  b : |y| ≤ 4096;  k : ↑q = ↑mixU * (y + 4096)
  have t := trim_div h e y
  --> t : edge (m * (bin y / m)) ≤ trim y ∧ trim y ≤ edge (m * (bin y / m + 1))
  rw [trim, min_eq_right (abs_le.1 b).2, max_eq_right (abs_le.1 b).1] at t
  --> t : edge (m * (bin y / m)) ≤ y ∧ y ≤ edge (m * (bin y / m + 1))
  rw [Nat.cast_add, Nat.cast_mul, Nat.cast_sub (by rify; grw [k, tick_eq h, t.1]), k, tick_eq h, a _ (bin_div h e y)]
  --> ⊢ ↑mixU * I (edge (m * (bin y / m))) + ↑(f (bin y / m)) * (↑mixU * (y + 4096) - ↑mixU * (edge (m * (bin y / m)) + 4096)) = ↑mixU * I y
  linear_combination -mixU * step (bin_div h e y) t.1 t.2

theorem Pass.Any.line (g : Grid m n R T Z) {st o : ℕ} (p : Pass.Any m n d.toNat st Z F G) (s : 0 < st) (ht : |t| ≤ 1)
    (dec : ∀ i < n, (o + st * i) / st % n = i ∧ (o + st * i) / n / n = slab t) (y : ℝ) : ∃ v : ℕ,
    ∫ z in centre d t - reach d t - y..centre d t + reach d t - y, (F (o + st * (bin z / m)) : ℝ) ≤ v * (2 * reach d t) ∧
    v * (if |y| ≤ 32 then 1 else 71 / 64 : ℝ) ^ 4 ≤ G (o + st * (bin y / m)) := by
  obtain ⟨A, B, hA, hB, hG⟩ := p
  --> A : ℕ → ℕ;  B : ℕ → ℕ → ℕ → ℕ;  hA : Sums m n st F A;  hB : Tops st F B
  --> hG : Means m n d.toNat st Z F G A B
  have back (i) : o + st * (i + 1) ≠ 0 ∧ o + st * (i + 1) - 1 - (st - 1) = o + st * i ∧ o + st * (i + 1) - st = o + st * i := by
    rw [mul_add]; omega
  have b : |centre d t - reach d t| ≤ 4 ∧ |centre d t + reach d t| ≤ 4 ∧ 0 ≤ reach d t ∧ reach d t ≤ 2 := by
    clear * - ht; cases d <;> dsimp [centre, reach] <;> grind
  obtain ⟨I, mono, int, prim⟩ := primitive h g.size (fun i => F (o + st * i)) (fun i => A (o + st * i))
    fun i l => by rw [hA]; simp only [back, dec _ l]; /-> i : ℕ;  l : i + 1 < n  ⊢ (if False ∨ i + 1 = 0 then 0 else A (o + st * i) + F (o + st * i) * (mixY (m * (i + 1)) - mixY (m * (i + 1 - 1)))) = A (o + st * i) + F (o + st * i) * (mixY (m * (i + 1)) - mixY (m * i)) -/ simp
  --> I : ℝ → ℝ;  mono : Monotone I
  --> int : ∀ (x y : ℝ), ∫ (z : ℝ) in x..y, ↑(F (o + st * (bin z / m))) = I y - I x
  --> prim : ∀ (y : ℝ) (q : ℕ), |y| ≤ 4096 → ↑q = ↑mixU * (y + 4096) → ↑(A (o + st * (bin y / m)) + F (o + st * (bin y / m)) * (q - mixY (m * (bin y / m)))) = ↑mixU * I y
  have hb : Monotone (bin · / m) := fun _ _ l => Nat.div_le_div_right (bin_mono h (.inl l))
  have piece {x y i j} (l : x ≤ y) (a : i ≤ bin x / m) (b : bin y / m ≤ j) : I y - I x ≤ B o i j * (y - x) := by
    rw [← int]
    --> ⊢ ∫ (z : ℝ) in x..y, ↑(F (o + st * (bin z / m))) ≤ ↑(B o i j) * (y - x)
    refine (intervalIntegral.integral_mono_on l ?_ intervalIntegrable_const fun z k =>
      Nat.cast_le.2 (hB o i j _ ⟨a.trans (hb k.1), (hb k.2).trans b⟩)).trans (by simp [mul_comm])
    --> ⊢ IntervalIntegrable (fun z => ↑(F (o + st * (fun x => bin x / m) z))) volume x y
    constructor <;> exact (dom_bin h fun k => F (o + st * (k / m))).fin
  have i := bin_div h g.size y
  --> i : bin y / m < n
  have p := step_pos h g.size
  --> p : 0 < m
  have u := unit_pos h
  --> u : 0 < ↑mixU
  have le : centre d t - reach d t - y ≤ centre d t + reach d t - y := by linarith only [b.2.2.1]
  dsimp only [Pass.Means] at hG
  rw [int, hG, show 2 * reach d t = centre d t + reach d t - y - (centre d t - reach d t - y) by ring]
  simp only [dec _ i, Nat.add_sub_cancel]
  have zone (k) (l : k < 4 := by decide) : Z (((d.toNat * mixS + slab t) * n + bin y / m) * 4 + k) = mixZone m d.toNat (slab t) (bin y / m) k := by
    simp only [g.zone, dec_div, dec_mod, i, slab_lt h, l]
  by_cases c : 0 < bin y / m ∧ bin y / m + 1 < n
  swap
  --> c : ¬(0 < bin y / m ∧ bin y / m + 1 < n)  ⊢ (long)
  · refine ⟨_, piece le (zone_mem h g.size rfl (end_mem h d ht).1 b.1 y).1.1 (zone_mem h g.size rfl (end_mem h d ht).2 b.2.1 y).1.2, ?_⟩
    rw [if_neg c, zone 0, zone 3]
    --> ⊢ ↑(B o (mixZone m d.toNat (slab t) (bin y / m) 0) (mixZone m d.toNat (slab t) (bin y / m) (2 + 1))) * … ≤ ↑(97 * B o (mixZone m d.toNat (slab t) (bin y / m) 0) (mixZone m d.toNat (slab t) (bin y / m) 3) / 64 + 1)
    generalize B .. = v
    --> v : ℕ  ⊢ ↑v * (if |y| ≤ 32 then 1 else 71 / 64) ^ 4 ≤ ↑(97 * v / 64 + 1)
    have k : (97 * v : ℝ) ≤ 64 * (97 * v / 64 + 1 : ℕ) := by clear * -; norm_cast; /-> ⊢ 97 * v ≤ 64 * (97 * v / 64 + 1) -/ omega
    split_ifs <;> linarith only [k, v.cast_nonneg (α := ℝ)]
  --> c : 0 < bin y / m ∧ bin y / m + 1 < n  ⊢ (long)
  have near (k) (l : k ≤ 1) : |edge (m * (bin y / m + k))| ≤ 32 := by
    have r := (Nat.mul_lt_mul_of_pos_left (show bin y / m + k < n by omega) p).trans_eq g.size
    --> r : m * (bin y / m + k) < mixN
    exact abs_le.2 ⟨(edge_ends h).2.1.ge.trans (edge_mono h _ _ (Nat.mul_pos p (by omega)) r.le), (edge_mono h _ (mixN - 1)).trans (edge_ends h).2.2.1.le⟩
  obtain ⟨w, l, r⟩ : |y| ≤ 32 ∧ edge (m * (bin y / m)) ≤ y ∧ y ≤ edge (m * (bin y / m + 1)) := by
    have := And.intro (trim_div h g.size y) (And.intro (near 0 zero_le_one) (near 1 le_rfl))
    --> this : (edge (m * (bin y / m)) ≤ trim y ∧ trim y ≤ edge (m * (bin y / m + 1))) ∧ |edge (m * (bin y / m + 0))| ≤ 32 ∧ |edge (m * (bin y / m + 1))| ≤ 32
    rw [trim, add_zero] at this
    --> this : (edge (m * (bin y / m)) ≤ max (-4096) (min 4096 y) ∧ max (-4096) (min 4096 y) ≤ edge (m * (bin y / m + 1))) ∧ |edge (m * (bin y / m))| ≤ 32 ∧ |edge (m * (bin y / m + 1))| ≤ 32
    clear * - this; generalize edge _ = a, edge (m * (_ + 1)) = b at *; /-> a b : ℝ;  this : (a ≤ max (-4096) (min 4096 y) ∧ max (-4096) (min 4096 y) ≤ b) ∧ |a| ≤ 32 ∧ |b| ≤ 32  ⊢ |y| ≤ 32 ∧ a ≤ y ∧ y ≤ b -/ grind
  rw [if_pos c, if_pos w]
  have ends := end_mem h d ht
  --> ends : have e := mixEnd d.toNat (slab t); ↑mixS * ↑mixU * (centre d t - reach d t) ∈ Icc (e 0) (e 1) ∧ ↑mixS * ↑mixU * (centre d t + reach d t) ∈ Icc (e 2) (e 3)
  --> ⊢ (long)
  simp only [mem_Icc, ← div_le_iff₀' (scale_pos h), ← le_div_iff₀' (scale_pos h)] at ends
  --> ends : (mixEnd d.toNat (slab t) 0 / (↑mixS * ↑mixU) ≤ centre d t - reach d t ∧ centre d t - reach d t ≤ mixEnd d.toNat (slab t) 1 / (↑mixS * ↑mixU)) ∧ mixEnd d.toNat (slab t) 2 / (↑mixS * ↑mixU) ≤ centre d t + reach d t ∧ centre d t + reach d t ≤ mixEnd d.toNat (slab t) 3 / (↑mixS * ↑mixU)
  --> ⊢ (long)
  refine ⟨_, ?_, by rw [one_pow, mul_one]⟩
  refine Pass.mean_le (B := B o) (c := fun k => mixEnd d.toNat (slab t) k / (mixS * mixU) - edge (m * (bin y / m + (1 - k % 2)))) u mono hb piece
    (ends.1.imp (sub_le_sub · r) (sub_le_sub · l)) (ends.2.imp (sub_le_sub · r) (sub_le_sub · l)) le (by cases d <;> norm_num [reach]) fun k l => ?_
  --> k : ℕ;  l : k < 4  ⊢ (long)
  obtain ⟨e, a⟩ := h.mixTips _ (slab_lt h t) _ d.toNat_lt k l
  --> e : mixEnd d.toNat (slab t) k = ↑mixS * (↑(mixTip ((d.toNat * mixS + slab t) * 4 + k)) - 8192 * ↑mixU)
  --> a : |mixEnd d.toNat (slab t) k / (↑mixS * ↑mixU)| ≤ 4  ⊢ (long)
  replace a := (norm_sub_le_of_le (E := ℝ) a (near _ (Nat.sub_le 1 (k % 2)))).trans (show _ ≤ (4096 : ℝ) by norm_num)
  --> a : ‖mixEnd d.toNat (slab t) k / (↑mixS * ↑mixU) - edge (m * (bin y / m + (1 - k % 2)))‖ ≤ 4096
  --> ⊢ (long)
  have s := left_ne_zero_of_mul (scale_pos h).ne'
  --> s : ↑mixS ≠ 0  ⊢ (long)
  rw [zone k l, mixZone, find_eq h, at_eq h, sub_div, ← mul_assoc, mul_div_cancel_left₀ _ (scale_pos h).ne']
  refine ⟨rfl, (and_iff_left_of_imp (prim _ _ a)).2 ?_⟩
  --> ⊢ ↑(mixTip ((d.toNat * mixS + slab t) * 4 + k) - mixY (m * (bin y / m + (1 - k % 2)))) = ↑mixU * (mixEnd d.toNat (slab t) k / (↑mixS * ↑mixU) - edge (m * (bin y / m + (1 - k % 2))) + 4096)
  have sub {a b : ℕ} {x : ℝ} (p : 0 ≤ x) (e : a - b = x) : (a - b : ℕ) = x := by rwa [Nat.cast_sub (by rify; /-> ⊢ ↑b ≤ ↑a -/ linarith only [p, e])]
  exact sub (mul_nonneg u.le (neg_le_iff_add_nonneg.1 (abs_le.1 a).1)) (by rw [e, tick_eq h]; /-> ⊢ ↑(mixTip ((d.toNat * mixS + slab t) * 4 + k)) - ↑mixU * (… + 4096) = ↑mixU * (↑mixS * (↑(mixTip ((d.toNat * mixS + slab t) * 4 + k)) - 8192 * ↑mixU) / (↑mixS * ↑mixU) - edge (m * (bin y / m + (1 - k % 2))) + 4096) -/ field)

theorem Pass.Any.le (g : Grid m n R T Z) (p : Pass.Any m n d.toNat (bif d then 1 else n) Z F G) (t : |x.1| ≤ 1) (t0 : x.1 ≠ 0) :
    M d (pix m n F) x ≤ pix m n G x := by
  have b := bin_div h g.size
  --> b : ∀ (y : ℝ), bin y / m < n
  obtain ⟨o, e, dec⟩ : ∃ o, (∀ y, pixel m n (put d x y) = o + (bif d then 1 else n) * (bin y / m)) ∧ ∀ i < n,
      (o + (bif d then 1 else n) * i) / (bif d then 1 else n) % n = i ∧ (o + (bif d then 1 else n) * i) / n / n = slab x.1 := by
    cases d
    --> p : Any m n false.toNat (bif false then 1 else n) Z F G
    --> ⊢ ∃ o, (∀ (y : ℝ), pixel m n (put false x y) = o + (bif false then 1 else n) * (bin y / m)) ∧ ∀ i < n, ((o + (bif false then 1 else n) * i) / bif false then 1 else n) % n = i ∧ (o + (bif false then 1 else n) * i) / n / n = slab x.1
    · have e (i) : slab x.1 * n * n + bin x.2.2 / m + n * i = (slab x.1 * n + i) * n + bin x.2.2 / m := by ring
      exact ⟨_, fun y => (e _).symm, fun i l => by simp only [cond, e, dec_div, dec_mod, b, l, and_self]⟩
    --> p : Any m n true.toNat (bif true then 1 else n) Z F G
    --> ⊢ ∃ o, (∀ (y : ℝ), pixel m n (put true x y) = o + (bif true then 1 else n) * (bin y / m)) ∧ ∀ i < n, ((o + (bif true then 1 else n) * i) / bif true then 1 else n) % n = i ∧ (o + (bif true then 1 else n) * i) / n / n = slab x.1
    simp only [cond, one_mul, Nat.div_one]
    --> ⊢ ∃ o, (∀ (y : ℝ), pixel m n (put true x y) = o + bin y / m) ∧ ∀ i < n, (o + i) % n = i ∧ (o + i) / n / n = slab x.1
    exact ⟨(slab x.1 * n + bin x.2.1 / m) * n, fun y => rfl, fun i l => by simp only [dec_div, dec_mod, b, l, and_self]⟩
  obtain ⟨v, w, l⟩ := p.line h g (by cases d <;> simp [(b 0).pos]) t dec (coord d x.2)
  --> v : ℕ
  --> w : ∫ (z : ℝ) in centre d x.1 - reach d x.1 - coord d x.2..centre d x.1 + reach d x.1 - coord d x.2, ↑(F (o + (bif d then 1 else n) * (bin z / m))) ≤ ↑v * (2 * reach d x.1)
  --> l : ↑v * (if |coord d x.2| ≤ 32 then 1 else 71 / 64) ^ 4 ≤ ↑(G (o + (bif d then 1 else n) * (bin (coord d x.2) / m)))
  simp only [← e, show put d x (coord d x.2) = x by cases d <;> rfl] at w l
  --> w : ∫ (z : ℝ) in …..…, ↑(F (pixel m n (put d x z))) ≤ ↑v * (2 * reach d x.1)
  --> l : ↑v * (if |coord d x.2| ≤ 32 then 1 else 71 / 64) ^ 4 ≤ ↑(G (pixel m n x))
  rw [← div_le_iff₀ (mul_pos two_pos (reach_pos d t0)), ← M_window d (fun x => F (pixel m n x)) t0] at w
  --> w : M d (fun x => ↑(F (pixel m n x))) x ≤ ↑v
  have := fade_pos (rad x)
  --> this : 0 < fade (rad x)
  grw [pix, ← l, ← w, mul_assoc, M, M, ← integral_mul_const]
  --> ⊢ ∫ (a : ℝ), pix m n F (move d a x) ∂pot ≤ ∫ (a : ℝ), ↑(F (pixel m n (move d a x))) * ((if |coord d x.2| ≤ 32 then 1 else 71 / 64) ^ 4 * fade (rad x)) ∂pot
  refine integral_mono_of_nonneg (.of_forall fun _ => mul_nonneg (by simp) (fade_pos _).le) (.mul_const ?_ _)
    (ae_pot.mono fun a k => mul_le_mul_of_nonneg_left ?_ (by simp))
  --> ⊢ Integrable (fun a => ↑(F (pixel m n (move d a x)))) pot
  · have k (a) : move d a x = put d x (coord d (move d a x).2) := by cases d <;> rfl
    conv in pixel .. => rw [k, e]
    --> ⊢ Integrable (fun a => ↑(F (o + (bif d then 1 else n) * (bin (coord d (move d a x).2) / m)))) pot
    exact ((dom_bin h fun k => F (o + _ * (k / m))).comp (by cases d <;> dsimp [coord, move] <;> fun_prop)).fin
  --> a : ℝ;  k : a ∈ Icc (-2) 2
  --> ⊢ fade (rad (move d a x)) ≤ (if |coord d x.2| ≤ 32 then 1 else 71 / 64) ^ 4 * fade (rad x)
  have r := (abs_le.1 (rad_move d k t)).1
  --> r : -(7 / 2) ≤ rad (move d a x) - rad x
  have c : rad x ≤ max |coord d x.2| (rad (move d a x)) := by
    cases d
    --> p : Any m n false.toNat (bif false then 1 else n) Z F G
    --> e : ∀ (y : ℝ), pixel m n (put false x y) = o + (bif false then 1 else n) * (bin y / m)
    --> dec : ∀ i < n, ((o + (bif false then 1 else n) * i) / bif false then 1 else n) % n = i ∧ (o + (bif false then 1 else n) * i) / n / n = slab x.1
    --> w : M false (fun x => ↑(F (pixel m n x))) x ≤ ↑v
    --> l : ↑v * (if |coord false x.2| ≤ 32 then 1 else 71 / 64) ^ 4 ≤ ↑(G (pixel m n x))
    --> r : -(7 / 2) ≤ rad (move false a x) - rad x  ⊢ rad x ≤ max |coord false x.2| (rad (move false a x))
    exacts [max_le_max le_rfl (le_max_right ..), (max_comm ..).trans_le (max_le_max le_rfl (le_max_left ..))]
  rw [fade, fade, ← mul_pow, ← mul_div_assoc]
  --> ⊢ (32 / max 32 (rad (move d a x))) ^ 4 ≤ ((if |coord d x.2| ≤ 32 then 1 else 71 / 64) * 32 / max 32 (rad x)) ^ 4
  refine pow_le_pow_left₀ (by positivity) ((div_le_div_iff₀ (by positivity) (by positivity)).2 ?_) 4
  --> ⊢ 32 * max 32 (rad x) ≤ (if |coord d x.2| ≤ 32 then 1 else 71 / 64) * 32 * max 32 (rad (move d a x))
  have a := le_max_left 32 (rad (move d a x))
  --> k : a✝ ∈ Icc (-2) 2;  r : -(7 / 2) ≤ rad (move d a✝ x) - rad x
  --> c : rad x ≤ max |coord d x.2| (rad (move d a✝ x));  a : 32 ≤ max 32 (rad (move d a✝ x))
  --> ⊢ 32 * max 32 (rad x) ≤ (if |coord d x.2| ≤ 32 then 1 else 71 / 64) * 32 * max 32 (rad (move d a✝ x))
  split_ifs with k
  --> k : |coord d x.2| ≤ 32  ⊢ 32 * max 32 (rad x) ≤ 1 * 32 * max 32 (rad (move d a✝ x))
  · grw [c, k]; /-> ⊢ 32 * max 32 (max 32 (rad (move d a✝ x))) ≤ 1 * 32 * max 32 (rad (move d a✝ x)) -/ simp
  --> k : ¬|coord d x.2| ≤ 32  ⊢ 32 * max 32 (rad x) ≤ 71 / 64 * 32 * max 32 (rad (move d a✝ x))
  · grw [le_max_right 32 (rad (move d _ x))] at r
    --> r : -(7 / 2) ≤ max 32 (rad (move d a✝ x)) - rad x
    grw [← le_div_iff₀' (by simp)]
    --> ⊢ max 32 (rad x) ≤ 71 / 64 * 32 * max 32 (rad (move d a✝ x)) / 32
    exact max_le (by linarith only [a]) (by linarith only [a, r])

theorem Pass.le (g : Grid m n R T Z) (p : Pass m n d.toNat (bif d then 1 else n) Z F G) (t : |x.1| ≤ 1) (t0 : x.1 ≠ 0) :
    M d (pix m n F) x ≤ pix m n G x :=
  (p.any (by cases d <;> simp [(bin_div h g.size 0).pos])).le h g t t0

end G1.Mix
end
end

section -- G1.Mix.Coarse
/-! The weights `wgt p` at the three places, and `mixWeight`. -/

noncomputable section
namespace G1.Mix
open MeasureTheory Set Base Numerics
attribute [local irreducible] mixKey mixOnAtom mixSector mixOuter mixInner
variable {x : Pt} {z : Bi} {k c v w : ℕ} {y : ℝ}

def table : ℕ → ℕ → ℕ | 0 => mixW0 | 1 => mixW1 | _ => mixW2
def wgt (p : ℕ) (x : Pt) : ℝ := if |x.1| ≤ 1 then pix mixC mixBins (table p) x / 2 ^ 32 else 1

theorem Jd_wgt (g : Generic z) (p : ℕ) :
    Jd (wgt p) (bip z) = table p (pixel mixC mixBins (bip (turn z))) / fourth z.2.2.2 * fade |z.2.2.2| / 2 ^ 32 := by
  rw [← g.Jd, Jd, Jd, wgt, if_pos (J_fst _), div_right_comm]

/-- What `mixValue k` bounds. -/
def key (k : ℕ) (v : ℝ) : ℝ := if k = 2 then mixTop - v else v

theorem float_le (v e : ℕ) (h : y ≤ v * 2 ^ e / 2 ^ 256 / 2 ^ 256) (b : y ≤ 2 ^ 200 * 2 ^ 200) : y ≤ float (min 262143 (mixFloat v e)) := by
  have s (e : ℕ) : (2 : ℝ) ^ (e - 512 : ℤ) = 2 ^ e / 2 ^ 256 / 2 ^ 256 := by
    rw [zpow_sub₀ two_ne_zero, div_div, ← pow_add, zpow_natCast, zpow_ofNat]
  fun_induction mixFloat v e with
  | case1 v e l =>
    --> l : v < 256  ⊢ y ≤ float (min 262143 (v + 256 * e))
    rw [min_def, float, s]
    --> ⊢ y ≤ ↑((if 262143 ≤ v + 256 * e then 262143 else v + 256 * e) % 256) * (2 ^ ((if 262143 ≤ v + 256 * e then 262143 else v + 256 * e) / 256 % 1024) / 2 ^ 256 / 2 ^ 256)
    split_ifs
    --> h✝ : 262143 ≤ v + 256 * e  ⊢ y ≤ ↑(262143 % 256) * (2 ^ (262143 / 256 % 1024) / 2 ^ 256 / 2 ^ 256)
    · rw [show 262143 / 256 % 1024 = 31 * 33 by decide, pow_mul]; /-> ⊢ y ≤ ↑(262143 % 256) * ((2 ^ 31) ^ 33 / 2 ^ 256 / 2 ^ 256) -/ exact b.trans (by norm_num)
    --> h✝ : ¬262143 ≤ v + 256 * e
    --> ⊢ y ≤ ↑((v + 256 * e) % 256) * (2 ^ ((v + 256 * e) / 256 % 1024) / 2 ^ 256 / 2 ^ 256)
    rw [show (v + 256 * e) % 256 = v by omega, show (v + 256 * e) / 256 % 1024 = e by omega]
    --> ⊢ y ≤ ↑v * (2 ^ e / 2 ^ 256 / 2 ^ 256)
    linarith
  | case2 v e l ih =>
    --> l : ¬v < 256
    --> ih : y ≤ ↑((v + 1) / 2) * 2 ^ (e + 1) / 2 ^ 256 / 2 ^ 256 → y ≤ float (min 262143 (mixFloat ((v + 1) / 2) (e + 1)))
    --> ⊢ y ≤ float (min 262143 (mixFloat ((v + 1) / 2) (e + 1)))
    have : (v : ℝ) ≤ ((v + 1) / 2 : ℕ) * 2 := by norm_cast; /-> ⊢ v ≤ (v + 1) / 2 * 2 -/ omega
    exact ih (by grw [h, this]; /-> ⊢ ↑((v + 1) / 2) * 2 * 2 ^ e / 2 ^ 256 / 2 ^ 256 ≤ ↑((v + 1) / 2) * 2 ^ (e + 1) / 2 ^ 256 / 2 ^ 256 -/ exact le_of_eq (by ring))

theorem along_le (k s d e : ℕ) (h : v ≤ c ∧ c < w) : mixKey k (mixPixel mixBins s d e c) ≤ mixAlong k s d e v (w - v) := by
  have scan (p d n i) (l : i < n) : mixKey k (p + d * i) ≤ mixScan k p d n := by
    induction i generalizing p n with
    --> l : 0 < n  ⊢ mixKey k (p + d * 0) ≤ mixScan k p d n
    | zero => rw [mixScan.spec]; /-> ⊢ mixKey k (p + d * 0) ≤ if n < 2 then mixKey k p else max (mixScan k (p + d) d (n - 1)) (mixKey k p) -/ split_ifs <;> simp
    --> ih : ∀ (p n : ℕ), i < n → mixKey k (p + d * i) ≤ mixScan k p d n;  l : i + 1 < n
    --> ⊢ mixKey k (p + d * (i + 1)) ≤ mixScan k p d n
    | succ i ih => rw [mixScan.spec, if_neg (by omega)]; /-> ⊢ mixKey k (p + d * (i + 1)) ≤ max (mixScan k (p + d) d (n - 1)) (mixKey k p) -/ exact le_max_of_le_left (le_of_eq_of_le (by ring_nf) (ih _ _ (by omega)))
  obtain ⟨i, rfl⟩ := Nat.exists_eq_add_of_le h.1
  --> i : ℕ;  h : v ≤ v + i ∧ v + i < w
  --> ⊢ mixKey k (mixPixel mixBins s d e (v + i)) ≤ mixAlong k s d e v (w - v)
  refine le_of_eq_of_le (congrArg _ ?_) (scan _ _ _ i (by omega))
  --> ⊢ mixPixel mixBins s d e (v + i) = mixPixel mixBins s d e v + (if d = 0 then 1 else mixBins) * i
  unfold mixPixel; generalize mixBins = n; /-> n : ℕ  ⊢ (if d = 0 then (s * n + e) * n + (v + i) else (s * n + (v + i)) * n + e) = (if d = 0 then (s * n + e) * n + v else (s * n + v) * n + e) + (if d = 0 then 1 else n) * i -/ split_ifs <;> ring

theorem le_slab (k s d c : ℕ) (l : mixSide v 2 ≤ w ∧ w < mixSide v 3) (hk : ¬(d = 1 ∧ k / 2 ≠ 1)) :
    mixRow k s d w (mixSide c 2) (mixSide c 3) ≤ mixSlab k s d v c := by
  rw [mixSlab.spec, if_neg hk]
  --> ⊢ … ≤ mixSheet k s d (mixSide c 2) (mixSide c 3) (mixSide v 2) (mixSide v 3 - mixSide v 2)
  generalize mixSide = f at *
  --> f : ℕ → ℕ → ℕ;  l : f v 2 ≤ w ∧ w < f v 3
  --> ⊢ mixRow k s d w (f c 2) (f c 3) ≤ mixSheet k s d (f c 2) (f c 3) (f v 2) (f v 3 - f v 2)
  exact le_run _ (mixRow k s d · (f c 2) (f c 3)) (mixSheet.spec _ _ _ _ _ _) l

theorem rays_mono (e : ℕ) (hk : k < 2) (a : v ≤ w) (b : w < mixBins) :
    mixRays ((e * mixBins + if 2 * e < mixBins then w else v) * 2 + k) ≤ mixRays ((e * mixBins + if 2 * e < mixBins then v else w) * 2 + k) := by
  split_ifs with c <;> simp only [mixRays, dec_div, dec_mod, hk, b, a.trans_lt b, c, if_true, if_false, add_assoc, Nat.mul_add_mod']
    <;> gcongr <;> split_ifs <;> omega

def Amid (a b : ℕ) (y : ℝ) : Prop := a ≤ bin y / mixC ∧ bin y / mixC ≤ b ∧ b < mixBins

theorem Amid.rays (m : Amid v w y) (a : mixRays ((k * mixBins + bin y / mixC) * 2) ≤ c ∧ c < mixRays ((k * mixBins + bin y / mixC) * 2 + 1)) :
    mixRays ((k * mixBins + if 2 * k < mixBins then w else v) * 2) ≤ c ∧ c < mixRays ((k * mixBins + if 2 * k < mixBins then v else w) * 2 + 1) := by
  have r {i} (l : i < 2) := And.intro (rays_mono k l m.1 (m.2.1.trans_lt m.2.2)) (rays_mono k l m.2.1 m.2.2)
  --> r : ∀ {i : ℕ}, i < 2 → mixRays ((k * mixBins + if 2 * k < mixBins then bin y / mixC else v) * 2 + i) ≤ mixRays ((k * mixBins + if 2 * k < mixBins then v else bin y / mixC) * 2 + i) ∧ mixRays ((k * mixBins + if 2 * k < mixBins then w else bin y / mixC) * 2 + i) ≤ mixRays ((k * mixBins + if 2 * k < mixBins then bin y / mixC else w) * 2 + i)
  replace r := And.intro (r two_pos) (r one_lt_two)
  --> r : (mixRays (… + 0) ≤ mixRays (… + 0) ∧ mixRays (… + 0) ≤ mixRays (… + 0)) ∧ mixRays ((k * mixBins + if 2 * k < mixBins then bin y / mixC else v) * 2 + 1) ≤ mixRays ((k * mixBins + if 2 * k < mixBins then v else bin y / mixC) * 2 + 1) ∧ mixRays ((k * mixBins + if 2 * k < mixBins then w else bin y / mixC) * 2 + 1) ≤ mixRays ((k * mixBins + if 2 * k < mixBins then bin y / mixC else w) * 2 + 1)
  simp only [add_zero] at r
  --> r : (mixRays (… * 2) ≤ mixRays (… * 2) ∧ mixRays (… * 2) ≤ mixRays (… * 2)) ∧ …
  split_ifs at r ⊢
  --> h✝ : 2 * k < mixBins
  --> r : (mixRays ((k * mixBins + bin y / mixC) * 2) ≤ mixRays ((k * mixBins + v) * 2) ∧ mixRays ((k * mixBins + w) * 2) ≤ mixRays ((k * mixBins + bin y / mixC) * 2)) ∧ mixRays ((k * mixBins + bin y / mixC) * 2 + 1) ≤ mixRays ((k * mixBins + v) * 2 + 1) ∧ mixRays ((k * mixBins + w) * 2 + 1) ≤ mixRays ((k * mixBins + bin y / mixC) * 2 + 1)
  --> ⊢ mixRays ((k * mixBins + w) * 2) ≤ c ∧ c < mixRays ((k * mixBins + v) * 2 + 1)
  exacts [⟨r.1.2.trans a.1, a.2.trans_le r.2.1⟩, ⟨r.1.1.trans a.1, a.2.trans_le r.2.2⟩]

variable (h : Facts)
include h

theorem coarse : Grid mixC mixBins mixRanges mixRays mixZones := ⟨rfl, mixRanges.spec, h.mixRays, mixZones.spec⟩

theorem pass_one (t : |x.1| ≤ 1) (t0 : x.1 ≠ 0) : M1 (wgt 0) x ≤ wgt 1 x := by
  simp only [M1, wgt, if_pos t, integral_div]
  --> ⊢ (∫ (a : ℝ), pix mixC mixBins (table 0) (x.1, 1 / 2 - a - x.1 - x.2.1, x.2.2) ∂pot) / 2 ^ 32 ≤ pix mixC mixBins (table 1) x / 2 ^ 32
  gcongr
  --> ⊢ ∫ (a : ℝ), … ∂pot ≤ pix mixC mixBins (table 1) x
  exact Pass.Any.le (d := false) h (coarse h) ⟨_, _, unguard (mixWSum0.spec), Pass.tops mixWRise0.spec, mixW1.spec⟩ t t0

theorem pass_two (t : |x.1| ≤ 1) (t0 : x.1 ≠ 0) : M2 (wgt 1) x ≤ wgt 2 x := by
  simp only [M2, wgt, if_pos t, integral_div]
  --> ⊢ (∫ (a : ℝ), pix mixC mixBins (table 1) (x.1, x.2.1, (1 / 2 - a) * x.1 - 1 - x.2.2) ∂pot) / 2 ^ 32 ≤ pix mixC mixBins (table 2) x / 2 ^ 32
  gcongr
  --> ⊢ ∫ (a : ℝ), … ∂pot ≤ pix mixC mixBins (table 2) x
  refine (Pass.Any.le (d := true) h (coarse h) ⟨_, _, unguard (mixWSum1.spec), Pass.tops mixWRise1.spec, mixW2Pass.spec⟩ t t0).trans ?_
  --> ⊢ pix mixC mixBins mixW2Pass x ≤ pix mixC mixBins (table 2) x
  exact mul_le_mul_of_nonneg_right (Nat.cast_le.2 ((le_max_left ..).trans (mixW2.spec _).ge)) (fade_pos _).le

theorem fits_at (x : Pt) : let i := bin x.2.1 / mixC; let j := bin x.2.2 / mixC
    mixValue 0 (slab x.1) i j ≤ 3 * table 2 (pixel mixC mixBins x) ∧ ∀ p,
    4398046511104 ≤ table p (pixel mixC mixBins x) * max 67108864 (max (mixInner mixC i) (mixInner mixC j)) ∧
    table p (pixel mixC mixBins x) * max 67108864 (max (mixOuter mixC i) (mixOuter mixC j)) ≤ 4611686018427387904 := by
  obtain ⟨a, b, c⟩ := (Ne.ite_eq_left_iff one_ne_zero).1 (h.mixFit _ (slab_lt h x.1) _ (bin_div h rfl x.2.1) _ (bin_div h rfl x.2.2))
  --> a : mixValue 0 (slab x.1) (bin x.2.1 / mixC) (bin x.2.2 / mixC) ≤ 3 * mixW2 ((slab x.1 * mixBins + bin x.2.1 / mixC) * mixBins + bin x.2.2 / mixC)
  --> b : 4398046511104 ≤ min (mixW0 ((slab x.1 * mixBins + bin x.2.1 / mixC) * mixBins + bin x.2.2 / mixC)) (min (mixW1 ((slab x.1 * mixBins + bin x.2.1 / mixC) * mixBins + bin x.2.2 / mixC)) (mixW2 ((slab x.1 * mixBins + bin x.2.1 / mixC) * mixBins + bin x.2.2 / mixC))) * max 67108864 (max (mixInner mixC (bin x.2.1 / mixC)) (mixInner mixC (bin x.2.2 / mixC)))
  --> c : max (mixW0 ((slab x.1 * mixBins + bin x.2.1 / mixC) * mixBins + bin x.2.2 / mixC)) (max (mixW1 ((slab x.1 * mixBins + bin x.2.1 / mixC) * mixBins + bin x.2.2 / mixC)) (mixW2 ((slab x.1 * mixBins + bin x.2.1 / mixC) * mixBins + bin x.2.2 / mixC))) * max 67108864 (max (mixOuter mixC (bin x.2.1 / mixC)) (mixOuter mixC (bin x.2.2 / mixC))) ≤ 4611686018427387904
  refine ⟨a, fun p => ⟨b.trans (Nat.mul_le_mul_right _ ?_), (Nat.mul_le_mul_right _ ?_).trans c⟩⟩
    <;> rcases p with _ | _ | p <;> simp [table, pixel]

theorem fit (p : ℕ) : Fit (wgt p) := by
  suffices ∀ x, _ ∧ _ from ⟨.ite (measurableSet_le (by fun_prop) (by fun_prop)) (by fun_prop) (by fun_prop), (this · |>.1), (this · |>.2)⟩
  --> ⊢ ∀ (x : Pt), prof x ≤ 65536 * wgt p x ∧ wgt p x ≤ 16 * prof x
  intro x
  --> x : Pt
  unfold wgt prof size
  --> ⊢ (1 / (if |x.1| ≤ 1 then max 1 (rad x) else 1) ^ 4 ≤ 65536 * if |x.1| ≤ 1 then pix mixC mixBins (table p) x / 2 ^ 32 else 1) ∧ (if |x.1| ≤ 1 then pix mixC mixBins (table p) x / 2 ^ 32 else 1) ≤ 16 * (1 / (if |x.1| ≤ 1 then max 1 (rad x) else 1) ^ 4)
  split_ifs
  swap; /-> h✝ : ¬|x.1| ≤ 1  ⊢ 1 / 1 ^ 4 ≤ 65536 * 1 ∧ 1 ≤ 16 * (1 / 1 ^ 4) -/ norm_num
  --> h✝ : |x.1| ≤ 1
  --> ⊢ 1 / max 1 (rad x) ^ 4 ≤ 65536 * (pix mixC mixBins (table p) x / 2 ^ 32) ∧ … ≤ 16 * (1 / max 1 (rad x) ^ 4)
  obtain ⟨a, b⟩ := (fits_at h x).2 p
  --> a : 4398046511104 ≤ table p (pixel mixC mixBins x) * max 67108864 (max (mixInner mixC (bin x.2.1 / mixC)) (mixInner mixC (bin x.2.2 / mixC)))
  --> b : table p (pixel mixC mixBins x) * max 67108864 (max (mixOuter mixC (bin x.2.1 / mixC)) (mixOuter mixC (bin x.2.2 / mixC))) ≤ 4611686018427387904
  rify at a b
  --> a : 4398046511104 ≤ ↑(table p (pixel mixC mixBins x)) * max 67108864 (max ↑(mixInner mixC (bin x.2.1 / mixC)) ↑(mixInner mixC (bin x.2.2 / mixC)))
  --> b : ↑(table p (pixel mixC mixBins x)) * max 67108864 (max ↑(mixOuter mixC (bin x.2.1 / mixC)) ↑(mixOuter mixC (bin x.2.2 / mixC))) ≤ 4611686018427387904
  grw [(fourth_mem h _).1, (fourth_mem h _).1] at a
  --> a : 4398046511104 ≤ ↑(table p (pixel mixC mixBins x)) * max 67108864 (max (67108864 * fourth x.2.1) (67108864 * fourth x.2.2))
  grw [← fourth_le h, ← fourth_le h] at b
  --> b : ↑(table p (pixel mixC mixBins x)) * max 67108864 (max (67108864 * fourth x.2.1) (67108864 * fourth x.2.2)) ≤ 4611686018427387904
  have e : max 67108864 (max (67108864 * fourth x.2.1) (67108864 * fourth x.2.2)) = 67108864 * (fade (rad x) * max 1 (rad x) ^ 4) := by
    have m : MonotoneOn (fun y : ℝ => 67108864 * y ^ 4) {y | 0 ≤ y} := fun y (_ : 0 ≤ y) _ _ _ => by dsimp; /-> y : ℝ;  x✝³ : 0 ≤ y;  x✝² : ℝ;  x✝¹ : x✝² ∈ {y | 0 ≤ y};  x✝ : y ≤ x✝²  ⊢ 67108864 * y ^ 4 ≤ 67108864 * x✝² ^ 4 -/ gcongr
    rw [fourth, fourth, ← m.map_max, ← min_max_distrib_left, ← sup_sup_distrib_left, ← rad, fade, ← mul_pow]
    --> ⊢ max 67108864 (67108864 * min 32 (max (1 / 32) (rad x)) ^ 4) = 67108864 * (32 / max 32 (rad x) * max 1 (rad x)) ^ 4
    refine .trans (by simp) ((m.map_max (a := 1) (b := min 32 (max (1 / 32) (rad x))) ?_ ?_).symm.trans ?_)
    --> ⊢ 1 ∈ {y | 0 ≤ y}
    any_goals dsimp; positivity
    --> ⊢ 67108864 * max 1 (min 32 (max (1 / 32) (rad x))) ^ 4 = 67108864 * (32 / max 32 (rad x) * max 1 (rad x)) ^ 4
    congr 2
    --> ⊢ max 1 (min 32 (max (1 / 32) (rad x))) = 32 / max 32 (rad x) * max 1 (rad x)
    rw [div_mul_eq_mul_div, eq_div_iff (by positivity)]
    --> ⊢ max 1 (min 32 (max (1 / 32) (rad x))) * max 32 (rad x) = 32 * max 1 (rad x)
    clear * -
    obtain l | l := le_total 32 (rad x)
    --> l : 32 ≤ rad x
    · simp [l, show 1 ≤ rad x by linarith]
    --> l : rad x ≤ 32
    · rw [max_eq_left l, min_eq_right (max_le (by norm_num) l), ← max_assoc, mul_comm]; /-> ⊢ 32 * max (max 1 (1 / 32)) (rad x) = 32 * max 1 (rad x) -/ norm_num
  rw [e] at a b
  --> a : 4398046511104 ≤ ↑(table p (pixel mixC mixBins x)) * (67108864 * (fade (rad x) * max 1 (rad x) ^ 4))
  --> b : ↑(table p (pixel mixC mixBins x)) * (67108864 * (fade (rad x) * max 1 (rad x) ^ 4)) ≤ 4611686018427387904
  rw [pix, mul_one_div, div_le_iff₀ (by positivity), le_div_iff₀ (by positivity)]
  --> ⊢ 1 ≤ 65536 * (↑(table p (pixel mixC mixBins x)) * fade (rad x) / 2 ^ 32) * max 1 (rad x) ^ 4 ∧ ↑(table p (pixel mixC mixBins x)) * fade (rad x) / 2 ^ 32 * max 1 (rad x) ^ 4 ≤ 16
  constructor <;> linarith only [a, b]

theorem on_atom (g : Generic z) (k : ℕ) (hk : k = 0 ∨ k = 2 ∨ k = 3 := by decide) :
    key k (table (k / 3 * 2) (pixel mixC mixBins (bip z))) ≤ mixOnAtom k (slab z.1) (slab z.2.1) z.2.2.1.toNat (bin z.2.2.2 / mixC) := by
  rw [mixOnAtom.spec]
  --> ⊢ … ≤ ↑(have j := mixRanges ((slab z.2.1 * mixBins + bin z.2.2.2 / mixC) * 2 + 0); mixAlong k (slab z.1) z.2.2.1.toNat (bin z.2.2.2 / mixC) j (mixRanges ((slab z.2.1 * mixBins + bin z.2.2.2 / mixC) * 2 + 1) - j))
  refine le_trans ?_ (Nat.cast_le.2 (along_le _ _ _ _ (meets h (coarse h) g.u.1.le _).1))
  --> ⊢ … ≤ ↑(mixKey k (mixPixel mixBins (slab z.1) z.2.2.1.toNat (bin z.2.2.2 / mixC) (bin (z.2.2.2 * z.2.1) / mixC)))
  rw [← pixel_bip]
  --> ⊢ key k ↑(table (k / 3 * 2) (pixel mixC mixBins (bip z))) ≤ ↑(mixKey k (pixel mixC mixBins (bip z)))
  rcases hk with rfl | rfl | rfl <;> simp [key, mixKey.spec, table]
  --> ⊢ ↑mixTop ≤ ↑(mixTop - mixW0 (pixel mixC mixBins (bip z))) + ↑(mixW0 (pixel mixC mixBins (bip z)))
  exact_mod_cast le_tsub_add

theorem on_turn (g : Generic z) (k : ℕ) (hk : k = 0 ∨ k = 2 ∨ k = 3 := by decide) : key k (table (k / 3 * 2) (pixel mixC mixBins (bip (turn z))))
    ≤ mixOnAtom k (slab z.2.1) (slab z.1) z.2.2.1.toNat (mixFlip mixBins (bin z.2.2.2 / mixC)) := by
  rw [← (h.mixFlips _ (bin_lt h _)).1, ← bin_flip h g.r (g.off · |>.1)]
  --> ⊢ … ≤ ↑(mixOnAtom k (slab z.2.1) (slab z.1) z.2.2.1.toNat (bin z.2.2.2⁻¹ / mixC))
  exact on_atom h g.turn k hk

theorem value_le (k : ℕ) (hk : k = 0 ∨ k = 2 ∨ k = 3 := by decide) : ∀ᵐ x ∂strip, ∀ a b c d, Amid a b x.2.1 → Amid c d x.2.2 →
    key k (Jd (wgt (k / 3 * 2)) x * 2 ^ 32 / fade (rad x))
      ≤ (max (mixSector k (slab x.1) 0 (bin x.2.1 / mixC) c d) (mixSector k (slab x.1) 1 (bin x.2.2 / mixC) a b) : ℕ) := by
  have m := (fit h (k / 3 * 2)).1
  --> m : Measurable (wgt (k / 3 * 2))
  rw [← bip_preserves.map_eq, ae_map_iff bip_preserves.aemeasurable (measurableSet_setOfPred.2 (by unfold Amid key Jd; /-> ⊢ Measurable fun x => ∀ (a b c d : ℕ), a ≤ bin x.2.1 / mixC ∧ bin x.2.1 / mixC ≤ b ∧ b < mixBins → c ≤ bin x.2.2 / mixC ∧ bin x.2.2 / mixC ≤ d ∧ d < mixBins → (if k = 2 then ↑mixTop - wgt (k / 3 * 2) (J x) / rad x ^ 4 * 2 ^ 32 / fade (rad x) else wgt (k / 3 * 2) (J x) / rad x ^ 4 * 2 ^ 32 / fade (rad x)) ≤ … -/ split_ifs <;> fun_prop))]
  --> ⊢ ∀ᵐ (x : Bi) ∂polar, ∀ (a b c d : ℕ), Amid a b (bip x).2.1 → Amid c d (bip x).2.2 → key k (Jd (wgt (k / 3 * 2)) (bip x) * 2 ^ 32 / fade (rad (bip x))) ≤ ↑(max (mixSector k (slab (bip x).1) 0 (bin (bip x).2.1 / mixC) c d) (mixSector k (slab (bip x).1) 1 (bin (bip x).2.2 / mixC) a b))
  filter_upwards [ae_generic] with z g _ _ _ _ p q
  --> z : Bi;  g : Generic z;  p : Amid a✝ b✝ (bip z).2.1;  q : Amid c✝ d✝ (bip z).2.2
  --> ⊢ key k (Jd (wgt (k / 3 * 2)) (bip z) * 2 ^ 32 / fade (rad (bip z))) ≤ ↑(max (mixSector k (slab (bip z).1) 0 (bin (bip z).2.1 / mixC) c✝ d✝) (mixSector k (slab (bip z).1) 1 (bin (bip z).2.2 / mixC) a✝ b✝))
  rw [Jd_wgt g, rad_bip g.u.1, div_mul_cancel₀ _ (by simp), mul_div_cancel_right₀ _ (fade_pos _).ne']
  --> ⊢ key k (↑(table (k / 3 * 2) (pixel mixC mixBins (bip (turn z)))) / fourth z.2.2.2) ≤ …
  refine (fun (H : ∀ j l, Amid j l (z.2.2.2 * z.2.1) → key k (table (k / 3 * 2) (pixel mixC mixBins (bip (turn z))) / fourth z.2.2.2)
    ≤ mixSector k (slab z.1) z.2.2.1.toNat (bin z.2.2.2 / mixC) j l) => ?_) fun j l m => ?_
  --> H : ∀ (j l : ℕ), Amid j l (z.2.2.2 * z.2.1) → key k (↑(table (k / 3 * 2) (pixel mixC mixBins (bip (turn z)))) / fourth z.2.2.2) ≤ ↑(mixSector k (slab z.1) z.2.2.1.toNat (bin z.2.2.2 / mixC) j l)
  · obtain ⟨_, _, _ | _, _⟩ := z
    --> fst✝¹ fst✝ snd✝ : ℝ;  g : Generic (fst✝¹, fst✝, false, snd✝)
    --> p : Amid a✝ b✝ (bip (fst✝¹, fst✝, false, snd✝)).2.1
    --> q : Amid c✝ d✝ (bip (fst✝¹, fst✝, false, snd✝)).2.2
    --> H : ∀ (j l : ℕ), Amid j l ((fst✝¹, fst✝, false, snd✝).2.2.2 * (fst✝¹, fst✝, false, snd✝).2.1) → key k (↑(table (k / 3 * 2) (pixel mixC mixBins (bip (turn (fst✝¹, fst✝, false, snd✝))))) / fourth (fst✝¹, fst✝, false, snd✝).2.2.2) ≤ ↑(mixSector k (slab (fst✝¹, fst✝, false, snd✝).1) (fst✝¹, fst✝, false, snd✝).2.2.1.toNat (bin (fst✝¹, fst✝, false, snd✝).2.2.2 / mixC) j l)
    --> ⊢ key k (↑(table (k / 3 * 2) (pixel mixC mixBins (bip (turn (fst✝¹, fst✝, false, snd✝))))) / fourth (fst✝¹, fst✝, false, snd✝).2.2.2) ≤ ↑(max (mixSector k (slab (bip (fst✝¹, fst✝, false, snd✝)).1) 0 (bin (bip (fst✝¹, fst✝, false, snd✝)).2.1 / mixC) c✝ d✝) (mixSector k (slab (bip (fst✝¹, fst✝, false, snd✝)).1) 1 (bin (bip (fst✝¹, fst✝, false, snd✝)).2.2 / mixC) a✝ b✝))
    exacts [(H _ _ q).trans (by simp [bip, ray]), (H _ _ p).trans (by simp [bip, ray])]
  --> j l : ℕ;  m : Amid j l (z.2.2.2 * z.2.1)
  --> ⊢ … ≤ ↑(mixSector k (slab z.1) z.2.2.1.toNat (bin z.2.2.2 / mixC) j l)
  have b := (on_turn h g k hk).trans (Nat.cast_le.2 (le_run _ (mixOnAtom k · _ _ _) (mixAcross.spec _ _ _ _ _) (m.rays (meets h (coarse h) g.u.1.le z.2.2.2).2)))
  simp only [mixSector.spec, key] at b ⊢
  generalize mixAcross .. = v, table .. = w at *
  --> v w : ℕ;  b : (if k = 2 then ↑mixTop - ↑w else ↑w) ≤ ↑v
  --> ⊢ (if k = 2 then ↑mixTop - ↑w / fourth z.2.2.2 else ↑w / fourth z.2.2.2) ≤ ↑(if k = 2 then mixTop - 67108864 * (mixTop - v) / mixOuter mixC (bin z.2.2.2 / mixC) else 67108864 * v / mixInner mixC (bin z.2.2.2 / mixC) + 1)
  have p := fourth_pos z.2.2.2
  --> p : 0 < fourth z.2.2.2
  rw [← mul_div_mul_left (w : ℝ) _ (c := 67108864) (by simp)]
  --> ⊢ (if k = 2 then ↑mixTop - 67108864 * ↑w / (67108864 * fourth z.2.2.2) else 67108864 * ↑w / (67108864 * fourth z.2.2.2)) ≤ …
  split_ifs at b ⊢
  --> h✝ : k = 2;  b : ↑mixTop - ↑w ≤ ↑v  ⊢ … ≤ ↑(mixTop - …)
  · have l : (mixTop - v : ℕ) ≤ w := by rw [tsub_le_iff_right]; rify; /-> ⊢ ↑mixTop ≤ ↑w + ↑v -/ linarith
    refine sub_le_iff_le_add.2 (((Nat.cast_le.2 le_tsub_add).trans_eq (Nat.cast_add ..)).trans (add_le_add le_rfl ?_))
    --> ⊢ ↑(67108864 * (mixTop - v) / mixOuter mixC (bin z.2.2.2 / mixC)) ≤ 67108864 * ↑w / (67108864 * fourth z.2.2.2)
    grw [Nat.cast_div_le, l, ← fourth_le h]; /-> ⊢ ↑(67108864 * w) / (67108864 * fourth z.2.2.2) ≤ 67108864 * ↑w / (67108864 * fourth z.2.2.2) -/ simp
  --> h✝ : ¬k = 2;  b : ↑w ≤ ↑v
  --> ⊢ 67108864 * ↑w / (67108864 * fourth z.2.2.2) ≤ ↑(67108864 * v / mixInner mixC (bin z.2.2.2 / mixC) + 1)
  have := (h.mixPowers _ (bin_lt h z.2.2.2)).1
  --> this : 0 < mixInner mixC (bin z.2.2.2 / mixC)
  grw [b, ← (fourth_mem h _).1, Nat.cast_succ, ← Nat.floor_div_eq_div (K := ℝ) (_ * v), ← Nat.lt_floor_add_one]; /-> ⊢ 67108864 * ↑v / ↑(mixInner mixC (bin z.2.2.2 / mixC)) ≤ ↑(67108864 * v) / ↑(mixInner mixC (bin z.2.2.2 / mixC)) -/ simp

theorem weights : Weights wgt where
  meas p := (fit h p).1
  pos p := (fit h p).pos
  bdd p := ⟨16, fun x => by linarith [(fit h p).hi x, prof_le x]⟩
  one := ae_strip.mono fun x t => pass_one h t.1.le t.2
  two := ae_strip.mono fun x t => pass_two h t.1.le t.2
  wrap := by
    --> ⊢ ∀ᵐ (x : Pt) ∂strip, Jd (wgt 0) x ≤ 3 * wgt 2 x
    filter_upwards [ae_strip, value_le h 0] with x t b
    --> x : Pt;  t : |x.1| < 1 ∧ x.1 ≠ 0
    --> b : ∀ (a b c d : ℕ), Amid a b x.2.1 → Amid c d x.2.2 → key 0 (Jd (wgt (0 / 3 * 2)) x * 2 ^ 32 / fade (rad x)) ≤ ↑(max (mixSector 0 (slab x.1) 0 (bin x.2.1 / mixC) c d) (mixSector 0 (slab x.1) 1 (bin x.2.2 / mixC) a b))
    have m (y) : Amid _ _ y := ⟨le_rfl, le_rfl, bin_div h rfl y⟩
    --> m : ∀ (y : ℝ), Amid (bin y / mixC) (bin y / mixC) y
    have f := (fits_at h x).1
    --> f : mixValue 0 (slab x.1) (bin x.2.1 / mixC) (bin x.2.2 / mixC) ≤ 3 * table 2 (pixel mixC mixBins x)
    rw [mixValue, if_neg (by decide)] at f
    --> f : max (mixSector 0 (slab x.1) 0 (bin x.2.1 / mixC) (bin x.2.2 / mixC) (bin x.2.2 / mixC)) (mixSector 0 (slab x.1) 1 (bin x.2.2 / mixC) (bin x.2.1 / mixC) (bin x.2.1 / mixC)) ≤ 3 * table 2 (pixel mixC mixBins x)
    have := (div_le_iff₀ (fade_pos _)).1 ((b _ _ _ _ (m _) (m _)).trans (Nat.cast_le.2 f))
    --> this : Jd (wgt (0 / 3 * 2)) x * 2 ^ 32 ≤ ↑(3 * table 2 (pixel mixC mixBins x)) * fade (rad x)
    rw [wgt, if_pos t.1.le, pix]
    --> ⊢ Jd (wgt 0) x ≤ 3 * (↑(table 2 (pixel mixC mixBins x)) * fade (rad x) / 2 ^ 32)
    push_cast at this
    --> this : Jd (wgt 0) x * 2 ^ 32 ≤ 3 * ↑(table 2 (pixel mixC mixBins x)) * fade (rad x)
    linarith only [this, mul_nonneg (table 2 (pixel mixC mixBins x)).cast_nonneg (fade_pos (rad x)).le]

theorem side_mem (ok : ivOk c) (m : y ∈ ivSet c) : (|y| < 1 → mixSide c 0 ≤ slab y ∧ slab y < mixSide c 1) ∧
    (mixSide c 2 ≤ bin y / mixC ∧ bin y / mixC < mixSide c 3) ∧ fade |y| ≤ 1 / 2 ^ mixSide c 4 ∧ 1 / 2 ^ mixSide c 5 ≤ fade |y| := by
  unfold ivOk ivN ivE at ok
  --> ok : -512 ≤ ↑(c % 4096) - 2048 ∧ ↑(c % 4096) - 2048 < 512 ∧ -11 ≤ ↑(c / 4096) - 32 ∧ ↑(c / 4096) - 32 ≤ 73
  have e (s) : mixFace (c / 4096) (c % 4096 - 1536 + s) = face c s := by
    rw [mixFace, face, ivN, ivE, zpow_sub₀ two_ne_zero, Nat.cast_add, Nat.cast_sub (by omega), zpow_natCast, Int.cast_sub, Int.cast_natCast]
    --> ⊢ (↑(c % 4096) - ↑1536 + ↑s - 512) * 2 ^ (c / 4096) / 4294967296 = (↑(c % 4096) - ↑2048 + ↑s) * (2 ^ (c / 4096) / 2 ^ 32)
    norm_num; /-> ⊢ (↑(c % 4096) - 1536 + ↑s - 512) * 2 ^ (c / 4096) / 4294967296 = (↑(c % 4096) - 2048 + ↑s) * (2 ^ (c / 4096) / 4294967296) -/ ring
  have a := (Ne.ite_eq_left_iff one_ne_zero).1 (h.mixSides (c / 4096) (by omega) (c % 4096 - 1536) (by omega))
  simp only [← mixSide.eq_1, e, show mixFace _ (_ - _) = _ from e 0, at_eq h, mul_comm (mixU : ℝ), mul_le_mul_iff_left₀ (unit_pos h)] at a
  obtain ⟨a0, a1, a2, z, a3, a4, a5⟩ := a
  --> a0 : mixSide c 0 = 0 ∨ ↑(mixSide c 0) ≤ (face c 0 + 1) * ↑mixH
  --> a1 : mixSide c 1 = mixS ∨ (face c 1 + 1) * ↑mixH ≤ ↑(mixSide c 1)
  --> a2 : mixC * mixSide c 2 = 0 ∨ mixC * mixSide c 2 < mixN ∧ edge (mixC * mixSide c 2) ≤ face c 0
  --> z : mixC * mixSide c 3 ≠ 0;  a3 : mixC * mixSide c 3 = mixN ∨ face c 1 ≤ edge (mixC * mixSide c 3)
  --> a4 : 1048576 * 2 ^ mixSide c 4 ≤ max 32 (max (face c 0) (-face c 1)) ^ 4
  --> a5 : max 32 (max (-face c 0) (face c 1)) ^ 4 ≤ 1048576 * 2 ^ mixSide c 5
  obtain ⟨l, r⟩ := m
  --> l : face c 0 ≤ y;  r : y < face c 1
  have p := half_pos h
  --> p : 0 < ↑mixH
  refine ⟨fun t => ?_, ⟨?_, Nat.div_lt_of_lt_mul (a3.elim (· ▸ bin_lt h y) fun k => ?_)⟩, ?_⟩
  --> t : |y| < 1  ⊢ mixSide c 0 ≤ slab y ∧ slab y < mixSide c 1
  · have s := slab_mem h t.le
    --> s : ↑(slab y) - ↑mixH ≤ y * ↑mixH ∧ y * ↑mixH ≤ ↑(slab y) - ↑mixH + 1
    refine ⟨a0.elim (by omega) fun k => le_min (Nat.le_floor (by grw [k, l])) (Nat.le_sub_one_of_lt ?_), a1.elim (· ▸ slab_lt h y) fun k => ?_⟩
      <;> rify <;> nlinarith only [k, l, r, s.1, p, (abs_lt.1 t).2, cast_slabs]
  --> ⊢ mixSide c 2 ≤ bin y / mixC
  · rw [Nat.le_div_iff_mul_le h.mixSizes.2.2.1, mul_comm, le_bin h]
    --> ⊢ mixC * mixSide c 2 = 0 ∨ mixC * mixSide c 2 < mixN ∧ edge (mixC * mixSide c 2) ≤ y
    exact a2.imp_right (.imp_right (·.trans l))
  --> k : face c 1 ≤ edge (mixC * mixSide c 3)  ⊢ bin y < mixC * mixSide c 3
  · rw [← not_le, le_bin h]; /-> ⊢ ¬(mixC * mixSide c 3 = 0 ∨ mixC * mixSide c 3 < mixN ∧ edge (mixC * mixSide c 3) ≤ y) -/ exact not_or.2 ⟨z, fun _ => by linarith⟩
  --> ⊢ fade |y| ≤ 1 / 2 ^ mixSide c 4 ∧ 1 / 2 ^ mixSide c 5 ≤ fade |y|
  simp (disch := positivity) only [fade, div_pow, div_le_div_iff₀]
  --> ⊢ 32 ^ 4 * 2 ^ mixSide c 4 ≤ 1 * max 32 |y| ^ 4 ∧ 1 * max 32 |y| ^ 4 ≤ 32 ^ 4 * 2 ^ mixSide c 5
  grw [show max (face c 0) (-face c 1) ≤ |y| from max_le_max l (neg_le_neg r.le)] at a4
  --> a4 : 1048576 * 2 ^ mixSide c 4 ≤ max 32 |y| ^ 4
  grw [← show |y| ≤ max (-face c 0) (face c 1) by clear * - l r; grind] at a5
  --> a5 : max 32 |y| ^ 4 ≤ 1048576 * 2 ^ mixSide c 5
  constructor <;> linarith only [a4, a5]

theorem weight_le {i : ℕ} (hi : i < 6) : ∀ᵐ x ∂strip, rad x ≤ 2 ^ 72 → ∀ b, (∀ axis, ivOk (side b axis)) → x ∈ boxSet b →
    normWeight wgt i x ≤ float (mixWeight (tgtOf i) b) := by
  filter_upwards [ae_strip, value_le h 2, value_le h 3, (fit h 0).Jd, (fit h 2).Jd] with x t v2 v3 j0 j2 r b ok m
  --> x : Pt;  t : |x.1| < 1 ∧ x.1 ≠ 0
  --> v2 : ∀ (a b c d : ℕ), Amid a b x.2.1 → Amid c d x.2.2 → key 2 (Jd (wgt (2 / 3 * 2)) x * 2 ^ 32 / fade (rad x)) ≤ ↑(max (mixSector 2 (slab x.1) 0 (bin x.2.1 / mixC) c d) (mixSector 2 (slab x.1) 1 (bin x.2.2 / mixC) a b))
  --> v3 : ∀ (a b c d : ℕ), Amid a b x.2.1 → Amid c d x.2.2 → key 3 (Jd (wgt (3 / 3 * 2)) x * 2 ^ 32 / fade (rad x)) ≤ ↑(max (mixSector 3 (slab x.1) 0 (bin x.2.1 / mixC) c d) (mixSector 3 (slab x.1) 1 (bin x.2.2 / mixC) a b))
  --> j0 : prof x ≤ 65536 * Jd (wgt 0) x ∧ Jd (wgt 0) x ≤ 16 * prof x
  --> j2 : prof x ≤ 65536 * Jd (wgt 2) x ∧ Jd (wgt 2) x ≤ 16 * prof x;  r : rad x ≤ 2 ^ 72;  b : ℕ
  --> ok : ∀ (axis : ℕ), ivOk (side b axis);  m : x ∈ boxSet b
  have a := (side_mem h (ok 0) m.1).1 t.1
  --> a : mixSide (side b 0) 0 ≤ slab x.1 ∧ slab x.1 < mixSide (side b 0) 1
  obtain ⟨b1, b2, b3⟩ := (side_mem h (ok 1) m.2.1).2
  --> b1 : mixSide (side b 1) 2 ≤ bin x.2.1 / mixC ∧ bin x.2.1 / mixC < mixSide (side b 1) 3
  --> b2 : fade |x.2.1| ≤ 1 / 2 ^ mixSide (side b 1) 4;  b3 : 1 / 2 ^ mixSide (side b 1) 5 ≤ fade |x.2.1|
  obtain ⟨c1, c2, c3⟩ := (side_mem h (ok 2) m.2.2).2
  --> c1 : mixSide (side b 2) 2 ≤ bin x.2.2 / mixC ∧ bin x.2.2 / mixC < mixSide (side b 2) 3
  --> c2 : fade |x.2.2| ≤ 1 / 2 ^ mixSide (side b 2) 4;  c3 : 1 / 2 ^ mixSide (side b 2) 5 ≤ fade |x.2.2|
  have amid {a b y} (l : a ≤ bin y / mixC ∧ bin y / mixC < b) : Amid a (min b mixBins - 1) y := by
    have := bin_div h (n := mixBins) (m := mixC) rfl y
    --> this : bin y / mixC < mixBins
    unfold Amid; clear * - l this; generalize mixBins = n, bin y / mixC = i at *; /-> n : ℕ;  l : a ≤ i ∧ i < b;  this : i < n  ⊢ a ≤ i ∧ i ≤ min b n - 1 ∧ min b n - 1 < n -/ omega
  let row (k d u v) := mixRow k (slab x.1) d (bin u / mixC) (mixSide (side b v) 2) (mixSide (side b v) 3)
  let val (k) := max (row k 0 x.2.1 2) (if k / 2 = 1 then row k 1 x.2.2 1 else 0)
  have top (k) : val k ≤ _ := le_trans (by
      --> k : ℕ
      --> ⊢ val k ≤ max (mixSlab k (slab x.1) 0 (side b 1) (side b 2)) (mixSlab k (slab x.1) 1 (side b 2) (side b 1))
      refine max_le_max (le_slab k _ 0 _ b1 (by simp)) ?_
      --> ⊢ (if k / 2 = 1 then row k 1 x.2.2 1 else 0) ≤ mixSlab k (slab x.1) 1 (side b 2) (side b 1)
      split_ifs with e
      --> e : k / 2 = 1  ⊢ row k 1 x.2.2 1 ≤ mixSlab k (slab x.1) 1 (side b 2) (side b 1)
      exacts [le_slab k _ 1 _ c1 (·.2 e), Nat.zero_le _])
    (le_run _ (fun s => max (mixSlab k s 0 (side b 1) (side b 2)) (mixSlab k s 1 (side b 2) (side b 1))) (mixSolid.spec _ _ _ _) a)
  --> top : ∀ (k : ℕ), val k ≤ mixSolid k (side b 1) (side b 2) (mixSide (side b 0) 0) (mixSide (side b 0) 1 - mixSide (side b 0) 0)
  replace v2 : _ ≤ (val 2 : ℝ) := (v2 _ _ _ _ (amid b1) (amid c1)).trans (by simp [val, row, mixRow])
  --> v2 : key 2 (Jd (wgt (2 / 3 * 2)) x * 2 ^ 32 / fade (rad x)) ≤ ↑(val 2)
  replace v3 : _ ≤ (val 3 : ℝ) := (v3 _ _ _ _ (amid b1) (amid c1)).trans (by simp [val, row, mixRow])
  --> v3 : key 3 (Jd (wgt (3 / 3 * 2)) x * 2 ^ 32 / fade (rad x)) ≤ ↑(val 3)
  have p := fade_pos (rad x)
  --> p : 0 < fade (rad x)
  have e : fade (rad x) = min (fade |x.2.1|) (fade |x.2.2|) := Antitone.map_max fun _ _ _ => by unfold fade; /-> x✝² x✝¹ : ℝ;  x✝ : x✝² ≤ x✝¹  ⊢ (32 / max 32 x✝¹) ^ 4 ≤ (32 / max 32 x✝²) ^ 4 -/ gcongr
  have f : Antitone fun n : ℕ => (1 / 2 ^ n : ℝ) := one_div_pow_anti one_le_two
  have f4 := e.trans_le ((min_le_min b2 c2).trans_eq f.map_max.symm)
  --> f4 : fade (rad x) ≤ 1 / 2 ^ max (mixSide (side b 1) 4) (mixSide (side b 2) 4)
  have f5 := f.map_max.trans_le ((min_le_min b3 c3).trans_eq e.symm)
  --> f5 : 1 / 2 ^ max (mixSide (side b 1) 5) (mixSide (side b 2) 5) ≤ fade (rad x)
  simp only [side, if_true, Nat.reduceEqDiff, if_false] at top f4 f5
  --> top : ∀ (k : ℕ), val k ≤ mixSolid k (b / 524288 % 524288) (b / 274877906944 % 524288) (mixSide (b % 524288) 0) (mixSide (b % 524288) 1 - mixSide (b % 524288) 0)
  --> f4 : fade (rad x) ≤ 1 / 2 ^ max (mixSide (b / 524288 % 524288) 4) (mixSide (b / 274877906944 % 524288) 4)
  --> f5 : 1 / 2 ^ max (mixSide (b / 524288 % 524288) 5) (mixSide (b / 274877906944 % 524288) 5) ≤ fade (rad x)
  have up (k) {w} (l : w * 2 ^ 32 / fade (rad x) ≤ val k)
      (s : w ≤ 16 * prof x) (hk : k ≠ 0 ∧ 2 < k := by decide) : w ≤ float (mixWeight k b) := by
    simp only [mixWeight.spec, hk, if_true, if_false]
    --> ⊢ w ≤ float (min 262143 (mixFloat (mixSolid k (b / 524288 % 524288) (b / 274877906944 % 524288) (mixSide (b % 524288) 0) (mixSide (b % 524288) 1 - mixSide (b % 524288) 0)) (480 - max (mixSide (b / 524288 % 524288) 4) (mixSide (b / 274877906944 % 524288) 4))))
    refine float_le _ _ ?_ (by linarith only [s, prof_le x])
    --> ⊢ w ≤ ↑… * 2 ^ … / 2 ^ 256 / 2 ^ 256
    grw [top k, div_le_iff₀ p, f4] at l
    --> l : w * 2 ^ 32 ≤ ↑(mixSolid k (b / 524288 % 524288) (b / 274877906944 % 524288) (mixSide (b % 524288) 0) (mixSide (b % 524288) 1 - mixSide (b % 524288) 0)) * (1 / 2 ^ max (mixSide (b / 524288 % 524288) 4) (mixSide (b / 274877906944 % 524288) 4))
    generalize mixSolid .. = v, max (mixSide _ 4) _ = n at l ⊢
    --> v n : ℕ;  l : w * 2 ^ 32 ≤ ↑v * (1 / 2 ^ n)  ⊢ w ≤ ↑v * 2 ^ (480 - n) / 2 ^ 256 / 2 ^ 256
    have : (2 ^ 240 * 2 ^ 240 / 2 ^ n : ℝ) ≤ 2 ^ (480 - n) := by
      rw [div_le_iff₀ (by positivity), ← pow_add, ← pow_add]; /-> ⊢ 2 ^ (240 + 240) ≤ 2 ^ (480 - n + n) -/ exact pow_le_pow_right₀ one_le_two le_tsub_add
    grw [← this]; /-> ⊢ w ≤ ↑v * (2 ^ 240 * 2 ^ 240 / 2 ^ n) / 2 ^ 256 / 2 ^ 256 -/ linear_combination l / 2 ^ 32
  have down (k) {w} (l : mixTop - w * 2 ^ 32 / fade (rad x) ≤ val k)
      (s : prof x ≤ 65536 * w) (hk : k ≠ 0 ∧ ¬2 < k := by decide) : w⁻¹ ≤ float (mixWeight k b) := by
    simp only [mixWeight.spec, hk, if_false]
    grw [prof, size, if_pos t.1.le, r, max_eq_right (by norm_num)] at s
    --> s : 1 / (2 ^ 72) ^ 4 ≤ 65536 * w  ⊢ (long)
    have s : w⁻¹ ≤ 2 ^ 200 * 2 ^ 200 := inv_le_of_inv_le₀ (by positivity) (by linarith only [s])
    grw [top k, sub_le_comm, le_div_iff₀ p] at l
    --> l : (↑mixTop - ↑(mixSolid k (b / 524288 % 524288) (b / 274877906944 % 524288) (mixSide (b % 524288) 0) (mixSide (b % 524288) 1 - mixSide (b % 524288) 0))) * fade (rad x) ≤ w * 2 ^ 32
    --> ⊢ (long)
    generalize mixSolid .. = v, max (mixSide _ 5) _ = n at l f5 ⊢
    --> v n : ℕ;  l : (↑mixTop - ↑v) * fade (rad x) ≤ w * 2 ^ 32;  f5 : 1 / 2 ^ n ≤ fade (rad x)
    --> ⊢ w⁻¹ ≤ float (min 262143 (if v < mixTop then mixFloat (4611686018427387904 / (mixTop - v) + 1) (482 + n) else 262143))
    split_ifs with c
    swap
    --> c : ¬v < mixTop  ⊢ w⁻¹ ≤ float (min 262143 262143)
    · simpa [mixFloat] using float_le 255 (31 * 33) (s.trans (by rw [pow_mul]; norm_num)) s
    --> c : v < mixTop
    --> ⊢ w⁻¹ ≤ float (min 262143 (mixFloat (4611686018427387904 / (mixTop - v) + 1) (482 + n)))
    refine float_le _ _ ?_ s
    --> ⊢ w⁻¹ ≤ ↑(4611686018427387904 / (mixTop - v) + 1) * 2 ^ (482 + n) / 2 ^ 256 / 2 ^ 256
    have c := Nat.sub_pos_of_lt c
    --> c : 0 < mixTop - v
    grw [← Nat.cast_sub (by omega), ← f5, ← div_le_iff₀ (by positivity)] at l
    --> l : ↑(mixTop - v) * (1 / 2 ^ n) / 2 ^ 32 ≤ w
    generalize mixTop - v = u at c l ⊢
    --> u : ℕ;  c : 0 < u;  l : ↑u * (1 / 2 ^ n) / 2 ^ 32 ≤ w
    --> ⊢ w⁻¹ ≤ ↑(4611686018427387904 / u + 1) * 2 ^ (482 + n) / 2 ^ 256 / 2 ^ 256
    grw [← l, Nat.cast_succ, ← Nat.floor_div_eq_div (K := ℝ), ← Nat.lt_floor_add_one, pow_add _ 482, pow_mul _ 241 2]
    --> ⊢ (↑u * (1 / 2 ^ n) / 2 ^ 32)⁻¹ ≤ ↑4611686018427387904 / ↑u * ((2 ^ 241) ^ 2 * 2 ^ n) / 2 ^ 256 / 2 ^ 256
    field_simp; /-> ⊢ 2 ^ 62 ≤ ↑4611686018427387904 -/ norm_num
  have e (p') : wgt p' x * 2 ^ 32 / fade (rad x) = table p' (pixel mixC mixBins x) := by simp [wgt, t.1.le, pix, p.ne']
  have flat (k) (hk : k = 1 ∨ 3 < k := by decide) : mixKey k (pixel mixC mixBins x) ≤ val k :=
    le_max_of_le_left (by simp only [row, mixRow, if_pos hk]; /-> k : ℕ;  hk : k = 1 ∨ 3 < k  ⊢ mixKey k (pixel mixC mixBins x) ≤ mixAlong k (slab x.1) 0 (bin x.2.1 / mixC) (mixSide (side b 2) 2) (mixSide (side b 2) 3 - mixSide (side b 2) 2) -/ exact along_le k _ 0 _ c1)
  interval_cases i
  --> hi : 0 < 6  ⊢ normWeight wgt 0 x ≤ float (mixWeight (tgtOf 0) b)
  · refine down 1 ?_ ((fit h 1).lo x)
    --> ⊢ ↑mixTop - wgt 1 x * 2 ^ 32 / fade (rad x) ≤ ↑(val 1)
    grw [← flat 1]; simp [e, mixKey.spec]; /-> ⊢ ↑mixTop ≤ ↑(mixTop - mixW1 (pixel mixC mixBins x)) + ↑(table 1 (pixel mixC mixBins x)) -/ exact_mod_cast le_tsub_add
  --> hi : 1 < 6  ⊢ normWeight wgt 1 x ≤ float (mixWeight (tgtOf 1) b)
  exacts [down 2 v2 j0.1, down 2 v2 j0.1, up 3 v3 j2.2, up 4 ((e 1).le.trans (by grw [← flat _]; simp [mixKey.spec, table])) ((fit h 1).hi x),
    up 5 ((e 2).le.trans (by grw [← flat _]; simp [mixKey.spec, table])) ((fit h 2).hi x)]

theorem peeled_of {C : Cells} {γ K : ℝ} (hK : 0 ≤ K) (mix : Mixing (wgt 0) (wgt 2) K) (tame : C.Tame γ) (tiles : C.Tiles)
    (sides : ∀ k < 6, ∀ c ∈ C.ids k, ∀ axis, ivOk (side (C.box c) axis))
    (wt : ∀ k < 6, ∀ c ∈ C.ids k, C.weight c = mixWeight k (C.box c)) : C.Peeled γ K wgt (res C γ) :=
  peeled tame tiles (weights h) (fit h) hK mix fun i hi => (weight_le h hi).mono fun _ l r c k m =>
    have t := (by decide : ∀ i < 6, tgtOf i < 6) i hi
    wt _ t c k ▸ l r _ (sides _ t c k) m

end G1.Mix
end
end

section -- G1.Mix.Test
/-! If a quadratic form has a negative direction, then descent with momentum almost never settles when each stage has a random bias. -/

noncomputable section
namespace G1.Mix
open MeasureTheory Chance Finset Matrix
variable {ι κ : Type} [Fintype ι] [Fintype κ]

theorem sin_bound (u : ℝ) : Real.sin (2 * u) ^ 2 * (1 + u ^ 2) ≤ 4 * u ^ 2 := by
  wlog p : 0 ≤ u
  --> this : ∀ (u : ℝ), 0 ≤ u → Real.sin (2 * u) ^ 2 * (1 + u ^ 2) ≤ 4 * u ^ 2;  p : ¬0 ≤ u
  · simpa using this (-u) (by linarith)
  --> p : 0 ≤ u
  obtain l | l := lt_or_ge u (Real.pi / 2)
  swap; grw [Real.sin_sq_le_one]; /-> l : Real.pi / 2 ≤ u  ⊢ 1 * (1 + u ^ 2) ≤ 4 * u ^ 2 -/ nlinarith [Real.two_le_pi]
  --> l : u < Real.pi / 2
  have c := Real.cos_pos_of_mem_Ioo ⟨by linarith, l⟩
  --> c : 0 < Real.cos u
  have a := pow_le_pow_left₀ (by positivity) ((le_div_iff₀ c).1 (Real.tan_eq_sin_div_cos u ▸ Real.le_tan p l)) 2
  --> a : (u * Real.cos u) ^ 2 ≤ Real.sin u ^ 2
  rw [Real.sin_two_mul]
  --> ⊢ (2 * Real.sin u * Real.cos u) ^ 2 * (1 + u ^ 2) ≤ 4 * u ^ 2
  linear_combination 4 * Real.sin u ^ 2 * (a + Real.sin_sq_add_cos_sq u) + 4 * Real.sin_sq_le_sq (x := u)

abbrev wave (x : ℝ) : ℂ := .exp (.I * x)

theorem wave_le (j : ℕ) (u : ℝ) : ‖∫ d, wave (4 * u * uniform d j) ∂law‖ ≤ √(1 + u ^ 2)⁻¹ := by
  obtain rfl | z := eq_or_ne u 0
  --> ⊢ ‖∫ (d : Draw), wave (4 * 0 * uniform d j) ∂law‖ ≤ √(1 + 0 ^ 2)⁻¹
  · simp [wave]
  --> z : u ≠ 0
  rw [← integral_map (f := fun x => wave (4 * u * x)) (φ := (uniform · j)) (by fun_prop) (by fun_prop), (law_uniform j).map_eq,
    integral_Icc_eq_integral_Ioc, ← intervalIntegral.integral_of_le zero_le_one]
  --> ⊢ ‖∫ (x : ℝ) in 0..1, wave (4 * u * x)‖ ≤ √(1 + u ^ 2)⁻¹
  simp only [wave, Complex.ofReal_mul (4 * u), ← mul_assoc]
  --> ⊢ ‖∫ (x : ℝ) in 0..1, Complex.exp (Complex.I * ↑(4 * u) * ↑x)‖ ≤ √(1 + u ^ 2)⁻¹
  rw [integral_exp_mul_complex (by simpa)]
  --> ⊢ ‖(Complex.exp (Complex.I * ↑(4 * u) * ↑1) - Complex.exp (Complex.I * ↑(4 * u) * ↑0)) / (Complex.I * ↑(4 * u))‖ ≤ √(1 + u ^ 2)⁻¹
  simp only [Complex.ofReal_one, Complex.ofReal_zero, mul_one, mul_zero, Complex.exp_zero, norm_div, Complex.norm_exp_I_mul_ofReal_sub_one]
  --> ⊢ ‖2 * Real.sin (4 * u / 2)‖ / ‖Complex.I * ↑(4 * u)‖ ≤ √(1 + u ^ 2)⁻¹
  refine Real.le_sqrt_of_sq_le ?_
  --> ⊢ (‖2 * Real.sin (4 * u / 2)‖ / ‖Complex.I * ↑(4 * u)‖) ^ 2 ≤ (1 + u ^ 2)⁻¹
  simp [div_pow, mul_pow, show 4 * u / 2 = 2 * u by ring]
  --> ⊢ 2 ^ 2 * Real.sin (2 * u) ^ 2 / (4 ^ 2 * u ^ 2) ≤ (1 + u ^ 2)⁻¹
  field_simp; rw [div_le_iff₀ (by positivity)]; /-> ⊢ 2 ^ 2 * Real.sin (2 * u) ^ 2 * (1 + u ^ 2) ≤ 4 ^ 2 * u ^ 2 -/ linarith [sin_bound u]

theorem small_ball {X : Draw → ℝ} (m : Measurable X) (h : ∀ u, ‖∫ d, wave (4 * u * X d) ∂law‖ ≤ (1 + u ^ 2)⁻¹) {δ : ℝ} (p : 0 < δ) :
    law.real {d | |X d| ≤ δ} ≤ 8 * δ * (Real.pi / 2) := by
  let a (d) : ℂ := .I * (4 * X d) - 4 * δ
  have n (d) : (a d).re < 0 := by simpa [a]
  have i : Integrable (fun z => Complex.exp (a z.1 * (z.2 : ℝ))) (law.prod (volume.restrict (Set.Ioi 0))) :=
    ((exp_neg_integrableOn_Ioi 0 (mul_pos four_pos p)).comp_snd law).mono' (by fun_prop) (by simp [Complex.norm_exp, a])
  have k := mul_meas_ge_le_integral_of_nonneg (.of_forall fun d => ?_) i.integral_prod_left.re (8 * δ)⁻¹
  swap; /-> d : Draw  ⊢ 0 d ≤ RCLike.re (∫ (y : ℝ) in Set.Ioi 0, Complex.exp (a (d, y).1 * ↑(d, y).2)) -/ simp [integral_exp_mul_complex_Ioi (n d), Complex.div_re, a, div_nonneg, p.le, Complex.normSq_nonneg]
  --> k : (8 * δ)⁻¹ * law.real {x | (8 * δ)⁻¹ ≤ RCLike.re (∫ (y : ℝ) in Set.Ioi 0, Complex.exp (a (x, y).1 * ↑(x, y).2))} ≤ ∫ (x : Draw), RCLike.re (∫ (y : ℝ) in Set.Ioi 0, Complex.exp (a (x, y).1 * ↑(x, y).2)) ∂law
  grw [integral_re i.integral_prod_left, integral_integral_swap i, RCLike.re_le_norm, norm_integral_le_of_norm_le integrable_inv_one_add_sq.restrict,
    integral_Ioi_inv_one_add_sq, Real.arctan_zero, sub_zero, inv_mul_le_iff₀ (by positivity)] at k
  --> k : … ≤ 8 * δ * (Real.pi / 2)
  · refine (measureReal_mono fun d (l : |X d| ≤ δ) => ?_).trans k
    --> d : Draw;  l : |X d| ≤ δ
    --> ⊢ d ∈ {x | (8 * δ)⁻¹ ≤ RCLike.re (∫ (y : ℝ) in Set.Ioi 0, Complex.exp (a (x, y).1 * ↑(x, y).2))}
    simp [integral_exp_mul_complex_Ioi (n _), Complex.div_re, a, Complex.normSq, ← sq]
    --> ⊢ δ⁻¹ * 8⁻¹ ≤ 4 * δ / ((4 * δ) ^ 2 + (4 * X d) ^ 2)
    field_simp; /-> ⊢ 4 * (δ ^ 2 + X d ^ 2) ≤ δ ^ 2 * 8 -/ nlinarith [abs_le.1 l]
  --> k : … ≤ ‖∫ (y : ℝ) in Set.Ioi 0, ∫ (x : Draw), … ∂law‖
  --> ⊢ ∀ᵐ (x : ℝ) ∂volume.restrict (Set.Ioi 0), ‖∫ (x_1 : Draw), Complex.exp (a (x_1, x).1 * ↑(x_1, x).2) ∂law‖ ≤ (1 + x ^ 2)⁻¹
  refine ae_restrict_of_forall_mem measurableSet_Ioi fun u (l : 0 < u) => le_trans ?_ (h u)
  --> u : ℝ;  l : 0 < u
  --> ⊢ ‖∫ (x : Draw), Complex.exp (a (x, u).1 * ↑(x, u).2) ∂law‖ ≤ ‖∫ (d : Draw), wave (4 * u * X d) ∂law‖
  simp only [show ∀ d, a d * u = .I * ↑(4 * u * X d) + -(4 * δ * u) by intro; push_cast [a]; ring, Complex.exp_add, integral_mul_const, norm_mul]
  --> ⊢ ‖∫ (a : Draw), Complex.exp (Complex.I * ↑(4 * u * X a)) ∂law‖ * ‖Complex.exp (-(4 * ↑δ * ↑u))‖ ≤ …
  exact mul_le_of_le_one_right (norm_nonneg _) (by simp [Complex.norm_exp, p, l.le])

def noise (d : Draw) (j : ℕ) : ℝ := ∑ u : Fin 2, uniform d (2 * j + u)

theorem spread {g : ι → ℝ} (h : g ⬝ᵥ g = 1) {φ : ι → ℕ} (inj : φ.Injective) (b u : ℝ) :
    ‖∫ d, wave (4 * u * (b + ∑ i, g i * noise d (φ i))) ∂law‖ ≤ (1 + u ^ 2)⁻¹ := by
  have e := (indep_uniform.precomp (g := fun i : ι × Fin 2 => 2 * φ i.1 + i.2) fun i j (e : 2 * _ + _ = 2 * _ + _) => Prod.ext (inj (by omega)) (by omega))
    |>.integral_fun_prod_comp (f := fun i x => wave (4 * (u * g i.1) * x)) (by fun_prop) (by fun_prop)
  --> e : ∫ (ω : Draw), ∏ i, wave (4 * (u * g i.1) * uniform ω (2 * φ i.1 + ↑i.2)) ∂law = ∏ i, ∫ (ω : Draw), wave (4 * (u * g i.1) * uniform ω (2 * φ i.1 + ↑i.2)) ∂law
  simp only [wave, ← Complex.exp_sum, Fintype.sum_prod_type, mul_assoc] at e
  --> e : ∫ (ω : Draw), Complex.exp (∑ x, ∑ x_1, Complex.I * ↑(4 * (u * (g x * uniform ω (2 * φ x + ↑x_1))))) ∂law = ∏ x, ∫ (ω : Draw), Complex.exp (Complex.I * ↑(4 * (u * (g x.1 * uniform ω (2 * φ x.1 + ↑x.2))))) ∂law
  simp only [wave, noise, mul_add, mul_sum, Complex.ofReal_add, Complex.ofReal_sum, Complex.exp_add, integral_const_mul, mul_assoc, e]
  --> ⊢ ‖Complex.exp (Complex.I * ↑(4 * (u * b))) * ∏ x, ∫ (ω : Draw), Complex.exp (Complex.I * ↑(4 * (u * (g x.1 * uniform ω (2 * φ x.1 + ↑x.2))))) ∂law‖ ≤ (1 + u ^ 2)⁻¹
  simp only [← mul_assoc u, ← mul_assoc 4 (_ * _ : ℝ)]
  --> ⊢ ‖… * ∏ x, ∫ (ω : Draw), Complex.exp (Complex.I * ↑(4 * (u * g x.1) * uniform ω (2 * φ x.1 + ↑x.2))) ∂law‖ ≤ (1 + u ^ 2)⁻¹
  grw [norm_mul, Complex.norm_exp_I_mul_ofReal, one_mul, norm_prod, wave_le, Fintype.prod_prod_type]
  --> ⊢ ∏ x, ∏ y, √(1 + (u * g (x, y).1) ^ 2)⁻¹ ≤ (1 + u ^ 2)⁻¹
  simp (disch := positivity) only [Fin.prod_const, Real.sq_sqrt, prod_inv_distrib]
  --> ⊢ (∏ x, (1 + (u * g x) ^ 2))⁻¹ ≤ (1 + u ^ 2)⁻¹
  rw [← mul_one (u ^ 2), ← congrArg (_ * ·) h, dotProduct, mul_sum]
  --> ⊢ (∏ x, (1 + (u * g x) ^ 2))⁻¹ ≤ (1 + ∑ i, u ^ 2 * (g i * g i))⁻¹
  simp only [← sq, ← mul_pow]
  --> ⊢ (∏ x, (1 + (u * g x) ^ 2))⁻¹ ≤ (1 + ∑ x, (u * g x) ^ 2)⁻¹
  refine inv_anti₀ (by positivity) (univ.cons_induction_on (by simp) fun i s _ ih => ?_)
  --> i : ι;  s : Finset ι;  x✝ : i ∉ s;  ih : 1 + ∑ x ∈ s, (u * g x) ^ 2 ≤ ∏ x ∈ s, (1 + (u * g x) ^ 2)
  --> ⊢ 1 + ∑ x ∈ cons i s x✝, (u * g x) ^ 2 ≤ ∏ x ∈ cons i s x✝, (1 + (u * g x) ^ 2)
  grw [sum_cons, prod_cons, ← ih]
  --> ⊢ 1 + ((u * g i) ^ 2 + ∑ x ∈ s, (u * g x) ^ 2) ≤ (1 + (u * g i) ^ 2) * (1 + ∑ x ∈ s, (u * g x) ^ 2)
  linarith only [show 0 ≤ (u * g i) ^ 2 * ∑ i ∈ s, (u * g i) ^ 2 by positivity]

theorem runaway {a α β : ℕ → ℝ} {l r : ℝ} (h : l ≤ 0) (p : 0 < l * a 0 + r) (L : ℕ)
    (k : ∀ n ≤ L, 0 < α n ∧ 0 ≤ β n ∧ l * a n + r ≤ (α n)⁻¹ * (a n + β n * (a n - a (n - 1)) - a (n + 1))) :
    α L * (l * a 0 + r) ≤ a L - a (L + 1) := by
  have step (n) (m : n ≤ L) (i : a n ≤ a 0 ∧ a n ≤ a (n - 1)) : α n * (l * a 0 + r) ≤ a n - a (n + 1) := by
    obtain ⟨x, y, z⟩ := k n m
    --> x : 0 < α n;  y : 0 ≤ β n;  z : l * a n + r ≤ (α n)⁻¹ * (a n + β n * (a n - a (n - 1)) - a (n + 1))
    linear_combination (le_inv_mul_iff₀ x).1 z + α n * mul_le_mul_of_nonpos_left i.1 h + β n * i.2
  suffices ∀ n ≤ L, a n ≤ a 0 ∧ a n ≤ a (n - 1) from step L le_rfl (this L le_rfl)
  refine Nat.rec (by simp) fun n ih m => ?_
  --> n : ℕ;  ih : n ≤ L → a n ≤ a 0 ∧ a n ≤ a (n - 1);  m : n.succ ≤ L
  --> ⊢ a n.succ ≤ a 0 ∧ a n.succ ≤ a (n.succ - 1)
  have := ih (by omega); have := step n (by omega) this; have := mul_pos (k n (by omega)).1 p
  --> this✝¹ : a n ≤ a 0 ∧ a n ≤ a (n - 1);  this✝ : α n * (l * a 0 + r) ≤ a n - a (n + 1)
  --> this : 0 < α n * (l * a 0 + r)
  constructor <;> dsimp <;> linarith

def rounding : (ι ⊕ κ) ⊕ ι ⊕ κ → ℝ := Sum.elim (fun _ => 11 / 10) (Sum.elim (fun _ => 11 / 10) fun _ => 81 / 20)

structure Form (ι κ : Type) where
  F : Matrix ι κ ℝ
  C : Matrix κ ι ℝ
  μ : κ → ℝ
  ν : ι → ℝ

namespace Form
variable [DecidableEq ι] [DecidableEq κ] (f : Form ι κ)

def mat : Matrix κ κ ℝ := (1 - f.C * f.F)ᵀ * diagonal f.μ * (1 - f.C * f.F) - f.Fᵀ * diagonal f.ν * f.F
def Pos : Prop := ∀ x, ∑ j, f.ν j * (f.F *ᵥ x) j ^ 2 ≤ ∑ c, f.μ c * (x - f.C *ᵥ f.F *ᵥ x) c ^ 2

/-- The defects of the four stages that compute the gradient `G` at `x`. -/
def res (x G r : κ → ℝ) (y z : ι → ℝ) : (ι ⊕ κ) ⊕ ι ⊕ κ → ℝ :=
  Sum.elim (Sum.elim (y - f.F *ᵥ x) (r - x + f.C *ᵥ y))
    (Sum.elim (z - (64⁻¹ : ℝ) • (f.Cᵀ *ᵥ diagonal f.μ *ᵥ r + diagonal f.ν *ᵥ y)) (G - r + (64 : ℝ) • diagonal f.μ⁻¹ *ᵥ f.Fᵀ *ᵥ z))

def Settles (x0 : κ → ℝ) (b : (ι ⊕ κ) ⊕ ι ⊕ κ → ℝ) : Prop := ∃ (L : ℕ) (x : ℕ → κ → ℝ) (α β : ℕ → ℝ), x 0 = x0 ∧ √(∑ c, (x L c - x (L + 1) c) ^ 2) ≤ α L * 3300 ∧
  ∀ n ≤ L, 0 < α n ∧ 0 ≤ β n ∧ ∃ r y z, ∀ i, |f.res (x n) ((α n)⁻¹ • (x n + β n • (x n - x (n - 1)) - x (n + 1))) r y z i - b i| ≤ rounding i + 1

variable {f} (p : ∀ c, 0 < f.μ c) (n : ¬f.Pos)
include p n

theorem eigen : ∃ v ≠ 0, ∃ l ≤ (0 : ℝ), v ᵥ* f.mat = l • v ᵥ* diagonal f.μ := by
  have s : f.mat.IsHermitian := by simp [IsHermitian, mat, Matrix.mul_assoc]
  let D := diagonal fun c => (√(f.μ c))⁻¹
  have q (c) := (Real.sqrt_pos.2 (p c)).ne'
  --> q : ∀ (c : κ), √(f.μ c) ≠ 0
  have u : IsUnit D := by simp [D, Pi.isUnit_iff, q]
  have h := isHermitian_conjTranspose_mul_mul D s
  --> h : (Dᴴ * f.mat * D).IsHermitian
  obtain ⟨i, l⟩ := not_forall.1 <| mt h.posSemidef_iff_eigenvalues_nonneg.2 fun a => n fun x => by
    --> a : (Dᴴ * f.mat * D).PosSemidef;  x : κ → ℝ
    --> ⊢ ∑ j, f.ν j * (f.F *ᵥ x) j ^ 2 ≤ ∑ c, f.μ c * (x - f.C *ᵥ f.F *ᵥ x) c ^ 2
    have := (u.posSemidef_star_left_conjugate_iff.1 a).dotProduct_mulVec_nonneg x
    --> this : 0 ≤ star x ⬝ᵥ f.mat *ᵥ x
    simp only [mat, sub_mulVec _ (_ * _ * _), dotProduct_sub, ← mulVec_mulVec, dotProduct_mulVec _ _ᵀ, vecMul_transpose] at this
    --> this : 0 ≤ (1 - f.C * f.F) *ᵥ star x ⬝ᵥ diagonal f.μ *ᵥ (1 - f.C * f.F) *ᵥ x - f.F *ᵥ star x ⬝ᵥ diagonal f.ν *ᵥ f.F *ᵥ x
    simpa [dotProduct, mulVec_diagonal, sub_mulVec, mul_left_comm, sq, ← mulVec_mulVec] using this
  --> i : κ;  l : ¬0 i ≤ h.eigenvalues i
  refine ⟨D *ᵥ h.eigenvectorBasis i, ?_, _, le_of_not_ge l, ?_⟩
  --> ⊢ D *ᵥ (h.eigenvectorBasis i).ofLp ≠ 0
  · simpa using (mulVec_injective_of_isUnit u).ne (mt (WithLp.ofLp_eq_zero _).1 (h.eigenvectorBasis.orthonormal.ne_zero i))
  --> ⊢ (D *ᵥ (h.eigenvectorBasis i).ofLp) ᵥ* f.mat = h.eigenvalues i • (D *ᵥ (h.eigenvectorBasis i).ofLp) ᵥ* diagonal f.μ
  ext c
  --> c : κ  ⊢ ((D *ᵥ (h.eigenvectorBasis i).ofLp) ᵥ* f.mat) c = (h.eigenvalues i • …) c
  have e := congrFun (h.mulVec_eigenvectorBasis i) c
  --> e : ((Dᴴ * f.mat * D) *ᵥ (h.eigenvectorBasis i).ofLp) c = (h.eigenvalues i • (h.eigenvectorBasis i).ofLp) c
  generalize ⇑(h.eigenvectorBasis i) = v, h.eigenvalues i = l at e
  --> v : (i : κ) → (fun x => ℝ) i;  l : ℝ;  e : ((Dᴴ * f.mat * D) *ᵥ v) c = (l • v) c
  --> ⊢ ((D *ᵥ v) ᵥ* f.mat) c = (l • (D *ᵥ v) ᵥ* diagonal f.μ) c
  rw [← mulVec_transpose, show f.matᵀ = _ from s]
  --> ⊢ (f.mat *ᵥ D *ᵥ v) c = (l • (D *ᵥ v) ᵥ* diagonal f.μ) c
  simp [← mulVec_mulVec, D, mulVec_diagonal, vecMul_diagonal, inv_mul_eq_iff_eq_mul₀ (q c)] at e ⊢
  --> e : (f.mat *ᵥ (diagonal fun c => (√(f.μ c))⁻¹) *ᵥ v) c = √(f.μ c) * (l * v c)
  --> ⊢ (f.mat *ᵥ (diagonal fun c => (√(f.μ c))⁻¹) *ᵥ v) c = l * ((√(f.μ c))⁻¹ * v c * f.μ c)
  rw [e]; /-> ⊢ √(f.μ c) * (l * v c) = l * ((√(f.μ c))⁻¹ * v c * f.μ c) -/ linear_combination -l * v c * Real.div_sqrt (x := f.μ c)

theorem adjoint : ∃ g, g ⬝ᵥ g = 1 ∧ ∃ w, w ⬝ᵥ w ≤ 1 ∧ ∃ l ≤ 0, ∀ x G r y z, g ⬝ᵥ f.res x G r y z = w ⬝ᵥ G - l * w ⬝ᵥ x := by
  obtain ⟨v, z, l, h, e⟩ := eigen p n
  --> v : κ → ℝ;  z : v ≠ 0;  l : ℝ;  h : l ≤ 0;  e : v ᵥ* f.mat = l • v ᵥ* diagonal f.μ
  let w := v ᵥ* diagonal f.μ
  let s := v ᵥ* (1 - f.C * f.F)ᵀ ᵥ* diagonal f.μ
  let g := Sum.elim (Sum.elim (-s ᵥ* f.C - v ᵥ* f.Fᵀ ᵥ* diagonal f.ν) s) (Sum.elim ((-64 : ℝ) • v ᵥ* f.Fᵀ) w)
  have a : 0 < w ⬝ᵥ w := dotProduct_self_star_pos_iff.2 (by simpa [w, funext_iff, vecMul_diagonal, (p _).ne'] using z)
  have b : w ⬝ᵥ w ≤ g ⬝ᵥ g := by
    simp only [g, sumElim_dotProduct_sumElim, ← add_assoc, le_add_iff_nonneg_left]
    --> ⊢ 0 ≤ (-s ᵥ* f.C - v ᵥ* f.Fᵀ ᵥ* diagonal f.ν) ⬝ᵥ (-s ᵥ* f.C - v ᵥ* f.Fᵀ ᵥ* diagonal f.ν) + s ⬝ᵥ s + -64 • v ᵥ* f.Fᵀ ⬝ᵥ -64 • v ᵥ* f.Fᵀ
    simp only [dotProduct, ← sq]; /-> ⊢ 0 ≤ ∑ x, (-s ᵥ* f.C - v ᵥ* f.Fᵀ ᵥ* diagonal f.ν) x ^ 2 + ∑ x, s x ^ 2 + ∑ x, (-64 • v ᵥ* f.Fᵀ) x ^ 2 -/ positivity
  have u := inv_mul_cancel₀ (a.trans_le b).ne'
  --> u : (g ⬝ᵥ g)⁻¹ * g ⬝ᵥ g = 1
  rw [← Real.mul_self_sqrt (inv_nonneg.2 (a.le.trans b)), mul_assoc] at u
  --> u : √(g ⬝ᵥ g)⁻¹ * (√(g ⬝ᵥ g)⁻¹ * g ⬝ᵥ g) = 1
  refine ⟨√(g ⬝ᵥ g)⁻¹ • g, ?_, √(g ⬝ᵥ g)⁻¹ • w, ?_, l, h, fun x G r y z => ?_⟩ <;> simp only [smul_dotProduct, dotProduct_smul, smul_eq_mul, u]
  --> ⊢ √(g ⬝ᵥ g)⁻¹ * (√(g ⬝ᵥ g)⁻¹ * w ⬝ᵥ w) ≤ 1
  · grw [b, u]
  --> x G r : κ → ℝ;  y z : ι → ℝ
  --> ⊢ √(g ⬝ᵥ g)⁻¹ * g ⬝ᵥ f.res x G r y z = √(g ⬝ᵥ g)⁻¹ * w ⬝ᵥ G - l * (√(g ⬝ᵥ g)⁻¹ * w ⬝ᵥ x)
  have i (z) : diagonal f.μ *ᵥ diagonal f.μ⁻¹ *ᵥ z = z := by simp [(p _).ne']
  replace e := congrArg (· ⬝ᵥ x) e
  --> e : v ᵥ* f.mat ⬝ᵥ x = l • v ᵥ* diagonal f.μ ⬝ᵥ x
  generalize √_ = c
  --> c : ℝ  ⊢ c * g ⬝ᵥ f.res x G r y z = c * w ⬝ᵥ G - l * (c * w ⬝ᵥ x)
  simp only [g, s, w, res, mat, sumElim_dotProduct_sumElim, sub_dotProduct, neg_dotProduct, smul_dotProduct, ← dotProduct_mulVec, dotProduct_add, dotProduct_sub,
    dotProduct_smul, transpose_sub, transpose_mul, transpose_one, ← mulVec_mulVec, sub_mulVec, one_mulVec, mulVec_sub, smul_eq_mul, i] at e ⊢
  --> e : v ⬝ᵥ diagonal f.μ *ᵥ x - v ⬝ᵥ f.Fᵀ *ᵥ f.Cᵀ *ᵥ diagonal f.μ *ᵥ x - (v ⬝ᵥ diagonal f.μ *ᵥ f.C *ᵥ f.F *ᵥ x - v ⬝ᵥ f.Fᵀ *ᵥ f.Cᵀ *ᵥ diagonal f.μ *ᵥ f.C *ᵥ f.F *ᵥ x) - v ⬝ᵥ f.Fᵀ *ᵥ diagonal f.ν *ᵥ f.F *ᵥ x = l * v ⬝ᵥ diagonal f.μ *ᵥ x
  --> ⊢ (long)
  linear_combination -c * e

theorem thin (card : 9 * Fintype.card ι + 30 * Fintype.card κ ≤ 4150 ^ 2) (x0) : ∃ g, g ⬝ᵥ g = 1 ∧ ∃ c, ∀ b, f.Settles x0 b → |c + g ⬝ᵥ b| ≤ 7450 := by
  obtain ⟨g, hg, w, hw, l, hl, e⟩ := adjoint p n
  --> g : (ι ⊕ κ) ⊕ ι ⊕ κ → ℝ;  hg : g ⬝ᵥ g = 1;  w : κ → ℝ;  hw : w ⬝ᵥ w ≤ 1;  l : ℝ;  hl : l ≤ 0
  --> e : ∀ (x G r : κ → ℝ) (y z : ι → ℝ), g ⬝ᵥ f.res x G r y z = w ⬝ᵥ G - l * w ⬝ᵥ x
  refine ⟨g, hg, l * w ⬝ᵥ x0, ?_⟩
  --> ⊢ ∀ (b : (ι ⊕ κ) ⊕ ι ⊕ κ → ℝ), f.Settles x0 b → |l * w ⬝ᵥ x0 + g ⬝ᵥ b| ≤ 7450
  rintro b ⟨L, x, α, β, rfl, last, k⟩
  --> b : (ι ⊕ κ) ⊕ ι ⊕ κ → ℝ;  L : ℕ;  x : ℕ → κ → ℝ;  α β : ℕ → ℝ
  --> last : √(∑ c, (x L c - x (L + 1) c) ^ 2) ≤ α L * 3300
  --> k : ∀ n ≤ L, 0 < α n ∧ 0 ≤ β n ∧ ∃ r y z, ∀ (i : (ι ⊕ κ) ⊕ ι ⊕ κ), |f.res (x n) ((α n)⁻¹ • (x n + β n • (x n - x (n - 1)) - x (n + 1))) r y z i - b i| ≤ rounding i + 1
  --> ⊢ |l * w ⬝ᵥ x 0 + g ⬝ᵥ b| ≤ 7450
  wlog q : 0 ≤ l * w ⬝ᵥ x 0 + g ⬝ᵥ b generalizing g w
  --> this : ∀ (g : (ι ⊕ κ) ⊕ ι ⊕ κ → ℝ), g ⬝ᵥ g = 1 → ∀ (w : κ → ℝ), w ⬝ᵥ w ≤ 1 → (∀ (x G r : κ → ℝ) (y z : ι → ℝ), g ⬝ᵥ f.res x G r y z = w ⬝ᵥ G - l * w ⬝ᵥ x) → 0 ≤ l * w ⬝ᵥ x 0 + g ⬝ᵥ b → |l * w ⬝ᵥ x 0 + g ⬝ᵥ b| ≤ 7450
  --> q : ¬0 ≤ l * w ⬝ᵥ x 0 + g ⬝ᵥ b
  · simpa [← neg_add, -neg_add_rev] using this (-g) (by simpa) (-w) (by simpa) (by simp [e, neg_add_eq_sub]) (by simp; /-> ⊢ g ⬝ᵥ b ≤ -(l * w ⬝ᵥ x 0) -/ linarith)
  --> q : 0 ≤ l * w ⬝ᵥ x 0 + g ⬝ᵥ b
  rw [abs_of_nonneg q]
  --> ⊢ l * w ⬝ᵥ x 0 + g ⬝ᵥ b ≤ 7450
  by_contra! q
  --> q : 7450 < l * w ⬝ᵥ x 0 + g ⬝ᵥ b  ⊢ False
  have a := runaway (a := (w ⬝ᵥ x ·)) (r := g ⬝ᵥ b - 4150) hl (by linarith) L fun n m => (k n m).imp_right (.imp_right fun ⟨r, y, z, k⟩ => ?_)
  swap
  --> a : α L * (l * w ⬝ᵥ x 0 + (g ⬝ᵥ b - 4150)) ≤ w ⬝ᵥ x L - w ⬝ᵥ x (L + 1)
  · have := (k L le_rfl).1
    --> this : 0 < α L
    simp only [dotProduct, ← sq] at hw
    --> hw : ∑ x, w x ^ 2 ≤ 1
    grw [← dotProduct_sub, dotProduct.eq_1 w (_ - _), Real.sum_mul_le_sqrt_mul_sqrt, hw, Real.sqrt_one] at a
    --> a : α L * (l * w ⬝ᵥ x 0 + (g ⬝ᵥ b - 4150)) ≤ 1 * √(∑ i, (x L - x (L + 1)) i ^ 2)
    dsimp at a; /-> a : α L * (l * w ⬝ᵥ x 0 + (g ⬝ᵥ b - 4150)) ≤ 1 * √(∑ i, (x L i - x (L + 1) i) ^ 2) -/ nlinarith only [a, last, this, q]
  --> n : ℕ;  m : n ≤ L
  --> x✝ : ∃ r y z, ∀ (i : (ι ⊕ κ) ⊕ ι ⊕ κ), |f.res (x n) ((α n)⁻¹ • (x n + β n • (x n - x (n - 1)) - x (n + 1))) r y z i - b i| ≤ rounding i + 1
  --> r : κ → ℝ;  y z : ι → ℝ
  --> k : ∀ (i : (ι ⊕ κ) ⊕ ι ⊕ κ), |f.res (x n) ((α n)⁻¹ • (x n + β n • (x n - x (n - 1)) - x (n + 1))) r y z i - b i| ≤ rounding i + 1
  --> ⊢ l * w ⬝ᵥ x n + (g ⬝ᵥ b - 4150) ≤ (α n)⁻¹ * (w ⬝ᵥ x n + β n * (w ⬝ᵥ x n - w ⬝ᵥ x (n - 1)) - w ⬝ᵥ x (n + 1))
  replace e := e (x n) ((α n)⁻¹ • (x n + β n • (x n - x (n - 1)) - x (n + 1))) r y z
  --> e : g ⬝ᵥ f.res (x n) ((α n)⁻¹ • (x n + β n • (x n - x (n - 1)) - x (n + 1))) r y z = w ⬝ᵥ (α n)⁻¹ • (x n + β n • (x n - x (n - 1)) - x (n + 1)) - l * w ⬝ᵥ x n
  generalize f.res _ _ r y z = v at e k
  --> v : (ι ⊕ κ) ⊕ ι ⊕ κ → ℝ
  --> e : g ⬝ᵥ v = w ⬝ᵥ (α n)⁻¹ • (x n + β n • (x n - x (n - 1)) - x (n + 1)) - l * w ⬝ᵥ x n
  --> k : ∀ (i : (ι ⊕ κ) ⊕ ι ⊕ κ), |v i - b i| ≤ rounding i + 1
  have : g ⬝ᵥ (b - v) ≤ 4150 := by
    simp only [dotProduct, ← sq] at hg
    --> hg : ∑ x, g x ^ 2 = 1
    grw [dotProduct, Real.sum_mul_le_sqrt_mul_sqrt, hg, sum_le_sum (g := fun i => (rounding i + 1) ^ 2) fun i _ => by grw [← k i]; /-> i : (ι ⊕ κ) ⊕ ι ⊕ κ;  x✝ : i ∈ univ  ⊢ (b - v) i ^ 2 ≤ |v i - b i| ^ 2 -/ simp [sub_sq_comm]]
    --> ⊢ √1 * √(∑ i, (rounding i + 1) ^ 2) ≤ 4150
    rify at card
    --> card : 9 * ↑(Fintype.card ι) + 30 * ↑(Fintype.card κ) ≤ 4150 ^ 2
    norm_num [Real.sqrt_le_iff, rounding]; /-> ⊢ (↑(Fintype.card ι) + ↑(Fintype.card κ)) * (441 / 100) + (↑(Fintype.card ι) * (441 / 100) + ↑(Fintype.card κ) * (10201 / 400)) ≤ 17222500 -/ linarith only [card]
  simp only [dotProduct_smul, dotProduct_sub, dotProduct_add, smul_eq_mul] at e this
  --> e : g ⬝ᵥ v = (α n)⁻¹ * (w ⬝ᵥ x n + β n * (w ⬝ᵥ x n - w ⬝ᵥ x (n - 1)) - w ⬝ᵥ x (n + 1)) - l * w ⬝ᵥ x n
  --> this : g ⬝ᵥ b - g ⬝ᵥ v ≤ 4150
  linarith only [e, this]

theorem unlikely (card : 9 * Fintype.card ι + 30 * Fintype.card κ ≤ 4150 ^ 2) {o : ℕ} {φ : _ → ℕ} (inj : φ.Injective) (x0) (b : _ → ℝ) {P : Draw → Prop}
    (h : ∀ᵐ d ∂law, P d → ∀ k < 4, f.Settles x0 fun i => b i + 16777216 * noise (part (part d 77) (o + k)) (φ i)) : law.real {d | P d} ≤ 1 / 10 ^ 9 := by
  obtain ⟨g, hg, c, k⟩ := thin p n card x0
  --> g : (ι ⊕ κ) ⊕ ι ⊕ κ → ℝ;  hg : g ⬝ᵥ g = 1;  c : ℝ
  --> k : ∀ (b : (ι ⊕ κ) ⊕ ι ⊕ κ → ℝ), f.Settles x0 b → |c + g ⬝ᵥ b| ≤ 7450
  let X (d) := (c + g ⬝ᵥ b) / 16777216 + ∑ i, g i * noise d (φ i)
  have m : Measurable X := by unfold X noise; /-> ⊢ Measurable fun d => (c + g ⬝ᵥ b) / 16777216 + ∑ i, g i * ∑ u, uniform d (2 * φ i + ↑u) -/ fun_prop
  have s := measurableSet_le m.abs (measurable_const (a := 7450 / 16777216))
  --> s : MeasurableSet {a | |X a| ≤ 7450 / 16777216}
  have e := (indep_part.precomp (add_right_injective o)).measure_inter_preimage_eq_mul (range 4) fun _ _ => s
  --> e : law (⋂ i ∈ range 4, (fun d => part d (o + i)) ⁻¹' {a | |X a| ≤ 7450 / 16777216}) = ∏ i ∈ range 4, law ((fun d => part d (o + i)) ⁻¹' {a | |X a| ≤ 7450 / 16777216})
  simp only [(law_part _).measure_preimage s.nullMeasurableSet, prod_const, card_range] at e
  --> e : … = law {a | |X a| ≤ 7450 / 16777216} ^ 4
  rw [← (law_part 77).measure_preimage (Finset.measurableSet_biInter _ fun _ _ => measurable_part _ s).nullMeasurableSet] at e
  --> e : law ((fun x => part x 77) ⁻¹' ⋂ b ∈ range 4, (fun x => part x (o + b)) ⁻¹' {a | |X a| ≤ 7450 / 16777216}) = …
  have l := (measure_mono_ae (s := {d | P d}) (h.mono fun d h a => Set.mem_preimage.2 <| Set.mem_iInter₂.2 fun i l => ?_)).trans_eq e
  --> l : law {d | P d} ≤ law {a | |X a| ≤ 7450 / 16777216} ^ 4
  · grw [Measure.real, ENNReal.toReal_mono (by simp) l, ENNReal.toReal_pow, ← Measure.real, small_ball m (spread hg inj _) (by simp), Real.pi_lt_d2]
    --> ⊢ (8 * (7450 / 16777216) * (3.15 / 2)) ^ 4 ≤ 1 / 10 ^ 9
    norm_num
  --> d : Draw
  --> h : P d → ∀ k < 4, f.Settles x0 fun i => b i + 16777216 * noise (part (part d 77) (o + k)) (φ i)
  --> a : {d | P d} d;  i : ℕ;  l : i ∈ range 4
  --> ⊢ part d 77 ∈ (fun x => part x (o + i)) ⁻¹' {a | |X a| ≤ 7450 / 16777216}
  have := k _ (h a i (mem_range.1 l))
  --> this : |c + g ⬝ᵥ fun i_1 => b i_1 + 16777216 * noise (part (part d 77) (o + i)) (φ i_1)| ≤ 7450
  simp only [X, dotProduct, mul_add, sum_add_distrib, mul_left_comm (g _), ← mul_sum, abs_le] at this ⊢
  --> this : -7450 ≤ c + (∑ x, g x * b x + 16777216 * ∑ i_1, g i_1 * …) ∧ c + (∑ x, g x * b x + 16777216 * ∑ i_1, g i_1 * noise (part (part d 77) (o + i)) (φ i_1)) ≤ 7450
  --> ⊢ part d 77 ∈ (fun x => part x (o + i)) ⁻¹' {a | -(7450 / 16777216) ≤ (c + ∑ i, g i * b i) / 16777216 + ∑ i, g i * noise a (φ i) ∧ (c + ∑ i, g i * b i) / 16777216 + ∑ i, g i * noise a (φ i) ≤ 7450 / 16777216}
  constructor <;> linarith only [this.1, this.2]

end Form
end G1.Mix
end
end

section -- G1.Mix.Hub
/-! A minorant of finite rank in each slice reduces mixing to two quadratic forms: one for the means over slabs, and one for what is left.
An atom `(s, t, k)` is part of a cell of slab `s`, and `J` takes it into a hub of slab `t`. -/

noncomputable section
namespace G1.Mix
open MeasureTheory Finset Matrix

macro "expand_int" loc:(Lean.Parser.Tactic.location)? : tactic => `(tactic|
  simp (disch := intros; exact Dom.fin) only [integral_add, integral_sub, integral_finsetSum, integral_const_mul,
    integral_mul_const, integral_const, probReal_univ, one_smul] $(loc)?)

variable {σ R ι κ : Type} [Fintype σ] [Fintype R] [Fintype ι] [Fintype κ] [DecidableEq σ] [DecidableEq R] [DecidableEq ι] [DecidableEq κ]

theorem atom_le {R : Type} [MeasurableSpace R] (μ ν : Measure ℝ) (ρ : Measure R) [IsProbabilityMeasure μ] [IsProbabilityMeasure ν]
    [IsProbabilityMeasure ρ] {v d b a ω s : ℝ} (p : ∀ u y m, 2 * v * (m * u) + d * y ^ 2 - 2 * b * (m * y) - a * m ^ 2 ≤ ω * (u - y) ^ 2 + s * u ^ 2)
    {u : ℝ × ℝ × R → ℝ} {y m : ℝ → ℝ} (hu : Dom 1 u) (hy : Dom 1 y) (hm : Dom 1 m) :
    d * ∫ x, y x ^ 2 ∂ν + ∫ x, 2 * (m x * (v * ∫ z, u (x, z) ∂ν.prod ρ - b * ∫ x, y x ∂ν)) - a * m x ^ 2 ∂μ
      ≤ ∫ z, ω * (u z - y z.2.1) ^ 2 + s * u z ^ 2 ∂μ.prod (ν.prod ρ) := by
  have : Dom 1 fun z : ℝ × ℝ × R => y z.2.1 := hy.comp measurable_snd.fst
  have : Dom 1 fun z : ℝ × ℝ × R => m z.1 := hm.comp measurable_fst
  refine le_of_eq_of_le ?_ (integral_mono Dom.fin Dom.fin fun z => p (u z) (y z.2.1) (m z.1))
  --> ⊢ … = ∫ (x : ℝ × ℝ × R), 2 * v * (m x.1 * u x) + d * y x.2.1 ^ 2 - 2 * b * (m x.1 * y x.2.1) - a * m x.1 ^ 2 ∂μ.prod (ν.prod ρ)
  simp only [mul_sub, mul_left_comm (m _)]
  --> ⊢ d * ∫ (x : ℝ), y x ^ 2 ∂ν + ∫ (x : ℝ), 2 * (v * (m x * ∫ (z : ℝ × R), u (x, z) ∂ν.prod ρ)) - 2 * (b * (m x * ∫ (x : ℝ), y x ∂ν)) - a * m x ^ 2 ∂μ = …
  expand_int
  --> ⊢ d * ∫ (x : ℝ), y x ^ 2 ∂ν + (2 * (v * ∫ (a : ℝ), m a * ∫ (z : ℝ × R), u (a, z) ∂ν.prod ρ ∂μ) - 2 * (b * ((∫ (a : ℝ), m a ∂μ) * ∫ (x : ℝ), y x ∂ν)) - a * ∫ (a : ℝ), m a ^ 2 ∂μ) = 2 * v * ∫ (a : ℝ × ℝ × R), m a.1 * u a ∂μ.prod (ν.prod ρ) + d * ∫ (a : ℝ × ℝ × R), y a.2.1 ^ 2 ∂μ.prod (ν.prod ρ) - 2 * b * ∫ (a : ℝ × ℝ × R), m a.1 * y a.2.1 ∂μ.prod (ν.prod ρ) - a * ∫ (a : ℝ × ℝ × R), m a.1 ^ 2 ∂μ.prod (ν.prod ρ)
  rw [integral_prod (fun z => m z.1 * u z) Dom.fin, integral_prod_mul m fun z : ℝ × R => y z.1,
    integral_fun_snd fun z : ℝ × R => y z.1 ^ 2, integral_fun_fst y, integral_fun_fst (y · ^ 2), integral_fun_fst (m · ^ 2)]
  --> ⊢ … = 2 * v * ∫ (x : ℝ), ∫ (y : ℝ × R), m (x, y).1 * u (x, y) ∂ν.prod ρ ∂μ + d * μ.real Set.univ • ρ.real Set.univ • ∫ (x : ℝ), y x ^ 2 ∂ν - 2 * b * ((∫ (x : ℝ), m x ∂μ) * ρ.real Set.univ • ∫ (x : ℝ), y x ∂ν) - a * (ν.prod ρ).real Set.univ • ∫ (x : ℝ), m x ^ 2 ∂μ
  simp [integral_const_mul]; /-> ⊢ … = 2 * v * ∫ (x : ℝ), m x * ∫ (a : ℝ × R), u (x, a) ∂ν.prod ρ ∂μ + d * ∫ (x : ℝ), y x ^ 2 ∂ν - 2 * b * ((∫ (a : ℝ), m a ∂μ) * ∫ (x : ℝ), y x ∂ν) - a * ∫ (a : ℝ), m a ^ 2 ∂μ -/ ring

def inc (o : R → ι) : Matrix ι R ℝ := fun j a => if o a = j then 1 else 0

theorem sum_inc (o : R → ι) (G : R → ι → ℝ) : ∑ a, G a (o a) = ∑ j, ∑ a, inc o j a * G a j := by rw [sum_comm]; /-> ⊢ ∑ a, G a (o a) = ∑ y, ∑ x, inc o x y * G y x -/ simp [inc]
theorem inc_pull (o : R → ι) (y) : (inc o)ᵀ *ᵥ y = fun a => y (o a) := by ext; /-> x✝ : R  ⊢ ((inc o)ᵀ *ᵥ y) x✝ = y (o x✝) -/ simp [mulVec, dotProduct, inc]

structure Hubs (σ R ι κ : Type) where
  law : σ → Measure ℝ
  ρ : R → Measure (Bool × ℝ)
  prob : ∀ s, IsProbabilityMeasure (law s)
  probρ : ∀ k, IsProbabilityMeasure (ρ k)
  hub : σ × σ × R → ι
  cell : σ × σ × R → κ
  S : Matrix ι κ ℝ
  (kernel mass below omega spare loss cross square : σ × σ × R → ℝ)
  (μ π : κ → ℝ)
  ν : ι → ℝ

def Q (f : Pt → ℝ) : Pt → ℝ := pull (M false (M true f))

namespace Hubs
attribute [instance] prob probρ
variable (h : Hubs σ R ι κ) {u v : Bi → ℝ} {e : ℝ}

abbrev atom (a : σ × σ × R) : Measure Bi := (h.law a.1).prod ((h.law a.2.1).prod (h.ρ a.2.2))
def total (w : σ × σ × R → ℝ) (f : Pt → ℝ) : ℝ := ∑ a, w a * ∫ z, f (bip z) ∂h.atom a
def mean (u : Bi → ℝ) (c : κ) (x : ℝ) : ℝ := ∑ a, inc h.cell c a * (h.kernel a * ∫ z, u (x, z) ∂(h.law a.2.1).prod (h.ρ a.2.2))
def flow (u : Bi → ℝ) (j : ι) (x : ℝ) : ℝ := ∑ c, h.S j c * h.mean u c x
def fed (a : σ × σ × R) : ℝ := (∑ b, h.mass b * h.S (h.hub b) (h.cell a)) * h.kernel a
def form (b : ℝ) : Form ι κ := ⟨h.S - b • of fun _ => h.π, b • (inc h.cell * diagonal h.cross * (inc h.hub)ᵀ), h.μ, h.ν⟩

theorem dom_mean (hu : Dom 1 u) (c) : Dom 1 (h.mean u c) := by unfold mean; /-> ⊢ Dom 1 fun x => ∑ a, inc h.cell c a * (h.kernel a * ∫ (z : ℝ × Bool × ℝ), u (x, z) ∂(h.law a.2.1).prod (h.ρ a.2.2)) -/ dom
theorem dom_flow (hu : Dom 1 u) (j) : Dom 1 (h.flow u j) := .sum _ fun c => (Dom.const _).mul (h.dom_mean hu c)

theorem mean_sub (hu : Dom 1 u) (hv : Dom 1 v) (c : ℝ) (j x) : h.mean (fun z => u z - c * v z) j x = h.mean u j x - c * h.mean v j x := by
  have := hu.comp (measurable_prodMk_left (x := x))
  --> this : Dom 1 fun y => u (x, y)
  have := hv.comp (measurable_prodMk_left (x := x))
  --> this : Dom 1 fun y => v (x, y)
  unfold mean; expand_int
  --> ⊢ ∑ x_1, inc h.cell j x_1 * (h.kernel x_1 * (∫ (a : ℝ × Bool × ℝ), u (x, a) ∂(h.law x_1.2.1).prod (h.ρ x_1.2.2) - c * ∫ (a : ℝ × Bool × ℝ), v (x, a) ∂(h.law x_1.2.1).prod (h.ρ x_1.2.2))) = ∑ a, inc h.cell j a * (h.kernel a * ∫ (z : ℝ × Bool × ℝ), u (x, z) ∂(h.law a.2.1).prod (h.ρ a.2.2)) - c * ∑ a, inc h.cell j a * (h.kernel a * ∫ (z : ℝ × Bool × ℝ), v (x, z) ∂(h.law a.2.1).prod (h.ρ a.2.2))
  simp only [mul_sub, mul_sum, mul_left_comm c, sum_sub_distrib]

theorem flow_sub (hu : Dom 1 u) (hv : Dom 1 v) (c : ℝ) (j x) : h.flow (fun z => u z - c * v z) j x = h.flow u j x - c * h.flow v j x := by
  simp only [flow, h.mean_sub hu hv, mul_sub, mul_sum, mul_left_comm c, sum_sub_distrib]

structure Forms : Prop where
  slabs : ∃ (up : ι → σ) (down : κ → σ), (∀ a, down (h.cell a) = a.1 ∧ up (h.hub a) = a.2.1) ∧ ∀ j c, down c = up j ∨ h.S j c = 0
  atom : ∀ a u y m, 2 * h.kernel a * (m * u) + -h.loss a * y ^ 2 - 2 * h.cross a * (m * y) - h.square a * m ^ 2
    ≤ h.omega a * (u - y) ^ 2 + (h.spare a - h.omega a) * u ^ 2
  loss : ∀ j, ∑ a, inc h.hub j a * h.loss a ≤ h.ν j
  square : ∀ c, 0 < h.μ c ∧ (∑ a, inc h.cell c a * h.square a) * h.μ c ≤ 1
  pos : ∀ b < 2, (h.form (b : ℕ)).Pos

variable {h}

theorem Forms.split (d : h.Forms) {X : Type} [MeasurableSpace X] (P : Measure X) [IsProbabilityMeasure P] {w : κ → X → ℝ} (hw : ∀ c, Dom 1 (w c))
    {m} (e : ∀ c, ∫ x, w c x ∂P = m c) : ∑ j, h.ν j * ∫ x, (∑ c, h.S j c * w c x - ∑ c, h.π c * m c) ^ 2 ∂P
      ≤ ∑ c, h.μ c * ∫ x, (w c x - ((h.form 1).C *ᵥ (h.form 1).F *ᵥ m) c) ^ 2 ∂P := by
  have v {f} (hf : Dom 1 f) {m} (e : ∫ x, f x ∂P = m) (c) : ∫ x, (f x - c) ^ 2 ∂P = ∫ x, (f x - m) ^ 2 ∂P + (m - c) ^ 2 := by
    simp only [sub_sq]; expand_int; rw [e]; /-> ⊢ ∫ (a : X), f a ^ 2 ∂P - 2 * m * c + c ^ 2 = ∫ (a : X), f a ^ 2 ∂P - 2 * m * m + m ^ 2 + (m ^ 2 - 2 * m * c + c ^ 2) -/ ring
  have a (x) := d.pos 0 two_pos fun c => w c x - m c
  --> a : ∀ (x : X), ∑ j, (h.form ↑0).ν j * ((h.form ↑0).F *ᵥ fun c => w c x - m c) j ^ 2 ≤ ∑ c, (h.form ↑0).μ c * ((fun c => w c x - m c) - (h.form ↑0).C *ᵥ (h.form ↑0).F *ᵥ fun c => w c x - m c) c ^ 2
  simp only [form, Nat.cast_zero, zero_smul, sub_zero, zero_mulVec] at a
  --> a : ∀ (x : X), ∑ x_1, h.ν x_1 * (h.S *ᵥ fun c => w c x - m c) x_1 ^ 2 ≤ ∑ x_1, h.μ x_1 * (w x_1 x - m x_1) ^ 2
  simp only [mulVec, dotProduct, mul_sub, sum_sub_distrib] at a
  --> a : ∀ (x : X), ∑ x_1, h.ν x_1 * (∑ x_2, h.S x_1 x_2 * w x_2 x - ∑ x, h.S x_1 x * m x) ^ 2 ≤ …
  have b := add_le_add (integral_mono (μ := P) Dom.fin Dom.fin a) (d.pos 1 one_lt_two m)
  --> b : ∫ (x : X), ∑ x_1, h.ν x_1 * (∑ x_2, h.S x_1 x_2 * w x_2 x - ∑ x, h.S x_1 x * m x) ^ 2 ∂P + ∑ j, (h.form ↑1).ν j * ((h.form ↑1).F *ᵥ m) j ^ 2 ≤ ∫ (x : X), ∑ x_1, h.μ x_1 * (w x_1 x - m x_1) ^ 2 ∂P + ∑ c, (h.form ↑1).μ c * (m - (h.form ↑1).C *ᵥ (h.form ↑1).F *ᵥ m) c ^ 2
  expand_int at b
  --> b : ∑ x, h.ν x * ∫ (a : X), (∑ x_1, h.S x x_1 * w x_1 a - ∑ x_1, h.S x x_1 * m x_1) ^ 2 ∂P + … ≤ ∑ x, h.μ x * ∫ (a : X), (w x a - m x) ^ 2 ∂P + …
  simp only [← sum_add_distrib, Nat.cast_one] at b
  --> b : ∑ x, (… + (h.form 1).ν x * ((h.form 1).F *ᵥ m) x ^ 2) ≤ ∑ x, (… + (h.form 1).μ x * (m - (h.form 1).C *ᵥ (h.form 1).F *ᵥ m) x ^ 2)
  refine (sum_congr rfl fun j _ => ?_).trans_le (b.trans_eq (sum_congr rfl fun c _ => .symm ?_))
  --> j : ι;  x✝ : j ∈ univ
  --> ⊢ … = h.ν j * ∫ (a : X), (∑ x, h.S j x * w x a - ∑ x, h.S j x * m x) ^ 2 ∂P + (h.form 1).ν j * ((h.form 1).F *ᵥ m) j ^ 2
  · rw [v (by dom) rfl]; expand_int; /-> ⊢ h.ν j * (∫ (x : X), (∑ c, h.S j c * w c x - ∑ x, h.S j x * ∫ (a : X), w x a ∂P) ^ 2 ∂P + (∑ x, h.S j x * ∫ (a : X), w x a ∂P - ∑ c, h.π c * m c) ^ 2) = … -/ simp [e, form, mulVec, dotProduct, sub_mul, mul_add]
  --> c : κ;  x✝ : c ∈ univ
  --> ⊢ … = h.μ c * ∫ (a : X), (w c a - m c) ^ 2 ∂P + (h.form 1).μ c * (m - (h.form 1).C *ᵥ (h.form 1).F *ᵥ m) c ^ 2
  · rw [v (hw c) (e c), mul_add]; /-> ⊢ h.μ c * ∫ (x : X), (w c x - m c) ^ 2 ∂P + h.μ c * (m c - …) ^ 2 = … -/ rfl

theorem Forms.nonneg (d : h.Forms) (hu : Dom 1 u) (plane : ∑ c, h.π c * ∫ x, h.mean u c x ∂h.law (d.slabs.choose_spec.choose c) = e) :
    0 ≤ ∑ a, ∫ z, h.omega a * (u z - (h.flow u (h.hub a) z.2.1 - e)) ^ 2 + (h.spare a - h.omega a) * u z ^ 2 ∂h.atom a := by
  have k := d.slabs.choose_spec.choose_spec
  --> k : (∀ (a : σ × σ × R), ⋯.choose (h.cell a) = a.1 ∧ ⋯.choose (h.hub a) = a.2.1) ∧ ∀ (j : ι) (c : κ), ⋯.choose c = ⋯.choose j ∨ h.S j c = 0
  generalize d.slabs.choose_spec.choose = down at k plane
  --> down : κ → σ
  --> k : (∀ (a : σ × σ × R), down (h.cell a) = a.1 ∧ ⋯.choose (h.hub a) = a.2.1) ∧ ∀ (j : ι) (c : κ), down c = ⋯.choose j ∨ h.S j c = 0
  --> plane : ∑ c, h.π c * ∫ (x : ℝ), h.mean u c x ∂h.law (down c) = e
  generalize d.slabs.choose = up at k
  --> up : ι → σ
  --> k : (∀ (a : σ × σ × R), down (h.cell a) = a.1 ∧ up (h.hub a) = a.2.1) ∧ ∀ (j : ι) (c : κ), down c = up j ∨ h.S j c = 0
  have hw := h.dom_mean hu
  --> hw : ∀ (c : κ), Dom 1 (h.mean u c)
  have hy (j) := (h.dom_flow hu j).sub (.const e)
  --> hy : ∀ (j : ι), Dom 1 fun x => h.flow u j x - e
  have ev {f} (hf : Dom 1 f) (s) := integral_comp_eval (μ := h.law) (i := s) hf.1.aestronglyMeasurable
  --> ev : ∀ {f : ℝ → ℝ}, Dom 1 f → ∀ (s : σ), ∫ (x : σ → ℝ), f (x s) ∂Measure.pi h.law = ∫ (x : ℝ), f x ∂h.law s
  have s := d.split (.pi h.law) (fun c => (hw c).comp (measurable_pi_apply (down c))) fun c => ev (hw c) _
  --> s : ∑ j, h.ν j * ∫ (x : σ → ℝ), (∑ c, h.S j c * h.mean u c (x (down c)) - ∑ c, h.π c * ∫ (x : ℝ), h.mean u c x ∂h.law (down c)) ^ 2 ∂Measure.pi h.law ≤ ∑ c, h.μ c * ∫ (x : σ → ℝ), (h.mean u c (x (down c)) - ((h.form 1).C *ᵥ (h.form 1).F *ᵥ fun c => ∫ (x : ℝ), h.mean u c x ∂h.law (down c)) c) ^ 2 ∂Measure.pi h.law
  have same (j c) (x : σ → ℝ) : h.S j c * h.mean u c (x (down c)) = h.S j c * h.mean u c (x (up j)) := by obtain k | k := k.2 j c <;> simp [k]
  generalize ec : _ *ᵥ (_ : Matrix ι κ ℝ) *ᵥ _ = C at s
  --> C : κ → ℝ
  --> ec : ((h.form 1).C *ᵥ (h.form 1).F *ᵥ fun c => ∫ (x : ℝ), h.mean u c x ∂h.law (down c)) = C
  --> s : … ≤ ∑ c, h.μ c * ∫ (x : σ → ℝ), (h.mean u c (x (down c)) - C c) ^ 2 ∂Measure.pi h.law
  replace ec (c) : ∑ a, inc h.cell c a * (h.cross a * ∫ x, h.flow u (h.hub a) x - e ∂h.law (up (h.hub a))) = C c := by
    unfold flow; expand_int
    --> ⊢ ∑ x, inc h.cell c x * (h.cross x * (∑ x_1, h.S (h.hub x) x_1 * ∫ (a : ℝ), h.mean u x_1 a ∂h.law (up (h.hub x)) - e)) = C c
    simp only [← ec, ← plane, form, one_smul, ← mulVec_mulVec, inc_pull]
    --> ⊢ ∑ x, inc h.cell c x * (h.cross x * (… - ∑ c, h.π c * ∫ (x : ℝ), h.mean u c x ∂h.law (down c))) = (inc h.cell *ᵥ diagonal h.cross *ᵥ fun a => ((h.S - of fun x => h.π) *ᵥ fun c => ∫ (x : ℝ), h.mean u c x ∂h.law (down c)) (h.hub a)) c
    refine sum_congr rfl fun a _ => ?_
    --> a : σ × σ × R;  x✝ : a ∈ univ
    --> ⊢ inc h.cell c a * (h.cross a * (∑ x, h.S (h.hub a) x * ∫ (a : ℝ), h.mean u x a ∂h.law (up (h.hub a)) - …)) = (fun j => inc h.cell c j) a * (diagonal h.cross *ᵥ …) a
    rw [mulVec_diagonal]
    --> ⊢ … = (fun j => inc h.cell c j) a * (h.cross a * …)
    simp only [mulVec, dotProduct, ← sum_sub_distrib]
    --> ⊢ inc h.cell c a * (h.cross a * ∑ x, (… - h.π x * ∫ (a : ℝ), h.mean u x a ∂h.law (down x))) = inc h.cell c a * (h.cross a * ∑ x, (h.S - of fun x => h.π) (h.hub a) x * ∫ (x_1 : ℝ), h.mean u x x_1 ∂h.law (down x))
    congr! 3 with c
    --> a✝ : c ∈ univ
    --> ⊢ h.S (h.hub a) c * ∫ (a : ℝ), h.mean u c a ∂h.law (up (h.hub a)) - h.π c * ∫ (a : ℝ), h.mean u c a ∂h.law (down c) = (h.S - of fun x => h.π) (h.hub a) c * ∫ (x : ℝ), h.mean u c x ∂h.law (down c)
    obtain k | k := k.2 (h.hub a) c <;> simp [k, sub_mul]
  have hm (c) := (hw c).sub (.const (C c))
  --> hm : ∀ (c : κ), Dom 1 fun x => h.mean u c x - C c
  simp only [same, plane, ← flow.eq_1, ev ((hy _).pow 2), ev ((hm _).pow 2)] at s
  --> s : ∑ x, h.ν x * ∫ (x_1 : ℝ), (h.flow u x x_1 - e) ^ 2 ∂h.law (up x) ≤ ∑ x, h.μ x * ∫ (x_1 : ℝ), (h.mean u x x_1 - C x) ^ 2 ∂h.law (down x)
  refine le_trans ?_ (sum_le_sum fun a _ => atom_le _ _ _ (d.atom a) hu (hy (h.hub a)) ((Dom.const (h.μ (h.cell a))).mul (hm (h.cell a))))
  --> ⊢ 0 ≤ ∑ i, (-h.loss i * ∫ (x : ℝ), (h.flow u (h.hub i) x - e) ^ 2 ∂h.law i.2.1 + ∫ (x : ℝ), 2 * (h.μ (h.cell i) * (h.mean u (h.cell i) x - C (h.cell i)) * (h.kernel i * ∫ (z : ℝ × Bool × ℝ), u (x, z) ∂(h.law i.2.1).prod (h.ρ i.2.2) - h.cross i * ∫ (x : ℝ), h.flow u (h.hub i) x - e ∂h.law i.2.1)) - h.square i * (h.μ (h.cell i) * (h.mean u (h.cell i) x - C (h.cell i))) ^ 2 ∂h.law i.1)
  conv => enter [2, 2, a, 1]; rw [← (k.1 a).2]
  --> ⊢ 0 ≤ ∑ a, (-h.loss a * ∫ (x : ℝ), (h.flow u (h.hub a) x - e) ^ 2 ∂h.law (up (h.hub a)) + ∫ (x : ℝ), 2 * (h.μ (h.cell a) * (h.mean u (h.cell a) x - C (h.cell a)) * (h.kernel a * ∫ (z : ℝ × Bool × ℝ), u (x, z) ∂(h.law a.2.1).prod (h.ρ a.2.2) - h.cross a * ∫ (x : ℝ), h.flow u (h.hub a) x - e ∂h.law a.2.1)) - h.square a * (h.μ (h.cell a) * (h.mean u (h.cell a) x - C (h.cell a))) ^ 2 ∂h.law a.1)
  conv => enter [2, 2, a, 2]; rw [← (k.1 a).1]; enter [2, x, 1, 2, 2, 2]; rw [← (k.1 a).2]
  --> ⊢ 0 ≤ ∑ a, (… + ∫ (x : ℝ), 2 * (… * (… - h.cross a * ∫ (x : ℝ), h.flow u (h.hub a) x - e ∂h.law (up (h.hub a)))) - … ∂h.law (down (h.cell a)))
  rw [← sub_nonneg, ← neg_add_eq_sub, ← sum_neg_distrib] at s
  --> s : 0 ≤ ∑ x, -(h.ν x * …) + …
  rw [sum_add_distrib, sum_inc h.hub fun a j => _ * ∫ x, (h.flow u j x - e) ^ 2 ∂h.law (up j), sum_inc h.cell fun a c =>
    ∫ x, 2 * (h.μ c * (h.mean u c x - C c) * (h.kernel a * ∫ z, u (x, z) ∂(h.law a.2.1).prod (h.ρ a.2.2)
      - h.cross a * ∫ x, h.flow u (h.hub a) x - e ∂h.law (up (h.hub a)))) - h.square a * (h.μ c * (h.mean u c x - C c)) ^ 2 ∂h.law (down c)]
  --> ⊢ 0 ≤ ∑ j, ∑ a, inc h.hub j a * (-h.loss a * ∫ (x : ℝ), (h.flow u j x - e) ^ 2 ∂h.law (up j)) + ∑ j, ∑ a, inc h.cell j a * ∫ (x : ℝ), 2 * (h.μ j * (h.mean u j x - C j) * …) - h.square a * (h.μ j * (h.mean u j x - C j)) ^ 2 ∂h.law (down j)
  refine s.trans (add_le_add (sum_le_sum fun j _ => ?_) (sum_le_sum fun c _ => ?_))
  --> j : ι;  x✝ : j ∈ univ
  --> ⊢ -(h.ν j * …) ≤ ∑ a, inc h.hub j a * (-h.loss a * ∫ (x : ℝ), (h.flow u j x - e) ^ 2 ∂h.law (up j))
  · simp only [neg_mul, mul_neg, sum_neg_distrib, ← mul_assoc, ← sum_mul]; /-> ⊢ … ≤ -((∑ i, inc h.hub j i * h.loss i) * …) -/ grw [d.loss]
  --> c : κ;  x✝ : c ∈ univ
  --> ⊢ h.μ c * ∫ (x : ℝ), (h.mean u c x - C c) ^ 2 ∂h.law (down c) ≤ ∑ a, inc h.cell c a * ∫ (x : ℝ), 2 * (h.μ c * (h.mean u c x - C c) * …) - h.square a * (h.μ c * (h.mean u c x - C c)) ^ 2 ∂h.law (down c)
  simp (disch := intros; exact Dom.fin) only [← integral_const_mul (inc ..), ← integral_const_mul (h.μ c), ← integral_finsetSum]
  --> ⊢ ∫ (a : ℝ), h.μ c * (h.mean u c a - C c) ^ 2 ∂h.law (down c) ≤ ∫ (a : ℝ), ∑ i, inc h.cell c i * (2 * (h.μ c * (h.mean u c a - C c) * (h.kernel i * ∫ (z : ℝ × Bool × ℝ), u (a, z) ∂(h.law i.2.1).prod (h.ρ i.2.2) - h.cross i * ∫ (x : ℝ), h.flow u (h.hub i) x - e ∂h.law (up (h.hub i)))) - h.square i * (h.μ c * (h.mean u c a - C c)) ^ 2) ∂h.law (down c)
  refine integral_mono Dom.fin Dom.fin fun x => ?_
  --> x : ℝ
  --> ⊢ h.μ c * (h.mean u c x - C c) ^ 2 ≤ ∑ i, inc h.cell c i * (2 * (h.μ c * (h.mean u c x - C c) * (h.kernel i * ∫ (z : ℝ × Bool × ℝ), u (x, z) ∂(h.law i.2.1).prod (h.ρ i.2.2) - …)) - h.square i * (h.μ c * (h.mean u c x - C c)) ^ 2)
  generalize em : h.mean u c x - C c = m
  --> m : ℝ;  em : h.mean u c x - C c = m
  --> ⊢ h.μ c * m ^ 2 ≤ ∑ i, inc h.cell c i * (2 * (h.μ c * m * …) - h.square i * (h.μ c * m) ^ 2)
  simp only [mul_sub (inc ..), sum_sub_distrib, mul_left_comm (inc ..) 2, mul_left_comm (inc ..) (_ * m), ← mul_sum, ec, ← mean.eq_1, em, ← mul_assoc _ (h.square _), ← sum_mul]
  --> ⊢ h.μ c * m ^ 2 ≤ 2 * (h.μ c * m * m) - (∑ i, inc h.cell c i * h.square i) * (h.μ c * m) ^ 2
  have := (d.square c).1
  --> this : 0 < h.μ c
  linear_combination h.μ c * m ^ 2 * (d.square c).2

structure Schur (h : Hubs σ R ι κ) (l : ℝ) (L : (Pt → ℝ) → ℝ) : Prop where
  pos : 0 < l ∧ 0 < L fun _ => 1
  step : ∀ f, Dom 1 f → 0 ≤ f → h.total h.mass (Q f) + l * L f ≤ h.total (h.omega + h.fed - h.spare) f
  minor : ∀ k, ∀ᵐ z ∂h.atom k, ∀ f, Dom 1 f → 0 ≤ f → h.flow (fun z => f (bip z)) (h.hub k) z.2.1 ≤ Q f (bip z)
  nonneg : ∀ k, 0 ≤ h.mass k ∧ 0 ≤ h.below k ∧ 0 ≤ h.omega k
  omega : ∀ k x, ∃ a b, h.omega k = a * h.mass k ∧ h.omega k = b * h.below k ∧
    a * (1 - h.flow (fun _ => 1) (h.hub k) x) + l * b ≤ 1

variable {l : ℝ} {L : (Pt → ℝ) → ℝ} {f : Pt → ℝ}

attribute [local irreducible] flow

theorem Schur.point (c : h.Schur l L) (hf : Dom 1 f) (e k) : ∀ᵐ z ∂h.atom k,
    l * (h.omega k * (f (bip z) - (h.flow (fun z => f (bip z)) (h.hub k) z.2.1 - e)) ^ 2
      + h.mass k * h.flow (fun z => f (bip z) ^ 2) (h.hub k) z.2.1 - h.mass k * Q (f · ^ 2) (bip z))
    ≤ h.below k * (f (bip z) - Q f (bip z) + e) ^ 2 := by
  filter_upwards [c.minor k] with z m
  --> z : Bi
  --> m : ∀ (f : Pt → ℝ), Dom 1 f → 0 ≤ f → h.flow (fun z => f (bip z)) (h.hub k) z.2.1 ≤ Q f (bip z)
  obtain ⟨a, b, ea, eb, le⟩ := c.omega k z.2.1
  --> a b : ℝ;  ea : h.omega k = a * h.mass k;  eb : h.omega k = b * h.below k
  --> le : a * (1 - h.flow (fun x => 1) (h.hub k) z.2.1) + l * b ≤ 1
  obtain ⟨p1, p2, p3⟩ := c.nonneg k
  --> p1 : 0 ≤ h.mass k;  p2 : 0 ≤ h.below k;  p3 : 0 ≤ h.omega k
  have p := c.pos.1
  --> p : 0 < l
  generalize ex : f (bip z) - (_ - e) = x
  --> x : ℝ;  ex : f (bip z) - (h.flow (fun z => f (bip z)) (h.hub k) z.2.1 - e) = x
  --> ⊢ l * (h.omega k * x ^ 2 + … - …) ≤ …
  have m := m (fun y => f y ^ 2 - a * x * (f y - a * x * 1 - -1 * f y)) (by dom) fun y => (sq_nonneg (f y - a * x)).trans_eq (by ring)
  --> m : h.flow (fun z => f (bip z) ^ 2 - a * x * (f (bip z) - a * x * 1 - -1 * f (bip z))) (h.hub k) z.2.1 ≤ Q (fun y => f y ^ 2 - a * x * (f y - a * x * 1 - -1 * f y)) (bip z)
  have q {f g} (hf : Dom 1 f) (hg : Dom 1 g) (c : ℝ) : Q (fun y => f y - c * g y) = fun y => Q f y - c * Q g y := by
    show Q (f - c • g) = _
    --> ⊢ Q (f - c • g) = fun y => Q f y - c * Q g y
    have : Dom 1 (c • g) := (Dom.const c).mul hg
    rw [Q, M_sub hf this, M_sub hf.M this.M, M_smul, M_smul]; /-> ⊢ pull (M false (M true f) - c • M false (M true g)) = fun y => Q f y - c * Q g y -/ rfl
  have := hf.comp bip_preserves.1
  --> this : Dom 1 fun y => f (bip y)
  simp (disch := dom) only [q, flow_sub, show Q (fun _ => 1) (bip z) = 1 by simp [Q, M_const, pull]] at m
  --> m : h.flow (fun z => f (bip z) ^ 2) (h.hub k) z.2.1 - a * x * (h.flow (fun z => f (bip z)) (h.hub k) z.2.1 - a * x * h.flow (fun z => 1) (h.hub k) z.2.1 - -1 * h.flow (fun z => f (bip z)) (h.hub k) z.2.1) ≤ Q (fun y => f y ^ 2) (bip z) - a * x * (Q f (bip z) - a * x * 1 - -1 * Q f (bip z))
  rw [← sub_add_cancel e (e - (x - f (bip z) + h.flow (fun z => f (bip z)) (h.hub k) z.2.1)), sub_sub_cancel,
    show e - _ = 0 by linarith only [ex]]
  --> ⊢ … ≤ h.below k * (f (bip z) - Q f (bip z) + (x - f (bip z) + h.flow (fun z => f (bip z)) (h.hub k) z.2.1 + 0)) ^ 2
  generalize h.flow (fun z => f (bip z)) _ _ = q at *
  --> q : ℝ;  ex : f (bip z) - (q - e) = x;  m : … - a * x * (q - … - -1 * q) ≤ …
  --> ⊢ … ≤ h.below k * (f (bip z) - Q f (bip z) + (x - f (bip z) + q + 0)) ^ 2
  linear_combination l * h.mass k * m + h.below k * sq_nonneg (x + q - Q f (bip z) - l * b * x) + l * h.omega k * x ^ 2 * le
    + l * x * (2 * (Q f (bip z) - q) - a * x * (1 - h.flow (fun _ => 1) (h.hub k) z.2.1)) * ea + l * x * (2 * (x + q - Q f (bip z)) - l * b * x) * eb

theorem Schur.le (c : h.Schur l L) (d : h.Forms) (hf : Dom 1 f)
    (plane : ∑ c, h.π c * ∫ x, h.mean (fun z => f (bip z)) c x ∂h.law (d.slabs.choose_spec.choose c) = e) :
    l ^ 2 * L (f · ^ 2) ≤ h.total h.below fun x => (f x - Q f x + e) ^ 2 := by
  have hu := hf.comp bip_preserves.1
  --> hu : Dom 1 fun y => f (bip y)
  have q {f} (hf : Dom 1 f) : Dom 1 fun z => Q f (bip z) := hf.M.M.pull.comp bip_preserves.1
  have w {u} (hu : Dom 1 u) (j) : Dom 1 fun z : Bi => h.flow u j z.2.1 := (h.dom_flow hu j).comp measurable_snd.fst
  have := q hf; have := q (hf.pow 2); have := w hu; have := w (hu.pow 2)
  --> this✝² : Dom 1 fun z => Q f (bip z);  this✝¹ : Dom 1 fun z => Q (fun x => f x ^ 2) (bip z)
  --> this✝ : ∀ (j : ι), Dom 1 fun z => h.flow (fun y => f (bip y)) j z.2.1
  --> this : ∀ (j : ι), Dom 1 fun z => h.flow (fun x => f (bip x) ^ 2) j z.2.1
  clear q w
  have a := d.nonneg hu plane
  --> a : 0 ≤ ∑ a, ∫ (z : Bi), h.omega a * (f (bip z) - (h.flow (fun y => f (bip y)) (h.hub a) z.2.1 - e)) ^ 2 + (h.spare a - h.omega a) * f (bip z) ^ 2 ∂h.atom a
  have b := sum_le_sum (s := univ) fun k _ => integral_mono_ae Dom.fin Dom.fin (c.point hf e k)
  --> b : ∑ i, ∫ (x : Bi), l * (h.omega i * (f (bip x) - (h.flow (fun z => f (bip z)) (h.hub i) x.2.1 - e)) ^ 2 + h.mass i * h.flow (fun z => f (bip z) ^ 2) (h.hub i) x.2.1 - h.mass i * Q (fun x => f x ^ 2) (bip x)) ∂h.atom i ≤ ∑ i, ∫ (x : Bi), h.below i * (f (bip x) - Q f (bip x) + e) ^ 2 ∂h.atom i
  have s := c.step _ (hf.pow 2) fun _ => sq_nonneg _
  --> s : (h.total h.mass (Q fun x => f x ^ 2) + l * L fun x => f x ^ 2) ≤ h.total (h.omega + h.fed - h.spare) fun x => f x ^ 2
  have t {u} (hu : Dom 1 u) : ∑ a, h.fed a * ∫ z, u z ∂h.atom a = ∑ a, h.mass a * ∫ z, h.flow u (h.hub a) z.2.1 ∂h.atom a := by
    have e (y : ℝ → ℝ) (a) : ∫ z, y z.2.1 ∂h.atom a = ∫ x, y x ∂h.law a.2.1 := by
      simp [integral_fun_snd fun z : _ × _ => y z.1, integral_fun_fst y]
    simp only [e, fed, sum_mul, mul_assoc]
    --> ⊢ ∑ x, ∑ x_1, h.mass x_1 * (h.S (h.hub x_1) (h.cell x) * (h.kernel x * ∫ (z : Bi), u z ∂h.atom x)) = ∑ x, h.mass x * ∫ (x_1 : ℝ), h.flow u (h.hub x) x_1 ∂h.law x.2.1
    refine sum_comm.trans (sum_congr rfl fun a _ => (mul_sum ..).symm.trans (congrArg _ ?_))
    --> a : σ × σ × R;  x✝ : a ∈ univ
    --> ⊢ ∑ i, h.S (h.hub a) (h.cell i) * (h.kernel i * ∫ (z : Bi), u z ∂h.atom i) = ∫ (x : ℝ), h.flow u (h.hub a) x ∂h.law a.2.1
    unfold flow mean; expand_int
    --> ⊢ … = ∑ x, h.S (h.hub a) x * ∑ x_1, inc h.cell x x_1 * (h.kernel x_1 * ∫ (a : ℝ), ∫ (z : ℝ × Bool × ℝ), u (a, z) ∂(h.law x_1.2.1).prod (h.ρ x_1.2.2) ∂h.law a.2.1)
    simp only [mul_sum, mul_left_comm _ (inc ..), ← sum_inc, integral_prod _ hu.fin]
    --> ⊢ ∑ x, h.S (h.hub a) (h.cell x) * (h.kernel x * ∫ (x_1 : ℝ), ∫ (y : ℝ × Bool × ℝ), u (x_1, y) ∂(h.law x.2.1).prod (h.ρ x.2.2) ∂h.law x.1) = ∑ a_1, h.S (h.hub a) (h.cell a_1) * (h.kernel a_1 * ∫ (a : ℝ), ∫ (z : ℝ × Bool × ℝ), u (a, z) ∂(h.law a_1.2.1).prod (h.ρ a_1.2.2) ∂h.law a.2.1)
    congr! 1 with b
    --> b : σ × σ × R;  a✝ : b ∈ univ
    --> ⊢ h.S (h.hub a) (h.cell b) * (h.kernel b * ∫ (x : ℝ), ∫ (y : ℝ × Bool × ℝ), u (x, y) ∂(h.law b.2.1).prod (h.ρ b.2.2) ∂h.law b.1) = h.S (h.hub a) (h.cell b) * (h.kernel b * ∫ (a : ℝ), ∫ (z : ℝ × Bool × ℝ), u (a, z) ∂(h.law b.2.1).prod (h.ρ b.2.2) ∂h.law a.2.1)
    obtain ⟨_, _, k, s⟩ := d.slabs
    --> w✝¹ : ι → σ;  w✝ : κ → σ;  k : ∀ (a : σ × σ × R), w✝ (h.cell a) = a.1 ∧ w✝¹ (h.hub a) = a.2.1
    --> s : ∀ (j : ι) (c : κ), w✝ c = w✝¹ j ∨ h.S j c = 0
    obtain s | s := s (h.hub a) (h.cell b) <;> simp only [← (k a).2, ← (k b).1, s, zero_mul]
  expand_int at a b
  --> a : 0 ≤ ∑ x, (h.omega x * ∫ (a : Bi), (f (bip a) - (h.flow (fun y => f (bip y)) (h.hub x) a.2.1 - e)) ^ 2 ∂h.atom x + (h.spare x - h.omega x) * ∫ (a : Bi), f (bip a) ^ 2 ∂h.atom x)
  --> b : ∑ x, l * (h.omega x * ∫ (a : Bi), (f (bip a) - (h.flow (fun z => f (bip z)) (h.hub x) a.2.1 - e)) ^ 2 ∂h.atom x + h.mass x * ∫ (a : Bi), h.flow (fun z => f (bip z) ^ 2) (h.hub x) a.2.1 ∂h.atom x - h.mass x * ∫ (a : Bi), Q (fun x => f x ^ 2) (bip a) ∂h.atom x) ≤ ∑ x, h.below x * ∫ (a : Bi), (f (bip a) - Q f (bip a) + e) ^ 2 ∂h.atom x
  simp only [total, ← mul_sum, Pi.add_apply, Pi.sub_apply, add_mul, sub_mul, sum_add_distrib, sum_sub_distrib] at a b s ⊢
  --> a : 0 ≤ ∑ x, … + (∑ x, h.spare x * ∫ (a : Bi), f (bip a) ^ 2 ∂h.atom x - ∑ x, h.omega x * ∫ (a : Bi), f (bip a) ^ 2 ∂h.atom x)
  --> b : l * (∑ x, … + ∑ x, … - ∑ x, …) ≤ …
  --> s : (∑ a, h.mass a * ∫ (z : Bi), Q (fun x => f x ^ 2) (bip z) ∂h.atom a + l * L fun x => f x ^ 2) ≤ ∑ x, h.omega x * ∫ (z : Bi), f (bip z) ^ 2 ∂h.atom x + ∑ x, h.fed x * ∫ (z : Bi), f (bip z) ^ 2 ∂h.atom x - ∑ x, h.spare x * ∫ (z : Bi), f (bip z) ^ 2 ∂h.atom x
  --> ⊢ (l ^ 2 * L fun x => f x ^ 2) ≤ ∑ x, h.below x * ∫ (z : Bi), (f (bip z) - Q f (bip z) + e) ^ 2 ∂h.atom x
  have p := c.pos.1
  --> p : 0 < l
  linear_combination l * (a + s + t (hu.pow 2)) + b

theorem Schur.mixing (c : h.Schur l L) (d : h.Forms) (hf : Dom 1 f) (e : ℝ) :
    ∃ k, l ^ 2 * L (fun x => (f x - k) ^ 2) ≤ h.total h.below fun x => (f x - Q f x + e) ^ 2 := by
  have n := mt (c.le d (.const 1) (e := 0)) (by simp [Q, M_const, pull, total, c.pos])
  --> n : ¬∑ c, h.π c * ∫ (x : ℝ), h.mean (fun z => 1) c x ∂h.law (⋯.choose c) = 0
  obtain ⟨k, ek⟩ := (Ne.isUnit n).dvd (a := ∑ c, h.π c * ∫ x, h.mean (fun z => f (bip z)) c x ∂h.law (d.slabs.choose_spec.choose c) - e)
  --> k : ℝ
  --> ek : ∑ c, h.π c * ∫ (x : ℝ), h.mean (fun z => f (bip z)) c x ∂h.law (⋯.choose c) - e = (∑ c, h.π c * ∫ (x : ℝ), h.mean (fun z => 1) c x ∂h.law (⋯.choose c)) * k
  have hu := hf.comp bip_preserves.1
  --> hu : Dom 1 fun y => f (bip y)
  refine ⟨k * 1, (c.le d (e := e) (hf.sub' (.const _)) ?_).trans_eq ?_⟩
  --> ⊢ ∑ c, h.π c * ∫ (x : ℝ), h.mean (fun z => (f - fun x => k * 1) (bip z)) c x ∂h.law (⋯.choose c) = e
  · simp only [Pi.sub_apply, h.mean_sub hu (.const 1), integral_const_mul, mul_sub, sum_sub_distrib, mul_left_comm _ k,
      ← mul_sum, integral_sub (h.dom_mean hu _).fin ((h.dom_mean (.const 1) _).fin.const_mul k)]
    --> ⊢ ∑ x, h.π x * ∫ (a : ℝ), h.mean (fun y => f (bip y)) x a ∂h.law (⋯.choose x) - k * ∑ i, h.π i * ∫ (a : ℝ), h.mean (fun x => 1) i a ∂h.law (⋯.choose i) = e
    linarith only [ek]
  --> ⊢ (h.total h.below fun x => ((f - fun x => k * 1) x - Q (f - fun x => k * 1) x + e) ^ 2) = …
  simp [Q, M_sub hf (.const _), M_sub hf.M (.const _), M_const, pull]

end Hubs
end G1.Mix
end
end

section -- G1.Mix.Atoms
/-! Atoms of the fine grid, minorants on them, and one rung of their masses. -/

noncomputable section
namespace G1.Mix
open MeasureTheory Set Base Numerics
attribute [local irreducible] mixKey mixOnAtom mixSector mixVol mixOuter mixInner mixSpread

theorem sum_fibres {X ι : Type} [MeasurableSpace X] [Fintype ι] [MeasurableSpace ι] [MeasurableSingletonClass ι] {μ : Measure X}
    {φ : X → ι} {f g : X → ℝ} (m : Measurable φ) (mg : Measurable g) (p : ∀ x, 0 ≤ g x) {ν : ι → Measure X} [∀ a, IsFiniteMeasure (ν a)]
    (e : ∀ a, ν a = (μ.withDensity fun x => .ofReal (g x)).restrict (φ ⁻¹' {a})) (hf : Dom 1 f) (w : ι → ℝ) :
    Integrable (fun x => g x * w (φ x) * f x) μ ∧ ∑ a, w a * ∫ x, f x ∂ν a = ∫ x, g x * w (φ x) * f x ∂μ := by
  have s : μ.withDensity (fun x => .ofReal (g x)) = ∑ a, ν a := by
    rw [funext e, ← Measure.sum_fintype, ← Measure.restrict_iUnion (pairwise_disjoint_fiber φ) fun _ => m .of_discrete]
    --> ⊢ … = (μ.withDensity fun x => ENNReal.ofReal (g x)).restrict (⋃ i, φ ⁻¹' {i})
    simp [← preimage_iUnion, iUnion_of_singleton]
  have i (a) : Integrable _ (ν a) := (((Dom.finite w).comp m).mul hf).fin
  --> i : ∀ (a : ι), Integrable (fun x => w (φ x) * f x) (ν a)
  have a := (integrable_finsetSum_measure (s := .univ)).2 fun a _ => i a
  --> a : Integrable (fun x => w (φ x) * f x) (∑ i, ν i)
  have b := integral_finsetSum_measure (s := .univ) fun a _ => i a
  --> b : ∫ (a : X), w (φ a) * f a ∂∑ i, ν i = ∑ i, ∫ (a : X), w (φ a) * f a ∂ν i
  rw [← s, integrable_withDensity_iff_integrable_smul' (by fun_prop) (by simp)] at a
  --> a : Integrable (fun x => (ENNReal.ofReal (g x)).toReal • (w (φ x) * f x)) μ
  rw [← s, integral_withDensity_eq_integral_toReal_smul (by fun_prop) (by simp)] at b
  --> b : ∫ (x : X), (ENNReal.ofReal (g x)).toReal • (w (φ x) * f x) ∂μ = ∑ i, ∫ (a : X), w (φ a) * f a ∂ν i
  simp only [ENNReal.toReal_ofReal (p _), smul_eq_mul, ← mul_assoc, ← integral_const_mul] at a b ⊢
  --> a : Integrable (fun x => g x * w (φ x) * f x) μ
  --> b : ∫ (x : X), g x * w (φ x) * f x ∂μ = ∑ i, ∫ (a : X), w (φ a) * f a ∂ν i
  --> ⊢ … ∧ ∑ x, ∫ (a : X), w x * f a ∂ν x = ∫ (x : X), g x * w (φ x) * f x ∂μ
  refine ⟨a, b ▸ Finset.sum_congr rfl fun a _ => e a ▸ setIntegral_congr_fun (m .of_discrete) ?_⟩
  --> a : ι;  x✝ : a ∈ Finset.univ  ⊢ EqOn (fun a_1 => w a * f a_1) (fun a => w (φ a) * f a) (φ ⁻¹' {a})
  rintro _ rfl; /-> a : Integrable (fun x => g x * w (φ x) * f x) μ;  x✝¹ : X;  x✝ : φ x✝¹ ∈ Finset.univ  ⊢ (fun a => w (φ x✝¹) * f a) x✝¹ = (fun a => w (φ a) * f a) x✝¹ -/ rfl

theorem lt_div_succ (a b : ℕ) : (a / b : ℝ) ≤ (a / b : ℕ) + 1 := Nat.floor_div_eq_div (K := ℝ) a b ▸ (Nat.lt_floor_add_one _).le

abbrev Ring := Fin 2 × Fin mixN
def dens (r : ℝ) : ℝ := fade |r| / mixVolume (bin r)
abbrev Atom := Fin mixS × Fin mixS × Ring
def number (a : Atom) : ℕ := mixAtom mixN a.1 a.2.1 a.2.2.1 a.2.2.2
def real (F : ℕ → ℕ) (a : Atom) : ℝ := F (number a) / 2 ^ 32
def win (x : Pt) (d : Bool) : Set ℝ := Icc (centre d x.1 - reach d x.1 - coord d x.2) (centre d x.1 + reach d x.1 - coord d x.2)

theorem dens_nonneg (r : ℝ) : 0 ≤ dens r := by unfold dens fade mixVolume; /-> ⊢ 0 ≤ (32 / max 32 |r|) ^ 4 / if bin r = 0 ∨ bin r + 1 = mixN then 512 else |mixAt (bin r + 1) ^ 2 - mixAt (bin r) ^ 2| / (2 * ↑mixU ^ 2) -/ positivity
@[fun_prop] theorem measurable_dens : Measurable dens := by unfold dens; /-> ⊢ Measurable fun r => fade |r| / mixVolume (bin r) -/ fun_prop

variable {f W : Pt → ℝ} {x : Pt} {z : Bi} {k : ℕ}

theorem rung_window (hf : Dom 1 f) (t : x.1 ≠ 0) : IntegrableOn (fun y => f (x.1, y)) (win x false ×ˢ win x true) ∧
    M false (M true f) x = (∫ y in win x false ×ˢ win x true, f (x.1, y)) / (16 * |x.1|) := by
  have := hf.comp (measurable_prodMk_left (x := x.1))
  --> this : Dom 1 fun y => f (x.1, y)
  have e (d) (g : ℝ → ℝ) : ∫ y in win x d, g y = _ :=
    integral_Icc_eq_integral_Ioc.trans (intervalIntegral.integral_of_le (by linarith [reach_pos d t])).symm
  --> e : ∀ (d : Bool) (g : ℝ → ℝ), ∫ (y : ℝ) in win x d, g y = ∫ (x : ℝ) in centre d x.1 - reach d x.1 - coord d x.2..centre d x.1 + reach d x.1 - coord d x.2, g x
  have i (d) : IsFiniteMeasure (volume.restrict (win x d)) := by unfold win; /-> ⊢ IsFiniteMeasure (volume.restrict (Icc (centre d x.1 - reach d x.1 - coord d x.2) (centre d x.1 + reach d x.1 - coord d x.2))) -/ infer_instance
  rw [IntegrableOn, Measure.volume_eq_prod, ← Measure.prod_restrict, integral_prod _ Dom.fin, M_window _ _ t]
  --> ⊢ Integrable (fun y => f (x.1, y)) ((volume.restrict (win x false)).prod (volume.restrict (win x true))) ∧ (∫ (y : ℝ) in centre false x.1 - reach false x.1 - coord false x.2..centre false x.1 + reach false x.1 - coord false x.2, M true f (put false x y)) / (2 * reach false x.1) = (∫ (x_1 : ℝ) in win x false, ∫ (y : ℝ) in win x true, f (x.1, x_1, y)) / (16 * |x.1|)
  use Dom.fin
  --> ⊢ (∫ (y : ℝ) in centre false x.1 - reach false x.1 - coord false x.2..centre false x.1 + reach false x.1 - coord false x.2, M true f (put false x y)) / (2 * reach false x.1) = (∫ (x_1 : ℝ) in win x false, ∫ (y : ℝ) in win x true, f (x.1, x_1, y)) / (16 * |x.1|)
  simp only [e, fun y => M_window (x := put false x y) true f t]
  dsimp [put, coord, reach]
  rw [intervalIntegral.integral_div]; ring

variable (h : Facts)
include h

def slabOf (t : ℝ) : Fin mixS := ⟨slab t, slab_lt h t⟩
def ringOf (z : Bool × ℝ) : Ring := (⟨z.1.toNat, z.1.toNat_lt⟩, ⟨bin z.2, bin_lt h _⟩)
@[fun_prop] theorem measurable_slabOf : Measurable (slabOf h) :=
  measurable_to_countable' fun s => by simpa [preimage, slabOf, Fin.ext_iff] using measurable_slab.eq_const s
@[fun_prop] theorem measurable_ringOf : Measurable (ringOf h) :=
  measurable_to_countable' fun s => by simp [preimage, ringOf, Prod.ext_iff, Fin.ext_iff]; /-> ⊢ Measurable fun x => x.1.toNat = ↑s.1 ∧ bin x.2 = ↑s.2 -/ fun_prop

theorem volume_pos (l : k < mixN) : 0 < mixVolume k := by
  linarith [(Nat.cast_pos (α := ℝ)).2 (h.mixVols k l).1, (h.mixVols k l).2.1]

theorem ring_volume (l : k < mixN) : ∫ r in bin ⁻¹' {k}, |r| * fade |r| = mixVolume k := by
  have e (r) : r ∈ bin ⁻¹' {k} ↔ k ≤ bin r ∧ ¬k + 1 ≤ bin r := by simp; /-> ⊢ bin r = k ↔ k ≤ bin r ∧ bin r ≤ k -/ omega
  have far : ∫ r in Ioi 32, |r| * fade |r| = 512 := by
    rw [setIntegral_congr_fun (g := fun r : ℝ => 32 ^ 4 * r ^ (-3 : ℝ)) measurableSet_Ioi fun r (l : 32 < r) => by
      --> r : ℝ;  l : 32 < r  ⊢ |r| * fade |r| = (fun r => 32 ^ 4 * r ^ (-3)) r
      simp [fade, abs_of_pos (show 0 < r by linarith), l.le]; /-> ⊢ r * (32 / r) ^ 4 = 32 ^ 4 * (r ^ 3)⁻¹ -/ field_simp,
      integral_const_mul, integral_Ioi_rpow_of_lt] <;> norm_num
  have n := one_lt_bins h
  --> n : 1 < mixN
  simp only [le_bin h] at e
  --> e : ∀ (r : ℝ), r ∈ bin ⁻¹' {k} ↔ (k = 0 ∨ k < mixN ∧ edge k ≤ r) ∧ ¬(k + 1 = 0 ∨ k + 1 < mixN ∧ edge (k + 1) ≤ r)
  rw [mixVolume]
  --> ⊢ … = if k = 0 ∨ k + 1 = mixN then 512 else |mixAt (k + 1) ^ 2 - mixAt k ^ 2| / (2 * ↑mixU ^ 2)
  split_ifs with c
  --> c : k = 0 ∨ k + 1 = mixN  ⊢ ∫ (r : ℝ) in bin ⁻¹' {k}, |r| * fade |r| = 512
  · obtain rfl | rfl : k = 0 ∨ k = mixN - 1 := by omega
    --> ⊢ ∫ (r : ℝ) in bin ⁻¹' {0}, |r| * fade |r| = 512
    · rw [show bin ⁻¹' _ = Iio (-32) by ext; rw [e]; simp [n, edge_ends h], ← integral_Iic_eq_integral_Iio, ← integral_comp_neg_Ioi]
      --> ⊢ ∫ (x : ℝ) in Ioi 32, |(-x)| * fade |(-x)| = 512
      simpa
    --> ⊢ ∫ (r : ℝ) in bin ⁻¹' {mixN - 1}, |r| * fade |r| = 512
    · rwa [show bin ⁻¹' _ = Ici 32 by ext; rw [e]; simp [l, n.le, n.not_ge, n.ne_zero, Nat.sub_eq_zero_iff_le, edge_ends h], integral_Ici_eq_integral_Ioi]
  --> c : ¬(k = 0 ∨ k + 1 = mixN)
  --> ⊢ ∫ (r : ℝ) in bin ⁻¹' {k}, |r| * fade |r| = |mixAt (k + 1) ^ 2 - mixAt k ^ 2| / (2 * ↑mixU ^ 2)
  have m := edge_mono h k (k + 1)
  --> m : edge k ≤ edge (k + 1)
  have a := edge_mono h 1 k
  --> a : edge 1 ≤ edge k
  have b := edge_mono h (k + 1) (mixN - 1)
  --> b : edge (k + 1) ≤ edge (mixN - 1)
  simp only [edge_ends h] at a b
  --> a : -32 ≤ edge k;  b : edge (k + 1) ≤ 32
  obtain ⟨s, s1, abs⟩ : ∃ s : ℝ, |s| = 1 ∧ ∀ r ∈ Icc (edge k) (edge (k + 1)), |r| = s * r := by
    obtain s | s := (h.mixSorted k l).2.imp (div_nonneg · (unit_pos h).le) (div_nonpos_of_nonpos_of_nonneg · (unit_pos h).le)
    --> s : 0 ≤ mixAt k / ↑mixU
    exacts [⟨1, by simp, fun r k => by simpa using s.trans k.1⟩, ⟨-1, by simp, fun r k => by simpa using k.2.trans s⟩]
  rw [← abs_of_nonneg (integral_nonneg fun r : ℝ => mul_nonneg (abs_nonneg r) (fade_pos |r|).le),
    show bin ⁻¹' _ = Ico (edge k) (edge (k + 1)) by ext; rw [e]; /-> ⊢ (k = 0 ∨ k < mixN ∧ edge k ≤ x✝) ∧ ¬(k + 1 = 0 ∨ k + 1 < mixN ∧ edge (k + 1) ≤ x✝) ↔ x✝ ∈ Ico (edge k) (edge (k + 1)) -/ simp [l, show k ≠ 0 ∧ k + 1 < mixN by omega],
    ← integral_Icc_eq_integral_Ico, setIntegral_congr_fun (g := (s * ·)) measurableSet_Icc fun r k => by
      --> l : k✝ < mixN
      --> e : ∀ (r : ℝ), r ∈ bin ⁻¹' {k✝} ↔ (k✝ = 0 ∨ k✝ < mixN ∧ edge k✝ ≤ r) ∧ ¬(k✝ + 1 = 0 ∨ k✝ + 1 < mixN ∧ edge (k✝ + 1) ≤ r)
      --> c : ¬(k✝ = 0 ∨ k✝ + 1 = mixN);  m : edge k✝ ≤ edge (k✝ + 1);  a : -32 ≤ edge k✝
      --> b : edge (k✝ + 1) ≤ 32;  abs : ∀ r ∈ Icc (edge k✝) (edge (k✝ + 1)), |r| = s * r;  r : ℝ
      --> k : r ∈ Icc (edge k✝) (edge (k✝ + 1))  ⊢ |r| * fade |r| = (fun x => s * x) r
      simp [← abs r k, fade, abs_le.2 ⟨a.trans k.1, k.2.trans b⟩],
    integral_const_mul, integral_Icc_eq_integral_Ioc, ← intervalIntegral.integral_of_le m]
  --> ⊢ |s * ∫ (x : ℝ) in edge k..edge (k + 1), x| = |mixAt (k + 1) ^ 2 - mixAt k ^ 2| / (2 * ↑mixU ^ 2)
  simp [s1, edge, div_pow, ← sub_div, abs_div]; /-> ⊢ |mixAt (k + 1) ^ 2 - mixAt k ^ 2| / ↑mixU ^ 2 / 2 = |mixAt (k + 1) ^ 2 - mixAt k ^ 2| / (2 * ↑mixU ^ 2) -/ ring

abbrev slabs : Measure ℝ := unit.withDensity fun _ => .ofReal mixH
abbrev rings : Measure (Bool × ℝ) := rays.withDensity fun z => .ofReal (dens z.2)

theorem slab_prob (s : Fin mixS) : IsProbabilityMeasure (slabs.restrict (slabOf h ⁻¹' {s})) := by
  have p := half_pos h
  --> p : 0 < ↑mixH
  have l : (s + 1 : ℝ) ≤ 2 * mixH := mod_cast s.2
  have n := s.1.cast_nonneg (α := ℝ)
  --> n : 0 ≤ ↑↑s
  have e : (slabOf h ⁻¹' {s} ∩ Icc (-1) 1 : Set ℝ) =ᵐ[volume] Ico ((s - mixH) / mixH : ℝ) ((s - mixH + 1) / mixH) := by
    refine Filter.eventuallyEq_set.2 ((volume.ae_ne ((s - mixH + 1) / mixH : ℝ)).mono fun t k => ?_)
    --> t : ℝ;  k : t ≠ (↑↑s - ↑mixH + 1) / ↑mixH
    --> ⊢ t ∈ slabOf h ⁻¹' {s} ∩ Icc (-1) 1 ↔ t ∈ Ico ((↑↑s - ↑mixH) / ↑mixH) ((↑↑s - ↑mixH + 1) / ↑mixH)
    rw [mem_Ico, div_le_iff₀ p, lt_div_iff₀ p]
    --> ⊢ t ∈ slabOf h ⁻¹' {s} ∩ Icc (-1) 1 ↔ ↑↑s - ↑mixH ≤ t * ↑mixH ∧ t * ↑mixH < ↑↑s - ↑mixH + 1
    refine ⟨?_, fun a => ⟨Fin.ext (show slab t = _ from ?_), by nlinarith, by nlinarith⟩⟩
    --> ⊢ t ∈ slabOf h ⁻¹' {s} ∩ Icc (-1) 1 → ↑↑s - ↑mixH ≤ t * ↑mixH ∧ t * ↑mixH < ↑↑s - ↑mixH + 1
    · rintro ⟨rfl, a⟩
      --> a : t ∈ Icc (-1) 1;  l : ↑↑(slabOf h t) + 1 ≤ 2 * ↑mixH;  n : 0 ≤ ↑↑(slabOf h t)
      --> k : t ≠ (↑↑(slabOf h t) - ↑mixH + 1) / ↑mixH
      --> ⊢ ↑↑(slabOf h t) - ↑mixH ≤ t * ↑mixH ∧ t * ↑mixH < ↑↑(slabOf h t) - ↑mixH + 1
      exact (slab_mem h (abs_le.2 a)).imp_right (·.lt_of_ne (mt (eq_div_iff p.ne').2 k))
    --> a : ↑↑s - ↑mixH ≤ t * ↑mixH ∧ t * ↑mixH < ↑↑s - ↑mixH + 1  ⊢ slab t = ↑s
    rw [slab, Nat.floor_eq_on_Ico s _ ⟨by linarith, by linarith⟩, min_eq_left (Nat.le_sub_one_of_lt s.2)]
  constructor
  --> ⊢ (slabs.restrict (slabOf h ⁻¹' {s})) univ = 1
  rw [Measure.restrict_apply_univ, slabs, withDensity_const, Measure.smul_apply, Measure.restrict_apply' measurableSet_Icc,
    measure_congr e, Real.volume_Ico, smul_eq_mul, ← ENNReal.ofReal_mul p.le, ENNReal.ofReal_eq_one]
  --> ⊢ ↑mixH * ((↑↑s - ↑mixH + 1) / ↑mixH - (↑↑s - ↑mixH) / ↑mixH) = 1
  field_simp; /-> ⊢ ↑↑s - ↑mixH + 1 - (↑↑s - ↑mixH) = 1 -/ ring

theorem ring_prob (k : Ring) : IsProbabilityMeasure (rings.restrict (ringOf h ⁻¹' {k})) := by
  have e : ringOf h ⁻¹' {k} = {finTwoEquiv k.1} ×ˢ (bin ⁻¹' {k.2.1}) := by
    obtain ⟨d, k⟩ := k
    --> d : Fin 2;  k : Fin mixN  ⊢ ringOf h ⁻¹' {(d, k)} = {finTwoEquiv (d, k).1} ×ˢ (bin ⁻¹' {↑(d, k).2})
    ext ⟨b, r⟩; /-> b : Bool;  r : ℝ  ⊢ (b, r) ∈ ringOf h ⁻¹' {(d, k)} ↔ (b, r) ∈ {finTwoEquiv (d, k).1} ×ˢ (bin ⁻¹' {↑(d, k).2}) -/ fin_cases d <;> simp [ringOf, Fin.ext_iff, finTwoEquiv]
  rw [isProbabilityMeasure_iff, Measure.restrict_apply_univ, e, rings, ← prod_withDensity_right measurable_dens.ennreal_ofReal,
    Measure.prod_prod, Measure.count_singleton, one_mul, ← ENNReal.toReal_eq_one_iff, ← Measure.real, ← setIntegral_one_eq_measureReal]
  --> ⊢ (∫ (x : ℝ) in bin ⁻¹' {↑k.2}, 1 ∂radial.withDensity fun x => ENNReal.ofReal (dens x)) = 1
  iterate 2 rw [setIntegral_withDensity_eq_setIntegral_toReal_smul (by fun_prop) (by simp) _ (measurable_bin .of_discrete)]
  --> ⊢ ∫ (x : ℝ) in bin ⁻¹' {↑k.2}, (ENNReal.ofReal |x|).toReal • (ENNReal.ofReal (dens x)).toReal • 1 ∂volume = 1
  rw [setIntegral_congr_fun (g := fun r => |r| * fade |r| / mixVolume k.2) (measurable_bin .of_discrete), integral_div,
    ring_volume h k.2.2, div_self (volume_pos h k.2.2).ne']
  --> ⊢ EqOn (fun x => …) (fun r => |r| * fade |r| / mixVolume ↑k.2) (bin ⁻¹' {↑k.2})
  intro r (e : bin r = k.2)
  --> r : ℝ;  e : bin r = ↑k.2
  --> ⊢ (fun x => (ENNReal.ofReal |x|).toReal • (ENNReal.ofReal (dens x)).toReal • 1) r = (fun r => |r| * fade |r| / mixVolume ↑k.2) r
  simp only [ENNReal.toReal_ofReal (dens_nonneg r)]
  --> ⊢ (ENNReal.ofReal |r|).toReal • dens r • 1 = |r| * fade |r| / mixVolume ↑k.2
  simp [dens, e, mul_div_assoc]

def slabLaw (s : Fin mixS) : Measure ℝ := slabs.restrict (slabOf h ⁻¹' {s})
def ringLaw (k : Ring) : Measure (Bool × ℝ) := rings.restrict (ringOf h ⁻¹' {k})
@[instance] theorem slab_law (s) : IsProbabilityMeasure (slabLaw h s) := slab_prob h s
@[instance] theorem ring_law (k) : IsProbabilityMeasure (ringLaw h k) := ring_prob h k
abbrev atom (a : Atom) : Measure Bi := (slabLaw h a.1).prod ((slabLaw h a.2.1).prod (ringLaw h a.2.2))
def total (w : Atom → ℝ) (f : Pt → ℝ) : ℝ := ∑ a, w a * ∫ z, f (bip z) ∂atom h a

variable {w : Atom → ℝ}

theorem plane_eq (a : _ × _) : (slabLaw h a.1).prod (ringLaw h a.2)
    = ((unit.prod rays).withDensity fun z => .ofReal (mixH * dens z.2.2)).restrict (Prod.map (slabOf h) (ringOf h) ⁻¹' {a}) := by
  rw [slabLaw, ringLaw, Measure.prod_restrict, prod_withDensity (by fun_prop) (by fun_prop), ← preimage_prod_map_prod]; /-> ⊢ ((unit.prod rays).withDensity fun z => ENNReal.ofReal ↑mixH * ENNReal.ofReal (dens z.2.2)).restrict (Prod.map (slabOf h) (ringOf h) ⁻¹' {a.1} ×ˢ {a.2}) = … -/ simp

theorem atom_eq (a : _ × _ × _) : atom h a = (polar.withDensity fun z =>
    .ofReal (mixH ^ 2 * dens z.2.2.2)).restrict (Prod.map (slabOf h) (Prod.map (slabOf h) (ringOf h)) ⁻¹' {a}) := by
  rw [atom, plane_eq, slabLaw, Measure.prod_restrict, prod_withDensity (by fun_prop) (by fun_prop), ← preimage_prod_map_prod]
  --> ⊢ ((unit.prod (unit.prod rays)).withDensity fun z => ENNReal.ofReal ↑mixH * ENNReal.ofReal (↑mixH * dens z.2.2.2)).restrict (… ⁻¹' {a.1} ×ˢ {a.2}) = (polar.withDensity fun z => ENNReal.ofReal (↑mixH ^ 2 * dens z.2.2.2)).restrict (Prod.map (slabOf h) (Prod.map (slabOf h) (ringOf h)) ⁻¹' {a})
  simp [sq, mul_assoc]

theorem total_le (c : ℝ) (hW : Dom prof W) (hf : Dom 1 f) (p : 0 ≤ f)
    (l : ∀ z, Generic z → c * (dens z.2.2.2 * w (slabOf h z.1, slabOf h z.2.1, ringOf h z.2.2)) ≤ c * W (bip z)) :
    c * total h w f ≤ c * (mixH ^ 2 * ∫ x, W x * f x ∂strip) := by
  obtain ⟨i, e⟩ := sum_fibres (by fun_prop) (by fun_prop) (fun _ => mul_nonneg (sq_nonneg _) (dens_nonneg _)) (atom_eq h)
    (hf.comp bip_preserves.1) w
  --> i : Integrable (fun x => ↑mixH ^ 2 * dens x.2.2.2 * w (Prod.map (slabOf h) (Prod.map (slabOf h) (ringOf h)) x) * f (bip x)) polar
  --> e : ∑ a, w a * ∫ (x : Bi), f (bip x) ∂atom h a = ∫ (x : Bi), ↑mixH ^ 2 * dens x.2.2.2 * w (Prod.map (slabOf h) (Prod.map (slabOf h) (ringOf h)) x) * f (bip x) ∂polar
  simp only [total, e]
  --> ⊢ c * ∫ (x : Bi), ↑mixH ^ 2 * dens x.2.2.2 * w (Prod.map (slabOf h) (Prod.map (slabOf h) (ringOf h)) x) * f (bip x) ∂polar ≤ …
  simp only [transport bip_preserves (hW.mul hf).1, ← integral_const_mul]
  --> ⊢ ∫ (a : Bi), c * (↑mixH ^ 2 * dens a.2.2.2 * w (Prod.map (slabOf h) (Prod.map (slabOf h) (ringOf h)) a) * f (bip a)) ∂polar ≤ ∫ (a : Bi), c * (↑mixH ^ 2 * (W (bip a) * f (bip a))) ∂polar
  refine integral_mono_ae (i.const_mul c) (((bip_preserves.integrable_comp_of_integrable (hW.mul hf).int).const_mul _).const_mul c)
    (ae_generic.mono fun z g => ?_)
  --> z : Bi;  g : Generic z  ⊢ (fun a => …) z ≤ (fun a => …) z
  have : 0 ≤ f (bip z) := p _
  dsimp [Prod.map]; /-> ⊢ c * (↑mixH ^ 2 * dens z.2.2.2 * w (slabOf h z.1, slabOf h z.2.1, ringOf h z.2.2) * f (bip z)) ≤ c * (↑mixH ^ 2 * (W (bip z) * f (bip z))) -/ linear_combination mixH ^ 2 * f (bip z) * l z g

theorem kernel_le {t : ℝ} (a : |t| < 1 ∧ t ≠ 0) (r : ℝ) : mixH * dens r * (mixKernel (slab t * mixN + bin r) / 2 ^ 32) ≤ (16 * |t|)⁻¹ := by
  have b := bin_lt h r
  --> b : bin r < mixN
  have p := half_pos h
  --> p : 0 < ↑mixH
  have := volume_pos h b
  --> this : 0 < mixVolume (bin r)
  have := abs_pos.2 a.2
  --> this : 0 < |t|
  have s := slab_mem h a.1.le
  --> s : ↑(slab t) - ↑mixH ≤ t * ↑mixH ∧ t * ↑mixH ≤ ↑(slab t) - ↑mixH + 1
  have c (a b : ℕ) : (a : ℝ) ≤ (a - b : ℕ) + b := mod_cast le_tsub_add
  have m : |t| * mixH ≤ (max (slab t + 1 - mixH) (mixH - slab t) : ℕ) := by
    rw [Nat.cast_max, abs, max_mul_of_nonneg _ _ p.le]
    --> ⊢ max (t * ↑mixH) (-t * ↑mixH) ≤ max ↑(slab t + 1 - mixH) ↑(mixH - slab t)
    exact max_le_max (by linarith [c (slab t + 1) mixH, Nat.cast_add_one (R := ℝ) (slab t)]) (by linarith [c mixH (slab t)])
  grw [mixKernel, dec_div b, dec_mod b, min_le_right, Nat.cast_div_le, ← m, Nat.cast_mul, (h.mixVols _ b).2.1, dens, fade, ← le_max_left]
  --> ⊢ ↑mixH * ((32 / 32) ^ 4 / mixVolume (bin r)) * (↑16 * (16777216 * mixVolume (bin r)) / (|t| * ↑mixH) / 2 ^ 32) ≤ (16 * |t|)⁻¹
  · field_simp; /-> ⊢ ↑16 * 16777216 * 16 ≤ 2 ^ 32 -/ norm_num
  --> ⊢ 0 ≤ ↑mixH * dens r
  all_goals exact mul_nonneg p.le (dens_nonneg r)

theorem minorant (g : Generic z) (hf : Dom 1 f) (p : 0 ≤ f) (w : _ × _ → ℕ) (hw : ∀ y : ℝ × Bool × ℝ, |y.1| ≤ 1 → w (slabOf h y.1, ringOf h y.2) ≠ 0 →
    w (slabOf h y.1, ringOf h y.2) ≤ mixKernel (slab z.2.1 * mixN + bin y.2.2) ∧ ∀ d, coord d (ray y) ∈ win (bip (turn z)) d) :
    ∑ a, w a / 2 ^ 32 * ∫ y, f (bip (z.2.1, y)) ∂(slabLaw h a.1).prod (ringLaw h a.2) ≤ Q f (bip z) := by
  obtain ⟨i, e⟩ := rung_window (x := bip (turn z)) hf g.u.2
  --> i : IntegrableOn (fun y => f ((bip (turn z)).1, y)) (win (bip (turn z)) false ×ˢ win (bip (turn z)) true) volume
  --> e : M false (M true f) (bip (turn z)) = (∫ (y : ℝ × ℝ) in win (bip (turn z)) false ×ˢ win (bip (turn z)) true, f ((bip (turn z)).1, y)) / (16 * |(bip (turn z)).1|)
  have m (x) : MeasurableSet (win x false ×ˢ win x true) := measurableSet_Icc.prod measurableSet_Icc
  have d := hf.comp (measurable_prodMk_left (x := (bip (turn z)).1))
  --> d : Dom 1 fun y => f ((bip (turn z)).1, y)
  rw [Q, pull, J_bip g.u.1 g.r, e, ← integral_indicator (m _), transport ray_preserves (d.1.indicator (m _)), ← integral_div]
  --> ⊢ … ≤ ∫ (a : ℝ × Bool × ℝ), (win (bip (turn z)) false ×ˢ win (bip (turn z)) true).indicator (fun y => f ((bip (turn z)).1, y)) (ray a) / (16 * |(bip (turn z)).1|) ∂unit.prod rays
  refine le_of_eq_of_le (sum_fibres (by fun_prop) (by fun_prop) (fun _ => mul_nonneg (half_pos h).le (dens_nonneg _)) (plane_eq h)
    (d.comp ray_preserves.1) (w · / 2 ^ 32)).2 ?_
  --> ⊢ ∫ (x : ℝ × Bool × ℝ), ↑mixH * dens x.2.2 * (↑(w (Prod.map (slabOf h) (ringOf h) x)) / 2 ^ 32) * f ((bip (turn z)).1, ray x) ∂unit.prod rays ≤ …
  refine integral_mono_of_nonneg (.of_forall fun y => mul_nonneg (by have := dens_nonneg y.2.2; positivity) (p _))
    ((ray_preserves.integrable_comp_of_integrable (i.integrable_indicator (m _))).div_const _) ?_
  --> ⊢ (fun x => …) ≤ᵐ[unit.prod rays] fun a => …
  filter_upwards [Measure.quasiMeasurePreserving_fst.ae ae_unit] with y t
  --> y : ℝ × Bool × ℝ;  t : |y.1| < 1 ∧ y.1 ≠ 0
  --> ⊢ ↑mixH * dens y.2.2 * (↑(w (Prod.map (slabOf h) (ringOf h) y)) / 2 ^ 32) * f ((bip (turn z)).1, ray y) ≤ … (fun y => f ((bip (turn z)).1, y)) (ray y) / (16 * |(bip (turn z)).1|)
  dsimp only [Prod.map]
  --> ⊢ ↑mixH * dens y.2.2 * (↑(w (slabOf h y.1, ringOf h y.2)) / 2 ^ 32) * f ((bip (turn z)).1, ray y) ≤ …
  by_cases c : w (slabOf h y.1, ringOf h y.2) = 0
  --> c : w (slabOf h y.1, ringOf h y.2) = 0
  · simpa [c] using div_nonneg (indicator_nonneg (f := fun y => f (_, y)) (fun _ _ => p _) _) (by positivity)
  --> c : ¬w (slabOf h y.1, ringOf h y.2) = 0
  obtain ⟨l, w⟩ := hw y t.1.le c
  --> hw : ∀ (y : ℝ × Bool × ℝ), |y.1| ≤ 1 → w✝ (slabOf h y.1, ringOf h y.2) ≠ 0 → w✝ (slabOf h y.1, ringOf h y.2) ≤ … ∧ …
  --> c : ¬w✝ (slabOf h y.1, ringOf h y.2) = 0
  --> l : w✝ (slabOf h y.1, ringOf h y.2) ≤ mixKernel (slab z.2.1 * mixN + bin y.2.2)
  --> w : ∀ (d : Bool), coord d (ray y) ∈ win (bip (turn z)) d
  --> ⊢ ↑mixH * dens y.2.2 * (↑(w✝ (slabOf h y.1, ringOf h y.2)) / 2 ^ 32) * f ((bip (turn z)).1, ray y) ≤ …
  rw [indicator_of_mem (mem_prod.2 ⟨w false, w true⟩), div_eq_inv_mul (f _)]
  --> ⊢ … ≤ (16 * |(bip (turn z)).1|)⁻¹ * f ((bip (turn z)).1, ray y)
  have := dens_nonneg y.2.2
  --> this : 0 ≤ dens y.2.2
  exact mul_le_mul_of_nonneg_right (by grw [l]; exact kernel_le h g.u _) (p _)

theorem dom_pix (F : ℕ → ℕ) : Dom prof (pix 1 mixN F) := by
  refine .mul' ((Dom.finite fun a : Fin _ × Ring × Ring => F ((a.1 * mixN + a.2.1.2 / 1) * mixN + a.2.2.2 / 1)).comp
    (φ := fun x : Pt => (slabOf h x.1, ringOf h (true, x.2.1), ringOf h (true, x.2.2))) (by fun_prop)) (.of (by fun_prop) (32 ^ 4) fun x => ?_)
  --> x : Pt  ⊢ |fade (rad x)| ≤ 32 ^ 4 * prof x
  have := size_pos x
  --> this : 0 < size x
  rw [abs_of_pos (fade_pos _), fade, prof, mul_one_div, div_pow]
  --> ⊢ 32 ^ 4 / max 32 (rad x) ^ 4 ≤ 32 ^ 4 / size x ^ 4
  gcongr; clear * -; unfold size; /-> ⊢ (if |x.1| ≤ 1 then max 1 (rad x) else 1) ≤ max 32 (rad x) -/ grind

structure Chain (Mass Spare Room F0 F1 F2 : ℕ → ℕ) : Prop where
  one : Pass.Any 1 mixN 0 mixN mixZonesFine F0 F1
  two : Pass.Any 1 mixN 1 1 mixZonesFine F1 F2
  raster : ∀ (s t : Fin mixS) (d : Fin 2) (k j : Fin mixN), mixRaysFine ((k * mixN + j) * 2) ≤ t ∧ t < mixRaysFine ((k * mixN + j) * 2 + 1) →
    Mass (mixAtom mixN t s d (mixFlip mixN k)) * mixSpread (mixFlip mixN k) / 16777216 + 1 ≤ F0 (mixPixel mixN s d k j)
  atom : ∀ (s t : Fin mixS) (d : Fin 2) (k : Fin mixN) j, mixRangesFine ((t * mixN + k) * 2 + 0) ≤ j ∧ j < mixRangesFine ((t * mixN + k) * 2 + 1) →
    mixCost k (F2 (mixPixel mixN s d k j) + mixDue (mixPixel mixN s d k j)) + Spare (number (s, t, d, k)) ≤ Room (number (s, t, d, k))

theorem fine : Grid 1 mixN mixRangesFine mixRaysFine mixZonesFine := ⟨one_mul _, mixRangesFine.spec, h.mixRaysFine, mixZonesFine.spec⟩

theorem Chain.step {Mass Spare Room F0 F1 F2 : ℕ → ℕ} (c : Chain Mass Spare Room F0 F1 F2) (hf : Dom 1 f) (p : 0 ≤ f) : total h (real Mass) (Q f) + mixRate / 65536 * (mixH ^ 2 * ∫ x, wgt 2 x * f x ∂strip)
    ≤ total h (real Room - real Spare) f := by
  have G := fine h
  --> G : Grid 1 mixN mixRangesFine mixRaysFine mixZonesFine
  have d := dom_pix h
  --> d : ∀ (F : ℕ → ℕ), Dom prof (pix 1 mixN F)
  have := (fit h 2).dom
  --> this : Dom prof (wgt 2)
  have pass {b F F' f} (k : Pass.Any 1 mixN (Bool.toNat b) (bif b then 1 else mixN) mixZonesFine F F') (hf : Dom 1 f) (p : 0 ≤ f) :
      ∫ x, pix 1 mixN F x * M b f x ∂strip ≤ ∫ x, pix 1 mixN F' x * f x ∂strip :=
    (M_adjoint b (d F) hf).trans_le (integral_mono_ae Dom.int Dom.int (ae_strip.mono fun x t => mul_le_mul_of_nonneg_right (k.le h G t.1.le t.2) (p x)))
  have a := total_le h (w := real Mass) (f := Q f) 1 ((Dom.const (2 ^ 32)⁻¹).mul' (d F0).Jd) hf.M.M.pull
    (fun _ => integral_nonneg fun _ => integral_nonneg fun _ => p _) fun z g => by
      --> z : Bi;  g : Generic z
      --> ⊢ 1 * (dens z.2.2.2 * real Mass (slabOf h z.1, slabOf h z.2.1, ringOf h z.2.2)) ≤ 1 * ((2 ^ 32)⁻¹ * Jd (pix 1 mixN F0) (bip z))
      have m := (meets h G g.t.1.le z.2.2.2⁻¹).2
      --> m : mixRaysFine ((bin z.2.2.2⁻¹ / 1 * mixN + bin (z.2.2.2⁻¹ * z.1) / 1) * 2) ≤ slab z.1 ∧ slab z.1 < mixRaysFine ((bin z.2.2.2⁻¹ / 1 * mixN + bin (z.2.2.2⁻¹ * z.1) / 1) * 2 + 1)
      simp only [Nat.div_one] at m
      --> m : mixRaysFine ((bin z.2.2.2⁻¹ * mixN + bin (z.2.2.2⁻¹ * z.1)) * 2) ≤ slab z.1 ∧ slab z.1 < mixRaysFine ((bin z.2.2.2⁻¹ * mixN + bin (z.2.2.2⁻¹ * z.1)) * 2 + 1)
      have r := c.raster (slabOf h z.2.1) (slabOf h z.1) (ringOf h z.2.2).1 ⟨_, bin_lt h _⟩ ⟨_, bin_lt h _⟩ m
      --> r : Mass (mixAtom mixN (↑(slabOf h z.1)) (↑(slabOf h z.2.1)) (↑(ringOf h z.2.2).1) (mixFlip mixN ↑⟨bin z.2.2.2⁻¹, ⋯⟩)) * mixSpread (mixFlip mixN ↑⟨bin z.2.2.2⁻¹, ⋯⟩) / 16777216 + 1 ≤ F0 (mixPixel mixN ↑(slabOf h z.2.1) ↑(ringOf h z.2.2).1 ↑⟨bin z.2.2.2⁻¹, ⋯⟩ ↑⟨bin (z.2.2.2⁻¹ * z.1), ⋯⟩)
      have e := bin_flip h g.turn.r (g.turn.off · |>.1)
      --> e : bin (turn z).2.2.2⁻¹ = mixFlip mixN (bin (turn z).2.2.2)
      simp only [turn, inv_inv] at e
      --> e : bin z.2.2.2 = mixFlip mixN (bin z.2.2.2⁻¹)
      simp only [← e, g.Jd, pixel_bip, Nat.div_one, turn, real, number, dens, slabOf, ringOf] at r ⊢
      --> r : Mass (mixAtom mixN (slab z.1) (slab z.2.1) z.2.2.1.toNat (bin z.2.2.2)) * mixSpread (bin z.2.2.2) / 16777216 + 1 ≤ F0 (mixPixel mixN (slab z.2.1) z.2.2.1.toNat (bin z.2.2.2⁻¹) (bin (z.2.2.2⁻¹ * z.1)))
      --> ⊢ 1 * (fade |z.2.2.2| / mixVolume (bin z.2.2.2) * (↑(Mass (mixAtom mixN (slab z.1) (slab z.2.1) z.2.2.1.toNat (bin z.2.2.2))) / 2 ^ 32)) ≤ 1 * ((2 ^ 32)⁻¹ * (↑(F0 (mixPixel mixN (slab z.2.1) z.2.2.1.toNat (bin z.2.2.2⁻¹) (bin (z.2.2.2⁻¹ * z.1)))) / fourth z.2.2.2 * fade |z.2.2.2|))
      have v := volume_pos h (bin_lt h z.2.2.2)
      --> v : 0 < mixVolume (bin z.2.2.2)
      have := fade_pos |z.2.2.2|
      --> this : 0 < fade |z.2.2.2|
      have := fourth_pos z.2.2.2
      --> this : 0 < fourth z.2.2.2
      have s := (div_le_iff₀' (by positivity)).2 ((fourth_mem h z.2.2.2).2.trans (h.mixVols _ (bin_lt h _)).2.2.2)
      --> s : 67108864 * fourth z.2.2.2 / (4 * mixVolume (bin z.2.2.2)) ≤ ↑(mixSpread (bin z.2.2.2))
      grw [← r, Nat.cast_succ, ← lt_div_succ, Nat.cast_mul, ← s]
      --> ⊢ … ≤ 1 * ((2 ^ 32)⁻¹ * (↑(Mass (mixAtom mixN (slab z.1) (slab z.2.1) z.2.2.1.toNat (bin z.2.2.2))) * (67108864 * fourth z.2.2.2 / (4 * mixVolume (bin z.2.2.2))) / ↑16777216 / fourth z.2.2.2 * fade |z.2.2.2|))
      field_simp; norm_num; /-> ⊢ … * 4 * 16777216 ≤ … * 67108864 -/ linarith only
  --> a : 1 * total h (real Mass) (Q f) ≤ 1 * (↑mixH ^ 2 * ∫ (x : Pt), (2 ^ 32)⁻¹ * Jd (pix 1 mixN F0) x * Q f x ∂strip)
  have b := total_le h (w := real Room - real Spare) (-1)
    (((Dom.const (2 ^ 32)⁻¹).mul' (d F2)).add ((Dom.const (mixRate / 65536)).mul' (fit h 2).dom)) hf p fun z g => by
      --> z : Bi;  g : Generic z
      --> ⊢ -1 * (dens z.2.2.2 * (real Room - real Spare) (slabOf h z.1, slabOf h z.2.1, ringOf h z.2.2)) ≤ -1 * ((2 ^ 32)⁻¹ * pix 1 mixN F2 (bip z) + ↑mixRate / 65536 * wgt 2 (bip z))
      have m := (meets h G g.u.1.le z.2.2.2).1
      --> m : mixRangesFine ((slab z.2.1 * mixN + bin z.2.2.2 / 1) * 2 + 0) ≤ bin (z.2.2.2 * z.2.1) / 1 ∧ bin (z.2.2.2 * z.2.1) / 1 < mixRangesFine ((slab z.2.1 * mixN + bin z.2.2.2 / 1) * 2 + 1)
      have o : mixDue (pixel 1 mixN (bip z)) = mixRate * table 2 (pixel mixC mixBins (bip z)) / 65536 + 1 := by
        simp only [mixDue, pixel, table, Nat.div_one, dec_div, dec_mod, bin_lt h]
      simp only [pixel_bip (m := 1), Nat.div_one] at m o
      --> m : mixRangesFine ((slab z.2.1 * mixN + bin z.2.2.2) * 2 + 0) ≤ bin (z.2.2.2 * z.2.1) ∧ bin (z.2.2.2 * z.2.1) < mixRangesFine ((slab z.2.1 * mixN + bin z.2.2.2) * 2 + 1)
      --> o : mixDue (mixPixel mixN (slab z.1) z.2.2.1.toNat (bin z.2.2.2) (bin (z.2.2.2 * z.2.1))) = …
      have r := c.atom (slabOf h z.1) (slabOf h z.2.1) (ringOf h z.2.2).1 (ringOf h z.2.2).2 _ m
      have v := volume_pos h (bin_lt h z.2.2.2)
      --> v : 0 < mixVolume (bin z.2.2.2)
      have := fade_pos |z.2.2.2|
      --> this : 0 < fade |z.2.2.2|
      rify at r
      simp only [neg_one_mul, neg_le_neg_iff, Pi.sub_apply, real, ← sub_div, dens]
      --> ⊢ (2 ^ 32)⁻¹ * pix 1 mixN F2 (bip z) + ↑mixRate / 65536 * wgt 2 (bip z) ≤ fade |z.2.2.2| / mixVolume (bin z.2.2.2) * ((↑(Room (number …)) - ↑(Spare (number (slabOf h z.1, slabOf h z.2.1, ringOf h z.2.2)))) / 2 ^ 32)
      grw [← le_sub_iff_add_le.2 r, mixCost, Nat.cast_succ, ← lt_div_succ, wgt, if_pos (by exact g.t.1.le), pix, pix, rad_bip g.u.1, pixel_bip]
      push_cast [slabOf, ringOf, Nat.div_one, o]
      --> ⊢ (2 ^ 32)⁻¹ * (↑(F2 (mixPixel mixN (slab z.1) z.2.2.1.toNat (bin z.2.2.2) (bin (z.2.2.2 * z.2.1)))) * fade |z.2.2.2|) + ↑mixRate / 65536 * (↑(table 2 (pixel mixC mixBins (bip z))) * fade |z.2.2.2| / 2 ^ 32) ≤ … * ((↑(F2 (mixPixel mixN (slab z.1) z.2.2.1.toNat (bin z.2.2.2) (bin (z.2.2.2 * z.2.1)))) + (↑(mixRate * table 2 (pixel mixC mixBins (bip z)) / 65536) + 1)) * (↑(mixVol (bin z.2.2.2)) + 1) / 16777216 / 2 ^ 32)
      grw [← lt_div_succ, ← Nat.cast_succ, ← (h.mixVols _ (bin_lt h _)).2.2.1]
      --> ⊢ … ≤ … * ((… + ↑(mixRate * …) / ↑65536) * (16777216 * mixVolume (bin z.2.2.2)) / 16777216 / 2 ^ 32)
      push_cast; field_simp; /-> ⊢ … * 65536 + ↑mixRate * … ≤ … * 65536 + ↑mixRate * ↑(table 2 (pixel mixC mixBins (bip z))) -/ rfl
  --> b : -1 * total h (real Room - real Spare) f ≤ -1 * (↑mixH ^ 2 * ∫ (x : Pt), ((2 ^ 32)⁻¹ * pix 1 mixN F2 x + ↑mixRate / 65536 * wgt 2 x) * f x ∂strip)
  have j : ∫ x, Jd (pix 1 mixN F0) x * Q f x ∂strip = _ :=
    (congrArg _ (funext fun _ => div_mul_eq_mul_div ..)).trans (integral_Jd ((d F0).mul ((hf.M (d := true)).M (d := false))).1)
  --> j : ∫ (x : Pt), Jd (pix 1 mixN F0) x * Q f x ∂strip = ∫ (x : Pt), pix 1 mixN F0 x * M false (M true f) x ∂strip
  simp only [add_mul, mul_assoc] at a b
  --> a : 1 * total h (real Mass) (Q f) ≤ 1 * (↑mixH ^ 2 * ∫ (x : Pt), (2 ^ 32)⁻¹ * (Jd (pix 1 mixN F0) x * Q f x) ∂strip)
  --> b : … ≤ -1 * (↑mixH ^ 2 * ∫ (x : Pt), (2 ^ 32)⁻¹ * (pix 1 mixN F2 x * f x) + ↑mixRate / 65536 * (wgt 2 x * f x) ∂strip)
  rw [integral_add Dom.int Dom.int] at b
  --> b : … ≤ -1 * (↑mixH ^ 2 * (∫ (a : Pt), (2 ^ 32)⁻¹ * (pix 1 mixN F2 a * f a) ∂strip + ∫ (a : Pt), ↑mixRate / 65536 * (wgt 2 a * f a) ∂strip))
  simp only [integral_const_mul] at a b
  --> a : 1 * total h (real Mass) (Q f) ≤ 1 * (↑mixH ^ 2 * ((2 ^ 32)⁻¹ * ∫ (a : Pt), Jd (pix 1 mixN F0) a * Q f a ∂strip))
  --> b : … ≤ -1 * (↑mixH ^ 2 * ((2 ^ 32)⁻¹ * ∫ (a : Pt), pix 1 mixN F2 a * f a ∂strip + ↑mixRate / 65536 * ∫ (a : Pt), wgt 2 a * f a ∂strip))
  grw [j, pass (b := false) c.one hf.M fun _ => integral_nonneg fun _ => p _, pass (b := true) c.two hf p] at a
  --> a : 1 * total h (real Mass) (Q f) ≤ 1 * (↑mixH ^ 2 * ((2 ^ 32)⁻¹ * ∫ (x : Pt), pix 1 mixN F2 x * f x ∂strip))
  linarith only [a, b]

theorem below_le (hf : Dom 1 f) (p : 0 ≤ f) : total h (fun a => mixBelow a.1 a.2.1 a.2.2.1 a.2.2.2 / 2 ^ 32) (pull f) ≤ mixH ^ 2 * ∫ x, wgt 0 x * f x ∂strip := by
  have a := total_le h (w := fun a => mixBelow a.1 a.2.1 a.2.2.1 a.2.2.2 / 2 ^ 32) 1 (fit h 0).dom.Jd hf.pull (fun x => p (J x)) fun z g => by
    --> z : Bi;  g : Generic z
    --> ⊢ 1 * (dens z.2.2.2 * (↑(mixBelow ↑(slabOf h z.1, slabOf h z.2.1, ringOf h z.2.2).1 ↑(slabOf h z.1, slabOf h z.2.1, ringOf h z.2.2).2.1 ↑(slabOf h z.1, slabOf h z.2.1, ringOf h z.2.2).2.2.1 ↑(slabOf h z.1, slabOf h z.2.1, ringOf h z.2.2).2.2.2) / 2 ^ 32)) ≤ 1 * Jd (wgt 0) (bip z)
    have m := (meets h (fine h) g.t.1.le z.2.2.2⁻¹).1
    --> m : mixRangesFine ((slab z.1 * mixN + bin z.2.2.2⁻¹ / 1) * 2 + 0) ≤ bin (z.2.2.2⁻¹ * z.1) / 1 ∧ bin (z.2.2.2⁻¹ * z.1) / 1 < mixRangesFine ((slab z.1 * mixN + bin z.2.2.2⁻¹ / 1) * 2 + 1)
    simp only [Nat.div_one] at m
    --> m : mixRangesFine ((slab z.1 * mixN + bin z.2.2.2⁻¹) * 2 + 0) ≤ bin (z.2.2.2⁻¹ * z.1) ∧ bin (z.2.2.2⁻¹ * z.1) < mixRangesFine ((slab z.1 * mixN + bin z.2.2.2⁻¹) * 2 + 1)
    have o := along_le 2 (slab z.2.1) z.2.2.1.toNat (bin z.2.2.2⁻¹ / mixC)
      ⟨Nat.div_le_div_right (c := mixC) m.1, Nat.lt_add_one_of_le (Nat.div_le_div_right (Nat.le_sub_one_of_lt m.2))⟩
    --> o : mixKey 2 (mixPixel mixBins (slab z.2.1) z.2.2.1.toNat (bin z.2.2.2⁻¹ / mixC) (bin (z.2.2.2⁻¹ * z.1) / mixC)) ≤ mixAlong 2 (slab z.2.1) z.2.2.1.toNat (bin z.2.2.2⁻¹ / mixC) (mixRangesFine ((slab z.1 * mixN + bin z.2.2.2⁻¹) * 2 + 0) / mixC) ((mixRangesFine ((slab z.1 * mixN + bin z.2.2.2⁻¹) * 2 + 1) - 1) / mixC + 1 - mixRangesFine ((slab z.1 * mixN + bin z.2.2.2⁻¹) * 2 + 0) / mixC)
    replace o : mixTop - table 0 (pixel mixC mixBins (bip (turn z))) ≤ _ := le_trans (by simp [pixel_bip, mixKey.spec, table, turn]) o
    --> o : mixTop - table 0 (pixel mixC mixBins (bip (turn z))) ≤ …
    rw [bin_flip h g.r (g.off · |>.1), tsub_le_iff_tsub_le] at o
    --> o : mixTop - mixAlong 2 (slab z.2.1) z.2.2.1.toNat (mixFlip mixN (bin z.2.2.2) / mixC) (mixRangesFine ((slab z.1 * mixN + mixFlip mixN (bin z.2.2.2)) * 2 + 0) / mixC) ((mixRangesFine ((slab z.1 * mixN + mixFlip mixN (bin z.2.2.2)) * 2 + 1) - 1) / mixC + 1 - mixRangesFine ((slab z.1 * mixN + mixFlip mixN (bin z.2.2.2)) * 2 + 0) / mixC) ≤ …
    have v := volume_pos h (bin_lt h z.2.2.2)
    --> v : 0 < mixVolume (bin z.2.2.2)
    have := fade_pos |z.2.2.2|
    --> this : 0 < fade |z.2.2.2|
    have := fourth_pos z.2.2.2
    --> this : 0 < fourth z.2.2.2
    rw [Jd_wgt g]
    --> ⊢ … ≤ 1 * (↑(table 0 (pixel mixC mixBins (bip (turn z)))) / fourth z.2.2.2 * fade |z.2.2.2| / 2 ^ 32)
    dsimp only [slabOf, ringOf, dens, mixBelow]
    grw [o, Nat.cast_div_le, Nat.cast_mul, Nat.cast_div_le, ← (fourth_mem h _).2, (h.mixVols _ (bin_lt h _)).2.1]
    --> ⊢ 1 * (fade |z.2.2.2| / mixVolume (bin z.2.2.2) * (↑(67108864 * table 0 (pixel mixC mixBins (bip (turn z)))) / (67108864 * fourth z.2.2.2) * (16777216 * mixVolume (bin z.2.2.2)) / ↑16777216 / 2 ^ 32)) ≤ …
    push_cast; field_simp; /-> ⊢ ↑(table 0 (pixel mixC mixBins (bip (turn z)))) ≤ ↑(table 0 (pixel mixC mixBins (bip (turn z)))) -/ rfl
  --> a : 1 * total h (fun a => ↑(mixBelow ↑a.1 ↑a.2.1 ↑a.2.2.1 ↑a.2.2.2) / 2 ^ 32) (pull f) ≤ 1 * (↑mixH ^ 2 * ∫ (x : Pt), Jd (wgt 0) x * pull f x ∂strip)
  rw [← integral_Jd ((fit h 0).dom.mul hf).1]
  --> ⊢ … ≤ ↑mixH ^ 2 * ∫ (x : Pt), Jd (fun x => wgt 0 x * f x) x ∂strip
  simpa only [one_mul, Jd, pull, div_mul_eq_mul_div] using a

end G1.Mix
end
end

section -- G1.Mix.Windows
/-! Cell `w` lies in the window of hub `v` if `Rel 0 v w`. Two prefix sums apply this relation, or its transpose `Rel 1`. -/

noncomputable section
namespace G1.Mix
open Finset Numerics
attribute [local irreducible] rtCount rtNode rtEnd rtCell rtPairs mixS mixN
variable {e g i j k l n o r s v w : ℕ}

def Fits (k i j s : ℕ) : Prop :=
  rtEnd (k % 2) s 0 ≤ rtNode k 0 i + rtNode ((k + 2) % 4) 0 j ∧ rtNode k 1 i + rtNode ((k + 2) % 4) 1 j < rtEnd (k % 2) s 1
def Rel (o v w : ℕ) : Prop :=
  w % 96 = v % 96 ∧ Fits o (v / 96) (rtNode (1 - o) 2 (w / 96)) (v % 96) ∧ Fits (1 - o) (w / 96) (rtNode o 2 (v / 96)) (v % 96)
instance decRel : Decidable (Rel o v w) := Classical.dec _

theorem rel_comm : Rel 1 w v ↔ Rel 0 v w := by constructor <;> exact fun h => ⟨h.1.symm, h.1 ▸ h.2.symm⟩
theorem node_lt (k e i : ℕ) : rtNode k e i < 65536 := by rw [rtNode]; /-> ⊢ rtData ((3 * k + e) * 4915 + i) % 65536 < 65536 -/ omega
theorem end_lt (k s e : ℕ) : rtEnd k s e < 65536 := by rw [rtEnd]; /-> ⊢ rtData (58980 + (2 * k + e) * 96 + s) % 65536 < 65536 -/ omega

def Prefix (P x : ℕ → ℕ) (n : ℕ) : Prop := ∀ v < n, P (v + 96) = P v + x v

theorem Prefix.of {P x : ℕ → ℕ} (e : ∀ p, P p = if p < 96 then 0 else P (p - 96) + x (p - 96)) : Prefix P x n := fun _ _ => by rw [e]; /-> ⊢ (if x✝¹ + 96 < 96 then 0 else P (x✝¹ + 96 - 96) + x (x✝¹ + 96 - 96)) = P x✝¹ + x x✝¹ -/ simp

theorem Prefix.sub {P x : ℕ → ℕ} (p : Prefix P x (n * 96)) (hl : l ≤ n) (hr : r ≤ n) (hs : s < 96) :
    P (r * 96 + s) - P (l * 96 + s) = ∑ i ∈ Ico l r, x (i * 96 + s) := by
  have a {l r} (h : l ≤ r) : r ≤ n → P (r * 96 + s) = P (l * 96 + s) + ∑ i ∈ Ico l r, x (i * 96 + s) := by
    refine Nat.le_induction (by simp) (fun r h ih k => ?_) r h
    --> hr : r✝¹ ≤ n;  h✝ : l ≤ r✝
    --> ih : r ≤ n → P (r * 96 + s) = P (l * 96 + s) + ∑ i ∈ Ico l r, x (i * 96 + s);  k : r + 1 ≤ n
    --> ⊢ P ((r + 1) * 96 + s) = P (l * 96 + s) + ∑ i ∈ Ico l (r + 1), x (i * 96 + s)
    rw [sum_Ico_succ_top h, ← add_assoc, ← ih (by omega), ← p _ (by omega)]; /-> ⊢ P ((r + 1) * 96 + s) = P (r * 96 + s + 96) -/ ring_nf
  obtain h | h := le_total l r <;> simp [a h ‹_›, h]

variable (h : Facts)
include h

theorem lt_find (hk : k < 4) (he : e < 2) (x : ℕ) : j < rtFind k e x 0 (rtCount k) ↔ j < rtCount k ∧ rtKey k e j < x := by
  have m (i j) (l : i ≤ j) : j < rtCount k → rtKey k e i ≤ rtKey k e j :=
    Nat.le_induction (by simp) (fun j _ ih l => by have := (h.rtSorted k hk j (by omega)).2; interval_cases e <;> omega) j l
  suffices ∀ i n, i + n ≤ rtCount k ∧ (j < i → rtKey k e j < x) ∧ (i + n ≤ j → j < rtCount k → x ≤ rtKey k e j) →
    (j < rtFind k e x i n ↔ j < rtCount k ∧ rtKey k e j < x) from this _ _ (by omega)
  --> ⊢ ∀ (i n : ℕ), i + n ≤ rtCount k ∧ (j < i → rtKey k e j < x) ∧ (i + n ≤ j → j < rtCount k → x ≤ rtKey k e j) → (j < rtFind k e x i n ↔ j < rtCount k ∧ rtKey k e j < x)
  intro i n a
  --> i n : ℕ
  --> a : i + n ≤ rtCount k ∧ (j < i → rtKey k e j < x) ∧ (i + n ≤ j → j < rtCount k → x ≤ rtKey k e j)
  --> ⊢ j < rtFind k e x i n ↔ j < rtCount k ∧ rtKey k e j < x
  fun_induction rtFind k e x i n with
  --> a : i✝ + 0 ≤ rtCount k ∧ (j < i✝ → rtKey k e j < x) ∧ (i✝ + 0 ≤ j → j < rtCount k → x ≤ rtKey k e j)
  --> ⊢ j < i✝ ↔ j < rtCount k ∧ rtKey k e j < x
  | case1 => omega
  | case2 i n _ _ ih | case3 i n _ _ ih => have := m j (i + n / 2); have := m (i + n / 2) j; exact ih (by omega)

theorem span_le (hk : k < 4 ∧ e < 2 := by omega) : rtSpan k g j s e ≤ rtCount k := le_of_forall_lt fun _ l => ((lt_find h hk.1 hk.2 _).1 l).1

theorem mem_span (hk : k < 4) : i ∈ Ico (rtSpan k g j s 0) (rtSpan k g j s 1) ↔ i < rtCount k ∧ rtNode k 2 i = g ∧ Fits k i j s := by
  have b (e) := And.intro (node_lt k e i) (end_lt (k % 2) s e)
  --> b : ∀ (e : ℕ), rtNode k e i < 65536 ∧ rtEnd (k % 2) s e < 65536
  have := b 0; have := b 1
  --> this✝ : rtNode k 0 i < 65536 ∧ rtEnd (k % 2) s 0 < 65536
  --> this : rtNode k 1 i < 65536 ∧ rtEnd (k % 2) s 1 < 65536
  rw [mem_Ico, ← not_lt]
  --> ⊢ ¬i < rtSpan k g j s 0 ∧ i < rtSpan k g j s 1 ↔ i < rtCount k ∧ rtNode k 2 i = g ∧ Fits k i j s
  simp (disch := omega) only [rtSpan, lt_find h, rtKey, Fits]
  --> ⊢ ¬(i < rtCount k ∧ 65536 * rtNode k 2 i + rtNode k 0 i < 65536 * g + (rtEnd (k % 2) s 0 - rtNode ((k + 2) % 4) 0 j)) ∧ i < rtCount k ∧ 65536 * rtNode k 2 i + rtNode k 1 i < 65536 * g + (rtEnd (k % 2) s 1 - rtNode ((k + 2) % 4) 1 j) ↔ i < rtCount k ∧ rtNode k 2 i = g ∧ rtEnd (k % 2) s 0 ≤ rtNode k 0 i + rtNode ((k + 2) % 4) 0 j ∧ rtNode k 1 i + rtNode ((k + 2) % 4) 1 j < rtEnd (k % 2) s 1
  omega

theorem window {R : ℕ → ℕ → ℕ} {P Z x y : ℕ → ℕ} (hR : ∀ k v, R k v = rtRange k (v / 2 / 96) (v / 2 % 96) (v % 2) * 96 + v / 2 % 96)
    (ho : o < 2) (p : Prefix P x (rtCount (1 - o) * 96)) (z : Prefix Z y rtPairs)
    (hy : ∀ v, y v = P (R (o + 2) (v * 2 + 1)) - P (R (o + 2) (v * 2 + 0))) (hv : v < rtCount o * 96) :
    Z (R o (v * 2 + 1)) - Z (R o (v * 2 + 0)) = ∑ w ∈ range (rtCount (1 - o) * 96), if Rel o v w then x w else 0 := by
  have up (k i) (a : k < 4 ∧ i < rtCount k) := (h.rtSorted k a.1 i a.2).1
  --> up : ∀ (k i : ℕ), k < 4 ∧ i < rtCount k → rtNode k 2 i < if k < 2 then rtCount (3 - k) else 1
  have a := up o (v / 96) (by omega)
  --> a : rtNode o 2 (v / 96) < if o < 2 then rtCount (3 - o) else 1
  have e : v % 96 < 96 ∧ 3 - (o + 2) = 1 - o ∧ ¬o + 2 < 2 ∧ 1 - o < 2 ∧ 3 - (1 - o) = o + 2 ∧ (o + 2 + 2) % 4 = o ∧ (o + 2) % 4 = o + 2 := by omega
  have b (e) (l : e < 2) : rtNode o 2 (v / 96) * rtCount (o + 2) + rtSpan (o + 2) 0 (v / 96) (v % 96) e ≤ rtCount 2 * rtCount 3 := by
    grw [span_le h (by omega), ← Nat.add_one_mul, Nat.add_one_le_of_lt a]; /-> ⊢ (if o < 2 then rtCount (3 - o) else 1) * rtCount (o + 2) ≤ rtCount 2 * rtCount 3 -/ interval_cases o <;> simp [mul_comm]
  rw [h.rtSizes.2.2.2.2.1] at z
  --> z : Prefix Z y (rtCount 2 * rtCount 3 * 96)
  simp only [hR, dec_div, dec_mod, one_lt_two, two_pos, rtRange, ho, e, if_true, if_false] at hy ⊢
  --> hy : ∀ (v : ℕ), y v = P (rtSpan (1 - o) (v / 96 % rtCount (o + 2)) (v / 96 / rtCount (o + 2)) (v % 96) 1 * 96 + v % 96) - P (rtSpan (1 - o) (v / 96 % rtCount (o + 2)) (v / 96 / rtCount (o + 2)) (v % 96) 0 * 96 + v % 96)
  --> ⊢ Z ((rtNode o 2 (v / 96) * rtCount (o + 2) + rtSpan (o + 2) 0 (v / 96) (v % 96) 1) * 96 + v % 96) - Z ((rtNode o 2 (v / 96) * rtCount (o + 2) + rtSpan (o + 2) 0 (v / 96) (v % 96) 0) * 96 + v % 96) = …
  rw [z.sub (b 0 two_pos) (b 1 one_lt_two) e.1, add_comm (_ * _), add_comm (_ * _), ← sum_Ico_add, ← sum_filter,
    ← sum_fiberwise_of_maps_to (s := filter ..) (g := fun w => rtNode (1 - o) 2 (w / 96))]
  --> ⊢ ∑ x ∈ Ico (rtSpan (o + 2) 0 (v / 96) (v % 96) 0) (rtSpan (o + 2) 0 (v / 96) (v % 96) 1), y ((… + x) * 96 + v % 96) = ∑ j ∈ ?m.613, ∑ i ∈ {a ∈ range (rtCount (1 - o) * 96) | Rel o v a} with rtNode (1 - o) 2 (i / 96) = j, x i
  refine sum_congr rfl fun b m => ?_
  --> b : ℕ;  m : b ∈ Ico (rtSpan (o + 2) 0 (v / 96) (v % 96) 0) (rtSpan (o + 2) 0 (v / 96) (v % 96) 1)
  --> ⊢ y ((… + b) * 96 + v % 96) = ∑ i ∈ … with rtNode (1 - o) 2 (i / 96) = b, x i
  all_goals have f (i j s) : Fits (o + 2) i j s ↔ Fits o j i s := by simp only [Fits, e, Nat.add_mod_right, add_comm (rtNode o ..)]
  --> f : ∀ (i j s : ℕ), Fits (o + 2) i j s ↔ Fits o j i s
  · rw [mem_span h (by omega), f] at m
    --> m : b < rtCount (o + 2) ∧ rtNode (o + 2) 2 b = 0 ∧ Fits o (v / 96) b (v % 96)
    simp only [hy, dec_div, dec_mod, e, m]
    --> ⊢ P (rtSpan (1 - o) b (rtNode o 2 (v / 96)) (v % 96) 1 * 96 + v % 96) - P (rtSpan (1 - o) b (rtNode o 2 (v / 96)) (v % 96) 0 * 96 + v % 96) = …
    rw [p.sub (span_le h) (span_le h) e.1]
    --> ⊢ ∑ i ∈ Ico (rtSpan (1 - o) b (rtNode o 2 (v / 96)) (v % 96) 0) (rtSpan (1 - o) b (rtNode o 2 (v / 96)) (v % 96) 1), x (i * 96 + v % 96) = …
    refine sum_nbij' (· * 96 + v % 96) (· / 96) ?_ ?_ ?_ ?_ fun _ _ => rfl <;>
      simp only [mem_span h (k := 1 - o) (by omega), mem_filter, mem_range] <;> simp +contextual only [Rel, dec_div, dec_mod, e, m, and_true, implies_true] <;> omega
  --> b : ∀ e < 2, rtNode o 2 (v / 96) * rtCount (o + 2) + rtSpan (o + 2) 0 (v / 96) (v % 96) e ≤ rtCount 2 * rtCount 3
  --> f : ∀ (i j s : ℕ), Fits (o + 2) i j s ↔ Fits o j i s
  --> ⊢ ∀ i ∈ …, rtNode (1 - o) 2 (i / 96) ∈ Ico (rtSpan (o + 2) 0 (v / 96) (v % 96) 0) (rtSpan (o + 2) 0 (v / 96) (v % 96) 1)
  simp only [mem_span h (k := o + 2) (by omega), mem_filter, mem_range, f]
  --> ⊢ ∀ (i : ℕ), i < rtCount (1 - o) * 96 ∧ Rel o v i → rtNode (1 - o) 2 (i / 96) < rtCount (o + 2) ∧ rtNode (o + 2) 2 (rtNode (1 - o) 2 (i / 96)) = 0 ∧ Fits o (v / 96) (rtNode (1 - o) 2 (i / 96)) (v % 96)
  intro w m
  --> w : ℕ;  m : w < rtCount (1 - o) * 96 ∧ Rel o v w
  --> ⊢ rtNode (1 - o) 2 (w / 96) < rtCount (o + 2) ∧ rtNode (o + 2) 2 (rtNode (1 - o) 2 (w / 96)) = 0 ∧ Fits o (v / 96) (rtNode (1 - o) 2 (w / 96)) (v % 96)
  have a := up (1 - o) (w / 96) (by omega)
  --> a : rtNode (1 - o) 2 (w / 96) < if 1 - o < 2 then rtCount (3 - (1 - o)) else 1
  simp only [e, if_true] at a
  --> a : rtNode (1 - o) 2 (w / 96) < rtCount (o + 2)
  exact ⟨a, by simpa using up _ _ ⟨by omega, a⟩, m.2.2.1⟩

theorem holds_mem {y : ℝ × Bool × ℝ} (t : |y.1| ≤ 1) (d : Bool) (a : rtHolds k i (slab y.1) y.2.1.toNat (bin y.2.2) = 1)
    (e : k % 2 = d.toNat ∧ rtNode k 1 i ≠ 65535) : mixS * mixU * coord d (ray y) ∈ Set.Icc (rtPos (rtNode k 0 i)) (rtPos (rtNode k 1 i)) := by
  obtain ⟨p, q, a⟩ := ((Ne.ite_eq_left_iff one_ne_zero).1 a).resolve_left e.2
  --> p : 0 < bin y.2.2;  q : bin y.2.2 + 1 < mixN
  --> a : (rtPos (rtNode k 0 i) ≤ if k % 2 = y.2.1.toNat then ↑mixS * mixAt (bin y.2.2) else mixCorner (slab y.1) (bin y.2.2) (bin y.2.2 + 1) 0) ∧ (if k % 2 = y.2.1.toNat then ↑mixS * mixAt (bin y.2.2 + 1) else mixCorner (slab y.1) (bin y.2.2) (bin y.2.2 + 1) 1) ≤ rtPos (rtNode k 1 i)
  have b : edge (bin y.2.2) ≤ y.2.2 ∧ y.2.2 ≤ edge (bin y.2.2 + 1) :=
    ⟨(((le_bin h).1 le_rfl).resolve_left p.ne').2, le_of_not_ge fun l => by simpa using (le_bin h).2 (.inr ⟨q, l⟩)⟩
  have c := corner_mem h (slab_mem h t) b
  --> c : mixCorner (slab y.1) (bin y.2.2) (bin y.2.2 + 1) 0 ≤ 2 * (↑mixU * y.2.2 * (y.1 * ↑mixH)) ∧ 2 * (↑mixU * y.2.2 * (y.1 * ↑mixH)) ≤ mixCorner (slab y.1) (bin y.2.2) (bin y.2.2 + 1) 1
  grw [e.1, at_eq h, at_eq h] at a
  --> a : (rtPos (rtNode k 0 i) ≤ if d.toNat = y.2.1.toNat then ↑mixS * (↑mixU * edge (bin y.2.2)) else …) ∧ (if d.toNat = y.2.1.toNat then ↑mixS * (↑mixU * edge (bin y.2.2 + 1)) else …) ≤ rtPos (rtNode k 1 i)
  grw [Set.mem_Icc, a.1, ← a.2, cast_slabs]
  --> ⊢ (if d.toNat = y.2.1.toNat then 2 * ↑mixH * (↑mixU * edge (bin y.2.2)) else mixCorner (slab y.1) (bin y.2.2) (bin y.2.2 + 1) 0) ≤ 2 * ↑mixH * ↑mixU * coord d (ray y) ∧ 2 * ↑mixH * ↑mixU * coord d (ray y) ≤ if d.toNat = y.2.1.toNat then 2 * ↑mixH * (↑mixU * edge (bin y.2.2 + 1)) else mixCorner (slab y.1) (bin y.2.2) (bin y.2.2 + 1) 1
  obtain ⟨_, _ | _, _⟩ := y <;> cases d <;> dsimp [ray, coord] at b c ⊢ <;> (first | grw [b.1, ← b.2] | grw [c.1, ← c.2]) <;> constructor <;> linarith only

def cellOf (o t d k : ℕ) : ℕ := rtCell o ((t * 2 + d) * rtBins + k / rtG)

theorem in_window {y : ℝ × Bool × ℝ} {z : Bi} (t : |y.1| ≤ 1) (g : Generic z) (r : Rel 0 v w) (hs : v % 96 = slab z.2.1)
    (hv : v / 96 = cellOf 0 (slab z.1) z.2.2.1.toNat (bin z.2.2.2)) (hw : w / 96 = cellOf 1 (slab y.1) y.2.1.toNat (bin y.2.2)) (d : Bool) :
    coord d (ray y) ∈ win (bip (turn z)) d := by
  have b (o l t) (d : Bool) (y) := mul_eq_one.1 ((h.rtBoxes _ (slab_lt h t) o l).2.2 _ d.toNat_lt _ (bin_lt h y))
  --> b : ∀ o < 2, ∀ (t : ℝ) (d : Bool) (y : ℝ), rtHolds o (rtCell o ((slab t * 2 + d.toNat) * rtBins + bin y / rtG)) (slab t) d.toNat (if o = 0 then mixFlip mixN (bin y) else bin y) = 1 ∧ rtHolds (3 - o) (rtNode o 2 (rtCell o ((slab t * 2 + d.toNat) * rtBins + bin y / rtG))) (slab t) d.toNat (if o = 0 then mixFlip mixN (bin y) else bin y) = 1
  have a := b 0 two_pos z.1 z.2.2.1 z.2.2.2
  --> a : rtHolds 0 (rtCell 0 ((slab z.1 * 2 + z.2.2.1.toNat) * rtBins + bin z.2.2.2 / rtG)) (slab z.1) z.2.2.1.toNat (if 0 = 0 then mixFlip mixN (bin z.2.2.2) else bin z.2.2.2) = 1 ∧ rtHolds (3 - 0) (rtNode 0 2 (rtCell 0 ((slab z.1 * 2 + z.2.2.1.toNat) * rtBins + bin z.2.2.2 / rtG))) (slab z.1) z.2.2.1.toNat (if 0 = 0 then mixFlip mixN (bin z.2.2.2) else bin z.2.2.2) = 1
  replace b := b 1 one_lt_two y.1 y.2.1 y.2.2
  --> b : rtHolds 1 (rtCell 1 ((slab y.1 * 2 + y.2.1.toNat) * rtBins + bin y.2.2 / rtG)) (slab y.1) y.2.1.toNat (if 1 = 0 then mixFlip mixN (bin y.2.2) else bin y.2.2) = 1 ∧ rtHolds (3 - 1) (rtNode 1 2 (rtCell 1 ((slab y.1 * 2 + y.2.1.toNat) * rtBins + bin y.2.2 / rtG))) (slab y.1) y.2.1.toNat (if 1 = 0 then mixFlip mixN (bin y.2.2) else bin y.2.2) = 1
  simp only [← cellOf.eq_1, ← hv, ← hw, if_true, one_ne_zero, if_false, ← bin_flip h g.r (g.off · |>.1)] at a b
  --> a : rtHolds 0 (v / 96) (slab z.1) z.2.2.1.toNat (bin z.2.2.2⁻¹) = 1 ∧ rtHolds (3 - 0) (rtNode 0 2 (v / 96)) (slab z.1) z.2.2.1.toNat (bin z.2.2.2⁻¹) = 1
  --> b : rtHolds 1 (w / 96) (slab y.1) y.2.1.toNat (bin y.2.2) = 1 ∧ rtHolds (3 - 1) (rtNode 1 2 (w / 96)) (slab y.1) y.2.1.toNat (bin y.2.2) = 1
  obtain ⟨k, i, j, e, a, b, f⟩ : ∃ k i j, k % 2 = d.toNat ∧ rtHolds k i (slab z.1) z.2.2.1.toNat (bin z.2.2.2⁻¹) = 1 ∧
      rtHolds ((k + 2) % 4) j (slab y.1) y.2.1.toNat (bin y.2.2) = 1 ∧ Fits k i j (v % 96) := by
    cases d
    --> ⊢ ∃ k i j, k % 2 = false.toNat ∧ …
    exacts [⟨0, _, _, rfl, a.1, b.2, r.2.1⟩, ⟨3, _, _, rfl, a.2, b.1, by simpa [Fits, add_comm] using r.2.2⟩]
  rw [Fits, e, hs] at f
  --> f : rtEnd d.toNat (slab z.2.1) 0 ≤ rtNode k 0 i + rtNode ((k + 2) % 4) 0 j ∧ rtNode k 1 i + rtNode ((k + 2) % 4) 1 j < rtEnd d.toNat (slab z.2.1) 1
  replace f := f.imp_right Nat.le_sub_one_of_lt
  --> f : … ∧ … ≤ rtEnd d.toNat (slab z.2.1) 1 - 1
  have := end_lt d.toNat (slab z.2.1) 1
  --> this : rtEnd d.toNat (slab z.2.1) 1 < 65536
  replace a := holds_mem h (y := (turn z).2) g.t.1.le d a (by omega)
  --> a : ↑mixS * ↑mixU * coord d (ray (turn z).2) ∈ Set.Icc (rtPos (rtNode k 0 i)) (rtPos (rtNode k 1 i))
  replace b := holds_mem h t d b (by omega)
  --> b : ↑mixS * ↑mixU * coord d (ray y) ∈ Set.Icc (rtPos (rtNode ((k + 2) % 4) 0 j)) (rtPos (rtNode ((k + 2) % 4) 1 j))
  obtain ⟨⟨-, l⟩, r, -⟩ := end_mem h d g.u.1.le
  --> l : ↑mixS * ↑mixU * (centre d z.2.1 - reach d z.2.1) ≤ mixEnd d.toNat (slab z.2.1) 1
  --> r : mixEnd d.toNat (slab z.2.1) 2 ≤ ↑mixS * ↑mixU * (centre d z.2.1 + reach d z.2.1)
  obtain ⟨p, q, -⟩ := h.rtBoxes _ (slab_lt h z.2.1) _ d.toNat_lt
  --> p : mixEnd d.toNat (slab z.2.1) 1 ≤ rtPos (rtEnd d.toNat (slab z.2.1) 0) + rtPos 0
  --> q : rtPos (rtEnd d.toNat (slab z.2.1) 1 - 1) + rtPos 0 ≤ mixEnd d.toNat (slab z.2.1) 2
  simp only [rtPos, ← Nat.cast_le (α := ℝ), Nat.cast_add, Nat.cast_zero] at a b p q f
  --> a : … ∈ Set.Icc (3063060 * (↑(rtNode k 0 i) - 24576)) (3063060 * (↑(rtNode k 1 i) - 24576))
  --> b : ↑mixS * ↑mixU * coord d (ray y) ∈ Set.Icc (3063060 * (↑(rtNode ((k + 2) % 4) 0 j) - 24576)) (3063060 * (↑(rtNode ((k + 2) % 4) 1 j) - 24576))
  --> p : mixEnd d.toNat (slab z.2.1) 1 ≤ 3063060 * (↑(rtEnd d.toNat (slab z.2.1) 0) - 24576) + 3063060 * (0 - 24576)
  --> q : 3063060 * (↑(rtEnd d.toNat (slab z.2.1) 1 - 1) - 24576) + 3063060 * (0 - 24576) ≤ mixEnd d.toNat (slab z.2.1) 2
  --> f : ↑(rtEnd d.toNat (slab z.2.1) 0) ≤ ↑(rtNode k 0 i) + ↑(rtNode ((k + 2) % 4) 0 j) ∧ ↑(rtNode k 1 i) + ↑(rtNode ((k + 2) % 4) 1 j) ≤ ↑(rtEnd d.toNat (slab z.2.1) 1 - 1)
  constructor <;> apply le_of_mul_le_mul_left _ (scale_pos h) <;> dsimp [bip, turn] at a b ⊢
  --> a : ↑mixS * ↑mixU * coord d (ray (z.1, z.2.2.1, z.2.2.2⁻¹)) ∈ …
  --> ⊢ ↑mixS * ↑mixU * (centre d z.2.1 - reach d z.2.1 - coord d (ray (z.1, z.2.2.1, z.2.2.2⁻¹))) ≤ ↑mixS * ↑mixU * coord d (ray y)
  exacts [by linarith only [l, a.1, b.1, p, f.1], by linarith only [r, a.2, b.2, q, f.2]]

end G1.Mix
end
end

section -- G1.Mix.Run
/-! The unused parameter stops the kernel from evaluating closed terms. -/

namespace G1.Mix.Run

#lift run [mixFlip, mixPixel, mixAtom, mixDue, rtCoef, rtDither, rtStep] := fun (h : Facts) optional => Numerics.mixProof optional

end G1.Mix.Run
end

section -- G1.Mix.Sums
/-! What the tables of `mixProof` mean. `Node 0` has the hubs and `Node 1` the cells. -/

noncomputable section
namespace G1.Mix.Run
open Finset Numerics MeasureTheory Matrix
theorem slabs_eq : mixS = 96 := rfl
theorem rings_eq : mixN = 1024 ∧ mixAtoms = 18874368 := by decide
theorem tile_pos : 0 < rtG := by decide
attribute [local irreducible] mixS mixN rtG rtBins rtCount mixOnAtom
variable {n o o' v : ℕ}

theorem ite_one {p : Prop} {_ : Decidable p} (e : n = if p then 1 else 0) (h : n = 1) : p := by simp_all
theorem fin_dec (i : ℕ) (j : Fin n) : (i * n + j) / n = i ∧ (i * n + j) % n = j := ⟨dec_div j.2, dec_mod j.2⟩
theorem atom_dec (s t d : ℕ) (k : Fin n) : mixAtom n s t d k / n = (s * mixS + t) * 2 + d ∧ mixAtom n s t d k % n = k := fin_dec ..

theorem sum_mul_add {M : Type} [AddCommMonoid M] (f : ℕ → M) (a b : ℕ) :
    ∑ i ∈ range (a * b), f i = ∑ i ∈ range a, ∑ j ∈ range b, f (i * b + j) := by
  induction a <;> simp [add_mul, sum_range_add, *]

/-- Increasing lists, in the fibres of `O`, that have `T` entries in all. -/
theorem lists_onto {T} {S M O : ℕ → ℕ} (t : T + S 0 ≤ S n)
    (k : ∀ v < n, ∀ i < S (v + 1) - S v, M (S v + i) < T ∧ O (M (S v + i)) = v ∧ (i = 0 ∨ M (S v + (i - 1)) < M (S v + i))) :
    (∀ g < T, O g < n ∧ ∃ i < S (O g + 1) - S (O g), M (S (O g) + i) = g) ∧
    ∀ v < n, ∀ i < S (v + 1) - S v, M (S v + i) < T ∧ O (M (S v + i)) = v ∧ ∀ j < S (v + 1) - S v, M (S v + i) = M (S v + j) → i = j := by
  have m (v) (l : v < n) (i j) : i < j → j < S (v + 1) - S v → M (S v + i) < M (S v + j) := fun a =>
    have s (j b) := (k v l (j + 1) b).2.2.resolve_left j.succ_ne_zero
    Nat.le_induction (s i) (fun j _ ih b => (ih (by omega)).trans (s j b)) j a
  refine (and_iff_right_of_imp fun k g l => ?_).2 fun v l i a => (k v l i a).imp_right (.imp_right fun _ j => by have := m v l i j; have := m v l j i; /-> v : ℕ;  l : v < n;  i : ℕ;  a : i < S (v + 1) - S v;  x✝ : i = 0 ∨ M (S v + (i - 1)) < M (S v + i);  j : ℕ;  this✝ : i < j → j < S (v + 1) - S v → M (S v + i) < M (S v + j);  this : j < i → i < S (v + 1) - S v → M (S v + j) < M (S v + i)  ⊢ j < S (v + 1) - S v → M (S v + i) = M (S v + j) → i = j -/ omega)
  --> k : ∀ v < n, ∀ i < S (v + 1) - S v, M (S v + i) < T ∧ O (M (S v + i)) = v ∧ ∀ j < S (v + 1) - S v, M (S v + i) = M (S v + j) → i = j
  --> g : ℕ;  l : g < T  ⊢ O g < n ∧ ∃ i < S (O g + 1) - S (O g), M (S (O g) + i) = g
  have s (n) : S n ≤ ∑ v ∈ range n, (S (v + 1) - S v) + S 0 := by induction n <;> simp only [sum_range_succ, sum_range_zero] <;> omega
  have := surj_on_of_inj_on_of_card_le (s := (range n).sigma fun v => range (S (v + 1) - S v)) (t := range T) fun x _ => M (S x.1 + x.2)
  simp only [Sigma.forall, Sigma.exists, mem_sigma, mem_range, card_sigma, card_range] at this
  --> this : (∀ (a b : ℕ), a < n ∧ b < S (a + 1) - S a → M (S a + b) < T) → (∀ (a b a_1 b_1 : ℕ), a < n ∧ b < S (a + 1) - S a → a_1 < n ∧ b_1 < S (a_1 + 1) - S a_1 → M (S a + b) = M (S a_1 + b_1) → ⟨a, b⟩ = ⟨a_1, b_1⟩) → T ≤ ∑ x ∈ range n, (S (x + 1) - S x) → ∀ b < T, ∃ a b_1, ∃ (_ : a < n ∧ b_1 < S (a + 1) - S a), b = M (S a + b_1)
  obtain ⟨v, i, a, rfl⟩ := this (fun v i a => (k v a.1 i a.2).1) (fun v i w j a b e => by
    --> v i w j : ℕ;  a : v < n ∧ i < S (v + 1) - S v;  b : w < n ∧ j < S (w + 1) - S w
    --> e : M (S v + i) = M (S w + j)  ⊢ ⟨v, i⟩ = ⟨w, j⟩
    obtain rfl := (k v a.1 i a.2).2.1.symm.trans (e ▸ (k w b.1 j b.2).2.1 : _ = w)
    --> b : v < n ∧ j < S (v + 1) - S v;  e : M (S v + i) = M (S v + j)  ⊢ ⟨v, i⟩ = ⟨v, j⟩
    rw [(k v a.1 i a.2).2.2 j b.2 e]) (Nat.le_of_add_le_add_right (t.trans (s n))) g l
  --> v i : ℕ;  a : v < n ∧ i < S (v + 1) - S v;  l : M (S v + i) < T
  --> ⊢ O (M (S v + i)) < n ∧ ∃ i_1 < S (O (M (S v + i)) + 1) - S (O (M (S v + i))), M (S (O (M (S v + i))) + i_1) = M (S v + i)
  rw [(k v a.1 i a.2).2.1]; /-> ⊢ v < n ∧ ∃ i_1 < S (v + 1) - S v, M (S v + i_1) = M (S v + i) -/ exact ⟨a.1, i, a.2, rfl⟩

abbrev Node (o : ℕ) := Fin (rtCount o * 96)
def rel (j : Node 0) (c : Node 1) : ℝ := if Rel 0 j c then 1 else 0

variable (h : Facts) (a : Atom) (j : Node 0) (c : Node 1)

include h in
theorem tiles_eq : rtTiles * rtG = mixAtoms := by rw [rtTiles, mul_assoc, h.rtSizes.2.1]; /-> ⊢ mixS * mixS * 2 * mixN = mixAtoms -/ rfl

theorem number_lt : number a < mixAtoms := by
  have e {n m i} (j : Fin n) (l : i < m) : i * n + j < m * n := by nlinarith [j.2]
  exact e _ (e _ (e _ a.1.2))

def span (k v : ℕ) (P : ℕ → ℕ) : ℕ := P (Range h k (v * 2 + 1)) - P (Range h k (v * 2 + 0))
def Through (o : ℕ) (x Z : ℕ → ℕ) : Prop := ∃ P y, Prefix P x (rtCount (1 - o) * 96) ∧ Prefix Z y rtPairs ∧ ∀ v, y v = span h (o + 2) v P

theorem to_hub {x Z} : Through h 0 x Z → span h 0 j Z = ∑ c, rel j c * x c := fun ⟨_, _, p, z, e⟩ => by
  --> ⊢ ↑(span h 0 (↑j) Z) = ∑ c, rel j c * ↑(x ↑c)
  rw [span, window h (Range.spec h) two_pos p z e j.2]; /-> ⊢ ↑(∑ w ∈ range (rtCount (1 - 0) * 96), if Rel 0 (↑j) w then x w else 0) = ∑ c, rel j c * ↑(x ↑c) -/ simp [rel, sum_range]

theorem to_cell {x Z} : Through h 1 x Z → span h 1 c Z = ∑ j, rel j c * x j := fun ⟨_, _, p, z, e⟩ => by
  --> ⊢ ↑(span h 1 (↑c) Z) = ∑ j, rel j c * ↑(x ↑j)
  rw [span, window h (Range.spec h) one_lt_two p z e c.2]; /-> ⊢ ↑(∑ w ∈ range (rtCount (1 - 1) * 96), if Rel 1 (↑c) w then x w else 0) = ∑ j, rel j c * ↑(x ↑j) -/ simp [rel, sum_range, rel_comm]

theorem scale_ne (v) : Scale h v ≠ 0 := by simp [Scale.spec]

theorem le_peak {e i} (l : i ≤ n) : Due h (o + e * i) ≤ peak h o e n := by
  have a (o n i) (l : i ≤ n) (k : i < 4) : Due h (o + e * i) ≤ four h o e n := by rw [four.spec]; /-> ⊢ Due h (o + e * i) ≤ max (max (Due h o) (Due h (o + e * min n 1))) (max (Due h (o + e * min n 2)) (Due h (o + e * min n 3))) -/ interval_cases i <;> simp [l]
  have s (o) {i} (j) (l : j ≤ i := by omega) : o + e * i = o + e * j + e * (i - j) := by rw [add_assoc, ← mul_add, Nat.add_sub_cancel' l]
  have b (o n i) (l : i ≤ n ∧ i < 12) : Due h (o + e * i) ≤ twelve h o e n := by
    rw [twelve.spec]
    --> ⊢ Due h (o + e * i) ≤ max (four h o e n) (if n < 4 then 0 else max (four h (o + e * 4) e (n - 4)) (if n < 8 then 0 else four h (o + e * 8) e (n - 8)))
    refine le_max_iff.2 ((lt_or_ge i 4).imp (a _ _ _ l.1) fun _ => ?_)
    --> x✝ : 4 ≤ i  ⊢ Due h (o + e * i) ≤ if n < 4 then 0 else …
    rw [if_neg (by omega)]
    --> ⊢ Due h (o + e * i) ≤ max (four h (o + e * 4) e (n - 4)) (if n < 8 then 0 else four h (o + e * 8) e (n - 8))
    refine le_max_iff.2 ((lt_or_ge i 8).imp (fun _ => ?_) fun _ => ?_)
    --> x✝ : i < 8  ⊢ Due h (o + e * i) ≤ four h (o + e * 4) e (n - 4)
    rw [s o 4]; swap; rw [if_neg (by omega), s o 8]
    --> x✝ : 8 ≤ i  ⊢ Due h (o + e * 8 + e * (i - 8)) ≤ four h (o + e * 8) e (n - 8)
    all_goals apply a <;> omega
  rw [peak.spec, along.spec]
  --> ⊢ Due h (o + e * i) ≤ if n < 12 then twelve h o e n else mixProof.alongRun (dozen h) o e n 0 (n / 12 + 1)
  split_ifs with k
  --> k : n < 12  ⊢ Due h (o + e * i) ≤ twelve h o e n
  · exact b _ _ _ (by omega)
  --> k : ¬n < 12  ⊢ Due h (o + e * i) ≤ mixProof.alongRun (dozen h) o e n 0 (n / 12 + 1)
  refine le_trans ?_ (le_run (i := i / 12) (r := n / 12 + 1) _ (dozen h o e n) (mixProof.alongRun.eq_def _ _ _ _ _) (by omega))
  --> ⊢ Due h (o + e * i) ≤ dozen h o e n (i / 12)
  rw [dozen.spec, s o (12 * (i / 12))]; /-> ⊢ Due h (o + e * (12 * (i / 12)) + e * (i - 12 * (i / 12))) ≤ twelve h (o + e * (12 * (i / 12))) e (n - 12 * (i / 12)) -/ exact b _ _ _ (by omega)

theorem le_quick {s d k j t x} (l : mixRaysFine ((k * mixN + j) * 2) ≤ t ∧ t < mixRaysFine ((k * mixN + j) * 2 + 1)) (e)
    (m : sector h s d k j ≤ x) : turned h s d k t ≤ if few h d k j + few h e j k = 0 then x
      else quick h (s * 2 * mixN * mixS + (few h d k j + few h e j k) / 4) ((few h d k j + few h e j k) % 4) := by
  have a (o n i) (l : o ≤ i ∧ i ≤ o + n ∧ n < 4) : Turned h i ≤ quick h o n := by
    simp only [quick.spec]
    --> ⊢ Turned h i ≤ if n < 2 then max (Turned h o) (Turned h (o + n)) else max (max (Turned h o) (Turned h (o + n))) (max (Turned h (o + 1)) (Turned h (o + 2)))
    generalize Turned h = f
    --> f : ℕ → ℕ
    --> ⊢ f i ≤ if n < 2 then max (f o) (f (o + n)) else max (max (f o) (f (o + n))) (max (f (o + 1)) (f (o + 2)))
    obtain (rfl | rfl) | ⟨_, rfl | rfl⟩ : (i = o ∨ i = o + n) ∨ 2 ≤ n ∧ (i = o + 1 ∨ i = o + 2) := by omega
    --> ⊢ f i ≤ if n < 2 then max (f i) (f (i + n)) else max (max (f i) (f (i + n))) (max (f (i + 1)) (f (i + 2)))
    all_goals split_ifs <;> omega
  have z := (few.spec h e j k).trans (if_neg (·.2.2.not_gt (l.1.trans_lt l.2)))
  --> z : few h e j k = 0
  have w := few.spec h d k j
  --> w : few h d k j = have l := mixRaysFine ((k * mixN + j) * 2); have n := mixRaysFine ((k * mixN + j) * 2 + 1) - l; if 0 < n ∧ n < 5 ∧ mixRaysFine ((j * mixN + k) * 2 + 1) ≤ mixRaysFine ((j * mixN + k) * 2) then ((d * mixN + k) * mixS + l) * 4 + (n - 1) else 0
  generalize few h = f at z w
  --> f : ℕ → ℕ → ℕ → ℕ;  z : f e j k = 0
  --> w : f d k j = have l := mixRaysFine ((k * mixN + j) * 2); have n := mixRaysFine ((k * mixN + j) * 2 + 1) - l; if 0 < n ∧ n < 5 ∧ mixRaysFine ((j * mixN + k) * 2 + 1) ≤ mixRaysFine ((j * mixN + k) * 2) then ((d * mixN + k) * mixS + l) * 4 + (n - 1) else 0
  --> ⊢ turned h s d k t ≤ if f d k j + f e j k = 0 then x else quick h (s * 2 * mixN * mixS + (f d k j + f e j k) / 4) ((f d k j + f e j k) % 4)
  rw [z, add_zero]
  --> ⊢ turned h s d k t ≤ if f d k j = 0 then x else quick h (s * 2 * mixN * mixS + f d k j / 4) (f d k j % 4)
  split_ifs with c
  --> c : f d k j = 0  ⊢ turned h s d k t ≤ x
  · simp only [sector.spec, across.spec] at m
    --> m : mixProof.acrossRun (turned h) s d k (mixRaysFine ((k * mixN + j) * 2)) (mixRaysFine ((k * mixN + j) * 2 + 1) - mixRaysFine ((k * mixN + j) * 2)) ≤ x
    exact (le_run _ (turned h s d k) (mixProof.acrossRun.eq_def (turned h) _ _ _ _) l).trans m
  --> c : ¬f d k j = 0  ⊢ turned h s d k t ≤ quick h (s * 2 * mixN * mixS + f d k j / 4) (f d k j % 4)
  rw [turned.spec, add_mul _ d, add_assoc, add_mul]
  --> ⊢ Turned h (s * 2 * mixN * mixS + (d * mixN + k) * mixS + t) ≤ …
  apply a
  --> ⊢ s * 2 * mixN * mixS + f d k j / 4 ≤ … + t ∧ s * 2 * mixN * mixS + (d * mixN + k) * mixS + t ≤ s * 2 * mixN * mixS + f d k j / 4 + f d k j % 4 ∧ f d k j % 4 < 4
  generalize mixRaysFine = R, mixN = n, mixS = S at l w ⊢
  --> R : ℕ → ℕ;  n S : ℕ;  l : R ((k * n + j) * 2) ≤ t ∧ t < R ((k * n + j) * 2 + 1)
  --> w : f d k j = have l := R ((k * n + j) * 2); have n_1 := R ((k * n + j) * 2 + 1) - l; if 0 < n_1 ∧ n_1 < 5 ∧ R ((j * n + k) * 2 + 1) ≤ R ((j * n + k) * 2) then ((d * n + k) * S + l) * 4 + (n_1 - 1) else 0
  --> ⊢ s * 2 * n * S + f d k j / 4 ≤ s * 2 * n * S + (d * n + k) * S + t ∧ s * 2 * n * S + (d * n + k) * S + t ≤ s * 2 * n * S + f d k j / 4 + f d k j % 4 ∧ f d k j % 4 < 4
  dsimp only at w
  --> w : f d k j = if 0 < R ((k * n + j) * 2 + 1) - R ((k * n + j) * 2) ∧ R ((k * n + j) * 2 + 1) - R ((k * n + j) * 2) < 5 ∧ … then ((d * n + k) * S + R ((k * n + j) * 2)) * 4 + (R ((k * n + j) * 2 + 1) - R ((k * n + j) * 2) - 1) else 0
  split_ifs at w <;> omega

theorem means : Pass.Means 1 mixN 0 mixN mixZonesFine (Fine0 h) (Fine1 h) (FineSum0 h) (FineRise0 h) ∧ Pass.Means 1 mixN 1 1 mixZonesFine
    (Fine1 h) (Fine2 h) (FineSum1 h) fun o a b => Fine1 h (o + 1 * a) + FineRise1 h (o + 1 * b) - FineRise1 h (o + 1 * a) := by
  have l (i) : i % mixN < mixN := by rw [rings_eq.1]; /-> ⊢ i % 1024 < 1024 -/ omega
  constructor <;> intro p <;> simp only [Fine1.spec h p, Fine2.spec, Pass.mean, mixGauge.spec, mixEdge, dec_div, dec_mod, l, Nat.reduceLT, Nat.reduceMod, Nat.reduceSub, ↓reduceIte]

end G1.Mix.Run
end
end

section -- G1.Mix.Schur
/-! The weights mix if the two quadratic forms are positive. -/

noncomputable section
namespace G1.Mix.Run
open Finset Numerics MeasureTheory
attribute [local irreducible] mixS mixN rtG rtBins rtCount mixOnAtom own

theorem weight_mass (h : Facts) : 0 < ∫ x, wgt 2 x ∂strip := by
  rw [integral_pos_iff_support_of_nonneg (fit h 2).nonneg (fit h 2).dom.int, Function.support_eq_univ fun x => ((fit h 2).pos x).ne']
  --> ⊢ 0 < strip Set.univ
  simp [strip, Measure.volume_eq_prod]

theorem complete {s ω k L c q : ℝ} (p : 0 < s) (a : ω * ω / s + s / 512 ≤ L + ω) (b : (k ^ 2 + 512 * (1 / 2 ^ 17) ^ 2) / s ≤ q)
    (e : |c - ω * k / s| ≤ 1 / 2 ^ 17) (u y m : ℝ) : 2 * k * (m * u) + -L * y ^ 2 - 2 * c * (m * y) - q * m ^ 2 ≤ ω * (u - y) ^ 2 + (s - ω) * u ^ 2 := by
  grw [← e, sq_abs] at b
  --> b : (k ^ 2 + 512 * (c - ω * k / s) ^ 2) / s ≤ q
  have : 0 ≤ ((ω * y + k * m - s * u) ^ 2 + (s * y + 512 * (c - ω * k / s) * m) ^ 2 / 512) / s := by positivity
  linear_combination (norm := (apply le_of_eq; field_simp; ring)) y ^ 2 * a + m ^ 2 * b + this

variable (h : Facts) (a : Atom)

theorem omega_le {o w b n : ℕ} {x : ℝ} (e : o = mixOmega w n b) (q : x ≤ n / 2 ^ 32) :
    ∃ u v : ℝ, o / 2 ^ 32 = u * (w / 2 ^ 32) ∧ o / 2 ^ 32 = v * (b / 2 ^ 32) ∧ u * x + mixRate / 65536 * v ≤ 1 := by
  rw [mixOmega] at e
  --> e : o = if b = 0 then 0 else 4294967296 * w / (n + (65536 * mixRate * w / b + 1))
  obtain rfl | p := eq_or_ne o 0
  --> e : 0 = if b = 0 then 0 else 4294967296 * w / (n + (65536 * mixRate * w / b + 1))
  --> ⊢ ∃ u v, ↑0 / 2 ^ 32 = u * (↑w / 2 ^ 32) ∧ ↑0 / 2 ^ 32 = v * (↑b / 2 ^ 32) ∧ u * x + ↑mixRate / 65536 * v ≤ 1
  · exact ⟨0, 0, by simp⟩
  --> p : o ≠ 0
  have hb : b ≠ 0 := by rintro rfl; /-> e : o = if 0 = 0 then 0 else 4294967296 * w / (n + (65536 * mixRate * w / 0 + 1))  ⊢ False -/ exact p e
  have hw : w ≠ 0 := by rintro rfl; /-> e : o = if b = 0 then 0 else 4294967296 * 0 / (n + (65536 * mixRate * 0 / b + 1))  ⊢ False -/ simp [e] at p
  refine ⟨o / w, o / b, by field_simp, by field_simp, ?_⟩
  --> ⊢ ↑o / ↑w * x + ↑mixRate / 65536 * (↑o / ↑b) ≤ 1
  have l := Nat.mul_le_of_le_div _ _ _ (e.trans (if_neg hb)).le
  --> l : o * (n + (65536 * mixRate * w / b + 1)) ≤ 4294967296 * w
  rw [← Nat.cast_le (α := ℝ)] at l
  --> l : ↑(o * (n + (65536 * mixRate * w / b + 1))) ≤ ↑(4294967296 * w)
  push_cast at l
  --> l : ↑o * (↑n + (↑(65536 * mixRate * w / b) + 1)) ≤ 4294967296 * ↑w
  grw [← lt_div_succ] at l
  --> l : ↑o * (↑n + ↑(65536 * mixRate * w) / ↑b) ≤ 4294967296 * ↑w
  grw [q]
  --> ⊢ ↑o / ↑w * (↑n / 2 ^ 32) + ↑mixRate / 65536 * (↑o / ↑b) ≤ 1
  push_cast at l; field_simp at l ⊢; /-> l : ↑o * (↑n * ↑b + 65536 * ↑mixRate * ↑w) ≤ ↑w * ↑b * 4294967296  ⊢ ↑o * (↑n * 65536 * ↑b + ↑mixRate * ↑w * 2 ^ 32) ≤ 65536 * ↑w * ↑b * 2 ^ 32 -/ linarith only [l]

end G1.Mix.Run
end
end

section -- G1.Mix.Play
/-! `State` is descent with momentum, up to rounding. -/

noncomputable section
namespace G1.Mix.Run
open Finset Numerics MeasureTheory Matrix Chance
attribute [local irreducible] mixS mixN rtG rtBins rtCount rtSpan rtNode own rtHubs rtCells rtPairs rtAt2 rtAt3 rtAt4 rtAt5 rtAt6 rtAt7 rtAt8 rtRound rtBig rtZero
variable {a b e i k m n o o' p v : ℕ} {d : Draw} (h : Facts) (j : Node 0) (c : Node 1)
def links (m o v : ℕ) (f : ℕ → ℕ) : ℕ :=
  ∑ k ∈ range (m * (Start h o (v + 1) - Start h o v)), link h o (Start h o v + k) / 1048576 * f (link h o (Start h o v + k) % 1048576)

theorem sum_mean (l : m < 2) (f : ℕ → ℕ) : ∑ i ∈ range (m * n), f i = m * ∑ i ∈ range n, f i := by interval_cases m <;> simp

theorem sevens (f : ℕ → ℕ) : ∑ j ∈ range ((n + 6) / 7), ∑ k ∈ range (min (n - 7 * j) 7 % 8), f (a + 7 * j + k) = ∑ k ∈ range n, f (a + k) := by
  rw [sum_range_induction _ (fun j => ∑ k ∈ range (min n (7 * j)), f (a + k)) (by simp)]
  --> ⊢ ∑ k ∈ range (min n (7 * ((n + 6) / 7))), f (a + k) = ∑ k ∈ range n, f (a + k)
  · congr 2; /-> ⊢ min n (7 * ((n + 6) / 7)) = n -/ omega
  --> ⊢ ∀ k < (n + 6) / 7, ∑ k ∈ range (min n (7 * (k + 1))), f (a + k) = ∑ k ∈ range (min n (7 * k)), f (a + k) + ∑ k_1 ∈ range (min (n - 7 * k) 7 % 8), f (a + 7 * k + k_1)
  intro j _
  --> j : ℕ;  a✝ : j < (n + 6) / 7
  --> ⊢ ∑ k ∈ range (min n (7 * (j + 1))), f (a + k) = ∑ k ∈ range (min n (7 * j)), f (a + k) + ∑ k ∈ range (min (n - 7 * j) 7 % 8), f (a + 7 * j + k)
  simp only [add_assoc]; rw [show min n (7 * j) = 7 * j by omega, ← sum_range_add fun k => f (a + k)]; congr 2; /-> ⊢ min n (7 * (j + 1)) = 7 * j + min (n - 7 * j) 7 % 8 -/ omega

theorem short_sum (f : ℕ → ℕ) : (if n = 0 then 0 else if n < 8 then ∑ k ∈ range (n % 8), f k else ∑ k ∈ range n, f k) = ∑ k ∈ range n, f k := by
  split_ifs <;> simp [*, Nat.mod_eq_of_lt]

theorem range_lt (l : e < 2 ∧ (k < 2 ∧ v < rtCount k * 96 ∧ a + rtPairs + 96 ≤ p ∨ 2 ≤ k ∧ a + rtCount (3 - k) * 96 + 96 ≤ p)) : a + Range h k (v * 2 + e) < p := by
  simp only [Range.spec, dec_div l.1, dec_mod l.1, rtRange]
  --> ⊢ a + ((if k < 2 then rtNode k 2 (v / 96) * rtCount (k + 2) + rtSpan (k + 2) 0 (v / 96) (v % 96) e else rtSpan (3 - k) (v / 96 % rtCount k) (v / 96 / rtCount k) (v % 96) e) * 96 + v % 96) < p
  have s (k g) (l) := span_le h (k := k) (g := g) (j := v / 96) (s := v % 96) (e := e) l
  --> s : ∀ (k g : ℕ), k < 4 ∧ e < 2 → rtSpan k g (v / 96) (v % 96) e ≤ rtCount k
  split_ifs with c
  swap; have := span_le h (k := 3 - k) (g := v / 96 % rtCount k) (j := v / 96 / rtCount k) (s := v % 96) (e := e); /-> c : ¬k < 2;  this : rtSpan (3 - k) (v / 96 % rtCount k) (v / 96 / rtCount k) (v % 96) e ≤ rtCount (3 - k)  ⊢ a + (rtSpan (3 - k) (v / 96 % rtCount k) (v / 96 / rtCount k) (v % 96) e * 96 + v % 96) < p -/ omega
  --> c : k < 2
  --> ⊢ a + ((rtNode k 2 (v / 96) * rtCount (k + 2) + rtSpan (k + 2) 0 (v / 96) (v % 96) e) * 96 + v % 96) < p
  have a := (h.rtSorted k (by omega) (v / 96) (by omega)).1
  --> l : e < 2 ∧ (k < 2 ∧ v < rtCount k * 96 ∧ a✝ + rtPairs + 96 ≤ p ∨ 2 ≤ k ∧ a✝ + rtCount (3 - k) * 96 + 96 ≤ p)
  --> a : rtNode k 2 (v / 96) < if k < 2 then rtCount (3 - k) else 1
  --> ⊢ a✝ + ((rtNode k 2 (v / 96) * rtCount (k + 2) + rtSpan (k + 2) 0 (v / 96) (v % 96) e) * 96 + v % 96) < p
  grw [s _ _ (by omega), ← Nat.add_one_mul, Nat.add_one_le_of_lt a]
  --> ⊢ a✝ + ((if k < 2 then rtCount (3 - k) else 1) * rtCount (k + 2) * 96 + v % 96) < p
  have := h.rtSizes; have := mul_comm (rtCount 2) (rtCount 3)
  --> this✝ : 0 < mixRate ∧ rtBins * rtG = mixN ∧ rtHubs = rtCount 0 * 96 ∧ rtCells = rtCount 1 * 96 ∧ rtPairs = rtCount 2 * rtCount 3 * 96 ∧ 0 < rtCells ∧ rtHubs < rtCells ∧ 9 * rtHubs + 30 * rtCells ≤ 17222500
  --> this : rtCount 2 * rtCount 3 = rtCount 3 * rtCount 2
  interval_cases k <;> simp <;> omega

theorem sizes : rtAt2 = 841056 ∧ rtAt3 = 841057 ∧ rtAt4 = 1179649 ∧ rtAt5 = 1651297 ∧ rtAt6 = 1989889 ∧ rtAt7 = 2359297 ∧ rtAt8 = 2359298 ∧
    rtRound = 2830946 ∧ rtHubs = 338592 ∧ rtCells = 471648 ∧ rtPairs = 369408 ∧ rtCount 0 = 3527 ∧ rtCount 1 = 4913 := by decide +kernel

theorem ends_eq (v) (l : e < 2) : letI E i := Ends h ((i + v) * 2 + e)
    (v < rtPairs → E rtCells = Range h 2 (v * 2 + e) ∧ E rtAt6 = Range h 3 (v * 2 + e)) ∧
    (v < rtHubs → E rtAt3 = Range h 0 (v * 2 + e) ∧ E rtAt5 = Start h 0 (v + e)) ∧ (v < rtCells → E rtAt8 = Range h 1 (v * 2 + e) ∧ E rtAt4 = Start h 1 (v + e)) := by
  have s := sizes
  --> s : rtAt2 = 841056 ∧ rtAt3 = 841057 ∧ rtAt4 = 1179649 ∧ rtAt5 = 1651297 ∧ rtAt6 = 1989889 ∧ rtAt7 = 2359297 ∧ rtAt8 = 2359298 ∧ rtRound = 2830946 ∧ rtHubs = 338592 ∧ rtCells = 471648 ∧ rtPairs = 369408 ∧ rtCount 0 = 3527 ∧ rtCount 1 = 4913
  simp only [Ends.spec, dec_div l, dec_mod l, Nat.add_sub_cancel_left]
  refine ⟨?_, ?_, ?_⟩ <;> refine fun _ => ⟨?_, ?_⟩ <;> (repeat rw [if_neg (by omega)]) <;> exact if_pos (by omega)

/-- One round, which starts at `T b`. -/
structure Round (m α β b : ℕ) (B T : ℕ → ℕ) : Prop where
  along : ∀ v < rtCells, T (b + v) = T (b + v - 96) + Scale h v * T (b + v - rtCells)
  across : ∀ v < rtPairs, T (b + rtCells + v) = T (b + rtCells + v - 96) + span h 2 v (T <| b - 96 + ·)
  e : ∀ v < 1, T (b + rtAt2 + v) = 262144 * rtBig - (∑ v ∈ range (m * rtCells), Mu h v * T (b + v - rtCells)) / rtTotal
  y : ∀ v < rtHubs, T (b + rtAt3 + v) = rtDither (span h 0 v (T <| b + rtCells - 96 + ·) + T (b + rtAt2)) 262144 (B (rtAt3 + v)) - rtBig
  r : ∀ v < rtCells, T (b + rtAt4 + v) = Mu h v * (T (b + v - rtCells) + B (rtAt4 + v) - (rtBig + links h m 1 v (T <| b + rtAt3 + ·) / 65536))
  z : ∀ v < rtHubs, T (b + rtAt5 + v) = T (b + rtAt5 + v - 96) + ((links h m 0 v (T <| b + rtAt4 + ·) / 65536 + Nu h v * T (b + rtAt3 + v)) / 64 + B (rtAt5 + v))
  back : ∀ v < rtPairs, T (b + rtAt6 + v) = T (b + rtAt6 + v - 96) + span h 3 v (T <| b + rtAt5 - 96 + ·)
  sum : ∀ v < 1, T (b + rtAt7 + v) = 4096 * rtBig + (∑ s ∈ range (m * 96), (T (b + rtAt5 - 96 + (rtHubs + s)) - T (b + rtAt5 - 96 + s))) / rtTotal
  x : ∀ v < rtCells, T (b + rtAt8 + v) = rtStep α β (T (b + rtAt8 + v - rtRound)) (T (b + rtAt8 + v - rtRound - rtRound))
    (T (b + rtAt4 + v) / Mu h v + rtDither (T (b + rtAt7)) 4096 (B (rtAt8 + v))) (2 * rtBig + Scale h v * span h 1 v (T <| b + rtAt6 - 96 + ·) / (4096 * Mu h v))

theorem prefix_of {T x : ℕ → ℕ} (e : ∀ v < n, T (b + v) = T (b + v - 96) + x v) (l : 96 ≤ b ∧ k = n) : Prefix (T <| b - 96 + ·) x k :=
  fun v k => by convert e v (by omega) using 2 <;> grind

theorem near_div (a b : ℕ) : ((a / b : ℕ) : ℝ) ≤ a / b ∧ (a / b : ℝ) ≤ (a / b : ℕ) + 1 := ⟨Nat.cast_div_le, lt_div_succ a b⟩

theorem dither_near (a n b : ℕ) (p : 0 < n := by simp) : a / n + b - 1 ≤ (rtDither a n b : ℝ) ∧ (rtDither a n b : ℝ) ≤ a / n + b + 1 := by
  have k := near_div (a + b % n) n
  --> k : ↑((a + b % n) / n) ≤ ↑(a + b % n) / ↑n ∧ ↑(a + b % n) / ↑n ≤ ↑((a + b % n) / n) + 1
  have l : ((b % n : ℕ) / n : ℝ) ∈ Set.Icc 0 1 := ⟨by positivity, div_le_one_of_le₀ (mod_cast (b.mod_lt p).le) (by simp)⟩
  push_cast [rtDither, add_div] at k ⊢
  --> k : ↑((a + b % n) / n) ≤ ↑a / ↑n + ↑(b % n) / ↑n ∧ ↑a / ↑n + ↑(b % n) / ↑n ≤ ↑((a + b % n) / n) + 1
  --> ⊢ ↑a / ↑n + ↑b - 1 ≤ ↑((a + b % n) / n) + ↑b ∧ ↑((a + b % n) / n) + ↑b ≤ ↑a / ↑n + ↑b + 1
  constructor <;> linarith only [k.1, k.2, l.1, l.2]

theorem step_near (e : n = rtStep a b i o p m) (z : n ≠ 0) : |((16384 + a) / 65536 : ℝ)⁻¹ * (i + b / 65536 * (i - o) - n) - (p - m)| ≤ 2 := by
  have k : 65536 * n + (b * o + (16384 + a) * p) ≤ (65536 + b) * i + (16384 + a) * m + 32768 ∧
    (65536 + b) * i + (16384 + a) * m ≤ 32768 + 65536 * n + (b * o + (16384 + a) * p) := by rw [rtStep] at e; /-> e : n = ((65536 + b) * i + (16384 + a) * m + 32768 - (b * o + (16384 + a) * p)) / 65536 -/ omega
  push_cast [← Nat.cast_le (α := ℝ)] at k
  --> k : 65536 * ↑n + (↑b * ↑o + (16384 + ↑a) * ↑p) ≤ (65536 + ↑b) * ↑i + (16384 + ↑a) * ↑m + 32768 ∧ (65536 + ↑b) * ↑i + (16384 + ↑a) * ↑m ≤ 32768 + 65536 * ↑n + (↑b * ↑o + (16384 + ↑a) * ↑p)
  rw [abs_le]; field_simp
  --> ⊢ -(2 * (16384 + ↑a)) ≤ 65536 * ↑i + ↑b * (↑i - ↑o) - 65536 * ↑n - (16384 + ↑a) * (↑p - ↑m) ∧ 65536 * ↑i + ↑b * (↑i - ↑o) - 65536 * ↑n - (16384 + ↑a) * (↑p - ↑m) ≤ 2 * (16384 + ↑a)
  constructor <;> linarith only [k.1, k.2, a.cast_nonneg (α := ℝ)]

def place : (Node 0 ⊕ Node 1) ⊕ Node 0 ⊕ Node 1 → ℕ := Sum.elim (Sum.elim (rtAt3 + ·) (rtAt4 + ·)) (Sum.elim (rtAt5 + ·) (rtAt8 + ·))
def shift : (Node 0 ⊕ Node 1) ⊕ Node 0 ⊕ Node 1 → ℝ := (fun f => Sum.elim f f) (Sum.elim (fun _ => 0) fun _ => rtBig)

end G1.Mix.Run
end
end

section -- G1.Mix.Main
noncomputable section
namespace G1.Mix
open Numerics
variable (h : Facts)
include h

end G1.Mix
end
end

section -- G12.W.Line
/-! On a pair of null lines, `logdet` is a contraction of the Dirichlet space. -/

noncomputable section
namespace G12.An
open MeasureTheory Complex Filter Topology Set ComplexConjugate
open Real (circleAverage)
open scoped Real

def CS (z : ℂ) (a b : ℝ) := ∀ s ≥ 0, ∀ t ≥ 0, 2 * s * t * ‖z‖ ≤ s ^ 2 * a + t ^ 2 * b

theorem CS.left {z a b} (h : CS z a b) : 0 ≤ a := by simpa using h 1 zero_le_one 0 le_rfl
theorem CS.right {z a b} (h : CS z a b) : 0 ≤ b := by simpa using h 0 le_rfl 1 zero_le_one
theorem CS.add {z w a b c d} (h : CS z a b) (k : CS w c d) : CS (z + w) (a + c) (b + d) := fun s p t q => by
  --> ⊢ 2 * s * t * ‖z + w‖ ≤ s ^ 2 * (a + c) + t ^ 2 * (b + d)
  grw [norm_add_le]; /-> ⊢ 2 * s * t * (‖z‖ + ‖w‖) ≤ s ^ 2 * (a + c) + t ^ 2 * (b + d) -/ linarith [h s p t q, k s p t q]
theorem CS.sq {z a b} (h : CS z a b) : ‖z‖ ^ 2 ≤ a * b := by
  have := discrim_le_zero (a := a) (b := -2 * ‖z‖) (c := b) fun x => by
    --> x : ℝ  ⊢ 0 ≤ a * (x * x) + -2 * ‖z‖ * x + b
    nlinarith [h |x| (abs_nonneg x) 1 zero_le_one, congr($(sq_abs x) * a), le_abs_self x, norm_nonneg z]
  --> this : discrim a (-2 * ‖z‖) b ≤ 0
  unfold discrim at this; /-> this : (-2 * ‖z‖) ^ 2 - 4 * a * b ≤ 0 -/ linarith
theorem CS.le {z a b} (h : CS z a b) : ‖z‖ ≤ √a * √b := Real.sqrt_mul h.left b ▸ Real.le_sqrt_of_sq_le h.sq

theorem cs_int {α : Type} [MeasurableSpace α] {μ : Measure α} {f g : α → ℂ} (a : Integrable (‖f ·‖ ^ 2) μ) (b : Integrable (‖g ·‖ ^ 2) μ) :
    CS (∫ a, f a * g a ∂μ) (∫ a, ‖f a‖ ^ 2 ∂μ) (∫ a, ‖g a‖ ^ 2 ∂μ) := by
  intro s _ t _
  --> s : ℝ;  a✝¹ : s ≥ 0;  t : ℝ;  a✝ : t ≥ 0
  --> ⊢ 2 * s * t * ‖∫ (a : α), f a * g a ∂μ‖ ≤ s ^ 2 * ∫ (a : α), ‖f a‖ ^ 2 ∂μ + t ^ 2 * ∫ (a : α), ‖g a‖ ^ 2 ∂μ
  grw [norm_integral_le_integral_norm]
  --> ⊢ 2 * s * t * ∫ (a : α), ‖f a * g a‖ ∂μ ≤ s ^ 2 * ∫ (a : α), ‖f a‖ ^ 2 ∂μ + t ^ 2 * ∫ (a : α), ‖g a‖ ^ 2 ∂μ
  simp only [← integral_const_mul, ← integral_add (a.const_mul _) (b.const_mul _), norm_mul]
  --> ⊢ ∫ (a : α), 2 * s * t * (‖f a‖ * ‖g a‖) ∂μ ≤ ∫ (a : α), s ^ 2 * ‖f a‖ ^ 2 + t ^ 2 * ‖g a‖ ^ 2 ∂μ
  exact integral_mono_of_nonneg (.of_forall fun _ => by positivity) ((a.const_mul _).add (b.const_mul _))
    (.of_forall fun a => by linarith [sq_nonneg (s * ‖f a‖ - t * ‖g a‖)])

theorem log_const {E : Type} [NormedAddCommGroup E] [NormedSpace ℝ E] {s : Set E} (c : Convex ℝ s) {F : E → ℂ} (h : ContinuousOn F s)
    {a b} (ha : a ∈ s) (hb : b ∈ s) (e : ∀ x ∈ s, exp (F x) = exp (F b)) : F a = F b :=
  isCoveringMap_exp.constOn_of_comp c.isPreconnected h (fun x h y k => by simp only [e x h, e y k]) ha hb

abbrev 𝔻 := Metric.closedBall (0 : ℂ) 1
def area : Measure ℂ := NNReal.pi⁻¹ • volume.restrict 𝔻
def atom (p : Polynomial ℂ) (F : ℂ → ℂ) := circleAverage (fun z => conj (z * p.eval z) * F z) 0 1
def nrm (p : Polynomial ℂ) := ∫ z, ‖p.eval z‖ ^ 2 ∂area

variable {F H m : ℂ → ℂ} {p q : Polynomial ℂ} {ℓ ℓ' : ℂ → V} {f g : V → ℂ} {x y : Fnl} {h h' : V → V} {Z : V} {R e : ℝ}

theorem cpt_area : Cpt area 𝔻 :=
  have := isFiniteMeasure_restrict.2 (measure_closedBall_lt_top (μ := volume) (x := (0 : ℂ)) (r := 1)).ne
  ⟨isFiniteMeasureSMulNNReal, isCompact_closedBall .., Measure.ae_smul_measure (ae_restrict_mem measurableSet_closedBall) _⟩

theorem polar (h : ContinuousOn F 𝔻) : ∫ z, F z ∂area = ∫ r in Ioc (0 : ℝ) 1, 2 * r * circleAverage F 0 r := by
  have e (p) : Complex.polarCoord.symm p = circleMap 0 p.1 p.2 := by simp [circleMap, exp_mul_I]
  rw [area, integral_smul_nnreal_measure, ← integral_indicator measurableSet_closedBall, ← Complex.integral_comp_polarCoord_symm,
    setIntegral_eq_of_subset_of_forall_sdiff_eq_zero (s := Ioc 0 1 ×ˢ _) _root_.polarCoord.open_target.measurableSet (prod_mono_left Ioc_subset_Ioi_self),
    setIntegral_congr_fun (g := fun p => p.1 • F (circleMap 0 p.1 p.2)) (measurableSet_Ioc.prod measurableSet_Ioo),
    Measure.volume_eq_prod, setIntegral_prod, NNReal.smul_def, ← integral_smul]
  --> ⊢ ∫ (a : ℝ) in Ioc 0 1, ↑NNReal.pi⁻¹ • ∫ (y : ℝ) in Ioo (-π) π, (a, y).1 • F (circleMap 0 (a, y).1 (a, y).2) = …
  · congr with r
    --> r : ℝ
    --> ⊢ ↑NNReal.pi⁻¹ • ∫ (y : ℝ) in Ioo (-π) π, (r, y).1 • F (circleMap 0 (r, y).1 (r, y).2) = 2 * ↑r * circleAverage F 0 r
    rw [Real.circleAverage_eq_integral_add (-π), intervalIntegral.integral_comp_add_right fun θ => F (circleMap 0 r θ),
      intervalIntegral.integral_of_le (by simp [Real.pi_nonneg]), integral_Ioc_eq_integral_Ioo, show 2 * π + -π = π by ring]
    --> ⊢ … = 2 * ↑r * (2 * π)⁻¹ • ∫ (t : ℝ) in Ioo (0 + -π) π, F (circleMap 0 r t) ∂volume
    simp [integral_const_mul, field]
  --> ⊢ IntegrableOn (fun x => x.1 • F (circleMap 0 x.1 x.2)) (Ioc 0 1 ×ˢ Ioo (-π) π) (volume.prod volume)
  · refine (ContinuousOn.integrableOn_compact (isCompact_Icc.prod isCompact_Icc) ?_).mono_set (prod_mono Ioc_subset_Icc_self Ioo_subset_Icc_self)
    --> ⊢ ContinuousOn (fun x => x.1 • F (circleMap 0 x.1 x.2)) (Icc 0 1 ×ˢ Icc (-π) π)
    exact continuousOn_fst.smul (h.comp' (by unfold circleMap; fun_prop) fun p h => by simp [abs_of_nonneg h.1.1, h.1.2])
  --> ⊢ EqOn (fun x => x.1 • (Metric.closedBall 0 1).indicator F (↑Complex.polarCoord.symm x)) (fun p => p.1 • F (circleMap 0 p.1 p.2)) (Ioc 0 1 ×ˢ Ioo (-π) π)
  all_goals intro p; simp +contextual only [e]; simp +contextual [abs_of_pos]
  --> p : ℝ × ℝ
  --> ⊢ 0 < p.1 → -π < p.2 → p.2 < π → (p.1 ≤ 1 → π ≤ p.2) → p.1 = 0 ∨ (p.1 ≤ 1 → F (circleMap 0 p.1 p.2) = 0)
  grind

theorem cauchy (h : DifferentiableOn ℂ F 𝔻) {r : ℝ} (l : r ∈ Ioc 0 1) (k : ℕ) :
    circleAverage (fun z => conj z ^ k * F z) 0 r = r ^ (2 * k) * (iteratedDeriv k F 0 / k.factorial) := by
  rw [Real.circleAverage_eq_circleIntegral l.1.ne', circleIntegral.integral_congr (g := fun z => r ^ (2 * k) * (1 / (z - 0) ^ (k + 1)) • F z) l.1.le,
    circleIntegral.integral_const_mul, (h.mono (Metric.closedBall_subset_closedBall l.2)).circleIntegral_one_div_sub_center_pow_smul l.1]
  --> ⊢ (2 * ↑π * I)⁻¹ • (↑r ^ (2 * k) * (2 * ↑π * I / ↑k.factorial) • iteratedDeriv k F 0) = …
  · simp [field]
  --> ⊢ EqOn (fun z => (z - 0)⁻¹ • ((starRingEnd ℂ) z ^ k * F z)) (fun z => ↑r ^ (2 * k) * (1 / (z - 0) ^ (k + 1)) • F z) (Metric.sphere 0 r)
  · intro z s
    --> z : ℂ;  s : z ∈ Metric.sphere 0 r
    --> ⊢ (fun z => (z - 0)⁻¹ • ((starRingEnd ℂ) z ^ k * F z)) z = (fun z => ↑r ^ (2 * k) * (1 / (z - 0) ^ (k + 1)) • F z) z
    have := Metric.ne_of_mem_sphere s l.1.ne'
    --> this : z ≠ 0
    simp only [pow_mul, ← mem_sphere_zero_iff_norm.1 s, ← mul_conj', sub_zero, smul_eq_mul, mul_pow]
    --> ⊢ z⁻¹ * ((starRingEnd ℂ) z ^ k * F z) = z ^ k * (starRingEnd ℂ) z ^ k * (1 / z ^ (k + 1) * F z)
    field

theorem atom_int (h : ContinuousOn F 𝔻) (c : Continuous H) : CircleIntegrable (fun z => H z * F z) 0 1 :=
  ((c.continuousOn.mul h).mono Metric.sphere_subset_closedBall).circleIntegrable zero_le_one

theorem atom_eq (h : DifferentiableOn ℂ F 𝔻) :
    atom p F = ∑ k ∈ p.support, conj (p.coeff k) * (iteratedDeriv k (deriv F) 0 / k.factorial / (k + 1)) := by
  simp only [atom, p.eval_eq_sum, p.sum_def, Finset.mul_sum, map_sum, Finset.sum_mul]
  --> ⊢ circleAverage (fun z => ∑ i ∈ p.support, (starRingEnd ℂ) (z * (p.coeff i * z ^ i)) * F z) 0 1 = …
  rw [Real.circleAverage_fun_sum fun _ _ => atom_int h.continuousOn (by fun_prop)]
  --> ⊢ ∑ i ∈ p.support, circleAverage (fun z => …) 0 1 = …
  congr with k
  --> k : ℕ  ⊢ circleAverage (fun z => (starRingEnd ℂ) (z * (p.coeff k * z ^ k)) * F z) 0 1 = …
  convert Real.circleAverage_fun_smul.trans congr(conj (p.coeff k) • $(cauchy h ⟨one_pos, le_rfl⟩ (k + 1))) using 2
  --> ⊢ … = fun z => (starRingEnd ℂ) (p.coeff k) • ((starRingEnd ℂ) z ^ (k + 1) * F z)
  · ext; simp; /-> x✝ : ℂ  ⊢ (starRingEnd ℂ) x✝ * ((starRingEnd ℂ) (p.coeff k) * (starRingEnd ℂ) x✝ ^ k) * F x✝ = (starRingEnd ℂ) (p.coeff k) * ((starRingEnd ℂ) x✝ ^ (k + 1) * F x✝) -/ ring_nf
  --> ⊢ … = (starRingEnd ℂ) (p.coeff k) • (↑1 ^ (2 * (k + 1)) * (iteratedDeriv (k + 1) F 0 / ↑(k + 1).factorial))
  · simp [iteratedDeriv_succ', Nat.factorial_succ, field]

theorem green (h : AnalyticOnNhd ℂ F 𝔻) : atom p F = ∫ z, conj (p.eval z) * deriv F z ∂area := by
  have := h.deriv.continuousOn
  --> this : ContinuousOn (deriv F) 𝔻
  simp only [atom_eq h.differentiableOn, p.eval_eq_sum, p.sum_def, map_sum, Finset.sum_mul, map_mul, map_pow, mul_assoc]
  --> ⊢ ∑ k ∈ p.support, (starRingEnd ℂ) (p.coeff k) * (iteratedDeriv k (deriv F) 0 / ↑k.factorial / (↑k + 1)) = ∫ (z : ℂ), ∑ x ∈ p.support, (starRingEnd ℂ) (p.coeff x) * ((starRingEnd ℂ) z ^ x * deriv F z) ∂area
  rw [integral_finsetSum _ fun _ _ => cpt_area.integrable (by fun_prop)]
  --> ⊢ … = ∑ i ∈ p.support, ∫ (a : ℂ), (starRingEnd ℂ) (p.coeff i) * ((starRingEnd ℂ) a ^ i * deriv F a) ∂area
  congr with k
  --> k : ℕ  ⊢ … = ∫ (a : ℂ), (starRingEnd ℂ) (p.coeff k) * ((starRingEnd ℂ) a ^ k * deriv F a) ∂area
  rw [integral_const_mul, polar (by fun_prop), setIntegral_congr_fun measurableSet_Ioc fun r l => by
    --> r : ℝ;  l : r ∈ Ioc 0 1
    --> ⊢ 2 * ↑r * circleAverage (fun a => (starRingEnd ℂ) a ^ k * deriv F a) 0 r = ?m.612 r
    rw [cauchy h.deriv.differentiableOn l, ← mul_assoc, mul_assoc 2, ← pow_succ', ← ofReal_pow], ← intervalIntegral.integral_of_le zero_le_one]
  --> ⊢ … = (starRingEnd ℂ) (p.coeff k) * ∫ (x : ℝ) in 0..1, 2 * ↑(x ^ (2 * k + 1)) * (iteratedDeriv k (deriv F) 0 / ↑k.factorial)
  simp [-ofReal_pow, intervalIntegral.integral_ofReal, show (2 * k + 1 + 1 : ℂ) = 2 * (k + 1) by ring, field, -mul_eq_mul_left_iff]

theorem atom_congr (e : ∀ z ∈ 𝔻, F z = H z) : atom p F = atom p H :=
  Real.circleAverage_congr_sphere fun z h => congrArg _ (e z (h.trans abs_one).le)
theorem atom_add (a : ContinuousOn F 𝔻) (b : ContinuousOn H 𝔻) : atom p (fun z => F z + H z) = atom p F + atom p H := by
  simp only [atom, mul_add]
  --> ⊢ circleAverage (fun z => (starRingEnd ℂ) (z * Polynomial.eval z p) * F z + (starRingEnd ℂ) (z * Polynomial.eval z p) * H z) 0 1 = circleAverage (fun z => (starRingEnd ℂ) (z * Polynomial.eval z p) * F z) 0 1 + circleAverage (fun z => (starRingEnd ℂ) (z * Polynomial.eval z p) * H z) 0 1
  exact Real.circleAverage_fun_add (atom_int a (by fun_prop)) (atom_int b (by fun_prop))
theorem atom_const (c) : atom p (fun _ => c) = 0 := by simp [green analyticOnNhd_const]
theorem atom_shift (b : ContinuousOn H 𝔻) (e : ∀ z ∈ 𝔻, F z - H z = F 0 - H 0) : atom p F = atom p H := by
  rw [atom_congr fun z h => eq_add_of_sub_eq (e z h), atom_add continuousOn_const b, atom_const, zero_add]

theorem slit {z w : ℂ} (h : z ∈ 𝔻) (l : ‖w‖ < 1) : 1 - z * w ∈ slitPlane :=
  mem_slitPlane_of_norm_lt_one (z := -_) (by grw [norm_neg, norm_mul, mem_closedBall_zero_iff.1 h, one_mul]; /-> ⊢ ‖w‖ < 1 -/ exact l)

theorem atom_log (q : Polynomial ℂ) : ∃ H : ℂ → ℂ, (∀ w, HasDerivAt H (-conj (q.eval (conj w))) w) ∧
    ∀ w, ‖w‖ < 1 → atom q (fun z => log (1 - z * w)) = H w := by
  refine ⟨fun w => ∑ k ∈ q.support, -conj (q.coeff k) / (k + 1) * w ^ (k + 1), fun w => ?_, fun w l => ?_⟩
  --> w : ℂ
  --> ⊢ HasDerivAt (fun w => ∑ k ∈ q.support, -(starRingEnd ℂ) (q.coeff k) / (↑k + 1) * w ^ (k + 1)) … w
  · exact (HasDerivAt.fun_sum fun _ _ => (hasDerivAt_pow _ w).const_mul _).congr_deriv
      (by simp [q.eval_eq_sum, q.sum_def, ← mul_assoc, Nat.cast_add_one_ne_zero])
  --> w : ℂ;  l : ‖w‖ < 1
  --> ⊢ (atom q fun z => log (1 - z * w)) = (fun w => ∑ k ∈ q.support, -(starRingEnd ℂ) (q.coeff k) / (↑k + 1) * w ^ (k + 1)) w
  have d (z) (h : z ∈ 𝔻) := ((hasDerivAt_mul_const w).const_sub 1).clog (slit h l)
  --> d : ∀ z ∈ 𝔻, HasDerivAt (fun t => log (1 - t * w)) (-w / (1 - z * w)) z
  rw [atom_eq fun z h => (d z h).differentiableAt.differentiableWithinAt]
  --> ⊢ ∑ k ∈ q.support, (starRingEnd ℂ) (q.coeff k) * (iteratedDeriv k (deriv fun t => log (1 - t * w)) 0 / ↑k.factorial / (↑k + 1)) = …
  congr with k
  --> k : ℕ
  --> ⊢ (starRingEnd ℂ) (q.coeff k) * (iteratedDeriv k (deriv fun t => log (1 - t * w)) 0 / ↑k.factorial / (↑k + 1)) = -(starRingEnd ℂ) (q.coeff k) / (↑k + 1) * w ^ (k + 1)
  have := (Nat.cast_ne_zero (R := ℂ)).2 k.factorial_ne_zero
  --> this : ↑k.factorial ≠ 0
  rw [EventuallyEq.iteratedDeriv_eq (g := fun z => -w * (-w * z + 1)⁻¹) k (mem_of_superset (Metric.closedBall_mem_nhds 0 one_pos)
    fun z h => (d z h).deriv.trans (by ring_nf)), iteratedDeriv_const_mul_field, iteratedDeriv_eq_iterate, iter_deriv_inv_linear]
  --> ⊢ (starRingEnd ℂ) (q.coeff k) * (-w * (fun x => (-1) ^ k * ↑k.factorial * (-w) ^ k * (-w * x + 1) ^ (-1 - ↑k)) 0 / ↑k.factorial / (↑k + 1)) = …
  simp [mul_right_comm _ _ ((-w) ^ k), ← mul_pow, field, pow_succ]

theorem area_le (h : AnalyticOnNhd ℂ m 𝔻) (l : MapsTo m 𝔻 𝔻) (i : InjOn m 𝔻) :
    ∫ z, ‖q.eval (conj (m z)) * deriv m z‖ ^ 2 ∂area ≤ nrm q := by
  simp only [nrm, area, integral_smul_nnreal_measure]
  --> ⊢ NNReal.pi⁻¹ • ∫ (z : ℂ) in 𝔻, … ∂volume ≤ NNReal.pi⁻¹ • ∫ (z : ℂ) in 𝔻, ‖Polynomial.eval z q‖ ^ 2 ∂volume
  gcongr _ • ?_
  --> ⊢ ∫ (z : ℂ) in 𝔻, ‖Polynomial.eval ((starRingEnd ℂ) (m z)) q * deriv m z‖ ^ 2 ∂volume ≤ ∫ (z : ℂ) in 𝔻, ‖Polynomial.eval z q‖ ^ 2 ∂volume
  refine .trans (le_of_eq ?_) (setIntegral_mono_set (ContinuousOn.integrableOn_compact cpt_area.cpt (by fun_prop))
    (.of_forall fun _ => sq_nonneg _) (MapsTo.image_subset (f := conjCLE ∘ m) fun z h => by simpa using l h).eventuallyLE)
  --> ⊢ … = ∫ (x : ℂ) in ⇑conjCLE ∘ m '' 𝔻, ‖Polynomial.eval x q‖ ^ 2 ∂volume
  rw [integral_image_eq_integral_abs_det_fderiv_smul _ measurableSet_closedBall (fun z k =>
    (conjCLE.hasFDerivAt.comp z ((h z k).differentiableAt.hasDerivAt.hasFDerivAt.restrictScalars ℝ)).hasFDerivWithinAt) (conjCLE.injective.comp_injOn i)]
  --> ⊢ … = ∫ (x : ℂ) in Metric.closedBall 0 1, |(↑conjCLE ∘SL ContinuousLinearMap.restrictScalars ℝ (ContinuousLinearMap.toSpanSingleton ℂ (deriv m x))).det| • ‖Polynomial.eval ((⇑conjCLE ∘ m) x) q‖ ^ 2 ∂volume
  simp [ContinuousLinearMap.det, LinearMap.det_restrictScalars, Algebra.norm_complex_apply, ← Complex.sq_norm, mul_pow, mul_comm]

structure Line (ℓ : ℂ → V) : Prop where
  cont : ContinuousOn ℓ 𝔻
  mem : MapsTo ℓ 𝔻 Ω
  lin : ∃ d : ℂ → ℂ, ∀ T ∈ Ω, ∃ a b, ∀ z ∈ 𝔻, det (ℓ z + T) = d z * (a + b * z)

theorem Line.meas (h : Line ℓ) (p) : Meas fun f => atom p fun z => f (ℓ z) :=
  have m := circleMap_mem_closedBall 0 zero_le_one
  ((Meas.curve (by fun_prop) (h.cont.comp_continuous (continuous_circleMap ..) m) fun θ => h.mem (m θ)).smul _).congr fun _ _ => real_smul

theorem Line.moebius (h : Line ℓ) (k : Line ℓ') : ∃ m d : ℂ → ℂ, AnalyticOnNhd ℂ m 𝔻 ∧ (InjOn m 𝔻 ∨ ∀ z ∈ 𝔻, m z = m 0) ∧
    ∀ z ∈ 𝔻, ∃ c, ∀ w ∈ 𝔻, det (ℓ z + ℓ' w) = c * d w * (1 - w * m z) := by
  obtain ⟨d, u⟩ := h.lin
  --> d : ℂ → ℂ;  u : ∀ T ∈ Ω, ∃ a b, ∀ z ∈ 𝔻, det (ℓ z + T) = d z * (a + b * z)
  obtain ⟨d', v⟩ := k.lin
  --> d' : ℂ → ℂ;  v : ∀ T ∈ Ω, ∃ a b, ∀ z ∈ 𝔻, det (ℓ' z + T) = d' z * (a + b * z)
  have ⟨o, i⟩ : 0 ∈ 𝔻 ∧ 1 ∈ 𝔻 := by simp
  obtain ⟨a, b, u1⟩ := u _ (k.mem i)
  --> a b : ℂ;  u1 : ∀ z ∈ 𝔻, det (ℓ z + ℓ' 1) = d z * (a + b * z)
  obtain ⟨c, e, u0⟩ := u _ (k.mem o)
  --> c e : ℂ;  u0 : ∀ z ∈ 𝔻, det (ℓ z + ℓ' 0) = d z * (c + e * z)
  have n {z w} (s : z ∈ 𝔻) (t : w ∈ 𝔻) := det_ne (add_cl (h.mem s) (cl (k.mem t)))
  --> n : ∀ {z w : ℂ}, z ∈ 𝔻 → w ∈ 𝔻 → det (ℓ z + ℓ' w) ≠ 0
  have j {z} (s : z ∈ 𝔻) := right_ne_zero_of_mul (u0 z s ▸ n s o)
  --> j : ∀ {z : ℂ}, z ∈ 𝔻 → c + e * z ≠ 0
  refine ⟨fun z => 1 - d' 0 / d' 1 * (a + b * z) / (c + e * z), d', fun z s => by fun_prop (disch := exact j s),
    or_iff_not_imp_right.2 fun x z s w t y => by_contra fun y' => x fun r q => ?_, fun z s => ?_⟩
  --> x : ¬∀ z ∈ 𝔻, (fun z => 1 - d' 0 / d' 1 * (a + b * z) / (c + e * z)) z = (fun z => 1 - d' 0 / d' 1 * (a + b * z) / (c + e * z)) 0
  --> z : ℂ;  s : z ∈ 𝔻;  w : ℂ;  t : w ∈ 𝔻
  --> y : (fun z => 1 - d' 0 / d' 1 * (a + b * z) / (c + e * z)) z = (fun z => 1 - d' 0 / d' 1 * (a + b * z) / (c + e * z)) w
  --> y' : ¬z = w;  r : ℂ;  q : r ∈ 𝔻
  --> ⊢ (fun z => 1 - d' 0 / d' 1 * (a + b * z) / (c + e * z)) r = (fun z => 1 - d' 0 / d' 1 * (a + b * z) / (c + e * z)) 0
  · rw [sub_right_inj, div_eq_div_iff (j q) (j o)]
    --> ⊢ d' 0 / d' 1 * (a + b * r) * (c + e * 0) = d' 0 / d' 1 * (a + b * 0) * (c + e * r)
    rw [sub_right_inj, div_eq_div_iff (j s) (j t)] at y
    --> y : d' 0 / d' 1 * (a + b * z) * (c + e * w) = d' 0 / d' 1 * (a + b * w) * (c + e * z)
    exact mul_left_cancel₀ (sub_ne_zero.2 y') (by linear_combination r * y)
  --> z : ℂ;  s : z ∈ 𝔻
  --> ⊢ ∃ c_1, ∀ w ∈ 𝔻, det (ℓ z + ℓ' w) = c_1 * d' w * (1 - w * (fun z => 1 - d' 0 / d' 1 * (a + b * z) / (c + e * z)) z)
  obtain ⟨x, y, v⟩ := v _ (h.mem s)
  --> x y : ℂ;  v : ∀ z_1 ∈ 𝔻, det (ℓ' z_1 + ℓ z) = d' z_1 * (x + y * z_1)
  simp only [add_comm _ (ℓ z)] at v
  --> v : ∀ z_1 ∈ 𝔻, det (ℓ z + ℓ' z_1) = d' z_1 * (x + y * z_1)
  refine ⟨x, fun w t => ?_⟩
  --> w : ℂ;  t : w ∈ 𝔻
  --> ⊢ det (ℓ z + ℓ' w) = x * d' w * (1 - w * (fun z => 1 - d' 0 / d' 1 * (a + b * z) / (c + e * z)) z)
  have := left_ne_zero_of_mul (v 1 i ▸ n s i)
  --> this : d' 1 ≠ 0
  rw [v w t]
  --> ⊢ d' w * (x + y * w) = x * d' w * (1 - w * (fun z => 1 - d' 0 / d' 1 * (a + b * z) / (c + e * z)) z)
  field_simp (disch := first | assumption | convert j s using 1; ring)
  --> ⊢ d' w * (x + y * w) * d' 1 * (c + z * e) = d' w * x * (d' 1 * (c + z * e) - w * (d' 1 * (c + z * e) - d' 0 * (a + b * z)))
  linear_combination d' w * w * ((c + e * z) * (u1 z s - v 1 i) - (a + b * z) * (u0 z s - v 0 o))

theorem Line.pair (h : Line ℓ) (k : Line ℓ') (p q) : ‖atom p fun z => atom q fun w => logdet (ℓ z + ℓ' w)‖ ≤ √(nrm p) * √(nrm q) := by
  obtain ⟨m, d, a, i, e⟩ := h.moebius k
  --> m d : ℂ → ℂ;  a : AnalyticOnNhd ℂ m 𝔻;  i : InjOn m 𝔻 ∨ ∀ z ∈ 𝔻, m z = m 0
  --> e : ∀ z ∈ 𝔻, ∃ c, ∀ w ∈ 𝔻, det (ℓ z + ℓ' w) = c * d w * (1 - w * m z)
  obtain ⟨H, b, l⟩ := atom_log q
  --> H : ℂ → ℂ;  b : ∀ (w : ℂ), HasDerivAt H (-(starRingEnd ℂ) (Polynomial.eval ((starRingEnd ℂ) w) q)) w
  --> l : ∀ (w : ℂ), ‖w‖ < 1 → (atom q fun z => log (1 - z * w)) = H w
  choose! c e using e
  --> c : ℂ → ℂ;  e : ∀ z ∈ 𝔻, ∀ w ∈ 𝔻, det (ℓ z + ℓ' w) = c z * d w * (1 - w * m z)
  have o : 0 ∈ 𝔻 := by simp
  have n {z w} (s : z ∈ 𝔻) (t : w ∈ 𝔻) := add_cl (h.mem s) (cl (k.mem t))
  --> n : ∀ {z w : ℂ}, z ∈ 𝔻 → w ∈ 𝔻 → ℓ z + ℓ' w ∈ Ω
  have j {z} (s : z ∈ 𝔻) : ‖m z‖ < 1 := not_le.1 fun x =>
    have t : (m z)⁻¹ ∈ 𝔻 := by simpa using inv_le_one_of_one_le₀ x
    det_ne (n s t) (by simp [e z s _ t, norm_pos_iff.1 (one_pos.trans_le x)])
  have u {z} (s : z ∈ 𝔻) := holo_logdet.cont.comp' (continuousOn_const.fun_add k.cont) fun _ => n s
  --> u : ∀ {z : ℂ}, z ∈ 𝔻 → ContinuousOn (fun x => logdet (ℓ z + ℓ' x)) 𝔻
  have v {z} (s : z ∈ 𝔻) : ContinuousOn (fun w => log (1 - w * m z)) 𝔻 := .clog (by fun_prop) fun _ t => slit t (j s)
  have A : AnalyticOnNhd ℂ (H ∘ m) 𝔻 := fun z s => (Differentiable.analyticAt (fun w => (b w).differentiableAt) _).comp (a z s)
  rw [atom_shift A.continuousOn fun z s => ?_]
  --> ⊢ ‖atom p (H ∘ m)‖ ≤ √(nrm p) * √(nrm q)
  · obtain i | i := i
    --> i : InjOn m 𝔻
    · grw [green A, (cs_int (cpt_area.integrable (by fun_prop)) (cpt_area.integrable (A.deriv.continuousOn.norm.pow 2))).le,
        ← area_le (q := q) a (fun z s => by simpa using (j s).le) i]
      --> ⊢ √(∫ (a : ℂ), ‖(starRingEnd ℂ) (Polynomial.eval a p)‖ ^ 2 ∂area) * √(∫ (a : ℂ), ‖deriv (H ∘ m) a‖ ^ 2 ∂area) ≤ √(nrm p) * √(∫ (z : ℂ), ‖Polynomial.eval ((starRingEnd ℂ) (m z)) q * deriv m z‖ ^ 2 ∂area)
      exact (congrArg₂ (√· * √·) (by simp [nrm]) (cpt_area.congr fun z s => by
        --> z : ℂ;  s : z ∈ 𝔻
        --> ⊢ ‖deriv (H ∘ m) z‖ ^ 2 = ‖Polynomial.eval ((starRingEnd ℂ) (m z)) q * deriv m z‖ ^ 2
        simp [((b _).comp z (a z s).differentiableAt.hasDerivAt).deriv])).le
    --> i : ∀ z ∈ 𝔻, m z = m 0
    · rw [atom_congr (F := H ∘ m) fun z s => congrArg H (i z s), atom_const, norm_zero]; /-> ⊢ 0 ≤ √(nrm p) * √(nrm q) -/ positivity
  --> z : ℂ;  s : z ∈ 𝔻
  --> ⊢ (atom q fun w => logdet (ℓ z + ℓ' w)) - (H ∘ m) z = (atom q fun w => logdet (ℓ 0 + ℓ' w)) - (H ∘ m) 0
  have := atom_shift (p := q) ((u o).fun_add (v s)) fun w t =>
    log_const (convex_closedBall ..) (((u s).fun_add (v o)).fun_sub ((u o).fun_add (v s))) t o ?_
  --> this : (atom q fun w => logdet (ℓ z + ℓ' w) + log (1 - w * m 0)) = atom q fun i => logdet (ℓ 0 + ℓ' i) + log (1 - i * m z)
  · rw [atom_add (u s) (v o), atom_add (u o) (v s), l _ (j s), l _ (j o)] at this
    --> this : (atom q fun x => logdet (ℓ z + ℓ' x)) + H (m 0) = (atom q fun x => logdet (ℓ 0 + ℓ' x)) + H (m z)
    dsimp; /-> ⊢ (atom q fun w => logdet (ℓ z + ℓ' w)) - H (m z) = (atom q fun w => logdet (ℓ 0 + ℓ' w)) - H (m 0) -/ linear_combination this
  --> w : ℂ;  t : w ∈ 𝔻
  --> ⊢ ∀ x ∈ Metric.closedBall 0 1, cexp (logdet (ℓ z + ℓ' x) + log (1 - x * m 0) - (logdet (ℓ 0 + ℓ' x) + log (1 - x * m z))) = cexp (logdet (ℓ z + ℓ' 0) + log (1 - 0 * m 0) - (logdet (ℓ 0 + ℓ' 0) + log (1 - 0 * m z)))
  refine (fun (x : ∀ w ∈ 𝔻, _ = (c z / c 0)) w t => (x w t).trans (x 0 o).symm) fun w t => ?_
  --> t✝ : w✝ ∈ 𝔻
  --> ⊢ cexp (logdet (ℓ z + ℓ' w) + log (1 - w * m 0) - (logdet (ℓ 0 + ℓ' w) + log (1 - w * m z))) = c z / c 0
  have := mul_ne_zero (e 0 o w t ▸ det_ne (n o t)) (slitPlane_ne_zero (slit t (j s)))
  --> this : c 0 * d w * (1 - w * m 0) * (1 - w * m z) ≠ 0
  simp only [exp_sub, exp_add, exp_logdet (n s t), exp_logdet (n o t), e _ s w t, e _ o w t,
    exp_log (slitPlane_ne_zero (slit t (j s))), exp_log (slitPlane_ne_zero (slit t (j o)))]
  --> ⊢ c z * d w * (1 - w * m z) * (1 - w * m 0) / (c 0 * d w * (1 - w * m 0) * (1 - w * m z)) = c z / c 0
  clear * - this; grind

/-- A potential whose Dirichlet norm on every null line is at most `R`. -/
structure Dir (f : V → ℂ) (R : ℝ) : Prop where
  pos : 0 ≤ R
  pot : ∃ y c, Meas y ∧ y (fun _ => 1) = 0 ∧ ∀ S ∈ Ω, f S = (y fun T => logdet (S + T)) + c
  le : ∀ {ℓ}, Line ℓ → ∀ p, ‖atom p fun z => f (ℓ z)‖ ≤ √(nrm p) * R

theorem Dir.holo (d : Dir f R) : Holo f :=
  have ⟨_, c, m, _, e⟩ := d.pot
  ((m.holo holo_logdet).add (holo_const c)).congr e

theorem holo_add {S} (s : S ∈ Ω) : Holo fun T => logdet (S + T) := by simpa only [add_comm] using holo_logdet.comp (self_id.add (cl s))

theorem Dir.comp (d : Dir f R) : Mob h → Dir (fun S => f (h S)) R := by
  rintro ⟨s, k, t, a, b, e⟩
  --> s : Self h;  k : V → V;  t : Self k;  a b : V → ℂ
  --> e : ∀ S ∈ Ω, ∀ T ∈ Ω, det (h S + T) = a S * b T * det (S + k T)
  obtain ⟨y, c, m, z, r⟩ := d.pot
  --> y : Fnl;  c : ℂ;  m : Meas y;  z : (y fun x => 1) = 0
  --> r : ∀ S ∈ Ω, f S = (y fun T => logdet (S + T)) + c
  obtain ⟨B, o⟩ : ∃ B, B ∈ Ω := ⟨sc 1, by simp [Ω, detRe]⟩
  have u {S} (x : S ∈ Ω) := (holo_add (s S x).1).sub ((holo_add x).comp t)
  --> u : ∀ {S : V}, S ∈ Ω → Holo fun S_1 => logdet (h S + S_1) - logdet (S + k S_1)
  refine ⟨d.pos, ⟨_, (y fun T => logdet (h B + T) - logdet (B + k T)) + c, m.comp t, z, fun S x => ?_⟩, fun ⟨u, v, w, l⟩ =>
    d.le ⟨s.cont.comp u v, fun z i => (s _ (v i)).1, ?_⟩⟩
  --> S : V;  x : S ∈ Ω
  --> ⊢ f (h S) = (y fun S_1 => (fun T => logdet (S + T)) (k S_1)) + ((y fun T => logdet (h B + T) - logdet (B + k T)) + c)
  · have := m.eqOn (holo_const _) fun T v => log_const convex_Ω ((u x).sub (u o)).cont v o fun T v => ?_
    --> this : (y fun T => logdet (h S + T) - logdet (S + k T) - (logdet (h B + T) - logdet (B + k T))) = y fun x => logdet (h S + B) - logdet (S + k B) - (logdet (h B + B) - logdet (B + k B))
    · rw [m.map_sub (u x) (u o), m.map_sub (holo_add (s S x).1) ((holo_add x).comp t), m.map_const, z] at this
      --> this : (((y fun T => logdet (h S + T)) - y fun S_1 => logdet (S + k S_1)) - y fun S => logdet (h B + S) - logdet (B + k S)) = (logdet (h S + B) - logdet (S + k B) - …) * 0
      linear_combination this + r _ (s S x).1
    --> v✝ : T✝ ∈ Ω;  T : V;  v : T ∈ Ω
    --> ⊢ cexp (logdet (h S + T) - logdet (S + k T) - (logdet (h B + T) - logdet (B + k T))) = cexp (logdet (h S + B) - logdet (S + k B) - (logdet (h B + B) - logdet (B + k B)))
    have i {S T} (x : S ∈ Ω) (v : T ∈ Ω) : exp (logdet (h S + T) - logdet (S + k T)) = a S * b T := by
      have j := add_cl x (cl (t T v).1)
      --> j : S + k T ∈ Ω
      simp [exp_sub, exp_logdet j, det_ne j, exp_logdet (add_cl (s S x).1 (cl v)), e S x T v]
    have n {T} (v : T ∈ Ω) := mul_div_mul_right (a S) (a B) (right_ne_zero_of_mul (i o v ▸ exp_ne_zero _))
    --> n : ∀ {T : V}, T ∈ Ω → a S * b T / (a B * b T) = a S / a B
    rw [exp_sub, i x v, i o v, exp_sub, i x o, i o o, n v, n o]
  --> ℓ✝ : ℂ → V;  x✝ : Line ℓ✝;  u : ContinuousOn ℓ✝ 𝔻;  v : MapsTo ℓ✝ 𝔻 Ω;  w : ℂ → ℂ
  --> l : ∀ T ∈ Ω, ∃ a b, ∀ z ∈ 𝔻, det (ℓ✝ z + T) = w z * (a + b * z)
  --> ⊢ ∃ d, ∀ T ∈ Ω, ∃ a b, ∀ z ∈ 𝔻, det (h (ℓ✝ z) + T) = d z * (a + b * z)
  rename_i ℓ _
  --> ℓ : ℂ → V;  x✝ : Line ℓ;  u : ContinuousOn ℓ 𝔻;  v : MapsTo ℓ 𝔻 Ω
  --> l : ∀ T ∈ Ω, ∃ a b, ∀ z ∈ 𝔻, det (ℓ z + T) = w z * (a + b * z)
  --> ⊢ ∃ d, ∀ T ∈ Ω, ∃ a b, ∀ z ∈ 𝔻, det (h (ℓ z) + T) = d z * (a + b * z)
  refine ⟨fun z => a (ℓ z) * w z, fun T x => ?_⟩
  --> T : V;  x : T ∈ Ω  ⊢ ∃ a_1 b, ∀ z ∈ 𝔻, det (h (ℓ z) + T) = (fun z => a (ℓ z) * w z) z * (a_1 + b * z)
  obtain ⟨p, q, l⟩ := l _ (t T x).1
  --> p q : ℂ;  l : ∀ z ∈ 𝔻, det (ℓ z + k T) = w z * (p + q * z)
  exact ⟨b T * p, b T * q, fun z i => by rw [e _ (v i) T x, l z i]; /-> z : ℂ;  i : z ∈ 𝔻  ⊢ a (ℓ z) * b T * (w z * (p + q * z)) = (fun z => a (ℓ z) * w z) z * (b T * p + b T * q * z) -/ ring⟩

structure Small (x : Fnl) (e : ℝ) : Prop where
  pos : 0 ≤ e
  meas : Meas x
  mass : x (fun _ => 1) = 0
  le : ∀ {f R}, Dir f R → ‖x f‖ ≤ e * R

theorem Small.dir (s : Small x e) : Dir (fun S => x fun T => logdet (S + T)) e :=
  ⟨s.pos, ⟨x, 0, s.meas, s.mass, by simp⟩, fun l p => by
    --> ⊢ ‖atom p fun z => x fun T => logdet (ℓ✝ z + T)‖ ≤ √(nrm p) * e
    rw [(l.meas p).comm s.meas holo_logdet, mul_comm]
    --> ⊢ ‖x fun T => atom p fun z => (fun S => logdet (T + S)) (ℓ✝ z)‖ ≤ e * √(nrm p)
    exact s.le ⟨by positivity, ⟨_, 0, l.meas p, atom_const 1, by simp⟩, fun k q => k.pair l q p⟩⟩

end G12.An
end
end

section -- G12.W.Zonal
/-! Gegenbauer polynomials in (trace, determinant), expanded in zonal polynomials. -/

noncomputable section
namespace G12.An
open MeasureTheory Complex Finset ComplexConjugate
variable {p : ℂ × ℂ} {n : ℕ}

def geg : ℕ → ℂ × ℂ → ℂ
  | 0 => fun _ => 1
  | 1 => fun p => 3 / 2 * p.1
  | n + 2 => fun p => ((n + 5 / 2) * p.1 * geg (n + 1) p - (n + 3) * p.2 * geg n p) / (n + 2)
def zon : ℕ → ℂ × ℂ → ℂ
  | n + 2 => fun p => geg (n + 2) p - p.2 * geg n p
  | n => geg n
def ser (c : ℕ → ℕ → ℝ) (n : ℕ) (p : ℂ × ℂ) := ∑ m ∈ range (n / 2 + 1), c (n - m) m * (p.2 ^ m * zon (n - 2 * m) p)

@[fun_prop] theorem geg_smooth : ContDiff ℂ 1 (geg n) := by induction n using Nat.twoStepInduction <;> rw [geg] <;> fun_prop
@[fun_prop] theorem geg_cont : Continuous (geg n) := geg_smooth.continuous
@[fun_prop] theorem zon_cont : Continuous (zon n) := by unfold zon; /-> ⊢ Continuous (match (motive := ℕ → ℂ × ℂ → ℂ) n with | n.succ.succ => fun p => geg (n + 2) p - p.2 * geg n p | n => geg n) -/ split <;> fun_prop
@[fun_prop] theorem ser_cont {c} : Continuous (ser c n) := by unfold ser; /-> ⊢ Continuous fun p => ∑ m ∈ range (n / 2 + 1), ↑(c (n - m) m) * (p.2 ^ m * zon (n - 2 * m) p) -/ fun_prop
theorem geg_star (n p) : conj (geg n p) = geg n (star p) := by induction n using Nat.twoStepInduction <;> simp [geg, map_ofNat, *]
theorem zon_star (n p) : conj (zon n p) = zon n (star p) := by unfold zon; /-> ⊢ (starRingEnd ℂ) ((match (motive := ℕ → ℂ × ℂ → ℂ) n with | n.succ.succ => fun p => geg (n + 2) p - p.2 * geg n p | n => geg n) p) = (match (motive := ℕ → ℂ × ℂ → ℂ) n with | n.succ.succ => fun p => geg (n + 2) p - p.2 * geg n p | n => geg n) (star p) -/ split <;> simp [geg_star]

theorem zon_one (n : ℕ) : zon n (2, 1) = 2 * n + 1 := by
  have (n : ℕ) : geg n (2, 1) = (n + 1) * (n + 2) / 2 := by
    induction n using Nat.twoStepInduction <;> norm_num [geg, *]
    --> a✝¹ : geg n✝ (2, 1) = (↑n✝ + 1) * (↑n✝ + 2) / 2
    --> a✝ : geg (n✝ + 1) (2, 1) = (↑(n✝ + 1) + 1) * (↑(n✝ + 1) + 2) / 2
    --> ⊢ ((↑n✝ + 5 / 2) * 2 * ((↑n✝ + 1 + 1) * (↑n✝ + 1 + 2) / 2) - (↑n✝ + 3) * ((↑n✝ + 1) * (↑n✝ + 2) / 2)) / (↑n✝ + 2) = (↑n✝ + 2 + 1) * (↑n✝ + 2 + 2) / 2
    rw [div_eq_iff (by norm_cast)]; /-> ⊢ … - … = (↑n✝ + 2 + 1) * (↑n✝ + 2 + 2) / 2 * (↑n✝ + 2) -/ ring
  rcases n with _ | _ | n <;> simp [zon, this] <;> ring

theorem geg_deriv {γ : ℂ → ℂ × ℂ} (h : HasDerivAt γ ((γ 0).1 ^ 2 - 2 * (γ 0).2, (γ 0).1 * (γ 0).2) 0) (n : ℕ) :
    HasDerivAt (fun t => geg n (γ t)) ((n + 1) * geg (n + 1) (γ 0) - 3 / 2 * (γ 0).1 * geg n (γ 0)) 0 := by
  have u c := (hasFDerivAt_fst.comp_hasDerivAt 0 h).const_mul c
  --> u : ∀ (c : ℂ), HasDerivAt (fun y => c * (Prod.fst ∘ γ) y) (c * (ContinuousLinearMap.fst ℂ ℂ ℂ) ((γ 0).1 ^ 2 - 2 * (γ 0).2, (γ 0).1 * (γ 0).2)) 0
  have v c := (hasFDerivAt_snd.comp_hasDerivAt 0 h).const_mul c
  --> v : ∀ (c : ℂ), HasDerivAt (fun y => c * (Prod.snd ∘ γ) y) (c * (ContinuousLinearMap.snd ℂ ℂ ℂ) ((γ 0).1 ^ 2 - 2 * (γ 0).2, (γ 0).1 * (γ 0).2)) 0
  induction n using Nat.twoStepInduction with
  --> ⊢ HasDerivAt (fun t => geg 0 (γ t)) ((↑0 + 1) * geg (0 + 1) (γ 0) - 3 / 2 * (γ 0).1 * geg 0 (γ 0)) 0
  | zero => simp [geg, hasDerivAt_const]
  --> ⊢ HasDerivAt (fun t => geg 1 (γ t)) ((↑1 + 1) * geg (1 + 1) (γ 0) - 3 / 2 * (γ 0).1 * geg 1 (γ 0)) 0
  | one => exact (u _).congr_deriv (by simp [geg]; /-> ⊢ 3 / 2 * ((γ 0).1 ^ 2 - 2 * (γ 0).2) = (1 + 1) * ((5 / 2 * (γ 0).1 * (3 / 2 * (γ 0).1) - 3 * (γ 0).2) / 2) - 3 / 2 * (γ 0).1 * (3 / 2 * (γ 0).1) -/ ring)
  | more n a b =>
    --> a : HasDerivAt (fun t => geg n (γ t)) ((↑n + 1) * geg (n + 1) (γ 0) - 3 / 2 * (γ 0).1 * geg n (γ 0)) 0
    --> b : HasDerivAt (fun t => geg (n + 1) (γ t)) ((↑(n + 1) + 1) * geg (n + 1 + 1) (γ 0) - 3 / 2 * (γ 0).1 * geg (n + 1) (γ 0)) 0
    --> ⊢ HasDerivAt (fun t => geg (n + 2) (γ t)) ((↑(n + 2) + 1) * geg (n + 2 + 1) (γ 0) - 3 / 2 * (γ 0).1 * geg (n + 2) (γ 0)) 0
    refine ((((u _).mul b).sub ((v _).mul a)).div_const _).congr_deriv ?_
    simp [geg]; field_simp (disch := norm_cast); ring

theorem zon_rec (n : ℕ) (p) : p.1 * zon (n + 1) p = (2 * n + 4) / (2 * n + 5) * zon (n + 2) p + (2 * n + 2) / (2 * n + 1) * p.2 * zon n p := by
  rcases n with _ | _ | n <;> simp [zon, geg]
  --> ⊢ p.1 * (3 / 2 * p.1) = 4 / 5 * ((5 / 2 * p.1 * (3 / 2 * p.1) - 3 * p.2) / 2 - p.2) + 2 * p.2
  · ring
  --> ⊢ p.1 * ((5 / 2 * p.1 * (3 / 2 * p.1) - 3 * p.2) / 2 - p.2) = (2 + 4) / (2 + 5) * (((1 + 5 / 2) * p.1 * ((5 / 2 * p.1 * (3 / 2 * p.1) - 3 * p.2) / 2) - (1 + 3) * p.2 * (3 / 2 * p.1)) / (1 + 2) - p.2 * (3 / 2 * p.1)) + (2 + 2) / (2 + 1) * p.2 * (3 / 2 * p.1)
  · ring
  · field_simp (disch := norm_cast); ring

theorem ser_two (c n p) : ser c (n + 2) p = c (n + 2) 0 * zon (n + 2) p + p.2 * ser (fun a b => c (a + 1) (b + 1)) n p := by
  rw [ser, Nat.add_div_right _ two_pos, sum_range_succ', add_comm, ser, mul_sum]
  --> ⊢ ↑(c (n + 2 - 0) 0) * (p.2 ^ 0 * zon (n + 2 - 2 * 0) p) + ∑ k ∈ range (n / 2 + 1), ↑(c (n + 2 - (k + 1)) (k + 1)) * (p.2 ^ (k + 1) * zon (n + 2 - 2 * (k + 1)) p) = ↑(c (n + 2) 0) * zon (n + 2) p + ∑ i ∈ range (n / 2 + 1), p.2 * (↑(c (n - i + 1) (i + 1)) * (p.2 ^ i * zon (n - 2 * i) p))
  refine congrArg₂ _ (by simp) (sum_congr rfl fun m h => ?_)
  --> m : ℕ;  h : m ∈ range (n / 2 + 1)
  --> ⊢ ↑(c (n + 2 - (m + 1)) (m + 1)) * (p.2 ^ (m + 1) * zon (n + 2 - 2 * (m + 1)) p) = p.2 * (↑(c (n - m + 1) (m + 1)) * (p.2 ^ m * zon (n - 2 * m) p))
  rw [mem_range] at h
  --> h : m < n / 2 + 1
  rw [show n + 2 - (m + 1) = n - m + 1 by omega, Nat.mul_succ, Nat.add_sub_add_right]; /-> ⊢ ↑(c (n - m + 1) (m + 1)) * (p.2 ^ (m + 1) * zon (n - 2 * m) p) = … -/ ring

def wc : ℕ → ℝ | 0 => 1 | n + 1 => wc n * (2 * n + 2) / (2 * n + 3)
def wd : ℕ → ℝ | 0 => 1 | n + 1 => wd n * (2 * n + 1) / (2 * n + 2)
def cd (a b : ℕ) := wc a * wd b
def cd' (a : ℕ) : ℕ → ℝ | 0 => 0 | b + 1 => cd (a - 1) b

theorem ser_rec (n m : ℕ) {c} (e : c = fun a b => cd (a + m) (b + m)) : ser c (n + 2) p =
    p.1 * ser c (n + 1) p - p.2 * ser c n p + c (n + 1) 0 * (2 * m) / (2 * (n + m) + 5) / (2 * n + 5) * zon (n + 2) p := by
  induction n using Nat.twoStepInduction generalizing m c with
  | more n a _ =>
    --> a : ∀ (m : ℕ) {c : ℕ → ℕ → ℝ}, (c = fun a b => cd (a + m) (b + m)) → ser c (n + 2) p = p.1 * ser c (n + 1) p - p.2 * ser c n p + ↑(c (n + 1) 0) * (2 * ↑m) / (2 * (↑n + ↑m) + 5) / (2 * ↑n + 5) * zon (n + 2) p
    --> a✝ : ∀ (m : ℕ) {c : ℕ → ℕ → ℝ}, (c = fun a b => cd (a + m) (b + m)) → ser c (n + 1 + 2) p = p.1 * ser c (n + 1 + 1) p - p.2 * ser c (n + 1) p + ↑(c (n + 1 + 1) 0) * (2 * ↑m) / (2 * (↑(n + 1) + ↑m) + 5) / (2 * ↑(n + 1) + 5) * zon (n + 1 + 2) p
    --> ⊢ ser c (n + 2 + 2) p = p.1 * ser c (n + 2 + 1) p - p.2 * ser c (n + 2) p + ↑(c (n + 2 + 1) 0) * (2 * ↑m) / (2 * (↑(n + 2) + ↑m) + 5) / (2 * ↑(n + 2) + 5) * zon (n + 2 + 2) p
    rw [ser_two, a (m + 1) (by simp only [e, add_assoc, add_comm 1]), ser_two c (n + 1), ser_two c, mul_add p.1, mul_left_comm p.1, zon_rec]
    have k {a b c d e f g u v y z : ℂ} (h : a = c * d + g) (k : b = c * e - f) : a * u + p.2 * (p.1 * y - p.2 * z + b * v) =
      c * (d * u + e * p.2 * v) + p.1 * (p.2 * y) - p.2 * (f * v + p.2 * z) + g * u := by rw [h, k]; /-> ⊢ (c * d + g) * u + p.2 * (p.1 * y - p.2 * z + (c * e - f) * v) = … -/ ring
    apply k <;> simp only [e, add_right_comm _ _ m, zero_add, add_comm 1 m, cd, wc, wd]
    all_goals push_cast; field_simp (disch := norm_cast); ring
  | _ =>
    norm_num [ser, sum_range_succ, mul_add p.1, mul_left_comm p.1, zon_rec]
    simp [e, add_comm _ m, cd, wc, wd, zon, geg]; field_simp (disch := norm_cast); ring

theorem ser_prev (n p) : ser cd' (n + 2) p = p.2 * ser cd n p := by simp [ser_two, cd']
theorem ser_small (h : n < 2) : ser cd' n p = 0 := by simp [ser, Nat.div_eq_of_lt h, cd']
theorem ser_one (n p) : ser (fun _ _ => 1) n p = geg n p := by
  induction n using Nat.twoStepInduction with
  --> a : ser (fun x x_1 => 1) n p = geg n p;  a✝ : ser (fun x x_1 => 1) (n + 1) p = geg (n + 1) p
  --> ⊢ ser (fun x x_1 => 1) (n + 2) p = geg (n + 2) p
  | more n a _ => simp [ser_two, a, zon]
  | _ => simp [ser, zon]

theorem ser_roots (x y : ℂ) (n) : ser cd n (x + y, x * y) = ∑ k ∈ range (n + 1), x ^ k * y ^ (n - k) := by
  induction n using Nat.twoStepInduction with
  --> a : ser cd n (x + y, x * y) = ∑ k ∈ range (n + 1), x ^ k * y ^ (n - k)
  --> b : ser cd (n + 1) (x + y, x * y) = ∑ k ∈ range (n + 1 + 1), x ^ k * y ^ (n + 1 - k)
  --> ⊢ ser cd (n + 2) (x + y, x * y) = ∑ k ∈ range (n + 2 + 1), x ^ k * y ^ (n + 2 - k)
  | more n a b => simp [ser_rec (c := cd) n 0 rfl, a, b, geom_sum₂_succ_eq]; /-> ⊢ (x + y) * (x ^ (n + 1) + y * (x ^ n + y * ∑ i ∈ range n, x ^ i * y ^ (n - 1 - i))) - x * y * (x ^ n + y * ∑ i ∈ range n, x ^ i * y ^ (n - 1 - i)) = x ^ (n + 2) + y * (x ^ (n + 1) + y * (x ^ n + y * ∑ i ∈ range n, x ^ i * y ^ (n - 1 - i))) -/ ring
  | _ => simp [ser, zon, geg, cd, wc, wd, sum_range_succ] <;> ring

def pw (n : ℕ) (p : ℂ × ℂ) := (ser cd n p - ser cd' n p) / n
@[fun_prop] theorem pw_cont : Continuous (pw n) := by unfold pw; /-> ⊢ Continuous fun p => (ser cd n p - ser cd' n p) / ↑n -/ fun_prop
theorem pw_eq (n) : pw n = ser (fun a b => (cd a b - cd' a b) / n) n := by
  ext; /-> x✝ : ℂ × ℂ  ⊢ pw n x✝ = ser (fun a b => (cd a b - cd' a b) / ↑n) n x✝ -/ simp [pw, ser, div_mul_eq_mul_div, ← sum_div, sub_mul]

theorem pw_roots (x y : ℂ) (n) : pw n (x + y, x * y) = x ^ n / n + y ^ n / n := by
  rcases n with _ | _ | n <;> simp [pw, ser_prev, ser_small, ser_roots, geom_sum₂_succ_eq, -Nat.reduceAdd]
  --> ⊢ (x ^ (n + 2) + y * (x ^ (n + 1) + y * (x ^ n + y * ∑ i ∈ range n, x ^ i * y ^ (n - 1 - i))) - x * y * (x ^ n + y * ∑ i ∈ range n, x ^ i * y ^ (n - 1 - i))) / (↑n + 1 + 1) = x ^ (n + 1 + 1) / (↑n + 1 + 1) + y ^ (n + 1 + 1) / (↑n + 1 + 1)
  linear_combination -y ^ 2 / (n + 1 + 1) * geom_sum₂_mul x y n

def Inside (p : ℂ × ℂ) := ∀ z, z ^ 2 + p.2 = p.1 * z → ‖z‖ < 1
def Δ (p : ℂ × ℂ) := 1 - p.1 + p.2
def lg (p : ℂ × ℂ) := ∑' n, pw n p

theorem Inside.roots (h : Inside p) : ∃ x y, ‖x‖ < 1 ∧ ‖y‖ < 1 ∧ p = (x + y, x * y) := by
  obtain ⟨s, e⟩ : ∃ s, s ^ 2 = p.1 ^ 2 / 4 - p.2 := ⟨_, cpow_nat_inv_pow _ two_ne_zero⟩
  exact ⟨p.1 / 2 + s, p.1 / 2 - s, h _ (by linear_combination e), h _ (by linear_combination e), Prod.ext (by ring) (by linear_combination e)⟩

theorem sum_pw {x y : ℂ} (a : ‖x‖ < 1) (b : ‖y‖ < 1) : HasSum (pw · (x + y, x * y)) (-log (1 - x) + -log (1 - y)) := by
  simpa only [pw_roots] using (hasSum_taylorSeries_neg_log a).add (hasSum_taylorSeries_neg_log b)

section
variable {α : Type} [TopologicalSpace α] [CompactSpace α] {γ : α → ℂ × ℂ} (c : Continuous γ) (h : ∀ a, Inside (γ a))

include c h in
theorem uniform : ∃ r ∈ Set.Ioo (0 : ℝ) 1, ∀ a, ∃ x y, ‖x‖ < r ∧ ‖y‖ < r ∧ γ a = (x + y, x * y) := by
  obtain ⟨r, l, s⟩ := exists_pos_lt_subset_ball (x := 0) one_pos (isClosedMap_snd_of_compactSpace {q : α × ℂ | q.2 ^ 2 + (γ q.1).2 = (γ q.1).1 * q.2}
    (isClosed_eq (by fun_prop) (by fun_prop))) (Set.image_subset_iff.2 fun q e => mem_ball_zero_iff.2 (h _ _ e))
  --> r : ℝ;  l : r ∈ Set.Ioo 0 1
  --> s : Prod.snd '' {q | q.2 ^ 2 + (γ q.1).2 = (γ q.1).1 * q.2} ⊆ Metric.ball 0 r
  refine ⟨r, l, fun a => ?_⟩
  --> a : α
  obtain ⟨x, y, -, -, e⟩ := (h a).roots
  --> x y : ℂ;  e : γ a = (x + y, x * y)
  refine ⟨x, y, ?_, ?_, e⟩ <;> exact mem_ball_zero_iff.1 (s ⟨(a, _), by simp [e]; ring, rfl⟩)

include c h in
theorem pw_le : ∃ b : ℕ → ℝ, Summable b ∧ ∀ n a, ‖pw n (γ a)‖ ≤ b n := by
  obtain ⟨r, l, u⟩ := uniform c h
  --> r : ℝ;  l : r ∈ Set.Ioo 0 1;  u : ∀ (a : α), ∃ x y, ‖x‖ < r ∧ ‖y‖ < r ∧ γ a = (x + y, x * y)
  have s := summable_geometric_of_lt_one l.1.le l.2
  --> s : Summable fun n => r ^ n
  refine ⟨_, s.add s, fun n a => ?_⟩
  --> n : ℕ;  a : α  ⊢ ‖pw n (γ a)‖ ≤ r ^ n + r ^ n
  obtain ⟨x, y, a, b, e⟩ := u a
  --> x y : ℂ;  a : ‖x‖ < r;  b : ‖y‖ < r;  e : γ a✝ = (x + y, x * y)  ⊢ ‖pw n (γ a✝)‖ ≤ r ^ n + r ^ n
  have := l.1
  --> this : 0 < r
  rw [e, pw_roots]
  --> ⊢ ‖x ^ n / ↑n + y ^ n / ↑n‖ ≤ r ^ n + r ^ n
  apply norm_add_le_of_le <;> grw [norm_div, norm_pow, norm_natCast, div_eq_mul_inv, Nat.cast_inv_le_one, mul_one] <;> gcongr

include c h in
theorem lg_cont : Continuous fun a => lg (γ a) :=
  have ⟨_, a, b⟩ := pw_le c h
  continuous_tsum (fun _ => by fun_prop) a b

variable [MeasurableSpace α] [OpensMeasurableSpace α] {μ : Measure α} [IsFiniteMeasure μ] {w : α → ℂ} (hw : Continuous w)

theorem cint {E : Type} [NormedAddCommGroup E] {f : α → E} (c : Continuous f := by fun_prop) : Integrable f μ :=
  c.integrable_of_hasCompactSupport (.of_compactSpace _)

include hw

theorem dominated {F : ℕ → α → ℂ} {f : α → ℂ} (c : ∀ n, Continuous (F n)) (s : ∀ a, HasSum (F · a) (f a)) :
    (∃ b : ℕ → ℝ, Summable b ∧ ∀ n a, ‖F n a‖ ≤ b n) → HasSum (fun n => ∫ a, w a * F n a ∂μ) (∫ a, w a * f a ∂μ)
  | ⟨b, t, l⟩ => hasSum_integral_of_dominated_convergence _ (fun n => (cint (hw.mul (c n))).1)
    (fun n => .of_forall fun a => norm_mul_le_of_le le_rfl (l n a)) (.of_forall fun _ => t.mul_left _)
    (by simp only [tsum_mul_left]; exact cint) (.of_forall fun a => (s a).mul_left _)

include c h

theorem sum_lg : HasSum (fun n => ∫ a, w a * pw n (γ a) ∂μ) (∫ a, w a * lg (γ a) ∂μ) :=
  have ⟨_, s, l⟩ := pw_le c h
  dominated hw (fun _ => by fun_prop) (fun a => (s.of_norm_bounded (l · a)).hasSum) ⟨_, s, l⟩

theorem sum_inv : HasSum (fun n => ∫ a, w a * ser cd n (γ a) ∂μ) (∫ a, w a * (Δ (γ a))⁻¹ ∂μ) := by
  obtain ⟨r, ⟨p, l⟩, u⟩ := uniform c h
  --> r : ℝ;  u : ∀ (a : α), ∃ x y, ‖x‖ < r ∧ ‖y‖ < r ∧ γ a = (x + y, x * y);  p : 0 < r;  l : r < 1
  have g {x : ℂ} := summable_norm_geometric_of_norm_lt_one (r := x)
  --> g : ∀ {x : ℂ}, ‖x‖ < 1 → Summable fun n => ‖x ^ n‖
  have s := (summable_geometric_of_lt_one p.le l).norm
  --> s : Summable fun x => ‖r ^ x‖
  refine dominated hw (fun _ => by fun_prop) (fun a => ?_) ⟨_, (hasSum_sum_range_mul_of_summable_norm s s).summable, fun n a => ?_⟩
  --> a : α  ⊢ HasSum (fun x => ser cd x (γ a)) (Δ (γ a))⁻¹
  all_goals obtain ⟨x, y, a, b, e⟩ := u a; simp only [e, ser_roots]
  --> x y : ℂ;  a : ‖x‖ < r;  b : ‖y‖ < r;  e : γ a✝ = (x + y, x * y)
  --> ⊢ HasSum (fun x_1 => ∑ k ∈ range (x_1 + 1), x ^ k * y ^ (x_1 - k)) (Δ (x + y, x * y))⁻¹
  · refine (congrArg (HasSum _ ·) ?_).mp (hasSum_sum_range_mul_of_summable_norm (g (a.trans l)) (g (b.trans l)))
    --> ⊢ (∑' (n : ℕ), x ^ n) * ∑' (n : ℕ), y ^ n = (Δ (x + y, x * y))⁻¹
    rw [tsum_geometric_of_norm_lt_one (a.trans l), tsum_geometric_of_norm_lt_one (b.trans l), ← mul_inv, Δ]; /-> ⊢ ((1 - x) * (1 - y))⁻¹ = (1 - (x + y, x * y).1 + (x + y, x * y).2)⁻¹ -/ ring
  --> n : ℕ;  x y : ℂ;  a : ‖x‖ < r;  b : ‖y‖ < r;  e : γ a✝ = (x + y, x * y)
  --> ⊢ ‖∑ k ∈ range (n + 1), x ^ k * y ^ (n - k)‖ ≤ ∑ k ∈ range (n + 1), r ^ k * r ^ (n - k)
  · exact norm_sum_le_of_le _ fun _ _ => by grw [norm_mul, norm_pow, norm_pow, a, b]

end

theorem wc_pos (n) : 0 < wc n := by induction n <;> rw [wc] <;> positivity
theorem wd_pos (n) : 0 < wd n := by induction n <;> rw [wd] <;> positivity
theorem wc_mono : Monotone fun n : ℕ => wc n ^ 2 * (4 * n + 3) := monotone_nat_of_le_succ fun n => by
  --> ⊢ wc n ^ 2 * (4 * ↑n + 3) ≤ wc (n + 1) ^ 2 * (4 * ↑(n + 1) + 3)
  have := wc_pos n
  --> this : 0 < wc n
  simp [wc]; field_simp; /-> ⊢ (4 * ↑n + 3) * (↑n * 2 + 3) ^ 2 ≤ 2 ^ 2 * (↑n + 1) ^ 2 * (4 * (↑n + 1) + 3) -/ linarith
theorem wc_ge (n) : 3 / (4 * n + 3 : ℕ) ≤ wc n ^ 2 := (div_le_iff₀ (by positivity)).2 (by simpa [wc] using wc_mono n.zero_le)
theorem wc_le (n) : wc n ^ 2 * (n + 1) ≤ 1 := by
  induction n with
  --> ⊢ wc 0 ^ 2 * (↑0 + 1) ≤ 1
  | zero => simp [wc]
  --> h : wc n ^ 2 * (↑n + 1) ≤ 1  ⊢ wc (n + 1) ^ 2 * (↑(n + 1) + 1) ≤ 1
  | succ n h => have := wc_pos n; refine .trans ?_ h; simp [wc]; field_simp; /-> this : 0 < wc n  ⊢ 2 ^ 2 * (↑n + 1) * (↑n + 1 + 1) ≤ (2 * ↑n + 3) ^ 2 -/ linarith
theorem wd_ge (n) : 1 / (4 * n + 1 : ℕ) ≤ wd n ^ 2 := by
  induction n with
  --> ⊢ 1 / ↑(4 * 0 + 1) ≤ wd 0 ^ 2
  | zero => simp [wd]
  --> h : 1 / ↑(4 * n + 1) ≤ wd n ^ 2  ⊢ 1 / ↑(4 * (n + 1) + 1) ≤ wd (n + 1) ^ 2
  | succ n h => grw [wd, div_pow, mul_pow, ← h]; push_cast; field_simp; /-> ⊢ (↑n + 1) ^ 2 * (4 * ↑n + 1) * 2 ^ 2 ≤ (4 * (↑n + 1) + 1) * (↑n * 2 + 1) ^ 2 -/ linarith

theorem cd_ge (a b : ℕ) : 5 / 6 / (a + b + 1) ≤ cd a b := le_of_sq_le_sq (by
  --> ⊢ (5 / 6 / (↑a + ↑b + 1)) ^ 2 ≤ cd a b ^ 2
  grw [cd, mul_pow, ← wc_ge, ← wd_ge]; push_cast; field_simp
  --> ⊢ 5 ^ 2 * (↑a * 4 + 3) * (↑b * 4 + 1) ≤ 6 ^ 2 * (↑a + ↑b + 1) ^ 2 * 3
  linarith [sq_nonneg (2 * a + 1 - 2 * b : ℝ), sq_nonneg (a + b + 1 : ℝ)]) (mul_pos (wc_pos a) (wd_pos b)).le

def coef (a b : ℕ) := (9 / 2 + 3 / 10 * (a + b)) * cd a b + (12 / 5 * (a + b) - 9 / 2) * cd' a b

theorem coef_ge : ∀ {a b : ℕ}, 0 < a → 2 ≤ coef a b ∧ |cd a b - cd' a b| * (a + b) ≤ 8 * coef a b
  | a + 1, b + 1, _ => by
    --> ⊢ 2 ≤ coef (a + 1) (b + 1) ∧ |cd (a + 1) (b + 1) - cd' (a + 1) (b + 1)| * (↑(a + 1) + ↑(b + 1)) ≤ 8 * coef (a + 1) (b + 1)
    have p : 0 < cd (a + 1) (b + 1) := mul_pos (wc_pos _) (wd_pos _)
    have q : 0 < cd a b := mul_pos (wc_pos _) (wd_pos _)
    rw [show coef _ _ = (51 + 3 * (a + b)) / 10 * cd (a + 1) (b + 1) + (3 + 24 * (a + b)) / 10 * cd a b by simp [coef, cd']; /-> ⊢ (9 / 2 + 3 / 10 * (↑a + 1 + (↑b + 1))) * cd (a + 1) (b + 1) + (12 / 5 * (↑a + 1 + (↑b + 1)) - 9 / 2) * cd a b = … -/ ring]
    --> ⊢ 2 ≤ (51 + 3 * (↑a + ↑b)) / 10 * cd (a + 1) (b + 1) + (3 + 24 * (↑a + ↑b)) / 10 * cd a b ∧ … ≤ 8 * ((51 + 3 * (↑a + ↑b)) / 10 * cd (a + 1) (b + 1) + (3 + 24 * (↑a + ↑b)) / 10 * cd a b)
    constructor
    --> ⊢ 2 ≤ (51 + 3 * (↑a + ↑b)) / 10 * cd (a + 1) (b + 1) + (3 + 24 * (↑a + ↑b)) / 10 * cd a b
    · obtain ⟨rfl, rfl⟩ | l : a = 0 ∧ b = 0 ∨ (1 : ℝ) ≤ a + b := by norm_cast; /-> ⊢ a = 0 ∧ b = 0 ∨ 1 ≤ a + b -/ omega
      --> ⊢ 2 ≤ (51 + 3 * (↑0 + ↑0)) / 10 * cd (0 + 1) (0 + 1) + (3 + 24 * (↑0 + ↑0)) / 10 * cd 0 0
      · norm_num [cd, wc, wd]
      grw [← cd_ge, ← cd_ge]; push_cast; field_simp; /-> ⊢ 2 * 10 * 6 * (↑a + 1 + (↑b + 1) + 1) * (↑a + ↑b + 1) ≤ 5 * ((51 + 3 * (↑a + ↑b)) * (↑a + ↑b + 1) + (↑a + 1 + (↑b + 1) + 1) * (3 + (↑a + ↑b) * 24)) -/ nlinarith
    --> ⊢ |cd (a + 1) (b + 1) - cd' (a + 1) (b + 1)| * (↑(a + 1) + ↑(b + 1)) ≤ 8 * ((51 + 3 * (↑a + ↑b)) / 10 * cd (a + 1) (b + 1) + (3 + 24 * (↑a + ↑b)) / 10 * cd a b)
    · grw [abs_sub, cd', Nat.add_sub_cancel, abs_of_pos p, abs_of_pos q]
      --> ⊢ (cd (a + 1) (b + 1) + cd a b) * (↑(a + 1) + ↑(b + 1)) ≤ …
      push_cast; /-> ⊢ (cd (a + 1) (b + 1) + cd a b) * (↑a + 1 + (↑b + 1)) ≤ … -/ nlinarith [show (0 : ℝ) ≤ a + b by positivity]
  | 1, 0, _ => by norm_num [coef, cd, cd', wc, wd]
  | a + 2, 0, _ => by
    --> ⊢ 2 ≤ coef (a + 2) 0 ∧ |cd (a + 2) 0 - cd' (a + 2) 0| * (↑(a + 2) + ↑0) ≤ 8 * coef (a + 2) 0
    have p := wc_pos (a + 2)
    --> p : 0 < wc (a + 2)
    have := (div_le_iff₀ (by positivity)).2 (wc_mono (Nat.le_add_left 2 a))
    --> this : (fun n => wc n ^ 2 * (4 * ↑n + 3)) 2 / (4 * ↑(a + 2) + 3) ≤ wc (a + 2) ^ 2
    generalize a + 2 = a at *
    --> x✝ : 0 < a;  p : 0 < wc a;  this : (fun n => wc n ^ 2 * (4 * ↑n + 3)) 2 / (4 * ↑a + 3) ≤ wc a ^ 2
    --> ⊢ 2 ≤ coef a 0 ∧ |cd a 0 - cd' a 0| * (↑a + ↑0) ≤ 8 * coef a 0
    simp [coef, cd, cd', wd, abs_of_pos p]
    --> ⊢ 2 ≤ (9 / 2 + 3 / 10 * ↑a) * wc a ∧ wc a * ↑a ≤ 8 * ((9 / 2 + 3 / 10 * ↑a) * wc a)
    refine ⟨le_of_sq_le_sq ?_ (by positivity), by nlinarith [a.cast_nonneg (α := ℝ)]⟩
    --> ⊢ 2 ^ 2 ≤ ((9 / 2 + 3 / 10 * ↑a) * wc a) ^ 2
    grw [mul_pow, ← this]; norm_num [wc]; field_simp; /-> ⊢ 4 * 2 ^ 2 * 10 ^ 2 * 225 * (4 * ↑a + 3) ≤ (9 * 10 + 2 * 3 * ↑a) ^ 2 * 704 -/ linarith [sq_nonneg (a - 27 / 2 : ℝ)]

theorem sum_cd (n) : ∑ m ∈ range (n / 2 + 1), |cd (n - m) m - cd' (n - m) m| ≤ 7 * wc n := by
  have p := wc_pos n
  --> p : 0 < wc n
  grw [sum_range_succ', sum_le_sum (g := fun m => 6 * wc n * (wd m - wd (m + 1))) fun m h => ?_, ← mul_sum, sum_range_sub']
  --> ⊢ 6 * wc n * (wd 0 - wd (n / 2)) + |cd (n - 0) 0 - cd' (n - 0) 0| ≤ 7 * wc n
  · simp [cd, cd', wd, abs_of_pos p]; /-> ⊢ 6 * wc n * (1 - wd (n / 2)) + wc n ≤ 7 * wc n -/ nlinarith [wd_pos (n / 2)]
  --> m : ℕ;  h : m ∈ range (n / 2)
  --> ⊢ |cd (n - (m + 1)) (m + 1) - cd' (n - (m + 1)) (m + 1)| ≤ 6 * wc n * (wd m - wd (m + 1))
  obtain ⟨a, e, i, l⟩ : ∃ a, n - (m + 1) = a + 1 ∧ m ≤ a ∧ 4 * n + 3 ≤ 27 * (a + 1) := ⟨n - m - 2, by simp at h; /-> h : m < n / 2  ⊢ n - (m + 1) = n - m - 2 + 1 ∧ m ≤ n - m - 2 ∧ 4 * n + 3 ≤ 27 * (n - m - 2 + 1) -/ omega⟩
  have k : wc a / 3 ≤ wc n := le_of_sq_le_sq (by grw [← wc_ge n, l]; push_cast; field_simp; linarith [wc_le a]) p.le
  have := wd_pos m
  --> this : 0 < wd m
  have := wc_pos a
  --> this : 0 < wc a
  grw [show wd m - _ = wd m / (2 * m + 2) by rw [wd]; field, ← k, abs_sub_comm,
    show cd' _ _ - _ = wc a * wd m * (2 * a + 2 * m + 4) / (2 * a + 3) / (2 * m + 2) by simp [e, cd, cd', wc, wd]; field, abs_of_pos (by positivity)]
  --> ⊢ wc a * wd m * (2 * ↑a + 2 * ↑m + 4) / (2 * ↑a + 3) / (2 * ↑m + 2) ≤ 6 * (wc a / 3) * (wd m / (2 * ↑m + 2))
  field_simp; grw [i]; /-> ⊢ (2 * (↑a + ↑a) + 4) * 3 ≤ (2 * ↑a + 3) * 6 -/ linarith

theorem sum_wc (n) : ∑ k ∈ range (n + 1), wc k / k = 2 - 2 * wc n := by
  induction n with
  --> ⊢ ∑ k ∈ range (0 + 1), wc k / ↑k = 2 - 2 * wc 0
  | zero => simp [wc]
  --> h : ∑ k ∈ range (n + 1), wc k / ↑k = 2 - 2 * wc n
  --> ⊢ ∑ k ∈ range (n + 1 + 1), wc k / ↑k = 2 - 2 * wc (n + 1)
  | succ n h => rw [sum_range_succ, h, wc]; push_cast; /-> ⊢ 2 - 2 * wc n + wc n * (2 * ↑n + 2) / (2 * ↑n + 3) / (↑n + 1) = 2 - 2 * (wc n * (2 * ↑n + 2) / (2 * ↑n + 3)) -/ field

theorem dominate {e : ℕ → ℝ} {z : ℕ → ℂ} {M : ℝ} (l : 0 < n) (p : 0 ≤ M) (h : ∀ m, CS (z m) (e m) (2 * (n - 2 * m) + 1 : ℕ)) :
    2 * ∑ m ∈ range (n / 2 + 1), e m + 9.04 * M * ‖∑ m ∈ range (n / 2 + 1), (cd (n - m) m - cd' (n - m) m : ℝ) * z m‖ ≤
      1.002 * ∑ m ∈ range (n / 2 + 1), coef (n - m) m * e m + 4e5 * M ^ 2 * (7 * wc n) := by
  grw [← sum_cd, norm_sum_le]
  --> ⊢ 2 * ∑ m ∈ range (n / 2 + 1), e m + 9.04 * M * ∑ i ∈ range (n / 2 + 1), ‖↑(cd (n - i) i - cd' (n - i) i) * z i‖ ≤ … + 4e5 * M ^ 2 * ∑ m ∈ range (n / 2 + 1), |cd (n - m) m - cd' (n - m) m|
  simp only [mul_sum, ← sum_add_distrib, norm_mul, norm_real, Real.norm_eq_abs]
  --> ⊢ ∑ x ∈ range (n / 2 + 1), (2 * e x + 9.04 * M * (|cd (n - x) x - cd' (n - x) x| * ‖z x‖)) ≤ ∑ x ∈ range (n / 2 + 1), (1.002 * (coef (n - x) x * e x) + 4e5 * M ^ 2 * |cd (n - x) x - cd' (n - x) x|)
  refine sum_le_sum fun m k => ?_
  --> m : ℕ;  k : m ∈ range (n / 2 + 1)
  --> ⊢ 2 * e m + 9.04 * M * (|cd (n - m) m - cd' (n - m) m| * ‖z m‖) ≤ 1.002 * (coef (n - m) m * e m) + 4e5 * M ^ 2 * |cd (n - m) m - cd' (n - m) m|
  rw [mem_range] at k
  --> k : m < n / 2 + 1
  have ⟨a, b⟩ := @coef_ge (n - m) m (by omega)
  --> a : 2 ≤ coef (n - m) m;  b : |cd (n - m) m - cd' (n - m) m| * (↑(n - m) + ↑m) ≤ 8 * coef (n - m) m
  rw [← Nat.cast_add, Nat.sub_add_cancel (by omega)] at b
  --> b : |cd (n - m) m - cd' (n - m) m| * ↑n ≤ 8 * coef (n - m) m
  have c := h m (n / 20000) (by positivity) M p
  --> c : 2 * (↑n / 20000) * M * ‖z m‖ ≤ (↑n / 20000) ^ 2 * e m + M ^ 2 * ↑(2 * (n - 2 * m) + 1)
  grw [show 2 * (n - 2 * m) + 1 ≤ 3 * n by omega] at c
  --> c : 2 * (↑n / 20000) * M * ‖z m‖ ≤ (↑n / 20000) ^ 2 * e m + M ^ 2 * ↑(3 * n)
  replace c : 2 * M * ‖z m‖ ≤ n / 20000 * e m + 60000 * M ^ 2 := le_of_mul_le_mul_left (by push_cast at c; linarith) (Nat.cast_pos.2 l)
  have := (h m).left
  --> this : 0 ≤ e m
  have t := abs_nonneg (cd (n - m) m - cd' (n - m) m)
  --> t : 0 ≤ |cd (n - m) m - cd' (n - m) m|
  linarith [mul_le_mul_of_nonneg_left c t, mul_le_mul_of_nonneg_left a this, mul_le_mul_of_nonneg_left b this, mul_nonneg t (sq_nonneg M)]

end G12.An
end
end

section -- G12.W.Haar
/-! Homogeneous polynomials on the Shilov boundary `Uᵀ U` of the disc. -/

noncomputable section
namespace G12.An
open MeasureTheory Complex Finset ComplexConjugate
open scoped Real
variable {α : Type} [TopologicalSpace α] {F H : α → V → ℂ} {n m : ℕ} {A B Z : V} {f g : V → ℂ} {E : α → V}

def dot (A B : V) := A.1 * B.1 + 2 * A.2.1 * B.2.1 + A.2.2 * B.2.2
def uv (A B : V) := (dot A B, det A * det B)
@[fun_prop] theorem dot_cont : Continuous fun p : V × V => dot p.1 p.2 := by unfold dot; /-> ⊢ Continuous fun p => p.1.1 * p.2.1 + 2 * p.1.2.1 * p.2.2.1 + p.1.2.2 * p.2.2.2 -/ fun_prop
@[fun_prop] theorem uv_cont : Continuous fun p : V × V => uv p.1 p.2 := by unfold uv dot; /-> ⊢ Continuous fun p => (p.1.1 * p.2.1 + 2 * p.1.2.1 * p.2.2.1 + p.1.2.2 * p.2.2.2, det p.1 * det p.2) -/ fun_prop
theorem det_star (A) : conj (det A) = det (star A) := by simp [det]
theorem uv_star (A B) : star (uv A B) = uv (star B) (star A) := by simp [uv, dot, det, Prod.star_def]; constructor <;> ring

inductive Hom : ℕ → (α → V → ℂ) → Prop
  | zero {c} : Continuous c → Hom 0 fun a _ => c a
  | succ {n f g h} : Hom n f → Hom n g → Hom n h → Hom (n + 1) fun a X => X.1 * f a X + X.2.1 * g a X + X.2.2 * h a X

namespace Hom
variable (h : Hom n F)
include h

theorem congr (e : ∀ a X, F a X = H a X := by intros; ring) : Hom n H := funext₂ e ▸ h

theorem smul {c : α → ℂ} (k : Continuous c) : Hom n fun a X => c a * F a X := by
  induction h with
  --> d : Continuous c✝  ⊢ Hom 0 fun a X => c a * (fun a x => c✝ a) a X
  | zero d => exact zero (k.mul d)
  --> k : Continuous c✝;  a✝² : Hom n✝ f✝;  a✝¹ : Hom n✝ g✝;  a✝ : Hom n✝ h✝
  --> a : Hom n✝ fun a X => c✝ a * f✝ a X;  b : Hom n✝ fun a X => c✝ a * g✝ a X
  --> c : Hom n✝ fun a X => c✝ a * h✝ a X
  --> ⊢ Hom (n✝ + 1) fun a X => c✝ a * (fun a X => X.1 * f✝ a X + X.2.1 * g✝ a X + X.2.2 * h✝ a X) a X
  | succ _ _ _ a b c => exact (succ a b c).congr

theorem add (k : Hom n H) : Hom n fun a X => F a X + H a X := by
  induction h generalizing H with
  --> c✝ : α → ℂ;  d : Continuous c✝;  k : Hom 0 H  ⊢ Hom 0 fun a X => (fun a x => c✝ a) a X + H a X
  | zero d => cases k with | zero k => exact zero (d.add k)
  --> a✝² : Hom n✝ f✝;  a✝¹ : Hom n✝ g✝;  a✝ : Hom n✝ h✝
  --> a : ∀ {H : α → V → ℂ}, Hom n✝ H → Hom n✝ fun a X => f✝ a X + H a X
  --> b : ∀ {H : α → V → ℂ}, Hom n✝ H → Hom n✝ fun a X => g✝ a X + H a X
  --> c : ∀ {H : α → V → ℂ}, Hom n✝ H → Hom n✝ fun a X => h✝ a X + H a X;  k : Hom (n✝ + 1) H
  --> ⊢ Hom (n✝ + 1) fun a X => (fun a X => X.1 * f✝ a X + X.2.1 * g✝ a X + X.2.2 * h✝ a X) a X + H a X
  | succ _ _ _ a b c => cases k with | succ p q r => exact (succ (a p) (b q) (c r)).congr

theorem mul (c : ℂ) : Hom n fun a X => c * F a X := h.smul continuous_const
theorem fst (c : Continuous E) : Hom (n + 1) fun a X => (uv X (E a)).1 * F a X :=
  (succ (h.smul c.fst) ((h.mul 2).smul c.snd.fst) (h.smul c.snd.snd)).congr fun _ _ => by unfold uv dot; /-> ⊢ x✝.1 * ((E x✝¹).1 * F x✝¹ x✝) + x✝.2.1 * ((E x✝¹).2.1 * (2 * F x✝¹ x✝)) + x✝.2.2 * ((E x✝¹).2.2 * F x✝¹ x✝) = (x✝.1 * (E x✝¹).1 + 2 * x✝.2.1 * (E x✝¹).2.1 + x✝.2.2 * (E x✝¹).2.2, det x✝ * det (E x✝¹)).1 * F x✝¹ x✝ -/ ring
theorem snd (c : Continuous E) : Hom (n + 2) fun a X => (uv X (E a)).2 * F a X :=
  have z := h.mul 0
  ((succ (succ z z h) (succ z (h.mul (-1)) z) (succ z z z)).smul (det_cont.comp' c)).congr fun _ _ => by unfold uv det; /-> ⊢ ((E x✝¹).1 * (E x✝¹).2.2 - (E x✝¹).2.1 ^ 2) * (x✝.1 * (x✝.1 * (0 * F x✝¹ x✝) + x✝.2.1 * (0 * F x✝¹ x✝) + x✝.2.2 * F x✝¹ x✝) + x✝.2.1 * (x✝.1 * (0 * F x✝¹ x✝) + x✝.2.1 * (-1 * F x✝¹ x✝) + x✝.2.2 * (0 * F x✝¹ x✝)) + x✝.2.2 * (x✝.1 * (0 * F x✝¹ x✝) + x✝.2.1 * (0 * F x✝¹ x✝) + x✝.2.2 * (0 * F x✝¹ x✝))) = (dot x✝ (E x✝¹), (x✝.1 * x✝.2.2 - x✝.2.1 ^ 2) * ((E x✝¹).1 * (E x✝¹).2.2 - (E x✝¹).2.1 ^ 2)).2 * F x✝¹ x✝ -/ ring

theorem cont : Continuous fun p : α × V => F p.1 p.2 := by induction h <;> fun_prop
theorem smooth (a) : ContDiff ℂ ⊤ (F a) := by induction h <;> fun_prop
theorem scale (a X) (t : ℂ) : F a (t • X) = t ^ n * F a X := by induction h <;> simp [*]; /-> a✝² : Hom n✝ f✝;  a✝¹ : Hom n✝ g✝;  a✝ : Hom n✝ h✝;  a_ih✝² : f✝ a (t • X) = t ^ n✝ * f✝ a X;  a_ih✝¹ : g✝ a (t • X) = t ^ n✝ * g✝ a X;  a_ih✝ : h✝ a (t • X) = t ^ n✝ * h✝ a X  ⊢ t * X.1 * (t ^ n✝ * f✝ a X) + t * X.2.1 * (t ^ n✝ * g✝ a X) + t * X.2.2 * (t ^ n✝ * h✝ a X) = t ^ (n✝ + 1) * (X.1 * f✝ a X + X.2.1 * g✝ a X + X.2.2 * h✝ a X) -/ ring

theorem euler (a X) : fderiv ℂ (F a) X X = n * F a X := by
  have := (((h.smooth a).differentiable (by simp) _).hasFDerivAt.comp_hasDerivAt (1 : ℂ) ((hasDerivAt_id _).smul_const X)).deriv
  --> this : deriv (F a ∘ fun y => id y • X) 1 = (fderiv ℂ (F a) (id 1 • X)) (1 • X)
  simpa [Function.comp_def, h.scale] using this.symm

theorem poly (a) (A B : V) : ∃ p : Polynomial ℂ, ∀ z : ℂ, F a (A + z • B) = p.eval z := by
  induction h with
  --> c✝ : α → ℂ;  a✝ : Continuous c✝
  --> ⊢ ∃ p, ∀ (z : ℂ), (fun a x => c✝ a) a (A + z • B) = Polynomial.eval z p
  | zero => exact ⟨_, fun _ => Polynomial.eval_C.symm⟩
  | succ _ _ _ x y z =>
    --> a✝² : Hom n✝ f✝;  a✝¹ : Hom n✝ g✝;  a✝ : Hom n✝ h✝
    --> x : ∃ p, ∀ (z : ℂ), f✝ a (A + z • B) = Polynomial.eval z p
    --> y : ∃ p, ∀ (z : ℂ), g✝ a (A + z • B) = Polynomial.eval z p
    --> z : ∃ p, ∀ (z : ℂ), h✝ a (A + z • B) = Polynomial.eval z p
    --> ⊢ ∃ p, ∀ (z : ℂ), (fun a X => X.1 * f✝ a X + X.2.1 * g✝ a X + X.2.2 * h✝ a X) a (A + z • B) = Polynomial.eval z p
    obtain ⟨⟨p, x⟩, ⟨q, y⟩, r, z⟩ := And.intro x (And.intro y z)
    --> p : Polynomial ℂ;  x : ∀ (z : ℂ), f✝ a (A + z • B) = Polynomial.eval z p;  q : Polynomial ℂ
    --> y : ∀ (z : ℂ), g✝ a (A + z • B) = Polynomial.eval z q;  r : Polynomial ℂ
    --> z : ∀ (z : ℂ), h✝ a (A + z • B) = Polynomial.eval z r
    exact ⟨(.C A.1 + .X * .C B.1) * p + (.C A.2.1 + .X * .C B.2.1) * q + (.C A.2.2 + .X * .C B.2.2) * r, by simp [x, y, z, -Polynomial.X_mul_C]⟩

theorem integral [CompactSpace α] [MeasurableSpace α] [OpensMeasurableSpace α] (μ : Measure α) [IsFiniteMeasure μ] :
    Hom n fun (_ : Unit) X => ∫ a, F a X ∂μ := by
  induction h with
  --> c✝ : α → ℂ;  a✝ : Continuous c✝  ⊢ Hom 0 fun x X => ∫ (a : α), (fun a x => c✝ a) a X ∂μ
  | zero => exact zero (c := fun _ => _) continuous_const
  | succ p q r a b c =>
    --> p : Hom n✝ f✝;  q : Hom n✝ g✝;  r : Hom n✝ h✝;  a : Hom n✝ fun x X => ∫ (a : α), f✝ a X ∂μ
    --> b : Hom n✝ fun x X => ∫ (a : α), g✝ a X ∂μ;  c : Hom n✝ fun x X => ∫ (a : α), h✝ a X ∂μ
    --> ⊢ Hom (n✝ + 1) fun x X => ∫ (a : α), (fun a X => X.1 * f✝ a X + X.2.1 * g✝ a X + X.2.2 * h✝ a X) a X ∂μ
    refine (succ a b c).congr fun _ X => ?_
    --> x✝ : Unit;  X : V
    --> ⊢ X.1 * ∫ (a : α), f✝ a X ∂μ + X.2.1 * ∫ (a : α), g✝ a X ∂μ + X.2.2 * ∫ (a : α), h✝ a X ∂μ = …
    have i {n F} (h : Hom n F) (c) := (cint (μ := μ) (h.cont.comp' (.prodMk_left X))).const_mul c
    --> i : ∀ {n : ℕ} {F : α → V → ℂ}, Hom n F → ∀ (c : ℂ), Integrable (fun x => c * F (x, X).1 (x, X).2) μ
    simp only [integral_add ((i p _).fun_add (i q _)) (i r _), integral_add (i p _) (i q _), integral_const_mul]

theorem deriv (A : V) : ∃ H, Hom (n - 1) H ∧ (n = 0 → H = 0) ∧ ∀ a X, HasDerivAt (fun t : ℂ => F a (X + t • A)) (H a X) 0 := by
  induction h with
  --> c✝ : α → ℂ;  a✝ : Continuous c✝
  --> ⊢ ∃ H, Hom (0 - 1) H ∧ (0 = 0 → H = 0) ∧ ∀ (a : α) (X : V), HasDerivAt (fun t => (fun a x => c✝ a) a (X + t • A)) (H a X) 0
  | zero => exact ⟨0, zero continuous_zero, by simp [hasDerivAt_const]⟩
  | @succ n f g h p q r x y z =>
    --> f g h : α → V → ℂ;  p : Hom n f;  q : Hom n g;  r : Hom n h
    --> x : ∃ H, Hom (n - 1) H ∧ (n = 0 → H = 0) ∧ ∀ (a : α) (X : V), HasDerivAt (fun t => f a (X + t • A)) (H a X) 0
    --> y : ∃ H, Hom (n - 1) H ∧ (n = 0 → H = 0) ∧ ∀ (a : α) (X : V), HasDerivAt (fun t => g a (X + t • A)) (H a X) 0
    --> z : ∃ H, Hom (n - 1) H ∧ (n = 0 → H = 0) ∧ ∀ (a : α) (X : V), HasDerivAt (fun t => h a (X + t • A)) (H a X) 0
    --> ⊢ ∃ H, Hom (n + 1 - 1) H ∧ (n + 1 = 0 → H = 0) ∧ ∀ (a : α) (X : V), HasDerivAt (fun t => (fun a X => X.1 * f a X + X.2.1 * g a X + X.2.2 * h a X) a (X + t • A)) (H a X) 0
    obtain ⟨⟨f', a, i, x⟩, ⟨g', b, j, y⟩, h', c, k, z⟩ := And.intro x (And.intro y z)
    --> f' : α → V → ℂ;  a : Hom (n - 1) f';  i : n = 0 → f' = 0
    --> x : ∀ (a : α) (X : V), HasDerivAt (fun t => f a (X + t • A)) (f' a X) 0;  g' : α → V → ℂ
    --> b : Hom (n - 1) g';  j : n = 0 → g' = 0
    --> y : ∀ (a : α) (X : V), HasDerivAt (fun t => g a (X + t • A)) (g' a X) 0;  h' : α → V → ℂ
    --> c : Hom (n - 1) h';  k : n = 0 → h' = 0
    --> z : ∀ (a : α) (X : V), HasDerivAt (fun t => h a (X + t • A)) (h' a X) 0
    have d {a b : ℂ} := (hasDerivAt_mul_const (x := 0) b).const_add a
    --> d : ∀ {a b : ℂ}, HasDerivAt (fun x => a + x * b) b 0
    have s := ((p.mul A.1).add (q.mul A.2.1)).add (r.mul A.2.2)
    --> s : Hom n fun a X => A.1 * f a X + A.2.1 * g a X + A.2.2 * h a X
    refine ⟨_, ?_, nofun, fun a X => ((d.mul (x a X)).add (d.mul (y a X))).add (d.mul (z a X))⟩
    --> ⊢ Hom (n + 1 - 1) fun a X => A.1 * f a (X + 0 • A) + (X.1 + 0 * A.1) * f' a X + (A.2.1 * g a (X + 0 • A) + (X.2.1 + 0 * A.2.1) * g' a X) + (A.2.2 * h a (X + 0 • A) + (X.2.2 + 0 * A.2.2) * h' a X)
    cases n
    --> p : Hom 0 f;  q : Hom 0 g;  r : Hom 0 h
    --> x : ∃ H, Hom (0 - 1) H ∧ (0 = 0 → H = 0) ∧ ∀ (a : α) (X : V), HasDerivAt (fun t => f a (X + t • A)) (H a X) 0
    --> y : ∃ H, Hom (0 - 1) H ∧ (0 = 0 → H = 0) ∧ ∀ (a : α) (X : V), HasDerivAt (fun t => g a (X + t • A)) (H a X) 0
    --> z : ∃ H, Hom (0 - 1) H ∧ (0 = 0 → H = 0) ∧ ∀ (a : α) (X : V), HasDerivAt (fun t => h a (X + t • A)) (H a X) 0
    --> a : Hom (0 - 1) f';  i : 0 = 0 → f' = 0;  b : Hom (0 - 1) g';  j : 0 = 0 → g' = 0;  c : Hom (0 - 1) h'
    --> k : 0 = 0 → h' = 0;  s : Hom 0 fun a X => A.1 * f a X + A.2.1 * g a X + A.2.2 * h a X
    --> ⊢ Hom (0 + 1 - 1) …
    · exact s.congr (by simp [i, j, k])
    --> p : Hom (n✝ + 1) f;  q : Hom (n✝ + 1) g;  r : Hom (n✝ + 1) h
    --> x : ∃ H, Hom (n✝ + 1 - 1) H ∧ (n✝ + 1 = 0 → H = 0) ∧ ∀ (a : α) (X : V), HasDerivAt (fun t => f a (X + t • A)) (H a X) 0
    --> y : ∃ H, Hom (n✝ + 1 - 1) H ∧ (n✝ + 1 = 0 → H = 0) ∧ ∀ (a : α) (X : V), HasDerivAt (fun t => g a (X + t • A)) (H a X) 0
    --> z : ∃ H, Hom (n✝ + 1 - 1) H ∧ (n✝ + 1 = 0 → H = 0) ∧ ∀ (a : α) (X : V), HasDerivAt (fun t => h a (X + t • A)) (H a X) 0
    --> a : Hom (n✝ + 1 - 1) f';  i : n✝ + 1 = 0 → f' = 0;  b : Hom (n✝ + 1 - 1) g';  j : n✝ + 1 = 0 → g' = 0
    --> c : Hom (n✝ + 1 - 1) h';  k : n✝ + 1 = 0 → h' = 0
    --> s : Hom (n✝ + 1) fun a X => A.1 * f a X + A.2.1 * g a X + A.2.2 * h a X  ⊢ Hom (n✝ + 1 + 1 - 1) …
    · exact (s.add (succ a b c)).congr fun _ _ => by simp; /-> x✝¹ : α  ⊢ A.1 * f x✝¹ x✝ + A.2.1 * g x✝¹ x✝ + A.2.2 * h x✝¹ x✝ + (x✝.1 * f' x✝¹ x✝ + x✝.2.1 * g' x✝¹ x✝ + x✝.2.2 * h' x✝¹ x✝) = A.1 * f x✝¹ x✝ + x✝.1 * f' x✝¹ x✝ + (A.2.1 * g x✝¹ x✝ + x✝.2.1 * g' x✝¹ x✝) + (A.2.2 * h x✝¹ x✝ + x✝.2.2 * h' x✝¹ x✝) -/ ring

end Hom

theorem hom_geg (c : Continuous E) : ∀ n, Hom n fun a X => geg n (uv X (E a))
  | 0 => .zero continuous_const
  | 1 => (((hom_geg c 0).fst c).mul (3 / 2)).congr (by simp [geg])
  | n + 2 => ((((hom_geg c (n + 1)).fst c).mul ((n + 5 / 2) / (n + 2))).add (((hom_geg c n).snd c).mul (-(n + 3) / (n + 2)))).congr
    fun _ _ => by rw [geg]; /-> ⊢ (↑n + 5 / 2) / (↑n + 2) * ((uv x✝ (E x✝¹)).1 * geg (n + 1) (uv x✝ (E x✝¹))) + -(↑n + 3) / (↑n + 2) * ((uv x✝ (E x✝¹)).2 * geg n (uv x✝ (E x✝¹))) = (fun p => ((↑n + 5 / 2) * p.1 * geg (n + 1) p - (↑n + 3) * p.2 * geg n p) / (↑n + 2)) (uv x✝ (E x✝¹)) -/ ring

theorem hom_ser (c : Continuous E) (k) : ∀ n, Hom n fun a X => ser k n (uv X (E a))
  | n + 2 => ((((hom_geg c _).add (((hom_geg c n).snd c).mul (-1))).mul (k (n + 2) 0)).add ((hom_ser c _ n).snd c)).congr
    fun _ _ => by rw [ser_two, neg_one_mul]; /-> ⊢ ↑(k (n + 2) 0) * (geg (n + 2) (uv x✝ (E x✝¹)) + -((uv x✝ (E x✝¹)).2 * geg n (uv x✝ (E x✝¹)))) + (uv x✝ (E x✝¹)).2 * ser (?m.77 n) n (uv x✝ (E x✝¹)) = ↑(k (n + 2) 0) * zon (n + 2) (uv x✝ (E x✝¹)) + (uv x✝ (E x✝¹)).2 * ser (fun a b => k (a + 1) (b + 1)) n (uv x✝ (E x✝¹)) -/ rfl
  | 0 | 1 => by simpa [ser, zon] using (hom_geg c _).mul _

abbrev M2 := Matrix (Fin 2) (Fin 2) ℂ
abbrev U2 := unitary M2
scoped instance : MeasurableSpace U2 := borel _
scoped instance : BorelSpace U2 := ⟨rfl⟩
scoped instance : SecondCountableTopology U2 := TopologicalSpace.Subtype.secondCountableTopology (α := Fin 2 → Fin 2 → ℂ) _
scoped instance : CompactSpace U2 := isCompact_iff_compactSpace.1 (cpt_area.cpt.matrix.of_isClosed_subset isClosed_unitary
  fun _ h i j => mem_closedBall_zero_iff.2 (entry_norm_bound_of_unitary h i j))
def haar : Measure U2 := .haarMeasure ⊤
deriving Measure.IsMulLeftInvariant
instance : IsProbabilityMeasure haar := ⟨Measure.haarMeasure_self⟩

def tact (M : M2) (A : V) : V := (dot A (M 0 0 ^ 2, M 0 0 * M 1 0, M 1 0 ^ 2),
  A.1 * M 0 0 * M 0 1 + A.2.1 * (M 0 0 * M 1 1 + M 1 0 * M 0 1) + A.2.2 * M 1 0 * M 1 1, dot A (M 0 1 ^ 2, M 0 1 * M 1 1, M 1 1 ^ 2))
def shi (U : U2) := tact U (sc 1)
def mat (A : V) : M2 := !![A.1, A.2.1; A.2.1, A.2.2]
def jor (A B : V) : V := (A.1 * B.1 + A.2.1 * B.2.1, (A.2.1 * (B.1 + B.2.2) + (A.1 + A.2.2) * B.2.1) / 2, A.2.2 * B.2.2 + A.2.1 * B.2.1)

@[fun_prop] theorem tact_cont {M : α → M2} (c : Continuous M) (d : Continuous E) : Continuous fun a => tact (M a) (E a) := by
  have := c.matrix_elem
  --> this : ∀ (i j : Fin 2), Continuous fun x => M x i j
  unfold tact dot; fun_prop
@[fun_prop] theorem jor_cont : Continuous fun p : V × V => jor p.1 p.2 := by unfold jor; /-> ⊢ Continuous fun p => (p.1.1 * p.2.1 + p.1.2.1 * p.2.2.1, (p.1.2.1 * (p.2.1 + p.2.2.2) + (p.1.1 + p.1.2.2) * p.2.2.1) / 2, p.1.2.2 * p.2.2.2 + p.1.2.1 * p.2.2.1) -/ fun_prop
@[fun_prop] theorem shi_cont : Continuous shi := by unfold shi; fun_prop
theorem tact_mul (M N A) : tact (M * N) A = tact N (tact M A) := by ext <;> simp only [tact, dot, Matrix.mul_apply, Fin.sum_univ_two] <;> ring
theorem tact_add (M A B) : tact M (A + B) = tact M A + tact M B := by ext <;> dsimp [tact, dot] <;> ring
theorem tact_smul (M A) (c : ℂ) : tact M (c • A) = c • tact M A := by ext <;> dsimp [tact, dot] <;> ring
theorem det_tact (M A) : det (tact M A) = M.det ^ 2 * det A := by simp only [det, tact, dot, Matrix.det_fin_two]; /-> ⊢ (A.1 * M 0 0 ^ 2 + 2 * A.2.1 * (M 0 0 * M 1 0) + A.2.2 * M 1 0 ^ 2) * (A.1 * M 0 1 ^ 2 + 2 * A.2.1 * (M 0 1 * M 1 1) + A.2.2 * M 1 1 ^ 2) - (A.1 * M 0 0 * M 0 1 + A.2.1 * (M 0 0 * M 1 1 + M 1 0 * M 0 1) + A.2.2 * M 1 0 * M 1 1) ^ 2 = (M 0 0 * M 1 1 - M 0 1 * M 1 0) ^ 2 * (A.1 * A.2.2 - A.2.1 ^ 2) -/ ring
theorem uv_tact (M A B) : uv A (star (tact M B)) = uv (tact (star M) A) (star B) := by ext <;> simp [uv, tact, dot, det] <;> ring
theorem det_shi (U) : det (star (shi U)) * det (shi U) = 1 := by
  rw [← det_star, shi, det_tact]
  --> ⊢ (starRingEnd ℂ) ((↑U).det ^ 2 * det (sc 1)) * ((↑U).det ^ 2 * det (sc 1)) = 1
  simp [det, ← mul_pow, show conj _ * _ = _ from (Matrix.det_of_mem_unitary U.2).1]

def Proj (Z : V) := star Z = Z ∧ jor Z Z = Z

theorem tact_rot (Z B) (t : ℂ) : tact (1 + t • mat Z) B = B + (2 * t) • jor Z B + t ^ 2 • ((2 : ℂ) • jor Z (jor Z B) - jor (jor Z Z) B) := by
  ext <;> simp [tact, dot, mat, jor] <;> ring

theorem Proj.rot (h : Proj Z) : ∃ u : ℝ → U2, Continuous u ∧ ∀ θ, shi (u θ) = sc 1 - Z + exp (θ * I) • Z ∧ tact (u θ) Z = exp (θ * I) • Z ∧
    ∀ B, HasDerivAt (fun θ => tact (star (u θ).1) B) (-I • jor Z (tact (star (u θ).1) B)) θ := by
  let u (θ : ℝ) := 1 + (exp (θ * (I / 2)) - 1) • mat Z
  have ⟨p, q⟩ : star (mat Z) = mat Z ∧ mat Z * mat Z = mat Z := by
    refine ⟨.trans ?_ (congrArg _ h.1), .trans ?_ (congrArg _ h.2)⟩ <;> simp [← Matrix.ext_iff, mat, jor]
    --> ⊢ Z.1 * Z.2.1 + Z.2.1 * Z.2.2 = (Z.2.1 * (Z.1 + Z.2.2) + (Z.1 + Z.2.2) * Z.2.1) / 2 ∧ Z.2.1 * Z.1 + Z.2.2 * Z.2.1 = (Z.2.1 * (Z.1 + Z.2.2) + (Z.1 + Z.2.2) * Z.2.1) / 2 ∧ Z.2.1 * Z.2.1 + Z.2.2 * Z.2.2 = Z.2.2 * Z.2.2 + Z.2.1 * Z.2.1
    and_intros <;> ring
  have a (s t) : u s * u t = u (s + t) := by simp [u, add_mul, mul_add, q, exp_add]; /-> ⊢ 1 + (cexp (↑s * (I / 2)) - 1) • mat Z + ((cexp (↑t * (I / 2)) - 1) • mat Z + (cexp (↑t * (I / 2)) - 1) • (cexp (↑s * (I / 2)) - 1) • mat Z) = 1 + (cexp (↑s * (I / 2)) * cexp (↑t * (I / 2)) - 1) • mat Z -/ module
  have s (t) : star (u t) = u (-t) := by simp [u, p, ← exp_conj, map_ofNat, neg_div]
  have z : u 0 = 1 := by simp [u]
  refine ⟨fun θ => ⟨u θ, by simp [Unitary.mem_iff, s, a, z]⟩, by fun_prop, fun θ => ?_⟩
  --> θ : ℝ
  --> ⊢ shi ((fun θ => ⟨u θ, ⋯⟩) θ) = sc 1 - Z + cexp (↑θ * I) • Z ∧ tact (↑((fun θ => ⟨u θ, ⋯⟩) θ)) Z = cexp (↑θ * I) • Z ∧ ∀ (B : V), HasDerivAt (fun θ => tact (star ↑((fun θ => ⟨u θ, ⋯⟩) θ)) B) (-I • jor Z (tact (star ↑((fun θ => ⟨u θ, ⋯⟩) θ)) B)) θ
  have e : exp (θ * I) = exp (θ * (I / 2)) ^ 2 := by rw [← exp_nat_mul]; /-> ⊢ cexp (↑θ * I) = cexp (↑2 * (↑θ * (I / 2))) -/ ring_nf
  have o : jor Z (sc 1) = Z := by norm_num [jor]
  refine ⟨?_, ?_, fun B => ?_⟩
  --> ⊢ shi ((fun θ => ⟨u θ, ⋯⟩) θ) = sc 1 - Z + cexp (↑θ * I) • Z
  iterate 2 simp only [shi, u, tact_rot, o, h.2, e]; module
  --> B : V
  have d := (((hasDerivAt_id' (θ : ℂ)).const_sub (θ : ℂ)).mul_const (I / 2)).cexp.sub_const 1 |>.comp_ofReal
  --> d : HasDerivAt (fun y => cexp ((↑θ - ↑y) * (I / 2)) - 1) (cexp ((↑θ - ↑θ) * (I / 2)) * (-1 * (I / 2))) θ
  have k (t) : tact (star (u t)) B = tact (u (θ - t)) (tact (star (u θ)) B) := by rw [← tact_mul, s, s, a]; /-> ⊢ tact (u (-t)) B = tact (u (-θ + (θ - t))) B -/ ring_nf
  dsimp only
  --> ⊢ HasDerivAt (fun θ => tact (star (u θ)) B) (-I • jor Z (tact (star (u θ)) B)) θ
  rw [funext k]
  --> ⊢ HasDerivAt (fun x => tact (u (θ - x)) (tact (star (u θ)) B)) (-I • jor Z (tact (star (u θ)) B)) θ
  generalize tact _ B = B
  --> k : ∀ (t : ℝ), tact (star (u t)) B✝ = tact (u (θ - t)) (tact (star (u θ)) B✝)
  --> ⊢ HasDerivAt (fun x => tact (u (θ - x)) B) (-I • jor Z B) θ
  simp only [u, tact_rot, ofReal_sub]
  --> ⊢ HasDerivAt (fun x => B + (2 * (cexp ((↑θ - ↑x) * (I / 2)) - 1)) • jor Z B + (cexp ((↑θ - ↑x) * (I / 2)) - 1) ^ 2 • (2 • jor Z (jor Z B) - jor (jor Z Z) B)) (-I • jor Z B) θ
  exact ((((d.const_mul 2).smul_const _).const_add _).add ((d.pow 2).smul_const _)).congr_deriv (by simp; /-> ⊢ (2 * (I / 2)) • jor Z B = I • jor Z B -/ module)

theorem average {u : ℝ → U2} (c : Continuous u) {Φ : U2 → ℂ} (k : Continuous Φ) :
    ∫ U, (∫ θ in 0..2 * π, Φ (u θ * U)) ∂haar = (2 * π) • ∫ U, Φ U ∂haar := by
  rw [← intervalIntegral_integral_swap]
  --> ⊢ ∫ (x : ℝ) in 0..2 * π, ∫ (y : ↥U2), Φ (u x * y) ∂haar = (2 * π) • ∫ (U : ↥U2), Φ U ∂haar
  · simp [integral_mul_left_eq_self]
  --> ⊢ Integrable (Function.uncurry fun θ U => Φ (u θ * U)) ((volume.restrict (Set.uIoc 0 (2 * π))).prod haar)
  rw [← haar.restrict_univ, Measure.prod_restrict]
  --> ⊢ Integrable … ((volume.prod haar).restrict (Set.uIoc 0 (2 * π) ×ˢ Set.univ))
  exact (ContinuousOn.integrableOn_compact (isCompact_uIcc.prod isCompact_univ) (by fun_prop)).mono_set (Set.prod_mono_left Set.uIoc_subset_uIcc)

theorem shi_mul (u U : U2) : shi (u * U) = tact U (shi u) := tact_mul ..

theorem Proj.ward (h : Proj Z) (a : ContDiff ℂ 1 f) (b : ContDiff ℂ 1 g) (A) : ∫ U : U2, g (tact (star U.1) A) * fderiv ℂ f (shi U) (tact U Z) -
    fderiv ℂ g (tact (star U.1) A) (jor Z (tact (star U.1) A)) * f (shi U) ∂haar = 0 := by
  obtain ⟨u, c, e⟩ := h.rot
  --> u : ℝ → ↥U2;  c : Continuous u
  --> e : ∀ (θ : ℝ), shi (u θ) = sc 1 - Z + cexp (↑θ * I) • Z ∧ tact (↑(u θ)) Z = cexp (↑θ * I) • Z ∧ ∀ (B : V), HasDerivAt (fun θ => tact (star ↑(u θ)) B) (-I • jor Z (tact (star ↑(u θ)) B)) θ
  have := a.continuous_fderiv one_ne_zero
  --> this : Continuous (fderiv ℂ f)
  have := b.continuous_fderiv one_ne_zero
  --> this : Continuous (fderiv ℂ g)
  have := a.continuous
  --> this : Continuous f
  have := b.continuous
  --> this : Continuous g
  let Φ (U : U2) := -I * (g (tact (star U.1) A) * f (shi U))
  rw [← smul_eq_zero_iff_right Real.two_pi_pos.ne', ← average c (by fun_prop), funext fun U =>
    intervalIntegral.integral_eq_sub_of_hasDerivAt (f := fun θ => Φ (u θ * U)) (fun θ _ => ?_) (Continuous.intervalIntegrable ?_ ..),
    integral_sub cint cint, integral_mul_left_eq_self, integral_mul_left_eq_self, sub_self]
  --> U : ↥U2;  θ : ℝ;  x✝ : θ ∈ Set.uIcc 0 (2 * π)
  --> ⊢ HasDerivAt (fun θ => Φ (u θ * U)) (g (tact (star ↑(u θ * U)) A) * (fderiv ℂ f (shi (u θ * U))) (tact (↑(u θ * U)) Z) - (fderiv ℂ g (tact (star ↑(u θ * U)) A)) (jor Z (tact (star ↑(u θ * U)) A)) * f (shi (u θ * U))) θ
  · have d {f : V → ℂ} (a : ContDiff ℂ 1 f) (X) := (a.differentiable one_ne_zero X).hasFDerivAt.restrictScalars ℝ
    --> d : ∀ {f : V → ℂ}, ContDiff ℂ 1 f → ∀ (X : V), HasFDerivAt f (ContinuousLinearMap.restrictScalars ℝ (fderiv ℂ f X)) X
    simp only [Φ, shi_mul, Submonoid.coe_mul, star_mul, tact_mul, e, tact_add, tact_smul]
    exact ((((d b _).comp_hasDerivAt θ ((e θ).2.2 _)).mul ((d a _).comp_hasDerivAt θ
      (((hasDerivAt_mul_const I).cexp.comp_ofReal.smul_const _).const_add _))).const_mul _).congr_deriv (by simp; ring_nf; simp)
  --> U : ↥U2
  --> ⊢ Continuous fun θ => g (tact (star ↑(u θ * U)) A) * (fderiv ℂ f (shi (u θ * U))) (tact (↑(u θ * U)) Z) - (fderiv ℂ g (tact (star ↑(u θ * U)) A)) (jor Z (tact (star ↑(u θ * U)) A)) * f (shi (u θ * U))
  · fun_prop

theorem ward (a : ContDiff ℂ 1 f) (b : ContDiff ℂ 1 g) (A) : ∫ U : U2, (letI B := tact (star U.1) A
    g B * fderiv ℂ f (shi U) A - (fderiv ℂ g B (jor B B) + 3 / 2 * dot B (sc 1) * g B) * f (shi U)) ∂haar = 0 := by
  have e (W B X) : fderiv ℂ (fun B => dot B W * g B) B X = dot X W * g B + dot B W * fderiv ℂ g B X := by
    have := b.differentiable one_ne_zero
    --> this : Differentiable ℂ g
    simp (disch := fun_prop) [dot, fderiv_fun_mul, fderiv_fun_add, fderiv.fst, fderiv.snd]; /-> ⊢ (B.1 * W.1 + 2 * B.2.1 * W.2.1 + B.2.2 * W.2.2) * (fderiv ℂ g B) X + (g B * (W.1 * X.1) + g B * (W.2.1 * (2 * X.2.1)) + g B * (W.2.2 * X.2.2)) = (X.1 * W.1 + 2 * X.2.1 * W.2.1 + X.2.2 * W.2.2) * g B + (B.1 * W.1 + 2 * B.2.1 * W.2.1 + B.2.2 * W.2.2) * (fderiv ℂ g B) X -/ ring
  have w (Z W) (h : Proj Z) := h.ward a (g := fun B => dot B W * g B) (by unfold dot; fun_prop) A
  --> w : ∀ (Z W : V), Proj Z → ∫ (U : ↥U2), dot (tact (star ↑U) A) W * g (tact (star ↑U) A) * (fderiv ℂ f (shi U)) (tact (↑U) Z) - (fderiv ℂ (fun B => dot B W * g B) (tact (star ↑U) A)) (jor Z (tact (star ↑U) A)) * f (shi U) ∂haar = 0
  simp only [e] at w
  --> w : ∀ (Z W : V), Proj Z → ∫ (U : ↥U2), … - (dot (jor Z (tact (star ↑U) A)) W * g (tact (star ↑U) A) + dot (tact (star ↑U) A) W * (fderiv ℂ g (tact (star ↑U) A)) (jor Z (tact (star ↑U) A))) * f (shi U) ∂haar = 0
  have k := congr($(w (1, 0, 0) (1, -1 / 2, 0) (by simp [Proj, jor, Prod.star_def])) + $(w (0, 0, 1) (0, -1 / 2, 1) (by simp [Proj, jor, Prod.star_def]))
    + $(w (1 / 2, 1 / 2, 1 / 2) (0, 1, 0) (by norm_num [Proj, jor, Prod.star_def])))
  have := a.continuous_fderiv one_ne_zero
  --> this : Continuous (fderiv ℂ f)
  have := b.continuous_fderiv one_ne_zero
  --> this : Continuous (fderiv ℂ g)
  have := a.continuous
  --> this : Continuous f
  have := b.continuous
  --> this : Continuous g
  rw [← integral_add, ← integral_add, add_zero, add_zero] at k
  · refine .trans (congrArg _ (funext fun U => ?_)) k
    --> U : ↥U2  ⊢ (long)
    have i : tact U (tact (star U.1) A) = A := by rw [← tact_mul, U.2.1]; /-> ⊢ tact 1 A = A -/ simp [tact, dot]
    generalize tact _ A = B at i ⊢
    --> B : V;  i : tact (↑U) B = A  ⊢ (long)
    have l (L : V →L[ℂ] ℂ) : ∃ a b c, ∀ X, L X = X.1 * a + X.2.1 * b + X.2.2 * c := ⟨L (1, 0, 0), L (0, 1, 0), L (0, 0, 1), fun X => by
      --> L : V →L[ℂ] ℂ;  X : V  ⊢ L X = X.1 * L (1, 0, 0) + X.2.1 * L (0, 1, 0) + X.2.2 * L (0, 0, 1)
      simp only [← smul_eq_mul, ← map_smul, ← map_add]; /-> ⊢ L X = L (X.1 • (1, 0, 0) + X.2.1 • (0, 1, 0) + X.2.2 • (0, 0, 1)) -/ simp⟩
    obtain ⟨_, _, _, p⟩ := l (fderiv ℂ g B)
    --> w✝² w✝¹ w✝ : ℂ;  p : ∀ (X : V), (fderiv ℂ g B) X = X.1 * w✝² + X.2.1 * w✝¹ + X.2.2 * w✝  ⊢ (long)
    obtain ⟨_, _, _, q⟩ := l (fderiv ℂ f (shi U))
    --> p : ∀ (X : V), (fderiv ℂ g B) X = X.1 * w✝⁵ + X.2.1 * w✝⁴ + X.2.2 * w✝³
    --> q : ∀ (X : V), (fderiv ℂ f (shi U)) X = X.1 * w✝² + X.2.1 * w✝¹ + X.2.2 * w✝  ⊢ (long)
    simp only [p, q, ← i, tact, dot, jor]; ring
  all_goals exact cint

def Rep (k : ℂ × ℂ → ℂ) (f : V → ℂ) := ∀ A, ∫ U, k (uv A (star (shi U))) * f (shi U) ∂haar = f A

theorem Hom.rep (h : Hom n F) (a) : Rep (geg n) (F a) := by
  intro A
  --> A : V  ⊢ ∫ (U : ↥U2), geg n (uv A (star (shi U))) * F a (shi U) ∂haar = F a A
  induction n generalizing F with
  --> h : Hom 0 F  ⊢ ∫ (U : ↥U2), geg 0 (uv A (star (shi U))) * F a (shi U) ∂haar = F a A
  | zero => cases h; /-> c✝ : α → ℂ;  a✝ : Continuous c✝  ⊢ ∫ (U : ↥U2), geg 0 (uv A (star (shi U))) * (fun a x => c✝ a) a (shi U) ∂haar = (fun a x => c✝ a) a A -/ simp [geg]
  | succ n ih =>
  --> ih : ∀ {F : α → V → ℂ}, Hom n F → ∫ (U : ↥U2), geg n (uv A (star (shi U))) * F a (shi U) ∂haar = F a A
  --> h : Hom (n + 1) F  ⊢ ∫ (U : ↥U2), geg (n + 1) (uv A (star (shi U))) * F a (shi U) ∂haar = F a A
  obtain ⟨H, k, -, d⟩ := h.deriv A
  --> H : α → V → ℂ;  k : Hom (n + 1 - 1) H
  --> d : ∀ (a : α) (X : V), HasDerivAt (fun t => F a (X + t • A)) (H a X) 0
  have s : ContDiff ℂ 1 (F a) := (h.smooth a).of_le le_top
  have t : ContDiff ℂ 1 fun B => geg n (uv B (sc 1)) := by unfold uv dot; /-> ⊢ ContDiff ℂ 1 fun B => geg n (B.1 * (sc 1).1 + 2 * B.2.1 * (sc 1).2.1 + B.2.2 * (sc 1).2.2, det B * det (sc 1)) -/ fun_prop
  have l {f : V → ℂ} {X A c} (s : ContDiff ℂ 1 f) (d : HasDerivAt (fun t : ℂ => f (X + t • A)) c 0) : fderiv ℂ f X A = c :=
    ((s.differentiable one_ne_zero X).hasFDerivAt.hasLineDerivAt A).unique d
  have e (B) := l t (geg_deriv (γ := fun t => uv (B + t • jor B B) (sc 1)) (by
    --> B : V
    --> ⊢ HasDerivAt (fun t => uv (B + t • jor B B) (sc 1)) ((uv (B + 0 • jor B B) (sc 1)).1 ^ 2 - 2 * (uv (B + 0 • jor B B) (sc 1)).2, (uv (B + 0 • jor B B) (sc 1)).1 * (uv (B + 0 • jor B B) (sc 1)).2) 0
    refine .prodMk ?_ ?_ <;> dsimp [uv, dot, det, jor] <;> refine (DifferentiableAt.hasDerivAt (by fun_prop)).congr_deriv ?_ <;>
      simp (disch := fun_prop) <;> ring) n)
  --> e : ∀ (B : V), (fderiv ℂ (fun B => geg n (uv B (sc 1))) B) (jor B B) = (↑n + 1) * geg (n + 1) (uv (B + 0 • jor B B) (sc 1)) - 3 / 2 * (uv (B + 0 • jor B B) (sc 1)).1 * geg n (uv (B + 0 • jor B B) (sc 1))
  have w := ward s t A
  --> w : ∫ (U : ↥U2), geg n (uv (tact (star ↑U) A) (sc 1)) * (fderiv ℂ (F a) (shi U)) A - ((fderiv ℂ (fun B => geg n (uv B (sc 1))) (tact (star ↑U) A)) (jor (tact (star ↑U) A) (tact (star ↑U) A)) + 3 / 2 * dot (tact (star ↑U) A) (sc 1) * geg n (uv (tact (star ↑U) A) (sc 1))) * F a (shi U) ∂haar = 0
  have u (U : U2) : uv (tact (star U.1) A) (sc 1) = uv A (star (shi U)) := by rw [shi, uv_tact]; /-> ⊢ uv (tact (star ↑U) A) (sc 1) = uv (tact (star ↑U) A) (star (sc 1)) -/ simp [Prod.star_def]
  have := s.continuous
  --> this : Continuous (F a)
  have := (k.smooth a).continuous
  --> this : Continuous (H a)
  simp only [e, l s (d a _), zero_smul, add_zero, show ∀ A B, (uv A B).1 = dot A B from fun _ _ => rfl, sub_add_cancel] at w
  --> w : ∫ (U : ↥U2), … * H a (shi U) - (↑n + 1) * geg (n + 1) (uv (tact (star ↑U) A) (sc 1)) * F a (shi U) ∂haar = 0
  simp only [u, mul_assoc] at w
  --> w : ∫ (U : ↥U2), geg n (uv A (star (shi U))) * H a (shi U) - (↑n + 1) * (geg (n + 1) (uv A (star (shi U))) * F a (shi U)) ∂haar = 0
  rw [integral_sub cint cint, integral_const_mul, ih k, ← l s (d a A), h.euler, sub_eq_zero] at w
  --> w : ↑(n + 1) * F a A = (↑n + 1) * ∫ (a_1 : ↥U2), geg (n + 1) (uv A (star (shi a_1))) * F a (shi a_1) ∂haar
  simpa [Nat.cast_add_one_ne_zero] using w.symm

theorem Hom.orth (h : Hom n F) (k : Hom m H) (l : m ≠ n) (a) : ∫ U, conj (F a (shi U)) * H a (shi U) ∂haar = 0 := by
  obtain ⟨u, -, e⟩ := Proj.rot (Z := sc 1) (by simp [Proj, jor, Prod.star_def])
  --> u : ℝ → ↥U2
  --> e : ∀ (θ : ℝ), shi (u θ) = sc 1 - sc 1 + cexp (↑θ * I) • sc 1 ∧ tact (↑(u θ)) (sc 1) = cexp (↑θ * I) • sc 1 ∧ ∀ (B : V), HasDerivAt (fun θ => tact (star ↑(u θ)) B) (-I • jor (sc 1) (tact (star ↑(u θ)) B)) θ
  refine integral_eq_zero_of_mul_left_eq_neg (g := u (π / (m - n))) fun U => ?_
  --> U : ↥U2
  --> ⊢ (starRingEnd ℂ) (F a (shi (u (π / (↑m - ↑n)) * U))) * H a (shi (u (π / (↑m - ↑n)) * U)) = -((starRingEnd ℂ) (F a (shi U)) * H a (shi U))
  simp only [shi_mul, e, sub_self, zero_add, tact_smul, h.scale, k.scale, map_mul, ← exp_nat_mul, ← exp_conj]
  --> ⊢ cexp ((starRingEnd ℂ) ↑n * ((starRingEnd ℂ) ↑(π / (↑m - ↑n)) * (starRingEnd ℂ) I)) * (starRingEnd ℂ) (F a (tact (↑U) (sc 1))) * (cexp (↑m * (↑(π / (↑m - ↑n)) * I)) * H a (tact (↑U) (sc 1))) = …
  have : (m - n : ℂ) ≠ 0 := sub_ne_zero.2 (mod_cast l)
  rw [mul_mul_mul_comm, ← exp_add, ← neg_one_mul, ← exp_pi_mul_I]
  --> ⊢ cexp ((starRingEnd ℂ) ↑n * … + ↑m * (↑(π / (↑m - ↑n)) * I)) * (… * H a (tact (↑U) (sc 1))) = cexp (↑π * I) * …
  congr 2
  --> ⊢ … + ↑m * (↑(π / (↑m - ↑n)) * I) = ↑π * I
  simp; /-> ⊢ -(↑n * (↑π / (↑m - ↑n) * I)) + ↑m * (↑π / (↑m - ↑n) * I) = ↑π * I -/ field

theorem Proj.sweep (h : Proj Z) (a : Continuous fun U => f (shi U)) (b : ContDiff ℂ ⊤ g) {R : ℝ}
    (p : ∀ A B, ∃ p : Polynomial ℂ, ∀ z : ℂ, g (A + z • B) = p.eval z)
    (r : ∀ (U : U2) p, ‖atom p fun z => f (tact U (sc 1 - Z + z • Z))‖ ≤ √(nrm p) * R) :
    2 * (∫ U : U2, conj (fderiv ℂ g (shi U) (tact U Z)) * f (shi U) ∂haar).re ≤
      (∫ U : U2, conj (fderiv ℂ g (shi U) (tact U Z)) * g (shi U) ∂haar).re + R ^ 2 := by
  obtain ⟨u, c, e⟩ := h.rot
  --> u : ℝ → ↥U2;  c : Continuous u
  --> e : ∀ (θ : ℝ), shi (u θ) = sc 1 - Z + cexp (↑θ * I) • Z ∧ tact (↑(u θ)) Z = cexp (↑θ * I) • Z ∧ ∀ (B : V), HasDerivAt (fun θ => tact (star ↑(u θ)) B) (-I • jor Z (tact (star ↑(u θ)) B)) θ
  choose p q using fun U : U2 => p (tact U (sc 1 - Z)) (tact U Z)
  --> p : ↥U2 → Polynomial ℂ
  --> q : ∀ (U : ↥U2) (z : ℂ), g (tact (↑U) (sc 1 - Z) + z • tact (↑U) Z) = Polynomial.eval z (p U)
  have d (U z) : (p U).derivative.eval z = _ := ((p U).hasDerivAt z).unique
    (((b.differentiable (by simp) _).hasFDerivAt.comp_hasDerivAt z (((hasDerivAt_id z).smul_const (tact U Z)).const_add _)).congr_of_eventuallyEq
      (.of_forall fun z => (q U z).symm))
  --> d : ∀ (U : ↥U2) (z : ℂ), Polynomial.eval z (Polynomial.derivative (p U)) = (fderiv ℂ g (tact (↑U) (sc 1 - Z) + id z • tact (↑U) Z)) (1 • tact (↑U) Z)
  have := b.continuous_fderiv (by simp)
  --> this : Continuous (fderiv ℂ g)
  let A (f : V → ℂ) (U : U2) := atom (p U).derivative fun z => f (tact U (sc 1 - Z + z • Z))
  have k {f : V → ℂ} (a : Continuous fun U => f (shi U)) : Continuous (A f) ∧
      ∫ U, (A f U).re ∂haar = (∫ U : U2, conj (fderiv ℂ g (shi U) (tact U Z)) * f (shi U) ∂haar).re := by
    generalize i : (fun U : U2 => _ * f (shi U)) = Φ
    --> Φ : ↥U2 → ℂ;  i : (fun U => (starRingEnd ℂ) ((fderiv ℂ g (shi U)) (tact (↑U) Z)) * f (shi U)) = Φ
    --> ⊢ Continuous (A f) ∧ ∫ (U : ↥U2), (A f U).re ∂haar = (integral haar Φ).re
    have k : Continuous Φ := i ▸ .mul (by fun_prop) a
    rw [show A f = fun U => (2 * π)⁻¹ • ∫ θ in 0..2 * π, Φ (u θ * U) by
      simp [A, atom, Real.circleAverage, circleMap, d, ← i, shi_mul, tact_mul, e, tact_add, tact_smul]]
    --> ⊢ (Continuous fun U => (2 * π)⁻¹ • ∫ (θ : ℝ) in 0..2 * π, Φ (u θ * U)) ∧ ∫ (U : ↥U2), ((fun U => (2 * π)⁻¹ • ∫ (θ : ℝ) in 0..2 * π, Φ (u θ * U)) U).re ∂haar = (integral haar Φ).re
    refine ⟨by fun_prop, ?_⟩
    --> ⊢ ∫ (U : ↥U2), ((fun U => (2 * π)⁻¹ • ∫ (θ : ℝ) in 0..2 * π, Φ (u θ * U)) U).re ∂haar = (integral haar Φ).re
    rw [← RCLike.re_eq_complex_re, integral_re cint, Integrable.integral_smul _ cint, average c k, inv_smul_smul₀ Real.two_pi_pos.ne']
  have ⟨_, x⟩ := k a
  --> left✝ : Continuous (A f)
  --> x : ∫ (U : ↥U2), (A f U).re ∂haar = (∫ (U : ↥U2), (starRingEnd ℂ) ((fderiv ℂ g (shi U)) (tact (↑U) Z)) * f (shi U) ∂haar).re
  have ⟨_, y⟩ := k (b.continuous.comp shi_cont)
  --> left✝ : Continuous (A g)
  --> y : ∫ (U : ↥U2), (A g U).re ∂haar = (∫ (U : ↥U2), (starRingEnd ℂ) ((fderiv ℂ g (shi U)) (tact (↑U) Z)) * g (shi U) ∂haar).re
  rw [← x, ← y, ← integral_const_mul]
  --> ⊢ ∫ (a : ↥U2), 2 * (A f a).re ∂haar ≤ ∫ (U : ↥U2), (A g U).re ∂haar + R ^ 2
  refine (integral_mono (g := fun U => (A g U).re + R ^ 2) cint cint fun U => ?_).trans_eq (by rw [integral_add cint cint]; /-> ⊢ ∫ (a : ↥U2), (A g a).re ∂haar + ∫ (a : ↥U2), R ^ 2 ∂haar = ∫ (U : ↥U2), (A g U).re ∂haar + R ^ 2 -/ simp)
  --> U : ↥U2  ⊢ 2 * (A f U).re ≤ (fun U => (A g U).re + R ^ 2) U
  have : A g U = nrm (p U).derivative := by
    simp only [A, tact_add, tact_smul, q, green fun z _ => (p U).differentiable.analyticAt z]
    --> ⊢ ∫ (z : ℂ), (starRingEnd ℂ) (Polynomial.eval z (Polynomial.derivative (p U))) * deriv (fun x => Polynomial.eval x (p U)) z ∂area = …
    simp [nrm, conj_mul', ← integral_complex_ofReal]
  dsimp only
  --> ⊢ 2 * (A f U).re ≤ (A g U).re + R ^ 2
  grw [re_le_norm (A f U), r, ← mul_assoc, two_mul_le_add_sq, this, ofReal_re, Real.sq_sqrt (by unfold nrm; /-> ⊢ 0 ≤ ∫ (z : ℂ), ‖Polynomial.eval z (Polynomial.derivative (p U))‖ ^ 2 ∂area -/ positivity)]

/-- The mean of the Dirichlet norms on the null lines is a Sobolev norm. -/
theorem sobolev {F : ℕ → V → ℂ} (h : ∀ n, Hom n fun _ : Unit => F n) (a : Continuous fun U => f (shi U)) {R : ℝ}
    (s : ∀ w : U2 → ℂ, Continuous w → HasSum (fun n => ∫ U, w U * F n (shi U) ∂haar) (∫ U, w U * f (shi U) ∂haar))
    (r : ∀ Z, Z = (1, 0, 0) ∨ Z = (0, 0, 1) → ∀ (U : U2) p, ‖atom p fun z => f (tact U (sc 1 - Z + z • Z))‖ ≤ √(nrm p) * R) (t : Finset ℕ) :
    ∑ n ∈ t, n * ∫ U, ‖F n (shi U)‖ ^ 2 ∂haar ≤ 2 * R ^ 2 := by
  have k n := (h n).smooth ()
  --> k : ∀ (n : ℕ), ContDiff ℂ ⊤ (F n)
  have c n := (k n).continuous
  --> c : ∀ (n : ℕ), Continuous (F n)
  have b : ContDiff ℂ ⊤ fun X => ∑ n ∈ t, F n X := .sum fun n _ => k n
  choose p q using fun n => (h n).poly ()
  --> p : ℕ → V → V → Polynomial ℂ
  --> q : ∀ (n : ℕ) (A B : V) (z : ℂ), F n (A + z • B) = Polynomial.eval z (p n A B)
  have w (Z e) := Proj.sweep (by obtain rfl | rfl : Z = (1, 0, 0) ∨ Z = (0, 0, 1) := e <;> simp [Proj, jor, Prod.star_def]) a b
    (fun A B => ⟨∑ n ∈ t, p n A B, by simp only [q, Polynomial.eval_finsetSum, implies_true]⟩) (r Z e)
  --> w : ∀ (Z : ℂ × ℂ × ℂ), Z = (1, 0, 0) ∨ Z = (0, 0, 1) → 2 * (∫ (U : ↥U2), (starRingEnd ℂ) ((fderiv ℂ (fun X => ∑ n ∈ t, F n X) (shi U)) (tact (↑U) Z)) * f (shi U) ∂haar).re ≤ (∫ (U : ↥U2), (starRingEnd ℂ) ((fderiv ℂ (fun X => ∑ n ∈ t, F n X) (shi U)) (tact (↑U) Z)) * ∑ n ∈ t, F n (shi U) ∂haar).re + R ^ 2
  have := b.continuous_fderiv (by simp)
  --> this : Continuous (fderiv ℂ fun X => ∑ n ∈ t, F n X)
  generalize d : fderiv ℂ (fun X => ∑ n ∈ t, F n X) = D at *
  --> D : V → V →L[ℂ] ℂ;  d : (fderiv ℂ fun X => ∑ n ∈ t, F n X) = D
  --> w : ∀ (Z : ℂ × ℂ × ℂ), Z = (1, 0, 0) ∨ Z = (0, 0, 1) → 2 * (∫ (U : ↥U2), (starRingEnd ℂ) ((D (shi U)) (tact (↑U) Z)) * f (shi U) ∂haar).re ≤ (∫ (U : ↥U2), (starRingEnd ℂ) ((D (shi U)) (tact (↑U) Z)) * ∑ n ∈ t, F n (shi U) ∂haar).re + R ^ 2
  --> this : Continuous D
  have e {f : U2 → ℂ} (a : Continuous f) (i : ∀ n ∈ t, ∫ U, conj (F n (shi U)) * f U ∂haar = ∫ U, conj (F n (shi U)) * F n (shi U) ∂haar) :
      (∫ U : U2, conj (D (shi U) (tact U (1, 0, 0))) * f U ∂haar).re + (∫ U : U2, conj (D (shi U) (tact U (0, 0, 1))) * f U ∂haar).re =
      ∑ n ∈ t, n * ∫ U, ‖F n (shi U)‖ ^ 2 ∂haar := by
    rw [← add_re, ← integral_add cint cint]
    --> ⊢ (∫ (a : ↥U2), (starRingEnd ℂ) ((D (shi a)) (tact ↑a (1, 0, 0))) * f a + (starRingEnd ℂ) ((D (shi a)) (tact ↑a (0, 0, 1))) * f a ∂haar).re = …
    simp only [← add_mul, ← map_add, ← tact_add, Prod.mk_add_mk, add_zero, zero_add, ← shi.eq_1]
    --> ⊢ (∫ (a : ↥U2), (starRingEnd ℂ) ((D (shi a)) (shi a)) * f a ∂haar).re = …
    simp [← d, fderiv_fun_sum fun n _ => (k n).differentiable (by simp) _, (h _).euler (), sum_mul, mul_assoc]
    --> ⊢ (∫ (a : ↥U2), ∑ x ∈ t, ↑x * ((starRingEnd ℂ) (F x (shi a)) * f a) ∂haar).re = …
    rw [integral_finsetSum _ fun _ _ => cint, re_sum]
    --> ⊢ ∑ i ∈ t, (∫ (a : ↥U2), ↑i * ((starRingEnd ℂ) (F i (shi a)) * f a) ∂haar).re = …
    exact sum_congr rfl fun n m => by simp [integral_const_mul, i n m, conj_mul', ← ofReal_pow, integral_complex_ofReal]
  have x := e a fun n _ => (s _ (by fun_prop)).unique (hasSum_single n fun m l => (h n).orth (h m) l ())
  --> x : (∫ (U : ↥U2), (starRingEnd ℂ) ((D (shi U)) (tact ↑U (1, 0, 0))) * f (shi U) ∂haar).re + (∫ (U : ↥U2), (starRingEnd ℂ) ((D (shi U)) (tact ↑U (0, 0, 1))) * f (shi U) ∂haar).re = ∑ n ∈ t, ↑n * ∫ (U : ↥U2), ‖F n (shi U)‖ ^ 2 ∂haar
  have y := e (b.continuous.comp' shi_cont) fun n i => by
    --> n : ℕ;  i : n ∈ t
    --> ⊢ ∫ (U : ↥U2), (starRingEnd ℂ) (F n (shi U)) * ∑ n ∈ t, F n (shi U) ∂haar = ∫ (U : ↥U2), (starRingEnd ℂ) (F n (shi U)) * F n (shi U) ∂haar
    simp only [mul_sum]
    --> ⊢ ∫ (U : ↥U2), ∑ i ∈ t, (starRingEnd ℂ) (F n (shi U)) * F i (shi U) ∂haar = …
    rw [integral_finsetSum _ fun _ _ => cint, sum_eq_single_of_mem n i fun m _ l => (h n).orth (h m) l ()]
  --> y : (∫ (U : ↥U2), (starRingEnd ℂ) ((D (shi U)) (tact ↑U (1, 0, 0))) * ∑ n ∈ t, F n (shi U) ∂haar).re + (∫ (U : ↥U2), (starRingEnd ℂ) ((D (shi U)) (tact ↑U (0, 0, 1))) * ∑ n ∈ t, F n (shi U) ∂haar).re = ∑ n ∈ t, ↑n * ∫ (U : ↥U2), ‖F n (shi U)‖ ^ 2 ∂haar
  linarith [w _ (.inl rfl), w _ (.inr rfl)]

end G12.An
end
end

section -- G12.W.Disc
/-! The energy bounds a measure on the disc. -/

noncomputable section
namespace G12.An
open MeasureTheory Complex Finset ComplexConjugate Filter Topology
variable {n : ℕ} {A B Z : V} {f : V → ℂ} {k : ℂ × ℂ → ℂ}

def Ball (A : V) := ∀ u, ip (sv A u) (sv A u) ≤ ip u u
def Disc (A : V) := ∀ u ≠ 0, ip (sv A u) (sv A u) < ip u u

theorem ip_smul (z : ℂ) (u) : ip (z • u) (z • u) = ‖z‖ ^ 2 * ip u u := by simp [ip_self]; /-> ⊢ (‖z‖ * ‖u.1‖) ^ 2 + (‖z‖ * ‖u.2‖) ^ 2 = ‖z‖ ^ 2 * (‖u.1‖ ^ 2 + ‖u.2‖ ^ 2) -/ ring
theorem Disc.ball (h : Disc A) : Ball (star A) := fun u => by
  --> ⊢ ip (sv (star A) u) (sv (star A) u) ≤ ip u u
  obtain rfl | n := eq_or_ne u 0
  --> ⊢ ip (sv (star A) 0) (sv (star A) 0) ≤ ip 0 0
  · simp [ip, sv]
  --> n : u ≠ 0
  have e (u) : ip (star u) (star u) = ip u u := by simp [ip]
  grw [← e u, ← h _ (star_ne_zero.2 n), ← e]
  --> ⊢ ip (star (sv (star A) u)) (star (sv (star A) u)) ≤ ip (sv A (star u)) (sv A (star u))
  simp [sv, Prod.star_def]

theorem Ball.smul (h : Ball A) {r : ℝ} (l : r ∈ Set.Ioo 0 1) : Disc ((r : ℂ) • A) := fun u n => by
  --> ⊢ ip (sv (↑r • A) u) (sv (↑r • A) u) < ip u u
  grw [show sv _ u = (r : ℂ) • sv A u by simp [sv, mul_add, mul_assoc], ip_smul, h u]
  --> ⊢ ‖↑r‖ ^ 2 * ip u u < ip u u
  exact mul_lt_of_lt_one_left (ip_pos n) (by simp [abs_of_pos l.1, l.2])

theorem ball_tact (U : U2) {a b} (p : a ∈ 𝔻) (q : b ∈ 𝔻) : Ball (tact U (a, 0, b)) := fun u => by
  --> ⊢ ip (sv (tact ↑U (a, 0, b)) u) (sv (tact ↑U (a, 0, b)) u) ≤ ip u u
  let m (M : M2) (u : ℂ × ℂ) := (M 0 0 * u.1 + M 0 1 * u.2, M 1 0 * u.1 + M 1 1 * u.2)
  have e {M} (h : M ∈ U2) (u) : ip (m M u) (m M u) = ip u u := congrArg re (by
    --> M : M2;  h : M ∈ U2
    --> ⊢ (starRingEnd ℂ) (m M u).1 * (m M u).1 + (starRingEnd ℂ) (m M u).2 * (m M u).2 = (starRingEnd ℂ) u.1 * u.1 + (starRingEnd ℂ) u.2 * u.2
    have := congr(star ![u.1, u.2] ⬝ᵥ Matrix.mulVec $(h.1) ![u.1, u.2])
    --> this : star ![u.1, u.2] ⬝ᵥ Matrix.mulVec (star M * M) ![u.1, u.2] = star ![u.1, u.2] ⬝ᵥ Matrix.mulVec 1 ![u.1, u.2]
    simp [m, dotProduct, Matrix.mulVec, Matrix.mul_apply] at this ⊢
    --> this : (starRingEnd ℂ) u.1 * (((starRingEnd ℂ) (M 0 0) * M 0 0 + (starRingEnd ℂ) (M 1 0) * M 1 0) * u.1 + ((starRingEnd ℂ) (M 0 0) * M 0 1 + (starRingEnd ℂ) (M 1 0) * M 1 1) * u.2) + (starRingEnd ℂ) u.2 * (((starRingEnd ℂ) (M 0 1) * M 0 0 + (starRingEnd ℂ) (M 1 1) * M 1 0) * u.1 + ((starRingEnd ℂ) (M 0 1) * M 0 1 + (starRingEnd ℂ) (M 1 1) * M 1 1) * u.2) = (starRingEnd ℂ) u.1 * u.1 + (starRingEnd ℂ) u.2 * u.2
    --> ⊢ ((starRingEnd ℂ) (M 0 0) * (starRingEnd ℂ) u.1 + (starRingEnd ℂ) (M 0 1) * (starRingEnd ℂ) u.2) * (M 0 0 * u.1 + M 0 1 * u.2) + ((starRingEnd ℂ) (M 1 0) * (starRingEnd ℂ) u.1 + (starRingEnd ℂ) (M 1 1) * (starRingEnd ℂ) u.2) * (M 1 0 * u.1 + M 1 1 * u.2) = …
    linear_combination this)
  rw [show sv _ u = m U.1.transpose (a * (m U u).1, b * (m U u).2) by ext <;> dsimp [sv, m, tact, dot] <;> ring,
    e (Matrix.transpose_mem_unitaryGroup_iff.2 U.2), ← e U.2 u]
  --> ⊢ ip (a * (m (↑U) u).1, b * (m (↑U) u).2) (a * (m (↑U) u).1, b * (m (↑U) u).2) ≤ ip (m (↑U) u) (m (↑U) u)
  grw [ip_self, ip_self, norm_mul, norm_mul, mem_closedBall_zero_iff.1 p, mem_closedBall_zero_iff.1 q, one_mul, one_mul]

theorem Disc.inside (h : Disc A) (k : Ball B) : Inside (uv A B) := fun z e => by
  --> ⊢ ‖z‖ < 1
  let m (u) := sv B (sv A u) - z • u
  obtain ⟨v, n, e⟩ := (Matrix.exists_mulVec_eq_zero_iff (M := !![(m (1, 0)).1, (m (0, 1)).1; (m (1, 0)).2, (m (0, 1)).2])).2
    (by simp [m, sv, uv, dot, det] at e ⊢; /-> e : z ^ 2 + (A.1 * A.2.2 - A.2.1 ^ 2) * (B.1 * B.2.2 - B.2.1 ^ 2) = (A.1 * B.1 + 2 * A.2.1 * B.2.1 + A.2.2 * B.2.2) * z  ⊢ (B.1 * A.1 + B.2.1 * A.2.1 - z) * (B.2.1 * A.2.1 + B.2.2 * A.2.2 - z) - (B.1 * A.2.1 + B.2.1 * A.2.2) * (B.2.1 * A.1 + B.2.2 * A.2.1) = 0 -/ linear_combination e)
  --> v : Fin 2 → ℂ;  n : v ≠ 0
  --> e : !![(m (1, 0)).1, (m (0, 1)).1; (m (1, 0)).2, (m (0, 1)).2].mulVec v = 0
  have n : (v 0, v 1) ≠ 0 := by simpa [funext_iff] using n
  have l := (k _).trans_lt (h _ n)
  --> l : ip (sv B (sv A (v 0, v 1))) (sv B (sv A (v 0, v 1))) < ip (v 0, v 1) (v 0, v 1)
  simp [m, sv, Matrix.vecHead, Matrix.vecTail] at e
  --> e : (B.1 * A.1 + B.2.1 * A.2.1 - z) * v 0 + (B.1 * A.2.1 + B.2.1 * A.2.2) * v 1 = 0 ∧ (B.2.1 * A.1 + B.2.2 * A.2.1) * v 0 + (B.2.1 * A.2.1 + B.2.2 * A.2.2 - z) * v 1 = 0
  rw [show sv B _ = z • (v 0, v 1) by ext <;> dsimp [sv]; linear_combination e.1; linear_combination e.2, ip_smul] at l
  --> l : ‖z‖ ^ 2 * ip (v 0, v 1) (v 0, v 1) < ip (v 0, v 1) (v 0, v 1)
  simpa [ip_pos n] using l

theorem zon_rep (n B) : Rep (zon n) fun X => zon n (uv X B) := by
  have h (B) := hom_geg (α := Unit) (continuous_const (y := B))
  --> h : ∀ (B : V) (n : ℕ), Hom n fun a X => geg n (uv X B)
  match n with
  | 0 | 1 => exact (h B _).rep ()
  | n + 2 =>
  --> ⊢ Rep (zon (n + 2)) fun X => zon (n + 2) (uv X B)
  intro A
  --> A : V
  --> ⊢ ∫ (U : ↥U2), zon (n + 2) (uv A (star (shi U))) * (fun X => zon (n + 2) (uv X B)) (shi U) ∂haar = (fun X => zon (n + 2) (uv X B)) A
  have k (B) := (h B n).snd (continuous_const (y := B))
  --> k : ∀ (B : V), Hom (n + 2) fun a X => (uv X B).2 * geg n (uv X B)
  have a := congr($((h B (n + 2)).rep () A) - $((k B).rep () A) - conj $((k (star A)).rep () (star B)) + det A * det B * $((h B n).rep () A))
  simp only [← integral_conj, map_mul, geg_star, uv_star, star_star, show ∀ A B, (uv A B).2 = _ * _ from fun _ _ => rfl, det_star, zon] at a ⊢
  --> ⊢ ∫ (U : ↥U2), (geg (n + 2) (uv A (star (shi U))) - det A * det (star (shi U)) * geg n (uv A (star (shi U)))) * (geg (n + 2) (uv (shi U) B) - det (shi U) * det B * geg n (uv (shi U) B)) ∂haar = geg (n + 2) (uv A B) - det A * det B * geg n (uv A B)
  rw [← integral_const_mul, ← integral_sub, ← integral_sub, ← integral_add, mul_comm (det B), sub_add_cancel] at a
  --> a : ∫ (a : ↥U2), geg (n + 2) (uv A (star (shi a))) * geg (n + 2) (uv (shi a) B) - geg (n + 2) (uv A (star (shi a))) * (det (shi a) * det B * geg n (uv (shi a) B)) - geg (n + 2) (uv (shi a) B) * (det (star (shi a)) * det A * geg n (uv A (star (shi a)))) + det A * det B * (geg n (uv A (star (shi a))) * geg n (uv (shi a) B)) ∂haar = geg (n + 2) (uv A B) - det A * det B * geg n (uv A B)
  · exact .trans (congrArg _ (funext fun U => by
      --> U : ↥U2
      --> ⊢ … = geg (n + 2) (uv A (star (shi U))) * geg (n + 2) (uv (shi U) B) - geg (n + 2) (uv A (star (shi U))) * (det (shi U) * det B * geg n (uv (shi U) B)) - geg (n + 2) (uv (shi U) B) * (det (star (shi U)) * det A * geg n (uv A (star (shi U)))) + det A * det B * (geg n (uv A (star (shi U))) * geg n (uv (shi U) B))
      linear_combination det A * det B * geg n (uv A (star (shi U))) * geg n (uv (shi U) B) * det_shi U)) a
  --> ⊢ Integrable (fun a => geg (n + 2) (uv A (star (shi a))) * geg (n + 2) (uv (shi a) B) - geg (n + 2) (uv A (star (shi a))) * (det (shi a) * det B * geg n (uv (shi a) B)) - geg (n + 2) (uv (shi a) B) * (det (star (shi a)) * det A * geg n (uv A (star (shi a))))) haar
  all_goals exact cint

variable {α β : Type} [MetricSpace α] [CompactSpace α] [MeasureSpace α] [BorelSpace α] [IsFiniteMeasure (volume : Measure α)]
  [MetricSpace β] [CompactSpace β] [MeasureSpace β] [BorelSpace β] [IsFiniteMeasure (volume : Measure β)]

def pr (w : α → ℂ) (γ : α → V) (k : ℂ × ℂ → ℂ) := ∫ q : α × α, w q.1 * conj (w q.2) * k (uv (γ q.1) (star (γ q.2)))

variable {w : α → ℂ} {γ : α → V} (hw : Continuous w) (hγ : Continuous γ)
include hw hγ

theorem Rep.cs (h : Rep k f) (c : Continuous k) (d : Continuous f) (s : ∀ p, conj (k p) = k (star p)) (i : ∀ B, Rep k fun X => k (uv X B)) :
    CS (∫ a, w a * f (γ a)) (pr w γ k).re (∫ U, ‖f (shi U)‖ ^ 2 ∂haar) := by
  let φ (U) := ∫ a, w a * k (uv (γ a) (star (shi U)))
  have : Continuous φ := by simpa using continuous_parametric_integral_of_continuous (μ := volume) (f := fun U a => w a * k (uv (γ a) (star (shi U)))) (by fun_prop) isCompact_univ
  refine congr(CS $(?_) $(?_) _).mpr (cs_int (μ := haar) (f := φ) (g := fun U => f (shi U)) cint cint)
  --> ⊢ ∫ (a : α), w a * f (γ a) = ∫ (a : ↥U2), φ a * f (shi a) ∂haar
  · simp only [← h (γ _), ← integral_const_mul, φ, ← integral_mul_const, mul_assoc]
    --> ⊢ ∫ (a : α), ∫ (a_1 : ↥U2), w a * (k (uv (γ a) (star (shi a_1))) * f (shi a_1)) ∂haar = ∫ (a : ↥U2), ∫ (a_1 : α), w a_1 * (k (uv (γ a_1) (star (shi a))) * f (shi a)) ∂haar
    exact integral_integral_swap cint
  --> ⊢ (pr w γ k).re = ∫ (a : ↥U2), ‖φ a‖ ^ 2 ∂haar
  refine congrArg re (a₂ := ofReal _) ?_
  --> ⊢ pr w γ k = ↑(∫ (a : ↥U2), ‖φ a‖ ^ 2 ∂haar)
  simp only [pr, ← i (star (γ _)) (γ _), ← integral_const_mul, ← integral_complex_ofReal, ofReal_pow, ← mul_conj']
  --> ⊢ ∫ (q : α × α), ∫ (a : ↥U2), w q.1 * (starRingEnd ℂ) (w q.2) * (k (uv (γ q.1) (star (shi a))) * k (uv (shi a) (star (γ q.2)))) ∂haar = ∫ (x : ↥U2), φ x * (starRingEnd ℂ) (φ x) ∂haar
  rw [integral_integral_swap cint]
  --> ⊢ ∫ (y : ↥U2), ∫ (x : α × α), w x.1 * (starRingEnd ℂ) (w x.2) * (k (uv (γ x.1) (star (shi y))) * k (uv (shi y) (star (γ x.2)))) ∂haar = …
  congr with U
  --> U : ↥U2
  --> ⊢ ∫ (x : α × α), w x.1 * (starRingEnd ℂ) (w x.2) * (k (uv (γ x.1) (star (shi U))) * k (uv (shi U) (star (γ x.2)))) = φ U * (starRingEnd ℂ) (φ U)
  rw [← integral_conj, ← integral_prod_mul]
  --> ⊢ … = ∫ (z : α × α), w z.1 * k (uv (γ z.1) (star (shi U))) * (starRingEnd ℂ) (w z.2 * k (uv (γ z.2) (star (shi U)))) ∂volume.prod volume
  congr with q
  --> q : α × α
  --> ⊢ w q.1 * (starRingEnd ℂ) (w q.2) * (k (uv (γ q.1) (star (shi U))) * k (uv (shi U) (star (γ q.2)))) = w q.1 * k (uv (γ q.1) (star (shi U))) * (starRingEnd ℂ) (w q.2 * k (uv (γ q.2) (star (shi U))))
  simp only [map_mul, s, uv_star, star_star]; /-> ⊢ … = … * ((starRingEnd ℂ) (w q.2) * k (uv (shi U) (star (γ q.2)))) -/ ring

theorem degree {M : ℝ} (p : 0 ≤ M) (n : ℕ) : 2 * (pr w γ (geg n)).re / n + 9.04 * M * ‖∫ a, w a * pw n (uv (γ a) (sc (-1)))‖ ≤
    1.002 * (3 / 10 * (pr w γ (ser cd n)).re + 12 / 5 * (pr w γ (ser cd' n)).re + 9 / 2 * (pr w γ (pw n)).re) + 2.8e6 * M ^ 2 * (wc n / n) := by
  let e (m) := (pr (fun a => w a * det (γ a) ^ m) γ (zon (n - 2 * m))).re
  let z (m) := ∫ a, w a * det (γ a) ^ m * zon (n - 2 * m) (uv (γ a) (sc (-1)))
  have c (m) : CS (z m) (e m) (2 * (n - 2 * m) + 1 : ℕ) := by
    refine (congrArg _ (ofReal_injective ?_)).mp ((zon_rep _ (sc (-1))).cs (by fun_prop) hγ zon_cont (by fun_prop) (zon_star _) (zon_rep _))
    --> ⊢ ↑(∫ (U : ↥U2), ‖zon (n - 2 * m) (uv (shi U) (sc (-1)))‖ ^ 2 ∂haar) = ↑↑(2 * (n - 2 * m) + 1)
    simp only [← integral_complex_ofReal, ofReal_pow, ← conj_mul', zon_star, uv_star, zon_rep _ _ _]
    --> ⊢ zon (n - 2 * m) (uv (star (sc (-1))) (sc (-1))) = ↑↑(2 * (n - 2 * m) + 1)
    norm_num [uv, dot, det, zon_one]
  have a (c) : (pr w γ (ser c n)).re = ∑ m ∈ range (n / 2 + 1), c (n - m) m * e m ∧
      ∫ a, w a * ser c n (uv (γ a) (sc (-1))) = ∑ m ∈ range (n / 2 + 1), c (n - m) m * z m := by
    simp only [e, z, pr, ser, ← re_ofReal_mul, ← re_sum, mul_sum, ← integral_const_mul]
    rw [integral_finsetSum _ fun _ _ => cint, integral_finsetSum _ fun _ _ => cint]
    refine ⟨congrArg re ?_, ?_⟩ <;> refine sum_congr rfl fun m _ => congrArg _ (funext fun _ => ?_) <;>
      simp [uv, ← det_star, det.eq_1 (sc _)] <;> ring
  simp only [← funext (ser_one n), pw_eq, a]
  --> ⊢ (2 * ∑ m ∈ range (n / 2 + 1), 1 * e m) / ↑n + 9.04 * M * ‖∑ m ∈ range (n / 2 + 1), ↑((cd (n - m) m - cd' (n - m) m) / ↑n) * z m‖ ≤ 1.002 * (3 / 10 * ∑ m ∈ range (n / 2 + 1), cd (n - m) m * e m + 12 / 5 * ∑ m ∈ range (n / 2 + 1), cd' (n - m) m * e m + 9 / 2 * ∑ m ∈ range (n / 2 + 1), (cd (n - m) m - cd' (n - m) m) / ↑n * e m) + 28e5 * M ^ 2 * (wc n / ↑n)
  obtain rfl | l := n.eq_zero_or_pos
  --> c : ∀ (m : ℕ), CS (z m) (e m) ↑(2 * (0 - 2 * m) + 1)
  --> a : ∀ (c : ℕ → ℕ → ℝ), (pr w γ (ser c 0)).re = ∑ m ∈ range (0 / 2 + 1), c (0 - m) m * e m ∧ ∫ (a : α), w a * ser c 0 (uv (γ a) (sc (-1))) = ∑ m ∈ range (0 / 2 + 1), ↑(c (0 - m) m) * z m
  --> ⊢ (2 * ∑ m ∈ range (0 / 2 + 1), 1 * e m) / ↑0 + 9.04 * M * ‖∑ m ∈ range (0 / 2 + 1), ↑((cd (0 - m) m - cd' (0 - m) m) / ↑0) * z m‖ ≤ 1.002 * (3 / 10 * ∑ m ∈ range (0 / 2 + 1), cd (0 - m) m * e m + 12 / 5 * ∑ m ∈ range (0 / 2 + 1), cd' (0 - m) m * e m + 9 / 2 * ∑ m ∈ range (0 / 2 + 1), (cd (0 - m) m - cd' (0 - m) m) / ↑0 * e m) + 28e5 * M ^ 2 * (wc 0 / ↑0)
  · have := (c 0).left
    --> this : 0 ≤ e 0
    simp [cd, cd', wc, wd]; /-> ⊢ 0 ≤ 1.002 * (3 / 10 * e 0) -/ positivity
  --> l : n > 0
  have := dominate l p c
  --> this : 2 * ∑ m ∈ range (n / 2 + 1), e m + 9.04 * M * ‖∑ m ∈ range (n / 2 + 1), ↑(cd (n - m) m - cd' (n - m) m) * z m‖ ≤ 1.002 * ∑ m ∈ range (n / 2 + 1), coef (n - m) m * e m + 4e5 * M ^ 2 * (7 * wc n)
  simp only [one_mul, div_mul_eq_mul_div _ (n : ℝ), ofReal_div, ofReal_natCast, div_mul_eq_mul_div _ (n : ℂ), ← sum_div, norm_div, Complex.norm_natCast]
  --> ⊢ (2 * ∑ x ∈ range (n / 2 + 1), e x) / ↑n + 9.04 * M * (‖∑ i ∈ range (n / 2 + 1), ↑(cd (n - i) i - cd' (n - i) i) * z i‖ / ↑n) ≤ 1.002 * (… + 9 / 2 * ((∑ i ∈ range (n / 2 + 1), (cd (n - i) i - cd' (n - i) i) * e i) / ↑n)) + 28e5 * M ^ 2 * (wc n / ↑n)
  rw [sum_congr (f := fun m => coef _ m * _) (g := fun m => 3 / 10 * n * (cd (n - m) m * e m) + 12 / 5 * n * (cd' (n - m) m * e m) +
    9 / 2 * ((cd (n - m) m - cd' (n - m) m) * e m)) rfl fun m h => by rw [coef, Nat.cast_sub (by simp at h; omega)]; ring] at this
  --> this : … ≤ 1.002 * ∑ m ∈ range (n / 2 + 1), (3 / 10 * ↑n * (cd (n - m) m * e m) + 12 / 5 * ↑n * (cd' (n - m) m * e m) + 9 / 2 * ((cd (n - m) m - cd' (n - m) m) * e m)) + 4e5 * M ^ 2 * (7 * wc n)
  simp only [sum_add_distrib, ← mul_sum] at this
  --> this : … ≤ 1.002 * (3 / 10 * ↑n * ∑ i ∈ range (n / 2 + 1), cd (n - i) i * e i + 12 / 5 * ↑n * ∑ i ∈ range (n / 2 + 1), cd' (n - i) i * e i + 9 / 2 * ∑ i ∈ range (n / 2 + 1), (cd (n - i) i - cd' (n - i) i) * e i) + 4e5 * M ^ 2 * (7 * wc n)
  linear_combination (norm := exact le_of_eq (by field)) this / (n : ℝ)

theorem disc {v : β → ℂ} {δ : β → V} (hv : Continuous v) (hδ : Continuous δ) (d : ∀ a, Disc (γ a)) (e : ∀ b, Ball (δ b)) {M R : ℝ} (p : 0 ≤ M)
    (r : ∀ A Z, det Z = 0 → (∀ z ∈ 𝔻, Disc (A + z • Z)) → ∀ p, ‖atom p fun z => ∫ b, v b * lg (uv (A + z • Z) (δ b))‖ ≤ √(nrm p) * R) :
    CS (∫ a, w a * ∫ b, v b * lg (uv (γ a) (δ b))) (1.002 * (3 / 10 * (pr w γ Δ⁻¹).re + 12 / 5 * (pr (fun a => w a * det (γ a)) γ Δ⁻¹).re +
      9 / 2 * (pr w γ lg).re) + 2.8e6 * M ^ 2 * 2 - 9.04 * M * ‖∫ a, w a * lg (uv (γ a) (sc (-1)))‖) (R ^ 2) := by
  let F (n X) := ∫ b, v b * pw n (uv X (δ b))
  have h (n) : Hom n fun _ : Unit => F n := by simpa only [F, pw_eq] using ((hom_ser hδ _ n).smul hv).integral volume
  --> h : ∀ (n : ℕ), Hom n fun x => F n
  have b (t : Finset ℕ) : ∑ n ∈ t, n * ∫ U, ‖F n (shi U)‖ ^ 2 ∂haar ≤ 2 * R ^ 2 := by
    refine le_of_eq_of_le (by simp) (le_on_closure (s := .Ioo 0 1) (x := 1) (f := fun c : ℝ => ∑ n ∈ t, n * ((|c| ^ n) ^ 2 * ∫ U, ‖F n (shi U)‖ ^ 2 ∂haar))
      (fun c l => ?_) (by fun_prop) continuousOn_const (by simp))
    --> c : ℝ;  l : c ∈ Set.Ioo 0 1
    --> ⊢ ∑ n ∈ t, ↑n * ((|c| ^ n) ^ 2 * ∫ (U : ↥U2), ‖F n (shi U)‖ ^ 2 ∂haar) ≤ 2 * R ^ 2
    have o : 1 ∈ 𝔻 := by simp
    have i (q : U2 × β) : Inside (uv ((c : ℂ) • shi q.1) _) := ((ball_tact _ o o).smul l).inside (e q.2)
    --> i : ∀ (q : ↥U2 × β), Inside (uv (↑c • shi q.1) (δ q.2))
    have j := lg_cont (by fun_prop) i
    --> j : Continuous[instTopologicalSpaceProd, _] fun a => lg (uv (↑c • shi a.1) (δ a.2))
    refine le_of_eq_of_le (by simp [mul_pow, integral_const_mul]) (sobolev (f := fun X => ∫ b, v b * lg (uv ((c : ℂ) • X) (δ b)))
      (fun n => (h n).mul (c ^ n)) ?_ (fun u k => ?_) (fun Z e U => ?_) t)
    --> ⊢ Continuous fun U => ∫ (b : β), v b * lg (uv (↑c • shi U) (δ b))
    · rw [← volume.restrict_univ]
      --> ⊢ Continuous fun U => ∫ (b : β) in Set.univ, v b * lg (uv (↑c • shi U) (δ b))
      exact continuous_parametric_integral_of_continuous (hv.snd'.mul j) isCompact_univ
    --> u : ↥U2 → ℂ;  k : Continuous u
    --> ⊢ HasSum (fun n => ∫ (U : ↥U2), u U * (↑c ^ n * F n (shi U)) ∂haar) (∫ (U : ↥U2), u U * ∫ (b : β), v b * lg (uv (↑c • shi U) (δ b)) ∂haar)
    · have := sum_lg (μ := haar.prod volume) (by fun_prop) i (k.fst'.fun_mul hv.snd')
      --> this : HasSum (fun n => ∫ (a : ↥U2 × β), u a.1 * v a.2 * pw n (uv (↑c • shi a.1) (δ a.2)) ∂haar.prod volume) (∫ (a : ↥U2 × β), u a.1 * v a.2 * lg (uv (↑c • shi a.1) (δ a.2)) ∂haar.prod volume)
      rw [integral_prod _ (cint (.fun_mul (by fun_prop) j)), funext fun _ => integral_prod _ cint] at this
      --> this : HasSum (fun x => ∫ (x_1 : ↥U2), ∫ (y : β), u (x_1, y).1 * v (x_1, y).2 * pw x (uv (↑c • shi (x_1, y).1) (δ (x_1, y).2)) ∂haar) (∫ (x : ↥U2), ∫ (y : β), u (x, y).1 * v (x, y).2 * lg (uv (↑c • shi (x, y).1) (δ (x, y).2)) ∂haar)
      simpa only [← (h _).scale (), mul_assoc, integral_const_mul]
    --> Z : ℂ × ℂ × ℂ;  e : Z = (1, 0, 0) ∨ Z = (0, 0, 1);  U : ↥U2
    --> ⊢ ∀ (p : Polynomial ℂ), ‖atom p fun z => ∫ (b : β), v b * lg (uv (↑c • tact (↑U) (sc 1 - Z + z • Z)) (δ b))‖ ≤ √(nrm p) * R
    simp only [tact_add, tact_smul, smul_add, smul_comm (c : ℂ)]
    --> ⊢ ∀ (p : Polynomial ℂ), ‖atom p fun z => ∫ (b : β), v b * lg (uv (↑c • tact (↑U) (sc 1 - Z) + z • ↑c • tact (↑U) Z) (δ b))‖ ≤ √(nrm p) * R
    refine r _ _ ?_ fun z s => ?_
    --> ⊢ det (↑c • tact (↑U) Z) = 0
    · obtain rfl | rfl := e <;> rw [← tact_smul, det_tact] <;> simp [det]
    --> z : ℂ;  s : z ∈ 𝔻  ⊢ Disc (↑c • tact (↑U) (sc 1 - Z) + z • ↑c • tact (↑U) Z)
    rw [smul_comm z, ← smul_add, ← tact_smul, ← tact_add]
    --> ⊢ Disc (↑c • tact (↑U) (sc 1 - Z + z • Z))
    refine Ball.smul ?_ l
    --> ⊢ Ball (tact (↑U) (sc 1 - Z + z • Z))
    obtain rfl | rfl := e <;> simp [ball_tact U s o, ball_tact U o s]
  have i (q : α × α) := (d q.1).inside (d q.2).ball
  --> i : ∀ (q : α × α), Inside (uv (γ q.1) (star (γ q.2)))
  have u {w : α → ℂ} (c : Continuous w) : HasSum (fun n => pr w γ (ser cd n)) (pr w γ Δ⁻¹) := sum_inv (by fun_prop) i (by fun_prop)
  have x : HasSum (fun n => pr w γ (pw n)) (pr w γ lg) := sum_lg (by fun_prop) i (by fun_prop)
  have u' : HasSum (fun n => pr w γ (ser cd' n)) (pr (fun a => w a * det (γ a)) γ Δ⁻¹) := by
    rw [← hasSum_nat_add_iff' 2, sum_eq_zero fun n l => by simp [pr, ser_small (mem_range.1 l)], sub_zero]
    --> ⊢ HasSum (fun n => pr w γ (ser cd' (n + 2))) (pr (fun a => w a * det (γ a)) γ Δ⁻¹)
    exact (u (by fun_prop)).congr_fun fun n => congrArg (integral _) (funext fun q => by simp [ser_prev, uv, det_star]; /-> n : ℕ;  q : α × α  ⊢ w q.1 * (starRingEnd ℂ) (w q.2) * (det (γ q.1) * det (star (γ q.2)) * ser cd n (dot (γ q.1) (star (γ q.2)), det (γ q.1) * det (star (γ q.2)))) = w q.1 * det (γ q.1) * ((starRingEnd ℂ) (w q.2) * det (star (γ q.2))) * ser cd n (dot (γ q.1) (star (γ q.2)), det (γ q.1) * det (star (γ q.2))) -/ ring)
  have y := sum_lg (μ := volume) (by fun_prop) (fun a => (d a).inside (B := sc (-1)) (by simp [Ball, sv, ip])) hw
  --> y : HasSum (fun n => ∫ (a : α), w a * pw n (uv (γ a) (sc (-1)))) (∫ (a : α), w a * lg (uv (γ a) (sc (-1))))
  have j (q : α × β) := (d q.1).inside (e q.2)
  --> j : ∀ (q : α × β), Inside (uv (γ q.1) (δ q.2))
  have z := sum_lg (μ := .prod volume volume) (by fun_prop) j (hw.fst'.fun_mul hv.snd')
  --> z : HasSum (fun n => ∫ (a : α × β), w a.1 * v a.2 * pw n (uv (γ a.1) (δ a.2)) ∂volume.prod volume) (∫ (a : α × β), w a.1 * v a.2 * lg (uv (γ a.1) (δ a.2)) ∂volume.prod volume)
  rw [integral_prod _ (cint (.fun_mul (by fun_prop) (lg_cont (by fun_prop) j))), funext fun _ => integral_prod _ cint] at z
  --> z : HasSum (fun x => ∫ (x_1 : α) (y : β), w (x_1, y).1 * v (x_1, y).2 * pw x (uv (γ (x_1, y).1) (δ (x_1, y).2))) (∫ (x : α) (y : β), w (x, y).1 * v (x, y).2 * lg (uv (γ (x, y).1) (δ (x, y).2)))
  simp only [mul_assoc, integral_const_mul] at z
  --> z : HasSum (fun x => ∫ (x_1 : α), w x_1 * ∫ (a : β), v a * pw x (uv (γ x_1) (δ a))) (∫ (x : α), w x * ∫ (a : β), v a * lg (uv (γ x) (δ a)))
  intro s s0 t t0
  --> s : ℝ;  s0 : s ≥ 0;  t : ℝ;  t0 : t ≥ 0  ⊢ 2 * s * t * ‖∫ (a : α), …‖ ≤ s ^ 2 * … + t ^ 2 * R ^ 2
  refine le_of_tendsto_of_tendsto' (z.tendsto_sum_nat.norm.const_mul _) ((((((((((hasSum_re (u hw)).mul_left _).add ((hasSum_re u').mul_left _)).add
    ((hasSum_re x).mul_left _)).mul_left _).tendsto_sum_nat).add_const _).sub (y.tendsto_sum_nat.norm.const_mul _)).const_mul _).add_const _) fun N => ?_
  --> N : ℕ
  --> ⊢ 2 * s * t * ‖∑ i ∈ range N, ∫ (x : α), w x * ∫ (a : β), v a * pw i (uv (γ x) (δ a))‖ ≤ s ^ 2 * (∑ i ∈ range N, 1.002 * (3 / 10 * (pr w γ (ser cd i)).re + 12 / 5 * (pr w γ (ser cd' i)).re + 9 / 2 * (pr w γ (pw i)).re) + 28e5 * M ^ 2 * 2 - 9.04 * M * ‖∑ i ∈ range N, ∫ (a : α), w a * pw i (uv (γ a) (sc (-1)))‖) + t ^ 2 * R ^ 2
  have m : ∑ n ∈ range N, wc n / n ≤ 2 := by cases N <;> simp [sum_wc, (wc_pos _).le]
  grw [norm_sum_le, norm_sum_le, ← mul_le_mul_of_nonneg_left m (by positivity), ← (div_le_iff₀' two_pos).2 (b (range N))]
  --> ⊢ 2 * s * t * ∑ i ∈ range N, ‖…‖ ≤ s ^ 2 * (… + 28e5 * M ^ 2 * ∑ n ∈ range N, wc n / ↑n - 9.04 * M * ∑ i ∈ range N, ‖…‖) + t ^ 2 * ((∑ n ∈ range N, ↑n * ∫ (U : ↥U2), ‖F n (shi U)‖ ^ 2 ∂haar) / 2)
  simp only [sum_div, mul_sum, ← sum_add_distrib, ← sum_sub_distrib]
  --> ⊢ ∑ i ∈ range N, 2 * s * t * … ≤ ∑ x ∈ range N, (s ^ 2 * (1.002 * (3 / 10 * (pr w γ (ser cd x)).re + 12 / 5 * (pr w γ (ser cd' x)).re + 9 / 2 * (pr w γ (pw x)).re) + 28e5 * M ^ 2 * (wc x / ↑x) - 9.04 * M * ‖∫ (a : α), w a * pw x (uv (γ a) (sc (-1)))‖) + t ^ 2 * ((↑x * ∫ (U : ↥U2), ‖F x (shi U)‖ ^ 2 ∂haar) / 2))
  gcongr with n
  --> n : ℕ;  a✝ : n ∈ range N
  --> ⊢ 2 * s * t * ‖∫ (x : α), w x * ∫ (a : β), v a * pw n (uv (γ x) (δ a))‖ ≤ s ^ 2 * (1.002 * (3 / 10 * (pr w γ (ser cd n)).re + 12 / 5 * (pr w γ (ser cd' n)).re + 9 / 2 * (pr w γ (pw n)).re) + 28e5 * M ^ 2 * (wc n / ↑n) - 9.04 * M * ‖∫ (a : α), w a * pw n (uv (γ a) (sc (-1)))‖) + t ^ 2 * ((↑n * ∫ (U : ↥U2), ‖F n (shi U)‖ ^ 2 ∂haar) / 2)
  grw [← degree hw hγ p, add_sub_cancel_right]
  --> ⊢ … ≤ s ^ 2 * (2 * (pr w γ (geg n)).re / ↑n) + …
  obtain rfl | l := n.eq_zero_or_pos
  --> a✝ : 0 ∈ range N
  --> ⊢ 2 * s * t * ‖∫ (x : α), w x * ∫ (a : β), v a * pw 0 (uv (γ x) (δ a))‖ ≤ s ^ 2 * (2 * (pr w γ (geg 0)).re / ↑0) + t ^ 2 * ((↑0 * ∫ (U : ↥U2), ‖F 0 (shi U)‖ ^ 2 ∂haar) / 2)
  · simp [pw]
  --> l : n > 0
  have := ((h n).rep ()).cs hw hγ geg_cont ((h n).smooth ()).continuous (geg_star n) (fun _ => (hom_geg continuous_const n).rep ())
    (2 * s) (by positivity) (n * t) (by positivity)
  --> this : 2 * (2 * s) * (↑n * t) * ‖∫ (a : α), w a * F n (γ a)‖ ≤ (2 * s) ^ 2 * (pr w γ (geg n)).re + (↑n * t) ^ 2 * ∫ (U : ↥U2), ‖F n (shi U)‖ ^ 2 ∂haar
  linear_combination (norm := exact le_of_eq (by unfold F; field)) this / (2 * n)

end G12.An
end
end

section -- G12.W.Spec
/-! The second norm. It will replace `szego` ... `size` in G12/Spec.lean. -/

noncomputable section
namespace G12

def herm (g k : V → ℂ) (x : Fnl) : ℂ := x fun S => g S * star (x fun T => g T * k (T + star S))

def energy (B : V) (x : Fnl) : ℂ :=
  3 / (40 * detRe B) * (herm (fun S => det (S + B)) det⁻¹ x + 8 * herm (fun S => det (S - star B)) det⁻¹ x)
    - 9 / 2 * herm 1 logdet x

def leak (B : V) (x : Fnl) : ℝ := ‖x (fun _ => 1) * det ((1, 0, 1) + B)‖ ^ 2 / detRe B

def sw (S : V) : V := (S.2.2, S.2.1, S.1)

def rect (a b c d : ℂ) (f : V → ℂ) : V → ℂ := seg a b fun S => seg c d (fun T => f (sw T)) (sw S)

abbrev square := rect (-2 * .I) (2 * .I) (-2 * .I) (2 * .I)

def twoSided (x y : Fnl) : ℂ := (x fun S => y fun T => square logdet (G 0 S + G 1 (G 0 T))) - cross 0 x y

end G12
end
end

section -- G12.W.Energy
/-! The Cayley chart carries the bound from the disc to the half space. -/

noncomputable section
namespace G12.An
open MeasureTheory Complex Set ComplexConjugate
variable {B S : V} {f : V → ℂ} {x : Fnl} {R : ℝ}

theorem frame (b : B ∈ Ω) : ∃ L K : V →ₗ[ℂ] V, L (star B + B) = sc 1 ∧
    ∀ S, L (K S) = S ∧ star (L S) = L (star S) ∧ det (L S) = det S / (4 * detRe B) ∧ (L S ∈ Ω ↔ S ∈ Ω) := by
  have ⟨p, q⟩ := b
  --> p : 0 < B.2.2.re;  q : 0 < detRe B
  obtain ⟨a, c, a0, c0, e, k⟩ : ∃ a c, 0 < a ∧ 0 < c ∧ a ^ 2 = B.2.2.re / detRe B / 2 ∧ c ^ 2 = 1 / B.2.2.re / 2 :=
    ⟨_, _, by positivity, by positivity, Real.sq_sqrt (by positivity), Real.sq_sqrt (by positivity)⟩
  let T (a b c : ℝ) : V →ₗ[ℂ] V := ⟨⟨tact !![a, 0; b, c], tact_add _⟩, fun _ _ => tact_smul ..⟩
  obtain ⟨b, i⟩ := mul_right_surjective₀ p.ne' B.2.1.re
  --> b : ℝ;  i : (fun g => g * B.2.2.re) b = B.2.1.re
  have := ofReal_ne_zero.2 a0.ne'
  --> this : ↑a ≠ 0
  have := ofReal_ne_zero.2 c0.ne'
  --> this : ↑c ≠ 0
  refine ⟨T a (-a * b) c, T a⁻¹ (b / c) c⁻¹, ?_, fun S => ⟨?_, by simp [T, tact, dot, Prod.star_def], (det_tact ..).trans ?_, ?_⟩⟩
  --> ⊢ (T a (-a * b) c) (star B + B) = sc 1
  · simp [T, tact, dot, Complex.ext_iff, sq]
    --> ⊢ (B.1.re + B.1.re) * (a * a) + -(2 * (B.2.1.re + B.2.1.re) * (a * (a * b))) + (B.2.2.re + B.2.2.re) * (a * b * (a * b)) = 1 ∧ (B.2.1.re + B.2.1.re) * (a * c) + -((B.2.2.re + B.2.2.re) * (a * b) * c) = 0 ∧ (B.2.2.re + B.2.2.re) * (c * c) = 1
    field_simp at e k
    --> e : a ^ 2 * detRe B * 2 = B.2.2.re;  k : B.2.2.re * 2 * c ^ 2 = 1
    simp only [detRe, ← i] at e ⊢
    --> e : a ^ 2 * (B.1.re * B.2.2.re - (b * B.2.2.re) ^ 2) * 2 = B.2.2.re
    --> ⊢ (B.1.re + B.1.re) * (a * a) + -(2 * (b * B.2.2.re + b * B.2.2.re) * (a * (a * b))) + … = 1 ∧ (b * B.2.2.re + b * B.2.2.re) * (a * c) + … = 0 ∧ (B.2.2.re + B.2.2.re) * (c * c) = 1
    exact ⟨mul_left_cancel₀ p.ne' (by linarith), by ring, by linarith⟩
  --> S : V  ⊢ (T a (-a * b) c) ((T a⁻¹ (b / c) c⁻¹) S) = S
  · ext <;> simp [T, tact, dot] <;> field
  --> S : V  ⊢ !![↑a, 0; ↑(-a * b), ↑c].det ^ 2 * det S = det S / (4 * ↑(detRe B))
  · simp [mul_pow, ← ofReal_pow, e, k]; /-> ⊢ ↑B.2.2.re / ↑(detRe B) / 2 * ((↑B.2.2.re)⁻¹ / 2) * det S = det S / (4 * ↑(detRe B)) -/ field [ofReal_ne_zero.2 p.ne']
  --> S : V  ⊢ (T a (-a * b) c) S ∈ Ω ↔ S ∈ Ω
  rw [Ω, mem_ofPred, show detRe _ = (a * c) ^ 2 * detRe S by simp [T, tact, dot, detRe, sq]; /-> ⊢ (S.1.re * (a * a) + -(2 * S.2.1.re * (a * (a * b))) + S.2.2.re * (a * b * (a * b))) * (S.2.2.re * (c * c)) - (S.2.1.re * (a * c) + -(S.2.2.re * (a * b) * c)) * (S.2.1.re * (a * c) + -(S.2.2.re * (a * b) * c)) = a * c * (a * c) * (S.1.re * S.2.2.re - S.2.1.re * S.2.1.re) -/ ring]
  --> ⊢ 0 < ((T a (-a * b) c) S).2.2.re ∧ 0 < (a * c) ^ 2 * detRe S ↔ S ∈ {S | 0 < S.2.2.re ∧ 0 < detRe S}
  simp [T, tact, dot, mul_pos_iff_of_pos_left (pow_pos (mul_pos a0 c0) 2), ← ofReal_pow, c0]

theorem disc_inv {P} (d : det P ≠ 0) (s : P - sc 2⁻¹ ∈ Ω) : Disc (inv P - sc 1) := fun u n => by
  --> ⊢ ip (sv (inv P - sc 1) u) (sv (inv P - sc 1) u) < ip u u
  have e : sv P (sv (inv P) u) = u := by ext <;> simp [sv, inv, field] <;> unfold det <;> ring
  have k (P c u) : sv (P - sc c) u = sv P u - c • u := by ext <;> dsimp [sv] <;> ring
  have := ip_Ω s (u := sv (inv P) u) fun z => n (by rw [← e, z]; /-> z : sv (inv P) u = 0  ⊢ sv P 0 = 0 -/ simp [sv])
  --> this : 0 < ip (sv (inv P) u) (sv (P - sc 2⁻¹) (sv (inv P) u))
  simp [k, e, ip] at this ⊢
  --> this : 0 < (sv (inv P) u).1.re * (u.1.re - 2⁻¹ * (sv (inv P) u).1.re) + (sv (inv P) u).1.im * (u.1.im - 2⁻¹ * (sv (inv P) u).1.im) + ((sv (inv P) u).2.re * (u.2.re - 2⁻¹ * (sv (inv P) u).2.re) + (sv (inv P) u).2.im * (u.2.im - 2⁻¹ * (sv (inv P) u).2.im))
  --> ⊢ ((sv (inv P) u).1.re - u.1.re) * ((sv (inv P) u).1.re - u.1.re) - (-(sv (inv P) u).1.im + u.1.im) * ((sv (inv P) u).1.im - u.1.im) + (((sv (inv P) u).2.re - u.2.re) * ((sv (inv P) u).2.re - u.2.re) - (-(sv (inv P) u).2.im + u.2.im) * ((sv (inv P) u).2.im - u.2.im)) < u.1.re * u.1.re + u.1.im * u.1.im + (u.2.re * u.2.re + u.2.im * u.2.im)
  linarith

theorem chart (b : B ∈ Ω) : ∃ φ χ : V → V, φ (star B) = 0 ∧ (∀ D, Disc D → χ D ∈ Ω ∧ φ (χ D) = D ∧ ContinuousAt χ D) ∧
    ∀ S ∈ Ω, ContinuousAt φ S ∧ Disc (φ S) ∧ det (φ S) = det (S - star B) / det (S + B) ∧ Δ (uv (φ S) (sc (-1))) = 4 * detRe B / det (S + B) ∧
      ∀ T ∈ Ω, Δ (uv (φ S) (star (φ T))) = 4 * detRe B / conj (det (T + B)) / (det (S + B) / det (S + star T)) := by
  obtain ⟨L, K, o, e⟩ := frame b
  --> L K : V →ₗ[ℂ] V;  o : L (star B + B) = sc 1
  --> e : ∀ (S : V), L (K S) = S ∧ star (L S) = L (star S) ∧ det (L S) = det S / (4 * ↑(detRe B)) ∧ (L S ∈ Ω ↔ S ∈ Ω)
  have := L.continuous_of_finiteDimensional
  --> this : Continuous ⇑L
  have := K.continuous_of_finiteDimensional
  --> this : Continuous ⇑K
  have q := ofReal_ne_zero.2 b.2.ne'
  --> q : ↑(detRe B) ≠ 0
  have m {S} : L (S + B) - sc 2⁻¹ ∈ Ω ↔ S ∈ Ω := by
    rw [show sc _ = (2⁻¹ : ℂ) • sc 1 by simp, ← o, ← map_smul, ← map_sub, (e _).2.2.2]
    --> ⊢ S + B - 2⁻¹ • (star B + B) ∈ Ω ↔ S ∈ Ω
    simp [Ω, detRe, add_comm (conj _), add_conj, -smul_add]
  have n {S} (s : S ∈ Ω) : det (L (S + B)) ≠ 0 := by simp [-map_add, e, q, det_ne (add_cl s (cl b))]
  have d {P} (h : det P ≠ 0) (c) : det (inv P - sc c) = det (c • P - sc 1) / det P := by
    rw [det]; simp [inv, field]; simp [det]; /-> ⊢ (P.2.2 - (P.1 * P.2.2 - P.2.1 ^ 2) * c) * (P.1 - (P.1 * P.2.2 - P.2.1 ^ 2) * c) - P.2.1 ^ 2 = (P.1 * P.2.2 - P.2.1 ^ 2) * ((c * P.1 - 1) * (c * P.2.2 - 1) - (c * P.2.1) ^ 2) -/ ring
  have k {P Q} (h : det P ≠ 0) (k : det Q ≠ 0) : Δ (uv (inv P - sc 1) (inv Q - sc 1)) = det (P + Q - sc 1) / det P / det Q ∧
      Δ (uv (inv P - sc 1) (sc (-1))) = (det P)⁻¹ := by
    simp only [Δ, uv, d h, d k]
    --> ⊢ 1 - dot (inv P - sc 1) (inv Q - sc 1) + det (1 • P - sc 1) / det P * (det (1 • Q - sc 1) / det Q) = det (P + Q - sc 1) / det P / det Q ∧ 1 - dot (inv P - sc 1) (sc (-1)) + det (1 • P - sc 1) / det P * det (sc (-1)) = (det P)⁻¹
    constructor <;> simp [inv, dot, field] <;> simp [det] <;> ring
  refine ⟨fun S => inv (L (S + B)) - sc 1, fun D => K (inv (D + sc 1)) - B, by simp [o, inv, det], fun D h => ?_, fun S s =>
    ⟨by unfold inv; fun_prop (disch := exact n s), disc_inv (n s) (m.2 s), ?_, by simp only [k (n s) (n s), e, inv_div], fun T t => ?_⟩⟩
  --> D : V;  h : Disc D
  --> ⊢ (fun D => K (inv (D + sc 1)) - B) D ∈ Ω ∧ (fun S => inv (L (S + B)) - sc 1) ((fun D => K (inv (D + sc 1)) - B) D) = D ∧ ContinuousAt (fun D => K (inv (D + sc 1)) - B) D
  · have ⟨n, s⟩ := quo_mem (P := (2⁻¹ : ℂ) • (sc 1 - D)) (Q := D + sc 1) fun u n =>
      (half_pos (sub_pos.2 (h u n))).trans_eq (by simp [ip, sv]; /-> u : ℂ × ℂ;  n : u ≠ 0  ⊢ (long) -/ ring)
    --> n : det (D + sc 1) ≠ 0;  s : quo (2⁻¹ • (sc 1 - D)) (D + sc 1) ∈ Ω
    refine ⟨m.1 ?_, ?_, by unfold inv; fun_prop (disch := exact n)⟩ <;> simp only [sub_add_cancel, e]
    --> ⊢ inv (D + sc 1) - sc 2⁻¹ ∈ Ω
    · refine mem_of_eq_of_mem ?_ s
      --> ⊢ inv (D + sc 1) - sc 2⁻¹ = quo (2⁻¹ • (sc 1 - D)) (D + sc 1)
      ext <;> simp [inv, quo] <;> field_simp <;> (try simp [det]) <;> ring
    --> ⊢ inv (inv (D + sc 1)) - sc 1 = D
    · rw [inv, show det (inv _) = (det (D + sc 1))⁻¹ by simpa [det] using d n 0]
      --> ⊢ ((inv (D + sc 1)).2.2 / (det (D + sc 1))⁻¹, -(inv (D + sc 1)).2.1 / (det (D + sc 1))⁻¹, (inv (D + sc 1)).1 / (det (D + sc 1))⁻¹) - sc 1 = D
      ext <;> simp [inv, field]
  --> S : V;  s : S ∈ Ω  ⊢ det ((fun S => inv (L (S + B)) - sc 1) S) = det (S - star B) / det (S + B)
  · simp only [d (n s), one_smul]
    --> ⊢ det (L (S + B) - sc 1) / det (L (S + B)) = det (S - star B) / det (S + B)
    simp only [← o, ← map_sub, add_sub_add_right_eq_sub, e]; /-> ⊢ det (S - star B) / (4 * ↑(detRe B)) / (det (S + B) / (4 * ↑(detRe B))) = det (S - star B) / det (S + B) -/ field
  --> S : V;  s : S ∈ Ω;  T : V;  t : T ∈ Ω
  --> ⊢ Δ (uv ((fun S => inv (L (S + B)) - sc 1) S) (star ((fun S => inv (L (S + B)) - sc 1) T))) = …
  rw [show ∀ P, star (inv P - sc 1) = inv (star P) - sc 1 by simp [inv, det, Prod.star_def],
    (k (n s) (by simpa only [← det_star, map_ne_zero] using n t)).1, ← o]
  --> ⊢ det (L (S + B) + star (L (T + B)) - L (star B + B)) / det (L (S + B)) / det (star (L (T + B))) = …
  simp only [e, ← map_add, ← map_sub, det_star, show S + B + star (T + B) - (star B + B) = S + star T by rw [star_add]; /-> ⊢ S + B + (star T + star B) - (star B + B) = S + star T -/ ring]
  --> ⊢ det (S + star T) / (4 * ↑(detRe B)) / (det (S + B) / (4 * ↑(detRe B))) / (det (star (T + B)) / (4 * ↑(detRe B))) = 4 * ↑(detRe B) / det (star (T + B)) / (det (S + B) / det (S + star T))
  field

theorem lg_eq {φ : V → V} {A c} (b : B ∈ Ω) (z : φ B = 0) (h : ∀ S ∈ Ω, ContinuousAt φ S) (d : ∀ S ∈ Ω, Disc (φ S)) (a : Ball A) (hf : Holo f)
    (e : ∀ S ∈ Ω, Δ (uv (φ S) A) = c / exp (f S)) (s : S ∈ Ω) : lg (uv (φ S) A) = f S - f B := by
  have m := convexHull_min (pair_subset s b) convex_Ω
  --> m : (convexHull ℝ) {S, B} ⊆ Ω
  have := isCompact_iff_compactSpace.1 ((toFinite {S, B}).isCompact_convexHull ℝ)
  --> this : CompactSpace ↑((convexHull ℝ) {S, B})
  have k {S} (s : S ∈ Ω) : exp (f S - lg (uv (φ S) A)) = c := by
    obtain ⟨x, y, p, q, r⟩ := ((d S s).inside a).roots
    --> x y : ℂ;  p : ‖x‖ < 1;  q : ‖y‖ < 1;  r : uv (φ S) A = (x + y, x * y)
    have k {x : ℂ} (p : ‖x‖ < 1) : exp (log (1 - x)) = 1 - x := exp_log (isUnit_one_sub_of_norm_lt_one p).ne_zero
    rw [← (eq_div_iff (exp_ne_zero _)).1 (e S s), r, lg, (sum_pw p q).tsum_eq, ← neg_add, sub_neg_eq_add, exp_add, exp_add, k p, k q, Δ]; /-> ⊢ cexp (f S) * ((1 - x) * (1 - y)) = (1 - (x + y, x * y).1 + (x + y, x * y).2) * cexp (f S) -/ ring
  have := log_const (convex_convexHull ..) ((hf.cont.mono m).fun_sub (g := fun S => lg (uv (φ S) A)) (continuousOn_iff_continuous_domRestrict.2
    (lg_cont (uv_cont.comp₂ (ContinuousOn.domRestrict fun S s => (h S (m s)).continuousWithinAt) continuous_const) fun S => (d _ (m S.2)).inside a)))
    (subset_convexHull _ _ (.inl rfl)) (subset_convexHull _ _ (.inr rfl)) fun S s => (k (m s)).trans (k b).symm
  --> this : f S - lg (uv (φ S) A) = f B - lg (uv (φ B) A)
  rw [z, show lg (uv 0 A) = 0 by simpa [lg, uv, dot, det] using (@sum_pw 0 0 (by simp) (by simp)).tsum_eq] at this
  --> this : f S - lg (uv (φ S) A) = f B - 0
  linear_combination -this

theorem cloud (hx : Meas x) : ∃ (α : Type) (_ : MetricSpace α) (_ : CompactSpace α) (_ : MeasureSpace α) (_ : BorelSpace α)
    (_ : IsFiniteMeasure (volume : Measure α)) (w : α → ℂ) (γ : α → V),
    Continuous w ∧ Continuous γ ∧ (∀ a, γ a ∈ Ω) ∧ ∀ f, Holo f → x f = ∫ a, w a * f (γ a) := by
  obtain ⟨μ, K, _, c, m, a, e⟩ := hx
  --> μ : Measure (ℂ × V);  K : Set (ℂ × V);  left✝ : IsFiniteMeasure μ;  c : IsCompact K
  --> m : ∀ p ∈ K, p.2 ∈ Ω;  a : ∀ᵐ (p : ℂ × V) ∂μ, p ∈ K
  --> e : ∀ (f : V → ℂ), Holo f → x f = ∫ (p : ℂ × V), p.1 * f p.2 ∂μ
  refine ⟨K, inferInstance, isCompact_iff_compactSpace.1 c, ⟨μ.comap (↑)⟩, inferInstance, inferInstanceAs (IsFiniteMeasure (μ.comap _)), _, _,
    continuous_subtype_val.fst, continuous_subtype_val.snd, fun a => m _ a.2, fun f h => ?_⟩
  --> f : V → ℂ;  h : Holo f  ⊢ x f = ∫ (a : ↑K), (↑a).1 * f (↑a).2
  rw [e f h, integral_eq_setIntegral a]
  --> ⊢ ∫ (x : ℂ × V) in K, x.1 * f x.2 ∂μ = ∫ (a : ↑K), (↑a).1 * f (↑a).2
  exact (integral_subtype_comap c.measurableSet _).symm

theorem logdet_star (s : S ∈ Ω) : conj (logdet S) = logdet (star S) := by
  have e {z : ℂ} (h : 0 < z.re) := log_conj z (slitPlane_arg_ne_pi (.inl h))
  --> e : ∀ {z : ℂ}, 0 < z.re → log ((starRingEnd ℂ) z) = (starRingEnd ℂ) (log z)
  simp only [logdet, map_add, ← e s.1, ← e (schur_pos s)]
  --> ⊢ log ((starRingEnd ℂ) (schur S)) + log ((starRingEnd ℂ) S.2.2) = log (schur (star S)) + log (star S).2.2
  simp [schur]

theorem energy_cs (hx : Meas x) (b : B ∈ Ω) (d : Dir f R) {M : ℝ} (p : 0 ≤ M) :
    letI z := x fun S => logdet (S + B) - logdet (star B + B)
    CS (x f - f (star B) * x fun _ => 1) (1.002 * ((energy B x).re + 9 / 2 * (z * conj (x fun _ => 1) +
      x (fun _ => 1) * conj (x fun S => logdet (S + B))).re) + 2.8e6 * M ^ 2 * 2 - 9.04 * M * ‖z‖) (R ^ 2) := by
  obtain ⟨φ, χ, o, i, j⟩ := chart b
  --> φ χ : V → V;  o : φ (star B) = 0;  i : ∀ (D : V), Disc D → χ D ∈ Ω ∧ φ (χ D) = D ∧ ContinuousAt χ D
  --> j : ∀ S ∈ Ω, ContinuousAt φ S ∧ Disc (φ S) ∧ det (φ S) = det (S - star B) / det (S + B) ∧ Δ (uv (φ S) (sc (-1))) = 4 * ↑(detRe B) / det (S + B) ∧ ∀ T ∈ Ω, Δ (uv (φ S) (star (φ T))) = 4 * ↑(detRe B) / (starRingEnd ℂ) (det (T + B)) / (det (S + B) / det (S + star T))
  choose c D j1 j2 j3 using j
  --> c : ∀ S ∈ Ω, ContinuousAt φ S;  D : ∀ S ∈ Ω, Disc (φ S)
  --> j1 : ∀ S ∈ Ω, det (φ S) = det (S - star B) / det (S + B)
  --> j2 : ∀ S ∈ Ω, Δ (uv (φ S) (sc (-1))) = 4 * ↑(detRe B) / det (S + B)
  --> j3 : ∀ S ∈ Ω, ∀ T ∈ Ω, Δ (uv (φ S) (star (φ T))) = 4 * ↑(detRe B) / (starRingEnd ℂ) (det (T + B)) / (det (S + B) / det (S + star T))
  obtain ⟨y, C, hy, y0, ey⟩ := d.pot
  --> y : Fnl;  C : ℂ;  hy : Meas y;  y0 : (y fun x => 1) = 0
  --> ey : ∀ S ∈ Ω, f S = (y fun T => logdet (S + T)) + C
  obtain ⟨α, _, _, _, _, _, w, γ, hw, hγ, m, e⟩ := cloud hx
  --> α : Type;  w✝⁴ : MetricSpace α;  w✝³ : CompactSpace α;  w✝² : MeasureSpace α;  w✝¹ : BorelSpace α
  --> w✝ : IsFiniteMeasure volume;  w : α → ℂ;  γ : α → V;  hw : Continuous w;  hγ : Continuous γ
  --> m : ∀ (a : α), γ a ∈ Ω;  e : ∀ (f : V → ℂ), Holo f → x f = ∫ (a : α), w a * f (γ a)
  obtain ⟨β, _, _, _, _, _, v, δ, hv, hδ, n, e'⟩ := cloud hy
  --> β : Type;  w✝⁴ : MetricSpace β;  w✝³ : CompactSpace β;  w✝² : MeasureSpace β;  w✝¹ : BorelSpace β
  --> v : β → ℂ;  δ : β → V;  hv : Continuous v;  hδ : Continuous δ;  n : ∀ (a : β), δ a ∈ Ω
  --> e' : ∀ (f : V → ℂ), Holo f → y f = ∫ (a : β), v a * f (δ a)
  have L {T} (t : T ∈ Ω) := holo_logdet.comp (self_id.add (cl t))
  --> L : ∀ {T : V}, T ∈ Ω → Holo fun S => logdet (S + T)
  have A {S T} (s : S ∈ Ω) (t : T ∈ Ω) := add_cl s (cl t)
  --> A : ∀ {S T : V}, S ∈ Ω → T ∈ Ω → S + T ∈ Ω
  have b' := star_Ω b
  --> b' : star B ∈ Ω
  have l1 {S} := lg_eq (S := S) (A := sc (-1)) b' o c D (by simp [Ball, sv, ip]) (L b) fun S s => by rw [j2 S s, exp_logdet (A s b)]
  --> l1 : ∀ {S : V}, S ∈ Ω → lg (uv (φ S) (sc (-1))) = logdet (S + B) - logdet (star B + B)
  have l2 {S T} (t : T ∈ Ω) := lg_eq (S := S) b' o c D (D T t).ball ((L b).sub (L (star_Ω t))) fun S s => by
    --> T : V;  t : T ∈ Ω;  S : V;  s : S ∈ Ω
    --> ⊢ Δ (uv (φ S) (star (φ T))) = ?m.502 t / cexp (logdet (S + B) - logdet (S + star T))
    rw [j3 S s T t, exp_sub, exp_logdet (A s b), exp_logdet (A s (star_Ω t))]
  --> l2 : ∀ {S T : V}, T ∈ Ω → S ∈ Ω → lg (uv (φ S) (star (φ T))) = logdet (S + B) - logdet (S + star T) - (logdet (star B + B) - logdet (star B + star T))
  have ef {S} (s : S ∈ Ω) : ∫ b, -v b * lg (uv (φ S) (star (φ (star (δ b))))) = f S - f (star B) := by
    have h := (holo_add s).sub (holo_add b')
    --> h : Holo fun S_1 => logdet (S + S_1) - logdet (star B + S_1)
    have := e' _ (h.sub (holo_const (logdet (S + B) - logdet (star B + B))))
    --> this : (y fun S_1 => logdet (S + S_1) - logdet (star B + S_1) - (logdet (S + B) - logdet (star B + B))) = ∫ (a : β), v a * (logdet (S + δ a) - logdet (star B + δ a) - (logdet (S + B) - logdet (star B + B)))
    rw [hy.map_sub h (holo_const _), hy.map_const, y0, mul_zero, sub_zero, hy.map_sub (holo_add s) (holo_add b')] at this
    --> this : ((y fun T => logdet (S + T)) - y fun T => logdet (star B + T)) = …
    rw [ey S s, ey _ b', add_sub_add_right_eq_sub, this]
    --> ⊢ … = ∫ (a : β), v a * (logdet (S + δ a) - logdet (star B + δ a) - (logdet (S + B) - logdet (star B + B)))
    exact congrArg _ (funext fun b => by rw [l2 (star_Ω (n b)) s, star_star]; /-> b : β  ⊢ -v b * (logdet (S + B) - logdet (S + δ b) - (logdet (star B + B) - logdet (star B + δ b))) = v b * (logdet (S + δ b) - logdet (star B + δ b) - …) -/ ring)
  have c := continuousOn_of_forall_continuousAt c
  --> c : ContinuousOn φ Ω
  have K {k} (h : Holo k) : Continuous fun q : α × α => k (γ q.1 + star (γ q.2)) := h.cont.comp_continuous (by fun_prop) fun q => A (m _) (m _)
  have H {g k} (c : Differentiable ℂ g) (h : Holo k) (s : ∀ {S}, S ∈ Ω → conj (k S) = k (star S)) :
      herm g k x = ∫ q : α × α, w q.1 * g (γ q.1) * conj (w q.2 * g (γ q.2)) * k (γ q.1 + star (γ q.2)) := by
    have := c.continuous
    --> this : Continuous g
    have a := Holo.mul (fun S _ => c S) ((Cpt.mk (μ := volume) ‹_› isCompact_univ (by simp)).holo h (w := fun a => conj (w a * g (γ a)))
      (by fun_prop) hγ.star.continuousOn fun a _ => cl (m a))
    --> a : Holo fun S => g S * ∫ (a : α), (starRingEnd ℂ) (w a * g (γ a)) * k (S + star (γ a))
    refine ((hx.eqOn a fun S t => congrArg _ ?_).trans (e _ a)).trans (.trans ?_ (integral_prod _ (cint (.fun_mul (by fun_prop) (K h)))).symm)
    --> S : V;  t : S ∈ Ω
    --> ⊢ star (x fun T => g T * k (T + star S)) = ∫ (a : α), (starRingEnd ℂ) (w a * g (γ a)) * k (S + star (γ a))
    · rw [e _ (.mul (fun S _ => c S) (h.comp (self_id.add (cl (star_Ω t))))), star_def, ← integral_conj]
      --> ⊢ ∫ (x : α), (starRingEnd ℂ) (w x * (g (γ x) * k (γ x + star S))) = …
      simp [s (A (m _) (star_Ω t)), mul_assoc, add_comm S]
    --> ⊢ ∫ (a : α), w a * (g (γ a) * ∫ (a_1 : α), (starRingEnd ℂ) (w a_1 * g (γ a_1)) * k (γ a + star (γ a_1))) = ∫ (x : α) (y : α), w (x, y).1 * g (γ (x, y).1) * (starRingEnd ℂ) (w (x, y).2 * g (γ (x, y).2)) * k (γ (x, y).1 + star (γ (x, y).2))
    · simp only [mul_assoc, integral_const_mul]
  refine congr(CS $(?_) (_ * $(?_) + _ - _ * ‖$(?_)‖) _).mp (disc hw (c.comp_continuous hγ m) hv.fun_neg (c.comp_continuous hδ.star n).star
    (fun a => D _ (m a)) (fun b => (D _ (star_Ω (n b))).ball) p fun X Z z h p => ?_)
  --> ⊢ ∫ (a : α), w a * ∫ (b : β), -v b * lg (uv ((φ ∘ γ) a) (star ((φ ∘ fun x => star (δ x)) b))) = x f - f (star B) * x fun x => 1
  · simp only [Function.comp, ef (m _), ← hx.map_const, ← hx.map_sub d.holo (holo_const _), e _ (d.holo.sub (holo_const _))]
  --> ⊢ 3 / 10 * (pr w (φ ∘ γ) Δ⁻¹).re + 12 / 5 * (pr (fun a => w a * det ((φ ∘ γ) a)) (φ ∘ γ) Δ⁻¹).re + 9 / 2 * (pr w (φ ∘ γ) lg).re = (energy B x).re + …
  · have u : pr w (φ ∘ γ) lg = x (fun S => logdet (S + B) - logdet (star B + B)) * conj (x fun _ => 1) +
        x (fun _ => 1) * conj (x fun S => logdet (S + B)) - herm 1 logdet x := by
      have : Continuous fun a => logdet (γ a + B) := (L b).cont.comp_continuous hγ m
      rw [e _ ((L b).sub (holo_const _)), e _ (L b), e _ (holo_const 1), H (by fun_prop) holo_logdet logdet_star]
      --> ⊢ pr w (φ ∘ γ) lg = (∫ (a : α), w a * (logdet (γ a + B) - logdet (star B + B))) * (starRingEnd ℂ) (∫ (a : α), w a * 1) + (∫ (a : α), w a * 1) * (starRingEnd ℂ) (∫ (a : α), w a * logdet (γ a + B)) - ∫ (q : α × α), w q.1 * 1 (γ q.1) * (starRingEnd ℂ) (w q.2 * 1 (γ q.2)) * logdet (γ q.1 + star (γ q.2))
      simp only [← integral_conj, ← integral_prod_mul, ← Measure.volume_eq_prod]
      --> ⊢ pr w (φ ∘ γ) lg = ∫ (z : α × α), w z.1 * (logdet (γ z.1 + B) - logdet (star B + B)) * (starRingEnd ℂ) (w z.2 * 1) ∂volume + ∫ (z : α × α), w z.1 * 1 * (starRingEnd ℂ) (w z.2 * logdet (γ z.2 + B)) ∂volume - …
      obtain ⟨g, k⟩ : ∃ g : C(α, ℂ), ∀ a, logdet (γ a + B) = g a := ⟨⟨_, this⟩, fun _ => rfl⟩
      simp only [k]
      --> ⊢ pr w (φ ∘ γ) lg = ∫ (z : α × α), w z.1 * (g z.1 - logdet (star B + B)) * (starRingEnd ℂ) (w z.2 * 1) ∂volume + ∫ (z : α × α), w z.1 * 1 * (starRingEnd ℂ) (w z.2 * g z.2) ∂volume - …
      rw [← integral_add cint cint, ← integral_sub cint (cint (.fun_mul (by fun_prop) (K holo_logdet)))]
      --> ⊢ pr w (φ ∘ γ) lg = ∫ (a : α × α), w a.1 * (g a.1 - logdet (star B + B)) * (starRingEnd ℂ) (w a.2 * 1) + w a.1 * 1 * (starRingEnd ℂ) (w a.2 * g a.2) - w a.1 * 1 (γ a.1) * (starRingEnd ℂ) (w a.2 * 1 (γ a.2)) * logdet (γ a.1 + star (γ a.2)) ∂volume
      refine congrArg (integral _) (funext fun q => ?_)
      --> q : α × α
      --> ⊢ w q.1 * (starRingEnd ℂ) (w q.2) * lg (uv ((φ ∘ γ) q.1) (star ((φ ∘ γ) q.2))) = w q.1 * (g q.1 - logdet (star B + B)) * (starRingEnd ℂ) (w q.2 * 1) + w q.1 * 1 * (starRingEnd ℂ) (w q.2 * g q.2) - w q.1 * 1 (γ q.1) * (starRingEnd ℂ) (w q.2 * 1 (γ q.2)) * logdet (γ q.1 + star (γ q.2))
      simp [← k, l2 (m _) (m _), logdet_star (A (m _) b), add_comm (star B)]; /-> ⊢ w q.1 * (starRingEnd ℂ) (w q.2) * (logdet (γ q.1 + B) - logdet (γ q.1 + star (γ q.2)) - (logdet (B + star B) - logdet (star (γ q.2) + star B))) = w q.1 * (logdet (γ q.1 + B) - logdet (B + star B)) * (starRingEnd ℂ) (w q.2) + w q.1 * ((starRingEnd ℂ) (w q.2) * logdet (star (γ q.2) + star B)) - w q.1 * (starRingEnd ℂ) (w q.2) * logdet (γ q.1 + star (γ q.2)) -/ ring
    --> u : pr w (φ ∘ γ) lg = (x fun S => logdet (S + B) - logdet (star B + B)) * (starRingEnd ℂ) (x fun x => 1) + (x fun x => 1) * (starRingEnd ℂ) (x fun S => logdet (S + B)) - herm 1 logdet x
    have v {g u} (c : Differentiable ℂ g) (e : ∀ a, u a = w a * g (γ a) / det (γ a + B)) : herm g det⁻¹ x = 4 * detRe B * pr u (φ ∘ γ) Δ⁻¹ := by
      rw [H c (fun S s => (det_diff S).inv (det_ne s)) (by simp [det_star]), pr, ← integral_const_mul]
      --> ⊢ ∫ (q : α × α), w q.1 * g (γ q.1) * (starRingEnd ℂ) (w q.2 * g (γ q.2)) * det⁻¹ (γ q.1 + star (γ q.2)) = ∫ (a : α × α), 4 * ↑(detRe B) * (u a.1 * (starRingEnd ℂ) (u a.2) * Δ⁻¹ (uv ((φ ∘ γ) a.1) (star ((φ ∘ γ) a.2))))
      refine congrArg _ (funext fun q => ?_)
      --> q : α × α
      --> ⊢ … = 4 * ↑(detRe B) * (u q.1 * (starRingEnd ℂ) (u q.2) * Δ⁻¹ (uv ((φ ∘ γ) q.1) (star ((φ ∘ γ) q.2))))
      simp [e, j3, m]; /-> ⊢ w q.1 * g (γ q.1) * ((starRingEnd ℂ) (w q.2) * (starRingEnd ℂ) (g (γ q.2))) * (det (γ q.1 + star (γ q.2)))⁻¹ = 4 * ↑(detRe B) * (w q.1 * g (γ q.1) / det (γ q.1 + B) * ((starRingEnd ℂ) (w q.2) * (starRingEnd ℂ) (g (γ q.2)) / (starRingEnd ℂ) (det (γ q.2 + B))) * (det (γ q.1 + B) / det (γ q.1 + star (γ q.2)) / (4 * ↑(detRe B) / (starRingEnd ℂ) (det (γ q.2 + B))))) -/ field [ofReal_ne_zero.2 b.2.ne', det_ne (A (m _) b), (map_ne_zero conj).2 (det_ne (A (m q.2) b))]
    rw [u, energy, v (u := w) (by fun_prop) (by simp [det_ne (A (m _) b)]),
      v (u := fun a => w a * det ((φ ∘ γ) a)) (by fun_prop) (by simp [j1, m, mul_div]), mul_left_comm 8, ← mul_add, ← mul_assoc,
      show _ / _ * (4 * detRe B : ℂ) = 3 / 10 by field [ofReal_ne_zero.2 b.2.ne']]
    --> ⊢ … + 9 / 2 * (… + … - herm 1 logdet x).re = (3 / 10 * (pr w (φ ∘ γ) Δ⁻¹ + 8 * pr (fun a => w a * det ((φ ∘ γ) a)) (φ ∘ γ) Δ⁻¹) - 9 / 2 * herm 1 logdet x).re + 9 / 2 * ((x fun S => logdet (S + B) - logdet (star B + B)) * (starRingEnd ℂ) (x fun x => 1) + (x fun x => 1) * (starRingEnd ℂ) (x fun S => logdet (S + B))).re
    simp; ring
  --> ⊢ ∫ (a : α), w a * lg (uv ((φ ∘ γ) a) (sc (-1))) = x fun S => logdet (S + B) - logdet (star B + B)
  · simp only [Function.comp, l1 (m _), e _ ((L b).sub (holo_const _))]
  --> X Z : V;  z : det Z = 0;  h : ∀ z ∈ 𝔻, Disc (X + z • Z);  p : Polynomial ℂ
  --> ⊢ ‖atom p fun z => ∫ (b : β), -v b * lg (uv (X + z • Z) (star ((φ ∘ fun x => star (δ x)) b)))‖ ≤ √(nrm p) * R
  choose s i c using fun z t => i _ (h z t)
  --> s : ∀ z ∈ 𝔻, χ (X + z • Z) ∈ Ω;  i : ∀ z ∈ 𝔻, φ (χ (X + z • Z)) = X + z • Z
  --> c : ∀ z ∈ 𝔻, ContinuousAt χ (X + z • Z)
  have c : ContinuousOn (fun z : ℂ => χ (X + z • Z)) 𝔻 := fun z t => ((c z t).comp' (f := fun z : ℂ => X + z • Z) (by fun_prop)).continuousWithinAt
  have ef (z t) := ef (s z t)
  --> ef : ∀ z ∈ 𝔻, ∫ (b : β), -v b * lg (uv (φ (χ (X + z • Z))) (star (φ (star (δ b))))) = f (χ (X + z • Z)) - f (star B)
  simp +contextual only [i] at ef
  --> ef : ∀ z ∈ 𝔻, ∫ (b : β), -v b * lg (uv (X + z • Z) (star (φ (star (δ b))))) = f (χ (X + z • Z)) - f (star B)
  rw [atom_shift (d.holo.cont.comp' c s) fun z t => by simp only [Function.comp, ef z t, ef 0 (by simp)]; /-> z : ℂ;  t : z ∈ 𝔻  ⊢ f (χ (X + z • Z)) - f (star B) - f (χ (X + z • Z)) = f (χ (X + 0 • Z)) - f (star B) - f (χ (X + 0 • Z)) -/ ring]
  --> ⊢ ‖atom p fun x => f (χ (X + x • Z))‖ ≤ √(nrm p) * R
  refine d.le ⟨c, s, fun z => det (χ (X + z • Z) + B), fun T t => ?_⟩ p
  --> T : V;  t : T ∈ Ω
  --> ⊢ ∃ a b, ∀ z ∈ 𝔻, det (χ (X + z • Z) + T) = (fun z => det (χ (X + z • Z) + B)) z * (a + b * z)
  let g (z : ℂ) := Δ (uv (X + z • Z) (star (φ (star T)))) * conj (det (star T + B)) / (4 * detRe B)
  refine ⟨g 0, g 1 - g 0, fun u k => .trans ?_ (congrArg _ (show g u = _ from ?_))⟩
  --> u : ℂ;  k : u ∈ 𝔻  ⊢ det (χ (X + u • Z) + T) = (fun z => det (χ (X + z • Z) + B)) u * g u
  · simp only [g, i u k ▸ j3 _ (s u k) _ (star_Ω t), star_star]
    --> ⊢ det (χ (X + u • Z) + T) = det (χ (X + u • Z) + B) * (4 * ↑(detRe B) / (starRingEnd ℂ) (det (star T + B)) / (det (χ (X + u • Z) + B) / det (χ (X + u • Z) + T)) * (starRingEnd ℂ) (det (star T + B)) / (4 * ↑(detRe B)))
    field [ofReal_ne_zero.2 b.2.ne', det_ne (A (s u k) b), (map_ne_zero conj).2 (det_ne (A (star_Ω t) b))]
  --> u : ℂ;  k : u ∈ 𝔻  ⊢ g u = g 0 + (g 1 - g 0) * u
  · simp only [g, mul_div_assoc]
    --> ⊢ Δ (uv (X + u • Z) (star (φ (star T)))) * ((starRingEnd ℂ) (det (star T + B)) / (4 * ↑(detRe B))) = Δ (uv (X + 0 • Z) (star (φ (star T)))) * ((starRingEnd ℂ) (det (star T + B)) / (4 * ↑(detRe B))) + (Δ (uv (X + 1 • Z) (star (φ (star T)))) * ((starRingEnd ℂ) (det (star T + B)) / (4 * ↑(detRe B))) - Δ (uv (X + 0 • Z) (star (φ (star T)))) * ((starRingEnd ℂ) (det (star T + B)) / (4 * ↑(detRe B)))) * u
    generalize star (φ _) = E, conj _ / (_ : ℂ) = c
    --> E : V;  c : ℂ
    --> ⊢ Δ (uv (X + u • Z) E) * c = Δ (uv (X + 0 • Z) E) * c + (Δ (uv (X + 1 • Z) E) * c - Δ (uv (X + 0 • Z) E) * c) * u
    dsimp [Δ, uv, dot, det] at z ⊢
    --> z : Z.1 * Z.2.2 - Z.2.1 ^ 2 = 0  ⊢ (long)
    linear_combination (u ^ 2 - u) * c * (E.1 * E.2.2 - E.2.1 ^ 2) * z

theorem detRe_le (s : S ∈ Ω) : detRe S ≤ ‖det S‖ := by
  have p := s.1
  --> p : 0 < S.2.2.re
  refine le_of_mul_le_mul_left (.trans ?_ ((re_le_norm (conj S.2.2 * det S)).trans_eq (norm_mul ..))) (p.trans_le (re_le_norm (conj S.2.2)))
  --> ⊢ ‖(starRingEnd ℂ) S.2.2‖ * detRe S ≤ ((starRingEnd ℂ) S.2.2 * det S).re
  refine le_of_mul_le_mul_left ?_ p
  --> ⊢ S.2.2.re * (‖(starRingEnd ℂ) S.2.2‖ * detRe S) ≤ S.2.2.re * ((starRingEnd ℂ) S.2.2 * det S).re
  have := s.2
  --> this : 0 < detRe S
  nth_grw 1 [re_le_norm]
  --> ⊢ ‖S.2.2‖ * (‖(starRingEnd ℂ) S.2.2‖ * detRe S) ≤ S.2.2.re * ((starRingEnd ℂ) S.2.2 * det S).re
  rw [norm_conj, ← mul_assoc, norm_mul_self_eq_normSq]
  --> ⊢ normSq S.2.2 * detRe S ≤ S.2.2.re * ((starRingEnd ℂ) S.2.2 * det S).re
  simp [normSq, detRe, det, sq]
  --> ⊢ (S.2.2.re * S.2.2.re + S.2.2.im * S.2.2.im) * (S.1.re * S.2.2.re - S.2.1.re * S.2.1.re) ≤ S.2.2.re * (S.2.2.re * (S.1.re * S.2.2.re - S.1.im * S.2.2.im - (S.2.1.re * S.2.1.re - S.2.1.im * S.2.1.im)) + S.2.2.im * (S.1.re * S.2.2.im + S.1.im * S.2.2.re - (S.2.1.re * S.2.1.im + S.2.1.im * S.2.1.re)))
  linarith [sq_nonneg (S.2.2.re * S.2.1.im - S.2.2.im * S.2.1.re)]

theorem group_cs (hx : Meas x) (b : B ∈ Ω) (d : Dir f R) :
    CS (x f - f (sc 1) * x fun _ => 1) (1.003002 * ((energy B x).re + 2 ^ 24 * leak B x)) (R ^ 2) := by
  have o : sc 1 ∈ Ω := by simp [Ω, detRe]
  have A := add_cl o (cl b)
  --> A : sc 1 + B ∈ Ω
  have ⟨p, q⟩ := b
  --> p : 0 < B.2.2.re;  q : 0 < detRe B
  have r := fst_pos b
  --> r : 0 < B.1.re
  have L := holo_logdet.comp (self_id.add (cl b))
  --> L : Holo fun S => logdet (S + B)
  have l : 4 * ‖det (sc 1 - star B)‖ ^ 2 ≤ 4 * ‖det (sc 1 + B)‖ ^ 2 := by
    have := cl b B.2.2.im (-B.2.1.im)
    --> this : 0 ≤ qf B B.2.2.im (-B.2.1.im)
    have := cl b B.2.1.im (-B.1.im)
    --> this : 0 ≤ qf B B.2.1.im (-B.1.im)
    simp only [Complex.sq_norm]
    --> ⊢ 4 * normSq (det (sc 1 - star B)) ≤ 4 * normSq (det (sc 1 + B))
    have : 0 ≤ (1 + detRe B) * (B.1.re + B.2.2.re) := by positivity
    simp [qf, detRe, det, normSq, sq] at *; /-> q : B.2.1.re * B.2.1.re < B.1.re * B.2.2.re;  this✝¹ : 0 ≤ B.1.re * (B.2.2.im * B.2.2.im) + -(2 * B.2.1.re * B.2.2.im * B.2.1.im) + B.2.2.re * (B.2.1.im * B.2.1.im);  this✝ : 0 ≤ B.1.re * (B.2.1.im * B.2.1.im) + -(2 * B.2.1.re * B.2.1.im * B.1.im) + B.2.2.re * (B.1.im * B.1.im);  this : 0 ≤ (1 + (B.1.re * B.2.2.re - B.2.1.re * B.2.1.re)) * (B.1.re + B.2.2.re)  ⊢ (long) -/ linarith
  have i : 1 + detRe B ≤ ‖det (sc 1 + B)‖ := by grw [← detRe_le A]; simp [detRe]; /-> ⊢ 1 + (B.1.re * B.2.2.re - B.2.1.re ^ 2) ≤ (1 + B.1.re) * (1 + B.2.2.re) - B.2.1.re ^ 2 -/ linarith
  have c : (logdet (star B + B)).re = (4 * detRe B).log := by
    rw [re_logdet (cl_add (Z := star B) (cl b) b), show det _ = (4 * detRe B : ℝ) by simp [det, add_comm (conj _), add_conj, detRe]; ring, norm_real, Real.norm_eq_abs, Real.log_abs]
  have u := energy_cs hx b d (norm_nonneg (x fun _ => 1))
  --> u : CS (x f - f (star B) * x fun x => 1) (1.002 * ((energy B x).re + 9 / 2 * ((x fun S => logdet (S + B) - logdet (star B + B)) * (starRingEnd ℂ) (x fun x => 1) + (x fun x => 1) * (starRingEnd ℂ) (x fun S => logdet (S + B))).re) + 28e5 * ‖x fun x => 1‖ ^ 2 * 2 - 9.04 * ‖x fun x => 1‖ * ‖x fun S => logdet (S + B) - logdet (star B + B)‖) (R ^ 2)
  have v := energy_cs (.dirac o) b d le_rfl
  --> v : CS (f (sc 1) - f (star B) * (fun x => 1) (sc 1)) (1.002 * ((energy B fun f => f (sc 1)).re + 9 / 2 * ((fun S => logdet (S + B) - logdet (star B + B)) (sc 1) * (starRingEnd ℂ) ((fun x => 1) (sc 1)) + (fun x => 1) (sc 1) * (starRingEnd ℂ) ((fun S => logdet (S + B)) (sc 1))).re) + 28e5 * 0 ^ 2 * 2 - 9.04 * 0 * ‖(fun S => logdet (S + B) - logdet (star B + B)) (sc 1)‖) (R ^ 2)
  have e : sc 1 + star (sc 1) = sc 2 := by norm_num [Prod.star_def]
  rw [show energy B _ = (3 / 160 * (‖det (sc 1 + B)‖ ^ 2 + 2 * (4 * ‖det (sc 1 - star B)‖ ^ 2)) / detRe B - 9 * Real.log 2 : ℝ) by
    simp [energy, herm, e, ← mul_conj', logdet, schur, det.eq_1 (sc 2), map_ofNat, ← log_conj 2 (by simp [Real.pi_pos.ne])]; ring] at v
  --> v : CS … (1.002 * ((↑(3 / 160 * (‖det (sc 1 + B)‖ ^ 2 + 2 * (4 * ‖det (sc 1 - star B)‖ ^ 2)) / detRe B - 9 * Real.log 2)).re + …) + 28e5 * 0 ^ 2 * 2 - …) (R ^ 2)
  simp only [ofReal_re, map_one, mul_one, one_mul, add_re, sub_re, conj_re, c, re_logdet A] at v
  --> v : CS (f (sc 1) - f (star B)) (1.002 * (… - 9 * Real.log 2 + 9 / 2 * (Real.log ‖det (sc 1 + B)‖ - Real.log (4 * detRe B) + Real.log ‖det (sc 1 + B)‖)) + 28e5 * 0 ^ 2 * 2 - 9.04 * 0 * ‖logdet (sc 1 + B) - logdet (star B + B)‖) (R ^ 2)
  rw [← eq_sub_iff_add_eq.1 (hx.map_sub L (holo_const (logdet (star B + B)))), hx.map_const (logdet _),
    show ∀ z m c : ℂ, (z * conj m + m * conj (z + c * m)).re = 2 * (conj m * z).re + ‖m‖ ^ 2 * c.re by
      intros; simp [Complex.sq_norm, normSq]; ring, c] at u
  --> u : CS (x f - f (star B) * x fun x => 1) (1.002 * ((energy B x).re + 9 / 2 * (2 * ((starRingEnd ℂ) (x fun x => 1) * …).re + ‖x fun x => 1‖ ^ 2 * Real.log (4 * detRe B))) + 28e5 * ‖x fun x => 1‖ ^ 2 * 2 - 9.04 * ‖x fun x => 1‖ * ‖x fun S => logdet (S + B) - logdet (star B + B)‖) (R ^ 2)
  intro s s0 t t0
  --> s : ℝ;  s0 : s ≥ 0;  t : ℝ;  t0 : t ≥ 0
  --> ⊢ 2 * s * t * ‖x f - f (sc 1) * x fun x => 1‖ ≤ s ^ 2 * … + t ^ 2 * R ^ 2
  rw [leak, norm_mul, mul_pow, mul_div_assoc]
  --> ⊢ … ≤ s ^ 2 * (1.003002 * ((energy B x).re + 2 ^ 24 * (‖x fun x => 1‖ ^ 2 * (‖det ((1, 0, 1) + B)‖ ^ 2 / detRe B)))) + t ^ 2 * R ^ 2
  generalize x (fun _ => 1) = m, ‖det (sc 1 + B)‖ = n at *
  --> m : ℂ;  n : ℝ;  l : 4 * ‖det (sc 1 - star B)‖ ^ 2 ≤ 4 * n ^ 2;  i : 1 + detRe B ≤ n
  --> u : CS (x f - f (star B) * m) (1.002 * ((energy B x).re + 9 / 2 * (2 * ((starRingEnd ℂ) m * …).re + ‖m‖ ^ 2 * Real.log (4 * detRe B))) + 28e5 * ‖m‖ ^ 2 * 2 - 9.04 * ‖m‖ * …) (R ^ 2)
  --> v : CS (f (sc 1) - f (star B)) (1.002 * (3 / 160 * (n ^ 2 + 2 * (4 * ‖det (sc 1 - star B)‖ ^ 2)) / detRe B - 9 * Real.log 2 + 9 / 2 * (Real.log n - Real.log (4 * detRe B) + Real.log n)) + 28e5 * 0 ^ 2 * 2 - …) (R ^ 2)
  --> ⊢ 2 * s * t * ‖x f - f (sc 1) * m‖ ≤ s ^ 2 * (1.003002 * ((energy B x).re + 2 ^ 24 * (‖m‖ ^ 2 * (n ^ 2 / detRe B)))) + t ^ 2 * R ^ 2
  have n0 : 0 < n := by linarith
  replace u := u (1.001 * s) (by positivity) t t0
  --> u : 2 * (1.001 * s) * t * ‖x f - f (star B) * m‖ ≤ (1.001 * s) ^ 2 * … + t ^ 2 * R ^ 2
  replace v := v (1001 * s * ‖m‖) (by positivity) t t0
  --> v : 2 * (1001 * s * ‖m‖) * t * ‖f (sc 1) - f (star B)‖ ≤ (1001 * s * ‖m‖) ^ 2 * … + t ^ 2 * R ^ 2
  grw [re_le_norm (conj m * _), norm_mul, norm_conj, Real.log_le_self (by positivity), show detRe B ≤ n ^ 2 / detRe B by field_simp; nlinarith] at u
  --> u : … ≤ (1.001 * s) ^ 2 * (1.002 * ((energy B x).re + 9 / 2 * (2 * (‖m‖ * …) + ‖m‖ ^ 2 * (4 * (n ^ 2 / detRe B)))) + 28e5 * ‖m‖ ^ 2 * 2 - 9.04 * ‖m‖ * ‖x fun S => logdet (S + B) - logdet (star B + B)‖) + t ^ 2 * R ^ 2
  grw [l, ← Real.log_nonneg one_le_two, show n.log - (4 * detRe B).log + n.log ≤ n * n / (4 * detRe B) from
    le_of_eq_of_le (by simp (disch := positivity) only [Real.log_div, Real.log_mul]; ring) (Real.log_le_self (by positivity))] at v
  --> v : … ≤ (1001 * s * ‖m‖) ^ 2 * (1.002 * (3 / 160 * (n ^ 2 + 2 * (4 * n ^ 2)) / detRe B - 9 * 0 + 9 / 2 * (n * n / (4 * detRe B))) + 28e5 * 0 ^ 2 * 2 - …) + t ^ 2 * R ^ 2
  grw [show x f - _ = x f - f (star B) * m - (f (sc 1) - f (star B)) * m by ring, norm_sub_le, norm_mul]
  --> ⊢ 2 * s * t * (‖x f - f (star B) * m‖ + ‖f (sc 1) - f (star B)‖ * ‖m‖) ≤ …
  have a : 5605600 ≤ 16826265.5145585 * (n ^ 2 / detRe B) := by grw [← (one_le_div q).2 (by clear * - i q; nlinarith)]; /-> ⊢ 5605600 ≤ 16826265.5145585 * 1 -/ norm_num
  linear_combination u / 1.001 + v / 1001 + s ^ 2 * ‖m‖ * (‖m‖ * a + 0.022022 * norm_nonneg (x fun S => logdet (S + B) - logdet (star B + B)))

end G12.An
end
end

section -- G12.W.Error
/-! The error theorem. -/

noncomputable section
namespace G12.An
open Complex MeasureTheory Finset
variable {ι : Type} {t : ℕ → Fnl} {B : ι → V} {x y : Fnl} {f : V → ℂ} {R e e' : ℝ}

theorem Dir.bdd (d : Dir f R) : Bdd f := by
  obtain ⟨y, c, hy, z, k⟩ := d.pot
  --> y : Fnl;  c : ℂ;  hy : Meas y;  z : (y fun x => 1) = 0
  --> k : ∀ S ∈ Ω, f S = (y fun T => logdet (S + T)) + c
  obtain ⟨α, _, _, _, _, _, w, γ, hw, hγ, m, e⟩ := cloud hy
  --> α : Type;  w✝⁴ : MetricSpace α;  w✝³ : CompactSpace α;  w✝² : MeasureSpace α;  w✝¹ : BorelSpace α
  --> w✝ : IsFiniteMeasure volume;  w : α → ℂ;  γ : α → V;  hw : Continuous w;  hγ : Continuous γ
  --> m : ∀ (a : α), γ a ∈ Ω;  e : ∀ (f : V → ℂ), Holo f → y f = ∫ (a : α), w a * f (γ a)
  obtain ⟨C, b⟩ := logdet_sub (isCompact_range hγ) (Set.range_subset_iff.2 m) one_Ω
  --> C : ℝ;  b : ∀ T ∈ Set.range γ, ∀ Z ∈ Ωc, ‖logdet (Z + T) - logdet (Z + sc 1)‖ ≤ C
  refine ⟨d.holo, (∫ a, ‖w a‖ * C) + ‖c‖, fun S s => ?_⟩
  --> S : V;  s : S ∈ Ω  ⊢ ‖f S‖ ≤ (∫ (a : α), ‖w a‖ * C) + ‖c‖
  have := e _ ((holo_add s).sub (holo_const (L1 S)))
  --> this : (y fun S_1 => logdet (S + S_1) - L1 S) = ∫ (a : α), w a * (logdet (S + γ a) - L1 S)
  rw [hy.map_sub (holo_add s) (holo_const _), hy.map_const, z, mul_zero, sub_zero] at this
  --> this : (y fun T => logdet (S + T)) = ∫ (a : α), w a * (logdet (S + γ a) - L1 S)
  rw [k S s, this]
  --> ⊢ ‖(∫ (a : α), w a * (logdet (S + γ a) - L1 S)) + c‖ ≤ (∫ (a : α), ‖w a‖ * C) + ‖c‖
  exact norm_add_le_of_le (norm_integral_le_of_norm_le cint (.of_forall fun a => norm_mul_le_of_le le_rfl (b _ ⟨a, rfl⟩ S (cl s)))) le_rfl

theorem Small.add (a : Small x e) (b : Small y e') : Small (fun f => x f + y f) (e + e') :=
  ⟨add_nonneg a.1 b.1, a.2.add b.2, by simp [a.3, b.3], fun d => by grw [norm_add_le, a.le d, b.le d, add_mul]⟩

theorem Small.Q (a : Small x e) (k) : Small (fun f => x (Q k f)) e := ⟨a.1, a.2.Q k, by simp [Q_const, a.3], fun d => by
  --> ⊢ ‖x (An.Q k f✝)‖ ≤ e * R✝
  have := (cpt_pot.conv (a.2.comp (self_G k)) (w := 1) (γ := fun a : ℝ => (a * I, 0, 0)) (by fun_prop) (by fun_prop) fun _ _ => diag_mem).2 _ d.holo
  --> this : (x fun S => (fun S => ∫ (a : ℝ), 1 a * f✝ (S + (↑a * I, 0, 0)) ∂Base.pot) (G k S)) = ∫ (a : ℝ), 1 a * x fun S => (fun S => f✝ (S + (↑a * I, 0, 0))) (G k S) ∂Base.pot
  simp only [Pi.one_apply, one_mul, ← Q_eq] at this
  --> this : (x fun S => An.Q k f✝ S) = ∫ (a : ℝ), x fun S => f✝ (G k S + (↑a * I, 0, 0)) ∂Base.pot
  grw [this, norm_integral_le_of_norm_le_const (.of_forall fun _ => a.le (d.comp ((mob_G k).add diag_mem)))]
  --> ⊢ e * R✝ * Base.pot.real Set.univ ≤ e * R✝
  simp⟩

theorem error_le (m : ∀ k < 2, Meas (t k)) (n : ∀ k < 2, t k (fun _ => 1) = 1) (a : Small (res t 0) e) (b : Small (res t 1) e') :
    |Base.g12 - (estimate t).re| ≤ e' ^ 2 + 7.47 * (e + e') ^ 2 := by
  have d {x e} (a : Small x e) (k) : Dir (dual k x) e := by unfold dual; /-> ⊢ Dir (fun S => x fun T => logdet (T + G k S)) e -/ simpa only [add_comm] using a.dir.comp (mob_G k)
  have c := a.add (b.Q 1)
  --> c : Small (fun f => res t 0 f + res t 1 (Q 1 f)) (e + e')
  have r : Dir (rho t) (e + e') := by
    have ⟨p, ⟨y, c, u, v, w⟩, l⟩ := d c 0
    --> p : 0 ≤ e + e';  y : Fnl;  c : ℂ;  u : Meas y;  v : (y fun x => 1) = 0
    --> w : ∀ S ∈ Ω, dual 0 (fun f => res t 0 f + res t 1 (Q 1 f)) S = (y fun T => logdet (S + T)) + c
    --> l : ∀ {ℓ : ℂ → V}, Line ℓ → ∀ (p : Polynomial ℂ), ‖atom p fun z => dual 0 (fun f => res t 0 f + res t 1 (Q 1 f)) (ℓ z)‖ ≤ √(nrm p) * (e + e')
    have k {S} (s : S ∈ Ω) : rho t S = dual 0 (fun f => res t 0 f + res t 1 (An.Q 1 f)) S := congrArg (_ + ·) <|
      (((Meas.dirac s).Q 0).eqOn (holo_U b.2 1) fun S s => b.2.eqOn (holo_left s 1) fun T t => by simp [logdet_comm 1 t s]).trans (dual_Q b.2 1 0 s).symm
    exact ⟨p, ⟨y, c, u, v, fun S s => (k s).trans (w S s)⟩, fun h p => atom_congr (fun z t => k (h.mem t)) ▸ l h p⟩
  have s : Sm _ (rho t) _ := ⟨c.2, c.3, r.holo, fun h => c.le (r.comp h)⟩
  --> s : Sm (fun f => res t 0 f + res t 1 (Q 1 f)) (rho t) ((e + e') * (e + e'))
  refine le_of_tendsto' ((tendsto_estimate m n r.bdd).sub_const _).abs fun n => ?_
  --> n : ℕ
  --> ⊢ |(estimate t + (res t 1 (dual 1 (res t 1)) + ∑ k ∈ range (2 * n), (res t 0 (P^[k] (rho t)) + res t 1 (Q 1 (P^[k] (rho t)))))).re - (estimate t).re| ≤ e' ^ 2 + 7.47 * (e + e') ^ 2
  grw [add_re, add_sub_cancel_left, abs_re_le_norm, norm_add_le, norm_sum_le, (s.sum n).1, b.le (d b 1), sq, sq]

def cost (B : V) (x : Fnl) := 1.003002 * ((energy B x).re + 2 ^ 24 * leak B x)

theorem cost_nonneg {B} (hx : Meas x) (b : B ∈ Ω) : 0 ≤ cost B x :=
  (group_cs hx b (Small.dir (e := 0) ⟨le_rfl, hx.smul 0, by simp, by simp⟩)).left

theorem small_sum {s : Finset ι} {x : ι → Fnl} (h : ∀ i ∈ s, Meas (x i) ∧ B i ∈ Ω) (hy : Meas y) (z : y (fun _ => 1) = 0)
    (e : ∀ f, Holo f → y f = ∑ i ∈ s, x i f) : Small y (∑ i ∈ s, √(cost (B i) (x i))) := ⟨by positivity, hy, z, fun {f R} d => by
  --> ⊢ ‖y f‖ ≤ (∑ i ∈ s, √(cost (B i) (x i))) * R
  rw [← sub_zero (y f), ← mul_eq_zero_of_right (f (sc 1)) z, e f d.holo, e _ (holo_const 1), mul_sum, ← sum_sub_distrib, sum_mul, ← Real.sqrt_sq d.1]
  --> ⊢ ‖∑ x_1 ∈ s, (x x_1 f - f (sc 1) * x x_1 fun x => 1)‖ ≤ ∑ i ∈ s, √(cost (B i) (x i)) * √(R ^ 2)
  exact norm_sum_le_of_le _ fun i k => (group_cs (h i k).1 (h i k).2 d).le⟩

theorem _root_.G12.Trial.weighted {s x} {A : ι → ℝ} (h : Trial t s x B) (p : ∀ k < 2, ∀ i ∈ s k, 0 < A i)
    (d : ∑ k ∈ range 2, ∑ i ∈ s k, (7.5 + k) / A i ≤ 1) :
    |Base.g12 - (estimate t).re| ≤ ∑ k ∈ range 2, ∑ i ∈ s k, A i * ((energy (B i) (x i)).re + 2 ^ 24 * leak (B i) (x i)) := by
  have a (k l) := small_sum (h.group k l) (meas_res h.meas k l) (by simp [res, Q_const, h.mass, l, show 1 - k < 2 by omega]) (h.split k l)
  --> a : ∀ k < 2, Small (res t k) (∑ i ∈ s k, √(cost (B i) (x i)))
  have b (k) (l : k < 2) : CS (∑ i ∈ s k, √(cost (B i) (x i)) : ℝ) (∑ i ∈ s k, A i * cost (B i) (x i)) (∑ i ∈ s k, (A i)⁻¹) := fun u _ v _ => by
    --> k : ℕ;  l : k < 2;  u : ℝ;  x✝¹ : u ≥ 0;  v : ℝ;  x✝ : v ≥ 0
    --> ⊢ 2 * u * v * ‖↑(∑ i ∈ s k, √(cost (B i) (x i)))‖ ≤ u ^ 2 * ∑ i ∈ s k, A i * cost (B i) (x i) + v ^ 2 * ∑ i ∈ s k, (A i)⁻¹
    rw [Complex.norm_of_nonneg (a k l).1]
    --> ⊢ 2 * u * v * ∑ i ∈ s k, √(cost (B i) (x i)) ≤ …
    simp only [mul_sum, ← sum_add_distrib]
    --> ⊢ ∑ i ∈ s k, 2 * u * v * √(cost (B i) (x i)) ≤ ∑ x_1 ∈ s k, (u ^ 2 * (A x_1 * cost (B x_1) (x x_1)) + v ^ 2 * (A x_1)⁻¹)
    gcongr with i m
    --> i : ι;  m : i ∈ s k
    --> ⊢ 2 * u * v * √(cost (B i) (x i)) ≤ u ^ 2 * (A i * cost (B i) (x i)) + v ^ 2 * (A i)⁻¹
    have := p k l i m
    --> this : 0 < A i
    field_simp
    --> ⊢ 2 * u * v * √(cost (B i) (x i)) * A i ≤ u ^ 2 * A i ^ 2 * cost (B i) (x i) + v ^ 2
    linear_combination sq_nonneg (u * A i * √(cost (B i) (x i)) - v) + (u * A i) ^ 2 * Real.sq_sqrt ((h.group k l i m).elim cost_nonneg)
  have b0 := b 0 two_pos
  --> b0 : CS (↑(∑ i ∈ s 0, √(cost (B i) (x i)))) (∑ i ∈ s 0, A i * cost (B i) (x i)) (∑ i ∈ s 0, (A i)⁻¹)
  have b1 := b 1 one_lt_two
  --> b1 : CS (↑(∑ i ∈ s 1, √(cost (B i) (x i)))) (∑ i ∈ s 1, A i * cost (B i) (x i)) (∑ i ∈ s 1, (A i)⁻¹)
  grw [error_le h.meas h.mass (a 0 two_pos) (a 1 one_lt_two)]
  --> ⊢ (∑ i ∈ s 1, √(cost (B i) (x i))) ^ 2 + 7.47 * (∑ i ∈ s 0, √(cost (B i) (x i)) + ∑ i ∈ s 1, √(cost (B i) (x i))) ^ 2 ≤ …
  have u := b1.sq
  --> u : ‖↑(∑ i ∈ s 1, √(cost (B i) (x i)))‖ ^ 2 ≤ (∑ i ∈ s 1, A i * cost (B i) (x i)) * ∑ i ∈ s 1, (A i)⁻¹
  have v := (b0.add b1).sq
  --> v : ‖↑(∑ i ∈ s 0, √(cost (B i) (x i))) + ↑(∑ i ∈ s 1, √(cost (B i) (x i)))‖ ^ 2 ≤ (∑ i ∈ s 0, A i * cost (B i) (x i) + ∑ i ∈ s 1, A i * cost (B i) (x i)) * (∑ i ∈ s 0, (A i)⁻¹ + ∑ i ∈ s 1, (A i)⁻¹)
  have q := And.intro (And.intro b0.left b0.right) (And.intro b1.left b1.right)
  --> q : (0 ≤ ∑ i ∈ s 0, A i * cost (B i) (x i) ∧ 0 ≤ ∑ i ∈ s 0, (A i)⁻¹) ∧ 0 ≤ ∑ i ∈ s 1, A i * cost (B i) (x i) ∧ 0 ≤ ∑ i ∈ s 1, (A i)⁻¹
  simp only [← ofReal_add, norm_real, Real.norm_eq_abs, sq_abs] at u v
  --> u : (∑ i ∈ s 1, √(cost (B i) (x i))) ^ 2 ≤ (∑ i ∈ s 1, A i * cost (B i) (x i)) * ∑ i ∈ s 1, (A i)⁻¹
  --> v : (∑ i ∈ s 0, √(cost (B i) (x i)) + ∑ i ∈ s 1, √(cost (B i) (x i))) ^ 2 ≤ …
  grw [u, v]
  --> ⊢ (∑ i ∈ s 1, A i * cost (B i) (x i)) * ∑ i ∈ s 1, (A i)⁻¹ + 7.47 * ((∑ i ∈ s 0, A i * cost (B i) (x i) + ∑ i ∈ s 1, A i * cost (B i) (x i)) * (∑ i ∈ s 0, (A i)⁻¹ + ∑ i ∈ s 1, (A i)⁻¹)) ≤ …
  simp only [sum_range_succ, sum_range_zero, cost, mul_left_comm (A _), div_eq_mul_inv, ← mul_sum] at q d ⊢
  --> q : (0 ≤ 1.003002 * ∑ i ∈ s 0, A i * ((energy (B i) (x i)).re + 2 ^ 24 * leak (B i) (x i)) ∧ 0 ≤ ∑ i ∈ s 0, (A i)⁻¹) ∧ 0 ≤ 1.003002 * ∑ i ∈ s 1, A i * ((energy (B i) (x i)).re + 2 ^ 24 * leak (B i) (x i)) ∧ 0 ≤ ∑ i ∈ s 1, (A i)⁻¹
  --> d : 0 + (7.5 + ↑0) * ∑ i ∈ s 0, (A i)⁻¹ + (7.5 + ↑1) * ∑ i ∈ s 1, (A i)⁻¹ ≤ 1
  --> ⊢ (1.003002 * ∑ i ∈ s 1, …) * ∑ i ∈ s 1, (A i)⁻¹ + 7.47 * ((1.003002 * ∑ i ∈ s 0, A i * ((energy (B i) (x i)).re + 2 ^ 24 * leak (B i) (x i)) + 1.003002 * ∑ i ∈ s 1, A i * ((energy (B i) (x i)).re + 2 ^ 24 * leak (B i) (x i))) * (∑ i ∈ s 0, (A i)⁻¹ + ∑ i ∈ s 1, (A i)⁻¹)) ≤ 0 + ∑ i ∈ s 0, A i * ((energy (B i) (x i)).re + 2 ^ 24 * leak (B i) (x i)) + ∑ i ∈ s 1, A i * ((energy (B i) (x i)).re + 2 ^ 24 * leak (B i) (x i))
  push_cast at d
  --> d : 0 + (7.5 + 0) * ∑ i ∈ s 0, (A i)⁻¹ + (7.5 + 1) * ∑ i ∈ s 1, (A i)⁻¹ ≤ 1
  obtain ⟨⟨a, b⟩, c, e⟩ := q
  --> a : 0 ≤ 1.003002 * ∑ i ∈ s 0, A i * ((energy (B i) (x i)).re + 2 ^ 24 * leak (B i) (x i))
  --> b : 0 ≤ ∑ i ∈ s 0, (A i)⁻¹
  --> c : 0 ≤ 1.003002 * ∑ i ∈ s 1, A i * ((energy (B i) (x i)).re + 2 ^ 24 * leak (B i) (x i))
  --> e : 0 ≤ ∑ i ∈ s 1, (A i)⁻¹
  linarith [mul_le_mul_of_nonneg_left d (add_nonneg a c), mul_nonneg a b, mul_nonneg a e, mul_nonneg c b, mul_nonneg c e]

end G12.An
end
end

section -- MC.Proof
/-! A cheap Monte Carlo bound, kept as insurance. -/

noncomputable section
namespace MC
open Pointwise MeasureTheory Set Matrix Base Chance Numerics

variable {d n : ℕ} {A : ℝ × ℝ → Mat d} {f : Draw → Mat d}

def Likely (P : Draw → Prop) : Prop := (1 : ℝ) / 10 ^ 9 < law.real {e | P e}

theorem weaken {P Q : Draw → Prop} (h : Likely P) (hi : ∀ e, P e → Q e) : Likely Q :=
  lt_of_lt_of_le h (measureReal_mono hi)

theorem parts (t : ℕ) : MeasurePreserving (fun e (k : Fin t) => part e k) law (.pi fun _ => law) :=
  ⟨by fun_prop, by
    --> ⊢ Measure.map (fun e k => part e ↑k) law = Measure.pi fun x => law
    rw [(indep_part.precomp Fin.val_injective).map_fun_eq_pi_map (by fun_prop)]
    --> ⊢ (Measure.pi fun i => Measure.map (fun d => part d ↑i) law) = Measure.pi fun x => law
    simp only [(law_part _).map_eq]⟩

theorem bet {g : Draw → ℝ} {K : ℕ} (hi : Integrable g law) (h0 : ∀ e, 0 ≤ g e)
    (h : Likely fun e => 1000000000 ≤ ∏ k ∈ Finset.range K, g (part e k)) : 1 ≤ ∫ e, g e ∂law := by
  by_contra! hc
  --> hc : ∫ (e : Draw), g e ∂law < 1  ⊢ False
  have I := Integrable.fintype_prod fun _ : Fin K => hi
  --> I : Integrable (fun x => ∏ i, g (x i)) (Measure.pi fun x => law)
  have h1 := mul_meas_ge_le_integral_of_nonneg
    (.of_forall fun e => Finset.prod_nonneg fun k _ => h0 _) I 1000000000
  --> h1 : 1000000000 * (Measure.pi fun x => law).real {x | 1000000000 ≤ ∏ i, g (x i)} ≤ ∫ (x : Fin K → Draw), ∏ i, g (x i) ∂Measure.pi fun x => law
  rw [integral_fintype_prod_eq_pow,
    ← (parts K).measureReal_preimage (nullMeasurableSet_le aemeasurable_const I.aemeasurable)] at h1
  --> h1 : 1000000000 * law.real ((fun e k => part e ↑k) ⁻¹' {a | 1000000000 ≤ ∏ i, g (a i)}) ≤ (∫ (x : Draw), g x ∂law) ^ Fintype.card (Fin K)
  simp only [Likely, Finset.prod_range] at h
  --> h : 1 / 10 ^ 9 < law.real {e | 1000000000 ≤ ∏ i, g (part e ↑i)}
  have := h1.trans (pow_le_one₀ (integral_nonneg h0) hc.le)
  --> this : 1000000000 * law.real ((fun e k => part e ↑k) ⁻¹' {a | 1000000000 ≤ ∏ i, g (a i)}) ≤ 1
  dsimp at this
  --> this : 1000000000 * law.real {a | 1000000000 ≤ ∏ i, g (part a ↑i)} ≤ 1
  linarith

def run (f : Draw → Mat d) : ℕ → Draw → Mat d
  | 0, _ => 1
  | t + 1, e => f (part e t) * run f t e

def leaf (A : ℝ × ℝ → Mat d) (e : Draw) : Mat d := A (4 * uniform e 0 - 2, 4 * uniform e 1 - 2)

def whole (A : ℝ × ℝ → Mat d) (m : ℕ) : Draw → Mat d := run (run (run (run (leaf A) 6) m) m) m

def Samples (A : ℝ × ℝ → Mat d) (n : ℕ) (f : Draw → Mat d) : Prop :=
  MeasurePreserving f law (walk A n) ∧ ∀ e, f e ∈ words A n

theorem Samples.run (h : Samples A n f) (t : ℕ) : Samples A (n * t) (run f t) := by
  obtain ⟨g, hg, e⟩ : ∃ g : (Fin t → Draw) → Mat d,
      MeasurePreserving g (.pi fun _ => law) (walk A (n * t)) ∧
      ∀ e, MC.run f t e = g (fun k => part e k) ∧ MC.run f t e ∈ words A (n * t) := by
    induction t with
    --> ⊢ ∃ g, MeasurePreserving g (Measure.pi fun x => law) (walk A (n * 0)) ∧ ∀ (e : Draw), (MC.run f 0 e = g fun k => part e ↑k) ∧ MC.run f 0 e ∈ words A (n * 0)
    | zero => exact ⟨fun _ => 1, ⟨by simp, by simp [walk]⟩, fun _ => ⟨rfl, rfl⟩⟩
    | succ t ih =>
      --> ih : ∃ g, MeasurePreserving g (Measure.pi fun x => law) (walk A (n * t)) ∧ ∀ (e : Draw), (MC.run f t e = g fun k => part e ↑k) ∧ MC.run f t e ∈ words A (n * t)
      --> ⊢ ∃ g, MeasurePreserving g (Measure.pi fun x => law) (walk A (n * (t + 1))) ∧ ∀ (e : Draw), (MC.run f (t + 1) e = g fun k => part e ↑k) ∧ MC.run f (t + 1) e ∈ words A (n * (t + 1))
      obtain ⟨g, hg, e⟩ := ih
      --> g : (Fin t → Draw) → Mat d;  hg : MeasurePreserving g (Measure.pi fun x => law) (walk A (n * t))
      --> e : ∀ (e : Draw), (MC.run f t e = g fun k => part e ↑k) ∧ MC.run f t e ∈ words A (n * t)
      rw [show n * (t + 1) = n + n * t by ring]
      --> ⊢ ∃ g, MeasurePreserving g (Measure.pi fun x => law) (walk A (n + n * t)) ∧ ∀ (e : Draw), … ∧ MC.run f (t + 1) e ∈ words A (n + n * t)
      refine ⟨_, ((Good.walk_add _ _).comp (h.1.prod hg)).comp
        (measurePreserving_piFinSuccAbove (fun _ => law) (Fin.last t)),
        fun x => ⟨?_, mul_mem_words (h.2 _) (e x).2⟩⟩
      --> x : Draw
      --> ⊢ MC.run f (t + 1) x = (((fun z => z.1 * z.2) ∘ Prod.map f g) ∘ ⇑(MeasurableEquiv.piFinSuccAbove (fun x => Draw) (Fin.last t))) fun k => part x ↑k
      simp [MC.run, (e x).1, Fin.init_def]
  --> g : (Fin t → Draw) → Mat d;  hg : MeasurePreserving g (Measure.pi fun x => law) (walk A (n * t))
  --> e : ∀ (e : Draw), (MC.run f t e = g fun k => part e ↑k) ∧ MC.run f t e ∈ words A (n * t)
  exact ⟨(funext fun x => (e x).1) ▸ hg.comp (parts t), fun x => (e x).2⟩

theorem samples (h : Good A) (m : ℕ) : Samples A (1 * 6 * m * m * m) (whole A m) := by
  refine (((Samples.run ⟨?_, fun e => ?_⟩ 6).run m).run m).run m
  --> ⊢ MeasurePreserving (leaf A) law (walk A 1)
  · have h1 : MeasurePreserving A rung (walk A 1) := ⟨h.continuous.measurable, by simp [walk]⟩
    refine (h1.comp (unit_to_pot.prod unit_to_pot)).comp
      (f := fun e => (uniform e 0, uniform e 1)) ⟨by fun_prop, ?_⟩
    --> ⊢ Measure.map (fun e => (uniform e 0, uniform e 1)) law = (volume.restrict (Icc 0 1)).prod (volume.restrict (Icc 0 1))
    rw [(ProbabilityTheory.indepFun_iff_map_prod_eq_prod_map_map (by fun_prop) (by fun_prop)).1
      (indep_uniform.indepFun zero_ne_one), (law_uniform _).map_eq, (law_uniform _).map_eq]
  --> e : Draw  ⊢ leaf A e ∈ words A 1
  · rw [show words A 1 = A '' box by simp [words]]
    --> ⊢ leaf A e ∈ A '' box
    have := uniform_mem e
    --> this : ∀ (j : ℕ), uniform e j ∈ Icc 0 1
    exact ⟨_, ⟨by grind, by grind⟩, rfl⟩

structure Runs (A : ℝ × ℝ → Mat d) : Prop where
  good : Good A
  small : d ≤ 5
  col : ∀ p ∈ box, ∀ j, ∑ i, |A p i j| ≤ 15
  gen : ∀ p i j, A p i j = gen d (1 / 2 - p.1) (1 / 2 - p.2) i j

theorem runs4 : Runs T := by
  refine ⟨good_T, by simp, fun p ⟨ha, hb⟩ j => ?_, fun p i j => ?_⟩
  --> p : ℝ × ℝ;  x✝ : p ∈ box;  j : Fin 4;  ha : p.1 ∈ Icc (-2) 2;  hb : p.2 ∈ Icc (-2) 2
  --> ⊢ ∑ i, |T p i j| ≤ 15
  · fin_cases j <;> simp [T, Problem.transfer, Fin.sum_univ_four] <;> grind
  --> p : ℝ × ℝ;  i j : Fin 4  ⊢ T p i j = gen 4 (1 / 2 - p.1) (1 / 2 - p.2) ↑i ↑j
  · fin_cases i <;> fin_cases j <;> simp [T, Problem.transfer, gen]

theorem runs5 : Runs W := by
  refine ⟨good_W, by simp, fun p ⟨ha, hb⟩ j => ?_, fun p i j => ?_⟩
  --> p : ℝ × ℝ;  x✝ : p ∈ box;  j : Fin 5;  ha : p.1 ∈ Icc (-2) 2;  hb : p.2 ∈ Icc (-2) 2
  --> ⊢ ∑ i, |W p i j| ≤ 15
  · have h1 : |2⁻¹ - p.1| ≤ 5 / 2 := by grind
    have h2 : |2⁻¹ - p.2| ≤ 5 / 2 := by grind
    have h3 := mul_le_mul h1 h2 (abs_nonneg _) (by norm_num)
    --> h3 : |2⁻¹ - p.1| * |2⁻¹ - p.2| ≤ 5 / 2 * (5 / 2)
    have h4 := abs_sub ((2⁻¹ - p.1) * (2⁻¹ - p.2)) 1
    --> h4 : |(2⁻¹ - p.1) * (2⁻¹ - p.2) - 1| ≤ |(2⁻¹ - p.1) * (2⁻¹ - p.2)| + |1|
    rw [abs_mul, abs_one] at h4
    --> h4 : |(2⁻¹ - p.1) * (2⁻¹ - p.2) - 1| ≤ |2⁻¹ - p.1| * |2⁻¹ - p.2| + 1
    fin_cases j <;> simp [W, Fin.sum_univ_five, abs_sub_comm _ (2⁻¹ : ℝ)] <;> linarith
  --> p : ℝ × ℝ;  i j : Fin 5  ⊢ W p i j = gen 5 (1 / 2 - p.1) (1 / 2 - p.2) ↑i ↑j
  · fin_cases i <;> fin_cases j <;> simp [W, gen]

theorem run_eq (f : Draw → Mat d) (e : Draw) (F : ℕ → ℕ → ℕ → ℝ) {G : ℕ → ℕ → ℕ → ℝ}
    (hF : ∀ t i j, F t i j = if t = 0 then ((if i = j then 1 else 0 : ℕ) : ℝ)
      else ∑ k ∈ Finset.range d, G t i k * F (t - 1) k j)
    (hG : ∀ t (i j : Fin d), G (t + 1) i j = f (part e t) i j) (t : ℕ) (i j : Fin d) :
    F t i j = run f t e i j := by
  induction t generalizing i with
  --> ⊢ F 0 ↑i ↑j = run f 0 e i j
  | zero => rw [hF]; /-> ⊢ (if 0 = 0 then ↑(if ↑i = ↑j then 1 else 0) else ∑ k ∈ Finset.range d, G 0 (↑i) k * F (0 - 1) k ↑j) = run f 0 e i j -/ simp [run, Matrix.one_apply, Fin.ext_iff]
  --> ih : ∀ (i : Fin d), F t ↑i ↑j = run f t e i j  ⊢ F (t + 1) ↑i ↑j = run f (t + 1) e i j
  | succ t ih => rw [hF]; /-> ⊢ (if t + 1 = 0 then ↑(if ↑i = ↑j then 1 else 0) else ∑ k ∈ Finset.range d, G (t + 1) (↑i) k * F (t + 1 - 1) k ↑j) = run f (t + 1) e i j -/ simp [run, Matrix.mul_apply, Finset.sum_range, ih, hG]

theorem trial_eq (h : Runs A) (m : ℕ) (e : Draw) : ∃ F : ℕ → ℕ → ℝ,
    (∀ x, trial d m e x = if m = 1 then F (x / d) (x % d)
      else ∑ i ∈ Finset.range d, ∑ j ∈ Finset.range d, |F i j|) ∧
    ∀ i j : Fin d, F i j = whole A m e i j := by
  let u (c b a t) := site (part (part (part (part e c) b) a) t)
  let P (c b a t) := gen d (u c b a t 0) (u c b a t 1)
  refine ⟨trial.P4 d m P m, fun _ => rfl, run_eq _ _ _ (trial.P4.eq_1 d m P) (fun c =>
    run_eq _ _ _ (trial.P3.eq_1 d m P c) (fun b => run_eq _ _ _ (trial.P2.eq_1 d P c b) (fun a =>
    run_eq _ _ _ (trial.P1.eq_1 d P c b a) (fun t i j => ?_) _) _) _) _⟩
  --> c b a t : ℕ;  i j : Fin d
  --> ⊢ P c b a (t + 1 - 1) ↑i ↑j = leaf A (part (part (part (part e c) b) a) t) i j
  simp only [leaf, h.gen, P, u, site, Nat.add_sub_cancel]
  --> ⊢ gen d (2.5 - 4 * uniform … 0) (2.5 - 4 * uniform (part (part (part (part e c) b) a) t) 1) ↑i ↑j = gen d (1 / 2 - (4 * uniform (part (part (part (part e c) b) a) t) 0 - 2)) (1 / 2 - (4 * uniform (part (part (part (part e c) b) a) t) 1 - 2)) ↑i ↑j
  congr 1 <;> ring

theorem bet_log (h : Runs A) {m K : ℕ} {s c y : ℝ} {φ : ℝ → ℝ} (hn : 1 * 6 * m * m * m = n)
    (hm : m ≠ 1) (hy : 0 < y)
    (hl : Likely fun e => 1000000000 ≤ ∏ k ∈ Finset.range K, Real.log (φ (trial d m (part e k) 0)) / y)
    (hφ : ∀ M ∈ words A n, 1 ≤ φ (l1 M) ∧ Real.log (φ (l1 M)) = c + s * Real.log (l1 M)) :
    y ≤ c + s * logNorm A n := by
  obtain ⟨h1, h2⟩ := hn ▸ samples h.good m
  --> h1 : MeasurePreserving (whole A m) law (walk A n);  h2 : ∀ (e : Draw), whole A m e ∈ words A n
  have e (e) : trial d m e 0 = l1 (whole A m e) := by
    obtain ⟨F, e1, e2⟩ := trial_eq h m e
    --> F : ℕ → ℕ → ℝ
    --> e1 : ∀ (x : ℕ), trial d m e x = if m = 1 then F (x / d) (x % d) else ∑ i ∈ Finset.range d, ∑ j ∈ Finset.range d, |F i j|
    --> e2 : ∀ (i j : Fin d), F ↑i ↑j = whole A m e i j
    simp [e1, e2, hm, Finset.sum_range, l1_apply]
  have I := h.good.integrable_log (n := n) l1 h.good.l1_pos
  --> I : Integrable (fun M => Real.log (l1 M)) (walk A n)
  have J : Integrable (fun e => Real.log (l1 (whole A m e))) law := h1.integrable_comp_of_integrable I
  simp only [e] at hl
  --> hl : Likely fun e => 1000000000 ≤ ∏ x ∈ Finset.range K, Real.log (φ (l1 (whole A m (part e x)))) / y
  have := fun hi => bet hi (fun e => div_nonneg (Real.log_nonneg (hφ _ (h2 e)).1) hy.le) hl
  --> this : Integrable (fun e => Real.log (φ (l1 (whole A m e))) / y) law → 1 ≤ ∫ (e : Draw), Real.log (φ (l1 (whole A m e))) / y ∂law
  simp only [(hφ _ (h2 _)).2] at this
  --> this : Integrable (fun e => (c + s * Real.log (l1 (whole A m e))) / y) law → 1 ≤ ∫ (e : Draw), (c + s * Real.log (l1 (whole A m e))) / y ∂law
  have := this (((integrable_const c).add (J.const_mul s)).div_const y)
  --> this : 1 ≤ ∫ (e : Draw), (c + s * Real.log (l1 (whole A m e))) / y ∂law
  rw [integral_div, one_le_div hy, integral_add (integrable_const c) (J.const_mul s),
    integral_const_mul, ← integral_map (f := fun M => Real.log (l1 M)) h1.aemeasurable (h1.map_eq.symm ▸ I.1), h1.map_eq] at this
  --> this : y ≤ ∫ (a : Draw), c ∂law + s * ∫ (y : Mat d), Real.log (l1 y) ∂walk A n
  simpa [logNorm] using this

theorem l1_le (h : Runs A) {M : Mat d} (hM : M ∈ words A n) : l1 M ≤ 15 ^ n * d := by
  induction n, M, hM using words_induction with
  --> ⊢ l1 1 ≤ 15 ^ 0 * ↑d
  | zero => simp [l1_apply, Matrix.one_apply, apply_ite abs]
  | step n p M hp _ ih =>
    --> p : ℝ × ℝ;  hp : p ∈ box;  ih : l1 M ≤ 15 ^ n * ↑d  ⊢ l1 (A p * M) ≤ 15 ^ (n + 1) * ↑d
    calc l1 (A p * M) ≤ ∑ i, ∑ k, |A p i k| * ∑ j, |M k j| := by
          simp only [l1_apply, Finset.mul_sum, ← abs_mul, Matrix.mul_apply]
          --> ⊢ ∑ i, ∑ j, |∑ j_1, A p i j_1 * M j_1 j| ≤ ∑ x, ∑ x_1, ∑ x_2, |A p x x_1 * M x_1 x_2|
          exact Finset.sum_le_sum fun i _ =>
            (Finset.sum_le_sum fun j _ => Finset.abs_sum_le_sum_abs _ _).trans_eq Finset.sum_comm
      _ ≤ ∑ k, 15 * ∑ j, |M k j| := by
          rw [Finset.sum_comm]; simp only [← Finset.sum_mul]; gcongr; /-> x : Fin d;  a✝ : x ∈ Finset.univ  ⊢ ∑ i, |A p i x| ≤ 15 -/ exact h.col p hp _
      _ ≤ _ := by rw [← Finset.mul_sum, ← l1_apply, pow_succ]; /-> ⊢ 15 * l1 M ≤ 15 ^ n * 15 * ↑d -/ linarith

theorem above (h : Runs A) {m K : ℕ} {y : ℝ} (hn : 1 * 6 * m * m * m = n) (hm : 1 < m) (hy : 0 < y)
    (hl : Likely fun e =>
      1000000000 ≤ ∏ k ∈ Finset.range K, Real.log (15 ^ n * d / trial d m (part e k) 0) / y) :
    lyap A ≤ (Real.log (15 ^ n * d) - y + Real.log d) / n := by
  have := h.good.dim
  --> this : d ≠ 0
  have := bet_log h (φ := (15 ^ n * d / ·)) (s := -1) (c := Real.log (15 ^ n * d)) hn hm.ne' hy hl
    fun M hM => ⟨(one_le_div (h.good.l1_pos M hM)).2 (l1_le h hM), by
      --> M : Mat d;  hM : M ∈ words A n
      --> ⊢ Real.log (15 ^ n * ↑d / l1 M) = Real.log (15 ^ n * ↑d) + -1 * Real.log (l1 M)
      rw [Real.log_div (by positivity) (h.good.l1_pos M hM).ne']; /-> ⊢ Real.log (15 ^ n * ↑d) - Real.log (l1 M) = Real.log (15 ^ n * ↑d) + -1 * Real.log (l1 M) -/ ring⟩
  --> this : y ≤ Real.log (15 ^ n * ↑d) + -1 * logNorm A n
  obtain ⟨C, hC⟩ := h.good.spread
  --> C : ℝ;  hC : Spread A C
  rw [le_div_iff₀ (by subst hn; /-> hl : Likely fun e => 1000000000 ≤ ∏ k ∈ Finset.range K, Real.log (15 ^ (1 * 6 * m * m * m) * ↑d / trial d m (part e k) 0) / y;  this : y ≤ Real.log (15 ^ (1 * 6 * m * m * m) * ↑d) + -1 * logNorm A (1 * 6 * m * m * m)  ⊢ 0 < ↑(1 * 6 * m * m * m) -/ positivity)]
  --> ⊢ lyap A * ↑n ≤ Real.log (15 ^ n * ↑d) - y + Real.log ↑d
  linarith [h.good.logNorm_bounds hC n]

theorem below (h : Runs A) {C : ℝ} (hC : Spread A C) {m K : ℕ} {y : ℝ} (hn : 1 * 6 * m * m * m = n)
    (hm : m ≠ 1) (hy : 0 < y)
    (hl : Likely fun e => 1000000000 ≤ ∏ k ∈ Finset.range K, Real.log (120 * trial d m (part e k) 0) / y) :
    (y - Real.log 120 - 2 * C) / (n + 12) ≤ lyap A := by
  have := bet_log h (φ := (120 * ·)) (s := 1) (c := Real.log 120) hn hm hy hl fun M hM => ⟨by
    --> M : Mat d;  hM : M ∈ words A n  ⊢ 1 ≤ 120 * l1 M
    have : (d.factorial : ℝ) ≤ 120 := mod_cast Nat.factorial_le h.small
    have : 120⁻¹ ≤ l1 M := (le_min (by norm_num) (by gcongr)).trans (h.good.min_le_l1 M (h.good.det_word hM))
    linarith, by rw [Real.log_mul (by positivity) (h.good.l1_pos M hM).ne']; /-> M : Mat d;  hM : M ∈ words A n  ⊢ Real.log 120 + Real.log (l1 M) = Real.log 120 + 1 * Real.log (l1 M) -/ ring⟩
  --> this : y ≤ Real.log 120 + 1 * logNorm A n
  rw [div_le_iff₀ (by positivity)]
  --> ⊢ y - Real.log 120 - 2 * C ≤ lyap A * (↑n + 12)
  linarith [h.good.logNorm_bounds hC n]

theorem spread (h : Runs A) {e : ℕ → Draw} (hp : psd (d * d) fun x y =>
    ∑ k ∈ Finset.range 324, trial d 1 (e k) x * trial d 1 (e k) y - (if x = y then 1 else 0 : ℕ)) :
    Spread A (Real.log (d * d * 18) + 48) := by
  intro N hN
  --> N : Seminorm ℝ (Mat d);  hN : ∀ M ∈ words A 6, 0 < N M
  --> ⊢ 0 < weight N ∧ Real.log (weight N) ≤ ∫ (M : Mat d), Real.log (N M) ∂walk A 6 + (Real.log (↑d * ↑d * 18) + 48)
  have hd := h.good.dim
  --> hd : d ≠ 0
  have hw (k) : whole A 1 (e k) ∈ words A 6 := (samples h.good 1).2 _
  have h0 := weight_pos (hN _ (hw 0))
  --> h0 : 0 < weight N
  have hb (k) := Real.le_exp_of_log_le (h.good.log_word_le (hw k) N hN)
  --> hb : ∀ (k : ℕ), N (whole A 1 (e k)) ≤ Real.exp (∫ (M : Mat d), Real.log (N M) ∂walk A 6 + 8 * ↑6)
  refine ⟨h0, ?_⟩
  --> ⊢ Real.log (weight N) ≤ ∫ (M : Mat d), Real.log (N M) ∂walk A 6 + (Real.log (↑d * ↑d * 18) + 48)
  rw [Real.log_le_iff_le_exp h0, add_left_comm, Real.exp_add, Real.exp_log (by positivity)]
  --> ⊢ weight N ≤ ↑d * ↑d * 18 * Real.exp (∫ (M : Mat d), Real.log (N M) ∂walk A 6 + 48)
  norm_num only at hb
  --> hb : ∀ (k : ℕ), N (whole A 1 (e k)) ≤ Real.exp (∫ (M : Mat d), Real.log (N M) ∂walk A 6 + 48)
  generalize Real.exp _ = B at hb ⊢
  --> B : ℝ;  hb : ∀ (k : ℕ), N (whole A 1 (e k)) ≤ B  ⊢ weight N ≤ ↑d * ↑d * 18 * B
  have hB := (hN _ (hw 0)).trans_le (hb 0)
  --> hB : 0 < B
  refine (Finset.sum_le_sum fun i _ => Finset.sum_le_sum fun j _ => (?_ : _ ≤ 18 * B)).trans
    (by simp [mul_assoc])
  --> i : Fin d;  x✝¹ : i ∈ Finset.univ;  j : Fin d;  x✝ : j ∈ Finset.univ  ⊢ N (single i j 1) ≤ 18 * B
  have ne : single i j (1 : ℝ) ≠ 0 := fun h => by simpa using congrFun₂ h i j
  obtain ⟨g, g1, g2⟩ := Module.Dual.exists_extension_of_le_seminorm_real (p := N) _
    (LinearPMap.mkSpanSingleton (K := ℝ) (σ := .id ℝ) _ (N (single i j 1)) ne).toFun (by
      --> ⊢ ∀ (x : ↥(LinearPMap.mkSpanSingleton (single i j 1) (N (single i j 1)) ne).domain), (LinearPMap.mkSpanSingleton (single i j 1) (N (single i j 1)) ne).toFun x ≤ N ↑x
      rintro ⟨x, hx⟩
      --> x : Matrix (Fin d) (Fin d) ℝ
      --> hx : x ∈ (LinearPMap.mkSpanSingleton (single i j 1) (N (single i j 1)) ne).domain
      --> ⊢ (LinearPMap.mkSpanSingleton (single i j 1) (N (single i j 1)) ne).toFun ⟨x, hx⟩ ≤ N ↑⟨x, hx⟩
      obtain ⟨a, rfl⟩ := Submodule.mem_span_singleton.1 hx
      --> a : ℝ
      --> hx : a • single i j 1 ∈ (LinearPMap.mkSpanSingleton (single i j 1) (N (single i j 1)) ne).domain
      --> ⊢ … ⟨a • single i j 1, hx⟩ ≤ N ↑⟨a • single i j 1, hx⟩
      refine (LinearPMap.mkSpanSingleton'_apply _ _ _ a hx).trans_le ?_
      --> ⊢ (RingHom.id ℝ) a • N (single i j 1) ≤ N ↑⟨a • single i j 1, hx⟩
      rw [map_smul_eq_mul, smul_eq_mul]; gcongr; /-> ⊢ (RingHom.id ℝ) a ≤ ‖a‖ -/ exact le_abs_self a)
  --> g : Module.Dual ℝ (Matrix (Fin d) (Fin d) ℝ)
  --> g1 : ∀ (x : ↥(LinearPMap.mkSpanSingleton (single i j 1) (N (single i j 1)) ne).domain), g ↑x = (LinearPMap.mkSpanSingleton (single i j 1) (N (single i j 1)) ne).toFun x
  --> g2 : ∀ (x : Matrix (Fin d) (Fin d) ℝ), |g x| ≤ N x
  rw [← (g1 _).trans (LinearPMap.mkSpanSingleton_apply ℝ ℝ ne _)]
  --> ⊢ g ↑⟨single i j 1, ⋯⟩ ≤ 18 * B
  let v (x : ℕ) : ℝ := g (of fun i j => if x / d = i ∧ x % d = j then 1 else 0)
  have flat (F : ℕ → ℕ → ℝ → ℝ) : ∑ x ∈ Finset.range (d * d), F (x / d) (x % d) (v x)
      = ∑ i : Fin d, ∑ j : Fin d, F i j (g (single i j 1)) := by
    rw [Finset.sum_range, ← Fintype.sum_prod_type', ← finProdFinEquiv.symm.sum_comp]
    --> ⊢ ∑ i, F (↑i / d) (↑i % d) (v ↑i) = ∑ i, F (↑(finProdFinEquiv.symm i).1) (↑(finProdFinEquiv.symm i).2) (g (single (finProdFinEquiv.symm i).1 (finProdFinEquiv.symm i).2 1))
    simp [v, single, Fin.ext_iff]
  have e1 (k) : ∑ x ∈ Finset.range (d * d), trial d 1 (e k) x * v x = g (whole A 1 (e k)) := by
    obtain ⟨F, e1, e2⟩ := trial_eq h 1 (e k)
    --> F : ℕ → ℕ → ℝ
    --> e1 : ∀ (x : ℕ), trial d 1 (e k) x = if 1 = 1 then F (x / d) (x % d) else ∑ i ∈ Finset.range d, ∑ j ∈ Finset.range d, |F i j|
    --> e2 : ∀ (i j : Fin d), F ↑i ↑j = whole A 1 (e k) i j
    rw [matrix_eq_sum_single (whole A 1 _)]
    --> ⊢ ∑ x ∈ Finset.range (d * d), trial d 1 (e k) x * v x = g (∑ i, ∑ j, single i j (whole A 1 (e k) i j))
    simp only [e1, if_true, flat fun i j x => F i j * x, e2, map_sum]
    --> ⊢ ∑ x, ∑ x_1, whole A 1 (e k) x x_1 * g (single x x_1 1) = ∑ x, ∑ x_1, g (single x x_1 (whole A 1 (e k) x x_1))
    simp only [← smul_eq_mul, ← map_smul]
    --> ⊢ ∑ x, ∑ x_1, g (whole A 1 (e k) x x_1 • single x x_1 1) = ∑ x, ∑ x_1, g (single x x_1 (whole A 1 (e k) x x_1))
    simp
  have key : ∑ x ∈ Finset.range (d * d), v x ^ 2 ≤ ∑ k ∈ Finset.range 324, g (whole A 1 (e k)) ^ 2 := by
    have := hp v
    simp only [mul_sub, sub_mul, Finset.sum_sub_distrib, sub_nonneg] at this
    --> this : ∑ x ∈ Finset.range (d * d), ∑ x_1 ∈ Finset.range (d * d), v x * ↑(if x = x_1 then 1 else 0) * v x_1 ≤ ∑ x ∈ Finset.range (d * d), ∑ x_1 ∈ Finset.range (d * d), (v x * ∑ k ∈ Finset.range 324, trial d 1 (e k) x * trial d 1 (e k) x_1) * v x_1
    refine (Finset.sum_congr rfl fun x hx => by simp [sq, Finset.mem_range.1 hx]).trans_le (this.trans_eq ?_)
    --> ⊢ ∑ x ∈ Finset.range (d * d), ∑ x_1 ∈ Finset.range (d * d), (v x * ∑ k ∈ Finset.range 324, trial d 1 (e k) x * trial d 1 (e k) x_1) * v x_1 = …
    simp only [← e1, sq, Finset.mul_sum, Finset.sum_mul]
    --> ⊢ ∑ x ∈ Finset.range (d * d), ∑ x_1 ∈ Finset.range (d * d), ∑ i ∈ Finset.range 324, v x * (trial d 1 (e i) x * trial d 1 (e i) x_1) * v x_1 = ∑ x ∈ Finset.range 324, ∑ x_1 ∈ Finset.range (d * d), ∑ i ∈ Finset.range (d * d), trial d 1 (e x) i * v i * (trial d 1 (e x) x_1 * v x_1)
    rw [Finset.sum_comm_cycle]
    --> ⊢ ∑ z ∈ Finset.range 324, ∑ x ∈ Finset.range (d * d), ∑ y ∈ Finset.range (d * d), v x * (trial d 1 (e z) x * trial d 1 (e z) y) * v y = …
    congr! 3
    --> a✝² : x✝² ∈ Finset.range 324;  a✝¹ : x✝¹ ∈ Finset.range (d * d);  a✝ : x✝ ∈ Finset.range (d * d)
    --> ⊢ v x✝¹ * (trial d 1 (e x✝²) x✝¹ * trial d 1 (e x✝²) x✝) * v x✝ = trial d 1 (e x✝²) x✝ * v x✝ * (trial d 1 (e x✝²) x✝¹ * v x✝¹)
    ring
  rw [flat fun _ _ x => x ^ 2] at key
  --> key : ∑ i, ∑ j, g (single i j 1) ^ 2 ≤ ∑ k ∈ Finset.range 324, g (whole A 1 (e k)) ^ 2
  have := ((le_double_sum (fun i j => sq_nonneg _) i j).trans key).trans (Finset.sum_le_sum fun k _ =>
    sq_le_sq.2 (((g2 _).trans (hb k)).trans (le_abs_self B)))
  --> this : g (single i j 1) ^ 2 ≤ ∑ i ∈ Finset.range 324, B ^ 2
  simp at this
  --> this : g (single i j 1) ^ 2 ≤ 324 * B ^ 2
  exact le_of_sq_le_sq (by dsimp; linarith) (by positivity)

end MC
end
end

section -- MC.Main
end

section -- Sg.Jet
/-! Linear functionals that see only a finite jet at the origin. -/

noncomputable section
namespace G12.Sg
open Finset Filter Topology Complex Asymptotics
open scoped Nat

abbrev Lin (E : Type) := (E → ℂ) →ₗ[ℂ] ℂ

section
variable {E ι : Type} (x : Lin E) (f g : E → ℂ) (c : ℂ)
@[simp] theorem lin_zero : x (fun _ => 0) = 0 := x.map_zero
theorem lin_add : x (fun D => f D + g D) = x f + x g := x.map_add f g
theorem lin_sub : x (fun D => f D - g D) = x f - x g := x.map_sub f g
theorem lin_mul : x (fun D => c * f D) = c * x f := x.map_smul c f
theorem lin_mul' : x (fun D => f D * c) = x f * c := by simp only [mul_comm _ c, lin_mul]
theorem lin_sum (s : Finset ι) (f : ι → E → ℂ) : x (fun D => ∑ i ∈ s, f i D) = ∑ i ∈ s, x (f i) := by
  rw [← map_sum, sum_fn]
theorem lin_ext {x : Lin E} {f g} (h : ∀ D, f D = g D) : x f = x g := congrArg x (funext h)

def pt (a : E) : Lin E := .proj a
def thn (y : E → Lin ι) : Lin ι := x ∘ₗ .pi y
scoped infixr:55 " ⨾ " => thn
@[simp] theorem pt_apply (a) : pt a f = f a := rfl
@[simp] theorem thn_apply (y : E → Lin ι) (f) : (x ⨾ y) f = x fun a => y a f := rfl

/-- A finite combination of values at points that satisfy `P`. -/
inductive On (P : E → Prop) : Lin E → Prop
  | zero : On P 0
  | pt {a} : P a → On P (pt a)
  | add {x y : Lin E} : On P x → On P y → On P (x + y)
  | smul {x : Lin E} {c : ℂ} : On P x → On P (c • x)

variable {x f g} {P : E → Prop}
theorem On.sum {s} {x : ι → Lin E} (h : ∀ i ∈ s, On P (x i)) : On P (∑ i ∈ s, x i) := sum_induction _ _ (fun _ _ => add) zero h
theorem On.thn {Q} {y : E → Lin ι} (h : On P x) (k : ∀ a, P a → On Q (y a)) : On Q (x ⨾ y) := by
  induction h
  --> ⊢ On Q (0 ⨾ y)
  exacts [zero, k _ ‹_›, add (x := _ ⨾ y) (y := _ ⨾ y) ‹_› ‹_›, smul (x := _ ⨾ y) ‹_›]
theorem On.congr (h : On P x) (k : ∀ a, P a → f a = g a) : x f = x g := by induction h <;> simp [*]
theorem On.swap (h : On P x) (y : Lin ι) (K : ι → E → ℂ) : y (fun b => x (K b)) = x fun a => y (K · a) := by
  induction h <;> simp [lin_add, lin_mul, *]
theorem On.mono {Q} (h : On P x) (k : ∀ a, P a → Q a) : On Q x := h.thn fun a p => pt (k a p)
end

theorem flat {M} [AddCommMonoid M] (m n) (f : ℕ → M) : ∑ i ∈ range (m * n), f i = ∑ k ∈ range n, ∑ u ∈ range m, f (m * k + u) := by
  induction n <;> simp [mul_add, sum_range_add, *]

theorem sum_ext {M} [AddCommMonoid M] {n} {f g : ℕ → M} (h : ∀ i < n, f i = g i) : ∑ i ∈ range n, f i = ∑ i ∈ range n, g i := sum_congr rfl (by simpa)

theorem cut {M} [AddCommMonoid M] {m n} {f g : ℕ → M} (h : ∀ i < m, i < n → f i = g i) (a : ∀ i < m, n ≤ i → f i = 0 := by omega)
    (b : ∀ i < n, m ≤ i → g i = 0 := by omega) : ∑ i ∈ range m, f i = ∑ i ∈ range n, g i :=
  sum_congr_of_eq_on_inter (by simpa) (by simpa) (by simpa)

theorem all2 {P : ℕ → Prop} : (∀ j < 2, P j) ↔ P 0 ∧ P 1 := by simp only [Nat.forall_lt_succ_right]; simp
theorem all3 {P : ℕ → Prop} : (∀ j < 3, P j) ↔ P 0 ∧ P 1 ∧ P 2 := by rw [Nat.forall_lt_succ_right, all2, and_assoc]

/-- Evaluates indices. -/
macro "idx" p:term : tactic => `(tactic| simp only [show $p by and_intros <;> omega, ↓reduceIte])

abbrev Ix := ℕ × ℕ × ℕ
scoped macro:max "♯" a:term:max : term => `(Prod.fst $a + Prod.fst (Prod.snd $a) + Prod.snd (Prod.snd $a))
def co (k : ℕ) (D : V) : ℂ := if k = 0 then D.1 else if k = 1 then D.2.1 else D.2.2
@[simp] theorem co_eq (D) : co 0 D = D.1 ∧ co 1 D = D.2.1 ∧ co 2 D = D.2.2 := ⟨rfl, rfl, rfl⟩

@[fun_prop] theorem an_fst {E F G : Type} [NormedAddCommGroup E] [NormedSpace ℂ E] [NormedAddCommGroup F] [NormedSpace ℂ F] [NormedAddCommGroup G] [NormedSpace ℂ G]
    {f : E → F × G} {a} (h : AnalyticAt ℂ f a) : AnalyticAt ℂ (fun a => (f a).1) a := analyticAt_fst.comp h
@[fun_prop] theorem an_snd {E F G : Type} [NormedAddCommGroup E] [NormedSpace ℂ E] [NormedAddCommGroup F] [NormedSpace ℂ F] [NormedAddCommGroup G] [NormedSpace ℂ G]
    {f : E → F × G} {a} (h : AnalyticAt ℂ f a) : AnalyticAt ℂ (fun a => (f a).2) a := analyticAt_snd.comp h
attribute [fun_prop] AnalyticAt.prod
@[fun_prop] theorem co_analytic (k D) : AnalyticAt ℂ (co k) D := by unfold co; split_ifs <;> fun_prop

-- Left out here: 12 repetitive declarations (tacticInside, Jet, Nil, …, taylor1).
variable {E F : Type} [NormedAddCommGroup E] [NormedSpace ℂ E] [NormedAddCommGroup F] [NormedSpace ℂ F]
  {x : Lin E} {N M : ℕ} {f g : E → ℂ}
namespace Jet
variable (h : Jet x N)
include h

theorem map {u : E → F} (hu : Nil u) : Jet (x ⨾ fun D => pt (u D)) N := fun _ a _ l => h.kill hu a l

end Jet

def Cauchy (x : (E → ℂ) → ℂ) (N : ℕ) (A : ℝ) :=
  ∀ r ∈ Set.Ioc (0 : ℝ) 1, ∀ f C, (∀ D, ‖D‖ ≤ r → AnalyticAt ℂ f D ∧ ‖f D‖ ≤ C) → ‖x f‖ ≤ A / r ^ N * C

theorem Cauchy.jet {A} (h : Cauchy x N A) : Jet x N := …  -- left out, as it's much like another proof

def Pos (f : E → ℂ) := ∀ D, ‖D‖ < 1 → AnalyticAt ℂ f D ∧ 0 < (f D).re

theorem Pos.le (h : Pos f) {D} {r : ℝ} (p : 0 < r) (hD : ‖D‖ ≤ (1 + r)⁻¹) : ‖f D - f 0‖ ≤ 2 * (f 0).re / r := by
  have k (z : ℂ) (hz : z ∈ Metric.ball 0 (1 + r)) := h (z • D) (by grw [norm_smul, hD]; /-> z : ℂ;  hz : z ∈ Metric.ball 0 (1 + r)  ⊢ ‖z‖ * (1 + r)⁻¹ < 1 -/ simpa [field] using hz)
  --> k : ∀ z ∈ Metric.ball 0 (1 + r), AnalyticAt ℂ f (z • D) ∧ 0 < (f (z • D)).re
  simpa [norm_sub_rev] using borelCaratheodory_zero (f := fun z => f 0 - f (z • D)) (z := 1) (h 0 (by simp)).2
    (fun z hz => (((k z hz).1.differentiableAt.comp z (f := (· • D)) (by fun_prop)).const_sub _).differentiableWithinAt)
    (fun z hz => sub_le_self _ (k z hz).2.le) (by positivity) (by simpa) (by simp)

end G12.Sg
end
end

section -- Sg.Atom
/-! Any moments of degree at most `N` are those of a combination of derivatives along lines. -/

noncomputable section
namespace G12.Sg
open Finset Filter Topology Complex ComplexConjugate
open scoped Nat

def mon (a b c : ℕ) (D : V) : ℂ := D.1 ^ a * D.2.1 ^ b * D.2.2 ^ c

theorem Jet.mon {x : Lin V} {N a b c : ℕ} {u : V → V} (h : Jet x N) (hu : Nil u) (l : N < a + b + c) :
    x (fun D => mon a b c (u D)) = 0 := by
  refine h.kill hu (by unfold Sg.mon; fun_prop) l (.of_norm_le fun D => ?_)
  simp only [Sg.mon, norm_mul, norm_pow, pow_add]
  gcongr <;> simp [Prod.norm_def]

def IsCoef (n : ℕ) (c : (ℂ → ℂ) → ℂ) := ∀ f, AnalyticAt ℂ f 0 → c f = iteratedDeriv n f 0 / n !

inductive Lines (N : ℕ) : Fnl → ℝ → Prop
  | zero : Lines N (fun _ => 0) 0
  | line {n c w A} (U : V) : IsCoef n c → n ≤ N → ‖U‖ ≤ 1 → ‖w‖ ≤ A → Lines N (fun f => w * c fun z => f (z • U)) A
  | add {x y A B C} : Lines N x A → Lines N y B → A + B ≤ C → Lines N (fun f => x f + y f) C

namespace Lines
variable {N : ℕ} {x : Fnl} {A : ℝ}

theorem sum {x : ℕ → Lin V} (h : ∀ i, Lines N (x i) (A / 128)) : Lines N ⇑(∑ i ∈ range 128, x i) A := …  -- left out, as it's much like another proof

variable (h : Lines N x A)
include h

theorem cauchy : Cauchy x N A := …  -- left out, as it's much like another proof

theorem bar : Lines N (fun f => conj (x fun D => conj (f (star D)))) A := …  -- left out, as it's much like another proof

theorem meas {u : V → V} (hu : ∀ D, ‖D‖ < 1 → AnalyticAt ℂ u D ∧ u D ∈ Ω) : Meas fun f => x fun D => f (u D) := …  -- left out, as it's much like another proof

end Lines

theorem exists_coef (n : ℕ) : ∃ c : Lin ℂ, IsCoef n c := …  -- left out, as it's much like another proof

def HasMoments (N : ℕ) (A : ℝ) (m : ℕ → ℕ → ℕ → ℂ) (x : Lin V) := Lines N x (A * 2 ^ 21) ∧ ∀ a b c, a + b + c ≤ N → x (mon a b c) = m a b c

theorem exists_atom {N : ℕ} {A} (hN : N ≤ 121) {m : ℕ → ℕ → ℕ → ℂ} (hm : ∀ a b c, ‖m a b c‖ ≤ A) : ∃ x, HasMoments N A m x := …  -- left out, as it's much like another proof

def bar {E} [Star E] (x : Lin E) : Lin E := ⟨⟨fun f => conj (x fun D => conj (f (star D))), by simp [lin_add]⟩, by simp [lin_mul]⟩

theorem HasMoments.bar {N A m x} (h : HasMoments N A m x) : HasMoments N A (fun a b c => conj (m a b c)) (bar x) :=
  ⟨h.1.bar, fun a b c l => congrArg conj (.trans (lin_ext (by simp [mon])) (h.2 a b c l))⟩

-- Left out here: 35 repetitive declarations (lin, minor, Pl, …, factor).
open Finset Filter Topology Complex ComplexConjugate Fp
variable {E : Type} [NormedAddCommGroup E] [NormedSpace ℂ E] {f g v : E → ℂ}

@[simp] theorem ofNat_mem' (n : ℕ) [n.AtLeastTwo] : (ofNat(n) : ℂ) ∈ ints ℂ := ofNat_mem _ n

theorem I_mem : I ∈ ints ℂ := Subring.subset_closure rfl

theorem conj_mem {z : ℂ} (h : z ∈ ints ℂ) : conj z ∈ ints ℂ := 
  (Subring.closure_le.2 (by simp [I_mem]) : ints ℂ ≤ (ints ℂ).comap (starRingEnd ℂ)) h

macro "whole" : tactic => `(tactic| repeat' with_reducible first
  | assumption | exact I_mem | exact natCast_mem _ _ | exact ofNat_mem' _ | exact one_mem _ | exact zero_mem _
  | apply add_mem | apply sub_mem | apply mul_mem | apply neg_mem | apply pow_mem | refine sum_mem fun _ _ => ?_ | refine ite_mem.2 ⟨fun _ => ?_, fun _ => ?_⟩)

structure Zb (d : ℂ) (C : ℝ) (z : ℂ) : Prop where
  mem : d * z ∈ ints ℂ
  le : ‖z‖ ≤ C

namespace Zb
variable {d e z w : ℂ} {A B : ℝ}
theorem pos (a : Zb d A z) : 0 ≤ A := (norm_nonneg _).trans a.2
theorem zero (a : 0 ≤ A) : Zb d A 0 := ⟨by simp, by simpa⟩
theorem nat (n : ℕ) : Zb 1 n n := ⟨by simp, by simp⟩
theorem mul (a : Zb d A z) (b : Zb e B w) : Zb (d * e) (A * B) (z * w) := ⟨mul_mul_mul_comm d z e w ▸ mul_mem a.1 b.1, norm_mul_le_of_le a.2 b.2⟩
theorem add (a : Zb d A z) (b : Zb d B w) : Zb d (A + B) (z + w) := ⟨mul_add d z w ▸ add_mem a.1 b.1, norm_add_le_of_le a.2 b.2⟩
theorem neg (a : Zb d A z) : Zb d A (-z) := ⟨by simp [a.1], by simp [a.2]⟩
theorem mono (a : Zb d A z) (w) (l : A ≤ B) (k : e = w * d := by ring1) (m : w ∈ ints ℂ := by whole) : Zb e B z :=
  ⟨by rw [k, mul_assoc]; exact mul_mem m a.1, a.2.trans l⟩
theorem sum {ι} {s : Finset ι} {A : ι → ℝ} {f : ι → ℂ} (h : ∀ i ∈ s, Zb d (A i) (f i)) : Zb d (∑ i ∈ s, A i) (∑ i ∈ s, f i) :=
  ⟨mul_sum s f d ▸ sum_mem fun i m => (h i m).1, norm_sum_le_of_le _ fun i m => (h i m).2⟩
theorem half {m n : ℕ} (l : m ≤ n) : Zb (2 ^ n) (2 ^ m)⁻¹ (2⁻¹ ^ m) := ⟨by rw [inv_pow, ← pow_sub₀ _ two_ne_zero l]; whole, by simp⟩

-- Left out here: 15 repetitive declarations (Good, Ser, mem, …, 2).
end Zb
variable {M : Submonoid (E → ℂ)} {c μ : ℂ}

theorem Zb.fac {n : ℕ} (l : n ≤ 127) : Zb big (n.factorial)⁻¹ (n.factorial)⁻¹ :=
  ⟨by rw [← div_eq_mul_inv, ← Nat.cast_div_charZero (big_def ▸ Nat.factorial_dvd_factorial l)]; whole, by simp⟩

namespace Lead

theorem const (h : c ∈ ints ℂ) : Lead M μ fun _ => c := ⟨h, .const h, .const (by simp)⟩

theorem add (a : Lead M μ f) (b : Lead M μ g) : Lead M μ fun D => f D + g D :=
  ⟨add_mem a.1 b.1, a.2.1.add b.2.1, (a.2.2.add b.2.2).ext fun _ => by ring⟩

theorem sub (a : Lead M μ f) (b : Lead M μ g) : Lead M μ fun D => f D - g D :=
  ⟨sub_mem a.1 b.1, a.2.1.sub b.2.1, (a.2.2.sub b.2.2).ext fun _ => by ring⟩

theorem mul (a : Lead M μ f) (b : Lead M μ g) : Lead M μ fun D => f D * g D := …  -- left out, as it's much like another proof

theorem pl {u : E → V} (a : ∀ k, Lead M μ fun D => co k (u D) / 2) {F} (h : ∀ i j, F i j ∈ ints ℂ) (k) :
    Lead M μ fun D => Pl (mov F (u D)) k := …  -- left out, as it's much like another proof

theorem inv (a : Lead M μ f) (n : μ ≠ 0) (h : c ∈ ints ℂ) (e : μ = f 0 * c) : Ser M fun D => f 0 * (f D)⁻¹ := …  -- left out, as it's much like another proof

end Lead

def monos (ν : ℂ) : Submonoid (V → ℂ) where
  carrier := {m | ∃ e : Ix, m = fun D => mon e.1 e.2.1 e.2.2 D * (ν ^ ♯e)⁻¹}
  one_mem' := ⟨0, by simp [mon, Pi.one_def]⟩
  mul_mem' := fun ⟨a, e⟩ ⟨c, f⟩ => ⟨a + c, by ext; simp only [e, f, Pi.mul_apply, mon, Prod.fst_add, Prod.snd_add]; /-> x✝ : V  ⊢ x✝.1 ^ a.1 * x✝.2.1 ^ a.2.1 * x✝.2.2 ^ a.2.2 * (ν ^ (a.1 + a.2.1 + a.2.2))⁻¹ * (x✝.1 ^ c.1 * x✝.2.1 ^ c.2.1 * x✝.2.2 ^ c.2.2 * (ν ^ (c.1 + c.2.1 + c.2.2))⁻¹) = x✝.1 ^ (a.1 + c.1) * x✝.2.1 ^ (a.2.1 + c.2.1) * x✝.2.2 ^ (a.2.2 + c.2.2) * (ν ^ (a.1 + c.1 + (a.2.1 + c.2.1) + (a.2.2 + c.2.2)))⁻¹ -/ ring⟩

theorem lead_co (h : μ ∈ ints ℂ) (n : μ ≠ 0) (k) : Lead (monos (2 * μ)) μ fun D => co k D / 2 :=
  have s : Ser (monos (2 * μ)) fun D => co k D * (2 * μ)⁻¹ :=
    .mem (by fun_prop) ⟨if k = 0 then (1, 0, 0) else if k = 1 then (0, 1, 0) else (0, 0, 1), by split_ifs <;> simp [mon, co, *]⟩
  have z : co k 0 = 0 := by simp [co]
  ⟨by simp [z], (s.mul (.const h)).ext fun _ => by field, s.ext fun _ => by simp [z, field]⟩

theorem ser_chart {F} (h : ∀ i j, F i j ∈ ints ℂ) (n : Pl F 0 ≠ 0) (q : Pl F 0 ∈ ints ℂ) (k) (l : k < 3) :
    Ser (monos (2 * Pl F 0 ^ 2)) fun D => co k (chart F D - chart F 0) := by
  have a := Lead.pl (lead_co (pow_mem q 2) (by simpa)) h
  --> a : ∀ (k : ℕ), Lead (monos (2 * Pl F 0 ^ 2)) (Pl F 0 ^ 2) fun D => Pl (mov F D) k
  refine ((((a (k + 1)).2.2.mul (.const q)).sub ((a 0).2.2.mul (.const (a (k + 1)).1))).mul ((a 0).inv (by simpa) q (by simp [sq]))).congr <|
    (Pl_near n).mono fun D _ => ?_
  --> D : V;  x✝ : Pl (mov F D) 0 ≠ 0
  --> ⊢ (fun D => (((fun D => Pl (mov F D) (k + 1)) D - (fun D => Pl (mov F D) (k + 1)) 0) / Pl F 0 ^ 2 * Pl F 0 - ((fun D => Pl (mov F D) 0) D - (fun D => Pl (mov F D) 0) 0) / Pl F 0 ^ 2 * (fun D => Pl (mov F D) (k + 1)) 0) * (Pl (mov F 0) 0 * (Pl (mov F D) 0)⁻¹)) D = (fun D => co k (chart F D - chart F 0)) D
  interval_cases k <;> simp [chart, frac] <;> field

theorem Ser.atom {N A m x f} (s : Ser (monos μ) f) (hN : N ≤ 121) (hx : HasMoments N A m x) (hm : ∀ i j k, c * m i j k ∈ ints ℂ)
    (h : μ ∈ ints ℂ) (n : μ ≠ 0) : c * μ ^ N * x f ∈ ints ℂ := by
  refine s.2 ((c * μ ^ N) • x) ⟨fun f a M l o => by simp [hx.1.cauchy.jet f a M (by omega) o], ?_⟩
  --> ⊢ ∀ m ∈ monos μ, AnalyticAt ℂ m 0 ∧ ((c * μ ^ N) • x) m ∈ ints ℂ
  rintro _ ⟨e, rfl⟩
  --> e : Ix
  --> ⊢ AnalyticAt ℂ (fun D => mon e.1 e.2.1 e.2.2 D * (μ ^ (e.1 + e.2.1 + e.2.2))⁻¹) 0 ∧ (((c * μ ^ N) • x) fun D => mon e.1 e.2.1 e.2.2 D * (μ ^ (e.1 + e.2.1 + e.2.2))⁻¹) ∈ ints ℂ
  refine ⟨by unfold mon; fun_prop, ?_⟩
  --> ⊢ (((c * μ ^ N) • x) fun D => mon e.1 e.2.1 e.2.2 D * (μ ^ (e.1 + e.2.1 + e.2.2))⁻¹) ∈ ints ℂ
  rw [lin_mul', LinearMap.smul_apply]
  --> ⊢ (c * μ ^ N) • x (mon e.1 e.2.1 e.2.2) * (μ ^ (e.1 + e.2.1 + e.2.2))⁻¹ ∈ ints ℂ
  obtain l | l := lt_or_ge N (♯e)
  --> l : N < e.1 + e.2.1 + e.2.2
  · simp [hx.1.cauchy.jet.mon (u := (·)) ⟨analyticAt_id, rfl⟩ l]
  --> l : e.1 + e.2.1 + e.2.2 ≤ N
  · convert mul_mem (hm e.1 e.2.1 e.2.2) (pow_mem h (N - ♯e)) using 1
    --> ⊢ … = c * m e.1 e.2.1 e.2.2 * μ ^ (N - (e.1 + e.2.1 + e.2.2))
    rw [hx.2 _ _ _ l, pow_sub₀ _ n l]
    --> ⊢ (c * μ ^ N) • m e.1 e.2.1 e.2.2 * (μ ^ (e.1 + e.2.1 + e.2.2))⁻¹ = c * m e.1 e.2.1 e.2.2 * (μ ^ N * (μ ^ (e.1 + e.2.1 + e.2.2))⁻¹)
    ring

end G12.Sg
end
end

section -- Sg.Defs
/-! The complex numbers, atoms and kernels that the program talks about. -/

noncomputable section
namespace G12.Sg
open Finset Filter Topology Complex ComplexConjugate Fp Numerics

-- These are opaque in the modules, but not in the bundle.
set_option allowUnsafeReducibility true in
attribute [irreducible] sgPre sgLg sgRaw sgDrop sgRawAt sgBoxAt sgBoxes sgAt sgLab sgRow sgOwn sgLevel sgChunk

def cx (f : ℕ → ℝ) : ℂ := ⟨f 0, f 1⟩
@[simp] theorem cx_re (f) : (cx f).re = f 0 := rfl
@[simp] theorem cx_im (f) : (cx f).im = f 1 := rfl
theorem cx_eq (f) : cx f = f 0 + f 1 * I := mk_eq_add_mul_I _ _
theorem cx_sum (n) (f : ℕ → ℕ → ℝ) : cx (fun r => ∑ i ∈ range n, f i r) = ∑ i ∈ range n, cx (f i) := by simp [Complex.ext_iff]

macro "parts" "[" l:Lean.Parser.Tactic.simpLemma,* "]" : tactic =>
  `(tactic| (apply Complex.ext <;> simp [sgMul, sgC, $l,*] <;> try ring1))

def cj (c : ℕ) (z : ℂ) : ℂ := if c = 0 then z else conj z
def Fr (a i j : ℕ) : ℂ := cx (sgF a i j)
def shrink (w m : ℕ) : ℂ := (m.factorial : ℂ)⁻¹ * 2⁻¹ ^ (sgLg w m % 256)

def wave : ℕ → ℕ → ℂ
  | 0, _ => 1
  | m + 1, j => if min (sgPre j 4) (sgPre j 5) < 2 * (m + 1) then 0 else sgPre j 2 * wave m (sgPre j 0) + -1 * sgPre j 3 * wave m (sgPre j 1)

def boxed (j m : ℕ) : ℂ := wave m j * (shrink (sgPre j 4) m * shrink (sgPre j 5) m)
def mom (v a b c : ℕ) : ℂ := (∑ m ∈ range (min 64 (min a c + b / 2 + 1)), boxed (sgBoxAt a b c % (sgBoxes + 1)) m * cx (sgInt (sgRawAt v a b c + m))) * 2 ^ sgMag v
def atom0 (v : ℕ) : Lin V := if v = sgAtoms then pt 0 else Classical.epsilon (HasMoments (sgN v) (2 ^ sgMag v) (mom v))
def atom (b : ℕ) : Lin V := if b % 2 = 0 then atom0 (b / 4) else bar (atom0 (b / 4))
def flp (m : ℕ) (S : V) : V := if m = 0 then S else sw S
def cen (b : ℕ) : V := chart (Fr b) 0
def jet (b m : ℕ) : Lin V := atom b ⨾ fun D => pt (flp m (chart (Fr b) D - cen b))
def simplex (n : ℕ) : Finset Ix := {α ∈ range n ×ˢ range n ×ˢ range n | ♯α < n}
@[simp] theorem mem_simplex {n α} : α ∈ simplex n ↔ ♯α < n := by simp [simplex]; /-> ⊢ α.1 + α.2.1 + α.2.2 < n → α.1 < n ∧ α.2.1 < n ∧ α.2.2 < n -/ omega
def dpw (α : Ix) (H : V) : ℂ := dp α.1 H.1 * dp α.2.1 H.2.1 * dp α.2.2 H.2.2

/-- An atom times a monomial, as a combination of derivatives at its centre. -/
def fn (b m : ℕ) (γ : Ix) : Lin Ix := ∑ α ∈ simplex (sgN (b / 4) + 1 - ♯γ), jet b m (fun H => mon γ.1 γ.2.1 γ.2.2 H * dpw α H) • pt α

def ax (z : ℂ) (f v g e i : ℕ) : ℂ := (∑ k ∈ range 2, if v + 2 * k = 2 then 0 else (z + (2 * f + -1 * (4 * k)) * I) ^ (g - i - e)) * (g - i).choose e *
  if i = 0 then 1 else if i = 1 then (f * -1 * g : ℂ) else (f * g * (g - 1 : ℕ) : ℂ)

def axis (z : ℂ) (f v g e : ℕ) : Lin (ℕ × ℕ) := ∑ i ∈ range (2 * f + 1), ∑ γ ∈ range (g + 1), ax z f v g γ i • pt (γ, e + 2 * f - i)
def mid (l a : ℕ) : ℂ := co a (cen l) + (1 - sgFl l : ℕ) * (if a = 1 then 1 else -1 * 2⁻¹) * I
def axs (l k a v : ℕ) := axis (mid l a) (if a = 1 then 0 else sgFl l) v (sgTerm k a) (sgTerm k (a + 3))
def op1 (l k u v : ℕ) : Lin (Ix × Ix) := axs l k 0 u ⨾ fun p => axs l k 1 0 ⨾ fun q => axs l k 2 v ⨾ fun r => pt ((p.1, q.1, r.1), p.2, q.2, r.2)
def op (l u v : ℕ) := ∑ k ∈ range (31 * (l % 2) + 1), (sgTimes (l % 2 + k) - 1024 : ℂ) • op1 l (l % 2 + k) u v
def lf (l u v : ℕ) : Lin Ix := op l u v ⨾ fun p => fn l 0 p.1 ⨾ fun α => pt (p.2 + α)
def rf (r : ℕ) := fn (2 * (r / 2)) (r % 2) 0
def pf (l r j u : ℕ) : Lin Ix := lf l (2 * u) (j - sgFr r + min j (sgFl l)) ⨾ fun α => rf r ⨾ fun β => pt (α + β)
def cf (l r j i : ℕ) := pf l r j (i - sgFr r) + if i - sgFr r = min i (sgFl l) then 0 else pf l r j (min i (sgFl l))

def vl (l r i j k : ℕ) : ℂ := (if l = 4 * sgAtoms then 0 else co k (cen l)) + co (sgFlip r k) (cen (2 * (r / 2))) +
  (if k = 1 then (sgFr r + -1 * sgFl l : ℂ) else 2 * (sgFl l + sgFr r) + -1 * (4 * (if k = 0 then i else j : ℂ) + (sgFr r + -1 * sgFl l) * 2⁻¹) : ℂ) * I

def point (l r j i : ℕ) : V := (vl l r i 0 0, vl l r 0 0 1, vl l r 0 j 2)

theorem term_ok : ∀ k < 33, sgTerm k 0 + sgTerm k 1 + sgTerm k 2 ≤ 4 ∧ sgTerm k 3 + sgTerm k 4 + sgTerm k 5 ≤ 2 * min k 1 := by decide +kernel
theorem fn_on (b m γ) : On (fun α => ♯α + ♯γ ≤ sgN (b / 4)) (fn b m γ) := .sum fun _ h => .smul (.pt (by simp at h; /-> h : x✝.1 + x✝.2.1 + x✝.2.2 < sgN (b / 4) + 1 - (γ.1 + γ.2.1 + γ.2.2)  ⊢ x✝.1 + x✝.2.1 + x✝.2.2 + (γ.1 + γ.2.1 + γ.2.2) ≤ sgN (b / 4) -/ omega))
theorem rf_on (r) : On (fun α => ♯α ≤ sgN (r / 4)) (rf r) := (show 2 * (r / 2) / 4 = r / 4 by omega) ▸ fn_on _ _ 0

theorem axis_on {z f v g e} : On (fun p => p.1 < g + 1 ∧ p.2 ≤ e + 2 * f) (axis z f v g e) :=
  .sum fun _ _ => .sum fun _ h => .smul (.pt ⟨mem_range.1 h, Nat.sub_le ..⟩)

theorem Fr_eq (b i j) : Fr b i j = cj (b % 2) (if b / 2 % 2 = 0 then cx (sgF0 (b / 4) i j) else I * cx (sgF0 (b / 4) (3 - i) j)) := by
  obtain e | e := b.mod_two_eq_zero_or_one <;> split_ifs with h <;> parts [Fr, sgF, cj, e, h]

theorem Fr_mem (a i j) : Fr a i j ∈ ints ℂ := by simp [Fr, cx_eq, sgF, sgF0, sgMul, apply_ite ofReal]; whole
theorem minor_mem (a i j) : minor (Fr a) i j ∈ ints ℂ := by unfold minor; /-> ⊢ Fr a i 0 * Fr a j 1 - Fr a i 1 * Fr a j 0 ∈ ints ℂ -/ whole <;> apply Fr_mem
theorem minor_cx (a i k) : cx (sgMinor a i k) = minor (Fr a) i k := by parts [sgMinor, sgFF, minor, Fr]
theorem herm_cx (a j l) : herm (Fr a) j l = cx (sgHerm a j l) := by parts [herm, sgHerm, sgFF, Fr]

theorem cen_eq (b) {k} (l : k < 3) : co k (cen b) = minor (Fr b) (if k = 0 then 0 else 2) (if k = 0 then 3 else k - 1) * (minor (Fr b) 2 3)⁻¹ := by
  rw [cen, chart, mov_zero]
  --> ⊢ co k (frac (Fr b)) = minor (Fr b) (if k = 0 then 0 else 2) (if k = 0 then 3 else k - 1) * (minor (Fr b) 2 3)⁻¹
  interval_cases k <;> rfl

theorem cen_cx (b) {k} (l : k < 3) : co k (cen b) = cx (sgCen b k) := by
  rw [cen_eq b l]
  --> ⊢ minor (Fr b) (if k = 0 then 0 else 2) (if k = 0 then 3 else k - 1) * (minor (Fr b) 2 3)⁻¹ = cx (sgCen b k)
  parts [← minor_cx, sgCen, normSq]

theorem int_le (i) : Zb (2 ^ 256 * 2 ^ 71) (1 / 256) (cx (sgInt i)) := by
  have k (a : ℕ) : Zb 1 (2 ^ 62) ((a % 9223372036854775808 : ℕ) - 4611686018427387904 : ℝ) := by
    have l := a.mod_lt (y := 9223372036854775808) (by simp)
    --> l : a % 9223372036854775808 < 9223372036854775808
    generalize a % _ = a at l
    --> l : a < 9223372036854775808  ⊢ Zb 1 (2 ^ 62) ↑(↑a - 4611686018427387904)
    rify at l
    --> l : ↑a < 9223372036854775808
    exact ⟨by push_cast; whole, by rw [norm_real]; /-> ⊢ ‖↑a - 4611686018427387904‖ ≤ 2 ^ 62 -/ exact abs_le.2 ⟨by norm_num, by linarith⟩⟩
  convert ((((k (sgRaw (2 * i))).add (((k (sgRaw (2 * i + 1))).mul (e := 1) (w := I) ⟨by whole, norm_I.le⟩).mono 1 le_rfl)).mul
    ((Zb.half ((sgDrop i).mod_lt (y := 256) (by simp)).le).mono 1 (B := 1) (by bound) (one_mul _).symm)).mul (.half (le_refl 71))) using 1
  --> ⊢ 2 ^ 256 * 2 ^ 71 = 1 * 2 ^ 256 * 2 ^ 71
  · rw [one_mul]
  --> ⊢ 1 / 256 = (2 ^ 62 + 2 ^ 62 * 1) * 1 * (2 ^ 71)⁻¹
  · norm_num
  --> ⊢ cx (sgInt i) = (↑(↑(sgRaw (2 * i) % 9223372036854775808) - 4611686018427387904) + ↑(↑(sgRaw (2 * i + 1) % 9223372036854775808) - 4611686018427387904) * I) * 2⁻¹ ^ (sgDrop i % 256) * 2⁻¹ ^ 71
  · simp [cx_eq, sgInt]; /-> ⊢ … / 2 ^ (sgDrop i % 256 + 71) + … / 2 ^ (sgDrop i % 256 + 71) * I = (↑(sgRaw (2 * i) % 9223372036854775808) - 4611686018427387904 + (↑(sgRaw (2 * i + 1) % 9223372036854775808) - 4611686018427387904) * I) * (2 ^ (sgDrop i % 256))⁻¹ * (2 ^ 71)⁻¹ -/ ring

theorem sw_Ω {S} (h : S ∈ Ω) : sw S ∈ Ω := ⟨An.fst_pos h, by simpa [detRe, sw, mul_comm] using h.2⟩
theorem flp_Ω {m S} (h : S ∈ Ω) : flp m S ∈ Ω := by cases m; /-> ⊢ flp 0 S ∈ Ω -/ exacts [h, sw_Ω h]
@[fun_prop] theorem flp_an (m S) : AnalyticAt ℂ (flp m) S := by unfold flp sw; /-> ⊢ AnalyticAt ℂ (fun S => if m = 0 then S else (S.2.2, S.2.1, S.1)) S -/ split_ifs <;> fun_prop
theorem flp_sub (m S T) : flp m (S - T) = flp m S - flp m T := by cases m <;> rfl

variable [h : Fact Facts]

theorem op_on (l u v) : On (fun p => ♯p.2 ≤ sgExt l ∧ p.2.2.1 ≤ 2 * (l % 2) ∧
    (∑ w ∈ range (18 * (l % 2) + 1), if sgGam w 0 = p.1.1 ∧ sgGam w 1 = p.1.2.1 ∧ sgGam w 2 = p.1.2.2 then 1 else 0) = 1) (op l u v) :=
  .sum fun k m => .smul <| axis_on.thn fun p ⟨a, d⟩ => axis_on.thn fun q ⟨b, e⟩ => axis_on.thn fun r ⟨c, f⟩ => .pt <| by
    --> ⊢ ((p.1, q.1, r.1), p.2, q.2, r.2).2.1 + ((p.1, q.1, r.1), p.2, q.2, r.2).2.2.1 + ((p.1, q.1, r.1), p.2, q.2, r.2).2.2.2 ≤ sgExt l ∧ ((p.1, q.1, r.1), p.2, q.2, r.2).2.2.1 ≤ 2 * (l % 2) ∧ (∑ w ∈ range (18 * (l % 2) + 1), if sgGam w 0 = ((p.1, q.1, r.1), p.2, q.2, r.2).1.1 ∧ sgGam w 1 = ((p.1, q.1, r.1), p.2, q.2, r.2).1.2.1 ∧ sgGam w 2 = ((p.1, q.1, r.1), p.2, q.2, r.2).1.2.2 then 1 else 0) = 1
    simp at m d e f
    --> m : k ≤ 31 * (l % 2);  d : p.2 ≤ sgTerm (l % 2 + k) 3 + 2 * sgFl l;  e : q.2 ≤ sgTerm (l % 2 + k) 4
    --> f : r.2 ≤ sgTerm (l % 2 + k) 5 + 2 * sgFl l
    have := term_ok (l % 2 + k) (by omega)
    --> this : sgTerm (l % 2 + k) 0 + sgTerm (l % 2 + k) 1 + sgTerm (l % 2 + k) 2 ≤ 4 ∧ sgTerm (l % 2 + k) 3 + sgTerm (l % 2 + k) 4 + sgTerm (l % 2 + k) 5 ≤ 2 * min (l % 2 + k) 1
    refine ⟨?_, ?_, h.1.sg_gam _ (by omega) k (by omega) _ a _ b _ c⟩ <;> dsimp [sgExt] <;> omega

theorem lf_on (l u v) : On (fun α => ♯α ≤ sgN (l / 4) + sgExt l ∧ α.2.1 ≤ sgN (l / 4) + 2 * (l % 2)) (lf l u v) :=
  (op_on ..).thn fun _ ⟨_, _, _⟩ => (fn_on ..).thn fun _ _ => .pt (by dsimp; /-> ⊢ x✝³.2.1 + x✝¹.1 + (x✝³.2.2.1 + x✝¹.2.1) + (x✝³.2.2.2 + x✝¹.2.2) ≤ sgN (l / 4) + sgExt l ∧ x✝³.2.2.1 + x✝¹.2.1 ≤ sgN (l / 4) + 2 * (l % 2) -/ omega)

theorem pf_on (l r j u) : On (fun α => ♯α ≤ sgSteps l r + sgDep l r ∧ α.2.1 ≤ sgSteps l r) (pf l r j u) :=
  (lf_on ..).thn fun _ a => (rf_on r).thn fun _ _ => .pt (by dsimp [sgSteps, sgDep, sgExt] at a ⊢; /-> a : x✝².1 + x✝².2.1 + x✝².2.2 ≤ sgN (l / 4) + (2 * (l % 2) + 4 * sgFl l) ∧ x✝².2.1 ≤ sgN (l / 4) + 2 * (l % 2)  ⊢ x✝².1 + x✝¹.1 + (x✝².2.1 + x✝¹.2.1) + (x✝².2.2 + x✝¹.2.2) ≤ sgN (l / 4) + sgN (r / 4) + 2 * (l % 2) + (sgFl l - sgFr r) + (3 * sgFl l + sgFr r) ∧ x✝².2.1 + x✝¹.2.1 ≤ sgN (l / 4) + sgN (r / 4) + 2 * (l % 2) + (sgFl l - sgFr r) -/ omega)

theorem cf_on (l r j i) : On (fun α => ♯α ≤ sgSteps l r + sgDep l r ∧ α.2.1 ≤ sgSteps l r) (cf l r j i) :=
  (pf_on ..).add (by split; /-> h✝ : i - sgFr r = min i (sgFl l)  ⊢ On (fun α => α.1 + α.2.1 + α.2.2 ≤ sgSteps l r + sgDep l r ∧ α.2.1 ≤ sgSteps l r) 0 -/ exacts [.zero, pf_on ..])

theorem wave_le (m) : ∀ j < sgBoxes + 1, ‖wave m j‖ ≤ ((∏ k ∈ range m, (sgPre j 4 - 2 * k)) * ∏ k ∈ range m, (sgPre j 5 - 2 * k) : ℕ) := by
  induction m with intro j l
  --> j : ℕ;  l : j < sgBoxes + 1
  --> ⊢ ‖wave 0 j‖ ≤ ↑((∏ k ∈ range 0, (sgPre j 4 - 2 * k)) * ∏ k ∈ range 0, (sgPre j 5 - 2 * k))
  | zero => simp [wave]
  | succ m ih =>
    --> ih : ∀ j < sgBoxes + 1, ‖wave m j‖ ≤ ↑((∏ k ∈ range m, (sgPre j 4 - 2 * k)) * ∏ k ∈ range m, (sgPre j 5 - 2 * k))
    --> j : ℕ;  l : j < sgBoxes + 1
    --> ⊢ ‖wave (m + 1) j‖ ≤ ↑((∏ k ∈ range (m + 1), (sgPre j 4 - 2 * k)) * ∏ k ∈ range (m + 1), (sgPre j 5 - 2 * k))
    have a := h.1.sg_box j l
    --> a : ∀ k < 2, ∀ h < 2, sgPre j 2 + sgPre j 3 ≤ sgPre j 4 * sgPre j 5 ∧ sgPre j (4 + h) < 256 ∧ sgPre j k < sgBoxes + 1 ∧ (sgPre j (2 + k) = 0 ∨ sgPre (sgPre j k) (4 + h) = sgPre j (4 + h) - 2)
    rw [wave, prod_range_succ', prod_range_succ', mul_mul_mul_comm]
    --> ⊢ ‖if min (sgPre j 4) (sgPre j 5) < 2 * (m + 1) then 0 else ↑(sgPre j 2) * wave m (sgPre j 0) + -1 * ↑(sgPre j 3) * wave m (sgPre j 1)‖ ≤ ↑(((∏ k ∈ range m, (sgPre j 4 - 2 * (k + 1))) * ∏ k ∈ range m, (sgPre j 5 - 2 * (k + 1))) * ((sgPre j 4 - 2 * 0) * (sgPre j 5 - 2 * 0)))
    generalize e : (∏ _ ∈ _, _) * (_ : ℕ) = c
    --> c : ℕ;  e : (∏ x ∈ range m, (sgPre j 4 - 2 * (x + 1))) * ∏ k ∈ range m, (sgPre j 5 - 2 * (k + 1)) = c
    --> ⊢ ‖if min (sgPre j 4) (sgPre j 5) < 2 * (m + 1) then 0 else ↑(sgPre j 2) * wave m (sgPre j 0) + -1 * ↑(sgPre j 3) * wave m (sgPre j 1)‖ ≤ ↑(c * ((sgPre j 4 - 2 * 0) * (sgPre j 5 - 2 * 0)))
    have b k (l : k < 2) : sgPre j (2 + k) * ‖wave m (sgPre j k)‖ ≤ (c * sgPre j (2 + k) : ℕ) := by
      obtain ⟨⟨-, -, l, p | p⟩, -, -, -, q | q⟩ := all2.1 (a k l) <;> grw [ih _ l] <;> simp [p, q, ← e, Nat.sub_sub]
      --> l : sgPre j k < sgBoxes + 1;  p : sgPre (sgPre j k) (4 + 0) = sgPre j (4 + 0) - 2
      --> q : sgPre (sgPre j k) (4 + 1) = sgPre j (4 + 1) - 2
      --> ⊢ ↑(sgPre j (2 + k)) * ((∏ i ∈ range m, ↑(sgPre j 4 - (2 + 2 * i))) * ∏ i ∈ range m, ↑(sgPre j 5 - (2 + 2 * i))) ≤ ((∏ i ∈ range m, ↑(sgPre j 4 - 2 * (i + 1))) * ∏ i ∈ range m, ↑(sgPre j 5 - 2 * (i + 1))) * ↑(sgPre j (2 + k))
      simp [mul_add, add_comm 2, mul_comm (Nat.cast _ : ℝ)]
    split
    --> h✝ : min (sgPre j 4) (sgPre j 5) < 2 * (m + 1)
    --> ⊢ ‖0‖ ≤ ↑(c * ((sgPre j 4 - 2 * 0) * (sgPre j 5 - 2 * 0)))
    · exact norm_zero.trans_le (by positivity)
    --> h✝ : ¬min (sgPre j 4) (sgPre j 5) < 2 * (m + 1)
    --> ⊢ ‖↑(sgPre j 2) * wave m (sgPre j 0) + -1 * ↑(sgPre j 3) * wave m (sgPre j 1)‖ ≤ ↑(c * ((sgPre j 4 - 2 * 0) * (sgPre j 5 - 2 * 0)))
    grw [norm_add_le, ← show _ ≤ (_ - 2 * 0) * (_ - 2 * 0) from (a 0 two_pos 0 two_pos).1]
    --> ⊢ ‖↑(sgPre j 2) * wave m (sgPre j 0)‖ + ‖…‖ ≤ ↑(c * (sgPre j 2 + sgPre j 3))
    simpa [mul_add] using add_le_add (b 0 two_pos) (b 1 one_lt_two)

def unit : ℂ := big * 2 ^ 256 * (big * 2 ^ 256) * (2 ^ 256 * 2 ^ 71)

theorem mom_le (v a b c) : Zb unit (2 ^ sgMag v) (mom v a b c) := by
  have w m j : 1 * wave m j ∈ ints ℂ := by induction m generalizing j <;> rw [wave] <;> whole <;> simp_all
  have k {j m} (l : j < sgBoxes + 1) (k : m < 64) : Zb _ (2 * 2) (boxed j m) :=
    have s w := (Zb.fac (n := m) (by omega)).mul (.half ((sgLg w m).mod_lt (y := 256) (by simp)).le)
    have t i p := (h.1.sg_tau _ (h.1.sg_box j l 0 two_pos i p).2.1 m k).1
    (Zb.mul ⟨w m j, wave_le m j l⟩ ((s _).mul (s _))).mono 1 (by
      --> j m : ℕ;  l : j < sgBoxes + 1;  k : m < 64
      --> s : ∀ (w : ℕ), Zb (↑big * 2 ^ 256) ((↑m.factorial)⁻¹ * (2 ^ (sgLg w m % 256))⁻¹) ((↑m.factorial)⁻¹ * 2⁻¹ ^ (sgLg w m % 256))
      --> t : ∀ i < 2, ∏ k ∈ range m, ↑(sgPre j (4 + i) - 2 * k) ≤ 2 * (↑m.factorial * 2 ^ (sgLg (sgPre j (4 + i)) m % 256))
      --> ⊢ ↑((∏ k ∈ range m, (sgPre j 4 - 2 * k)) * ∏ k ∈ range m, (sgPre j 5 - 2 * k)) * ((↑m.factorial)⁻¹ * (2 ^ (sgLg (sgPre j 4) m % 256))⁻¹ * ((↑m.factorial)⁻¹ * (2 ^ (sgLg (sgPre j 5) m % 256))⁻¹)) ≤ 2 * 2
      push_cast
      --> ⊢ ((∏ i ∈ range m, ↑(sgPre j 4 - 2 * i)) * ∏ i ∈ range m, ↑(sgPre j 5 - 2 * i)) * … ≤ 2 * 2
      grw [t 0 two_pos, t 1 one_lt_two]
      --> ⊢ 2 * (↑m.factorial * 2 ^ (sgLg (sgPre j (4 + 0)) m % 256)) * (2 * (↑m.factorial * 2 ^ (sgLg (sgPre j (4 + 1)) m % 256))) * … ≤ 2 * 2
      simp [field]) (by rw [one_mul, one_mul])
  --> k : ∀ {j m : ℕ}, j < sgBoxes + 1 → m < 64 → Zb (↑big * 2 ^ 256 * (↑big * 2 ^ 256)) (2 * 2) (boxed j m)
  refine ((Zb.sum fun m l => (k (Nat.mod_lt _ (by simp)) (lt_min_iff.1 (mem_range.1 l)).1).mul (int_le _)).mul (e := 1) ⟨by whole, le_rfl⟩).mono 1 ?_ (by rw [one_mul, mul_one, unit])
  --> ⊢ (∑ i ∈ range (min 64 (min a c + b / 2 + 1)), 2 * 2 * (1 / 256)) * ‖2 ^ sgMag v‖ ≤ 2 ^ sgMag v
  grw [sum_const, card_range, min_le_left] <;> norm_num

variable {b : ℕ}

theorem mom_zero (v) : mom v 0 0 0 = cx (sgMass v) := by
  have k j i p := (h.1.sg_tau _ (h.1.sg_box _ (Nat.mod_lt j sgBoxes.succ_pos) 0 two_pos i p).2.1 0 (by simp)).2
  --> k : ∀ (j i : ℕ), i < 2 → sgLg (sgPre (j % (sgBoxes + 1)) (4 + i)) 0 % 256 = 0
  simp [mom, boxed, wave, shrink, cx_eq, sgMass, k _ 0, k _ 1]; /-> ⊢ (↑(sgInt (sgRawAt v 0 0 0) 0) + ↑(sgInt (sgRawAt v 0 0 0) 1) * I) * 2 ^ sgMag v = ↑(sgInt (sgRawAt v 0 0 0) 0) * 2 ^ sgMag v + ↑(sgInt (sgRawAt v 0 0 0) 1) * 2 ^ sgMag v * I -/ ring

theorem mass_eq : ∑ v ∈ range sgAtoms, cx (sgMass v) = 1 ∧ cx (sgMass sgAtoms) = 1 := by constructor <;> parts [all2.1 h.1.sg_mass]

theorem N_le (l : b ≤ sgAtoms) : sgN b ≤ 76 := have a := h.1.sg_layout b (by omega) 0 (by simp) 0 one_pos; a.1.trans a.2.1

variable (l : b / 4 ≤ sgAtoms)
include l

theorem atom_has : HasMoments (sgN (b / 4)) (2 ^ sgMag (b / 4)) (fun i j k => cj (b % 2) (mom (b / 4) i j k)) (atom b) := by
  have (v) (l : v ≤ sgAtoms) : HasMoments (sgN v) (2 ^ sgMag v) (mom v) (atom0 v) := by
    unfold atom0
    --> ⊢ HasMoments (sgN v) (2 ^ sgMag v) (mom v) (if v = sgAtoms then pt 0 else Classical.epsilon (HasMoments (sgN v) (2 ^ sgMag v) (mom v)))
    split_ifs with e
    swap
    --> e : ¬v = sgAtoms
    --> ⊢ HasMoments (sgN v) (2 ^ sgMag v) (mom v) (Classical.epsilon (HasMoments (sgN v) (2 ^ sgMag v) (mom v)))
    · exact Classical.epsilon_spec (exists_atom ((N_le l).trans (by simp)) fun i j k => (mom_le v i j k).2)
    --> e : v = sgAtoms  ⊢ HasMoments (sgN v) (2 ^ sgMag v) (mom v) (pt 0)
    rw [e, (h.1.sg_mass 0 two_pos).2.2]
    --> ⊢ HasMoments 0 (2 ^ sgMag sgAtoms) (mom sgAtoms) (pt 0)
    refine ⟨?_, by simp +contextual [mon, mom_zero, mass_eq]⟩
    --> ⊢ Lines 0 (⇑(pt 0)) (2 ^ sgMag sgAtoms * 2 ^ 21)
    convert Lines.line (n := 0) (c := (· 0)) (w := 1) (A := 2 ^ sgMag sgAtoms * 2 ^ 21) 0 (by simp [IsCoef]) le_rfl (by simp) (by rw [norm_one, ← pow_add]; /-> ⊢ 1 ≤ 2 ^ (sgMag sgAtoms + 21) -/ bound)
    --> x✝ : V → ℂ  ⊢ (pt 0) x✝ = 1 * (fun z => x✝ (z • 0)) 0
    simp
  have := this _ l
  --> this : HasMoments (sgN (b / 4)) (2 ^ sgMag (b / 4)) (mom (b / 4)) (atom0 (b / 4))
  unfold atom
  --> ⊢ HasMoments (sgN (b / 4)) (2 ^ sgMag (b / 4)) … (if b % 2 = 0 then atom0 (b / 4) else bar (atom0 (b / 4)))
  cases b % 2
  --> ⊢ HasMoments (sgN (b / 4)) (2 ^ sgMag (b / 4)) (fun i j k => cj 0 (mom (b / 4) i j k)) (if 0 = 0 then atom0 (b / 4) else bar (atom0 (b / 4)))
  exacts [this, this.bar]

theorem frame : Frame (Fr b) := by
  have := all2.1 (h.1.sg_frames b (by omega))
  --> this : (sgMinor b 2 0 0 = sgMinor b 1 3 0 ∧ sgHerm b 0 1 0 = 0 ∧ sgHerm b 1 1 0 = sgHerm b 0 0 0 ∧ 0 < sgHerm b 0 0 0 ∧ sgFF b 2 0 3 0 (-1) 1 + sgFF b 2 1 3 1 (-1) 1 = 0) ∧ sgMinor b 2 0 1 = sgMinor b 1 3 1 ∧ sgHerm b 0 1 1 = 0 ∧ sgHerm b 1 1 1 = sgHerm b 0 0 1 ∧ 0 < sgHerm b 0 0 0 ∧ sgFF b 2 0 3 0 (-1) 1 + sgFF b 2 1 3 1 (-1) 1 = 0
  refine ⟨?_, ?_, ?_, conj_eq_iff_im.2 (by simpa [QQ, sgFF, sgMul, Fr] using this.1.2.2.2.2)⟩ <;> parts [← minor_cx, herm_cx, this]

theorem chart_mem {D} (hD : ‖D‖ < 1) : Pl (mov (Fr b) D) 0 ≠ 0 ∧ chart (Fr b) D ∈ Ω :=
  (frame l).mem (herm_cx .. ▸ (h.1.sg_frames b (by omega) 0 two_pos).2.2.2.1) hD

theorem cen_mem : minor (Fr b) 2 3 ≠ 0 ∧ cen b ∈ Ω := (chart_mem l (by simp)).imp_left (by simp [Pl])

theorem jet_jet (m) : Jet (jet b m) (sgN (b / 4)) :=
  have := chart_analytic (chart_mem l (D := 0) (by simp)).1
  (atom_has l).1.cauchy.jet.map ⟨by fun_prop, by simp only [flp_sub, cen]; /-> ⊢ flp m (chart (Fr b) 0) - flp m (chart (Fr b) 0) = 0 -/ simp⟩

end G12.Sg
end
end

section -- Sg.Tower
/-! Families of partial derivatives, Taylor's formula, and the logarithms. -/

noncomputable section
namespace G12.Sg
open Finset Filter Topology Complex Numerics
open scoped Nat
variable {S H : V} {f g : V → ℂ} {a b c σ : ℂ} {T T' : Ix → V → ℂ}

structure Dv (S H : V) (f : V → ℂ) (c : ℂ) : Prop where
  an : AnalyticAt ℂ f S
  line : HasDerivAt (fun z : ℂ => f (S + z • H)) c 0

namespace Dv
theorem of (h : AnalyticAt ℂ f S) : Dv S H f (fderiv ℂ f S H) := ⟨h, h.differentiableAt.hasFDerivAt.hasLineDerivAt H⟩
theorem eq (h : Dv S H f a) : a = fderiv ℂ f S H := h.2.unique (of h.1).2
theorem congr (h : Dv S H f a) (e : a = b) : Dv S H f b := e ▸ h
theorem const : Dv S H (fun _ => a) 0 := ⟨analyticAt_const, hasDerivAt_const ..⟩
theorem clm (l : V →L[ℂ] ℂ) : Dv S H l (l H) := by simpa using of (l.analyticAt S)
theorem x : Dv S H (·.1) H.1 := clm (.fst ..)
theorem s : Dv S H (·.2.1) H.2.1 := clm (.fst .. ∘L .snd ..)
theorem y : Dv S H (·.2.2) H.2.2 := clm (.snd .. ∘L .snd ..)
theorem add (h : Dv S H f a) (k : Dv S H g b) : Dv S H (fun S => f S + g S) (a + b) := ⟨h.1.add k.1, h.2.add k.2⟩
theorem sub (h : Dv S H f a) (k : Dv S H g b) : Dv S H (fun S => f S - g S) (a - b) := ⟨h.1.sub k.1, h.2.sub k.2⟩
theorem mul (h : Dv S H f a) (k : Dv S H g b) : Dv S H (fun S => f S * g S) (a * g S + f S * b) := ⟨h.1.mul k.1, by simpa using h.2.fun_mul k.2⟩

theorem sum {n} {f : ℕ → V → ℂ} {a : ℕ → ℂ} (h : ∀ i < n, Dv S H (f i) (a i)) : Dv S H (fun S => ∑ i ∈ range n, f i S) (∑ i ∈ range n, a i) :=
  ⟨analyticAt_fun_sum _ fun i l => (h i (mem_range.1 l)).1, .fun_sum fun i l => (h i (mem_range.1 l)).2⟩

theorem comp {g : ℂ → ℂ} (h : Dv S H f a) (k : AnalyticAt ℂ g (f S)) : Dv S H (fun S => g (f S)) (deriv g (f S) * a) :=
  ⟨k.comp h.1, k.differentiableAt.hasDerivAt.comp_of_eq 0 h.2 (by simp)⟩

theorem inv (h : Dv S H f a) (n : f S ≠ 0) : Dv S H (fun S => (f S)⁻¹) (-(f S ^ 2)⁻¹ * a) := by simpa using h.comp (analyticAt_inv n)
theorem log (h : Dv S H f a) (n : f S ∈ slitPlane) : Dv S H (fun S => log (f S)) ((f S)⁻¹ * a) := (hasDerivAt_log n).deriv ▸ h.comp (analyticAt_clog n)

theorem pow {k : ℕ} (h : Dv S H f a) (n : f S ≠ 0) : Dv S H (fun S => f S ^ k) (k * a / f S * f S ^ k) :=
  (h.comp (g := (· ^ k)) (by fun_prop)).congr (by cases k <;> simp; /-> ⊢ (↑n✝ + 1) * f S ^ n✝ * a = (↑n✝ + 1) * a / f S * f S ^ (n✝ + 1) -/ field)
end Dv

macro "dv" "[" l:term,* "]" : tactic => `(tactic| (
  eapply Dv.congr
  on_goal 1 => repeat' with_reducible first
    | exact Dv.const | (first | fail $[| apply $l:term]*) | eapply Dv.mul | eapply Dv.add | eapply Dv.sub | eapply Dv.pow | eapply Dv.inv
    | (eapply Dv.sum; intro _ _) | eapply Dv.log | exact Dv.x | exact Dv.s | exact Dv.y
  rotate_right
  focus refine @id (id _) ?_
  all_goals first | rw [id] | (refine @id (_ ≠ (0 : ℂ)) ?_; repeat' with_reducible first | assumption | apply mul_ne_zero | apply inv_ne_zero | simp) | with_reducible assumption | omega))

@[simp] def un {R} [Zero R] [One R] (k : ℕ) : R × R × R := (if k = 0 then 1 else 0, if k = 1 then 1 else 0, if k = 2 then 1 else 0)
abbrev Tow (T : Ix → V → ℂ) (S : V) := ∀ α, ∀ k < 3, Dv S (un k) (T α) (T (α + un k) S)

theorem Tow.shift (h : Tow T S) (m) : Tow (fun α => T (m + α)) S := fun α k l => (h _ k l).congr (by rw [add_assoc])

theorem Tow.line {z : ℂ} (h : Tow T (S + z • H)) (α) : HasDerivAt (fun z : ℂ => T α (S + z • H)) (∑ k ∈ range 3, co k H * T (α + un k) (S + z • H)) z := by
  refine ((h α 0 three_pos).1.differentiableAt.hasFDerivAt.comp_hasDerivAt z (((hasDerivAt_id' z).smul_const H).const_add S)).congr_deriv ?_
  --> ⊢ (fderiv ℂ (T α) (S + z • H)) (1 • H) = ∑ k ∈ range 3, co k H * T (α + un k) (S + z • H)
  rw [show (1 : ℂ) • H = ∑ k ∈ range 3, co k H • un k by simp [sum_range_succ], map_sum]
  --> ⊢ ∑ x ∈ range 3, (fderiv ℂ (T α) (S + z • H)) (co x H • un x) = ∑ k ∈ range 3, co k H * T (α + un k) (S + z • H)
  exact sum_ext fun k l => by rw [map_smul, ← (h α k l).eq]; /-> k : ℕ;  l : k < 3  ⊢ co k H • T (α + un k) (S + z • H) = co k H * T (α + un k) (S + z • H) -/ rfl

theorem Jet.tower {x : Lin V} {N} (h : Jet x N) (t : ∀ᶠ S in 𝓝 S, Tow T S) : x (fun H => T 0 (S + H)) = ∑ α ∈ simplex (N + 1), x (dpw α) * T α S := by
  have := h.taylor (u := (S + ·)) (f := T 0) (analyticAt_const (v := 1)) (by fun_prop) (by simpa using (t.self_of_nhds 0 0 three_pos).1) N.lt_add_one
  --> this : (x fun D => 1 * T 0 (S + D)) = x fun D => 1 * ∑ n ∈ range (N + 1), iteratedDeriv n (fun z => T 0 (S + 0 + z • (S + D - (S + 0)))) 0 / ↑n !
  simp only [one_mul, add_zero, add_sub_cancel_left] at this
  --> this : (x fun D => T 0 (S + D)) = x fun D => ∑ x ∈ range (N + 1), iteratedDeriv x (fun z => T 0 (S + z • D)) 0 / ↑x !
  inside
  --> ⊢ (x fun H => T 0 (S + H)) = x fun D => ∑ i ∈ simplex (N + 1), dpw i D * T i S
  refine this.trans (lin_ext fun H => .trans (sum_ext fun n l => ?_) (sum_fiberwise_of_maps_to (g := fun α : Ix => ♯α) (by simp) _))
  --> H : V;  n : ℕ;  l : n < N + 1
  --> ⊢ iteratedDeriv n (fun z => T 0 (S + z • H)) 0 / ↑n ! = ∑ i ∈ simplex (N + 1) with i.1 + i.2.1 + i.2.2 = n, dpw i H * T i S
  have : Chain (fun n z => n ! * ∑ α ∈ simplex (n + 1) with ♯α = n, dpw α H * T α (S + z • H)) 0 := by
    filter_upwards [(Continuous.tendsto' (f := fun z : ℂ => S + z • H) (by fun_prop) 0 S (by simp)).eventually t] with z t n
    --> l : n✝ < N + 1;  z : ℂ;  t : Tow T (S + z • H)
    --> ⊢ HasDerivAt (fun z => …) (↑(n + 1)! * ∑ α ∈ simplex (n + 1 + 1) with α.1 + α.2.1 + α.2.2 = n + 1, dpw α H * T α (S + z • H)) z
    refine ((HasDerivAt.fun_sum fun α _ => (t.line α).const_mul _).const_mul _).congr_deriv ?_
    --> ⊢ ↑n ! * ∑ i ∈ simplex (n + 1) with i.1 + i.2.1 + i.2.2 = n, dpw i H * ∑ k ∈ range 3, co k H * T (i + un k) (S + z • H) = ↑(n + 1)! * …
    trans ∑ k ∈ range 3, ∑ α ∈ simplex (n + 2) with ♯α = n + 1, n ! * co k (α.1, α.2.1, α.2.2) * dpw α H * T α (S + z • H) <;> simp only [mul_sum] <;> rw [sum_comm]
    swap
    --> ⊢ ∑ y ∈ simplex (n + 2) with y.1 + y.2.1 + y.2.2 = n + 1, ∑ x ∈ range 3, ↑n ! * co x (↑y.1, ↑y.2.1, ↑y.2.2) * dpw y H * T y (S + z • H) = ∑ i ∈ simplex (n + 1 + 1) with i.1 + i.2.1 + i.2.2 = n + 1, ↑(n + 1)! * (dpw i H * T i (S + z • H))
    · exact sum_congr rfl fun α m => by rw [n.factorial_succ, ← (mem_filter.1 m).2]; simp [sum_range_succ]; /-> α : ℕ × ℕ × ℕ;  m : α ∈ {α ∈ simplex (n + 1 + 1) | α.1 + α.2.1 + α.2.2 = n + 1}  ⊢ ↑n ! * ↑α.1 * dpw α H * T α (S + z • H) + ↑n ! * ↑α.2.1 * dpw α H * T α (S + z • H) + ↑n ! * ↑α.2.2 * dpw α H * T α (S + z • H) = (↑α.1 + ↑α.2.1 + ↑α.2.2) * ↑n ! * (dpw α H * T α (S + z • H)) -/ ring
    --> ⊢ ∑ y ∈ range 3, ∑ x ∈ simplex (n + 1) with x.1 + x.2.1 + x.2.2 = n, ↑n ! * (dpw x H * (co y H * T (x + un y) (S + z • H))) = ∑ k ∈ range 3, ∑ α ∈ simplex (n + 2) with α.1 + α.2.1 + α.2.2 = n + 1, ↑n ! * co k (↑α.1, ↑α.2.1, ↑α.2.2) * dpw α H * T α (S + z • H)
    refine sum_ext fun k l => sum_of_injOn (· + un k) (add_left_injective _).injOn (fun α => ?_) (fun α m o => ?_) fun α _ => ?_
    --> k : ℕ;  l : k < 3;  α : Ix
    --> ⊢ α ∈ ↑({α ∈ simplex (n + 1) | α.1 + α.2.1 + α.2.2 = n}) → (fun x => x + un k) α ∈ ↑({α ∈ simplex (n + 2) | α.1 + α.2.1 + α.2.2 = n + 1})
    · interval_cases k <;> simp <;> omega
    --> k : ℕ;  l : k < 3;  α : ℕ × ℕ × ℕ;  m : α ∈ {α ∈ simplex (n + 2) | α.1 + α.2.1 + α.2.2 = n + 1}
    --> o : α ∉ (fun x => x + un k) '' ↑({α ∈ simplex (n + 1) | α.1 + α.2.1 + α.2.2 = n})
    --> ⊢ ↑n ! * co k (↑α.1, ↑α.2.1, ↑α.2.2) * dpw α H * T α (S + z • H) = 0
    · suffices co k (α.1, α.2.1, α.2.2) = 0 by simp [this]
      contrapose o
      --> o : ¬co k (↑α.1, ↑α.2.1, ↑α.2.2) = 0
      --> ⊢ α ∈ (fun x => x + un k) '' ↑({α ∈ simplex (n + 1) | α.1 + α.2.1 + α.2.2 = n})
      use α - un k
      --> ⊢ α - un k ∈ ↑({α ∈ simplex (n + 1) | α.1 + α.2.1 + α.2.2 = n}) ∧ (fun x => x + un k) (α - un k) = α
      interval_cases k <;> simp [Prod.ext_iff] at m o ⊢ <;> omega
    --> k : ℕ;  l : k < 3;  α : Ix;  x✝ : α ∈ {α ∈ simplex (n + 1) | α.1 + α.2.1 + α.2.2 = n}
    --> ⊢ ↑n ! * (dpw α H * (co k H * T (α + un k) (S + z • H))) = ↑n ! * co k (↑(α + un k).1, ↑(α + un k).2.1, ↑(α + un k).2.2) * dpw (α + un k) H * T (α + un k) (S + z • H)
    · have e n z : dp (n + 1) z = z * dp n z / (n + 1) := by simp [dp, Nat.factorial]; /-> ⊢ z ^ (n + 1) * ((↑n !)⁻¹ * (↑n + 1)⁻¹) = z * (z ^ n * (↑n !)⁻¹) / (↑n + 1) -/ ring
      interval_cases k <;> simp [dpw, e] <;> field [Nat.cast_add_one_ne_zero]
  have := this.iter 0 n
  --> this : iteratedDeriv n (fun z => ↑0! * ∑ α ∈ simplex (0 + 1) with α.1 + α.2.1 + α.2.2 = 0, dpw α H * T α (S + z • H)) 0 = ↑(0 + n)! * ∑ α ∈ simplex (0 + n + 1) with α.1 + α.2.1 + α.2.2 = 0 + n, dpw α H * T α (S + 0 • H)
  simp only [show {α ∈ simplex (0 + 1) | ♯α = 0} = {0} from rfl, sum_singleton, show dpw 0 H = 1 by simp [dpw, dp], Nat.factorial_zero, Nat.cast_one, one_mul, zero_add] at this
  --> this : iteratedDeriv n (fun z => T 0 (S + z • H)) 0 = ↑n ! * ∑ x ∈ simplex (n + 1) with x.1 + x.2.1 + x.2.2 = n, dpw x H * T x (S + 0 • H)
  rw [this, mul_div_cancel_left₀ _ (by simp [n.factorial_ne_zero])]
  --> ⊢ ∑ x ∈ simplex (n + 1) with x.1 + x.2.1 + x.2.2 = n, dpw x H * T x (S + 0 • H) = …
  exact sum_congr (by ext; simp; omega) (by simp)

def dom (σ : ℂ) : Set V := {S | S ∈ Ω ∧ S.2.1 * σ⁻¹ ∈ slitPlane}
theorem dom_near (h : S ∈ dom σ) : ∀ᶠ S in 𝓝 S, S ∈ dom σ := (isOpen_Ω.and (isOpen_slitPlane.preimage (by fun_prop))).mem_nhds h
theorem schur_eq (h : S.2.2 ≠ 0) : schur S = det S / S.2.2 := by unfold schur det; /-> ⊢ S.1 - S.2.1 ^ 2 / S.2.2 = (S.1 * S.2.2 - S.2.1 ^ 2) / S.2.2 -/ field

theorem dom_ne (h : S ∈ dom σ) : S.1 ≠ 0 ∧ S.2.1 ≠ 0 ∧ S.2.2 ≠ 0 ∧ det S ≠ 0 :=
  ⟨ne_zero_of_re_pos (An.fst_pos h.1), left_ne_zero_of_mul (slitPlane_ne_zero h.2), ne_zero_of_re_pos h.1.1, An.det_ne h.1⟩

theorem exists_tower (h : ∀ S ∈ dom σ, AnalyticAt ℂ f S) : ∃ T, (∀ S ∈ dom σ, Tow T S) ∧ T 0 = f := by
  let D (l : List ℕ) := l.foldr (fun k f S => fderiv ℂ f S (un k)) f
  have a {S} (s : S ∈ dom σ) l : AnalyticAt ℂ (D l) S := l.rec (h S s) fun k _ h => (((ContinuousLinearMap.apply ℂ ℂ (un k : V)).analyticAt _).comp h.fderiv :)
  have p {l m : List ℕ} (p : l.Perm m) : ∀ S ∈ dom σ, D l S = D m S := by
    induction p with intro S s
    --> S : V;  s : S ∈ dom σ  ⊢ D [] S = D [] S
    | nil => rfl
    --> a✝¹ : l₁✝.Perm l₂✝;  a✝ : l₂✝.Perm l₃✝;  a : ∀ S ∈ dom σ, D l₁✝ S = D l₂✝ S
    --> b : ∀ S ∈ dom σ, D l₂✝ S = D l₃✝ S;  S : V;  s : S ∈ dom σ  ⊢ D l₁✝ S = D l₃✝ S
    | trans _ _ a b => rw [a S s, b S s]
    --> k : ℕ;  a✝ : l₁✝.Perm l₂✝;  h : ∀ S ∈ dom σ, D l₁✝ S = D l₂✝ S;  S : V;  s : S ∈ dom σ
    --> ⊢ D (k :: l₁✝) S = D (k :: l₂✝) S
    | cons k _ h => exact congr($(EventuallyEq.fderiv_eq (𝕜 := ℂ) ((dom_near s).mono h)) (un k))
    | swap i j l =>
      --> i j : ℕ;  S : V;  s : S ∈ dom σ  ⊢ D (j :: i :: l) S = D (i :: j :: l) S
      change fderiv ℂ (fderiv ℂ (D l) · _) _ _ = fderiv ℂ (fderiv ℂ (D l) · _) _ _
      --> ⊢ (fderiv ℂ (fun x => (fderiv ℂ (D l) x) (un i)) S) (un j) = (fderiv ℂ (fun x => (fderiv ℂ (D l) x) (un j)) S) (un i)
      simpa [fderiv_clm_apply (a s l).fderiv.differentiableAt] using (a s l).contDiffAt.isSymmSndFDerivAt_of_omega (un j) (un i)
  refine ⟨fun α => D (.replicate α.1 0 ++ .replicate α.2.1 1 ++ .replicate α.2.2 2), fun S s α k l => (Dv.of (a s _)).congr (p (l := k :: _) ?_ S s), rfl⟩
  --> S : V;  s : S ∈ dom σ;  α : Ix;  k : ℕ;  l : k < 3
  --> ⊢ (k :: (List.replicate α.1 0 ++ List.replicate α.2.1 1 ++ List.replicate α.2.2 2)).Perm (List.replicate (α + un k).1 0 ++ List.replicate (α + un k).2.1 1 ++ List.replicate (α + un k).2.2 2)
  rw [List.perm_iff_count]
  --> ⊢ ∀ (a : ℕ), List.count a … = List.count a …
  intro
  --> ⊢ List.count a✝ … = List.count a✝ …
  interval_cases k <;> simp [List.replicate_succ, List.count_cons] <;> omega

theorem Dv.unique (s : S ∈ dom σ) (e : ∀ S ∈ dom σ, f S = g S) (h : Dv S H f a) (k : Dv S H g b) : a = b := by
  rw [h.eq, k.eq, EventuallyEq.fderiv_eq ((dom_near s).mono e)]

theorem tow_ext (h : ∀ S ∈ dom σ, Tow T S) (k : ∀ S ∈ dom σ, Tow T' S) (m) (e : ∀ S ∈ dom σ, T m S = T' 0 S) (α) : ∀ S ∈ dom σ, T (m + α) S = T' α S := by
  have n {α} i l (e : ∀ S ∈ dom σ, T (m + α) S = T' α S) S s := Dv.unique s e ((h S s).shift m α i l) (k S s α i l)
  --> n : ∀ {α : Ix}, ∀ i < 3, (∀ S ∈ dom σ, T (m + α) S = T' α S) → ∀ S ∈ dom σ, (fun α => T (m + α)) (α + un i) S = T' (α + un i) S
  obtain ⟨a, b, c⟩ := α
  --> a b c : ℕ  ⊢ ∀ S ∈ dom σ, T (m + (a, b, c)) S = T' (a, b, c) S
  exact a.rec (b.rec (c.rec e fun _ => n 2 (by simp)) fun _ => n 1 (by simp)) fun _ => n 0 three_pos

@[simp] theorem one_eq (k) : sgOne k = 1 := add_sub_cancel_right ..
def ser (τ : ℂ) := ∑' k, sgCoe 0 k * τ ^ (2 * k + 1)
def th (u : ℂ) := (exp (u / 4) - 1) / (exp (u / 4) + 1)
def li (u : ℂ) := ser (th u) - u * u / 4
def dilog (S : V) := li (log (schur S) - log S.1) + log S.1 * (log S.2.2 + log S.1 * 2⁻¹)

theorem coe_le (k) {τ : ℂ} (h : ‖τ‖ ≤ 1) : ‖sgCoe 0 k * τ ^ (2 * k + 1)‖ ≤ 64 * (‖τ‖ ^ 2) ^ k := by
  have a k : |sgOdd k| ≤ 8 := by unfold sgOdd; /-> ⊢ |if k < 2 then 0 else -8 / ↑(2 * (k - 2) + 1)| ≤ 8 -/ split <;> simp [abs_div, div_le_self, le_abs]
  have b : |sgSlope k| ≤ 64 * (2 * k + 1 : ℕ) := by
    induction k using Nat.twoStepInduction <;> grw [sgSlope, abs_add_le, abs_add_three, abs_mul, a, a, a] <;> norm_num at *
    --> a✝¹ : |sgSlope n✝| ≤ 64 * (2 * ↑n✝ + 1);  a✝ : |sgSlope (n✝ + 1)| ≤ 64 * (2 * (↑n✝ + 1) + 1)
    --> ⊢ |if n✝ + 2 ≤ 1 then 0 else sgSlope n✝| + 64 ≤ 64 * (2 * (↑n✝ + 2) + 1)
    rw [if_neg (by omega)]; /-> ⊢ |sgSlope n✝| + 64 ≤ 64 * (2 * (↑n✝ + 2) + 1) -/ linarith
  grw [norm_mul, norm_pow, pow_succ, pow_mul, mul_le_of_le_one_right (by positivity) h, norm_real, sgCoe, one_eq, div_one, norm_div, Real.norm_natCast, Real.norm_eq_abs, b]
  --> ⊢ 64 * ↑(2 * k + 1) / ↑(2 * k + 1) * (‖τ‖ ^ 2) ^ k ≤ 64 * (‖τ‖ ^ 2) ^ k
  simp [field]

theorem th_lt (h : |a.im| < Real.pi) : exp (a / 4) + 1 ≠ 0 ∧ ‖th a‖ < 1 := by
  have p : 0 < (exp (a / 4)).re := exp_re _ ▸ mul_pos (Real.exp_pos _) (Real.cos_pos_of_mem_Ioo (by simp; /-> ⊢ -(Real.pi / 2) < a.im / 4 ∧ a.im / 4 < Real.pi / 2 -/ grind))
  have l : ‖exp (a / 4) - 1‖ < ‖exp (a / 4) + 1‖ := Real.sqrt_lt_sqrt (normSq_nonneg _) (by simp [normSq]; /-> ⊢ ((cexp (a / 4)).re - 1) * ((cexp (a / 4)).re - 1) < ((cexp (a / 4)).re + 1) * ((cexp (a / 4)).re + 1) -/ linarith)
  have p := (norm_nonneg _).trans_lt l
  --> p : 0 < ‖cexp (a / 4) + 1‖
  exact ⟨norm_pos_iff.1 p, by rwa [th, norm_div, div_lt_one p]⟩

theorem li_deriv (h : |a.im| < Real.pi) : AnalyticAt ℂ li a ∧ deriv li a * (1 - exp a) = a * exp a := by
  have ⟨n, l⟩ := th_lt h
  --> n : cexp (a / 4) + 1 ≠ 0;  l : ‖th a‖ < 1
  obtain ⟨r, p, q⟩ := exists_between l
  --> r : ℝ;  p : ‖th a‖ < r;  q : r < 1
  have r0 := (norm_nonneg _).trans p.le
  --> r0 : 0 ≤ r
  have s := (summable_geometric_of_lt_one (sq_nonneg r) (by nlinarith)).mul_left 64
  --> s : Summable fun i => 64 * (r ^ 2) ^ i
  have b k τ (m : τ ∈ Metric.ball 0 r) : ‖sgCoe 0 k * (τ : ℂ) ^ (2 * k + 1)‖ ≤ 64 * (r ^ 2) ^ k := by
    rw [mem_ball_zero_iff] at m
    --> m : ‖τ‖ < r
    grw [coe_le k (by linarith), m]
  rw [← mem_ball_zero_iff] at p
  --> p : th a ∈ Metric.ball 0 r
  have A : AnalyticAt ℂ ser (th a) := (differentiableOn_tsum_of_summable_norm s (by fun_prop) Metric.isOpen_ball b).analyticAt (Metric.isOpen_ball.mem_nhds p)
  have D : HasSum (fun k => sgSlope k * th a ^ (2 * k + 1)) (deriv ser (th a) * th a) :=
    ((hasSum_deriv_of_summable_norm s (by fun_prop) Metric.isOpen_ball b p).mul_right _).congr_fun fun k => by
      --> k : ℕ
      --> ⊢ ↑(sgSlope k) * th a ^ (2 * k + 1) = deriv (fun w => ↑(sgCoe 0 k) * w ^ (2 * k + 1)) (th a) * th a
      simp [sgCoe, -Nat.cast_add]; push_cast; /-> ⊢ ↑(sgSlope k) * th a ^ (2 * k + 1) = ↑(sgSlope k) / (2 * ↑k + 1) * ((2 * ↑k + 1) * th a ^ (2 * k)) * th a -/ field [show (2 * k + 1 : ℂ) ≠ 0 by norm_cast]
  have O : HasSum (fun k => sgOdd (k + 2) * th a ^ (2 * k + 1)) (-a) := by
    rw [show -a = -8 * I * arctan (-I * th a) from ?_]
    --> ⊢ HasSum (fun k => ↑(sgOdd (k + 2)) * th a ^ (2 * k + 1)) (-8 * I * (-I * th a).arctan)
    refine ((hasSum_arctan (by simpa)).mul_left _).congr_fun fun k => ?_
    --> k : ℕ
    --> ⊢ ↑(sgOdd (k + 2)) * th a ^ (2 * k + 1) = -8 * I * ((-1) ^ k * (-I * th a) ^ (2 * k + 1) / ↑(2 * k + 1))
    · rw [mul_pow, pow_succ (-I), pow_mul]
      --> ⊢ … = -8 * I * ((-1) ^ k * (((-I) ^ 2) ^ k * -I * th a ^ (2 * k + 1)) / ↑(2 * k + 1))
      obtain e | e := neg_one_pow_eq_or ℂ k <;> simp [sgOdd, e] <;> ring_nf <;> simp
    --> ⊢ -a = -8 * I * (-I * th a).arctan
    · rw [Complex.arctan, show (1 + _) / _ = exp (a / 4) by simp [mul_right_comm I, th, field], log_exp]
      --> ⊢ -a = -8 * I * (-I / 2 * (a / 4))
      · ring_nf; /-> ⊢ -a = a * I ^ 2 -/ simp
      --> ⊢ -Real.pi < (a / 4).im
      all_goals simp; grind
  have sh {c} (f : ℕ → ℝ) (z : f 0 = 0) (h : HasSum (fun k => f (k + 1) * th a ^ (2 * k + 1)) c) : HasSum (fun k => f k * th a ^ (2 * k + 1)) (th a ^ 2 * c) :=
    (hasSum_nat_add_iff' 1).1 (by simpa [z] using (h.mul_left (th a ^ 2)).congr_fun fun _ => by ring)
  have O1 := sh (sgOdd <| · + 1) rfl O
  --> O1 : HasSum (fun k => ↑(sgOdd (k + 1)) * th a ^ (2 * k + 1)) (th a ^ 2 * -a)
  have e := D.unique (((sh (fun k => if k < 2 then 0 else sgSlope (k - 2)) rfl (sh (fun k => if k + 1 < 2 then 0 else sgSlope (k + 1 - 2)) rfl (by simpa using D))).add
    ((O.add (O1.mul_left 6)).add (sh sgOdd rfl O1))).congr_fun fun k => by rw [sgSlope]; push_cast; /-> k : ℕ  ⊢ (↑(if k < 2 then 0 else sgSlope (k - 2)) + (↑(sgOdd (k + 2)) + 6 * ↑(sgOdd (k + 1)) + ↑(sgOdd k))) * th a ^ (2 * k + 1) = ↑(if k < 2 then 0 else sgSlope (k - 2)) * th a ^ (2 * k + 1) + (↑(sgOdd (k + 2)) * th a ^ (2 * k + 1) + 6 * (↑(sgOdd (k + 1)) * th a ^ (2 * k + 1)) + ↑(sgOdd k) * th a ^ (2 * k + 1)) -/ ring)
  --> e : deriv ser (th a) * th a = th a ^ 2 * (th a ^ 2 * (deriv ser (th a) * th a)) + (-a + 6 * (th a ^ 2 * -a) + th a ^ 2 * (th a ^ 2 * -a))
  have E := ((hasDerivAt_id' a).div_const 4).cexp
  --> E : HasDerivAt (fun x => cexp (x / 4)) (cexp (a / 4) * (1 / 4)) a
  refine ⟨(A.comp (by unfold th; fun_prop (disch := exact n))).sub (by fun_prop), ?_⟩
  --> ⊢ deriv li a * (1 - cexp a) = a * cexp a
  rw [HasDerivAt.deriv (f := li) ((A.differentiableAt.hasDerivAt.comp a ((E.sub_const 1).fun_div (E.add_const 1) n)).sub (((hasDerivAt_id' a).mul (hasDerivAt_id' a)).div_const 4)),
    show exp a = exp (a / 4) ^ 4 by rw [← exp_nat_mul]; /-> ⊢ cexp a = cexp (↑4 * (a / 4)) -/ ring_nf]
  --> ⊢ (deriv ser (th a) * ((cexp (a / 4) * (1 / 4) * (cexp (a / 4) + 1) - (cexp (a / 4) - 1) * (cexp (a / 4) * (1 / 4))) / (cexp (a / 4) + 1) ^ 2) - (1 * a + a * 1) / 4) * (1 - cexp (a / 4) ^ 4) = a * cexp (a / 4) ^ 4
  generalize deriv ser _ = d at e
  --> d : ℂ
  --> e : d * th a = th a ^ 2 * (th a ^ 2 * (d * th a)) + (-a + 6 * (th a ^ 2 * -a) + th a ^ 2 * (th a ^ 2 * -a))
  --> ⊢ (d * … - (1 * a + a * 1) / 4) * (1 - cexp (a / 4) ^ 4) = a * cexp (a / 4) ^ 4
  unfold th at e
  --> e : d * ((cexp (a / 4) - 1) / (cexp (a / 4) + 1)) = ((cexp (a / 4) - 1) / (cexp (a / 4) + 1)) ^ 2 * (((cexp (a / 4) - 1) / (cexp (a / 4) + 1)) ^ 2 * (d * ((cexp (a / 4) - 1) / (cexp (a / 4) + 1)))) + (-a + 6 * (((cexp (a / 4) - 1) / (cexp (a / 4) + 1)) ^ 2 * -a) + ((cexp (a / 4) - 1) / (cexp (a / 4) + 1)) ^ 2 * (((cexp (a / 4) - 1) / (cexp (a / 4) + 1)) ^ 2 * -a))
  generalize cexp _ = x at n e
  --> x : ℂ;  n : x + 1 ≠ 0
  --> e : d * ((x - 1) / (x + 1)) = ((x - 1) / (x + 1)) ^ 2 * (((x - 1) / (x + 1)) ^ 2 * (d * ((x - 1) / (x + 1)))) + (-a + 6 * (((x - 1) / (x + 1)) ^ 2 * -a) + ((x - 1) / (x + 1)) ^ 2 * (((x - 1) / (x + 1)) ^ 2 * -a))
  --> ⊢ (d * ((x * (1 / 4) * (x + 1) - (x - 1) * (x * (1 / 4))) / (x + 1) ^ 2) - (1 * a + a * 1) / 4) * (1 - x ^ 4) = a * x ^ 4
  linear_combination (norm := field) -(x + 1) ^ 4 / 16 * e

abbrev Logs (L : ℕ → V → ℂ) (S : V) := ∀ H f, Dv S H (L f) <|
  if f = 1 then L 0 S * (H.1 * S.2.2 + S.1 * H.2.2 - 2 * S.2.1 * H.2.1) / det S else if f = 2 then L 0 S * H.2.2 / S.2.2 else if f = 3 then L 0 S * H.1 / S.1 else
  if f = 4 then L 1 S * H.1 / S.1 + (L 1 S - L 2 S) * H.2.2 / S.2.2 - 2 * (L 1 S - L 2 S - L 3 S) * H.2.1 / S.2.1 else 0

def logs (σ : ℂ) (c : ℕ → ℂ) (f : ℕ) (S : V) : ℂ := c f + if f = 1 then c 0 * logdet S else if f = 2 then c 0 * log S.2.2 else if f = 3 then c 0 * log S.1 else
  if f = 4 then c 0 * dilog S + c 1 * log S.1 + (c 1 - c 2) * log S.2.2 - 2 * (c 1 - c 2 - c 3) * log (S.2.1 * σ⁻¹) else 0

theorem Dv.det : Dv S H det (H.1 * S.2.2 + S.1 * H.2.2 - 2 * S.2.1 * H.2.1) := by unfold G12.det; simp only [sq]; dv []; /-> ⊢ H.1 * S.2.2 + S.1 * H.2.2 - (H.2.1 * S.2.1 + S.2.1 * H.2.1) = H.1 * S.2.2 + S.1 * H.2.2 - 2 * S.2.1 * H.2.1 -/ ring
theorem Dv.schur (n : S.2.2 ≠ 0) : Dv S H schur (lin (-S.2.1 / S.2.2) H) := by unfold G12.schur lin; simp only [sq, div_eq_mul_inv]; dv []; /-> ⊢ H.1 - ((H.2.1 * S.2.1 + S.2.1 * H.2.1) * S.2.2⁻¹ + S.2.1 * S.2.1 * (-(S.2.2 ^ 2)⁻¹ * H.2.2)) = H.1 + 2 * H.2.1 * (-S.2.1 * S.2.2⁻¹) + H.2.2 * (-S.2.1 * S.2.2⁻¹ * (-S.2.1 * S.2.2⁻¹)) -/ field

theorem strip (s : S ∈ Ω) : |(log (schur S) - log S.1).im| < Real.pi := by
  grw [sub_im, abs_sub, log_im, log_im, ← add_halves Real.pi]
  --> ⊢ |(schur S).arg| + |S.1.arg| < Real.pi / 2 + Real.pi / 2
  gcongr <;> simp [abs_arg_lt_pi_div_two_iff, schur_pos s, An.fst_pos s]

theorem logs_ok (c) (s : S ∈ dom σ) : Logs (logs σ c) S := fun H f => by
  --> ⊢ Dv S H (logs σ c f) (if f = 1 then logs σ c 0 S * (H.1 * S.2.2 + S.1 * H.2.2 - 2 * S.2.1 * H.2.1) / det S else if f = 2 then logs σ c 0 S * H.2.2 / S.2.2 else if f = 3 then logs σ c 0 S * H.1 / S.1 else if f = 4 then logs σ c 1 S * H.1 / S.1 + (logs σ c 1 S - logs σ c 2 S) * H.2.2 / S.2.2 - 2 * (logs σ c 1 S - logs σ c 2 S - logs σ c 3 S) * H.2.1 / S.2.1 else 0)
  have ⟨x, _, y, d⟩ := dom_ne s
  --> x : S.1 ≠ 0;  left✝ : S.2.1 ≠ 0;  y : S.2.2 ≠ 0;  d : det S ≠ 0
  have X := (Dv.x (H := H)).log (.inl (An.fst_pos s.1))
  --> X : Dv S H (fun S => log S.1) (S.1⁻¹ * H.1)
  have Y := (Dv.y (H := H)).log (.inl s.1.1)
  --> Y : Dv S H (fun S => log S.2.2) (S.2.2⁻¹ * H.2.2)
  have Z := (Dv.schur (H := H) y).log (.inl (schur_pos s.1))
  --> Z : Dv S H (fun S => log (schur S)) ((schur S)⁻¹ * lin (-S.2.1 / S.2.2) H)
  have ⟨a, e⟩ := li_deriv (strip s.1)
  --> a : AnalyticAt ℂ li (log (schur S) - log S.1)
  --> e : deriv li (log (schur S) - log S.1) * (1 - cexp (log (schur S) - log S.1)) = (log (schur S) - log S.1) * cexp (log (schur S) - log S.1)
  have l := (Z.sub X).comp a
  --> l : Dv S H (fun S => li (log (schur S) - log S.1)) (deriv li (log (schur S) - log S.1) * ((schur S)⁻¹ * lin (-S.2.1 / S.2.2) H - S.1⁻¹ * H.1))
  have := s.2
  --> this : S.2.1 * σ⁻¹ ∈ slitPlane
  have := inv_eq_zero.not.1 (right_ne_zero_of_mul (slitPlane_ne_zero this))
  --> this : ¬σ = 0
  rw [exp_sub, exp_log x, exp_log (ne_zero_of_re_pos (schur_pos s.1)), show 1 - schur S / S.1 = S.2.1 ^ 2 / S.1 / S.2.2 by unfold schur; field, ← eq_div_iff (by simp [*])] at e
  --> e : deriv li (log (schur S) - log S.1) = (log (schur S) - log S.1) * (schur S / S.1) / (S.2.1 ^ 2 / S.1 / S.2.2)
  unfold logs logdet dilog
  rcases f with _ | _ | _ | _ | _ | f <;> simp only [Nat.reduceAdd, Nat.reduceEqDiff, ↓reduceIte]
  --> ⊢ Dv S H (fun S => c 0 + 0) 0
  all_goals
    dv [X, Y, Z, l]
  --> ⊢ 0 + (0 * (log (schur S) + log S.2.2) + c 0 * ((schur S)⁻¹ * lin (-S.2.1 / S.2.2) H + S.2.2⁻¹ * H.2.2)) = (c 0 + 0) * (H.1 * S.2.2 + S.1 * H.2.2 - 2 * S.2.1 * H.2.1) / det S
  all_goals
    try rw [e]
    generalize log (schur S) = z
    simp -failIfUnchanged only [schur_eq y, lin]
    field_simp
    try unfold det
    try ring

theorem logs_onto (σ S) (θ : ℕ → ℂ) : ∃ c, ∀ f < 5, logs σ c f S = θ f := by
  let s (c : ℕ → ℂ) f := c f + θ f - logs σ c f S
  exact ⟨s (s θ), fun f l => by interval_cases f <;> simp [s, logs]⟩

end G12.Sg
end
end

section -- Sg.Kernel
/-! Each derivative of the eightfold primitive of `logdet` is a coefficient of an explicit polynomial in `t⁻¹`. -/

noncomputable section
namespace G12.Sg
open Finset Complex Numerics
variable {F G : ℂ → ℂ} {c d σ : ℂ} {m n : ℕ} {S H : V} {T : Ix → V → ℂ}

def CT (m : ℕ) (F : ℂ → ℂ) (c : ℂ) := ∃ f : ℤ → ℂ, f 0 = c ∧ ∀ t ≠ 0, t ^ m * F t = ∑ a ∈ Icc (-512) 512, f a * t ^ a

namespace CT
theorem congr (h : CT m F c) (e : ∀ t, G t = F t) (k : d = c) : CT m G d := by rwa [funext e, k]
theorem zero : CT m (fun _ => 0) 0 := ⟨0, by simp⟩

theorem term (h : m ≤ n + 512 ∧ n ≤ m + 512) : CT m (·⁻¹ ^ n) (if m = n then 1 else 0) :=
  ⟨fun a => if m - n = a then 1 else 0, by simp [sub_eq_zero], fun t ht => by
    --> ⊢ t ^ m * (fun x => x⁻¹ ^ n) t = ∑ a ∈ Icc (-512) 512, (fun a => if ↑m - ↑n = a then 1 else 0) a * t ^ a
    simp only [ite_mul, zero_mul, sum_ite_eq, mem_Icc]
    --> ⊢ t ^ m * t⁻¹ ^ n = if -512 ≤ ↑m - ↑n ∧ ↑m - ↑n ≤ 512 then 1 * t ^ (↑m - ↑n) else 0
    rw [if_pos (by omega)]
    --> ⊢ t ^ m * t⁻¹ ^ n = 1 * t ^ (↑m - ↑n)
    simp [zpow_sub₀ ht, field]⟩

theorem add : CT m F c → CT m G d → CT m (fun t => F t + G t) (c + d) :=
  fun ⟨f, a, b⟩ ⟨g, c, d⟩ => ⟨f + g, by simp +contextual [a, b, c, d, mul_add, add_mul, sum_add_distrib]⟩

theorem smul (k : ℂ) : CT m F c → CT m (fun t => k * F t) (k * c) :=
  fun ⟨f, a, b⟩ => ⟨k • f, by simp +contextual [a, b, mul_left_comm _ k, mul_sum, mul_assoc]⟩

theorem sum {F : ℕ → ℂ → ℂ} {c : ℕ → ℂ} (h : ∀ i < n, CT m (F i) (c i)) : CT m (fun t => ∑ i ∈ range n, F i t) (∑ i ∈ range n, c i) := by
  induction n with
  --> h : ∀ i < 0, CT m (F i) (c i)  ⊢ CT m (fun t => ∑ i ∈ range 0, F i t) (∑ i ∈ range 0, c i)
  | zero => exact zero
  --> ih : (∀ i < n, CT m (F i) (c i)) → CT m (fun t => ∑ i ∈ range n, F i t) (∑ i ∈ range n, c i)
  --> h : ∀ i < n + 1, CT m (F i) (c i)
  --> ⊢ CT m (fun t => ∑ i ∈ range (n + 1), F i t) (∑ i ∈ range (n + 1), c i)
  | succ n ih => simpa only [sum_range_succ] using (ih fun i l => h i (by omega)).add (h n (by simp))

theorem poly (c : ℕ → ℂ) (k n : ℕ) (h : m ≤ 512 ∧ k + n ≤ m + 512 ∧ m < k + n) :
    CT m (fun t => ∑ i ∈ range n, c i * t⁻¹ ^ (k + i)) (if k ≤ m then c (m - k) else 0) :=
  (sum fun i _ => smul _ (term (by omega))).congr (fun _ => rfl) <| by
    --> ⊢ (if k ≤ m then c (m - k) else 0) = ∑ i ∈ range n, c i * if m = k + i then 1 else 0
    simp [show ∀ i, m = k + i ↔ m - k = i ∧ k ≤ m by omega, ite_and]
    --> ⊢ n ≤ m - k → k ≤ m → c (m - k) = 0
    grind

theorem unique : CT m F c → CT m F d → c = d
  | ⟨f, a, b⟩, ⟨g, c, d⟩ => by
    --> ⊢ c✝ = d✝
    simpa [Finsupp.single_apply, a, c] using congr($(Fp.ev_inj (f := ∑ a ∈ Icc (-512) 512, .single (a, 0) (f a))
      (g := ∑ a ∈ Icc (-512) 512, .single (a, 0) (g a)) fun t h => by simp [← b t h, ← d t h]) 0)
end CT

theorem tele {f g : ℕ → ℂ} (c : ℕ → ℂ) (h : ∀ i < n, f i = g i + (c (i + 1) - c i)) : ∑ i ∈ range n, f i = ∑ i ∈ range n, g i + (c n - c 0) := by
  rw [sum_ext h, sum_add_distrib, sum_range_sub]

def tri (u : ℕ → ℂ) (v : ℕ → ℕ → ℂ) : ℕ → ℕ → ℂ
  | 0, i => if i = 0 then 1 else 0
  | b + 1, i => (if i = 0 then 0 else u b * tri u v b (i - 1)) + v b i * tri u v b i

theorem tri_zero {u v} (h : m < n) : tri u v m n = 0 := by induction m generalizing n <;> grind [tri]

def her (e : ℕ) (ν : ℂ) := tri (fun _ => 2) fun b i => ν + 2 * (i - e : ℕ) + -1 * b
def fall (ν : ℂ) (b : ℕ) := ∏ i ∈ range b, (ν - i)
def ac (h m : ℕ) := (if h = 0 then 12 * fall 4 m else 6 * her 1 4 m 1 + -1 * 25 * fall 4 m) * 288⁻¹
def gg (a c v : ℂ) (m : ℕ) := (a * ac 0 m + c * ac 1 m) * (v ^ 4 * v⁻¹ ^ m)
def aa (n : ℕ) (v : ℂ) (h m : ℕ) := if m < n + 5 then ac h m * (v ^ 4 * v⁻¹ ^ m) else 0

@[simp] theorem fall_zero : fall c 0 = 1 := rfl
theorem fall_succ : fall c (n + 1) = fall c n * (c - n) := prod_range_succ ..
@[simp] theorem her_fall : her m c n 0 = fall c n := by induction n <;> simp_all [her, tri, fall_succ]; /-> a✝ : tri (fun x => 2) (fun b i => c + 2 * ↑(i - m) + -↑b) n✝ 0 = fall c n✝  ⊢ (c + -↑n✝) * fall c n✝ = fall c n✝ * (c - ↑n✝) -/ ring
theorem her_zero {e} (h : m < n) : her e c m n = 0 := tri_zero h
theorem her_succ {e} : her e c (m + 1) n = (if n = 0 then 0 else 2 * her e c m (n - 1)) + (c + 2 * (n - e : ℕ) + -1 * m) * her e c m n := rfl
theorem ac_zero (h : 4 < m) : ac 0 m = 0 := by rw [ac, fall, prod_eq_zero (mem_range.2 h)] <;> simp
theorem gg_four : gg c d σ 4 = c * (σ / σ) ^ 4 := by simp only [gg, ac, fall_succ, her, tri]; norm_num [-mul_eq_mul_left_iff]; /-> ⊢ c * (σ ^ 4 * (σ ^ 4)⁻¹) = c * (σ / σ) ^ 4 -/ ring

theorem Dv.gg {a c v : V → ℂ} (A : Dv S H a (c S * d / v S)) (C : Dv S H c 0) (h : Dv S H v d) (n : v S ≠ 0) (m) :
    Dv S H (fun S => gg (a S) (c S) (v S) m) (d * gg (a S) (c S) (v S) (m + 1)) := by
  unfold Sg.gg
  --> ⊢ Dv S H (fun S => (a S * ac 0 m + c S * ac 1 m) * (v S ^ 4 * (v S)⁻¹ ^ m)) (d * ((a S * ac 0 (m + 1) + c S * ac 1 (m + 1)) * (v S ^ 4 * (v S)⁻¹ ^ (m + 1))))
  dv [A, C, h]
  --> ⊢ (c S * d / v S * ac 0 m + a S * 0 + (0 * ac 1 m + c S * 0)) * (v S ^ 4 * (v S)⁻¹ ^ m) + (a S * ac 0 m + c S * ac 1 m) * (↑4 * d / v S * v S ^ 4 * (v S)⁻¹ ^ m + v S ^ 4 * (↑m * (-(v S ^ 2)⁻¹ * d) / (v S)⁻¹ * (v S)⁻¹ ^ m)) = d * …
  simp [ac, her_succ, fall_succ]; field

def cb (s : ℂ) (e j m b : ℕ) : Lin ℕ := ∑ i ∈ range 256, (her e (2 * j) b (i + e) * s⁻¹ ^ b * (-1 * s * s) ^ i) • pt (m + i)
def hs (n : ℕ) (s : ℂ) (e j i : ℕ) (t : ℂ) := (∑ k ∈ range (n + 1 - i), her e (2 * j) (i + k) (i + e) * (s⁻¹ * t⁻¹ * 2⁻¹) ^ (i + k)) * (-1 * s * s) ^ i
def cor (n : ℕ) (s t : ℂ) (e j m : ℕ) : Lin ℕ := ∑ i ∈ range 256, hs n s e j i t • pt (m + i)

theorem comb {E} (s : Finset E) (c : E → ℂ) {F} (x : E → Lin F) (f) : (∑ i ∈ s, c i • x i) f = ∑ i ∈ s, c i * x i f := by simp
@[simp] theorem cb_zero (s e j g) : cb s e j m 0 g = if e = 0 then g m else 0 := by rw [cb, comb]; /-> ⊢ ∑ i ∈ range 256, her e (2 * ↑j) 0 (i + e) * s⁻¹ ^ 0 * (-1 * s * s) ^ i * (pt (m + i)) g = if e = 0 then g m else 0 -/ simp [her, tri, ite_and]

theorem hs_ct (l : m ≤ n ∧ n < 256) (s e j i) : CT m (hs n s e j i) (2⁻¹ ^ m * (her e (2 * j) m (i + e) * s⁻¹ ^ m * (-1 * s * s) ^ i)) := by
  obtain h | h := lt_or_ge n i
  --> h : n < i
  · exact CT.zero.congr (by simp [hs, Nat.sub_eq_zero_of_le h]) (by simp (disch := omega) [her_zero])
  --> h : i ≤ n
  refine (CT.poly (fun k => her e (2 * j) (i + k) (i + e) * (s⁻¹ * 2⁻¹) ^ (i + k) * (-1 * s * s) ^ i) i (n + 1 - i) (by omega)).congr
    (fun t => (sum_mul ..).trans (sum_ext fun _ _ => by ring)) ?_
  --> ⊢ 2⁻¹ ^ m * … = if i ≤ m then her e (2 * ↑j) (i + (m - i)) (i + e) * (s⁻¹ * 2⁻¹) ^ (i + (m - i)) * (-1 * s * s) ^ i else 0
  split
  --> h✝ : i ≤ m
  --> ⊢ 2⁻¹ ^ m * (her e (2 * ↑j) m (i + e) * s⁻¹ ^ m * (-1 * s * s) ^ i) = her e (2 * ↑j) (i + (m - i)) (i + e) * (s⁻¹ * 2⁻¹) ^ (i + (m - i)) * (-1 * s * s) ^ i
  · idx i + (m - i) = m; /-> ⊢ … = her e (2 * ↑j) m (i + e) * (s⁻¹ * 2⁻¹) ^ m * (-1 * s * s) ^ i -/ ring
  --> h✝ : ¬i ≤ m  ⊢ 2⁻¹ ^ m * (her e (2 * ↑j) m (i + e) * s⁻¹ ^ m * (-1 * s * s) ^ i) = 0
  · simp (disch := omega) [her_zero]

theorem cor_ct {b} (l : b ≤ n ∧ n < 256 ∧ m + b < n + 5) (s e j c d v) :
    CT b (fun t => cor n s t e j m (c • aa n v 0 + d • aa n v 1)) (2⁻¹ ^ b * cb s e j m b (gg c d v)) := by
  simp only [cor, cb, comb, mul_sum]
  --> ⊢ CT b (fun t => ∑ i ∈ range 256, hs n s e j i t * (pt (m + i)) (c • aa n v 0 + d • aa n v 1)) (∑ i ∈ range 256, 2⁻¹ ^ b * (her e (2 * ↑j) b (i + e) * s⁻¹ ^ b * (-1 * s * s) ^ i * (pt (m + i)) (gg c d v)))
  refine .sum fun i _ => ((hs_ct (by omega) ..).smul _).congr (fun _ => mul_comm ..) ?_
  --> i : ℕ;  x✝ : i < 256
  --> ⊢ … = (pt (m + i)) (c • aa n v 0 + d • aa n v 1) * (2⁻¹ ^ b * (her e (2 * ↑j) b (i + e) * s⁻¹ ^ b * (-1 * s * s) ^ i))
  by_cases h : m + i < n + 5
  --> h : m + i < n + 5
  · simp only [pt_apply, Pi.add_apply, Pi.smul_apply, aa, if_pos h, gg]; /-> ⊢ 2⁻¹ ^ b * (… * ((c * ac 0 (m + i) + d * ac 1 (m + i)) * (v ^ 4 * v⁻¹ ^ (m + i)))) = (c • (ac 0 (m + i) * (v ^ 4 * v⁻¹ ^ (m + i))) + d • (ac 1 (m + i) * (v ^ 4 * v⁻¹ ^ (m + i)))) * … -/ ring
  --> h : ¬m + i < n + 5
  · simp (disch := omega) [her_zero]

theorem Dv.cb {g : V → ℕ → ℂ} {e b} (h : ∀ m, Dv S (un 1) (g · m) (-2 * S.2.1 * g S (m + 1))) (n : S.2.1 ≠ 0) (j m) (l : e < 2 ∧ b < 255) :
    Dv S (un 1) (fun S => cb S.2.1 e j m b (g S))
      (cb S.2.1 e j m (b + 1) (g S) - 2 * j / S.2.1 * cb S.2.1 e j m b (g S) - 2 * e * fall (2 * j) b * S.2.1⁻¹ ^ (b + 1) * g S m) := by
  simp only [Sg.cb, comb, pt_apply, mul_sum, ← sum_sub_distrib]
  --> ⊢ Dv S (un 1) (fun S => ∑ i ∈ range 256, her e (2 * ↑j) b (i + e) * S.2.1⁻¹ ^ b * (-1 * S.2.1 * S.2.1) ^ i * g S (m + i)) (∑ x ∈ range 256, (her e (2 * ↑j) (b + 1) (x + e) * S.2.1⁻¹ ^ (b + 1) * (-1 * S.2.1 * S.2.1) ^ x * g S (m + x) - 2 * ↑j / S.2.1 * (her e (2 * ↑j) b (x + e) * S.2.1⁻¹ ^ b * (-1 * S.2.1 * S.2.1) ^ x * g S (m + x))) - …)
  dv [h]
  --> ⊢ ∑ i ∈ range 256, (((0 * S.2.1⁻¹ ^ b + her e (2 * ↑j) b (i + e) * (↑b * (-(S.2.1 ^ 2)⁻¹ * (un 1).2.1) / S.2.1⁻¹ * S.2.1⁻¹ ^ b)) * (-1 * S.2.1 * S.2.1) ^ i + … * (↑i * ((0 * S.2.1 + -1 * (un 1).2.1) * S.2.1 + -1 * S.2.1 * (un 1).2.1) / (-1 * S.2.1 * S.2.1) * (-1 * S.2.1 * S.2.1) ^ i)) * g S (m + i) + her e (2 * ↑j) b (i + e) * S.2.1⁻¹ ^ b * (-1 * S.2.1 * S.2.1) ^ i * (-2 * S.2.1 * g S (m + i + 1))) = … - …
  have := l.1
  --> this : e < 2
  refine (tele (fun i => (if i + e = 0 then 0 else 2 * her e (2 * j) b (i + e - 1)) * S.2.1⁻¹ ^ (b + 1) * (-1 * S.2.1 * S.2.1) ^ i * g S (m + i)) fun i _ => ?_).trans
    ((congrArg _ ?_).trans (sub_eq_add_neg ..).symm)
  --> i : ℕ;  x✝ : i < 256  ⊢ (long)
  · simp only [her_succ, pow_succ]
    generalize (-1 * S.2.1 * S.2.1) ^ i = w
    --> w : ℂ  ⊢ (long)
    simp [add_right_comm i 1, add_assoc m, -ite_mul]; field
  --> ⊢ (if 256 + e = 0 then 0 else 2 * her e (2 * ↑j) b (256 + e - 1)) * S.2.1⁻¹ ^ (b + 1) * (-1 * S.2.1 * S.2.1) ^ 256 * g S (m + 256) - (if 0 + e = 0 then 0 else 2 * her e (2 * ↑j) b (0 + e - 1)) * S.2.1⁻¹ ^ (b + 1) * (-1 * S.2.1 * S.2.1) ^ 0 * g S (m + 0) = -(… * g S m)
  · rw [her_zero (by omega)]
    --> ⊢ (if 256 + e = 0 then 0 else 2 * 0) * S.2.1⁻¹ ^ (b + 1) * (-1 * S.2.1 * S.2.1) ^ 256 * g S (m + 256) - … = …
    interval_cases e <;> simp

def rw0 (S : V) (c : ℕ → Lin ℕ) : ℕ → ℕ → Lin ℕ
  | 0, d => S.1⁻¹ ^ d • c (4 - d)
  | a + 1, d => if d = 0 then S.2.2 ^ (a + 1) • c (a + 1 + 4) else S.1⁻¹ • (S.2.2 • rw0 S c a (d - 1) + -(a + d : ℂ) • rw0 S c a d)

def wq (S : V) (i j : ℕ) := i.choose (2 * j) * (-1 * S.2.1 * S.2.2⁻¹) ^ i * (fall (-2⁻¹) j * (S.2.1⁻¹ * S.2.1⁻¹ * S.2.2) ^ j)
def heat (S : V) (g j : ℕ) (t : ℂ) := ∑ i ∈ range (16 * g + 16), wq S i j * t⁻¹ ^ i
def gs (w : ℕ → ℂ) (o a : ℕ) : Lin ℕ := ∑ j ∈ range (a + 1), w j • pt (o + (a - j))

theorem Dv.gs {g : V → ℕ → ℂ} {k a i} (h : ∀ m, Dv S (un k) (g · m) (lin (-S.2.1 / S.2.2) (un k) * g S (m + 1))) (s : S ∈ dom σ) (o) (l : k < 3) (p : i ≤ 2 * a) :
    Dv S (un k) (fun S => gs (wq S i) o a (g S))
      ((if k = 1 then 2 else 1) * gs (wq S (i + k)) o (a + 1) (g S) + (un k : V).2.2 / 2 / S.2.2 * gs (wq S i) o a (g S)) := by
  have ⟨_, _, _, _⟩ := dom_ne s
  --> left✝² : S.1 ≠ 0;  left✝¹ : S.2.1 ≠ 0;  left✝ : S.2.2 ≠ 0;  right✝ : G12.det S ≠ 0
  simp only [Sg.gs, comb, pt_apply, mul_sum]
  --> ⊢ Dv S (un k) (fun S => ∑ i_1 ∈ range (a + 1), wq S i i_1 * g S (o + (a - i_1))) (∑ i_1 ∈ range (a + 1 + 1), (if k = 1 then 2 else 1) * (wq S (i + k) i_1 * g S (o + (a + 1 - i_1))) + ∑ i_1 ∈ range (a + 1), (un k).2.2 / 2 / S.2.2 * (wq S i i_1 * g S (o + (a - i_1))))
  rw [sum_range_succ _ (a + 1), add_right_comm, ← sum_add_distrib]
  --> ⊢ Dv S (un k) … (∑ x ∈ range (a + 1), ((if k = 1 then 2 else 1) * (wq S (i + k) x * g S (o + (a + 1 - x))) + (un k).2.2 / 2 / S.2.2 * (wq S i x * g S (o + (a - x)))) + (if k = 1 then 2 else 1) * (wq S (i + k) (a + 1) * g S (o + (a + 1 - (a + 1)))))
  conv => arg 3; unfold wq
  --> ⊢ Dv S (un k) (fun S => ∑ i_1 ∈ range (a + 1), ↑(i.choose (2 * i_1)) * (-1 * S.2.1 * S.2.2⁻¹) ^ i * (fall (-2⁻¹) i_1 * (S.2.1⁻¹ * S.2.1⁻¹ * S.2.2) ^ i_1) * g S (o + (a - i_1))) …
  dv [h]
  rw [tele fun j => (if k = 1 then 2 else 1) * (wq S (i + k) j - (-1 * S.2.1 * S.2.2⁻¹) ^ k * wq S i j) * g S (o + (a + 1 - j))]
  --> ⊢ ∑ i ∈ range (a + 1), ?m.442 i + ((if k = 1 then 2 else 1) * (wq S (i + k) (a + 1) - (-1 * S.2.1 * S.2.2⁻¹) ^ k * wq S i (a + 1)) * g S (o + (a + 1 - (a + 1))) - (if k = 1 then 2 else 1) * (wq S (i + k) 0 - (-1 * S.2.1 * S.2.2⁻¹) ^ k * wq S i 0) * g S (o + (a + 1 - 0))) = … + …
  · refine congrArg _ ?_
    --> ⊢ (if k = 1 then 2 else 1) * (wq S (i + k) (a + 1) - (-1 * S.2.1 * S.2.2⁻¹) ^ k * wq S i (a + 1)) * g S (o + (a + 1 - (a + 1))) - (if k = 1 then 2 else 1) * (wq S (i + k) 0 - (-1 * S.2.1 * S.2.2⁻¹) ^ k * wq S i 0) * g S (o + (a + 1 - 0)) = (if k = 1 then 2 else 1) * (wq S (i + k) (a + 1) * g S (o + (a + 1 - (a + 1))))
    simp only [wq, i.choose_eq_zero_of_lt (k := 2 * (a + 1)) (by omega), mul_zero, Nat.choose_zero_right]; ring
  intro j _
  --> j : ℕ;  a✝ : j < a + 1  ⊢ (long)
  have e : (i.choose (2 * j + 1) : ℂ) = i.choose (2 * j) * (i - 2 * j) / (2 * j + 1 : ℕ) := by
    rw [eq_div_iff (by norm_cast), ← Nat.cast_mul, Nat.choose_succ_right_eq]
    --> ⊢ ↑(i.choose (2 * j) * (i - 2 * j)) = ↑(i.choose (2 * j)) * (↑i - 2 * ↑j)
    obtain h | h := lt_or_ge i (2 * j) <;> simp [h, Nat.choose_eq_zero_of_lt]
  have : (2 * j + 1 : ℂ) ≠ 0 := by norm_cast
  idx o + (a + 1 - j) = o + (a - j) + 1 ∧ a + 1 - (j + 1) = a - j
  simp only [wq, pow_add, fall_succ]
  generalize (_ : ℂ) ^ i = u, (_ : ℂ) ^ j = v
  --> u v : ℂ  ⊢ (long)
  interval_cases k <;> simp [lin, Nat.mul_succ, Nat.choose_succ_succ, e, -neg_mul] <;> field_simp <;> ring_nf

def mo (S : V) (a c j : ℕ) := S.1 ^ (4 - a) * S.2.2 ^ (4 - c) * (S.2.1 * S.2.1 * S.1⁻¹ * S.2.2⁻¹) ^ j
def kc (a c j f : ℕ) : ℂ := sgCo a c j f * 288⁻¹ ^ 2
def prim (L : ℕ → V → ℂ) (a c : ℕ) (S : V) := ∑ j ∈ range 5, mo S a c j * ∑ f ∈ range 5, kc a c j f * L f S

structure Sys (σ : ℂ) (L : ℕ → V → ℂ) (T : Ix → V → ℂ) : Prop where
  logs : ∀ S ∈ dom σ, Logs L S
  tow : ∀ S ∈ dom σ, Tow T S
  base : T 0 = prim L 0 0

variable {L : ℕ → V → ℂ}

theorem Dv.mo (s : S ∈ dom σ) (a c j) : Dv S H (mo · a c j)
    (mo S a c j * (((4 - a : ℕ) - j) * H.1 / S.1 + 2 * j * H.2.1 / S.2.1 + ((4 - c : ℕ) - j) * H.2.2 / S.2.2)) := by
  have ⟨_, _, _, _⟩ := dom_ne s
  --> left✝² : S.1 ≠ 0;  left✝¹ : S.2.1 ≠ 0;  left✝ : S.2.2 ≠ 0;  right✝ : G12.det S ≠ 0
  unfold Sg.mo
  --> ⊢ Dv S H (fun x => x.1 ^ (4 - a) * x.2.2 ^ (4 - c) * (x.2.1 * x.2.1 * x.1⁻¹ * x.2.2⁻¹) ^ j) (S.1 ^ (4 - a) * S.2.2 ^ (4 - c) * (S.2.1 * S.2.1 * S.1⁻¹ * S.2.2⁻¹) ^ j * …)
  dv []
  field

theorem exists_sys (σ c) : ∃ T, Sys σ (logs σ c) T := (exists_tower fun _ s => (Dv.sum (H := 0) fun _ _ => .mul (.mo s ..)
  (.sum fun _ _ => .mul .const (logs_ok c s ..))).1).imp fun _ h => ⟨fun _ => logs_ok c, h.1, h.2⟩

def part (d : ℕ) (α : Ix) := if d ≤ α.2.2 then 2 else if d ≤ α.1 then 0 else 1
def tw (α : Ix) (t : ℂ) := (2 * t) ^ α.2.1 * (t * t) ^ α.2.2

def uv (S : V) (n d : ℕ) (α : Ix) (t : ℂ) (k h : ℕ) : ℂ :=
  if k = 0 then ∑ m ∈ range (α.2.2 - d + 1), (α.2.2 - d).choose m * (fall 2⁻¹ m * (t⁻¹ * t⁻¹ * S.2.2⁻¹) ^ m) *
    gs (heat S ((α.1 + α.2.1 + (α.2.2 - d - m)) / 8) · t) (4 - d) (α.1 + α.2.1 + (α.2.2 - d - m)) (aa n (schur S) h) else
  if k = 1 then (if α.1 ≤ d ∧ α.2.1 = 0 then dp (d - α.1) S.1 else 0) * ∑ i ∈ range (n + 1), ac h (4 + i) * (t⁻¹ * t⁻¹ * S.2.2⁻¹) ^ i else
  if k = 2 then rw0 S (cor n S.2.1 t 0 0) (α.1 - d) (d - α.2.2) (aa n (det S) h) else
  ∑ j ∈ range (d + 1), mo S (4 - d + α.1) (4 - d + α.2.2) j * kc (4 - d + α.1) (4 - d + α.2.2) j (if k = 5 then h else if k = 3 then 1 else 4) *
    if k = 5 then hs n S.2.1 0 j 0 t else cor n S.2.1 t (k - 3) j 4 (aa n (det S) h)

def out (u f : ℕ) (U : ℕ → ℕ → ℂ) : ℂ :=
  let mix k a := if f = 0 then U k 1 else a * U k 0
  let e k : ℂ := if f = k then 1 else 0
  if u = 0 then mix 2 (e 1) else if u = 2 then mix 0 (e 1 + -1 * e 2) + mix 1 (e 2) else
    mix 3 (e 1) + -1 * mix 4 (e 1 + -1 * (e 2 + e 3)) + if f = 1 then 0 else U 5 f

variable [h : Fact Facts] (y : Sys σ L T)
namespace Sys
include y

theorem prim {a c} (p : a < 5) (q : c < 5) : ∀ S ∈ dom σ, T (a, 0, c) S = prim L a c S := by
  have n {a c} k (l : k < 2) (p : a + (1 - k) < 5 ∧ c + k < 5) (e : ∀ S ∈ dom σ, T (a, 0, c) S = Sg.prim L a c S) S (s : S ∈ dom σ) :
      T ((a, 0, c) + un (2 * k)) S = Sg.prim L (a + (1 - k)) (c + k) S := by
    have ⟨_, _, _, _⟩ := dom_ne s
    --> left✝² : S.1 ≠ 0;  left✝¹ : S.2.1 ≠ 0;  left✝ : S.2.2 ≠ 0;  right✝ : det S ≠ 0
    refine Dv.unique s e (y.tow S s _ _ (by omega)) ?_
    --> ⊢ Dv S (un (2 * k)) (Sg.prim L a c) (Sg.prim L (a + (1 - k)) (c + k) S)
    have e j u f v := (h.1.sg_kernel k l a (by omega) c (by omega) j u f v).1.resolve_left (by split <;> omega)
    --> e : ∀ j < 5, ∀ f < 5, ∑ i ∈ range 5, sgCo a c i 1 = 0 ∧ sgCo (a + (1 - k)) (c + k) j f = sgNext a c j f k
    unfold Sg.prim
    --> ⊢ Dv S (un (2 * k)) (fun S => ∑ j ∈ range 5, mo S a c j * ∑ f ∈ range 5, kc a c j f * L f S) (∑ j ∈ range 5, mo S (a + (1 - k)) (c + k) j * ∑ f ∈ range 5, kc (a + (1 - k)) (c + k) j f * L f S)
    dv [Dv.mo s, y.logs S s]
    rw [tele fun j => (∑ i ∈ range j, sgCo a c i 1 : ℝ) * 288⁻¹ ^ 2 * mo S a c j * L 0 S * co (2 - 2 * k) S / det S, (e 0 (by simp) 0 (by simp)).1]
    --> ⊢ ∑ i ∈ range 5, ?m.318 i + (↑0 * 288⁻¹ ^ 2 * mo S a c 5 * L 0 S * co (2 - 2 * k) S / det S - ↑(∑ i ∈ range 0, sgCo a c i 1) * 288⁻¹ ^ 2 * mo S a c 0 * L 0 S * co (2 - 2 * k) S / det S) = ∑ j ∈ range 5, …
    · exact add_eq_left.2 (by simp)
    intro j u
    --> j : ℕ;  u : j < 5  ⊢ (long)
    simp only [sum_range_succ, sum_range_zero, kc, fun f v => (e j u f v).2, Nat.reduceLT, sgNext, Nat.mod_eq_of_lt (show j + 1 < 8 by omega), mo, pow_succ _ j,
      Nat.cast_sub (R := ℂ) (show a ≤ 4 by omega), Nat.cast_sub (R := ℂ) (show c ≤ 4 by omega)]
    generalize (_ : ℂ) ^ j = w
    --> w : ℂ  ⊢ (long)
    interval_cases k <;> simp (disch := first | with_reducible assumption | omega) only [pow_sub₀] <;> simp <;> field_simp <;> unfold det <;> ring
  induction c with
  --> ih : c < 5 → ∀ S ∈ dom σ, T (a, 0, c) S = Sg.prim L a c S;  q : c + 1 < 5
  --> ⊢ ∀ S ∈ dom σ, T (a, 0, c + 1) S = Sg.prim L a (c + 1) S
  | succ c ih => exact n 1 one_lt_two ⟨p, q⟩ (ih q.le)
  --> q : 0 < 5  ⊢ ∀ S ∈ dom σ, T (a, 0, 0) S = Sg.prim L a 0 S
  | zero => induction a with
    --> p : 0 < 5  ⊢ ∀ S ∈ dom σ, T (0, 0, 0) S = Sg.prim L 0 0 S
    | zero => exact fun S _ => congrFun y.base S
    --> ih : a < 5 → ∀ S ∈ dom σ, T (a, 0, 0) S = Sg.prim L a 0 S;  p : a + 1 < 5
    --> ⊢ ∀ S ∈ dom σ, T (a + 1, 0, 0) S = Sg.prim L (a + 1) 0 S
    | succ a ih => exact n 0 two_pos ⟨p, q⟩ (ih p.le)

theorem edge (s : S ∈ dom σ) : T (4, 0, 0) S = S.1⁻¹ ^ 4 * gg (L 1 S) (L 0 S) (det S) 0 ∧
    T (0, 0, 4) S = gg (L 1 S - L 2 S) (L 0 S) (schur S) 0 + gg 1 0 S.1 0 * L 2 S := by
  have ⟨_, _, _, _⟩ := dom_ne s
  --> left✝² : S.1 ≠ 0;  left✝¹ : S.2.1 ≠ 0;  left✝ : S.2.2 ≠ 0;  right✝ : det S ≠ 0
  have ⟨a, b⟩ := all2.1 fun k l j p f q => (h.1.sg_kernel k l j p j p j p f q).2.1
  --> a : ∀ j < 5, ∀ f < 5, sgCo (4 - 4 * 0) (4 * 0) j f = 288 * (-1) ^ j * ↑(Nat.choose 4 j) * if f = 0 then -25 else if f = 1 then 12 else if f = 2 ∧ 0 < j then -12 * ↑0 else 0
  --> b : ∀ j < 5, ∀ f < 5, sgCo (4 - 4 * 1) (4 * 1) j f = 288 * (-1) ^ j * ↑(Nat.choose 4 j) * if f = 0 then -25 else if f = 1 then 12 else if f = 2 ∧ 0 < j then -12 * ↑1 else 0
  simp [y.prim _ _ S s, Sg.prim, sum_range_succ, kc, a, b, mo, gg, ac, her_zero, schur, Nat.choose]
  unfold det
  and_intros <;> field

theorem cb (s : S ∈ dom σ) {a e b} (A : Dv S (un 1) a (L 0 S * (-2 * S.2.1) / det S)) (j m) (l : e < 2 ∧ b < 255) :
    type_of% (Dv.cb (A.gg (y.logs S s _ 0) (Dv.det.congr (by simp)) (dom_ne s).2.2.2) (dom_ne s).2.1 j m l) :=
  .cb (A.gg (y.logs S s _ 0) (Dv.det.congr (by simp)) (dom_ne s).2.2.2) (dom_ne s).2.1 j m l

theorem axes {a b c} (l : b < 256) (p : a = 0 ∨ c = 4) :
    ∀ S ∈ dom σ, T (4 + a, b, c) S = S.1⁻¹ ^ 4 * S.1 ^ c * S.2.2 ^ a * Sg.cb S.2.1 0 0 (c + a) b (gg (L 1 S) (L 0 S) (det S)) := fun S s => by
  --> ⊢ T (4 + a, b, c) S = S.1⁻¹ ^ 4 * S.1 ^ c * S.2.2 ^ a * (Sg.cb S.2.1 0 0 (c + a) b) (gg (L 1 S) (L 0 S) (det S))
  have ⟨_, _, _, d⟩ := dom_ne s
  --> left✝² : S.1 ≠ 0;  left✝¹ : S.2.1 ≠ 0;  left✝ : S.2.2 ≠ 0;  d : det S ≠ 0
  have g H := Dv.gg (y.logs S s H 1) (y.logs S s H 0) .det d
  --> g : ∀ (H : V) (m : ℕ), Dv S H (fun S => gg (L 1 S) (L 0 S) (det S) m) ((H.1 * S.2.2 + S.1 * H.2.2 - 2 * S.2.1 * H.2.1) * gg (L 1 S) (L 0 S) (det S) (m + 1))
  match a, b, c with
  --> l : 0 < 256;  p : 0 = 0 ∨ 0 = 4
  --> ⊢ T (4 + 0, 0, 0) S = S.1⁻¹ ^ 4 * S.1 ^ 0 * S.2.2 ^ 0 * (Sg.cb S.2.1 0 0 (0 + 0) 0) (gg (L 1 S) (L 0 S) (det S))
  | 0, 0, 0 => simp [y.edge s]
  | 0, 0, c + 1 =>
    --> l : 0 < 256;  p : 0 = 0 ∨ c + 1 = 4
    --> ⊢ T (4 + 0, 0, c + 1) S = S.1⁻¹ ^ 4 * S.1 ^ (c + 1) * S.2.2 ^ 0 * (Sg.cb S.2.1 0 0 (c + 1 + 0) 0) (gg (L 1 S) (L 0 S) (det S))
    refine Dv.unique s (axes (c := c) l (.inl rfl)) (y.tow S s _ 2 (by simp)) ?_
    --> ⊢ Dv S (un 2) (fun S => S.1⁻¹ ^ 4 * S.1 ^ c * S.2.2 ^ 0 * (Sg.cb S.2.1 0 0 (c + 0) 0) (gg (L 1 S) (L 0 S) (det S))) (… * …)
    simp only [cb_zero, if_true]
    --> ⊢ Dv S (un 2) (fun S => S.1⁻¹ ^ 4 * S.1 ^ c * S.2.2 ^ 0 * gg (L 1 S) (L 0 S) (det S) (c + 0)) (… * gg (L 1 S) (L 0 S) (det S) (c + 1 + 0))
    dv [g]
    --> ⊢ ((↑4 * (-(S.1 ^ 2)⁻¹ * (un 2).1) / S.1⁻¹ * S.1⁻¹ ^ 4 * S.1 ^ c + S.1⁻¹ ^ 4 * (↑c * (un 2).1 / S.1 * S.1 ^ c)) * S.2.2 ^ 0 + S.1⁻¹ ^ 4 * S.1 ^ c * (↑0 * (un 2).2.2 / S.2.2 * S.2.2 ^ 0)) * gg (L 1 S) (L 0 S) (det S) (c + 0) + S.1⁻¹ ^ 4 * S.1 ^ c * S.2.2 ^ 0 * (((un 2).1 * S.2.2 + S.1 * (un 2).2.2 - 2 * S.2.1 * (un 2).2.1) * gg (L 1 S) (L 0 S) (det S) (c + 0 + 1)) = … * …
    simp; /-> ⊢ (S.1 ^ 4)⁻¹ * S.1 ^ c * (S.1 * gg (L 1 S) (L 0 S) (det S) (c + 1)) = (S.1 ^ 4)⁻¹ * S.1 ^ (c + 1) * gg (L 1 S) (L 0 S) (det S) (c + 1) -/ ring
  | a + 1, 0, c =>
    --> l : 0 < 256;  p : a + 1 = 0 ∨ c = 4
    --> ⊢ T (4 + (a + 1), 0, c) S = S.1⁻¹ ^ 4 * S.1 ^ c * S.2.2 ^ (a + 1) * (Sg.cb S.2.1 0 0 (c + (a + 1)) 0) (gg (L 1 S) (L 0 S) (det S))
    refine Dv.unique s (axes (a := a) (c := c) l (by omega)) (y.tow S s _ 0 three_pos) ?_
    --> ⊢ Dv S (un 0) (fun S => S.1⁻¹ ^ 4 * S.1 ^ c * S.2.2 ^ a * (Sg.cb S.2.1 0 0 (c + a) 0) (gg (L 1 S) (L 0 S) (det S))) (… * …)
    simp only [cb_zero, if_true]
    --> ⊢ Dv S (un 0) (fun S => S.1⁻¹ ^ 4 * S.1 ^ c * S.2.2 ^ a * gg (L 1 S) (L 0 S) (det S) (c + a)) (… * gg (L 1 S) (L 0 S) (det S) (c + (a + 1)))
    dv [g]
    --> ⊢ ((↑4 * (-(S.1 ^ 2)⁻¹ * (un 0).1) / S.1⁻¹ * S.1⁻¹ ^ 4 * S.1 ^ c + S.1⁻¹ ^ 4 * (↑c * (un 0).1 / S.1 * S.1 ^ c)) * S.2.2 ^ a + S.1⁻¹ ^ 4 * S.1 ^ c * (↑a * (un 0).2.2 / S.2.2 * S.2.2 ^ a)) * gg (L 1 S) (L 0 S) (det S) (c + a) + S.1⁻¹ ^ 4 * S.1 ^ c * S.2.2 ^ a * (((un 0).1 * S.2.2 + S.1 * (un 0).2.2 - 2 * S.2.1 * (un 0).2.1) * gg (L 1 S) (L 0 S) (det S) (c + a + 1)) = … * …
    simp [show c = 4 by omega, add_assoc]; /-> ⊢ (-(4 * (S.1 ^ 2)⁻¹ * S.1 * (S.1 ^ 4)⁻¹ * S.1 ^ 4) + (S.1 ^ 4)⁻¹ * (4 / S.1 * S.1 ^ 4)) * S.2.2 ^ a * gg (L 1 S) (L 0 S) (det S) (4 + a) + (S.1 ^ 4)⁻¹ * S.1 ^ 4 * S.2.2 ^ a * (S.2.2 * gg (L 1 S) (L 0 S) (det S) (4 + (a + 1))) = (S.1 ^ 4)⁻¹ * S.1 ^ 4 * S.2.2 ^ (a + 1) * gg (L 1 S) (L 0 S) (det S) (4 + (a + 1)) -/ field
  | a, b + 1, c =>
    --> l : b + 1 < 256
    --> ⊢ T (4 + a, b + 1, c) S = S.1⁻¹ ^ 4 * S.1 ^ c * S.2.2 ^ a * (Sg.cb S.2.1 0 0 (c + a) (b + 1)) (gg (L 1 S) (L 0 S) (det S))
    refine Dv.unique s (axes (b := b) l.le p) (y.tow S s _ 1 (by simp)) ?_
    --> ⊢ Dv S (un 1) (fun S => S.1⁻¹ ^ 4 * S.1 ^ c * S.2.2 ^ a * (Sg.cb S.2.1 0 0 (c + a) b) (gg (L 1 S) (L 0 S) (det S))) (S.1⁻¹ ^ 4 * S.1 ^ c * S.2.2 ^ a * …)
    have g := @y.cb (s := s) (A := (y.logs S s _ 1).congr (by simp))
    --> g : Fact Facts → ∀ (e b j m : ℕ), e < 2 ∧ b < 255 → Dv S (un 1) (fun S => (Sg.cb S.2.1 e j m b) (gg (L 1 S) (L 0 S) (det S))) ((Sg.cb S.2.1 e j m (b + 1)) (gg (L 1 S) (L 0 S) (det S)) - 2 * ↑j / S.2.1 * (Sg.cb S.2.1 e j m b) (gg (L 1 S) (L 0 S) (det S)) - 2 * ↑e * fall (2 * ↑j) b * S.2.1⁻¹ ^ (b + 1) * gg (L 1 S) (L 0 S) (det S) m)
    dv [g]
    simp

theorem euler (α : Ix) : ∀ S ∈ dom σ, 0 = S.1 * T (4 + (α.1 + 1), α.2) S - S.2.2 * T (4 + α.1, α.2.1, α.2.2 + 1) S + (4 + α.1 - α.2.2) * T (4 + α.1, α.2) S := by
  revert α
  --> ⊢ ∀ (α : Ix), …
  refine tow_ext (T := 0) (fun _ _ _ _ _ => .const) (fun S s (a, b, c) k l => ?_) 0 fun S s => ?_
  --> S : V;  s : S ∈ dom σ;  k : ℕ;  l : k < 3;  a b c : ℕ  ⊢ (long)
  · beta_reduce
    dv [y.tow S s _ k l]
    interval_cases k <;> simp <;> ring_nf
  --> S : V;  s : S ∈ dom σ
  --> ⊢ 0 0 S = S.1 * T (4 + (0.1 + 1), 0.2) S - S.2.2 * T (4 + 0.1, 0.2.1, 0.2.2 + 1) S + (4 + ↑0.1 - ↑0.2.2) * T (4 + 0.1, 0.2) S
  have ⟨_, _, _, d⟩ := dom_ne s
  --> left✝² : S.1 ≠ 0;  left✝¹ : S.2.1 ≠ 0;  left✝ : S.2.2 ≠ 0;  d : det S ≠ 0
  have g k l := Dv.unique s (fun _ s => (y.edge s).1) (y.tow S s _ k l) (.mul (.pow (.inv .x ‹_›) (by simpa)) (.gg (y.logs S s _ 1) (y.logs S s _ 0) .det d 0))
  --> g : ∀ k < 3, T ((4, 0, 0) + un k) S = ↑4 * (-(S.1 ^ 2)⁻¹ * (un k).1) / S.1⁻¹ * S.1⁻¹ ^ 4 * gg (L 1 S) (L 0 S) (det S) 0 + S.1⁻¹ ^ 4 * (((un k).1 * S.2.2 + S.1 * (un k).2.2 - 2 * S.2.1 * (un k).2.1) * gg (L 1 S) (L 0 S) (det S) (0 + 1))
  simp only [all3] at g
  simp at g
  --> g : T (5, 0, 0) S = -(4 * (S.1 ^ 2)⁻¹ * S.1 * (S.1 ^ 4)⁻¹ * gg (L 1 S) (L 0 S) (det S) 0) + (S.1 ^ 4)⁻¹ * (S.2.2 * gg (L 1 S) (L 0 S) (det S) 1) ∧ T (4, 1, 0) S = -((S.1 ^ 4)⁻¹ * (2 * S.2.1 * gg (L 1 S) (L 0 S) (det S) 1)) ∧ T (4, 0, 1) S = (S.1 ^ 4)⁻¹ * (S.1 * gg (L 1 S) (L 0 S) (det S) 1)
  simp [← Prod.mk_zero_zero, g, y.edge s]; /-> ⊢ 0 = S.1 * (-(4 * (S.1 ^ 2)⁻¹ * S.1 * (S.1 ^ 4)⁻¹ * gg (L 1 S) (L 0 S) (det S) 0) + (S.1 ^ 4)⁻¹ * (S.2.2 * gg (L 1 S) (L 0 S) (det S) 1)) - S.2.2 * ((S.1 ^ 4)⁻¹ * (S.1 * gg (L 1 S) (L 0 S) (det S) 1)) + 4 * ((S.1 ^ 4)⁻¹ * gg (L 1 S) (L 0 S) (det S) 0) -/ field

variable (s : S ∈ dom σ) {a b c d : ℕ}
include s

theorem part0 (l : a + b ≤ n ∧ b ≤ n ∧ n < 256 ∧ d ≤ 4) :
    CT b (fun t => rw0 S (cor n S.2.1 t 0 0) a d (L 1 S • aa n (det S) 0 + L 0 S • aa n (det S) 1)) (2⁻¹ ^ b * T (4 + a, b, 4 - d) S) := by
  have := (dom_ne s).1
  --> this : S.1 ≠ 0
  induction a generalizing d with simp only [rw0]
  | zero =>
    --> l : 0 + b ≤ n ∧ b ≤ n ∧ n < 256 ∧ d ≤ 4
    --> ⊢ CT b (fun t => (S.1⁻¹ ^ d • cor n S.2.1 t 0 0 (4 - d)) …) (2⁻¹ ^ b * T (4 + 0, b, 4 - d) S)
    refine ((cor_ct (by omega) ..).smul _).congr (fun _ => rfl) ?_
    --> ⊢ 2⁻¹ ^ b * T (4 + 0, b, 4 - d) S = S.1⁻¹ ^ d * (2⁻¹ ^ b * (Sg.cb S.2.1 0 0 (4 - d) b) (gg (L 1 S) (L 0 S) (det S)))
    rw [y.axes (by omega) (.inl rfl) S s, pow_sub₀ _ this l.2.2.2]
    --> ⊢ 2⁻¹ ^ b * (S.1⁻¹ ^ 4 * (S.1 ^ 4 * (S.1 ^ d)⁻¹) * S.2.2 ^ 0 * (Sg.cb S.2.1 0 0 (4 - d + 0) b) (gg (L 1 S) (L 0 S) (det S))) = …
    simp [field]
  | succ a ih =>
    --> ih : ∀ {d : ℕ}, a + b ≤ n ∧ b ≤ n ∧ n < 256 ∧ d ≤ 4 → CT b (fun t => (rw0 S (cor n S.2.1 t 0 0) a d) (L 1 S • aa n (det S) 0 + L 0 S • aa n (det S) 1)) (2⁻¹ ^ b * T (4 + a, b, 4 - d) S)
    --> l : a + 1 + b ≤ n ∧ b ≤ n ∧ n < 256 ∧ d ≤ 4
    --> ⊢ CT b (fun t => (if d = 0 then S.2.2 ^ (a + 1) • cor n S.2.1 t 0 0 (a + 1 + 4) else S.1⁻¹ • (S.2.2 • rw0 S (cor n S.2.1 t 0 0) a (d - 1) + -(↑a + ↑d) • rw0 S (cor n S.2.1 t 0 0) a d)) …) (2⁻¹ ^ b * T (4 + (a + 1), b, 4 - d) S)
    split_ifs with e
    --> e : d = 0  ⊢ CT b (fun t => (S.2.2 ^ (a + 1) • cor n S.2.1 t 0 0 (a + 1 + 4)) …) …
    · refine ((cor_ct (by omega) ..).smul _).congr (fun _ => rfl) ?_
      --> ⊢ 2⁻¹ ^ b * T (4 + (a + 1), b, 4 - d) S = S.2.2 ^ (a + 1) * (2⁻¹ ^ b * (Sg.cb S.2.1 0 0 (a + 1 + 4) b) (gg (L 1 S) (L 0 S) (det S)))
      rw [y.axes (by omega) (by omega) S s]
      --> ⊢ 2⁻¹ ^ b * (S.1⁻¹ ^ 4 * S.1 ^ (4 - d) * S.2.2 ^ (a + 1) * (Sg.cb S.2.1 0 0 (4 - d + (a + 1)) b) (gg (L 1 S) (L 0 S) (det S))) = …
      simp [e, add_comm 4, field]
    --> e : ¬d = 0  ⊢ CT b (fun t => (S.1⁻¹ • …) …) …
    refine ((((ih (by omega)).smul _).add ((ih (by omega)).smul _)).smul _).congr (fun _ => rfl) ?_
    --> ⊢ 2⁻¹ ^ b * T (4 + (a + 1), b, 4 - d) S = S.1⁻¹ * (S.2.2 * (2⁻¹ ^ b * T (4 + a, b, 4 - (d - 1)) S) + -(↑a + ↑d) * (2⁻¹ ^ b * T (4 + a, b, 4 - d) S))
    idx 4 - (d - 1) = 4 - d + 1
    --> ⊢ … = S.1⁻¹ * (S.2.2 * (2⁻¹ ^ b * T (4 + a, b, 4 - d + 1) S) + …)
    linear_combination (norm := (push_cast [l.2.2.2]; field)) -2⁻¹ ^ b * S.1⁻¹ * y.euler (a, b, 4 - d) S s

theorem part1 (p : a < 5) (q : c < 5) (l : b < 256) : T (a, b, c) S = ∑ j ∈ range 5, mo S a c j *
    (kc a c j 1 * Sg.cb S.2.1 0 j 4 b (gg (L 1 S) (L 0 S) (det S)) + -kc a c j 4 * Sg.cb S.2.1 1 j 4 b (gg (L 1 S - L 2 S - L 3 S) (L 0 S) (det S)) +
    (∑ f ∈ range 5, kc a c j f * L f S - kc a c j 1 * L 1 S) * (fall (2 * j) b * S.2.1⁻¹ ^ b)) := by
  induction b generalizing S with have ⟨_, _, _, d⟩ := dom_ne s
  --> l : 0 < 256;  left✝² : S.1 ≠ 0;  left✝¹ : S.2.1 ≠ 0;  left✝ : S.2.2 ≠ 0;  d : det S ≠ 0
  --> ⊢ T (a, 0, c) S = ∑ j ∈ range 5, mo S a c j * (kc a c j 1 * (Sg.cb S.2.1 0 j 4 0) (gg (L 1 S) (L 0 S) (det S)) + -kc a c j 4 * (Sg.cb S.2.1 1 j 4 0) … + … * (fall (2 * ↑j) 0 * S.2.1⁻¹ ^ 0))
  | zero => simp [y.prim p q S s, Sg.prim, gg_four, d]
  | succ b ih =>
    --> ih : ∀ {S : V}, S ∈ dom σ → b < 256 → T (a, b, c) S = ∑ j ∈ range 5, mo S a c j * (kc a c j 1 * (Sg.cb S.2.1 0 j 4 b) (gg (L 1 S) (L 0 S) (det S)) + -kc a c j 4 * (Sg.cb S.2.1 1 j 4 b) (gg (L 1 S - L 2 S - L 3 S) (L 0 S) (det S)) + (∑ f ∈ range 5, kc a c j f * L f S - kc a c j 1 * L 1 S) * (fall (2 * ↑j) b * S.2.1⁻¹ ^ b))
    --> l : b + 1 < 256;  left✝² : S.1 ≠ 0;  left✝¹ : S.2.1 ≠ 0;  left✝ : S.2.2 ≠ 0;  d : det S ≠ 0
    --> ⊢ T (a, b + 1, c) S = ∑ j ∈ range 5, mo S a c j * (kc a c j 1 * (Sg.cb S.2.1 0 j 4 (b + 1)) (gg (L 1 S) (L 0 S) (det S)) + -kc a c j 4 * (Sg.cb S.2.1 1 j 4 (b + 1)) … + … * (fall (2 * ↑j) (b + 1) * S.2.1⁻¹ ^ (b + 1)))
    refine Dv.unique s (fun S s => ih s l.le) (y.tow S s _ 1 (by simp)) (.sum fun j _ => ?_)
    --> j : ℕ;  x✝ : j < 5
    --> ⊢ Dv S (un 1) (fun S => mo S a c j * (kc a c j 1 * (Sg.cb S.2.1 0 j 4 b) (gg (L 1 S) (L 0 S) (det S)) + -kc a c j 4 * (Sg.cb S.2.1 1 j 4 b) … + … * (fall (2 * ↑j) b * S.2.1⁻¹ ^ b))) (mo S a c j * (kc a c j 1 * (Sg.cb S.2.1 0 j 4 (b + 1)) (gg (L 1 S) (L 0 S) (det S)) + -kc a c j 4 * (Sg.cb S.2.1 1 j 4 (b + 1)) (gg (L 1 S - L 2 S - L 3 S) (L 0 S) (det S)) + (∑ f ∈ range 5, kc a c j f * L f S - kc a c j 1 * L 1 S) * …))
    have A := y.logs S s (un 1)
    --> A : ∀ (f : ℕ), Dv S (un 1) (L f) (if f = 1 then L 0 S * ((un 1).1 * S.2.2 + S.1 * (un 1).2.2 - 2 * S.2.1 * (un 1).2.1) / det S else if f = 2 then L 0 S * (un 1).2.2 / S.2.2 else if f = 3 then L 0 S * (un 1).1 / S.1 else if f = 4 then L 1 S * (un 1).1 / S.1 + (L 1 S - L 2 S) * (un 1).2.2 / S.2.2 - 2 * (L 1 S - L 2 S - L 3 S) * (un 1).2.1 / S.2.1 else 0)
    have f := @y.cb (s := s) (A := (A 1).congr (by simp))
    --> f : Fact Facts → ∀ (e b j m : ℕ), e < 2 ∧ b < 255 → Dv S (un 1) (fun S => (Sg.cb S.2.1 e j m b) (gg (L 1 S) (L 0 S) (det S))) ((Sg.cb S.2.1 e j m (b + 1)) (gg (L 1 S) (L 0 S) (det S)) - 2 * ↑j / S.2.1 * (Sg.cb S.2.1 e j m b) (gg (L 1 S) (L 0 S) (det S)) - 2 * ↑e * fall (2 * ↑j) b * S.2.1⁻¹ ^ (b + 1) * gg (L 1 S) (L 0 S) (det S) m)
    have g := @y.cb (s := s) (A := (((A 1).sub (A 2)).sub (A 3)).congr (by simp))
    --> g : Fact Facts → ∀ (e b j m : ℕ), e < 2 ∧ b < 255 → Dv S (un 1) (fun S => (Sg.cb S.2.1 e j m b) (gg (L 1 S - L 2 S - L 3 S) (L 0 S) (det S))) ((Sg.cb S.2.1 e j m (b + 1)) (gg (L 1 S - L 2 S - L 3 S) (L 0 S) (det S)) - 2 * ↑j / S.2.1 * (Sg.cb S.2.1 e j m b) (gg (L 1 S - L 2 S - L 3 S) (L 0 S) (det S)) - 2 * ↑e * fall (2 * ↑j) b * S.2.1⁻¹ ^ (b + 1) * gg (L 1 S - L 2 S - L 3 S) (L 0 S) (det S) m)
    dv [f, g, A, Dv.mo s]
    simp [fall_succ, gg_four, d, sum_range_succ]; field

theorem part2 (o a b c) : T (o + a, b, 4 + c) S = 2 ^ b * ∑ m ∈ range (c + 1), c.choose m * (fall 2⁻¹ m * S.2.2⁻¹ ^ m *
    gs (wq S (b + 2 * (c - m))) o (a + b + (c - m)) (gg (L 1 S - L 2 S) (L 0 S) (schur S))) + 0 ^ b * gg 1 0 S.1 (o + a) * gg (L 2 S) (L 0 S) S.2.2 (4 + c) := by
  have Z {S} (s : S ∈ dom σ) H := have ⟨_, _, n, d⟩ := dom_ne s
    Dv.gg (((y.logs S s H 1).sub (y.logs S s H 2)).congr (by simp [schur_eq n, lin]; field_simp; unfold det; ring)) (y.logs S s H 0) (.schur n) (ne_zero_of_re_pos (schur_pos s.1))
  --> Z : ∀ {S : V}, S ∈ dom σ → ∀ (H : V) (m : ℕ), Dv S H (fun S => gg (L 1 S - L 2 S) (L 0 S) (schur S) m) (lin (-S.2.1 / S.2.2) H * gg (L 1 S - L 2 S) (L 0 S) (schur S) (m + 1))
  have X {S} (s : S ∈ dom σ) H := Dv.gg (a := fun _ => 1) (c := fun _ => 0) (H := H) (Dv.const.congr (by simp)) .const .x (dom_ne s).1
  --> X : ∀ {S : V}, S ∈ dom σ → ∀ (H : V) (m : ℕ), Dv S H (fun S => gg 1 0 S.1 m) (H.1 * gg 1 0 S.1 (m + 1))
  rw [show (o + a, b, 4 + c) = (o, 0, 4) + (a, b, c) by simp]
  --> ⊢ T ((o, 0, 4) + (a, b, c)) S = …
  generalize e : (a, b, c) = α
  --> α : ℕ × ℕ × ℕ;  e : (a, b, c) = α  ⊢ T ((o, 0, 4) + α) S = …
  obtain ⟨rfl, rfl, rfl⟩ : a = α.1 ∧ b = α.2.1 ∧ c = α.2.2 := by simp [← e]
  --> ⊢ T ((o, 0, 4) + α) S = 2 ^ α.2.1 * ∑ m ∈ range (α.2.2 + 1), ↑(α.2.2.choose m) * (fall 2⁻¹ m * S.2.2⁻¹ ^ m * (gs (wq S (α.2.1 + 2 * (α.2.2 - m))) o (α.1 + α.2.1 + (α.2.2 - m))) …) + 0 ^ α.2.1 * gg 1 0 S.1 (o + α.1) * gg (L 2 S) (L 0 S) S.2.2 (4 + α.2.2)
  clear e
  revert S; revert α
  --> ⊢ ∀ (α : ℕ × ℕ × ℕ) {S : V}, S ∈ dom σ → …
  refine tow_ext y.tow (fun S s (a, b, c) k l => ?_) _ ?_
  --> x✝ : Ix;  k : ℕ;  l : k < 3  ⊢ (long)
  · have ⟨_, _, n, _⟩ := dom_ne s
    --> left✝¹ : S.1 ≠ 0;  left✝ : S.2.1 ≠ 0;  n : S.2.2 ≠ 0;  right✝ : det S ≠ 0  ⊢ (long)
    dsimp only
    dv [Dv.gs (Z s _) s, X s, Dv.gg (y.logs S s _ 2) (y.logs S s _ 0) .y n]
    refine congrArg₂ _ ?_ (by interval_cases k <;> simp [add_assoc])
    interval_cases k <;> simp only [un, Nat.reduceEqDiff, ↓reduceIte, Prod.mk_add_mk, add_zero, mul_zero, zero_mul, zero_add]
    on_goal 3 => rw [sum_choose_succ_mul fun m i => fall 2⁻¹ m * S.2.2⁻¹ ^ m * gs (wq S (b + 2 * i)) o (a + b + i) _, ← sum_add_distrib]
    --> l : 0 < 3  ⊢ (long)
    all_goals
      simp only [mul_sum]
      refine sum_ext fun m _ => ?_
      try rw [show c + 1 - m = c - m + 1 by omega, fall_succ]
      ring_nf
    --> l : 2 < 3;  m : ℕ;  x✝ : m < c + 1  ⊢ (long)
    field
  --> ⊢ ∀ S ∈ dom σ, T (o, 0, 4) S = 2 ^ 0.2.1 * ∑ m ∈ range (0.2.2 + 1), ↑(0.2.2.choose m) * (fall 2⁻¹ m * S.2.2⁻¹ ^ m * (gs (wq S (0.2.1 + 2 * (0.2.2 - m))) o (0.1 + 0.2.1 + (0.2.2 - m))) …) + 0 ^ 0.2.1 * gg 1 0 S.1 (o + 0.1) * gg (L 2 S) (L 0 S) S.2.2 (4 + 0.2.2)
  simp +contextual [gs, wq, gg_four, fun S s => (dom_ne (S := S) (σ := σ) s).2.2.1, -Prod.forall]
  --> ⊢ ∀ S ∈ dom σ, T (o, 0, 4) S = gg (L 1 S - L 2 S) (L 0 S) (schur S) o + gg 1 0 S.1 o * L 2 S
  induction o with intro S s
  --> ⊢ T (0, 0, 4) S = gg (L 1 S - L 2 S) (L 0 S) (schur S) 0 + gg 1 0 S.1 0 * L 2 S
  | zero => exact (y.edge s).2
  | succ o ih =>
    --> ih : ∀ S ∈ dom σ, T (o, 0, 4) S = gg (L 1 S - L 2 S) (L 0 S) (schur S) o + gg 1 0 S.1 o * L 2 S
    --> ⊢ T (o + 1, 0, 4) S = gg (L 1 S - L 2 S) (L 0 S) (schur S) (o + 1) + gg 1 0 S.1 (o + 1) * L 2 S
    refine Dv.unique s ih (y.tow S s _ 0 three_pos) ?_
    --> ⊢ Dv S (un 0) (fun S => gg (L 1 S - L 2 S) (L 0 S) (schur S) o + gg 1 0 S.1 o * L 2 S) (… + gg 1 0 S.1 (o + 1) * L 2 S)
    dv [Z s, X s, y.logs S s]
    simp [lin]

theorem ct {α : Ix} (l : ♯α ≤ n + d ∧ α.2.1 ≤ n) (p : n < 156 ∧ d < 5) :
    CT (α.2.1 + 2 * (α.2.2 - d)) (fun t => ∑ f ∈ range 5, L f S * out (part d α) f (uv S n d α t)) (2⁻¹ ^ α.2.1 * T ((4 - d, 0, 4 - d) + α) S) := by
  obtain ⟨a, b, c⟩ := α
  --> a b c : ℕ;  l : (a, b, c).1 + (a, b, c).2.1 + (a, b, c).2.2 ≤ n + d ∧ (a, b, c).2.1 ≤ n
  --> ⊢ CT ((a, b, c).2.1 + 2 * ((a, b, c).2.2 - d)) (fun t => ∑ f ∈ range 5, L f S * out (part d (a, b, c)) f (uv S n d (a, b, c) t)) (2⁻¹ ^ (a, b, c).2.1 * T ((4 - d, 0, 4 - d) + (a, b, c)) S)
  simp only [part, Prod.mk_add_mk, zero_add] at l ⊢
  --> l : a + b + c ≤ n + d ∧ b ≤ n
  --> ⊢ CT (b + 2 * (c - d)) (fun t => ∑ x ∈ range 5, L x S * out (if d ≤ c then 2 else if d ≤ a then 0 else 1) x (uv S n d (a, b, c) t)) (2⁻¹ ^ b * T (4 - d + a, b, 4 - d + c) S)
  split_ifs with u v
  --> u : d ≤ c  ⊢ CT (b + 2 * (c - d)) (fun t => ∑ x ∈ range 5, L x S * out 2 x (uv S n d (a, b, c) t)) …
  · obtain ⟨c, rfl⟩ := u.dest
    --> l : a + b + (d + c) ≤ n + d ∧ b ≤ n;  u : d ≤ d + c
    --> ⊢ CT (b + 2 * (d + c - d)) (fun t => ∑ x ∈ range 5, L x S * out 2 x (uv S n d (a, b, d + c) t)) (2⁻¹ ^ b * T (4 - d + a, b, 4 - d + (d + c)) S)
    have k m (_ : m < c + 1) := CT.smul (c.choose m * fall 2⁻¹ m * S.2.2⁻¹ ^ m) <| .sum (n := a + b + (c - m) + 1) fun j _ =>
      .smul (gg (L 1 S - L 2 S) (L 0 S) (schur S) (4 - d + (a + b + (c - m) - j))) <| .poly (m := b + 2 * c) (wq S · j) (2 * m) (16 * ((a + b + (c - m)) / 8) + 16) (by omega)
    idx d + c - d = c ∧ 4 - d + (d + c) = 4 + c
    --> ⊢ CT (b + 2 * c) … (2⁻¹ ^ b * T (4 - d + a, b, 4 + c) S)
    refine ((CT.sum k).add (.smul (if a ≤ d ∧ b = 0 then dp (d - a) S.1 else 0) <| .sum (n := n + 1) fun i _ =>
      .smul ((L 2 S * ac 0 (4 + i) + L 0 S * ac 1 (4 + i)) * S.2.2⁻¹ ^ i) <| .term (n := 2 * i) (by omega))).congr (fun t => ?_) ?_
    --> t : ℂ
    --> ⊢ … = ∑ i ∈ range (c + 1), ↑(c.choose i) * fall 2⁻¹ i * S.2.2⁻¹ ^ i * ∑ i_1 ∈ range (a + b + (c - i) + 1), gg (L 1 S - L 2 S) (L 0 S) (schur S) (4 - d + (a + b + (c - i) - i_1)) * ∑ i_2 ∈ range (16 * ((a + b + (c - i)) / 8) + 16), wq S i_2 i_1 * t⁻¹ ^ (2 * i + i_2) + (if a ≤ d ∧ b = 0 then dp (d - a) S.1 else 0) * ∑ i ∈ range (n + 1), (L 2 S * ac 0 (4 + i) + L 0 S * ac 1 (4 + i)) * S.2.2⁻¹ ^ i * t⁻¹ ^ (2 * i)
    · rw [show ∀ U, ∑ f ∈ range 5, L f S * out 2 f U = ((L 1 S - L 2 S) * U 0 0 + L 0 S * U 0 1) + (L 2 S * U 1 0 + L 0 S * U 1 1) by
        intro; simp [sum_range_succ, out]; /-> U✝ : ℕ → ℕ → ℂ  ⊢ L 0 S * (U✝ 0 1 + U✝ 1 1) + L 1 S * U✝ 0 0 + L 2 S * (-U✝ 0 0 + U✝ 1 0) = (L 1 S - L 2 S) * U✝ 0 0 + L 0 S * U✝ 0 1 + (L 2 S * U✝ 1 0 + L 0 S * U✝ 1 1) -/ ring]
      --> ⊢ (L 1 S - L 2 S) * uv S n d (a, b, d + c) t 0 0 + L 0 S * uv S n d (a, b, d + c) t 0 1 + (L 2 S * uv S n d (a, b, d + c) t 1 0 + L 0 S * uv S n d (a, b, d + c) t 1 1) = …
      simp only [uv, ↓reduceIte, one_ne_zero, gs, comb, pt_apply, heat, sum_mul, mul_sum, ← sum_add_distrib, add_tsub_cancel_left]
      refine congrArg₂ _ (sum_ext fun _ _ => sum_ext fun _ _ => sum_ext fun _ _ => ?_) (sum_ext fun _ _ => by ring)
      --> x✝⁴ : x✝⁵ < c + 1;  x✝² : x✝³ < a + b + (c - x✝⁵) + 1;  x✝ : x✝¹ < 16 * ((a + b + (c - x✝⁵)) / 8) + 16
      --> ⊢ (long)
      simp (disch := omega) only [aa, if_pos, gg]; ring
    rw [y.part2 s, mul_add, inv_pow, inv_mul_cancel_left₀ (by simp)]
    refine congrArg₂ _ (sum_ext fun m _ => ?_) ?_
    --> m : ℕ;  x✝ : m < c + 1
    --> ⊢ ↑(c.choose m) * (fall 2⁻¹ m * S.2.2⁻¹ ^ m * (gs (wq S (b + 2 * (c - m))) (4 - d) (a + b + (c - m))) (gg (L 1 S - L 2 S) (L 0 S) (schur S))) = ↑(c.choose m) * fall 2⁻¹ m * S.2.2⁻¹ ^ m * ∑ i ∈ range (a + b + (c - m) + 1), gg (L 1 S - L 2 S) (L 0 S) (schur S) (4 - d + (a + b + (c - m) - i)) * if 2 * m ≤ b + 2 * c then wq S (b + 2 * c - 2 * m) i else 0
    · idx 2 * m ≤ b + 2 * c ∧ b + 2 * c - 2 * m = b + 2 * (c - m)
      --> ⊢ … = … * ∑ x ∈ range (a + b + (c - m) + 1), gg (L 1 S - L 2 S) (L 0 S) (schur S) (4 - d + (a + b + (c - m) - x)) * wq S (b + 2 * (c - m)) x
      simp only [gs, comb, pt_apply, mul_assoc, mul_comm (wq ..)]
    --> ⊢ (2 ^ b)⁻¹ * (0 ^ b * gg 1 0 S.1 (4 - d + a) * gg (L 2 S) (L 0 S) S.2.2 (4 + c)) = (if a ≤ d ∧ b = 0 then dp (d - a) S.1 else 0) * ∑ i ∈ range (n + 1), (L 2 S * ac 0 (4 + i) + L 0 S * ac 1 (4 + i)) * S.2.2⁻¹ ^ i * if b + 2 * c = 2 * i then 1 else 0
    have ⟨_, _, _, _⟩ := dom_ne s
    --> left✝² : S.1 ≠ 0;  left✝¹ : S.2.1 ≠ 0;  left✝ : S.2.2 ≠ 0;  right✝ : det S ≠ 0
    cases b <;> simp [show c ≤ n by omega, gg]
    --> l : a + 0 + (d + c) ≤ n + d ∧ 0 ≤ n
    --> ⊢ ac 0 (4 - d + a) * (S.1 ^ 4 * (S.1 ^ (4 - d + a))⁻¹) * ((L 2 S * ac 0 (4 + c) + L 0 S * ac 1 (4 + c)) * (S.2.2 ^ 4 * (S.2.2 ^ (4 + c))⁻¹)) = if a ≤ d then dp (d - a) S.1 * ((L 2 S * ac 0 (4 + c) + L 0 S * ac 1 (4 + c)) * (S.2.2 ^ c)⁻¹) else 0
    split_ifs with e
    --> e : a ≤ d
    --> ⊢ ac 0 (4 - d + a) * (S.1 ^ 4 * (S.1 ^ (4 - d + a))⁻¹) * ((L 2 S * ac 0 (4 + c) + L 0 S * ac 1 (4 + c)) * (S.2.2 ^ 4 * (S.2.2 ^ (4 + c))⁻¹)) = dp (d - a) S.1 * ((L 2 S * ac 0 (4 + c) + L 0 S * ac 1 (4 + c)) * (S.2.2 ^ c)⁻¹)
    · clear k
      obtain ⟨k, rfl⟩ := e.dest
      --> k : ℕ;  p : n < 156 ∧ a + k < 5;  u : a + k ≤ a + k + c
      --> l : a + 0 + (a + k + c) ≤ n + (a + k) ∧ 0 ≤ n;  e : a ≤ a + k
      --> ⊢ ac 0 (4 - (a + k) + a) * (S.1 ^ 4 * (S.1 ^ (4 - (a + k) + a))⁻¹) * … = dp (a + k - a) S.1 * …
      have : k < 5 := by omega
      idx 4 - (a + k) + a = 4 - k ∧ a + k - a = k
      --> ⊢ ac 0 (4 - k) * (S.1 ^ 4 * (S.1 ^ (4 - k))⁻¹) * … = dp k S.1 * …
      interval_cases k <;> simp [ac.eq_1 0 0, ac, fall_succ, dp, Nat.factorial] <;> field
    --> e : ¬a ≤ d
    --> ⊢ ac 0 (4 - d + a) * (S.1 ^ 4 * (S.1 ^ (4 - d + a))⁻¹) * ((L 2 S * ac 0 (4 + c) + L 0 S * ac 1 (4 + c)) * (S.2.2 ^ 4 * (S.2.2 ^ (4 + c))⁻¹)) = 0
    · simp [ac_zero (show 4 < 4 - d + a by omega)]
  --> u : ¬d ≤ c;  v : d ≤ a
  --> ⊢ CT (b + 2 * (c - d)) (fun t => ∑ x ∈ range 5, L x S * out 0 x (uv S n d (a, b, c) t)) …
  · idx c - d = 0 ∧ 4 - d + a = 4 + (a - d) ∧ 4 - d + c = 4 - (d - c)
    --> ⊢ CT (b + 2 * 0) … (2⁻¹ ^ b * T (4 + (a - d), b, 4 - (d - c)) S)
    exact (y.part0 (n := n) s (by omega)).congr (by simp [sum_range_succ, out, uv, add_comm]) rfl
  --> u : ¬d ≤ c;  v : ¬d ≤ a
  --> ⊢ CT (b + 2 * (c - d)) (fun t => ∑ x ∈ range 5, L x S * out 1 x (uv S n d (a, b, c) t)) …
  idx c - d = 0
  --> ⊢ CT (b + 2 * 0) … …
  have k e j a := cor_ct (b := b) (n := n) (m := 4) (by omega) S.2.1 e j a (L 0 S) (det S)
  --> k : ∀ (e j : ℕ) (a : ℂ), CT b (fun t => (cor n S.2.1 t e j 4) (a • aa n (det S) 0 + L 0 S • aa n (det S) 1)) (2⁻¹ ^ b * (Sg.cb S.2.1 e j 4 b) (gg a (L 0 S) (det S)))
  rw [y.part1 s (by omega) (by omega) (by omega), cut (n := d + 1) (fun _ _ _ => rfl) fun j p q => ?_, mul_sum]
  --> ⊢ CT (b + 2 * 0) … (∑ i ∈ range (d + 1), 2⁻¹ ^ b * (mo S (4 - d + a) (4 - d + c) i * (kc (4 - d + a) (4 - d + c) i 1 * (Sg.cb S.2.1 0 i 4 b) (gg (L 1 S) (L 0 S) (det S)) + -kc (4 - d + a) (4 - d + c) i 4 * (Sg.cb S.2.1 1 i 4 b) (gg (L 1 S - L 2 S - L 3 S) (L 0 S) (det S)) + (∑ f ∈ range 5, kc (4 - d + a) (4 - d + c) i f * L f S - kc (4 - d + a) (4 - d + c) i 1 * L 1 S) * (fall (2 * ↑i) b * S.2.1⁻¹ ^ b))))
  · refine (CT.sum (n := d + 1) fun j _ => let K := kc (4 - d + a) (4 - d + c) j
      ((((k 0 j (L 1 S)).smul (K 1)).add ((k 1 j (L 1 S - L 2 S - L 3 S)).smul (-K 4))).add
      ((hs_ct (n := n) (by omega) S.2.1 0 j 0).smul (∑ f ∈ range 5, K f * L f S - K 1 * L 1 S))).smul (mo S (4 - d + a) (4 - d + c) j)).congr (fun t => ?_)
      (sum_ext fun _ _ => by simp only [add_zero, her_fall]; /-> x✝ : x✝¹ < d + 1  ⊢ (long) -/ ring)
    --> t : ℂ
    --> ⊢ … = ∑ i ∈ range (d + 1), mo S (4 - d + a) (4 - d + c) i * (kc (4 - d + a) (4 - d + c) i 1 * (cor n S.2.1 t 0 i 4) (L 1 S • aa n (det S) 0 + L 0 S • aa n (det S) 1) + -kc (4 - d + a) (4 - d + c) i 4 * (cor n S.2.1 t 1 i 4) ((L 1 S - L 2 S - L 3 S) • aa n (det S) 0 + L 0 S • aa n (det S) 1) + … * hs n S.2.1 0 i 0 t)
    simp only [sum_range (n := 5), Fin.sum_univ_five]
    simp [out, uv, mul_sum, ← sum_neg_distrib, ← sum_add_distrib]
    exact sum_ext fun _ _ => by ring
  --> j : ℕ;  p : j < 5;  q : d + 1 ≤ j
  --> ⊢ mo S (4 - d + a) (4 - d + c) j * (kc (4 - d + a) (4 - d + c) j 1 * (Sg.cb S.2.1 0 j 4 b) (gg (L 1 S) (L 0 S) (det S)) + -kc (4 - d + a) (4 - d + c) j 4 * (Sg.cb S.2.1 1 j 4 b) (gg (L 1 S - L 2 S - L 3 S) (L 0 S) (det S)) + (∑ f ∈ range 5, kc (4 - d + a) (4 - d + c) j f * L f S - kc (4 - d + a) (4 - d + c) j 1 * L 1 S) * (fall (2 * ↑j) b * S.2.1⁻¹ ^ b)) = 0
  · simp [sum_range_succ, kc, fun f v => (h.1.sg_kernel 0 two_pos (4 - d + a) (by omega) (4 - d + c) (by omega) j p f v).2.2.resolve_right (by omega)]

end Sys
end G12.Sg
end
end

section -- Sg.Size
/-! The size and the denominator of a derivative of the kernel. -/

noncomputable section
namespace G12.Sg
open Finset Complex Numerics Fp

structure Site where
  (q : ℂ) (P : V) (u : ℕ) (κ M : ℝ) (L : ℕ → V → ℂ) (T : Ix → V → ℂ)
  sys : Sys P.2.1 L T
  mem : P ∈ dom P.2.1
  lt : u < 3
  log : ∀ f < 5, Zb 1 1 (L f P)
  lin : ∀ k < 3, Zb q M (co k P) ∧ ‖(co k P)⁻¹‖ ≤ M ∧ ‖co k P * (det P)⁻¹‖ ≤ κ
  inv : ‖(co u P)⁻¹‖ ≤ κ
  int : q ∈ ints ℂ ∧ q * det P ∈ ints ℂ
  one : 1 ≤ M

def Site.δ (y : Site) := y.q * det y.P * (y.q * co y.u y.P)

/-- Expressions with a weight, a bound and a denominator. -/
inductive Tame (y : Site) : ℕ → ℝ → ℂ → (V → ℂ) → Prop
  | const {d C z} : Zb d C z → Tame y 0 C d fun _ => z
  | quo (k) (l : k < 3 := by omega) : Tame y 1 y.κ y.δ fun S => co k S * (det S)⁻¹
  | lin (k) (l : k < 3 := by omega) : Tame y 2 y.M y.q (co k)
  | inv {k d C} : Zb d C (co k y.P)⁻¹ → k < 3 ∧ (k = y.u ∨ y.u = 1) → Tame y 1 C d fun S => (co k S)⁻¹
  | log (f) (l : f < 5 ∧ (y.u = 1 ∨ f < 2 + y.u / 2) := by omega) : Tame y 3 1 1 (y.L f)
  | add {r A B d f g} : Tame y r A d f → Tame y r B d g → Tame y r (A + B) d fun S => f S + g S
  | mul {r s A B d e f g} : Tame y r A d f → Tame y s B e g → Tame y (r + s) (A * B) (d * e) fun S => f S * g S
  | mono {r s A B d e f g} (a : Tame y r A d f) (w) (l : A ≤ B) (k : e = w * d := by ring1) (p : r ≤ s := by omega) (m : w ∈ ints ℂ := by whole)
    (h : ∀ S ∈ dom y.P.2.1, g S = f S := by exact fun _ _ => rfl) : Tame y s B e g

variable {y : Site} {r s k n : ℕ} {A B : ℝ} {d e z σ : ℂ} {f g : V → ℂ} {S H : V}

theorem co_ne (s : S ∈ dom σ) (k) : co k S ≠ 0 := by unfold co; /-> ⊢ (if k = 0 then S.1 else if k = 1 then S.2.1 else S.2.2) ≠ 0 -/ split_ifs <;> simp [dom_ne s]
theorem Dv.co (k) : Dv S H (co k) (co k H) := by rcases k with _ | _ | _; /-> ⊢ Dv S H (Sg.co 0) (Sg.co 0 H) -/ exacts [.x, .s, .y]
theorem Zb.sign (n : ℕ) : Zb 1 1 ((-1) ^ n) := ⟨by whole, by simp⟩
theorem Zb.bool (p) [Decidable p] : Zb 1 1 (if p then 1 else 0) := ⟨by whole, by split <;> simp⟩
theorem Zb.pow (a : Zb d A z) (n : ℕ) : Zb (d ^ n) (A ^ n) (z ^ n) := n.rec (sign 0) fun _ h => h.mul a
theorem mem_of (a : z ∈ ints ℂ) (h : d = z) : d ∈ ints ℂ := h ▸ a
theorem Site.pos (y : Site) : 0 ≤ y.κ := (norm_nonneg _).trans y.inv

namespace Tame
theorem zb (a : Tame y r A d f) : Zb d A (f y.P) := by
  induction a with
  | const a | inv a => exact a
  --> k : ℕ;  l : k < 3  ⊢ Zb y.δ y.κ ((fun S => co k S * (det S)⁻¹) y.P)
  | quo k l => exact ⟨mem_of (mul_mem (y.lin k l).1.1 (y.lin _ y.lt).1.1) (by unfold Site.δ; field [(dom_ne y.mem).2.2.2]), (y.lin k l).2.2⟩
  --> k : ℕ;  l : k < 3  ⊢ Zb y.q y.M (co k y.P)
  | lin k l => exact (y.lin k l).1
  --> f : ℕ;  l : f < 5 ∧ (y.u = 1 ∨ f < 2 + y.u / 2)  ⊢ Zb 1 1 (y.L f y.P)
  | log f l => exact y.log f l.1
  --> a✝¹ : Tame y r✝ A✝ d✝ f✝;  a✝ : Tame y r✝ B✝ d✝ g✝;  a : Zb d✝ A✝ (f✝ y.P);  b : Zb d✝ B✝ (g✝ y.P)
  --> ⊢ Zb d✝ (A✝ + B✝) ((fun S => f✝ S + g✝ S) y.P)
  | add _ _ a b => exact a.add b
  --> a✝¹ : Tame y r✝ A✝ d✝ f✝;  a✝ : Tame y s✝ B✝ e✝ g✝;  a : Zb d✝ A✝ (f✝ y.P);  b : Zb e✝ B✝ (g✝ y.P)
  --> ⊢ Zb (d✝ * e✝) (A✝ * B✝) ((fun S => f✝ S * g✝ S) y.P)
  | mul _ _ a b => exact a.mul b
  --> a✝ : Tame y r✝ A✝ d✝ f✝;  w : ℂ;  l : A✝ ≤ B✝;  k : e✝ = w * d✝;  p✝ : r✝ ≤ s✝;  m : w ∈ ints ℂ
  --> h : ∀ S ∈ dom y.P.2.1, g✝ S = f✝ S;  a : Zb d✝ A✝ (f✝ y.P)  ⊢ Zb e✝ B✝ (g✝ y.P)
  | mono _ w l k _ m h a => exact h _ y.mem ▸ a.mono w l k m

theorem le (a : Tame y r A d f) (l : A ≤ B) (k : e = d := by ring1) (p : r ≤ s := by omega) : Tame y s B e f := a.mono 1 l (by rw [k, one_mul]) p
theorem ext (a : Tame y r A d f) (h : ∀ S ∈ dom y.P.2.1, g S = f S) : Tame y r A d g := a.mono 1 le_rfl (h := h)
theorem sgn (h : Zb 1 B z) (a : Tame y r A d f) : Tame y r (B * A) d fun S => z * f S := ((const h).mul a).le le_rfl
theorem zero (h : 0 ≤ A) : Tame y r A d fun _ => 0 := (const (.zero h)).le le_rfl rfl

theorem pow (n : ℕ) (a : n ≠ 0 → Tame y r A d f) : Tame y (r * n) (A ^ n) (d ^ n) (f · ^ n) := by
  obtain rfl | h := eq_or_ne n 0
  --> a : 0 ≠ 0 → Tame y r A d f  ⊢ Tame y (r * 0) (A ^ 0) (d ^ 0) fun x => f x ^ 0
  exacts [const (.sign 0), n.rec (const (.sign 0)) fun _ k => k.mul (a h)]

theorem sum {f : ℕ → V → ℂ} (a : ∀ i < n, Tame y r A d (f i)) : Tame y r (n * A) d fun S => ∑ i ∈ range n, f i S := by
  induction n with
  --> a : ∀ i < 0, Tame y r A d (f i)  ⊢ Tame y r (↑0 * A) d fun S => ∑ i ∈ range 0, f i S
  | zero => exact zero (by simp)
  --> ih : (∀ i < n, Tame y r A d (f i)) → Tame y r (↑n * A) d fun S => ∑ i ∈ range n, f i S
  --> a : ∀ i < n + 1, Tame y r A d (f i)  ⊢ Tame y r (↑(n + 1) * A) d fun S => ∑ i ∈ range (n + 1), f i S
  | succ n ih => simpa [sum_range_succ, add_mul] using (ih fun i l => a i (by omega)).add (a n (by simp))

theorem dv (a : Tame y r A d f) (l : k < 3) (p : y.u = 1 → k = 1) :
    ∃ g, Tame y (r + 1) ((1 + (k % 2 : ℕ)) * (r * y.κ * A)) (y.δ * d) g ∧ ∀ S ∈ dom y.P.2.1, Dv S (un k) f (g S) := by
  have := y.pos
  --> this : 0 ≤ y.κ
  have := y.lt
  --> this : y.u < 3
  have := y.one
  --> this : 1 ≤ y.M
  have w {A : ℝ} (p : 0 ≤ A) : A ≤ (1 + (k % 2 : ℕ)) * A := le_mul_of_one_le_left p (by simp)
  have u : Tame y 1 y.κ y.δ _ := inv ⟨mem_of (mul_mem y.int.1 y.int.2) (by unfold Site.δ; field [co_ne y.mem]), y.inv⟩ (by omega)
  --> u : Tame y 1 y.κ y.δ fun S => (co y.u S)⁻¹
  induction a with
  --> a : Zb d✝ C✝ z✝
  --> ⊢ ∃ g, Tame y (0 + 1) ((1 + ↑(k % 2)) * (↑0 * y.κ * C✝)) (y.δ * d✝) g ∧ ∀ S ∈ dom y.P.2.1, Dv S (un k) (fun x => z✝) (g S)
  | const a => exact ⟨_, zero (by simp), fun _ _ => .const⟩
  | quo j m =>
    --> j : ℕ;  m : j < 3
    --> ⊢ ∃ g, Tame y (1 + 1) ((1 + ↑(k % 2)) * (↑1 * y.κ * y.κ)) (y.δ * y.δ) g ∧ ∀ S ∈ dom y.P.2.1, Dv S (un k) (fun S => co j S * (det S)⁻¹) (g S)
    refine ⟨_, (sgn (.sign (k + 1)) (((quo ((2 - k) / 2 + j / 2)).mul (quo ((3 - k) / 2 + (j + 1) / 2))).add
      (sgn (.nat (k % 2)) ((quo (1 + j / 2)).mul (quo ((j + 1) / 2)))))).le (by push_cast; linarith), fun S s => ?_⟩
    --> S : V;  s : S ∈ dom y.P.2.1
    --> ⊢ Dv S (un k) (fun S => co j S * (det S)⁻¹) ((-1) ^ (k + 1) * (co ((2 - k) / 2 + j / 2) S * (det S)⁻¹ * (co ((3 - k) / 2 + (j + 1) / 2) S * (det S)⁻¹) + ↑(k % 2) * (co (1 + j / 2) S * (det S)⁻¹ * (co ((j + 1) / 2) S * (det S)⁻¹))))
    have := (dom_ne s).2.2.2
    --> this : det S ≠ 0
    dv [Dv.co, Dv.det]
    --> ⊢ co j (un k) * (det S)⁻¹ + co j S * (-(det S ^ 2)⁻¹ * ((un k).1 * S.2.2 + S.1 * (un k).2.2 - 2 * S.2.1 * (un k).2.1)) = (-1) ^ (k + 1) * …
    interval_cases k <;> interval_cases j <;> simp <;> field_simp <;> simp -failIfUnchanged only [det] <;> ring
  | lin j m =>
    --> j : ℕ;  m : j < 3
    --> ⊢ ∃ g, Tame y (2 + 1) ((1 + ↑(k % 2)) * (↑2 * y.κ * y.M)) (y.δ * y.q) g ∧ ∀ S ∈ dom y.P.2.1, Dv S (un k) (co j) (g S)
    refine ⟨_, (sgn (.bool (j = k)) (((lin 0).mul (quo 2)).add (sgn (.sign 1) ((lin 1).mul (quo 1))))).le
      ((w (by positivity)).trans_eq' (by ring)), fun S s => (Dv.co j).congr ?_⟩
    --> S : V;  s : S ∈ dom y.P.2.1
    --> ⊢ co j (un k) = (if j = k then 1 else 0) * (co 0 S * (co 2 S * (det S)⁻¹) + (-1) ^ 1 * (co 1 S * (co 1 S * (det S)⁻¹)))
    rw [show _ + _ = (1 : ℂ) by simp [field, dom_ne s]; /-> ⊢ S.1 * S.2.2 + -S.2.1 ^ 2 = det S -/ rfl]
    --> ⊢ co j (un k) = (if j = k then 1 else 0) * 1
    interval_cases j <;> simp [eq_comm]
  | @inv j _ _ a m =>
    --> j : ℕ;  a : Zb d✝ C✝ (co j y.P)⁻¹;  m : j < 3 ∧ (j = y.u ∨ y.u = 1)
    --> ⊢ ∃ g, Tame y (1 + 1) ((1 + ↑(k % 2)) * (↑1 * y.κ * C✝)) (y.δ * d✝) g ∧ ∀ S ∈ dom y.P.2.1, Dv S (un k) (fun S => (co j S)⁻¹) (g S)
    have := a.pos
    --> this : 0 ≤ C✝
    refine ⟨_, (sgn (Zb.bool (j = k)).neg ((inv a m).mul u)).le ((w (by positivity)).trans_eq' (by ring)), fun S s => ((Dv.co j).inv (co_ne s j)).congr ?_⟩
    --> S : V;  s : S ∈ dom y.P.2.1
    --> ⊢ -(co j S ^ 2)⁻¹ * co j (un k) = (-if j = k then 1 else 0) * ((co j S)⁻¹ * (co y.u S)⁻¹)
    rw [show co j (un k) = if j = k then 1 else 0 by have := m.1; /-> this : j < 3 -/ interval_cases j <;> simp [eq_comm]]
    --> ⊢ (-(co j S ^ 2)⁻¹ * if j = k then 1 else 0) = (-if j = k then 1 else 0) * ((co j S)⁻¹ * (co y.u S)⁻¹)
    split
    --> h✝ : j = k  ⊢ -(co j S ^ 2)⁻¹ * 1 = -1 * ((co j S)⁻¹ * (co y.u S)⁻¹)
    · rw [show y.u = j by omega]; /-> ⊢ -(co j S ^ 2)⁻¹ * 1 = -1 * ((co j S)⁻¹ * (co j S)⁻¹) -/ ring
    --> h✝ : ¬j = k  ⊢ -(co j S ^ 2)⁻¹ * 0 = -0 * ((co j S)⁻¹ * (co y.u S)⁻¹)
    · ring
  | log f m =>
    --> f : ℕ;  m : f < 5 ∧ (y.u = 1 ∨ f < 2 + y.u / 2)
    --> ⊢ ∃ g, Tame y (3 + 1) ((1 + ↑(k % 2)) * (↑3 * y.κ * 1)) (y.δ * 1) g ∧ ∀ S ∈ dom y.P.2.1, Dv S (un k) (y.L f) (g S)
    have d S s := y.sys.logs S s (un k) f
    --> d : ∀ S ∈ dom y.P.2.1, Dv S (un k) (y.L f) (if f = 1 then y.L 0 S * ((un k).1 * S.2.2 + S.1 * (un k).2.2 - 2 * S.2.1 * (un k).2.1) / det S else if f = 2 then y.L 0 S * (un k).2.2 / S.2.2 else if f = 3 then y.L 0 S * (un k).1 / S.1 else if f = 4 then y.L 1 S * (un k).1 / S.1 + (y.L 1 S - y.L 2 S) * (un k).2.2 / S.2.2 - 2 * (y.L 1 S - y.L 2 S - y.L 3 S) * (un k).2.1 / S.2.1 else 0)
    obtain rfl | ⟨rfl, rfl, e⟩ | ⟨rfl, rfl, e⟩ | e : f = 1 ∨ f = 2 ∧ k = 2 ∧ y.u = 2 ∨ f = 4 ∧ k = 1 ∧ y.u = 1 ∨ f = 0 ∨ f = 2 ∧ k ≠ 2 ∨ f = 3 ∧ k ≠ 0 := by omega
    --> ⊢ ∃ g, … ∧ ∀ S ∈ dom y.P.2.1, Dv S (un k) (y.L 1) (g S)
    · exact ⟨_, (sgn (.sign k) (sgn (.nat (1 + k % 2)) ((log 0).mul (quo (2 - k))))).le (by push_cast; /-> ⊢ 1 * ((1 + ↑(k % 2)) * (1 * y.κ)) ≤ (1 + ↑(k % 2)) * (3 * y.κ * 1) -/ linarith [w y.pos, y.pos]),
        fun S s => (d S s).congr (by interval_cases k <;> simp <;> ring)⟩
    --> ⊢ ∃ g, Tame y (3 + 1) ((1 + ↑(2 % 2)) * (↑3 * y.κ * 1)) (y.δ * 1) g ∧ ∀ S ∈ dom y.P.2.1, Dv S (un 2) (y.L 2) (g S)
    · exact ⟨_, ((log 0).mul u).le (by push_cast; linarith), fun S s => (d S s).congr (by simp [e]; /-> S : V;  s : S ∈ dom y.P.2.1  ⊢ y.L 0 S / S.2.2 = y.L 0 S * S.2.2⁻¹ -/ ring)⟩
    --> ⊢ ∃ g, Tame y (3 + 1) ((1 + ↑(1 % 2)) * (↑3 * y.κ * 1)) (y.δ * 1) g ∧ ∀ S ∈ dom y.P.2.1, Dv S (un 1) (y.L 4) (g S)
    · exact ⟨_, (sgn (.nat 2) ((((log 2).add (log 3)).add (sgn (.sign 1) (log 1))).mul u)).le (by push_cast; linarith), fun S s => (d S s).congr (by simp [e]; /-> S : V;  s : S ∈ dom y.P.2.1  ⊢ -(2 * (y.L 1 S - y.L 2 S - y.L 3 S) / S.2.1) = 2 * ((y.L 2 S + y.L 3 S + -y.L 1 S) * S.2.1⁻¹) -/ ring)⟩
    · exact ⟨_, zero (by positivity), fun S s => (d S s).congr (by obtain e | e | e := e <;> simp [e])⟩
  | add _ _ a b =>
    --> a✝¹ : Tame y r✝ A✝ d✝ f✝;  a✝ : Tame y r✝ B✝ d✝ g✝
    --> a : ∃ g, Tame y (r✝ + 1) ((1 + ↑(k % 2)) * (↑r✝ * y.κ * A✝)) (y.δ * d✝) g ∧ ∀ S ∈ dom y.P.2.1, Dv S (un k) f✝ (g S)
    --> b : ∃ g, Tame y (r✝ + 1) ((1 + ↑(k % 2)) * (↑r✝ * y.κ * B✝)) (y.δ * d✝) g ∧ ∀ S ∈ dom y.P.2.1, Dv S (un k) g✝ (g S)
    --> ⊢ ∃ g, Tame y (r✝ + 1) ((1 + ↑(k % 2)) * (↑r✝ * y.κ * (A✝ + B✝))) (y.δ * d✝) g ∧ ∀ S ∈ dom y.P.2.1, Dv S (un k) (fun S => f✝ S + g✝ S) (g S)
    obtain ⟨⟨_, a, c⟩, _, b, d⟩ := And.intro a b
    --> a : Tame y (r✝ + 1) ((1 + ↑(k % 2)) * (↑r✝ * y.κ * A✝)) (y.δ * d✝) w✝¹
    --> c : ∀ S ∈ dom y.P.2.1, Dv S (un k) f✝ (w✝¹ S)
    --> b : Tame y (r✝ + 1) ((1 + ↑(k % 2)) * (↑r✝ * y.κ * B✝)) (y.δ * d✝) w✝
    --> d : ∀ S ∈ dom y.P.2.1, Dv S (un k) g✝ (w✝ S)
    exact ⟨_, (a.add b).le (by linarith), fun S s => (c S s).add (d S s)⟩
  | mul u v a b =>
    --> u : Tame y r✝ A✝ d✝ f✝;  v : Tame y s✝ B✝ e✝ g✝
    --> a : ∃ g, Tame y (r✝ + 1) ((1 + ↑(k % 2)) * (↑r✝ * y.κ * A✝)) (y.δ * d✝) g ∧ ∀ S ∈ dom y.P.2.1, Dv S (un k) f✝ (g S)
    --> b : ∃ g, Tame y (s✝ + 1) ((1 + ↑(k % 2)) * (↑s✝ * y.κ * B✝)) (y.δ * e✝) g ∧ ∀ S ∈ dom y.P.2.1, Dv S (un k) g✝ (g S)
    --> ⊢ ∃ g, Tame y (r✝ + s✝ + 1) ((1 + ↑(k % 2)) * (↑(r✝ + s✝) * y.κ * (A✝ * B✝))) (y.δ * (d✝ * e✝)) g ∧ ∀ S ∈ dom y.P.2.1, Dv S (un k) (fun S => f✝ S * g✝ S) (g S)
    obtain ⟨⟨_, a, c⟩, _, b, d⟩ := And.intro a b
    --> a : Tame y (r✝ + 1) ((1 + ↑(k % 2)) * (↑r✝ * y.κ * A✝)) (y.δ * d✝) w✝¹
    --> c : ∀ S ∈ dom y.P.2.1, Dv S (un k) f✝ (w✝¹ S)
    --> b : Tame y (s✝ + 1) ((1 + ↑(k % 2)) * (↑s✝ * y.κ * B✝)) (y.δ * e✝) w✝
    --> d : ∀ S ∈ dom y.P.2.1, Dv S (un k) g✝ (w✝ S)
    exact ⟨_, ((a.mul v).add ((u.mul b).le le_rfl)).le (by push_cast; linarith), fun S s => (c S s).mul (d S s)⟩
  | mono b w _ k _ m h a =>
    --> l : k✝ < 3;  p : y.u = 1 → k✝ = 1;  w✝ : ∀ {A : ℝ}, 0 ≤ A → A ≤ (1 + ↑(k✝ % 2)) * A
    --> b : Tame y r✝ A✝ d✝ f✝;  w : ℂ;  l✝ : A✝ ≤ B✝;  k : e✝ = w * d✝;  p✝ : r✝ ≤ s✝;  m : w ∈ ints ℂ
    --> h : ∀ S ∈ dom y.P.2.1, g✝ S = f✝ S
    --> a : ∃ g, Tame y (r✝ + 1) ((1 + ↑(k✝ % 2)) * (↑r✝ * y.κ * A✝)) (y.δ * d✝) g ∧ ∀ S ∈ dom y.P.2.1, Dv S (un k✝) f✝ (g S)
    --> ⊢ ∃ g, Tame y (s✝ + 1) ((1 + ↑(k✝ % 2)) * (↑s✝ * y.κ * B✝)) (y.δ * e✝) g ∧ ∀ S ∈ dom y.P.2.1, Dv S (un k✝) g✝ (g S)
    obtain ⟨_, a, c⟩ := a
    --> a : Tame y (r✝ + 1) ((1 + ↑(k✝ % 2)) * (↑r✝ * y.κ * A✝)) (y.δ * d✝) w✝
    --> c : ∀ S ∈ dom y.P.2.1, Dv S (un k✝) f✝ (w✝ S)
    have := b.zb.pos
    --> this : 0 ≤ A✝
    refine ⟨_, a.mono w (by gcongr) (by rw [k]; ring) (h := fun _ _ => rfl), fun S s => ?_⟩
    --> S : V;  s : S ∈ dom y.P.2.1  ⊢ Dv S (un k✝) g✝ (w✝ S)
    have d H := Dv.of (H := H) ((c S s).1.congr (.symm ((dom_near s).mono h)))
    --> d : ∀ (H : V), Dv S H g✝ ((fderiv ℂ g✝ S) H)
    exact (d _).congr (Dv.unique s h (d _) (c S s))

theorem steps {α} (a : Tame y 27 A d (y.T α)) (β : Ix) (p : y.u = 1 → β.1 = 0 ∧ β.2.2 = 0) (e : ♯β = n) :
    Tame y (27 + n) ((∏ i ∈ range n, (27 + i : ℝ)) * y.κ ^ n * 2 ^ β.2.1 * A) (y.δ ^ n * d) (y.T (α + β)) := by
  induction n generalizing β with
  --> e : β.1 + β.2.1 + β.2.2 = 0
  --> ⊢ Tame y (27 + 0) ((∏ i ∈ range 0, (27 + ↑i)) * y.κ ^ 0 * 2 ^ β.2.1 * A) (y.δ ^ 0 * d) (y.T (α + β))
  | zero => simpa [show β = 0 by simpa [Prod.ext_iff, and_assoc] using e]
  | succ n ih =>
    --> ih : ∀ (β : Ix), (y.u = 1 → β.1 = 0 ∧ β.2.2 = 0) → β.1 + β.2.1 + β.2.2 = n → Tame y (27 + n) ((∏ i ∈ range n, (27 + ↑i)) * y.κ ^ n * 2 ^ β.2.1 * A) (y.δ ^ n * d) (y.T (α + β))
    --> e : β.1 + β.2.1 + β.2.2 = n + 1
    --> ⊢ Tame y (27 + (n + 1)) ((∏ i ∈ range (n + 1), (27 + ↑i)) * y.κ ^ (n + 1) * 2 ^ β.2.1 * A) (y.δ ^ (n + 1) * d) (y.T (α + β))
    obtain ⟨k, l, β, rfl⟩ : ∃ k < 3, ∃ γ, β = γ + un k := match β, e with
      | (a + 1, b), _ => ⟨0, three_pos, (a, b), rfl⟩ | (a, b + 1, c), _ => ⟨1, by simp, (a, b, c), rfl⟩ | (a, b, c + 1), _ => ⟨2, by simp, (a, b, c), rfl⟩
    --> ⊢ Tame y (27 + (n + 1)) (… * 2 ^ (β + un k).2.1 * A) (y.δ ^ (n + 1) * d) (y.T (α + (β + un k)))
    obtain ⟨g, b, c⟩ := (ih β (by dsimp at p; omega) (by interval_cases k <;> simp at e <;> omega)).dv l (by simp at p; /-> p : y.u = 1 → (β.1 = 0 ∧ ¬k = 0) ∧ β.2.2 = 0 ∧ ¬k = 2  ⊢ y.u = 1 → k = 1 -/ omega)
    --> g : V → ℂ
    --> b : Tame y (27 + n + 1) ((1 + ↑(k % 2)) * (↑(27 + n) * y.κ * ((∏ i ∈ range n, (27 + ↑i)) * y.κ ^ n * 2 ^ β.2.1 * A))) (y.δ * (y.δ ^ n * d)) g
    --> c : ∀ S ∈ dom y.P.2.1, Dv S (un k) (y.T (α + β)) (g S)
    refine (b.le (le_of_eq ?_)).ext fun S s => ((y.sys.tow S s).shift α β k l).2.unique (c S s).2
    --> ⊢ (1 + ↑(k % 2)) * (↑(27 + n) * y.κ * ((∏ i ∈ range n, (27 + ↑i)) * y.κ ^ n * 2 ^ β.2.1 * A)) = … * A
    rw [Prod.snd_add, Prod.fst_add, pow_add 2, show (2 : ℝ) ^ (un k : Ix).2.1 = 1 + (k % 2 : ℕ) by interval_cases k <;> norm_num, prod_range_succ]
    --> ⊢ … = (∏ x ∈ range n, (27 + ↑x)) * (27 + ↑n) * y.κ ^ (n + 1) * (2 ^ β.2.1 * (1 + ↑(k % 2))) * A
    push_cast; /-> ⊢ (1 + ↑(k % 2)) * ((27 + ↑n) * y.κ * …) = (∏ i ∈ range n, (27 + ↑i)) * (27 + ↑n) * y.κ ^ (n + 1) * (2 ^ β.2.1 * (1 + ↑(k % 2))) * A -/ ring

theorem mo {a c j d} (p : 4 ≤ min a c + d ∧ j + min a c ≤ 4 ∧ (y.u = 0 → a = 4) ∧ (y.u = 2 → c = 4)) :
    Tame y (6 * d) (y.M ^ (4 * d)) (y.q ^ (2 * d) * ∏ k ∈ range 3, (y.q * co k y.P) ^ sgPower 0 d y.u k) (mo · a c j) := by
  have := y.lt
  --> this : y.u < 3
  have := y.int.1
  --> this : y.q ∈ ints ℂ
  have t k m (l : k = 0 ∨ k = 2) (p : m ≤ d ∧ j ≤ d ∧ (y.u + k = 2 → j ≤ m)) :
      Tame y (3 * d) (y.M ^ (2 * d)) (y.q ^ d * (y.q * co k y.P) ^ sgPower 0 d y.u k) fun S => co k S ^ m * (S.2.1 * (co k S)⁻¹) ^ j := by
    have ⟨⟨a, _⟩, b, _⟩ := y.lin k (by omega)
    --> p✝ : 4 ≤ min a✝ c + d ∧ j + min a✝ c ≤ 4 ∧ (y.u = 0 → a✝ = 4) ∧ (y.u = 2 → c = 4)
    --> a : y.q * co k y.P ∈ ints ℂ;  le✝ : ‖co k y.P‖ ≤ y.M;  b : ‖(co k y.P)⁻¹‖ ≤ y.M
    --> right✝ : ‖co k y.P * (det y.P)⁻¹‖ ≤ y.κ
    obtain ⟨u, e⟩ := Nat.le.dest (show j - m ≤ sgPower 0 d y.u k by unfold sgPower; /-> ⊢ j - m ≤ (if y.u = k then 0 else 0) + if k = 1 ∨ y.u + k = 2 then 0 else d + 15 * ((y.u + k) / 4) -/ split_ifs <;> omega)
    --> u : ℕ;  e : j - m + u = sgPower 0 d y.u k
    obtain ⟨v, f⟩ := Nat.le.dest (show m - j + j ≤ d by omega)
    --> v : ℕ;  f : m - j + j + v = d
    refine (((pow (m - j) fun _ => lin k).mul (pow j fun _ => lin 1)).mul (pow (j - m) fun _ =>
      inv (d := y.q * co k y.P) ⟨mem_of this (by field [co_ne y.mem]), b⟩ (by omega))).mono _ ?_ (by rw [← e, ← f]; ring) (by omega)
      (mul_mem (pow_mem a u) (pow_mem this v)) fun S s => ?_
    --> ⊢ y.M ^ (m - j) * y.M ^ j * y.M ^ (j - m) ≤ y.M ^ (2 * d)
    · simp only [← pow_add]; /-> ⊢ y.M ^ (m - j + j + (j - m)) ≤ y.M ^ (2 * d) -/ exact pow_le_pow_right₀ y.one (by omega)
    --> S : V;  s : S ∈ dom y.P.2.1
    --> ⊢ co k S ^ m * (S.2.1 * (co k S)⁻¹) ^ j = co k S ^ (m - j) * co 1 S ^ j * (co k S)⁻¹ ^ (j - m)
    · have := co_ne s k
      --> this : co k S ≠ 0
      obtain e | e := le_total m j <;> simp [pow_sub₀, e, this, mul_pow] <;> field
  exact ((t 0 (4 - a) (by simp) (by omega)).mul (t 2 (4 - c) (by simp) (by omega))).mono 1 (le_of_eq (by ring))
    (by simp [prod_range_succ, sgPower.eq_1 0 _ _ 1]; ring) (h := fun _ _ => by simp [Sg.mo]; /-> x✝¹ : V;  x✝ : x✝¹ ∈ dom y.P.2.1  ⊢ x✝¹.1 ^ (4 - a) * x✝¹.2.2 ^ (4 - c) * (x✝¹.2.1 * x✝¹.2.1 * x✝¹.1⁻¹ * x✝¹.2.2⁻¹) ^ j = x✝¹.1 ^ (4 - a) * (x✝¹.2.1 * x✝¹.1⁻¹) ^ j * (x✝¹.2.2 ^ (4 - c) * (x✝¹.2.1 * x✝¹.2.2⁻¹) ^ j) -/ ring)
end Tame

theorem rising_le (n : ℕ) (p : 0 ≤ A) : ∏ i ∈ range n, (A + i) ≤ (A + n / 2) ^ n := by
  induction n using Nat.twoStepInduction generalizing A with
  | zero | one => simp
  | more n ih =>
    --> ih : ∀ {A : ℝ}, 0 ≤ A → ∏ i ∈ range n, (A + ↑i) ≤ (A + ↑n / 2) ^ n
    --> a✝ : ∀ {A : ℝ}, 0 ≤ A → ∏ i ∈ range (n + 1), (A + ↑i) ≤ (A + ↑(n + 1) / 2) ^ (n + 1)
    --> ⊢ ∏ i ∈ range (n + 2), (A + ↑i) ≤ (A + ↑(n + 2) / 2) ^ (n + 2)
    rw [prod_range_succ, prod_range_succ', mul_assoc, pow_add]
    --> ⊢ (∏ k ∈ range n, (A + ↑(k + 1))) * ((A + ↑0) * (A + ↑(n + 1))) ≤ (A + ↑(n + 2) / 2) ^ n * (A + ↑(n + 2) / 2) ^ 2
    refine mul_le_mul ?_ (by push_cast; nlinarith [n.cast_nonneg (α := ℝ)]) (by positivity) (by positivity)
    --> ⊢ ∏ k ∈ range n, (A + ↑(k + 1)) ≤ (A + ↑(n + 2) / 2) ^ n
    convert ih (A := A + 1) (by positivity) using 2 <;> push_cast <;> first | ring1 | rfl

def wt (K : ℝ) (α : Ix) := K ^ ♯α * 2 ^ α.2.1
def den0 (q : ℂ) (P : V) (n d u : ℕ) := (q * det P) ^ n * (q ^ (2 * d) * ∏ k ∈ range 3, (q * co k P) ^ sgPower n d u k)

variable [h : Fact Facts] (y) {α : Ix} {d : ℕ}

theorem kc_le (a c j f) (l : a < 5 ∧ c < 5 ∧ j < 5 ∧ f < 5) :
    kc a c j f = 0 ∨ Zb (288 ^ 2) 8 (kc a c j f) ∧ j + min a c ≤ 4 ∧ (a < 4 ∨ f < 2) ∧ (c < 4 ∨ f < 3) :=
  (h.1.sg_kernel 0 two_pos a l.1 c l.2.1 j l.2.2.1 f l.2.2.2).2.2.imp (by simp [kc]) (.imp_left fun e =>
    ⟨mem_of (z := sgCo a c j f) (by push_cast [sgCo]; whole) (by unfold kc; ring), by simp [kc]; /-> ⊢ |sgCo a c j f| * (288 ^ 2)⁻¹ ≤ 8 -/ linarith⟩)

theorem Site.bound (l : ♯α ≤ n + d ∧ α.2.1 ≤ n) (p : d < 5) (e : part d α = y.u) :
    Zb (288 ^ 2 * den0 y.q y.P n d y.u) (y.M ^ (6 * d) * 2 ^ 8 * wt ((27 + n / 2) * y.κ) α) (y.T ((4 - d, 0, 4 - d) + α) y.P) := by
  have := y.pos
  --> this : 0 ≤ y.κ
  have := y.one
  --> this : 1 ≤ y.M
  replace e : (y.u = 0 → d ≤ α.1) ∧ (y.u = 1 → α.1 < d ∧ α.2.2 < d) ∧ (y.u = 2 → d ≤ α.2.2) := by unfold part at e; /-> e : (if d ≤ α.2.2 then 2 else if d ≤ α.1 then 0 else 1) = y.u -/ split_ifs at e <;> omega
  have a {a c} (l : a < 5 ∧ c < 5 ∧ 4 ≤ min a c + d ∧ (y.u = 0 → a = 4) ∧ (y.u = 2 → c = 4)) :
      Tame y 27 (5 * (5 * (y.M ^ (4 * d) * 8))) (288 ^ 2 * den0 y.q y.P 0 d y.u) (y.T (a, 0, c)) := by
    clear e
    have := y.lt
    --> this : y.u < 3
    refine .ext ?_ (y.sys.prim l.1 l.2.1)
    --> ⊢ Tame y 27 (5 * (5 * (y.M ^ (4 * d) * 8))) (288 ^ 2 * den0 y.q y.P 0 d y.u) (prim y.L a c)
    unfold prim
    --> ⊢ Tame y 27 (5 * (5 * (y.M ^ (4 * d) * 8))) (288 ^ 2 * den0 y.q y.P 0 d y.u) fun S => ∑ j ∈ range 5, mo S a c j * ∑ f ∈ range 5, kc a c j f * y.L f S
    simp only [mul_sum]
    --> ⊢ Tame y 27 (5 * (5 * (y.M ^ (4 * d) * 8))) (288 ^ 2 * den0 y.q y.P 0 d y.u) fun S => ∑ x ∈ range 5, ∑ i ∈ range 5, mo S a c x * (kc a c x i * y.L i S)
    refine .sum (n := 5) fun j _ => .sum (n := 5) fun f _ => ?_
    --> j : ℕ;  x✝¹ : j < 5;  f : ℕ;  x✝ : f < 5
    --> ⊢ Tame y 27 (y.M ^ (4 * d) * 8) (288 ^ 2 * den0 y.q y.P 0 d y.u) fun S => mo S a c j * (kc a c j f * y.L f S)
    obtain e | ⟨b, _⟩ := kc_le a c j f (by omega)
    --> e : kc a c j f = 0
    · exact (Tame.zero (by positivity)).ext (by simp [e])
    --> b : Zb (288 ^ 2) 8 (kc a c j f);  right✝ : j + min a c ≤ 4 ∧ (a < 4 ∨ f < 2) ∧ (c < 4 ∨ f < 3)
    · exact ((Tame.mo (d := d) (by omega)).mul (.mul (.const b) (.log f))).le (by simp) (by unfold den0; /-> ⊢ 288 ^ 2 * ((y.q * det y.P) ^ 0 * (y.q ^ (2 * d) * ∏ k ∈ range 3, (y.q * co k y.P) ^ sgPower 0 d y.u k)) = (y.q ^ (2 * d) * ∏ k ∈ range 3, (y.q * co k y.P) ^ sgPower 0 d y.u k) * (288 ^ 2 * 1) -/ ring)
  obtain ⟨m, k⟩ : ∃ m, α.1 - d + α.2.1 + (α.2.2 - d) = m := ⟨_, rfl⟩
  have b := ((@a (4 - (d - α.1)) (4 - (d - α.2.2)) (by omega)).steps (α.1 - d, α.2.1, α.2.2 - d) (by dsimp; omega) k).zb
  --> b : Zb (y.δ ^ m * (288 ^ 2 * den0 y.q y.P 0 d y.u)) ((∏ i ∈ range m, (27 + ↑i)) * y.κ ^ m * 2 ^ (α.1 - d, α.2.1, α.2.2 - d).2.1 * (5 * (5 * (y.M ^ (4 * d) * 8)))) (y.T ((4 - (d - α.1), 0, 4 - (d - α.2.2)) + (α.1 - d, α.2.1, α.2.2 - d)) y.P)
  clear a e
  obtain ⟨u, e⟩ := Nat.le.dest (show m ≤ n by omega)
  --> u : ℕ;  e : m + u = n
  obtain ⟨v, f⟩ := Nat.le.dest (show m ≤ ♯α by omega)
  --> v : ℕ;  f : m + v = α.1 + α.2.1 + α.2.2
  rw [show (_, 0, _) + _ = (4 - d, 0, 4 - d) + α by ext <;> dsimp <;> omega] at b
  --> b : Zb … … (y.T ((4 - d, 0, 4 - d) + α) y.P)
  refine b.mono _ ?_ ?_ (pow_mem (mul_mem y.int.2 (y.lin _ y.lt).1.1) u)
  --> ⊢ (∏ i ∈ range m, (27 + ↑i)) * y.κ ^ m * 2 ^ (α.1 - d, α.2.1, α.2.2 - d).2.1 * (5 * (5 * (y.M ^ (4 * d) * 8))) ≤ y.M ^ (6 * d) * 2 ^ 8 * wt ((27 + ↑n / 2) * y.κ) α
  · have : 1 ≤ (27 + n / 2) * (y.κ * y.M) := one_le_mul_of_one_le_of_one_le (le_add_of_le_of_nonneg (by simp) (by positivity)) (by simpa [co_ne y.mem] using norm_mul_le_of_le y.inv (y.lin _ y.lt).1.2)
    grw [rising_le m (by simp), show (m : ℝ) ≤ n by simp [← e], ← show 4 * d + v ≤ 6 * d by omega, ← show (200 : ℝ) ≤ 2 ^ 8 by norm_num]
    --> ⊢ (27 + ↑n / 2) ^ m * y.κ ^ m * 2 ^ (α.1 - d, α.2.1, α.2.2 - d).2.1 * (5 * (5 * (y.M ^ (4 * d) * 8))) ≤ y.M ^ (4 * d + v) * 200 * wt ((27 + ↑n / 2) * y.κ) α
    · exact (le_mul_of_one_le_left (by positivity) (one_le_pow₀ (n := v) this)).trans_eq (by simp only [wt, ← f, mul_pow]; /-> ⊢ (27 + ↑n / 2) ^ v * (y.κ ^ v * y.M ^ v) * ((27 + ↑n / 2) ^ m * y.κ ^ m * 2 ^ α.2.1 * (5 * (5 * (y.M ^ (4 * d) * 8)))) = y.M ^ (4 * d + v) * 200 * ((27 + ↑n / 2) ^ (m + v) * y.κ ^ (m + v) * 2 ^ α.2.1) -/ ring)
    --> ⊢ 0 ≤ wt ((27 + ↑n / 2) * y.κ) α
    all_goals first | assumption | (unfold wt; positivity)
  --> ⊢ 288 ^ 2 * den0 y.q y.P n d y.u = (y.q * det y.P * (y.q * co y.u y.P)) ^ u * (y.δ ^ m * (288 ^ 2 * den0 y.q y.P 0 d y.u))
  · have k k : sgPower n d y.u k = (if y.u = k then n else 0) + sgPower 0 d y.u k := by simp [sgPower]
    simp only [den0, k, pow_add, prod_mul_distrib, pow_ite, pow_zero, prod_ite_eq, mem_range, y.lt, if_true, δ]
    --> ⊢ 288 ^ 2 * ((y.q * det y.P) ^ n * (y.q ^ (2 * d) * ((y.q * co y.u y.P) ^ n * ∏ x ∈ range 3, (y.q * co x y.P) ^ sgPower 0 d y.u x))) = … * ((y.q * det y.P * (y.q * co y.u y.P)) ^ m * (288 ^ 2 * (1 * (y.q ^ (2 * d) * ∏ x ∈ range 3, (y.q * co x y.P) ^ sgPower 0 d y.u x))))
    rw [← e]; /-> ⊢ 288 ^ 2 * ((y.q * det y.P) ^ (m + u) * (y.q ^ (2 * d) * ((y.q * co y.u y.P) ^ (m + u) * …))) = … -/ ring

theorem Site.last (p : d < 5) (e : α.1 < d ∧ α.2.2 < d ∧ y.u = 1) (L : ∀ f < 5, y.L f y.P = if f = 4 then 1 else 0) (a : 0 < A) (b : A ≤ 1) (l : α.2.1 < 256) :
    ‖y.T ((4 - d, 0, 4 - d) + α) y.P‖ ≤ y.M ^ (6 * d) * (2 ^ 30 / A ^ (4 * d)) * wt A α := by
  have := y.one
  --> this : 1 ≤ y.M
  obtain ⟨i, k, m⟩ := α
  --> i k m : ℕ;  e : (i, k, m).1 < d ∧ (i, k, m).2.2 < d ∧ y.u = 1;  l : (i, k, m).2.1 < 256
  --> ⊢ ‖y.T ((4 - d, 0, 4 - d) + (i, k, m)) y.P‖ ≤ y.M ^ (6 * d) * (2 ^ 30 / A ^ (4 * d)) * wt A (i, k, m)
  dsimp only [Prod.mk_add_mk, wt] at e ⊢
  --> e : i < d ∧ m < d ∧ y.u = 1
  --> ⊢ ‖y.T (4 - d + i, 0 + k, 4 - d + m) y.P‖ ≤ y.M ^ (6 * d) * (2 ^ 30 / A ^ (4 * d)) * (A ^ (i + k + m) * 2 ^ k)
  rw [zero_add, y.sys.part1 y.mem (by omega) (by omega) l]
  refine (norm_sum_le_of_le _ (n := fun _ => y.M ^ (4 * d) * (8 * (8 ^ 8 * y.M ^ (2 * d))) * (1.6 * (A ^ (i + k + m) / A ^ (4 * d)) * 2 ^ k))
    fun j l => ?_).trans_eq (by simp; /-> ⊢ 5 * (y.M ^ (4 * d) * (8 * (8 ^ 8 * y.M ^ (2 * d))) * (1.6 * (A ^ (i + k + m) / A ^ (4 * d)) * 2 ^ k)) = … -/ ring)
  --> j : ℕ;  l : j ∈ range 5  ⊢ (long)
  rw [mem_range] at l
  --> l : j < 5  ⊢ (long)
  simp [sum_range_succ, L, show ∀ z, gg 0 0 z = 0 by simp [funext_iff, gg]]
  --> ⊢ ‖mo y.P (4 - d + i) (4 - d + m) j‖ * (‖kc (4 - d + i) (4 - d + m) j 4‖ * (‖fall (2 * ↑j) k‖ * (‖y.P.2.1‖ ^ k)⁻¹)) ≤ y.M ^ (4 * d) * (8 * (8 ^ 8 * y.M ^ (2 * d))) * (1.6 * (A ^ (i + k + m) / A ^ (4 * d)) * 2 ^ k)
  obtain e | ⟨c, _⟩ := kc_le (4 - d + i) (4 - d + m) j 4 (by omega)
  --> e : kc (4 - d + i) (4 - d + m) j 4 = 0
  · simp [e]; /-> ⊢ 0 ≤ y.M ^ (4 * d) * (8 * (8 ^ 8 * y.M ^ (2 * d))) * (1.6 * (A ^ (i + k + m) / A ^ (4 * d)) * 2 ^ k) -/ positivity
  --> c : Zb (288 ^ 2) 8 (kc (4 - d + i) (4 - d + m) j 4)
  --> right✝ : j + min (4 - d + i) (4 - d + m) ≤ 4 ∧ (4 - d + i < 4 ∨ 4 < 2) ∧ (4 - d + m < 4 ∨ 4 < 3)
  obtain e | e := lt_or_ge (2 * j) k
  --> e : 2 * j < k
  · rw [fall, prod_eq_zero (mem_range.2 e)] <;> simp; positivity
  --> e : k ≤ 2 * j
  refine le_trans ?_ (le_mul_of_one_le_right (by positivity) ?_)
  --> ⊢ ‖mo y.P (4 - d + i) (4 - d + m) j‖ * (‖kc (4 - d + i) (4 - d + m) j 4‖ * (‖fall (2 * ↑j) k‖ * (‖y.P.2.1‖ ^ k)⁻¹)) ≤ y.M ^ (4 * d) * (8 * (8 ^ 8 * y.M ^ (2 * d)))
  · have : ‖fall (2 * j) k‖ ≤ ∏ _ ∈ range k, 8 := (Finset.norm_prod_le ..).trans <| prod_le_prod (by simp) fun i p => by
      --> e✝ : i✝ < d ∧ m < d ∧ y.u = 1;  l✝ : (i✝, k, m).2.1 < 256
      --> c : Zb (288 ^ 2) 8 (kc (4 - d + i✝) (4 - d + m) j 4)
      --> right✝ : j + min (4 - d + i✝) (4 - d + m) ≤ 4 ∧ (4 - d + i✝ < 4 ∨ 4 < 2) ∧ (4 - d + m < 4 ∨ 4 < 3)
      --> p : i ∈ range k  ⊢ ‖2 * ↑j - ↑i‖ ≤ 8
      rw [show (2 * j - i : ℂ) = (2 * j - i : ℤ) by simp, norm_intCast]
      --> ⊢ |↑(2 * ↑j - ↑i)| ≤ 8
      exact_mod_cast show |(2 * j - i : ℤ)| ≤ 8 by grind
    --> this : ‖fall (2 * ↑j) k‖ ≤ ∏ x ∈ range k, 8
    grw [(Tame.mo (d := d) (by omega)).zb.2, c.2, this, prod_const, card_range, ← inv_pow, ← norm_inv, show ‖y.P.2.1⁻¹‖ ≤ _ from (y.lin 1 (by simp)).2.1]
    --> ⊢ y.M ^ (4 * d) * (8 * (8 ^ k * y.M ^ k)) ≤ y.M ^ (4 * d) * (8 * (8 ^ 8 * y.M ^ (2 * d)))
    gcongr <;> first | assumption | omega | simp
  --> ⊢ 1 ≤ 1.6 * (A ^ (i + k + m) / A ^ (4 * d)) * 2 ^ k
  · grw [pow_le_pow_of_le_one a.le b (show i + k + m ≤ 4 * d by omega), div_self (by positivity), ← one_le_pow₀ one_le_two]; /-> ⊢ 1 ≤ 1.6 * 1 * 1 -/ norm_num

end G12.Sg
end
end

section -- Sg.Const
/-! The constant terms at a corner. -/

noncomputable section
namespace G12.Sg
open Finset Complex Numerics Fp
variable {b l r j i u f m : ℕ} {A B K : ℝ} {d e z q : ℂ} {S H D : V} {g : Ix → ℂ}

abbrev qq (b : ℕ) := minor (Fr b) 2 3
def dn (b : ℕ) := unit * (2 * qq b ^ 2) ^ sgN (b / 4) * big ^ 3
def hop (c : ℂ) : V := (-c / 2 * I, c * I, -c / 2 * I)
def tip (f k : ℕ) : ℂ := (2 * f + -1 * (4 * k)) * I
def lc (l : ℕ) := (if l = 4 * sgAtoms then 0 else cen l) + hop (-sgFl l)
def rc (r : ℕ) := flp (r % 2) (cen (2 * (r / 2))) + hop (sgFr r)
def mask (d u : ℕ) (t : ℂ) (α : Ix) := if part d α = u then tw α t * t⁻¹ ^ (2 * min α.2.2 d) else 0
def outF (l r j i u f : ℕ) (t : ℂ) := cf l r j i fun α => mask (sgDep l r) u t α * out u f (uv (point l r j i) (sgSteps l r) (sgDep l r) α t)
def piece (T : Ix → V → ℂ) (S : V) (n d u : ℕ) (α : Ix) := if part d α = u ∧ ♯α ≤ n + d ∧ α.2.1 ≤ n then T ((4 - d, 0, 4 - d) + α) S else 0
def coef (l r j i u f : ℕ) := Classical.epsilon (CT 0 (outF l r j i u f))
def need (l r : ℕ) (S : V) (u : ℕ) := sgNeed l r u ‖S.1‖.log ‖S.2.1‖.log ‖S.2.2‖.log ‖schur S‖.log
def huge := (2 ^ 256) ^ 6 * (288 * unit * big ^ 3) ^ 2

def den (l r : ℕ) (S : V) (u : ℕ) :=
  let p := sgPower (sgSteps l r) (sgDep l r) u
  let e := 2 * sgDep l r + sgSteps l r + p 0 + p 1 + p 2
  det S ^ sgSteps l r * S.1 ^ p 0 * S.2.1 ^ p 1 * S.2.2 ^ p 2 * qq l ^ (e + 2 * sgN (l / 4) + 4) * qq (2 * (r / 2)) ^ (e + 2 * sgN (r / 4))

structure At (l r j i : ℕ) : Prop where
  (hl : l < sgItems) (hr : r < sgItems) (hj : j < sgWide l r) (hi : i < sgWide l r)

theorem At.left (a : At l r j i) : l / 4 ≤ sgAtoms := by have := a.1; unfold sgItems at this; /-> this : l < 4 * sgAtoms + 2 -/ omega
theorem At.right (a : At l r j i) : 2 * (r / 2) / 4 ≤ sgAtoms := by have := a.2; unfold sgItems at this; /-> this : r < 4 * sgAtoms + 2 -/ omega
@[simp] theorem quarter : 2 * (r / 2) / 4 = r / 4 := by omega

theorem range_few (h : m < 8) : range (m % 8) = range m := by rw [Nat.mod_eq_of_lt h]
theorem wide_few : sgWide l r % 8 = sgWide l r := by unfold sgWide sgFl sgFr; /-> ⊢ (if sgWeight (l % 2) (l / 2) (r / 2) 0 = 0 ∧ sgWeight (l % 2) (l / 2) (r / 2) 1 = 0 then 0 else l % 4 / 3 + r / 2 % 2 + 1) % 8 = if sgWeight (l % 2) (l / 2) (r / 2) 0 = 0 ∧ sgWeight (l % 2) (l / 2) (r / 2) 1 = 0 then 0 else l % 4 / 3 + r / 2 % 2 + 1 -/ split <;> omega

theorem point_eq : point l r j i = lc l + rc r + (tip (sgFl l + sgFr r) i, 0, tip (sgFl l + sgFr r) j) := by
  simp only [point, vl, lc, rc, sgFlip, flp, hop, tip, Nat.reduceEqDiff, ↓reduceIte]
  split_ifs <;> ext <;> simp only [co_eq, Prod.fst_add, Prod.snd_add, Prod.fst_zero, Prod.snd_zero, Nat.reduceSub, sw, Nat.cast_add] <;> ring

structure Whole (q : ℂ) (S : V) : Prop where
  (one : q ∈ ints ℂ) (det : q * det S ∈ ints ℂ) (lin : ∀ k < 3, q * co k S ∈ ints ℂ)

theorem Whole.add (a : Whole q S) (b : Whole z H) : Whole (q * z) (S + H) := by
  refine ⟨mul_mem a.1 b.1, mem_of (add_mem (add_mem (mul_mem a.1 b.2) (mul_mem a.2 b.1)) (sum_mem fun k l => mul_mem (intCast_mem _ (1 - 3 * (k % 2 : ℕ)))
    (mul_mem (a.3 k (mem_range.1 l)) (b.3 (2 - k) (by omega))))) (by simp [sum_range_succ, G12.det]; /-> ⊢ q * z * ((S.1 + H.1) * (S.2.2 + H.2.2) - (S.2.1 + H.2.1) ^ 2) = q * (z * (H.1 * H.2.2 - H.2.1 ^ 2)) + q * (S.1 * S.2.2 - S.2.1 ^ 2) * z + (q * S.1 * (z * H.2.2) + (1 - 3) * (q * S.2.1 * (z * H.2.1)) + q * S.2.2 * (z * H.1)) -/ ring),
    fun k l => mem_of (add_mem (mul_mem a.1 (b.3 k l)) (mul_mem b.1 (a.3 k l))) ?_⟩
  --> k : ℕ;  l : k < 3  ⊢ q * z * co k (S + H) = q * (z * co k H) + z * (q * co k S)
  unfold co; /-> ⊢ (q * z * if k = 0 then (S + H).1 else if k = 1 then (S + H).2.1 else (S + H).2.2) = q * (z * if k = 0 then H.1 else if k = 1 then H.2.1 else H.2.2) + z * (q * if k = 0 then S.1 else if k = 1 then S.2.1 else S.2.2) -/ split_ifs <;> dsimp <;> ring

theorem Whole.flp (a : Whole q S) (m) : Whole q (flp m S) := by
  cases m
  --> ⊢ Whole q (Sg.flp 0 S)
  exacts [a, ⟨a.1, mem_of a.2 (by simp [Sg.flp, sw, G12.det, mul_comm]), all3.2 ⟨a.3 2 (by simp), a.3 1 (by simp), a.3 0 three_pos⟩⟩]

theorem axis_le {v n : ℕ} {G : ℕ × ℕ → ℂ} (a : ∀ k < 2, Zb q A (z + tip f k)) (p : q ∈ ints ℂ) (o : 1 ≤ A) (l : f < 2 ∧ n < 5)
    (h : ∀ γ ≤ n, ∀ i ≤ m + 2 * f, Zb d B (G (γ, i))) : Zb (q ^ n * d) (2 ^ 13 * A ^ n * B) (axis z f v n m G) := by
  have := (h 0 bot_le 0 bot_le).pos
  --> this : 0 ≤ B
  simp only [axis, LinearMap.sum_apply]
  --> ⊢ Zb (q ^ n * d) (2 ^ 13 * A ^ n * B) (∑ x ∈ range (2 * f + 1), ∑ d ∈ range (n + 1), (ax z f v n d x • pt (d, m + 2 * f - x)) G)
  have k γ i : Zb (q ^ n * 1 * 1) ((∑ _ ∈ range 2, A ^ n) * (n - i).choose γ * 12) (ax z f v n γ i) := by
    refine .mul (.mul (.sum fun k l => ?_) (.nat _)) ⟨by whole, ?_⟩
    --> k : ℕ;  l : k ∈ range 2
    --> ⊢ Zb (q ^ n) (A ^ n) (if v + 2 * k = 2 then 0 else (z + (2 * ↑f + -1 * (4 * ↑k)) * I) ^ (n - i - γ))
    · split
      --> h✝ : v + 2 * k = 2  ⊢ Zb (q ^ n) (A ^ n) 0
      exacts [.zero (by positivity), ((a k (mem_range.1 l)).pow _).mono _ (pow_le_pow_right₀ o (by omega)) (pow_sub_mul_pow _ (by omega)).symm]
    --> ⊢ ‖if i = 0 then 1 else if i = 1 then ↑f * -1 * ↑n else ↑f * ↑n * ↑(n - 1)‖ ≤ 12
    · have := (by decide : ∀ f < 2, ∀ n < 5, f * n ≤ 12 ∧ f * n * (n - 1) ≤ 12) f l.1 n l.2
      --> this : f * n ≤ 12 ∧ f * n * (n - 1) ≤ 12
      split_ifs <;> simp <;> norm_cast <;> omega
  --> k : ∀ (γ i : ℕ), Zb (q ^ n * 1 * 1) ((∑ x ∈ range 2, A ^ n) * ↑((n - i).choose γ) * 12) (ax z f v n γ i)
  refine (Zb.sum fun i _ => .sum fun γ p => (k γ i).mul (h γ (mem_range_succ_iff.1 p) _ (Nat.sub_le ..))).mono 1 ?_
  --> ⊢ ∑ i ∈ range (2 * f + 1), ∑ i_1 ∈ range n.succ, (∑ x ∈ range 2, A ^ n) * ↑((n - i).choose i_1) * 12 * B ≤ 2 ^ 13 * A ^ n * B
  grw [Nat.choose_le_two_pow, show n - _ ≤ 4 from (Nat.sub_le ..).trans (by omega), sum_const, sum_const, card_range, card_range, show 2 * f + 1 ≤ 3 by omega, show n.succ ≤ 5 from l.2]
  --> ⊢ 3 • 5 • ((∑ x ∈ range 2, A ^ n) * ↑(2 ^ 4) * 12 * B) ≤ 2 ^ 13 * A ^ n * B
  · simp; /-> ⊢ 3 * (5 * (2 * A ^ n * 16 * 12 * B)) ≤ 2 ^ 13 * A ^ n * B -/ linarith [show 0 ≤ A ^ n * B by positivity]
  --> a✝¹ : i✝ ∈ range (2 * f + 1);  i : ℕ;  a✝ : i ∈ range n.succ  ⊢ 1 ≤ 2
  all_goals first | positivity | simp

theorem On.ct {P} {x : Lin Ix} {F : ℂ → Ix → ℂ} (a : On P x) (h : ∀ α, P α → CT 0 (F · α) (g α)) : CT 0 (fun t => x (F t)) (x g) := by
  induction a
  --> ⊢ CT 0 (fun t => 0 (F t)) (0 g)
  exacts [.zero, h _ ‹_›, .add ‹_› ‹_›, .smul _ ‹_›]

theorem CT.coef (h : CT 0 (outF l r j i u f) z) : coef l r j i u f = z := unique (Classical.epsilon_spec ⟨_, h⟩) h

theorem coef_zero (p : u = 0 ∧ 1 < f ∨ u = 2 ∧ 2 < f) : coef l r j i u f = 0 := CT.coef <| CT.zero.congr (fun t => by
  --> ⊢ outF l r j i u f t = 0
  have : f ≠ 0 ∧ f ≠ 1 := by omega
  obtain p | p := p <;> simp [outF, out, p, this, p.2.ne']) rfl

@[simp] theorem exp_ln2 (x : ℝ) : (x * sgLn2).exp = 2 ^ x := by simp [sgLn2, Real.rpow_def_of_pos, mul_comm]
theorem tr_eq : sgTr b = 4 * ((co 0 (cen b)).re + (co 2 (cen b)).re) := by rw [cen_cx, cen_cx] <;> simp [sgTr]

theorem far_le (l : m < 3) : ‖co m (cen b)‖ + 8 ≤ sgFar b := by
  grw [cen_cx b l, norm_le_abs_re_add_abs_im, sgFar, one_eq, div_one, ← single_le_sum (fun _ _ => by positivity) (mem_range.2 l), add_comm]; /-> ⊢ 8 + (|(cx (sgCen b m)).re| + |(cx (sgCen b m)).im|) ≤ 8 + (|sgCen b m 0| + |sgCen b m 1|) -/ rfl

variable [h : Fact Facts]

theorem whole_cen (l : b / 4 ≤ sgAtoms) : Whole (qq b) (cen b) := by
  have n := (cen_mem l).1
  --> n : minor (Fr b) 2 3 ≠ 0
  have e : Is _ (cen b) := (frame l).is (by simpa)
  --> e : Is (mov (Fr b) 0) (cen b)
  rw [mov_zero] at e
  --> e : Is (Fr b) (cen b)
  exact ⟨minor_mem b 2 3, mem_of (minor_mem b 0 1) (by simp only [qq, minor, all2.1 e, det]; /-> ⊢ (Fr b 2 0 * Fr b 3 1 - Fr b 2 1 * Fr b 3 0) * ((cen b).1 * (cen b).2.2 - (cen b).2.1 ^ 2) = ((cen b).1 * Fr b 2 0 + (cen b).2.1 * Fr b 3 0) * ((cen b).2.1 * Fr b 2 1 + (cen b).2.2 * Fr b 3 1) - ((cen b).1 * Fr b 2 1 + (cen b).2.1 * Fr b 3 1) * ((cen b).2.1 * Fr b 2 0 + (cen b).2.2 * Fr b 3 0) -/ ring),
    fun k l => by rw [cen_eq b l, mul_comm, inv_mul_cancel_right₀ n]; /-> k : ℕ;  l : k < 3  ⊢ minor (Fr b) (if k = 0 then 0 else 2) (if k = 0 then 3 else k - 1) ∈ ints ℂ -/ apply minor_mem⟩

theorem tr_pos (l : b / 4 ≤ sgAtoms) : 0 < sgTr b := tr_eq ▸ mul_pos four_pos (add_pos (An.fst_pos (cen_mem l).2) (cen_mem l).2.1)

theorem chart_le (l : b / 4 ≤ sgAtoms) (p : 0 < A) (hD : ‖D‖ ≤ (1 + A)⁻¹) (e : flp m (chart (Fr b) D - cen b) = H) : ‖H.1‖ + (2 * ‖H.2.1‖ + ‖H.2.2‖) ≤ sgTr b / A := by
  generalize k : chart (Fr b) D - cen b = S at e
  --> S : V;  k : chart (Fr b) D - cen b = S;  e : flp m S = H
  have k (s t : ℝ) (n : s ≠ 0 ∨ t ≠ 0) : ‖S.1 * s ^ 2 + 2 * S.2.1 * s * t + S.2.2 * t ^ 2‖ ≤ 2 * An.qf (cen b) s t / A := by
    have e (S : V) : (S.1 * s ^ 2 + 2 * S.2.1 * s * t + S.2.2 * t ^ 2).re = An.qf S s t := by simp [An.qf, sq]
    refine e _ ▸ le_of_eq_of_le (congrArg norm (by simp [← k, cen]; ring)) (Pos.le (f := fun D => let S := chart (Fr b) D; S.1 * s ^ 2 + 2 * S.2.1 * s * t + S.2.2 * t ^ 2) (fun D k => ?_) p hD)
    --> hD : ‖D✝‖ ≤ (1 + A)⁻¹;  k✝ : chart (Fr b) D✝ - cen b = S;  k : ‖D‖ < 1
    --> ⊢ AnalyticAt ℂ (fun D => let S := chart (Fr b) D; …) D ∧ 0 < ((fun D => let S := chart (Fr b) D; S.1 * ↑s ^ 2 + 2 * S.2.1 * ↑s * ↑t + S.2.2 * ↑t ^ 2) D).re
    have := chart_analytic (chart_mem l k).1
    --> this : AnalyticAt ℂ (chart (Fr b)) D
    exact ⟨by fun_prop, e _ ▸ An.mem_Ω.1 (chart_mem l k).2 s t n⟩
  have a := add_le_add (k 1 0 (by simp)) (k 0 1 (by simp))
  --> a : ‖S.1 * ↑1 ^ 2 + 2 * S.2.1 * ↑1 * ↑0 + S.2.2 * ↑0 ^ 2‖ + ‖S.1 * ↑0 ^ 2 + 2 * S.2.1 * ↑0 * ↑1 + S.2.2 * ↑1 ^ 2‖ ≤ 2 * An.qf (cen b) 1 0 / A + 2 * An.qf (cen b) 0 1 / A
  have c := norm_sub_le_of_le (k 1 1 (by simp)) (k 1 (-1) (by simp))
  --> c : ‖S.1 * ↑1 ^ 2 + 2 * S.2.1 * ↑1 * ↑1 + S.2.2 * ↑1 ^ 2 - (S.1 * ↑1 ^ 2 + 2 * S.2.1 * ↑1 * ↑(-1) + S.2.2 * ↑(-1) ^ 2)‖ ≤ 2 * An.qf (cen b) 1 1 / A + 2 * An.qf (cen b) 1 (-1) / A
  simp [An.qf, ← two_mul] at a c
  --> a : ‖S.1‖ + ‖S.2.2‖ ≤ 2 * (cen b).1.re / A + 2 * (cen b).2.2.re / A
  --> c : 2 * (2 * ‖S.2.1‖) ≤ 2 * ((cen b).1.re + 2 * (cen b).2.1.re + (cen b).2.2.re) / A + 2 * ((cen b).1.re + -(2 * (cen b).2.1.re) + (cen b).2.2.re) / A
  cases m <;> simp [← e, flp, sw, tr_eq] <;> linear_combination a + c / 2

theorem fn_le (l : b / 4 ≤ sgAtoms) (p : 0 < K) (a : 0 < A) (m γ) (hg : ∀ α, Zb e (B * wt K α) (g α)) :
    Zb (dn b * e) ((sgSize b K A).exp * (1 + A) ^ ♯γ * B) (fn b m γ g) := by
  have n := (cen_mem l).1
  --> n : minor (Fr b) 2 3 ≠ 0
  have q := minor_mem b 2 3
  --> q : minor (Fr b) 2 3 ∈ ints ℂ
  rw [fn, comb]
  --> ⊢ Zb (dn b * e) … (∑ i ∈ simplex (sgN (b / 4) + 1 - (γ.1 + γ.2.1 + γ.2.2)), ((jet b m) fun H => mon γ.1 γ.2.1 γ.2.2 H * dpw i H) * (pt i) g)
  constructor
  --> ⊢ dn b * e * ∑ i ∈ …, … ∈ ints ℂ
  · have s := all3.1 (ser_chart (Fr_mem b) n q)
    --> s : (Ser (monos (2 * Pl (Fr b) 0 ^ 2)) fun D => co 0 (chart (Fr b) D - chart (Fr b) 0)) ∧ (Ser (monos (2 * Pl (Fr b) 0 ^ 2)) fun D => co 1 (chart (Fr b) D - chart (Fr b) 0)) ∧ Ser (monos (2 * Pl (Fr b) 0 ^ 2)) fun D => co 2 (chart (Fr b) D - chart (Fr b) 0)
    obtain ⟨x, s, y⟩ := all3.1 (show ∀ k < 3, Ser (monos (2 * qq b ^ 2)) fun D => co k (flp m (chart (Fr b) D - cen b)) by
      cases m; /-> ⊢ ∀ k < 3, Ser (monos (2 * qq b ^ 2)) fun D => co k (flp 0 (chart (Fr b) D - cen b)) -/ exacts [all3.2 s, all3.2 ⟨s.2.2, s.2.1, s.1⟩])
    --> x : Ser (monos (2 * qq b ^ 2)) fun D => co 0 (flp m (chart (Fr b) D - cen b))
    --> s : Ser (monos (2 * qq b ^ 2)) fun D => co 1 (flp m (chart (Fr b) D - cen b))
    --> y : Ser (monos (2 * qq b ^ 2)) fun D => co 2 (flp m (chart (Fr b) D - cen b))
    have t {M} {f : V → ℂ} (s : Ser M f) a c (l : c ≤ 127) := (s.pow (a + c)).mul (.const (Zb.fac l).1)
    --> t : ∀ {M : Submonoid (V → ℂ)} {f : V → ℂ}, Ser M f → ∀ (a c : ℕ), c ≤ 127 → Ser M fun D => f D ^ (a + c) * (↑big * (↑c.factorial)⁻¹)
    have := N_le l
    --> this : sgN (b / 4) ≤ 76
    rw [mul_sum]
    --> ⊢ ∑ i ∈ …, dn b * e * (… * (pt i) g) ∈ ints ℂ
    refine sum_mem fun α k => ?_
    --> α : Ix;  k : α ∈ simplex (sgN (b / 4) + 1 - (γ.1 + γ.2.1 + γ.2.2))
    --> ⊢ dn b * e * (((jet b m) fun H => mon γ.1 γ.2.1 γ.2.2 H * dpw α H) * (pt α) g) ∈ ints ℂ
    rw [mem_simplex] at k
    --> k : α.1 + α.2.1 + α.2.2 < sgN (b / 4) + 1 - (γ.1 + γ.2.1 + γ.2.2)
    refine mem_of (mul_mem ((((t x γ.1 α.1 (by omega)).mul (t s γ.2.1 α.2.1 (by omega))).mul (t y γ.2.2 α.2.2 (by omega))).atom (c := unit) (by omega) (atom_has l)
      (fun i j k => ?_) (by whole) (by simpa)) (hg α).1) ?_
    --> i j k : ℕ  ⊢ unit * cj (b % 2) (mom (b / 4) i j k) ∈ ints ℂ
    · have := (mom_le (b / 4) i j k).1
      --> this : unit * mom (b / 4) i j k ∈ ints ℂ
      cases b % 2
      --> ⊢ unit * cj 0 (mom (b / 4) i j k) ∈ ints ℂ
      exacts [this, mem_of (conj_mem this) (by simp [cj, unit, conj_ofNat])]
    --> ⊢ … = (unit * (2 * qq b ^ 2) ^ sgN (b / 4) * (atom b) fun D => co 0 (flp m (chart (Fr b) D - cen b)) ^ (γ.1 + α.1) * (↑big * (↑α.1.factorial)⁻¹) * (co 1 (flp m (chart (Fr b) D - cen b)) ^ (γ.2.1 + α.2.1) * (↑big * (↑α.2.1.factorial)⁻¹)) * (co 2 (flp m (chart (Fr b) D - cen b)) ^ (γ.2.2 + α.2.2) * (↑big * (↑α.2.2.factorial)⁻¹))) * (e * g α)
    · simp only [jet, thn_apply, pt_apply]; inside
      --> ⊢ ((atom b) fun D => dn b * e * (mon γ.1 γ.2.1 γ.2.2 (flp m (chart (Fr b) D - cen b)) * dpw α (flp m (chart (Fr b) D - cen b)) * g α)) = (atom b) fun D => unit * (2 * qq b ^ 2) ^ sgN (b / 4) * (… * …) * (e * g α)
      exact lin_ext fun D => by simp only [pt_apply, mon, dpw, dp, dn, co_eq]; /-> D : V  ⊢ (long) -/ ring
  --> ⊢ ‖∑ i ∈ …, …‖ ≤ Real.exp (sgSize b K A) * (1 + A) ^ (γ.1 + γ.2.1 + γ.2.2) * B
  have := tr_pos l
  --> this : 0 < sgTr b
  have : 0 ≤ B := by simpa [wt] using (hg 0).pos
  have r : (1 + sgTr b / A)⁻¹ < 1 := inv_lt_one_of_one_lt₀ (lt_add_of_pos_right _ (by positivity))
  simp only [pt_apply]; inside
  --> ⊢ ‖(jet b m) fun D => ∑ i ∈ …, mon γ.1 γ.2.1 γ.2.2 D * dpw i D * g i‖ ≤ …
  refine ((atom_has l).1.cauchy _ ⟨by positivity, r.le⟩ (fun D => ∑ α ∈ _, _) ((1 + A) ^ ♯γ * B * (K * A).exp) fun D hD => ⟨?_, ?_⟩).trans_eq ?_
  --> D : V;  hD : ‖D‖ ≤ (1 + sgTr b / A)⁻¹
  --> ⊢ AnalyticAt ℂ (fun D => ∑ α ∈ …, mon γ.1 γ.2.1 γ.2.2 (flp m (chart (Fr b) D - cen b)) * dpw α (flp m (chart (Fr b) D - cen b)) * g α) D
  · have := chart_analytic (chart_mem l (hD.trans_lt r)).1
    --> this : AnalyticAt ℂ (chart (Fr b)) D
    have : AnalyticAt ℂ (fun D => flp m (chart (Fr b) D - cen b)) D := by fun_prop
    exact .comp (g := fun H => ∑ α ∈ _, mon _ _ _ H * dpw α H * g α) (by unfold mon dpw dp; fun_prop) this
  --> D : V;  hD : ‖D‖ ≤ (1 + sgTr b / A)⁻¹
  --> ⊢ ‖∑ α ∈ …, mon γ.1 γ.2.1 γ.2.2 (flp m (chart (Fr b) D - cen b)) * dpw α (flp m (chart (Fr b) D - cen b)) * g α‖ ≤ (1 + A) ^ (γ.1 + γ.2.1 + γ.2.2) * B * Real.exp (K * A)
  · generalize e : flp m _ = H
    --> hg : ∀ (α : Ix), Zb e✝ (B * wt K α) (g α);  H : V;  e : flp m (chart (Fr b) D - cen b) = H
    --> ⊢ ‖∑ α ∈ …, mon γ.1 γ.2.1 γ.2.2 H * dpw α H * g α‖ ≤ …
    replace e := chart_le l (by positivity) hD e
    --> e : ‖H.1‖ + (2 * ‖H.2.1‖ + ‖H.2.2‖) ≤ sgTr b / (sgTr b / A)
    rw [div_div_cancel₀ (by positivity)] at e
    --> e : ‖H.1‖ + (2 * ‖H.2.1‖ + ‖H.2.2‖) ≤ A
    generalize _ - ♯γ = N
    --> N : ℕ  ⊢ ‖∑ α ∈ simplex N, …‖ ≤ …
    nth_grw 2 [← e]
    --> ⊢ … ≤ (1 + A) ^ (γ.1 + γ.2.1 + γ.2.2) * B * Real.exp (K * (‖H.1‖ + (2 * ‖H.2.1‖ + ‖H.2.2‖)))
    simp only [mul_add K, Real.exp_add]
    --> ⊢ … ≤ (1 + A) ^ (γ.1 + γ.2.1 + γ.2.2) * B * (Real.exp (K * ‖H.1‖) * (Real.exp (K * (2 * ‖H.2.1‖)) * Real.exp (K * ‖H.2.2‖)))
    iterate 3 grw [← Real.sum_le_exp_of_nonneg (by positivity) N]
    --> ⊢ … ≤ (1 + A) ^ (γ.1 + γ.2.1 + γ.2.2) * B * ((∑ i ∈ range N, (K * ‖H.1‖) ^ i / ↑i.factorial) * ((∑ i ∈ range N, (K * (2 * ‖H.2.1‖)) ^ i / ↑i.factorial) * ∑ i ∈ range N, (K * ‖H.2.2‖) ^ i / ↑i.factorial))
    rw [sum_mul_sum, ← sum_product', sum_mul_sum, ← sum_product', mul_sum]
    --> ⊢ … ≤ ∑ i ∈ range N ×ˢ range N ×ˢ range N, (1 + A) ^ (γ.1 + γ.2.1 + γ.2.2) * B * ((K * ‖H.1‖) ^ i.1 / ↑i.1.factorial * ((K * (2 * ‖H.2.1‖)) ^ i.2.1 / ↑i.2.1.factorial * ((K * ‖H.2.2‖) ^ i.2.2 / ↑i.2.2.factorial)))
    refine (norm_sum_le_of_le _ fun α _ => ?_).trans (sum_le_sum_of_subset_of_nonneg (filter_subset ..) fun _ _ _ => by positivity)
    --> α : Ix;  x✝ : α ∈ simplex N
    --> ⊢ ‖…‖ ≤ (1 + A) ^ (γ.1 + γ.2.1 + γ.2.2) * B * ((K * ‖H.1‖) ^ α.1 / ↑α.1.factorial * ((K * (2 * ‖H.2.1‖)) ^ α.2.1 / ↑α.2.1.factorial * ((K * ‖H.2.2‖) ^ α.2.2 / ↑α.2.2.factorial)))
    have : ‖mon γ.1 γ.2.1 γ.2.2 H‖ ≤ (1 + A) ^ ♯γ := by
      simp only [mon, norm_mul, norm_pow, pow_add]
      --> ⊢ ‖H.1‖ ^ γ.1 * ‖H.2.1‖ ^ γ.2.1 * ‖H.2.2‖ ^ γ.2.2 ≤ (1 + A) ^ γ.1 * (1 + A) ^ γ.2.1 * (1 + A) ^ γ.2.2
      gcongr <;> linarith [norm_nonneg H.1, norm_nonneg H.2.1, norm_nonneg H.2.2]
    exact (norm_mul_le_of_le (norm_mul_le_of_le this le_rfl) (hg α).2).trans_eq (by simp [dpw, dp, wt]; /-> ⊢ (1 + A) ^ (γ.1 + γ.2.1 + γ.2.2) * (‖H.1‖ ^ α.1 * (↑α.1.factorial)⁻¹ * (‖H.2.1‖ ^ α.2.1 * (↑α.2.1.factorial)⁻¹) * (‖H.2.2‖ ^ α.2.2 * (↑α.2.2.factorial)⁻¹)) * (B * (K ^ (α.1 + α.2.1 + α.2.2) * 2 ^ α.2.1)) = … -/ ring)
  --> ⊢ 2 ^ sgMag (b / 4) * 2 ^ 21 / (1 + sgTr b / A)⁻¹ ^ sgN (b / 4) * ((1 + A) ^ (γ.1 + γ.2.1 + γ.2.2) * B * Real.exp (K * A)) = …
  · simp (disch := positivity) [sgSize, Real.exp_add, Real.exp_nat_mul, Real.exp_log, Real.rpow_add]; /-> ⊢ 2 ^ sgMag (b / 4) * 2 ^ 21 * (1 + sgTr b / A) ^ sgN (b / 4) * … = 2 ^ sgMag (b / 4) * 2 ^ 21 * (1 + sgTr b / A) ^ sgN (b / 4) * Real.exp (K * A) * (1 + A) ^ (γ.1 + γ.2.1 + γ.2.2) * B -/ ring

theorem lf_le (p : l / 4 ≤ sgAtoms) (k : 0 < K) (a : 0 < A) (u v) (hg : ∀ α, Zb e (B * wt K α) (g α)) :
    Zb ((2 * qq l) ^ 4 * (dn l * e)) (2 ^ 54 * sgFar l ^ 4 * ((sgSize l K A).exp * (1 + A) ^ 4 * (B * (1 + 2 * K) ^ sgExt l))) (lf l u v g) := by
  have : 0 ≤ B := by simpa [wt] using (hg 0).pos
  generalize hC : _ * (B * _) = C
  --> C : ℝ;  hC : Real.exp (sgSize l K A) * (1 + A) ^ 4 * (B * (1 + 2 * K) ^ sgExt l) = C
  --> ⊢ Zb ((2 * qq l) ^ 4 * (dn l * e)) (2 ^ 54 * sgFar l ^ 4 * C) ((lf l u v) g)
  have G γ β (o : ♯γ ≤ 4 ∧ ♯β ≤ sgExt l) : Zb (dn l * e) C (fn l 0 γ fun α => g (β + α)) := by
    refine (fn_le (B := B * (K ^ β.1 * (2 * K) ^ β.2.1 * K ^ β.2.2)) p k a 0 γ fun α => (hg _).mono (e := e) 1 (le_of_eq (by simp [wt]; ring))).mono 1 ?_
    --> ⊢ Real.exp (sgSize l K A) * (1 + A) ^ (γ.1 + γ.2.1 + γ.2.2) * (B * (K ^ β.1 * (2 * K) ^ β.2.1 * K ^ β.2.2)) ≤ C
    grw [← hC, o.1, ← o.2, pow_add, pow_add]
    --> ⊢ Real.exp (sgSize l K A) * (1 + A) ^ 4 * … ≤ Real.exp (sgSize l K A) * (1 + A) ^ 4 * (B * ((1 + 2 * K) ^ β.1 * (1 + 2 * K) ^ β.2.1 * (1 + 2 * K) ^ β.2.2))
    gcongr
    --> ⊢ K ≤ 1 + 2 * K
    all_goals linarith
  have := (G 0 0 (by simp)).pos
  --> this : 0 ≤ C
  have ⟨q, _, w⟩ := whole_cen p
  --> q : qq l ∈ ints ℂ;  det✝ : qq l * det (cen l) ∈ ints ℂ;  w : ∀ k < 3, qq l * co k (cen l) ∈ ints ℂ
  have F : 1 ≤ sgFar l := by grw [← far_le three_pos, ← norm_nonneg]; /-> ⊢ 1 ≤ 0 + 8 -/ simp
  have z a (p : a < 3) k (o : k < 2) : Zb (2 * qq l) (sgFar l) (mid l a + tip (if a = 1 then 0 else sgFl l) k) := by
    rw [mid, add_assoc, tip, ← add_mul]
    --> ⊢ Zb (2 * qq l) (sgFar l) (co a (cen l) + ((↑(1 - sgFl l) * if a = 1 then 1 else -1 * 2⁻¹) + (2 * ↑(if a = 1 then 0 else sgFl l) + -1 * (4 * ↑k))) * I)
    refine ((Zb.mono ⟨w a p, le_rfl⟩ 2 le_rfl rfl).add (Zb.mono (d := 2) ?_ (qq l) le_rfl)).mono 1 (far_le p)
    --> ⊢ Zb 2 8 (… * I)
    have : sgFl l < 2 := by unfold sgFl; /-> ⊢ l % 4 / 3 < 2 -/ omega
    split <;> interval_cases k <;> interval_cases sgFl l <;> constructor <;> norm_num [← mul_assoc] <;> whole
  have t k (o : k < 33) (o : min k 1 ≤ l % 2) : Zb ((2 * qq l) ^ 4 * (dn l * e)) (2 ^ 39 * sgFar l ^ 4 * C) (op1 l k u v fun p => fn l 0 p.1 fun α => g (p.2 + α)) := by
    have ⟨a, _⟩ := term_ok k ‹_›
    --> a : sgTerm k 0 + sgTerm k 1 + sgTerm k 2 ≤ 4
    --> right✝ : sgTerm k 3 + sgTerm k 4 + sgTerm k 5 ≤ 2 * min k 1
    have q : 2 * qq l ∈ ints ℂ := by whole
    have : sgFl l < 2 := by unfold sgFl; omega
    refine (axis_le (z 0 three_pos) q F ⟨this, by omega⟩ fun _ _ _ x => axis_le (z 1 (by simp)) q F ⟨two_pos, by omega⟩ fun _ _ _ y =>
      axis_le (z 2 (by simp)) q F ⟨this, by omega⟩ fun _ _ _ z => G _ _ (by simp [sgExt] at x y z ⊢; omega)).mono ((2 * qq l) ^ (4 - (sgTerm k 0 + sgTerm k 1 + sgTerm k 2))) ?_ ?_
    --> ⊢ 2 ^ 13 * sgFar l ^ sgTerm k 0 * (2 ^ 13 * sgFar l ^ sgTerm k 1 * (2 ^ 13 * sgFar l ^ sgTerm k 2 * C)) ≤ 2 ^ 39 * sgFar l ^ 4 * C
    · grw [← a]; /-> ⊢ … ≤ 2 ^ 39 * sgFar l ^ (sgTerm k 0 + sgTerm k 1 + sgTerm k 2) * C -/ exact le_of_eq (by ring)
    --> ⊢ (2 * qq l) ^ 4 * (dn l * e) = (2 * qq l) ^ (4 - (sgTerm k 0 + sgTerm k 1 + sgTerm k 2)) * ((2 * qq l) ^ sgTerm k 0 * ((2 * qq l) ^ sgTerm k 1 * ((2 * qq l) ^ sgTerm k 2 * (dn l * e))))
    · rw [← pow_sub_mul_pow _ a]; /-> ⊢ … * (2 * qq l) ^ (sgTerm k 0 + sgTerm k 1 + sgTerm k 2) * (dn l * e) = (2 * qq l) ^ (4 - (sgTerm k 0 + sgTerm k 1 + sgTerm k 2)) * … -/ ring
  rw [lf, thn_apply, op, comb]
  --> ⊢ Zb ((2 * qq l) ^ 4 * (dn l * e)) (2 ^ 54 * sgFar l ^ 4 * C) (∑ i ∈ range (31 * (l % 2) + 1), (↑(sgTimes (l % 2 + i)) - 1024) * (op1 l (l % 2 + i) u v) fun a => (fn l 0 a.1 ⨾ fun α => pt (a.2 + α)) g)
  have c k : Zb 1 1024 (sgTimes k - 1024) := ⟨by whole, by
    --> k : ℕ  ⊢ ‖↑(sgTimes k) - 1024‖ ≤ 1024
    have : sgTimes k < 2048 := by rw [sgTimes]; /-> ⊢ (if k / 5 = 0 then 15489769452676097 else if k / 5 = 1 then 18340012565275676 else if k / 5 = 2 then 18657135997019118 else if k / 5 = 3 then 18513306283185143 else if k / 5 = 4 then 15489305751381064 else if k / 5 = 5 then 16057822166967332 else 2283570032) / 2048 ^ (k % 5) % 2048 < 2048 -/ omega
    rw [show (sgTimes k - 1024 : ℂ) = (sgTimes k - 1024 : ℤ) by simp, norm_intCast]
    --> ⊢ |↑(↑(sgTimes k) - 1024)| ≤ 1024
    exact_mod_cast show |(sgTimes k - 1024 : ℤ)| ≤ 1024 from abs_le.2 (by omega)⟩
  refine (Zb.sum fun k o => (c _).mul (t _ (by simp at o; omega) (by rw [mem_range] at o; omega))).mono 1 ?_
  --> ⊢ ∑ i ∈ range (31 * (l % 2) + 1), 1024 * (2 ^ 39 * sgFar l ^ 4 * C) ≤ 2 ^ 54 * sgFar l ^ 4 * C
  grw [sum_const, card_range, show _ + 1 ≤ 32 from Nat.add_le_add_right (show 31 * (l % 2) ≤ 31 by omega) 1]
  --> ⊢ 32 • (1024 * (2 ^ 39 * sgFar l ^ 4 * C)) ≤ 2 ^ 54 * sgFar l ^ 4 * C
  exact le_of_eq (by ring)

namespace At
variable (a : At l r j i)
include a

theorem sizes : sgSteps l r < 156 ∧ sgDep l r < 5 := by
  have := And.intro (N_le a.left) (N_le a.right)
  --> this : sgN (l / 4) ≤ 76 ∧ sgN (2 * (r / 2) / 4) ≤ 76
  simp only [sgSteps, sgDep, sgFl, sgFr, quarter] at this ⊢; /-> this : sgN (l / 4) ≤ 76 ∧ sgN (r / 4) ≤ 76  ⊢ sgN (l / 4) + sgN (r / 4) + 2 * (l % 2) + (l % 4 / 3 - r / 2 % 2) < 156 ∧ 3 * (l % 4 / 3) + r / 2 % 2 < 5 -/ omega

theorem cf_le (k : 0 < K) (hg : ∀ α, Zb e (B * wt K α) (g α)) :
    Zb ((2 * qq l) ^ 4 * (dn l * (dn (2 * (r / 2)) * e))) (2 ^ 55 * (sgBoth l (2 * (r / 2)) K).exp * B) (cf l r j i g) := by
  have p {b} (l : b / 4 ≤ sgAtoms) : 0 < sgReach b K := by have := tr_pos l; unfold sgReach; /-> this : 0 < sgTr b  ⊢ 0 < have a := K / (↑(sgN (b / 4) + 1) / sgTr b); sgTr b / (a + √a) -/ positivity
  have F : 0 < sgFar l := by grw [← far_le three_pos]; /-> ⊢ 0 < ‖co 0 (cen l)‖ + 8 -/ positivity
  have t u : Zb _ _ (pf l r j u g) := lf_le (B := (sgSize (2 * (r / 2)) K (sgReach (2 * (r / 2)) K)).exp * B) a.left k (p a.left) _ _ fun α =>
    have c := fn_le (B := B * wt K α) a.right k (p a.right) _ 0 fun β => (hg (α + β)).mono (e := e) 1 (le_of_eq (by simp [wt]; /-> u : ℕ;  α β : Ix  ⊢ B * (K ^ (α.1 + β.1 + (α.2.1 + β.2.1) + (α.2.2 + β.2.2)) * 2 ^ (α.2.1 + β.2.1)) = B * (K ^ (α.1 + α.2.1 + α.2.2) * 2 ^ α.2.1) * (K ^ (β.1 + β.2.1 + β.2.2) * 2 ^ β.2.1) -/ ring))
    ⟨c.1, c.2.trans_eq (by simp [mul_assoc])⟩
  --> t : ∀ (u : ℕ), Zb ((2 * qq l) ^ 4 * (dn l * (dn (2 * (r / 2)) * e))) (2 ^ 54 * sgFar l ^ 4 * (Real.exp (sgSize l K (sgReach l K)) * (1 + sgReach l K) ^ 4 * (Real.exp (sgSize (2 * (r / 2)) K (sgReach (2 * (r / 2)) K)) * B * (1 + 2 * K) ^ sgExt l))) ((pf l r j u) g)
  have := p a.left
  --> this : 0 < sgReach l K
  refine ((t _).add (show Zb _ _ ((ite _ _ _ : Lin Ix) g) from iteInduction (motive := fun x : Lin Ix => Zb _ _ (x g)) (fun _ => .zero (t 0).pos) fun _ => t _)).mono 1 (le_of_eq ?_)
  --> ⊢ 2 ^ 54 * sgFar l ^ 4 * (Real.exp (sgSize l K (sgReach l K)) * (1 + sgReach l K) ^ 4 * (Real.exp (sgSize (2 * (r / 2)) K (sgReach (2 * (r / 2)) K)) * B * (1 + 2 * K) ^ sgExt l)) + 2 ^ 54 * sgFar l ^ 4 * (Real.exp (sgSize l K (sgReach l K)) * (1 + sgReach l K) ^ 4 * (Real.exp (sgSize (2 * (r / 2)) K (sgReach (2 * (r / 2)) K)) * B * (1 + 2 * K) ^ sgExt l)) = … * B
  simp (disch := positivity) only [sgBoth, Real.exp_add, ← Nat.cast_ofNat (n := 4) (R := ℝ), Real.exp_nat_mul, Real.exp_log, mul_pow]; /-> ⊢ … = 2 ^ 55 * (Real.exp (sgSize l K (sgReach l K)) * Real.exp (sgSize (2 * (r / 2)) K (sgReach (2 * (r / 2)) K)) * (sgFar l ^ OfNat.ofNat 4 * (1 + sgReach l K) ^ OfNat.ofNat 4) * (1 + 2 * K) ^ sgExt l) * B -/ ring

theorem mem : point l r j i ∈ Ω := point_eq ▸ An.add_cl (An.cl_add (by
  --> ⊢ lc l ∈ An.Ωc
  unfold lc hop; split
  --> h✝ : l = 4 * sgAtoms  ⊢ 0 + (- -↑(sgFl l) / 2 * I, -↑(sgFl l) * I, - -↑(sgFl l) / 2 * I) ∈ An.Ωc
  exacts [(zero_add (M := V) _).symm ▸ An.diag_mem, An.cl (An.add_cl (cen_mem a.left).2 An.diag_mem)]) (An.add_cl (flp_Ω (cen_mem a.right).2) An.diag_mem))
    (An.diag_mem (by simp [tip]) rfl (by simp [tip]))

theorem int : Whole (qq l * qq (2 * (r / 2)) * 4) (point l r j i) := by
  have k (x y z : ℤ) : Whole 4 (hop z + (x * I, 0, y * I)) := by
    refine ⟨by whole, ?_, all3.2 ⟨?_, ?_, ?_⟩⟩ <;> simp only [hop, det, co_eq, Prod.mk_add_mk] <;> ring_nf <;> whole <;> simp
  convert ((iteInduction (c := l = 4 * sgAtoms) (t := 0) (motive := Whole _) (fun _ => ⟨minor_mem l 2 3, by simp [det], by simp [co]⟩) fun _ => whole_cen a.left).add
    ((whole_cen a.right).flp (r % 2))).add (k (2 * (sgFl l + sgFr r) - 4 * i) (2 * (sgFl l + sgFr r) - 4 * j) (sgFr r - sgFl l)) using 1
  --> ⊢ point l r j i = (if l = 4 * sgAtoms then 0 else cen l) + flp (r % 2) (cen (2 * (r / 2))) + (hop ↑(↑(sgFr r) - ↑(sgFl l)) + (↑(2 * (↑(sgFl l) + ↑(sgFr r)) - 4 * ↑i) * I, 0, ↑(2 * (↑(sgFl l) + ↑(sgFr r)) - 4 * ↑j) * I))
  ext <;> simp [point_eq, lc, rc, hop, tip] <;> ring

variable (s : (point l r j i).2.1 ≠ 0) {L : ℕ → V → ℂ} {T : Ix → V → ℂ}
include s

theorem dom : point l r j i ∈ dom (point l r j i).2.1 := ⟨a.mem, by simp [s]⟩

theorem ct (y : Sys (point l r j i).2.1 L T) (u) : CT 0 (fun t => ∑ f ∈ range 5, L f (point l r j i) * outF l r j i u f t)
    (cf l r j i (piece T (point l r j i) (sgSteps l r) (sgDep l r) u)) := by
  unfold outF mask; inside
  --> ⊢ CT 0 (fun t => (cf l r j i) fun D => ∑ i_1 ∈ range 5, L i_1 (point l r j i) * ((if part (sgDep l r) D = u then tw D t * t⁻¹ ^ (2 * min D.2.2 (sgDep l r)) else 0) * out u i_1 (uv (point l r j i) (sgSteps l r) (sgDep l r) D t))) …
  refine (cf_on ..).ct fun α p => ?_
  --> α : Ix;  p : α.1 + α.2.1 + α.2.2 ≤ sgSteps l r + sgDep l r ∧ α.2.1 ≤ sgSteps l r
  --> ⊢ CT 0 (fun x => ∑ i_1 ∈ range 5, L i_1 (point l r j i) * ((if part (sgDep l r) α = u then tw α x * x⁻¹ ^ (2 * min α.2.2 (sgDep l r)) else 0) * out u i_1 (uv (point l r j i) (sgSteps l r) (sgDep l r) α x))) (piece T (point l r j i) (sgSteps l r) (sgDep l r) u α)
  simp only [piece, p, and_true]
  --> ⊢ CT 0 … (if part (sgDep l r) α = u then T ((4 - sgDep l r, 0, 4 - sgDep l r) + α) (point l r j i) else 0)
  split_ifs with e
  swap
  --> e : ¬part (sgDep l r) α = u
  --> ⊢ CT 0 (fun x => ∑ x_1 ∈ range 5, L x_1 (point l r j i) * (0 * out u x_1 …)) 0
  · simpa using CT.zero
  --> e : part (sgDep l r) α = u
  --> ⊢ CT 0 (fun x => ∑ x_1 ∈ range 5, L x_1 (point l r j i) * (… * out u x_1 …)) (T … (point l r j i))
  obtain ⟨f, c, d⟩ := (y.ct (a.dom s) p a.sizes).smul (2 ^ α.2.1)
  --> f : ℤ → ℂ
  --> c : f 0 = 2 ^ α.2.1 * (2⁻¹ ^ α.2.1 * T ((4 - sgDep l r, 0, 4 - sgDep l r) + α) (point l r j i))
  --> d : ∀ (t : ℂ), t ≠ 0 → t ^ (α.2.1 + 2 * (α.2.2 - sgDep l r)) * (fun t => 2 ^ α.2.1 * ∑ f ∈ range 5, L f (point l r j i) * out (part (sgDep l r) α) f (uv (point l r j i) (sgSteps l r) (sgDep l r) α t)) t = ∑ a ∈ Icc (-512) 512, f a * t ^ a
  refine ⟨f, by simp [c], fun t k => .trans ?_ (d t k)⟩
  --> t : ℂ;  k : t ≠ 0
  --> ⊢ t ^ 0 * … t = t ^ (α.2.1 + 2 * (α.2.2 - sgDep l r)) * (fun t => 2 ^ α.2.1 * ∑ f ∈ range 5, L f (point l r j i) * out (part (sgDep l r) α) f (uv (point l r j i) (sgSteps l r) (sgDep l r) α t)) t
  simp only [mul_sum, e, tw, ← tsub_min (a := α.2.2) (b := sgDep l r), pow_add, pow_mul', pow_sub₀ t k (min_le_left ..), inv_pow]
  --> ⊢ ∑ i_1 ∈ range 5, t ^ 0 * (L i_1 (point l r j i) * ((2 * t) ^ α.2.1 * (t * t) ^ α.2.2 * ((t ^ min α.2.2 (sgDep l r)) ^ 2)⁻¹ * out u i_1 …)) = ∑ i_1 ∈ range 5, t ^ α.2.1 * (t ^ α.2.2 * (t ^ min α.2.2 (sgDep l r))⁻¹) ^ 2 * (2 ^ α.2.1 * (L i_1 (point l r j i) * out u i_1 (uv (point l r j i) (sgSteps l r) (sgDep l r) α t)))
  exact sum_ext fun _ _ => by ring

theorem coef_ok (p : u < 3) (q : f < 5) : CT 0 (outF l r j i u f) (coef l r j i u f) ∧
    Zb (huge * den l r (point l r j i) u) ((need l r (point l r j i) (if f = 4 then 3 else u)).exp / 2 ^ 137) (coef l r j i u f) := by
  obtain ⟨c, e⟩ := logs_onto (point l r j i).2.1 (point l r j i) fun g => if g = f then 1 else 0
  --> c : ℕ → ℂ;  e : ∀ f_1 < 5, logs (point l r j i).2.1 c f_1 (point l r j i) = if f_1 = f then 1 else 0
  obtain ⟨T, y⟩ := exists_sys (point l r j i).2.1 c
  --> T : Ix → V → ℂ;  y : Sys (point l r j i).2.1 (logs (point l r j i).2.1 c) T
  have t := (a.ct s y u).congr (G := outF l r j i u f) (fun _ => by rw [sum_ext fun g l => by rw [e g l]]; simp [q]) rfl
  --> t : CT 0 (outF l r j i u f) ((cf l r j i) (piece T (point l r j i) (sgSteps l r) (sgDep l r) u))
  refine ⟨t.coef ▸ t, ?_⟩
  --> ⊢ Zb (huge * den l r (point l r j i) u) (Real.exp (need l r (point l r j i) (if f = 4 then 3 else u)) / 2 ^ 137) (coef l r j i u f)
  by_cases z : f = 4 ∧ u ≠ 1
  --> z : f = 4 ∧ u ≠ 1
  · rw [coef_zero (by omega)]; /-> ⊢ Zb (huge * den l r (point l r j i) u) … 0 -/ exact .zero (by positivity)
  --> z : ¬(f = 4 ∧ u ≠ 1)
  obtain ⟨g, k, hg⟩ := Exists.intro (p := fun g => coef l r j i u f = cf l r j i g ∧ piece T (point l r j i) (sgSteps l r) (sgDep l r) u = g) _ ⟨t.coef, rfl⟩
  --> g : Ix → ℂ;  k : coef l r j i u f = (cf l r j i) g
  --> hg : piece T (point l r j i) (sgSteps l r) (sgDep l r) u = g
  rw [k]
  --> ⊢ Zb (huge * den l r (point l r j i) u) … ((cf l r j i) g)
  have m := a.dom s
  --> m : point l r j i ∈ Sg.dom (point l r j i).2.1
  have w := a.int
  --> w : Whole (qq l * qq (2 * (r / 2)) * 4) (point l r j i)
  have := a.sizes
  --> this : sgSteps l r < 156 ∧ sgDep l r < 5
  clear t s k
  generalize point l r j i = S at *
  --> S : V;  e : ∀ f_1 < 5, logs S.2.1 c f_1 S = if f_1 = f then 1 else 0;  y : Sys S.2.1 (logs S.2.1 c) T
  --> hg : piece T S (sgSteps l r) (sgDep l r) u = g;  m : S ∈ Sg.dom S.2.1
  --> w : Whole (qq l * qq (2 * (r / 2)) * 4) S
  --> ⊢ Zb (huge * den l r S u) (Real.exp (need l r S (if f = 4 then 3 else u)) / 2 ^ 137) ((cf l r j i) g)
  have ⟨x0, s0, y0, d0⟩ := dom_ne m
  --> x0 : S.1 ≠ 0;  s0 : S.2.1 ≠ 0;  y0 : S.2.2 ≠ 0;  d0 : det S ≠ 0
  have E k : ‖co k S‖ = (sgSel k ‖S.1‖.log ‖S.2.1‖.log ‖S.2.2‖.log).exp ∨ 3 ≤ k := by rcases k with _ | _ | _ | _ <;> simp [sgSel, Real.exp_log, *]
  replace E k (l : k < 3) := (E k).resolve_right l.not_ge
  --> E : ∀ k < 3, ‖co k S‖ = Real.exp (sgSel k (Real.log ‖S.1‖) (Real.log ‖S.2.1‖) (Real.log ‖S.2.2‖))
  have D : ‖det S‖ = (‖schur S‖.log + ‖S.2.2‖.log).exp := by simp [← An.exp_logdet m.1, norm_exp, logdet, log_re]
  unfold need sgNeed
  generalize ‖S.1‖.log = x1, ‖S.2.1‖.log = x2, ‖S.2.2‖.log = x3 at E D
  --> x1 x2 x3 : ℝ;  E : ∀ k < 3, ‖co k S‖ = Real.exp (sgSel k x1 x2 x3)
  --> D : ‖det S‖ = Real.exp (Real.log ‖schur S‖ + x3)  ⊢ (long)
  let Y : Site := ⟨_, S, u, (max (max (max x1 x2) x3 - (‖schur S‖.log + x3)) (-sgSel u x1 x2 x3)).exp, (max (max |x1| |x2|) |x3|).exp, _, T, y, m, p,
    fun f l => e f l ▸ .bool _, fun k l => by
      --> a : At l✝ r j i;  this : sgSteps l✝ r < 156 ∧ sgDep l✝ r < 5
      --> hg : piece T S (sgSteps l✝ r) (sgDep l✝ r) u = g;  w : Whole (qq l✝ * qq (2 * (r / 2)) * 4) S;  k : ℕ
      --> l : k < 3
      --> ⊢ Zb (qq l✝ * qq (2 * (r / 2)) * 4) (Real.exp (max (max |x1| |x2|) |x3|)) (co k S) ∧ ‖(co k S)⁻¹‖ ≤ Real.exp (max (max |x1| |x2|) |x3|) ∧ ‖co k S * (det S)⁻¹‖ ≤ Real.exp (max (max (max x1 x2) x3 - (Real.log ‖schur S‖ + x3)) (-sgSel u x1 x2 x3))
      refine ⟨⟨w.3 k l, ?_⟩, ?_, ?_⟩ <;> simp only [norm_mul, norm_inv, E k l, D, ← Real.exp_neg, ← Real.exp_add, Real.exp_le_exp, ← sub_eq_add_neg]
      on_goal 3 => refine le_max_of_le_left (sub_le_sub_right ?_ _)
      --> ⊢ sgSel k x1 x2 x3 ≤ max (max |x1| |x2|) |x3|
      all_goals interval_cases k <;> simp [sgSel, le_abs],
    by simp [E u p, ← Real.exp_neg], ⟨w.1, w.2⟩, by simp⟩
  have G α : Zb (288 ^ 2 * den0 Y.q S (sgSteps l r) (sgDep l r) u) (Y.M ^ (6 * sgDep l r) * 2 ^ 8 * wt ((27 + sgSteps l r / 2) * Y.κ) α) (g α) := hg ▸
    iteInduction (fun e => Y.bound e.2 this.2 e.1) fun _ => .zero (by dsimp [wt, Y]; /-> α : Ix;  x✝ : ¬(part (sgDep l r) α = u ∧ α.1 + α.2.1 + α.2.2 ≤ sgSteps l r + sgDep l r ∧ α.2.1 ≤ sgSteps l r)  ⊢ 0 ≤ Real.exp (max (max |x1| |x2|) |x3|) ^ (6 * sgDep l r) * 2 ^ 8 * (((27 + ↑(sgSteps l r) / 2) * Real.exp (max (max (max x1 x2) x3 - (Real.log ‖schur S‖ + x3)) (-sgSel u x1 x2 x3))) ^ (α.1 + α.2.1 + α.2.2) * 2 ^ α.2.1) -/ positivity)
  have b := a.cf_le (by dsimp [Y]; positivity) G
  --> b : Zb ((2 * qq l) ^ 4 * (dn l * (dn (2 * (r / 2)) * (288 ^ 2 * den0 Y.q S (sgSteps l r) (sgDep l r) u)))) (2 ^ 55 * Real.exp (sgBoth l (2 * (r / 2)) ((27 + ↑(sgSteps l r) / 2) * Y.κ)) * (Y.M ^ (6 * sgDep l r) * 2 ^ 8)) ((cf l r j i) g)
  --> ⊢ (long)
  have X (n : ℕ) [n.AtLeastTwo] (d : ℕ) (x : ℝ) : (ofNat(n) * d * x).exp = x.exp ^ (ofNat(n) * d) := by simp [← Real.exp_nat_mul]
  constructor
  --> ⊢ huge * den l r S u * (cf l r j i) g ∈ ints ℂ
  · let P := sgPower (sgSteps l r) (sgDep l r) u
    obtain ⟨k, e⟩ := Nat.le.dest (show 2 * (2 * sgDep l r + sgSteps l r + P 0 + P 1 + P 2) + 4 + sgN (l / 4) + sgN (2 * (r / 2) / 4) ≤ 256 * 6 by
      grw [N_le a.left, N_le a.right]; unfold P; clear * - p this; /-> ⊢ 2 * (2 * sgDep l r + sgSteps l r + sgPower (sgSteps l r) (sgDep l r) u 0 + sgPower (sgSteps l r) (sgDep l r) u 1 + sgPower (sgSteps l r) (sgDep l r) u 2) + 4 + 76 + 76 ≤ 256 * 6 -/ interval_cases u <;> simp [sgPower] <;> omega)
    --> k : ℕ
    --> e : 2 * (2 * sgDep l r + sgSteps l r + P 0 + P 1 + P 2) + 4 + sgN (l / 4) + sgN (2 * (r / 2) / 4) + k = 256 * 6
    refine mem_of (mul_mem b.1 (pow_mem (ofNat_mem' 2) k)) ?_
    --> ⊢ huge * den l r S u * (cf l r j i) g = (2 * qq l) ^ 4 * (dn l * (dn (2 * (r / 2)) * (288 ^ 2 * den0 Y.q S (sgSteps l r) (sgDep l r) u))) * (cf l r j i) g * OfNat.ofNat 2 ^ k
    rw [huge, ← pow_mul, ← e]
    --> ⊢ 2 ^ (2 * (2 * sgDep l r + sgSteps l r + P 0 + P 1 + P 2) + 4 + sgN (l / 4) + sgN (2 * (r / 2) / 4) + k) * (288 * unit * ↑big ^ 3) ^ 2 * den l r S u * (cf l r j i) g = …
    simp only [den, den0, dn, Y, P, co_eq, prod_range_succ, prod_range_zero, quarter, show (4 : ℂ) = 2 * 2 by norm_num]
    generalize (2 : ℂ) = w
    --> w : ℂ  ⊢ (long)
    ring
  split_ifs with f4 <;> try omega
  swap
  --> f4 : ¬f = 4
  --> ⊢ ‖(cf l r j i) g‖ ≤ Real.exp (have k := (27 + ↑(sgSteps l r) / 2) * Real.exp (max (max (max x1 x2) x3 - (Real.log ‖schur S‖ + x3)) (-sgSel u x1 x2 x3)); sgBoth l (2 * (r / 2)) k + ↑(6 * sgDep l r) * max (max |x1| |x2|) |x3| + 200 * sgLn2) / 2 ^ 137
  · exact b.2.trans_eq (by simp [Real.exp_add, X, Y]; /-> ⊢ 2 ^ 55 * Real.exp (sgBoth l (2 * (r / 2)) ((27 + ↑(sgSteps l r) / 2) * …)) * (Real.exp (max (max |x1| |x2|) |x3|) ^ (6 * sgDep l r) * 2 ^ 8) = Real.exp (sgBoth l (2 * (r / 2)) ((27 + ↑(sgSteps l r) / 2) * Real.exp (max (max (max x1 x2) x3 - (Real.log ‖schur S‖ + x3)) (-sgSel u x1 x2 x3)))) * Real.exp (max (max |x1| |x2|) |x3|) ^ (6 * sgDep l r) * 2 ^ 200 / 2 ^ 137 -/ ring)
  --> f4 : f = 4;  h✝ : ¬3 < 3
  --> ⊢ ‖(cf l r j i) g‖ ≤ Real.exp (have k := 1 / (1 + sgTr l + sgTr (2 * (r / 2))); sgBoth l (2 * (r / 2)) k + ↑(6 * sgDep l r) * max (max |x1| |x2|) |x3| + (222 * sgLn2 - ↑(4 * sgDep l r) * Real.log k)) / 2 ^ 137
  have := tr_pos a.left
  --> this : 0 < sgTr l
  have := tr_pos a.right
  --> this : 0 < sgTr (2 * (r / 2))
  generalize hK : 1 / (_ : ℝ) = K
  --> K : ℝ;  hK : 1 / (1 + sgTr l + sgTr (2 * (r / 2))) = K
  --> ⊢ ‖(cf l r j i) g‖ ≤ Real.exp (have k := K; …) / 2 ^ 137
  have k : 0 < K ∧ K ≤ 1 := hK ▸ ⟨by positivity, div_le_self zero_le_one (by linarith)⟩
  refine (a.cf_le (B := Y.M ^ (6 * sgDep l r) * (2 ^ 30 / K ^ (4 * sgDep l r))) k.1 fun α => ⟨(G α).1, ?_⟩).2.trans_eq (by simp [Real.exp_add, Real.exp_sub, X, Y, Real.exp_log k.1]; /-> ⊢ 2 ^ 55 * Real.exp (sgBoth l (2 * (r / 2)) K) * (Real.exp (max (max |x1| |x2|) |x3|) ^ (6 * sgDep l r) * (2 ^ 30 / K ^ (4 * sgDep l r))) = Real.exp (sgBoth l (2 * (r / 2)) K) * Real.exp (max (max |x1| |x2|) |x3|) ^ (6 * sgDep l r) * (2 ^ 222 / K ^ (4 * sgDep l r)) / 2 ^ 137 -/ ring)
  --> α : Ix  ⊢ ‖g α‖ ≤ Y.M ^ (6 * sgDep l r) * (2 ^ 30 / K ^ (4 * sgDep l r)) * wt K α
  rw [← hg, piece]
  --> ⊢ ‖if part (sgDep l r) α = u ∧ α.1 + α.2.1 + α.2.2 ≤ sgSteps l r + sgDep l r ∧ α.2.1 ≤ sgSteps l r then T ((4 - sgDep l r, 0, 4 - sgDep l r) + α) S else 0‖ ≤ …
  split_ifs with o
  --> o : part (sgDep l r) α = u ∧ α.1 + α.2.1 + α.2.2 ≤ sgSteps l r + sgDep l r ∧ α.2.1 ≤ sgSteps l r
  --> ⊢ ‖T ((4 - sgDep l r, 0, 4 - sgDep l r) + α) S‖ ≤ Y.M ^ (6 * sgDep l r) * (2 ^ 30 / K ^ (4 * sgDep l r)) * wt K α
  · exact Y.last a.sizes.2 (by have := o.1; unfold part at this; dsimp [Y]; split_ifs at this <;> omega) (f4 ▸ e) k.1 k.2 (by omega)
  --> o : ¬(part (sgDep l r) α = u ∧ α.1 + α.2.1 + α.2.2 ≤ sgSteps l r + sgDep l r ∧ α.2.1 ≤ sgSteps l r)
  --> ⊢ ‖0‖ ≤ Y.M ^ (6 * sgDep l r) * (2 ^ 30 / K ^ (4 * sgDep l r)) * wt K α
  · cases k; simp [wt, Y]; /-> left✝ : 0 < K;  right✝ : K ≤ 1  ⊢ 0 ≤ Real.exp (max (max |x1| |x2|) |x3|) ^ (6 * sgDep l r) * (2 ^ 30 / K ^ (4 * sgDep l r)) * (K ^ (α.1 + α.2.1 + α.2.2) * 2 ^ α.2.1) -/ positivity

theorem value (y : Sys (point l r j i).2.1 L T) : cf l r j i (fun α => T ((4 - sgDep l r, 0, 4 - sgDep l r) + α) (point l r j i)) =
    ∑ u ∈ range 3, ∑ f ∈ range 5, L f (point l r j i) * coef l r j i u f := by
  rw [← sum_ext fun u p => (a.ct s y u).unique (.sum fun f q => (a.coef_ok s p q).1.smul _), ← lin_sum]
  --> ⊢ … = (cf l r j i) fun D => ∑ i_1 ∈ range 3, piece T (point l r j i) (sgSteps l r) (sgDep l r) i_1 D
  exact (cf_on ..).congr fun α p => by simp [piece, p, show part (sgDep l r) α < 3 by unfold part; /-> α : ℕ × ℕ × ℕ;  p : α.1 + α.2.1 + α.2.2 ≤ sgSteps l r + sgDep l r ∧ α.2.1 ≤ sgSteps l r  ⊢ (if sgDep l r ≤ α.2.2 then 2 else if sgDep l r ≤ α.1 then 0 else 1) < 3 -/ split_ifs <;> simp]

end At
end G12.Sg
end
end

section -- Sg.Lift
/-! `#lift`, but the constants do not take the outer draw, which they never use. -/

noncomputable section
namespace G12.Sg
open Lean Meta

run_meta do
  let v := (← getConstInfo ``Numerics.sgTests).value!
  lambdaTelescope v fun ps d => do
    let (r, h) ← ((Fast.lift `tests #[] d).run { macros := #[] }).run' {}
    let l := Fast.app ``Numerics.sgTests ps
    let e ← mkCongrFun (← mkExpectedTypeHint (← Fast.refl v) (← mkEq l.getAppFn v)) ps[0]!
    addDecl (.thmDecl ⟨⟨`G12.Sg.tests_eq, [], ← mkForallFVars ps (← mkEq l r)⟩, ShareCommon.shareCommon' (← mkLambdaFVars ps (← Fast.trans l d r e h)), [`G12.Sg.tests_eq]⟩)

end G12.Sg
end
end

section -- Sg.Red
/-! `F ≋ x` says that the program's number `x` is the reduction of `F`, a Laurent polynomial in `t`. -/

noncomputable section
namespace G12.Sg
open Finset Complex Numerics Fp

class Env extends Run ℂ where
  (dr : Chance.Draw) (hp : Try.p dr = p) (ht : Try.t dr = z) (hi : Try.ip dr = i)
  geo : ∀ b < sgItems, ∀ k < 7, 1 - Geo dr b k 1 % Try.p dr = 0
  val : ∀ l < sgItems, ∀ r < sgItems, ∀ j < sgWide l r, ∀ i < sgWide l r, ∀ k < 4, 1 - (if k = 3 then Det dr l r i j else Val dr l r i j k) % Try.p dr = 0
export Env (dr)

structure Rd [e : Env] (F : ℂ → ℂ) (x : ℕ) : Prop where
  red : e.Red (fun z _ => F z) x

scoped macro:35 F:term:36 " ≋ " x:term:36 : term => `(Rd (fun $(Lean.mkIdent `t):ident : ℂ => $F) $x)
variable {F G : ℂ → ℂ} {x y a b c k n m l r i j : ℕ} {z : ℂ}

theorem div_eq (h : r < m) : (m * k + r) / m = k := by rw [Nat.mul_add_div (by omega), Nat.div_eq_of_lt h, add_zero]
theorem mod_eq (h : r < m) : (m * k + r) % m = r := by rw [Nat.mul_add_mod, Nat.mod_eq_of_lt h]

theorem sixteen : 8 * (2 * n) = 16 * n := (mul_assoc ..).symm

theorem sevens (h : n ≤ 49) (f : ℕ → ℕ) : ∑ i ∈ range n, f i = ∑ a ∈ range ((n + 6) / 7 % 8), ∑ c ∈ range (min (n - 7 * a) 7 % 8), f (7 * a + c) := by
  conv_lhs => rw [← min_eq_left (show n ≤ 7 * ((n + 6) / 7 % 8) by omega)]
  --> ⊢ ∑ i ∈ range (min n (7 * ((n + 6) / 7 % 8))), f i = …
  induction (n + 6) / 7 % 8 with
  --> ⊢ ∑ i ∈ range (min n (7 * 0)), f i = ∑ a ∈ range 0, ∑ c ∈ range (min (n - 7 * a) 7 % 8), f (7 * a + c)
  | zero => simp
  | succ m ih =>
    --> m : ℕ
    --> ih : ∑ i ∈ range (min n (7 * m)), f i = ∑ a ∈ range m, ∑ c ∈ range (min (n - 7 * a) 7 % 8), f (7 * a + c)
    --> ⊢ ∑ i ∈ range (min n (7 * (m + 1))), f i = ∑ a ∈ range (m + 1), …
    rw [sum_range_succ, ← ih, range_few (by omega), show min n _ = min n (7 * m) + min (n - 7 * m) 7 by omega, sum_range_add]
    --> ⊢ ∑ x ∈ range (min n (7 * m)), f x + ∑ x ∈ range (min (n - 7 * m) 7), f (min n (7 * m) + x) = ∑ i ∈ range (min n (7 * m)), f i + ∑ c ∈ range (min (n - 7 * m) 7), f (7 * m + c)
    exact congrArg _ (sum_ext fun _ _ => by rw [min_eq_right (by omega)])

theorem eights (h : n ≤ 49) (f : ℕ → ℕ) : ∑ i ∈ range (8 * n), f i = ∑ a ∈ range ((n + 6) / 7 % 8), ∑ c ∈ range (min (n - 7 * a) 7 % 8), ∑ u ∈ range 8, f (8 * (7 * a + c) + u) := by
  rw [flat, sevens h]

def nw := tri (fun b => ((b + 1 : ℕ) : ℂ)⁻¹) fun _ _ => -1
def vi (n a x : ℕ) := ∑ k ∈ range n, nw k a * ((-1) ^ (k + x) * k.choose x)

theorem nw_eq (l : k < n) : ∑ a ∈ range n, (x + 1) ^ a * nw k a = x.choose k := by
  induction k generalizing n with
  --> l : 0 < n  ⊢ ∑ a ∈ range n, (↑x + 1) ^ a * nw 0 a = ↑(x.choose 0)
  | zero => simp [nw, tri, l]
  | succ k ih =>
    --> ih : ∀ {n : ℕ}, k < n → ∑ a ∈ range n, (↑x + 1) ^ a * nw k a = ↑(x.choose k);  l : k + 1 < n
    --> ⊢ ∑ a ∈ range n, (↑x + 1) ^ a * nw (k + 1) a = ↑(x.choose (k + 1))
    obtain _ | n := n
    --> l : k + 1 < 0  ⊢ ∑ a ∈ range 0, (↑x + 1) ^ a * nw (k + 1) a = ↑(x.choose (k + 1))
    · omega
    --> l : k + 1 < n + 1  ⊢ ∑ a ∈ range (n + 1), (↑x + 1) ^ a * nw (k + 1) a = ↑(x.choose (k + 1))
    unfold nw at *
    --> ih : ∀ {n : ℕ}, k < n → ∑ a ∈ range n, (↑x + 1) ^ a * tri (fun b => (↑(b + 1))⁻¹) (fun x x_1 => -1) k a = ↑(x.choose k)
    --> ⊢ ∑ a ∈ range (n + 1), (↑x + 1) ^ a * tri (fun b => (↑(b + 1))⁻¹) (fun x x_1 => -1) (k + 1) a = ↑(x.choose (k + 1))
    simp only [tri, mul_add, sum_add_distrib, mul_left_comm _ (-1 : ℂ), ← mul_sum, ih l.le]
    --> ⊢ (∑ x_1 ∈ range (n + 1), (↑x + 1) ^ x_1 * if x_1 = 0 then 0 else (↑(k + 1))⁻¹ * tri (fun b => (↑(b + 1))⁻¹) (fun x x_2 => -1) k (x_1 - 1)) + -1 * ↑(x.choose k) = ↑(x.choose (k + 1))
    simp only [sum_range_succ', Nat.add_one_ne_zero, ↓reduceIte, pow_succ', mul_mul_mul_comm _ (_ ^ _), ← mul_sum, Nat.add_sub_cancel, @ih n (by omega)]
    --> ⊢ (↑x + 1) * (↑(k + 1))⁻¹ * ↑(x.choose k) + (↑x + 1) ^ 0 * 0 + -1 * ↑(x.choose k) = ↑(x.choose (k + 1))
    have := congr((Nat.cast $(x.choose_succ_right_eq k) : ℂ) / (k + 1))
    --> this : ↑(x.choose (k + 1) * (k + 1)) / (↑k + 1) = ↑(x.choose k * (x - k)) / (↑k + 1)
    obtain h | h := lt_or_ge x k <;> simp [h, Nat.choose_eq_zero_of_lt, Nat.cast_add_one_ne_zero] at this ⊢ <;> rw [this] <;> field [Nat.cast_add_one_ne_zero]

theorem vi_eq (p : a < n) (q : b < n) : ∑ x ∈ range n, vi n a x * (x + 1) ^ b = if a = b then 1 else 0 := by
  suffices (Matrix.of fun a x : Fin n => vi n a x) * (Matrix.of fun x b : Fin n => (x.1 + 1 : ℂ) ^ b.1) = 1 by
    --> this : ((Matrix.of fun a x => vi n ↑a ↑x) * Matrix.of fun x b => (↑↑x + 1) ^ ↑b) = 1
    simpa [Matrix.mul_apply, Matrix.one_apply, sum_range] using congr($this ⟨a, p⟩ ⟨b, q⟩)
  rw [mul_eq_one_comm]
  --> ⊢ ((Matrix.of fun x b => (↑↑x + 1) ^ ↑b) * Matrix.of fun a x => vi n ↑a ↑x) = 1
  ext ⟨x, p⟩ ⟨y, q⟩
  --> x : ℕ;  p : x < n;  y : ℕ;  q : y < n
  --> ⊢ ((Matrix.of fun x b => (↑↑x + 1) ^ ↑b) * Matrix.of fun a x => vi n ↑a ↑x) ⟨x, p⟩ ⟨y, q⟩ = 1 ⟨x, p⟩ ⟨y, q⟩
  have := congr(Polynomial.coeff $(add_pow (Polynomial.X + .C (-1 : ℂ)) 1 x) y)
  --> this : ((Polynomial.X + Polynomial.C (-1) + 1) ^ x).coeff y = (∑ m ∈ range (x + 1), (Polynomial.X + Polynomial.C (-1)) ^ m * 1 ^ (x - m) * ↑(x.choose m)).coeff y
  simp only [Polynomial.finsetSum_coeff, one_pow, mul_one, Polynomial.coeff_mul_natCast, Polynomial.coeff_X_add_C_pow] at this
  --> this : … = ∑ x_1 ∈ range (x + 1), (-1) ^ (x_1 - y) * ↑(x_1.choose y) * ↑(x.choose x_1)
  refine (sum_range fun a => (x + 1) ^ a * vi n a y).symm.trans (.trans ?_ (this.symm.trans (by simp [Matrix.one_apply, eq_comm])))
  --> ⊢ ∑ i ∈ range n, (↑x + 1) ^ i * vi n i y = ∑ x_1 ∈ range (x + 1), (-1) ^ (x_1 - y) * ↑(x_1.choose y) * ↑(x.choose x_1)
  simp only [vi, mul_sum, ← mul_assoc _ (nw ..)]
  --> ⊢ ∑ i ∈ range n, ∑ x_1 ∈ range n, (↑x + 1) ^ i * nw x_1 i * ((-1) ^ (x_1 + y) * ↑(x_1.choose y)) = …
  rw [sum_comm, sum_ext fun k l => by rw [← sum_mul, nw_eq l]]
  --> ⊢ ∑ i ∈ range n, ↑(x.choose i) * ((-1) ^ (i + y) * ↑(i.choose y)) = …
  refine cut (fun k _ _ => ?_) fun k _ l => by simp [Nat.choose_eq_zero_of_lt l]
  --> k : ℕ;  x✝¹ : k < n;  x✝ : k < x + 1
  --> ⊢ ↑(x.choose k) * ((-1) ^ (k + y) * ↑(k.choose y)) = (-1) ^ (k - y) * ↑(k.choose y) * ↑(x.choose k)
  obtain h | h := lt_or_ge k y <;> simp [h, Nat.choose_eq_zero_of_lt, pow_sub₀, ← inv_pow]; /-> h : y ≤ k  ⊢ ↑(x.choose k) * ((-1) ^ (k + y) * ↑(k.choose y)) = (-1) ^ k * (-1) ^ y * ↑(k.choose y) * ↑(x.choose k) -/ ring

variable [e : Env]

namespace Rd
theorem congr (h : Rd F x) (k : ∀ t, G t = F t) : Rd G x := funext k ▸ h
theorem cast (h : Rd F x) (k : (y : ZMod e.p) = x) : Rd F y := ⟨h.1.cast k⟩
theorem mod (h : Rd F x) : Rd F (x % Try.p dr) := e.hp ▸ ⟨h.1.mod⟩
theorem add (h : Rd F x) (k : Rd G y) : F t + G t ≋ x + y := ⟨h.1.add k.1⟩
theorem mul (h : Rd F x) (k : Rd G y) : F t * G t ≋ x * y := ⟨h.1.mul k.1⟩
theorem pow (h : Rd F x) (n) : F t ^ n ≋ fpPow1 (Try.p dr) x n := e.hp ▸ ⟨h.1.pow n⟩
theorem nat (n : ℕ) : n ≋ n := ⟨.natCast n⟩
theorem zero : 0 ≋ 0 := ⟨.zero⟩
theorem one : 1 ≋ 1 := ⟨.one⟩
theorem ofNat (n : ℕ) [n.AtLeastTwo] : OfNat.ofNat n ≋ OfNat.ofNat n := nat n
theorem minus : -1 ≋ Try.p dr - 1 := e.hp ▸ ⟨.neg .one e.prime.pos⟩
theorem neg (l : n < 999) : -n ≋ Try.p dr - n := e.hp ▸ ⟨(nat n).1.neg (by have := e.bounds; /-> this : 134217728 ≤ e.p ∧ e.p < 1073741824 ∧ 0 < e.z ∧ e.z < 134217728 ∧ e.u < 134217728 ∧ e.i < e.p  ⊢ n ≤ e.p -/ omega)⟩
theorem ip : I ≋ Try.ip dr := e.hi ▸ ⟨.I⟩
theorem ni : -I ≋ Try.p dr - Try.ip dr := e.hi ▸ e.hp ▸ ⟨.neg .I (by have := e.bounds; omega)⟩
theorem t : t ≋ Try.t dr := e.ht ▸ ⟨.z⟩
theorem ti : t⁻¹ ≋ Try.ti dr := by rw [Try.ti.spec, e.hp, e.ht]; /-> ⊢ Rd (fun t => t⁻¹) (fpPow1 e.p e.z (e.p - 2)) -/ exact ⟨.invz⟩
theorem ne (h : z ≋ x) (k : 1 - x % Try.p dr = 0) : z ≠ 0 := h.1.ne_zero (by rw [← e.hp]; /-> ⊢ x % Try.p dr ≠ 0 -/ omega)
theorem inv (h : z ≋ x) (k : 1 - x % Try.p dr = 0) : z⁻¹ ≋ fpPow1 (Try.p dr) x (Try.p dr - 2) := e.hp ▸ ⟨h.1.inv (by rw [← e.hp]; omega)⟩
theorem rcp (h : 0 < x ∧ x < 999) : (x : ℂ)⁻¹ ≋ Rec dr x := by rw [Rec.spec, e.hp]; /-> ⊢ Rd (fun t => (↑x)⁻¹) (fpPow1 e.p x (e.p - 2)) -/ exact ⟨(nat x).1.inv (e.small h.1 (by omega))⟩
theorem half : 2⁻¹ ≋ Rec dr 2 := rcp (x := 2) (by simp)

theorem sum {F : ℕ → ℂ → ℂ} {x : ℕ → ℕ} (h : ∀ i < n, Rd (F i) (x i)) : ∑ i ∈ range n, F i t ≋ ∑ i ∈ range n, x i := ⟨.sum fun i l => (h i (mem_range.1 l)).1⟩
theorem ite {p} {_ : Decidable p} (h : p → Rd F x) (k : ¬p → Rd G y) : (if p then F t else G t) ≋ if p then x else y := by split <;> simp [*]
end Rd

/-- Builds the function from the program. What is left is that it is the right one. -/
macro "rd" "[" l:term,* "]" : tactic => `(tactic| (
  eapply Rd.congr
  on_goal 1 => repeat' with_reducible first
    | eapply Rd.mul | eapply Rd.add | eapply Rd.mod | (first | fail $[| apply $l:term]*) | (eapply Rd.ite <;> intro) | (eapply Rd.sum; intro _ _)
    | eapply Rd.pow | exact Rd.zero | exact Rd.one | exact Rd.minus | exact Rd.ip | exact Rd.t | exact Rd.ti | exact Rd.half | exact Rd.ofNat _
  all_goals first | refine @id (∀ _ : ℂ, _) fun $(Lean.mkIdent `t):ident => ?_ | with_reducible assumption | omega | split <;> omega))

abbrev Dots (D : ℕ → ℕ → ℕ → ℕ) (A B : ℕ → ℕ) := ∀ x y n, n ≤ 49 → D x y n = (∑ i ∈ range (8 * n), A (x + i) * B (y + i)) % Try.p dr
macro "unroll" "[" l:Lean.Parser.Tactic.simpLemma,* "]" : tactic => `(tactic| simp only [sum_range_succ_comm, sum_range_zero, add_zero, add_assoc, $l,*])

theorem dots : (∀ l r, Dots (Hsd dr l r) (Hr dr) (Sp dr l r)) ∧
    (∀ l r, Dots (Convd dr l r) (L0 dr l) (Rv dr l r)) ∧
    (∀ l r j, Dots (Bhd dr l r j) (Vt dr) (Be dr l r j)) ∧
    (∀ l r j, Dots (Bld dr l r j) (Ip dr) (Bh dr l r j)) ∧
    (∀ l r j, Dots (Wcd dr l r j) (Vi dr) (Row dr l r j)) ∧
    (∀ l r j i, Dots (Symd dr l r j i) (Aa dr l r j i) (Heat dr l r j)) ∧
    (∀ l r j i, Dots (Cord dr l r j i) (Hs dr l r) (Aa dr l r j i)) := by
  and_intros <;> intros <;> intro _ _ _ h <;> rw [eights h] <;> unroll [Hsd.spec, Hsc.spec, Convd.spec, Convc.spec, Bhd.spec, Bhc.spec, Bld.spec, Blc.spec, Wcd.spec, Wcc.spec, Symd.spec, Symc.spec, Cord.spec, Corc.spec]

macro "spec" "[" l:Lean.Parser.Tactic.simpLemma,* "]" : tactic => `(tactic| simp -failIfUnchanged (disch := omega) only [Job.fl.spec, Job.ex.spec, Job.nl.spec, Pair.n.spec,
  Pair.q.spec, Pair.dp.spec, Pair.nr.spec, Side.vy.spec, Corner.v0.spec, Corner.v1.spec, div_eq, mod_eq, range_few, dots, sixteen, Nat.reduceEqDiff, ↓reduceIte, $l,*])

theorem Tri_rd {u : ℕ → ℂ} {v : ℕ → ℕ → ℂ} (p : ∀ b < n, u b ≋ Slant dr k b) (q : ∀ b i, v b i ≋ Plumb dr k b i) (i) : tri u v n i ≋ Tri dr n k i := by
  induction n generalizing i with rw [Tri.spec]
  --> p : ∀ b < 0, Rd (fun t => u b) (Slant dr k b)
  --> ⊢ Rd (fun t => tri u v 0 i) (if 0 < i then 0 else if 0 = 0 then 1 else ((if i = 0 then 0 else Slant dr k (0 - 1) * Tri dr (0 - 1) k (i - 1)) + Plumb dr k (0 - 1) i * Tri dr (0 - 1) k i) % Try.p dr)
  | zero => cases i; /-> ⊢ Rd (fun t => tri u v 0 0) (if 0 < 0 then 0 else if 0 = 0 then 1 else ((if 0 = 0 then 0 else Slant dr k (0 - 1) * Tri dr (0 - 1) k (0 - 1)) + Plumb dr k (0 - 1) 0 * Tri dr (0 - 1) k 0) % Try.p dr) -/ exacts [.one, .zero]
  | succ n ih =>
    --> ih : (∀ b < n, Rd (fun t => u b) (Slant dr k b)) → ∀ (i : ℕ), Rd (fun t => tri u v n i) (Tri dr n k i)
    --> p : ∀ b < n + 1, Rd (fun t => u b) (Slant dr k b)
    --> ⊢ Rd (fun t => tri u v (n + 1) i) (if n + 1 < i then 0 else if n + 1 = 0 then 1 else ((if i = 0 then 0 else Slant dr k (n + 1 - 1) * Tri dr (n + 1 - 1) k (i - 1)) + Plumb dr k (n + 1 - 1) i * Tri dr (n + 1 - 1) k i) % Try.p dr)
    have ih := ih fun b l => p b (by omega)
    --> ih : ∀ (i : ℕ), Rd (fun t => tri u v n i) (Tri dr n k i)
    split
    --> h✝ : n + 1 < i  ⊢ Rd (fun t => tri u v (n + 1) i) 0
    exacts [tri_zero ‹_› ▸ .zero, .mod (.add (.ite (fun _ => .zero) fun _ => (p n (by simp)).mul (ih _)) ((q ..).mul (ih _)))]

theorem her_rd (l : k < 12) : her (k % 2) (if k < 10 then 2 * (k / 2 : ℕ) else (k % 2 : ℕ) + -1 * 2⁻¹) n i ≋ Tri dr n k i :=
  Tri_rd (fun _ _ => by rw [Slant.spec, if_pos l]; exact .ofNat 2) (fun b _ => by rw [Plumb.spec, if_pos l]; rd [Rd.minus, Rd.nat (_ / _), Rd.nat (_ % _), Rd.nat (_ - _), Rd.nat b]; rfl) i

theorem Bin_rd (n k : ℕ) : n.choose k ≋ Bin dr n k := Bin.spec .. ▸ (Tri_rd (u := 1) (v := 1) (fun _ _ => Slant.spec .. ▸ .one) (fun _ _ => Plumb.spec .. ▸ .one) k).congr
  fun _ => by induction n generalizing k <;> cases k <;> simp [*, tri, Nat.choose]; /-> a✝ : ∀ (k : ℕ), ↑(n✝.choose k) = tri 1 1 n✝ k  ⊢ 1 = tri 1 1 n✝ 0 -/ simp [← ‹∀ _, _ = _›]

theorem nw_rd (l : n < 999) : nw n k ≋ Tri dr n 13 k := Tri_rd (fun b _ => by spec [Slant.spec, if_neg]; exact .rcp (by omega)) (fun _ _ => by spec [Plumb.spec, if_neg]; exact .minus) k

theorem Fac_rd (l : n < 999) : (n.factorial : ℂ)⁻¹ ≋ Fac dr n := Fac.spec .. ▸ (nw_rd l).congr fun _ => by
  --> ⊢ (↑n.factorial)⁻¹ = nw n n
  clear l; induction n <;> simp_all [nw, tri, tri_zero, Nat.factorial, mul_comm]

theorem Vi_rd (l : a < 16 * n ∧ x < 16 * n ∧ n ≤ 10) : vi (16 * n) a x ≋ Vi dr (160 * (160 * n + a) + x) := by
  spec [Vi.spec, Diff.spec, if_pos]; rd [nw_rd, Bin_rd]; /-> t : ℂ  ⊢ vi (16 * n) a x = ∑ i ∈ range (16 * n), nw i a * ((-1) ^ (i + x) * ↑(i.choose x)) -/ rfl

theorem Vp_rd (l : a < 88) : x ^ a ≋ Vp dr (88 * x + a) := by spec [Vp.spec]; /-> ⊢ Rd (fun t => ↑x ^ a) (fpPow1 (Try.p dr) x a) -/ exact (Rd.nat x).pow a
theorem Ip_rd (l : 0 < x ∧ x < 336) : (x : ℂ)⁻¹ ^ a ≋ Ip dr (336 * a + x) := by spec [Ip.spec]; /-> ⊢ Rd (fun t => (↑x)⁻¹ ^ a) (fpPow1 (Try.p dr) (Rec dr x) a) -/ exact (Rd.rcp (by omega)).pow a

theorem Ac_rd : ac k n ≋ Ac dr k n := by rw [Ac.spec]; rd [her_rd, Rd.rcp]; /-> t : ℂ  ⊢ ac k n = (if k = 0 then 12 * her (5 % 2) (if 5 < 10 then 2 * ↑(5 / 2) else ↑(5 % 2) + -1 * 2⁻¹) n 0 else 6 * her (5 % 2) (if 5 < 10 then 2 * ↑(5 / 2) else ↑(5 % 2) + -1 * 2⁻¹) n 1 + -1 * 25 * her (5 % 2) (if 5 < 10 then 2 * ↑(5 / 2) else ↑(5 % 2) + -1 * 2⁻¹) n 0) * (↑288)⁻¹ -/ norm_num [ac]
theorem Co_rd : kc a c j k ≋ Co dr a c j k := by rw [Co.spec]; rd [Rd.nat (sgKernel ..), Rd.rcp]; push_cast [kc, sgCo]; /-> t : ℂ  ⊢ (↑(sgKernel a c j k) - 663552) * 288⁻¹ ^ 2 = (↑(sgKernel a c j k) + 663552 * -1) * 288⁻¹ ^ 2 -/ ring

theorem Ent_rd (l : c < 2) : cj c (Fr b i j) ≋ Ent dr b c i j := by
  spec [Ent.spec]; rd [Rd.nat (sgFrame ..)]
  --> t : ℂ
  --> ⊢ cj c (Fr b i j) = (↑(sgFrame (b / 4) (if b / 2 % 2 = 0 then i else 3 - i) j 0) + ↑(sgFrame (b / 4) (if b / 2 % 2 = 0 then i else 3 - i) j 1) * ((-1) ^ (b % 2 + c) * I) + 8388608 * -1 * (1 + (-1) ^ (b % 2 + c) * I)) * if b / 2 % 2 = 0 then 1 else (-1) ^ (b % 2 + c) * I
  obtain e | e := b.mod_two_eq_zero_or_one <;> rw [Fr_eq, e] <;> interval_cases c <;> split <;> parts [cj, sgF0]

theorem Minor_rd (l : c < 2) : cj c (minor (Fr b) i j) ≋ Minor dr b c i j := by rw [Minor.spec]; rd [Ent_rd]; /-> t : ℂ  ⊢ cj c (minor (Fr b) i j) = cj c (Fr b i 0) * cj c (Fr b j 1) + -1 * cj c (Fr b i 1) * cj c (Fr b j 0) -/ cases c <;> simp [cj, minor, sub_eq_add_neg]

theorem Geo_rd (l : k < 7) : geo (Fr b) k c ≋ Geo dr b k c := by
  spec [Geo.spec]; rd [Ent_rd, Minor_rd]
  --> t : ℂ  ⊢ (long)
  cases c <;> interval_cases k <;> simp [geo, cj, QQ, Pl, herm]

theorem Par_rd (p : b < sgItems) (l : k < 7) : par (Fr b) k ≋ Par dr b k := Par.spec .. ▸ ((Geo_rd l).mul ((Geo_rd l).inv (e.geo b p k l))).mod

theorem Cen_rd (p : b < sgItems) (l : k < 3) : co k (cen b) ≋ Cen dr b k := by
  rw [Cen.spec, cen_eq b l]; /-> ⊢ Rd (fun t => minor (Fr b) (if k = 0 then 0 else 2) (if k = 0 then 3 else k - 1) * (minor (Fr b) 2 3)⁻¹) (Minor dr b 0 (if k = 0 then 0 else 2) (if k = 0 then 3 else k - 1) * fpPow1 (Try.p dr) (Geo dr b 5 1) (Try.p dr - 2) % Try.p dr) -/ exact ((Minor_rd two_pos).mul ((Geo_rd (by simp)).inv (e.geo b p 5 (by simp)))).mod

end G12.Sg

namespace G12.Sg.At
open Numerics
variable [e : Env] {l r j i : ℕ} (a : At l r j i)
include a

theorem val (x y k) (p : k < 3 := by omega) : vl l r x y k ≋ Val dr l r x y k := by
  cases a
  --> hl✝ : l < sgItems;  hr✝ : r < sgItems;  hj✝ : j < sgWide l r;  hi✝ : i < sgWide l r
  have t (p) [Decidable p] : (if p then x else y : ℂ) ≋ if p then x else y := .ite (fun _ => .nat x) fun _ => .nat y
  have : sgFlip r k < 3 := by unfold sgFlip; /-> ⊢ (if r % 2 = 0 then k else 2 - k) < 3 -/ split <;> omega
  spec [Val.spec]; rd [Cen_rd, Rd.nat (sgFl l), Rd.nat (sgFr r), t]; /-> t : ℂ  ⊢ vl l r x y k = (if l = 4 * sgAtoms then 0 else co k (cen l)) + co (sgFlip r k) (cen (2 * (r / 2))) + (if k = 1 then ↑(sgFr r) + -1 * ↑(sgFl l) else 2 * (↑(sgFl l) + ↑(sgFr r)) + -1 * ((4 * if k = 0 then ↑x else ↑y) + (↑(sgFr r) + -1 * ↑(sgFl l)) * 2⁻¹)) * Complex.I -/ rfl

theorem det : det (point l r j i) ≋ Det dr l r i j := by rw [Det.spec]; rd [a.val i 0 0, a.val 0 0 1, a.val 0 j 2]; dsimp [G12.det, point]; /-> t : ℂ  ⊢ vl l r i 0 0 * vl l r 0 j 2 - vl l r 0 0 1 ^ 2 = vl l r i 0 0 * vl l r 0 j 2 + -1 * vl l r 0 0 1 ^ 2 -/ ring
theorem x : (point l r j i).1 ≋ Corner.x dr l r j i := Corner.x.spec .. ▸ a.val i 0 0
theorem s : (point l r j i).2.1 ≋ Pair.s dr l r := Pair.s.spec .. ▸ a.val 0 0 1
theorem y : (point l r j i).2.2 ≋ Side.y dr l r j := Side.y.spec .. ▸ a.val 0 j 2
theorem xi : (point l r j i).1⁻¹ ≋ Corner.xi dr l r j i := Corner.xi.spec .. ▸ a.x.inv (Corner.x.spec .. ▸ e.val l a.1 r a.2 0 a.3.bot_lt i a.4 0 four_pos)
theorem si : (point l r j i).2.1⁻¹ ≋ Pair.si dr l r := Pair.si.spec .. ▸ a.s.inv (Pair.s.spec .. ▸ e.val l a.1 r a.2 0 a.3.bot_lt 0 a.3.bot_lt 1 (by simp))
theorem yi : (point l r j i).2.2⁻¹ ≋ Side.yi dr l r j := Side.yi.spec .. ▸ a.y.inv (Side.y.spec .. ▸ e.val l a.1 r a.2 j a.3 0 a.3.bot_lt 2 (by simp))
theorem di : (G12.det (point l r j i))⁻¹ ≋ Corner.di dr l r j i := Corner.di.spec .. ▸ a.det.inv (e.val l a.1 r a.2 j a.3 i a.4 3 (by simp))

end G12.Sg.At
end
end

section -- Sg.Pass
/-! Fifteen substitutions, each of which acts on moments by a binomial sum. -/

noncomputable section
namespace G12.Sg
open Finset Filter Topology Numerics

def pass (a : ℕ) (z : ℂ) (u : V) : V :=
  if a = 3 then (1 - z)⁻¹ • u else if a = 0 then (z + u.1, u.2) else if a = 1 then (u.1, z + u.2.1, u.2.2) else (u.1, u.2.1, z + u.2.2)

def monf (e : ℕ → ℕ) : V → ℂ := mon (e 0) (e 1) (e 2)
def lam (x : ℂ) (s : ℕ) : ℂ := x * if s / 6 = 1 then if s % 3 = 0 then 1 else -1 else if s % 3 = 0 then 2 else if s % 3 = 1 then x else 1
def step (x : ℂ) (s : ℕ) (u : V) : V := pass (sgDir s 3) (lam x s * monf (sgDir s) u) u
def param (F : ℕ → ℕ → ℂ) (s : ℕ) : ℂ := if s < 12 then par F (s / 3) else par F 4 * par F 5

def passes (x : ℕ → ℂ) : ℕ → V → V
  | 0, D => D
  | s + 1, D => step (x s) s (passes x s D)

theorem passes_eq (F D) : passes (param F) 15 D = shU (par F 4 * par F 5) (scU (par F 3) (scL (par F 2) (shU (par F 1) (shL (par F 0) D)))) := …  -- left out, as it's much like another proof

theorem axis_ok : ∀ s < 15, sgDir s 3 ≤ 3 ∧ 0 < sgDir s 0 + sgDir s 1 + sgDir s 2 := by decide +kernel

@[fun_prop] theorem mon_analytic (a b c D) : AnalyticAt ℂ (mon a b c) D := by unfold mon; fun_prop

theorem monf_zero {s} (h : s < 15) : monf (sgDir s) 0 = 0 := by simp only [monf, mon, Prod.fst_zero, Prod.snd_zero, ← pow_add, zero_pow (axis_ok s h).2.ne']

theorem passes_nil (x) {s} (h : s ≤ 15) : Nil (passes x s) := by
  induction s with
  --> h : 0 ≤ 15  ⊢ Nil (passes x 0)
  | zero => exact ⟨analyticAt_id, rfl⟩
  | succ s ih =>
    --> ih : s ≤ 15 → Nil (passes x s);  h : s + 1 ≤ 15  ⊢ Nil (passes x (s + 1))
    have ⟨a, b⟩ := ih (by omega)
    --> a : AnalyticAt ℂ (passes x s) 0;  b : passes x s 0 = 0
    refine ⟨.comp_of_eq (g := step _ _) ?_ a b, by simp [passes, b, step, monf_zero h, pass, Prod.mk_zero_zero]⟩
    --> ⊢ AnalyticAt ℂ (step (x s) s) 0
    have : AnalyticAt ℂ (monf (sgDir s)) 0 := mon_analytic ..
    unfold step pass
    --> ⊢ AnalyticAt ℂ (fun u => if sgDir s 3 = 3 then (1 - lam (x s) s * monf (sgDir s) u)⁻¹ • u else if sgDir s 3 = 0 then (lam (x s) s * monf (sgDir s) u + u.1, u.2) else if sgDir s 3 = 1 then (u.1, lam (x s) s * monf (sgDir s) u + u.2.1, u.2.2) else (u.1, u.2.1, lam (x s) s * monf (sgDir s) u + u.2.2)) 0
    split_ifs <;> fun_prop (disch := simp [monf_zero h])

def expo (s : ℕ) (e : ℕ → ℕ) : ℕ := if sgDir s 3 = 3 then e 0 + e 1 + e 2 else e (sgDir s 3)
def moved (s : ℕ) (e : ℕ → ℕ) (k i : ℕ) : ℕ := e i - (if sgDir s 3 = i then k else 0) + k * sgDir s i

theorem Jet.step {X : Lin V} {N s n : ℕ} {u : V → V} (h : Jet X N) (hu : Nil u) (hs : s < 15) (z e)
    (hn : sgDir s 3 ≠ 3 ∧ expo s e < n ∨ N < ∑ i ∈ range 3, moved s e n i) :
    X (fun D => monf e (step z s (u D))) = ∑ k ∈ range n,
      (if sgDir s 3 = 3 then expo s e + k - 1 else expo s e).choose k * lam z s ^ k * X fun D => monf (moved s e k) (u D) := by
  have ⟨a3, d0⟩ := axis_ok s hs
  --> a3 : sgDir s 3 ≤ 3;  d0 : 0 < sgDir s 0 + sgDir s 1 + sgDir s 2
  have m0 := monf_zero hs
  --> m0 : monf (sgDir s) 0 = 0
  rw [sum_subset (range_subset_range.2 (show n ≤ n + N + expo s e + 1 by omega)) fun k _ hk => ?_]
  swap
  --> k : ℕ;  x✝ : k ∈ range (n + N + expo s e + 1);  hk : k ∉ range n
  --> ⊢ (… * X fun D => monf (moved s e k) (u D)) = 0
  · obtain ⟨k, rfl⟩ := Nat.le.dest (not_lt.1 (mem_range.not.1 hk))
    --> x✝ : n + k ∈ range (n + N + expo s e + 1);  hk : n + k ∉ range n
    --> ⊢ (↑((if sgDir s 3 = 3 then expo s e + (n + k) - 1 else expo s e).choose (n + k)) * lam z s ^ (n + k) * X fun D => monf (moved s e (n + k)) (u D)) = 0
    obtain hn | hn := hn
    --> hn : sgDir s 3 ≠ 3 ∧ expo s e < n
    · simp [hn, Nat.choose_eq_zero_of_lt (Nat.lt_add_right k hn.2)]
    --> hn : N < ∑ i ∈ range 3, moved s e n i
    refine mul_eq_zero_of_right _ (h.mon hu ?_)
    --> ⊢ N < moved s e (n + k) 0 + moved s e (n + k) 1 + moved s e (n + k) 2
    have := Nat.le_mul_of_pos_right k d0
    --> this : k ≤ k * (sgDir s 0 + sgDir s 1 + sgDir s 2)
    simp [sum_range_succ, moved, add_mul, mul_add] at hn this ⊢
    --> hn : N < (e 0 - if sgDir s 3 = 0 then n else 0) + n * sgDir s 0 + ((e 1 - if sgDir s 3 = 1 then n else 0) + n * sgDir s 1) + ((e 2 - if sgDir s 3 = 2 then n else 0) + n * sgDir s 2)
    --> this : k ≤ k * sgDir s 0 + k * sgDir s 1 + k * sgDir s 2
    --> ⊢ N < (e 0 - if sgDir s 3 = 0 then n + k else 0) + (n * sgDir s 0 + k * sgDir s 0) + ((e 1 - if sgDir s 3 = 1 then n + k else 0) + (n * sgDir s 1 + k * sgDir s 1)) + ((e 2 - if sgDir s 3 = 2 then n + k else 0) + (n * sgDir s 2 + k * sgDir s 2))
    generalize sgDir s 3 = a at hn a3
    --> a : ℕ
    --> hn : N < (e 0 - if a = 0 then n else 0) + n * sgDir s 0 + ((e 1 - if a = 1 then n else 0) + n * sgDir s 1) + ((e 2 - if a = 2 then n else 0) + n * sgDir s 2)
    --> a3 : a ≤ 3
    --> ⊢ N < (e 0 - if a = 0 then n + k else 0) + (n * sgDir s 0 + k * sgDir s 0) + ((e 1 - if a = 1 then n + k else 0) + (n * sgDir s 1 + k * sgDir s 1)) + ((e 2 - if a = 2 then n + k else 0) + (n * sgDir s 2 + k * sgDir s 2))
    interval_cases a <;> simp at hn ⊢ <;> omega
  --> ⊢ … = ∑ x ∈ range (n + N + expo s e + 1), ↑((if sgDir s 3 = 3 then expo s e + x - 1 else expo s e).choose x) * lam z s ^ x * X fun D => monf (moved s e x) (u D)
  obtain ⟨M, e, l1, l2⟩ : ∃ M, n + N + expo s e + 1 = M ∧ N < M ∧ expo s e < M := ⟨_, rfl, by omega⟩
  --> ⊢ (X fun D => monf e✝ (Sg.step z s (u D))) = ∑ x ∈ range (n + N + expo s e✝ + 1), ↑((if sgDir s 3 = 3 then expo s e✝ + x - 1 else expo s e✝).choose x) * lam z s ^ x * X fun D => monf (moved s e✝ x) (u D)
  rw [e]
  --> ⊢ … = ∑ x ∈ range M, …
  simp only [Sg.step, monf, moved, expo, Nat.reduceEqDiff, ↓reduceIte] at l2 m0 ⊢
  --> m0 : Sg.mon (sgDir s 0) (sgDir s 1) (sgDir s 2) 0 = 0
  --> l2 : (if sgDir s 3 = 3 then e✝ 0 + e✝ 1 + e✝ 2 else e✝ (sgDir s 3)) < M  ⊢ (long)
  clear hn e
  --> e : ℕ → ℕ;  l2 : (if sgDir s 3 = 3 then e 0 + e 1 + e 2 else e (sgDir s 3)) < M  ⊢ (long)
  generalize sgDir s 3 = a at *
  --> a : ℕ;  a3 : a ≤ 3;  l2 : (if a = 3 then e 0 + e 1 + e 2 else e a) < M  ⊢ (long)
  generalize sgDir s = d, lam z s = c at *
  --> d : ℕ → ℕ;  c : ℂ;  d0 : 0 < d 0 + d 1 + d 2;  m0 : Sg.mon (d 0) (d 1) (d 2) 0 = 0
  --> ⊢ (X fun D => Sg.mon (e 0) (e 1) (e 2) (pass a (c * Sg.mon (d 0) (d 1) (d 2) (u D)) (u D))) = ∑ x ∈ range M, ↑((if a = 3 then (if a = 3 then e 0 + e 1 + e 2 else e a) + x - 1 else if a = 3 then e 0 + e 1 + e 2 else e a).choose x) * c ^ x * X fun D => Sg.mon ((e 0 - if a = 0 then x else 0) + x * d 0) ((e 1 - if a = 1 then x else 0) + x * d 1) ((e 2 - if a = 2 then x else 0) + x * d 2) (u D)
  obtain rfl | a3 := a3.eq_or_lt
  --> a3 : 3 ≤ 3;  l2 : (if 3 = 3 then e 0 + e 1 + e 2 else e 3) < M
  --> ⊢ (X fun D => Sg.mon (e 0) (e 1) (e 2) (pass 3 … (u D))) = ∑ x ∈ range M, ↑((if 3 = 3 then (if 3 = 3 then e 0 + e 1 + e 2 else e 3) + x - 1 else if 3 = 3 then e 0 + e 1 + e 2 else e 3).choose x) * c ^ x * X fun D => Sg.mon ((e 0 - if 3 = 0 then x else 0) + x * d 0) ((e 1 - if 3 = 1 then x else 0) + x * d 1) ((e 2 - if 3 = 2 then x else 0) + x * d 2) (u D)
  · have := hu.1
    --> this : AnalyticAt ℂ u 0
    convert h.taylor1 (g := fun D => monf e (u D)) (f := fun D => c * monf d (u D))
      (A := fun k z => (e 0 + e 1 + e 2).ascFactorial k * (1 - z) ^ (-(e 0 + e 1 + e 2 + k : ℕ) : ℤ))
      (by unfold monf; fun_prop) (by unfold monf; fun_prop) ?_ l1 0 using 2 with k
    --> ⊢ (fun D => …) = fun D => monf e (u D) * (↑((e 0 + e 1 + e 2).ascFactorial 0) * (1 - c * monf d (u D)) ^ (-↑(e 0 + e 1 + e 2 + 0)))
    · ext D
      --> D : V
      --> ⊢ Sg.mon (e 0) (e 1) (e 2) (pass 3 (c * Sg.mon (d 0) (d 1) (d 2) (u D)) (u D)) = monf e (u D) * (↑((e 0 + e 1 + e 2).ascFactorial 0) * (1 - c * monf d (u D)) ^ (-↑(e 0 + e 1 + e 2 + 0)))
      simp only [pass, monf, Sg.mon, zpow_neg, zpow_natCast, ← inv_pow]
      generalize (_ : ℂ)⁻¹ = w
      --> w : ℂ  ⊢ (long)
      simp
      --> ⊢ (w * (u D).1) ^ e 0 * (w * (u D).2.1) ^ e 1 * (w * (u D).2.2) ^ e 2 = (u D).1 ^ e 0 * (u D).2.1 ^ e 1 * (u D).2.2 ^ e 2 * w ^ (e 0 + e 1 + e 2)
      ring
    --> k : ℕ;  a✝ : k ∈ range M
    --> ⊢ (↑((if 3 = 3 then … + k - 1 else …).choose k) * c ^ k * X fun D => Sg.mon ((e 0 - if 3 = 0 then k else 0) + k * d 0) ((e 1 - if 3 = 1 then k else 0) + k * d 1) ((e 2 - if 3 = 2 then k else 0) + k * d 2) (u D)) = ↑((e 0 + e 1 + e 2).ascFactorial (0 + k)) * (1 - c * monf d (u 0)) ^ (-↑(e 0 + e 1 + e 2 + (0 + k))) * X fun D => monf e (u D) * dp k (c * monf d (u D) - c * monf d (u 0))
    · inside
      --> ⊢ (X fun D => ↑((if True then (if True then e 0 + e 1 + e 2 else e 3) + k - 1 else if True then e 0 + e 1 + e 2 else e 3).choose k) * c ^ k * …) = X fun D => … * (monf e (u D) * …)
      refine lin_ext fun D => ?_
      --> D : V  ⊢ (long)
      simp only [monf, hu.2, m0]
      --> ⊢ … = … * (1 - c * 0) ^ (-↑(e 0 + e 1 + e 2 + (0 + k))) * (Sg.mon (e 0) (e 1) (e 2) (u D) * dp k (c * Sg.mon (d 0) (d 1) (d 2) (u D) - c * 0))
      simp [Nat.ascFactorial_eq_factorial_mul_choose', dp, Sg.mon]
      --> ⊢ ↑((e 0 + e 1 + e 2 + k - 1).choose k) * c ^ k * ((u D).1 ^ (e 0 + k * d 0) * (u D).2.1 ^ (e 1 + k * d 1) * (u D).2.2 ^ (e 2 + k * d 2)) = ↑k.factorial * ↑((e 0 + e 1 + e 2 + k - 1).choose k) * ((u D).1 ^ e 0 * (u D).2.1 ^ e 1 * (u D).2.2 ^ e 2 * ((c * ((u D).1 ^ d 0 * (u D).2.1 ^ d 1 * (u D).2.2 ^ d 2)) ^ k * (↑k.factorial)⁻¹))
      field [show (k.factorial : ℂ) ≠ 0 from mod_cast k.factorial_ne_zero]
    --> ⊢ Chain (fun k z => ↑((e 0 + e 1 + e 2).ascFactorial k) * (1 - z) ^ (-↑(e 0 + e 1 + e 2 + k))) (c * monf d (u 0))
    · refine (eventually_ne_nhds (b := 1) (by simp [monf, hu.2, m0])).mono fun z hz k =>
        (((hasDerivAt_zpow _ _ (.inl (sub_ne_zero.2 hz.symm))).comp_const_sub 1 z).const_mul _).congr_deriv ?_
      --> hz : z ≠ 1;  k : ℕ
      --> ⊢ ↑((e 0 + e 1 + e 2).ascFactorial k) * -(↑(-↑(e 0 + e 1 + e 2 + k)) * (1 - z) ^ (-↑(e 0 + e 1 + e 2 + k) - 1)) = … (k + 1) z
      push_cast [Nat.ascFactorial_succ]
      --> ⊢ ↑((e 0 + e 1 + e 2).ascFactorial k) * -(-(↑(e 0) + ↑(e 1) + ↑(e 2) + ↑k) * (1 - z) ^ (-(↑(e 0) + ↑(e 1) + ↑(e 2) + ↑k) - 1)) = (↑(e 0) + ↑(e 1) + ↑(e 2) + ↑k) * ↑((e 0 + e 1 + e 2).ascFactorial k) * (1 - z) ^ (-(↑(e 0) + ↑(e 1) + ↑(e 2) + (↑k + 1)))
      ring_nf
  --> a3 : a < 3
  inside
  --> ⊢ … = X fun D => ∑ i ∈ range M, ↑((if a = 3 then … + i - 1 else …).choose i) * c ^ i * Sg.mon ((e 0 - if a = 0 then i else 0) + i * d 0) ((e 1 - if a = 1 then i else 0) + i * d 1) ((e 2 - if a = 2 then i else 0) + i * d 2) (u D)
  refine lin_ext fun D => ?_
  --> D : V
  --> ⊢ Sg.mon (e 0) (e 1) (e 2) (pass a (c * Sg.mon (d 0) (d 1) (d 2) (u D)) (u D)) = ∑ i ∈ range M, ↑((if a = 3 then (if a = 3 then e 0 + e 1 + e 2 else e a) + i - 1 else if a = 3 then e 0 + e 1 + e 2 else e a).choose i) * c ^ i * Sg.mon ((e 0 - if a = 0 then i else 0) + i * d 0) ((e 1 - if a = 1 then i else 0) + i * d 1) ((e 2 - if a = 2 then i else 0) + i * d 2) (u D)
  simp only [a3.ne, if_false] at l2 ⊢
  --> l2 : e a < M
  --> ⊢ … = ∑ x ∈ range M, ↑((e a).choose x) * c ^ x * Sg.mon ((e 0 - if a = 0 then x else 0) + x * d 0) ((e 1 - if a = 1 then x else 0) + x * d 1) ((e 2 - if a = 2 then x else 0) + x * d 2) (u D)
  have b (x y : ℂ) := (add_pow x y _).trans (sum_subset (range_subset_range.2 l2) (by simp +contextual [Nat.choose_eq_zero_iff]))
  --> b : ∀ (x y : ℂ), (x + y) ^ e a = ∑ x_1 ∈ range M, x ^ x_1 * y ^ (e a - x_1) * ↑((e a).choose x_1)
  interval_cases a <;> simp [pass, Sg.mon, b, sum_mul, mul_sum] <;> exact sum_congr rfl fun _ _ => by ring

end G12.Sg
end
end

section -- Sg.Stage
/-! The moments, before and after each pass. -/

noncomputable section
namespace G12.Sg
open Finset Complex Numerics Fp
variable {x y z a b c k n m i j s v N : ℕ} {E T U : ℕ → ℕ}

def dec (s : ℕ) := sgDec (sgDir s 4) (sgDir s 5) (sgDir s 6) (sgDir s 7)

/-- The entry with exponents `E` after pass `s` is made from `n + 1` entries of row `(x, y)`, from `z` on. -/
def Reads (s N : ℕ) (E : ℕ → ℕ) (n m x y z : ℕ) := (x ≤ N ∧ y ≤ x ∧ n ≤ N ∧ m ≤ N ∧ z + sgDir s 7 * n ≤ y) ∧ expo s E = m ∧
  (sgDir s 3 ≠ 3 ∧ expo s E < n + 1 ∨ N < ∑ i ∈ range 3, moved s E (n + 1) i) ∧ ∀ k ≤ n, ∀ i < 3, dec s N x y (z + sgDir s 7 * k) i = moved s E k i

macro "dirs" "[" l:Lean.Parser.Tactic.simpLemma,* "]" : tactic => `(tactic| simp only [dec, sgDec, sgDir, Nat.reducePow, Nat.reduceDiv, Nat.reduceMod, Nat.reduceEqDiff,
  ↓reduceIte, Nat.div_one, Nat.mod_one, Nat.sub_zero, $l,*])

theorem dec_sum (l : s < 16) (p : x ≤ N ∧ y ≤ x ∧ z ≤ y) : let E := dec s N x y z; E 0 + E 1 + E 2 + E 3 = N := by
  obtain ⟨w, p, e⟩ := (by decide +kernel : ∀ s < 16, ∃ w : Fin 4, [0, 1, 2, 3].Perm [sgDir s 4, sgDir s 6, sgDir s 5, w] ∧ (sgDir s 7 = 1 ∨ sgDir s 7 = 2)) s l
  --> w : Fin 4;  p : [0, 1, 2, 3].Perm [sgDir s 4, sgDir s 6, sgDir s 5, ↑w]
  --> e : sgDir s 7 = 1 ∨ sgDir s 7 = 2
  have n := List.nodup_reverse.2 (p.nodup (by simp))
  --> n : [sgDir s 4, sgDir s 6, sgDir s 5, ↑w].reverse.Nodup
  refine .trans (by simp [add_assoc]) ((p.map (dec s N x y z)).sum_eq.trans ?_)
  --> ⊢ (List.map (dec s N x y z) [sgDir s 4, sgDir s 6, sgDir s 5, ↑w]).sum = N
  simp at n
  --> n : (¬↑w = sgDir s 5 ∧ ¬↑w = sgDir s 6 ∧ ¬↑w = sgDir s 4) ∧ (¬sgDir s 5 = sgDir s 6 ∧ ¬sgDir s 5 = sgDir s 4) ∧ ¬sgDir s 6 = sgDir s 4
  obtain e | e := e <;> simp [dec, sgDec, n, e] <;> split_ifs <;> omega

theorem reads (l : s < 15) (e : E 0 + E 1 + E 2 + E 3 = N) (p : y = if sgDir s 7 = 1 then E (sgDir s 5) else min (2 * E (sgDir s 5) + 1) (2 * E 3))
    (q : n = min (y / sgDir s 7) (E (sgDir s 3))) :
    Reads s N E n (if sgDir s 3 = 3 then N - E (sgDir s 3) else E (sgDir s 3)) (N - E (sgDir s 6)) (E (sgDir s 4) + y) (E (sgDir s 4)) := by
  revert p q
  --> ⊢ (y = if sgDir s 7 = 1 then E (sgDir s 5) else min (2 * E (sgDir s 5) + 1) (2 * E 3)) → n = min (y / sgDir s 7) (E (sgDir s 3)) → …
  simp only [Reads, expo, moved, all3, sum_range_succ, sum_range_zero, dec, sgDec, Nat.add_sub_add_left]
  interval_cases s <;> dirs [true_and] <;> intro _ _ <;> and_intros <;> intros <;> (try split_ifs) <;> omega

def scl (b m k : ℕ) := par (Fr b) 6 * par (Fr b) 5 ^ if m = 0 then k else 2 - k
def scls (b m : ℕ) (γ : Ix) := scl b m 0 ^ γ.1 * scl b m 1 ^ γ.2.1 * scl b m 2 ^ γ.2.2

variable [h : Fact Facts]

theorem slot (l : v ≤ sgAtoms) (p : x ≤ sgN v ∧ y ≤ x ∧ z ≤ y) : (sgN v ≤ 76 ∧ sgTotal < 67108864 ∧ sgAt v x y + z < sgTotal) ∧
    sgLab (sgAt v x y + z) = 128 * (128 * (128 * v + x) + y) + z :=
  have ⟨_, _, _, _, _, _, e⟩ := h.1.sg_layout v (by omega) x (by omega) y (by omega)
  ⟨by omega, e z (by omega)⟩

theorem info_eq (l : v ≤ sgAtoms) (q : s < 15) (p : x ≤ sgN v ∧ y ≤ x ∧ z ≤ y) : ∃ n m a b c, Reads s (sgN v) (dec (s + 1) (sgN v) x y z) n m a b c ∧
    Info (sgTotal * s + (sgAt v x y + z)) = 128 * (268435456 * (77 * (sgRow v + m)) + (sgAt v a b + c)) + (n + 1) := by
  refine ⟨_, _, _, _, _, reads q (dec_sum (by omega) p) rfl rfl, ?_⟩
  have ⟨_, e⟩ := slot l p
  --> left✝ : sgN v ≤ 76 ∧ sgTotal < 67108864 ∧ sgAt v x y + z < sgTotal
  --> e : sgLab (sgAt v x y + z) = 128 * (128 * (128 * v + x) + y) + z  ⊢ (long)
  spec [Info.spec, Dec.spec, Info.s.spec, Info.x.spec, Info.v.spec, Info.m.spec, Info.d4.spec, Info.d5.spec, Info.d6.spec, Info.d7.spec, e, dec]

variable [e : Env]

theorem Wave_rd (m j) : wave m j ≋ Wave dr m j := by
  induction m generalizing j with rw [Wave.spec]
  --> ⊢ Rd (fun t => wave 0 j) (if 0 = 0 then 1 else if min (sgPre j 4) (sgPre j 5) < 2 * 0 then 0 else (sgPre j 2 * Wave dr (0 - 1) (sgPre j 0) + (Try.p dr - 1) * sgPre j 3 % Try.p dr * Wave dr (0 - 1) (sgPre j 1)) % Try.p dr)
  | zero => exact .one
  --> ih : ∀ (j : ℕ), Rd (fun t => wave m j) (Wave dr m j)
  --> ⊢ Rd (fun t => wave (m + 1) j) (if m + 1 = 0 then 1 else if min (sgPre j 4) (sgPre j 5) < 2 * (m + 1) then 0 else (sgPre j 2 * Wave dr (m + 1 - 1) (sgPre j 0) + (Try.p dr - 1) * sgPre j 3 % Try.p dr * Wave dr (m + 1 - 1) (sgPre j 1)) % Try.p dr)
  | succ m ih => rw [Nat.add_sub_cancel]; rd [ih, Rd.nat (sgPre ..)]; /-> t : ℂ  ⊢ wave (m + 1) j = if m + 1 = 0 then 1 else if … then 0 else ↑(sgPre j 2) * wave m (sgPre j 0) + -1 * ↑(sgPre j 3) * wave m (sgPre j 1) -/ rfl

theorem Box_rd (l : m < 999) : boxed j m ≋ Box dr j m := by
  rw [Box.spec, ite_eq_right_iff.2 (by simp +contextual)]
  --> ⊢ Rd (fun t => boxed j m) (Wave dr m j * (Shrink dr (sgPre j 4) m * Shrink dr (sgPre j 5) m % Try.p dr) % Try.p dr)
  spec [Shrink.spec, Halves.spec]; rd [Wave_rd, Fac_rd]; /-> t : ℂ  ⊢ boxed j m = wave m j * ((↑m.factorial)⁻¹ * 2⁻¹ ^ (sgLg (sgPre j 4) m % 256) * ((↑m.factorial)⁻¹ * 2⁻¹ ^ (sgLg (sgPre j 5) m % 256))) -/ rfl

theorem Mom_rd (l : k < 2 ∧ a + b + c < 128) : cj k (mom v a b c) ≋ Mom dr k v a b c := by
  spec [Mom.spec, Raw.spec, Halves.spec]; rd [Box_rd, Rd.nat (sgRaw _ % _), Rd.ni]
  --> t : ℂ
  --> ⊢ cj k (mom v a b c) = (∑ i ∈ range (min a c + b / 2 + 1), boxed (sgBoxAt a b c % (sgBoxes + 1)) i * ((↑(sgRaw (2 * (sgRawAt v a b c + i) + 0) % 9223372036854775808) + 4611686018427387904 * -1 + (↑(sgRaw (2 * (sgRawAt v a b c + i) + 1) % 9223372036854775808) + 4611686018427387904 * -1) * if k = 0 then I else -I) * 2⁻¹ ^ (sgDrop (sgRawAt v a b c + i) % 256 + 71))) * 2 ^ sgMag v
  have w m j : (starRingEnd ℂ) (wave m j) = wave m j := by induction m generalizing j <;> simp [wave, apply_ite (starRingEnd ℂ), *]
  rw [mom, min_eq_right (by omega)]
  --> ⊢ cj k ((∑ m ∈ range (min a c + b / 2 + 1), boxed (sgBoxAt a b c % (sgBoxes + 1)) m * cx (sgInt (sgRawAt v a b c + m))) * 2 ^ sgMag v) = …
  cases k <;> simp [cj, boxed, shrink, w, cx_eq, sgInt, conj_ofNat] <;> exact sum_ext fun _ _ => by ring

def Stage (b s m : ℕ) (T : ℕ → ℕ) := ∀ x y z, x ≤ sgN (b / 4) ∧ y ≤ x ∧ z ≤ y →
  atom b (fun D => monf (dec s (sgN (b / 4)) x y z) (passes (param (Fr b)) s D)) ≋ T (sgTotal * (b % m) + (sgAt (b / 4) x y + z))

variable (l : b < sgItems)
include l

omit h e in
theorem atom_le : b / 4 ≤ sgAtoms := by unfold sgItems at l; /-> l : b < 4 * sgAtoms + 2 -/ omega

theorem Wt_rd (p : m ≤ sgN (b / 4) ∧ k ≤ sgN (b / 4)) : (if sgDir s 3 = 3 then m + k - 1 else m).choose k * lam (param (Fr b) s) s ^ k ≋
    Wt dr (77 * (sgRows * (4 * s + b % 4) + (sgRow (b / 4) + m)) + k) := by
  obtain ⟨_, _, _, _, o, -⟩ := h.1.sg_layout _ (Nat.lt_succ_of_le (atom_le l)) m (by omega) 0 (by simp)
  --> left✝³ : sgN (b / 4) ≤ sgTop;  left✝² : sgTop ≤ 76;  left✝¹ : sgTotal < 67108864
  --> left✝ : sgRow (b / 4) + m < sgRows;  o : sgOwn (sgRow (b / 4) + m) = b / 4
  spec [Wt.spec, o, Nat.add_sub_cancel_left, Lam.spec]
  rw [if_neg (c := _ < k) (by omega), Nat.div_add_mod]
  --> ⊢ Rd … (Bin dr (if sgDir s 3 = 3 then m + k - 1 else m) k * fpPow1 (Try.p dr) (((if s < 12 then Par dr b (s / 3) else Par dr b 4 * Par dr b 5 % Try.p dr) * if s / 6 = 1 then if s % 3 = 0 then 1 else Try.p dr - 1 else if s % 3 = 0 then 2 else if s % 3 = 1 then if s < 12 then Par dr b (s / 3) else Par dr b 4 * Par dr b 5 % Try.p dr else 1) % Try.p dr) k % Try.p dr)
  rd [Bin_rd, Par_rd]; /-> t : ℂ  ⊢ … = ↑(….choose k) * ((if s < 12 then par (Fr b) (s / 3) else par (Fr b) 4 * par (Fr b) 5) * if s / 6 = 1 then if s % 3 = 0 then 1 else -1 else if s % 3 = 0 then 2 else if s % 3 = 1 then if s < 12 then par (Fr b) (s / 3) else par (Fr b) 4 * par (Fr b) 5 else 1) ^ k -/ rfl

theorem stage0 : Stage b 0 2 (S0 dr) := fun x y z p => by
  --> ⊢ Rd (fun t => (atom b) fun D => monf (dec 0 (sgN (b / 4)) x y z) (passes (param (Fr b)) 0 D)) (S0 dr (sgTotal * (b % 2) + (sgAt (b / 4) x y + z)))
  have ⟨_, e⟩ := slot (atom_le l) p
  --> left✝ : sgN (b / 4) ≤ 76 ∧ sgTotal < 67108864 ∧ sgAt (b / 4) x y + z < sgTotal
  --> e : sgLab (sgAt (b / 4) x y + z) = 128 * (128 * (128 * (b / 4) + x) + y) + z
  spec [S0.spec, e, sgExp]
  --> ⊢ Rd … (Mom dr (b % 2) (b / 4) (sgDec (sgDir 0 4) (sgDir 0 5) 3 1 0 x y z 0) (sgDec (sgDir 0 4) (sgDir 0 5) 3 1 0 x y z 1) (sgDec (sgDir 0 4) (sgDir 0 5) 3 1 0 x y z 2))
  dirs [monf]
  --> ⊢ Rd (fun t => (atom b) fun D => mon (x - z - (y - z)) z (y - z) (passes (param (Fr b)) 0 D)) (Mom dr (b % 2) (b / 4) (x - z - (y - z)) z (y - z))
  rd [Mom_rd]
  --> t : ℂ  ⊢ ((atom b) …) = cj (b % 2) (mom (b / 4) (x - z - (y - z)) z (y - z))
  exact (atom_has (atom_le l)).2 _ _ _ (by omega)

theorem Stage.succ {g} {P : ℕ → ℕ → ℕ → ℕ} (k : Stage b s m T)
    (hP : P = fun x y n => ∑ a ∈ range ((n + 6) / 7 % 8), ∑ c ∈ range (min (n - 7 * a) 7 % 8), Wt dr (y + (7 * a + c)) * T (x + g * (7 * a + c)))
    (hU : ∀ i, U i = have j := Go s m i; have x := j / 128 % 268435456; have y := j / 128 / 268435456
      (P x y (min (j % 128) 49) + if j % 128 < 50 then 0 else P (x + v) (y + 49) (j % 128 - 49)) % Try.p dr)
    (q : s < 15 ∧ sgDir s 7 = g ∧ v = g * 49 ∧ (m = 2 ∨ m = 4) := by decide +kernel) : Stage b (s + 1) 4 U := fun x y z p => by
  --> ⊢ Rd (fun t => (atom b) fun D => monf (dec (s + 1) (sgN (b / 4)) x y z) (passes (param (Fr b)) (s + 1) D)) (U (sgTotal * (b % 4) + (sgAt (b / 4) x y + z)))
  have w x y n (o : n < 98) : (P x y (min n 49) + if n < 50 then 0 else P (x + v) (y + 49) (n - 49)) = ∑ i ∈ range n, Wt dr (y + i) * T (x + g * i) := by
    have e x y n o := (congrFun₃ hP x y n).trans (sevens o fun i => Wt dr (y + i) * T (x + g * i)).symm
    --> e : ∀ (x y n : ℕ), n ≤ 49 → P x y n = ∑ i ∈ range n, Wt dr (y + i) * T (x + g * i)
    split
    --> h✝ : n < 50  ⊢ P x y (min n 49) + 0 = ∑ i ∈ range n, Wt dr (y + i) * T (x + g * i)
    · rw [min_eq_left (by omega), e _ _ _ (by omega), add_zero]
    --> h✝ : ¬n < 50
    --> ⊢ P x y (min n 49) + P (x + v) (y + 49) (n - 49) = ∑ i ∈ range n, Wt dr (y + i) * T (x + g * i)
    conv_rhs => rw [show n = 49 + (n - 49) by omega, sum_range_add]
    --> ⊢ … = ∑ x_1 ∈ range 49, Wt dr (y + x_1) * T (x + g * x_1) + ∑ x_1 ∈ range (n - 49), Wt dr (y + (49 + x_1)) * T (x + g * (49 + x_1))
    spec [e, min_eq_right, q.2.2.1, mul_add, add_assoc]
  have v := atom_le l
  --> hU : ∀ (i : ℕ), U i = have j := Go s m i; have x := j / 128 % 268435456; have y := j / 128 / 268435456; (P x y (min (j % 128) 49) + if j % 128 < 50 then 0 else P (x + v✝) (y + 49) (j % 128 - 49)) % Try.p dr
  --> q : s < 15 ∧ sgDir s 7 = g ∧ v✝ = g * 49 ∧ (m = 2 ∨ m = 4)
  --> w : ∀ (x y n : ℕ), n < 98 → (P x y (min n 49) + if n < 50 then 0 else P (x + v✝) (y + 49) (n - 49)) = …
  --> v : b / 4 ≤ sgAtoms
  obtain ⟨n, u, x', y', z', ⟨a, c, d, f⟩, e⟩ := info_eq v q.1 p
  --> n u x' y' z' : ℕ
  --> e : Info (sgTotal * s + (sgAt (b / 4) x y + z)) = 128 * (268435456 * (77 * (sgRow (b / 4) + u)) + (sgAt (b / 4) x' y' + z')) + (n + 1)
  --> a : x' ≤ sgN (b / 4) ∧ y' ≤ x' ∧ n ≤ sgN (b / 4) ∧ u ≤ sgN (b / 4) ∧ z' + sgDir s 7 * n ≤ y'
  --> c : expo s (dec (s + 1) (sgN (b / 4)) x y z) = u
  --> d : sgDir s 3 ≠ 3 ∧ expo s (dec (s + 1) (sgN (b / 4)) x y z) < n + 1 ∨ sgN (b / 4) < ∑ i ∈ range 3, moved s (dec (s + 1) (sgN (b / 4)) x y z) (n + 1) i
  --> f : ∀ k ≤ n, ∀ i < 3, dec s (sgN (b / 4)) x' y' (z' + sgDir s 7 * k) i = moved s (dec (s + 1) (sgN (b / 4)) x y z) k i
  have := (slot v p).1
  --> this : sgN (b / 4) ≤ 76 ∧ sgTotal < 67108864 ∧ sgAt (b / 4) x y + z < sgTotal
  have := (@slot x' y' z' _ _ v (by omega)).1
  --> this : sgN (b / 4) ≤ 76 ∧ sgTotal < 67108864 ∧ sgAt (b / 4) x' y' + z' < sgTotal
  rw [q.2.1] at a f
  --> a : x' ≤ sgN (b / 4) ∧ y' ≤ x' ∧ n ≤ sgN (b / 4) ∧ u ≤ sgN (b / 4) ∧ z' + g * n ≤ y'
  --> f : ∀ k ≤ n, ∀ i < 3, dec s (sgN (b / 4)) x' y' (z' + g * k) i = moved s (dec (s + 1) (sgN (b / 4)) x y z) k i
  have ⟨o, t⟩ : (if m = 2 then b % 4 % 2 else b % 4 % 4) = b % m ∧ b % m ≤ 3 := by obtain rfl | rfl := q.2.2.2 <;> simp <;> omega
  have := Nat.mul_le_mul_left sgTotal t
  --> this : sgTotal * (b % m) ≤ sgTotal * 3
  have r (a b c d : ℕ) : 128 * (268435456 * (77 * a) + b) + (n + 1) + 128 * (268435456 * (77 * c) + d) = 128 * (268435456 * (77 * (c + a)) + (d + b)) + (n + 1) := by
    generalize 268435456 = k; /-> k : ℕ  ⊢ 128 * (k * (77 * a) + b) + (n + 1) + 128 * (k * (77 * c) + d) = 128 * (k * (77 * (c + a)) + (d + b)) + (n + 1) -/ ring
  replace q := q.1
  --> q : s < 15
  spec [hU, Go.spec, e, o, r, w]
  --> ⊢ Rd … ((∑ i ∈ range (n + 1), Wt dr (77 * (sgRows * (4 * s + b % 4) + (sgRow (b / 4) + u)) + i) * T (sgTotal * (b % m) + (sgAt (b / 4) x' y' + z') + g * i)) % Try.p dr)
  refine .mod (.congr (.sum fun i o => ?_) fun _ => (atom_has v).1.cauchy.jet.step (passes_nil _ (le_of_lt q)) q _ _ d)
  --> i : ℕ;  o : i < n + 1
  --> ⊢ Rd (fun x_1 => ↑((if sgDir s 3 = 3 then expo s (dec (s + 1) (sgN (b / 4)) x y z) + i - 1 else expo s (dec (s + 1) (sgN (b / 4)) x y z)).choose i) * lam (param (Fr b) s) s ^ i * (atom b) fun D => monf (moved s (dec (s + 1) (sgN (b / 4)) x y z) i) (passes (param (Fr b)) s D)) (… * …)
  replace o := Nat.le_of_lt_succ o
  --> o : i ≤ n
  have := Nat.mul_le_mul_left g o
  --> this : g * i ≤ g * n
  rw [add_assoc (sgTotal * _), add_assoc _ z']
  --> ⊢ Rd … (… * T (sgTotal * (b % m) + (sgAt (b / 4) x' y' + (z' + g * i))))
  exact ((Wt_rd (s := s) (m := u) (k := i) l (by omega)).mul (k x' y' (z' + g * i) (by omega))).congr fun _ => by simp only [monf, c, all3.1 (f i o)]

theorem stage15 : Stage b 15 4 (S15 dr) := stage0 l
  |>.succ l (P0.spec _) (S1.spec _) |>.succ l (P1.spec _) (S2.spec _) |>.succ l (P2.spec _) (S3.spec _)
  |>.succ l (P3.spec _) (S4.spec _) |>.succ l (P4.spec _) (S5.spec _) |>.succ l (P5.spec _) (S6.spec _)
  |>.succ l (P6.spec _) (S7.spec _) |>.succ l (P7.spec _) (S8.spec _) |>.succ l (P8.spec _) (S9.spec _)
  |>.succ l (P9.spec _) (S10.spec _) |>.succ l (P10.spec _) (S11.spec _) |>.succ l (P11.spec _) (S12.spec _)
  |>.succ l (P12.spec _) (S13.spec _) |>.succ l (P13.spec _) (S14.spec _) |>.succ l (P14.spec _) (S15.spec _)

theorem geo_ne (k) (p : k < 7) : geo (Fr b) k 1 ≠ 0 := (Geo_rd p).ne (e.geo b l k p)

theorem scls_ne (m γ) : scls b m γ ≠ 0 := by
  have := And.intro (geo_ne l 0) (geo_ne l 5)
  --> this : (0 < 7 → geo (Fr b) 0 1 ≠ 0) ∧ (5 < 7 → geo (Fr b) 5 1 ≠ 0)
  simp [geo] at this
  --> this : ¬Fr b 2 0 = 0 ∧ ¬Pl (Fr b) 0 = 0
  simp [-pow_ite, scls, scl, par, geo, this, herm_cx, ne_zero_of_re_pos (s := cx (sgHerm b 0 0)) (h.1.sg_frames b (by have := atom_le l; omega) 0 two_pos).2.2.2.1]

theorem Scale_rd (p : m < 2) : scl b m k ≋ Scale dr (2 * b + m) k := by spec [Scale.spec, sgFlip]; rd [Par_rd]; /-> t : ℂ  ⊢ scl b m k = par (Fr b) 6 * par (Fr b) 5 ^ if m = 0 then k else 2 - k -/ rfl

theorem One_rd {γ : Ix} (p : m < 2) (q : x + y + z + ♯γ ≤ sgN (b / 4)) :
    (scls b m γ)⁻¹ * (jet b m (fun H => mon γ.1 γ.2.1 γ.2.2 H * dpw (x, y, z) H) * tw (x, y, z) t) ≋ One dr (2 * b + m) γ.1 γ.2.1 γ.2.2 c i x y z := by
  have := N_le (atom_le l)
  --> this : sgN (b / 4) ≤ 76
  have s x y z := stage15 l x y z
  --> s : ∀ (x y z : ℕ), x ≤ sgN (b / 4) ∧ y ≤ x ∧ z ≤ y → Rd (fun t => (atom b) fun D => monf (dec 15 (sgN (b / 4)) x y z) (passes (param (Fr b)) 15 D)) (S15 dr (sgTotal * (b % 4) + (sgAt (b / 4) x y + z)))
  spec [One.spec, Flat.spec, Sc.spec, Tw.spec]; rd [s, Scale_rd l, Fac_rd]
  --> t : ℂ
  --> ⊢ … = ((atom b) fun D => monf (dec 15 (sgN (b / 4)) (x + γ.1 + (y + γ.2.1) + (z + γ.2.2)) (y + γ.2.1 + if m = 0 then x + γ.1 else z + γ.2.2) (y + γ.2.1)) (passes (param (Fr b)) 15 D)) * ((scl b m 0 * 1) ^ x * (↑x.factorial)⁻¹) * ((scl b m 1 * (2 * t)) ^ y * (↑y.factorial)⁻¹ * ((scl b m 2 * (t * t)) ^ z * (↑z.factorial)⁻¹))
  simp only [inv_mul_eq_iff_eq_mul₀ (scls_ne l m γ), jet, thn_apply, pt_apply]; inside
  --> ⊢ ((atom b) fun D => mon γ.1 γ.2.1 γ.2.2 (flp m (chart (Fr b) D - cen b)) * dpw (x, y, z) (flp m (chart (Fr b) D - cen b)) * tw (x, y, z) t) = (atom b) fun D => scls b m γ * (… * … * …)
  refine (atom_has (atom_le l)).1.cauchy.jet.congr (((frame (atom_le l)).factor (geo_ne l)).mono fun D e => ?_)
  --> D : V
  --> e : chart (Fr b) D - chart (Fr b) 0 = scale (par (Fr b) 6) (par (Fr b) 5) (shU (par (Fr b) 4 * par (Fr b) 5) (scU (par (Fr b) 3) (scL (par (Fr b) 2) (shU (par (Fr b) 1) (shL (par (Fr b) 0) D)))))
  --> ⊢ (fun D => …) D = (fun D => …) D
  have k {N} a b c (d) (e : d = a + b + c) : monf (dec 15 N d (b + a) b) = mon a b c := by dirs [monf]; /-> ⊢ mon (b + a - b) b (d - b - (b + a - b)) = mon a b c -/ congr <;> omega
  simp only [cen, e, ← passes_eq]
  --> ⊢ mon γ.1 γ.2.1 γ.2.2 (flp m (scale (par (Fr b) 6) (par (Fr b) 5) (passes (param (Fr b)) 15 D))) * dpw (x, y, z) (flp m (scale (par (Fr b) 6) (par (Fr b) 5) (passes (param (Fr b)) 15 D))) * tw (x, y, z) t = …
  generalize passes _ _ D = w
  --> w : V
  --> ⊢ mon γ.1 γ.2.1 γ.2.2 (flp m (scale (par (Fr b) 6) (par (Fr b) 5) w)) * dpw (x, y, z) (flp m (scale (par (Fr b) 6) (par (Fr b) 5) w)) * tw (x, y, z) t = scls b m γ * (monf … w * … * …)
  interval_cases m <;> simp only [scls, scl, flp, one_ne_zero, ↓reduceIte]
  --> p : 0 < 2  ⊢ (long)
  on_goal 1 => rw [k _ _ (z + γ.2.2) _ rfl]
  on_goal 2 => rw [k _ _ (x + γ.1) _ (by omega)]
  all_goals dsimp only [mon, dpw, dp, tw, scale, sw]; ring

end G12.Sg
end
end

section -- Sg.Fold
/-! The tables of one side, as values of its functional. -/

noncomputable section
namespace G12.Sg
open Finset Complex Numerics Fp
variable {x y a b c d k n m l r i j u v w κ : ℕ} {X Y : Lin Ix} {f g : Ix → ℂ} {α β : Ix} {t : ℂ}

def k1 (κ : ℕ) (α : Ix) := α.1 + if κ < 5 then 0 else α.2.1
def k2 (κ : ℕ) (α : Ix) := if κ = 0 then α.2.1 else α.2.2
def sel (κ c i : ℕ) (t : ℂ) (α : Ix) := if k2 κ α = c ∧ k1 κ α = i then tw α t else 0
def gam (w : ℕ) : Ix := (sgGam w 0, sgGam w 1, sgGam w 2)
scoped macro "Col" κ:term:max x:term:max : term => `($κ = 0 ∧ $x = 0 ∨ $κ = 1 ∧ 1 ≤ $x ∧ $x < 5 ∨ $κ = 5 ∧ 5 ≤ $x ∧ $x < 93)

theorem k_le (κ α) : k1 κ α + k2 κ α ≤ ♯α := by unfold k1 k2; /-> ⊢ ((α.1 + if κ < 5 then 0 else α.2.1) + if κ = 0 then α.2.1 else α.2.2) ≤ α.1 + α.2.1 + α.2.2 -/ split_ifs <;> omega
theorem k_add : (∀ κ, k1 κ (α + β) = k1 κ α + k1 κ β ∧ k2 κ (α + β) = k2 κ α + k2 κ β) ∧ ∀ t, tw (α + β) t = tw α t * tw β t :=
  ⟨fun _ => by dsimp [k1, k2]; split_ifs <;> omega, fun _ => by dsimp [tw]; /-> ⊢ (2 * x✝) ^ (α.2.1 + β.2.1) * (x✝ * x✝) ^ (α.2.2 + β.2.2) = (2 * x✝) ^ α.2.1 * (x✝ * x✝) ^ α.2.2 * ((2 * x✝) ^ β.2.1 * (x✝ * x✝) ^ β.2.2) -/ ring⟩

theorem ite_ext {p q} {_ : Decidable p} {_ : Decidable q} {x y : ℂ} (h : p ↔ q) (k : p → x = y) : ite p x 0 = ite q y 0 := if_ctx_congr h (k ∘ h.2) fun _ => rfl
theorem mul_lin {E} {X Y : Lin E} {f g} : X f * Y g = X fun α => Y fun β => f α * g β := by simp only [lin_mul, lin_mul']
theorem On.null {P} (h : On P X) (k : ∀ α, P α → f α = 0) : X f = 0 := (h.congr k).trans (lin_zero _)

macro "pick" "[" l:Lean.Parser.Tactic.simpLemma,* "]" : tactic => `(tactic| (
  simp -failIfUnchanged only [sel, k_add, Prod.fst_add, Prod.snd_add, ite_mul, zero_mul, ite_and, sum_ite_irrel, sum_const_zero, sum_ite_eq, mem_range, $l,*] <;>
  simp -failIfUnchanged only [mul_ite, ite_mul, mul_zero, zero_mul, ← ite_and]))

theorem line_eq (p : Col κ x) (f : Ix → ℂ) : ∑ k ∈ range (sgCount n x i), f (sgAlpha x i k 0, sgAlpha x i k 1, sgAlpha x i k 2) =
    ∑ α ∈ simplex n, if k2 κ α = x - κ ∧ k1 κ α = i then f α else 0 := by
  rw [← sum_filter]
  --> ⊢ … = ∑ a ∈ simplex n with k2 κ a = x - κ ∧ k1 κ a = i, f a
  unfold sgCount sgAlpha sgCol k1 k2
  idx (x < 5 ↔ κ < 5) ∧ (x = 0 ↔ κ = 0)
  refine sum_nbij' _ (fun α => if κ = 0 then α.2.2 else α.2.1) ?_ ?_ ?_ ?_ fun _ _ => rfl
  all_goals obtain ⟨rfl, _⟩ | ⟨rfl, _⟩ | ⟨rfl, _⟩ := p <;> simp <;> (try split_ifs) <;> omega

theorem grid {T0 T1 T2 N G F : ℕ → ℕ} {D1 D2 : ℕ → ℕ → ℕ → ℕ} [Env]
    (h1 : ∀ i, T1 i = have v := i / 88 / 160; have x := i / 88 % 160; if x < G v ∧ i % 88 < N v then D1 (88 * (x + 1)) (96 * (93 * v + (5 + i % 88))) ((N v - i % 88 + 7) / 8) else 0)
    (h2 : ∀ i, T2 i = have v := i / 160 / 160; have z := i / 160 % 160 + 2 + i % 160
      if i / 160 % 160 < G v ∧ i % 160 < G v then D2 (88 * z) (88 * (i / 160)) ((N v + 7) / 8) * Ip dr (336 * F v + z) % Try.p dr else 0)
    (d : Dots D1 (Vp dr) T0 ∧ Dots D2 (Vp dr) T1)
    (h0 : ∀ c < 88, ∀ i < 96, X (sel 5 (5 + c - 5) i t) ≋ T0 (96 * (93 * v + (5 + c)) + i)) (o : On (fun α => ♯α < N v) X) (p : N v ≤ 88 ∧ n ≤ G v ∧ n ≤ 160) (q : x < n) :
    (∀ c < 88, X (fun α => if α.2.2 = c then (x + 1 : ℕ) ^ (α.1 + α.2.1) * tw α t else 0) ≋ T1 (88 * (160 * v + x) + c)) ∧
    ∀ y < n, X (fun α => (x + 2 + y : ℕ) ^ α.2.2 * ((x + 1 : ℕ) ^ (α.1 + α.2.1) * tw α t)) * ((x + 2 + y : ℕ) : ℂ)⁻¹ ^ F v ≋ T2 (160 * (160 * v + x) + y) := by
  refine (and_iff_left_of_imp fun k y _ => ?_).2 fun c _ => ?_
  --> k : ∀ c < 88, Rd (fun t => X fun α => if α.2.2 = c then ↑(x + 1) ^ (α.1 + α.2.1) * tw α t else 0) (T1 (88 * (160 * v + x) + c))
  --> y : ℕ;  x✝ : y < n
  · spec [h2, d.2, if_pos]
    --> ⊢ Rd … ((∑ i ∈ range (8 * ((N v + 7) / 8)), Vp dr (88 * (x + 2 + y) + i) * T1 (88 * (160 * v + x) + i)) % Try.p dr * Ip dr (336 * F v + (x + 2 + y)) % Try.p dr)
    rd [k, Vp_rd, Ip_rd]
    --> t : ℂ
    --> ⊢ … = (∑ i ∈ range (8 * ((N v + 7) / 8)), ↑(x + 2 + y) ^ i * X fun α => if α.2.2 = i then ↑(x + 1) ^ (α.1 + α.2.1) * tw α t else 0) * (↑(x + 2 + y))⁻¹ ^ F v
    refine congrArg₂ _ ?_ rfl
    --> ⊢ … = ∑ i ∈ range (8 * ((N v + 7) / 8)), …
    inside
    --> ⊢ … = X fun D => ∑ i ∈ range (8 * ((N v + 7) / 8)), ↑(x + 2 + y) ^ i * if D.2.2 = i then ↑(x + 1) ^ (D.1 + D.2.1) * tw D t else 0
    exact o.congr fun α _ => by simp only [mul_ite, mul_zero, sum_ite_eq, mem_range]; /-> α : ℕ × ℕ × ℕ;  x✝ : α.1 + α.2.1 + α.2.2 < N v  ⊢ … = if α.2.2 < 8 * ((N v + 7) / 8) then ↑(x + 2 + y) ^ α.2.2 * (↑(x + 1) ^ (α.1 + α.2.1) * tw α t) else 0 -/ rw [if_pos (by omega)]
  --> c : ℕ;  x✝ : c < 88
  --> ⊢ Rd (fun t => X fun α => if α.2.2 = c then ↑(x + 1) ^ (α.1 + α.2.1) * tw α t else 0) (T1 (88 * (160 * v + x) + c))
  spec [h1, d.1]; rd [h0, Vp_rd]
  --> t : ℂ
  --> ⊢ (X …) = if x < G v ∧ c < N v then ∑ i ∈ range (8 * ((N v - c + 7) / 8)), ↑(x + 1) ^ i * X (sel 5 (5 + c - 5) i t) else 0
  split
  swap
  --> h✝ : ¬(x < G v ∧ c < N v)
  --> ⊢ (X fun α => if α.2.2 = c then ↑(x + 1) ^ (α.1 + α.2.1) * tw α t else 0) = 0
  · exact o.null fun _ _ => if_neg (by omega)
  --> h✝ : x < G v ∧ c < N v
  --> ⊢ (X fun α => if α.2.2 = c then ↑(x + 1) ^ (α.1 + α.2.1) * tw α t else 0) = ∑ i ∈ range (8 * ((N v - c + 7) / 8)), ↑(x + 1) ^ i * X (sel 5 (5 + c - 5) i t)
  inside
  --> ⊢ … = X fun D => ∑ i ∈ range (8 * ((N v - c + 7) / 8)), ↑(x + 1) ^ i * sel 5 (5 + c - 5) i t D
  refine o.congr fun α _ => ?_
  --> α : ℕ × ℕ × ℕ;  x✝ : α.1 + α.2.1 + α.2.2 < N v
  --> ⊢ (if α.2.2 = c then ↑(x + 1) ^ (α.1 + α.2.1) * tw α t else 0) = ∑ i ∈ range (8 * ((N v - c + 7) / 8)), ↑(x + 1) ^ i * sel 5 (5 + c - 5) i t α
  simp only [mul_comm (_ ^ _ : ℂ)]
  --> ⊢ (if α.2.2 = c then tw α t * ↑(x + 1) ^ (α.1 + α.2.1) else 0) = ∑ x_1 ∈ range (8 * ((N v - c + 7) / 8)), sel 5 (5 + c - 5) x_1 t α * ↑(x + 1) ^ x_1
  pick [k1, k2, lt_irrefl, Nat.reduceEqDiff, ↓reduceIte]
  --> ⊢ … = if α.2.2 = 5 + c - 5 ∧ α.1 + α.2.1 < 8 * ((N v - c + 7) / 8) then tw α t * ↑(x + 1) ^ (α.1 + α.2.1) else 0
  exact ite_ext (by omega) fun _ => rfl

theorem axis_eq {z f g e} (y : ℂ) : axis z f v g e (fun p => if p.1 = c ∧ p.2 = d then y else 0) = (if e ≤ d ∧ d ≤ e + 2 * f then ax z f v g c (e + 2 * f - d) else 0) * y := by
  simp only [axis, LinearMap.sum_apply, LinearMap.smul_apply, pt_apply, smul_ite, smul_zero]
  --> ⊢ (∑ x ∈ range (2 * f + 1), ∑ d_1 ∈ range (g + 1), if d_1 = c ∧ e + 2 * f - x = d then ax z f v g d_1 x • y else 0) = …
  rw [sum_ext fun i l => by rw [sum_ext fun _ _ => if_congr (and_congr_right' (show e + 2 * f - i = d ↔ e + 2 * f - d = i ∧ e ≤ d ∧ d ≤ e + 2 * f by omega)) rfl rfl]]
  --> ⊢ (∑ i ∈ range (2 * f + 1), ∑ i_1 ∈ range (g + 1), if i_1 = c ∧ e + 2 * f - d = i ∧ e ≤ d ∧ d ≤ e + 2 * f then ax z f v g i_1 i • y else 0) = …
  simp only [ite_and, sum_ite_eq']
  --> ⊢ (∑ x ∈ range (2 * f + 1), if c ∈ range (g + 1) then if e + 2 * f - d = x then if e ≤ d then if d ≤ e + 2 * f then ax z f v g c x • y else 0 else 0 else 0 else 0) = (if e ≤ d then if d ≤ e + 2 * f then ax z f v g c (e + 2 * f - d) else 0 else 0) * y
  pick []
  --> ⊢ (if c < g + 1 ∧ e + 2 * f - d < 2 * f + 1 ∧ e ≤ d ∧ d ≤ e + 2 * f then ax z f v g c (e + 2 * f - d) • y else 0) = if e ≤ d ∧ d ≤ e + 2 * f then ax z f v g c (e + 2 * f - d) * y else 0
  obtain h | h := lt_or_ge g c
  --> h : g < c
  · simp [ax, Nat.choose_eq_zero_of_lt ((Nat.sub_le ..).trans_lt h)]
  --> h : c ≤ g
  · exact ite_ext (by omega) fun _ => rfl

variable [h : Fact Facts] [e : Env]

theorem Fold_rd (l : b < sgItems) (p : Col κ x) (q : m < 2) (γ) : (scls b m γ)⁻¹ * fn b m γ (sel κ (x - κ) i t) ≋ Fold dr (2 * b + m) γ.1 γ.2.1 γ.2.2 x i := by
  spec [Fold.spec]
  --> ⊢ Rd … ((∑ x_1 ∈ range (sgCount (sgN (b / 4) + 1 - (γ.1 + γ.2.1 + γ.2.2)) x i), One dr (2 * b + m) γ.1 γ.2.1 γ.2.2 x i (sgAlpha x i x_1 0) (sgAlpha x i x_1 1) (sgAlpha x i x_1 2)) % Try.p dr)
  refine .mod (.congr (.sum fun k o => One_rd l q ?_) fun t => ?_)
  --> k : ℕ;  o : k < sgCount (sgN (b / 4) + 1 - (γ.1 + γ.2.1 + γ.2.2)) x i
  --> ⊢ sgAlpha x i k 0 + sgAlpha x i k 1 + sgAlpha x i k 2 + (γ.1 + γ.2.1 + γ.2.2) ≤ sgN (b / 4)
  · simp [sgAlpha, sgCount] at o ⊢
    --> o : k < if x < 5 then sgN (b / 4) + 1 - (γ.1 + γ.2.1 + γ.2.2) - (i + sgCol x) else if i + sgCol x < sgN (b / 4) + 1 - (γ.1 + γ.2.1 + γ.2.2) then i + 1 else 0
    --> ⊢ (((if x < 5 then i else i - k) + if x = 0 then sgCol x else k) + if x = 0 then k else sgCol x) + (γ.1 + γ.2.1 + γ.2.2) ≤ sgN (b / 4)
    clear p; split_ifs at o ⊢ <;> omega
  --> t : ℂ
  --> ⊢ … = ∑ i_1 ∈ …, (scls b m γ)⁻¹ * (((jet b m) fun H => mon γ.1 γ.2.1 γ.2.2 H * dpw (sgAlpha x i i_1 0, sgAlpha x i i_1 1, sgAlpha x i i_1 2) H) * tw (sgAlpha x i i_1 0, sgAlpha x i i_1 1, sgAlpha x i i_1 2) t)
  rw [← mul_sum, line_eq p fun α => jet b m (fun H => mon _ _ _ H * dpw α H) * tw α t, fn, comb]
  --> ⊢ (scls b m γ)⁻¹ * ∑ i_1 ∈ simplex …, ((jet b m) fun H => mon γ.1 γ.2.1 γ.2.2 H * dpw i_1 H) * (pt i_1) (sel κ (x - κ) i t) = (scls b m γ)⁻¹ * ∑ α ∈ simplex (sgN (b / 4) + 1 - (γ.1 + γ.2.1 + γ.2.2)), if k2 κ α = x - κ ∧ k1 κ α = i then ((jet b m) fun H => mon γ.1 γ.2.1 γ.2.2 H * dpw α H) * tw α t else 0
  simp only [pt_apply, sel, mul_ite, mul_zero]

theorem R0_rd (l : r < sgItems) (p : Col κ x) (q : i < 96) : rf r (sel κ (x - κ) i t) ≋ R0 dr (96 * (93 * r + x) + i) := by
  spec [R0.spec, show 4 * (r / 2) = 2 * (2 * (r / 2)) by omega]
  --> ⊢ Rd (fun t => (rf r) (sel κ (x - κ) i t)) (Fold dr (2 * (2 * (r / 2)) + r % 2) 0 0 0 x i)
  exact (Fold_rd (by omega) p (by omega) 0).congr (by simp [scls, rf])

variable (hl : l < sgItems)
include hl

theorem Axis_rd (p : a < 3) : axs l k a v (fun p => if p.1 = sgGam w a ∧ p.2 = d then 1 else 0) ≋ Axis dr l k w a v d := by
  spec [Axis.spec, Ax.spec, axs, axis_eq, mul_one, show (if a = 1 then 0 else 2 * sgFl l) = 2 * if a = 1 then 0 else sgFl l by simp]
  generalize (if a = 1 then 0 else sgFl l) = f
  --> f : ℕ  ⊢ (long)
  refine .ite (fun _ => .mod (.mul (.mod (.mul (.sum fun k _ => ?_) (Bin_rd ..))) ?_)) fun _ => .zero
  --> x✝¹ : sgTerm k✝ (a + 3) ≤ d ∧ d ≤ sgTerm k✝ (a + 3) + 2 * f;  x✝ : k < 2
  --> ⊢ Rd (fun t => if v + 2 * k = 2 then 0 else (mid l a + (2 * ↑f + -1 * (4 * ↑k)) * I) ^ (sgTerm k✝ a - (sgTerm k✝ (a + 3) + 2 * f - d) - sgGam w a)) (if v + 2 * k = 2 then 0 else fpPow1 (Try.p dr) ((Cen dr l a + ((1 - sgFl l) * if a = 1 then 1 else (Try.p dr - 1) * Rec dr 2 % Try.p dr) * Try.ip dr + (2 * f + (Try.p dr - 1) * (4 * k)) * Try.ip dr) % Try.p dr) (sgTerm k✝ a - (sgTerm k✝ (a + 3) + 2 * f - d) - sgGam w a))
  · rd [Cen_rd, Rd.nat (1 - sgFl l), Rd.nat f, Rd.nat k]; /-> t : ℂ  ⊢ (if v + 2 * k = 2 then 0 else …) = if v + 2 * k = 2 then 0 else (co a (cen l) + (↑(1 - sgFl l) * if a = 1 then 1 else -1 * 2⁻¹) * I + (2 * ↑f + -1 * (4 * ↑k)) * I) ^ … -/ rfl
  --> x✝ : sgTerm k (a + 3) ≤ d ∧ d ≤ sgTerm k (a + 3) + 2 * f
  --> ⊢ Rd (fun t => if sgTerm k (a + 3) + 2 * f - d = 0 then 1 else if sgTerm k (a + 3) + 2 * f - d = 1 then ↑f * -1 * ↑(sgTerm k a) else ↑f * ↑(sgTerm k a) * ↑(sgTerm k a - 1)) (if sgTerm k (a + 3) + 2 * f - d = 0 then 1 else if sgTerm k (a + 3) + 2 * f - d = 1 then f * (Try.p dr - 1) * sgTerm k a else f * sgTerm k a * (sgTerm k a - 1))
  · rd [Rd.minus, Rd.nat f, Rd.nat (sgTerm ..), Rd.nat (_ - 1)]; /-> t : ℂ  ⊢ (if sgTerm k (a + 3) + 2 * f - d = 0 then 1 else …) = if sgTerm k (a + 3) + 2 * f - d = 0 then 1 else if sgTerm k (a + 3) + 2 * f - d = 1 then ↑f * -1 * ↑(sgTerm k a) else ↑f * ↑(sgTerm k a) * ↑(sgTerm k a - 1) -/ rfl

theorem Op_rd : op l (2 * (v / 3)) (v % 3) (fun p => if p.2 = (a, b, c) ∧ p.1 = gam w then 1 else 0) * tw (a, b, c) t ≋ Op dr l v w a b c := by
  have k (x y : ℕ) (h : x = 0 → 0 = y) : (if x = 0 then 0 else y) = y := ite_eq_right_iff.2 h
  simp (disch := intro e; simp [e]) only [Op.spec, Trm.spec, k]
  --> ⊢ Rd … ((∑ x ∈ range (31 * (l % 2) + 1), Axis dr l (l % 2 + x) w 1 0 b * Axis dr l (l % 2 + x) w 0 (2 * (v / 3)) a % Try.p dr * Axis dr l (l % 2 + x) w 2 (v % 3) c % Try.p dr * ((sgTimes (l % 2 + x) + 1024 * (Try.p dr - 1)) % Try.p dr)) % Try.p dr * fpPow1 (Try.p dr) (Tw dr 1) b % Try.p dr * fpPow1 (Try.p dr) (Tw dr 2) c % Try.p dr)
  spec [Tw.spec]; rd [Axis_rd hl, Rd.nat (sgTimes _)]
  --> t : ℂ
  --> ⊢ … = (∑ i ∈ range (31 * (l % 2) + 1), ((((axs l (l % 2 + i) 1 0) fun p => if p.1 = sgGam w 1 ∧ p.2 = b then 1 else 0) * (axs l (l % 2 + i) 0 (2 * (v / 3))) fun p => if p.1 = sgGam w 0 ∧ p.2 = a then 1 else 0) * (axs l (l % 2 + i) 2 (v % 3)) fun p => if p.1 = sgGam w 2 ∧ p.2 = c then 1 else 0) * (↑(sgTimes (l % 2 + i)) + 1024 * -1)) * (2 * t) ^ b * (t * t) ^ c
  rw [tw, ← mul_assoc, op, comb]
  --> ⊢ (∑ i ∈ range (31 * (l % 2) + 1), (↑(sgTimes (l % 2 + i)) - 1024) * (op1 l (l % 2 + i) (2 * (v / 3)) (v % 3)) …) * (2 * t) ^ (a, b, c).2.1 * (t * t) ^ (a, b, c).2.2 = …
  congr 3 with k
  --> k : ℕ
  --> ⊢ ((↑(sgTimes (l % 2 + k)) - 1024) * (op1 l (l % 2 + k) (2 * (v / 3)) (v % 3)) …) = ((((axs l (l % 2 + k) 1 0) …) * (axs l (l % 2 + k) 0 (2 * (v / 3))) …) * (axs l (l % 2 + k) 2 (v % 3)) …) * (↑(sgTimes (l % 2 + k)) + 1024 * -1)
  rw [mul_comm (axs _ _ 1 _ _), mul_assoc (axs _ _ 0 _ _), mul_lin, mul_lin]
  --> ⊢ … = ((axs l (l % 2 + k) 0 (2 * (v / 3))) fun α => (axs l (l % 2 + k) 1 0) fun β => (if α.1 = sgGam w 0 ∧ α.2 = a then 1 else 0) * (axs l (l % 2 + k) 2 (v % 3)) fun β_1 => (if β.1 = sgGam w 1 ∧ β.2 = b then 1 else 0) * if β_1.1 = sgGam w 2 ∧ β_1.2 = c then 1 else 0) * …
  simp only [op1, thn_apply, pt_apply]; inside
  refine lin_ext fun _ => lin_ext fun _ => lin_ext fun _ => ?_
  --> x✝² x✝¹ x✝ : ℕ × ℕ
  --> ⊢ ((↑(sgTimes (l % 2 + k)) - 1024) * if (x✝².2, x✝¹.2, x✝.2) = (a, b, c) ∧ (x✝².1, x✝¹.1, x✝.1) = gam w then 1 else 0) = (if x✝².1 = sgGam w 0 ∧ x✝².2 = a then 1 else 0) * ((if x✝¹.1 = sgGam w 1 ∧ x✝¹.2 = b then 1 else 0) * if x✝.1 = sgGam w 2 ∧ x✝.2 = c then 1 else 0) * …
  pick [gam, Prod.mk.injEq]
  --> ⊢ (if x✝².2 = a ∧ x✝¹.2 = b ∧ x✝.2 = c ∧ x✝².1 = sgGam w 0 ∧ x✝¹.1 = sgGam w 1 ∧ x✝.1 = sgGam w 2 then (↑(sgTimes (l % 2 + k)) - 1024) * 1 else 0) = if x✝².1 = sgGam w 0 ∧ x✝².2 = a ∧ x✝¹.1 = sgGam w 1 ∧ x✝¹.2 = b ∧ x✝.1 = sgGam w 2 ∧ x✝.2 = c then 1 * (1 * 1) * … else 0
  exact ite_ext (by omega) fun _ => by ring

theorem Sten_rd (p : Col κ x) (q : v ≤ 5 * sgFl l ∧ x < 12 ∧ i < 7 ∧ w < 19) :
    op l (2 * (v / 3)) (v % 3) (fun p => if p.1 = gam w then sel κ (x - κ) i t p.2 else 0) * scls l 0 (gam w) ≋ Sten dr l (19 * (7 * (12 * v + x) + i) + w) := by
  have s {k} : scl l 0 k ≋ Scale dr (2 * l) k := Scale_rd hl two_pos
  have : sgCount (sgExt l + 1) x i < 8 := by unfold sgCount sgExt sgFl; clear p; /-> ⊢ (if x < 5 then 2 * (l % 2) + 4 * (l % 4 / 3) + 1 - (i + sgCol x) else if i + sgCol x < 2 * (l % 2) + 4 * (l % 4 / 3) + 1 then i + 1 else 0) < 8 -/ split_ifs <;> omega
  spec [Sten.spec, Gs.spec, if_pos]; rd [Op_rd hl, s]
  --> t : ℂ
  --> ⊢ … = (∑ i_1 ∈ range (sgCount (sgExt l + 1) x i), ((op l (2 * (v / 3)) (v % 3)) fun p => if p.2 = (sgAlpha x i i_1 0, sgAlpha x i i_1 1, sgAlpha x i i_1 2) ∧ p.1 = gam w then 1 else 0) * tw (sgAlpha x i i_1 0, sgAlpha x i i_1 1, sgAlpha x i i_1 2) t) * (scl l 0 0 ^ sgGam w 0 * scl l 0 1 ^ sgGam w 1 * scl l 0 2 ^ sgGam w 2)
  refine congrArg₂ _ ?_ rfl
  --> ⊢ … = ∑ i_1 ∈ range (sgCount (sgExt l + 1) x i), …
  rw [line_eq p fun α => op _ _ _ (fun p => if p.2 = α ∧ p.1 = gam w then 1 else 0) * tw α t]
  --> ⊢ … = ∑ α ∈ simplex (sgExt l + 1), if k2 κ α = x - κ ∧ k1 κ α = i then ((op l (2 * (v / 3)) (v % 3)) fun p => if p.2 = α ∧ p.1 = gam w then 1 else 0) * tw α t else 0
  simp only [← mul_ite_zero]; inside
  --> ⊢ … = (op l (2 * (v / 3)) (v % 3)) fun D => ∑ i_1 ∈ simplex (sgExt l + 1), (if D.2 = i_1 ∧ D.1 = gam w then 1 else 0) * if k2 κ i_1 = x - κ ∧ k1 κ i_1 = i then tw i_1 t else 0
  exact (op_on ..).congr fun p o => by pick [mem_simplex, Nat.lt_succ_of_le o.1, if_true, one_mul]

theorem Fo_rd (p : Col κ x) (q : i + (x - κ) < sgN (l / 4) + (sgExt l + 1) ∧ i < 88 ∧ w < 19) :
    (if w ≤ 18 * (l % 2) then (scls l 0 (gam w))⁻¹ * fn l 0 (gam w) (sel κ (x - κ) i t) else 0) ≋ Fo dr l (19 * (88 * x + i) + w) := by
  spec [Fo.spec, show sgCol x = x - κ by unfold sgCol; split <;> omega, q.1, and_true]
  --> ⊢ Rd … (if w ≤ 18 * (l % 2) then Fold dr (2 * l) (sgGam w 0) (sgGam w 1) (sgGam w 2) x i else 0)
  exact .ite (fun _ => Fold_rd hl p two_pos (gam w)) fun _ => .zero

theorem Tap_rd (p : Col κ x) (o : Col κ y) (q : v ≤ 5 * sgFl l ∧ x < 12 ∧ a < 7 ∧ i + (y - κ) < sgN (l / 4) + (sgExt l + 1) ∧ i < 88) :
    op l (2 * (v / 3)) (v % 3) (fun p => sel κ (x - κ) a t p.2 * fn l 0 p.1 (sel κ (y - κ) i t)) ≋ Tap dr l (7 * (12 * v + x) + a) (88 * y + i) := by
  rw [Tap.spec]; rd [Sten_rd hl p, Fo_rd hl o]
  --> t : ℂ
  --> ⊢ ((op l (2 * (v / 3)) (v % 3)) …) = ∑ i_1 ∈ range 19, ((op l (2 * (v / 3)) (v % 3)) fun p => if p.1 = gam i_1 then sel κ (x - κ) a t p.2 else 0) * scls l 0 (gam i_1) * if i_1 ≤ 18 * (l % 2) then (scls l 0 (gam i_1))⁻¹ * (fn l 0 (gam i_1)) (sel κ (y - κ) i t) else 0
  rw [cut (n := 18 * (l % 2) + 1) (fun w _ _ => by rw [if_pos (by omega), mul_assoc, mul_inv_cancel_left₀ (scls_ne hl _ _), ← lin_mul']) fun _ _ _ => by rw [if_neg (by omega), mul_zero], ← lin_sum]
  --> ⊢ … = (op l (2 * (v / 3)) (v % 3)) fun D => ∑ i_1 ∈ range (18 * (l % 2) + 1), (if D.1 = gam i_1 then sel κ (x - κ) a t D.2 else 0) * …
  refine (op_on ..).congr fun p o => ?_
  --> p : Ix × Ix
  --> o : p.2.1 + p.2.2.1 + p.2.2.2 ≤ sgExt l ∧ p.2.2.1 ≤ 2 * (l % 2) ∧ (∑ w ∈ range (18 * (l % 2) + 1), if sgGam w 0 = p.1.1 ∧ sgGam w 1 = p.1.2.1 ∧ sgGam w 2 = p.1.2.2 then 1 else 0) = 1
  --> ⊢ … = ∑ i_1 ∈ range (18 * (l % 2) + 1), (if p.1 = gam i_1 then sel κ (x - κ) a t p.2 else 0) * …
  rw [← one_mul (_ * _), ← Nat.cast_one]
  --> ⊢ ↑1 * (sel κ (x - κ) a t p.2 * (fn l 0 p.1) (sel κ (y - κ) i t)) = …
  nth_rw 1 [← o.2.2]
  --> ⊢ ↑(∑ w ∈ range (18 * (l % 2) + 1), if sgGam w 0 = p.1.1 ∧ sgGam w 1 = p.1.2.1 ∧ sgGam w 2 = p.1.2.2 then 1 else 0) * … = …
  rw [Nat.cast_sum, sum_mul]
  --> ⊢ ∑ i_1 ∈ range (18 * (l % 2) + 1), ↑(if sgGam i_1 0 = p.1.1 ∧ sgGam i_1 1 = p.1.2.1 ∧ sgGam i_1 2 = p.1.2.2 then 1 else 0) * … = …
  exact sum_ext fun w _ => by push_cast; rw [boole_mul, ite_mul, zero_mul]; /-> w : ℕ;  x✝ : w < 18 * (l % 2) + 1  ⊢ (if sgGam w 0 = p.1.1 ∧ sgGam w 1 = p.1.2.1 ∧ sgGam w 2 = p.1.2.2 then sel κ (x - κ) a t p.2 * (fn l 0 p.1) (sel κ (y - κ) i t) else 0) = if p.1 = gam w then sel κ (x - κ) a t p.2 * (fn l 0 (gam w)) (sel κ (y - κ) i t) else 0 -/ exact ite_ext (by simp [gam, Prod.ext_iff, eq_comm]) fun e => by simp only [gam, e]

omit e in
theorem ext_le : sgN (l / 4) ≤ 76 ∧ sgExt l ≤ 6 := ⟨N_le (atom_le hl), by unfold sgExt sgFl; /-> ⊢ 2 * (l % 2) + 4 * (l % 4 / 3) ≤ 6 -/ omega⟩

theorem L0_rd (p : Col κ x) (q : v ≤ 5 * sgFl l ∧ i < 96) : lf l (2 * (v / 3)) (v % 3) (sel κ (x - κ) i t) ≋ L0 dr l (96 * (93 * v + x) + i) := by
  have := ext_le hl
  --> this : sgN (l / 4) ≤ 76 ∧ sgExt l ≤ 6
  spec [L0.spec, show sgCol x = x - κ by unfold sgCol; split <;> omega, Nat.sub_sub_self]
  --> ⊢ Rd … (if v ≤ 5 * sgFl l ∧ i + (x - κ) < sgN (l / 4) + (sgExt l + 1) then (∑ x_1 ∈ range (min (x - κ + 1) (sgExt l + 1)), ∑ x_2 ∈ range (min (i + 1) (sgExt l + 1 - x_1)), Tap dr l (7 * (12 * v + (κ + x_1)) + x_2) (88 * (x - x_1) + (i - x_2))) % Try.p dr else 0)
  rd [Tap_rd (κ := κ) hl]
  --> t : ℂ
  --> ⊢ … = if … then ∑ i_1 ∈ …, ∑ i_2 ∈ range (min (i + 1) (sgExt l + 1 - i_1)), (op l (2 * (v / 3)) (v % 3)) fun p => sel κ (κ + i_1 - κ) i_2 t p.2 * (fn l 0 p.1) (sel κ (x - i_1 - κ) (i - i_2) t) else 0
  split
  swap
  --> h✝ : ¬(v ≤ 5 * sgFl l ∧ i + (x - κ) < sgN (l / 4) + (sgExt l + 1))
  --> ⊢ (lf l (2 * (v / 3)) (v % 3)) (sel κ (x - κ) i t) = 0
  · exact (lf_on ..).null fun α _ => if_neg (by have := k_le κ α; /-> α : Ix;  x✝ : α.1 + α.2.1 + α.2.2 ≤ sgN (l / 4) + sgExt l ∧ α.2.1 ≤ sgN (l / 4) + 2 * (l % 2);  this : k1 κ α + k2 κ α ≤ α.1 + α.2.1 + α.2.2  ⊢ ¬(k2 κ α = x - κ ∧ k1 κ α = i) -/ omega)
  --> h✝ : v ≤ 5 * sgFl l ∧ i + (x - κ) < sgN (l / 4) + (sgExt l + 1)
  --> ⊢ (lf l (2 * (v / 3)) (v % 3)) (sel κ (x - κ) i t) = ∑ i_1 ∈ range (min (x - κ + 1) (sgExt l + 1)), ∑ i_2 ∈ range (min (i + 1) (sgExt l + 1 - i_1)), (op l (2 * (v / 3)) (v % 3)) fun p => sel κ (κ + i_1 - κ) i_2 t p.2 * (fn l 0 p.1) (sel κ (x - i_1 - κ) (i - i_2) t)
  inside
  --> ⊢ … = (op l (2 * (v / 3)) (v % 3)) fun D => (fn l 0 D.1) fun D_1 => ∑ i_1 ∈ …, ∑ i_2 ∈ …, sel κ (κ + i_1 - κ) i_2 t D.2 * sel κ (x - i_1 - κ) (i - i_2) t D_1
  refine (op_on ..).congr fun γ _ => lin_ext (x := fn ..) fun α => show sel _ _ _ _ _ = _ from ?_
  --> γ : Ix × Ix
  --> x✝ : γ.2.1 + γ.2.2.1 + γ.2.2.2 ≤ sgExt l ∧ γ.2.2.1 ≤ 2 * (l % 2) ∧ (∑ w ∈ range (18 * (l % 2) + 1), if sgGam w 0 = γ.1.1 ∧ sgGam w 1 = γ.1.2.1 ∧ sgGam w 2 = γ.1.2.2 then 1 else 0) = 1
  --> α : Ix
  --> ⊢ sel κ (x - κ) i t (γ.2 + α) = ∑ i_1 ∈ …, ∑ i_2 ∈ …, sel κ (κ + i_1 - κ) i_2 t γ.2 * sel κ (x - i_1 - κ) (i - i_2) t α
  pick [Nat.add_sub_cancel_left]
  --> ⊢ (if k2 κ γ.2 + k2 κ α = x - κ ∧ k1 κ γ.2 + k1 κ α = i then tw γ.2 t * tw α t else 0) = if k2 κ γ.2 < min (x - κ + 1) (sgExt l + 1) ∧ k1 κ γ.2 < min (i + 1) (sgExt l + 1 - k2 κ γ.2) ∧ k2 κ α = x - k2 κ γ.2 - κ ∧ k1 κ α = i - k1 κ γ.2 then tw γ.2 t * tw α t else 0
  exact ite_ext (by have := k_le κ γ.2; clear p; omega) fun _ => rfl

variable (hr : r < sgItems)
include hr

theorem Conv_rd (p : Col κ x) (o : Col κ y) (q : v ≤ 5 * sgFl l) : lf l (2 * (v / 3)) (v % 3) (fun α => rf r fun β =>
    if k2 κ α = x - κ ∧ k2 κ β = y - κ ∧ k1 κ α + k1 κ β = a then tw α t * tw β t else 0) ≋ Conv dr l r v x y a := by
  have := And.intro (ext_le hl) (ext_le hr).1
  --> this : (sgN (l / 4) ≤ 76 ∧ sgExt l ≤ 6) ∧ sgN (r / 4) ≤ 76
  have R {i} (q : i < 96) : (if i < 88 then 1 else 0) * rf r (sel κ (y - κ) (87 - i) t) ≋ Rv dr l r (96 * y + i) := by spec [Rv.spec]; rd [R0_rd hr o]; /-> t : ℂ  ⊢ … = if i < 88 then (rf r) (sel κ (y - κ) (87 - i) t) else 0 -/ simp
  have L {i} := L0_rd (v := v) (i := i) hl p
  --> L : ∀ {i : ℕ}, v ≤ 5 * sgFl l ∧ i < 96 → Rd (fun t => (lf l (2 * (v / 3)) (v % 3)) (sel κ (x - κ) i t)) (L0 dr l (96 * (93 * v + x) + i))
  clear p o
  spec [Conv.spec]
  --> ⊢ Rd … ((∑ i ∈ range (8 * ((min (a + 1) (sgN (l / 4) + (sgExt l + 1)) - (a - sgN (r / 4)) + 7) / 8)), L0 dr l (96 * (93 * v + x) + (a - sgN (r / 4)) + i) * Rv dr l r (96 * y + (87 - min a (sgN (r / 4))) + i)) % Try.p dr)
  simp only [add_assoc (96 * _)]; rd [L, R]
  --> t : ℂ
  --> ⊢ ((lf l (2 * (v / 3)) (v % 3)) …) = ∑ i ∈ …, (lf l (2 * (v / 3)) (v % 3)) (sel κ (x - κ) (a - sgN (r / 4) + i) t) * ((if 87 - min a (sgN (r / 4)) + i < 88 then 1 else 0) * (rf r) (sel κ (y - κ) (87 - (87 - min a (sgN (r / 4)) + i)) t))
  simp only [← lin_mul (rf r) _ (ite ..), mul_lin, ← lin_sum]
  --> ⊢ … = (lf l (2 * (v / 3)) (v % 3)) fun D => (rf r) fun D_1 => ∑ i ∈ …, sel κ (x - κ) (a - sgN (r / 4) + i) t D * (… * sel κ (y - κ) … t D_1)
  refine (lf_on ..).congr fun α ⟨_, _⟩ => (rf_on r).congr fun β _ => ?_
  --> α : ℕ × ℕ × ℕ;  x✝¹ : α.1 + α.2.1 + α.2.2 ≤ sgN (l / 4) + sgExt l ∧ α.2.1 ≤ sgN (l / 4) + 2 * (l % 2)
  --> left✝ : α.1 + α.2.1 + α.2.2 ≤ sgN (l / 4) + sgExt l;  right✝ : α.2.1 ≤ sgN (l / 4) + 2 * (l % 2)
  --> β : ℕ × ℕ × ℕ;  x✝ : β.1 + β.2.1 + β.2.2 ≤ sgN (r / 4)
  --> ⊢ (if … then tw α t * tw β t else 0) = ∑ i ∈ …, sel κ (x - κ) (a - sgN (r / 4) + i) t α * (… * sel κ (y - κ) … t β)
  pick [show ∀ x k, k1 κ α = x + k ↔ k1 κ α - x = k ∧ x ≤ k1 κ α by omega]
  --> ⊢ … = if k2 κ α = x - κ ∧ k1 κ α - (a - sgN (r / 4)) < 8 * … ∧ a - sgN (r / 4) ≤ k1 κ α ∧ 87 - min a (sgN (r / 4)) + (k1 κ α - (a - sgN (r / 4))) < 88 ∧ k2 κ β = y - κ ∧ k1 κ β = 87 - (87 - min a (sgN (r / 4)) + (k1 κ α - (a - sgN (r / 4)))) then tw α t * (1 * tw β t) else 0
  exact ite_ext (by have := And.intro (k_le κ α) (k_le κ β); omega) fun _ => by ring

end G12.Sg
end
end

section -- Sg.Run
/-! The tables of a pair, a side and a corner. -/

noncomputable section
namespace G12.Sg
open Finset Complex Numerics Fp
variable {x y b c k m l r i j u v w o : ℕ} {F : ℂ → Ix → ℂ} {α : Ix} {t : ℂ}

set_option hygiene false in local notation "𝐧" => sgSteps l r
set_option hygiene false in local notation "𝐝" => sgDep l r
set_option hygiene false in local notation "𝐠" => 16 * (sgSteps l r / 16 + 1)
set_option hygiene false in local notation "𝐒" => point l r j i
set_option hygiene false in local notation "𝐯" => 3 * u + (j - sgFr r + min j (sgFl l))

macro "recur" e:term : tactic => `(tactic| (refine ⟨?_, fun _ _ => ?_⟩ <;> rw [$e:term] <;> spec [if_neg, Nat.add_sub_cancel]))

def be (S : V) (m : ℕ) (t : ℂ) := fall 2⁻¹ m * (t⁻¹ * t⁻¹ * S.2.2⁻¹) ^ m
def junk (l r j i k : ℕ) (t : ℂ) := cf l r j i fun α => (if α.2.2 < 𝐝 then tw α t * t⁻¹ ^ (2 * 𝐝) else 0) * uv 𝐒 𝐧 𝐝 α t 1 k
def outG (l r j i u f : ℕ) (t : ℂ) := outF l r j i u f t + (if u = 2 then if f = 0 then 1 else if f = 2 then 1 else 0 else 0) * junk l r j i (if f = 0 then 1 else 0) t

theorem mask_eq : mask m 2 t α = (if m ≤ α.2.2 then tw α t * t⁻¹ ^ (2 * m) else 0) ∧ mask m 0 t α = (if α.2.2 < m ∧ m ≤ α.1 then tw α t * t⁻¹ ^ (2 * α.2.2) else 0) ∧
    mask m 1 t α = if α.2.2 < m ∧ α.1 < m then tw α t * t⁻¹ ^ (2 * α.2.2) else 0 := by
  obtain p | p := lt_or_ge α.2.2 m <;> obtain q | q := lt_or_ge α.1 m <;> simp [mask, part, p, q, not_le_of_gt, not_lt_of_ge, le_of_lt]

theorem aa_zero {z} (p : k < 2) (q : k * b + 5 ≤ m) : aa b z k m = 0 := by interval_cases k <;> simp at q; /-> p : 0 < 2;  q : 5 ≤ m  ⊢ aa b z 0 m = 0 -/ exacts [by simp [aa, ac_zero q], if_neg q.not_gt]

variable [h : Fact Facts] [e : Env]

theorem Rd.geom {F G} {T : ℕ → ℕ} (a : Rd F (T 0)) (b : Rd G x) (e : ∀ k < m, T (k + 1) = T k * x % Try.p dr) : F t * G t ^ m ≋ T m := by
  induction m with
  --> e : ∀ k < 0, T (k + 1) = T k * x % Try.p dr  ⊢ Rd (fun t => F t * G t ^ 0) (T 0)
  | zero => simpa using a
  --> ih : (∀ k < m, T (k + 1) = T k * x % Try.p dr) → Rd (fun t => F t * G t ^ m) (T m)
  --> e : ∀ k < m + 1, T (k + 1) = T k * x % Try.p dr  ⊢ Rd (fun t => F t * G t ^ (m + 1)) (T (m + 1))
  | succ m ih => exact e m (by simp) ▸ ((ih fun k l => e k (by omega)).mul b).mod.congr fun _ => by ring

theorem Rd.pows {G} (T : ℕ → ℕ) (b : Rd G x) (e : T 0 = 1 ∧ ∀ k < m, T (k + 1) = T k * x % Try.p dr) : G t ^ m ≋ T m := by
  simpa using geom (one.cast (congrArg _ e.1)) b e.2

omit h in
theorem dot_cast (p : 𝐧 < 156) (j x y) : (Dot dr l r j x y : ZMod e.p) = (∑ k ∈ range 𝐠, L2 dr l (x + k) * R2 dr (y + k) * Bh dr l r j k : ℕ) := by
  have k := Bg.spec dr l r j
  --> k : ∀ (b : ℕ), Bg dr l r j b = 268435456 * Bh dr l r j b % Try.p dr
  rw [show Dot .. = (∑ k ∈ range 𝐠, let z := L2 dr l (x + k) * R2 dr (y + k); z / 268435456 * Bg dr l r j k + z % 268435456 * Bh dr l r j k) % Try.p dr by
    rw [← sixteen, eights (by omega)]; /-> ⊢ Dot dr l r j x y = (∑ a ∈ range ((2 * (𝐧 / 16 + 1) + 6) / 7 % 8), ∑ c ∈ range (min (2 * (𝐧 / 16 + 1) - 7 * a) 7 % 8), ∑ u ∈ range 8, let z := L2 dr l (x + (8 * (7 * a + c) + u)) * R2 dr (y + (8 * (7 * a + c) + u)); z / 268435456 * Bg dr l r j (8 * (7 * a + c) + u) + z % 268435456 * Bh dr l r j (8 * (7 * a + c) + u)) % Try.p dr -/ unroll [Dot.spec, Dotc.spec, Pair.q.spec, Pair.n.spec]]
  --> ⊢ ↑((∑ k ∈ range (16 * (𝐧 / 16 + 1)), let z := L2 dr l (x + k) * R2 dr (y + k); z / 268435456 * Bg dr l r j k + z % 268435456 * Bh dr l r j k) % Try.p dr) = …
  rw [e.hp] at k ⊢
  --> k : ∀ (b : ℕ), Bg dr l r j b = 268435456 * Bh dr l r j b % e.p  ⊢ ↑(… % e.p) = …
  generalize 268435456 = m at k
  --> m : ℕ;  k : ∀ (b : ℕ), Bg dr l r j b = m * Bh dr l r j b % e.p
  --> ⊢ ↑((∑ k ∈ range (16 * (𝐧 / 16 + 1)), let z := L2 dr l (x + k) * R2 dr (y + k); z / m * Bg dr l r j k + z % m * Bh dr l r j k) % e.p) = …
  push_cast [k, ZMod.natCast_mod, ← mul_assoc, ← add_mul]
  --> ⊢ ∑ x_1 ∈ range (16 * (𝐧 / 16 + 1)), (↑(L2 dr l (x + x_1) * R2 dr (y + x_1) / m) * ↑m + ↑(L2 dr l (x + x_1) * R2 dr (y + x_1) % m)) * ↑(Bh dr l r j x_1) = ∑ x_1 ∈ range (16 * (𝐧 / 16 + 1)), ↑(L2 dr l (x + x_1)) * ↑(R2 dr (y + x_1)) * ↑(Bh dr l r j x_1)
  simp only [← Nat.cast_mul, ← Nat.cast_add, Nat.div_add_mod']

namespace At
variable (a : At l r j i)
include a

omit e in
theorem le : 𝐧 < 156 ∧ 𝐝 < 5 ∧ sgFl l < 2 ∧ j - sgFr r ≤ sgFl l ∧ i - sgFr r ≤ sgFl l :=
  ⟨a.sizes.1, a.sizes.2, by unfold sgFl; omega, by have := And.intro a.3 a.4; unfold sgWide at this; /-> this : (j < if sgWeight (l % 2) (l / 2) (r / 2) 0 = 0 ∧ sgWeight (l % 2) (l / 2) (r / 2) 1 = 0 then 0 else sgFl l + sgFr r + 1) ∧ i < if sgWeight (l % 2) (l / 2) (r / 2) 0 = 0 ∧ sgWeight (l % 2) (l / 2) (r / 2) 1 = 0 then 0 else sgFl l + sgFr r + 1  ⊢ j - sgFr r ≤ sgFl l ∧ i - sgFr r ≤ sgFl l -/ split at this <;> omega⟩

omit e in
theorem pf_eq (p : u ≤ sgFl l) : 𝐯 ≤ 5 * sgFl l ∧ ∀ f, pf l r j u f = lf l (2 * (𝐯 / 3)) (𝐯 % 3) fun α => rf r fun β => f (α + β) :=
  have := a.le
  ⟨by omega, fun _ => by spec []; /-> ⊢ (pf l r j u) x✝ = (lf l (2 * u) (j - sgFr r + min j (sgFl l))) fun α => (rf r) fun β => x✝ (α + β) -/ rfl⟩

omit e in
theorem junk : CT 0 (junk l r j i k) 0 := by
  refine ((cf_on ..).ct (g := 0) fun α _ => ?_).congr (fun _ => rfl) (map_zero _).symm
  --> α : Ix;  x✝ : α.1 + α.2.1 + α.2.2 ≤ 𝐧 + 𝐝 ∧ α.2.1 ≤ 𝐧
  --> ⊢ CT 0 (fun x => (if α.2.2 < 𝐝 then tw α x * x⁻¹ ^ (2 * 𝐝) else 0) * uv 𝐒 𝐧 𝐝 α x 1 k) (0 α)
  have := a.sizes
  --> this : 𝐧 < 156 ∧ 𝐝 < 5
  by_cases p : α.2.2 < 𝐝 ∧ α.2.1 = 0
  swap
  --> p : ¬(α.2.2 < 𝐝 ∧ α.2.1 = 0)
  · obtain p | p := not_and_or.1 p <;> simpa [uv, p] using CT.zero
  --> p : α.2.2 < 𝐝 ∧ α.2.1 = 0
  obtain ⟨f, c, d⟩ := CT.smul (if α.1 ≤ 𝐝 then dp (𝐝 - α.1) 𝐒.1 else 0) <| .sum (n := 𝐧 + 1) fun m _ => .smul (ac k (4 + m) * 𝐒.2.2⁻¹ ^ m) <|
    (CT.term (m := 2 * α.2.2) (n := 2 * (𝐝 + m)) (by omega)).congr (fun _ => rfl) (if_neg (by omega)).symm
  --> f : ℤ → ℂ
  --> c : f 0 = (if α.1 ≤ 𝐝 then dp (𝐝 - α.1) 𝐒.1 else 0) * ∑ i_1 ∈ range (𝐧 + 1), ac k (4 + i_1) * 𝐒.2.2⁻¹ ^ i_1 * 0
  --> d : ∀ (t : ℂ), t ≠ 0 → t ^ (2 * α.2.2) * (fun t => (if α.1 ≤ 𝐝 then dp (𝐝 - α.1) 𝐒.1 else 0) * ∑ i_1 ∈ range (𝐧 + 1), ac k (4 + i_1) * 𝐒.2.2⁻¹ ^ i_1 * t⁻¹ ^ (2 * (𝐝 + i_1))) t = ∑ a ∈ Icc (-512) 512, f a * t ^ a
  refine ⟨f, by simp [c], fun t k => .trans ?_ (d t k)⟩
  --> c : f 0 = (if α.1 ≤ 𝐝 then dp (𝐝 - α.1) 𝐒.1 else 0) * ∑ i_1 ∈ range (𝐧 + 1), ac k✝ (4 + i_1) * 𝐒.2.2⁻¹ ^ i_1 * 0
  --> d : ∀ (t : ℂ), t ≠ 0 → t ^ (2 * α.2.2) * (fun t => … * ∑ i_1 ∈ range (𝐧 + 1), ac k✝ (4 + i_1) * 𝐒.2.2⁻¹ ^ i_1 * t⁻¹ ^ (2 * (𝐝 + i_1))) t = ∑ a ∈ Icc (-512) 512, f a * t ^ a
  --> t : ℂ;  k : t ≠ 0
  --> ⊢ t ^ 0 * (fun x => … * uv 𝐒 𝐧 𝐝 α x 1 k✝) t = t ^ (2 * α.2.2) * (fun t => (if α.1 ≤ 𝐝 then dp (𝐝 - α.1) 𝐒.1 else 0) * ∑ i_1 ∈ range (𝐧 + 1), ac k✝ (4 + i_1) * 𝐒.2.2⁻¹ ^ i_1 * t⁻¹ ^ (2 * (𝐝 + i_1))) t
  simp only [uv, p, tw, and_true, one_ne_zero, ↓reduceIte, mul_sum]
  --> ⊢ ∑ i_1 ∈ range (𝐧 + 1), t ^ 0 * ((2 * t) ^ 0 * (t * t) ^ α.2.2 * t⁻¹ ^ (2 * 𝐝) * (… * (ac k✝ (4 + i_1) * (t⁻¹ * t⁻¹ * 𝐒.2.2⁻¹) ^ i_1))) = ∑ i_1 ∈ range (𝐧 + 1), t ^ (2 * α.2.2) * ((if α.1 ≤ 𝐝 then dp (𝐝 - α.1) 𝐒.1 else 0) * (ac k✝ (4 + i_1) * 𝐒.2.2⁻¹ ^ i_1 * t⁻¹ ^ (2 * (𝐝 + i_1))))
  exact sum_ext fun _ _ => by ring

theorem both (T : ℕ → ℕ) (k : ∀ u ≤ sgFl l, pf l r j u (F t) ≋ T u) : cf l r j i (F t) ≋ T (i - sgFr r) + if i - sgFr r = min i (sgFl l) then 0 else T (min i (sgFl l)) := by
  have := a.le
  --> this : 𝐧 < 156 ∧ 𝐝 < 5 ∧ sgFl l < 2 ∧ j - sgFr r ≤ sgFl l ∧ i - sgFr r ≤ sgFl l
  rd [k]; rw [cf]; /-> t : ℂ  ⊢ (pf l r j (i - sgFr r) + if i - sgFr r = min i (sgFl l) then 0 else pf l r j (min i (sgFl l))) (F t) = (pf l r j (i - sgFr r)) (F t) + if i - sgFr r = min i (sgFl l) then 0 else (pf l r j (min i (sgFl l))) (F t) -/ split <;> rfl

theorem Px (p : c < 4) : cf l r j i (sel 1 c x t) ≋ Px dr l r j i c x := by
  spec [Px.spec]
  --> ⊢ Rd … (Pi dr l r j (i - sgFr r) c x + if i - sgFr r = min i (sgFl l) then 0 else Pi dr l r j (min i (sgFl l)) c x)
  refine a.both (Pi dr l r j · c x) fun u q => ?_
  --> u : ℕ;  q : u ≤ sgFl l  ⊢ Rd (fun t => (pf l r j u) (sel 1 c x t)) (Pi dr l r j u c x)
  have ⟨_, e⟩ := a.pf_eq q
  --> left✝ : 3 * u + (j - sgFr r + min j (sgFl l)) ≤ 5 * sgFl l
  --> e : ∀ (f : Ix → ℂ), (pf l r j u) f = (lf l (2 * ((3 * u + (j - sgFr r + min j (sgFl l))) / 3)) ((3 * u + (j - sgFr r + min j (sgFl l))) % 3)) fun α => (rf r) fun β => f (α + β)
  spec [Pi.spec, e]; rd [Conv_rd (κ := 1) a.1 a.2]
  --> t : ℂ
  --> ⊢ ((lf l (2 * ((3 * u + (j - sgFr r + min j (sgFl l))) / 3)) ((3 * u + (j - sgFr r + min j (sgFl l))) % 3)) fun α => (rf r) fun β => sel 1 c x t (α + β)) = ∑ i ∈ range (c + 1), (lf l (2 * ((3 * u + (j - sgFr r + min j (sgFl l))) / 3)) ((3 * u + (j - sgFr r + min j (sgFl l))) % 3)) fun α => (rf r) fun β => if k2 1 α = 1 + i - 1 ∧ k2 1 β = 1 + (c - i) - 1 ∧ k1 1 α + k1 1 β = x then tw α t * tw β t else 0
  inside
  --> ⊢ … = … fun D => (rf r) fun D_1 => ∑ i ∈ range (c + 1), if k2 1 D = 1 + i - 1 ∧ k2 1 D_1 = 1 + (c - i) - 1 ∧ k1 1 D + k1 1 D_1 = x then tw D t * tw D_1 t else 0
  exact lin_ext fun α => lin_ext fun β => by pick [Nat.add_sub_cancel_left]; /-> α β : Ix  ⊢ (if k2 1 α + k2 1 β = c ∧ k1 1 α + k1 1 β = x then tw α t * tw β t else 0) = if k2 1 α < c + 1 ∧ k2 1 β = c - k2 1 α ∧ k1 1 α + k1 1 β = x then tw α t * tw β t else 0 -/ exact ite_ext (by omega) fun _ => rfl

theorem Yp (p : k < 3) : (if k = 0 then t⁻¹ * t⁻¹ * 𝐒.2.2⁻¹ else if k = 1 then 𝐒.2.1⁻¹ * 𝐒.2.1⁻¹ * 𝐒.2.2 else 𝐒.2.2) ^ m ≋ Yp dr l r j (3 * m + k) :=
  .pows (fun m => Sg.Yp dr l r j (3 * m + k)) (x := Gy dr l r j k) (by rw [Gy.spec]; rd [a.y, a.yi, a.si]; rfl) ⟨by rw [Yp.spec, if_pos (by omega)], fun m _ => by
    --> ⊢ Sg.Yp dr l r j (3 * (m + 1) + k) = Sg.Yp dr l r j (3 * m + k) * Gy dr l r j k % Try.p dr
    rw [Yp.spec]; /-> ⊢ (if 3 * (m + 1) + k < 3 then 1 else Sg.Yp dr l r j (3 * (m + 1) + k - 3) * Gy dr l r j ((3 * (m + 1) + k) % 3) % Try.p dr) = … -/ idx ¬3 * (m + 1) + k < 3 ∧ 3 * (m + 1) + k - 3 = 3 * m + k ∧ (3 * (m + 1) + k) % 3 = k⟩

theorem Bh : ∃ B : ℕ → ℂ → ℂ, (∀ y < 𝐠, Rd (B y) (Bh dr l r j y)) ∧ ∀ t, ∀ m < 𝐠, ∑ y ∈ range 𝐠, (y + 1) ^ m * B y t = be 𝐒 m t := by
  have := a.sizes
  --> this : 𝐧 < 156 ∧ 𝐝 < 5
  refine ⟨fun y t => ∑ c ∈ range 𝐠, vi 𝐠 c y * be 𝐒 c t, fun y p => ?_, fun t m p => ?_⟩
  --> y : ℕ;  p : y < 16 * (𝐧 / 16 + 1)
  --> ⊢ Rd ((fun y t => ∑ c ∈ range (16 * (𝐧 / 16 + 1)), vi (16 * (𝐧 / 16 + 1)) c y * be 𝐒 c t) y) (Sg.Bh dr l r j y)
  · spec [Bh.spec, if_pos]
    --> ⊢ Rd (fun t => …) ((∑ x ∈ range (16 * (𝐧 / 16 + 1)), Vt dr (160 * (160 * (𝐧 / 16 + 1) + y) + x) * Be dr l r j (0 + x)) % Try.p dr)
    exact .mod (.sum fun c q => by spec [Vt.spec, zero_add, Be.spec, Fall.spec, if_pos]; rd [Vi_rd, her_rd, a.Yp]; /-> c : ℕ;  q : c < 16 * (𝐧 / 16 + 1);  t : ℂ  ⊢ … = vi (16 * (𝐧 / 16 + 1)) c y * (her ((10 + 1) % 2) (if 10 + 1 < 10 then 2 * ↑((10 + 1) / 2) else ↑((10 + 1) % 2) + -1 * 2⁻¹) c 0 * (if 0 = 0 then t⁻¹ * t⁻¹ * 𝐒.2.2⁻¹ else if 0 = 1 then 𝐒.2.1⁻¹ * 𝐒.2.1⁻¹ * 𝐒.2.2 else 𝐒.2.2) ^ c) -/ norm_num [be])
  --> t : ℂ;  m : ℕ;  p : m < 16 * (𝐧 / 16 + 1)
  --> ⊢ ∑ y ∈ range (16 * (𝐧 / 16 + 1)), (↑y + 1) ^ m * (fun y t => ∑ c ∈ range (16 * (𝐧 / 16 + 1)), vi (16 * (𝐧 / 16 + 1)) c y * be 𝐒 c t) y t = be 𝐒 m t
  simp only [mul_sum, ← mul_assoc, mul_comm _ (vi ..)]
  --> ⊢ ∑ x ∈ range (16 * (𝐧 / 16 + 1)), ∑ x_1 ∈ range (16 * (𝐧 / 16 + 1)), vi (16 * (𝐧 / 16 + 1)) x_1 x * (↑x + 1) ^ m * be 𝐒 x_1 t = be 𝐒 m t
  rw [sum_comm, sum_ext fun c q => by rw [← sum_mul, vi_eq q p]]
  --> ⊢ ∑ i_1 ∈ range (16 * (𝐧 / 16 + 1)), (if i_1 = m then 1 else 0) * be 𝐒 i_1 t = be 𝐒 m t
  simp [p]

theorem Row (p : u ≤ sgFl l) (q : x < 𝐠) : pf l r j u (fun α => ∑ m ∈ range (α.2.2 - 𝐝 + 1), (x + 1) ^ (α.1 + α.2.1 + (α.2.2 - 𝐝 - m)) *
    if 𝐝 ≤ α.2.2 then tw α t * (α.2.2 - 𝐝).choose m * be 𝐒 m t else 0) ≋ Row dr l r j (160 * u + x) := by
  have ⟨v, e⟩ := a.pf_eq p
  --> v : 3 * u + (j - sgFr r + min j (sgFl l)) ≤ 5 * sgFl l
  --> e : ∀ (f : Ix → ℂ), (pf l r j u) f = (lf l (2 * ((3 * u + (j - sgFr r + min j (sgFl l))) / 3)) ((3 * u + (j - sgFr r + min j (sgFl l))) % 3)) fun α => (rf r) fun β => f (α + β)
  have ⟨B, b, c⟩ := a.Bh
  --> B : ℕ → ℂ → ℂ;  b : ∀ y < 16 * (𝐧 / 16 + 1), Rd (B y) (Sg.Bh dr l r j y)
  --> c : ∀ (t : ℂ), ∀ m < 16 * (𝐧 / 16 + 1), ∑ y ∈ range (16 * (𝐧 / 16 + 1)), (↑y + 1) ^ m * B y t = be 𝐒 m t
  have := a.sizes
  --> this : 𝐧 < 156 ∧ 𝐝 < 5
  have g : 𝐠 ≤ Rg dr l ∧ 𝐠 ≤ Rg dr r := by
    have k v l := (h.1.sg_layout _ (Nat.lt_succ_of_le (@atom_le v l)) 0 (by simp) 0 one_pos).1
    --> k : ∀ v < sgItems, sgN (v / 4) ≤ sgTop
    have := And.intro (k l a.1) (k r a.2)
    --> this : sgN (l / 4) ≤ sgTop ∧ sgN (r / 4) ≤ sgTop
    simp only [Rg.spec, sgSteps, sgFl]; /-> ⊢ 16 * ((sgN (l / 4) + sgN (r / 4) + 2 * (l % 2) + (l % 4 / 3 - sgFr r)) / 16 + 1) ≤ sgN (l / 4) + sgTop + 19 ∧ 16 * ((sgN (l / 4) + sgN (r / 4) + 2 * (l % 2) + (l % 4 / 3 - sgFr r)) / 16 + 1) ≤ sgN (r / 4) + sgTop + 19 -/ omega
  have ⟨l1, l2⟩ := grid (L1.spec dr l) (L2.spec dr l) (by constructor <;> intro _ _ _ h <;> rw [eights h] <;> unroll [L1c.spec, L1d.spec, L2c.spec, L2d.spec])
    (N := fun _ => Job.nl dr l) (F := fun _ => 3 * Job.fl dr l) (fun c _ i o => L0_rd a.1 (by omega) ⟨v, o⟩)
    ((lf_on ..).mono (by spec []; omega)) (by have := ext_le a.1; spec [Lz.spec, Job.lg.spec, if_pos]; omega) q
  --> l1 : ∀ c < 88, Rd (fun t => (lf l (2 * ((3 * u + (j - sgFr r + min j (sgFl l))) / 3)) ((3 * u + (j - sgFr r + min j (sgFl l))) % 3)) fun α => if α.2.2 = c then ↑(x + 1) ^ (α.1 + α.2.1) * tw α t else 0) (L1 dr l (88 * (160 * (3 * u + (j - sgFr r + min j (sgFl l))) + x) + c))
  --> l2 : ∀ y < 16 * (𝐧 / 16 + 1), Rd (fun t => ((lf l (2 * ((3 * u + (j - sgFr r + min j (sgFl l))) / 3)) ((3 * u + (j - sgFr r + min j (sgFl l))) % 3)) fun α => ↑(x + 2 + y) ^ α.2.2 * (↑(x + 1) ^ (α.1 + α.2.1) * tw α t)) * (↑(x + 2 + y))⁻¹ ^ (3 * Job.fl dr l)) (L2 dr l (160 * (160 * (3 * u + (j - sgFr r + min j (sgFl l))) + x) + y))
  have ⟨r1, r2⟩ := grid (R1.spec dr) (R2.spec dr) (by constructor <;> intro _ _ _ h <;> rw [eights h] <;> unroll [R1c.spec, R1d.spec, R2c.spec, R2d.spec])
    (fun c _ i => R0_rd a.2 (by omega))
    ((rf_on r).mono (by rw [Rn.spec]; omega)) (by have := ext_le a.2; rw [Rn.spec]; omega) q
  --> r1 : ∀ c < 88, Rd (fun t => (rf r) fun α => if α.2.2 = c then ↑(x + 1) ^ (α.1 + α.2.1) * tw α t else 0) (R1 dr (88 * (160 * r + x) + c))
  --> r2 : ∀ y < 16 * (𝐧 / 16 + 1), Rd (fun t => ((rf r) fun α => ↑(x + 2 + y) ^ α.2.2 * (↑(x + 1) ^ (α.1 + α.2.1) * tw α t)) * (↑(x + 2 + y))⁻¹ ^ sgFr r) (R2 dr (160 * (160 * r + x) + y))
  spec [Row.spec, if_pos]
  --> ⊢ Rd … ((Dot dr l r j (160 * (160 * (3 * u + (j - sgFr r + min j (sgFl l))) + x)) (160 * (160 * r + x)) + (∑ x_1 ∈ range 𝐝, (∑ x_2 ∈ range ((x_1 + 1) % 8), L1 dr l (88 * (160 * (3 * u + (j - sgFr r + min j (sgFl l))) + x) + x_2) * R1 dr (88 * (160 * r + x) + (x_1 - x_2))) % Try.p dr * Bl dr l r j x_1 x) % Try.p dr * (Try.p dr - 1)) % Try.p dr)
  rw [sum_ext (n := 𝐝) fun c _ => by rw [range_few (by omega)]]
  --> ⊢ Rd … ((… + (∑ i ∈ range 𝐝, (∑ x_1 ∈ range (i + 1), L1 dr l (… + x_1) * R1 dr (88 * (160 * r + x) + (i - x_1))) % Try.p dr * Bl dr l r j i x) % Try.p dr * (Try.p dr - 1)) % Try.p dr)
  clear g v
  generalize 𝐯 = v at *
  --> v : ℕ
  --> e : ∀ (f : Ix → ℂ), (pf l r j u) f = (lf l (2 * (v / 3)) (v % 3)) fun α => (rf r) fun β => f (α + β)
  --> l1 : ∀ c < 88, Rd (fun t => (lf l (2 * (v / 3)) (v % 3)) …) (L1 dr l (88 * (160 * v + x) + c))
  --> l2 : ∀ y < 16 * (𝐧 / 16 + 1), Rd (fun t => ((lf l (2 * (v / 3)) (v % 3)) …) * …) (L2 dr l (160 * (160 * v + x) + y))
  --> ⊢ Rd … ((Dot dr l r j (160 * (160 * v + x)) (160 * (160 * r + x)) + (∑ i ∈ range 𝐝, (∑ x_1 ∈ range (i + 1), L1 dr l (88 * (160 * v + x) + x_1) * …) % Try.p dr * Bl dr l r j i x) % Try.p dr * (Try.p dr - 1)) % Try.p dr)
  have d := (Rd.sum fun y o => ((l2 y o).mul (r2 y o)).mul (b y o)).cast (dot_cast this.1 ..)
  --> d : Rd (fun t => ∑ i ∈ range (16 * (𝐧 / 16 + 1)), ((lf l (2 * (v / 3)) (v % 3)) fun α => ↑(x + 2 + i) ^ α.2.2 * (↑(x + 1) ^ (α.1 + α.2.1) * tw α t)) * (↑(x + 2 + i))⁻¹ ^ (3 * Job.fl dr l) * (((rf r) fun α => ↑(x + 2 + i) ^ α.2.2 * (↑(x + 1) ^ (α.1 + α.2.1) * tw α t)) * (↑(x + 2 + i))⁻¹ ^ sgFr r) * B i t) (Dot dr l r j (160 * (160 * v + x)) (160 * (160 * r + x)))
  spec [Bl.spec, zero_add, add_assoc (336 * _)]; rd [d, l1, r1, b, Ip_rd]
  --> t : ℂ  ⊢ (long)
  trans pf l r j u fun α => ∑ y ∈ range 𝐠, (y + 1 + (x + 1)) ^ (α.2.2 - 𝐝) * B y t * if 𝐝 ≤ α.2.2 then (x + 1) ^ (α.1 + α.2.1) * tw α t else 0
  --> ⊢ ((pf l r j u) …) = (pf l r j u) fun α => ∑ y ∈ range (16 * (𝐧 / 16 + 1)), (↑y + 1 + (↑x + 1)) ^ (α.2.2 - 𝐝) * B y t * if 𝐝 ≤ α.2.2 then (↑x + 1) ^ (α.1 + α.2.1) * tw α t else 0
  · refine (pf_on ..).congr fun α _ => ?_
    --> α : ℕ × ℕ × ℕ;  x✝ : α.1 + α.2.1 + α.2.2 ≤ 𝐧 + 𝐝 ∧ α.2.1 ≤ 𝐧  ⊢ (∑ m ∈ range (α.2.2 - 𝐝 + 1), …) = …
    simp only [add_pow (_ + 1 : ℂ), sum_mul]
    --> ⊢ … = ∑ x_1 ∈ range (16 * (𝐧 / 16 + 1)), ∑ i ∈ range (α.2.2 - 𝐝 + 1), (↑x_1 + 1) ^ i * (↑x + 1) ^ (α.2.2 - 𝐝 - i) * ↑((α.2.2 - 𝐝).choose i) * B x_1 t * …
    exact (sum_comm.trans (sum_ext fun m _ => by
      --> m : ℕ;  x✝ : m < α.2.2 - 𝐝 + 1
      --> ⊢ (∑ x_1 ∈ range (16 * (𝐧 / 16 + 1)), (↑x_1 + 1) ^ m * (↑x + 1) ^ (α.2.2 - 𝐝 - m) * ↑((α.2.2 - 𝐝).choose m) * B x_1 t * …) = (↑x + 1) ^ (α.1 + α.2.1 + (α.2.2 - 𝐝 - m)) * if 𝐝 ≤ α.2.2 then tw α t * ↑((α.2.2 - 𝐝).choose m) * be 𝐒 m t else 0
      rw [← c t m (by omega)]
      --> ⊢ … = … * if 𝐝 ≤ α.2.2 then tw α t * ↑((α.2.2 - 𝐝).choose m) * ∑ y ∈ range (16 * (𝐧 / 16 + 1)), (↑y + 1) ^ m * B y t else 0
      split <;> simp only [mul_zero, sum_const_zero, mul_sum]
      --> h✝ : 𝐝 ≤ α.2.2
      --> ⊢ ∑ x_1 ∈ range (16 * (𝐧 / 16 + 1)), … * ((↑x + 1) ^ (α.1 + α.2.1) * tw α t) = ∑ i ∈ range (16 * (𝐧 / 16 + 1)), … * (tw α t * ↑((α.2.2 - 𝐝).choose m) * ((↑i + 1) ^ m * B i t))
      exact sum_ext fun _ _ => by ring)).symm
  clear d l1 l2 r1 r2 b c
  simp only [e, mul_sum (range 𝐠), sum_comm (t := range 𝐠), sum_mul (range 𝐠), ← sum_add_distrib, Job.fl.spec]
  generalize lf _ _ _ = X
  --> X : Lin Ix  ⊢ (long)
  simp only [← lin_mul' X, ← lin_sum X, ← lin_add X]
  refine lin_ext fun α => ?_
  --> α : Ix  ⊢ (long)
  inside
  refine lin_ext fun β => sum_ext fun y _ => ?_
  --> β : Ix;  y : ℕ;  x✝ : y < 16 * (𝐧 / 16 + 1)  ⊢ (long)
  have k c k (z : ℂ) : (if k < c + 1 ∧ β.2.2 = c - k then z else 0) = if k + β.2.2 = c then z else 0 := ite_ext (by omega) fun _ => rfl
  rw [show (y + 1 + (x + 1) : ℂ) = (x + 2 + y : ℕ) by push_cast; /-> ⊢ ↑y + 1 + (↑x + 1) = ↑x + 2 + ↑y -/ ring]
  have n : ((x + 2 + y : ℕ) : ℂ) ≠ 0 := Nat.cast_ne_zero.2 (by omega)
  generalize ((x + 2 + y : ℕ) : ℂ) = z at n
  --> z : ℂ;  n : z ≠ 0  ⊢ (long)
  pick []
  obtain o | o := lt_or_ge (α.2.2 + β.2.2) 𝐝 <;> simp (disch := first | with_reducible assumption | omega) only [k, sum_ite_eq, mem_range, if_pos, if_neg, inv_pow, pow_sub₀] <;>
    simp only [sgDep, Nat.cast_succ] <;> field

theorem Wc (p : u ≤ sgFl l) (q : b < 𝐠) : pf l r j u (fun α => ∑ m ∈ range (α.2.2 - 𝐝 + 1), (if b = α.1 + α.2.1 + (α.2.2 - 𝐝 - m) then 1 else 0) *
    if 𝐝 ≤ α.2.2 then tw α t * (α.2.2 - 𝐝).choose m * be 𝐒 m t else 0) ≋ Wc dr l r j u b := by
  have := a.sizes
  --> this : 𝐧 < 156 ∧ 𝐝 < 5
  spec [Wc.spec]; rd [Vi_rd, a.Row]
  --> t : ℂ
  --> ⊢ ((pf l r j u) …) = ∑ i_1 ∈ range (16 * (𝐧 / 16 + 1)), vi (16 * (𝐧 / 16 + 1)) b i_1 * (pf l r j u) fun α => ∑ m ∈ range (α.2.2 - 𝐝 + 1), (↑i_1 + 1) ^ (α.1 + α.2.1 + (α.2.2 - 𝐝 - m)) * if 𝐝 ≤ α.2.2 then tw α t * ↑((α.2.2 - 𝐝).choose m) * be 𝐒 m t else 0
  inside
  --> ⊢ … = (pf l r j u) fun D => ∑ i_1 ∈ range (16 * (𝐧 / 16 + 1)), vi (16 * (𝐧 / 16 + 1)) b i_1 * ∑ m ∈ range (D.2.2 - 𝐝 + 1), (↑i_1 + 1) ^ (D.1 + D.2.1 + (D.2.2 - 𝐝 - m)) * if 𝐝 ≤ D.2.2 then tw D t * ↑((D.2.2 - 𝐝).choose m) * be 𝐒 m t else 0
  refine (pf_on ..).congr fun α _ => ?_
  --> α : ℕ × ℕ × ℕ;  x✝ : α.1 + α.2.1 + α.2.2 ≤ 𝐧 + 𝐝 ∧ α.2.1 ≤ 𝐧
  --> ⊢ (∑ m ∈ range (α.2.2 - 𝐝 + 1), …) = ∑ i_1 ∈ range (16 * (𝐧 / 16 + 1)), vi (16 * (𝐧 / 16 + 1)) b i_1 * ∑ m ∈ range (α.2.2 - 𝐝 + 1), (↑i_1 + 1) ^ (α.1 + α.2.1 + (α.2.2 - 𝐝 - m)) * if 𝐝 ≤ α.2.2 then tw α t * ↑((α.2.2 - 𝐝).choose m) * be 𝐒 m t else 0
  simp only [mul_sum, ← mul_assoc]
  --> ⊢ … = ∑ x ∈ range (16 * (𝐧 / 16 + 1)), ∑ x_1 ∈ range (α.2.2 - 𝐝 + 1), vi (16 * (𝐧 / 16 + 1)) b x * (↑x + 1) ^ (α.1 + α.2.1 + (α.2.2 - 𝐝 - x_1)) * if 𝐝 ≤ α.2.2 then tw α t * ↑((α.2.2 - 𝐝).choose x_1) * be 𝐒 x_1 t else 0
  exact (sum_comm.trans (sum_ext fun m _ => by rw [← sum_mul]; split; exacts [by rw [vi_eq q (by omega)], by simp])).symm

theorem Heat (p : b < 20) (q : x < 168) : (if x < 160 then heat 𝐒 b (159 - x) t else 0) ≋ Heat dr l r j (168 * b + x) := by
  have T {m} : (-1 * 𝐒.2.1 * 𝐒.2.2⁻¹ * t⁻¹) ^ m ≋ Tp dr l r j m := .pows _ (x := Side.tz dr l r j) (by rw [Side.tz.spec]; rd [a.s, a.yi]; rfl) (by recur Tp.spec)
  have E {k m} (p : m < 320) : m.choose (2 * k) ≋ Even dr (320 * k + m) := by spec [Even.spec]; /-> ⊢ Rd (fun t => ↑(m.choose (2 * k))) (Bin dr m (2 * k)) -/ apply Bin_rd
  induction b using Nat.strong_induction_on with | _ b ih =>
  --> ih : ∀ m < b, m < 20 → Rd (fun t => if x < 160 then heat 𝐒 m (159 - x) t else 0) (Sg.Heat dr l r j (168 * m + x))
  rw [Heat.spec, if_ctx_congr (P := _ < 168) (Q := b = 0) (by omega) (fun _ => rfl) fun _ => congrArg _ (show _ = 168 * (b - 1) + x by omega)]
  --> ⊢ Rd … (if (168 * b + x) % 168 < 160 ∧ 152 ≤ 8 * ((168 * b + x) / 168) + (168 * b + x) % 168 then ((if b = 0 then 0 else Sg.Heat dr l r j (168 * (b - 1) + x)) + Warm dr l r j ((168 * b + x) / 168) (159 - (168 * b + x) % 168)) % Try.p dr else 0)
  have W a k : Warm dr l r j a k = (∑ u ∈ range 16, Even dr (320 * k + 16 * a + u) * Tp dr l r j (16 * a + u)) % Try.p dr * Bf dr l r j k := by unroll [Warm.spec]
  spec [W, Bf.spec, Fall.spec, add_assoc (320 * _)]; rd [ih, T, E, a.Yp, her_rd]
  --> t : ℂ  ⊢ (long)
  by_cases o : x < 160 <;> simp only [o, true_and, false_and, ↓reduceIte]
  --> o : x < 160
  --> ⊢ heat 𝐒 b (159 - x) t = if 152 ≤ 8 * b + x then (if b = 0 then 0 else heat 𝐒 (b - 1) (159 - x) t) + (∑ i_1 ∈ range 16, ↑((16 * b + i_1).choose (2 * (159 - x))) * (-1 * 𝐒.2.1 * 𝐒.2.2⁻¹ * t⁻¹) ^ (16 * b + i_1)) * (her ((10 + 0) % 2) (if 10 + 0 < 10 then 2 * ↑((10 + 0) / 2) else ↑((10 + 0) % 2) + -1 * 2⁻¹) (159 - x) 0 * (if 1 = 0 then t⁻¹ * t⁻¹ * 𝐒.2.2⁻¹ else 𝐒.2.1⁻¹ * 𝐒.2.1⁻¹ * 𝐒.2.2) ^ (159 - x)) else 0
  split
  swap
  --> h✝ : ¬152 ≤ 8 * b + x  ⊢ heat 𝐒 b (159 - x) t = 0
  · exact sum_eq_zero fun i m => by rw [wq, Nat.choose_eq_zero_of_lt (by rw [mem_range] at m; omega)]; ring
  --> h✝ : 152 ≤ 8 * b + x  ⊢ heat 𝐒 b (159 - x) t = …
  rw [heat, sum_range_add, sum_mul]
  --> ⊢ ∑ x_1 ∈ range (16 * b), wq 𝐒 x_1 (159 - x) * t⁻¹ ^ x_1 + ∑ x_1 ∈ range 16, wq 𝐒 (16 * b + x_1) (159 - x) * t⁻¹ ^ (16 * b + x_1) = … + ∑ i_1 ∈ range 16, … * …
  refine congrArg₂ _ (by cases b <;> rfl) (sum_ext fun _ _ => ?_)
  --> x✝ : x✝¹ < 16
  --> ⊢ wq 𝐒 (16 * b + x✝¹) (159 - x) * t⁻¹ ^ (16 * b + x✝¹) = ↑((16 * b + x✝¹).choose (2 * (159 - x))) * (-1 * 𝐒.2.1 * 𝐒.2.2⁻¹ * t⁻¹) ^ (16 * b + x✝¹) * …
  simp only [wq, her_fall, Nat.reduceAdd, Nat.reduceLT, Nat.reduceMod, one_ne_zero, ↓reduceIte, Nat.cast_zero, zero_add, neg_one_mul (2⁻¹ : ℂ), mul_pow]; ring

theorem Aa (p : o < 2 ∧ k < 2 ∧ m < 32 + 144 * k) : aa 𝐧 (if o = 0 then schur 𝐒 else G12.det 𝐒) k m ≋ Aa dr l r j i (208 * o + (32 * k + m)) := by
  have X := Rd.geom (T := fun m => Xp dr l r j i (2 * m + o)) (m := m)
    ((Rd.ite (p := o = 0) (fun _ => ((a.det.pow 4).mul (a.yi.pow 4)).mod) fun _ => a.det.pow 4).cast (by rw [Xp.spec, mul_zero, zero_add, if_pos p.1, Corner.d4.spec]))
    (Rd.ite (p := o = 0) (fun _ => (a.di.mul a.y).mod) fun _ => a.di) fun m _ => by
      --> p : o < 2 ∧ k < 2 ∧ m✝ < 32 + 144 * k;  x✝ : m < m✝
      --> ⊢ Xp dr l r j i (2 * (m + 1) + o) = (Xp dr l r j i (2 * m + o) * if o = 0 then Corner.di dr l r j i * Side.y dr l r j % Try.p dr else Corner.di dr l r j i) % Try.p dr
      rw [Xp.spec, Corner.zi.spec, if_neg (by omega), mod_eq p.1, show 2 * (m + 1) + o - 2 = 2 * m + o by omega]
  --> X : Rd (fun t => (if o = 0 then G12.det 𝐒 ^ 4 * 𝐒.2.2⁻¹ ^ 4 else G12.det 𝐒 ^ 4) * (if o = 0 then (G12.det 𝐒)⁻¹ * 𝐒.2.2 else (G12.det 𝐒)⁻¹) ^ m) (Xp dr l r j i (2 * m + o))
  spec [Aa.spec, show (if 32 * k + m < 32 then 0 else 1) = k by split <;> omega, Nat.add_sub_cancel_left]; rd [X, Ac_rd]
  --> t : ℂ
  --> ⊢ … = if m < 𝐧 + 5 then ac k m * ((if o = 0 then G12.det 𝐒 ^ 4 * 𝐒.2.2⁻¹ ^ 4 else G12.det 𝐒 ^ 4) * (if o = 0 then (G12.det 𝐒)⁻¹ * 𝐒.2.2 else (G12.det 𝐒)⁻¹) ^ m) else 0
  cases o <;> simp [aa, schur_eq (ne_zero_of_re_pos a.mem.1), div_eq_mul_inv, mul_pow, mul_comm (𝐒.2.2 ^ m)]

theorem Sym (p : k < 2 ∧ b ≤ 𝐧) : gs (heat 𝐒 (b / 8) · t) (4 - 𝐝) b (aa 𝐧 (schur 𝐒) k) * cf l r j i (fun α => ∑ m ∈ range (α.2.2 - 𝐝 + 1),
    (if b = α.1 + α.2.1 + (α.2.2 - 𝐝 - m) then 1 else 0) * if 𝐝 ≤ α.2.2 then tw α t * (α.2.2 - 𝐝).choose m * be 𝐒 m t else 0) ≋ Sym dr l r j i k b := by
  have := a.sizes
  --> this : 𝐧 < 156 ∧ 𝐝 < 5
  have : k = 0 → k * 𝐧 = 0 := by simp +contextual
  have A m := a.Aa (o := 0) (k := k) (m := m)
  --> A : ∀ (m : ℕ), 0 < 2 ∧ k < 2 ∧ m < 32 + 144 * k → Rd (fun t => aa 𝐧 (if 0 = 0 then schur 𝐒 else G12.det 𝐒) k m) (Sg.Aa dr l r j i (208 * 0 + (32 * k + m)))
  simp only [mul_zero, zero_add, if_true] at A
  --> A : ∀ (m : ℕ), 0 < 2 ∧ k < 2 ∧ m < 32 + 144 * k → Rd (fun t => aa 𝐧 (schur 𝐒) k m) (Sg.Aa dr l r j i (32 * k + m))
  spec [Sym.spec]
  --> ⊢ Rd … ((∑ i_1 ∈ range (8 * ((min (b + 1) (k * 𝐧 + 5) + 7) / 8)), Sg.Aa dr l r j i (32 * k + (4 - 𝐝) + i_1) * Sg.Heat dr l r j (168 * (b / 8) + (159 - b) + i_1)) % Try.p dr * (Sg.Wc dr l r j (i - sgFr r) b + if i - sgFr r = min i (sgFl l) then 0 else Sg.Wc dr l r j (min i (sgFl l)) b) % Try.p dr)
  refine .mod (.mul ?_ (a.both (Sg.Wc dr l r j · b) fun u p => a.Wc p (by omega)))
  --> ⊢ Rd (fun t => …) (… % Try.p dr)
  simp only [add_assoc (32 * _), add_assoc (168 * _)]; rd [A, a.Heat]
  --> t : ℂ
  --> ⊢ … = ∑ i_1 ∈ …, aa 𝐧 (schur 𝐒) k (4 - 𝐝 + i_1) * if 159 - b + i_1 < 160 then heat 𝐒 (b / 8) (159 - (159 - b + i_1)) t else 0
  rw [gs, comb, ← sum_range_reflect]
  --> ⊢ ∑ j_1 ∈ range (b + 1), heat 𝐒 (b / 8) (b + 1 - 1 - j_1) t * (pt (4 - 𝐝 + (b - (b + 1 - 1 - j_1)))) (aa 𝐧 (schur 𝐒) k) = …
  refine Sg.cut (fun m _ _ => ?_) (fun m _ _ => mul_eq_zero_of_right _ (aa_zero p.1 (by omega))) fun _ _ _ => mul_eq_zero_of_right _ (if_neg (by omega))
  --> m : ℕ;  x✝¹ : m < b + 1;  x✝ : m < 8 * ((min (b + 1) (k * 𝐧 + 5) + 7) / 8)
  --> ⊢ heat 𝐒 (b / 8) (b + 1 - 1 - m) t * (pt (4 - 𝐝 + (b - (b + 1 - 1 - m)))) (aa 𝐧 (schur 𝐒) k) = aa 𝐧 (schur 𝐒) k (4 - 𝐝 + m) * if 159 - b + m < 160 then heat 𝐒 (b / 8) (159 - (159 - b + m)) t else 0
  idx 159 - b + m < 160 ∧ 159 - (159 - b + m) = b + 1 - 1 - m ∧ b - (b + 1 - 1 - m) = m
  --> ⊢ heat 𝐒 (b / 8) (b + 1 - 1 - m) t * (pt (4 - 𝐝 + m)) (aa 𝐧 (schur 𝐒) k) = aa 𝐧 (schur 𝐒) k (4 - 𝐝 + m) * heat 𝐒 (b / 8) (b + 1 - 1 - m) t
  apply mul_comm

theorem Hs (p : o < 2 ∧ 2 * b + o < 4 * 𝐝 ∧ b < 5 ∧ m < 160) : hs 𝐧 𝐒.2.1 o b m t ≋ Hs dr l r (160 * (2 * b + o) + m) := by
  have := a.sizes
  --> this : 𝐧 < 156 ∧ 𝐝 < 5
  have W : (-1 * 𝐒.2.1 * 𝐒.2.1) ^ m ≋ Wp dr l r m := .pows _ (x := Pair.sw dr l r) (by rw [Pair.sw.spec]; rd [a.s]; rfl) (by recur Wp.spec)
  have S {m} : (if 𝐧 < m then 0 else (𝐒.2.1⁻¹ * t⁻¹ * 2⁻¹) ^ m) ≋ Sp dr l r m := by
    split
    --> h✝ : 𝐧 < m  ⊢ Rd (fun t => 0) (Sp dr l r m)
    · rw [Sp.spec, if_neg (by omega), Pair.n.spec, if_pos ‹_›]; /-> ⊢ Rd (fun t => 0) 0 -/ exact .zero
    --> h✝ : ¬𝐧 < m  ⊢ Rd (fun t => (𝐒.2.1⁻¹ * t⁻¹ * 2⁻¹) ^ m) (Sp dr l r m)
    · exact .pows _ (x := Pair.sz dr l r) (by rw [Pair.sz.spec]; rd [a.si]; rfl) (by recur Sp.spec)
  have H {k} (q : k < 160) : her o (2 * b) (m + k) (m + o) ≋ Hr dr (160 * (160 * (2 * b + o) + m) + k) := by spec [Hr.spec]; rd [her_rd]; /-> t : ℂ  ⊢ her o (2 * ↑b) (m + k) (m + o) = her ((2 * b + o) % 2) (if 2 * b + o < 10 then 2 * ↑((2 * b + o) / 2) else ↑((2 * b + o) % 2) + -1 * 2⁻¹) (m + k) (m + o) -/ spec [if_pos]
  spec [Hs.spec]; rd [W, S, H]
  --> t : ℂ
  --> ⊢ hs 𝐧 𝐒.2.1 o b m t = if m ≤ 𝐧 ∧ 2 * b + o < 4 * 𝐝 then (∑ i_1 ∈ range (8 * ((𝐧 + 1 - m + 7) / 8)), her o (2 * ↑b) (m + i_1) (m + o) * if 𝐧 < m + i_1 then 0 else (𝐒.2.1⁻¹ * t⁻¹ * 2⁻¹) ^ (m + i_1)) * (-1 * 𝐒.2.1 * 𝐒.2.1) ^ m else 0
  split
  --> h✝ : m ≤ 𝐧 ∧ 2 * b + o < 4 * 𝐝  ⊢ hs 𝐧 𝐒.2.1 o b m t = …
  · rw [hs, mul_eq_mul_right_iff]
    --> ⊢ (∑ k ∈ range (𝐧 + 1 - m), her o (2 * ↑b) (m + k) (m + o) * (𝐒.2.1⁻¹ * t⁻¹ * 2⁻¹) ^ (m + k) = ∑ i_1 ∈ range (8 * ((𝐧 + 1 - m + 7) / 8)), …) ∨ (-1 * 𝐒.2.1 * 𝐒.2.1) ^ m = 0
    refine .inl (Sg.cut (fun _ _ _ => ?_) (b := fun _ _ _ => ?_)) <;> spec [if_pos, if_neg, mul_zero]
  --> h✝ : ¬(m ≤ 𝐧 ∧ 2 * b + o < 4 * 𝐝)  ⊢ hs 𝐧 𝐒.2.1 o b m t = 0
  · simp [hs, show 𝐧 + 1 - m = 0 by omega]

theorem Cor (p : o < 2 ∧ 2 * b + o < 4 * 𝐝 ∧ b < 5 ∧ k < 2) : cor 𝐧 𝐒.2.1 t o b m (aa 𝐧 (G12.det 𝐒) k) ≋ Cor dr l r j i k (2 * b + o) m := by
  have := a.sizes
  --> this : 𝐧 < 156 ∧ 𝐝 < 5
  have : k = 0 ∧ k * 𝐧 = 0 ∨ k = 1 ∧ k * 𝐧 = 𝐧 := by have := p.2.2.2; /-> this : k < 2 -/ interval_cases k <;> simp
  have A m := a.Aa (o := 1) (k := k) (m := m)
  --> A : ∀ (m : ℕ), 1 < 2 ∧ k < 2 ∧ m < 32 + 144 * k → Rd (fun t => aa 𝐧 (if 1 = 0 then schur 𝐒 else G12.det 𝐒) k m) (Sg.Aa dr l r j i (208 * 1 + (32 * k + m)))
  simp only [mul_one, one_ne_zero, if_false] at A
  --> A : ∀ (m : ℕ), 1 < 2 ∧ k < 2 ∧ m < 32 + 144 * k → Rd (fun t => aa 𝐧 (G12.det 𝐒) k m) (Sg.Aa dr l r j i (208 + (32 * k + m)))
  spec [Cor.spec]
  --> ⊢ Rd … ((∑ i_1 ∈ range (8 * ((k * 𝐧 + 5 - m + 7) / 8)), Sg.Hs dr l r (160 * (2 * b + o) + i_1) * Sg.Aa dr l r j i (208 + 32 * k + m + i_1)) % Try.p dr)
  spec [add_assoc]; rd [A, a.Hs]
  --> t : ℂ  ⊢ … = ∑ i_1 ∈ …, hs 𝐧 𝐒.2.1 o b i_1 t * aa 𝐧 (G12.det 𝐒) k (m + i_1)
  exact (comb ..).trans (Sg.cut (fun _ _ _ => rfl) fun _ _ _ => mul_eq_zero_of_right _ (aa_zero (by omega) (by omega)))

theorem Rw (p : k < 2 ∧ 0 < 𝐝 ∧ c ≤ 𝐝 ∧ b ≤ 𝐧) : rw0 𝐒 (cor 𝐧 𝐒.2.1 t 0 0) b c (aa 𝐧 (G12.det 𝐒) k) ≋ Rw dr l r j i (2 * (5 * b + c) + k) := by
  have := a.sizes
  --> this : 𝐧 < 156 ∧ 𝐝 < 5
  have C {m} : Rd _ (Sg.Cor dr l r j i k 0 m) := a.Cor (o := 0) (b := 0) (by omega)
  --> C : ∀ {m : ℕ}, Rd (fun t => (cor 𝐧 𝐒.2.1 t 0 0 m) (aa 𝐧 (G12.det 𝐒) k)) (Sg.Cor dr l r j i k 0 m)
  induction b generalizing c with (rw [Rw.spec]; spec [if_neg, if_pos])
  --> p : k < 2 ∧ 0 < 𝐝 ∧ c ≤ 𝐝 ∧ 0 ≤ 𝐧
  --> ⊢ Rd (fun t => (rw0 𝐒 (cor 𝐧 𝐒.2.1 t 0 0) 0 c) (aa 𝐧 (G12.det 𝐒) k)) ((if c = 0 then Sg.Cor dr l r j i k 0 (0 + 4) * Sg.Yp dr l r j (3 * 0 + 2) else Sg.Cor dr l r j i k 0 (4 - (5 * 0 + c)) * fpPow1 (Try.p dr) (Corner.xi dr l r j i) (5 * 0 + c)) % Try.p dr)
  | zero => rd [C, a.Yp, a.xi]; /-> t : ℂ  ⊢ … = if c = 0 then (cor 𝐧 𝐒.2.1 t 0 0 (0 + 4)) (aa 𝐧 (G12.det 𝐒) k) * (if 2 = 0 then t⁻¹ * t⁻¹ * 𝐒.2.2⁻¹ else if 2 = 1 then 𝐒.2.1⁻¹ * 𝐒.2.1⁻¹ * 𝐒.2.2 else 𝐒.2.2) ^ 0 else (cor 𝐧 𝐒.2.1 t 0 0 (4 - (5 * 0 + c))) (aa 𝐧 (G12.det 𝐒) k) * 𝐒.1⁻¹ ^ (5 * 0 + c) -/ cases c <;> simp [rw0, mul_comm]
  | succ b ih =>
    --> ih : ∀ {c : ℕ}, k < 2 ∧ 0 < 𝐝 ∧ c ≤ 𝐝 ∧ b ≤ 𝐧 → Rd (fun t => (rw0 𝐒 (cor 𝐧 𝐒.2.1 t 0 0) b c) (aa 𝐧 (G12.det 𝐒) k)) (Sg.Rw dr l r j i (2 * (5 * b + c) + k))
    --> p : k < 2 ∧ 0 < 𝐝 ∧ c ≤ 𝐝 ∧ b + 1 ≤ 𝐧
    --> ⊢ Rd (fun t => (rw0 𝐒 (cor 𝐧 𝐒.2.1 t 0 0) (b + 1) c) (aa 𝐧 (G12.det 𝐒) k)) ((if c = 0 then Sg.Cor dr l r j i k 0 (b + 1 + 4) * Sg.Yp dr l r j (3 * (b + 1) + 2) else (Side.y dr l r j * Sg.Rw dr l r j i (2 * (5 * (b + 1) + c) + k - 12) + (Try.p dr - (b + 1 - 1 + c)) * Sg.Rw dr l r j i (2 * (5 * (b + 1) + c) + k - 10)) % Try.p dr * Corner.xi dr l r j i) % Try.p dr)
    simp only [rw0]
    --> ⊢ Rd (fun t => (if c = 0 then 𝐒.2.2 ^ (b + 1) • cor 𝐧 𝐒.2.1 t 0 0 (b + 1 + 4) else 𝐒.1⁻¹ • (𝐒.2.2 • rw0 𝐒 (cor 𝐧 𝐒.2.1 t 0 0) b (c - 1) + -(↑b + ↑c) • rw0 𝐒 (cor 𝐧 𝐒.2.1 t 0 0) b c)) (aa 𝐧 (G12.det 𝐒) k)) …
    split
    --> h✝ : c = 0
    --> ⊢ Rd (fun t => (𝐒.2.2 ^ (b + 1) • cor 𝐧 𝐒.2.1 t 0 0 (b + 1 + 4)) (aa 𝐧 (G12.det 𝐒) k)) (… % Try.p dr)
    · rd [C, a.Yp]; /-> t : ℂ  ⊢ … = (cor 𝐧 𝐒.2.1 t 0 0 (b + 1 + 4)) (aa 𝐧 (G12.det 𝐒) k) * (if 2 = 0 then t⁻¹ * t⁻¹ * 𝐒.2.2⁻¹ else if 2 = 1 then 𝐒.2.1⁻¹ * 𝐒.2.1⁻¹ * 𝐒.2.2 else 𝐒.2.2) ^ (b + 1) -/ exact mul_comm (G := ℂ) ..
    --> h✝ : ¬c = 0  ⊢ Rd (fun t => (𝐒.1⁻¹ • …) (aa 𝐧 (G12.det 𝐒) k)) (… % Try.p dr)
    idx 2 * (5 * (b + 1) + c) + k - 12 = 2 * (5 * b + (c - 1)) + k ∧ 2 * (5 * (b + 1) + c) + k - 10 = 2 * (5 * b + c) + k
    --> ⊢ Rd … ((Side.y dr l r j * Sg.Rw dr l r j i (2 * (5 * b + (c - 1)) + k) + (Try.p dr - (b + 1 - 1 + c)) * Sg.Rw dr l r j i (2 * (5 * b + c) + k)) % Try.p dr * Corner.xi dr l r j i % Try.p dr)
    rd [ih, a.y, a.xi, Rd.neg]; simp; /-> t : ℂ  ⊢ 𝐒.1⁻¹ * (𝐒.2.2 * (rw0 𝐒 (cor 𝐧 𝐒.2.1 t 0 0) b (c - 1)) (aa 𝐧 (G12.det 𝐒) k)) + 𝐒.1⁻¹ * ((-↑c + -↑b) * (rw0 𝐒 (cor 𝐧 𝐒.2.1 t 0 0) b c) (aa 𝐧 (G12.det 𝐒) k)) = (𝐒.2.2 * (rw0 𝐒 (cor 𝐧 𝐒.2.1 t 0 0) b (c - 1)) (aa 𝐧 (G12.det 𝐒) k) + (-↑c + -↑b) * (rw0 𝐒 (cor 𝐧 𝐒.2.1 t 0 0) b c) (aa 𝐧 (G12.det 𝐒) k)) * 𝐒.1⁻¹ -/ ring

theorem Uu : cf l r j i (fun α => mask 𝐝 1 t α * (mo 𝐒 (4 - 𝐝 + α.1) (4 - 𝐝 + α.2.2) b * kc (4 - 𝐝 + α.1) (4 - 𝐝 + α.2.2) b k)) ≋ Uu dr l r j i b k := by
  have := a.sizes
  --> this : 𝐧 < 156 ∧ 𝐝 < 5
  spec [Uu.spec, Pm.spec]; rd [a.Px, Co_rd, a.x, a.y, a.s, a.xi, a.yi]
  --> t : ℂ
  --> ⊢ ((cf l r j i) …) = (∑ i_1 ∈ range 𝐝, ∑ i_2 ∈ range 𝐝, (cf l r j i) (sel 1 i_1 i_2 t) * t⁻¹ ^ (2 * i_1) * 𝐒.1 ^ (𝐝 - i_2) * 𝐒.2.2 ^ (𝐝 - i_1) * kc (4 - 𝐝 + i_2) (4 - 𝐝 + i_1) b k) * (𝐒.2.1 * 𝐒.2.1 * 𝐒.1⁻¹ * 𝐒.2.2⁻¹) ^ b
  inside
  --> ⊢ … = (cf l r j i) fun D => (∑ i_1 ∈ range 𝐝, ∑ i_2 ∈ range 𝐝, sel 1 i_1 i_2 t D * t⁻¹ ^ (2 * i_1) * 𝐒.1 ^ (𝐝 - i_2) * 𝐒.2.2 ^ (𝐝 - i_1) * kc (4 - 𝐝 + i_2) (4 - 𝐝 + i_1) b k) * …
  refine lin_ext fun α => ?_
  --> α : Ix
  --> ⊢ … = (∑ i_1 ∈ range 𝐝, ∑ i_2 ∈ range 𝐝, sel 1 i_1 i_2 t α * t⁻¹ ^ (2 * i_1) * 𝐒.1 ^ (𝐝 - i_2) * 𝐒.2.2 ^ (𝐝 - i_1) * kc (4 - 𝐝 + i_2) (4 - 𝐝 + i_1) b k) * …
  pick [mask_eq, k1, k2, Nat.reduceLT, one_ne_zero, ↓reduceIte, add_zero, mo]
  --> ⊢ (if α.2.2 < 𝐝 ∧ α.1 < 𝐝 then tw α t * t⁻¹ ^ (2 * α.2.2) * (𝐒.1 ^ (4 - (4 - 𝐝 + α.1)) * 𝐒.2.2 ^ (4 - (4 - 𝐝 + α.2.2)) * … * kc (4 - 𝐝 + α.1) (4 - 𝐝 + α.2.2) b k) else 0) = if α.2.2 < 𝐝 ∧ α.1 < 𝐝 then tw α t * t⁻¹ ^ (2 * α.2.2) * 𝐒.1 ^ (𝐝 - α.1) * 𝐒.2.2 ^ (𝐝 - α.2.2) * kc (4 - 𝐝 + α.1) (4 - 𝐝 + α.2.2) b k * (𝐒.2.1 * 𝐒.2.1 * 𝐒.1⁻¹ * 𝐒.2.2⁻¹) ^ b else 0
  exact ite_ext .rfl fun _ => by simp only [show ∀ a, 4 - (4 - 𝐝 + a) = 𝐝 - a by omega]; /-> x✝ : α.2.2 < 𝐝 ∧ α.1 < 𝐝  ⊢ tw α t * t⁻¹ ^ (2 * α.2.2) * (𝐒.1 ^ (𝐝 - α.1) * 𝐒.2.2 ^ (𝐝 - α.2.2) * … * …) = … -/ ring

theorem low_rd {G : ℕ → ℂ → ℂ} {T : ℕ → ℕ} (p : ∀ b ≤ 𝐝, 0 < 𝐝 → Rd (G b) (T b)) : cf l r j i (fun α => mask 𝐝 1 t α *
    ∑ b ∈ range (𝐝 + 1), mo 𝐒 (4 - 𝐝 + α.1) (4 - 𝐝 + α.2.2) b * kc (4 - 𝐝 + α.1) (4 - 𝐝 + α.2.2) b k * G b t) ≋ ∑ b ∈ range (𝐝 + 1), Sg.Uu dr l r j i b k * T b := by
  obtain e | e := 𝐝.eq_zero_or_pos
  --> e : 𝐝 = 0
  · simpa [Uu.spec, Pair.dp.spec, e, mask_eq] using .zero
  --> e : 𝐝 > 0
  rd [a.Uu, p]; inside; /-> t : ℂ  ⊢ ((cf l r j i) …) = (cf l r j i) fun D => ∑ i_1 ∈ range (𝐝 + 1), mask 𝐝 1 t D * (mo 𝐒 (4 - 𝐝 + D.1) (4 - 𝐝 + D.2.2) i_1 * kc (4 - 𝐝 + D.1) (4 - 𝐝 + D.2.2) i_1 k) * G i_1 t -/ simp only [mul_sum, mul_assoc]

theorem Ut (p : k < 2) (q : m < 5) : cf l r j i (fun α => mask 𝐝 (if m < 2 then 2 else m / 3) t α * uv 𝐒 𝐧 𝐝 α t m k) + (if m = 1 then Sg.junk l r j i k t else 0) ≋ Ut dr l r j i m k := by
  have := a.sizes
  --> this : 𝐧 < 156 ∧ 𝐝 < 5
  interval_cases m <;> spec [Ut.spec, uv, add_zero, Sg.junk, ← lin_add, ← add_mul, Nat.reduceLT, Nat.reduceDiv, Ay.spec, Edge.spec]
  --> q : 0 < 5
  --> ⊢ Rd (fun t => (cf l r j i) fun α => mask 𝐝 2 t α * ∑ m ∈ range (α.2.2 - 𝐝 + 1), ↑((α.2.2 - 𝐝).choose m) * (fall 2⁻¹ m * (t⁻¹ * t⁻¹ * 𝐒.2.2⁻¹) ^ m) * (gs (fun x => heat 𝐒 ((α.1 + α.2.1 + (α.2.2 - 𝐝 - m)) / 8) x t) (4 - 𝐝) (α.1 + α.2.1 + (α.2.2 - 𝐝 - m))) (aa 𝐧 (schur 𝐒) k)) ((∑ x ∈ range (𝐧 + 1), Sg.Sym dr l r j i k x) % Try.p dr * fpPow1 (Try.p dr) (Try.ti dr) (2 * 𝐝) % Try.p dr)
  · rd [a.Sym]
    --> t : ℂ
    --> ⊢ ((cf l r j i) …) = (∑ i_1 ∈ range (𝐧 + 1), (gs (fun x => heat 𝐒 (i_1 / 8) x t) (4 - 𝐝) i_1) (aa 𝐧 (schur 𝐒) k) * (cf l r j i) fun α => ∑ m ∈ range (α.2.2 - 𝐝 + 1), (if i_1 = α.1 + α.2.1 + (α.2.2 - 𝐝 - m) then 1 else 0) * if 𝐝 ≤ α.2.2 then tw α t * ↑((α.2.2 - 𝐝).choose m) * be 𝐒 m t else 0) * t⁻¹ ^ (2 * 𝐝)
    simp only [← lin_mul (cf ..), ← lin_sum, ← lin_mul' (cf ..)]
    --> ⊢ … = (cf l r j i) fun D => (∑ i_1 ∈ range (𝐧 + 1), … * ∑ m ∈ range (D.2.2 - 𝐝 + 1), (if i_1 = D.1 + D.2.1 + (D.2.2 - 𝐝 - m) then 1 else 0) * if 𝐝 ≤ D.2.2 then tw D t * ↑((D.2.2 - 𝐝).choose m) * be 𝐒 m t else 0) * t⁻¹ ^ (2 * 𝐝)
    refine (cf_on ..).congr fun α _ => ?_
    --> α : ℕ × ℕ × ℕ;  x✝ : α.1 + α.2.1 + α.2.2 ≤ 𝐧 + 𝐝 ∧ α.2.1 ≤ 𝐧
    --> ⊢ … = (∑ i_1 ∈ range (𝐧 + 1), … * ∑ m ∈ range (α.2.2 - 𝐝 + 1), (if i_1 = α.1 + α.2.1 + (α.2.2 - 𝐝 - m) then 1 else 0) * if 𝐝 ≤ α.2.2 then tw α t * ↑((α.2.2 - 𝐝).choose m) * be 𝐒 m t else 0) * t⁻¹ ^ (2 * 𝐝)
    simp only [mul_sum, sum_mul]
    refine (sum_comm.trans (sum_ext fun m _ => ?_)).symm
    --> x✝ : m < α.2.2 - 𝐝 + 1
    --> ⊢ ∑ x ∈ range (𝐧 + 1), (gs (fun x_1 => heat 𝐒 (x / 8) x_1 t) (4 - 𝐝) x) (aa 𝐧 (schur 𝐒) k) * ((if x = α.1 + α.2.1 + (α.2.2 - 𝐝 - m) then 1 else 0) * …) * t⁻¹ ^ (2 * 𝐝) = mask 𝐝 2 t α * (↑((α.2.2 - 𝐝).choose m) * (fall 2⁻¹ m * (t⁻¹ * t⁻¹ * 𝐒.2.2⁻¹) ^ m) * (gs (fun x => heat 𝐒 ((α.1 + α.2.1 + (α.2.2 - 𝐝 - m)) / 8) x t) (4 - 𝐝) (α.1 + α.2.1 + (α.2.2 - 𝐝 - m))) (aa 𝐧 (schur 𝐒) k))
    simp only [mul_comm (gs _ _ _ _)]
    --> ⊢ ∑ x ∈ range (𝐧 + 1), … * (gs (fun x_1 => heat 𝐒 (x / 8) x_1 t) (4 - 𝐝) x) (aa 𝐧 (schur 𝐒) k) * t⁻¹ ^ (2 * 𝐝) = …
    pick [mask_eq, sum_ite_eq', be]
    --> ⊢ (if α.1 + α.2.1 + (α.2.2 - 𝐝 - m) < 𝐧 + 1 ∧ 𝐝 ≤ α.2.2 then 1 * (tw α t * ↑((α.2.2 - 𝐝).choose m) * …) * … * t⁻¹ ^ (2 * 𝐝) else 0) = if 𝐝 ≤ α.2.2 then tw α t * t⁻¹ ^ (2 * 𝐝) * (↑((α.2.2 - 𝐝).choose m) * (fall 2⁻¹ m * (t⁻¹ * t⁻¹ * 𝐒.2.2⁻¹) ^ m) * (gs (fun x => heat 𝐒 ((α.1 + α.2.1 + (α.2.2 - 𝐝 - m)) / 8) x t) (4 - 𝐝) (α.1 + α.2.1 + (α.2.2 - 𝐝 - m))) (aa 𝐧 (schur 𝐒) k)) else 0
    exact ite_ext (by omega) fun _ => by ring
  --> q : 1 < 5  ⊢ (long)
  · have C b : cf l r j i (sel 0 0 b t) ≋ _ := a.both (fun u => Conv dr l r 𝐯 0 0 b) fun u p => (Conv_rd (κ := 0) a.1 a.2 (by simp) (by simp) (a.pf_eq p).1).congr
      fun _ => by simp [(a.pf_eq p).2, sel, k_add, and_assoc]
    --> C : ∀ (b : ℕ), Rd (fun t => (cf l r j i) (sel 0 0 b t)) (Conv dr l r (3 * (i - sgFr r) + (j - sgFr r + min j (sgFl l))) 0 0 b + if i - sgFr r = min i (sgFl l) then 0 else Conv dr l r (3 * min i (sgFl l) + (j - sgFr r + min j (sgFl l))) 0 0 b)
    --> ⊢ (long)
    eapply Rd.congr (.mod (.mul (.mod (.mul (.mod (.sum fun b _ => ((C b).mul (a.x.pow _)).mod.mul (Fac_rd (by omega))))
      (.mod (.sum fun _ _ => Ac_rd.mul (a.Yp three_pos))))) (Rd.ti.pow _)))
    inside
    refine fun t => lin_ext fun α => ?_
    --> t : ℂ;  α : Ix  ⊢ (long)
    rw [show mask 𝐝 2 t α + _ = tw α t * t⁻¹ ^ (2 * 𝐝) by rw [mask_eq.1]; /-> ⊢ ((if 𝐝 ≤ α.2.2 then tw α t * t⁻¹ ^ (2 * 𝐝) else 0) + …) = tw α t * t⁻¹ ^ (2 * 𝐝) -/ split_ifs <;> first | ring1 | omega]
    --> ⊢ tw α t * t⁻¹ ^ (2 * 𝐝) * ((if α.1 ≤ 𝐝 ∧ α.2.1 = 0 then dp (𝐝 - α.1) 𝐒.1 else 0) * ∑ i_1 ∈ range (𝐧 + 1), ac k (4 + i_1) * (t⁻¹ * t⁻¹ * 𝐒.2.2⁻¹) ^ i_1) = ((∑ i_1 ∈ range (𝐝 + 1), sel 0 0 i_1 t α * 𝐒.1 ^ (𝐝 - i_1) * (↑(𝐝 - i_1).factorial)⁻¹) * ∑ x ∈ range (𝐧 + 1), ac k (4 + x) * (if True then t⁻¹ * t⁻¹ * 𝐒.2.2⁻¹ else if 0 = 1 then 𝐒.2.1⁻¹ * 𝐒.2.1⁻¹ * 𝐒.2.2 else 𝐒.2.2) ^ x) * t⁻¹ ^ (2 * 𝐝)
    pick [k1, k2, Nat.reduceLT, ↓reduceIte, add_zero, dp]
    --> ⊢ (if α.1 ≤ 𝐝 ∧ α.2.1 = 0 then tw α t * t⁻¹ ^ (2 * 𝐝) * (𝐒.1 ^ (𝐝 - α.1) * (↑(𝐝 - α.1).factorial)⁻¹ * …) else 0) = if α.2.1 = 0 ∧ α.1 < 𝐝 + 1 then (tw α t * 𝐒.1 ^ (𝐝 - α.1) * (↑(𝐝 - α.1).factorial)⁻¹ * ∑ i_1 ∈ range (𝐧 + 1), ac k (4 + i_1) * (t⁻¹ * t⁻¹ * 𝐒.2.2⁻¹) ^ i_1) * t⁻¹ ^ (2 * 𝐝) else 0
    exact ite_ext (by omega) fun _ => by ring
  --> q : 2 < 5
  --> ⊢ Rd (fun t => (cf l r j i) fun α => mask 𝐝 0 t α * (rw0 𝐒 (cor 𝐧 𝐒.2.1 t 0 0) (α.1 - 𝐝) (𝐝 - α.2.2)) (aa 𝐧 (G12.det 𝐒) k)) ((∑ x ∈ range 𝐝, (∑ x_1 ∈ range (𝐧 + 1), Sg.Px dr l r j i x (𝐝 + x_1) * Sg.Rw dr l r j i (2 * (5 * x_1 + (𝐝 - x)) + k)) % Try.p dr * fpPow1 (Try.p dr) (Try.ti dr) (2 * x)) % Try.p dr)
  · rd [a.Px, a.Rw]
    --> t : ℂ
    --> ⊢ ((cf l r j i) …) = ∑ i_1 ∈ range 𝐝, (∑ i_2 ∈ range (𝐧 + 1), (cf l r j i) (sel 1 i_1 (𝐝 + i_2) t) * (rw0 𝐒 (cor 𝐧 𝐒.2.1 t 0 0) i_2 (𝐝 - i_1)) (aa 𝐧 (G12.det 𝐒) k)) * t⁻¹ ^ (2 * i_1)
    simp only [← lin_sum, ← lin_mul' (cf ..)]
    --> ⊢ … = (cf l r j i) fun D => ∑ i_1 ∈ range 𝐝, (∑ i_2 ∈ range (𝐧 + 1), sel 1 i_1 (𝐝 + i_2) t D * …) * t⁻¹ ^ (2 * i_1)
    refine (cf_on ..).congr fun α _ => ?_
    --> α : ℕ × ℕ × ℕ;  x✝ : α.1 + α.2.1 + α.2.2 ≤ 𝐧 + 𝐝 ∧ α.2.1 ≤ 𝐧
    --> ⊢ … = ∑ i_1 ∈ range 𝐝, (∑ i_2 ∈ range (𝐧 + 1), sel 1 i_1 (𝐝 + i_2) t α * …) * t⁻¹ ^ (2 * i_1)
    pick [mask_eq, k1, k2, Nat.reduceLT, one_ne_zero, ↓reduceIte, add_zero, show ∀ b, α.1 = 𝐝 + b ↔ α.1 - 𝐝 = b ∧ 𝐝 ≤ α.1 by omega]
    --> ⊢ (if α.2.2 < 𝐝 ∧ 𝐝 ≤ α.1 then tw α t * t⁻¹ ^ (2 * α.2.2) * … else 0) = if α.2.2 < 𝐝 ∧ α.1 - 𝐝 < 𝐧 + 1 ∧ 𝐝 ≤ α.1 then tw α t * (rw0 𝐒 (cor 𝐧 𝐒.2.1 t 0 0) (α.1 - 𝐝) (𝐝 - α.2.2)) (aa 𝐧 (G12.det 𝐒) k) * t⁻¹ ^ (2 * α.2.2) else 0
    exact ite_ext (by omega) fun _ => by ring
  --> q : 3 < 5
  --> ⊢ Rd (fun t => (cf l r j i) fun α => mask 𝐝 1 t α * ∑ x ∈ range (𝐝 + 1), mo 𝐒 (4 - 𝐝 + α.1) (4 - 𝐝 + α.2.2) x * kc (4 - 𝐝 + α.1) (4 - 𝐝 + α.2.2) x 1 * (cor 𝐧 𝐒.2.1 t (3 - 3) x 4) (aa 𝐧 (G12.det 𝐒) k)) ((∑ x ∈ range (𝐝 + 1), Sg.Uu dr l r j i x 1 * Sg.Cor dr l r j i k (2 * x + (3 - 3)) 4) % Try.p dr)
  all_goals exact .mod (a.low_rd fun _ _ _ => a.Cor (by omega))

theorem Out (p : u < 3) : Rd (outG l r j i u k) (Out dr l r j i u k) := by
  have := a.sizes
  --> this : 𝐧 < 156 ∧ 𝐝 < 5
  have H := a.low_rd (k := k) (T := fun b => Sg.Hs dr l r (160 * (2 * b))) fun b _ _ => a.Hs (o := 0) (m := 0) (b := b) (by omega)
  --> H : Rd (fun t => (cf l r j i) fun α => mask 𝐝 1 t α * ∑ b ∈ range (𝐝 + 1), mo 𝐒 (4 - 𝐝 + α.1) (4 - 𝐝 + α.2.2) b * kc (4 - 𝐝 + α.1) (4 - 𝐝 + α.2.2) b k * hs 𝐧 𝐒.2.1 0 b 0 t) (∑ b ∈ range (𝐝 + 1), Sg.Uu dr l r j i b k * Sg.Hs dr l r (160 * (2 * b)))
  interval_cases u <;> spec [Out.spec, Mix.spec] <;> rd [a.Ut, H] <;> rcases k with _ | _ | k <;>
    simp only [outF, outG, Sg.junk, out, Nat.reduceAdd, Nat.reduceEqDiff, Nat.reduceLT, Nat.reduceDiv, ↓reduceIte, add_zero, uv.eq_1 _ _ _ _ _ 5] <;> inside <;> exact lin_ext fun _ => by ring

theorem Den : Sg.den l r 𝐒 u ≋ Den dr l r j i u := by spec [Den.spec]; rd [a.det, a.x, a.s, a.y, Minor_rd]; /-> t : ℂ  ⊢ den l r 𝐒 u = G12.det 𝐒 ^ 𝐧 * 𝐒.1 ^ sgPower 𝐧 𝐝 u 0 * 𝐒.2.1 ^ sgPower 𝐧 𝐝 u 1 * 𝐒.2.2 ^ sgPower 𝐧 𝐝 u 2 * cj 0 (minor (Fr l) 2 3) ^ (2 * 𝐝 + 𝐧 + sgPower 𝐧 𝐝 u 0 + sgPower 𝐧 𝐝 u 1 + sgPower 𝐧 𝐝 u 2 + 2 * sgN (l / 4) + 4) * cj 0 (minor (Fr (2 * (r / 2))) 2 3) ^ (2 * 𝐝 + 𝐧 + sgPower 𝐧 𝐝 u 0 + sgPower 𝐧 𝐝 u 1 + sgPower 𝐧 𝐝 u 2 + 2 * sgN (r / 4)) -/ rfl

end At
end G12.Sg
end
end

section -- Sg.Pair
/-! The value of a pair is a sum over its corners. -/

noncomputable section
namespace G12.Sg
open Finset Filter Topology Complex ComplexConjugate Numerics MeasureTheory
open Base (pot rung integral_pot)
variable {b l r f m n e : ℕ} {z σ : ℂ} {S H U : V} {g g' : ℂ → ℂ} {F G : V → ℂ} {T : Ix → V → ℂ}

@[simp] theorem bar_apply {E} [Star E] (x : Lin E) (f) : bar x f = conj (x fun D => conj (f (star D))) := rfl

theorem exists_avg : ∃ x : Lin ℂ, bar x = x ∧ ∀ g, (Continuous fun a : ℝ => g (a * I)) → x g = ∫ a : ℝ, g (a * I) ∂pot := by
  let p : Submodule ℂ (ℂ → ℂ) := ⟨⟨⟨{g | Continuous fun a : ℝ => g (a * I)}, Continuous.add⟩, continuous_const⟩, fun c _ h => h.const_smul c⟩
  obtain ⟨x, h⟩ := LinearMap.exists_extend (p := p) ⟨⟨fun g => ∫ a : ℝ, g.1 (a * I) ∂pot, fun f g =>
    integral_add (An.cpt_pot.integrable f.2.continuousOn) (An.cpt_pot.integrable g.2.continuousOn)⟩, fun _ _ => integral_const_mul ..⟩
  --> x : (ℂ → ℂ) →ₗ[ℂ] ℂ
  --> h : x ∘ₗ p.subtype = { toFun := fun g => ∫ (a : ℝ), ↑g (↑a * I) ∂pot, map_add' := ⋯, map_smul' := ⋯ }
  have h g c : x g = ∫ a : ℝ, g (a * I) ∂pot := congr($h ⟨g, c⟩)
  refine ⟨(2⁻¹ : ℂ) • (x + bar x), by ext; simp [conj_ofNat, add_comm], fun g c => ?_⟩
  --> g : ℂ → ℂ;  c : Continuous fun a => g (↑a * I)  ⊢ (2⁻¹ • (x + bar x)) g = ∫ (a : ℝ), g (↑a * I) ∂pot
  have k := h (fun z => conj (g (star z))) (by simpa [p] using (c.comp continuous_neg).star)
  --> k : (x fun z => (starRingEnd ℂ) (g (star z))) = ∫ (a : ℝ), (starRingEnd ℂ) (g (star (↑a * I))) ∂pot
  have := intervalIntegral.integral_comp_neg (a := -2) (b := 2) fun a => g (a * I)
  --> this : ∫ (x : ℝ) in -2..2, g (↑(-x) * I) = ∫ (x : ℝ) in -2..- -2, g (↑x * I)
  rw [integral_conj] at k
  --> k : (x fun z => (starRingEnd ℂ) (g (star z))) = (starRingEnd ℂ) (∫ (x : ℝ), g (star (↑x * I)) ∂pot)
  simp [integral_pot] at k this
  --> k : (x fun z => (starRingEnd ℂ) (g ((starRingEnd ℂ) z))) = ((starRingEnd ℂ) 4)⁻¹ * (starRingEnd ℂ) (∫ (x : ℝ) in -2..2, g (-(↑x * I)))
  --> this : ∫ (x : ℝ) in -2..2, g (-(↑x * I)) = ∫ (x : ℝ) in -2..2, g (↑x * I)
  simp [h g c, k, this, integral_pot, conj_ofNat]; /-> ⊢ 2⁻¹ * (4⁻¹ * ∫ (a : ℝ) in -2..2, g (↑a * I)) + 2⁻¹ * (4⁻¹ * ∫ (a : ℝ) in -2..2, g (↑a * I)) = 4⁻¹ * ∫ (a : ℝ) in -2..2, g (↑a * I) -/ ring

def sm (f : ℕ) : Lin ℂ := if f = 0 then pt 0 else exists_avg.choose
def ends (f : ℕ) : Lin ℕ := ∑ k ∈ range (f + 1), ((-1) ^ k * (-I / 4) ^ f) • pt k
def spread (b m f : ℕ) : Lin V := jet b m ⨾ fun H => sm f ⨾ fun a => sm f ⨾ fun c => pt (H + (a, 0, c))

theorem sm_bar : conj (sm f g) = sm f fun z => conj (g (conj z)) := by
  cases f
  --> ⊢ (starRingEnd ℂ) ((sm 0) g) = (sm 0) fun z => (starRingEnd ℂ) (g ((starRingEnd ℂ) z))
  · simp [sm]
  --> ⊢ (starRingEnd ℂ) ((sm (n✝ + 1)) g) = (sm (n✝ + 1)) fun z => (starRingEnd ℂ) (g ((starRingEnd ℂ) z))
  · simpa [sm] using congr($(exists_avg.choose_spec.1) fun z => conj (g (conj z)))

theorem sm_eq {k : ℝ → ℂ} (e : ∀ a : ℝ, g (a * I) = k a) (c : Continuous k) : sm (f + 1) g = ∫ a, k a ∂pot := by
  obtain rfl := funext e
  --> e : ∀ (a : ℝ), g (↑a * I) = (fun x => g (↑x * I)) a;  c : Continuous fun x => g (↑x * I)
  --> ⊢ (sm (f + 1)) g = ∫ (a : ℝ), (fun x => g (↑x * I)) a ∂pot
  exact exists_avg.choose_spec.2 g c

theorem sm_congr (e : ∀ z, z.re = 0 → g z = g' z) : sm f g = sm f g' := by
  cases f
  --> ⊢ (sm 0) g = (sm 0) g'
  · exact e 0 rfl
  --> ⊢ (sm (n✝ + 1)) g = (sm (n✝ + 1)) g'
  · rw [← sub_eq_zero, ← lin_sub, sm_eq (k := fun _ => 0) (fun a => by simp [e (a * I)]) continuous_const, integral_zero]

@[simp] theorem sm_zero : sm 0 = pt 0 := rfl
@[simp] theorem tip_re : (tip f n).re = 0 := by simp [tip]
theorem ends_on (f) : On (fun _ => True) (ends f) := .sum fun _ _ => .smul (.pt ⟨⟩)
theorem dom_add {a c : ℂ} (s : S ∈ dom σ) (p : a.re = 0) (q : c.re = 0) : S + (a, 0, c) ∈ dom σ := ⟨An.add_cl s.1 (An.diag_mem p.ge rfl q.ge), by simpa using s.2⟩
theorem dom_small (s : S ∈ dom σ) : ∀ᶠ H in 𝓝 0, S + H ∈ dom σ := ((continuous_const_add S).tendsto' 0 S (add_zero S)).eventually (dom_near s)

def Rule (f : ℕ) (z : ℂ) (n e : ℕ) (R : ℕ → Lin (ℕ × ℕ)) := (∀ k, On (fun _ => True) (R k)) ∧ ∀ H (ψ : ℕ → ℂ → ℂ),
  (f ≠ 0 → ∀ a, a.re = 0 → ∀ i, HasDerivAt (ψ i) (ψ (i + 1) a) a) → sm f (fun a => (z + H + a) ^ n * ψ e a) = ends f fun k => R k fun p => H ^ p.1 * ψ p.2 (tip f k)

theorem sm_ftc (h : ∀ a, a.re = 0 → HasDerivAt g (g' a) a ∧ ContinuousAt g' a) : sm 1 g' = ends 1 fun k => g (tip 1 k) := by
  have k (a : ℝ) := h (a * I) (by simp)
  --> k : ∀ (a : ℝ), HasDerivAt g (g' (↑a * I)) (↑a * I) ∧ ContinuousAt g' (↑a * I)
  have c : Continuous fun a : ℝ => g' (a * I) := continuous_iff_continuousAt.2 fun a => (k a).2.comp_of_eq (by fun_prop) rfl
  rw [sm_eq (fun _ => rfl) c, integral_pot, intervalIntegral.integral_eq_sub_of_hasDerivAt (fun a _ =>
    (((k a).1.comp (a : ℂ) (hasDerivAt_mul_const I)).comp_ofReal.div_const I).congr_deriv (by field)) (c.intervalIntegrable ..)]
  --> ⊢ 4⁻¹ • ((g ∘ fun x => x * I) ↑2 / I - (g ∘ fun x => x * I) ↑(-2) / I) = (ends 1) fun k => g (tip 1 k)
  norm_num [ends, sum_range_succ, tip]; /-> ⊢ -(1 / 4 * (g (2 * I) * I)) + 1 / 4 * (g (-(2 * I)) * I) = -I / 4 * g (2 * I) + -(-I / 4 * g (-(2 * I))) -/ ring

theorem rule_pt (l : f < 2) : Rule f 0 0 f fun _ => pt 0 := ⟨fun _ => .pt ⟨⟩, fun H ψ h => by
  --> ⊢ ((sm f) fun a => (0 + H + a) ^ 0 * ψ f a) = (ends f) fun k => ((fun x => pt 0) k) fun p => H ^ p.1 * ψ p.2 (tip f k)
  interval_cases f
  --> l : 0 < 2;  h : 0 ≠ 0 → ∀ (a : ℂ), a.re = 0 → ∀ (i : ℕ), HasDerivAt (ψ i) (ψ (i + 1) a) a
  --> ⊢ ((sm 0) fun a => (0 + H + a) ^ 0 * ψ 0 a) = (ends 0) fun k => ((fun x => pt 0) k) fun p => H ^ p.1 * ψ p.2 (tip 0 k)
  · simp [ends, tip]
  --> l : 1 < 2;  h : 1 ≠ 0 → ∀ (a : ℂ), a.re = 0 → ∀ (i : ℕ), HasDerivAt (ψ i) (ψ (i + 1) a) a
  --> ⊢ ((sm 1) fun a => (0 + H + a) ^ 0 * ψ 1 a) = (ends 1) fun k => ((fun x => pt 0) k) fun p => H ^ p.1 * ψ p.2 (tip 1 k)
  · simpa using sm_ftc fun a p => ⟨h one_ne_zero a p 0, (h one_ne_zero a p 1).continuousAt⟩⟩

theorem rule_axis (l : f = 0 ∨ f = 1 ∧ n < 3) : Rule f z n (e + 3 * f) fun k => axis z f (2 * k) n e := ⟨fun _ => axis_on.mono (by simp), fun H ψ h => by
  --> ⊢ ((sm f) fun a => (z + H + a) ^ n * ψ (e + 3 * f) a) = (ends f) fun k => ((fun k => axis z f (2 * k) n e) k) fun p => H ^ p.1 * ψ p.2 (tip f k)
  trans ends f fun k => ∑ i ∈ range (2 * f + 1), (z + H + tip f k) ^ (n - i) * ψ (e + 2 * f - i) (tip f k) *
    if i = 0 then 1 else if i = 1 then (f * -1 * n : ℂ) else (f * n * (n - 1 : ℕ) : ℂ)
  --> ⊢ … = (ends f) fun k => ∑ i ∈ range (2 * f + 1), (z + H + tip f k) ^ (n - i) * ψ (e + 2 * f - i) (tip f k) * if i = 0 then 1 else if i = 1 then ↑f * -1 * ↑n else ↑f * ↑n * ↑(n - 1)
  · obtain rfl | ⟨rfl, l⟩ := l
    --> h : 0 ≠ 0 → ∀ (a : ℂ), a.re = 0 → ∀ (i : ℕ), HasDerivAt (ψ i) (ψ (i + 1) a) a
    --> ⊢ ((sm 0) fun a => (z + H + a) ^ n * ψ (e + 3 * 0) a) = (ends 0) fun k => ∑ i ∈ range (2 * 0 + 1), (z + H + tip 0 k) ^ (n - i) * ψ (e + 2 * 0 - i) (tip 0 k) * if i = 0 then 1 else if i = 1 then ↑0 * -1 * ↑n else ↑0 * ↑n * ↑(n - 1)
    · simp [ends, tip]
    --> l : n < 3;  h : 1 ≠ 0 → ∀ (a : ℂ), a.re = 0 → ∀ (i : ℕ), HasDerivAt (ψ i) (ψ (i + 1) a) a
    --> ⊢ ((sm 1) fun a => (z + H + a) ^ n * ψ (e + 3 * 1) a) = (ends 1) fun k => ∑ i ∈ range (2 * 1 + 1), (z + H + tip 1 k) ^ (n - i) * ψ (e + 2 * 1 - i) (tip 1 k) * if i = 0 then 1 else if i = 1 then ↑1 * -1 * ↑n else ↑1 * ↑n * ↑(n - 1)
    have d a p n i := (((hasDerivAt_id' a).const_add (z + H)).fun_pow n).fun_mul (h one_ne_zero a p i)
    --> d : ∀ (a : ℂ), a.re = 0 → ∀ (n i : ℕ), HasDerivAt (fun i_1 => (z + H + i_1) ^ n * ψ i i_1) (↑n * (z + H + a) ^ (n - 1) * 1 * ψ i a + (z + H + a) ^ n * ψ (i + 1) a) a
    refine sm_ftc (g := fun a => ∑ i ∈ range 3, (z + H + a) ^ (n - i) * ψ (e + 2 - i) a * if i = 0 then 1 else if i = 1 then ((1 : ℕ) * -1 * n : ℂ) else ((1 : ℕ) * n * (n - 1 : ℕ) : ℂ))
      fun a p => ⟨(HasDerivAt.fun_sum fun i _ => (d a p (n - i) (e + 2 - i)).mul_const _).congr_deriv ?_, (d a p n (e + 3)).continuousAt⟩
    --> a : ℂ;  p : a.re = 0
    --> ⊢ (∑ i ∈ range 3, (↑(n - i) * (z + H + a) ^ (n - i - 1) * 1 * ψ (e + 2 - i) a + (z + H + a) ^ (n - i) * ψ (e + 2 - i + 1) a) * …) = (z + H + a) ^ n * ψ (e + 3 * 1) a
    interval_cases n <;> simp [sum_range_succ] <;> ring
  --> ⊢ ((ends f) fun k => ∑ i ∈ range (2 * f + 1), (z + H + tip f k) ^ (n - i) * ψ (e + 2 * f - i) (tip f k) * if i = 0 then 1 else if i = 1 then ↑f * -1 * ↑n else ↑f * ↑n * ↑(n - 1)) = …
  simp only [ends, axis, LinearMap.sum_apply, LinearMap.smul_apply, pt_apply]
  --> ⊢ (∑ d ∈ range (f + 1), ((-1) ^ d * (-I / 4) ^ f) • ∑ i ∈ range (2 * f + 1), (z + H + tip f d) ^ (n - i) * ψ (e + 2 * f - i) (tip f d) * …) = ∑ d ∈ range (f + 1), ((-1) ^ d * (-I / 4) ^ f) • ∑ d_1 ∈ range (2 * f + 1), ∑ d_2 ∈ range (n + 1), ax z f (2 * d) n d_2 d_1 • (H ^ d_2 * ψ (e + 2 * f - d_1) (tip f d))
  refine sum_ext fun k p => congrArg _ (sum_ext fun i _ => ?_)
  --> k : ℕ;  p : k < f + 1;  i : ℕ;  x✝ : i < 2 * f + 1
  --> ⊢ ((z + H + tip f k) ^ (n - i) * ψ (e + 2 * f - i) (tip f k) * …) = ∑ d ∈ range (n + 1), ax z f (2 * k) n d i • (H ^ d * ψ (e + 2 * f - i) (tip f k))
  rw [add_comm z, add_assoc, add_pow, sum_mul, sum_mul]
  --> ⊢ (∑ i_1 ∈ range (n - i + 1), H ^ i_1 * (z + tip f k) ^ (n - i - i_1) * ↑((n - i).choose i_1) * ψ (e + 2 * f - i) (tip f k) * …) = …
  refine cut (fun j _ _ => ?_) (b := fun j _ p => by simp [ax, Nat.choose_eq_zero_of_lt p])
  --> j : ℕ;  x✝¹ : j < n - i + 1;  x✝ : j < n + 1
  --> ⊢ (H ^ j * (z + tip f k) ^ (n - i - j) * ↑((n - i).choose j) * ψ (e + 2 * f - i) (tip f k) * …) = ax z f (2 * k) n j i • (H ^ j * ψ (e + 2 * f - i) (tip f k))
  obtain rfl | rfl : k = 0 ∨ k = 1 := by omega
  --> ⊢ (H ^ j * (z + tip f 0) ^ (n - i - j) * ↑((n - i).choose j) * ψ (e + 2 * f - i) (tip f 0) * …) = ax z f (2 * 0) n j i • (H ^ j * ψ (e + 2 * f - i) (tip f 0))
  all_goals simp only [ax, sum_range_succ, sum_range_zero, tip, Nat.reduceMul, Nat.reduceAdd, Nat.reduceEqDiff, ↓reduceIte, LinearMap.smul_apply, pt_apply]; ring⟩

def theta (f : ℕ) (S : V) := if f = 0 then 1 else if f = 1 then logdet S else if f = 2 then log S.2.2 else if f = 3 then log S.1 else if f = 4 then dilog S else 0

def ker (c : ℕ) (U S : V) := if c = 0 then logdet S else
  2 * det (U + An.sc 2) * (det (S - U + An.sc 2) * (det S)⁻¹ - 1) + 16 * det (U - An.sc 2) * (det (S - U - An.sc 2) * (det S)⁻¹ - 1) - 480 * logdet S

def pairV (l r : ℕ) := spread l 0 (sgFl l) fun H => spread (2 * (r / 2)) (r % 2) (sgFr r) fun K => ker (l % 2) ((mid l 0, mid l 1, mid l 2) + H) (lc l + rc r + H + K)

theorem lf_one (l u g) : lf l u 1 g = lf l u 0 g + lf l u 2 g := by
  have e z f n e g : axis z f 1 n e g = axis z f 0 n e g + axis z f 2 n e g := by
    simp only [axis, LinearMap.sum_apply, ← sum_add_distrib]
    --> ⊢ ∑ x ∈ range (2 * f + 1), ∑ d ∈ range (n + 1), (ax z f 1 n d x • pt (d, e + 2 * f - x)) g = ∑ x ∈ range (2 * f + 1), ∑ x_1 ∈ range (n + 1), ((ax z f 0 n x_1 x • pt (x_1, e + 2 * f - x)) g + (ax z f 2 n x_1 x • pt (x_1, e + 2 * f - x)) g)
    exact sum_ext fun _ _ => sum_ext fun _ _ => by simp [ax, sum_range_succ, add_mul, -mul_ite]
  simp only [lf, op, op1, thn_apply, comb, axs.eq_1 _ _ 2, e, lin_add, mul_add, sum_add_distrib]

variable [h : Fact Facts]

theorem spread_congr (l : b / 4 ≤ sgAtoms) (s : S ∈ dom σ) (e : ∀ H, S + H ∈ dom σ → F H = G H) : spread b m f F = spread b m f G :=
  (jet_jet l m).congr <| (dom_small s).mono fun H s => sm_congr fun _ p => sm_congr fun _ q => e _ (add_assoc S H _ ▸ dom_add s p q)

theorem fn_eq (l : b / 4 ≤ sgAtoms) (t : ∀ S ∈ dom σ, Tow T S) (s : S ∈ dom σ) (γ β) :
    fn b m γ (fun α => T (β + α) S) = jet b m fun H => mon γ.1 γ.2.1 γ.2.2 H * T β (S + H) := by
  have := ((jet_jet l m).mul (g := mon γ.1 γ.2.1 γ.2.2) (by unfold mon; fun_prop)).tower ((dom_near s).mono fun S s => (t S s).shift β)
  --> this : ((jet b m ∘ₗ LinearMap.mulLeft ℂ (mon γ.1 γ.2.1 γ.2.2)) fun H => T (β + 0) (S + H)) = ∑ α ∈ simplex (sgN (b / 4) + 1), (jet b m ∘ₗ LinearMap.mulLeft ℂ (mon γ.1 γ.2.1 γ.2.2)) (dpw α) * T (β + α) S
  rw [fn, comb]
  --> ⊢ (∑ i ∈ simplex (sgN (b / 4) + 1 - (γ.1 + γ.2.1 + γ.2.2)), ((jet b m) fun H => mon γ.1 γ.2.1 γ.2.2 H * dpw i H) * (pt i) fun α => T (β + α) S) = …
  refine (sum_subset (fun _ => by simp; omega) fun α _ p => mul_eq_zero_of_left ?_ _).trans this.symm
  --> α : Ix;  x✝ : α ∈ simplex (sgN (b / 4) + 1)
  --> p : α ∉ simplex (sgN (b / 4) + 1 - (γ.1 + γ.2.1 + γ.2.2))
  --> ⊢ ((jet b m) fun H => mon γ.1 γ.2.1 γ.2.2 H * dpw α H) = 0
  rw [← mul_eq_zero_of_right (dpw α 1) ((jet_jet l m).mon (u := (·)) (a := γ.1 + α.1) (b := γ.2.1 + α.2.1) (c := γ.2.2 + α.2.2) ⟨analyticAt_id, rfl⟩ (by simp at p; omega)), ← lin_mul]
  --> ⊢ … = (jet b m) fun D => dpw α 1 * mon (γ.1 + α.1) (γ.2.1 + α.2.1) (γ.2.2 + α.2.2) D
  exact lin_ext fun _ => by simp [mon, dpw, dp]; /-> ⊢ x✝.1 ^ γ.1 * x✝.2.1 ^ γ.2.1 * x✝.2.2 ^ γ.2.2 * (x✝.1 ^ α.1 * (↑α.1.factorial)⁻¹ * (x✝.2.1 ^ α.2.1 * (↑α.2.1.factorial)⁻¹) * (x✝.2.2 ^ α.2.2 * (↑α.2.2.factorial)⁻¹)) = (↑α.1.factorial)⁻¹ * (↑α.2.1.factorial)⁻¹ * (↑α.2.2.factorial)⁻¹ * (x✝.1 ^ (γ.1 + α.1) * x✝.2.1 ^ (γ.2.1 + α.2.1) * x✝.2.2 ^ (γ.2.2 + α.2.2)) -/ ring

theorem spread_eq (l : b / 4 ≤ sgAtoms) (t : ∀ S ∈ dom σ, Tow T S) (s : S ∈ dom σ) {n0 n1 n2 e0 e1 e2 X Y Z}
    (x : Rule f U.1 n0 e0 X) (y : Rule 0 U.2.1 n1 e1 Y) (z : Rule f U.2.2 n2 e2 Z) :
    spread b m f (fun H => mon n0 n1 n2 (U + H) * T (e0, e1, e2) (S + H)) = ends f fun j => ends f fun i => X i fun p => Y 0 fun q => Z j fun r =>
      fn b m (p.1, q.1, r.1) fun α => T ((p.2, q.2, r.2) + α) (S + (tip f i, 0, tip f j)) := by
  simp only [fn_eq l t (dom_add s tip_re tip_re), ← (z.1 _).swap (jet b m), ← (y.1 _).swap (jet b m), ← (x.1 _).swap (jet b m), ← (ends_on _).swap (jet b m)]
  --> ⊢ … = (jet b m) fun b => (ends f) fun a => (ends f) fun a_1 => (X a_1) fun a_2 => (Y 0) fun a_3 => (Z a) fun a_4 => mon a_2.1 a_3.1 a_4.1 b * T (a_2.2, a_3.2, a_4.2) (S + (tip f a_1, 0, tip f a) + b)
  refine (jet_jet l m).congr <| (dom_small s).mono fun H s => ?_
  --> H : V;  s : S + H ∈ dom σ
  --> ⊢ (LinearMap.pi fun H => sm f ⨾ fun a => sm f ⨾ fun c => pt (H + (a, 0, c))) (fun H => …) H = (fun b => …) H
  have d {a c} p q α := And.intro ((show Tow T (S + H + (0, 0, c) + a • un 0) by simpa [add_assoc] using t _ (dom_add (a := a) (c := c) s p q)).line α)
    ((show Tow T (S + H + (a, 0, 0) + c • un 2) by simpa [add_assoc] using t _ (dom_add s p q)).line α)
  --> d : ∀ {a c : ℂ}, a.re = 0 → c.re = 0 → ∀ (α : Ix), HasDerivAt (fun z => T α (S + H + (0, 0, c) + z • un 0)) (∑ k ∈ range 3, co k (un 0) * T (α + un k) (S + H + (0, 0, c) + a • un 0)) a ∧ HasDerivAt (fun z => T α (S + H + (a, 0, 0) + z • un 2)) (∑ k ∈ range 3, co k (un 2) * T (α + un k) (S + H + (a, 0, 0) + c • un 2)) c
  simp [sum_range_succ, add_assoc] at d
  --> d : ∀ {a c : ℂ}, a.re = 0 → c.re = 0 → ∀ (a_1 a_2 b : ℕ), HasDerivAt (fun z => T (a_1, a_2, b) (S + (H + (z, 0, c)))) (T (a_1 + 1, a_2, b) (S + (H + (a, 0, c)))) a ∧ HasDerivAt (fun z => T (a_1, a_2, b) (S + (H + (a, 0, z)))) (T (a_1, a_2, b + 1) (S + (H + (a, 0, c)))) c
  refine (sm_congr fun a p => .trans (lin_ext (x := sm f) fun c => by simp [mon]; ring) (z.2 H.2.2 _ fun _ c q i =>
    (d p q e0 e1 i).2.const_mul (mon n0 n1 0 (U + H + (a, 0))))).trans (((ends_on f).swap ..).trans (lin_ext fun j => ?_))
  --> j : ℕ
  --> ⊢ ((sm f) fun x => (Z j) fun p => H.2.2 ^ p.1 * (mon n0 n1 0 (U + H + (x, 0)) * T (e0, e1, p.2) (S + (H + (x, 0, tip f j))))) = (ends f) fun a => (X a) fun a_1 => (Y 0) fun a_2 => (Z j) fun a_3 => mon a_1.1 a_2.1 a_3.1 H * T (a_1.2, a_2.2, a_3.2) (S + (tip f a, 0, tip f j) + H)
  simp only [(z.1 j).swap (sm f), (z.1 j).swap (Y _), (z.1 j).swap (X _), (z.1 j).swap (ends _)]
  --> ⊢ ((Z j) fun a => (sm f) fun x => H.2.2 ^ a.1 * (mon n0 n1 0 (U + H + (x, 0)) * T (e0, e1, a.2) (S + (H + (x, 0, tip f j))))) = (Z j) fun a => (ends f) fun x => (X x) fun x_1 => (Y 0) fun x_2 => mon x_1.1 x_2.1 a.1 H * T (x_1.2, x_2.2, a.2) (S + (tip f x, 0, tip f j) + H)
  refine lin_ext fun r => .trans (lin_ext fun a => by simp [mon]; ring) ((x.2 H.1 _ fun _ a p i =>
    (d p (@tip_re f j) i e1 r.2).1.const_mul (H.2.2 ^ r.1 * (U + H).2.1 ^ n1)).trans (lin_ext fun i => lin_ext fun p => ?_))
  --> r : ℕ × ℕ;  i : ℕ;  p : ℕ × ℕ
  --> ⊢ H.1 ^ p.1 * (H.2.2 ^ r.1 * (U + H).2.1 ^ n1 * T (p.2, e1, r.2) (S + (H + (tip f i, 0, tip f j)))) = (Y 0) fun x => mon p.1 x.1 r.1 H * T (p.2, x.2, r.2) (S + (tip f i, 0, tip f j) + H)
  refine .trans (by simp; ring) ((y.2 H.2.1 (fun q _ => H.1 ^ p.1 * H.2.2 ^ r.1 * T (p.2, q, r.2) (S + (H + (tip f i, 0, tip f j)))) nofun).trans ?_)
  --> ⊢ ((ends 0) fun k => (Y k) fun p_1 => H.2.1 ^ p_1.1 * (H.1 ^ p.1 * H.2.2 ^ r.1 * T (p.2, p_1.2, r.2) (S + (H + (tip f i, 0, tip f j))))) = …
  simp [ends, add_assoc, add_comm H]
  --> ⊢ ((Y 0) fun p_1 => H.2.1 ^ p_1.1 * (H.1 ^ p.1 * H.2.2 ^ r.1 * T (p.2, p_1.2, r.2) (S + ((tip f i, 0, tip f j) + H)))) = (Y 0) fun x => mon p.1 x.1 r.1 H * T (p.2, x.2, r.2) (S + ((tip f i, 0, tip f j) + H))
  exact lin_ext fun _ => by unfold mon; /-> ⊢ H.2.1 ^ x✝.1 * (H.1 ^ p.1 * H.2.2 ^ r.1 * T (p.2, x✝.2, r.2) (S + ((tip f i, 0, tip f j) + H))) = H.1 ^ p.1 * H.2.1 ^ x✝.1 * H.2.2 ^ r.1 * T (p.2, x✝.2, r.2) (S + ((tip f i, 0, tip f j) + H)) -/ ring

theorem ker_eq (y : Sys σ theta T) (l : n < 2) (s : S ∈ dom σ) : ker n U S = ∑ k ∈ range (31 * n + 1), (sgTimes (n + k) - 1024) *
    (mon (sgTerm (n + k) 0) (sgTerm (n + k) 1) (sgTerm (n + k) 2) U * T (4 + sgTerm (n + k) 3, sgTerm (n + k) 4, 4 + sgTerm (n + k) 5) S) := by
  have a S (s : S ∈ dom σ) : T (4, 0, 4) S = theta 1 S := by simpa [gg_four, dom_ne s] using y.axes (a := 0) (b := 0) (by simp) (.inr rfl) S s
  have b k l S s := Dv.unique s a (y.tow S s _ k l) (y.logs S s _ 1)
  --> b : ∀ k < 3, ∀ S ∈ dom σ, T ((4, 0, 4) + un k) S = if 1 = 1 then theta 0 S * ((un k).1 * S.2.2 + S.1 * (un k).2.2 - 2 * S.2.1 * (un k).2.1) / det S else if 1 = 2 then theta 0 S * (un k).2.2 / S.2.2 else if 1 = 3 then theta 0 S * (un k).1 / S.1 else if 1 = 4 then theta 1 S * (un k).1 / S.1 + (theta 1 S - theta 2 S) * (un k).2.2 / S.2.2 - 2 * (theta 1 S - theta 2 S - theta 3 S) * (un k).2.1 / S.2.1 else 0
  simp only [↓reduceIte, theta, div_eq_mul_inv] at b
  --> b : ∀ k < 3, ∀ S ∈ dom σ, T ((4, 0, 4) + un k) S = 1 * … * (det S)⁻¹
  have d := (dom_ne s).2.2.2
  --> d : det S ≠ 0
  have c k l j m := Dv.unique s (b k l) (y.tow S s _ j m) (.mul (.mul .const (.sub (.add (.mul .const .y) (.mul .x .const)) (.mul (.mul .const .s) .const))) (.inv .det d))
  replace c := And.intro (c 0 three_pos 2 (by simp)) (c 1 (by simp) 1 (by simp))
  replace b := all3.1 fun k l => b k l S s
  --> b : T ((4, 0, 4) + un 0) S = 1 * ((un 0).1 * S.2.2 + S.1 * (un 0).2.2 - 2 * S.2.1 * (un 0).2.1) * (det S)⁻¹ ∧ T ((4, 0, 4) + un 1) S = 1 * ((un 1).1 * S.2.2 + S.1 * (un 1).2.2 - 2 * S.2.1 * (un 1).2.1) * (det S)⁻¹ ∧ T ((4, 0, 4) + un 2) S = 1 * ((un 2).1 * S.2.2 + S.1 * (un 2).2.2 - 2 * S.2.1 * (un 2).2.1) * (det S)⁻¹
  simp at b c
  --> b : T (5, 0, 4) S = S.2.2 * (det S)⁻¹ ∧ T (4, 1, 4) S = -(2 * S.2.1 * (det S)⁻¹) ∧ T (4, 0, 5) S = S.1 * (det S)⁻¹
  --> c : T (5, 0, 5) S = (det S)⁻¹ + -(S.2.2 * ((det S ^ 2)⁻¹ * S.1)) ∧ T (4, 2, 4) S = -(2 * (det S)⁻¹) + -(2 * S.2.1 * ((det S ^ 2)⁻¹ * (2 * S.2.1)))
  interval_cases n <;> simp only [ker, sum_range_succ, sum_range_zero, sgTerm, sgTimes, Nat.reduceMul, Nat.reduceAdd, Nat.reduceDiv, Nat.reduceMod, Nat.reducePow, Nat.reduceEqDiff, ↓reduceIte, a S s, b, c, theta, mon]
  --> l : 0 < 2  ⊢ logdet S = 0 + (↑1025 - 1024) * (U.1 ^ 0 * U.2.1 ^ 0 * U.2.2 ^ 0 * logdet S)
  · ring
  --> l : 1 < 2  ⊢ (long)
  linear_combination (norm := (rw [← inv_pow]; generalize (det S)⁻¹ = w; dsimp [det]; /-> w : ℂ  ⊢ (long) -/ ring1))
    (36 * det (U + An.sc 2) * det (U - An.sc 2) * (det S)⁻¹ + 2 * det (U + An.sc 2) + 16 * det (U - An.sc 2)) * mul_inv_cancel₀ d

theorem pair_eq (a : At l r 0 0) (s : (point l r 0 0).2.1 ≠ 0) : pairV l r = ∑ j ∈ range (sgWide l r), ∑ i ∈ range (sgWide l r),
    (-1) ^ (i + j) * (-1 / 16) ^ (sgFl l + sgFr r) * ∑ u ∈ range 3, ∑ f ∈ range 5, theta f (point l r j i) * coef l r j i u f := by
  obtain ⟨T, y⟩ := exists_sys (point l r 0 0).2.1 (if · = 0 then 1 else 0)
  --> T : Ix → V → ℂ
  --> y : Sys (point l r 0 0).2.1 (logs (point l r 0 0).2.1 fun x => if x = 0 then 1 else 0) T
  rw [show logs _ _ = theta by ext (_ | f) S <;> simp [logs, theta]] at y
  --> y : Sys (point l r 0 0).2.1 theta T
  rw [sum_ext fun j p => sum_ext fun i q => by rw [← At.value ⟨a.1, a.2, p, q⟩ s y]]
  --> ⊢ pairV l r = ∑ i ∈ range (sgWide l r), ∑ i_1 ∈ range (sgWide l r), (-1) ^ (i_1 + i) * (-1 / 16) ^ (sgFl l + sgFr r) * (cf l r i i_1) fun α => T ((4 - sgDep l r, 0, 4 - sgDep l r) + α) (point l r i i_1)
  have m : lc l + rc r ∈ dom (point l r 0 0).2.1 := by
    convert dom_add (a := -tip (sgFl l + sgFr r) 0) (c := -tip (sgFl l + sgFr r) 0) (a.dom s) (by simp) (by simp) using 1
    --> ⊢ lc l + rc r = point l r 0 0 + (-tip (sgFl l + sgFr r) 0, 0, -tip (sgFl l + sgFr r) 0)
    simp [point_eq, add_assoc]
  have p : sgFl l < 2 ∧ sgFr r < 2 := by unfold sgFl sgFr; /-> ⊢ l % 4 / 3 < 2 ∧ r / 2 % 2 < 2 -/ omega
  generalize hT : (fun α => T ((4 - sgDep l r, 0, 4 - sgDep l r) + α)) = W
  --> W : ℕ × ℕ × ℕ → V → ℂ;  hT : (fun α => T ((4 - sgDep l r, 0, 4 - sgDep l r) + α)) = W
  have t S s : Tow W S := hT ▸ (y.tow S s).shift _
  let G j i u v := lf l u v fun α => rf r fun β => W (α + β) (point l r j i)
  trans ends (sgFr r) fun j' => ends (sgFr r) fun i' => ends (sgFl l) fun j => ends (sgFl l) fun i => G (j + j') (i + i') (2 * i) (2 * j)
  swap
  --> ⊢ ((ends (sgFr r)) fun j' => (ends (sgFr r)) fun i' => (ends (sgFl l)) fun j => (ends (sgFl l)) fun i => G (j + j') (i + i') (2 * i) (2 * j)) = …
  · have e j i u : pf l r j u (fun α => T ((4 - sgDep l r, 0, 4 - sgDep l r) + α) (point l r j i)) = G j i (2 * u) (j - sgFr r + min j (sgFl l)) := by subst hT; /-> t : ∀ S ∈ dom (point l r 0 0).2.1, Tow (fun α => T ((4 - sgDep l r, 0, 4 - sgDep l r) + α)) S -/ rfl
    have o j i u : G j i u 1 = G j i u 0 + G j i u 2 := lf_one ..
    rw [show sgWide l r = _ from if_neg fun e => a.3.ne' (if_pos e)]
    --> ⊢ … = ∑ i ∈ range (sgFl l + sgFr r + 1), ∑ i_1 ∈ range (sgFl l + sgFr r + 1), …
    simp only [cf, LinearMap.add_apply, DFunLike.ite_apply, e]
    --> ⊢ … = ∑ x ∈ range (sgFl l + sgFr r + 1), ∑ x_1 ∈ range (sgFl l + sgFr r + 1), (-1) ^ (x_1 + x) * (-1 / 16) ^ (sgFl l + sgFr r) * (G x x_1 (2 * (x_1 - sgFr r)) (x - sgFr r + min x (sgFl l)) + if x_1 - sgFr r = min x_1 (sgFl l) then 0 fun α => T … (point l r x x_1) else G x x_1 (2 * min x_1 (sgFl l)) (x - sgFr r + min x (sgFl l)))
    clear_value G
    obtain ⟨p, q⟩ := p
    --> p : sgFl l < 2;  q : sgFr r < 2
    clear * - o p q
    interval_cases sgFl l <;> interval_cases sgFr r <;> simp [ends, sum_range_succ, o] <;> ring_nf <;> simp <;> ring
  --> ⊢ pairV l r = (ends (sgFr r)) fun j' => (ends (sgFr r)) fun i' => (ends (sgFl l)) fun j => (ends (sgFl l)) fun i => G (j + j') (i + i') (2 * i) (2 * j)
  let Y := ends (sgFr r) ⨾ fun j => ends (sgFr r) ⨾ fun i => rf r ⨾ fun β => pt (β, i, j)
  trans spread l 0 (sgFl l) fun H => Y fun p => ∑ k ∈ range (31 * (l % 2) + 1), let e := sgTerm (l % 2 + k); (sgTimes (l % 2 + k) - 1024) *
    (mon (e 0) (e 1) (e 2) ((mid l 0, mid l 1, mid l 2) + H) * W (p.1 + (e 3 + 3 * sgFl l, e 4 + 3 * 0, e 5 + 3 * sgFl l)) (lc l + rc r + (tip (sgFr r) p.2.1, 0, tip (sgFr r) p.2.2) + H))
  --> ⊢ pairV l r = (spread l 0 (sgFl l)) fun H => Y fun p => ∑ k ∈ range (31 * (l % 2) + 1), let e := sgTerm (l % 2 + k); (↑(sgTimes (l % 2 + k)) - 1024) * (mon (e 0) (e 1) (e 2) ((mid l 0, mid l 1, mid l 2) + H) * W (p.1 + (e 3 + 3 * sgFl l, e 4 + 3 * 0, e 5 + 3 * sgFl l)) (lc l + rc r + (tip (sgFr r) p.2.1, 0, tip (sgFr r) p.2.2) + H))
  · refine spread_congr a.left m fun H m => (spread_congr a.right m fun K => ker_eq y (by omega)).trans ?_
    --> H : V;  m : lc l + rc r + H ∈ dom (point l r 0 0).2.1
    --> ⊢ ((spread (2 * (r / 2)) (r % 2) (sgFr r)) fun K => ∑ k ∈ range (31 * (l % 2) + 1), (↑(sgTimes (l % 2 + k)) - 1024) * (mon (sgTerm (l % 2 + k) 0) (sgTerm (l % 2 + k) 1) (sgTerm (l % 2 + k) 2) ((mid l 0, mid l 1, mid l 2) + H) * T (4 + sgTerm (l % 2 + k) 3, sgTerm (l % 2 + k) 4, 4 + sgTerm (l % 2 + k) 5) (lc l + rc r + H + K))) = …
    simp only [lin_sum, lin_mul]
    refine sum_ext fun k _ => congrArg _ (congrArg _ ?_)
    --> k : ℕ;  x✝ : k < 31 * (l % 2) + 1
    --> ⊢ (… fun D => T … (lc l + rc r + H + D)) = Y fun D => W (D.1 + (sgTerm (l % 2 + k) 3 + 3 * sgFl l, sgTerm (l % 2 + k) 4 + 3 * 0, sgTerm (l % 2 + k) 5 + 3 * sgFl l)) (lc l + rc r + (tip (sgFr r) D.2.1, 0, tip (sgFr r) D.2.2) + H)
    generalize sgTerm _ = e
    --> e : ℕ → ℕ
    --> ⊢ (… fun D => T (4 + e 3, e 4, 4 + e 5) (lc l + rc r + H + D)) = Y fun D => W (D.1 + (e 3 + 3 * sgFl l, e 4 + 3 * 0, e 5 + 3 * sgFl l)) …
    have := spread_eq (U := 0) (m := r % 2) a.right (fun S s => (t S s).shift (e 3 + 3 * sgFl l, e 4, e 5 + 3 * sgFl l)) m (rule_pt p.2) (rule_pt two_pos) (rule_pt p.2)
    refine .trans (lin_ext fun K => ?_) (this.trans (lin_ext fun j => lin_ext fun i => lin_ext (x := rf r) fun β => congrArg₂ W (by simp [add_comm β]) (add_right_comm ..)))
    --> K : V
    --> ⊢ T (4 + e 3, e 4, 4 + e 5) (lc l + rc r + H + K) = mon 0 0 0 (0 + K) * W ((e 3 + 3 * sgFl l, e 4, e 5 + 3 * sgFl l) + (sgFr r, 0, sgFr r)) (lc l + rc r + H + K)
    simp only [mon, pow_zero, one_mul, ← hT]
    --> ⊢ … = T ((4 - sgDep l r, 0, 4 - sgDep l r) + …) (lc l + rc r + H + K)
    exact congrArg (T · _) (by simp [sgDep]; /-> ⊢ 4 + e 3 = 4 - (3 * sgFl l + sgFr r) + (e 3 + 3 * sgFl l + sgFr r) ∧ 4 + e 5 = 4 - (3 * sgFl l + sgFr r) + (e 5 + 3 * sgFl l + sgFr r) -/ omega)
  --> ⊢ ((spread l 0 (sgFl l)) fun H => Y fun p => ∑ k ∈ range (31 * (l % 2) + 1), let e := sgTerm (l % 2 + k); (↑(sgTimes (l % 2 + k)) - 1024) * (mon (e 0) (e 1) (e 2) ((mid l 0, mid l 1, mid l 2) + H) * W (p.1 + (e 3 + 3 * sgFl l, e 4 + 3 * 0, e 5 + 3 * sgFl l)) (lc l + rc r + (tip (sgFr r) p.2.1, 0, tip (sgFr r) p.2.2) + H))) = …
  rw [On.swap (x := Y) (P := fun _ => True) ((ends_on _).thn fun _ _ => (ends_on _).thn fun _ _ => (rf_on r).thn fun _ _ => .pt ⟨⟩)]
  --> ⊢ (Y fun a => (spread l 0 (sgFl l)) fun x => ∑ k ∈ range (31 * (l % 2) + 1), let e := sgTerm (l % 2 + k); (↑(sgTimes (l % 2 + k)) - 1024) * (mon (e 0) (e 1) (e 2) ((mid l 0, mid l 1, mid l 2) + x) * W (a.1 + …) (lc l + rc r + (tip (sgFr r) a.2.1, 0, tip (sgFr r) a.2.2) + x))) = …
  refine lin_ext (x := ends _) fun j' => lin_ext (x := ends _) fun i' => ?_
  --> j' i' : ℕ  ⊢ (LinearMap.pi fun i => rf r ⨾ fun β => pt (β, i, j')) (fun a => …) i' = …
  simp only [G, thn_apply, pt_apply, (rf_on r).swap (lf ..), (rf_on r).swap (ends _)]
  refine lin_ext fun β => ?_
  --> β : Ix  ⊢ (long)
  simp only [lf, thn_apply, op, comb, lin_sum, lin_mul]
  refine sum_ext fun k o => congrArg _ ?_
  --> k : ℕ;  o : k < 31 * (l % 2) + 1  ⊢ (long)
  have := (by decide +kernel : ∀ k < 33, sgTerm k 0 < 3 ∧ sgTerm k 2 < 3) (l % 2 + k) (by omega)
  --> this : sgTerm (l % 2 + k) 0 < 3 ∧ sgTerm (l % 2 + k) 2 < 3  ⊢ (long)
  refine (spread_eq a.left (fun S s => (t S s).shift β) (dom_add m tip_re tip_re) (rule_axis (by omega)) (rule_axis (.inl rfl)) (rule_axis (by omega))).trans
    (lin_ext fun j => lin_ext fun i => ?_)
  --> j i : ℕ  ⊢ (long)
  rw [show _ + (tip _ i, _) = point l r (j + j') (i + i') by ext <;> simp [point_eq, tip] <;> ring]
  simp only [add_comm β]; rfl

end G12.Sg
end
end

section -- Sg.Scalar
/-! The logarithms at a corner, rounded to multiples of `rat`. -/

noncomputable section
namespace G12.Sg
open Finset Complex ComplexConjugate Numerics Fp
variable {l r j i u f k n : ℕ} {g : ℕ → ℝ}

theorem round_ok (x k) : (∃ m : ℤ, m = sgRound x k) ∧ |x - sgRound x k| ≤ 1 := by
  simp only [sgRound, sgPi, one_eq, div_one, sub_sub_cancel]
  --> ⊢ (∃ m, ↑m = x - Real.arctan (Real.sin (x * (Real.pi / 2)) / Real.cos (x * (Real.pi / 2))) / (Real.pi / 2)) ∧ |Real.arctan (Real.sin (x * (Real.pi / 2)) / Real.cos (x * (Real.pi / 2))) / (Real.pi / 2)| ≤ 1
  generalize e : x * _ = y
  --> y : ℝ;  e : x * (Real.pi / 2) = y
  --> ⊢ (∃ m, ↑m = x - Real.arctan (Real.sin y / Real.cos y) / (Real.pi / 2)) ∧ |Real.arctan (Real.sin y / Real.cos y) / (Real.pi / 2)| ≤ 1
  have : (2 * (y - (y.sin / y.cos).arctan)).sin = 0 := by
    rw [Real.sin_two_mul, Real.sin_sub, Real.sin_arctan, Real.cos_arctan]
    --> ⊢ 2 * (Real.sin y * (1 / √(1 + (Real.sin y / Real.cos y) ^ 2)) - Real.cos y * (Real.sin y / Real.cos y / √(1 + (Real.sin y / Real.cos y) ^ 2))) * Real.cos … = 0
    by_cases c : y.cos = 0
    --> c : Real.cos y = 0
    · simp [c]
    --> c : ¬Real.cos y = 0
    · exact mul_eq_zero_of_left (by generalize √_ = s; field) _
  refine ⟨(Real.sin_eq_zero_iff.1 this).imp fun m k => by field_simp; linarith, ?_⟩
  --> ⊢ |Real.arctan (Real.sin y / Real.cos y) / (Real.pi / 2)| ≤ 1
  rw [abs_div, abs_of_pos Real.pi_div_two_pos, div_le_one Real.pi_div_two_pos]
  --> ⊢ |Real.arctan (Real.sin y / Real.cos y)| ≤ Real.pi / 2
  exact (abs_lt.2 (Real.arctan_mem_Ioo _)).le

theorem ln_eq (p : 0 < (cx g).re) : cx (sgLn (g 0) (g 1)) = log (cx g) := by
  have := abs_lt.1 (abs_arg_lt_pi_div_two_iff.2 (.inl p))
  --> this : -(Real.pi / 2) < (cx g).arg ∧ (cx g).arg < Real.pi / 2
  exact Complex.ext ((Real.log_sqrt (normSq_nonneg (cx g))).symm.trans (log_re _).symm) ((Real.arctan_eq_of_tan_eq (tan_arg _) this).trans (log_im _).symm)

theorem exp_lg (n : cx g ≠ 0) : exp (cx (sgLog (g 0) (g 1))) = cx g := by
  have k (a b : ℝ) (n : a ≠ 0) : exp (cx fun r => sgLn a b r + if a < 0 then r * Real.pi else 0) = ⟨a, b⟩ := by
    have e (a b : ℝ) (p : 0 < a) : exp (cx (sgLn a b)) = ⟨a, b⟩ := (congrArg exp (ln_eq (g := sgC a b) p)).trans (exp_log (ne_zero_of_re_pos p))
    obtain p | p := n.lt_or_gt
    --> p : a < 0
    · rw [show cx _ = cx (sgLn (-a) (-b)) + Real.pi * I by parts [sgLn, p], exp_add_pi_mul_I, e _ _ (neg_pos.2 p)]; /-> ⊢ -{ re := -a, im := -b } = { re := a, im := b } -/ parts []
    --> p : 0 < a
    · simpa [p.not_gt] using e a b p
  unfold sgLog
  --> ⊢ cexp (cx fun ri => if |g 1| < 1099511627791 * |g 0| then sgLn (g 0) (g 1) ri + if g 0 < 0 then ↑ri * Real.pi else 0 else (sgLn (g 1) (-g 0) ri + if g 1 < 0 then ↑ri * Real.pi else 0) + ↑ri * Real.pi / 2) = cx g
  by_cases p : |g 1| < 1099511627791 * |g 0| <;> simp only [p, ↓reduceIte]
  --> p : |g 1| < 1099511627791 * |g 0|
  --> ⊢ cexp (cx fun ri => sgLn (g 0) (g 1) ri + if g 0 < 0 then ↑ri * Real.pi else 0) = cx g
  · exact k _ _ fun e => by simp [e, not_lt_of_ge] at p
  --> p : ¬|g 1| < 1099511627791 * |g 0|
  --> ⊢ cexp (cx fun ri => (sgLn (g 1) (-g 0) ri + if g 1 < 0 then ↑ri * Real.pi else 0) + ↑ri * Real.pi / 2) = cx g
  refine (congrArg exp (by parts [])).trans ((exp_add _ _).trans (congr($(k (g 1) (-g 0) fun e => n ?_) * $exp_pi_div_two_mul_I).trans (by parts [])))
  --> e : g 1 = 0  ⊢ cx g = 0
  exact Complex.ext (by simpa [e] using p) e

theorem series_eq (k lv) : cx (sgSeries (g 0) (g 1) k lv) = ∑ i ∈ range k, sgCoe 0 i * cx g ^ (2 * i + 1) := by
  unfold sgSeries
  --> ⊢ (cx fun ri => have m := (g 0 * g 0 + g 1 * g 1) / sgOne lv; have c := 2 * (g 0 + g 1) * (g 0 - g 1) / sgOne lv; have w := m * m / sgOne lv; have B_padRec := fun i => sgSeries.B k lv c w i; if ri = 0 then g 0 * (sgSeries.B k lv c w (k + 1) - m * sgSeries.B k lv c w k) else g 1 * (sgSeries.B k lv c w (k + 1) + m * sgSeries.B k lv c w k)) = …
  simp only [one_eq, div_one]
  generalize e : sgSeries.B _ _ _ _ = B
  --> B : ℕ → ℝ
  --> e : sgSeries.B k lv (2 * (g 0 + g 1) * (g 0 - g 1)) ((g 0 * g 0 + g 1 * g 1) * (g 0 * g 0 + g 1 * g 1)) = B
  --> ⊢ (cx fun ri => if ri = 0 then g 0 * (B (k + 1) - (g 0 * g 0 + g 1 * g 1) * B k) else g 1 * (B (k + 1) + (g 0 * g 0 + g 1 * g 1) * B k)) = …
  replace e i : B i = if i < 2 then 0 else sgCoe 0 (k + 1 - i) + 2 * (g 0 + g 1) * (g 0 - g 1) * B (i - 1) - normSq (cx g) * normSq (cx g) * B (i - 2) := by
    rw [← e, sgSeries.B]; simp [sgCoe, normSq]
  have this n m (l : m + n = k) : ∑ i ∈ range k, sgCoe 0 i * cx g ^ (2 * i + 1) =
      ∑ i ∈ range m, sgCoe 0 i * cx g ^ (2 * i + 1) + cx g ^ (2 * m + 1) * (B (n + 1) - conj (cx g) ^ 2 * B n) := by
    induction n generalizing m with
    --> l : m + 0 = k  ⊢ … = … + cx g ^ (2 * m + 1) * (↑(B (0 + 1)) - (starRingEnd ℂ) (cx g) ^ 2 * ↑(B 0))
    | zero => simp [e 0, e 1, ← l]
    | succ n ih =>
      --> ih : ∀ (m : ℕ), m + n = k → ∑ i ∈ range k, ↑(sgCoe 0 i) * cx g ^ (2 * i + 1) = ∑ i ∈ range m, ↑(sgCoe 0 i) * cx g ^ (2 * i + 1) + cx g ^ (2 * m + 1) * (↑(B (n + 1)) - (starRingEnd ℂ) (cx g) ^ 2 * ↑(B n))
      --> l : m + (n + 1) = k
      --> ⊢ … = … + cx g ^ (2 * m + 1) * (↑(B (n + 1 + 1)) - (starRingEnd ℂ) (cx g) ^ 2 * ↑(B (n + 1)))
      rw [ih (m + 1) (by omega), e (n + 1 + 1), sum_range_succ, show 2 * (m + 1) + 1 = 2 * m + 1 + 2 from rfl, pow_add _ _ 2, add_assoc, mul_assoc, mul_comm (ofReal _), ← mul_add]
      --> ⊢ ∑ x ∈ range m, ↑(sgCoe 0 x) * cx g ^ (2 * x + 1) + cx g ^ (2 * m + 1) * (↑(sgCoe 0 m) + cx g ^ 2 * (↑(B (n + 1)) - (starRingEnd ℂ) (cx g) ^ 2 * ↑(B n))) = … + cx g ^ (2 * m + 1) * (↑(if n + 1 + 1 < 2 then 0 else sgCoe 0 (k + 1 - (n + 1 + 1)) + 2 * (g 0 + g 1) * (g 0 - g 1) * B (n + 1 + 1 - 1) - normSq (cx g) * normSq (cx g) * B (n + 1 + 1 - 2)) - …)
      idx k + 1 - (n + 1 + 1) = m ∧ ¬n + 1 + 1 < 2
      --> ⊢ … = ∑ x ∈ range m, ↑(sgCoe 0 x) * cx g ^ (2 * x + 1) + cx g ^ (2 * m + 1) * (↑(sgCoe 0 m + … - …) - …)
      exact congrArg _ (congrArg _ (by parts [sq, normSq]))
  rw [this k 0 (zero_add k)]; /-> ⊢ … = ∑ i ∈ range 0, ↑(sgCoe 0 i) * cx g ^ (2 * i + 1) + cx g ^ (2 * 0 + 1) * (↑(B (k + 1)) - (starRingEnd ℂ) (cx g) ^ 2 * ↑(B k)) -/ parts [sq]

def sgVal := sgVal1 0
def sgDen := sgDen1 0
@[simp] theorem levels : sgVal1 k = sgVal ∧ sgDen1 k = sgDen := by unfold sgVal sgDen sgVal1 sgDen1; simp only [one_eq, and_self]

def rat (l r j i u f : ℕ) := den l r (point l r j i) u * 2⁻¹ ^ Ex (sgPos l r i j) (if f = 4 then 3 else u)
def tot {M} [AddCommMonoid M] (F : ℕ → ℕ → ℕ → ℕ → ℕ → ℕ → M) :=
  ∑ l ∈ range sgItems, ∑ r ∈ range sgItems, ∑ j ∈ range (sgWide l r), ∑ i ∈ range (sgWide l r), ∑ u ∈ range 3, ∑ f ∈ range 5, F l r j i u f

theorem val_eq (p : k < 3) : cx (sgVal l r i j k) = co k (point l r j i) := by
  rw [show co k _ = vl l r i j k by interval_cases k <;> rfl, vl, cen_cx _ p, cen_cx _ (by unfold sgFlip; split <;> omega)]
  --> ⊢ cx (sgVal l r i j k) = (if l = 4 * sgAtoms then 0 else cx (sgCen l k)) + cx (sgCen (2 * (r / 2)) (sgFlip r k)) + (if k = 1 then ↑(sgFr r) + -1 * ↑(sgFl l) else 2 * (↑(sgFl l) + ↑(sgFr r)) + -1 * ((4 * if k = 0 then ↑i else ↑j) + (↑(sgFr r) + -1 * ↑(sgFl l)) * 2⁻¹)) * I
  unfold sgVal sgVal1
  --> ⊢ (cx fun ri => have a := ↑(sgFr r) - ↑(sgFl l); (if l = 4 * sgAtoms then 0 else sgCen l k ri / sgOne 0) + sgCen (2 * (r / 2)) (sgFlip r k) ri / sgOne 0 + if ri = 0 then 0 else if k = 1 then a else ↑(2 * (sgFl l + sgFr r)) - ↑(4 * if k = 0 then i else j) - a / 2) = …
  dsimp only
  --> ⊢ (cx fun ri => … + if ri = 0 then 0 else if k = 1 then ↑(sgFr r) - ↑(sgFl l) else … - (↑(sgFr r) - ↑(sgFl l)) / 2) = …
  split_ifs <;> parts []

variable [h : Fact Facts]

theorem tot_le {F d A} (p : 0 ≤ A) (k : ∀ l r j i, At l r j i → ∀ u < 3, ∀ f < 5, Zb d A (F l r j i u f)) : Zb d (2 ^ 30 * A) (tot F) := by
  have s {n A} {F : ℕ → ℂ} (m : ℕ) (l : n ≤ m) (k : ∀ i < n, Zb d A (F i)) (p : 0 ≤ A) : Zb d (m * A) (∑ i ∈ range n, F i) :=
    (Zb.sum fun i l => k i (mem_range.1 l)).mono 1 (by simp; /-> p✝ : 0 ≤ A✝;  k✝ : ∀ (l r j i : ℕ), At l r j i → ∀ u < 3, ∀ f < 5, Zb d A✝ (F✝ l r j i u f);  n : ℕ;  F : ℕ → ℂ;  m : ℕ;  l : n ≤ m;  k : ∀ i < n, Zb d A (F i)  ⊢ ↑n * A ≤ ↑m * A -/ gcongr)
  have a : sgItems ≤ 2048 := by have := h.1.sg_list.1; unfold sgItems; /-> this : sgAtoms < 512  ⊢ 4 * sgAtoms + 2 ≤ 2048 -/ omega
  have b {l r} : sgWide l r ≤ 3 := by unfold sgWide sgFl sgFr; /-> ⊢ (if sgWeight (l % 2) (l / 2) (r / 2) 0 = 0 ∧ sgWeight (l % 2) (l / 2) (r / 2) 1 = 0 then 0 else l % 4 / 3 + r / 2 % 2 + 1) ≤ 3 -/ split <;> omega
  refine (s _ a (fun l x => s _ a (fun r y => s _ b (fun j z => s _ b (fun i w => s _ le_rfl (fun u v => s _ le_rfl (k l r j i ⟨x, y, z, w⟩ u v) p) ?_) ?_) ?_) ?_) ?_).mono 1 ?_
  --> l : ℕ;  x : l < sgItems;  r : ℕ;  y : r < sgItems;  j : ℕ;  z : j < sgWide l r;  i : ℕ
  --> w : i < sgWide l r  ⊢ 0 ≤ ↑5 * A
  all_goals push_cast; linarith

namespace At
variable (a : At l r j i)
include a

theorem who : sgPos l r i j < sgCorners ∧ sgWho (sgPos l r i j) 0 = l ∧ sgWho (sgPos l r i j) 1 = r ∧ sgWho (sgPos l r i j) 2 = i ∧ sgWho (sgPos l r i j) 3 = j :=
  (Ne.ite_eq_left_iff one_ne_zero).1 (h.1.sg_list.2 l a.1 r a.2 j (a.3.trans_eq wide_few.symm) i (a.4.trans_eq wide_few.symm))

theorem cut (k lv) : sgCut (sgPos l r i j) k lv = sgVal l r i j k := by ext; /-> ⊢ sgCut (sgPos l r i j) k lv x✝ = sgVal l r i j k x✝ -/ simp [sgCut, a.who]

theorem ln (p : k < 4) : Ln (sgPos l r i j) k = sgLogs (sgPos l r i j) k 7 := by
  have b : At l r (if 1 < k then j else 0) (if k % 3 = 0 then i else 0) := by cases a; /-> hl✝ : l < sgItems;  hr✝ : r < sgItems;  hj✝ : j < sgWide l r;  hi✝ : i < sgWide l r -/ constructor <;> (try split) <;> omega
  ext
  --> ⊢ Ln (sgPos l r i j) k x✝ = sgLogs (sgPos l r i j) k 7 x✝
  rw [Ln.spec]
  --> ⊢ Lg (sgPos (sgWho (sgPos l r i j) 0) (sgWho (sgPos l r i j) 1) (if k % 3 = 0 then sgWho (sgPos l r i j) 2 else 0) (if 1 < k then sgWho (sgPos l r i j) 3 else 0)) k x✝ = sgLogs (sgPos l r i j) k 7 x✝
  simp only [a.who, Lg.spec, b.who, sgLogs, sgSchur, a.cut, b.cut, one_eq]
  interval_cases k <;> rfl

end At
end G12.Sg
end
end

section -- Sg.Place
/-! The trial law. The weighted sum over pairs is its estimate plus a multiple of its energy. -/

noncomputable section
namespace G12.Sg
open Finset Filter Topology Complex ComplexConjugate Numerics MeasureTheory An
open Base (pot rung)
variable {a b c v w f m : ℕ} {z : ℂ} {S T : V} {F K g : V → ℂ} {x y : Lin V}

def pl (b : ℕ) : Lin V := atom b ⨾ fun D => pt (chart (Fr b) D)
def blur (f : ℕ) (S : V) : Lin V := sm f ⨾ fun a => sm f ⨾ fun c => pt (S + hop f + (a, 0, c))
def obj (o : ℕ) := pl (2 * o) ⨾ blur (o % 2)
def mir (x : Lin V) : Lin V := (2⁻¹ : ℂ) • (x + (x ⨾ fun S => pt (sw S)))
def dip (o : ℕ) := obj o - cx (sgMass (o / 2)) • obj (2 * sgAtoms)
def bil (c : ℕ) (x y : Lin V) := x fun S => y fun T => ker c (S + hop 1) (S + T)
def lob (c a : ℕ) := if c = 0 then if a = 2 * sgAtoms then pt 0 else pl (2 * a) else bar (obj a)
def ses (g k : V → ℂ) (x y : Lin V) := x fun S => g S * conj (y fun T => g T * k (T + star S))
def hub : V := sc 2 - hop 1
def en (x y : Lin V) := 2 * ses (fun S => det (S + hub)) det⁻¹ x y + 16 * ses (fun S => det (S - star hub)) det⁻¹ x y - 480 * ses 1 logdet x y
def est (x y : Lin V) := cross 1 (fun f => x (Q 0 f)) (fun f => y (Q 0 f)) - cross 0 x y

theorem mir_apply : mir x F = 2⁻¹ * (x F + x fun S => F (sw S)) := rfl
theorem G_sw : G 0 (sw S) = sw (G 0 S) := by simp [G, sw, det, mul_comm]
theorem self_flp (m) : Self (flp m) := fun S s => ⟨flp_Ω s, (flp_an m S).differentiableAt⟩
theorem meas_mir (a : Meas x) : Meas (mir x) := (a.add (a.comp (self_flp 1))).smul _
theorem meas_sum {x : ℕ → Lin V} (h : ∀ i < m, Meas (x i)) : Meas ⇑(∑ i ∈ range m, x i) := (Meas.sum fun i l => h i (mem_range.1 l)).congr (by simp)

theorem meas_bar (a : Meas x) (hg : Holo g) : Meas fun f => conj (x fun S => g S * conj (f (star S))) := by
  obtain ⟨μ, K, c, m, e⟩ := a.get
  --> μ : Measure (ℂ × V);  K : Set (ℂ × V);  c : Cpt μ K;  m : ∀ p ∈ K, p.2 ∈ Ω
  --> e : ∀ (f : V → ℂ), Holo f → x f = ∫ (p : ℂ × V), p.1 * f p.2 ∂μ
  refine (c.meas (continuousOn_fst.mul (hg.cont.comp continuousOn_snd m)).star continuousOn_snd.star m).congr fun f hf => ?_
  --> f : V → ℂ;  hf : Holo f  ⊢ … = ∫ (a : ℂ × V), star ((Prod.fst * g ∘ Prod.snd) a) * f (star a.2) ∂μ
  rw [e _ (hg.mul (g := fun S => conj (f (star S))) fun S s => star_star S ▸ (hf _ (star_Ω s)).star_star), ← integral_conj]
  --> ⊢ ∫ (x : ℂ × V), (starRingEnd ℂ) (x.1 * (g x.2 * (starRingEnd ℂ) (f (star x.2)))) ∂μ = …
  simp [mul_assoc]

theorem loc (a : Meas x) (e : ∀ S ∈ Ω, F S = K S) : x F = x K := by
  rw [← sub_eq_zero, ← lin_sub, a.eqOn (holo_const 0) fun S s => sub_eq_zero.2 (e S s), lin_zero]

theorem ses_comm (a : Meas x) (b : Meas y) (hg : Holo g) (hk : Holo K) (e : ∀ S ∈ Ω, conj (K S) = K (star S)) : conj (ses g K x y) = ses g K y x := by
  have := (meas_bar a hg).comm (meas_bar (x := bar (y ∘ₗ .mulLeft ℂ g)) (meas_bar b hg) (holo_const 1)) hk
  --> this : (starRingEnd ℂ) (x fun S => g S * (starRingEnd ℂ) ((fun S => (starRingEnd ℂ) ((bar (y ∘ₗ LinearMap.mulLeft ℂ g)) fun S_1 => 1 * (starRingEnd ℂ) ((fun T => K (S + T)) (star S_1)))) (star S))) = (starRingEnd ℂ) ((bar (y ∘ₗ LinearMap.mulLeft ℂ g)) fun S => 1 * (starRingEnd ℂ) ((fun T => (starRingEnd ℂ) (x fun S => g S * (starRingEnd ℂ) ((fun S => K (T + S)) (star S)))) (star S)))
  simp [Pi.mul_def, add_comm] at this
  --> this : (starRingEnd ℂ) (x fun S => g S * (starRingEnd ℂ) (y fun i => g i * K (i + star S))) = y fun i => g i * (starRingEnd ℂ) (x fun S => g S * (starRingEnd ℂ) (K (i + star S)))
  exact this.trans (loc b fun T t => congrArg _ (congrArg _ (loc a fun S s => by simp [e _ (add_cl t (cl (star_Ω s))), add_comm])))

theorem logdet_sw (s : S ∈ Ω) : logdet (sw S) = logdet S := by
  have e {S} (s : S ∈ Ω) : log (det S) = logdet S := by
    have a := abs_lt.1 (abs_arg_lt_pi_div_two_iff.2 (.inl (schur_pos s)))
    --> a : -(Real.pi / 2) < (schur S).arg ∧ (schur S).arg < Real.pi / 2
    have b := abs_lt.1 (abs_arg_lt_pi_div_two_iff.2 (.inl s.1))
    --> b : -(Real.pi / 2) < S.2.2.arg ∧ S.2.2.arg < Real.pi / 2
    rw [← exp_logdet s, log_exp] <;> simp only [logdet, add_im, log_im] <;> linarith
  rw [← e s, ← e (sw_Ω s), det, mul_comm]; /-> ⊢ log ((sw S).2.2 * (sw S).1 - (sw S).2.1 ^ 2) = log (det S) -/ rfl

theorem bil_mir (a : Meas x) (b : Meas y) : bil c (mir x) (mir y) = bil c x (mir y) := by
  have e {S} (s : S ∈ Ω) T (t : T ∈ Ω) : ker c (sw S + hop 1) (sw S + sw T) = ker c (S + hop 1) (S + T) := by
    simp only [ker, ← logdet_sw (add_cl s (cl t))]
    exact if_congr .rfl rfl (by dsimp [det, sw, hop]; ring)
  rw [bil, mir_apply, inv_mul_eq_iff_eq_mul₀ two_ne_zero, two_mul]
  --> ⊢ ((x fun S => (mir y) fun T => ker c (S + hop 1) (S + T)) + x fun S => (mir y) fun T => ker c (sw S + hop 1) (sw S + T)) = bil c x (mir y) + bil c x (mir y)
  exact congrArg _ (loc a fun S s => congrArg (2⁻¹ * · : ℂ → ℂ) ((add_comm ..).trans congr($(loc b (e s)) + $(loc b fun T t => e s _ (sw_Ω t)))))

theorem bil_en (a : Meas x) (b : Meas y) (z : y (fun _ => 1) = 0) : conj (bil 1 (bar x) (mir y)) = en (mir x) (mir y) := by
  rw [← bil_mir ((meas_bar a (holo_const 1)).congr (by simp)) b, show mir (bar x) = bar (mir x) by ext; simp [mir_apply, conj_ofNat]; /-> x✝ : V → ℂ  ⊢ (starRingEnd ℂ) (x fun D => (starRingEnd ℂ) (x✝ (sw (star D)))) = (starRingEnd ℂ) (x fun S => (starRingEnd ℂ) (x✝ (star (sw S)))) -/ rfl]
  --> ⊢ (starRingEnd ℂ) (bil 1 (bar (mir x)) (mir y)) = en (mir x) (mir y)
  replace z (c) : mir y (fun _ => c * 1) = 0 := by rw [lin_mul]; /-> ⊢ (c * (mir y) fun x => 1) = 0 -/ simp [mir_apply, z]
  --> z : ∀ (c : ℂ), ((mir y) fun x => c * 1) = 0
  generalize mir x = x, mir y = y at z
  --> a : Meas ⇑x✝;  b : Meas ⇑y✝;  z : ∀ (c : ℂ), (y fun x => c * 1) = 0
  --> ⊢ (starRingEnd ℂ) (bil 1 (bar x) y) = en x y
  simp only [bil, en, ses, bar_apply, conj_conj]; inside
  --> ⊢ (x fun D => (starRingEnd ℂ) (y fun T => ker 1 (star D + hop 1) (star D + T))) = x fun D => 2 * (det (D + hub) * (starRingEnd ℂ) (y fun T => det (T + hub) * det⁻¹ (T + star D))) + 16 * (det (D - star hub) * (starRingEnd ℂ) (y fun T => det (T - star hub) * det⁻¹ (T + star D))) - 480 * (1 D * (starRingEnd ℂ) (y fun T => 1 T * logdet (T + star D)))
  refine lin_ext fun S => (starRingEnd ℂ).injective ?_
  --> S : V
  --> ⊢ (starRingEnd ℂ) ((starRingEnd ℂ) (y fun T => ker 1 (star S + hop 1) (star S + T))) = (starRingEnd ℂ) (2 * (det (S + hub) * (starRingEnd ℂ) (y fun T => det (T + hub) * det⁻¹ (T + star S))) + 16 * (det (S - star hub) * (starRingEnd ℂ) (y fun T => det (T - star hub) * det⁻¹ (T + star S))) - 480 * (1 S * (starRingEnd ℂ) (y fun T => 1 T * logdet (T + star S))))
  rw [← add_zero (conj _), ← z (2 * det (star S + star hub) + 16 * det (star S - hub))]
  --> ⊢ (… + y fun x => (2 * det (star S + star hub) + 16 * det (star S - hub)) * 1) = …
  simp only [conj_conj, map_add, map_sub, map_mul, conj_ofNat]; inside
  --> ⊢ (y fun D => ker 1 (star S + hop 1) (star S + D) + …) = y fun D => 2 * ((starRingEnd ℂ) (det (S + hub)) * (det (D + hub) * det⁻¹ (D + star S))) + 16 * ((starRingEnd ℂ) (det (S - star hub)) * (det (D - star hub) * det⁻¹ (D + star S))) - 480 * ((starRingEnd ℂ) (1 S) * (1 D * logdet (D + star S)))
  refine lin_ext fun T => ?_
  --> T : V
  --> ⊢ ker 1 (star S + hop 1) (star S + T) + … = 2 * ((starRingEnd ℂ) (det (S + hub)) * (det (T + hub) * det⁻¹ (T + star S))) + 16 * (… * (det (T - star hub) * det⁻¹ (T + star S))) - 480 * ((starRingEnd ℂ) (1 S) * (1 T * logdet (T + star S)))
  simp only [ker, one_ne_zero, if_false, Pi.inv_apply, add_comm T]
  generalize (det _)⁻¹ = w
  --> w : ℂ
  --> ⊢ 2 * det (star S + hop 1 + sc 2) * (det (star S + T - (star S + hop 1) + sc 2) * w - 1) + 16 * det (star S + hop 1 - sc 2) * (det (star S + T - (star S + hop 1) - sc 2) * w - 1) - 480 * logdet (star S + T) + … = 2 * ((starRingEnd ℂ) (det (S + hub)) * (det (hub + T) * w)) + 16 * (… * (det (T - star hub) * w)) - 480 * ((starRingEnd ℂ) (1 S) * (1 T * logdet (star S + T)))
  simp [det, hub, hop, conj_ofNat]; ring

theorem en_comm (a : Meas x) (b : Meas y) : conj (en x y) = en y x := by
  have k {g} h := ses_comm (g := g) (K := det⁻¹) a b h (fun S s => (det_diff S).inv (det_ne s)) (by simp [det])
  --> k : ∀ {g : V → ℂ}, Holo g → (starRingEnd ℂ) (ses g det⁻¹ x y) = ses g det⁻¹ y x
  simp only [en, map_sub, map_add, map_mul, conj_ofNat]
  --> ⊢ 2 * (starRingEnd ℂ) (ses (fun S => det (S + hub)) det⁻¹ x y) + 16 * (starRingEnd ℂ) (ses (fun S => det (S - star hub)) det⁻¹ x y) - 480 * (starRingEnd ℂ) (ses 1 logdet x y) = 2 * ses (fun S => det (S + hub)) det⁻¹ y x + 16 * ses (fun S => det (S - star hub)) det⁻¹ y x - 480 * ses 1 logdet y x
  rw [k, k, ses_comm (g := 1) a b (holo_const 1) holo_logdet fun _ => logdet_star] <;> intro _ _ <;> fun_prop

theorem cross_eq (a : Meas x) {y} (b : Meas y) : cross 1 (fun f => x (Q 0 f)) y = x fun S => y fun T => seg (-2 * I) (2 * I) logdet (G 0 S + G 1 T) :=
  .trans (by unfold U; simp [cross]) (loc a fun _ => Q_U b 1 0)

theorem est_eq (a : Meas x) (b : Meas y) : est x y = x fun S => y (P fun T => logdet (G 0 S + T)) - y (fun T => logdet (G 0 S + T)) + y logdet := by
  rw [est, cross_eq a (b.Q 0), cross, ← lin_sub]
  --> ⊢ (x fun D => y (Q 0 fun T => seg (-2 * I) (2 * I) logdet (G 0 D + G 1 T)) - y fun T => logdet (D + G 0 T) - if 0 = 0 then logdet D else 0) = …
  refine loc a fun S s => ?_
  --> S : V;  s : S ∈ Ω
  --> ⊢ (y (Q 0 fun T => seg (-2 * I) (2 * I) logdet (G 0 S + G 1 T)) - y fun T => logdet (S + G 0 T) - if 0 = 0 then logdet S else 0) = …
  simp only [add_comm (G 0 S), ← Q_shift, sub_add, ← lin_sub y _ logdet, P]
  --> ⊢ (y (Q 0 fun T => Q 1 (fun S_1 => logdet (S_1 + G 0 S)) T) - y fun T => logdet (S + G 0 T) - if True then logdet S else 0) = y (Q 0 (Q 1 fun T => logdet (T + G 0 S))) - y fun D => logdet (D + G 0 S) - logdet D
  exact congrArg _ (loc b fun T t => by simp [logdet_comm 0 s t]; /-> T : V;  t : T ∈ Ω  ⊢ logdet (T + G 0 S) + (logdet S - logdet T) - logdet S = logdet (T + G 0 S) - logdet T -/ ring)

theorem blur_eq (h : Holo F) (s : S ∈ Ω) : blur 1 S F = ∫ p, F (S + (hop 1 + (p.1 * I, 0, p.2 * I))) ∂rung := by
  have c : Continuous fun p : ℝ × ℝ => F (S + (hop 1 + (p.1 * I, 0, p.2 * I))) := h.cont.comp_continuous (by fun_prop) fun _ => add_cl s (by dsimp [hop]; /-> x✝ : ℝ × ℝ  ⊢ (-1 / 2 * I + ↑x✝.1 * I, 1 * I + 0, -1 / 2 * I + ↑x✝.2 * I) ∈ Ωc -/ exact diag_mem)
  refine (sm_eq (fun a => sm_eq (by simp [add_assoc]) (c.comp (.prodMk_right a))) ?_).trans (integral_prod _ (cpt_rung.integrable c.continuousOn)).symm
  --> ⊢ Continuous fun a => ∫ (y : ℝ), F (S + (hop 1 + (↑(a, y).1 * I, 0, ↑(a, y).2 * I))) ∂pot
  simp only [Base.integral_pot]
  --> ⊢ Continuous fun a => 4⁻¹ • ∫ (y : ℝ) in -2..2, F (S + (hop 1 + (↑a * I, 0, ↑y * I)))
  exact (intervalIntegral.continuous_parametric_intervalIntegral_of_continuous' (by exact c) _ _).fun_const_smul _

theorem blur_flp (h : Holo F) (s : S ∈ Ω) (l : f < 2) : blur f S (fun T => F (flp m T)) = blur f (flp m S) F := by
  cases m
  --> ⊢ ((blur f S) fun T => F (flp 0 T)) = (blur f (flp 0 S)) F
  · rfl
  --> ⊢ ((blur f S) fun T => F (flp (n✝ + 1) T)) = (blur f (flp (n✝ + 1) S)) F
  interval_cases f
  --> l : 0 < 2  ⊢ ((blur 0 S) fun T => F (flp (n✝ + 1) T)) = (blur 0 (flp (n✝ + 1) S)) F
  · rfl
  --> l : 1 < 2  ⊢ ((blur 1 S) fun T => F (flp (n✝ + 1) T)) = (blur 1 (flp (n✝ + 1) S)) F
  rw [blur_eq (h.comp (self_flp _)) s, blur_eq h (flp_Ω s), rung, ← integral_prod_swap]; /-> ⊢ ∫ (z : ℝ × ℝ), F (flp (n✝ + 1) (S + (hop 1 + (↑z.swap.1 * I, 0, ↑z.swap.2 * I)))) ∂pot.prod pot = ∫ (p : ℝ × ℝ), F (flp (n✝ + 1) S + (hop 1 + (↑p.1 * I, 0, ↑p.2 * I))) ∂pot.prod pot -/ rfl

theorem half_sum {F : ℕ → ℕ → ℝ} (k : ℕ → ℕ) (h : ∀ a < m, ∀ b < m, F a b = F b a) :
    ∑ a ∈ range m, ∑ b ∈ range m, sgHalf (k a) (k b) * F a b = ∑ a ∈ range m, ∑ b ∈ range m, F a b := by
  apply mul_left_cancel₀ two_ne_zero
  --> ⊢ 2 * ∑ a ∈ range m, ∑ b ∈ range m, ↑(sgHalf (k a) (k b)) * F a b = 2 * ∑ a ∈ range m, ∑ b ∈ range m, F a b
  rw [two_mul]
  --> ⊢ … + ∑ a ∈ range m, ∑ b ∈ range m, ↑(sgHalf (k a) (k b)) * F a b = …
  nth_rw 1 [sum_comm]
  --> ⊢ ∑ y ∈ range m, ∑ x ∈ range m, ↑(sgHalf (k x) (k y)) * F x y + … = …
  simp only [← sum_add_distrib, mul_sum]
  --> ⊢ ∑ x ∈ range m, ∑ x_1 ∈ range m, (↑(sgHalf (k x_1) (k x)) * F x_1 x + ↑(sgHalf (k x) (k x_1)) * F x x_1) = ∑ x ∈ range m, ∑ i ∈ range m, 2 * F x i
  refine sum_ext fun a p => sum_ext fun b q => ?_
  --> a : ℕ;  p : a < m;  b : ℕ;  q : b < m
  --> ⊢ ↑(sgHalf (k b) (k a)) * F b a + ↑(sgHalf (k a) (k b)) * F a b = 2 * F a b
  rw [h a p b q, ← add_mul, ← Nat.cast_add, show sgHalf (k b) (k a) + sgHalf (k a) (k b) = 2 by unfold sgHalf; grind]; /-> ⊢ ↑2 * F b a = 2 * F b a -/ rfl

theorem weight_eq (l : c < 2) (F : ℕ → ℕ → ℂ) : ∑ a ∈ range (2 * sgAtoms + 1), ∑ b ∈ range (2 * sgAtoms + 1), cx (sgWeight c a b) * F a b =
    (if c = 0 then (-1) ^ sgSide / 2 else 9 / 256 : ℝ) * ∑ a ∈ range (2 * sgAtoms), ∑ b ∈ range (2 * sgAtoms), sgTimes0 c a b *
    (F a b - c * cx (sgMass (b / 2)) * F a (2 * sgAtoms) - cj c (cx (sgMass (a / 2))) *
      ((if c < b % 2 then 0 else 1) * F (2 * sgAtoms) b - c * cx (sgMass (b / 2)) * F (2 * sgAtoms) (2 * sgAtoms))) := by
  generalize k : ite (α := ℝ) (c = 0) _ _ = r
  --> r : ℝ;  k : (if c = 0 then (-1) ^ sgSide / 2 else 9 / 256) = r
  --> ⊢ ∑ a ∈ range (2 * sgAtoms + 1), ∑ b ∈ range (2 * sgAtoms + 1), cx (sgWeight c a b) * F a b = ↑r * ∑ a ∈ range (2 * sgAtoms), ∑ b ∈ range (2 * sgAtoms), ↑(sgTimes0 c a b) * (F a b - ↑c * cx (sgMass (b / 2)) * F a (2 * sgAtoms) - cj c (cx (sgMass (a / 2))) * ((if c < b % 2 then 0 else 1) * F (2 * sgAtoms) b - ↑c * cx (sgMass (b / 2)) * F (2 * sgAtoms) (2 * sgAtoms)))
  have e a b : cx (sgWeight c a b) = r * if a < 2 * sgAtoms then cx (sgTimes1 c a b) else
      -(if c < b % 2 then 0 else 1) * ∑ o ∈ range (2 * sgAtoms), cj c (cx (sgMass (o / 2))) * cx (sgTimes1 c o b) := by
    unfold sgWeight
    --> ⊢ (cx fun ri => (if c = 0 then (-1) ^ sgSide / 2 else 9 / 256) * if a < 2 * sgAtoms then sgTimes1 c a b ri else if c < b % 2 then 0 else -∑ o ∈ range (2 * sgAtoms), sgMul (sgMass (o / 2) 0) ((-1) ^ c * sgMass (o / 2) 1) (sgTimes1 c o b 0) (sgTimes1 c o b 1) ri) = …
    rw [k]; clear k
    --> ⊢ (cx fun ri => r * …) = …
    split_ifs <;> interval_cases c <;> parts [cj]
  have f a b : cx (sgTimes1 c a b) = if b < 2 * sgAtoms then ↑(sgTimes0 c a b) else -c * ∑ o ∈ range (2 * sgAtoms), sgTimes0 c a o * cx (sgMass (o / 2)) := by
    unfold sgTimes1; /-> ⊢ (cx fun ri => if b < 2 * sgAtoms then sgC (sgTimes0 c a b) 0 ri else -↑c * ∑ o ∈ range (2 * sgAtoms), sgTimes0 c a o * sgMass (o / 2) ri) = … -/ split_ifs <;> parts []
  simp only [sum_range_succ]
  --> ⊢ ∑ x ∈ range (2 * sgAtoms), (∑ b ∈ range (2 * sgAtoms), cx (sgWeight c x b) * F x b + cx (sgWeight c x (2 * sgAtoms)) * F x (2 * sgAtoms)) + (∑ b ∈ range (2 * sgAtoms), cx (sgWeight c (2 * sgAtoms) b) * F (2 * sgAtoms) b + cx (sgWeight c (2 * sgAtoms) (2 * sgAtoms)) * F (2 * sgAtoms) (2 * sgAtoms)) = …
  simp only [sum_range, e, f, Fin.is_lt, lt_irrefl, ↓reduceIte, Nat.mul_mod_right, Nat.not_lt_zero, mul_sum, sum_mul]
  rw [sum_comm]
  simp only [← sum_add_distrib]
  exact sum_congr rfl fun _ _ => sum_congr rfl fun _ _ => by ring

variable [h : Fact Facts]

theorem meas_pl (l : b / 4 ≤ sgAtoms := by omega) : Meas (pl b) := (atom_has l).1.meas fun _ hD => (chart_mem l hD).imp_left chart_analytic

theorem meas_obj (l : a ≤ 2 * sgAtoms := by omega) : Meas (obj a) := by
  obtain e | e := a.mod_two_eq_zero_or_one <;> rw [obj, e]
  --> e : a % 2 = 0  ⊢ Meas ⇑(pl (2 * a) ⨾ blur 0)
  · exact (meas_pl (b := 2 * a)).congr (by simp [blur, hop, Prod.mk_zero_zero])
  --> e : a % 2 = 1  ⊢ Meas ⇑(pl (2 * a) ⨾ blur 1)
  exact (cpt_rung.conv (meas_pl (b := 2 * a)) (w := 1) (γ := fun p => hop 1 + (p.1 * I, 0, p.2 * I)) (by fun_prop) (by fun_prop)
    fun _ _ => by dsimp [hop]; exact diag_mem).1.congr fun f k => loc meas_pl fun S s => by simpa using blur_eq k s

theorem obj_even : obj (2 * v) = pl (2 * (2 * v)) := by ext; /-> x✝ : V → ℂ  ⊢ (obj (2 * v)) x✝ = (pl (2 * (2 * v))) x✝ -/ simp [obj, blur, hop, Prod.mk_zero_zero]

theorem obj_one (l : a ≤ 2 * sgAtoms) : obj a (fun _ => 1) = cx (sgMass (a / 2)) := by
  have e f : sm f (fun _ => 1) = 1 := by cases f; /-> ⊢ ((sm 0) fun x => 1) = 1 -/ exacts [rfl, (sm_eq (fun _ => rfl) continuous_const).trans (by simp)]
  --> e : ∀ (f : ℕ), ((sm f) fun x => 1) = 1
  simpa [obj, blur, pl, e, mon.eq_def, cj, mom_zero, show 2 * a / 4 = a / 2 by omega, show mon 0 0 0 = fun _ => 1 by ext; simp [mon]] using (atom_has (b := 2 * a) (by omega)).2 0 0 0

theorem pl_source (l : v < sgAtoms) : pl (2 * (2 * v + 1)) F = pl (2 * (2 * v)) fun S => F (G 0 S) := by
  have e : 2 * (2 * v + 1) / 4 = 2 * (2 * v) / 4 := by omega
  have l : 2 * (2 * v) / 4 ≤ sgAtoms := by omega
  rw [pl, show atom _ = atom (2 * (2 * v)) by simp [atom, e]]
  --> ⊢ (atom (2 * (2 * v)) ⨾ fun D => pt (chart (Fr (2 * (2 * v + 1))) D)) F = (pl (2 * (2 * v))) fun S => F (G 0 S)
  refine (atom_has l).1.cauchy.jet.congr (Metric.eventually_nhds_iff.2 ⟨1, one_pos, fun D hD => congrArg F ?_⟩)
  --> D : V;  hD : dist D 0 < 1  ⊢ chart (Fr (2 * (2 * v + 1))) D = G 0 (chart (Fr (2 * (2 * v))) D)
  rw [dist_zero_right] at hD
  --> hD : ‖D‖ < 1
  have ⟨a, b⟩ := chart_mem l hD
  --> a : Pl (mov (Fr (2 * (2 * v))) D) 0 ≠ 0;  b : chart (Fr (2 * (2 * v))) D ∈ Ω
  refine Is.frac (fun j p => ?_) (chart_mem (e.trans_le l) hD).1
  --> j : ℕ;  p : j < 2
  --> ⊢ mov (Fr (2 * (2 * v + 1))) D 0 j = (G 0 (chart (Fr (2 * (2 * v))) D)).1 * mov (Fr (2 * (2 * v + 1))) D 2 j + (G 0 (chart (Fr (2 * (2 * v))) D)).2.1 * mov (Fr (2 * (2 * v + 1))) D 3 j ∧ mov (Fr (2 * (2 * v + 1))) D 1 j = (G 0 (chart (Fr (2 * (2 * v))) D)).2.1 * mov (Fr (2 * (2 * v + 1))) D 2 j + (G 0 (chart (Fr (2 * (2 * v))) D)).2.2 * mov (Fr (2 * (2 * v + 1))) D 3 j
  have k i (l : i < 4) : mov (Fr (2 * (2 * v + 1))) D i j = I * mov (Fr (2 * (2 * v))) D (3 - i) j := by
    simp [mov, Fr_eq, cj, e, -ite_mul]
    split_ifs <;> first | omega | ring
  have := det_ne b
  --> this : det (chart (Fr (2 * (2 * v))) D) ≠ 0
  simp only [k, Nat.reduceLT, G, ↓reduceIte, Nat.reduceSub, (frame l).is a j p]
  and_intros <;> field_simp <;> unfold det <;> ring

theorem image_eq (l : v < sgAtoms) (k : Holo F) : mir (obj (2 * v + 1)) F = mir (obj (2 * v)) (P F) := by
  have e {S} (s : S ∈ Ω) : P F S = blur 1 (sw (G 0 S)) F := by
    rw [P_eq k s, blur_eq k (sw_Ω (G_mem 0 s))]; simp [turn, G.eq_1 1, sw, hop]; /-> ⊢ ∫ (p : ℝ × ℝ), F ((G 0 S).2.2 - I / 2 + ↑p.1 * I, (G 0 S).2.1 + I, (G 0 S).1 - I / 2 + ↑p.2 * I) ∂rung = ∫ (p : ℝ × ℝ), F ((G 0 S).2.2 + (-1 / 2 * I + ↑p.1 * I), (G 0 S).2.1 + I, (G 0 S).1 + (-1 / 2 * I + ↑p.2 * I)) ∂rung -/ ring_nf
  rw [obj_even, obj, mir_apply, mir_apply, Nat.mul_add_mod, thn_apply, thn_apply, pl_source l, pl_source l, add_comm]
  --> ⊢ 2⁻¹ * (((pl (2 * (2 * v))) fun S => (blur (1 % 2) (G 0 S)) fun S => F (sw S)) + (pl (2 * (2 * v))) fun S => (blur (1 % 2) (G 0 S)) F) = 2⁻¹ * ((pl (2 * (2 * v))) (P F) + (pl (2 * (2 * v))) fun S => P F (sw S))
  refine congrArg _ (congrArg₂ _ (loc meas_pl fun S s => (blur_flp (m := 1) k (G_mem 0 s) one_lt_two).trans (e s).symm) (loc meas_pl fun S s => ?_))
  --> S : V;  s : S ∈ Ω  ⊢ (blur (1 % 2) (G 0 S)) F = P F (sw S)
  rw [e (sw_Ω s), G_sw]; /-> ⊢ (blur (1 % 2) (G 0 S)) F = (blur 1 (sw (sw (G 0 S)))) F -/ rfl

theorem lob_eq (l : a ≤ 2 * sgAtoms) (p : c < 2) (e : ∀ S ∈ Ωc, F S = K S) : spread (2 * a + c) 0 (sgFl (2 * a + c)) (fun H => F (lc (2 * a + c) + H)) = lob c a K := by
  have : sgFl (2 * a) = 0 ∧ sgFl (2 * a + 1) = a % 2 ∧ 2 * a + 1 ≠ 4 * sgAtoms ∧ (2 * a = 4 * sgAtoms ↔ a = 2 * sgAtoms) ∧ (2 * a + 1) / 4 = 2 * a / 4 ∧ (2 * a + 1) / 2 = a := by
    obtain ⟨a, rfl | rfl⟩ := a.even_or_odd' <;> simp [sgFl, ← mul_assoc, mul_add, add_assoc] <;> omega
  interval_cases c <;> simp only [lob, lc, add_zero, this, one_ne_zero, ↓reduceIte]
  --> p : 0 < 2
  --> ⊢ ((spread (2 * a) 0 0) fun H => F ((if a = 2 * sgAtoms then 0 else cen (2 * a)) + hop (-↑0) + H)) = (if a = 2 * sgAtoms then pt 0 else pl (2 * a)) K
  · split
    --> h✝ : a = 2 * sgAtoms  ⊢ ((spread (2 * a) 0 0) fun H => F (0 + hop (-↑0) + H)) = (pt 0) K
    · simp [spread, jet, atom, atom0, cen, flp, hop, Prod.mk_zero_zero, e 0 diag_mem, show 2 * a / 4 = sgAtoms by omega]
    --> h✝ : ¬a = 2 * sgAtoms
    --> ⊢ ((spread (2 * a) 0 0) fun H => F (cen (2 * a) + hop (-↑0) + H)) = (pl (2 * a)) K
    · exact .trans (by simp [spread, jet, pl, flp, hop, Prod.mk_zero_zero]) (loc (meas_pl (b := 2 * a)) fun S s => e S (cl s))
  --> p : 1 < 2
  --> ⊢ ((spread (2 * a + 1) 0 (a % 2)) fun H => F (cen (2 * a + 1) + hop (-↑(a % 2)) + H)) = (bar (obj a)) K
  rw [bar_apply, ← loc (meas_obj l) fun S s => congrArg conj (e _ (cl (star_Ω s)))]
  --> ⊢ … = (starRingEnd ℂ) ((obj a) fun S => (starRingEnd ℂ) (F (star S)))
  have : Fr (2 * a + 1) = (fun i j => conj (Fr (2 * a) i j)) ∧ atom (2 * a + 1) = bar (atom (2 * a)) := by simp [funext_iff, Fr_eq, atom, cj, this]
  simp only [spread, jet, this, thn_apply, bar_apply, sm_bar, chart_conj, pt_apply]
  --> ⊢ (starRingEnd ℂ) ((atom (2 * a)) fun D => (sm (a % 2)) fun z => (sm (a % 2)) fun z_1 => (starRingEnd ℂ) (F (cen (2 * a + 1) + hop (-↑(a % 2)) + (flp 0 (star (chart (Fr (2 * a)) D) - cen (2 * a + 1)) + ((starRingEnd ℂ) z, 0, (starRingEnd ℂ) z_1))))) = …
  exact congrArg _ (lin_ext fun D => lin_ext fun _ => lin_ext fun _ => congrArg (conj ∘ F) (by ext <;> simp [flp, hop, conj_ofNat] <;> ring))

theorem right_eq (l : b ≤ 2 * sgAtoms) (k : Holo F) : obj b (fun T => F (flp m T)) = spread (2 * b) m (b % 2) fun H => F (flp m (cen (2 * b)) + hop (b % 2 : ℕ) + H) := by
  rw [obj, thn_apply, loc (meas_pl (b := 2 * b)) fun T t => blur_flp k t (b.mod_lt two_pos)]
  --> ⊢ ((pl (2 * b)) fun T => (blur (b % 2) (flp m T)) F) = …
  simp only [pl, blur, spread, jet, thn_apply, pt_apply, flp_sub]
  --> ⊢ ((atom (2 * b)) fun a => (sm (b % 2)) fun a_1 => (sm (b % 2)) fun a_2 => F (flp m (chart (Fr (2 * b)) a) + hop ↑(b % 2) + (a_1, 0, a_2))) = (atom (2 * b)) fun a => (sm (b % 2)) fun a_1 => (sm (b % 2)) fun a_2 => F (flp m (cen (2 * b)) + hop ↑(b % 2) + (flp m (chart (Fr (2 * b)) a) - flp m (cen (2 * b)) + (a_1, 0, a_2)))
  exact lin_ext fun _ => lin_ext fun _ => lin_ext fun _ => congrArg F (by abel)

theorem pairs_eq (p : a ≤ 2 * sgAtoms) (q : b ≤ 2 * sgAtoms) (l : c < 2) : ∑ m ∈ range 2, pairV (2 * a + c) (2 * b + m) = 2 * bil c (lob c a) (mir (obj b)) := by
  trans ∑ m ∈ range 2, lob c a fun S => obj b fun T => ker c (S + hop 1) (S + flp m T)
  swap
  --> ⊢ (∑ m ∈ range 2, (lob c a) fun S => (obj b) fun T => ker c (S + hop 1) (S + flp m T)) = 2 * bil c (lob c a) (mir (obj b))
  · simp [sum_range_succ, bil, mir_apply, lin_mul, lin_add, flp]
  --> ⊢ … = ∑ m ∈ range 2, (lob c a) fun S => (obj b) fun T => ker c (S + hop 1) (S + flp m T)
  refine sum_ext fun m o => ?_
  --> m : ℕ;  o : m < 2
  --> ⊢ pairV (2 * a + c) (2 * b + m) = (lob c a) fun S => (obj b) fun T => ker c (S + hop 1) (S + flp m T)
  rw [← lob_eq p l fun S s => (right_eq (F := fun T => ker c (S + hop 1) (S + T)) (m := m) q fun T t => ?_).symm]
  --> ⊢ pairV (2 * a + c) (2 * b + m) = (spread (2 * a + c) 0 (sgFl (2 * a + c))) fun H => (spread (2 * b) m (b % 2)) fun H_1 => ker c (lc (2 * a + c) + H + hop 1) (lc (2 * a + c) + H + (flp m (cen (2 * b)) + hop ↑(b % 2) + H_1))
  · unfold pairV rc sgFr
    --> ⊢ (… fun H => (spread (2 * ((2 * b + m) / 2)) ((2 * b + m) % 2) ((2 * b + m) / 2 % 2)) fun K => ker ((2 * a + c) % 2) ((mid (2 * a + c) 0, mid (2 * a + c) 1, mid (2 * a + c) 2) + H) (lc (2 * a + c) + (flp ((2 * b + m) % 2) (cen (2 * ((2 * b + m) / 2))) + hop ↑((2 * b + m) / 2 % 2)) + H + K)) = (spread (2 * a + c) 0 (sgFl (2 * a + c))) …
    idx (2 * b + m) / 2 = b ∧ (2 * b + m) % 2 = m ∧ (2 * a + c) % 2 = c
    --> ⊢ (… fun H => (spread (2 * b) m (b % 2)) fun K => ker c … (lc (2 * a + c) + (flp m (cen (2 * b)) + hop ↑(b % 2)) + H + K)) = …
    refine lin_ext fun H => lin_ext fun K => ?_
    --> H K : V
    --> ⊢ … = ker c (lc (2 * a + c) + H + hop 1) (lc (2 * a + c) + H + (flp m (cen (2 * b)) + hop ↑(b % 2) + K))
    rw [add_add_add_comm (lc _) H, ← add_assoc _ H]
    --> ⊢ … = ker c (lc (2 * a + c) + H + hop 1) (lc (2 * a + c) + (flp m (cen (2 * b)) + hop ↑(b % 2)) + H + K)
    interval_cases c
    --> l : 0 < 2
    --> ⊢ ker 0 ((mid (2 * a + 0) 0, mid (2 * a + 0) 1, mid (2 * a + 0) 2) + H) (lc (2 * a + 0) + … + H + K) = ker 0 (lc (2 * a + 0) + H + hop 1) (lc (2 * a + 0) + … + H + K)
    · simp only [ker, if_true]
    --> l : 1 < 2
    --> ⊢ ker 1 ((mid (2 * a + 1) 0, mid (2 * a + 1) 1, mid (2 * a + 1) 2) + H) (lc (2 * a + 1) + … + H + K) = ker 1 (lc (2 * a + 1) + H + hop 1) (lc (2 * a + 1) + … + H + K)
    refine congrArg₂ (ker 1) ?_ rfl
    --> ⊢ (mid (2 * a + 1) 0, mid (2 * a + 1) 1, mid (2 * a + 1) 2) + H = lc (2 * a + 1) + H + hop 1
    ext <;> simp [lc, mid, hop, show 2 * a + 1 ≠ 4 * sgAtoms ∧ sgFl (2 * a + 1) ≤ 1 by unfold sgFl; omega] <;> ring
  --> S : V;  s : S ∈ Ωc;  T : V;  t : T ∈ Ω  ⊢ DifferentiableAt ℂ (fun T => ker c (S + hop 1) (S + T)) T
  have := holo_logdet _ (cl_add s t)
  --> this : DifferentiableAt ℂ logdet (S + T)
  have := det_ne (cl_add s t)
  --> this : det (S + T) ≠ 0
  unfold ker; /-> ⊢ DifferentiableAt ℂ (fun T => if c = 0 then logdet (S + T) else 2 * det (S + hop 1 + sc 2) * (det (S + T - (S + hop 1) + sc 2) * (det (S + T))⁻¹ - 1) + 16 * det (S + hop 1 - sc 2) * (det (S + T - (S + hop 1) - sc 2) * (det (S + T))⁻¹ - 1) - 480 * logdet (S + T)) T -/ split_ifs <;> fun_prop (disch := with_reducible assumption)

theorem meas_dip (l : a < 2 * sgAtoms) : Meas (dip a) := Meas.sub meas_obj (.smul meas_obj _)
theorem dip_one (l : a < 2 * sgAtoms) : dip a (fun _ => 1) = 0 := by simp [dip, obj_one, l.le, mass_eq]

theorem error_eq : |Base.g12 - ∑ v ∈ range sgAtoms, ∑ w ∈ range sgAtoms, (est (mir (obj (2 * v))) (mir (obj (2 * w)))).re| ≤
    9 / 128 * ∑ a ∈ range (2 * sgAtoms), ∑ b ∈ range (2 * sgAtoms), (-1) ^ (a + b) * (en (mir (dip a)) (mir (dip b))).re := by
  obtain ⟨x, hx⟩ : ∃ x, x = ∑ v ∈ range sgAtoms, mir (obj (2 * v)) := ⟨_, rfl⟩
  obtain ⟨y, hy⟩ : ∃ y, y = ∑ o ∈ range (2 * sgAtoms), (-(-1) ^ o : ℂ) • mir (dip o) := ⟨_, rfl⟩
  have a : Meas x := hx ▸ meas_sum fun _ _ => meas_mir meas_obj
  have b : Meas y := hy ▸ meas_sum fun _ l => (meas_mir (meas_dip l)).smul _
  have x1 : x (fun _ => 1) = 1 := by rw [hx, LinearMap.sum_apply]; /-> ⊢ (∑ d ∈ range sgAtoms, (mir (obj (2 * d))) fun x => 1) = 1 -/ exact (sum_ext fun v l => by simp [mir_apply, obj_one, l.le, ← two_mul]).trans mass_eq.1
  --> x1 : (x fun x => 1) = 1
  have y1 : y (fun _ => 1) = 0 := by rw [hy, comb]; /-> ⊢ (∑ i ∈ range (2 * sgAtoms), -(-1) ^ i * (mir (dip i)) fun x => 1) = 0 -/ exact sum_eq_zero fun o l => by simp [mir_apply, dip_one (mem_range.1 l)]
  --> y1 : (y fun x => 1) = 0
  let t : ℕ → Fnl := fun k => if k = 0 then x else fun f => x (Q 0 f)
  have m : ∀ k < 2, Meas (t k) := all2.2 ⟨a, a.Q 0⟩
  have B : hub ∈ Ω := by simp [hub, hop, Ω, detRe]
  have := error_le m (all2.2 ⟨x1, (congrArg x (Q_const ..)).trans x1⟩) (small_sum (s := {0}) (fun _ _ => ⟨b, B⟩) (meas_res m 0 two_pos) (by simp [res, t, Q_const]) fun f k => by
    --> f : V → ℂ;  k : Holo f  ⊢ res t 0 f = ∑ i ∈ {0}, y f
    rw [sum_singleton, show res t 0 f = x (P f) - x f from rfl, hx, hy, comb, flat, LinearMap.sum_apply, LinearMap.sum_apply, ← sum_sub_distrib]
    --> ⊢ ∑ x ∈ range sgAtoms, ((mir (obj (2 * x))) (P f) - (mir (obj (2 * x))) f) = ∑ k ∈ range sgAtoms, ∑ u ∈ range 2, -(-1) ^ (2 * k + u) * (mir (dip (2 * k + u))) f
    exact sum_ext fun v l => by rw [← image_eq l k]; simp [sum_range_succ, mir_apply, dip, Nat.mul_add_div, pow_add]; /-> v : ℕ;  l : v < sgAtoms  ⊢ (long) -/ ring)
    (e' := 0) ⟨le_rfl, meas_res m 1 one_lt_two, sub_self _, by simp [res, t]⟩
  --> this : |Base.g12 - (estimate t).re| ≤ 0 ^ 2 + 7.47 * (∑ i ∈ {0}, √(cost hub ⇑y) + 0) ^ 2
  refine le_of_eq_of_le ?_ (le_of_le_of_eq (b := 7.5 * (energy hub y).re) (this.trans ?z) (Eq.symm ?_))
  case z =>
    --> ⊢ 0 ^ 2 + 7.47 * (∑ i ∈ {0}, √(cost hub ⇑y) + 0) ^ 2 ≤ 7.5 * (energy hub ⇑y).re
    rw [sum_singleton, add_zero, Real.sq_sqrt (cost_nonneg b B)]
    --> ⊢ 0 ^ 2 + 7.47 * cost hub ⇑y ≤ 7.5 * (energy hub ⇑y).re
    have := cost_nonneg b B
    --> this : 0 ≤ cost hub ⇑y
    simp [cost, leak, y1] at this ⊢
    --> this : 0 ≤ 1.003002 * (energy hub ⇑y).re
    --> ⊢ 7.47 * (1.003002 * (energy hub ⇑y).re) ≤ 7.5 * (energy hub ⇑y).re
    linarith
  --> ⊢ … = |Base.g12 - (estimate t).re|
  · rw [show estimate t = est x x by simp [estimate, est, t, cross_eq a (a.Q 0)]; ring, est_eq a a, sum_ext fun v _ => sum_ext fun w _ => by rw [est_eq (meas_mir meas_obj) (meas_mir meas_obj)]]
    --> ⊢ |Base.g12 - ∑ i ∈ range sgAtoms, ∑ i_1 ∈ range sgAtoms, ((mir (obj (2 * i))) fun S => ((mir (obj (2 * i_1))) (P fun T => logdet (G 0 S + T)) - (mir (obj (2 * i_1))) fun T => logdet (G 0 S + T)) + (mir (obj (2 * i_1))) logdet).re| = |Base.g12 - (x fun S => (x (P fun T => logdet (G 0 S + T)) - x fun T => logdet (G 0 S + T)) + x logdet).re|
    simp only [← re_sum, ← lin_sum, sum_add_distrib, sum_sub_distrib, ← LinearMap.sum_apply, ← hx]
  --> ⊢ … = 7.5 * (energy hub ⇑y).re
  · trans 9 / 128 * (en y y).re
    --> ⊢ … = 9 / 128 * (en y y).re
    · have e g k : ses g k y y = ∑ a ∈ range (2 * sgAtoms), ∑ b ∈ range (2 * sgAtoms), (-1) ^ (a + b) * ses g k (mir (dip a)) (mir (dip b)) := by
        simp only [ses, hy, comb]
        --> ⊢ (∑ i ∈ range (2 * sgAtoms), -(-1) ^ i * (mir (dip i)) fun S => g S * (starRingEnd ℂ) (∑ i ∈ range (2 * sgAtoms), -(-1) ^ i * (mir (dip i)) fun T => g T * k (T + star S))) = ∑ a ∈ range (2 * sgAtoms), ∑ b ∈ range (2 * sgAtoms), (-1) ^ (a + b) * (mir (dip a)) fun S => g S * (starRingEnd ℂ) ((mir (dip b)) fun T => g T * k (T + star S))
        simp [mul_sum, lin_sum, mul_left_comm (g _), lin_mul, pow_add, mul_assoc, -neg_mul]; /-> ⊢ ∑ x ∈ range (2 * sgAtoms), ∑ i ∈ range (2 * sgAtoms), -(-1) ^ x * (-(-1) ^ i * (mir (dip x)) fun D => g D * (starRingEnd ℂ) ((mir (dip i)) fun T => g T * k (T + star D))) = ∑ x ∈ range (2 * sgAtoms), ∑ x_1 ∈ range (2 * sgAtoms), (-1) ^ x * ((-1) ^ x_1 * (mir (dip x)) fun S => g S * (starRingEnd ℂ) ((mir (dip x_1)) fun T => g T * k (T + star S))) -/ simp
      simp only [← re_ofReal_mul, ← re_sum, en, e, mul_sum, ← sum_add_distrib, ← sum_sub_distrib]
      exact congrArg re (sum_ext fun _ _ => sum_ext fun _ _ => by push_cast; /-> x✝³ : ℕ;  x✝² : x✝³ < 2 * sgAtoms;  x✝¹ : ℕ;  x✝ : x✝¹ < 2 * sgAtoms  ⊢ (long) -/ ring)
    --> ⊢ 9 / 128 * (en y y).re = 7.5 * (energy hub ⇑y).re
    rw [energy, show detRe hub = 4 by norm_num [detRe, hub, hop]]
    --> ⊢ 9 / 128 * (en y y).re = 7.5 * (3 / (40 * ↑4) * (G12.herm (fun S => det (S + hub)) det⁻¹ ⇑y + 8 * G12.herm (fun S => det (S - star hub)) det⁻¹ ⇑y) - 9 / 2 * G12.herm 1 logdet ⇑y).re
    norm_num [en, show ∀ g k, G12.herm g k y = ses g k y y from fun _ _ => rfl]; /-> ⊢ 9 / 128 * (2 * (ses (fun S => det (S + hub)) det⁻¹ y y).re + 16 * (ses (fun S => det (S - star hub)) det⁻¹ y y).re - 480 * (ses 1 logdet y y).re) = 15 / 2 * (3 / 160 * ((ses (fun S => det (S + hub)) det⁻¹ y y).re + 8 * (ses (fun S => det (S - star hub)) det⁻¹ y y).re) - 9 / 2 * (ses 1 logdet y y).re) -/ ring

theorem total_ge : (-1) ^ sgSide * Base.g12 ≤ (∑ l ∈ range sgItems, ∑ r ∈ range sgItems, cx (sgWeight (l % 2) (l / 2) (r / 2)) * pairV l r).re := by
  have e := error_eq
  --> e : |Base.g12 - ∑ v ∈ range sgAtoms, ∑ w ∈ range sgAtoms, (est (mir (obj (2 * v))) (mir (obj (2 * w)))).re| ≤ 9 / 128 * ∑ a ∈ range (2 * sgAtoms), ∑ b ∈ range (2 * sgAtoms), (-1) ^ (a + b) * (en (mir (dip a)) (mir (dip b))).re
  rw [← half_sum id fun _ _ _ _ => congrArg re (congrArg₂ _ (cross_comm 1 (.Q (meas_mir meas_obj) 0) (.Q (meas_mir meas_obj) 0)) (cross_comm 0 (meas_mir meas_obj) (meas_mir meas_obj))),
    ← half_sum (m := 2 * _) sgKey fun a p b q => by rw [add_comm, ← en_comm (meas_mir (meas_dip p)) (meas_mir (meas_dip q)), conj_re]] at e
  --> e : |Base.g12 - ∑ a ∈ range sgAtoms, ∑ b ∈ range sgAtoms, ↑(sgHalf (id a) (id b)) * (est (mir (obj (2 * a))) (mir (obj (2 * b)))).re| ≤ 9 / 128 * ∑ a ∈ range (2 * sgAtoms), ∑ b ∈ range (2 * sgAtoms), ↑(sgHalf (sgKey a) (sgKey b)) * ((-1) ^ (a + b) * (en (mir (dip a)) (mir (dip b))).re)
  rw [show sgItems = 2 * (2 * sgAtoms + 1) by unfold sgItems; omega, flat, sum_comm, sum_ext fun c l => .trans (sum_ext fun a p => (flat ..).trans <| sum_ext fun b q => by
    --> c : ℕ;  l : c < 2;  a : ℕ;  p : a < 2 * sgAtoms + 1;  b : ℕ;  q : b < 2 * sgAtoms + 1
    --> ⊢ ∑ u ∈ range 2, cx (sgWeight ((2 * a + c) % 2) ((2 * a + c) / 2) ((2 * b + u) / 2)) * pairV (2 * a + c) (2 * b + u) = cx (sgWeight c a b) * (2 * bil c (lob c a) (mir (obj b)))
    rw [← pairs_eq (by omega) (by omega) l, mul_sum]
    --> ⊢ … = ∑ i ∈ range 2, cx (sgWeight c a b) * pairV (2 * a + c) (2 * b + i)
    exact sum_ext fun m _ => by idx (2 * a + c) % 2 = c ∧ (2 * a + c) / 2 = a ∧ (2 * b + m) / 2 = b) (weight_eq l fun a b => 2 * bil c (lob c a) (mir (obj b)))]
  have k {g x y u v : ℝ} (e : |g - x| ≤ 9 / 128 * y) (a : u = 2 * x) (b : v = 2 * y) : (-1) ^ sgSide * g ≤ (-1) ^ sgSide / 2 * u + 9 / 256 * v := by
    obtain k | k := neg_one_pow_eq_or ℝ sgSide <;> rw [k] <;> linarith [abs_le.1 e]
  rw [sum_range_succ, sum_range_one, add_re, re_ofReal_mul, re_ofReal_mul]
  refine k e ?_ ?_ <;> simp only [re_sum, mul_sum, re_ofReal_mul] <;> clear k e
  · simp only [flat, sum_comm (s := range 2) (t := range sgAtoms)]
    refine sum_ext fun v p => sum_ext fun w q => ?_
    --> v : ℕ;  p : v < sgAtoms;  w : ℕ;  q : w < sgAtoms  ⊢ (long)
    have e b (l : b ≤ 2 * sgAtoms) : bil 0 (pl (2 * (2 * v + 1))) (mir (obj b)) = mir (obj (2 * v)) fun S => mir (obj b) fun T => logdet (G 0 S + T) := by
      rw [← bil_mir meas_pl meas_obj, bil, mir_apply, mir_apply, pl_source p, pl_source p, obj_even]
      --> ⊢ 2⁻¹ * (((pl (2 * (2 * v))) fun S => (mir (obj b)) fun T => ker 0 (G 0 S + hop 1) (G 0 S + T)) + (pl (2 * (2 * v))) fun S => (mir (obj b)) fun T => ker 0 (sw (G 0 S) + hop 1) (sw (G 0 S) + T)) = 2⁻¹ * (((pl (2 * (2 * v))) …) + (pl (2 * (2 * v))) fun S => (mir (obj b)) fun T => logdet (G 0 (sw S) + T))
      simp only [ker, G_sw, if_true]
    rw [est_eq (meas_mir meas_obj) (meas_mir meas_obj), lin_add, lin_sub, ← loc (meas_mir (meas_obj (a := 2 * v))) fun S s => image_eq (F := fun T => logdet (G 0 S + T)) q
      (by simpa only [add_comm] using holo_right s 0), ← e _ (by omega), ← e _ (by omega), (meas_mir meas_obj).map_const, mir_apply (F := fun _ => 1), obj_one (by omega)]
    simp [sum_range_succ, sgTimes0, Nat.mul_add_div, pow_add, cj, lob, show 2 * v + 1 ≠ 2 * sgAtoms by omega, bil.eq_1 0 (pt 0), ker]; ring
  refine sum_ext fun a p => sum_ext fun b q => ?_
  --> a : ℕ;  p : a < 2 * sgAtoms;  b : ℕ;  q : b < 2 * sgAtoms  ⊢ (long)
  rw [← bil_en (meas_dip p) (meas_dip q) (dip_one q), conj_re]
  simp only [← re_ofReal_mul]
  refine congrArg re ?_
  simp [sgTimes0, cj, lob, bil, mir_apply, dip, lin_add, lin_sub, lin_mul, conj_ofNat, show ¬1 < b % 2 by omega]; ring

end G12.Sg
end
end

section -- Sg.Main
/-! The random test shows that the claim is the sum of the constant terms. -/

noncomputable section
namespace G12.Sg
open Finset Complex Numerics Fp

def number (m : ℕ) : ℂ := ⟨sgNum (2 * m), sgNum (2 * m + 1)⟩
def claim (m : ℕ) := number m / sgK m / (2 ^ sgClaimEx m : ℝ)
def summed (F : ℕ → ℕ → ℕ → ℕ → ℕ → ℕ → ℂ) := tot fun l r j i u f => cx (Xs (sgPos l r i j) u f) * rat l r j i u f * F l r j i u f
def defect (t : ℂ) := summed (outG · · · · · · t) + ∑ m ∈ range 1024, -claim m * (t ^ m * t⁻¹ ^ 512)

section
variable [e : Env] {F G : ℂ → ℂ} {x y : ℝ} {n : ℕ}

structure Rz (F : ℂ → ℂ) (x : ℝ) : Prop where
  red : ∃ m : ℤ, m = x ∧ e.RedZ (fun t _ => F t) m

namespace Rz
theorem congr (h : Rz F x) (k : ∀ t, G t = F t) : Rz G x := funext k ▸ h
theorem zero : Rz (fun _ => 0) 0 := ⟨0, by simp, .const (by simp [Prod.mk_zero_zero])⟩
theorem add : Rz F x → Rz G y → Rz (fun t => F t + G t) (x + y) := fun ⟨m, a, b⟩ ⟨n, c, d⟩ => ⟨m + n, by simp [a, c, b.add d]⟩
theorem mul (h : Rd F n) : (∃ m : ℤ, m = x) → Rz (fun t => x * F t) (x * n) := fun ⟨m, a⟩ => ⟨m * n, by simpa [← a] using (Run.RedZ.intCast m).mul h.1⟩

theorem sum {F : ℕ → ℂ → ℂ} {x : ℕ → ℝ} (h : ∀ i < n, Rz (F i) (x i)) : Rz (fun t => ∑ i ∈ range n, F i t) (∑ i ∈ range n, x i) := by
  induction n with
  --> h : ∀ i < 0, Rz (F i) (x i)  ⊢ Rz (fun t => ∑ i ∈ range 0, F i t) (∑ i ∈ range 0, x i)
  | zero => exact zero
  --> ih : (∀ i < n, Rz (F i) (x i)) → Rz (fun t => ∑ i ∈ range n, F i t) (∑ i ∈ range n, x i)
  --> h : ∀ i < n + 1, Rz (F i) (x i)
  --> ⊢ Rz (fun t => ∑ i ∈ range (n + 1), F i t) (∑ i ∈ range (n + 1), x i)
  | succ n ih => simpa only [sum_range_succ] using (ih fun i l => h i (by omega)).add (h n (by simp))

theorem test (h : Rz F x) (k : |(x * Real.pi / e.p).sin| * e.p < 1) : e.Red (fun t _ => F t) 0 := by
  obtain ⟨m, rfl, h⟩ := h
  --> m : ℤ;  h : e.RedZ (fun t x => F t) ↑m;  k : |Real.sin (↑m * Real.pi / ↑e.p)| * ↑e.p < 1
  suffices m - round (m / e.p : ℝ) * e.p = 0 from h.congr (by simp) (by rw [sub_eq_zero.1 this]; /-> this : m - round (↑m / ↑e.p) * ↑e.p = 0  ⊢ ↑0 = ↑(round (↑m / ↑e.p) * ↑e.p) -/ simp)
  have l := abs_sub_round (m / e.p : ℝ)
  --> l : |↑m / ↑e.p - ↑(round (↑m / ↑e.p))| ≤ 1 / 2
  generalize round (m / e.p : ℝ) = n at l
  --> n : ℤ;  l : |↑m / ↑e.p - ↑n| ≤ 1 / 2  ⊢ m - n * ↑e.p = 0
  have p := e.prime.pos
  --> p : 0 < e.p
  have := Real.mul_abs_le_abs_sin (x := (m / e.p - n) * Real.pi) (by grw [abs_mul, l, abs_of_pos Real.pi_pos]; /-> ⊢ 1 / 2 * Real.pi ≤ Real.pi / 2 -/ linarith)
  --> this : 2 / Real.pi * |(↑m / ↑e.p - ↑n) * Real.pi| ≤ |Real.sin ((↑m / ↑e.p - ↑n) * Real.pi)|
  rw [abs_mul, sub_mul, Real.sin_sub_int_mul_pi, abs_mul, abs_neg_one_zpow, one_mul, div_mul_eq_mul_div (m : ℝ), div_sub' (by positivity)] at this
  --> this : 2 / Real.pi * (|(↑m - ↑e.p * ↑n) / ↑e.p| * |Real.pi|) ≤ |Real.sin (↑m * Real.pi / ↑e.p)|
  grw [← this] at k
  --> k : 2 / Real.pi * (|(↑m - ↑e.p * ↑n) / ↑e.p| * |Real.pi|) * ↑e.p < 1
  simp [abs_div, abs_of_pos Real.pi_pos, field] at k
  --> k : 2 * |↑m - ↑e.p * ↑n| < 1
  rw [← Int.abs_lt_one_iff, mul_comm]
  --> ⊢ |m - ↑e.p * n| < 1
  rify; /-> ⊢ |↑m - ↑e.p * ↑n| < 1 -/ linarith
end Rz

theorem Claim_rd (m) : Rz (fun t => -claim m * (t ^ m * t⁻¹ ^ 512)) (Claim dr m) := by
  have d k (l : k < 999) : 2⁻¹ ^ sgClaimEx m * (∏ i ∈ range k, ((i + 1 : ℕ) : ℂ) ^ sgClaimPow m i)⁻¹ ≋ sgTests.Down (Try.p dr) (Rec dr) m k := by
    induction k with (rw [sgTests.Down]; spec [Nat.add_sub_cancel])
    --> l : 0 < 999
    --> ⊢ Rd (fun t => 2⁻¹ ^ sgClaimEx m * (∏ i ∈ range 0, ↑(i + 1) ^ sgClaimPow m i)⁻¹) (fpPow1 (Try.p dr) (Rec dr 2) (sgClaimEx m))
    | zero => rd []; /-> t : ℂ  ⊢ 2⁻¹ ^ sgClaimEx m * (∏ i ∈ range 0, ↑(i + 1) ^ sgClaimPow m i)⁻¹ = 2⁻¹ ^ sgClaimEx m -/ simp
    --> ih : k < 999 → Rd (fun t => 2⁻¹ ^ sgClaimEx m * (∏ i ∈ range k, ↑(i + 1) ^ sgClaimPow m i)⁻¹) (sgTests.Down (Try.p dr) (Rec dr) m k)
    --> l : k + 1 < 999
    --> ⊢ Rd (fun t => 2⁻¹ ^ sgClaimEx m * (∏ i ∈ range (k + 1), ↑(i + 1) ^ sgClaimPow m i)⁻¹) (sgTests.Down (Try.p dr) (Rec dr) m k * fpPow1 (Try.p dr) (Rec dr (k + 1)) (sgClaimPow m k) % Try.p dr)
    | succ k ih => rd [ih, Rd.rcp]; /-> t : ℂ  ⊢ … = 2⁻¹ ^ sgClaimEx m * (∏ i ∈ range k, ↑(i + 1) ^ sgClaimPow m i)⁻¹ * (↑(k + 1))⁻¹ ^ sgClaimPow m k -/ rw [prod_range_succ, mul_inv, mul_assoc, ← inv_pow]
  simp only [Claim.spec]
  --> ⊢ Rz … (∑ ri ∈ range 2, ∑ k ∈ range 3, sgPiece (2 * m + ri) k * ↑((Try.p dr - 1) * sgTests.Down (Try.p dr) (Rec dr) m 256 % Try.p dr * fpPow1 (Try.p dr) (Try.t dr) m % Try.p dr * fpPow1 (Try.p dr) (Try.ti dr) 512 % Try.p dr * fpPow1 (Try.p dr) (Try.ip dr) ri % Try.p dr * fpPow1 (Try.p dr) (fpPow1 (Try.p dr) 2 13000) k % Try.p dr))
  apply Rz.congr (.sum fun _ _ => .sum fun _ _ => .mul ((((Rd.minus.mul (d 256 (by simp))).mod.mul (Rd.t.pow _)).mod.mul (Rd.ti.pow _)).mod.mul
    (Rd.ip.pow _) |>.mod.mul (((Rd.nat 2).pow _).pow _)).mod (round_ok _ _).1)
  --> ⊢ ∀ (t : ℂ), -claim m * (t ^ m * t⁻¹ ^ 512) = ∑ i ∈ range 2, ∑ i_1 ∈ range 3, ↑(sgRound (sgChunk (2 * m + i) i_1) 830) * (-1 * (2⁻¹ ^ sgClaimEx m * (∏ i ∈ range 256, ↑(i + 1) ^ sgClaimPow m i)⁻¹) * t ^ m * t⁻¹ ^ 512 * I ^ i * (↑2 ^ 13000) ^ i_1)
  simp only [claim, number, sgNum, sgTwo, sgPiece, sgK, mk_eq_add_mul_I, ofReal_prod]
  --> ⊢ ∀ (t : ℂ), -(((↑(∑ k ∈ range 3, sgRound (sgChunk (2 * m) k) 830 * (2 ^ 13000) ^ k) + ↑(∑ k ∈ range 3, sgRound (sgChunk (2 * m + 1) k) 830 * (2 ^ 13000) ^ k) * I) / ∏ i ∈ range 256, ↑(↑(i + 1) ^ sgClaimPow m i)) / ↑(2 ^ sgClaimEx m)) * (t ^ m * t⁻¹ ^ 512) = …
  generalize 13000 = n, 512 = k, 256 = l
  --> n k l : ℕ
  --> ⊢ ∀ (t : ℂ), -(((↑(∑ k ∈ range 3, sgRound (sgChunk (2 * m) k) 830 * (2 ^ n) ^ k) + ↑(∑ k ∈ range 3, sgRound (sgChunk (2 * m + 1) k) 830 * (2 ^ n) ^ k) * I) / ∏ i ∈ range l, ↑(↑(i + 1) ^ sgClaimPow m i)) / ↑(2 ^ sgClaimEx m)) * (t ^ m * t⁻¹ ^ k) = ∑ i ∈ range 2, ∑ i_1 ∈ range 3, … * (-1 * (2⁻¹ ^ sgClaimEx m * (∏ i ∈ range l, ↑(i + 1) ^ sgClaimPow m i)⁻¹) * t ^ m * t⁻¹ ^ k * I ^ i * (↑2 ^ n) ^ i_1)
  intro; push_cast [sum_range_succ, sum_range_zero, div_eq_mul_inv, ← inv_pow]; /-> t✝ : ℂ  ⊢ (long) -/ ring

theorem defect_rd [Fact Facts] : Rz defect (∑ l ∈ range sgItems, (if l % 4 = 0 ∧ l < 4 * sgAtoms then 0 else Job dr l) + ∑ m ∈ range 1024, Claim dr m) := by
  refine .add (.sum fun l a => ?_) (.sum fun m _ => Claim_rd m)
  --> l : ℕ;  a : l < sgItems
  --> ⊢ Rz (fun t => ∑ r ∈ range sgItems, ∑ j ∈ range (sgWide l r), ∑ i ∈ range (sgWide l r), ∑ u ∈ range 3, ∑ f ∈ range 5, (fun l r j i u f => cx (Xs (sgPos l r i j) u f) * rat l r j i u f * (fun x1 x2 x3 x4 x5 x6 => outG x1 x2 x3 x4 x5 x6 t) l r j i u f) l r j i u f) (if l % 4 = 0 ∧ l < 4 * sgAtoms then 0 else Job dr l)
  rw [Job.spec, ite_eq_right_iff.2 fun _ => .symm <| sum_eq_zero fun r _ => if_pos <| show sgWide l r = 0 from if_pos <| by
    --> x✝¹ : l % 4 = 0 ∧ l < 4 * sgAtoms;  r : ℕ;  x✝ : r ∈ range sgItems
    --> ⊢ sgWeight (l % 2) (l / 2) (r / 2) 0 = 0 ∧ sgWeight (l % 2) (l / 2) (r / 2) 1 = 0
    simp [sgWeight, sgTimes1, sgTimes0, sgC, show l % 2 = 0 ∧ l / 2 % 2 = 0 ∧ l / 2 < 2 * sgAtoms by omega]]
  --> ⊢ Rz … (∑ x ∈ range sgItems, if sgWide l x = 0 then 0 else Pair dr l x)
  refine .sum fun r b => ?_
  --> r : ℕ;  b : r < sgItems  ⊢ Rz (fun t => …) (if sgWide l r = 0 then 0 else Pair dr l r)
  rw [Pair.spec, wide_few, ite_eq_right_iff.2 fun e => by rw [e, sum_range_zero]]
  --> ⊢ Rz … (∑ j ∈ range (sgWide l r), Side dr l r j)
  simp only [Side.spec, Corner.spec, Term.spec, wide_few, Halves.spec]
  refine .sum fun j c => .sum fun i d => .sum fun u p => .sum fun f _ => ?_
  --> j : ℕ;  c : j < sgWide l r;  i : ℕ;  d : i < sgWide l r;  u : ℕ;  p : u < 3;  f : ℕ;  x✝ : f < 5
  --> ⊢ Rz (fun t => … * outG l r j i u f t) (Xs (sgPos l r i j) u f 0 * ↑(Out dr l r j i u f * Den dr l r j i u % Try.p dr * fpPow1 (Try.p dr) (Rec dr 2) (Ex (sgPos l r i j) (if f = 4 then 3 else u)) % Try.p dr) + Xs (sgPos l r i j) u f 1 * ↑(Try.ip dr * (Out dr l r j i u f * Den dr l r j i u % Try.p dr * fpPow1 (Try.p dr) (Rec dr 2) (Ex (sgPos l r i j) (if f = 4 then 3 else u)) % Try.p dr) % Try.p dr))
  have a : At l r j i := ⟨a, b, c, d⟩
  have x k : ∃ m : ℤ, m = Xs (sgPos l r i j) u f k := by
    simp only [Xs.spec]; /-> ⊢ ∃ m, ↑m = if f < if u = 1 then 5 else 2 + u / 2 then sgRound (sgMul (Th (sgPos l r i j) f 0) (Th (sgPos l r i j) f 1) (Rot (sgPos l r i j) u 1) (Rot (sgPos l r i j) u 2) k / sgOne (Lv (sgPos l r i j) (if f = 4 then 3 else u)) * (Rot (sgPos l r i j) u 0 * sgTwo (Ex (sgPos l r i j) (if f = 4 then 3 else u)))) (Lv (sgPos l r i j) (if f = 4 then 3 else u)) else 0 -/ exact iteInduction (motive := fun x : ℝ => ∃ m : ℤ, m = x) (fun _ => (round_ok _ _).1) fun _ => ⟨0, Int.cast_zero⟩
  have k n := (((a.Out (k := f) p).mul (a.Den (u := u))).mod.mul (Rd.half.pow n)).mod
  --> k : ∀ (n : ℕ), Rd (fun t => outG l r j i u f t * den l r (point l r j i) u * 2⁻¹ ^ n) (Out dr l r j i u f * Den dr l r j i u % Try.p dr * fpPow1 (Try.p dr) (Rec dr 2) n % Try.p dr)
  exact ((Rz.mul (k _) (x 0)).add (.mul (Rd.ip.mul (k _)).mod (x 1))).congr fun _ => by rw [cx_eq, rat]; /-> x✝ : ℂ  ⊢ (long) -/ ring
end

variable [h : Fact Facts]

theorem test_zero {d} (k : Try d = 1) : Fp.Zero 4 5500000 (fun t _ => defect t) d := by
  simp only [Try.spec, wide_few, Ne.ite_eq_left_iff one_ne_zero, sum_eq_zero_iff, mem_range] at k
  refine ⟨k.1, fun e p z _ i => ?_⟩
  --> e : Run ℂ;  p : fpP d 5500000 4 = e.p;  z : fpZ d = e.z;  x✝ : fpU d = e.u;  i : fpI e.p 4 = e.i
  --> ⊢ e.Red (fun t x => defect t) 0
  rw [← Try.p.spec] at p
  --> p : Try.p d = e.p
  let _ : Env := ⟨e, d, p, (Try.t.spec d).trans z, by rwa [Try.ip.spec, p], k.2.1, k.2.2.1⟩
  exact defect_rd.test (p ▸ k.2.2.2 :)

end G12.Sg
end
end

section -- Test.Arith
open Base MeasureTheory
end

section -- Test.Fp
open Fp Numerics Finset

noncomputable def demo (z u : ℝ) : ℝ := ∑ i ∈ range 4, (z⁻¹ + u) ^ i * (z⁻¹ + u) ^ (3 - i) - ⌊√16 + 1 / 3⌋₊ * (z⁻¹ + u) ^ 3

theorem demo_red (e : Two ℝ) {u : ℕ} (hu : e.Red (fun _ u => u) u) :
    e.Red demo (fpDemo e.a.p e.b.p (fpPack e.a.p e.b.p e.a.z e.b.z) u) := by
  obtain ⟨A, hA, h⟩ := fpDemo.spec e.a.p e.b.p (fpPack e.a.p e.b.p e.a.z e.b.z) u
  --> A : ℕ → ℕ
  --> hA : ∀ (i : ℕ), A i = fpPow e.a.p e.b.p (fpAdd e.a.p e.b.p (fpInv e.a.p e.b.p (fpPack e.a.p e.b.p e.a.z e.b.z)) u) i
  --> h : fpDemo e.a.p e.b.p (fpPack e.a.p e.b.p e.a.z e.b.z) u = have s := fpPack e.a.p e.b.p (∑ i ∈ range 4, fpLo (A i) * fpLo (A (3 - i))) (∑ i ∈ range 4, fpHi (A i) * fpHi (A (3 - i))); fpSub e.a.p e.b.p s (fpMul e.a.p e.b.p (fpFloor e.a.p e.b.p (√16 + 1 / 3) 2) (A 3))
  have A1 i : e.Red (fun z u => (z⁻¹ + u) ^ i) (A i) := by rw [hA]; /-> ⊢ e.Red (fun z u => (z⁻¹ + u) ^ i) (fpPow e.a.p e.b.p (fpAdd e.a.p e.b.p (fpInv e.a.p e.b.p (fpPack e.a.p e.b.p e.a.z e.b.z)) u) i) -/ red
  rw [h]
  --> ⊢ e.Red demo (have s := fpPack e.a.p e.b.p (∑ i ∈ range 4, fpLo (A i) * fpLo (A (3 - i))) (∑ i ∈ range 4, fpHi (A i) * fpHi (A (3 - i))); fpSub e.a.p e.b.p s (fpMul e.a.p e.b.p (fpFloor e.a.p e.b.p (√16 + 1 / 3) 2) (A 3)))
  unfold demo
  --> ⊢ e.Red (fun z u => ∑ i ∈ range 4, (z⁻¹ + u) ^ i * (z⁻¹ + u) ^ (3 - i) - ↑⌊√16 + 1 / 3⌋₊ * (z⁻¹ + u) ^ 3) …
  red
  --> a✝ : i✝ < 4  ⊢ e.Red (fun z u => (z⁻¹ + u) ^ i✝) (A i✝)
  all_goals first | apply A1 | norm_num

theorem demo_ht : Ht ⟨-240, 240, 6, 0, 2 ^ 20000, 7900⟩ fun z u _ => demo z u :=
  have h := (Ht.invz (𝕜 := ℝ)).add .u
  ((Ht.sumRange (n := 4) 2 le_rfl fun i hi => (h.powLe (k := i) 3 (by omega)).mul (h.powLe (k := 3 - i) 3 (by omega))).sub
    ((Ht.natCast (n := ⌊√16 + 1 / 3⌋₊) 3 (Nat.floor_le_of_le (by norm_num))).mul (h.pow 3))).mono
end

section -- Test.G12
open Base MeasureTheory

theorem g1_nonneg : 0 ≤ g1 := by
  obtain ⟨⟨C, h⟩, c, p, k⟩ := And.intro good_T.logNorm_growth good_T.le_l1
  --> C : ℝ;  h : ∀ (n : ℕ), |logNorm T n - ↑n * lyap T| ≤ C;  c : ℝ;  p : c > 0
  --> k : ∀ (M : Mat 4), Matrix.det M = 1 → c ≤ l1 M
  refine le_of_forall_nat_mul_le (C := C - Real.log c) fun n => ?_
  --> n : ℕ  ⊢ ↑n * 0 ≤ ↑n * g1 + (C - Real.log c)
  have := good_T.prob n
  --> this : IsProbabilityMeasure (walk T n)
  have : _ ≤ logNorm T n := integral_mono_ae (integrable_const _) (good_T.integrable_log l1 good_T.l1_pos)
    ((good_T.ae n).mono fun M m => Real.log_le_log p (k M (good_T.det_word m)))
  --> this : ∫ (x : Mat 4), Real.log c ∂walk T n ≤ logNorm T n
  simp at this
  --> this : Real.log c ≤ logNorm T n
  rw [g1]
  --> ⊢ ↑n * 0 ≤ ↑n * lyap T + (C - Real.log c)
  linarith [(abs_le.1 (h n)).2]
end

section -- Test.Main
end
```
